# Entropy of tilings of the plane by tetrominoes: bounds proved in Lean

## Problem

A tetromino is a set of four cells of the square grid that is connected through shared sides. There are 19 up to translation. Let N(L) be the number of ways to partition an L by L square into tetrominoes. The number is the entropy per cell: the limit of log N(L) / L² over even L, with the natural logarithm.

## Result

The exact value is between 0.475811328707818066934448142102784949337895841 and 0.47581132870781806916010240689274750498682769. The bounds differ by 4.7e-18 of the upper one. This result is probabilistic: some of the numerical facts use random numbers, and the proof shows that the chance of a false bound passing is at most 10⁻⁹.

## The claim in Lean 4

```lean
import Mathlib

namespace Problem

noncomputable section

abbrev Site := ℤ × ℤ

def square (L : ℕ) : Finset Site := Finset.Ico (0 : ℤ) L ×ˢ Finset.Ico (0 : ℤ) L

def Adjacent (x y : Site) : Prop := |x.1 - y.1| + |x.2 - y.2| = 1

def Connected (P : Finset Site) : Prop :=
  ∀ x ∈ P, ∀ y ∈ P, Relation.ReflTransGen (fun a b => b ∈ P ∧ Adjacent a b) x y

def count (L : ℕ) : ℕ :=
  Nat.card {T : Finpartition (square L) // ∀ P ∈ T.parts, P.card = 4 ∧ Connected P}

end

end Problem

noncomputable def value : ℝ :=
  Filter.limsup (fun n : ℕ => Real.log (Problem.count (2 * n)) / (2 * (n : ℝ)) ^ 2) Filter.atTop

def Lower (b : ℝ) : Prop := b ≤ value

def Upper (b : ℝ) : Prop := value ≤ b
```

## Numerical facts for the lower bound

The proof assumes some finite numerical facts, as the proposition `Facts`, with their definitions in the namespace `Numerics`. They were checked in ball arithmetic by a generated program, which isn't shown.

Some assertions are random. `Passes d` says that those hold for a draw `d` of independent uniform numbers, whose law is `Chance.law`. Of them, `Facts` says only that they hold with probability above 10⁻⁹.

## Proof for the lower bound

Comments that start with `-->` or `/->` are Lean's own output: what is new in the first goal and its hypotheses before the next tactic, apart from very long entries. In them, … is a subterm that hasn't changed since that goal or hypothesis was last shown.

```lean
section -- M.Prog


/-! Generated by gen/dsl.py: the functions of the program, with its inner functions lifted out and its bit fields named. -/

namespace Numerics
noncomputable section
set_option allowUnsafeReducibility true
set_option genInjectivity false
set_option genSizeOf false

theorem swap.{u, v} {α : Sort u} {β : Sort v} (f : α → β) (a b x) (h : x = f a) (k : a = b) : x = f b := k ▸ h

section
open Lean Meta
/-- From `h : x = e`, a proof that `x` equals `e` with its abbreviations spelt out. -/
partial def spell (x e h : Expr) (top : Name) (deep := true) : StateT (NameMap (Expr × Expr)) MetaM (Expr × Expr) := do
  let β ← inferType x
  e.getUsedConstants.foldlM (init := (e, h)) fun (e, h) n => do
    let i ← getConstInfo n
    unless n == top || n == ``job.mem.box || deep && i.hints.isAbbrev && (n.getRoot == `Numerics || i.type == .forallE `k Nat.mkType Nat.mkType .default) do return (e, h)
    let c := Expr.const n []
    let (v, k) ← ((← get).find? n).getDM do spell c i.value! (← mkEqRefl c) .anonymous deep
    modify (·.insert n (v, k))
    let f ← withLocalDeclD `x i.type fun x => mkLambdaFVars #[x] (e.replace fun t => if t.isConstOf n then x else none)
    return (e.replace fun t => if t.isConstOf n then v else none, mkAppN (.const ``swap [← getLevel i.type, ← getLevel β]) #[i.type, β, f, c, v, x, h, k])

/-- Like `Expr.replace`, but leaves the tests that guard dead code. -/
partial def live (f : Expr → Option Expr) (e : Expr) : Expr := e.replace fun t => match t with
  | .app (.app i@(mkApp3 (.const ``ite _) _ c _) a) b =>
    if (mkConst ``nil0).occurs c || a.getAppFn.isBVar && a.getAppNumArgs == 2 && c.eq?.any (·.2.1 == a.getArg! 0) then mkApp2 i (live f a) (live f b) else f t
  | _ => f t

/-- The two sides are compared with variables in place of all functions, so that no kernel can unfold them. -/
def sameProof (e : Expr) (top : Name) (deep : Bool) : MetaM Expr := do
  let (e', h) ← (spell e e (← mkEqRefl e) top deep).run' {}
  let env ← getEnv
  let out (n) := (env.find? n).get!.type.getForallBody
  let inst (n) := n == ``OfNat.ofNat || (out n).getAppFn.constName?.any fun c => c != ``Decidable && isClass env c
  let S ← IO.mkRef #[]
  e'.forEach fun t => do if let .const n _ := t then unless inst n || (out n).isSort do S.modify (·.push t)
  let C ← S.get
  withLocalDeclsDND (← C.mapM fun c => return (`c, ← inferType c)) fun X => do
    let t := live (e := e') fun t => if t.getAppFn.constName?.any inst then t else if t.isConst then (C.idxOf? t).map (X[·]!) else none
    let some (α, a, _) := t.eq? | failure
    let p := mkApp2 (.const ``id [.zero]) (← mkForallFVars X t) (← mkLambdaFVars X (mkApp2 (.const ``Eq.refl t.getAppFn.constLevels!) α a))
    return mkApp4 (.const ``Eq.mpr [.zero]) e e' h (mkAppN p C)

/-- `exact` and `rfl`, left for the kernel to check. -/
elab "same" t:(colGt term)? : tactic => Elab.Tactic.closeMainGoalUsing `same fun g _ => do
  let g := (← instantiateMVars g).consumeMData
  if let some t := t then
    let t ← Elab.Tactic.elabTerm t none
    let e ← inferType t
    return mkApp4 (.const ``Eq.mp [.zero]) e g (← sameProof (← mkEq e g) `Passes true) t
  let n := (g.appFn!.appArg!.getAppFn.constName?.filter (·.getRoot == `Numerics)).getD ``job.mem.box
  sameProof g n !(← getConstInfo n).hints.isAbbrev
end

structure Chk (n : ℕ) (P : Prop) : Prop where
  imp : n = 0 → P

section
variable {a b n : ℕ} {P Q : Prop}
theorem Chk.and (h : Chk a P) (k : Chk b Q) : Chk (b + a) (P ∧ Q) := ⟨fun _ => ⟨h.1 (by omega), k.1 (by omega)⟩⟩
theorem Chk.all {f : ℕ → ℕ} {P : ℕ → Prop} (h : ∀ i, Chk (f i) (P i)) : Chk (∑ i ∈ .range n, f i) (∀ i < n, P i) :=
  ⟨fun e i k => (h i).1 (Finset.sum_eq_zero_iff.1 e i (Finset.mem_range.2 k))⟩
variable {_ : Decidable P}
theorem Chk.atom : Chk (if P then 0 else fail n) P := ⟨by simp [fail]⟩
theorem Chk.yes (h : Chk a Q) : Chk (if P then a else 0) (P → Q) := ⟨fun e k => h.1 ((if_pos k).symm.trans e)⟩
theorem Chk.no (h : Chk a Q) : Chk (if P then 0 else a) (¬P → Q) := ⟨fun e k => h.1 ((if_neg k).symm.trans e)⟩
theorem Chk.or (h : Chk a Q) : Chk (if P then 0 else a) (P ∨ Q) := ⟨fun e => or_iff_not_imp_left.2 (h.no.1 e)⟩
end

abbrev _root_.Nat.vI (k : ℕ) : ℕ := ((LO k (0 : ℕ)) % (65536 : ℕ))
abbrev _root_.Nat.vS (k : ℕ) : ℕ := (((LO k (0 : ℕ)) / (65536 : ℕ)) % (65536 : ℕ))
abbrev _root_.Nat.vJ (k : ℕ) : ℕ := (((LO k (0 : ℕ)) / (4294967296 : ℕ)) % (65536 : ℕ))
abbrev _root_.Nat.vU (k : ℕ) : ℕ := ((LO k (0 : ℕ)) / (281474976710656 : ℕ))
abbrev _root_.Nat.eats (k : ℕ) : ℕ := ((LO k (1 : ℕ)) % (2 : ℕ))
abbrev _root_.Nat.emits (k : ℕ) : ℕ := (((LO k (1 : ℕ)) / (2 : ℕ)) % (2 : ℕ))
abbrev _root_.Nat.okind (k : ℕ) : ℕ := (((LO k (1 : ℕ)) / (4 : ℕ)) % (2 : ℕ))
abbrev _root_.Nat.mats (k : ℕ) : ℕ := (((LO k (1 : ℕ)) / (8 : ℕ)) % (8192 : ℕ))
abbrev _root_.Nat.mbase (k : ℕ) : ℕ := (((LO k (1 : ℕ)) / (65536 : ℕ)) % (4294967296 : ℕ))
abbrev _root_.Nat.tw (k : ℕ) : ℕ := (LO k (2 : ℕ))
abbrev _root_.Nat.kp (k : ℕ) : ℕ := ((LO k (3 : ℕ)) % (4294967296 : ℕ))
abbrev _root_.Nat.qp (k : ℕ) : ℕ := ((LO k (3 : ℕ)) / (4294967296 : ℕ))
abbrev _root_.Nat.left (k : ℕ) : ℕ := ((LS k (0 : ℕ)) % (1048576 : ℕ))
abbrev _root_.Nat.right (k : ℕ) : ℕ := (((LS k (0 : ℕ)) / (1048576 : ℕ)) % (1048576 : ℕ))
abbrev _root_.Nat.copies (k : ℕ) : ℕ := ((LS k (0 : ℕ)) / (1099511627776 : ℕ))
abbrev _root_.Nat.adr (k : ℕ) : ℕ := (k % (4294967296 : ℕ))
abbrev _root_.Nat.cnt (k : ℕ) : ℕ := ((k / (4294967296 : ℕ)) % (65536 : ℕ))
abbrev _root_.Nat.line0 (k : ℕ) : ℕ := (k % (4294967296 : ℕ))
abbrev _root_.Nat.len0 (k : ℕ) : ℕ := ((k / (4294967296 : ℕ)) % (256 : ℕ))
abbrev _root_.Nat.len1 (k : ℕ) : ℕ := ((k / (1099511627776 : ℕ)) % (256 : ℕ))
abbrev _root_.Nat.len2 (k : ℕ) : ℕ := ((k / (281474976710656 : ℕ)) % (256 : ℕ))
abbrev _root_.Nat.tline (k : ℕ) : ℕ := ((TN k (0 : ℕ)) % (16777216 : ℕ))
abbrev _root_.Nat.tI (k : ℕ) : ℕ := (((TN k (0 : ℕ)) / (16777216 : ℕ)) % (65536 : ℕ))
abbrev _root_.Nat.tU (k : ℕ) : ℕ := (((TN k (0 : ℕ)) / (1099511627776 : ℕ)) % (65536 : ℕ))
abbrev _root_.Nat.tsym (k : ℕ) : ℕ := (((TN k (0 : ℕ)) / (72057594037927936 : ℕ)) % (2 : ℕ))
abbrev _root_.Nat.tfam (k : ℕ) : ℕ := ((TN k (0 : ℕ)) / (144115188075855872 : ℕ))
abbrev _root_.Nat.tstep (k : ℕ) : ℕ := ((TN k (1 : ℕ)) % (4294967296 : ℕ))
abbrev _root_.Nat.tcol (k : ℕ) : ℕ := ((TN k (1 : ℕ)) / (4294967296 : ℕ))
abbrev _root_.Nat.trow (k : ℕ) : ℕ := ((TN k (2 : ℕ)) % (4294967296 : ℕ))
abbrev _root_.Nat.tlet (k : ℕ) : ℕ := ((TN k (2 : ℕ)) / (4294967296 : ℕ))
abbrev _root_.Nat.tgrid (k : ℕ) : ℕ := ((TN k (3 : ℕ)) % (4294967296 : ℕ))
abbrev _root_.Nat.tsign (k : ℕ) : ℕ := ((TN k (3 : ℕ)) / (4294967296 : ℕ))
abbrev _root_.Nat.tJ (k : ℕ) : ℕ := ((TN k (4 : ℕ)) % (65536 : ℕ))
abbrev _root_.Nat.tunit (k : ℕ) : ℕ := (((TN k (4 : ℕ)) / (65536 : ℕ)) % (256 : ℕ))
abbrev _root_.Nat.run0 (k : ℕ) : ℕ := ((OB k (0 : ℕ)) % (4294967296 : ℕ))
abbrev _root_.Nat.runs (k : ℕ) : ℕ := (((OB k (0 : ℕ)) / (4294967296 : ℕ)) % (16777216 : ℕ))
abbrev _root_.Nat.obk (k : ℕ) : ℕ := (((OB k (0 : ℕ)) / (72057594037927936 : ℕ)) % (4 : ℕ))
abbrev _root_.Nat.obdigs (k : ℕ) : ℕ := (((OB k (0 : ℕ)) / (288230376151711744 : ℕ)) % (8 : ℕ))
abbrev _root_.Nat.obswap (k : ℕ) : ℕ := (((OB k (0 : ℕ)) / (2305843009213693952 : ℕ)) % (2 : ℕ))
abbrev _root_.Nat.obrefl (k : ℕ) : ℕ := (((OB k (0 : ℕ)) / (4611686018427387904 : ℕ)) % (2 : ℕ))
abbrev _root_.Nat.obhard (k : ℕ) : ℕ := ((OB k (0 : ℕ)) / (9223372036854775808 : ℕ))
abbrev _root_.Nat.obat (k : ℕ) : ℕ := ((OB k (1 : ℕ)) % (4294967296 : ℕ))
abbrev _root_.Nat.obI (k : ℕ) : ℕ := (((OB k (1 : ℕ)) / (4294967296 : ℕ)) % (65536 : ℕ))
abbrev _root_.Nat.obJ (k : ℕ) : ℕ := ((OB k (1 : ℕ)) / (281474976710656 : ℕ))
abbrev _root_.Nat.obsrc (k : ℕ) : ℕ := ((OB k (2 : ℕ)) % (4294967296 : ℕ))
abbrev _root_.Nat.cpos (k : ℕ) : ℕ := (k % (16777216 : ℕ))
abbrev _root_.Nat.cstate (k : ℕ) : ℕ := (k / (16777216 : ℕ))
abbrev _root_.Nat.cclass (k : ℕ) : ℕ := (k % (65536 : ℕ))
abbrev _root_.Nat.cbits (k : ℕ) : ℕ := ((k / (65536 : ℕ)) % (256 : ℕ))
abbrev _root_.Nat.cexp (k : ℕ) : ℕ := ((k / (16777216 : ℕ)) % (256 : ℕ))
abbrev _root_.Nat.csym (k : ℕ) : ℕ := (k % (256 : ℕ))
abbrev _root_.Nat.cslot (k : ℕ) : ℕ := ((k / (256 : ℕ)) % (65536 : ℕ))
abbrev _root_.Nat.cfreq (k : ℕ) : ℕ := ((k / (16777216 : ℕ)) % (65536 : ℕ))
abbrev _root_.Nat.nk (k : ℕ) : ℕ := ((ND k (0 : ℕ)) % (16 : ℕ))
abbrev _root_.Nat.na (k : ℕ) : ℕ := (((ND k (0 : ℕ)) / (16 : ℕ)) % (1048576 : ℕ))
abbrev _root_.Nat.nc (k : ℕ) : ℕ := (((ND k (0 : ℕ)) / (16777216 : ℕ)) % (1048576 : ℕ))
abbrev _root_.Nat.res (k : ℕ) : ℕ := ((ND k (0 : ℕ)) / (17592186044416 : ℕ))
abbrev _root_.Nat.nz (k : ℕ) : ℕ := (k % (16384 : ℕ))
abbrev _root_.Nat.ny (k : ℕ) : ℕ := ((k / (16384 : ℕ)) % (16384 : ℕ))
abbrev _root_.Nat.nx (k : ℕ) : ℕ := ((k / (268435456 : ℕ)) % (16384 : ℕ))
abbrev _root_.Nat.page (k : ℕ) : ℕ := (k / (4398046511104 : ℕ))
abbrev _root_.Nat.labs (k : ℕ) : ℕ := (k % (65536 : ℕ))
abbrev _root_.Nat.ax (k : ℕ) : ℕ := ((k / (65536 : ℕ)) % (4 : ℕ))
abbrev _root_.Nat.how (k : ℕ) : ℕ := ((k / (262144 : ℕ)) % (4 : ℕ))
abbrev _root_.Nat.turn (k : ℕ) : ℕ := ((k / (1048576 : ℕ)) % (4 : ℕ))
abbrev _root_.Nat.srcs (k : ℕ) : ℕ := ((k / (4194304 : ℕ)) % (4 : ℕ))
abbrev _root_.Nat.lp (k : ℕ) : ℕ := (k % (536870912 : ℕ))
abbrev _root_.Nat.digs (k : ℕ) : ℕ := ((k / (536870912 : ℕ)) % (8 : ℕ))
abbrev _root_.Nat.arr (k : ℕ) : ℕ := (k / (4294967296 : ℕ))
abbrev _root_.Nat.lab (k : ℕ) : ℕ := (k % (65536 : ℕ))
abbrev _root_.Nat.neg (k : ℕ) : ℕ := ((k / (65536 : ℕ)) % (16384 : ℕ))
abbrev _root_.Nat.mag (k : ℕ) : ℕ := (k / (1073741824 : ℕ))
abbrev _root_.Nat.base (k : ℕ) : ℕ := ((AR k (0 : ℕ)) % (4294967296 : ℕ))
abbrev _root_.Nat.len (k : ℕ) : ℕ := ((AR k (0 : ℕ)) / (4294967296 : ℕ))
abbrev _root_.Nat.kind (k : ℕ) : ℕ := ((AR k (1 : ℕ)) % (16 : ℕ))
abbrev _root_.Nat.tm (k : ℕ) : ℕ := (((AR k (1 : ℕ)) / (16 : ℕ)) % (16 : ℕ))
abbrev _root_.Nat.per (k : ℕ) : ℕ := (((AR k (1 : ℕ)) / (256 : ℕ)) % (16777216 : ℕ))
abbrev _root_.Nat.src (k : ℕ) : ℕ := ((AR k (2 : ℕ)) % (1048576 : ℕ))
abbrev _root_.Nat.op (k : ℕ) : ℕ := (((AR k (2 : ℕ)) / (1048576 : ℕ)) % (1048576 : ℕ))
abbrev _root_.Nat.inn (k : ℕ) : ℕ := ((AR k (2 : ℕ)) / (1099511627776 : ℕ))
abbrev _root_.Nat.stp (k : ℕ) : ℕ := ((AR k (2 : ℕ)) / (1099511627776 : ℕ))
abbrev _root_.Nat.g1 (k : ℕ) : ℕ := ((AR k (3 : ℕ)) % (256 : ℕ))
abbrev _root_.Nat.g2 (k : ℕ) : ℕ := (((AR k (3 : ℕ)) / (256 : ℕ)) % (256 : ℕ))
abbrev _root_.Nat.nb2 (k : ℕ) : ℕ := (((AR k (3 : ℕ)) / (65536 : ℕ)) % (256 : ℕ))
abbrev _root_.Nat.mask (k : ℕ) : ℕ := (((AR k (3 : ℕ)) / (16777216 : ℕ)) % (262144 : ℕ))
abbrev _root_.Nat.src2 (k : ℕ) : ℕ := ((AR k (3 : ℕ)) / (4398046511104 : ℕ))
abbrev _root_.Nat.cols (k : ℕ) : ℕ := ((AR k (4 : ℕ)) % (16777216 : ℕ))
abbrev _root_.Nat.c1 (k : ℕ) : ℕ := (((AR k (4 : ℕ)) / (16777216 : ℕ)) % (16777216 : ℕ))
abbrev _root_.Nat.ex (k : ℕ) : ℕ := ((AR k (4 : ℕ)) / (281474976710656 : ℕ))
abbrev _root_.Nat.nus (k : ℕ) : ℕ := (AR k (5 : ℕ))
abbrev _root_.Nat.elo (k : ℕ) : ℕ := (AR k (6 : ℕ))
abbrev _root_.Nat.ehi (k : ℕ) : ℕ := (AR k (7 : ℕ))
abbrev _root_.Nat.n1 (k : ℕ) : ℕ := ((ST k (0 : ℕ)) % (16777216 : ℕ))
abbrev _root_.Nat.n2 (k : ℕ) : ℕ := (((ST k (0 : ℕ)) / (16777216 : ℕ)) % (16777216 : ℕ))

-- Left out here: 71 repetitive declarations (nr, time, ladr, …, gn).
theorem rf.e (x : ℕ) : rf x = (((Nat.cast ((8 : ℕ) + (x % (8 : ℕ))) : ℝ) * ((2 : ℝ) ^ (x / (8 : ℕ)))) / ((2 : ℝ) ^ (4096 : ℕ))) := by same
attribute [irreducible] Nat.vI Nat.vS Nat.vJ Nat.vU Nat.eats Nat.emits Nat.okind Nat.mats Nat.mbase Nat.tw Nat.kp Nat.qp Nat.left Nat.right Nat.copies Nat.adr Nat.cnt Nat.line0 Nat.len0 Nat.len1 … (more names)
theorem num.e (x : ℕ) : num x = ((Nat.cast (x % (65536 : ℕ)) : ℝ) * (Numerics.rf (((x / (65536 : ℕ)) * (8 : ℕ)) + (31464 : ℕ)))) := by same
attribute [irreducible] num
theorem sq.e (x : ℝ) : sq x = (x * x) := by same
attribute [irreducible] sq
theorem powmod.e (x : ℕ) (n : ℕ) (p : ℕ) : powmod x n p = (if (n = (0 : ℕ)) then (1 : ℕ) else (((Numerics.powmod ((x * x) % p) (n / (2 : ℕ)) p) * (if ((n % (2 : ℕ)) = (1 : ℕ)) then x else (1 : ℕ))) % p)) := (powmod.eq_def ..).trans <| by same
attribute [irreducible] powmod
theorem sv.e (x : ℕ) : sv x = (if ((x % (2 : ℕ)) = (0 : ℕ)) then (Nat.cast (x / (2 : ℕ)) : ℝ) else (-(Nat.cast (x / (2 : ℕ)) : ℝ))) := by same
attribute [irreducible] sv
attribute [irreducible] fuel
attribute [irreducible] fl
attribute [irreducible] fix
attribute [irreducible] two
attribute [irreducible] long
attribute [irreducible] quantum
attribute [irreducible] kmat
attribute [irreducible] kcoef
attribute [irreducible] llen
attribute [irreducible] lsize
attribute [irreducible] item
attribute [irreducible] lists
attribute [irreducible] size
attribute [irreducible] nth
attribute [irreducible] legs
attribute [irreducible] opening
attribute [irreducible] seek
attribute [irreducible] tensorOf
attribute [irreducible] lineSize
attribute [irreducible] lineStart
attribute [irreducible] seekLine
attribute [irreducible] entries
attribute [irreducible] blockLine
attribute [irreducible] bucket
attribute [irreducible] context
attribute [irreducible] lookup
attribute [irreducible] refill
attribute [irreducible] popped
attribute [irreducible] rawBits
attribute [irreducible] advance
attribute [irreducible] coder
attribute [irreducible] decoded
attribute [irreducible] softs
attribute [irreducible] mirror
attribute [irreducible] entryAt
attribute [irreducible] mantOf
attribute [irreducible] mant
attribute [irreducible] softAt
attribute [irreducible] hardAt
attribute [irreducible] tileDigit
attribute [irreducible] tilePair
attribute [irreducible] halves
attribute [irreducible] tileWord
attribute [irreducible] rowStart
attribute [irreducible] limb
attribute [irreducible] termDigit
attribute [irreducible] termCount
attribute [irreducible] termWord
attribute [irreducible] objectOf
attribute [irreducible] runSize
attribute [irreducible] runStart
attribute [irreducible] seekRun
attribute [irreducible] blockRun
attribute [irreducible] nextRun
attribute [irreducible] owner
attribute [irreducible] poolWord
attribute [irreducible] pool
theorem cin.e (n : ℕ) : cin n = (if (n = (0 : ℕ)) then (1 : ℕ) else (Nat.eats n)) := by same
attribute [irreducible] cin
theorem cout.e (n : ℕ) : cout n = (if (n = (0 : ℕ)) then (1 : ℕ) else (Nat.emits n)) := by same
attribute [irreducible] cout
theorem delta.e (i : ℕ) (j : ℕ) : delta i j = (Nat.cast (if (i = j) then (1 : ℕ) else (0 : ℕ)) : ℝ) := by same
attribute [irreducible] delta
abbrev half (w : ℕ) (h : ℕ) : ℕ := (if (h = (0 : ℕ)) then (w % (4294967296 : ℕ)) else (w / (34359738368 : ℕ)))
theorem half.e (w : ℕ) (h : ℕ) : half w h = (if (h = (0 : ℕ)) then (w % (4294967296 : ℕ)) else (w / (34359738368 : ℕ))) := by same
attribute [irreducible] half
abbrev blocks (n : ℕ) : ℕ := ((n + (15 : ℕ)) / (16 : ℕ))
theorem blocks.e (n : ℕ) : blocks n = ((n + (15 : ℕ)) / (16 : ℕ)) := by same
attribute [irreducible] blocks
abbrev slot (z : ℕ) : ℕ := ((z / (2 : ℕ)) + (z / (16 : ℕ)))
theorem slot.e (z : ℕ) : slot z = ((z / (2 : ℕ)) + (z / (16 : ℕ))) := by same
attribute [irreducible] slot
abbrev lineOf (t : ℕ) (h : ℕ) (j : ℕ) : ℕ := (Numerics.pool ((Nat.adr t) + ((h * (Nat.cnt t)) + j)))
theorem lineOf.e (t : ℕ) (h : ℕ) (j : ℕ) : lineOf t h j = (Numerics.pool ((Nat.adr t) + ((h * (Nat.cnt t)) + j))) := by same
attribute [irreducible] lineOf
abbrev lineLen (l : ℕ) (e : ℕ) : ℕ := (if (e = (0 : ℕ)) then (Nat.len0 l) else (if (e = (1 : ℕ)) then (Nat.len1 l) else (if (e = (2 : ℕ)) then (Nat.len2 l) else (0 : ℕ))))
theorem lineLen.e (l : ℕ) (e : ℕ) : lineLen l e = (if (e = (0 : ℕ)) then (Nat.len0 l) else (if (e = (1 : ℕ)) then (Nat.len1 l) else (if (e = (2 : ℕ)) then (Nat.len2 l) else (0 : ℕ)))) := by same
attribute [irreducible] lineLen
abbrev lineAt (l : ℕ) (e : ℕ) : ℕ := (if (e = (0 : ℕ)) then (Nat.line0 l) else ((Nat.line0 l) + ((9 : ℕ) * (if (e = (1 : ℕ)) then (Nat.len0 l) else ((Nat.len0 l) + (Nat.len1 l))))))
theorem lineAt.e (l : ℕ) (e : ℕ) : lineAt l e = (if (e = (0 : ℕ)) then (Nat.line0 l) else ((Nat.line0 l) + ((9 : ℕ) * (if (e = (1 : ℕ)) then (Nat.len0 l) else ((Nat.len0 l) + (Nat.len1 l)))))) := by same
attribute [irreducible] lineAt
theorem cdg.e (l : ℕ) (e : ℕ) (i : ℕ) : cdg l e i = (if ((i / (16 : ℕ)) < (Numerics.lineLen l e)) then (Numerics.half (Numerics.pool ((Numerics.lineAt l e) + (Numerics.slot i))) ((i + (1 : ℕ)) % (2 : ℕ))) else (134217728 : ℕ)) := by same
attribute [irreducible] cdg
theorem whole.e (a : ℕ) (b : ℕ) (c : ℕ) : whole a b c = ((((Nat.cast ((a * (268435456 : ℕ)) + b) : ℝ) * (268435456 : ℝ)) + (Nat.cast c : ℝ)) - (9671406592945830550831104 : ℝ)) := by same
attribute [irreducible] whole
theorem tile.e (l : ℕ) (i : ℕ) : tile l i = ((Numerics.whole (Numerics.cdg l (0 : ℕ) i) (Numerics.cdg l (1 : ℕ) i) (Numerics.cdg l (2 : ℕ) i)) * (Numerics.rf (32072 : ℕ))) := by same
attribute [irreducible] tile
abbrev combo (n : ℕ) (l : ℕ) (f : ℕ → ℝ) : ℝ := ((∑ k ∈ Finset.range (2 : ℕ), ((Numerics.kcoef n l k) * (f (Numerics.kmat n l k)))) / (15 : ℝ))
theorem combo.e (n : ℕ) (l : ℕ) (f : ℕ → ℝ) : combo n l f = ((∑ k ∈ Finset.range (2 : ℕ), ((Numerics.kcoef n l k) * (f (Numerics.kmat n l k)))) / (15 : ℝ)) := by same
attribute [irreducible] combo
theorem stored.e (n : ℕ) (i : ℕ) (j : ℕ) (l : ℕ) : stored n i j l = (Numerics.combo n l (fun (x : ℕ) => (Numerics.tile (Numerics.lineOf (Nat.tw n) x j) i))) := by same
attribute [irreducible] stored
theorem opv.e (n : ℕ) (i : ℕ) (s : ℕ) (j : ℕ) (u : ℕ) : opv n i s j u = (if (n = (0 : ℕ)) then ((Numerics.delta i j) * (Numerics.delta s u)) else (if (((Nat.vI n) ≤ i) ∨ (((Nat.vJ n) ≤ j) ∨ (((Nat.emits n) = (0 : ℕ)) ∧ (u ≠ (0 : ℕ))))) then (0 : ℝ) else (if ((Nat.okind n) = (1 : ℕ)) then ((Numerics.delta s u) * (Numerics.stored n i j (min s (6 : ℕ)))) else (if (((Nat.vS n) ≤ s) ∨ ((Nat.vU n) ≤ u)) then (0 : ℝ) else (Numerics.stored n i j ((s * (Nat.vU n)) + u)))))) := by same
attribute [irreducible] opv
abbrev nin (e : ℕ) : ℕ := (Numerics.legs e (0 : ℕ))
theorem nin.e (e : ℕ) : nin e = (Numerics.legs e (0 : ℕ)) := by same
attribute [irreducible] nin
abbrev nout (e : ℕ) : ℕ := (Numerics.legs e (1 : ℕ))
theorem nout.e (e : ℕ) : nout e = (Numerics.legs e (1 : ℕ)) := by same
attribute [irreducible] nout
theorem ins.e (e : ℕ) (l : ℕ) : ins e l = (∑ i ∈ Finset.range (Numerics.size e l), (Numerics.cin (Numerics.nth e l i))) := by same
attribute [irreducible] ins
theorem outs.e (e : ℕ) (l : ℕ) : outs e l = (∑ i ∈ Finset.range (Numerics.size e l), (Numerics.cout (Numerics.nth e l i))) := by same
attribute [irreducible] outs
theorem Wf_.e (e : ℕ) : Wf_ e = (((∑ l ∈ Finset.range (7 : ℕ), (∑ i ∈ Finset.range (Numerics.size e (l + (1 : ℕ))), (if ((Numerics.nth e (l + (1 : ℕ)) i) = (0 : ℕ)) then (0 : ℕ) else (if ((Nat.vJ (Numerics.nth e (l + (1 : ℕ)) i)) ≤ (1 : ℕ)) then (0 : ℕ) else ((if ((Numerics.nth e (l + (1 : ℕ)) (i + (1 : ℕ))) ≠ (0 : ℕ)) then (0 : ℕ) else (Numerics.fail (4 : ℕ))) + (if ((i + (1 : ℕ)) < (Numerics.size e (l + (1 : ℕ)))) then (0 : ℕ) else (Numerics.fail (3 : ℕ)))))))) + (∑ l ∈ Finset.range (7 : ℕ), (if ((Numerics.ins e (l + (1 : ℕ))) = (Numerics.outs e l)) then (0 : ℕ) else (Numerics.fail (2 : ℕ))))) + ((if ((Numerics.nout e) = (Numerics.outs e (7 : ℕ))) then (0 : ℕ) else (Numerics.fail (1 : ℕ))) + (if ((Numerics.nin e) = (Numerics.ins e (0 : ℕ))) then (0 : ℕ) else (Numerics.fail (0 : ℕ))))) := by same
structure Wf (e : ℕ) : Prop where
  ends : (((Numerics.nin e) = (Numerics.ins e (0 : ℕ))) ∧ ((Numerics.nout e) = (Numerics.outs e (7 : ℕ))))
  fits : (∀ l : ℕ, l < (7 : ℕ) → ((Numerics.ins e (l + (1 : ℕ))) = (Numerics.outs e l)))
  closed : (∀ l : ℕ, l < (7 : ℕ) → (∀ i : ℕ, i < (Numerics.size e (l + (1 : ℕ))) → (((Numerics.nth e (l + (1 : ℕ)) i) = (0 : ℕ)) ∨ (((Nat.vJ (Numerics.nth e (l + (1 : ℕ)) i)) ≤ (1 : ℕ)) ∨ (((i + (1 : ℕ)) < (Numerics.size e (l + (1 : ℕ)))) ∧ ((Numerics.nth e (l + (1 : ℕ)) (i + (1 : ℕ))) ≠ (0 : ℕ)))))))
theorem Wf.of {e : ℕ} : Chk (Wf_ e) (Wf e) := ⟨fun η =>
  have η := (((Chk.and (Chk.and Chk.atom Chk.atom) (Chk.and (Chk.all fun _ => Chk.atom) (Chk.all fun _ => (Chk.all fun _ => (Chk.or (Chk.or (Chk.and Chk.atom Chk.atom))))))) : Chk (((∑ l ∈ Finset.range (7 : ℕ), (∑ i ∈ Finset.range (Numerics.size e (l + (1 : ℕ))), (if ((Numerics.nth e (l + (1 : ℕ)) i) = (0 : ℕ)) then (0 : ℕ) else (if ((Nat.vJ (Numerics.nth e (l + (1 : ℕ)) i)) ≤ (1 : ℕ)) then (0 : ℕ) else ((if ((Numerics.nth e (l + (1 : ℕ)) (i + (1 : ℕ))) ≠ (0 : ℕ)) then (0 : ℕ) else (Numerics.fail (4 : ℕ))) + (if ((i + (1 : ℕ)) < (Numerics.size e (l + (1 : ℕ)))) then (0 : ℕ) else (Numerics.fail (3 : ℕ)))))))) + (∑ l ∈ Finset.range (7 : ℕ), (if ((Numerics.ins e (l + (1 : ℕ))) = (Numerics.outs e l)) then (0 : ℕ) else (Numerics.fail (2 : ℕ))))) + ((if ((Numerics.nout e) = (Numerics.outs e (7 : ℕ))) then (0 : ℕ) else (Numerics.fail (1 : ℕ))) + (if ((Numerics.nin e) = (Numerics.ins e (0 : ℕ))) then (0 : ℕ) else (Numerics.fail (0 : ℕ))))) ((((Numerics.nin e) = (Numerics.ins e (0 : ℕ))) ∧ ((Numerics.nout e) = (Numerics.outs e (7 : ℕ)))) ∧ ((∀ l : ℕ, l < (7 : ℕ) → ((Numerics.ins e (l + (1 : ℕ))) = (Numerics.outs e l))) ∧ (∀ l : ℕ, l < (7 : ℕ) → (∀ i : ℕ, i < (Numerics.size e (l + (1 : ℕ))) → (((Numerics.nth e (l + (1 : ℕ)) i) = (0 : ℕ)) ∨ (((Nat.vJ (Numerics.nth e (l + (1 : ℕ)) i)) ≤ (1 : ℕ)) ∨ (((i + (1 : ℕ)) < (Numerics.size e (l + (1 : ℕ)))) ∧ ((Numerics.nth e (l + (1 : ℕ)) (i + (1 : ℕ))) ≠ (0 : ℕ)))))))))).1 ((Wf_.e e).symm.trans η))
  ⟨η.1, η.2.1, η.2.2⟩⟩
attribute [irreducible] Wf_
theorem Copy_.e (c : ℕ) (l : ℕ) (k : ℕ) (a : ℕ) (d : ℕ) : Copy_ c l k a d = (∑ i ∈ Finset.range (Numerics.size a d), (if ((Numerics.nth c l (k + i)) = (Numerics.nth a d i)) then (0 : ℕ) else (Numerics.fail (5 : ℕ)))) := by same
structure Copy (c : ℕ) (l : ℕ) (k : ℕ) (a : ℕ) (d : ℕ) : Prop where
  eq : (∀ i : ℕ, i < (Numerics.size a d) → ((Numerics.nth c l (k + i)) = (Numerics.nth a d i)))
theorem Copy.of {c : ℕ} {l : ℕ} {k : ℕ} {a : ℕ} {d : ℕ} : Chk (Copy_ c l k a d) (Copy c l k a d) := ⟨fun η =>
  have η := (((Chk.all fun _ => Chk.atom) : Chk (∑ i ∈ Finset.range (Numerics.size a d), (if ((Numerics.nth c l (k + i)) = (Numerics.nth a d i)) then (0 : ℕ) else (Numerics.fail (5 : ℕ)))) (∀ i : ℕ, i < (Numerics.size a d) → ((Numerics.nth c l (k + i)) = (Numerics.nth a d i)))).1 ((Copy_.e c l k a d).symm.trans η))
  ⟨η⟩⟩
attribute [irreducible] Copy_
theorem Same_.e (c : ℕ) (l : ℕ) (a : ℕ) (d : ℕ) : Same_ c l a d = ((Numerics.Copy_ c l (0 : ℕ) a d) + (if ((Numerics.size c l) = (Numerics.size a d)) then (0 : ℕ) else (Numerics.fail (6 : ℕ)))) := by same
structure Same (c : ℕ) (l : ℕ) (a : ℕ) (d : ℕ) : Prop where
  eq : (((Numerics.size c l) = (Numerics.size a d)) ∧ (Numerics.Copy c l (0 : ℕ) a d))
theorem Same.of {c : ℕ} {l : ℕ} {a : ℕ} {d : ℕ} : Chk (Same_ c l a d) (Same c l a d) := ⟨fun η =>
  have η := (((Chk.and Chk.atom Copy.of) : Chk ((Numerics.Copy_ c l (0 : ℕ) a d) + (if ((Numerics.size c l) = (Numerics.size a d)) then (0 : ℕ) else (Numerics.fail (6 : ℕ)))) (((Numerics.size c l) = (Numerics.size a d)) ∧ (Numerics.Copy c l (0 : ℕ) a d))).1 ((Same_.e c l a d).symm.trans η))
  ⟨η⟩⟩
attribute [irreducible] Same_
theorem Idle_.e (e : ℕ) (d : ℕ) : Idle_ e d = (∑ l ∈ Finset.range (8 : ℕ), (if (l ≤ d) then (0 : ℕ) else (∑ i ∈ Finset.range (Numerics.size e l), (if ((Numerics.nth e l i) = (0 : ℕ)) then (0 : ℕ) else (Numerics.fail (7 : ℕ)))))) := by same
structure Idle (e : ℕ) (d : ℕ) : Prop where
  eq : (∀ l : ℕ, l < (8 : ℕ) → ((l ≤ d) ∨ (∀ i : ℕ, i < (Numerics.size e l) → ((Numerics.nth e l i) = (0 : ℕ)))))
theorem Idle.of {e : ℕ} {d : ℕ} : Chk (Idle_ e d) (Idle e d) := ⟨fun η =>
  have η := (((Chk.all fun _ => (Chk.or (Chk.all fun _ => Chk.atom))) : Chk (∑ l ∈ Finset.range (8 : ℕ), (if (l ≤ d) then (0 : ℕ) else (∑ i ∈ Finset.range (Numerics.size e l), (if ((Numerics.nth e l i) = (0 : ℕ)) then (0 : ℕ) else (Numerics.fail (7 : ℕ)))))) (∀ l : ℕ, l < (8 : ℕ) → ((l ≤ d) ∨ (∀ i : ℕ, i < (Numerics.size e l) → ((Numerics.nth e l i) = (0 : ℕ)))))).1 ((Idle_.e e d).symm.trans η))
  ⟨η⟩⟩
attribute [irreducible] Idle_
attribute [irreducible] depth
theorem Node_.e (k : ℕ) (a : ℕ) (b : ℕ) (c : ℕ) (d : ℕ) : Node_ k a b c d = ((((if (k = (3 : ℕ)) then ((((((∑ l ∈ Finset.range (d + (1 : ℕ)), (Numerics.Same_ c l a l)) + (Numerics.Same_ c (d + (1 : ℕ)) b (0 : ℕ))) + (Numerics.Idle_ c (d + (1 : ℕ)))) + (Numerics.Idle_ b (0 : ℕ))) + (Numerics.Idle_ a d)) + (if ((d + (1 : ℕ)) < (8 : ℕ)) then (0 : ℕ) else (Numerics.fail (16 : ℕ)))) else (0 : ℕ)) + (if (k = (2 : ℕ)) then (∑ l ∈ Finset.range (8 : ℕ), (((Numerics.Copy_ c l (Numerics.size a l) b l) + (Numerics.Copy_ c l (0 : ℕ) a l)) + (if ((Numerics.size c l) = ((Numerics.size a l) + (Numerics.size b l))) then (0 : ℕ) else (Numerics.fail (15 : ℕ))))) else (0 : ℕ))) + (if (k < (2 : ℕ)) then (((if (k = (0 : ℕ)) then (0 : ℕ) else (if ((Numerics.nth c (0 : ℕ) (0 : ℕ)) = a) then (0 : ℕ) else (Numerics.fail (14 : ℕ)))) + (if ((Numerics.size c (0 : ℕ)) = k) then (0 : ℕ) else (Numerics.fail (13 : ℕ)))) + (Numerics.Idle_ c (0 : ℕ))) else (0 : ℕ))) + ((if (k < (2 : ℕ)) then (0 : ℕ) else (((if (b < (Numerics.SZ (5 : ℕ) (0 : ℕ))) then (0 : ℕ) else (Numerics.fail (12 : ℕ))) + (if ((0 : ℕ) < b) then (0 : ℕ) else (Numerics.fail (11 : ℕ)))) + ((if (a < (Numerics.SZ (5 : ℕ) (0 : ℕ))) then (0 : ℕ) else (Numerics.fail (10 : ℕ))) + (if ((0 : ℕ) < a) then (0 : ℕ) else (Numerics.fail (9 : ℕ)))))) + (if (c < (Numerics.SZ (5 : ℕ) (0 : ℕ))) then (0 : ℕ) else (Numerics.fail (8 : ℕ))))) := by same
structure Node (k : ℕ) (a : ℕ) (b : ℕ) (c : ℕ) (d : ℕ) : Prop where
  valid : ((c < (Numerics.SZ (5 : ℕ) (0 : ℕ))) ∧ ((k < (2 : ℕ)) ∨ ((((0 : ℕ) < a) ∧ (a < (Numerics.SZ (5 : ℕ) (0 : ℕ)))) ∧ (((0 : ℕ) < b) ∧ (b < (Numerics.SZ (5 : ℕ) (0 : ℕ)))))))
  leaf : ((k < (2 : ℕ)) → ((Numerics.Idle c (0 : ℕ)) ∧ (((Numerics.size c (0 : ℕ)) = k) ∧ ((k = (0 : ℕ)) ∨ ((Numerics.nth c (0 : ℕ) (0 : ℕ)) = a)))))
  cat : ((k = (2 : ℕ)) → (∀ l : ℕ, l < (8 : ℕ) → (((Numerics.size c l) = ((Numerics.size a l) + (Numerics.size b l))) ∧ ((Numerics.Copy c l (0 : ℕ) a l) ∧ (Numerics.Copy c l (Numerics.size a l) b l)))))
  lay : ((k = (3 : ℕ)) → (((d + (1 : ℕ)) < (8 : ℕ)) ∧ ((Numerics.Idle a d) ∧ ((Numerics.Idle b (0 : ℕ)) ∧ ((Numerics.Idle c (d + (1 : ℕ))) ∧ ((Numerics.Same c (d + (1 : ℕ)) b (0 : ℕ)) ∧ (∀ l : ℕ, l < (d + (1 : ℕ)) → (Numerics.Same c l a l))))))))
theorem Node.of {k : ℕ} {a : ℕ} {b : ℕ} {c : ℕ} {d : ℕ} : Chk (Node_ k a b c d) (Node k a b c d) := ⟨fun η =>
  have η := (((Chk.and (Chk.and Chk.atom (Chk.or (Chk.and (Chk.and Chk.atom Chk.atom) (Chk.and Chk.atom Chk.atom)))) (Chk.and (Chk.yes (Chk.and Idle.of (Chk.and Chk.atom (Chk.or Chk.atom)))) (Chk.and (Chk.yes (Chk.all fun _ => (Chk.and Chk.atom (Chk.and Copy.of Copy.of)))) (Chk.yes (Chk.and Chk.atom (Chk.and Idle.of (Chk.and Idle.of (Chk.and Idle.of (Chk.and Same.of (Chk.all fun _ => Same.of)))))))))) : Chk ((((if (k = (3 : ℕ)) then ((((((∑ l ∈ Finset.range (d + (1 : ℕ)), (Numerics.Same_ c l a l)) + (Numerics.Same_ c (d + (1 : ℕ)) b (0 : ℕ))) + (Numerics.Idle_ c (d + (1 : ℕ)))) + (Numerics.Idle_ b (0 : ℕ))) + (Numerics.Idle_ a d)) + (if ((d + (1 : ℕ)) < (8 : ℕ)) then (0 : ℕ) else (Numerics.fail (16 : ℕ)))) else (0 : ℕ)) + (if (k = (2 : ℕ)) then (∑ l ∈ Finset.range (8 : ℕ), (((Numerics.Copy_ c l (Numerics.size a l) b l) + (Numerics.Copy_ c l (0 : ℕ) a l)) + (if ((Numerics.size c l) = ((Numerics.size a l) + (Numerics.size b l))) then (0 : ℕ) else (Numerics.fail (15 : ℕ))))) else (0 : ℕ))) + (if (k < (2 : ℕ)) then (((if (k = (0 : ℕ)) then (0 : ℕ) else (if ((Numerics.nth c (0 : ℕ) (0 : ℕ)) = a) then (0 : ℕ) else (Numerics.fail (14 : ℕ)))) + (if ((Numerics.size c (0 : ℕ)) = k) then (0 : ℕ) else (Numerics.fail (13 : ℕ)))) + (Numerics.Idle_ c (0 : ℕ))) else (0 : ℕ))) + ((if (k < (2 : ℕ)) then (0 : ℕ) else (((if (b < (Numerics.SZ (5 : ℕ) (0 : ℕ))) then (0 : ℕ) else (Numerics.fail (12 : ℕ))) + (if ((0 : ℕ) < b) then (0 : ℕ) else (Numerics.fail (11 : ℕ)))) + ((if (a < (Numerics.SZ (5 : ℕ) (0 : ℕ))) then (0 : ℕ) else (Numerics.fail (10 : ℕ))) + (if ((0 : ℕ) < a) then (0 : ℕ) else (Numerics.fail (9 : ℕ)))))) + (if (c < (Numerics.SZ (5 : ℕ) (0 : ℕ))) then (0 : ℕ) else (Numerics.fail (8 : ℕ))))) (((c < (Numerics.SZ (5 : ℕ) (0 : ℕ))) ∧ ((k < (2 : ℕ)) ∨ ((((0 : ℕ) < a) ∧ (a < (Numerics.SZ (5 : ℕ) (0 : ℕ)))) ∧ (((0 : ℕ) < b) ∧ (b < (Numerics.SZ (5 : ℕ) (0 : ℕ))))))) ∧ (((k < (2 : ℕ)) → ((Numerics.Idle c (0 : ℕ)) ∧ (((Numerics.size c (0 : ℕ)) = k) ∧ ((k = (0 : ℕ)) ∨ ((Numerics.nth c (0 : ℕ) (0 : ℕ)) = a))))) ∧ (((k = (2 : ℕ)) → (∀ l : ℕ, l < (8 : ℕ) → (((Numerics.size c l) = ((Numerics.size a l) + (Numerics.size b l))) ∧ ((Numerics.Copy c l (0 : ℕ) a l) ∧ (Numerics.Copy c l (Numerics.size a l) b l))))) ∧ ((k = (3 : ℕ)) → (((d + (1 : ℕ)) < (8 : ℕ)) ∧ ((Numerics.Idle a d) ∧ ((Numerics.Idle b (0 : ℕ)) ∧ ((Numerics.Idle c (d + (1 : ℕ))) ∧ ((Numerics.Same c (d + (1 : ℕ)) b (0 : ℕ)) ∧ (∀ l : ℕ, l < (d + (1 : ℕ)) → (Numerics.Same c l a l)))))))))))).1 ((Node_.e k a b c d).symm.trans η))
  ⟨η.1, η.2.1, η.2.2.1, η.2.2.2⟩⟩
attribute [irreducible] Node_
theorem fact_nodes [h : Fact Facts] : ((∀ e : ℕ, e < (Numerics.SZ (5 : ℕ) (0 : ℕ)) → ((Numerics.Wf_ e) = (0 : ℕ))) ∧ (∀ i : ℕ, i < (Numerics.SZ (6 : ℕ) (0 : ℕ)) → ((Numerics.Node_ (Nat.nk i) (Nat.na i) (Nat.nc i) (Nat.res i) (Numerics.depth (if ((Nat.nk i) = (3 : ℕ)) then (Nat.na i) else (0 : ℕ)) (7 : ℕ))) = (0 : ℕ)))) := by same h.1.1
attribute [irreducible] node
theorem look.e (k : ℕ) (a : ℕ) (b : ℕ) : look k a b = (if (((Numerics.node ((((k * (1048576 : ℕ)) + a) * (1048576 : ℕ)) + b) (0 : ℕ) (Numerics.fuel (262144 : ℕ))) < (Numerics.SZ (6 : ℕ) (0 : ℕ))) ∧ (((Nat.nk (Numerics.node ((((k * (1048576 : ℕ)) + a) * (1048576 : ℕ)) + b) (0 : ℕ) (Numerics.fuel (262144 : ℕ)))) = k) ∧ (((Nat.na (Numerics.node ((((k * (1048576 : ℕ)) + a) * (1048576 : ℕ)) + b) (0 : ℕ) (Numerics.fuel (262144 : ℕ)))) = a) ∧ ((Nat.nc (Numerics.node ((((k * (1048576 : ℕ)) + a) * (1048576 : ℕ)) + b) (0 : ℕ) (Numerics.fuel (262144 : ℕ)))) = b)))) then (Nat.res (Numerics.node ((((k * (1048576 : ℕ)) + a) * (1048576 : ℕ)) + b) (0 : ℕ) (Numerics.fuel (262144 : ℕ)))) else (0 : ℕ)) := by same
attribute [irreducible] look
theorem one.e (o : ℕ) : one o = (Numerics.look (1 : ℕ) o (0 : ℕ)) := by same
attribute [irreducible] one
theorem cat.e (a : ℕ) (b : ℕ) : cat a b = (Numerics.look (2 : ℕ) a b) := by same
attribute [irreducible] cat
theorem lay.e (a : ℕ) (p : ℕ) : lay a p = (Numerics.look (3 : ℕ) a p) := by same
attribute [irreducible] lay
attribute [irreducible] FO
attribute [irreducible] factWord
attribute [irreducible] FT
attribute [irreducible] FV
attribute [irreducible] pm
attribute [irreducible] mu
theorem V.e (i : ℕ) (k : ℕ) : V i k = (Numerics.num (Numerics.FV i k)) := by same
attribute [irreducible] V
abbrev P (i : ℕ) (k : ℕ) : ℝ := (Numerics.V (Numerics.pm i k) (0 : ℕ))
theorem P.e (i : ℕ) (k : ℕ) : P i k = (Numerics.V (Numerics.pm i k) (0 : ℕ)) := by same
attribute [irreducible] P
theorem glN.e (s : ℕ) : glN s = (if (s = (0 : ℕ)) then (5 : ℕ) else (if (s = (1 : ℕ)) then (3 : ℕ) else (if (s = (2 : ℕ)) then (4 : ℕ) else (if (s = (3 : ℕ)) then (1 : ℕ) else (if (s = (4 : ℕ)) then (2 : ℕ) else (if (s = (5 : ℕ)) then (0 : ℕ) else (6 : ℕ))))))) := by same
attribute [irreducible] glN
abbrev chN (s : ℕ) : ℕ := ((s + (1 : ℕ)) / (2 : ℕ))
theorem chN.e (s : ℕ) : chN s = ((s + (1 : ℕ)) / (2 : ℕ)) := by same
attribute [irreducible] chN
theorem hardV.e (x : ℕ) : hardV x = (if (x < (3 : ℕ)) then (if (x < (1 : ℕ)) then (0 : ℕ) else (if (x < (2 : ℕ)) then (4 : ℕ) else (16 : ℕ))) else (if (x < (4 : ℕ)) then (17 : ℕ) else (if (x < (5 : ℕ)) then (20 : ℕ) else (32 : ℕ)))) := by same
attribute [irreducible] hardV
theorem hardW.e (x : ℕ) : hardW x = (if (x < (36 : ℕ)) then (if (x < (18 : ℕ)) then (if (x < (9 : ℕ)) then (if (x < (4 : ℕ)) then (if (x < (2 : ℕ)) then (if (x < (1 : ℕ)) then (33854044486608 : ℕ) else (2 : ℕ)) else (if (x < (3 : ℕ)) then (2176891200 : ℕ) else (0 : ℕ))) else (if (x < (6 : ℕ)) then (if (x < (5 : ℕ)) then (4353673536 : ℕ) else (0 : ℕ)) else (if (x < (7 : ℕ)) then (0 : ℕ) else (if (x < (8 : ℕ)) then (0 : ℕ) else (2 : ℕ))))) else (if (x < (13 : ℕ)) then (if (x < (11 : ℕ)) then (if (x < (10 : ℕ)) then (0 : ℕ) else (6582670405644 : ℕ)) else (if (x < (12 : ℕ)) then (5079158784 : ℕ) e … (2530 more characters)
attribute [irreducible] hardW
theorem hardT.e (x : ℕ) (s : ℕ) : hardT x s = (Numerics.hardV (((Numerics.hardW (x / (3 : ℕ))) / ((6 : ℕ) ^ (((x % (3 : ℕ)) * (6 : ℕ)) + s))) % (6 : ℕ))) := by same
attribute [irreducible] hardT
theorem softT.e (i : ℕ) (j : ℕ) : softT i j = (((if (i < (3 : ℕ)) then (if (i < (1 : ℕ)) then (9851624184872960 : ℕ) else (if (i < (2 : ℕ)) then (19801007194112 : ℕ) else (5055176507392 : ℕ))) else (if (i < (4 : ℕ)) then (102810624 : ℕ) else (if (i < (5 : ℕ)) then (25890816 : ℕ) else (378 : ℕ)))) / ((512 : ℕ) ^ j)) % (512 : ℕ)) := by same
attribute [irreducible] softT
theorem multN.e (s : ℕ) : multN s = (if (s < (2 : ℕ)) then (if (s < (1 : ℕ)) then (4 : ℕ) else (3 : ℕ)) else (if (s < (3 : ℕ)) then (3 : ℕ) else (1 : ℕ))) := by same
attribute [irreducible] multN
theorem sa.e (i : ℕ) (j : ℕ) : sa i j = (Numerics.sv (Numerics.softT i j)) := by same
attribute [irreducible] sa
theorem boost.e  : boost  = ((Numerics.quantum (2 : ℕ)) * (11202105600 : ℝ)) := by same
attribute [irreducible] boost
theorem Shape_.e (o : ℕ) (a : ℕ) (s : ℕ) (b : ℕ) (u : ℕ) : Shape_ o a s b u = ((((((if ((Nat.okind o) = (0 : ℕ)) then (0 : ℕ) else (Numerics.fail (22 : ℕ))) + (if ((Nat.emits o) = u) then (0 : ℕ) else (Numerics.fail (21 : ℕ)))) + (if ((Nat.eats o) = s) then (0 : ℕ) else (Numerics.fail (20 : ℕ)))) + (if ((Nat.vS o) ≤ (6 : ℕ)) then (0 : ℕ) else (Numerics.fail (19 : ℕ)))) + (if ((Nat.vJ o) = b) then (0 : ℕ) else (Numerics.fail (18 : ℕ)))) + (if ((Nat.vI o) = a) then (0 : ℕ) else (Numerics.fail (17 : ℕ)))) := by same
structure Shape (o : ℕ) (a : ℕ) (s : ℕ) (b : ℕ) (u : ℕ) : Prop where
  eq : (((Nat.vI o) = a) ∧ (((Nat.vJ o) = b) ∧ (((Nat.vS o) ≤ (6 : ℕ)) ∧ (((Nat.eats o) = s) ∧ (((Nat.emits o) = u) ∧ ((Nat.okind o) = (0 : ℕ)))))))
theorem Shape.of {o : ℕ} {a : ℕ} {s : ℕ} {b : ℕ} {u : ℕ} : Chk (Shape_ o a s b u) (Shape o a s b u) := ⟨fun η =>
  have η := (((Chk.and Chk.atom (Chk.and Chk.atom (Chk.and Chk.atom (Chk.and Chk.atom (Chk.and Chk.atom Chk.atom))))) : Chk ((((((if ((Nat.okind o) = (0 : ℕ)) then (0 : ℕ) else (Numerics.fail (22 : ℕ))) + (if ((Nat.emits o) = u) then (0 : ℕ) else (Numerics.fail (21 : ℕ)))) + (if ((Nat.eats o) = s) then (0 : ℕ) else (Numerics.fail (20 : ℕ)))) + (if ((Nat.vS o) ≤ (6 : ℕ)) then (0 : ℕ) else (Numerics.fail (19 : ℕ)))) + (if ((Nat.vJ o) = b) then (0 : ℕ) else (Numerics.fail (18 : ℕ)))) + (if ((Nat.vI o) = a) then (0 : ℕ) else (Numerics.fail (17 : ℕ)))) (((Nat.vI o) = a) ∧ (((Nat.vJ o) = b) ∧ (((Nat.vS o) ≤ (6 : ℕ)) ∧ (((Nat.eats o) = s) ∧ (((Nat.emits o) = u) ∧ ((Nat.okind o) = (0 : ℕ)))))))).1 ((Shape_.e o a s b u).symm.trans η))
  ⟨η⟩⟩
attribute [irreducible] Shape_
theorem Vertex_.e (i : ℕ) (s : ℕ) (j : ℕ) (u : ℕ) : Vertex_ i s j u = ((((((if ((Numerics.opv (5 : ℕ) i s (0 : ℕ) (0 : ℕ)) = (Numerics.delta s (Numerics.glN i))) then (0 : ℕ) else (Numerics.fail (29 : ℕ))) + (if ((Numerics.opv (4 : ℕ) (0 : ℕ) s j (0 : ℕ)) = (Numerics.delta j s)) then (0 : ℕ) else (Numerics.fail (28 : ℕ)))) + ((if ((Numerics.opv (3 : ℕ) i (0 : ℕ) (0 : ℕ) u) = (Numerics.delta i u)) then (0 : ℕ) else (Numerics.fail (27 : ℕ))) + (if ((Numerics.opv (2 : ℕ) (0 : ℕ) (0 : ℕ) j u) = (Numerics.delta j (Numerics.glN u))) then (0 : ℕ) else (Numerics.fail (26 : ℕ))))) + (if ((Numerics.opv (1 : ℕ) i s j u) = ((Numerics.quantum (2 : ℕ)) * (∑ a ∈ Finset.range (6 : ℕ), (∑ b ∈ Finset.range (6 : ℕ), (((Numerics.sa i a) * (Numerics.sa b j)) * (∑ c ∈ Finset.range (6 : ℕ), (∑ d ∈ Finset.range (6 : ℕ), (((Numerics.sa c u) * (Numerics.sa s d)) * (Nat.cast (Numerics.hardT ((((a * (6 : ℕ)) + c) * (6 : ℕ)) + b) d) : ℝ))))))))) then (0 : ℕ) else (Numerics.fail (25 : ℕ)))) + (if ((Numerics.opv (1 : ℕ) i s j u) = (0 : ℝ)) then (0 : ℕ) else (if ((((Numerics.chN i) + (Numerics.chN s)) % (4 : ℕ)) = ((((Numerics.chN j) + (Numerics.chN u)) + (2 : ℕ)) % (4 : ℕ))) then (0 : ℕ) else (Numerics.fail (24 : ℕ))))) + (if ((Numerics.opv (1 : ℕ) i s j u) = (Numerics.opv (1 : ℕ) s (Numerics.glN j) u (Numerics.glN i))) then (0 : ℕ) else (Numerics.fail (23 : ℕ)))) := by same
structure Vertex (i : ℕ) (s : ℕ) (j : ℕ) (u : ℕ) : Prop where
  rot : ((Numerics.opv (1 : ℕ) i s j u) = (Numerics.opv (1 : ℕ) s (Numerics.glN j) u (Numerics.glN i)))
  charge : (((Numerics.opv (1 : ℕ) i s j u) = (0 : ℝ)) ∨ ((((Numerics.chN i) + (Numerics.chN s)) % (4 : ℕ)) = ((((Numerics.chN j) + (Numerics.chN u)) + (2 : ℕ)) % (4 : ℕ))))
  conj : ((Numerics.opv (1 : ℕ) i s j u) = ((Numerics.quantum (2 : ℕ)) * (∑ a ∈ Finset.range (6 : ℕ), (∑ b ∈ Finset.range (6 : ℕ), (((Numerics.sa i a) * (Numerics.sa b j)) * (∑ c ∈ Finset.range (6 : ℕ), (∑ d ∈ Finset.range (6 : ℕ), (((Numerics.sa c u) * (Numerics.sa s d)) * (Nat.cast (Numerics.hardT ((((a * (6 : ℕ)) + c) * (6 : ℕ)) + b) d) : ℝ)))))))))
  column : (((Numerics.opv (2 : ℕ) (0 : ℕ) (0 : ℕ) j u) = (Numerics.delta j (Numerics.glN u))) ∧ ((Numerics.opv (3 : ℕ) i (0 : ℕ) (0 : ℕ) u) = (Numerics.delta i u)))
  row : (((Numerics.opv (4 : ℕ) (0 : ℕ) s j (0 : ℕ)) = (Numerics.delta j s)) ∧ ((Numerics.opv (5 : ℕ) i s (0 : ℕ) (0 : ℕ)) = (Numerics.delta s (Numerics.glN i))))
theorem Vertex.of {i : ℕ} {s : ℕ} {j : ℕ} {u : ℕ} : Chk (Vertex_ i s j u) (Vertex i s j u) := ⟨fun η =>
  have η := (((Chk.and Chk.atom (Chk.and (Chk.or Chk.atom) (Chk.and Chk.atom (Chk.and (Chk.and Chk.atom Chk.atom) (Chk.and Chk.atom Chk.atom))))) : Chk ((((((if ((Numerics.opv (5 : ℕ) i s (0 : ℕ) (0 : ℕ)) = (Numerics.delta s (Numerics.glN i))) then (0 : ℕ) else (Numerics.fail (29 : ℕ))) + (if ((Numerics.opv (4 : ℕ) (0 : ℕ) s j (0 : ℕ)) = (Numerics.delta j s)) then (0 : ℕ) else (Numerics.fail (28 : ℕ)))) + ((if ((Numerics.opv (3 : ℕ) i (0 : ℕ) (0 : ℕ) u) = (Numerics.delta i u)) then (0 : ℕ) else (Numerics.fail (27 : ℕ))) + (if ((Numerics.opv (2 : ℕ) (0 : ℕ) (0 : ℕ) j u) = (Numerics.delta j (Numerics.glN u))) then (0 : ℕ) else (Numerics.fail (26 : ℕ))))) + (if ((Numerics.opv (1 : ℕ) i s j u) = ((Numerics.quantum (2 : ℕ)) * (∑ a ∈ Finset.range (6 : ℕ), (∑ b ∈ Finset.range (6 : ℕ), (((Numerics.sa i a) * (Numerics.sa b j)) * (∑ c ∈ Finset.range (6 : ℕ), (∑ d ∈ Finset.range (6 : ℕ), (((Numerics.sa c u) * (Numerics.sa s d)) * (Nat.cast (Numerics.hardT ((((a * (6 : ℕ)) + c) * (6 : ℕ)) + b) d) : ℝ))))))))) then (0 : ℕ) else (Numerics.fail (25 : ℕ)))) + (if ((Numerics.opv (1 : ℕ) i s j u) = (0 : ℝ)) then (0 : ℕ) else (if ((((Numerics.chN i) + (Numerics.chN s)) % (4 : ℕ)) = ((((Numerics.chN j) + (Numerics.chN u)) + (2 : ℕ)) % (4 : ℕ))) then (0 : ℕ) else (Numerics.fail (24 : ℕ))))) + (if ((Numerics.opv (1 : ℕ) i s j u) = (Numerics.opv (1 : ℕ) s (Numerics.glN j) u (Numerics.glN i))) then (0 : ℕ) else (Numerics.fail (23 : ℕ)))) (((Numerics.opv (1 : ℕ) i s j u) = (Numerics.opv (1 : ℕ) s (Numerics.glN j) u (Numerics.glN i))) ∧ ((((Numerics.opv (1 : ℕ) i s j u) = (0 : ℝ)) ∨ ((((Numerics.chN i) + (Numerics.chN s)) % (4 : ℕ)) = ((((Numerics.chN j) + (Numerics.chN u)) + (2 : ℕ)) % (4 : ℕ)))) ∧ (((Numerics.opv (1 : ℕ) i s j u) = ((Numerics.quantum (2 : ℕ)) * (∑ a ∈ Finset.range (6 : ℕ), (∑ b ∈ Finset.range (6 : ℕ), (((Numerics.sa i a) * (Numerics.sa b j)) * (∑ c ∈ Finset.range (6 : ℕ), (∑ d ∈ Finset.range (6 : ℕ), (((Numerics.sa c u) * (Numerics.sa s d)) * (Nat.cast (Numerics.hardT ((((a * (6 : ℕ)) + c) * (6 : ℕ)) + b) d) : ℝ))))))))) ∧ ((((Numerics.opv (2 : ℕ) (0 : ℕ) (0 : ℕ) j u) = (Numerics.delta j (Numerics.glN u))) ∧ ((Numerics.opv (3 : ℕ) i (0 : ℕ) (0 : ℕ) u) = (Numerics.delta i u))) ∧ (((Numerics.opv (4 : ℕ) (0 : ℕ) s j (0 : ℕ)) = (Numerics.delta j s)) ∧ ((Numerics.opv (5 : ℕ) i s (0 : ℕ) (0 : ℕ)) = (Numerics.delta s (Numerics.glN i))))))))).1 ((Vertex_.e i s j u).symm.trans η))
  ⟨η.1, η.2.1, η.2.2.1, η.2.2.2.1, η.2.2.2.2⟩⟩
attribute [irreducible] Vertex_
theorem w0.e (w : ℕ) (s : ℕ) (t : ℕ) : w0 w s t = (Numerics.num (Numerics.WT w ((s * (8 : ℕ)) + t))) := by same
attribute [irreducible] w0
theorem w1.e (w : ℕ) (s : ℕ) (t : ℕ) : w1 w s t = (if ((s = (7 : ℕ)) ∨ (t = (7 : ℕ))) then (Numerics.w0 w s t) else (if ((s = (6 : ℕ)) ∨ (t = (6 : ℕ))) then (1 : ℝ) else ((Numerics.w0 w s t) / (Numerics.w0 w (Numerics.glN t) (Numerics.glN s))))) := by same
attribute [irreducible] w1
theorem Base_.e  : Base_  = ((((∑ w ∈ Finset.range (4 : ℕ), (∑ s ∈ Finset.range (8 : ℕ), (∑ t ∈ Finset.range (8 : ℕ), ((if ((Numerics.w1 w s t) ≤ ((Numerics.w1 w s (7 : ℕ)) * (Numerics.w1 w (7 : ℕ) t))) then (0 : ℕ) else (Numerics.fail (32 : ℕ))) + (if ((0 : ℝ) < (Numerics.w0 w s t)) then (0 : ℕ) else (Numerics.fail (31 : ℕ))))))) + (∑ i ∈ Finset.range (6 : ℕ), (∑ s ∈ Finset.range (6 : ℕ), (∑ j ∈ Finset.range (6 : ℕ), (∑ u ∈ Finset.range (6 : ℕ), (Numerics.Vertex_ i s j u)))))) + (if ((0 : ℝ) < (Numerics.quantum (2 : ℕ))) then (0 : ℕ) else (Numerics.fail (30 : ℕ)))) + (((((Numerics.Shape_ (5 : ℕ) (6 : ℕ) (1 : ℕ) (1 : ℕ) (0 : ℕ)) + (Numerics.Shape_ (4 : ℕ) (1 : ℕ) (1 : ℕ) (6 : ℕ) (0 : ℕ))) + (Numerics.Shape_ (3 : ℕ) (6 : ℕ) (0 : ℕ) (1 : ℕ) (1 : ℕ))) + (Numerics.Shape_ (2 : ℕ) (1 : ℕ) (0 : ℕ) (6 : ℕ) (1 : ℕ))) + (Numerics.Shape_ (1 : ℕ) (6 : ℕ) (1 : ℕ) (6 : ℕ) (1 : ℕ)))) := by same
structure Base  : Prop where
  shape : ((Numerics.Shape (1 : ℕ) (6 : ℕ) (1 : ℕ) (6 : ℕ) (1 : ℕ)) ∧ ((Numerics.Shape (2 : ℕ) (1 : ℕ) (0 : ℕ) (6 : ℕ) (1 : ℕ)) ∧ ((Numerics.Shape (3 : ℕ) (6 : ℕ) (0 : ℕ) (1 : ℕ) (1 : ℕ)) ∧ ((Numerics.Shape (4 : ℕ) (1 : ℕ) (1 : ℕ) (6 : ℕ) (0 : ℕ)) ∧ (Numerics.Shape (5 : ℕ) (6 : ℕ) (1 : ℕ) (1 : ℕ) (0 : ℕ))))))
  pos : ((0 : ℝ) < (Numerics.quantum (2 : ℕ)))
  vertex : (∀ i : ℕ, i < (6 : ℕ) → (∀ s : ℕ, s < (6 : ℕ) → (∀ j : ℕ, j < (6 : ℕ) → (∀ u : ℕ, u < (6 : ℕ) → (Numerics.Vertex i s j u)))))
  weights : (∀ w : ℕ, w < (4 : ℕ) → (∀ s : ℕ, s < (8 : ℕ) → (∀ t : ℕ, t < (8 : ℕ) → (((0 : ℝ) < (Numerics.w0 w s t)) ∧ ((Numerics.w1 w s t) ≤ ((Numerics.w1 w s (7 : ℕ)) * (Numerics.w1 w (7 : ℕ) t)))))))
theorem Base.of  : Chk (Base_ ) (Base ) := ⟨fun η =>
  have η := (((Chk.and (Chk.and Shape.of (Chk.and Shape.of (Chk.and Shape.of (Chk.and Shape.of Shape.of)))) (Chk.and Chk.atom (Chk.and (Chk.all fun _ => (Chk.all fun _ => (Chk.all fun _ => (Chk.all fun _ => Vertex.of)))) (Chk.all fun _ => (Chk.all fun _ => (Chk.all fun _ => (Chk.and Chk.atom Chk.atom))))))) : Chk ((((∑ w ∈ Finset.range (4 : ℕ), (∑ s ∈ Finset.range (8 : ℕ), (∑ t ∈ Finset.range (8 : ℕ), ((if ((Numerics.w1 w s t) ≤ ((Numerics.w1 w s (7 : ℕ)) * (Numerics.w1 w (7 : ℕ) t))) then (0 : ℕ) else (Numerics.fail (32 : ℕ))) + (if ((0 : ℝ) < (Numerics.w0 w s t)) then (0 : ℕ) else (Numerics.fail (31 : ℕ))))))) + (∑ i ∈ Finset.range (6 : ℕ), (∑ s ∈ Finset.range (6 : ℕ), (∑ j ∈ Finset.range (6 : ℕ), (∑ u ∈ Finset.range (6 : ℕ), (Numerics.Vertex_ i s j u)))))) + (if ((0 : ℝ) < (Numerics.quantum (2 : ℕ))) then (0 : ℕ) else (Numerics.fail (30 : ℕ)))) + (((((Numerics.Shape_ (5 : ℕ) (6 : ℕ) (1 : ℕ) (1 : ℕ) (0 : ℕ)) + (Numerics.Shape_ (4 : ℕ) (1 : ℕ) (1 : ℕ) (6 : ℕ) (0 : ℕ))) + (Numerics.Shape_ (3 : ℕ) (6 : ℕ) (0 : ℕ) (1 : ℕ) (1 : ℕ))) + (Numerics.Shape_ (2 : ℕ) (1 : ℕ) (0 : ℕ) (6 : ℕ) (1 : ℕ))) + (Numerics.Shape_ (1 : ℕ) (6 : ℕ) (1 : ℕ) (6 : ℕ) (1 : ℕ)))) (((Numerics.Shape (1 : ℕ) (6 : ℕ) (1 : ℕ) (6 : ℕ) (1 : ℕ)) ∧ ((Numerics.Shape (2 : ℕ) (1 : ℕ) (0 : ℕ) (6 : ℕ) (1 : ℕ)) ∧ ((Numerics.Shape (3 : ℕ) (6 : ℕ) (0 : ℕ) (1 : ℕ) (1 : ℕ)) ∧ ((Numerics.Shape (4 : ℕ) (1 : ℕ) (1 : ℕ) (6 : ℕ) (0 : ℕ)) ∧ (Numerics.Shape (5 : ℕ) (6 : ℕ) (1 : ℕ) (1 : ℕ) (0 : ℕ)))))) ∧ (((0 : ℝ) < (Numerics.quantum (2 : ℕ))) ∧ ((∀ i : ℕ, i < (6 : ℕ) → (∀ s : ℕ, s < (6 : ℕ) → (∀ j : ℕ, j < (6 : ℕ) → (∀ u : ℕ, u < (6 : ℕ) → (Numerics.Vertex i s j u))))) ∧ (∀ w : ℕ, w < (4 : ℕ) → (∀ s : ℕ, s < (8 : ℕ) → (∀ t : ℕ, t < (8 : ℕ) → (((0 : ℝ) < (Numerics.w0 w s t)) ∧ ((Numerics.w1 w s t) ≤ ((Numerics.w1 w s (7 : ℕ)) * (Numerics.w1 w (7 : ℕ) t))))))))))).1 ((Base_.e ).symm.trans η))
  ⟨η.1, η.2.1, η.2.2.1, η.2.2.2⟩⟩
attribute [irreducible] Base_
theorem wv.e (w : ℕ) (s : ℕ) (t : ℕ) : wv w s t = (Numerics.w1 (w % (4 : ℕ)) (min s (7 : ℕ)) (min t (7 : ℕ))) := by same
attribute [irreducible] wv
theorem wd.e (w : ℕ) (d : ℕ) (s : ℕ) (t : ℕ) : wd w d s t = (if (d = (0 : ℕ)) then (Numerics.wv w s t) else (Numerics.wv w t s)) := by same
attribute [irreducible] wd
theorem fact_base [h : Fact Facts] : ((Numerics.Base_) = (0 : ℕ)) := by same h.1.2.1
theorem nil.e  : nil  = (Numerics.look (0 : ℕ) (0 : ℕ) (0 : ℕ)) := by same
attribute [irreducible] nil
theorem reps.e (o : ℕ) (n : ℕ) (p : ℕ) : reps o n p = (if (n = (0 : ℕ)) then p else (Numerics.cat (Numerics.one o) (Numerics.reps o (n - (1 : ℕ)) p))) := (reps.eq_def ..).trans <| by same
attribute [irreducible] reps
theorem wall.e (o : ℕ) (n : ℕ) : wall o n = (Numerics.reps o n (Numerics.nil)) := by same
attribute [irreducible] wall
abbrev wrap (p : ℕ) (f : ℕ) (q : ℕ) : ℕ := (Numerics.cat (Numerics.cat p f) q)
theorem wrap.e (p : ℕ) (f : ℕ) (q : ℕ) : wrap p f q = (Numerics.cat (Numerics.cat p f) q) := by same
attribute [irreducible] wrap
theorem grow.e (d : ℕ) (f : ℕ) (g : ℕ) : grow d f g = (if (d = (0 : ℕ)) then (Numerics.cat f g) else (Numerics.cat g f)) := by same
attribute [irreducible] grow
theorem along.e (f : ℕ) (k : ℕ) (a : ℕ) (h : ℕ) (b : ℕ) (r : ℕ) : along f k a h b r = (Numerics.lay f (Numerics.reps (0 : ℕ) k (Numerics.cat (Numerics.one a) (Numerics.reps (1 : ℕ) h (Numerics.cat (Numerics.one b) (Numerics.wall (0 : ℕ) r)))))) := by same
attribute [irreducible] along
theorem zipped.e (f : ℕ) (k : ℕ) (d : ℕ) (r : ℕ) : zipped f k d r = (if (d = (0 : ℕ)) then f else (Numerics.zipped (Numerics.along f (k + (d - (1 : ℕ))) (4 : ℕ) (0 : ℕ) (5 : ℕ) (r + (d - (1 : ℕ)))) k (d - (1 : ℕ)) r)) := (zipped.eq_def ..).trans <| by same
attribute [irreducible] zipped
theorem Emits_.e (o : ℕ) (n : ℕ) : Emits_ o n = (((if ((Numerics.cout o) = n) then (0 : ℕ) else (Numerics.fail (35 : ℕ))) + (if ((Numerics.cin o) = (0 : ℕ)) then (0 : ℕ) else (Numerics.fail (34 : ℕ)))) + (if ((Numerics.one o) ≠ (0 : ℕ)) then (0 : ℕ) else (Numerics.fail (33 : ℕ)))) := by same
structure Emits (o : ℕ) (n : ℕ) : Prop where
  eq : (((Numerics.one o) ≠ (0 : ℕ)) ∧ (((Numerics.cin o) = (0 : ℕ)) ∧ ((Numerics.cout o) = n)))
theorem Emits.of {o : ℕ} {n : ℕ} : Chk (Emits_ o n) (Emits o n) := ⟨fun η =>
  have η := (((Chk.and Chk.atom (Chk.and Chk.atom Chk.atom)) : Chk (((if ((Numerics.cout o) = n) then (0 : ℕ) else (Numerics.fail (35 : ℕ))) + (if ((Numerics.cin o) = (0 : ℕ)) then (0 : ℕ) else (Numerics.fail (34 : ℕ)))) + (if ((Numerics.one o) ≠ (0 : ℕ)) then (0 : ℕ) else (Numerics.fail (33 : ℕ)))) (((Numerics.one o) ≠ (0 : ℕ)) ∧ (((Numerics.cin o) = (0 : ℕ)) ∧ ((Numerics.cout o) = n)))).1 ((Emits_.e o n).symm.trans η))
  ⟨η⟩⟩
attribute [irreducible] Emits_
theorem Boxed_.e (e : ℕ) (a : ℕ) (b : ℕ) : Boxed_ e a b = ((((((if ((Nat.vJ (Numerics.nth e (0 : ℕ) ((Numerics.size e (0 : ℕ)) - (1 : ℕ)))) ≤ b) then (0 : ℕ) else (Numerics.fail (41 : ℕ))) + (if ((Numerics.nth e (0 : ℕ) ((Numerics.size e (0 : ℕ)) - (1 : ℕ))) ≠ (0 : ℕ)) then (0 : ℕ) else (Numerics.fail (40 : ℕ)))) + (if ((Nat.vI (Numerics.nth e (0 : ℕ) (0 : ℕ))) ≤ a) then (0 : ℕ) else (Numerics.fail (39 : ℕ)))) + (if ((Numerics.nth e (0 : ℕ) (0 : ℕ)) ≠ (0 : ℕ)) then (0 : ℕ) else (Numerics.fail (38 : ℕ)))) + (if ((0 : ℕ) < (Numerics.size e (0 : ℕ))) then (0 : ℕ) else (Numerics.fail (37 : ℕ)))) + (if ((Numerics.nin e) = (0 : ℕ)) then (0 : ℕ) else (Numerics.fail (36 : ℕ)))) := by same
structure Boxed (e : ℕ) (a : ℕ) (b : ℕ) : Prop where
  nin : ((Numerics.nin e) = (0 : ℕ))
  le : (((0 : ℕ) < (Numerics.size e (0 : ℕ))) ∧ (((Numerics.nth e (0 : ℕ) (0 : ℕ)) ≠ (0 : ℕ)) ∧ (((Nat.vI (Numerics.nth e (0 : ℕ) (0 : ℕ))) ≤ a) ∧ (((Numerics.nth e (0 : ℕ) ((Numerics.size e (0 : ℕ)) - (1 : ℕ))) ≠ (0 : ℕ)) ∧ ((Nat.vJ (Numerics.nth e (0 : ℕ) ((Numerics.size e (0 : ℕ)) - (1 : ℕ)))) ≤ b)))))
theorem Boxed.of {e : ℕ} {a : ℕ} {b : ℕ} : Chk (Boxed_ e a b) (Boxed e a b) := ⟨fun η =>
  have η := (((Chk.and Chk.atom (Chk.and Chk.atom (Chk.and Chk.atom (Chk.and Chk.atom (Chk.and Chk.atom Chk.atom))))) : Chk ((((((if ((Nat.vJ (Numerics.nth e (0 : ℕ) ((Numerics.size e (0 : ℕ)) - (1 : ℕ)))) ≤ b) then (0 : ℕ) else (Numerics.fail (41 : ℕ))) + (if ((Numerics.nth e (0 : ℕ) ((Numerics.size e (0 : ℕ)) - (1 : ℕ))) ≠ (0 : ℕ)) then (0 : ℕ) else (Numerics.fail (40 : ℕ)))) + (if ((Nat.vI (Numerics.nth e (0 : ℕ) (0 : ℕ))) ≤ a) then (0 : ℕ) else (Numerics.fail (39 : ℕ)))) + (if ((Numerics.nth e (0 : ℕ) (0 : ℕ)) ≠ (0 : ℕ)) then (0 : ℕ) else (Numerics.fail (38 : ℕ)))) + (if ((0 : ℕ) < (Numerics.size e (0 : ℕ))) then (0 : ℕ) else (Numerics.fail (37 : ℕ)))) + (if ((Numerics.nin e) = (0 : ℕ)) then (0 : ℕ) else (Numerics.fail (36 : ℕ)))) (((Numerics.nin e) = (0 : ℕ)) ∧ (((0 : ℕ) < (Numerics.size e (0 : ℕ))) ∧ (((Numerics.nth e (0 : ℕ) (0 : ℕ)) ≠ (0 : ℕ)) ∧ (((Nat.vI (Numerics.nth e (0 : ℕ) (0 : ℕ))) ≤ a) ∧ (((Numerics.nth e (0 : ℕ) ((Numerics.size e (0 : ℕ)) - (1 : ℕ))) ≠ (0 : ℕ)) ∧ ((Nat.vJ (Numerics.nth e (0 : ℕ) ((Numerics.size e (0 : ℕ)) - (1 : ℕ)))) ≤ b))))))).1 ((Boxed_.e e a b).symm.trans η))
  ⟨η.1, η.2⟩⟩
attribute [irreducible] Boxed_
theorem hline.e (n : ℕ) (a : ℕ) (u : ℕ) (b : ℕ) (v : ℕ) : hline n a u b v = (if (n = (0 : ℕ)) then (if (a = b) then (1 : ℕ) else (0 : ℕ)) else (∑ k ∈ Finset.range (6 : ℕ), (if ((Numerics.hardT ((((a * (6 : ℕ)) + (u % (6 : ℕ))) * (6 : ℕ)) + k) (v % (6 : ℕ))) = (0 : ℕ)) then (0 : ℕ) else ((Numerics.hardT ((((a * (6 : ℕ)) + (u % (6 : ℕ))) * (6 : ℕ)) + k) (v % (6 : ℕ))) * (Numerics.hline (n - (1 : ℕ)) k (u / (6 : ℕ)) b (v / (6 : ℕ))))))) := (hline.eq_def ..).trans <| by same
attribute [irreducible] hline
theorem sline.e (n : ℕ) (u : ℕ) (v : ℕ) : sline n u v = (if (n = (0 : ℕ)) then (1 : ℝ) else (if ((Numerics.softT (v % (6 : ℕ)) (u % (6 : ℕ))) = (0 : ℕ)) then (0 : ℝ) else ((Numerics.sa (v % (6 : ℕ)) (u % (6 : ℕ))) * (Numerics.sline (n - (1 : ℕ)) (u / (6 : ℕ)) (v / (6 : ℕ)))))) := (sline.eq_def ..).trans <| by same
attribute [irreducible] sline
theorem chgN.e (n : ℕ) (u : ℕ) : chgN n u = (if (n = (0 : ℕ)) then (0 : ℕ) else (((Numerics.chN (u % (6 : ℕ))) + (Numerics.chgN (n - (1 : ℕ)) (u / (6 : ℕ)))) % (4 : ℕ))) := (chgN.eq_def ..).trans <| by same
attribute [irreducible] chgN
theorem barN.e (n : ℕ) (u : ℕ) : barN n u = (if (n = (0 : ℕ)) then (0 : ℕ) else ((Numerics.barN (n - (1 : ℕ)) (u / (6 : ℕ))) + (((6 : ℕ) ^ (n - (1 : ℕ))) * (Numerics.glN (u % (6 : ℕ)))))) := (barN.eq_def ..).trans <| by same
attribute [irreducible] barN
theorem hchN.e (n : ℕ) (u : ℕ) : hchN n u = (Numerics.chgN n (Numerics.barN n u)) := by same
attribute [irreducible] hchN
abbrev sector (n : ℕ) (g : ℕ) (x : ℕ) (y : ℕ) : ℕ := ((((g + (Numerics.chN x)) + (Numerics.chN y)) + (((2 : ℕ) * n) + (1 : ℕ))) % (4 : ℕ))
theorem sector.e (n : ℕ) (g : ℕ) (x : ℕ) (y : ℕ) : sector n g x y = ((((g + (Numerics.chN x)) + (Numerics.chN y)) + (((2 : ℕ) * n) + (1 : ℕ))) % (4 : ℕ)) := by same
attribute [irreducible] sector
attribute [irreducible] rank0
attribute [irreducible] vector
attribute [irreducible] scnt
attribute [irreducible] sent
attribute [irreducible] offset
attribute [irreducible] wideOf
attribute [irreducible] topOf
attribute [irreducible] slotOf
theorem rank.e (n : ℕ) : rank n = (if (n = (0 : ℕ)) then (0 : ℕ) else (Numerics.rank0 n)) := by same
attribute [irreducible] rank
abbrev times (x : ℕ) (s : ℕ) (f : ℕ → ℕ) : ℕ := (if (x = (0 : ℕ)) then (0 : ℕ) else ((x / (2 : ℕ)) * (f ((s + x) % (2 : ℕ)))))
theorem times.e (x : ℕ) (s : ℕ) (f : ℕ → ℕ) : times x s f = (if (x = (0 : ℕ)) then (0 : ℕ) else ((x / (2 : ℕ)) * (f ((s + x) % (2 : ℕ))))) := by same
attribute [irreducible] times
abbrev sdot (r : ℕ) (s : ℕ) (f : ℕ → ℕ → ℕ) : ℕ := (∑ t ∈ Finset.range (Numerics.scnt r), (Numerics.times ((Numerics.sent r t) / (2048 : ℕ)) s (fun (x : ℕ) => (f ((Numerics.sent r t) % (2048 : ℕ)) x))))
theorem sdot.e (r : ℕ) (s : ℕ) (f : ℕ → ℕ → ℕ) : sdot r s f = (∑ t ∈ Finset.range (Numerics.scnt r), (Numerics.times ((Numerics.sent r t) / (2048 : ℕ)) s (fun (x : ℕ) => (f ((Numerics.sent r t) % (2048 : ℕ)) x)))) := by same
attribute [irreducible] sdot
theorem scoef.e (r : ℕ) (v : ℕ) (s : ℕ) : scoef r v s = (Numerics.sdot r s (fun (x : ℕ) (x' : ℕ) => (if ((x' = (0 : ℕ)) ∧ (x = v)) then (1 : ℕ) else (0 : ℕ)))) := by same
attribute [irreducible] scoef
theorem svec.e (r : ℕ) (v : ℕ) : svec r v = ((Nat.cast (Numerics.scoef r v (0 : ℕ)) : ℝ) - (Nat.cast (Numerics.scoef r v (1 : ℕ)) : ℝ)) := by same
attribute [irreducible] svec
theorem hdot.e (n : ℕ) (a : ℕ) (u : ℕ) (b : ℕ) (r : ℕ) (s : ℕ) : hdot n a u b r s = (Numerics.sdot r s (fun (x : ℕ) (x' : ℕ) => (if (x' = (0 : ℕ)) then (Numerics.hline n a u b x) else (0 : ℕ)))) := by same
attribute [irreducible] hdot
theorem reduce0.e (n : ℕ) (e : ℕ) (x : ℕ) (y : ℕ) (u : ℕ) (k : ℕ) (s : ℕ) : reduce0 n e x y u k s = (∑ a ∈ Finset.range (6 : ℕ), (Numerics.times (Numerics.softT (Numerics.glN x) a) s (fun (x' : ℕ) => (∑ b ∈ Finset.range (6 : ℕ), (Numerics.times (Numerics.softT b y) x' (fun (x'' : ℕ) => (Numerics.hdot n a u b (Numerics.vector n e ((k * (4 : ℕ)) + (Numerics.sector n (Numerics.hchN n u) x y))) x''))))))) := by same
attribute [irreducible] reduce0
theorem reduce1.e (z : ℕ) (i : ℕ) : reduce1 z i = (if ((z / (144 : ℕ)) < (Numerics.rank (Numerics.wideOf i))) then (Numerics.reduce0 (Numerics.wideOf i) ((z / (36 : ℕ)) % (2 : ℕ)) ((z / (6 : ℕ)) % (6 : ℕ)) (z % (6 : ℕ)) (i - (Numerics.offset (Numerics.wideOf i))) (z / (144 : ℕ)) ((z / (72 : ℕ)) % (2 : ℕ))) else (0 : ℕ)) := by same
attribute [irreducible] reduce1
abbrev reduced (n : ℕ) (e : ℕ) (x : ℕ) (y : ℕ) (u : ℕ) (k : ℕ) (s : ℕ) : ℕ := (Numerics.reduce1 ((((((((k * (2 : ℕ)) + s) * (2 : ℕ)) + e) * (6 : ℕ)) + x) * (6 : ℕ)) + y) ((Numerics.offset n) + u))
theorem reduced.e (n : ℕ) (e : ℕ) (x : ℕ) (y : ℕ) (u : ℕ) (k : ℕ) (s : ℕ) : reduced n e x y u k s = (Numerics.reduce1 ((((((((k * (2 : ℕ)) + s) * (2 : ℕ)) + e) * (6 : ℕ)) + x) * (6 : ℕ)) + y) ((Numerics.offset n) + u)) := by same
attribute [irreducible] reduced
theorem Short_.e (n : ℕ) (r : ℕ) : Short_ n r = (∑ t ∈ Finset.range (Numerics.scnt r), (if (((Numerics.sent r t) % (2048 : ℕ)) < ((6 : ℕ) ^ n)) then (0 : ℕ) else (Numerics.fail (42 : ℕ)))) := by same
structure Short (n : ℕ) (r : ℕ) : Prop where
  lt : (∀ t : ℕ, t < (Numerics.scnt r) → (((Numerics.sent r t) % (2048 : ℕ)) < ((6 : ℕ) ^ n)))
theorem Short.of {n : ℕ} {r : ℕ} : Chk (Short_ n r) (Short n r) := ⟨fun η =>
  have η := (((Chk.all fun _ => Chk.atom) : Chk (∑ t ∈ Finset.range (Numerics.scnt r), (if (((Numerics.sent r t) % (2048 : ℕ)) < ((6 : ℕ) ^ n)) then (0 : ℕ) else (Numerics.fail (42 : ℕ)))) (∀ t : ℕ, t < (Numerics.scnt r) → (((Numerics.sent r t) % (2048 : ℕ)) < ((6 : ℕ) ^ n)))).1 ((Short_.e n r).symm.trans η))
  ⟨η⟩⟩
attribute [irreducible] Short_
theorem Null_.e (n : ℕ) (r : ℕ) : Null_ n r = ((if ((Numerics.scnt r) = (0 : ℕ)) then (0 : ℕ) else (∑ a ∈ Finset.range (6 : ℕ), (∑ u ∈ Finset.range ((6 : ℕ) ^ n), (∑ b ∈ Finset.range (6 : ℕ), (if ((Numerics.hdot n a u b r (0 : ℕ)) = (Numerics.hdot n a u b r (1 : ℕ))) then (0 : ℕ) else (Numerics.fail (43 : ℕ))))))) + (Numerics.Short_ n r)) := by same
structure Null (n : ℕ) (r : ℕ) : Prop where
  short : (Numerics.Short n r)
  null : (((Numerics.scnt r) = (0 : ℕ)) ∨ (∀ a : ℕ, a < (6 : ℕ) → (∀ u : ℕ, u < ((6 : ℕ) ^ n) → (∀ b : ℕ, b < (6 : ℕ) → ((Numerics.hdot n a u b r (0 : ℕ)) = (Numerics.hdot n a u b r (1 : ℕ)))))))
theorem Null.of {n : ℕ} {r : ℕ} : Chk (Null_ n r) (Null n r) := ⟨fun η =>
  have η := (((Chk.and Short.of (Chk.or (Chk.all fun _ => (Chk.all fun _ => (Chk.all fun _ => Chk.atom))))) : Chk ((if ((Numerics.scnt r) = (0 : ℕ)) then (0 : ℕ) else (∑ a ∈ Finset.range (6 : ℕ), (∑ u ∈ Finset.range ((6 : ℕ) ^ n), (∑ b ∈ Finset.range (6 : ℕ), (if ((Numerics.hdot n a u b r (0 : ℕ)) = (Numerics.hdot n a u b r (1 : ℕ))) then (0 : ℕ) else (Numerics.fail (43 : ℕ))))))) + (Numerics.Short_ n r)) ((Numerics.Short n r) ∧ (((Numerics.scnt r) = (0 : ℕ)) ∨ (∀ a : ℕ, a < (6 : ℕ) → (∀ u : ℕ, u < ((6 : ℕ) ^ n) → (∀ b : ℕ, b < (6 : ℕ) → ((Numerics.hdot n a u b r (0 : ℕ)) = (Numerics.hdot n a u b r (1 : ℕ))))))))).1 ((Null_.e n r).symm.trans η))
  ⟨η.1, η.2⟩⟩
attribute [irreducible] Null_
theorem Frames_.e (n : ℕ) (u : ℕ) : Frames_ n u = (((((∑ v ∈ Finset.range ((6 : ℕ) ^ n), (if (((((Numerics.hchN n u) + (Numerics.hchN n v)) + n) % (4 : ℕ)) ≠ (0 : ℕ)) then (0 : ℕ) else (if (((4096 : ℝ) * (Numerics.delta v (Numerics.barN n u))) = (((Numerics.svec (Numerics.vector n (2 : ℕ) v) u) + (Numerics.svec (Numerics.vector n (3 : ℕ) u) v)) + (∑ k ∈ Finset.range (Numerics.rank n), (if ((Numerics.scoef (Numerics.vector n (0 : ℕ) ((k * (4 : ℕ)) + (Numerics.hchN n u))) u (0 : ℕ)) = (Numerics.scoef (Numerics.vector n (0 : ℕ) ((k * (4 : ℕ)) + (Numerics.hchN n u))) u (1 : ℕ))) then (0 : ℝ) else (((Nat.cast (Numerics.scoef (Numerics.vector n (0 : ℕ) ((k * (4 : ℕ)) + (Numerics.hchN n u))) u (0 : ℕ)) : ℝ) - (Nat.cast (Numerics.scoef (Numerics.vector n (0 : ℕ) ((k * (4 : ℕ)) + (Numerics.hchN n u))) u (1 : ℕ)) : ℝ)) * (Numerics.svec (Numerics.vector n (1 : ℕ) ((k * (4 : ℕ)) + (Numerics.hchN n v))) v)))))) then (0 : ℕ) else (Numerics.fail (48 : ℕ))))) + (∑ v ∈ Finset.range ((6 : ℕ) ^ n), (if ((Numerics.svec (Numerics.vector n (4 : ℕ) u) v) = (Numerics.sline n u v)) then (0 : ℕ) else (Numerics.fail (47 : ℕ))))) + ((Numerics.Null_ n (Numerics.vector n (3 : ℕ) u)) + (Numerics.Null_ n (Numerics.vector n (2 : ℕ) u)))) + (Numerics.Short_ n (Numerics.vector n (4 : ℕ) u))) + (((if ((Numerics.slotOf u) < (((6 : ℕ) ^ n) / (3 : ℕ))) then (0 : ℕ) else (Numerics.fail (46 : ℕ))) + (if ((Numerics.topOf ((n * (4 : ℕ)) + (Numerics.chgN n u)) (Numerics.slotOf u)) = u) then (0 : ℕ) else (Numerics.fail (45 : ℕ)))) + (if ((Numerics.wideOf ((Numerics.offset n) + u)) = n) then (0 : ℕ) else (Numerics.fail (44 : ℕ))))) := by same
structure Frames (n : ℕ) (u : ℕ) : Prop where
  index : (((Numerics.wideOf ((Numerics.offset n) + u)) = n) ∧ (((Numerics.topOf ((n * (4 : ℕ)) + (Numerics.chgN n u)) (Numerics.slotOf u)) = u) ∧ ((Numerics.slotOf u) < (((6 : ℕ) ^ n) / (3 : ℕ)))))
  short : (Numerics.Short n (Numerics.vector n (4 : ℕ) u))
  null : ((Numerics.Null n (Numerics.vector n (2 : ℕ) u)) ∧ (Numerics.Null n (Numerics.vector n (3 : ℕ) u)))
  soft : (∀ v : ℕ, v < ((6 : ℕ) ^ n) → ((Numerics.svec (Numerics.vector n (4 : ℕ) u) v) = (Numerics.sline n u v)))
  eq : (∀ v : ℕ, v < ((6 : ℕ) ^ n) → ((((((Numerics.hchN n u) + (Numerics.hchN n v)) + n) % (4 : ℕ)) ≠ (0 : ℕ)) ∨ (((4096 : ℝ) * (Numerics.delta v (Numerics.barN n u))) = (((Numerics.svec (Numerics.vector n (2 : ℕ) v) u) + (Numerics.svec (Numerics.vector n (3 : ℕ) u) v)) + (∑ k ∈ Finset.range (Numerics.rank n), (if ((Numerics.scoef (Numerics.vector n (0 : ℕ) ((k * (4 : ℕ)) + (Numerics.hchN n u))) u (0 : ℕ)) = (Numerics.scoef (Numerics.vector n (0 : ℕ) ((k * (4 : ℕ)) + (Numerics.hchN n u))) u (1 : ℕ))) then (0 : ℝ) else (((Nat.cast (Numerics.scoef (Numerics.vector n (0 : ℕ) ((k * (4 : ℕ)) + (Numerics.hchN n u))) u (0 : ℕ)) : ℝ) - (Nat.cast (Numerics.scoef (Numerics.vector n (0 : ℕ) ((k * (4 : ℕ)) + (Numerics.hchN n u))) u (1 : ℕ)) : ℝ)) * (Numerics.svec (Numerics.vector n (1 : ℕ) ((k * (4 : ℕ)) + (Numerics.hchN n v))) v))))))))
theorem Frames.of {n : ℕ} {u : ℕ} : Chk (Frames_ n u) (Frames n u) := ⟨fun η =>
  have η := (((Chk.and (Chk.and Chk.atom (Chk.and Chk.atom Chk.atom)) (Chk.and Short.of (Chk.and (Chk.and Null.of Null.of) (Chk.and (Chk.all fun _ => Chk.atom) (Chk.all fun _ => (Chk.or Chk.atom)))))) : Chk (((((∑ v ∈ Finset.range ((6 : ℕ) ^ n), (if (((((Numerics.hchN n u) + (Numerics.hchN n v)) + n) % (4 : ℕ)) ≠ (0 : ℕ)) then (0 : ℕ) else (if (((4096 : ℝ) * (Numerics.delta v (Numerics.barN n u))) = (((Numerics.svec (Numerics.vector n (2 : ℕ) v) u) + (Numerics.svec (Numerics.vector n (3 : ℕ) u) v)) + (∑ k ∈ Finset.range (Numerics.rank n), (if ((Numerics.scoef (Numerics.vector n (0 : ℕ) ((k * ( … (2498 more characters)
  ⟨η.1, η.2.1, η.2.2.1, η.2.2.2.1, η.2.2.2.2⟩⟩
attribute [irreducible] Frames_
theorem Sector_.e (n : ℕ) (r : ℕ) (c : ℕ) : Sector_ n r c = ((∑ t ∈ Finset.range (Numerics.scnt r), (if ((Numerics.hchN n ((Numerics.sent r t) % (2048 : ℕ))) = c) then (0 : ℕ) else (Numerics.fail (49 : ℕ)))) + (Numerics.Short_ n r)) := by same
structure Sector (n : ℕ) (r : ℕ) (c : ℕ) : Prop where
  ok : ((Numerics.Short n r) ∧ (∀ t : ℕ, t < (Numerics.scnt r) → ((Numerics.hchN n ((Numerics.sent r t) % (2048 : ℕ))) = c)))
theorem Sector.of {n : ℕ} {r : ℕ} {c : ℕ} : Chk (Sector_ n r c) (Sector n r c) := ⟨fun η =>
  have η := (((Chk.and Short.of (Chk.all fun _ => Chk.atom)) : Chk ((∑ t ∈ Finset.range (Numerics.scnt r), (if ((Numerics.hchN n ((Numerics.sent r t) % (2048 : ℕ))) = c) then (0 : ℕ) else (Numerics.fail (49 : ℕ)))) + (Numerics.Short_ n r)) ((Numerics.Short n r) ∧ (∀ t : ℕ, t < (Numerics.scnt r) → ((Numerics.hchN n ((Numerics.sent r t) % (2048 : ℕ))) = c)))).1 ((Sector_.e n r c).symm.trans η))
  ⟨η⟩⟩
attribute [irreducible] Sector_
theorem fact_frames [h : Fact Facts] : (∀ n : ℕ, n < (4 : ℕ) → ((∀ u : ℕ, u < ((6 : ℕ) ^ (n + (1 : ℕ))) → ((Numerics.Frames_ (n + (1 : ℕ)) u) = (0 : ℕ))) ∧ (∀ e : ℕ, e < (2 : ℕ) → (∀ k : ℕ, k < (Numerics.rank (n + (1 : ℕ))) → (∀ c : ℕ, c < (4 : ℕ) → ((Numerics.Sector_ (n + (1 : ℕ)) (Numerics.vector (n + (1 : ℕ)) e ((k * (4 : ℕ)) + c)) c) = (0 : ℕ))))))) := by same h.1.2.2.1
abbrev plane (k : ℕ) (d : ℕ) : ℕ := (Numerics.pool (k + d))
theorem plane.e (k : ℕ) (d : ℕ) : plane k d = (Numerics.pool (k + d)) := by same
attribute [irreducible] plane
abbrev info (k : ℕ) : ℕ := (Numerics.pool (k + (4 : ℕ)))
theorem info.e (k : ℕ) : info k = (Numerics.pool (k + (4 : ℕ))) := by same
attribute [irreducible] info
abbrev feed (k : ℕ) (s : ℕ) : ℕ := (Numerics.pool (k + ((5 : ℕ) + ((2 : ℕ) * s))))
theorem feed.e (k : ℕ) (s : ℕ) : feed k s = (Numerics.pool (k + ((5 : ℕ) + ((2 : ℕ) * s)))) := by same
attribute [irreducible] feed
abbrev factor (k : ℕ) (s : ℕ) : ℕ := (Numerics.pool (k + ((6 : ℕ) + ((2 : ℕ) * s))))
theorem factor.e (k : ℕ) (s : ℕ) : factor k s = (Numerics.pool (k + ((6 : ℕ) + ((2 : ℕ) * s)))) := by same
attribute [irreducible] factor
abbrev inside (q : ℕ) (x : ℕ) (y : ℕ) (z : ℕ) : Prop := ((x < (Nat.nx q)) ∧ ((y < (Nat.ny q)) ∧ (z < (Nat.nz q))))
theorem inside.e (q : ℕ) (x : ℕ) (y : ℕ) (z : ℕ) : inside q x y z = ((x < (Nat.nx q)) ∧ ((y < (Nat.ny q)) ∧ (z < (Nat.nz q)))) := by same
abbrev stride (q : ℕ) (d : ℕ) : ℕ := (if (d = (3 : ℕ)) then (Nat.nz q) else ((9 : ℕ) * (Numerics.blocks (Nat.nz q))))
theorem stride.e (q : ℕ) (d : ℕ) : stride q d = (if (d = (3 : ℕ)) then (Nat.nz q) else ((9 : ℕ) * (Numerics.blocks (Nat.nz q)))) := by same
attribute [irreducible] stride
abbrev place (q : ℕ) (d : ℕ) (a : ℕ) (x : ℕ) (y : ℕ) : ℕ := (((Nat.page q) * (1024 : ℕ)) + (((((a * (Nat.nx q)) + x) * (Nat.ny q)) + y) * (Numerics.stride q d)))
theorem place.e (q : ℕ) (d : ℕ) (a : ℕ) (x : ℕ) (y : ℕ) : place q d a x y = (((Nat.page q) * (1024 : ℕ)) + (((((a * (Nat.nx q)) + x) * (Nat.ny q)) + y) * (Numerics.stride q d))) := by same
attribute [irreducible] place
abbrev pick (c : ℕ) (x : ℕ) (y : ℕ) (z : ℕ) : ℕ := (if (c = (0 : ℕ)) then x else (if (c = (1 : ℕ)) then y else z))
theorem pick.e (c : ℕ) (x : ℕ) (y : ℕ) (z : ℕ) : pick c x y z = (if (c = (0 : ℕ)) then x else (if (c = (1 : ℕ)) then y else z)) := by same
attribute [irreducible] pick
theorem burst.e (x : ℕ) : burst x = (x + (9223372036854775808 : ℕ)) := by same
attribute [irreducible] burst
abbrev minus (a : ℕ) (b : ℕ) : ℕ := (if ((b ≤ a) ∧ (a ≤ (18446744073709551615 : ℕ))) then (a - b) else (Numerics.burst (9223372036854775808 : ℕ)))
theorem minus.e (a : ℕ) (b : ℕ) : minus a b = (if ((b ≤ a) ∧ (a ≤ (18446744073709551615 : ℕ))) then (a - b) else (Numerics.burst (9223372036854775808 : ℕ))) := by same
attribute [irreducible] minus
theorem carry.e (a : ℕ) : carry a = (if (a ≤ (18446744073709551615 : ℕ)) then (a / (268435456 : ℕ)) else a) := by same
attribute [irreducible] carry
abbrev hl (w : ℕ) : ℕ := ((w % (4294967296 : ℕ)) * (w / (34359738368 : ℕ)))
theorem hl.e (w : ℕ) : hl w = ((w % (4294967296 : ℕ)) * (w / (34359738368 : ℕ))) := by same
attribute [irreducible] hl
abbrev corr (f : ℕ → ℕ) (x : ℕ) : ℕ := ((1441151880758558720 : ℕ) - (((((((((0 : ℕ) + (Numerics.hl ((f ((if (x > (8 : ℕ)) then x else (8 : ℕ)) - (1 : ℕ))) + (4611686018561605632 : ℕ)))) + (Numerics.hl ((f ((if (x > (8 : ℕ)) then x else (8 : ℕ)) - (2 : ℕ))) + (4611686018561605632 : ℕ)))) + (Numerics.hl ((f ((if (x > (8 : ℕ)) then x else (8 : ℕ)) - (3 : ℕ))) + (4611686018561605632 : ℕ)))) + (Numerics.hl ((f ((if (x > (8 : ℕ)) then x else (8 : ℕ)) - (4 : ℕ))) + (4611686018561605632 : ℕ)))) + (Numerics.hl ((f ((if (x > (8 : ℕ)) then x else (8 : ℕ)) - (5 : ℕ))) + (4611686018561605632 : ℕ)))) + (Numerics.hl ((f ((if (x > (8 : ℕ)) then x else (8 : ℕ)) - (6 : ℕ))) + (4611686018561605632 : ℕ)))) + (Numerics.hl ((f ((if (x > (8 : ℕ)) then x else (8 : ℕ)) - (7 : ℕ))) + (4611686018561605632 : ℕ)))) + (Numerics.hl ((f ((if (x > (8 : ℕ)) then x else (8 : ℕ)) - (8 : ℕ))) + (4611686018561605632 : ℕ)))))
theorem corr.e (f : ℕ → ℕ) (x : ℕ) : corr f x = ((1441151880758558720 : ℕ) - (((((((((0 : ℕ) + (Numerics.hl ((f ((if (x > (8 : ℕ)) then x else (8 : ℕ)) - (1 : ℕ))) + (4611686018561605632 : ℕ)))) + (Numerics.hl ((f ((if (x > (8 : ℕ)) then x else (8 : ℕ)) - (2 : ℕ))) + (4611686018561605632 : ℕ)))) + (Numerics.hl ((f ((if (x > (8 : ℕ)) then x else (8 : ℕ)) - (3 : ℕ))) + (4611686018561605632 : ℕ)))) + (Numerics.hl ((f ((if (x > (8 : ℕ)) then x else (8 : ℕ)) - (4 : ℕ))) + (4611686018561605632 : ℕ)))) + (Numerics.hl ((f ((if (x > (8 : ℕ)) then x else (8 : ℕ)) - (5 : ℕ))) + (4611686018561605632 : ℕ)))) + (Numerics.hl ((f ((if (x > (8 : ℕ)) then x else (8 : ℕ)) - (6 : ℕ))) + (4611686018561605632 : ℕ)))) + (Numerics.hl ((f ((if (x > (8 : ℕ)) then x else (8 : ℕ)) - (7 : ℕ))) + (4611686018561605632 : ℕ)))) + (Numerics.hl ((f ((if (x > (8 : ℕ)) then x else (8 : ℕ)) - (8 : ℕ))) + (4611686018561605632 : ℕ))))) := by same
attribute [irreducible] corr
abbrev pair (m : ℕ → ℕ) (f : ℕ → ℕ) (x : ℕ) (y : ℕ) (c : ℕ) : ℕ := (if (c = (0 : ℕ)) then ((m x) + (f y)) else (Numerics.hl ((m x) + (f y))))
theorem pair.e (m : ℕ → ℕ) (f : ℕ → ℕ) (x : ℕ) (y : ℕ) (c : ℕ) : pair m f x y c = (if (c = (0 : ℕ)) then ((m x) + (f y)) else (Numerics.hl ((m x) + (f y)))) := by same
attribute [irreducible] pair
abbrev block (m : ℕ → ℕ) (f : ℕ → ℕ) (k : ℕ) (t : ℕ) (j : ℕ) : ℕ := (((((Numerics.pair m f (((if (k > (62 : ℕ)) then k else (62 : ℕ)) - j) - (8 : ℕ)) (((if (t > (62 : ℕ)) then t else (62 : ℕ)) - j) - (8 : ℕ)) (1 : ℕ)) + (Numerics.pair m f (((if (k > (62 : ℕ)) then k else (62 : ℕ)) - j) - (7 : ℕ)) (((if (t > (62 : ℕ)) then t else (62 : ℕ)) - j) - (7 : ℕ)) (1 : ℕ))) + ((Numerics.pair m f (((if (k > (62 : ℕ)) then k else (62 : ℕ)) - j) - (6 : ℕ)) (((if (t > (62 : ℕ)) then t else (62 : ℕ)) - j) - (6 : ℕ)) (1 : ℕ)) + (Numerics.pair m f (((if (k > (62 : ℕ)) then k else (62 : ℕ)) - j) - (5 : ℕ)) (((if (t > (62 : ℕ)) then t else (62 : ℕ)) - j) - (5 : ℕ)) (1 : ℕ)))) + (((Numerics.pair m f (((if (k > (62 : ℕ)) then k else (62 : ℕ)) - j) - (4 : ℕ)) (((if (t > (62 : ℕ)) then t else (62 : ℕ)) - j) - (4 : ℕ)) (1 : ℕ)) + (Numerics.pair m f (((if (k > (62 : ℕ)) then k else (62 : ℕ)) - j) - (3 : ℕ)) (((if (t > (62 : ℕ)) then t else (62 : ℕ)) - j) - (3 : ℕ)) (1 : ℕ))) + ((Numerics.pair m f (((if (k > (62 : ℕ)) then k else (62 : ℕ)) - j) - (2 : ℕ)) (((if (t > (62 : ℕ)) then t else (62 : ℕ)) - j) - (2 : ℕ)) (1 : ℕ)) + (Numerics.pair m f (((if (k > (62 : ℕ)) then k else (62 : ℕ)) - j) - (1 : ℕ)) (((if (t > (62 : ℕ)) then t else (62 : ℕ)) - j) - (1 : ℕ)) (1 : ℕ))))) + (Numerics.pair m f ((if (k > (62 : ℕ)) then k else (62 : ℕ)) - j) ((if (t > (62 : ℕ)) then t else (62 : ℕ)) - j) (0 : ℕ)))
theorem block.e (m : ℕ → ℕ) (f : ℕ → ℕ) (k : ℕ) (t : ℕ) (j : ℕ) : block m f k t j = (((((Numerics.pair m f (((if (k > (62 : ℕ)) then k else (62 : ℕ)) - j) - (8 : ℕ)) (((if (t > (62 : ℕ)) then t else (62 : ℕ)) - j) - (8 : ℕ)) (1 : ℕ)) + (Numerics.pair m f (((if (k > (62 : ℕ)) then k else (62 : ℕ)) - j) - (7 : ℕ)) (((if (t > (62 : ℕ)) then t else (62 : ℕ)) - j) - (7 : ℕ)) (1 : ℕ))) + ((Numerics.pair m f (((if (k > (62 : ℕ)) then k else (62 : ℕ)) - j) - (6 : ℕ)) (((if (t > (62 : ℕ)) then t else (62 : ℕ)) - j) - (6 : ℕ)) (1 : ℕ)) + (Numerics.pair m f (((if (k > (62 : ℕ)) then k else (62 : ℕ)) - j) - (5 : ℕ)) (((if (t > (62 : ℕ)) then t else (62 : ℕ)) - j) - (5 : ℕ)) (1 : ℕ)))) + (((Numerics.pair m f (((if (k > (62 : ℕ)) then k else (62 : ℕ)) - j) - (4 : ℕ)) (((if (t > (62 : ℕ)) then t else (62 : ℕ)) - j) - (4 : ℕ)) (1 : ℕ)) + (Numerics.pair m f (((if (k > (62 : ℕ)) then k else (62 : ℕ)) - j) - (3 : ℕ)) (((if (t > (62 : ℕ)) then t else (62 : ℕ)) - j) - (3 : ℕ)) (1 : ℕ))) + ((Numerics.pair m f (((if (k > (62 : ℕ)) then k else (62 : ℕ)) - j) - (2 : ℕ)) (((if (t > (62 : ℕ)) then t else (62 : ℕ)) - j) - (2 : ℕ)) (1 : ℕ)) + (Numerics.pair m f (((if (k > (62 : ℕ)) then k else (62 : ℕ)) - j) - (1 : ℕ)) (((if (t > (62 : ℕ)) then t else (62 : ℕ)) - j) - (1 : ℕ)) (1 : ℕ))))) + (Numerics.pair m f ((if (k > (62 : ℕ)) then k else (62 : ℕ)) - j) ((if (t > (62 : ℕ)) then t else (62 : ℕ)) - j) (0 : ℕ))) := by same
attribute [irreducible] block
abbrev chunk (m : ℕ → ℕ) (f : ℕ → ℕ) (x : ℕ) (y : ℕ) (n : ℕ) : ℕ := (Numerics.minus (if (n ≠ (0 : ℕ)) then ((if (n ≠ (1 : ℕ)) then ((if (n ≠ (2 : ℕ)) then ((if (n ≠ (3 : ℕ)) then ((if (n ≠ (4 : ℕ)) then ((if (n ≠ (5 : ℕ)) then ((if (n ≠ (6 : ℕ)) then ((0 : ℕ) + (Numerics.block m f ((x + ((n % (4294967296 : ℕ)) * (9 : ℕ))) - (1 : ℕ)) ((y + ((n % (4294967296 : ℕ)) * (9 : ℕ))) - (1 : ℕ)) (54 : ℕ))) else (2305843009213693952 : ℕ)) + (Numerics.block m f ((x + ((n % (4294967296 : ℕ)) * (9 : ℕ))) - (1 : ℕ)) ((y + ((n % (4294967296 : ℕ)) * (9 : ℕ))) - (1 : ℕ)) (45 : ℕ))) else (4611686018427387904 : ℕ)) + (Numerics.block m f ((x + ((n % (4294967296 : ℕ)) * (9 : ℕ))) - (1 : ℕ)) ((y + ((n % (4294967296 : ℕ)) * (9 : ℕ))) - (1 : ℕ)) (36 : ℕ))) else (6917529027641081856 : ℕ)) + (Numerics.block m f ((x + ((n % (4294967296 : ℕ)) * (9 : ℕ))) - (1 : ℕ)) ((y + ((n % (4294967296 : ℕ)) * (9 : ℕ))) - (1 : ℕ)) (27 : ℕ))) else (9223372036854775808 : ℕ)) + (Numerics.block m f ((x + ((n % (4294967296 : ℕ)) * (9 : ℕ))) - (1 : ℕ)) ((y + ((n % (4294967296 : ℕ)) * (9 : ℕ))) - (1 : ℕ)) (18 : ℕ))) else (11529215046068469760 : ℕ)) + (Numerics.block m f ((x + ((n % (4294967296 : ℕ)) * (9 : ℕ))) - (1 : ℕ)) ((y + ((n % (4294967296 : ℕ)) * (9 : ℕ))) - (1 : ℕ)) (9 : ℕ))) else (13835058055282163712 : ℕ)) + (Numerics.block m f ((x + ((n % (4294967296 : ℕ)) * (9 : ℕ))) - (1 : ℕ)) ((y + ((n % (4294967296 : ℕ)) * (9 : ℕ))) - (1 : ℕ)) (0 : ℕ))) else (16140901064495857664 : ℕ)) (15636497906230362112 : ℕ))
theorem chunk.e (m : ℕ → ℕ) (f : ℕ → ℕ) (x : ℕ) (y : ℕ) (n : ℕ) : chunk m f x y n = (Numerics.minus (if (n ≠ (0 : ℕ)) then ((if (n ≠ (1 : ℕ)) then ((if (n ≠ (2 : ℕ)) then ((if (n ≠ (3 : ℕ)) then ((if (n ≠ (4 : ℕ)) then ((if (n ≠ (5 : ℕ)) then ((if (n ≠ (6 : ℕ)) then ((0 : ℕ) + (Numerics.block m f ((x + ((n % (4294967296 : ℕ)) * (9 : ℕ))) - (1 : ℕ)) ((y + ((n % (4294967296 : ℕ)) * (9 : ℕ))) - (1 : ℕ)) (54 : ℕ))) else (2305843009213693952 : ℕ)) + (Numerics.block m f ((x + ((n % (4294967296 : ℕ)) * (9 : ℕ))) - (1 : ℕ)) ((y + ((n % (4294967296 : ℕ)) * (9 : ℕ))) - (1 : ℕ)) (45 : ℕ))) else (4611686018427387904 : ℕ)) + (Numerics.block m f ((x + ((n % (4294967296 : ℕ)) * (9 : ℕ))) - (1 : ℕ)) ((y + ((n % (4294967296 : ℕ)) * (9 : ℕ))) - (1 : ℕ)) (36 : ℕ))) else (6917529027641081856 : ℕ)) + (Numerics.block m f ((x + ((n % (4294967296 : ℕ)) * (9 : ℕ))) - (1 : ℕ)) ((y + ((n % (4294967296 : ℕ)) * (9 : ℕ))) - (1 : ℕ)) (27 : ℕ))) else (9223372036854775808 : ℕ)) + (Numerics.block m f ((x + ((n % (4294967296 : ℕ)) * (9 : ℕ))) - (1 : ℕ)) ((y + ((n % (4294967296 : ℕ)) * (9 : ℕ))) - (1 : ℕ)) (18 : ℕ))) else (11529215046068469760 : ℕ)) + (Numerics.block m f ((x + ((n % (4294967296 : ℕ)) * (9 : ℕ))) - (1 : ℕ)) ((y + ((n % (4294967296 : ℕ)) * (9 : ℕ))) - (1 : ℕ)) (9 : ℕ))) else (13835058055282163712 : ℕ)) + (Numerics.block m f ((x + ((n % (4294967296 : ℕ)) * (9 : ℕ))) - (1 : ℕ)) ((y + ((n % (4294967296 : ℕ)) * (9 : ℕ))) - (1 : ℕ)) (0 : ℕ))) else (16140901064495857664 : ℕ)) (15636497906230362112 : ℕ)) := by same
attribute [irreducible] chunk
abbrev chunks (m : ℕ → ℕ) (f : ℕ → ℕ) (x : ℕ) (y : ℕ) (n : ℕ) : ℕ := (Numerics.minus ((∑ i ∈ Finset.range ((n + (6 : ℕ)) / (7 : ℕ)), (Numerics.chunk m f x y (n - ((7 : ℕ) * i)))) + (2305843009213693952 : ℕ)) (((n + (6 : ℕ)) / (7 : ℕ)) * (504403158265495552 : ℕ)))
theorem chunks.e (m : ℕ → ℕ) (f : ℕ → ℕ) (x : ℕ) (y : ℕ) (n : ℕ) : chunks m f x y n = (Numerics.minus ((∑ i ∈ Finset.range ((n + (6 : ℕ)) / (7 : ℕ)), (Numerics.chunk m f x y (n - ((7 : ℕ) * i)))) + (2305843009213693952 : ℕ)) (((n + (6 : ℕ)) / (7 : ℕ)) * (504403158265495552 : ℕ))) := by same
attribute [irreducible] chunks
abbrev dot (m : ℕ → ℕ) (f : ℕ → ℕ) (x : ℕ) (y : ℕ) (n : ℕ) : ℕ := (if (n ≤ (14 : ℕ)) then ((Numerics.chunk m f x y n) + (if (n ≤ (7 : ℕ)) then (1801439850948198400 : ℕ) else ((Numerics.chunk m f x y (n - (7 : ℕ))) + (1297036692682702848 : ℕ)))) else (Numerics.chunks m f x y n))
theorem dot.e (m : ℕ → ℕ) (f : ℕ → ℕ) (x : ℕ) (y : ℕ) (n : ℕ) : dot m f x y n = (if (n ≤ (14 : ℕ)) then ((Numerics.chunk m f x y n) + (if (n ≤ (7 : ℕ)) then (1801439850948198400 : ℕ) else ((Numerics.chunk m f x y (n - (7 : ℕ))) + (1297036692682702848 : ℕ)))) else (Numerics.chunks m f x y n)) := by same
attribute [irreducible] dot
abbrev term (m : ℕ → ℕ) (i : ℕ) (p : ℕ) (n : ℕ) (s : ℕ) : ℕ := ((Nat.mag (Numerics.pool i)) * (if ((Nat.neg (Numerics.pool i)) = (0 : ℕ)) then ((Numerics.half (m ((p % (4294967296 : ℕ)) + ((Nat.lab (Numerics.pool i)) * (n % (4294967296 : ℕ))))) s) % (268435456 : ℕ)) else ((268435456 : ℕ) - ((Numerics.half (m ((p % (4294967296 : ℕ)) + ((Nat.lab (Numerics.pool i)) * (n % (4294967296 : ℕ))))) s) % (268435456 : ℕ)))))
theorem term.e (m : ℕ → ℕ) (i : ℕ) (p : ℕ) (n : ℕ) (s : ℕ) : term m i p n s = ((Nat.mag (Numerics.pool i)) * (if ((Nat.neg (Numerics.pool i)) = (0 : ℕ)) then ((Numerics.half (m ((p % (4294967296 : ℕ)) + ((Nat.lab (Numerics.pool i)) * (n % (4294967296 : ℕ))))) s) % (268435456 : ℕ)) else ((268435456 : ℕ) - ((Numerics.half (m ((p % (4294967296 : ℕ)) + ((Nat.lab (Numerics.pool i)) * (n % (4294967296 : ℕ))))) s) % (268435456 : ℕ))))) := by same
attribute [irreducible] term
abbrev dozen (m : ℕ → ℕ) (a : ℕ) (c : ℕ) (p : ℕ) (n : ℕ) (s : ℕ) : ℕ := (if (c ≠ (0 : ℕ)) then ((if (c ≠ (1 : ℕ)) then ((if (c ≠ (2 : ℕ)) then ((if (c ≠ (3 : ℕ)) then ((if (c ≠ (4 : ℕ)) then ((if (c ≠ (5 : ℕ)) then ((if (c ≠ (6 : ℕ)) then ((if (c ≠ (7 : ℕ)) then ((if (c ≠ (8 : ℕ)) then ((if (c ≠ (9 : ℕ)) then ((if (c ≠ (10 : ℕ)) then ((if (c ≠ (11 : ℕ)) then ((0 : ℕ) + (Numerics.term m ((if (a > (12 : ℕ)) then a else (12 : ℕ)) - (12 : ℕ)) p n s)) else (0 : ℕ)) + (Numerics.term m ((if (a > (12 : ℕ)) then a else (12 : ℕ)) - (11 : ℕ)) p n s)) else (0 : ℕ)) + (Numerics.term m ((if (a > (12 : ℕ)) then a else (12 : ℕ)) - (10 : ℕ)) p n s)) else (0 : ℕ)) + (Numerics.term m ((if (a > (12 : ℕ)) then a else (12 : ℕ)) - (9 : ℕ)) p n s)) else (0 : ℕ)) + (Numerics.term m ((if (a > (12 : ℕ)) then a else (12 : ℕ)) - (8 : ℕ)) p n s)) else (0 : ℕ)) + (Numerics.term m ((if (a > (12 : ℕ)) then a else (12 : ℕ)) - (7 : ℕ)) p n s)) else (0 : ℕ)) + (Numerics.term m ((if (a > (12 : ℕ)) then a else (12 : ℕ)) - (6 : ℕ)) p n s)) else (0 : ℕ)) + (Numerics.term m ((if (a > (12 : ℕ)) then a else (12 : ℕ)) - (5 : ℕ)) p n s)) else (0 : ℕ)) + (Numerics.term m ((if (a > (12 : ℕ)) then a else (12 : ℕ)) - (4 : ℕ)) p n s)) else (0 : ℕ)) + (Numerics.term m ((if (a > (12 : ℕ)) then a else (12 : ℕ)) - (3 : ℕ)) p n s)) else (0 : ℕ)) + (Numerics.term m ((if (a > (12 : ℕ)) then a else (12 : ℕ)) - (2 : ℕ)) p n s)) else (0 : ℕ)) + (Numerics.term m ((if (a > (12 : ℕ)) then a else (12 : ℕ)) - (1 : ℕ)) p n s)) else (0 : ℕ))
theorem dozen.e (m : ℕ → ℕ) (a : ℕ) (c : ℕ) (p : ℕ) (n : ℕ) (s : ℕ) : dozen m a c p n s = (if (c ≠ (0 : ℕ)) then ((if (c ≠ (1 : ℕ)) then ((if (c ≠ (2 : ℕ)) then ((if (c ≠ (3 : ℕ)) then ((if (c ≠ (4 : ℕ)) then ((if (c ≠ (5 : ℕ)) then ((if (c ≠ (6 : ℕ)) then ((if (c ≠ (7 : ℕ)) then ((if (c ≠ (8 : ℕ)) then ((if (c ≠ (9 : ℕ)) then ((if (c ≠ (10 : ℕ)) then ((if (c ≠ (11 : ℕ)) then ((0 : ℕ) + (Numerics.term m ((if (a > (12 : ℕ)) then a else (12 : ℕ)) - (12 : ℕ)) p n s)) else (0 : ℕ)) + (Numerics.term m ((if (a > (12 : ℕ)) then a else (12 : ℕ)) - (11 : ℕ)) p n s)) else (0 : ℕ)) + (Numerics.term m ((if (a > (12 : ℕ)) then a else (12 : ℕ)) - (10 : ℕ)) p n s)) else (0 : ℕ)) + (Numerics.term m ((if (a > (12 : ℕ)) then a else (12 : ℕ)) - (9 : ℕ)) p n s)) else (0 : ℕ)) + (Numerics.term m ((if (a > (12 : ℕ)) then a else (12 : ℕ)) - (8 : ℕ)) p n s)) else (0 : ℕ)) + (Numerics.term m ((if (a > (12 : ℕ)) then a else (12 : ℕ)) - (7 : ℕ)) p n s)) else (0 : ℕ)) + (Numerics.term m ((if (a > (12 : ℕ)) then a else (12 : ℕ)) - (6 : ℕ)) p n s)) else (0 : ℕ)) + (Numerics.term m ((if (a > (12 : ℕ)) then a else (12 : ℕ)) - (5 : ℕ)) p n s)) else (0 : ℕ)) + (Numerics.term m ((if (a > (12 : ℕ)) then a else (12 : ℕ)) - (4 : ℕ)) p n s)) else (0 : ℕ)) + (Numerics.term m ((if (a > (12 : ℕ)) then a else (12 : ℕ)) - (3 : ℕ)) p n s)) else (0 : ℕ)) + (Numerics.term m ((if (a > (12 : ℕ)) then a else (12 : ℕ)) - (2 : ℕ)) p n s)) else (0 : ℕ)) + (Numerics.term m ((if (a > (12 : ℕ)) then a else (12 : ℕ)) - (1 : ℕ)) p n s)) else (0 : ℕ)) := by same
attribute [irreducible] dozen
abbrev weigh (m : ℕ → ℕ) (q : ℕ) (l : ℕ) (x : ℕ) (y : ℕ) (z : ℕ) : ℕ := (Numerics.minus ((if ((Nat.cnt (Numerics.pool l)) ≤ (12 : ℕ)) then (Numerics.dozen m ((Nat.adr (Numerics.pool l)) + (Nat.cnt (Numerics.pool l))) (Nat.cnt (Numerics.pool l)) ((Numerics.place q (0 : ℕ) (0 : ℕ) (Nat.nz x) (Nat.nz y)) + (Numerics.slot (Nat.nz z))) (((Nat.nx q) * (Nat.ny q)) * (Numerics.stride q (0 : ℕ))) (z % (2 : ℕ))) else (∑ i ∈ Finset.range (((Nat.cnt (Numerics.pool l)) + (11 : ℕ)) / (12 : ℕ)), (Numerics.dozen m (((Nat.adr (Numerics.pool l)) + (Nat.cnt (Numerics.pool l))) - ((12 : ℕ) * i)) ((Nat.cnt (Numerics.pool l)) - ((12 : ℕ) * i)) ((Numerics.place q (0 : ℕ) (0 : ℕ) (Nat.nz x) (Nat.nz y)) + (Numerics.slot (Nat.nz z))) (((Nat.nx q) * (Nat.ny q)) * (Numerics.stride q (0 : ℕ))) (z % (2 : ℕ))))) + (2305843009213693952 : ℕ)) (Numerics.pool ((Nat.adr (Numerics.pool l)) + (Nat.cnt (Numerics.pool l)))))
theorem weigh.e (m : ℕ → ℕ) (q : ℕ) (l : ℕ) (x : ℕ) (y : ℕ) (z : ℕ) : weigh m q l x y z = (Numerics.minus ((if ((Nat.cnt (Numerics.pool l)) ≤ (12 : ℕ)) then (Numerics.dozen m ((Nat.adr (Numerics.pool l)) + (Nat.cnt (Numerics.pool l))) (Nat.cnt (Numerics.pool l)) ((Numerics.place q (0 : ℕ) (0 : ℕ) (Nat.nz x) (Nat.nz y)) + (Numerics.slot (Nat.nz z))) (((Nat.nx q) * (Nat.ny q)) * (Numerics.stride q (0 : ℕ))) (z % (2 : ℕ))) else (∑ i ∈ Finset.range (((Nat.cnt (Numerics.pool l)) + (11 : ℕ)) / (12 : ℕ)), (Numerics.dozen m (((Nat.adr (Numerics.pool l)) + (Nat.cnt (Numerics.pool l))) - ((12 : ℕ) * i)) ((Nat.cnt (Numerics.pool l)) - ((12 : ℕ) * i)) ((Numerics.place q (0 : ℕ) (0 : ℕ) (Nat.nz x) (Nat.nz y)) + (Numerics.slot (Nat.nz z))) (((Nat.nx q) * (Nat.ny q)) * (Numerics.stride q (0 : ℕ))) (z % (2 : ℕ))))) + (2305843009213693952 : ℕ)) (Numerics.pool ((Nat.adr (Numerics.pool l)) + (Nat.cnt (Numerics.pool l))))) := by same
attribute [irreducible] weigh
abbrev mixFrom (m : ℕ → ℕ) (f : ℕ) (g : ℕ) (c : ℕ) (a : ℕ) (x : ℕ) (y : ℕ) (z : ℕ) : ℕ := (if ((x < (Nat.nx (Numerics.plane (Nat.arr f) c))) ∧ ((y < (Nat.ny (Numerics.plane (Nat.arr f) c))) ∧ ((0 : ℕ) < (Nat.nz (Numerics.plane (Nat.arr f) c))))) then (if ((Nat.cnt (Numerics.pool ((Nat.lp f) + a))) = (1 : ℕ)) then (Numerics.dot m m (Numerics.place (Numerics.plane (Nat.arr f) c) (0 : ℕ) (Nat.lab (Numerics.pool ((Nat.adr (Numerics.pool ((Nat.lp f) + a))) + (0 : ℕ)))) (Nat.nz x) (Nat.nz y)) (Numerics.place g (0 : ℕ) (0 : ℕ) (Nat.mag (Numerics.pool ((Nat.adr (Numerics.pool ((Nat.lp f) + a))) + (0 : ℕ)))) (Nat.nz z)) (Numerics.blocks (min (Nat.nz (Numerics.plane (Nat.arr f) c)) (Nat.nz g)))) else (Numerics.minus ((∑ i ∈ Finset.range (Nat.cnt (Numerics.pool ((Nat.lp f) + a))), (Numerics.minus ((Numerics.dot m m (Numerics.place (Numerics.plane (Nat.arr f) c) (0 : ℕ) (Nat.lab (Numerics.pool ((Nat.adr (Numerics.pool ((Nat.lp f) + a))) + i))) (Nat.nz x) (Nat.nz y)) (Numerics.place g (0 : ℕ) (0 : ℕ) (Nat.mag (Numerics.pool ((Nat.adr (Numerics.pool ((Nat.lp f) + a))) + i))) (Nat.nz z)) (Numerics.blocks (min (Nat.nz (Numerics.plane (Nat.arr f) c)) (Nat.nz g)))) + ((9223372036854775808 : ℕ) / (Nat.cnt (Numerics.pool ((Nat.lp f) + a))))) (2305843009213693952 : ℕ))) + (2305843009213693952 : ℕ)) ((Nat.cnt (Numerics.pool ((Nat.lp f) + a))) * ((9223372036854775808 : ℕ) / (Nat.cnt (Numerics.pool ((Nat.lp f) + a))))))) else (2305843009213693952 : ℕ))
theorem mixFrom.e (m : ℕ → ℕ) (f : ℕ) (g : ℕ) (c : ℕ) (a : ℕ) (x : ℕ) (y : ℕ) (z : ℕ) : mixFrom m f g c a x y z = (if ((x < (Nat.nx (Numerics.plane (Nat.arr f) c))) ∧ ((y < (Nat.ny (Numerics.plane (Nat.arr f) c))) ∧ ((0 : ℕ) < (Nat.nz (Numerics.plane (Nat.arr f) c))))) then (if ((Nat.cnt (Numerics.pool ((Nat.lp f) + a))) = (1 : ℕ)) then (Numerics.dot m m (Numerics.place (Numerics.plane (Nat.arr f) c) (0 : ℕ) (Nat.lab (Numerics.pool ((Nat.adr (Numerics.pool ((Nat.lp f) + a))) + (0 : ℕ)))) (Nat.nz x) (Nat.nz y)) (Numerics.place g (0 : ℕ) (0 : ℕ) (Nat.mag (Numerics.pool ((Nat.adr (Numerics.pool ((Nat.lp f) + a))) + (0 : ℕ)))) (Nat.nz z)) (Numerics.blocks (min (Nat.nz (Numerics.plane (Nat.arr f) c)) (Nat.nz g)))) else (Numerics.minus ((∑ i ∈ Finset.range (Nat.cnt (Numerics.pool ((Nat.lp f) + a))), (Numerics.minus ((Numerics.dot m m (Numerics.place (Numerics.plane (Nat.arr f) c) (0 : ℕ) (Nat.lab (Numerics.pool ((Nat.adr (Numerics.pool ((Nat.lp f) + a))) + i))) (Nat.nz x) (Nat.nz y)) (Numerics.place g (0 : ℕ) (0 : ℕ) (Nat.mag (Numerics.pool ((Nat.adr (Numerics.pool ((Nat.lp f) + a))) + i))) (Nat.nz z)) (Numerics.blocks (min (Nat.nz (Numerics.plane (Nat.arr f) c)) (Nat.nz g)))) + ((9223372036854775808 : ℕ) / (Nat.cnt (Numerics.pool ((Nat.lp f) + a))))) (2305843009213693952 : ℕ))) + (2305843009213693952 : ℕ)) ((Nat.cnt (Numerics.pool ((Nat.lp f) + a))) * ((9223372036854775808 : ℕ) / (Nat.cnt (Numerics.pool ((Nat.lp f) + a))))))) else (2305843009213693952 : ℕ)) := by same
attribute [irreducible] mixFrom
abbrev rounded (lo : ℕ) (ρ : ℕ) (S : ℕ → ℕ → ℕ) : ℕ := ((((S (0 : ℕ) (1 : ℕ)) + (S (1 : ℕ) (0 : ℕ))) + (Numerics.carry (((((S (0 : ℕ) (2 : ℕ)) + (S (1 : ℕ) (1 : ℕ))) + (S (2 : ℕ) (0 : ℕ))) + (Numerics.carry (((((S (0 : ℕ) (3 : ℕ)) + (S (1 : ℕ) (2 : ℕ))) + (S (2 : ℕ) (1 : ℕ))) + (Numerics.carry ((((S (1 : ℕ) (3 : ℕ)) + (S (2 : ℕ) (2 : ℕ))) + (Numerics.carry ((S (2 : ℕ) (3 : ℕ)) + (6917529027641081856 : ℕ)))) + (4611685984067649536 : ℕ)))) + (2305842974853955584 : ℕ)))) + (if (lo = (1 : ℕ)) then (((2 : ℕ) * ρ) + (2305842972840689664 : ℕ)) else (2305842974853955584 : ℕ))))) + (if (lo = (1 : ℕ)) then (4611685984201867264 : ℕ) else (((2 : ℕ) * ρ) + (4611685982054383616 : ℕ))))
theorem rounded.e (lo : ℕ) (ρ : ℕ) (S : ℕ → ℕ → ℕ) : rounded lo ρ S = ((((S (0 : ℕ) (1 : ℕ)) + (S (1 : ℕ) (0 : ℕ))) + (Numerics.carry (((((S (0 : ℕ) (2 : ℕ)) + (S (1 : ℕ) (1 : ℕ))) + (S (2 : ℕ) (0 : ℕ))) + (Numerics.carry (((((S (0 : ℕ) (3 : ℕ)) + (S (1 : ℕ) (2 : ℕ))) + (S (2 : ℕ) (1 : ℕ))) + (Numerics.carry ((((S (1 : ℕ) (3 : ℕ)) + (S (2 : ℕ) (2 : ℕ))) + (Numerics.carry ((S (2 : ℕ) (3 : ℕ)) + (6917529027641081856 : ℕ)))) + (4611685984067649536 : ℕ)))) + (2305842974853955584 : ℕ)))) + (if (lo = (1 : ℕ)) then (((2 : ℕ) * ρ) + (2305842972840689664 : ℕ)) else (2305842974853955584 : ℕ))))) + (if (lo = (1 : ℕ)) then (4611685984201867264 : ℕ) else (((2 : ℕ) * ρ) + (4611685982054383616 : ℕ)))) := by same
attribute [irreducible] rounded
theorem modp.e (a : ℕ) (p : ℕ) : modp a p = (if (a ≤ (18446744073709551615 : ℕ)) then (a % p) else a) := by same
attribute [irreducible] modp
abbrev folded (pr : ℕ) (S : ℕ → ℕ → ℕ) : ℕ := (Numerics.modp (((((Numerics.modp ((((Numerics.modp ((((Numerics.modp ((((Numerics.modp (0 : ℕ) pr) * (268435456 : ℕ)) + (S (1 : ℕ) (0 : ℕ))) + (pr - ((2305843009213693952 : ℕ) % pr))) pr) * (268435456 : ℕ)) + (S (1 : ℕ) (1 : ℕ))) + (pr - ((2305843009213693952 : ℕ) % pr))) pr) * (268435456 : ℕ)) + (S (1 : ℕ) (2 : ℕ))) + (pr - ((2305843009213693952 : ℕ) % pr))) pr) * (268435456 : ℕ)) + (S (1 : ℕ) (3 : ℕ))) + (pr - ((2305843009213693952 : ℕ) % pr))) + (134217728 : ℕ)) pr)
theorem folded.e (pr : ℕ) (S : ℕ → ℕ → ℕ) : folded pr S = (Numerics.modp (((((Numerics.modp ((((Numerics.modp ((((Numerics.modp ((((Numerics.modp (0 : ℕ) pr) * (268435456 : ℕ)) + (S (1 : ℕ) (0 : ℕ))) + (pr - ((2305843009213693952 : ℕ) % pr))) pr) * (268435456 : ℕ)) + (S (1 : ℕ) (1 : ℕ))) + (pr - ((2305843009213693952 : ℕ) % pr))) pr) * (268435456 : ℕ)) + (S (1 : ℕ) (2 : ℕ))) + (pr - ((2305843009213693952 : ℕ) % pr))) pr) * (268435456 : ℕ)) + (S (1 : ℕ) (3 : ℕ))) + (pr - ((2305843009213693952 : ℕ) % pr))) + (134217728 : ℕ)) pr) := by same
attribute [irreducible] folded
abbrev digit (m : ℕ → ℕ) (pr : ℕ) (k : ℕ) (d : ℕ) (a : ℕ) (x : ℕ) (y : ℕ) (z : ℕ) (ρ : ℕ) (S : ℕ → ℕ → ℕ) : ℕ := (if ((pr ≠ (0 : ℕ)) ∨ (d = (3 : ℕ))) then (if (pr ≠ (0 : ℕ)) then (Numerics.folded pr S) else (if ((d ≠ (3 : ℕ)) ∧ ((x < (Nat.nx (Numerics.plane k (3 : ℕ)))) ∧ ((y < (Nat.ny (Numerics.plane k (3 : ℕ)))) ∧ (z < (Nat.nz (Numerics.plane k (3 : ℕ))))))) then (m ((Numerics.place (Numerics.plane k (3 : ℕ)) (3 : ℕ) a x y) + z)) else (Numerics.rounded (if ((x < (Nat.nx (if (d = (3 : ℕ)) then (Numerics.plane k (2 : ℕ)) else (0 : ℕ)))) ∧ ((y < (Nat.ny (if (d = (3 : ℕ)) then (Numerics.plane k  … (4041 more characters)
theorem digit.e (m : ℕ → ℕ) (pr : ℕ) (k : ℕ) (d : ℕ) (a : ℕ) (x : ℕ) (y : ℕ) (z : ℕ) (ρ : ℕ) (S : ℕ → ℕ → ℕ) : digit m pr k d a x y z ρ S = (if ((pr ≠ (0 : ℕ)) ∨ (d = (3 : ℕ))) then (if (pr ≠ (0 : ℕ)) then (Numerics.folded pr S) else (if ((d ≠ (3 : ℕ)) ∧ ((x < (Nat.nx (Numerics.plane k (3 : ℕ)))) ∧ ((y < (Nat.ny (Numerics.plane k (3 : ℕ)))) ∧ (z < (Nat.nz (Numerics.plane k (3 : ℕ))))))) then (m ((Numerics.place (Numerics.plane k (3 : ℕ)) (3 : ℕ) a x y) + z)) else (Numerics.rounded (if ((x < (Nat.nx (if (d = (3 : ℕ)) then (Numerics.plane k (2 : ℕ)) else (0 : ℕ)))) ∧ ((y < (Nat.ny (if (d = (3 :  … (4079 more characters)
attribute [irreducible] digit
abbrev length (q : ℕ) (x : ℕ) (y : ℕ) : ℕ := (if ((x < (Nat.nx q)) ∧ ((y < (Nat.ny q)) ∧ ((0 : ℕ) < (Nat.nz q)))) then (Numerics.blocks (Nat.nz q)) else (0 : ℕ))
theorem length.e (q : ℕ) (x : ℕ) (y : ℕ) : length q x y = (if ((x < (Nat.nx q)) ∧ ((y < (Nat.ny q)) ∧ ((0 : ℕ) < (Nat.nz q)))) then (Numerics.blocks (Nat.nz q)) else (0 : ℕ)) := by same
attribute [irreducible] length
abbrev gemm (m : ℕ → ℕ) (p : ℕ) (n : ℕ) (l : ℕ) (e : ℕ) : ℕ := (if ((n = (0 : ℕ)) ∨ ((Numerics.lineLen l e) = (0 : ℕ))) then (2305843009213693952 : ℕ) else (Numerics.dot m (fun (x : ℕ) => (Numerics.pool x)) p (Numerics.lineAt l e) (min n (Numerics.lineLen l e))))
theorem gemm.e (m : ℕ → ℕ) (p : ℕ) (n : ℕ) (l : ℕ) (e : ℕ) : gemm m p n l e = (if ((n = (0 : ℕ)) ∨ ((Numerics.lineLen l e) = (0 : ℕ))) then (2305843009213693952 : ℕ) else (Numerics.dot m (fun (x : ℕ) => (Numerics.pool x)) p (Numerics.lineAt l e) (min n (Numerics.lineLen l e)))) := by same
attribute [irreducible] gemm
abbrev gemmEntry (m : ℕ → ℕ) (pr : ℕ) (k : ℕ) (d : ℕ) (a : ℕ) (x : ℕ) (y : ℕ) (z : ℕ) (ρ : ℕ) : ℕ := (Numerics.digit m pr k d a x y z ρ (fun (x' : ℕ) (x'' : ℕ) => (Numerics.gemm m (Numerics.pick x' (if ((Numerics.length (Numerics.plane (Nat.arr (Numerics.feed k (0 : ℕ))) (0 : ℕ)) (Numerics.pick (Nat.turn (Numerics.info k)) x y z) (Numerics.pick (Nat.turn (Numerics.info k)) y z x)) = (0 : ℕ)) then (0 : ℕ) else (Numerics.place (Numerics.plane (Nat.arr (Numerics.feed k (0 : ℕ))) (0 : ℕ)) (0 : ℕ) (Nat.lab (Numerics.pool ((Nat.lp (Numerics.feed k (0 : ℕ))) + a))) (Nat.nz (Numerics.pick (Nat.turn (Numerics.info k)) x y z)) (Nat.nz (Numerics.pick (Nat.turn (Numerics.info k)) y z x)))) (Numerics.place (Numerics.plane (Nat.arr (Numerics.feed k (0 : ℕ))) (1 : ℕ)) (0 : ℕ) (Nat.lab (Numerics.pool ((Nat.lp (Numerics.feed k (0 : ℕ))) + a))) (Nat.nz (Numerics.pick (Nat.turn (Numerics.info k)) x y z)) (Nat.nz (Numerics.pick (Nat.turn (Numerics.info k)) y z x))) (if ((Numerics.length (Numerics.plane (Nat.arr (Numerics.feed k (0 : ℕ))) (2 : ℕ)) (Numerics.pick (Nat.turn (Numerics.info k)) x y z) (Numerics.pick (Nat.turn (Numerics.info k)) y z x)) = (0 : ℕ)) then (0 : ℕ) else (Numerics.place (Numerics.plane (Nat.arr (Numerics.feed k (0 : ℕ))) (2 : ℕ)) (0 : ℕ) (Nat.lab (Numerics.pool ((Nat.lp (Numerics.feed k (0 : ℕ))) + a))) (Nat.nz (Numerics.pick (Nat.turn (Numerics.info k)) x y z)) (Nat.nz (Numerics.pick (Nat.turn (Numerics.info k)) y z x))))) (Numerics.pick x' (Numerics.length (Numerics.plane (Nat.arr (Numerics.feed k (0 : ℕ))) (0 : ℕ)) (Numerics.pick (Nat.turn (Numerics.info k)) x y z) (Numerics.pick (Nat.turn (Numerics.info k)) y z x)) (Numerics.length (Numerics.plane (Nat.arr (Numerics.feed k (0 : ℕ))) (1 : ℕ)) (Numerics.pick (Nat.turn (Numerics.info k)) x y z) (Numerics.pick (Nat.turn (Numerics.info k)) y z x)) (Numerics.length (Numerics.plane (Nat.arr (Numerics.feed k (0 : ℕ))) (2 : ℕ)) (Numerics.pick (Nat.turn (Numerics.info k)) x y z) (Numerics.pick (Nat.turn (Numerics.info k)) y z x))) (Numerics.lineOf (Numerics.factor k (0 : ℕ)) (Nat.mag (Numerics.pool ((Nat.lp (Numerics.feed k (0 : ℕ))) + a))) (Numerics.pick (Nat.turn (Numerics.info k)) z x y)) x'')))
theorem gemmEntry.e (m : ℕ → ℕ) (pr : ℕ) (k : ℕ) (d : ℕ) (a : ℕ) (x : ℕ) (y : ℕ) (z : ℕ) (ρ : ℕ) : gemmEntry m pr k d a x y z ρ = (Numerics.digit m pr k d a x y z ρ (fun (x' : ℕ) (x'' : ℕ) => (Numerics.gemm m (Numerics.pick x' (if ((Numerics.length (Numerics.plane (Nat.arr (Numerics.feed k (0 : ℕ))) (0 : ℕ)) (Numerics.pick (Nat.turn (Numerics.info k)) x y z) (Numerics.pick (Nat.turn (Numerics.info k)) y z x)) = (0 : ℕ)) then (0 : ℕ) else (Numerics.place (Numerics.plane (Nat.arr (Numerics.feed k (0 : ℕ))) (0 : ℕ)) (0 : ℕ) (Nat.lab (Numerics.pool ((Nat.lp (Numerics.feed k (0 : ℕ))) + a))) (Nat.nz (Numerics.pick (Nat.turn (Numerics.info k)) x y z)) (Nat.nz (Numerics.pick (Nat.turn (Numerics.info k)) y z x)))) (Numerics.place (Numerics.plane (Nat.arr (Numerics.feed k (0 : ℕ))) (1 : ℕ)) (0 : ℕ) (Nat.lab (Numerics.pool ((Nat.lp (Numerics.feed k (0 : ℕ))) + a))) (Nat.nz (Numerics.pick (Nat.turn (Numerics.info k)) x y z)) (Nat.nz (Numerics.pick (Nat.turn (Numerics.info k)) y z x))) (if ((Numerics.length (Numerics.plane (Nat.arr (Numerics.feed k (0 : ℕ))) (2 : ℕ)) (Numerics.pick (Nat.turn (Numerics.info k)) x y z) (Numerics.pick (Nat.turn (Numerics.info k)) y z x)) = (0 : ℕ)) then (0 : ℕ) else (Numerics.place (Numerics.plane (Nat.arr (Numerics.feed k (0 : ℕ))) (2 : ℕ)) (0 : ℕ) (Nat.lab (Numerics.pool ((Nat.lp (Numerics.feed k (0 : ℕ))) + a))) (Nat.nz (Numerics.pick (Nat.turn (Numerics.info k)) x y z)) (Nat.nz (Numerics.pick (Nat.turn (Numerics.info k)) y z x))))) (Numerics.pick x' (Numerics.length (Numerics.plane (Nat.arr (Numerics.feed k (0 : ℕ))) (0 : ℕ)) (Numerics.pick (Nat.turn (Numerics.info k)) x y z) (Numerics.pick (Nat.turn (Numerics.info k)) y z x)) (Numerics.length (Numerics.plane (Nat.arr (Numerics.feed k (0 : ℕ))) (1 : ℕ)) (Numerics.pick (Nat.turn (Numerics.info k)) x y z) (Numerics.pick (Nat.turn (Numerics.info k)) y z x)) (Numerics.length (Numerics.plane (Nat.arr (Numerics.feed k (0 : ℕ))) (2 : ℕ)) (Numerics.pick (Nat.turn (Numerics.info k)) x y z) (Numerics.pick (Nat.turn (Numerics.info k)) y z x))) (Numerics.lineOf (Numerics.factor k (0 : ℕ)) (Nat.mag (Numerics.pool ((Nat.lp (Numerics.feed k (0 : ℕ))) + a))) (Numerics.pick (Nat.turn (Numerics.info k)) z x y)) x''))) := by same
attribute [irreducible] gemmEntry
abbrev sparseEntry (m : ℕ → ℕ) (pr : ℕ) (k : ℕ) (d : ℕ) (a : ℕ) (x : ℕ) (y : ℕ) (z : ℕ) (ρ : ℕ) : ℕ := (Numerics.digit m pr k d a x y z ρ (fun (x' : ℕ) (x'' : ℕ) => (if ((x'' < (Nat.digs (Numerics.feed k (0 : ℕ)))) ∧ ((x < (Nat.nx (Numerics.plane (Nat.arr (Numerics.feed k (0 : ℕ))) x'))) ∧ ((y < (Nat.ny (Numerics.plane (Nat.arr (Numerics.feed k (0 : ℕ))) x'))) ∧ (z < (Nat.nz (Numerics.plane (Nat.arr (Numerics.feed k (0 : ℕ))) x')))))) then (Numerics.weigh m (Numerics.plane (Nat.arr (Numerics.feed k (0 : ℕ))) x') (((Nat.lp (Numerics.feed k (0 : ℕ))) + (a * (Nat.digs (Numerics.feed k (0 : ℕ))))) + x'') x y z) else (2305843009213693952 : ℕ))))
theorem sparseEntry.e (m : ℕ → ℕ) (pr : ℕ) (k : ℕ) (d : ℕ) (a : ℕ) (x : ℕ) (y : ℕ) (z : ℕ) (ρ : ℕ) : sparseEntry m pr k d a x y z ρ = (Numerics.digit m pr k d a x y z ρ (fun (x' : ℕ) (x'' : ℕ) => (if ((x'' < (Nat.digs (Numerics.feed k (0 : ℕ)))) ∧ ((x < (Nat.nx (Numerics.plane (Nat.arr (Numerics.feed k (0 : ℕ))) x'))) ∧ ((y < (Nat.ny (Numerics.plane (Nat.arr (Numerics.feed k (0 : ℕ))) x'))) ∧ (z < (Nat.nz (Numerics.plane (Nat.arr (Numerics.feed k (0 : ℕ))) x')))))) then (Numerics.weigh m (Numerics.plane (Nat.arr (Numerics.feed k (0 : ℕ))) x') (((Nat.lp (Numerics.feed k (0 : ℕ))) + (a * (Nat.digs (Numerics.feed k (0 : ℕ))))) + x'') x y z) else (2305843009213693952 : ℕ)))) := by same
attribute [irreducible] sparseEntry
abbrev mixEntry (m : ℕ → ℕ) (pr : ℕ) (k : ℕ) (d : ℕ) (a : ℕ) (x : ℕ) (y : ℕ) (z : ℕ) (ρ : ℕ) : ℕ := (Numerics.digit m pr k d a x y z ρ (fun (x' : ℕ) (x'' : ℕ) => (if (x'' ≠ (0 : ℕ)) then (2305843009213693952 : ℕ) else (if ((Nat.srcs (Numerics.info k)) = (2 : ℕ)) then (Numerics.minus ((Numerics.mixFrom m (Numerics.feed k (0 : ℕ)) (Numerics.factor k (0 : ℕ)) x' a (Numerics.pick (Nat.turn (Numerics.info k)) x y z) (Numerics.pick (Nat.turn (Numerics.info k)) y z x) (Numerics.pick (Nat.turn (Numerics.info k)) z x y)) + (Numerics.mixFrom m (Numerics.feed k (1 : ℕ)) (Numerics.factor k (1 : ℕ)) x' a (Numerics.pick (Nat.turn (Numerics.info k)) x y z) (Numerics.pick (Nat.turn (Numerics.info k)) y z x) (Numerics.pick (Nat.turn (Numerics.info k)) z x y))) (2305843009213693952 : ℕ)) else (if (((Numerics.pick (Nat.turn (Numerics.info k)) x y z) < (Nat.nx (Numerics.plane (Nat.arr (Numerics.feed k (0 : ℕ))) x'))) ∧ (((Numerics.pick (Nat.turn (Numerics.info k)) y z x) < (Nat.ny (Numerics.plane (Nat.arr (Numerics.feed k (0 : ℕ))) x'))) ∧ ((0 : ℕ) < (Nat.nz (Numerics.plane (Nat.arr (Numerics.feed k (0 : ℕ))) x'))))) then (Numerics.mixFrom m (Numerics.feed k (0 : ℕ)) (Numerics.factor k (0 : ℕ)) x' a (Numerics.pick (Nat.turn (Numerics.info k)) x y z) (Numerics.pick (Nat.turn (Numerics.info k)) y z x) (Numerics.pick (Nat.turn (Numerics.info k)) z x y)) else (2305843009213693952 : ℕ))))))
theorem mixEntry.e (m : ℕ → ℕ) (pr : ℕ) (k : ℕ) (d : ℕ) (a : ℕ) (x : ℕ) (y : ℕ) (z : ℕ) (ρ : ℕ) : mixEntry m pr k d a x y z ρ = (Numerics.digit m pr k d a x y z ρ (fun (x' : ℕ) (x'' : ℕ) => (if (x'' ≠ (0 : ℕ)) then (2305843009213693952 : ℕ) else (if ((Nat.srcs (Numerics.info k)) = (2 : ℕ)) then (Numerics.minus ((Numerics.mixFrom m (Numerics.feed k (0 : ℕ)) (Numerics.factor k (0 : ℕ)) x' a (Numerics.pick (Nat.turn (Numerics.info k)) x y z) (Numerics.pick (Nat.turn (Numerics.info k)) y z x) (Numerics.pick (Nat.turn (Numerics.info k)) z x y)) + (Numerics.mixFrom m (Numerics.feed k (1 : ℕ)) (Numerics.factor k (1 : ℕ)) x' a (Numerics.pick (Nat.turn (Numerics.info k)) x y z) (Numerics.pick (Nat.turn (Numerics.info k)) y z x) (Numerics.pick (Nat.turn (Numerics.info k)) z x y))) (2305843009213693952 : ℕ)) else (if (((Numerics.pick (Nat.turn (Numerics.info k)) x y z) < (Nat.nx (Numerics.plane (Nat.arr (Numerics.feed k (0 : ℕ))) x'))) ∧ (((Numerics.pick (Nat.turn (Numerics.info k)) y z x) < (Nat.ny (Numerics.plane (Nat.arr (Numerics.feed k (0 : ℕ))) x'))) ∧ ((0 : ℕ) < (Nat.nz (Numerics.plane (Nat.arr (Numerics.feed k (0 : ℕ))) x'))))) then (Numerics.mixFrom m (Numerics.feed k (0 : ℕ)) (Numerics.factor k (0 : ℕ)) x' a (Numerics.pick (Nat.turn (Numerics.info k)) x y z) (Numerics.pick (Nat.turn (Numerics.info k)) y z x) (Numerics.pick (Nat.turn (Numerics.info k)) z x y)) else (2305843009213693952 : ℕ)))))) := by same
attribute [irreducible] mixEntry
abbrev word (d : ℕ) (z : ℕ) (n : ℕ) (ρ : ℕ) (E : ℕ → ℕ → ℕ) : ℕ := ((E z (ρ % (2147483648 : ℕ))) + ((if (d = (3 : ℕ)) then (0 : ℕ) else (if ((z + (1 : ℕ)) < n) then (E (z + (1 : ℕ)) ((ρ / (4294967296 : ℕ)) % (2147483648 : ℕ))) else (134217728 : ℕ))) * (34359738368 : ℕ)))
theorem word.e (d : ℕ) (z : ℕ) (n : ℕ) (ρ : ℕ) (E : ℕ → ℕ → ℕ) : word d z n ρ E = ((E z (ρ % (2147483648 : ℕ))) + ((if (d = (3 : ℕ)) then (0 : ℕ) else (if ((z + (1 : ℕ)) < n) then (E (z + (1 : ℕ)) ((ρ / (4294967296 : ℕ)) % (2147483648 : ℕ))) else (134217728 : ℕ))) * (34359738368 : ℕ))) := by same
attribute [irreducible] word
abbrev anyWord (m : ℕ → ℕ) (pr : ℕ) (k : ℕ) (h : ℕ) (d : ℕ) (a : ℕ) (x : ℕ) (y : ℕ) (z : ℕ) (n : ℕ) (ρ : ℕ) : ℕ := (Numerics.word d z n ρ (fun (x' : ℕ) (x'' : ℕ) => (if (h = (3 : ℕ)) then (Numerics.sparseEntry m pr k d a x y x' x'') else (if (h = (0 : ℕ)) then (Numerics.mixEntry m pr k d a x y x' x'') else (Numerics.gemmEntry m pr k d a x y x' x'')))))
theorem anyWord.e (m : ℕ → ℕ) (pr : ℕ) (k : ℕ) (h : ℕ) (d : ℕ) (a : ℕ) (x : ℕ) (y : ℕ) (z : ℕ) (n : ℕ) (ρ : ℕ) : anyWord m pr k h d a x y z n ρ = (Numerics.word d z n ρ (fun (x' : ℕ) (x'' : ℕ) => (if (h = (3 : ℕ)) then (Numerics.sparseEntry m pr k d a x y x' x'') else (if (h = (0 : ℕ)) then (Numerics.mixEntry m pr k d a x y x' x'') else (Numerics.gemmEntry m pr k d a x y x' x''))))) := by same
attribute [irreducible] anyWord
abbrev locate (m : ℕ → ℕ) (rnd : ℕ → ℕ) (pr : ℕ) (k : ℕ) (d : ℕ) (p : ℕ) : ℕ := (if ((Nat.labs (Numerics.info k)) ≤ ((((p - ((Nat.page (Numerics.plane k d)) * (1024 : ℕ))) / (Numerics.stride (Numerics.plane k d) d)) / (Nat.ny (Numerics.plane k d))) / (Nat.nx (Numerics.plane k d)))) then (0 : ℕ) else (if ((d ≠ (3 : ℕ)) ∧ ((((p - ((Nat.page (Numerics.plane k d)) * (1024 : ℕ))) % (Numerics.stride (Numerics.plane k d) d)) % (9 : ℕ)) = (8 : ℕ))) then (Numerics.corr m p) else (if ((Nat.nz (Numerics.plane k d)) ≤ (if (d = (3 : ℕ)) then ((p - ((Nat.page (Numerics.plane k d)) * (1024 : ℕ))) % (Numerics.stride (Numerics.plane k d) d)) else ((2 : ℕ) * (((p - ((Nat.page (Numerics.plane k d)) * (1024 : ℕ))) % (Numerics.stride (Numerics.plane k d) d)) - (((p - ((Nat.page (Numerics.plane k d)) * (1024 : ℕ))) % (Numerics.stride (Numerics.plane k d) d)) / (9 : ℕ)))))) then (4611686018561605632 : ℕ) else (Numerics.anyWord m pr k (Nat.how (Numerics.info k)) d ((((p - ((Nat.page (Numerics.plane k d)) * (1024 : ℕ))) / (Numerics.stride (Numerics.plane k d) d)) / (Nat.ny (Numerics.plane k d))) / (Nat.nx (Numerics.plane k d))) ((((p - ((Nat.page (Numerics.plane k d)) * (1024 : ℕ))) / (Numerics.stride (Numerics.plane k d) d)) / (Nat.ny (Numerics.plane k d))) % (Nat.nx (Numerics.plane k d))) (((p - ((Nat.page (Numerics.plane k d)) * (1024 : ℕ))) / (Numerics.stride (Numerics.plane k d) d)) % (Nat.ny (Numerics.plane k d))) (if (d = (3 : ℕ)) then ((p - ((Nat.page (Numerics.plane k d)) * (1024 : ℕ))) % (Numerics.stride (Numerics.plane k d) d)) else ((2 : ℕ) * (((p - ((Nat.page (Numerics.plane k d)) * (1024 : ℕ))) % (Numerics.stride (Numerics.plane k d) d)) - (((p - ((Nat.page (Numerics.plane k d)) * (1024 : ℕ))) % (Numerics.stride (Numerics.plane k d) d)) / (9 : ℕ))))) (Nat.nz (Numerics.plane k d)) (if ((d % (2 : ℕ)) = (1 : ℕ)) then (rnd p) else (0 : ℕ))))))
theorem locate.e (m : ℕ → ℕ) (rnd : ℕ → ℕ) (pr : ℕ) (k : ℕ) (d : ℕ) (p : ℕ) : locate m rnd pr k d p = (if ((Nat.labs (Numerics.info k)) ≤ ((((p - ((Nat.page (Numerics.plane k d)) * (1024 : ℕ))) / (Numerics.stride (Numerics.plane k d) d)) / (Nat.ny (Numerics.plane k d))) / (Nat.nx (Numerics.plane k d)))) then (0 : ℕ) else (if ((d ≠ (3 : ℕ)) ∧ ((((p - ((Nat.page (Numerics.plane k d)) * (1024 : ℕ))) % (Numerics.stride (Numerics.plane k d) d)) % (9 : ℕ)) = (8 : ℕ))) then (Numerics.corr m p) else (if ((Nat.nz (Numerics.plane k d)) ≤ (if (d = (3 : ℕ)) then ((p - ((Nat.page (Numerics.plane k d)) * (1024 : ℕ))) % (Numerics.stride (Numerics.plane k d) d)) else ((2 : ℕ) * (((p - ((Nat.page (Numerics.plane k d)) * (1024 : ℕ))) % (Numerics.stride (Numerics.plane k d) d)) - (((p - ((Nat.page (Numerics.plane k d)) * (1024 : ℕ))) % (Numerics.stride (Numerics.plane k d) d)) / (9 : ℕ)))))) then (4611686018561605632 : ℕ) else (Numerics.anyWord m pr k (Nat.how (Numerics.info k)) d ((((p - ((Nat.page (Numerics.plane k d)) * (1024 : ℕ))) / (Numerics.stride (Numerics.plane k d) d)) / (Nat.ny (Numerics.plane k d))) / (Nat.nx (Numerics.plane k d))) ((((p - ((Nat.page (Numerics.plane k d)) * (1024 : ℕ))) / (Numerics.stride (Numerics.plane k d) d)) / (Nat.ny (Numerics.plane k d))) % (Nat.nx (Numerics.plane k d))) (((p - ((Nat.page (Numerics.plane k d)) * (1024 : ℕ))) / (Numerics.stride (Numerics.plane k d) d)) % (Nat.ny (Numerics.plane k d))) (if (d = (3 : ℕ)) then ((p - ((Nat.page (Numerics.plane k d)) * (1024 : ℕ))) % (Numerics.stride (Numerics.plane k d) d)) else ((2 : ℕ) * (((p - ((Nat.page (Numerics.plane k d)) * (1024 : ℕ))) % (Numerics.stride (Numerics.plane k d) d)) - (((p - ((Nat.page (Numerics.plane k d)) * (1024 : ℕ))) % (Numerics.stride (Numerics.plane k d) d)) / (9 : ℕ))))) (Nat.nz (Numerics.plane k d)) (if ((d % (2 : ℕ)) = (1 : ℕ)) then (rnd p) else (0 : ℕ)))))) := by same
attribute [irreducible] locate
abbrev before (m : ℕ → ℕ) (p : ℕ) : ℕ := (m (p - (1 : ℕ)))
theorem before.e (m : ℕ → ℕ) (p : ℕ) : before m p = (m (p - (1 : ℕ))) := by same
attribute [irreducible] before
abbrev dig (m : ℕ → ℕ) (q : ℕ) (s : ℕ) (a : ℕ) (x : ℕ) (y : ℕ) (z : ℕ) : ℕ := (if ((x < (Nat.nx q)) ∧ ((y < (Nat.ny q)) ∧ (z < (Nat.nz q)))) then (Numerics.half (m ((Numerics.place q (0 : ℕ) a x y) + (Numerics.slot z))) ((z + s) % (2 : ℕ))) else (134217728 : ℕ))
theorem dig.e (m : ℕ → ℕ) (q : ℕ) (s : ℕ) (a : ℕ) (x : ℕ) (y : ℕ) (z : ℕ) : dig m q s a x y z = (if ((x < (Nat.nx q)) ∧ ((y < (Nat.ny q)) ∧ (z < (Nat.nz q)))) then (Numerics.half (m ((Numerics.place q (0 : ℕ) a x y) + (Numerics.slot z))) ((z + s) % (2 : ℕ))) else (134217728 : ℕ)) := by same
attribute [irreducible] dig
abbrev copied (m : ℕ → ℕ) (k : ℕ) (p : ℕ) : ℕ := (if ((((p - (Nat.adr (Numerics.pool (k + (2 : ℕ))))) % (Nat.arr (Numerics.pool (k + (2 : ℕ))))) % (9 : ℕ)) = (8 : ℕ)) then (Numerics.corr m p) else (if ((if ((((p - (Nat.adr (Numerics.pool (k + (2 : ℕ))))) / (Nat.arr (Numerics.pool (k + (2 : ℕ))))) / (Nat.nz (Numerics.pool k))) < (Nat.nx (Numerics.pool (k + (1 : ℕ))))) then (Numerics.pool (((k + (3 : ℕ)) + ((Nat.nz (((p - (Nat.adr (Numerics.pool (k + (2 : ℕ))))) / (Nat.arr (Numerics.pool (k + (2 : ℕ))))) / (Nat.nz (Numerics.pool k)))) * (Nat.nz (Numerics.pool (k + (1 : ℕ)))))) + ((((p - (Nat.adr … (3232 more characters)
attribute [irreducible] copied
attribute [irreducible] root2
attribute [irreducible] rowOf
abbrev fm (x : ℕ) (a : ℕ) : ℕ := (((((x / (33554432 : ℕ)) * (a / (33554432 : ℕ))) + ((((x / (33554432 : ℕ)) * (a % (33554432 : ℕ))) + ((x % (33554432 : ℕ)) * (a / (33554432 : ℕ)))) / (33554432 : ℕ))) + (2251799813685248 : ℕ)) - (x + a))
theorem fm.e (x : ℕ) (a : ℕ) : fm x a = (((((x / (33554432 : ℕ)) * (a / (33554432 : ℕ))) + ((((x / (33554432 : ℕ)) * (a % (33554432 : ℕ))) + ((x % (33554432 : ℕ)) * (a / (33554432 : ℕ)))) / (33554432 : ℕ))) + (2251799813685248 : ℕ)) - (x + a)) := by same
attribute [irreducible] fm
abbrev tri (i : ℕ) (j : ℕ) : ℕ := ((((max i j) * ((max i j) + (1 : ℕ))) / (2 : ℕ)) + (min i j))
theorem tri.e (i : ℕ) (j : ℕ) : tri i j = ((((max i j) * ((max i j) + (1 : ℕ))) / (2 : ℕ)) + (min i j)) := by same
attribute [irreducible] tri
abbrev hterm (m : ℕ → ℕ) (o : ℕ) (s : ℕ) (w : ℕ) : ℕ := (Numerics.fm ((m (o + (Numerics.tri s (w / (4503599627370496 : ℕ))))) % (4503599627370496 : ℕ)) (w % (4503599627370496 : ℕ)))
theorem hterm.e (m : ℕ → ℕ) (o : ℕ) (s : ℕ) (w : ℕ) : hterm m o s w = (Numerics.fm ((m (o + (Numerics.tri s (w / (4503599627370496 : ℕ))))) % (4503599627370496 : ℕ)) (w % (4503599627370496 : ℕ))) := by same
attribute [irreducible] hterm
abbrev gterm (m : ℕ → ℕ) (o : ℕ) (s : ℕ) (w : ℕ) : ℕ := (Numerics.fm ((m (o + ((w / (4503599627370496 : ℕ)) * s))) % (4503599627370496 : ℕ)) (w % (4503599627370496 : ℕ)))
theorem gterm.e (m : ℕ → ℕ) (o : ℕ) (s : ℕ) (w : ℕ) : gterm m o s w = (Numerics.fm ((m (o + ((w / (4503599627370496 : ℕ)) * s))) % (4503599627370496 : ℕ)) (w % (4503599627370496 : ℕ))) := by same
attribute [irreducible] gterm
abbrev gpass (m : ℕ → ℕ) (k : ℕ) (i : ℕ) : ℕ := (((((if ((Nat.tm k) = (1 : ℕ)) then (∑ z ∈ Finset.range (m ((Nat.lb k) + (((if ((Nat.tm k) = (2 : ℕ)) then (((i / (Nat.per k)) * (Nat.c1 k)) + ((i % (Nat.per k)) - (((Numerics.rowOf (i % (Nat.per k)) (0 : ℕ)) * ((Numerics.rowOf (i % (Nat.per k)) (0 : ℕ)) + (1 : ℕ))) / (2 : ℕ)))) else (i / (Nat.per k))) % (Nat.lc k)) * (Nat.ls k)))), (Numerics.hterm m ((Nat.sb k) + (if ((Nat.tm k) = (0 : ℕ)) then (i % (Nat.per k)) else ((if ((Nat.tm k) = (1 : ℕ)) then ((i / (Nat.per k)) / (Nat.c1 k)) else (((i / (Nat.per k)) * (Nat.c1 k)) + (Numerics.rowOf (i % (N … (4012 more characters)
theorem gpass.e (m : ℕ → ℕ) (k : ℕ) (i : ℕ) : gpass m k i = (((((if ((Nat.tm k) = (1 : ℕ)) then (∑ z ∈ Finset.range (m ((Nat.lb k) + (((if ((Nat.tm k) = (2 : ℕ)) then (((i / (Nat.per k)) * (Nat.c1 k)) + ((i % (Nat.per k)) - (((Numerics.rowOf (i % (Nat.per k)) (0 : ℕ)) * ((Numerics.rowOf (i % (Nat.per k)) (0 : ℕ)) + (1 : ℕ))) / (2 : ℕ)))) else (i / (Nat.per k))) % (Nat.lc k)) * (Nat.ls k)))), (Numerics.hterm m ((Nat.sb k) + (if ((Nat.tm k) = (0 : ℕ)) then (i % (Nat.per k)) else ((if ((Nat.tm k) = (1 : ℕ)) then ((i / (Nat.per k)) / (Nat.c1 k)) else (((i / (Nat.per k)) * (Nat.c1 k)) + (Numerics.r … (4035 more characters)
attribute [irreducible] gpass
abbrev ni (t : ℕ) : ℕ := ((Nat.n1 t) + (Nat.n2 t))
theorem ni.e (t : ℕ) : ni t = ((Nat.n1 t) + (Nat.n2 t)) := by same
attribute [irreducible] ni
attribute [irreducible] scaleOf
theorem dd.e (t : ℕ) (x : ℕ) : dd t x = (Numerics.scaleOf t (if (x < (Nat.n1 t)) then (0 : ℕ) else (1 : ℕ))) := by same
attribute [irreducible] dd
attribute [irreducible] lam
theorem unitOf.e (y : ℕ) : unitOf y = ((Numerics.lam y (1 : ℕ)) / (Numerics.lam y (0 : ℕ))) := by same
attribute [irreducible] unitOf
attribute [irreducible] typeOf
theorem quotient.e (t : ℕ) : quotient t = (if (t = (0 : ℕ)) then (-(1 : ℝ)) else (((Numerics.quotient (min (t - (1 : ℕ)) (Nat.uin t))) * (Numerics.unitOf (Numerics.typeOf t (1 : ℕ)))) / (Numerics.unitOf (Numerics.typeOf t (0 : ℕ))))) := (quotient.eq_def ..).trans <| by same
attribute [irreducible] quotient
theorem sg.e (t : ℕ) (n : ℕ) : sg t n = (if (n = (0 : ℕ)) then (1 : ℝ) else (Numerics.quotient t)) := by same
attribute [irreducible] sg
abbrev ulp (k : ℕ) : ℝ := (Numerics.rf (Nat.ex k))
theorem ulp.e (k : ℕ) : ulp k = (Numerics.rf (Nat.ex k)) := by same
attribute [irreducible] ulp
abbrev dgAt (m : ℕ → ℕ) (q : ℕ) (s : ℕ) (a : ℕ) (x : ℕ) (y : ℕ) (z : ℕ) : ℕ := (Numerics.dig m q s a x y z)
theorem dgAt.e (m : ℕ → ℕ) (q : ℕ) (s : ℕ) (a : ℕ) (x : ℕ) (y : ℕ) (z : ℕ) : dgAt m q s a x y z = (Numerics.dig m q s a x y z) := by same
attribute [irreducible] dgAt
abbrev dgOf (m : ℕ → ℕ) (k : ℕ) (c : ℕ) (d : ℕ) (a : ℕ) (i : ℕ) (e : ℕ) (r : ℕ) : ℕ := (Numerics.dgAt m (Numerics.plane k d) (0 : ℕ) a (Numerics.pick c i e r) (Numerics.pick c e r i) (Numerics.pick c r i e))
theorem dgOf.e (m : ℕ → ℕ) (k : ℕ) (c : ℕ) (d : ℕ) (a : ℕ) (i : ℕ) (e : ℕ) (r : ℕ) : dgOf m k c d a i e r = (Numerics.dgAt m (Numerics.plane k d) (0 : ℕ) a (Numerics.pick c i e r) (Numerics.pick c e r i) (Numerics.pick c r i e)) := by same
attribute [irreducible] dgOf
abbrev val (m : ℕ → ℕ) (k : ℕ) (a : ℕ) (i : ℕ) (e : ℕ) (r : ℕ) : ℝ := (if (a < (Nat.labs (Numerics.info k))) then (Numerics.whole (Numerics.dgOf m k (Nat.ax (Numerics.info k)) (0 : ℕ) a i e r) (Numerics.dgOf m k (Nat.ax (Numerics.info k)) (1 : ℕ) a i e r) (Numerics.dgOf m k (Nat.ax (Numerics.info k)) (2 : ℕ) a i e r)) else (0 : ℝ))
theorem val.e (m : ℕ → ℕ) (k : ℕ) (a : ℕ) (i : ℕ) (e : ℕ) (r : ℕ) : val m k a i e r = (if (a < (Nat.labs (Numerics.info k))) then (Numerics.whole (Numerics.dgOf m k (Nat.ax (Numerics.info k)) (0 : ℕ) a i e r) (Numerics.dgOf m k (Nat.ax (Numerics.info k)) (1 : ℕ) a i e r) (Numerics.dgOf m k (Nat.ax (Numerics.info k)) (2 : ℕ) a i e r)) else (0 : ℝ)) := by same
attribute [irreducible] val
abbrev overlap (m : ℕ → ℕ) (a : ℕ) (x : ℕ) (b : ℕ) (y : ℕ) : ℝ := ((∑ i ∈ Finset.range ((((min (Nat.per a) (Nat.per b)) / (9 : ℕ)) + (159 : ℕ)) / (160 : ℕ)), (Nat.cast (Numerics.chunks m m (((Nat.base a) + (x * (Nat.per a))) + ((1440 : ℕ) * i)) (((Nat.base b) + (y * (Nat.per b))) + ((1440 : ℕ) * i)) (min (160 : ℕ) (((min (Nat.per a) (Nat.per b)) / (9 : ℕ)) - ((160 : ℕ) * i)))) : ℝ)) - ((Nat.cast ((((min (Nat.per a) (Nat.per b)) / (9 : ℕ)) + (159 : ℕ)) / (160 : ℕ)) : ℝ) * (2305843009213693952 : ℝ)))
attribute [irreducible] overlap
abbrev overlaps (m : ℕ → ℕ) (a : ℕ) (x : ℕ) (l : ℕ) : ℝ := (∑ c ∈ Finset.range (9 : ℕ), (if (((Nat.len (a + (c / (3 : ℕ)))) * (Nat.len ((a + (3 : ℕ)) + (c % (3 : ℕ))))) ≠ (0 : ℕ)) then ((Numerics.overlap m (a + (c / (3 : ℕ))) x ((a + (3 : ℕ)) + (c % (3 : ℕ))) (((x / (Nat.c1 a)) * (Nat.c1 (a + (3 : ℕ)))) + l)) * (Numerics.rf ((33192 : ℕ) - ((224 : ℕ) * (((c / (3 : ℕ)) + (c % (3 : ℕ))) + (1 : ℕ)))))) else (0 : ℝ)))
attribute [irreducible] overlaps
abbrev tested (m : ℕ → ℕ) (a : ℕ) (l : ℕ) (x : ℕ) : ℝ := ((Numerics.ulp a) * (if ((Nat.sort (Nat.stp a)) = (0 : ℕ)) then (Numerics.val m (Nat.ehi a) (0 : ℕ) (x % (Nat.per a)) (x / (Nat.per a)) l) else (Numerics.overlaps m ((Nat.src a) + (if (x < ((Nat.n1 (Nat.stp a)) + (0 : ℕ))) then (0 : ℕ) else (6 : ℕ))) (if (x < ((Nat.n1 (Nat.stp a)) + (0 : ℕ))) then x else (x - ((Nat.n1 (Nat.stp a)) + (0 : ℕ)))) l)))
attribute [irreducible] tested
abbrev leaf (j : ℕ) : ℕ := ((Nat.first j) + (Nat.steps j))
theorem leaf.e (j : ℕ) : leaf j = ((Nat.first j) + (Nat.steps j)) := by same
attribute [irreducible] leaf
abbrev summed (m : ℕ → ℕ) (k : ℕ) (i : ℕ) : ℕ := (((Numerics.fix (((∑ n ∈ Finset.range (if ((i / (Numerics.ni (Nat.stp k))) < (Nat.nv (Nat.stp k))) then (Nat.tm k) else (1 : ℕ)), ((Numerics.sg (Nat.uout (Numerics.leaf (Nat.jb (Nat.stp k)))) n) * (Numerics.tested m ((k - (Nat.tm k)) + n) (if ((i / (Numerics.ni (Nat.stp k))) < (Nat.nv (Nat.stp k))) then (i / (Numerics.ni (Nat.stp k))) else ((i / (Numerics.ni (Nat.stp k))) - (Nat.nv (Nat.stp k)))) (i % (Numerics.ni (Nat.stp k)))))) * (Numerics.rf (if ((i / (Numerics.ni (Nat.stp k))) < (Nat.nv (Nat.stp k))) then (Nat.ts0 (Nat.stp k)) else (Nat.ts1 (Nat.stp k))))) * (Numerics.dd (Nat.stp k) (i % (Numerics.ni (Nat.stp k)))))) * (4096 : ℕ)) + (1117103813820416 : ℕ))
attribute [irreducible] summed
abbrev phase (t : ℕ) : ℕ := (((2 : ℕ) * (Numerics.ni t)) + ((Nat.dirs t) + (1 : ℕ)))
theorem phase.e (t : ℕ) : phase t = (((2 : ℕ) * (Numerics.ni t)) + ((Nat.dirs t) + (1 : ℕ))) := by same
attribute [irreducible] phase
attribute [irreducible] shrink
attribute [irreducible] scale
abbrev ortho (m : ℕ → ℕ) (k : ℕ) (i : ℕ) : ℕ := (if ((i % (Numerics.phase (Nat.stp k))) < (Nat.dirs (Nat.stp k))) then (if ((i % (Numerics.phase (Nat.stp k))) < ((i / (Numerics.phase (Nat.stp k))) / (2 : ℕ))) then (Numerics.shrink ((((∑ y ∈ Finset.range (Numerics.ni (Nat.stp k)), (((Numerics.fm (m (((Nat.ladr (Nat.stp k)) + (((i % (Numerics.phase (Nat.stp k))) * (2 : ℕ)) * (Numerics.phase (Nat.stp k)))) + y)) (m (if (((i / (Numerics.phase (Nat.stp k))) % (2 : ℕ)) = (0 : ℕ)) then (((Nat.base (k - (1 : ℕ))) + (((i / (Numerics.phase (Nat.stp k))) / (2 : ℕ)) * (Numerics.ni (Nat.stp k)))) + y) else … (2547 more characters)
attribute [irreducible] ortho
attribute [irreducible] fix2
attribute [irreducible] coef
theorem dsum.e (x : ℕ) : dsum x = (((x / (72057594037927936 : ℕ)) % (128 : ℕ)) + (((x / (562949953421312 : ℕ)) % (128 : ℕ)) + (((x / (4398046511104 : ℕ)) % (128 : ℕ)) + (((x / (34359738368 : ℕ)) % (128 : ℕ)) + (((x / (268435456 : ℕ)) % (128 : ℕ)) + (((x / (2097152 : ℕ)) % (128 : ℕ)) + (((x / (16384 : ℕ)) % (128 : ℕ)) + (((x / (128 : ℕ)) % (128 : ℕ)) + ((x / (1 : ℕ)) % (128 : ℕ)))))))))) := by same
attribute [irreducible] dsum
abbrev dotMinus (n : ℕ) (f : ℕ → ℕ) (a : ℕ) (g : ℕ → ℕ) (b : ℕ) : ℕ := (∑ i ∈ Finset.range n, ((a * (g i)) + (b * (f i))))
theorem dotMinus.e (n : ℕ) (f : ℕ → ℕ) (a : ℕ) (g : ℕ → ℕ) (b : ℕ) : dotMinus n f a g b = (∑ i ∈ Finset.range n, ((a * (g i)) + (b * (f i)))) := by same
attribute [irreducible] dotMinus
abbrev dotPlus (n : ℕ) (f : ℕ → ℕ) (a : ℕ) (g : ℕ → ℕ) (b : ℕ) : ℕ := ((∑ i ∈ Finset.range n, ((f i) * (g i))) + (n * (a * b)))
theorem dotPlus.e (n : ℕ) (f : ℕ → ℕ) (a : ℕ) (g : ℕ → ℕ) (b : ℕ) : dotPlus n f a g b = ((∑ i ∈ Finset.range n, ((f i) * (g i))) + (n * (a * b))) := by same
attribute [irreducible] dotPlus
abbrev dotNat (c : ℕ) (n : ℕ) (f : ℕ → ℕ) (a : ℕ) (g : ℕ → ℕ) (b : ℕ) : ℕ := (((Numerics.dotPlus n f a g b) + c) - (Numerics.dotMinus n f a g b))
attribute [irreducible] dotNat
abbrev kept (m : ℕ → ℕ) (t : ℕ) (l : ℕ) (x : ℕ) : ℕ := (((m (((Nat.ladr t) + ((l * (2 : ℕ)) * (Numerics.phase t))) + x)) + (134217728 : ℕ)) / (268435456 : ℕ))
theorem kept.e (m : ℕ → ℕ) (t : ℕ) (l : ℕ) (x : ℕ) : kept m t l x = (((m (((Nat.ladr t) + ((l * (2 : ℕ)) * (Numerics.phase t))) + x)) + (134217728 : ℕ)) / (268435456 : ℕ)) := by same
attribute [irreducible] kept
abbrev proj (m : ℕ → ℕ) (k : ℕ) (i : ℕ) : ℕ := (Numerics.dotNat (8589934592 : ℕ) (Numerics.ni (Nat.stp k)) (fun (x : ℕ) => (m (((Nat.time (Nat.stp k)) + ((i / (Nat.dirs (Nat.stp k))) * (Numerics.ni (Nat.stp k)))) + x))) (1143 : ℕ) (fun (x : ℕ) => (Numerics.kept m (Nat.stp k) (i % (Nat.dirs (Nat.stp k))) x)) (4194304 : ℕ))
attribute [irreducible] proj
abbrev matrix (m : ℕ → ℕ) (k : ℕ) (i : ℕ) : ℕ := (((Numerics.fm (if ((i / (Numerics.ni (Nat.stp k))) < (Nat.nr (Nat.stp k))) then ((((m ((Nat.time (Nat.stp k)) + i)) * (68719476736 : ℕ)) + (2173253451776000 : ℕ)) - ((Numerics.dotNat (72057594037927936 : ℕ) (Nat.dirs (Nat.stp k)) (fun (x : ℕ) => (m ((Nat.padr (Nat.stp k)) + (((i / (Numerics.ni (Nat.stp k))) * (Nat.dirs (Nat.stp k))) + x)))) (8589934592 : ℕ) (fun (x : ℕ) => (Numerics.kept m (Nat.stp k) x (i % (Numerics.ni (Nat.stp k))))) (4194304 : ℕ)) / (64 : ℕ))) else (((Numerics.kept m (Nat.stp k) ((i / (Numerics.ni (Nat.stp k))) - (Nat.nr (Nat.stp k))) (i % (Numerics.ni (Nat.stp k)))) * (2097152 : ℕ)) + (1117103813820416 : ℕ))) (m (((Nat.base (k - (1 : ℕ))) + (if ((i / (Numerics.ni (Nat.stp k))) < (Nat.nr (Nat.stp k))) then (0 : ℕ) else (2 : ℕ))) + (if ((i % (Numerics.ni (Nat.stp k))) < (Nat.n1 (Nat.stp k))) then (0 : ℕ) else (1 : ℕ))))) + (134217728 : ℕ)) - (1125899906842624 : ℕ))
attribute [irreducible] matrix
abbrev power (pr : ℕ) (pt : ℕ) (n : ℕ) (i : ℕ) (r : ℕ) : ℕ := (if ((i / n) = r) then (Numerics.powmod pt ((n - (1 : ℕ)) - (i % n)) pr) else (0 : ℕ))
theorem power.e (pr : ℕ) (pt : ℕ) (n : ℕ) (i : ℕ) (r : ℕ) : power pr pt n i r = (if ((i / n) = r) then (Numerics.powmod pt ((n - (1 : ℕ)) - (i % n)) pr) else (0 : ℕ)) := by same
attribute [irreducible] power
abbrev source (m : ℕ → ℕ) (pr : ℕ) (pt : ℕ) (k : ℕ) (v : ℕ) (z : ℕ) : ℕ := (if (((Nat.nz ((Nat.nus k) + (0 : ℕ))) ≤ z) ∨ ((Nat.tm k) = (0 : ℕ))) then (134217728 : ℕ) else (if ((Nat.tm k) = (1 : ℕ)) then (m (((Nat.base (Nat.src k)) + (Nat.elo k)) + ((((((v / (Nat.ny ((Nat.nus k) + (0 : ℕ)))) / (Nat.nx ((Nat.nus k) + (0 : ℕ)))) * (Numerics.DT (Nat.inn k) (0 : ℕ))) + (((v / (Nat.ny ((Nat.nus k) + (0 : ℕ)))) % (Nat.nx ((Nat.nus k) + (0 : ℕ)))) * (Numerics.DT ((Nat.inn k) + (1 : ℕ)) (0 : ℕ)))) + ((v % (Nat.ny ((Nat.nus k) + (0 : ℕ)))) * (Numerics.DT ((Nat.inn k) + (2 : ℕ)) (0 : ℕ)))) + (z * (Numerics.DT ((Nat.inn k) + (3 : ℕ)) (0 : ℕ)))))) else (if ((Nat.tm k) = (2 : ℕ)) then ((((Numerics.DT ((Nat.elo k) + ((((((v / (Nat.ny ((Nat.nus k) + (0 : ℕ)))) / (Nat.nx ((Nat.nus k) + (0 : ℕ)))) * (Numerics.DT (Nat.inn k) (0 : ℕ))) + (((v / (Nat.ny ((Nat.nus k) + (0 : ℕ)))) % (Nat.nx ((Nat.nus k) + (0 : ℕ)))) * (Numerics.DT ((Nat.inn k) + (1 : ℕ)) (0 : ℕ)))) + ((v % (Nat.ny ((Nat.nus k) + (0 : ℕ)))) * (Numerics.DT ((Nat.inn k) + (2 : ℕ)) (0 : ℕ)))) + (z * (Numerics.DT ((Nat.inn k) + (3 : ℕ)) (0 : ℕ))))) (0 : ℕ)) * (Nat.ehi k)) + (134217728 : ℕ)) - ((128 : ℕ) * (Nat.ehi k))) else (((134217728 : ℕ) + (Numerics.power pr pt (Nat.cols k) (((((((v / (Nat.ny ((Nat.nus k) + (0 : ℕ)))) / (Nat.nx ((Nat.nus k) + (0 : ℕ)))) * (Numerics.DT (Nat.inn k) (0 : ℕ))) + (((v / (Nat.ny ((Nat.nus k) + (0 : ℕ)))) % (Nat.nx ((Nat.nus k) + (0 : ℕ)))) * (Numerics.DT ((Nat.inn k) + (1 : ℕ)) (0 : ℕ)))) + ((v % (Nat.ny ((Nat.nus k) + (0 : ℕ)))) * (Numerics.DT ((Nat.inn k) + (2 : ℕ)) (0 : ℕ)))) + (z * (Numerics.DT ((Nat.inn k) + (3 : ℕ)) (0 : ℕ)))) % (65536 : ℕ)) (((((((v / (Nat.ny ((Nat.nus k) + (0 : ℕ)))) / (Nat.nx ((Nat.nus k) + (0 : ℕ)))) * (Numerics.DT (Nat.inn k) (0 : ℕ))) + (((v / (Nat.ny ((Nat.nus k) + (0 : ℕ)))) % (Nat.nx ((Nat.nus k) + (0 : ℕ)))) * (Numerics.DT ((Nat.inn k) + (1 : ℕ)) (0 : ℕ)))) + ((v % (Nat.ny ((Nat.nus k) + (0 : ℕ)))) * (Numerics.DT ((Nat.inn k) + (2 : ℕ)) (0 : ℕ)))) + (z * (Numerics.DT ((Nat.inn k) + (3 : ℕ)) (0 : ℕ)))) / (65536 : ℕ)))) % pr))))
attribute [irreducible] source
abbrev pack (m : ℕ → ℕ) (pr : ℕ) (pt : ℕ) (k : ℕ) (i : ℕ) : ℕ := (if (((i % (Nat.per k)) % (9 : ℕ)) = (8 : ℕ)) then (Numerics.corr m ((Nat.base k) + i)) else (∑ h ∈ Finset.range (2 : ℕ), ((Numerics.source m pr pt k (i / (Nat.per k)) (((2 : ℕ) * ((i % (Nat.per k)) - ((i % (Nat.per k)) / (9 : ℕ)))) + h)) * (if (h = (Nat.g1 k)) then (1 : ℕ) else (34359738368 : ℕ)))))
attribute [irreducible] pack
abbrev aux (m : ℕ → ℕ) (rnd : ℕ → ℕ) (pr : ℕ) (pt : ℕ) (k : ℕ) (i : ℕ) : ℕ := (if ((Nat.kind k) = (4 : ℕ)) then (Numerics.summed m k i) else (if ((Nat.kind k) = (5 : ℕ)) then (Numerics.ortho m k i) else (if ((Nat.kind k) = (6 : ℕ)) then (Numerics.coef k i) else (if ((Nat.kind k) = (7 : ℕ)) then ((2 : ℕ) * (Numerics.dsum (rnd ((Nat.base k) + i)))) else (if ((Nat.kind k) = (8 : ℕ)) then (Numerics.proj m k i) else (if ((Nat.kind k) = (9 : ℕ)) then (Numerics.matrix m k i) else (Numerics.pack m pr pt k i)))))))
attribute [irreducible] aux
attribute [irreducible] signed
attribute [irreducible] topTermI
attribute [irreducible] topPartI
theorem runN.e (w : ℕ) (a : ℕ) (n : ℕ) (u : ℕ) (b : ℕ) : runN w a n u b = (if (n = (0 : ℕ)) then (Numerics.wv w a b) else ((Numerics.wv w a (u % (6 : ℕ))) * (Numerics.runN w (u % (6 : ℕ)) (n - (1 : ℕ)) (u / (6 : ℕ)) b))) := (runN.eq_def ..).trans <| by same
attribute [irreducible] runN
theorem amp.e (r : ℕ) (u : ℕ) : amp r u = (Real.sqrt (Numerics.runN (Nat.gw r) (if ((Nat.ge r) = (0 : ℕ)) then (Nat.ga r) else (7 : ℕ)) (Nat.gn r) u (if ((Nat.ge r) = (0 : ℕ)) then (7 : ℕ) else (Nat.ga r)))) := by same
attribute [irreducible] amp
theorem rowScale.e (n : ℕ) : rowScale n = ((((Numerics.boost) / (16 : ℝ)) ^ n) / (108380160 : ℝ)) := by same
attribute [irreducible] rowScale
theorem topScale.e (n : ℕ) : topScale n = (((Numerics.rowScale n) * (64 : ℝ)) / ((Real.sqrt (26460 : ℝ)) ^ n)) := by same
attribute [irreducible] topScale
attribute [irreducible] ampI
theorem tab1.e (c : ℕ) (s : ℕ) (i : ℕ) (j : ℕ) : tab1 c s i j = (Numerics.opv (Numerics.TR c (0 : ℕ)) i (0 : ℕ) j s) := by same
attribute [irreducible] tab1
theorem tab2.e (c : ℕ) (s : ℕ) (i : ℕ) (j : ℕ) : tab2 c s i j = (∑ k ∈ Finset.range (Nat.vJ (Numerics.TR (((3 : ℕ) * c) + (1 : ℕ)) (0 : ℕ))), ((Numerics.tab1 (((3 : ℕ) * c) + (1 : ℕ)) (s % (6 : ℕ)) i k) * (Numerics.tab1 (((3 : ℕ) * c) + (2 : ℕ)) (s / (6 : ℕ)) k j))) := by same
attribute [irreducible] tab2
theorem tab3.e (c : ℕ) (s : ℕ) (i : ℕ) (j : ℕ) : tab3 c s i j = (if (i < (Nat.vI (Numerics.TR ((3 : ℕ) * c) (0 : ℕ)))) then (∑ k ∈ Finset.range (Nat.vJ (Numerics.TR ((3 : ℕ) * c) (0 : ℕ))), ((Numerics.tab1 ((3 : ℕ) * c) (s % (6 : ℕ)) i k) * (Numerics.tab2 c (s / (6 : ℕ)) k j))) else (0 : ℝ)) := by same
attribute [irreducible] tab3
attribute [irreducible] tabI
attribute [irreducible] ringStartI
attribute [irreducible] opi
theorem rowPart.e (n : ℕ) (e : ℕ) (b : ℕ) (j : ℕ) (k : ℕ) (s : ℕ) : rowPart n e b j k s = (Numerics.sdot (Numerics.vector n e ((j * (4 : ℕ)) + (Numerics.sector n (b / (36 : ℕ)) ((b / (6 : ℕ)) % (6 : ℕ)) (b % (6 : ℕ))))) s (fun (x : ℕ) (x' : ℕ) => (Numerics.reduced n ((1 : ℕ) - e) (b % (6 : ℕ)) ((b / (6 : ℕ)) % (6 : ℕ)) (Numerics.barN n x) k x'))) := by same
attribute [irreducible] rowPart
attribute [irreducible] stepBlockI
theorem chainStart.e (r : ℕ) (b : ℕ) (j : ℕ) (i : ℕ) : chainStart r b j i = (if ((i + (j / (Nat.d2 r))) = (j % (Nat.d2 r))) then (Real.sqrt (Numerics.wd (Nat.gw r) (Nat.gd r) (Nat.ga r) b)) else (0 : ℝ)) := by same
attribute [irreducible] chainStart
theorem topTerm.e (n : ℕ) (e : ℕ) (b : ℕ) (k : ℕ) (w : ℕ) : topTerm n e b k w = (if ((Numerics.reduced n e ((b / (6 : ℕ)) % (6 : ℕ)) (b % (6 : ℕ)) (w % (2048 : ℕ)) k (0 : ℕ)) = (Numerics.reduced n e ((b / (6 : ℕ)) % (6 : ℕ)) (b % (6 : ℕ)) (w % (2048 : ℕ)) k (1 : ℕ))) then (0 : ℝ) else ((Numerics.sv (w / (2048 : ℕ))) * ((Nat.cast (Numerics.reduced n e ((b / (6 : ℕ)) % (6 : ℕ)) (b % (6 : ℕ)) (w % (2048 : ℕ)) k (0 : ℕ)) : ℝ) - (Nat.cast (Numerics.reduced n e ((b / (6 : ℕ)) % (6 : ℕ)) (b % (6 : ℕ)) (w % (2048 : ℕ)) k (1 : ℕ)) : ℝ)))) := by same
attribute [irreducible] topTerm
theorem topPart.e (n : ℕ) (e : ℕ) (b : ℕ) (u : ℕ) (k : ℕ) : topPart n e b u k = (∑ t ∈ Finset.range (Numerics.scnt (Numerics.vector n (4 : ℕ) u)), (Numerics.topTerm n e b k (Numerics.sent (Numerics.vector n (4 : ℕ) u) t))) := by same
attribute [irreducible] topPart
theorem ringStart.e (r : ℕ) (b : ℕ) (j : ℕ) (u : ℕ) : ringStart r b j u = (if ((Numerics.chgN (Nat.gn r) u) ≠ (b / (36 : ℕ))) then (0 : ℝ) else ((Numerics.amp r u) * (if (j < (Numerics.rank (Nat.gn r))) then ((Numerics.topScale (Nat.gn r)) * (Numerics.topPart (Nat.gn r) (Nat.ge r) b u j)) else ((Numerics.sv ((4 : ℕ) + (Nat.ge r))) * (∑ x ∈ Finset.range (Nat.vJ (Numerics.TR (((6 : ℕ) * r) + (2 : ℕ)) (0 : ℕ))), ((Numerics.tab3 ((2 : ℕ) * r) (((b / (6 : ℕ)) % (6 : ℕ)) + ((u % (36 : ℕ)) * (6 : ℕ))) ((j - (Numerics.rank (Nat.gn r))) / (Nat.d2 r)) x) * (Numerics.tab3 (((2 : ℕ) * r) + (1 : ℕ)) ((u / (36 : ℕ)) + ((b % (6 : ℕ)) * (36 : ℕ))) x ((j - (Numerics.rank (Nat.gn r))) % (Nat.d2 r))))))))) := by same
attribute [irreducible] ringStart
theorem mat.e (d : ℕ) (o : ℕ) (s : ℕ) (i : ℕ) (j : ℕ) : mat d o s i j = (if (d = (0 : ℕ)) then (Numerics.opv o i (0 : ℕ) j s) else (Numerics.opv o j (0 : ℕ) i s)) := by same
attribute [irreducible] mat
theorem stepBlock.e (p : ℕ) (b : ℕ) (j : ℕ) (i : ℕ) : stepBlock p b j i = (if (j < (Numerics.rank (Nat.gn (Nat.root p)))) then (if (i < (Numerics.rank (Nat.gn (Nat.root p)))) then ((Numerics.rowScale (Nat.gn (Nat.root p))) * ((Nat.cast (Numerics.rowPart (Nat.gn (Nat.root p)) (Nat.ge (Nat.root p)) b j i (0 : ℕ)) : ℝ) - (Nat.cast (Numerics.rowPart (Nat.gn (Nat.root p)) (Nat.ge (Nat.root p)) b j i (1 : ℕ)) : ℝ))) else (0 : ℝ)) else (if (i < (Numerics.rank (Nat.gn (Nat.root p)))) then (0 : ℝ) else ((Numerics.mat (1 : ℕ) (Nat.oL p) ((b / (6 : ℕ)) % (6 : ℕ)) ((i - (Numerics.rank (Nat.gn (Nat.root p)))) / (Nat.e2 p)) ((j - (Numerics.rank (Nat.gn (Nat.root p)))) / (Nat.d2 p))) * (Numerics.mat (Nat.gd (Nat.root p)) (Nat.oR p) (b % (6 : ℕ)) ((i - (Numerics.rank (Nat.gn (Nat.root p)))) % (Nat.e2 p)) ((j - (Numerics.rank (Nat.gn (Nat.root p)))) % (Nat.d2 p)))))) := by same
attribute [irreducible] stepBlock
theorem chainMix.e (r : ℕ) (b : ℕ) (a : ℕ) : chainMix r b a = (if (((a % (8 : ℕ)) < (6 : ℕ)) ∧ ((((a / (8 : ℕ)) + ((Nat.gz r) * (Numerics.chN (a % (8 : ℕ))))) % (4 : ℕ)) = (b / (8 : ℕ)))) then (Numerics.wd (Nat.gw r) (Nat.gd r) (a % (8 : ℕ)) (b % (8 : ℕ))) else (0 : ℝ)) := by same
attribute [irreducible] chainMix
theorem ringMix.e (r : ℕ) (e : ℕ) (b : ℕ) (a : ℕ) : ringMix r e b a = (if (((b % (6 : ℕ)) = ((a / (6 : ℕ)) % (6 : ℕ))) ∧ ((((b / (36 : ℕ)) % (4 : ℕ)) = ((((a / (36 : ℕ)) + (Numerics.chN (a % (6 : ℕ)))) + (e * (((2 : ℕ) * (Nat.gn r)) + (1 : ℕ)))) % (4 : ℕ))) ∧ ((b / (144 : ℕ)) = (((a / (144 : ℕ)) + (if (e = (Nat.ge r)) then (Numerics.chN (a % (6 : ℕ))) else (0 : ℕ))) % (4 : ℕ))))) then (Numerics.wd (Nat.gw r) e (a % (6 : ℕ)) ((b / (6 : ℕ)) % (6 : ℕ))) else (0 : ℝ)) := by same
attribute [irreducible] ringMix
theorem spec.e (p : ℕ) (e : ℕ) (b : ℕ) (j : ℕ) (i : ℕ) : spec p e b j i = (if (e = (0 : ℕ)) then (Numerics.chainStart p b j i) else (if (e = (1 : ℕ)) then (Numerics.ringStart p b j (Numerics.topOf (((Nat.gn p) * (4 : ℕ)) + (b / (36 : ℕ))) i)) else (if (e = (2 : ℕ)) then (Numerics.stepBlock p b j i) else (if (e = (3 : ℕ)) then (Numerics.chainMix p j i) else (Numerics.ringMix p (e - (4 : ℕ)) j i))))) := by same
attribute [irreducible] spec
attribute [irreducible] specI
abbrev blockEntry (m : ℕ → ℕ) (k : ℕ) (i : ℕ) : ℕ := ((Numerics.specI k ((i / (Nat.per k)) / (Nat.c1 k)) ((i / (Nat.per k)) % (Nat.c1 k)) (i % (Nat.per k))) + (((if ((i % (Nat.per k)) = (0 : ℕ)) then (0 : ℕ) else ((m (((Nat.base k) + i) - (1 : ℕ))) / (4503599627370496 : ℕ))) + (if ((Numerics.specI k ((i / (Nat.per k)) / (Nat.c1 k)) ((i / (Nat.per k)) % (Nat.c1 k)) (i % (Nat.per k))) = (1125899906842624 : ℕ)) then (0 : ℕ) else (1 : ℕ))) * (4503599627370496 : ℕ)))
attribute [irreducible] blockEntry
abbrev listEntry (m : ℕ → ℕ) (k : ℕ) (i : ℕ) : ℕ := (if ((i % (Nat.per k)) = (0 : ℕ)) then ((m ((((Nat.base (k - (1 : ℕ))) + ((i / (Nat.per k)) * (Nat.per (k - (1 : ℕ))))) + (Nat.per (k - (1 : ℕ)))) - (1 : ℕ))) / (4503599627370496 : ℕ)) else (((m (((Nat.base (k - (1 : ℕ))) + ((i / (Nat.per k)) * (Nat.per (k - (1 : ℕ))))) + (((16 : ℕ) * (∑ z ∈ Finset.range (if (((m ((((Nat.base (k - (1 : ℕ))) + ((i / (Nat.per k)) * (Nat.per (k - (1 : ℕ))))) + (Nat.per (k - (1 : ℕ)))) - (1 : ℕ))) / (4503599627370496 : ℕ)) < (i % (Nat.per k))) then (0 : ℕ) else ((Nat.per (k - (1 : ℕ))) / (16 : ℕ))), (if (((((16 : … (3734 more characters)
attribute [irreducible] listEntry
attribute [irreducible] ratio
abbrev padded (m : ℕ → ℕ) (a : ℕ) (s : ℕ) (x : ℕ) (y : ℕ) : ℕ := (if (x < (Nat.c1 a)) then (m (((Nat.base a) + (s * (Nat.per a))) + (Numerics.tri x y))) else (1125899906842624 : ℕ))
attribute [irreducible] padded
abbrev cholesky (m : ℕ → ℕ) (k : ℕ) (p : ℕ) : ℕ := (if ((Numerics.rowOf p (0 : ℕ)) = (p - (Numerics.tri (Numerics.rowOf p (0 : ℕ)) (0 : ℕ)))) then (Numerics.fix2 (Real.sqrt ((Nat.cast ((((((Numerics.fm (Numerics.padded m (Nat.src k) (Nat.g1 k) (Numerics.rowOf p (0 : ℕ)) (p - (Numerics.tri (Numerics.rowOf p (0 : ℕ)) (0 : ℕ)))) (Nat.nus k)) + (if ((Nat.mask k) ≤ (p - (Numerics.tri (Numerics.rowOf p (0 : ℕ)) (0 : ℕ)))) then (Numerics.fm (Numerics.padded m (Nat.src2 k) (Nat.g2 k) ((Numerics.rowOf p (0 : ℕ)) - (Nat.mask k)) ((p - (Numerics.tri (Numerics.rowOf p (0 : ℕ)) (0 : ℕ))) - (Nat.mask k))) ( … (3634 more characters)
attribute [irreducible] cholesky
abbrev gaux (m : ℕ → ℕ) (k : ℕ) (i : ℕ) : ℕ := (if ((Nat.kind k) = (12 : ℕ)) then (Numerics.blockEntry m k i) else (if ((Nat.kind k) = (13 : ℕ)) then (Numerics.listEntry m k i) else (Numerics.cholesky m k i)))
attribute [irreducible] gaux
abbrev rare (m : ℕ → ℕ) (rnd : ℕ → ℕ) (pr : ℕ) (pt : ℕ) (k : ℕ) (p : ℕ) : ℕ := (if ((Nat.len k) ≤ (p - (Nat.base k))) then (0 : ℕ) else (if ((Nat.kind k) = (15 : ℕ)) then (Numerics.gpass m k (p - (Nat.base k))) else (if ((Nat.kind k) < (12 : ℕ)) then (Numerics.aux m rnd pr pt k (p - (Nat.base k))) else (Numerics.gaux m k (p - (Nat.base k))))))
theorem rare.e (m : ℕ → ℕ) (rnd : ℕ → ℕ) (pr : ℕ) (pt : ℕ) (k : ℕ) (p : ℕ) : rare m rnd pr pt k p = (if ((Nat.len k) ≤ (p - (Nat.base k))) then (0 : ℕ) else (if ((Nat.kind k) = (15 : ℕ)) then (Numerics.gpass m k (p - (Nat.base k))) else (if ((Nat.kind k) < (12 : ℕ)) then (Numerics.aux m rnd pr pt k (p - (Nat.base k))) else (Numerics.gaux m k (p - (Nat.base k)))))) := by same
attribute [irreducible] rare
abbrev cell (m : ℕ → ℕ) (rnd : ℕ → ℕ) (pr : ℕ) (pt : ℕ) (g : ℕ) (p : ℕ) : ℕ := (if ((p ≠ (0 : ℕ)) ∧ ((18446744073709551615 : ℕ) < (Numerics.before m p))) then (Numerics.burst (9223372036854775808 : ℕ)) else (if (((Numerics.pool (g + (p / (1024 : ℕ)))) % (8 : ℕ)) < (4 : ℕ)) then (Numerics.locate m rnd pr ((Numerics.pool (g + (p / (1024 : ℕ)))) / (8 : ℕ)) ((Numerics.pool (g + (p / (1024 : ℕ)))) % (8 : ℕ)) p) else (if (((Numerics.pool (g + (p / (1024 : ℕ)))) % (8 : ℕ)) = (5 : ℕ)) then (Numerics.copied m ((Numerics.pool (g + (p / (1024 : ℕ)))) / (8 : ℕ)) p) else (Numerics.rare m rnd pr pt ((Numerics.pool (g + (p / (1024 : ℕ)))) / (8 : ℕ)) p))))
theorem cell.e (m : ℕ → ℕ) (rnd : ℕ → ℕ) (pr : ℕ) (pt : ℕ) (g : ℕ) (p : ℕ) : cell m rnd pr pt g p = (if ((p ≠ (0 : ℕ)) ∧ ((18446744073709551615 : ℕ) < (Numerics.before m p))) then (Numerics.burst (9223372036854775808 : ℕ)) else (if (((Numerics.pool (g + (p / (1024 : ℕ)))) % (8 : ℕ)) < (4 : ℕ)) then (Numerics.locate m rnd pr ((Numerics.pool (g + (p / (1024 : ℕ)))) / (8 : ℕ)) ((Numerics.pool (g + (p / (1024 : ℕ)))) % (8 : ℕ)) p) else (if (((Numerics.pool (g + (p / (1024 : ℕ)))) % (8 : ℕ)) = (5 : ℕ)) then (Numerics.copied m ((Numerics.pool (g + (p / (1024 : ℕ)))) / (8 : ℕ)) p) else (Numerics.rare m rnd pr pt ((Numerics.pool (g + (p / (1024 : ℕ)))) / (8 : ℕ)) p)))) := by same
attribute [irreducible] cell
theorem Digits_.e (w : ℕ) : Digits_ w = ((if ((w / (34359738368 : ℕ)) < (268435456 : ℕ)) then (0 : ℕ) else (Numerics.fail (51 : ℕ))) + (if ((w % (34359738368 : ℕ)) < (268435456 : ℕ)) then (0 : ℕ) else (Numerics.fail (50 : ℕ)))) := by same
structure Digits (w : ℕ) : Prop where
  lt : (((w % (34359738368 : ℕ)) < (268435456 : ℕ)) ∧ ((w / (34359738368 : ℕ)) < (268435456 : ℕ)))
theorem Digits.of {w : ℕ} : Chk (Digits_ w) (Digits w) := ⟨fun η =>
  have η := (((Chk.and Chk.atom Chk.atom) : Chk ((if ((w / (34359738368 : ℕ)) < (268435456 : ℕ)) then (0 : ℕ) else (Numerics.fail (51 : ℕ))) + (if ((w % (34359738368 : ℕ)) < (268435456 : ℕ)) then (0 : ℕ) else (Numerics.fail (50 : ℕ)))) (((w % (34359738368 : ℕ)) < (268435456 : ℕ)) ∧ ((w / (34359738368 : ℕ)) < (268435456 : ℕ)))).1 ((Digits_.e w).symm.trans η))
  ⟨η⟩⟩
attribute [irreducible] Digits_
abbrev Vec_ (f : ℕ → ℕ) (x : ℕ) (n : ℕ) : ℕ := ((∑ b ∈ Finset.range n, ((∑ i ∈ Finset.range (8 : ℕ), (Numerics.Digits_ (f ((x + ((9 : ℕ) * b)) + i)))) + (if ((f ((x + ((9 : ℕ) * b)) + (8 : ℕ))) = (Numerics.corr f ((x + ((9 : ℕ) * b)) + (8 : ℕ)))) then (0 : ℕ) else (Numerics.fail (53 : ℕ))))) + (if (n = (0 : ℕ)) then (0 : ℕ) else (if ((54 : ℕ) ≤ x) then (0 : ℕ) else (Numerics.fail (52 : ℕ)))))
theorem Vec_.e (f : ℕ → ℕ) (x : ℕ) (n : ℕ) : Vec_ f x n = ((∑ b ∈ Finset.range n, ((∑ i ∈ Finset.range (8 : ℕ), (Numerics.Digits_ (f ((x + ((9 : ℕ) * b)) + i)))) + (if ((f ((x + ((9 : ℕ) * b)) + (8 : ℕ))) = (Numerics.corr f ((x + ((9 : ℕ) * b)) + (8 : ℕ)))) then (0 : ℕ) else (Numerics.fail (53 : ℕ))))) + (if (n = (0 : ℕ)) then (0 : ℕ) else (if ((54 : ℕ) ≤ x) then (0 : ℕ) else (Numerics.fail (52 : ℕ))))) := by same
structure Vec (f : ℕ → ℕ) (x : ℕ) (n : ℕ) : Prop where
  le : ((n = (0 : ℕ)) ∨ ((54 : ℕ) ≤ x))
  ok : (∀ b : ℕ, b < n → (((f ((x + ((9 : ℕ) * b)) + (8 : ℕ))) = (Numerics.corr f ((x + ((9 : ℕ) * b)) + (8 : ℕ)))) ∧ (∀ i : ℕ, i < (8 : ℕ) → (Numerics.Digits (f ((x + ((9 : ℕ) * b)) + i))))))
theorem Vec.of {f : ℕ → ℕ} {x : ℕ} {n : ℕ} : Chk (Vec_ f x n) (Vec f x n) := ⟨fun η =>
  have η := (((Chk.and (Chk.or Chk.atom) (Chk.all fun _ => (Chk.and Chk.atom (Chk.all fun _ => Digits.of)))) : Chk ((∑ b ∈ Finset.range n, ((∑ i ∈ Finset.range (8 : ℕ), (Numerics.Digits_ (f ((x + ((9 : ℕ) * b)) + i)))) + (if ((f ((x + ((9 : ℕ) * b)) + (8 : ℕ))) = (Numerics.corr f ((x + ((9 : ℕ) * b)) + (8 : ℕ)))) then (0 : ℕ) else (Numerics.fail (53 : ℕ))))) + (if (n = (0 : ℕ)) then (0 : ℕ) else (if ((54 : ℕ) ≤ x) then (0 : ℕ) else (Numerics.fail (52 : ℕ))))) (((n = (0 : ℕ)) ∨ ((54 : ℕ) ≤ x)) ∧ (∀ b : ℕ, b < n → (((f ((x + ((9 : ℕ) * b)) + (8 : ℕ))) = (Numerics.corr f ((x + ((9 : ℕ) * b)) + (8 : ℕ)))) ∧ (∀ i : ℕ, i < (8 : ℕ) → (Numerics.Digits (f ((x + ((9 : ℕ) * b)) + i)))))))).1 ((Vec_.e f x n).symm.trans η))
  ⟨η.1, η.2⟩⟩
attribute [irreducible] Vec_
theorem Line_.e (l : ℕ) (n : ℕ) : Line_ l n = ((∑ e ∈ Finset.range (3 : ℕ), (∑ i ∈ Finset.range (((16 : ℕ) * (Numerics.lineLen l e)) - n), (if ((Numerics.cdg l e (n + i)) = (134217728 : ℕ)) then (0 : ℕ) else (Numerics.fail (54 : ℕ))))) + (∑ e ∈ Finset.range (3 : ℕ), (Numerics.Vec_ (fun (x : ℕ) => (Numerics.pool x)) (Numerics.lineAt l e) (Numerics.lineLen l e)))) := by same
structure Line (l : ℕ) (n : ℕ) : Prop where
  vec : (∀ e : ℕ, e < (3 : ℕ) → (Numerics.Vec (fun (x : ℕ) => (Numerics.pool x)) (Numerics.lineAt l e) (Numerics.lineLen l e)))
  le : (∀ e : ℕ, e < (3 : ℕ) → (∀ i : ℕ, i < (((16 : ℕ) * (Numerics.lineLen l e)) - n) → ((Numerics.cdg l e (n + i)) = (134217728 : ℕ))))
theorem Line.of {l : ℕ} {n : ℕ} : Chk (Line_ l n) (Line l n) := ⟨fun η =>
  have η := (((Chk.and (Chk.all fun _ => Vec.of) (Chk.all fun _ => (Chk.all fun _ => Chk.atom))) : Chk ((∑ e ∈ Finset.range (3 : ℕ), (∑ i ∈ Finset.range (((16 : ℕ) * (Numerics.lineLen l e)) - n), (if ((Numerics.cdg l e (n + i)) = (134217728 : ℕ)) then (0 : ℕ) else (Numerics.fail (54 : ℕ))))) + (∑ e ∈ Finset.range (3 : ℕ), (Numerics.Vec_ (fun (x : ℕ) => (Numerics.pool x)) (Numerics.lineAt l e) (Numerics.lineLen l e)))) ((∀ e : ℕ, e < (3 : ℕ) → (Numerics.Vec (fun (x : ℕ) => (Numerics.pool x)) (Numerics.lineAt l e) (Numerics.lineLen l e))) ∧ (∀ e : ℕ, e < (3 : ℕ) → (∀ i : ℕ, i < (((16 : ℕ) * (Numerics.lineLen l e)) - n) → ((Numerics.cdg l e (n + i)) = (134217728 : ℕ)))))).1 ((Line_.e l n).symm.trans η))
  ⟨η.1, η.2⟩⟩
attribute [irreducible] Line_
theorem Tile_.e (o : ℕ) (a : ℕ) : Tile_ o a = (∑ h ∈ Finset.range (Nat.mats o), (∑ j ∈ Finset.range ((((Nat.vJ o) + (63 : ℕ)) - a) / (64 : ℕ)), (Numerics.Line_ (Numerics.lineOf (Nat.tw o) h ((j * (64 : ℕ)) + a)) (Nat.vI o)))) := by same
structure Tile (o : ℕ) (a : ℕ) : Prop where
  lines : (∀ h : ℕ, h < (Nat.mats o) → (∀ j : ℕ, j < ((((Nat.vJ o) + (63 : ℕ)) - a) / (64 : ℕ)) → (Numerics.Line (Numerics.lineOf (Nat.tw o) h ((j * (64 : ℕ)) + a)) (Nat.vI o))))
theorem Tile.of {o : ℕ} {a : ℕ} : Chk (Tile_ o a) (Tile o a) := ⟨fun η =>
  have η := (((Chk.all fun _ => (Chk.all fun _ => Line.of)) : Chk (∑ h ∈ Finset.range (Nat.mats o), (∑ j ∈ Finset.range ((((Nat.vJ o) + (63 : ℕ)) - a) / (64 : ℕ)), (Numerics.Line_ (Numerics.lineOf (Nat.tw o) h ((j * (64 : ℕ)) + a)) (Nat.vI o)))) (∀ h : ℕ, h < (Nat.mats o) → (∀ j : ℕ, j < ((((Nat.vJ o) + (63 : ℕ)) - a) / (64 : ℕ)) → (Numerics.Line (Numerics.lineOf (Nat.tw o) h ((j * (64 : ℕ)) + a)) (Nat.vI o))))).1 ((Tile_.e o a).symm.trans η))
  ⟨η⟩⟩
attribute [irreducible] Tile_
theorem fact_tiles [h : Fact Facts] : (∀ a : ℕ, a < (64 : ℕ) → (∀ o : ℕ, o < (Numerics.SZ (0 : ℕ) (0 : ℕ)) → ((Numerics.Tile_ o a) = (0 : ℕ)))) := by same h.1.2.2.2.1
theorem extent.e (k : ℕ) (d : ℕ) (c : ℕ) : extent k d c = (Numerics.pick (((c + (3 : ℕ)) - (Nat.ax (Numerics.info k))) % (3 : ℕ)) (Nat.nx (Numerics.plane k d)) (Nat.ny (Numerics.plane k d)) (Nat.nz (Numerics.plane k d))) := by same
attribute [irreducible] extent
theorem stop.e (k : ℕ) (d : ℕ) : stop k d = (Numerics.place (Numerics.plane k d) d (Nat.labs (Numerics.info k)) (0 : ℕ) (0 : ℕ)) := by same
attribute [irreducible] stop
theorem Shaped_.e (k : ℕ) (n : ℕ) (R : ℕ) : Shaped_ k n R = ((∑ d ∈ Finset.range (3 : ℕ), ((∑ c ∈ Finset.range (3 : ℕ), ((if (d = (1 : ℕ)) then (0 : ℕ) else (if ((Numerics.extent k d c) ≤ (Numerics.extent k (3 : ℕ) c)) then (0 : ℕ) else (Numerics.fail (61 : ℕ)))) + (if ((Numerics.extent k d c) ≤ (Numerics.extent k (1 : ℕ) c)) then (0 : ℕ) else (Numerics.fail (60 : ℕ))))) + (if ((Numerics.stop k d) ≤ (Numerics.stop k (1 : ℕ))) then (0 : ℕ) else (Numerics.fail (59 : ℕ))))) + ((((if ((Numerics.stop k (1 : ℕ)) < (4294967296 : ℕ)) then (0 : ℕ) else (Numerics.fail (58 : ℕ))) + (if ((Numerics.extent k (1 : ℕ) (2 : ℕ)) = R) then (0 : ℕ) else (Numerics.fail (57 : ℕ)))) + (if ((Nat.labs (Numerics.info k)) = n) then (0 : ℕ) else (Numerics.fail (56 : ℕ)))) + (if ((Nat.ax (Numerics.info k)) < (3 : ℕ)) then (0 : ℕ) else (Numerics.fail (55 : ℕ))))) := by same
structure Shaped (k : ℕ) (n : ℕ) (R : ℕ) : Prop where
  eq : (((Nat.ax (Numerics.info k)) < (3 : ℕ)) ∧ (((Nat.labs (Numerics.info k)) = n) ∧ (((Numerics.extent k (1 : ℕ) (2 : ℕ)) = R) ∧ ((Numerics.stop k (1 : ℕ)) < (4294967296 : ℕ)))))
  le : (∀ d : ℕ, d < (3 : ℕ) → (((Numerics.stop k d) ≤ (Numerics.stop k (1 : ℕ))) ∧ (∀ c : ℕ, c < (3 : ℕ) → (((Numerics.extent k d c) ≤ (Numerics.extent k (1 : ℕ) c)) ∧ ((d = (1 : ℕ)) ∨ ((Numerics.extent k d c) ≤ (Numerics.extent k (3 : ℕ) c)))))))
theorem Shaped.of {k : ℕ} {n : ℕ} {R : ℕ} : Chk (Shaped_ k n R) (Shaped k n R) := ⟨fun η =>
  have η := (((Chk.and (Chk.and Chk.atom (Chk.and Chk.atom (Chk.and Chk.atom Chk.atom))) (Chk.all fun _ => (Chk.and Chk.atom (Chk.all fun _ => (Chk.and Chk.atom (Chk.or Chk.atom)))))) : Chk ((∑ d ∈ Finset.range (3 : ℕ), ((∑ c ∈ Finset.range (3 : ℕ), ((if (d = (1 : ℕ)) then (0 : ℕ) else (if ((Numerics.extent k d c) ≤ (Numerics.extent k (3 : ℕ) c)) then (0 : ℕ) else (Numerics.fail (61 : ℕ)))) + (if ((Numerics.extent k d c) ≤ (Numerics.extent k (1 : ℕ) c)) then (0 : ℕ) else (Numerics.fail (60 : ℕ))))) + (if ((Numerics.stop k d) ≤ (Numerics.stop k (1 : ℕ))) then (0 : ℕ) else (Numerics.fail (59 : ℕ))))) + ((((if ((Numerics.stop k (1 : ℕ)) < (4294967296 : ℕ)) then (0 : ℕ) else (Numerics.fail (58 : ℕ))) + (if ((Numerics.extent k (1 : ℕ) (2 : ℕ)) = R) then (0 : ℕ) else (Numerics.fail (57 : ℕ)))) + (if ((Nat.labs (Numerics.info k)) = n) then (0 : ℕ) else (Numerics.fail (56 : ℕ)))) + (if ((Nat.ax (Numerics.info k)) < (3 : ℕ)) then (0 : ℕ) else (Numerics.fail (55 : ℕ))))) ((((Nat.ax (Numerics.info k)) < (3 : ℕ)) ∧ (((Nat.labs (Numerics.info k)) = n) ∧ (((Numerics.extent k (1 : ℕ) (2 : ℕ)) = R) ∧ ((Numerics.stop k (1 : ℕ)) < (4294967296 : ℕ))))) ∧ (∀ d : ℕ, d < (3 : ℕ) → (((Numerics.stop k d) ≤ (Numerics.stop k (1 : ℕ))) ∧ (∀ c : ℕ, c < (3 : ℕ) → (((Numerics.extent k d c) ≤ (Numerics.extent k (1 : ℕ) c)) ∧ ((d = (1 : ℕ)) ∨ ((Numerics.extent k d c) ≤ (Numerics.extent k (3 : ℕ) c))))))))).1 ((Shaped_.e k n R).symm.trans η))
  ⟨η.1, η.2⟩⟩
attribute [irreducible] Shaped_
theorem Paged_.e (g : ℕ) (a : ℕ) (b : ℕ) (e : ℕ) : Paged_ g a b e = (∑ q ∈ Finset.range (((b + (1023 : ℕ)) / (1024 : ℕ)) - a), (if ((Numerics.pool (g + (a + q))) = e) then (0 : ℕ) else (Numerics.fail (62 : ℕ)))) := by same
structure Paged (g : ℕ) (a : ℕ) (b : ℕ) (e : ℕ) : Prop where
  eq : (∀ q : ℕ, q < (((b + (1023 : ℕ)) / (1024 : ℕ)) - a) → ((Numerics.pool (g + (a + q))) = e))
theorem Paged.of {g : ℕ} {a : ℕ} {b : ℕ} {e : ℕ} : Chk (Paged_ g a b e) (Paged g a b e) := ⟨fun η =>
  have η := (((Chk.all fun _ => Chk.atom) : Chk (∑ q ∈ Finset.range (((b + (1023 : ℕ)) / (1024 : ℕ)) - a), (if ((Numerics.pool (g + (a + q))) = e) then (0 : ℕ) else (Numerics.fail (62 : ℕ)))) (∀ q : ℕ, q < (((b + (1023 : ℕ)) / (1024 : ℕ)) - a) → ((Numerics.pool (g + (a + q))) = e))).1 ((Paged_.e g a b e).symm.trans η))
  ⟨η⟩⟩
attribute [irreducible] Paged_
theorem Made_.e (g : ℕ) (k : ℕ) (a : ℕ) (b : ℕ) : Made_ g k a b = ((((∑ d ∈ Finset.range (4 : ℕ), (Numerics.Paged_ g (Nat.page (Numerics.plane k d)) (Numerics.stop k d) (((8 : ℕ) * k) + d))) + (∑ d ∈ Finset.range (4 : ℕ), (if (d = (3 : ℕ)) then (0 : ℕ) else (if ((Numerics.stop k (3 : ℕ)) ≤ ((Nat.page (Numerics.plane k d)) * (1024 : ℕ))) then (0 : ℕ) else (Numerics.fail (67 : ℕ)))))) + (if ((Numerics.extent k (2 : ℕ) (2 : ℕ)) = (Numerics.extent k (1 : ℕ) (2 : ℕ))) then (0 : ℕ) else (Numerics.fail (66 : ℕ)))) + ((if ((Numerics.stop k (1 : ℕ)) ≤ b) then (0 : ℕ) else (Numerics.fail (65 : ℕ))) + ((if (a ≤ ((Nat.page (Numerics.plane k (3 : ℕ))) * (1024 : ℕ))) then (0 : ℕ) else (Numerics.fail (64 : ℕ))) + (if ((54 : ℕ) ≤ a) then (0 : ℕ) else (Numerics.fail (63 : ℕ)))))) := by same
structure Made (g : ℕ) (k : ℕ) (a : ℕ) (b : ℕ) : Prop where
  time : ((((54 : ℕ) ≤ a) ∧ (a ≤ ((Nat.page (Numerics.plane k (3 : ℕ))) * (1024 : ℕ)))) ∧ ((Numerics.stop k (1 : ℕ)) ≤ b))
  rows : ((Numerics.extent k (2 : ℕ) (2 : ℕ)) = (Numerics.extent k (1 : ℕ) (2 : ℕ)))
  after : (∀ d : ℕ, d < (4 : ℕ) → ((d = (3 : ℕ)) ∨ ((Numerics.stop k (3 : ℕ)) ≤ ((Nat.page (Numerics.plane k d)) * (1024 : ℕ)))))
  page : (∀ d : ℕ, d < (4 : ℕ) → (Numerics.Paged g (Nat.page (Numerics.plane k d)) (Numerics.stop k d) (((8 : ℕ) * k) + d)))
theorem Made.of {g : ℕ} {k : ℕ} {a : ℕ} {b : ℕ} : Chk (Made_ g k a b) (Made g k a b) := ⟨fun η =>
  have η := (((Chk.and (Chk.and (Chk.and Chk.atom Chk.atom) Chk.atom) (Chk.and Chk.atom (Chk.and (Chk.all fun _ => (Chk.or Chk.atom)) (Chk.all fun _ => Paged.of)))) : Chk ((((∑ d ∈ Finset.range (4 : ℕ), (Numerics.Paged_ g (Nat.page (Numerics.plane k d)) (Numerics.stop k d) (((8 : ℕ) * k) + d))) + (∑ d ∈ Finset.range (4 : ℕ), (if (d = (3 : ℕ)) then (0 : ℕ) else (if ((Numerics.stop k (3 : ℕ)) ≤ ((Nat.page (Numerics.plane k d)) * (1024 : ℕ))) then (0 : ℕ) else (Numerics.fail (67 : ℕ)))))) + (if ((Numerics.extent k (2 : ℕ) (2 : ℕ)) = (Numerics.extent k (1 : ℕ) (2 : ℕ))) then (0 : ℕ) else (Numerics.fail (66 : ℕ)))) + ((if ((Numerics.stop k (1 : ℕ)) ≤ b) then (0 : ℕ) else (Numerics.fail (65 : ℕ))) + ((if (a ≤ ((Nat.page (Numerics.plane k (3 : ℕ))) * (1024 : ℕ))) then (0 : ℕ) else (Numerics.fail (64 : ℕ))) + (if ((54 : ℕ) ≤ a) then (0 : ℕ) else (Numerics.fail (63 : ℕ)))))) (((((54 : ℕ) ≤ a) ∧ (a ≤ ((Nat.page (Numerics.plane k (3 : ℕ))) * (1024 : ℕ)))) ∧ ((Numerics.stop k (1 : ℕ)) ≤ b)) ∧ (((Numerics.extent k (2 : ℕ) (2 : ℕ)) = (Numerics.extent k (1 : ℕ) (2 : ℕ))) ∧ ((∀ d : ℕ, d < (4 : ℕ) → ((d = (3 : ℕ)) ∨ ((Numerics.stop k (3 : ℕ)) ≤ ((Nat.page (Numerics.plane k d)) * (1024 : ℕ))))) ∧ (∀ d : ℕ, d < (4 : ℕ) → (Numerics.Paged g (Nat.page (Numerics.plane k d)) (Numerics.stop k d) (((8 : ℕ) * k) + d))))))).1 ((Made_.e g k a b).symm.trans η))
  ⟨η.1, η.2.1, η.2.2.1, η.2.2.2⟩⟩
attribute [irreducible] Made_
attribute [irreducible] opOf
attribute [irreducible] lets
attribute [irreducible] lit
attribute [irreducible] frame
attribute [irreducible] gemmAt
attribute [irreducible] passes
attribute [irreducible] labels
attribute [irreducible] listOf
attribute [irreducible] frameSize
attribute [irreducible] frameList
attribute [irreducible] points
attribute [irreducible] bond0
theorem bond.e (f : ℕ) (c : ℕ) (l : ℕ) : bond f c l = (if (f = (0 : ℕ)) then (0 : ℕ) else ((Numerics.bond0 f c l) % (65536 : ℕ))) := by same
attribute [irreducible] bond
theorem howOf.e (y : ℕ) (i : ℕ) : howOf y i = (if (i = (Numerics.gemmAt y (0 : ℕ))) then (1 : ℕ) else (if (i = (Numerics.gemmAt y (1 : ℕ))) then (2 : ℕ) else (3 : ℕ))) := by same
attribute [irreducible] howOf
theorem mixList.e (y : ℕ) : mixList y = (Numerics.listOf y (Numerics.passes y)) := by same
attribute [irreducible] mixList
theorem coefOf.e (w : ℕ) : coefOf w = (if ((Nat.neg w) = (0 : ℕ)) then (Nat.cast (Nat.mag w) : ℝ) else (-(Nat.cast (Nat.mag w) : ℝ))) := by same
attribute [irreducible] coefOf
abbrev listed (h : ℕ) (c : ℕ → ℝ) (f : ℕ → ℝ) : ℝ := (∑ i ∈ Finset.range (Nat.cnt h), ((c (Numerics.pool ((Nat.adr h) + i))) * (f (Nat.lab (Numerics.pool ((Nat.adr h) + i))))))
theorem listed.e (h : ℕ) (c : ℕ → ℝ) (f : ℕ → ℝ) : listed h c f = (∑ i ∈ Finset.range (Nat.cnt h), ((c (Numerics.pool ((Nat.adr h) + i))) * (f (Nat.lab (Numerics.pool ((Nat.adr h) + i)))))) := by same
attribute [irreducible] listed
abbrev lin (l : ℕ) (a : ℕ) (f : ℕ → ℝ) : ℝ := (∑ e ∈ Finset.range (Nat.digs l), ((Numerics.listed (Numerics.pool ((Nat.lp l) + ((a * (Nat.digs l)) + e))) (fun (x : ℕ) => (Numerics.coefOf x)) f) / ((268435456 : ℝ) ^ (e + (1 : ℕ)))))
theorem lin.e (l : ℕ) (a : ℕ) (f : ℕ → ℝ) : lin l a f = (∑ e ∈ Finset.range (Nat.digs l), ((Numerics.listed (Numerics.pool ((Nat.lp l) + ((a * (Nat.digs l)) + e))) (fun (x : ℕ) => (Numerics.coefOf x)) f) / ((268435456 : ℝ) ^ (e + (1 : ℕ))))) := by same
attribute [irreducible] lin
abbrev gather (y : ℕ) (a : ℕ) (z : ℕ → ℝ) (f : ℕ → ℝ) : ℝ := (if (a < (Numerics.frameSize (Numerics.frame y (1 : ℕ)))) then (Numerics.listed (Numerics.pool ((Nat.lp (Numerics.mixList y)) + a)) (fun (x : ℕ) => (z (Nat.mag x))) f) else (0 : ℝ))
theorem gather.e (y : ℕ) (a : ℕ) (z : ℕ → ℝ) (f : ℕ → ℝ) : gather y a z f = (if (a < (Numerics.frameSize (Numerics.frame y (1 : ℕ)))) then (Numerics.listed (Numerics.pool ((Nat.lp (Numerics.mixList y)) + a)) (fun (x : ℕ) => (z (Nat.mag x))) f) else (0 : ℝ)) := by same
attribute [irreducible] gather
abbrev decode (f : ℕ) (w : ℕ → ℝ) (g : ℕ → ℝ) : ℝ := (if (f = (0 : ℕ)) then ((w (0 : ℕ)) * (g (0 : ℕ))) else (∑ c ∈ Finset.range (Numerics.points f), ((Numerics.lin (Numerics.frameList f) c w) * (g c))))
theorem decode.e (f : ℕ) (w : ℕ → ℝ) (g : ℕ → ℝ) : decode f w g = (if (f = (0 : ℕ)) then ((w (0 : ℕ)) * (g (0 : ℕ))) else (∑ c ∈ Finset.range (Numerics.points f), ((Numerics.lin (Numerics.frameList f) c w) * (g c)))) := by same
attribute [irreducible] decode
abbrev step (y : ℕ) (i : ℕ) (a : ℕ) (z : ℕ → ℕ → ℝ) (f : ℕ → ℝ) : ℝ := (if ((Numerics.passes y) ≤ i) then (f a) else (if ((Numerics.labels y (i + (1 : ℕ))) ≤ a) then (0 : ℝ) else (if ((Numerics.howOf y i) = (3 : ℕ)) then (Numerics.lin (Numerics.listOf y i) a f) else ((z ((8 : ℕ) * ((Numerics.howOf y i) - (1 : ℕ))) (Nat.mag (Numerics.pool ((Nat.lp (Numerics.listOf y i)) + a)))) * (f (Nat.lab (Numerics.pool ((Nat.lp (Numerics.listOf y i)) + a))))))))
theorem step.e (y : ℕ) (i : ℕ) (a : ℕ) (z : ℕ → ℕ → ℝ) (f : ℕ → ℝ) : step y i a z f = (if ((Numerics.passes y) ≤ i) then (f a) else (if ((Numerics.labels y (i + (1 : ℕ))) ≤ a) then (0 : ℝ) else (if ((Numerics.howOf y i) = (3 : ℕ)) then (Numerics.lin (Numerics.listOf y i) a f) else ((z ((8 : ℕ) * ((Numerics.howOf y i) - (1 : ℕ))) (Nat.mag (Numerics.pool ((Nat.lp (Numerics.listOf y i)) + a)))) * (f (Nat.lab (Numerics.pool ((Nat.lp (Numerics.listOf y i)) + a)))))))) := by same
attribute [irreducible] step
abbrev outer (o : ℕ) (s : ℕ) (u : ℕ) (z : ℕ → ℝ) : ℝ := (if ((((Nat.emits o) = (0 : ℕ)) ∧ (u ≠ (0 : ℕ))) ∨ (((Nat.vS o) ≤ s) ∨ ((Nat.vU o) ≤ u))) then (0 : ℝ) else (Numerics.combo o ((s * (Nat.vU o)) + u) z))
theorem outer.e (o : ℕ) (s : ℕ) (u : ℕ) (z : ℕ → ℝ) : outer o s u z = (if ((((Nat.emits o) = (0 : ℕ)) ∧ (u ≠ (0 : ℕ))) ∨ (((Nat.vS o) ≤ s) ∨ ((Nat.vU o) ≤ u))) then (0 : ℝ) else (Numerics.combo o ((s * (Nat.vU o)) + u) z)) := by same
attribute [irreducible] outer
abbrev across (y : ℕ) (l : ℕ) (c : ℕ) (u : ℕ) (z : ℕ → ℕ → ℝ) (M : ℕ → ℕ → ℕ → ℕ → ℝ) (v : ℕ → ℝ) : ℝ := (if ((Numerics.opOf y l) = (0 : ℕ)) then ((v u) * (if ((l % (8 : ℕ)) = (0 : ℕ)) then (1 : ℝ) else (z l (Numerics.bond (Numerics.frame y (0 : ℕ)) c l)))) else (∑ s ∈ Finset.range (Numerics.lets y l), ((v s) * (if ((l % (8 : ℕ)) = (0 : ℕ)) then (Numerics.outer (Numerics.opOf y l) s u (fun (x : ℕ) => (z l x))) else (M l (Numerics.bond (Numerics.frame y (0 : ℕ)) c l) s u)))))
theorem across.e (y : ℕ) (l : ℕ) (c : ℕ) (u : ℕ) (z : ℕ → ℕ → ℝ) (M : ℕ → ℕ → ℕ → ℕ → ℝ) (v : ℕ → ℝ) : across y l c u z M v = (if ((Numerics.opOf y l) = (0 : ℕ)) then ((v u) * (if ((l % (8 : ℕ)) = (0 : ℕ)) then (1 : ℝ) else (z l (Numerics.bond (Numerics.frame y (0 : ℕ)) c l)))) else (∑ s ∈ Finset.range (Numerics.lets y l), ((v s) * (if ((l % (8 : ℕ)) = (0 : ℕ)) then (Numerics.outer (Numerics.opOf y l) s u (fun (x : ℕ) => (z l x))) else (M l (Numerics.bond (Numerics.frame y (0 : ℕ)) c l) s u))))) := by same
attribute [irreducible] across
abbrev letterOf (y : ℕ) (l : ℕ) (b : ℕ) (s : ℕ) (u : ℕ) (z : ℕ → ℕ → ℝ) : ℝ := (if ((l = (0 : ℕ)) ∨ ((Numerics.opOf y l) = (0 : ℕ))) then (0 : ℝ) else (∑ e ∈ Finset.range (Nat.vJ (Numerics.opOf y l)), ((Numerics.opv (Numerics.opOf y l) b s e u) * (z l e))))
theorem letterOf.e (y : ℕ) (l : ℕ) (b : ℕ) (s : ℕ) (u : ℕ) (z : ℕ → ℕ → ℝ) : letterOf y l b s u z = (if ((l = (0 : ℕ)) ∨ ((Numerics.opOf y l) = (0 : ℕ))) then (0 : ℝ) else (∑ e ∈ Finset.range (Nat.vJ (Numerics.opOf y l)), ((Numerics.opv (Numerics.opOf y l) b s e u) * (z l e)))) := by same
attribute [irreducible] letterOf
abbrev column (y : ℕ) (c : ℕ) (z : ℕ → ℕ → ℝ) (M : ℕ → ℕ → ℕ → ℕ → ℝ) : ℝ := (∑ u ∈ Finset.range (Numerics.lets y (9 : ℕ)), ((Numerics.across y (8 : ℕ) c u z M (fun (x : ℕ) => (Numerics.across y (7 : ℕ) c x z M (fun (x' : ℕ) => (Numerics.across y (6 : ℕ) c x' z M (fun (x'' : ℕ) => (Numerics.across y (5 : ℕ) c x'' z M (fun (x''' : ℕ) => (Numerics.across y (4 : ℕ) c x''' z M (fun (x'''' : ℕ) => (Numerics.across y (3 : ℕ) c x'''' z M (fun (x''''' : ℕ) => (Numerics.across y (2 : ℕ) c x''''' z M (fun (x'''''' : ℕ) => (Numerics.across y (1 : ℕ) c x'''''' z M (fun (x''''''' : ℕ) => (Numerics.across y (0 : ℕ) c x''''''' z M (fun (x'''''''' : ℕ) => (Numerics.delta x'''''''' (0 : ℕ)))))))))))))))))))) * (z (9 : ℕ) u)))
theorem column.e (y : ℕ) (c : ℕ) (z : ℕ → ℕ → ℝ) (M : ℕ → ℕ → ℕ → ℕ → ℝ) : column y c z M = (∑ u ∈ Finset.range (Numerics.lets y (9 : ℕ)), ((Numerics.across y (8 : ℕ) c u z M (fun (x : ℕ) => (Numerics.across y (7 : ℕ) c x z M (fun (x' : ℕ) => (Numerics.across y (6 : ℕ) c x' z M (fun (x'' : ℕ) => (Numerics.across y (5 : ℕ) c x'' z M (fun (x''' : ℕ) => (Numerics.across y (4 : ℕ) c x''' z M (fun (x'''' : ℕ) => (Numerics.across y (3 : ℕ) c x'''' z M (fun (x''''' : ℕ) => (Numerics.across y (2 : ℕ) c x''''' z M (fun (x'''''' : ℕ) => (Numerics.across y (1 : ℕ) c x'''''' z M (fun (x''''''' : ℕ) => (Numerics.across y (0 : ℕ) c x''''''' z M (fun (x'''''''' : ℕ) => (Numerics.delta x'''''''' (0 : ℕ)))))))))))))))))))) * (z (9 : ℕ) u))) := by same
attribute [irreducible] column
abbrev byOps (y : ℕ) (z : ℕ → ℕ → ℝ) (w : ℕ → ℝ) : ℝ := (Numerics.decode (Numerics.frame y (0 : ℕ)) w (fun (x : ℕ) => (Numerics.column y x z (fun (x' : ℕ) (x'' : ℕ) (x''' : ℕ) (x'''' : ℕ) => (if ((x''' < (Numerics.lets y x')) ∧ (x'''' < (Numerics.lets y (x' + (1 : ℕ))))) then (Numerics.letterOf y x' x'' x''' x'''' z) else (0 : ℝ))))))
theorem byOps.e (y : ℕ) (z : ℕ → ℕ → ℝ) (w : ℕ → ℝ) : byOps y z w = (Numerics.decode (Numerics.frame y (0 : ℕ)) w (fun (x : ℕ) => (Numerics.column y x z (fun (x' : ℕ) (x'' : ℕ) (x''' : ℕ) (x'''' : ℕ) => (if ((x''' < (Numerics.lets y x')) ∧ (x'''' < (Numerics.lets y (x' + (1 : ℕ))))) then (Numerics.letterOf y x' x'' x''' x'''' z) else (0 : ℝ)))))) := by same
attribute [irreducible] byOps
abbrev byPasses (y : ℕ) (z : ℕ → ℕ → ℝ) (w : ℕ → ℝ) : ℝ := (Numerics.decode (Numerics.frame y (1 : ℕ)) (fun (x : ℕ) => (Numerics.gather y x (fun (x' : ℕ) => (z (9 : ℕ) x')) (fun (x' : ℕ) => (Numerics.step y (5 : ℕ) x' z (fun (x'' : ℕ) => (Numerics.step y (4 : ℕ) x'' z (fun (x''' : ℕ) => (Numerics.step y (3 : ℕ) x''' z (fun (x'''' : ℕ) => (Numerics.step y (2 : ℕ) x'''' z (fun (x''''' : ℕ) => (Numerics.step y (1 : ℕ) x''''' z (fun (x'''''' : ℕ) => (Numerics.step y (0 : ℕ) x'''''' z w)))))))))))))) (fun (x : ℕ) => (∏ l ∈ Finset.range (7 : ℕ), (z (l + (1 : ℕ)) (Numerics.bond (Numerics.frame y (1 : ℕ)) x (l + (1 : ℕ)))))))
theorem byPasses.e (y : ℕ) (z : ℕ → ℕ → ℝ) (w : ℕ → ℝ) : byPasses y z w = (Numerics.decode (Numerics.frame y (1 : ℕ)) (fun (x : ℕ) => (Numerics.gather y x (fun (x' : ℕ) => (z (9 : ℕ) x')) (fun (x' : ℕ) => (Numerics.step y (5 : ℕ) x' z (fun (x'' : ℕ) => (Numerics.step y (4 : ℕ) x'' z (fun (x''' : ℕ) => (Numerics.step y (3 : ℕ) x''' z (fun (x'''' : ℕ) => (Numerics.step y (2 : ℕ) x'''' z (fun (x''''' : ℕ) => (Numerics.step y (1 : ℕ) x''''' z (fun (x'''''' : ℕ) => (Numerics.step y (0 : ℕ) x'''''' z w)))))))))))))) (fun (x : ℕ) => (∏ l ∈ Finset.range (7 : ℕ), (z (l + (1 : ℕ)) (Numerics.bond (Numerics.frame y (1 : ℕ)) x (l + (1 : ℕ))))))) := by same
attribute [irreducible] byPasses
abbrev mismatch (y : ℕ) (z : ℕ → ℕ → ℝ) : ℝ := (((Numerics.lam y (0 : ℕ)) * (Numerics.byOps y z (fun (x : ℕ) => (if (x < (Numerics.labels y (0 : ℕ))) then (z (10 : ℕ) x) else (0 : ℝ))))) - ((Numerics.lam y (1 : ℕ)) * (Numerics.byPasses y z (fun (x : ℕ) => (if (x < (Numerics.labels y (0 : ℕ))) then (z (10 : ℕ) x) else (0 : ℝ))))))
theorem mismatch.e (y : ℕ) (z : ℕ → ℕ → ℝ) : mismatch y z = (((Numerics.lam y (0 : ℕ)) * (Numerics.byOps y z (fun (x : ℕ) => (if (x < (Numerics.labels y (0 : ℕ))) then (z (10 : ℕ) x) else (0 : ℝ))))) - ((Numerics.lam y (1 : ℕ)) * (Numerics.byPasses y z (fun (x : ℕ) => (if (x < (Numerics.labels y (0 : ℕ))) then (z (10 : ℕ) x) else (0 : ℝ)))))) := by same
attribute [irreducible] mismatch
theorem unknown.e (d : Chance.Draw) (g : ℕ) (i : ℕ) : unknown d g i = ((Nat.cast (Chance.randint d (((16 : ℕ) * i) + g) (9223372036854775808 : ℕ)) : ℝ) * (15 : ℝ)) := by same
attribute [irreducible] unknown
theorem Test_.e (d : Chance.Draw) (y : ℕ) : Test_ d y = (if ((Numerics.mismatch y (fun (x : ℕ) (x' : ℕ) => (Numerics.unknown d x x'))) = (0 : ℝ)) then (0 : ℕ) else (Numerics.fail (68 : ℕ))) := by same
structure Test (d : Chance.Draw) (y : ℕ) : Prop where
  eq : ((Numerics.mismatch y (fun (x : ℕ) (x' : ℕ) => (Numerics.unknown d x x'))) = (0 : ℝ))
theorem Test.of {d : Chance.Draw} {y : ℕ} : Chk (Test_ d y) (Test d y) := ⟨fun η =>
  have η := ((Chk.atom : Chk (if ((Numerics.mismatch y (fun (x : ℕ) (x' : ℕ) => (Numerics.unknown d x x'))) = (0 : ℝ)) then (0 : ℕ) else (Numerics.fail (68 : ℕ))) ((Numerics.mismatch y (fun (x : ℕ) (x' : ℕ) => (Numerics.unknown d x x'))) = (0 : ℝ))).1 ((Test_.e d y).symm.trans η))
  ⟨η⟩⟩
attribute [irreducible] Test_
theorem Terms_.e (h : ℕ) (n : ℕ) : Terms_ h n = (((if ((Numerics.pool ((Nat.adr h) + (Nat.cnt h))) = ((134217728 : ℕ) * (∑ i ∈ Finset.range (Nat.cnt h), (Nat.mag (Numerics.pool ((Nat.adr h) + i)))))) then (0 : ℕ) else (Numerics.fail (72 : ℕ))) + (∑ i ∈ Finset.range (Nat.cnt h), (if ((Nat.mag (Numerics.pool ((Nat.adr h) + i))) ≤ (17179869184 : ℕ)) then (0 : ℕ) else (Numerics.fail (71 : ℕ))))) + ((∑ i ∈ Finset.range (Nat.cnt h), (if ((Nat.lab (Numerics.pool ((Nat.adr h) + i))) < n) then (0 : ℕ) else (Numerics.fail (70 : ℕ)))) + (if ((12 : ℕ) ≤ (Nat.adr h)) then (0 : ℕ) else (Numerics.fail (69 : ℕ))))) := by same
structure Terms (h : ℕ) (n : ℕ) : Prop where
  lt : (((12 : ℕ) ≤ (Nat.adr h)) ∧ (∀ i : ℕ, i < (Nat.cnt h) → ((Nat.lab (Numerics.pool ((Nat.adr h) + i))) < n)))
  le : (∀ i : ℕ, i < (Nat.cnt h) → ((Nat.mag (Numerics.pool ((Nat.adr h) + i))) ≤ (17179869184 : ℕ)))
  eq : ((Numerics.pool ((Nat.adr h) + (Nat.cnt h))) = ((134217728 : ℕ) * (∑ i ∈ Finset.range (Nat.cnt h), (Nat.mag (Numerics.pool ((Nat.adr h) + i))))))
theorem Terms.of {h : ℕ} {n : ℕ} : Chk (Terms_ h n) (Terms h n) := ⟨fun η =>
  have η := (((Chk.and (Chk.and Chk.atom (Chk.all fun _ => Chk.atom)) (Chk.and (Chk.all fun _ => Chk.atom) Chk.atom)) : Chk (((if ((Numerics.pool ((Nat.adr h) + (Nat.cnt h))) = ((134217728 : ℕ) * (∑ i ∈ Finset.range (Nat.cnt h), (Nat.mag (Numerics.pool ((Nat.adr h) + i)))))) then (0 : ℕ) else (Numerics.fail (72 : ℕ))) + (∑ i ∈ Finset.range (Nat.cnt h), (if ((Nat.mag (Numerics.pool ((Nat.adr h) + i))) ≤ (17179869184 : ℕ)) then (0 : ℕ) else (Numerics.fail (71 : ℕ))))) + ((∑ i ∈ Finset.range (Nat.cnt h), (if ((Nat.lab (Numerics.pool ((Nat.adr h) + i))) < n) then (0 : ℕ) else (Numerics.fail (70 : ℕ)))) + (if ((12 : ℕ) ≤ (Nat.adr h)) then (0 : ℕ) else (Numerics.fail (69 : ℕ))))) ((((12 : ℕ) ≤ (Nat.adr h)) ∧ (∀ i : ℕ, i < (Nat.cnt h) → ((Nat.lab (Numerics.pool ((Nat.adr h) + i))) < n))) ∧ ((∀ i : ℕ, i < (Nat.cnt h) → ((Nat.mag (Numerics.pool ((Nat.adr h) + i))) ≤ (17179869184 : ℕ))) ∧ ((Numerics.pool ((Nat.adr h) + (Nat.cnt h))) = ((134217728 : ℕ) * (∑ i ∈ Finset.range (Nat.cnt h), (Nat.mag (Numerics.pool ((Nat.adr h) + i))))))))).1 ((Terms_.e h n).symm.trans η))
  ⟨η.1, η.2.1, η.2.2⟩⟩
attribute [irreducible] Terms_
theorem Item_.e (w : ℕ) (n : ℕ) (k : ℕ) : Item_ w n k = ((if ((Nat.mag w) < k) then (0 : ℕ) else (Numerics.fail (74 : ℕ))) + (if ((Nat.lab w) < n) then (0 : ℕ) else (Numerics.fail (73 : ℕ)))) := by same
structure Item (w : ℕ) (n : ℕ) (k : ℕ) : Prop where
  lt : (((Nat.lab w) < n) ∧ ((Nat.mag w) < k))
theorem Item.of {w : ℕ} {n : ℕ} {k : ℕ} : Chk (Item_ w n k) (Item w n k) := ⟨fun η =>
  have η := (((Chk.and Chk.atom Chk.atom) : Chk ((if ((Nat.mag w) < k) then (0 : ℕ) else (Numerics.fail (74 : ℕ))) + (if ((Nat.lab w) < n) then (0 : ℕ) else (Numerics.fail (73 : ℕ)))) (((Nat.lab w) < n) ∧ ((Nat.mag w) < k))).1 ((Item_.e w n k).symm.trans η))
  ⟨η⟩⟩
attribute [irreducible] Item_
theorem Typed_.e (y : ℕ) : Typed_ y = (((((((((∑ a ∈ Finset.range (Numerics.frameSize (Numerics.frame y (1 : ℕ))), (∑ i ∈ Finset.range (Nat.cnt (Numerics.pool ((Nat.lp (Numerics.mixList y)) + a))), (Numerics.Item_ (Numerics.pool ((Nat.adr (Numerics.pool ((Nat.lp (Numerics.mixList y)) + a))) + i)) (Numerics.labels y (Numerics.passes y)) (Numerics.lets y (9 : ℕ))))) + (∑ i ∈ Finset.range (Numerics.passes y), (∑ a ∈ Finset.range (Numerics.labels y (i + (1 : ℕ))), (if ((Numerics.howOf y i) = (3 : ℕ)) then (0 : ℕ) else (Numerics.Item_ (Numerics.pool ((Nat.lp (Numerics.listOf y i)) + a)) (Numerics.l … (2981 more characters)
structure Typed (y : ℕ) : Prop where
  eq : (((Numerics.passes y) ≤ (6 : ℕ)) ∧ (((Numerics.labels y (0 : ℕ)) = (Numerics.frameSize (Numerics.frame y (0 : ℕ)))) ∧ (((Numerics.frameSize (0 : ℕ)) = (1 : ℕ)) ∧ (((Numerics.lets y (0 : ℕ)) = (1 : ℕ)) ∧ ((Numerics.lit y (0 : ℕ)) = (0 : ℕ))))))
  pos : (((0 : ℝ) < (Numerics.lam y (0 : ℕ))) ∧ ((0 : ℝ) < (Numerics.lam y (1 : ℕ))))
  le : (∀ l : ℕ, l < (9 : ℕ) → (((Numerics.lets y (l + (1 : ℕ))) ≤ (65536 : ℕ)) ∧ ((Numerics.lit y (l + (1 : ℕ))) < (2 : ℕ))))
  idle : (∀ l : ℕ, l < (9 : ℕ) → (((Numerics.opOf y l) = (0 : ℕ)) → (((Numerics.lit y (l + (1 : ℕ))) = (Numerics.lit y l)) ∧ ((Numerics.lets y (l + (1 : ℕ))) = (Numerics.lets y l)))))
  busy : (∀ l : ℕ, l < (9 : ℕ) → (¬((Numerics.opOf y l) = (0 : ℕ)) → (((Numerics.lit y l) = (Nat.eats (Numerics.opOf y l))) ∧ (((Numerics.lit y (l + (1 : ℕ))) = (Nat.emits (Numerics.opOf y l))) ∧ ((Numerics.lets y (l + (1 : ℕ))) = (if ((Nat.emits (Numerics.opOf y l)) = (0 : ℕ)) then (1 : ℕ) else (if ((Nat.okind (Numerics.opOf y l)) = (1 : ℕ)) then (Numerics.lets y l) else (Nat.vU (Numerics.opOf y l)))))))))
  outer : (∀ c : ℕ, c < (2 : ℕ) → ((((Numerics.opOf y ((8 : ℕ) * c)) = (0 : ℕ)) ∧ ((Numerics.passes y) ≤ (Numerics.gemmAt y c))) ∨ ((((0 : ℕ) < (Numerics.opOf y ((8 : ℕ) * c))) ∧ ((Numerics.opOf y ((8 : ℕ) * c)) < (Numerics.SZ (0 : ℕ) (0 : ℕ)))) ∧ (((Nat.okind (Numerics.opOf y ((8 : ℕ) * c))) = (0 : ℕ)) ∧ (((Numerics.gemmAt y c) < (Numerics.passes y)) ∧ ((Numerics.howOf y (Numerics.gemmAt y c)) = (c + (1 : ℕ))))))))
  terms : (∀ i : ℕ, i < (Numerics.passes y) → (∀ a : ℕ, a < (Numerics.labels y (i + (1 : ℕ))) → (((Numerics.howOf y i) = (3 : ℕ)) → (((Nat.digs (Numerics.listOf y i)) ≤ (4 : ℕ)) ∧ (∀ e : ℕ, e < (Nat.digs (Numerics.listOf y i)) → (Numerics.Terms (Numerics.pool ((Nat.lp (Numerics.listOf y i)) + ((a * (Nat.digs (Numerics.listOf y i))) + e))) (Numerics.labels y i)))))))
  item : (∀ i : ℕ, i < (Numerics.passes y) → (∀ a : ℕ, a < (Numerics.labels y (i + (1 : ℕ))) → (¬((Numerics.howOf y i) = (3 : ℕ)) → (Numerics.Item (Numerics.pool ((Nat.lp (Numerics.listOf y i)) + a)) (Numerics.labels y i) (Nat.mats (Numerics.opOf y ((8 : ℕ) * ((Numerics.howOf y i) - (1 : ℕ)))))))))
  mix : (∀ a : ℕ, a < (Numerics.frameSize (Numerics.frame y (1 : ℕ))) → (∀ i : ℕ, i < (Nat.cnt (Numerics.pool ((Nat.lp (Numerics.mixList y)) + a))) → (Numerics.Item (Numerics.pool ((Nat.adr (Numerics.pool ((Nat.lp (Numerics.mixList y)) + a))) + i)) (Numerics.labels y (Numerics.passes y)) (Numerics.lets y (9 : ℕ)))))
theorem Typed.of {y : ℕ} : Chk (Typed_ y) (Typed y) := …  -- left out, as it's much like another proof
attribute [irreducible] Typed_
theorem fact_types [h : Fact Facts] : (∀ y : ℕ, y < (Numerics.SZ (1 : ℕ) (0 : ℕ)) → ((Numerics.Typed_ y) = (0 : ℕ))) := by same h.1.2.2.2.2.1
theorem Plain_.e (y : ℕ) : Plain_ y = ((∑ a ∈ Finset.range (Numerics.frameSize (Numerics.frame y (1 : ℕ))), ((∑ u ∈ Finset.range (Nat.cnt (Numerics.pool ((Nat.lp (Numerics.mixList y)) + a))), ((if ((Nat.mag (Numerics.pool ((Nat.adr (Numerics.pool ((Nat.lp (Numerics.mixList y)) + a))) + u))) = u) then (0 : ℕ) else (Numerics.fail (98 : ℕ))) + (if ((Nat.lab (Numerics.pool ((Nat.adr (Numerics.pool ((Nat.lp (Numerics.mixList y)) + a))) + u))) = ((a * (Numerics.lets y (9 : ℕ))) + u)) then (0 : ℕ) else (Numerics.fail (97 : ℕ))))) + (if ((Nat.cnt (Numerics.pool ((Nat.lp (Numerics.mixList y)) + a))) = (Numerics.lets y (9 : ℕ))) then (0 : ℕ) else (Numerics.fail (96 : ℕ))))) + (if ((Numerics.labels y (Numerics.passes y)) = ((Numerics.frameSize (Numerics.frame y (1 : ℕ))) * (Numerics.lets y (9 : ℕ)))) then (0 : ℕ) else (Numerics.fail (95 : ℕ)))) := by same
structure Plain (y : ℕ) : Prop where
  size : ((Numerics.labels y (Numerics.passes y)) = ((Numerics.frameSize (Numerics.frame y (1 : ℕ))) * (Numerics.lets y (9 : ℕ))))
  eq : (∀ a : ℕ, a < (Numerics.frameSize (Numerics.frame y (1 : ℕ))) → (((Nat.cnt (Numerics.pool ((Nat.lp (Numerics.mixList y)) + a))) = (Numerics.lets y (9 : ℕ))) ∧ (∀ u : ℕ, u < (Nat.cnt (Numerics.pool ((Nat.lp (Numerics.mixList y)) + a))) → (((Nat.lab (Numerics.pool ((Nat.adr (Numerics.pool ((Nat.lp (Numerics.mixList y)) + a))) + u))) = ((a * (Numerics.lets y (9 : ℕ))) + u)) ∧ ((Nat.mag (Numerics.pool ((Nat.adr (Numerics.pool ((Nat.lp (Numerics.mixList y)) + a))) + u))) = u)))))
theorem Plain.of {y : ℕ} : Chk (Plain_ y) (Plain y) := ⟨fun η =>
  have η := (((Chk.and Chk.atom (Chk.all fun _ => (Chk.and Chk.atom (Chk.all fun _ => (Chk.and Chk.atom Chk.atom))))) : Chk ((∑ a ∈ Finset.range (Numerics.frameSize (Numerics.frame y (1 : ℕ))), ((∑ u ∈ Finset.range (Nat.cnt (Numerics.pool ((Nat.lp (Numerics.mixList y)) + a))), ((if ((Nat.mag (Numerics.pool ((Nat.adr (Numerics.pool ((Nat.lp (Numerics.mixList y)) + a))) + u))) = u) then (0 : ℕ) else (Numerics.fail (98 : ℕ))) + (if ((Nat.lab (Numerics.pool ((Nat.adr (Numerics.pool ((Nat.lp (Numerics.mixList y)) + a))) + u))) = ((a * (Numerics.lets y (9 : ℕ))) + u)) then (0 : ℕ) else (Numerics.fail (97 : ℕ))))) + (if ((Nat.cnt (Numerics.pool ((Nat.lp (Numerics.mixList y)) + a))) = (Numerics.lets y (9 : ℕ))) then (0 : ℕ) else (Numerics.fail (96 : ℕ))))) + (if ((Numerics.labels y (Numerics.passes y)) = ((Numerics.frameSize (Numerics.frame y (1 : ℕ))) * (Numerics.lets y (9 : ℕ)))) then (0 : ℕ) else (Numerics.fail (95 : ℕ)))) (((Numerics.labels y (Numerics.passes y)) = ((Numerics.frameSize (Numerics.frame y (1 : ℕ))) * (Numerics.lets y (9 : ℕ)))) ∧ (∀ a : ℕ, a < (Numerics.frameSize (Numerics.frame y (1 : ℕ))) → (((Nat.cnt (Numerics.pool ((Nat.lp (Numerics.mixList y)) + a))) = (Numerics.lets y (9 : ℕ))) ∧ (∀ u : ℕ, u < (Nat.cnt (Numerics.pool ((Nat.lp (Numerics.mixList y)) + a))) → (((Nat.lab (Numerics.pool ((Nat.adr (Numerics.pool ((Nat.lp (Numerics.mixList y)) + a))) + u))) = ((a * (Numerics.lets y (9 : ℕ))) + u)) ∧ ((Nat.mag (Numerics.pool ((Nat.adr (Numerics.pool ((Nat.lp (Numerics.mixList y)) + a))) + u))) = u))))))).1 ((Plain_.e y).symm.trans η))
  ⟨η.1, η.2⟩⟩
attribute [irreducible] Plain_
attribute [irreducible] srcOf
attribute [irreducible] arrOf
attribute [irreducible] clock
abbrev xin (t : ℕ) (n : ℕ) : ℕ := (Numerics.arrOf t n (0 : ℕ))
theorem xin.e (t : ℕ) (n : ℕ) : xin t n = (Numerics.arrOf t n (0 : ℕ)) := by same
attribute [irreducible] xin
theorem xout.e (t : ℕ) (n : ℕ) : xout t n = (Numerics.arrOf t n (Numerics.passes (Numerics.typeOf t n))) := by same
attribute [irreducible] xout
abbrev dice (d : Chance.Draw) (k : ℕ) (i : ℕ) : ℕ := (Chance.randint d ((k * (4294967296 : ℕ)) + i) (9223372036854775808 : ℕ))
theorem dice.e (d : Chance.Draw) (k : ℕ) (i : ℕ) : dice d k i = (Chance.randint d ((k * (4294967296 : ℕ)) + i) (9223372036854775808 : ℕ)) := by same
attribute [irreducible] dice
theorem Here_.e (j : ℕ) (k : ℕ) : Here_ j k = (Numerics.Paged_ (Nat.pg j) ((Nat.base k) / (1024 : ℕ)) ((Nat.base k) + (Nat.len k)) (((8 : ℕ) * k) + (4 : ℕ))) := by same
structure Here (j : ℕ) (k : ℕ) : Prop where
  page : (Numerics.Paged (Nat.pg j) ((Nat.base k) / (1024 : ℕ)) ((Nat.base k) + (Nat.len k)) (((8 : ℕ) * k) + (4 : ℕ)))
theorem Here.of {j : ℕ} {k : ℕ} : Chk (Here_ j k) (Here j k) := ⟨fun η =>
  have η := ((Paged.of : Chk (Numerics.Paged_ (Nat.pg j) ((Nat.base k) / (1024 : ℕ)) ((Nat.base k) + (Nat.len k)) (((8 : ℕ) * k) + (4 : ℕ))) (Numerics.Paged (Nat.pg j) ((Nat.base k) / (1024 : ℕ)) ((Nat.base k) + (Nat.len k)) (((8 : ℕ) * k) + (4 : ℕ)))).1 ((Here_.e j k).symm.trans η))
  ⟨η⟩⟩
attribute [irreducible] Here_
abbrev mixer (m : ℕ → ℕ) (t : ℕ) (r : ℕ) (x : ℕ) : ℝ := (if ((Nat.sort t) = (0 : ℕ)) then (Numerics.val m (Numerics.xin t (0 : ℕ)) (0 : ℕ) (x % (if ((Nat.sort t) = (0 : ℕ)) then (Numerics.extent (Numerics.xin t (0 : ℕ)) (1 : ℕ) (0 : ℕ)) else (Nat.nz (Numerics.factor (Numerics.xin t (0 : ℕ)) (if (x < (Nat.n1 t)) then (0 : ℕ) else (1 : ℕ)))))) (x / (if ((Nat.sort t) = (0 : ℕ)) then (Numerics.extent (Numerics.xin t (0 : ℕ)) (1 : ℕ) (0 : ℕ)) else (Nat.nz (Numerics.factor (Numerics.xin t (0 : ℕ)) (if (x < (Nat.n1 t)) then (0 : ℕ) else (1 : ℕ)))))) r) else (((Nat.cast (Numerics.dgAt m (Numerics.factor (Numerics.xin t (0 : ℕ)) (if (x < (Nat.n1 t)) then (0 : ℕ) else (1 : ℕ))) (1 : ℕ) (0 : ℕ) ((x - ((if (x < (Nat.n1 t)) then (0 : ℕ) else (1 : ℕ)) * (Nat.n1 t))) / (if ((Nat.sort t) = (0 : ℕ)) then (Numerics.extent (Numerics.xin t (0 : ℕ)) (1 : ℕ) (0 : ℕ)) else (Nat.nz (Numerics.factor (Numerics.xin t (0 : ℕ)) (if (x < (Nat.n1 t)) then (0 : ℕ) else (1 : ℕ)))))) r ((x - ((if (x < (Nat.n1 t)) then (0 : ℕ) else (1 : ℕ)) * (Nat.n1 t))) % (if ((Nat.sort t) = (0 : ℕ)) then (Numerics.extent (Numerics.xin t (0 : ℕ)) (1 : ℕ) (0 : ℕ)) else (Nat.nz (Numerics.factor (Numerics.xin t (0 : ℕ)) (if (x < (Nat.n1 t)) then (0 : ℕ) else (1 : ℕ))))))) : ℝ) - (134217728 : ℝ)) / (268435456 : ℝ)))
theorem mixer.e (m : ℕ → ℕ) (t : ℕ) (r : ℕ) (x : ℕ) : mixer m t r x = (if ((Nat.sort t) = (0 : ℕ)) then (Numerics.val m (Numerics.xin t (0 : ℕ)) (0 : ℕ) (x % (if ((Nat.sort t) = (0 : ℕ)) then (Numerics.extent (Numerics.xin t (0 : ℕ)) (1 : ℕ) (0 : ℕ)) else (Nat.nz (Numerics.factor (Numerics.xin t (0 : ℕ)) (if (x < (Nat.n1 t)) then (0 : ℕ) else (1 : ℕ)))))) (x / (if ((Nat.sort t) = (0 : ℕ)) then (Numerics.extent (Numerics.xin t (0 : ℕ)) (1 : ℕ) (0 : ℕ)) else (Nat.nz (Numerics.factor (Numerics.xin t (0 : ℕ)) (if (x < (Nat.n1 t)) then (0 : ℕ) else (1 : ℕ)))))) r) else (((Nat.cast (Numerics.dgAt m (Numerics.factor (Numerics.xin t (0 : ℕ)) (if (x < (Nat.n1 t)) then (0 : ℕ) else (1 : ℕ))) (1 : ℕ) (0 : ℕ) ((x - ((if (x < (Nat.n1 t)) then (0 : ℕ) else (1 : ℕ)) * (Nat.n1 t))) / (if ((Nat.sort t) = (0 : ℕ)) then (Numerics.extent (Numerics.xin t (0 : ℕ)) (1 : ℕ) (0 : ℕ)) else (Nat.nz (Numerics.factor (Numerics.xin t (0 : ℕ)) (if (x < (Nat.n1 t)) then (0 : ℕ) else (1 : ℕ)))))) r ((x - ((if (x < (Nat.n1 t)) then (0 : ℕ) else (1 : ℕ)) * (Nat.n1 t))) % (if ((Nat.sort t) = (0 : ℕ)) then (Numerics.extent (Numerics.xin t (0 : ℕ)) (1 : ℕ) (0 : ℕ)) else (Nat.nz (Numerics.factor (Numerics.xin t (0 : ℕ)) (if (x < (Nat.n1 t)) then (0 : ℕ) else (1 : ℕ))))))) : ℝ) - (134217728 : ℝ)) / (268435456 : ℝ))) := by same
attribute [irreducible] mixer
abbrev Row_ (m : ℕ → ℕ) (t : ℕ) (r : ℕ) (f : ℕ → ℝ) (D : ℕ → ℝ) (E : ℕ → ℝ) : ℕ := (∑ x ∈ Finset.range (Numerics.ni t), (if ((|((Numerics.mixer m t r x) - ((D x) * (f x)))|) ≤ (E x)) then (0 : ℕ) else (Numerics.fail (99 : ℕ))))
theorem Row_.e (m : ℕ → ℕ) (t : ℕ) (r : ℕ) (f : ℕ → ℝ) (D : ℕ → ℝ) (E : ℕ → ℝ) : Row_ m t r f D E = (∑ x ∈ Finset.range (Numerics.ni t), (if ((|((Numerics.mixer m t r x) - ((D x) * (f x)))|) ≤ (E x)) then (0 : ℕ) else (Numerics.fail (99 : ℕ)))) := by same
structure Row (m : ℕ → ℕ) (t : ℕ) (r : ℕ) (f : ℕ → ℝ) (D : ℕ → ℝ) (E : ℕ → ℝ) : Prop where
  near : (∀ x : ℕ, x < (Numerics.ni t) → ((|((Numerics.mixer m t r x) - ((D x) * (f x)))|) ≤ (E x)))
theorem Row.of {m : ℕ → ℕ} {t : ℕ} {r : ℕ} {f : ℕ → ℝ} {D : ℕ → ℝ} {E : ℕ → ℝ} : Chk (Row_ m t r f D E) (Row m t r f D E) := ⟨fun η =>
  have η := (((Chk.all fun _ => Chk.atom) : Chk (∑ x ∈ Finset.range (Numerics.ni t), (if ((|((Numerics.mixer m t r x) - ((D x) * (f x)))|) ≤ (E x)) then (0 : ℕ) else (Numerics.fail (99 : ℕ)))) (∀ x : ℕ, x < (Numerics.ni t) → ((|((Numerics.mixer m t r x) - ((D x) * (f x)))|) ≤ (E x)))).1 ((Row_.e m t r f D E).symm.trans η))
  ⟨η⟩⟩
attribute [irreducible] Row_
abbrev dotReal (n : ℕ) (f : ℕ → ℕ) (a : ℕ) (g : ℕ → ℕ) (b : ℕ) : ℝ := ((Nat.cast (Numerics.dotPlus n f a g b) : ℝ) - (Nat.cast (Numerics.dotMinus n f a g b) : ℝ))
theorem dotReal.e (n : ℕ) (f : ℕ → ℕ) (a : ℕ) (g : ℕ → ℕ) (b : ℕ) : dotReal n f a g b = ((Nat.cast (Numerics.dotPlus n f a g b) : ℝ) - (Nat.cast (Numerics.dotMinus n f a g b) : ℝ)) := by same
attribute [irreducible] dotReal
abbrev Random_ (m : ℕ → ℕ) (rnd : ℕ → ℕ) (t : ℕ) (r : ℕ) (L : ℕ → ℕ → ℕ) (D : ℕ → ℝ) (E : ℕ → ℝ) : ℕ := ((Numerics.Row_ m t r (fun (x : ℕ) => (((Numerics.num (Nat.xl t)) / (4398046511104 : ℝ)) * (((Nat.cast (((2 : ℕ) * (Numerics.dsum (rnd ((Nat.time t) + ((r * (Numerics.ni t)) + x))))) * (4398046511104 : ℕ)) : ℝ) - (5026967162191872 : ℝ)) - (Numerics.dotReal (Nat.dirs t) (fun (x' : ℕ) => (m (((Nat.padr t) + (r * (Nat.dirs t))) + x'))) (8589934592 : ℕ) (fun (x' : ℕ) => (L x' x)) (4194304 : ℕ))))) D E) + (∑ l ∈ Finset.range (Nat.dirs t), (if (((Nat.cast (m (((Nat.padr t) + (r * (Nat.dirs t))) + l)) : ℝ) - (8589934592 : ℝ)) = (Numerics.dotReal (Numerics.ni t) (fun (x : ℕ) => ((2 : ℕ) * (Numerics.dsum (rnd ((Nat.time t) + ((r * (Numerics.ni t)) + x)))))) (1143 : ℕ) (fun (x : ℕ) => (L l x)) (4194304 : ℕ))) then (0 : ℕ) else (Numerics.fail (100 : ℕ)))))
theorem Random_.e (m : ℕ → ℕ) (rnd : ℕ → ℕ) (t : ℕ) (r : ℕ) (L : ℕ → ℕ → ℕ) (D : ℕ → ℝ) (E : ℕ → ℝ) : Random_ m rnd t r L D E = ((Numerics.Row_ m t r (fun (x : ℕ) => (((Numerics.num (Nat.xl t)) / (4398046511104 : ℝ)) * (((Nat.cast (((2 : ℕ) * (Numerics.dsum (rnd ((Nat.time t) + ((r * (Numerics.ni t)) + x))))) * (4398046511104 : ℕ)) : ℝ) - (5026967162191872 : ℝ)) - (Numerics.dotReal (Nat.dirs t) (fun (x' : ℕ) => (m (((Nat.padr t) + (r * (Nat.dirs t))) + x'))) (8589934592 : ℕ) (fun (x' : ℕ) => (L x' x)) (4194304 : ℕ))))) D E) + (∑ l ∈ Finset.range (Nat.dirs t), (if (((Nat.cast (m (((Nat.padr t) + (r * (Nat.dirs t))) + l)) : ℝ) - (8589934592 : ℝ)) = (Numerics.dotReal (Numerics.ni t) (fun (x : ℕ) => ((2 : ℕ) * (Numerics.dsum (rnd ((Nat.time t) + ((r * (Numerics.ni t)) + x)))))) (1143 : ℕ) (fun (x : ℕ) => (L l x)) (4194304 : ℕ))) then (0 : ℕ) else (Numerics.fail (100 : ℕ))))) := by same
structure Random (m : ℕ → ℕ) (rnd : ℕ → ℕ) (t : ℕ) (r : ℕ) (L : ℕ → ℕ → ℕ) (D : ℕ → ℝ) (E : ℕ → ℝ) : Prop where
  proj : (∀ l : ℕ, l < (Nat.dirs t) → (((Nat.cast (m (((Nat.padr t) + (r * (Nat.dirs t))) + l)) : ℝ) - (8589934592 : ℝ)) = (Numerics.dotReal (Numerics.ni t) (fun (x : ℕ) => ((2 : ℕ) * (Numerics.dsum (rnd ((Nat.time t) + ((r * (Numerics.ni t)) + x)))))) (1143 : ℕ) (fun (x : ℕ) => (L l x)) (4194304 : ℕ))))
  row : (Numerics.Row m t r (fun (x : ℕ) => (((Numerics.num (Nat.xl t)) / (4398046511104 : ℝ)) * (((Nat.cast (((2 : ℕ) * (Numerics.dsum (rnd ((Nat.time t) + ((r * (Numerics.ni t)) + x))))) * (4398046511104 : ℕ)) : ℝ) - (5026967162191872 : ℝ)) - (Numerics.dotReal (Nat.dirs t) (fun (x' : ℕ) => (m (((Nat.padr t) + (r * (Nat.dirs t))) + x'))) (8589934592 : ℕ) (fun (x' : ℕ) => (L x' x)) (4194304 : ℕ))))) D E)
theorem Random.of {m : ℕ → ℕ} {rnd : ℕ → ℕ} {t : ℕ} {r : ℕ} {L : ℕ → ℕ → ℕ} {D : ℕ → ℝ} {E : ℕ → ℝ} : Chk (Random_ m rnd t r L D E) (Random m rnd t r L D E) := ⟨fun η =>
  have η := (((Chk.and (Chk.all fun _ => Chk.atom) Row.of) : Chk ((Numerics.Row_ m t r (fun (x : ℕ) => (((Numerics.num (Nat.xl t)) / (4398046511104 : ℝ)) * (((Nat.cast (((2 : ℕ) * (Numerics.dsum (rnd ((Nat.time t) + ((r * (Numerics.ni t)) + x))))) * (4398046511104 : ℕ)) : ℝ) - (5026967162191872 : ℝ)) - (Numerics.dotReal (Nat.dirs t) (fun (x' : ℕ) => (m (((Nat.padr t) + (r * (Nat.dirs t))) + x'))) (8589934592 : ℕ) (fun (x' : ℕ) => (L x' x)) (4194304 : ℕ))))) D E) + (∑ l ∈ Finset.range (Nat.dirs t), (if (((Nat.cast (m (((Nat.padr t) + (r * (Nat.dirs t))) + l)) : ℝ) - (8589934592 : ℝ)) = (Numerics.dotReal (Numerics.ni t) (fun (x : ℕ) => ((2 : ℕ) * (Numerics.dsum (rnd ((Nat.time t) + ((r * (Numerics.ni t)) + x)))))) (1143 : ℕ) (fun (x : ℕ) => (L l x)) (4194304 : ℕ))) then (0 : ℕ) else (Numerics.fail (100 : ℕ))))) ((∀ l : ℕ, l < (Nat.dirs t) → (((Nat.cast (m (((Nat.padr t) + (r * (Nat.dirs t))) + l)) : ℝ) - (8589934592 : ℝ)) = (Numerics.dotReal (Numerics.ni t) (fun (x : ℕ) => ((2 : ℕ) * (Numerics.dsum (rnd ((Nat.time t) + ((r * (Numerics.ni t)) + x)))))) (1143 : ℕ) (fun (x : ℕ) => (L l x)) (4194304 : ℕ)))) ∧ (Numerics.Row m t r (fun (x : ℕ) => (((Numerics.num (Nat.xl t)) / (4398046511104 : ℝ)) * (((Nat.cast (((2 : ℕ) * (Numerics.dsum (rnd ((Nat.time t) + ((r * (Numerics.ni t)) + x))))) * (4398046511104 : ℕ)) : ℝ) - (5026967162191872 : ℝ)) - (Numerics.dotReal (Nat.dirs t) (fun (x' : ℕ) => (m (((Nat.padr t) + (r * (Nat.dirs t))) + x'))) (8589934592 : ℕ) (fun (x' : ℕ) => (L x' x)) (4194304 : ℕ))))) D E))).1 ((Random_.e m rnd t r L D E).symm.trans η))
  ⟨η.1, η.2⟩⟩
attribute [irreducible] Random_
abbrev Mixer_ (m : ℕ → ℕ) (rnd : ℕ → ℕ) (t : ℕ) : ℕ := (((∑ l ∈ Finset.range (Nat.dirs t), (Numerics.Row_ m t ((Nat.nr t) + l) (fun (x : ℕ) => (((Numerics.num (Nat.xx t)) / (2097152 : ℝ)) * ((Nat.cast (Numerics.kept m t l x) : ℝ) - (4194304 : ℝ)))) (fun (x : ℕ) => (Numerics.dd t x)) (fun (x : ℕ) => ((Numerics.rf (Nat.xd t)) * (Numerics.dd t x))))) + (∑ r ∈ Finset.range (Nat.nr t), (Numerics.Random_ m rnd t r (fun (x : ℕ) (x' : ℕ) => (Numerics.kept m t x x')) (fun (x : ℕ) => (Numerics.dd t x)) (fun (x : ℕ) => ((Numerics.rf (Nat.xd t)) * (Numerics.dd t x)))))) + (∑ l ∈ Finset.range (Nat.dirs t), (∑ e ∈ Finset.range (Nat.dirs t), (if (((Nat.cast (Nat.dirs t) : ℝ) * (|((((Numerics.dotReal (Numerics.ni t) (fun (x : ℕ) => (Numerics.kept m t l x)) (4194304 : ℕ) (fun (x : ℕ) => (Numerics.kept m t e x)) (4194304 : ℕ)) * (10000 : ℝ)) / (4398046511104 : ℝ)) - (Nat.cast (if (l = e) then (10001 : ℕ) else (0 : ℕ)) : ℝ))|)) ≤ (1 : ℝ)) then (0 : ℕ) else (Numerics.fail (101 : ℕ))))))
theorem Mixer_.e (m : ℕ → ℕ) (rnd : ℕ → ℕ) (t : ℕ) : Mixer_ m rnd t = (((∑ l ∈ Finset.range (Nat.dirs t), (Numerics.Row_ m t ((Nat.nr t) + l) (fun (x : ℕ) => (((Numerics.num (Nat.xx t)) / (2097152 : ℝ)) * ((Nat.cast (Numerics.kept m t l x) : ℝ) - (4194304 : ℝ)))) (fun (x : ℕ) => (Numerics.dd t x)) (fun (x : ℕ) => ((Numerics.rf (Nat.xd t)) * (Numerics.dd t x))))) + (∑ r ∈ Finset.range (Nat.nr t), (Numerics.Random_ m rnd t r (fun (x : ℕ) (x' : ℕ) => (Numerics.kept m t x x')) (fun (x : ℕ) => (Numerics.dd t x)) (fun (x : ℕ) => ((Numerics.rf (Nat.xd t)) * (Numerics.dd t x)))))) + (∑ l ∈ Finset.range (Nat.dirs t), (∑ e ∈ Finset.range (Nat.dirs t), (if (((Nat.cast (Nat.dirs t) : ℝ) * (|((((Numerics.dotReal (Numerics.ni t) (fun (x : ℕ) => (Numerics.kept m t l x)) (4194304 : ℕ) (fun (x : ℕ) => (Numerics.kept m t e x)) (4194304 : ℕ)) * (10000 : ℝ)) / (4398046511104 : ℝ)) - (Nat.cast (if (l = e) then (10001 : ℕ) else (0 : ℕ)) : ℝ))|)) ≤ (1 : ℝ)) then (0 : ℕ) else (Numerics.fail (101 : ℕ)))))) := by same
structure Mixer (m : ℕ → ℕ) (rnd : ℕ → ℕ) (t : ℕ) : Prop where
  orth : (∀ l : ℕ, l < (Nat.dirs t) → (∀ e : ℕ, e < (Nat.dirs t) → (((Nat.cast (Nat.dirs t) : ℝ) * (|((((Numerics.dotReal (Numerics.ni t) (fun (x : ℕ) => (Numerics.kept m t l x)) (4194304 : ℕ) (fun (x : ℕ) => (Numerics.kept m t e x)) (4194304 : ℕ)) * (10000 : ℝ)) / (4398046511104 : ℝ)) - (Nat.cast (if (l = e) then (10001 : ℕ) else (0 : ℕ)) : ℝ))|)) ≤ (1 : ℝ))))
  random : (∀ r : ℕ, r < (Nat.nr t) → (Numerics.Random m rnd t r (fun (x : ℕ) (x' : ℕ) => (Numerics.kept m t x x')) (fun (x : ℕ) => (Numerics.dd t x)) (fun (x : ℕ) => ((Numerics.rf (Nat.xd t)) * (Numerics.dd t x)))))
  exact : (∀ l : ℕ, l < (Nat.dirs t) → (Numerics.Row m t ((Nat.nr t) + l) (fun (x : ℕ) => (((Numerics.num (Nat.xx t)) / (2097152 : ℝ)) * ((Nat.cast (Numerics.kept m t l x) : ℝ) - (4194304 : ℝ)))) (fun (x : ℕ) => (Numerics.dd t x)) (fun (x : ℕ) => ((Numerics.rf (Nat.xd t)) * (Numerics.dd t x)))))
theorem Mixer.of {m : ℕ → ℕ} {rnd : ℕ → ℕ} {t : ℕ} : Chk (Mixer_ m rnd t) (Mixer m rnd t) := ⟨fun η =>
  have η := (((Chk.and (Chk.all fun _ => (Chk.all fun _ => Chk.atom)) (Chk.and (Chk.all fun _ => Random.of) (Chk.all fun _ => Row.of))) : Chk (((∑ l ∈ Finset.range (Nat.dirs t), (Numerics.Row_ m t ((Nat.nr t) + l) (fun (x : ℕ) => (((Numerics.num (Nat.xx t)) / (2097152 : ℝ)) * ((Nat.cast (Numerics.kept m t l x) : ℝ) - (4194304 : ℝ)))) (fun (x : ℕ) => (Numerics.dd t x)) (fun (x : ℕ) => ((Numerics.rf (Nat.xd t)) * (Numerics.dd t x))))) + (∑ r ∈ Finset.range (Nat.nr t), (Numerics.Random_ m rnd t r (fun (x : ℕ) (x' : ℕ) => (Numerics.kept m t x x')) (fun (x : ℕ) => (Numerics.dd t x)) (fun (x : ℕ) => ((Numerics.rf (Nat.xd t)) * (Numerics.dd t x)))))) + (∑ l ∈ Finset.range (Nat.dirs t), (∑ e ∈ Finset.range (Nat.dirs t), (if (((Nat.cast (Nat.dirs t) : ℝ) * (|((((Numerics.dotReal (Numerics.ni t) (fun (x : ℕ) => (Numerics.kept m t l x)) (4194304 : ℕ) (fun (x : ℕ) => (Numerics.kept m t e x)) (4194304 : ℕ)) * (10000 : ℝ)) / (4398046511104 : ℝ)) - (Nat.cast (if (l = e) then (10001 : ℕ) else (0 : ℕ)) : ℝ))|)) ≤ (1 : ℝ)) then (0 : ℕ) else (Numerics.fail (101 : ℕ)))))) ((∀ l : ℕ, l < (Nat.dirs t) → (∀ e : ℕ, e < (Nat.dirs t) → (((Nat.cast (Nat.dirs t) : ℝ) * (|((((Numerics.dotReal (Numerics.ni t) (fun (x : ℕ) => (Numerics.kept m t l x)) (4194304 : ℕ) (fun (x : ℕ) => (Numerics.kept m t e x)) (4194304 : ℕ)) * (10000 : ℝ)) / (4398046511104 : ℝ)) - (Nat.cast (if (l = e) then (10001 : ℕ) else (0 : ℕ)) : ℝ))|)) ≤ (1 : ℝ)))) ∧ ((∀ r : ℕ, r < (Nat.nr t) → (Numerics.Random m rnd t r (fun (x : ℕ) (x' : ℕ) => (Numerics.kept m t x x')) (fun (x : ℕ) => (Numerics.dd t x)) (fun (x : ℕ) => ((Numerics.rf (Nat.xd t)) * (Numerics.dd t x))))) ∧ (∀ l : ℕ, l < (Nat.dirs t) → (Numerics.Row m t ((Nat.nr t) + l) (fun (x : ℕ) => (((Numerics.num (Nat.xx t)) / (2097152 : ℝ)) * ((Nat.cast (Numerics.kept m t l x) : ℝ) - (4194304 : ℝ)))) (fun (x : ℕ) => (Numerics.dd t x)) (fun (x : ℕ) => ((Numerics.rf (Nat.xd t)) * (Numerics.dd t x)))))))).1 ((Mixer_.e m rnd t).symm.trans η))
  ⟨η.1, η.2.1, η.2.2⟩⟩
attribute [irreducible] Mixer_
abbrev Vecs_ (m : ℕ → ℕ) (q : ℕ) : ℕ := (∑ x ∈ Finset.range (Nat.nx q), (∑ y ∈ Finset.range (Nat.ny q), (Numerics.Vec_ m (Numerics.place q (0 : ℕ) (0 : ℕ) x y) (Numerics.blocks (Nat.nz q)))))
theorem Vecs_.e (m : ℕ → ℕ) (q : ℕ) : Vecs_ m q = (∑ x ∈ Finset.range (Nat.nx q), (∑ y ∈ Finset.range (Nat.ny q), (Numerics.Vec_ m (Numerics.place q (0 : ℕ) (0 : ℕ) x y) (Numerics.blocks (Nat.nz q))))) := by same
structure Vecs (m : ℕ → ℕ) (q : ℕ) : Prop where
  vec : (∀ x : ℕ, x < (Nat.nx q) → (∀ y : ℕ, y < (Nat.ny q) → (Numerics.Vec m (Numerics.place q (0 : ℕ) (0 : ℕ) x y) (Numerics.blocks (Nat.nz q)))))
theorem Vecs.of {m : ℕ → ℕ} {q : ℕ} : Chk (Vecs_ m q) (Vecs m q) := ⟨fun η =>
  have η := (((Chk.all fun _ => (Chk.all fun _ => Vec.of)) : Chk (∑ x ∈ Finset.range (Nat.nx q), (∑ y ∈ Finset.range (Nat.ny q), (Numerics.Vec_ m (Numerics.place q (0 : ℕ) (0 : ℕ) x y) (Numerics.blocks (Nat.nz q))))) (∀ x : ℕ, x < (Nat.nx q) → (∀ y : ℕ, y < (Nat.ny q) → (Numerics.Vec m (Numerics.place q (0 : ℕ) (0 : ℕ) x y) (Numerics.blocks (Nat.nz q)))))).1 ((Vecs_.e m q).symm.trans η))
  ⟨η⟩⟩
attribute [irreducible] Vecs_
abbrev Padded_ (m : ℕ → ℕ) (q : ℕ) : ℕ := ((∑ x ∈ Finset.range (Nat.nx q), (∑ y ∈ Finset.range (Nat.ny q), (∑ i ∈ Finset.range (((16 : ℕ) * (Numerics.blocks (Nat.nz q))) - (Nat.nz q)), (if ((Numerics.half (m ((Numerics.place q (0 : ℕ) (0 : ℕ) x y) + (Numerics.slot ((Nat.nz q) + i)))) (((Nat.nz q) + i) % (2 : ℕ))) = (134217728 : ℕ)) then (0 : ℕ) else (Numerics.fail (102 : ℕ)))))) + (Numerics.Vecs_ m q))
theorem Padded_.e (m : ℕ → ℕ) (q : ℕ) : Padded_ m q = ((∑ x ∈ Finset.range (Nat.nx q), (∑ y ∈ Finset.range (Nat.ny q), (∑ i ∈ Finset.range (((16 : ℕ) * (Numerics.blocks (Nat.nz q))) - (Nat.nz q)), (if ((Numerics.half (m ((Numerics.place q (0 : ℕ) (0 : ℕ) x y) + (Numerics.slot ((Nat.nz q) + i)))) (((Nat.nz q) + i) % (2 : ℕ))) = (134217728 : ℕ)) then (0 : ℕ) else (Numerics.fail (102 : ℕ)))))) + (Numerics.Vecs_ m q)) := by same
structure Padded (m : ℕ → ℕ) (q : ℕ) : Prop where
  vecs : (Numerics.Vecs m q)
  eq : (∀ x : ℕ, x < (Nat.nx q) → (∀ y : ℕ, y < (Nat.ny q) → (∀ i : ℕ, i < (((16 : ℕ) * (Numerics.blocks (Nat.nz q))) - (Nat.nz q)) → ((Numerics.half (m ((Numerics.place q (0 : ℕ) (0 : ℕ) x y) + (Numerics.slot ((Nat.nz q) + i)))) (((Nat.nz q) + i) % (2 : ℕ))) = (134217728 : ℕ)))))
theorem Padded.of {m : ℕ → ℕ} {q : ℕ} : Chk (Padded_ m q) (Padded m q) := ⟨fun η =>
  have η := (((Chk.and Vecs.of (Chk.all fun _ => (Chk.all fun _ => (Chk.all fun _ => Chk.atom)))) : Chk ((∑ x ∈ Finset.range (Nat.nx q), (∑ y ∈ Finset.range (Nat.ny q), (∑ i ∈ Finset.range (((16 : ℕ) * (Numerics.blocks (Nat.nz q))) - (Nat.nz q)), (if ((Numerics.half (m ((Numerics.place q (0 : ℕ) (0 : ℕ) x y) + (Numerics.slot ((Nat.nz q) + i)))) (((Nat.nz q) + i) % (2 : ℕ))) = (134217728 : ℕ)) then (0 : ℕ) else (Numerics.fail (102 : ℕ)))))) + (Numerics.Vecs_ m q)) ((Numerics.Vecs m q) ∧ (∀ x : ℕ, x < (Nat.nx q) → (∀ y : ℕ, y < (Nat.ny q) → (∀ i : ℕ, i < (((16 : ℕ) * (Numerics.blocks (Nat.nz q))) - (Nat.nz q)) → ((Numerics.half (m ((Numerics.place q (0 : ℕ) (0 : ℕ) x y) + (Numerics.slot ((Nat.nz q) + i)))) (((Nat.nz q) + i) % (2 : ℕ))) = (134217728 : ℕ))))))).1 ((Padded_.e m q).symm.trans η))
  ⟨η.1, η.2⟩⟩
attribute [irreducible] Padded_
abbrev Fed_ (m : ℕ → ℕ) (rnd : ℕ → ℕ) (pr : ℕ) (pt : ℕ) (j : ℕ) (t : ℕ) : ℕ := (((((if ((Nat.sort t) = (0 : ℕ)) then (∑ i ∈ Finset.range (Numerics.extent (Numerics.xin t (0 : ℕ)) (1 : ℕ) (0 : ℕ)), (∑ e ∈ Finset.range (Numerics.extent (Numerics.xin t (0 : ℕ)) (1 : ℕ) (1 : ℕ)), (∑ r ∈ Finset.range (Nat.rows t), (if (pr = (0 : ℕ)) then (0 : ℕ) else (if ((Numerics.val m (Numerics.xin t (0 : ℕ)) (0 : ℕ) i e r) = (((Nat.cast (((134217728 : ℕ) + (Numerics.power pr pt (Nat.width j) i r)) % pr) : ℝ) - (134217728 : ℝ)) * (268435456 : ℝ))) then (0 : ℕ) else (Numerics.fail (104 : ℕ))))))) else (0 : ℕ)) + (if ((Nat.sort t) = (0 : ℕ)) then (∑ i ∈ Finset.range (Numerics.extent (Numerics.xin t (0 : ℕ)) (1 : ℕ) (0 : ℕ)), (∑ e ∈ Finset.range (Numerics.extent (Numerics.xin t (0 : ℕ)) (1 : ℕ) (1 : ℕ)), (∑ r ∈ Finset.range (Nat.rows t), (if ((Nat.terms j) = (1 : ℕ)) then (0 : ℕ) else (if ((Numerics.val m (Numerics.xin t (1 : ℕ)) (0 : ℕ) i e r) = (Numerics.val m (Numerics.xin t (0 : ℕ)) (0 : ℕ) i e r)) then (0 : ℕ) else (Numerics.fail (103 : ℕ))))))) else (0 : ℕ))) + (if ((Nat.sort t) = (0 : ℕ)) then (∑ n ∈ Finset.range (Nat.terms j), (∑ d ∈ Finset.range (3 : ℕ), (Numerics.Padded_ m (Numerics.plane (Numerics.xin t n) d)))) else (0 : ℕ))) + (if ((Nat.sort t) ≠ (2 : ℕ)) then (0 : ℕ) else (∑ s ∈ Finset.range (Nat.ns t), (Numerics.Vecs_ m (Numerics.factor (Numerics.xin t (0 : ℕ)) s))))) + (if ((Nat.sort t) = (1 : ℕ)) then (0 : ℕ) else (if (pr ≠ (0 : ℕ)) then (0 : ℕ) else (Numerics.Mixer_ m rnd t))))
theorem Fed_.e (m : ℕ → ℕ) (rnd : ℕ → ℕ) (pr : ℕ) (pt : ℕ) (j : ℕ) (t : ℕ) : Fed_ m rnd pr pt j t = (((((if ((Nat.sort t) = (0 : ℕ)) then (∑ i ∈ Finset.range (Numerics.extent (Numerics.xin t (0 : ℕ)) (1 : ℕ) (0 : ℕ)), (∑ e ∈ Finset.range (Numerics.extent (Numerics.xin t (0 : ℕ)) (1 : ℕ) (1 : ℕ)), (∑ r ∈ Finset.range (Nat.rows t), (if (pr = (0 : ℕ)) then (0 : ℕ) else (if ((Numerics.val m (Numerics.xin t (0 : ℕ)) (0 : ℕ) i e r) = (((Nat.cast (((134217728 : ℕ) + (Numerics.power pr pt (Nat.width j) i r)) % pr) : ℝ) - (134217728 : ℝ)) * (268435456 : ℝ))) then (0 : ℕ) else (Numerics.fail (104 : ℕ))))))) else (0 : ℕ)) + (if ((Nat.sort t) = (0 : ℕ)) then (∑ i ∈ Finset.range (Numerics.extent (Numerics.xin t (0 : ℕ)) (1 : ℕ) (0 : ℕ)), (∑ e ∈ Finset.range (Numerics.extent (Numerics.xin t (0 : ℕ)) (1 : ℕ) (1 : ℕ)), (∑ r ∈ Finset.range (Nat.rows t), (if ((Nat.terms j) = (1 : ℕ)) then (0 : ℕ) else (if ((Numerics.val m (Numerics.xin t (1 : ℕ)) (0 : ℕ) i e r) = (Numerics.val m (Numerics.xin t (0 : ℕ)) (0 : ℕ) i e r)) then (0 : ℕ) else (Numerics.fail (103 : ℕ))))))) else (0 : ℕ))) + (if ((Nat.sort t) = (0 : ℕ)) then (∑ n ∈ Finset.range (Nat.terms j), (∑ d ∈ Finset.range (3 : ℕ), (Numerics.Padded_ m (Numerics.plane (Numerics.xin t n) d)))) else (0 : ℕ))) + (if ((Nat.sort t) ≠ (2 : ℕ)) then (0 : ℕ) else (∑ s ∈ Finset.range (Nat.ns t), (Numerics.Vecs_ m (Numerics.factor (Numerics.xin t (0 : ℕ)) s))))) + (if ((Nat.sort t) = (1 : ℕ)) then (0 : ℕ) else (if (pr ≠ (0 : ℕ)) then (0 : ℕ) else (Numerics.Mixer_ m rnd t)))) := by same
structure Fed (m : ℕ → ℕ) (rnd : ℕ → ℕ) (pr : ℕ) (pt : ℕ) (j : ℕ) (t : ℕ) : Prop where
  mixer : (((Nat.sort t) = (1 : ℕ)) ∨ ((pr ≠ (0 : ℕ)) ∨ (Numerics.Mixer m rnd t)))
  factor : (((Nat.sort t) ≠ (2 : ℕ)) ∨ (∀ s : ℕ, s < (Nat.ns t) → (Numerics.Vecs m (Numerics.factor (Numerics.xin t (0 : ℕ)) s))))
  root : (((Nat.sort t) = (0 : ℕ)) → (∀ n : ℕ, n < (Nat.terms j) → (∀ d : ℕ, d < (3 : ℕ) → (Numerics.Padded m (Numerics.plane (Numerics.xin t n) d)))))
  same : (((Nat.sort t) = (0 : ℕ)) → (∀ i : ℕ, i < (Numerics.extent (Numerics.xin t (0 : ℕ)) (1 : ℕ) (0 : ℕ)) → (∀ e : ℕ, e < (Numerics.extent (Numerics.xin t (0 : ℕ)) (1 : ℕ) (1 : ℕ)) → (∀ r : ℕ, r < (Nat.rows t) → (((Nat.terms j) = (1 : ℕ)) ∨ ((Numerics.val m (Numerics.xin t (1 : ℕ)) (0 : ℕ) i e r) = (Numerics.val m (Numerics.xin t (0 : ℕ)) (0 : ℕ) i e r)))))))
  power : (((Nat.sort t) = (0 : ℕ)) → (∀ i : ℕ, i < (Numerics.extent (Numerics.xin t (0 : ℕ)) (1 : ℕ) (0 : ℕ)) → (∀ e : ℕ, e < (Numerics.extent (Numerics.xin t (0 : ℕ)) (1 : ℕ) (1 : ℕ)) → (∀ r : ℕ, r < (Nat.rows t) → ((pr = (0 : ℕ)) ∨ ((Numerics.val m (Numerics.xin t (0 : ℕ)) (0 : ℕ) i e r) = (((Nat.cast (((134217728 : ℕ) + (Numerics.power pr pt (Nat.width j) i r)) % pr) : ℝ) - (134217728 : ℝ)) * (268435456 : ℝ))))))))
theorem Fed.of {m : ℕ → ℕ} {rnd : ℕ → ℕ} {pr : ℕ} {pt : ℕ} {j : ℕ} {t : ℕ} : Chk (Fed_ m rnd pr pt j t) (Fed m rnd pr pt j t) := ⟨fun η =>
  have η := (((Chk.and (Chk.or (Chk.or Mixer.of)) (Chk.and (Chk.or (Chk.all fun _ => Vecs.of)) (Chk.and (Chk.yes (Chk.all fun _ => (Chk.all fun _ => Padded.of))) (Chk.and (Chk.yes (Chk.all fun _ => (Chk.all fun _ => (Chk.all fun _ => (Chk.or Chk.atom))))) (Chk.yes (Chk.all fun _ => (Chk.all fun _ => (Chk.all fun _ => (Chk.or Chk.atom))))))))) : Chk (((((if ((Nat.sort t) = (0 : ℕ)) then (∑ i ∈ Finset.range (Numerics.extent (Numerics.xin t (0 : ℕ)) (1 : ℕ) (0 : ℕ)), (∑ e ∈ Finset.range (Numerics.extent (Numerics.xin t (0 : ℕ)) (1 : ℕ) (1 : ℕ)), (∑ r ∈ Finset.range (Nat.rows t), (if (pr = (0 : ℕ)) then (0 : ℕ) else (if ((Numerics.val m (Numerics.xin t (0 : ℕ)) (0 : ℕ) i e r) = (((Nat.cast (((134217728 : ℕ) + (Numerics.power pr pt (Nat.width j) i r)) % pr) : ℝ) - (134217728 : ℝ)) * (268435456 : ℝ))) then (0 : ℕ) else (Numerics.fail (104 : ℕ))))))) else (0 : ℕ)) + (if ((Nat.sort t) = (0 : ℕ)) then (∑ i ∈ Finset.range (Numerics.extent (Numerics.xin t (0 : ℕ)) (1 : ℕ) (0 : ℕ)), (∑ e ∈ Finset.range (Numerics.extent (Numerics.xin t (0 : ℕ)) (1 : ℕ) (1 : ℕ)), (∑ r ∈ Finset.range (Nat.rows t), (if ((Nat.terms j) = (1 : ℕ)) then (0 : ℕ) else (if ((Numerics.val m (Numerics.xin t (1 : ℕ)) (0 : ℕ) i e r) = (Numerics.val m (Numerics.xin t (0 : ℕ)) (0 : ℕ) i e r)) then (0 : ℕ) else (Numerics.fail (103 : ℕ))))))) else (0 : ℕ))) + (if ((Nat.sort t) = (0 : ℕ)) then (∑ n ∈ Finset.range (Nat.terms j), (∑ d ∈ Finset.range (3 : ℕ), (Numerics.Padded_ m (Numerics.plane (Numerics.xin t n) d)))) else (0 : ℕ))) + (if ((Nat.sort t) ≠ (2 : ℕ)) then (0 : ℕ) else (∑ s ∈ Finset.range (Nat.ns t), (Numerics.Vecs_ m (Numerics.factor (Numerics.xin t (0 : ℕ)) s))))) + (if ((Nat.sort t) = (1 : ℕ)) then (0 : ℕ) else (if (pr ≠ (0 : ℕ)) then (0 : ℕ) else (Numerics.Mixer_ m rnd t)))) ((((Nat.sort t) = (1 : ℕ)) ∨ ((pr ≠ (0 : ℕ)) ∨ (Numerics.Mixer m rnd t))) ∧ ((((Nat.sort t) ≠ (2 : ℕ)) ∨ (∀ s : ℕ, s < (Nat.ns t) → (Numerics.Vecs m (Numerics.factor (Numerics.xin t (0 : ℕ)) s)))) ∧ ((((Nat.sort t) = (0 : ℕ)) → (∀ n : ℕ, n < (Nat.terms j) → (∀ d : ℕ, d < (3 : ℕ) → (Numerics.Padded m (Numerics.plane (Numerics.xin t n) d))))) ∧ ((((Nat.sort t) = (0 : ℕ)) → (∀ i : ℕ, i < (Numerics.extent (Numerics.xin t (0 : ℕ)) (1 : ℕ) (0 : ℕ)) → (∀ e : ℕ, e < (Numerics.extent (Numerics.xin t (0 : ℕ)) (1 : ℕ) (1 : ℕ)) → (∀ r : ℕ, r < (Nat.rows t) → (((Nat.terms j) = (1 : ℕ)) ∨ ((Numerics.val m (Numerics.xin t (1 : ℕ)) (0 : ℕ) i e r) = (Numerics.val m (Numerics.xin t (0 : ℕ)) (0 : ℕ) i e r))))))) ∧ (((Nat.sort t) = (0 : ℕ)) → (∀ i : ℕ, i < (Numerics.extent (Numerics.xin t (0 : ℕ)) (1 : ℕ) (0 : ℕ)) → (∀ e : ℕ, e < (Numerics.extent (Numerics.xin t (0 : ℕ)) (1 : ℕ) (1 : ℕ)) → (∀ r : ℕ, r < (Nat.rows t) → ((pr = (0 : ℕ)) ∨ ((Numerics.val m (Numerics.xin t (0 : ℕ)) (0 : ℕ) i e r) = (((Nat.cast (((134217728 : ℕ) + (Numerics.power pr pt (Nat.width j) i r)) % pr) : ℝ) - (134217728 : ℝ)) * (268435456 : ℝ))))))))))))).1 ((Fed_.e m rnd pr pt j t).symm.trans η))
  ⟨η.1, η.2.1, η.2.2.1, η.2.2.2.1, η.2.2.2.2⟩⟩
attribute [irreducible] Fed_
theorem reach.e (t : ℕ) (c : ℕ) : reach t c = (max (Numerics.extent (Numerics.xout t (0 : ℕ)) (1 : ℕ) c) (Numerics.extent (Numerics.xout t (1 : ℕ)) (1 : ℕ) c)) := by same
attribute [irreducible] reach
abbrev final (m : ℕ → ℕ) (j : ℕ) (t : ℕ) : ℝ := (∑ u ∈ Finset.range (Numerics.lets (Numerics.typeOf t (0 : ℕ)) (9 : ℕ)), (∑ i ∈ Finset.range (Numerics.reach t (0 : ℕ)), (∑ e ∈ Finset.range (Numerics.reach t (1 : ℕ)), (∑ r ∈ Finset.range (Nat.rows t), (Numerics.sq (∑ n ∈ Finset.range (Nat.terms j), ((Numerics.sg (Nat.uout t) n) * (Numerics.val m (Numerics.xout t n) u i e r))))))))
theorem final.e (m : ℕ → ℕ) (j : ℕ) (t : ℕ) : final m j t = (∑ u ∈ Finset.range (Numerics.lets (Numerics.typeOf t (0 : ℕ)) (9 : ℕ)), (∑ i ∈ Finset.range (Numerics.reach t (0 : ℕ)), (∑ e ∈ Finset.range (Numerics.reach t (1 : ℕ)), (∑ r ∈ Finset.range (Nat.rows t), (Numerics.sq (∑ n ∈ Finset.range (Nat.terms j), ((Numerics.sg (Nat.uout t) n) * (Numerics.val m (Numerics.xout t n) u i e r)))))))) := by same
attribute [irreducible] final
abbrev Run_ (m : ℕ → ℕ) (rnd : ℕ → ℕ) (pr : ℕ) (pt : ℕ) (j : ℕ) : ℕ := (((if ((Nat.guest j) ≠ (0 : ℕ)) then (0 : ℕ) else (∑ g ∈ Finset.range (Numerics.SZ (7 : ℕ) (0 : ℕ)), (if (g = j) then (0 : ℕ) else (if ((g - (Nat.guest g)) ≠ j) then (0 : ℕ) else (if (((Numerics.rf (Nat.xc g)) + ((Numerics.final m g (Numerics.leaf g)) / (Numerics.sq (Numerics.num (Nat.bound g))))) ≤ (Numerics.num (Nat.xn g))) then (0 : ℕ) else (Numerics.fail (106 : ℕ))))))) + (∑ i ∈ Finset.range ((Nat.steps j) + (1 : ℕ)), (Numerics.Fed_ m rnd pr pt j ((Nat.first j) + i)))) + (if ((m ((Nat.mem j) - (1 : ℕ))) ≤ (18446744073709551615 : ℕ)) then (0 : ℕ) else (Numerics.fail (105 : ℕ))))
theorem Run_.e (m : ℕ → ℕ) (rnd : ℕ → ℕ) (pr : ℕ) (pt : ℕ) (j : ℕ) : Run_ m rnd pr pt j = (((if ((Nat.guest j) ≠ (0 : ℕ)) then (0 : ℕ) else (∑ g ∈ Finset.range (Numerics.SZ (7 : ℕ) (0 : ℕ)), (if (g = j) then (0 : ℕ) else (if ((g - (Nat.guest g)) ≠ j) then (0 : ℕ) else (if (((Numerics.rf (Nat.xc g)) + ((Numerics.final m g (Numerics.leaf g)) / (Numerics.sq (Numerics.num (Nat.bound g))))) ≤ (Numerics.num (Nat.xn g))) then (0 : ℕ) else (Numerics.fail (106 : ℕ))))))) + (∑ i ∈ Finset.range ((Nat.steps j) + (1 : ℕ)), (Numerics.Fed_ m rnd pr pt j ((Nat.first j) + i)))) + (if ((m ((Nat.mem j) - (1 : ℕ))) ≤ (18446744073709551615 : ℕ)) then (0 : ℕ) else (Numerics.fail (105 : ℕ)))) := by same
structure Run (m : ℕ → ℕ) (rnd : ℕ → ℕ) (pr : ℕ) (pt : ℕ) (j : ℕ) : Prop where
  top : ((m ((Nat.mem j) - (1 : ℕ))) ≤ (18446744073709551615 : ℕ))
  fed : (∀ i : ℕ, i < ((Nat.steps j) + (1 : ℕ)) → (Numerics.Fed m rnd pr pt j ((Nat.first j) + i)))
  guests : (((Nat.guest j) ≠ (0 : ℕ)) ∨ (∀ g : ℕ, g < (Numerics.SZ (7 : ℕ) (0 : ℕ)) → ((g = j) ∨ (((g - (Nat.guest g)) ≠ j) ∨ (((Numerics.rf (Nat.xc g)) + ((Numerics.final m g (Numerics.leaf g)) / (Numerics.sq (Numerics.num (Nat.bound g))))) ≤ (Numerics.num (Nat.xn g)))))))
theorem Run.of {m : ℕ → ℕ} {rnd : ℕ → ℕ} {pr : ℕ} {pt : ℕ} {j : ℕ} : Chk (Run_ m rnd pr pt j) (Run m rnd pr pt j) := ⟨fun η =>
  have η := (((Chk.and Chk.atom (Chk.and (Chk.all fun _ => Fed.of) (Chk.or (Chk.all fun _ => (Chk.or (Chk.or Chk.atom)))))) : Chk (((if ((Nat.guest j) ≠ (0 : ℕ)) then (0 : ℕ) else (∑ g ∈ Finset.range (Numerics.SZ (7 : ℕ) (0 : ℕ)), (if (g = j) then (0 : ℕ) else (if ((g - (Nat.guest g)) ≠ j) then (0 : ℕ) else (if (((Numerics.rf (Nat.xc g)) + ((Numerics.final m g (Numerics.leaf g)) / (Numerics.sq (Numerics.num (Nat.bound g))))) ≤ (Numerics.num (Nat.xn g))) then (0 : ℕ) else (Numerics.fail (106 : ℕ))))))) + (∑ i ∈ Finset.range ((Nat.steps j) + (1 : ℕ)), (Numerics.Fed_ m rnd pr pt j ((Nat.first j) + i)))) + (if ((m ((Nat.mem j) - (1 : ℕ))) ≤ (18446744073709551615 : ℕ)) then (0 : ℕ) else (Numerics.fail (105 : ℕ)))) (((m ((Nat.mem j) - (1 : ℕ))) ≤ (18446744073709551615 : ℕ)) ∧ ((∀ i : ℕ, i < ((Nat.steps j) + (1 : ℕ)) → (Numerics.Fed m rnd pr pt j ((Nat.first j) + i))) ∧ (((Nat.guest j) ≠ (0 : ℕ)) ∨ (∀ g : ℕ, g < (Numerics.SZ (7 : ℕ) (0 : ℕ)) → ((g = j) ∨ (((g - (Nat.guest g)) ≠ j) ∨ (((Numerics.rf (Nat.xc g)) + ((Numerics.final m g (Numerics.leaf g)) / (Numerics.sq (Numerics.num (Nat.bound g))))) ≤ (Numerics.num (Nat.xn g)))))))))).1 ((Run_.e m rnd pr pt j).symm.trans η))
  ⟨η.1, η.2.1, η.2.2⟩⟩
attribute [irreducible] Run_
abbrev residue (m : ℕ → ℕ) (pr : ℕ) (pt : ℕ) (j : ℕ) (k : ℕ) : ℕ := ((∑ i ∈ Finset.range (Numerics.extent k (1 : ℕ) (0 : ℕ)), (((((Numerics.dgOf m k (Nat.ax (Numerics.info k)) (1 : ℕ) (0 : ℕ) i (0 : ℕ) (i / (Nat.width j))) + ((pr - (1 : ℕ)) * (134217728 : ℕ))) % pr) * (Numerics.powmod pt (i % (Nat.width j)) pr)) % pr)) % pr)
theorem residue.e (m : ℕ → ℕ) (pr : ℕ) (pt : ℕ) (j : ℕ) (k : ℕ) : residue m pr pt j k = ((∑ i ∈ Finset.range (Numerics.extent k (1 : ℕ) (0 : ℕ)), (((((Numerics.dgOf m k (Nat.ax (Numerics.info k)) (1 : ℕ) (0 : ℕ) i (0 : ℕ) (i / (Nat.width j))) + ((pr - (1 : ℕ)) * (134217728 : ℕ))) % pr) * (Numerics.powmod pt (i % (Nat.width j)) pr)) % pr)) % pr) := by same
attribute [irreducible] residue
theorem Sound_.e (j : ℕ) (t : ℕ) : Sound_ j t = ((((((if (((Nat.time t) + ((Nat.nr t) * (Numerics.ni t))) ≤ (Numerics.clock t (0 : ℕ))) then (0 : ℕ) else (Numerics.fail (121 : ℕ))) + (∑ l ∈ Finset.range (Nat.dirs t), (if ((((Nat.ladr t) + ((l * (2 : ℕ)) * (Numerics.phase t))) + (Numerics.ni t)) ≤ (Nat.time t)) then (0 : ℕ) else (Numerics.fail (120 : ℕ))))) + (((if (((Nat.cast ((Nat.rows t) * (Numerics.ni t)) : ℝ) * (Numerics.sq (Numerics.rf (Nat.xd t)))) ≤ ((Numerics.rf (Nat.xe t)) * (Numerics.rf (Nat.xo t)))) then (0 : ℕ) else (Numerics.fail (119 : ℕ))) + (if ((((1 : ℝ) + (Numerics.rf (Nat.xo t))) * ((1 : ℝ) + (Numerics.rf (Nat.xe t)))) ≤ (Numerics.sq (Numerics.num (Nat.xx t)))) then (0 : ℕ) else (Numerics.fail (118 : ℕ)))) + (if (((Numerics.sq ((1 : ℝ) + (Numerics.rf (Nat.xo t)))) * (((Numerics.num (Nat.xk t)) * (Numerics.rf (Nat.xy t))) + (Numerics.rf (Nat.xe t)))) ≤ ((((Numerics.sq (Numerics.num (Nat.xl t))) * (Nat.cast (Nat.nr t) : ℝ)) * (49149 : ℝ)) * (Numerics.rf (Nat.xy t)))) then (0 : ℕ) else (Numerics.fail (117 : ℕ))))) + (if (((Numerics.rf (Nat.xy t)) ^ (Nat.nr t)) ≤ ((Numerics.sq (Numerics.rf (Nat.xq j))) * ((((Numerics.rf (Nat.xy t)) + (255 : ℝ)) / (256 : ℝ)) ^ ((256 : ℕ) * (Nat.nr t))))) then (0 : ℕ) else (Numerics.fail (116 : ℕ)))) + (if ((((Nat.cast (Nat.nr t) : ℝ) * (Numerics.rf (Nat.xy t))) ^ (Nat.ord t)) ≤ ((((Numerics.num (Nat.xk t)) * (Numerics.rf (Nat.xy t))) ^ (Nat.pw j)) * (∏ i ∈ Finset.range (Nat.ord t), (Nat.cast ((Nat.nr t) - ((2 : ℕ) * (i + (1 : ℕ)))) : ℝ)))) then (0 : ℕ) else (Numerics.fail (115 : ℕ)))) + (((((((if ((Nat.rows t) = ((Nat.nr t) + (Nat.dirs t))) then (0 : ℕ) else (Numerics.fail (114 : ℕ))) + (if (((2 : ℕ) * (Nat.ord t)) < (Nat.nr t)) then (0 : ℕ) else (Numerics.fail (113 : ℕ)))) + (if ((Nat.ord t) ≤ (Nat.pw j)) then (0 : ℕ) else (Numerics.fail (112 : ℕ)))) + (if ((1 : ℝ) ≤ (Numerics.num (Nat.xk t))) then (0 : ℕ) else (Numerics.fail (111 : ℕ)))) + (if ((Numerics.rf (Nat.xo t)) ≤ ((1 : ℝ) / (4 : ℝ))) then (0 : ℕ) else (Numerics.fail (110 : ℕ)))) + (if (((1 : ℝ) / (8388608 : ℝ)) ≤ ((Numerics.sq (Numerics.rf (Nat.xo t))) * (Numerics.rf (Nat.xy t)))) then (0 : ℕ) else (Numerics.fail (109 : ℕ)))) + ((if ((Numerics.rf (Nat.xy t)) ≤ (1 : ℝ)) then (0 : ℕ) else (Numerics.fail (108 : ℕ))) + (if (((1 : ℝ) / (2048 : ℝ)) ≤ (Numerics.rf (Nat.xy t))) then (0 : ℕ) else (Numerics.fail (107 : ℕ)))))) := by same
structure Sound (j : ℕ) (t : ℕ) : Prop where
  le : (((((1 : ℝ) / (2048 : ℝ)) ≤ (Numerics.rf (Nat.xy t))) ∧ ((Numerics.rf (Nat.xy t)) ≤ (1 : ℝ))) ∧ ((((1 : ℝ) / (8388608 : ℝ)) ≤ ((Numerics.sq (Numerics.rf (Nat.xo t))) * (Numerics.rf (Nat.xy t)))) ∧ (((Numerics.rf (Nat.xo t)) ≤ ((1 : ℝ) / (4 : ℝ))) ∧ (((1 : ℝ) ≤ (Numerics.num (Nat.xk t))) ∧ (((Nat.ord t) ≤ (Nat.pw j)) ∧ ((((2 : ℕ) * (Nat.ord t)) < (Nat.nr t)) ∧ ((Nat.rows t) = ((Nat.nr t) + (Nat.dirs t)))))))))
  moment : ((((Nat.cast (Nat.nr t) : ℝ) * (Numerics.rf (Nat.xy t))) ^ (Nat.ord t)) ≤ ((((Numerics.num (Nat.xk t)) * (Numerics.rf (Nat.xy t))) ^ (Nat.pw j)) * (∏ i ∈ Finset.range (Nat.ord t), (Nat.cast ((Nat.nr t) - ((2 : ℕ) * (i + (1 : ℕ)))) : ℝ))))
  tail : (((Numerics.rf (Nat.xy t)) ^ (Nat.nr t)) ≤ ((Numerics.sq (Numerics.rf (Nat.xq j))) * ((((Numerics.rf (Nat.xy t)) + (255 : ℝ)) / (256 : ℝ)) ^ ((256 : ℕ) * (Nat.nr t)))))
  scale : ((((Numerics.sq ((1 : ℝ) + (Numerics.rf (Nat.xo t)))) * (((Numerics.num (Nat.xk t)) * (Numerics.rf (Nat.xy t))) + (Numerics.rf (Nat.xe t)))) ≤ ((((Numerics.sq (Numerics.num (Nat.xl t))) * (Nat.cast (Nat.nr t) : ℝ)) * (49149 : ℝ)) * (Numerics.rf (Nat.xy t)))) ∧ (((((1 : ℝ) + (Numerics.rf (Nat.xo t))) * ((1 : ℝ) + (Numerics.rf (Nat.xe t)))) ≤ (Numerics.sq (Numerics.num (Nat.xx t)))) ∧ (((Nat.cast ((Nat.rows t) * (Numerics.ni t)) : ℝ) * (Numerics.sq (Numerics.rf (Nat.xd t)))) ≤ ((Numerics.rf (Nat.xe t)) * (Numerics.rf (Nat.xo t))))))
  time : ((∀ l : ℕ, l < (Nat.dirs t) → ((((Nat.ladr t) + ((l * (2 : ℕ)) * (Numerics.phase t))) + (Numerics.ni t)) ≤ (Nat.time t))) ∧ (((Nat.time t) + ((Nat.nr t) * (Numerics.ni t))) ≤ (Numerics.clock t (0 : ℕ))))
theorem Sound.of {j : ℕ} {t : ℕ} : Chk (Sound_ j t) (Sound j t) := …  -- left out, as it's much like another proof
attribute [irreducible] Sound_
theorem Reads_.e (k : ℕ) (s : ℕ) (a : ℕ) (l : ℕ) (h : ℕ) : Reads_ k s a l h = (((∑ c ∈ Finset.range (2 : ℕ), (if (h = (c + (1 : ℕ))) then (0 : ℕ) else (if ((Numerics.extent a (1 : ℕ) c) ≤ (Numerics.extent k (1 : ℕ) c)) then (0 : ℕ) else (Numerics.fail (130 : ℕ))))) + (((if ((Nat.ax (Numerics.info a)) = (if (h = (3 : ℕ)) then (Nat.ax (Numerics.info k)) else h)) then (0 : ℕ) else (Numerics.fail (129 : ℕ))) + (if ((((Nat.ax (Numerics.info k)) + (Nat.turn (Numerics.info k))) % (3 : ℕ)) = (Nat.ax (Numerics.info a))) then (0 : ℕ) else (Numerics.fail (128 : ℕ)))) + (if ((Nat.turn (Numerics.info k)) < (3 : ℕ)) then (0 : ℕ) else (Numerics.fail (127 : ℕ))))) + (((((if ((Numerics.stop a (1 : ℕ)) ≤ ((Nat.page (Numerics.plane k (3 : ℕ))) * (1024 : ℕ))) then (0 : ℕ) else (Numerics.fail (126 : ℕ))) + (if ((Nat.how (Numerics.info k)) = h) then (0 : ℕ) else (Numerics.fail (125 : ℕ)))) + (if ((Nat.digs (Numerics.feed k s)) = (Nat.digs l)) then (0 : ℕ) else (Numerics.fail (124 : ℕ)))) + (if ((Nat.lp (Numerics.feed k s)) = (Nat.lp l)) then (0 : ℕ) else (Numerics.fail (123 : ℕ)))) + (if ((Nat.arr (Numerics.feed k s)) = a) then (0 : ℕ) else (Numerics.fail (122 : ℕ))))) := by same
structure Reads (k : ℕ) (s : ℕ) (a : ℕ) (l : ℕ) (h : ℕ) : Prop where
  eq : (((Nat.arr (Numerics.feed k s)) = a) ∧ (((Nat.lp (Numerics.feed k s)) = (Nat.lp l)) ∧ (((Nat.digs (Numerics.feed k s)) = (Nat.digs l)) ∧ (((Nat.how (Numerics.info k)) = h) ∧ ((Numerics.stop a (1 : ℕ)) ≤ ((Nat.page (Numerics.plane k (3 : ℕ))) * (1024 : ℕ)))))))
  ax : (((Nat.turn (Numerics.info k)) < (3 : ℕ)) ∧ (((((Nat.ax (Numerics.info k)) + (Nat.turn (Numerics.info k))) % (3 : ℕ)) = (Nat.ax (Numerics.info a))) ∧ ((Nat.ax (Numerics.info a)) = (if (h = (3 : ℕ)) then (Nat.ax (Numerics.info k)) else h))))
  extent : (∀ c : ℕ, c < (2 : ℕ) → ((h = (c + (1 : ℕ))) ∨ ((Numerics.extent a (1 : ℕ) c) ≤ (Numerics.extent k (1 : ℕ) c))))
theorem Reads.of {k : ℕ} {s : ℕ} {a : ℕ} {l : ℕ} {h : ℕ} : Chk (Reads_ k s a l h) (Reads k s a l h) := …  -- left out, as it's much like another proof
attribute [irreducible] Reads_
theorem Site_.e (j : ℕ) (t : ℕ) (n : ℕ) (y : ℕ) : Site_ j t n y = (((((∑ i ∈ Finset.range (Numerics.passes y), (if ((Numerics.howOf y i) = (3 : ℕ)) then (0 : ℕ) else ((if ((Numerics.extent (Numerics.arrOf t n (i + (1 : ℕ))) (1 : ℕ) ((Numerics.howOf y i) - (1 : ℕ))) = (Nat.vJ (Numerics.opOf y ((8 : ℕ) * ((Numerics.howOf y i) - (1 : ℕ)))))) then (0 : ℕ) else (Numerics.fail (136 : ℕ))) + (if ((Numerics.factor (Numerics.arrOf t n (i + (1 : ℕ))) (0 : ℕ)) = (Nat.tw (Numerics.opOf y ((8 : ℕ) * ((Numerics.howOf y i) - (1 : ℕ)))))) then (0 : ℕ) else (Numerics.fail (135 : ℕ)))))) + (∑ i ∈ Finset.range (Numerics.passes y), ((Numerics.Reads_ (Numerics.arrOf t n (i + (1 : ℕ))) (0 : ℕ) (Numerics.arrOf t n i) (Numerics.listOf y i) (Numerics.howOf y i)) + (Numerics.Made_ (Nat.pg j) (Numerics.arrOf t n (i + (1 : ℕ))) (Numerics.clock t ((2 : ℕ) + n)) (Numerics.clock t ((3 : ℕ) + n)))))) + (∑ i ∈ Finset.range ((Numerics.passes y) + (1 : ℕ)), (if ((Nat.mode j) = (0 : ℕ)) then (0 : ℕ) else (∑ d ∈ Finset.range (4 : ℕ), (if (d = (1 : ℕ)) then (0 : ℕ) else (if ((Numerics.extent (Numerics.arrOf t n i) d (0 : ℕ)) = (0 : ℕ)) then (0 : ℕ) else (Numerics.fail (134 : ℕ)))))))) + (∑ i ∈ Finset.range ((Numerics.passes y) + (1 : ℕ)), (Numerics.Shaped_ (Numerics.arrOf t n i) (Numerics.labels y i) (Nat.rows t)))) + (((if ((Numerics.lit y (9 : ℕ)) = (Numerics.lit (Numerics.typeOf t (0 : ℕ)) (9 : ℕ))) then (0 : ℕ) else (Numerics.fail (133 : ℕ))) + (if ((Numerics.lets y (9 : ℕ)) = (Numerics.lets (Numerics.typeOf t (0 : ℕ)) (9 : ℕ))) then (0 : ℕ) else (Numerics.fail (132 : ℕ)))) + (if (y < (Numerics.SZ (1 : ℕ) (0 : ℕ))) then (0 : ℕ) else (Numerics.fail (131 : ℕ))))) := by same
structure Site (j : ℕ) (t : ℕ) (n : ℕ) (y : ℕ) : Prop where
  type : ((y < (Numerics.SZ (1 : ℕ) (0 : ℕ))) ∧ (((Numerics.lets y (9 : ℕ)) = (Numerics.lets (Numerics.typeOf t (0 : ℕ)) (9 : ℕ))) ∧ ((Numerics.lit y (9 : ℕ)) = (Numerics.lit (Numerics.typeOf t (0 : ℕ)) (9 : ℕ)))))
  shaped : (∀ i : ℕ, i < ((Numerics.passes y) + (1 : ℕ)) → (Numerics.Shaped (Numerics.arrOf t n i) (Numerics.labels y i) (Nat.rows t)))
  narrow : (∀ i : ℕ, i < ((Numerics.passes y) + (1 : ℕ)) → (((Nat.mode j) = (0 : ℕ)) ∨ (∀ d : ℕ, d < (4 : ℕ) → ((d = (1 : ℕ)) ∨ ((Numerics.extent (Numerics.arrOf t n i) d (0 : ℕ)) = (0 : ℕ))))))
  made : (∀ i : ℕ, i < (Numerics.passes y) → ((Numerics.Made (Nat.pg j) (Numerics.arrOf t n (i + (1 : ℕ))) (Numerics.clock t ((2 : ℕ) + n)) (Numerics.clock t ((3 : ℕ) + n))) ∧ (Numerics.Reads (Numerics.arrOf t n (i + (1 : ℕ))) (0 : ℕ) (Numerics.arrOf t n i) (Numerics.listOf y i) (Numerics.howOf y i))))
  op : (∀ i : ℕ, i < (Numerics.passes y) → (((Numerics.howOf y i) = (3 : ℕ)) ∨ (((Numerics.factor (Numerics.arrOf t n (i + (1 : ℕ))) (0 : ℕ)) = (Nat.tw (Numerics.opOf y ((8 : ℕ) * ((Numerics.howOf y i) - (1 : ℕ)))))) ∧ ((Numerics.extent (Numerics.arrOf t n (i + (1 : ℕ))) (1 : ℕ) ((Numerics.howOf y i) - (1 : ℕ))) = (Nat.vJ (Numerics.opOf y ((8 : ℕ) * ((Numerics.howOf y i) - (1 : ℕ)))))))))
theorem Site.of {j : ℕ} {t : ℕ} {n : ℕ} {y : ℕ} : Chk (Site_ j t n y) (Site j t n y) := …  -- left out, as it's much like another proof
attribute [irreducible] Site_
theorem side.e (j : ℕ) (c : ℕ) : side j c = (Numerics.extent (Numerics.xin (Nat.first j) (0 : ℕ)) (1 : ℕ) c) := by same
attribute [irreducible] side
theorem Root_.e (j : ℕ) (t : ℕ) : Root_ j t = ((∑ n ∈ Finset.range (Nat.terms j), (((∑ c ∈ Finset.range (2 : ℕ), (if ((Numerics.extent (Numerics.xin t n) (1 : ℕ) c) = (Numerics.side j c)) then (0 : ℕ) else (Numerics.fail (143 : ℕ)))) + (if ((Numerics.stop (Numerics.xin t n) (1 : ℕ)) ≤ (Numerics.clock t (0 : ℕ))) then (0 : ℕ) else (Numerics.fail (142 : ℕ)))) + (if ((Numerics.frame (Numerics.typeOf t n) (0 : ℕ)) = (0 : ℕ)) then (0 : ℕ) else (Numerics.fail (141 : ℕ))))) + ((((if ((Nat.n2 t) = (0 : ℕ)) then (0 : ℕ) else (Numerics.fail (140 : ℕ))) + (if ((Nat.n1 t) = ((Numerics.side j (1 : ℕ)) * (Numerics.side j (0 : ℕ)))) then (0 : ℕ) else (Numerics.fail (139 : ℕ)))) + (if ((Nat.uin t) = (0 : ℕ)) then (0 : ℕ) else (Numerics.fail (138 : ℕ)))) + (if ((Nat.paths t) = (1 : ℕ)) then (0 : ℕ) else (Numerics.fail (137 : ℕ))))) := by same
structure Root (j : ℕ) (t : ℕ) : Prop where
  eq : (((Nat.paths t) = (1 : ℕ)) ∧ (((Nat.uin t) = (0 : ℕ)) ∧ (((Nat.n1 t) = ((Numerics.side j (1 : ℕ)) * (Numerics.side j (0 : ℕ)))) ∧ ((Nat.n2 t) = (0 : ℕ)))))
  term : (∀ n : ℕ, n < (Nat.terms j) → (((Numerics.frame (Numerics.typeOf t n) (0 : ℕ)) = (0 : ℕ)) ∧ (((Numerics.stop (Numerics.xin t n) (1 : ℕ)) ≤ (Numerics.clock t (0 : ℕ))) ∧ (∀ c : ℕ, c < (2 : ℕ) → ((Numerics.extent (Numerics.xin t n) (1 : ℕ) c) = (Numerics.side j c))))))
theorem Root.of {j : ℕ} {t : ℕ} : Chk (Root_ j t) (Root j t) := …  -- left out, as it's much like another proof
attribute [irreducible] Root_
theorem Source_.e (j : ℕ) (t : ℕ) (s : ℕ) (e : ℕ) : Source_ j t s e = ((((((((if ((Nat.sort t) = (1 : ℕ)) then (0 : ℕ) else (∑ n ∈ Finset.range (Nat.terms j), ((if ((Numerics.factor (Numerics.xin t n) s) = (Numerics.factor (Numerics.xin t (0 : ℕ)) s)) then (0 : ℕ) else (Numerics.fail (163 : ℕ))) + (if ((Nat.srcs (Numerics.info (Numerics.xin t n))) = (Nat.ns t)) then (0 : ℕ) else (Numerics.fail (162 : ℕ)))))) + (if ((Nat.sort t) = (1 : ℕ)) then (0 : ℕ) else (∑ n ∈ Finset.range (Nat.terms j), ((Numerics.Reads_ (Numerics.xin t n) s (Numerics.xout e n) (Numerics.mixList (Numerics.typeOf e n)) (0 : … (2434 more characters)
structure Source (j : ℕ) (t : ℕ) (s : ℕ) (e : ℕ) : Prop where
  eq : ((((Nat.first j) ≤ e) ∧ (e < t)) ∧ (((Nat.uout e) = (Nat.uin t)) ∧ ((Numerics.clock e (4 : ℕ)) ≤ (Nat.time t))))
  frame : (∀ n : ℕ, n < (Nat.terms j) → ((Numerics.frame (Numerics.typeOf e n) (1 : ℕ)) = (Numerics.frame (Numerics.typeOf t n) (0 : ℕ))))
  one : (((Nat.sort t) = (1 : ℕ)) → (((Nat.ns t) = (1 : ℕ)) ∧ (((Numerics.scaleOf t s) = (1 : ℝ)) ∧ (((Nat.rows t) = (Nat.rows e)) ∧ ((Numerics.lets (Numerics.typeOf e (0 : ℕ)) (9 : ℕ)) = (1 : ℕ))))))
  plain : (((Nat.sort t) = (1 : ℕ)) → (∀ n : ℕ, n < (Nat.terms j) → (((Numerics.xin t n) = (Numerics.xout e n)) ∧ (Numerics.Plain (Numerics.typeOf e n)))))
  matrix : (¬((Nat.sort t) = (1 : ℕ)) → (((Nat.sort t) = (2 : ℕ)) ∧ (((Nat.nx (Numerics.factor (Numerics.xin t (0 : ℕ)) s)) = (Numerics.lets (Numerics.typeOf e (0 : ℕ)) (9 : ℕ))) ∧ (((Nat.ny (Numerics.factor (Numerics.xin t (0 : ℕ)) s)) = (Nat.rows t)) ∧ (((Nat.nz (Numerics.factor (Numerics.xin t (0 : ℕ)) s)) = (Nat.rows e)) ∧ ((Numerics.place (Numerics.factor (Numerics.xin t (0 : ℕ)) s) (0 : ℕ) (1 : ℕ) (0 : ℕ) (0 : ℕ)) ≤ (Numerics.clock t (0 : ℕ))))))))
  size : (¬((Nat.sort t) = (1 : ℕ)) → ((((Nat.nx (Numerics.factor (Numerics.xin t (0 : ℕ)) s)) * (Nat.nz (Numerics.factor (Numerics.xin t (0 : ℕ)) s))) = (if (s = (0 : ℕ)) then (Nat.n1 t) else (Nat.n2 t))) ∧ (((Nat.ns t) = (2 : ℕ)) ∨ (((Nat.ns t) = (1 : ℕ)) ∧ ((Nat.n2 t) = (0 : ℕ))))))
  made : (¬((Nat.sort t) = (1 : ℕ)) → (∀ n : ℕ, n < (Nat.terms j) → ((Numerics.Made (Nat.pg j) (Numerics.xin t n) (Numerics.clock t n) (Numerics.clock t (n + (1 : ℕ)))) ∧ (Numerics.Reads (Numerics.xin t n) s (Numerics.xout e n) (Numerics.mixList (Numerics.typeOf e n)) (0 : ℕ)))))
  factor : (¬((Nat.sort t) = (1 : ℕ)) → (∀ n : ℕ, n < (Nat.terms j) → (((Nat.srcs (Numerics.info (Numerics.xin t n))) = (Nat.ns t)) ∧ ((Numerics.factor (Numerics.xin t n) s) = (Numerics.factor (Numerics.xin t (0 : ℕ)) s)))))
theorem Source.of {j : ℕ} {t : ℕ} {s : ℕ} {e : ℕ} : Chk (Source_ j t s e) (Source j t s e) := …  -- left out, as it's much like another proof
attribute [irreducible] Source_
theorem Step_.e (j : ℕ) (t : ℕ) : Step_ j t = ((((((((if ((Nat.mode j) = (0 : ℕ)) then (if ((Nat.sort t) = (1 : ℕ)) then (0 : ℕ) else (Numerics.Sound_ j t)) else (0 : ℕ)) + (if ((Nat.mode j) = (0 : ℕ)) then ((if ((14 : ℝ) ≤ ((Numerics.rf (Nat.xq j)) * ((6 : ℝ) ^ (Nat.rows t)))) then (0 : ℕ) else (Numerics.fail (173 : ℕ))) + (if ((((3 : ℕ) * (Nat.pw j)) + (3 : ℕ)) ≤ (Nat.rows t)) then (0 : ℕ) else (Numerics.fail (172 : ℕ)))) else (0 : ℕ))) + (if ((Nat.sort t) = (0 : ℕ)) then (0 : ℕ) else (∑ s ∈ Finset.range (Nat.ns t), (Numerics.Source_ j t s (Numerics.srcOf t s))))) + (if ((Nat.sort t) = (0 : ℕ)) then (0 : ℕ) else ((if ((Nat.paths t) = (∑ s ∈ Finset.range (Nat.ns t), (Nat.paths (Numerics.srcOf t s)))) then (0 : ℕ) else (Numerics.fail (171 : ℕ))) + (if ((0 : ℕ) < (Nat.ns t)) then (0 : ℕ) else (Numerics.fail (170 : ℕ)))))) + (if ((Nat.sort t) = (0 : ℕ)) then (Numerics.Root_ j t) else (0 : ℕ))) + ((if ((Nat.uout t) = t) then (0 : ℕ) else ((if (((Numerics.lam (Numerics.typeOf t (0 : ℕ)) (1 : ℕ)) * (Numerics.lam (Numerics.typeOf t (1 : ℕ)) (0 : ℕ))) = ((Numerics.lam (Numerics.typeOf t (1 : ℕ)) (1 : ℕ)) * (Numerics.lam (Numerics.typeOf t (0 : ℕ)) (0 : ℕ)))) then (0 : ℕ) else (Numerics.fail (169 : ℕ))) + (if ((Nat.uout t) = (Nat.uin t)) then (0 : ℕ) else (Numerics.fail (168 : ℕ))))) + (if ((Nat.uin t) < t) then (0 : ℕ) else (Numerics.fail (167 : ℕ))))) + (((if ((Numerics.clock t (4 : ℕ)) ≤ (Nat.mem j)) then (0 : ℕ) else (Numerics.fail (166 : ℕ))) + (∑ i ∈ Finset.range (4 : ℕ), (if ((Numerics.clock t i) ≤ (Numerics.clock t (i + (1 : ℕ)))) then (0 : ℕ) else (Numerics.fail (165 : ℕ))))) + (if ((Nat.time t) ≤ (Numerics.clock t (0 : ℕ))) then (0 : ℕ) else (Numerics.fail (164 : ℕ))))) + (∑ n ∈ Finset.range (Nat.terms j), (Numerics.Site_ j t n (Numerics.typeOf t n)))) := by same
structure Step (j : ℕ) (t : ℕ) : Prop where
  site : (∀ n : ℕ, n < (Nat.terms j) → (Numerics.Site j t n (Numerics.typeOf t n)))
  time : (((Nat.time t) ≤ (Numerics.clock t (0 : ℕ))) ∧ ((∀ i : ℕ, i < (4 : ℕ) → ((Numerics.clock t i) ≤ (Numerics.clock t (i + (1 : ℕ))))) ∧ ((Numerics.clock t (4 : ℕ)) ≤ (Nat.mem j))))
  unit : (((Nat.uin t) < t) ∧ (((Nat.uout t) = t) ∨ (((Nat.uout t) = (Nat.uin t)) ∧ (((Numerics.lam (Numerics.typeOf t (0 : ℕ)) (1 : ℕ)) * (Numerics.lam (Numerics.typeOf t (1 : ℕ)) (0 : ℕ))) = ((Numerics.lam (Numerics.typeOf t (1 : ℕ)) (1 : ℕ)) * (Numerics.lam (Numerics.typeOf t (0 : ℕ)) (0 : ℕ)))))))
  root : (((Nat.sort t) = (0 : ℕ)) → (Numerics.Root j t))
  paths : (¬((Nat.sort t) = (0 : ℕ)) → (((0 : ℕ) < (Nat.ns t)) ∧ ((Nat.paths t) = (∑ s ∈ Finset.range (Nat.ns t), (Nat.paths (Numerics.srcOf t s))))))
  source : (¬((Nat.sort t) = (0 : ℕ)) → (∀ s : ℕ, s < (Nat.ns t) → (Numerics.Source j t s (Numerics.srcOf t s))))
  rows : (((Nat.mode j) = (0 : ℕ)) → (((((3 : ℕ) * (Nat.pw j)) + (3 : ℕ)) ≤ (Nat.rows t)) ∧ ((14 : ℝ) ≤ ((Numerics.rf (Nat.xq j)) * ((6 : ℝ) ^ (Nat.rows t))))))
  sound : (((Nat.mode j) = (0 : ℕ)) → (((Nat.sort t) = (1 : ℕ)) ∨ (Numerics.Sound j t)))
theorem Step.of {j : ℕ} {t : ℕ} : Chk (Step_ j t) (Step j t) := ⟨fun η =>
  have η := (((Chk.and (Chk.all fun _ => Site.of) (Chk.and (Chk.and Chk.atom (Chk.and (Chk.all fun _ => Chk.atom) Chk.atom)) (Chk.and (Chk.and Chk.atom (Chk.or (Chk.and Chk.atom Chk.atom))) (Chk.and (Chk.yes Root.of) (Chk.and (Chk.no (Chk.and Chk.atom Chk.atom)) (Chk.and (Chk.no (Chk.all fun _ => Source.of)) (Chk.and (Chk.yes (Chk.and Chk.atom Chk.atom)) (Chk.yes (Chk.or Sound.of))))))))) : Chk ((((((((if ((Nat.mode j) = (0 : ℕ)) then (if ((Nat.sort t) = (1 : ℕ)) then (0 : ℕ) else (Numerics.Sound_ j t)) else (0 : ℕ)) + (if ((Nat.mode j) = (0 : ℕ)) then ((if ((14 : ℝ) ≤ ((Numerics.rf (Nat.xq j) … (2669 more characters)
  ⟨η.1, η.2.1, η.2.2.1, η.2.2.2.1, η.2.2.2.2.1, η.2.2.2.2.2.1, η.2.2.2.2.2.2.1, η.2.2.2.2.2.2.2⟩⟩
attribute [irreducible] Step_
abbrev lst (c : ℕ) (y : ℕ) : ℕ := ((Nat.base (c + (1 : ℕ))) + (y * (Nat.per (c + (1 : ℕ)))))
theorem lst.e (c : ℕ) (y : ℕ) : lst c y = ((Nat.base (c + (1 : ℕ))) + (y * (Nat.per (c + (1 : ℕ))))) := by same
attribute [irreducible] lst
theorem fact_rows [h : Fact Facts] : (∀ y : ℕ, y < (1024 : ℕ) → (∀ x : ℕ, x < (y + (1 : ℕ)) → ((Numerics.rowOf (((y * (y + (1 : ℕ))) / (2 : ℕ)) + x) (0 : ℕ)) = y))) := by same h.1.2.2.2.2.2.1
theorem dim.e (p : ℕ) : dim p = ((Numerics.rank (Nat.gn (Nat.root p))) + ((Nat.d1 p) * (Nat.d2 p))) := by same
attribute [irreducible] dim
abbrev Sparse_ (m : ℕ → ℕ) (a : ℕ) (n : ℕ) (l : ℕ) : ℕ := ((∑ i ∈ Finset.range (m l), ((if ((m (a + ((m ((l + i) + (1 : ℕ))) / (4503599627370496 : ℕ)))) = (((m ((l + i) + (1 : ℕ))) % (4503599627370496 : ℕ)) + ((i + (1 : ℕ)) * (4503599627370496 : ℕ)))) then (0 : ℕ) else (Numerics.fail (178 : ℕ))) + (if (((m ((l + i) + (1 : ℕ))) / (4503599627370496 : ℕ)) < n) then (0 : ℕ) else (Numerics.fail (177 : ℕ))))) + (∑ i ∈ Finset.range n, (if (((m (a + i)) % (4503599627370496 : ℕ)) = (1125899906842624 : ℕ)) then (0 : ℕ) else ((if (((m (l + ((m (a + i)) / (4503599627370496 : ℕ)))) / (4503599627370496 : ℕ)) = i) then (0 : ℕ) else (Numerics.fail (176 : ℕ))) + ((if (((m (a + i)) / (4503599627370496 : ℕ)) ≤ (m l)) then (0 : ℕ) else (Numerics.fail (175 : ℕ))) + (if ((0 : ℕ) < ((m (a + i)) / (4503599627370496 : ℕ))) then (0 : ℕ) else (Numerics.fail (174 : ℕ))))))))
theorem Sparse_.e (m : ℕ → ℕ) (a : ℕ) (n : ℕ) (l : ℕ) : Sparse_ m a n l = ((∑ i ∈ Finset.range (m l), ((if ((m (a + ((m ((l + i) + (1 : ℕ))) / (4503599627370496 : ℕ)))) = (((m ((l + i) + (1 : ℕ))) % (4503599627370496 : ℕ)) + ((i + (1 : ℕ)) * (4503599627370496 : ℕ)))) then (0 : ℕ) else (Numerics.fail (178 : ℕ))) + (if (((m ((l + i) + (1 : ℕ))) / (4503599627370496 : ℕ)) < n) then (0 : ℕ) else (Numerics.fail (177 : ℕ))))) + (∑ i ∈ Finset.range n, (if (((m (a + i)) % (4503599627370496 : ℕ)) = (1125899906842624 : ℕ)) then (0 : ℕ) else ((if (((m (l + ((m (a + i)) / (4503599627370496 : ℕ)))) / (4503599627370496 : ℕ)) = i) then (0 : ℕ) else (Numerics.fail (176 : ℕ))) + ((if (((m (a + i)) / (4503599627370496 : ℕ)) ≤ (m l)) then (0 : ℕ) else (Numerics.fail (175 : ℕ))) + (if ((0 : ℕ) < ((m (a + i)) / (4503599627370496 : ℕ))) then (0 : ℕ) else (Numerics.fail (174 : ℕ)))))))) := by same
structure Sparse (m : ℕ → ℕ) (a : ℕ) (n : ℕ) (l : ℕ) : Prop where
  all : (∀ i : ℕ, i < n → ((((m (a + i)) % (4503599627370496 : ℕ)) = (1125899906842624 : ℕ)) ∨ ((((0 : ℕ) < ((m (a + i)) / (4503599627370496 : ℕ))) ∧ (((m (a + i)) / (4503599627370496 : ℕ)) ≤ (m l))) ∧ (((m (l + ((m (a + i)) / (4503599627370496 : ℕ)))) / (4503599627370496 : ℕ)) = i))))
  only : (∀ i : ℕ, i < (m l) → ((((m ((l + i) + (1 : ℕ))) / (4503599627370496 : ℕ)) < n) ∧ ((m (a + ((m ((l + i) + (1 : ℕ))) / (4503599627370496 : ℕ)))) = (((m ((l + i) + (1 : ℕ))) % (4503599627370496 : ℕ)) + ((i + (1 : ℕ)) * (4503599627370496 : ℕ))))))
theorem Sparse.of {m : ℕ → ℕ} {a : ℕ} {n : ℕ} {l : ℕ} : Chk (Sparse_ m a n l) (Sparse m a n l) := ⟨fun η =>
  have η := (((Chk.and (Chk.all fun _ => (Chk.or (Chk.and (Chk.and Chk.atom Chk.atom) Chk.atom))) (Chk.all fun _ => (Chk.and Chk.atom Chk.atom))) : Chk ((∑ i ∈ Finset.range (m l), ((if ((m (a + ((m ((l + i) + (1 : ℕ))) / (4503599627370496 : ℕ)))) = (((m ((l + i) + (1 : ℕ))) % (4503599627370496 : ℕ)) + ((i + (1 : ℕ)) * (4503599627370496 : ℕ)))) then (0 : ℕ) else (Numerics.fail (178 : ℕ))) + (if (((m ((l + i) + (1 : ℕ))) / (4503599627370496 : ℕ)) < n) then (0 : ℕ) else (Numerics.fail (177 : ℕ))))) + (∑ i ∈ Finset.range n, (if (((m (a + i)) % (4503599627370496 : ℕ)) = (1125899906842624 : ℕ)) then (0 : ℕ) else ((if (((m (l + ((m (a + i)) / (4503599627370496 : ℕ)))) / (4503599627370496 : ℕ)) = i) then (0 : ℕ) else (Numerics.fail (176 : ℕ))) + ((if (((m (a + i)) / (4503599627370496 : ℕ)) ≤ (m l)) then (0 : ℕ) else (Numerics.fail (175 : ℕ))) + (if ((0 : ℕ) < ((m (a + i)) / (4503599627370496 : ℕ))) then (0 : ℕ) else (Numerics.fail (174 : ℕ)))))))) ((∀ i : ℕ, i < n → ((((m (a + i)) % (4503599627370496 : ℕ)) = (1125899906842624 : ℕ)) ∨ ((((0 : ℕ) < ((m (a + i)) / (4503599627370496 : ℕ))) ∧ (((m (a + i)) / (4503599627370496 : ℕ)) ≤ (m l))) ∧ (((m (l + ((m (a + i)) / (4503599627370496 : ℕ)))) / (4503599627370496 : ℕ)) = i)))) ∧ (∀ i : ℕ, i < (m l) → ((((m ((l + i) + (1 : ℕ))) / (4503599627370496 : ℕ)) < n) ∧ ((m (a + ((m ((l + i) + (1 : ℕ))) / (4503599627370496 : ℕ)))) = (((m ((l + i) + (1 : ℕ))) % (4503599627370496 : ℕ)) + ((i + (1 : ℕ)) * (4503599627370496 : ℕ)))))))).1 ((Sparse_.e m a n l).symm.trans η))
  ⟨η.1, η.2⟩⟩
attribute [irreducible] Sparse_
theorem Close_.e (w : ℕ) (x : ℝ) (c : ℕ) : Close_ w x c = (if ((w = (1125899906842624 : ℕ)) ∧ (x = (0 : ℝ))) then (0 : ℕ) else ((if ((|((((Nat.cast w : ℝ) - (1125899906842624 : ℝ)) * (Numerics.ulp c)) - x)|) ≤ ((Nat.cast (Nat.elo c) : ℝ) * (Numerics.ulp c))) then (0 : ℕ) else (Numerics.fail (180 : ℕ))) + (if (w ≤ (2251799813685248 : ℕ)) then (0 : ℕ) else (Numerics.fail (179 : ℕ))))) := by same
structure Close (w : ℕ) (x : ℝ) (c : ℕ) : Prop where
  near : (((w = (1125899906842624 : ℕ)) ∧ (x = (0 : ℝ))) ∨ ((w ≤ (2251799813685248 : ℕ)) ∧ ((|((((Nat.cast w : ℝ) - (1125899906842624 : ℝ)) * (Numerics.ulp c)) - x)|) ≤ ((Nat.cast (Nat.elo c) : ℝ) * (Numerics.ulp c)))))
theorem Close.of {w : ℕ} {x : ℝ} {c : ℕ} : Chk (Close_ w x c) (Close w x c) := ⟨fun η =>
  have η := (((Chk.or (Chk.and Chk.atom Chk.atom)) : Chk (if ((w = (1125899906842624 : ℕ)) ∧ (x = (0 : ℝ))) then (0 : ℕ) else ((if ((|((((Nat.cast w : ℝ) - (1125899906842624 : ℝ)) * (Numerics.ulp c)) - x)|) ≤ ((Nat.cast (Nat.elo c) : ℝ) * (Numerics.ulp c))) then (0 : ℕ) else (Numerics.fail (180 : ℕ))) + (if (w ≤ (2251799813685248 : ℕ)) then (0 : ℕ) else (Numerics.fail (179 : ℕ))))) (((w = (1125899906842624 : ℕ)) ∧ (x = (0 : ℝ))) ∨ ((w ≤ (2251799813685248 : ℕ)) ∧ ((|((((Nat.cast w : ℝ) - (1125899906842624 : ℝ)) * (Numerics.ulp c)) - x)|) ≤ ((Nat.cast (Nat.elo c) : ℝ) * (Numerics.ulp c)))))).1 ((Close_.e w x c).symm.trans η))
  ⟨η⟩⟩
attribute [irreducible] Close_
abbrev Block_ (m : ℕ → ℕ) (c : ℕ) (y : ℕ) : ℕ := (((if (((∑ i ∈ Finset.range (Nat.per c), ((((m (((Nat.base c) + (y * (Nat.per c))) + i)) % (4503599627370496 : ℕ)) - (1125899906842624 : ℕ)) + ((1125899906842624 : ℕ) - ((m (((Nat.base c) + (y * (Nat.per c))) + i)) % (4503599627370496 : ℕ))))) + ((Nat.per c) * (Nat.elo c))) ≤ ((Nat.inn c) * (1125899906842624 : ℕ))) then (0 : ℕ) else (Numerics.fail (182 : ℕ))) + (∑ i ∈ Finset.range (Nat.per c), (Numerics.Close_ ((m (((Nat.base c) + (y * (Nat.per c))) + i)) % (4503599627370496 : ℕ)) (Numerics.spec (Nat.src c) (Nat.tm c) (y / (Nat.c1 c)) (y % (Nat.c1 c)) i) c))) + ((Numerics.Sparse_ m ((Nat.base c) + (y * (Nat.per c))) (Nat.per c) (Numerics.lst c y)) + (if ((m (Numerics.lst c y)) < (Nat.per (c + (1 : ℕ)))) then (0 : ℕ) else (Numerics.fail (181 : ℕ)))))
theorem Block_.e (m : ℕ → ℕ) (c : ℕ) (y : ℕ) : Block_ m c y = (((if (((∑ i ∈ Finset.range (Nat.per c), ((((m (((Nat.base c) + (y * (Nat.per c))) + i)) % (4503599627370496 : ℕ)) - (1125899906842624 : ℕ)) + ((1125899906842624 : ℕ) - ((m (((Nat.base c) + (y * (Nat.per c))) + i)) % (4503599627370496 : ℕ))))) + ((Nat.per c) * (Nat.elo c))) ≤ ((Nat.inn c) * (1125899906842624 : ℕ))) then (0 : ℕ) else (Numerics.fail (182 : ℕ))) + (∑ i ∈ Finset.range (Nat.per c), (Numerics.Close_ ((m (((Nat.base c) + (y * (Nat.per c))) + i)) % (4503599627370496 : ℕ)) (Numerics.spec (Nat.src c) (Nat.tm c) (y / (Nat.c1 c)) (y % (Nat.c1 c)) i) c))) + ((Numerics.Sparse_ m ((Nat.base c) + (y * (Nat.per c))) (Nat.per c) (Numerics.lst c y)) + (if ((m (Numerics.lst c y)) < (Nat.per (c + (1 : ℕ)))) then (0 : ℕ) else (Numerics.fail (181 : ℕ))))) := by same
structure Block (m : ℕ → ℕ) (c : ℕ) (y : ℕ) : Prop where
  sparse : (((m (Numerics.lst c y)) < (Nat.per (c + (1 : ℕ)))) ∧ (Numerics.Sparse m ((Nat.base c) + (y * (Nat.per c))) (Nat.per c) (Numerics.lst c y)))
  close : (∀ i : ℕ, i < (Nat.per c) → (Numerics.Close ((m (((Nat.base c) + (y * (Nat.per c))) + i)) % (4503599627370496 : ℕ)) (Numerics.spec (Nat.src c) (Nat.tm c) (y / (Nat.c1 c)) (y % (Nat.c1 c)) i) c))
  ell : (((∑ i ∈ Finset.range (Nat.per c), ((((m (((Nat.base c) + (y * (Nat.per c))) + i)) % (4503599627370496 : ℕ)) - (1125899906842624 : ℕ)) + ((1125899906842624 : ℕ) - ((m (((Nat.base c) + (y * (Nat.per c))) + i)) % (4503599627370496 : ℕ))))) + ((Nat.per c) * (Nat.elo c))) ≤ ((Nat.inn c) * (1125899906842624 : ℕ)))
theorem Block.of {m : ℕ → ℕ} {c : ℕ} {y : ℕ} : Chk (Block_ m c y) (Block m c y) := ⟨fun η =>
  have η := (((Chk.and (Chk.and Chk.atom Sparse.of) (Chk.and (Chk.all fun _ => Close.of) Chk.atom)) : Chk (((if (((∑ i ∈ Finset.range (Nat.per c), ((((m (((Nat.base c) + (y * (Nat.per c))) + i)) % (4503599627370496 : ℕ)) - (1125899906842624 : ℕ)) + ((1125899906842624 : ℕ) - ((m (((Nat.base c) + (y * (Nat.per c))) + i)) % (4503599627370496 : ℕ))))) + ((Nat.per c) * (Nat.elo c))) ≤ ((Nat.inn c) * (1125899906842624 : ℕ))) then (0 : ℕ) else (Numerics.fail (182 : ℕ))) + (∑ i ∈ Finset.range (Nat.per c), (Numerics.Close_ ((m (((Nat.base c) + (y * (Nat.per c))) + i)) % (4503599627370496 : ℕ)) (Numerics.spec (Nat.src c) (Nat.tm c) (y / (Nat.c1 c)) (y % (Nat.c1 c)) i) c))) + ((Numerics.Sparse_ m ((Nat.base c) + (y * (Nat.per c))) (Nat.per c) (Numerics.lst c y)) + (if ((m (Numerics.lst c y)) < (Nat.per (c + (1 : ℕ)))) then (0 : ℕ) else (Numerics.fail (181 : ℕ))))) ((((m (Numerics.lst c y)) < (Nat.per (c + (1 : ℕ)))) ∧ (Numerics.Sparse m ((Nat.base c) + (y * (Nat.per c))) (Nat.per c) (Numerics.lst c y))) ∧ ((∀ i : ℕ, i < (Nat.per c) → (Numerics.Close ((m (((Nat.base c) + (y * (Nat.per c))) + i)) % (4503599627370496 : ℕ)) (Numerics.spec (Nat.src c) (Nat.tm c) (y / (Nat.c1 c)) (y % (Nat.c1 c)) i) c)) ∧ (((∑ i ∈ Finset.range (Nat.per c), ((((m (((Nat.base c) + (y * (Nat.per c))) + i)) % (4503599627370496 : ℕ)) - (1125899906842624 : ℕ)) + ((1125899906842624 : ℕ) - ((m (((Nat.base c) + (y * (Nat.per c))) + i)) % (4503599627370496 : ℕ))))) + ((Nat.per c) * (Nat.elo c))) ≤ ((Nat.inn c) * (1125899906842624 : ℕ)))))).1 ((Block_.e m c y).symm.trans η))
  ⟨η.1, η.2.1, η.2.2⟩⟩
attribute [irreducible] Block_
abbrev Pass_ (m : ℕ → ℕ) (j : ℕ) (k : ℕ) (e : ℕ) (c : ℕ) (p : ℕ) (kd : ℕ) (D : ℕ) (N : ℕ) : ℕ := (((((((if (((Nat.inn k) * (((Nat.per c) * ((Nat.elo c) + (2 : ℕ))) + ((Nat.inn c) * e))) ≤ (Nat.elo k)) then (0 : ℕ) else (Numerics.fail (203 : ℕ))) + (if (((Nat.cast (Nat.inn k) : ℝ) * (Numerics.ulp k)) = (((1125899906842624 : ℝ) * (Numerics.ulp (Nat.src k))) * (Numerics.ulp c))) then (0 : ℕ) else (Numerics.fail (202 : ℕ)))) + (∑ i ∈ Finset.range (Nat.len k), ((if ((m ((Nat.base k) + i)) < (2251799813685248 : ℕ)) then (0 : ℕ) else (Numerics.fail (201 : ℕ))) + (if ((0 : ℕ) < (m ((Nat.base k) + i))) then (0 : ℕ) else (Numerics.fail (200 : ℕ)))))) + ((if ((Numerics.lst c (N * D)) ≤ (Nat.base k)) then (0 : ℕ) else (Numerics.fail (199 : ℕ))) + (if (((Nat.base (Nat.src k)) + ((Nat.cols (Nat.src k)) * (Nat.per (Nat.src k)))) ≤ (Nat.base k)) then (0 : ℕ) else (Numerics.fail (198 : ℕ))))) + (((((((if ((0 : ℕ) < (N * D)) then (0 : ℕ) else (Numerics.fail (197 : ℕ))) + (if ((Nat.cols c) = (N * D)) then (0 : ℕ) else (Numerics.fail (196 : ℕ)))) + (if ((Nat.c1 c) = D) then (0 : ℕ) else (Numerics.fail (195 : ℕ)))) + (if ((Nat.tm c) = kd) then (0 : ℕ) else (Numerics.fail (194 : ℕ)))) + (if ((Nat.src c) = p) then (0 : ℕ) else (Numerics.fail (193 : ℕ)))) + (if ((Nat.kind c) = (12 : ℕ)) then (0 : ℕ) else (Numerics.fail (192 : ℕ)))) + ((if (c < (Nat.arr0 (j + (1 : ℕ)))) then (0 : ℕ) else (Numerics.fail (191 : ℕ))) + (if ((Nat.arr0 j) ≤ c) then (0 : ℕ) else (Numerics.fail (190 : ℕ)))))) + (((((((if ((Nat.lc k) = (N * D)) then (0 : ℕ) else (Numerics.fail (189 : ℕ))) + (if ((Nat.ls k) = (Nat.per (c + (1 : ℕ)))) then (0 : ℕ) else (Numerics.fail (188 : ℕ)))) + (if ((Nat.lb k) = (Nat.base (c + (1 : ℕ)))) then (0 : ℕ) else (Numerics.fail (187 : ℕ)))) + (if ((Nat.sper k) = (Nat.per (Nat.src k))) then (0 : ℕ) else (Numerics.fail (186 : ℕ)))) + (if ((Nat.sb k) = (Nat.base (Nat.src k))) then (0 : ℕ) else (Numerics.fail (185 : ℕ)))) + (if ((Nat.len k) = ((Nat.cols k) * (Nat.per k))) then (0 : ℕ) else (Numerics.fail (184 : ℕ)))) + (if ((Nat.kind k) = (15 : ℕ)) then (0 : ℕ) else (Numerics.fail (183 : ℕ))))) + (Numerics.Here_ j k))
theorem Pass_.e (m : ℕ → ℕ) (j : ℕ) (k : ℕ) (e : ℕ) (c : ℕ) (p : ℕ) (kd : ℕ) (D : ℕ) (N : ℕ) : Pass_ m j k e c p kd D N = (((((((if (((Nat.inn k) * (((Nat.per c) * ((Nat.elo c) + (2 : ℕ))) + ((Nat.inn c) * e))) ≤ (Nat.elo k)) then (0 : ℕ) else (Numerics.fail (203 : ℕ))) + (if (((Nat.cast (Nat.inn k) : ℝ) * (Numerics.ulp k)) = (((1125899906842624 : ℝ) * (Numerics.ulp (Nat.src k))) * (Numerics.ulp c))) then (0 : ℕ) else (Numerics.fail (202 : ℕ)))) + (∑ i ∈ Finset.range (Nat.len k), ((if ((m ((Nat.base k) + i)) < (2251799813685248 : ℕ)) then (0 : ℕ) else (Numerics.fail (201 : ℕ))) + (if ((0 : ℕ) < (m ((Nat.base k) + i))) then (0 : ℕ) else (Numerics.fail (200 : ℕ)))))) + ((if ((Numerics.lst c (N * D)) ≤ (Nat.base k)) then (0 : ℕ) else (Numerics.fail (199 : ℕ))) + (if (((Nat.base (Nat.src k)) + ((Nat.cols (Nat.src k)) * (Nat.per (Nat.src k)))) ≤ (Nat.base k)) then (0 : ℕ) else (Numerics.fail (198 : ℕ))))) + (((((((if ((0 : ℕ) < (N * D)) then (0 : ℕ) else (Numerics.fail (197 : ℕ))) + (if ((Nat.cols c) = (N * D)) then (0 : ℕ) else (Numerics.fail (196 : ℕ)))) + (if ((Nat.c1 c) = D) then (0 : ℕ) else (Numerics.fail (195 : ℕ)))) + (if ((Nat.tm c) = kd) then (0 : ℕ) else (Numerics.fail (194 : ℕ)))) + (if ((Nat.src c) = p) then (0 : ℕ) else (Numerics.fail (193 : ℕ)))) + (if ((Nat.kind c) = (12 : ℕ)) then (0 : ℕ) else (Numerics.fail (192 : ℕ)))) + ((if (c < (Nat.arr0 (j + (1 : ℕ)))) then (0 : ℕ) else (Numerics.fail (191 : ℕ))) + (if ((Nat.arr0 j) ≤ c) then (0 : ℕ) else (Numerics.fail (190 : ℕ)))))) + (((((((if ((Nat.lc k) = (N * D)) then (0 : ℕ) else (Numerics.fail (189 : ℕ))) + (if ((Nat.ls k) = (Nat.per (c + (1 : ℕ)))) then (0 : ℕ) else (Numerics.fail (188 : ℕ)))) + (if ((Nat.lb k) = (Nat.base (c + (1 : ℕ)))) then (0 : ℕ) else (Numerics.fail (187 : ℕ)))) + (if ((Nat.sper k) = (Nat.per (Nat.src k))) then (0 : ℕ) else (Numerics.fail (186 : ℕ)))) + (if ((Nat.sb k) = (Nat.base (Nat.src k))) then (0 : ℕ) else (Numerics.fail (185 : ℕ)))) + (if ((Nat.len k) = ((Nat.cols k) * (Nat.per k))) then (0 : ℕ) else (Numerics.fail (184 : ℕ)))) + (if ((Nat.kind k) = (15 : ℕ)) then (0 : ℕ) else (Numerics.fail (183 : ℕ))))) + (Numerics.Here_ j k)) := by same
structure Pass (m : ℕ → ℕ) (j : ℕ) (k : ℕ) (e : ℕ) (c : ℕ) (p : ℕ) (kd : ℕ) (D : ℕ) (N : ℕ) : Prop where
  here : (Numerics.Here j k)
  eq : (((Nat.kind k) = (15 : ℕ)) ∧ (((Nat.len k) = ((Nat.cols k) * (Nat.per k))) ∧ (((Nat.sb k) = (Nat.base (Nat.src k))) ∧ (((Nat.sper k) = (Nat.per (Nat.src k))) ∧ (((Nat.lb k) = (Nat.base (c + (1 : ℕ)))) ∧ (((Nat.ls k) = (Nat.per (c + (1 : ℕ)))) ∧ ((Nat.lc k) = (N * D))))))))
  block : ((((Nat.arr0 j) ≤ c) ∧ (c < (Nat.arr0 (j + (1 : ℕ))))) ∧ (((Nat.kind c) = (12 : ℕ)) ∧ (((Nat.src c) = p) ∧ (((Nat.tm c) = kd) ∧ (((Nat.c1 c) = D) ∧ (((Nat.cols c) = (N * D)) ∧ ((0 : ℕ) < (N * D))))))))
  before : ((((Nat.base (Nat.src k)) + ((Nat.cols (Nat.src k)) * (Nat.per (Nat.src k)))) ≤ (Nat.base k)) ∧ ((Numerics.lst c (N * D)) ≤ (Nat.base k)))
  range : (∀ i : ℕ, i < (Nat.len k) → (((0 : ℕ) < (m ((Nat.base k) + i))) ∧ ((m ((Nat.base k) + i)) < (2251799813685248 : ℕ))))
  scale : ((((Nat.cast (Nat.inn k) : ℝ) * (Numerics.ulp k)) = (((1125899906842624 : ℝ) * (Numerics.ulp (Nat.src k))) * (Numerics.ulp c))) ∧ (((Nat.inn k) * (((Nat.per c) * ((Nat.elo c) + (2 : ℕ))) + ((Nat.inn c) * e))) ≤ (Nat.elo k)))
theorem Pass.of {m : ℕ → ℕ} {j : ℕ} {k : ℕ} {e : ℕ} {c : ℕ} {p : ℕ} {kd : ℕ} {D : ℕ} {N : ℕ} : Chk (Pass_ m j k e c p kd D N) (Pass m j k e c p kd D N) := ⟨fun η =>
  have η := (((Chk.and Here.of (Chk.and (Chk.and Chk.atom (Chk.and Chk.atom (Chk.and Chk.atom (Chk.and Chk.atom (Chk.and Chk.atom (Chk.and Chk.atom Chk.atom)))))) (Chk.and (Chk.and (Chk.and Chk.atom Chk.atom) (Chk.and Chk.atom (Chk.and Chk.atom (Chk.and Chk.atom (Chk.and Chk.atom (Chk.and Chk.atom Chk.atom)))))) (Chk.and (Chk.and Chk.atom Chk.atom) (Chk.and (Chk.all fun _ => (Chk.and Chk.atom Chk.atom)) (Chk.and Chk.atom Chk.atom)))))) : Chk (((((((if (((Nat.inn k) * (((Nat.per c) * ((Nat.elo c) + (2 : ℕ))) + ((Nat.inn c) * e))) ≤ (Nat.elo k)) then (0 : ℕ) else (Numerics.fail (203 : ℕ))) + (if … (2925 more characters)
  ⟨η.1, η.2.1, η.2.2.1, η.2.2.2.1, η.2.2.2.2.1, η.2.2.2.2.2⟩⟩
attribute [irreducible] Pass_
theorem Inflated_.e (k : ℕ) (s : ℕ) : Inflated_ k s = ((if ((s = (0 : ℕ)) ∧ (((1125899906842624 : ℕ) + ((Nat.c1 k) * (Nat.elo k))) ≤ (Nat.ehi k))) then (0 : ℕ) else ((if (((Nat.ehi k) + ((Nat.c1 k) * (Nat.elo k))) ≤ (1125899906842624 : ℕ)) then (0 : ℕ) else (Numerics.fail (207 : ℕ))) + (if (s ≠ (0 : ℕ)) then (0 : ℕ) else (Numerics.fail (206 : ℕ))))) + ((if ((Nat.c1 k) ≤ (1024 : ℕ)) then (0 : ℕ) else (Numerics.fail (205 : ℕ))) + (if ((Nat.per k) = (((Nat.c1 k) * ((Nat.c1 k) + (1 : ℕ))) / (2 : ℕ))) then (0 : ℕ) else (Numerics.fail (204 : ℕ))))) := by same
structure Inflated (k : ℕ) (s : ℕ) : Prop where
  per : (((Nat.per k) = (((Nat.c1 k) * ((Nat.c1 k) + (1 : ℕ))) / (2 : ℕ))) ∧ ((Nat.c1 k) ≤ (1024 : ℕ)))
  diag : (((s = (0 : ℕ)) ∧ (((1125899906842624 : ℕ) + ((Nat.c1 k) * (Nat.elo k))) ≤ (Nat.ehi k))) ∨ ((s ≠ (0 : ℕ)) ∧ (((Nat.ehi k) + ((Nat.c1 k) * (Nat.elo k))) ≤ (1125899906842624 : ℕ))))
theorem Inflated.of {k : ℕ} {s : ℕ} : Chk (Inflated_ k s) (Inflated k s) := ⟨fun η =>
  have η := (((Chk.and (Chk.and Chk.atom Chk.atom) (Chk.or (Chk.and Chk.atom Chk.atom))) : Chk ((if ((s = (0 : ℕ)) ∧ (((1125899906842624 : ℕ) + ((Nat.c1 k) * (Nat.elo k))) ≤ (Nat.ehi k))) then (0 : ℕ) else ((if (((Nat.ehi k) + ((Nat.c1 k) * (Nat.elo k))) ≤ (1125899906842624 : ℕ)) then (0 : ℕ) else (Numerics.fail (207 : ℕ))) + (if (s ≠ (0 : ℕ)) then (0 : ℕ) else (Numerics.fail (206 : ℕ))))) + ((if ((Nat.c1 k) ≤ (1024 : ℕ)) then (0 : ℕ) else (Numerics.fail (205 : ℕ))) + (if ((Nat.per k) = (((Nat.c1 k) * ((Nat.c1 k) + (1 : ℕ))) / (2 : ℕ))) then (0 : ℕ) else (Numerics.fail (204 : ℕ))))) ((((Nat.per k) = (((Nat.c1 k) * ((Nat.c1 k) + (1 : ℕ))) / (2 : ℕ))) ∧ ((Nat.c1 k) ≤ (1024 : ℕ))) ∧ (((s = (0 : ℕ)) ∧ (((1125899906842624 : ℕ) + ((Nat.c1 k) * (Nat.elo k))) ≤ (Nat.ehi k))) ∨ ((s ≠ (0 : ℕ)) ∧ (((Nat.ehi k) + ((Nat.c1 k) * (Nat.elo k))) ≤ (1125899906842624 : ℕ)))))).1 ((Inflated_.e k s).symm.trans η))
  ⟨η.1, η.2⟩⟩
attribute [irreducible] Inflated_
abbrev Mixed_ (m : ℕ → ℕ) (j : ℕ) (k : ℕ) (r : ℕ) (kd : ℕ) (N : ℕ) : ℕ := (((∑ b ∈ Finset.range (N - (Nat.cols k)), (∑ i ∈ Finset.range (Nat.cols (Nat.src k)), (if ((Numerics.spec r kd (0 : ℕ) ((Nat.cols k) + b) i) = (0 : ℝ)) then (0 : ℕ) else (Numerics.fail (212 : ℕ))))) + ((((if ((Nat.cols (Nat.src k)) ≤ N) then (0 : ℕ) else (Numerics.fail (211 : ℕ))) + (if ((Nat.per (Nat.op k)) = (Nat.cols (Nat.src k))) then (0 : ℕ) else (Numerics.fail (210 : ℕ)))) + (if ((Nat.c1 k) = (Nat.c1 (Nat.src k))) then (0 : ℕ) else (Numerics.fail (209 : ℕ)))) + (if ((Nat.tm k) = (0 : ℕ)) then (0 : ℕ) else (Numerics.fail (208 : ℕ))))) + ((Numerics.Inflated_ k (Nat.lower r)) + (Numerics.Pass_ m j k (0 : ℕ) (Nat.op k) r kd (Nat.cols k) (1 : ℕ))))
theorem Mixed_.e (m : ℕ → ℕ) (j : ℕ) (k : ℕ) (r : ℕ) (kd : ℕ) (N : ℕ) : Mixed_ m j k r kd N = (((∑ b ∈ Finset.range (N - (Nat.cols k)), (∑ i ∈ Finset.range (Nat.cols (Nat.src k)), (if ((Numerics.spec r kd (0 : ℕ) ((Nat.cols k) + b) i) = (0 : ℝ)) then (0 : ℕ) else (Numerics.fail (212 : ℕ))))) + ((((if ((Nat.cols (Nat.src k)) ≤ N) then (0 : ℕ) else (Numerics.fail (211 : ℕ))) + (if ((Nat.per (Nat.op k)) = (Nat.cols (Nat.src k))) then (0 : ℕ) else (Numerics.fail (210 : ℕ)))) + (if ((Nat.c1 k) = (Nat.c1 (Nat.src k))) then (0 : ℕ) else (Numerics.fail (209 : ℕ)))) + (if ((Nat.tm k) = (0 : ℕ)) then (0 : ℕ) else (Numerics.fail (208 : ℕ))))) + ((Numerics.Inflated_ k (Nat.lower r)) + (Numerics.Pass_ m j k (0 : ℕ) (Nat.op k) r kd (Nat.cols k) (1 : ℕ)))) := by same
structure Mixed (m : ℕ → ℕ) (j : ℕ) (k : ℕ) (r : ℕ) (kd : ℕ) (N : ℕ) : Prop where
  ok : ((Numerics.Pass m j k (0 : ℕ) (Nat.op k) r kd (Nat.cols k) (1 : ℕ)) ∧ (Numerics.Inflated k (Nat.lower r)))
  eq : (((Nat.tm k) = (0 : ℕ)) ∧ (((Nat.c1 k) = (Nat.c1 (Nat.src k))) ∧ (((Nat.per (Nat.op k)) = (Nat.cols (Nat.src k))) ∧ ((Nat.cols (Nat.src k)) ≤ N))))
  zero : (∀ b : ℕ, b < (N - (Nat.cols k)) → (∀ i : ℕ, i < (Nat.cols (Nat.src k)) → ((Numerics.spec r kd (0 : ℕ) ((Nat.cols k) + b) i) = (0 : ℝ))))
theorem Mixed.of {m : ℕ → ℕ} {j : ℕ} {k : ℕ} {r : ℕ} {kd : ℕ} {N : ℕ} : Chk (Mixed_ m j k r kd N) (Mixed m j k r kd N) := ⟨fun η =>
  have η := (((Chk.and (Chk.and Pass.of Inflated.of) (Chk.and (Chk.and Chk.atom (Chk.and Chk.atom (Chk.and Chk.atom Chk.atom))) (Chk.all fun _ => (Chk.all fun _ => Chk.atom)))) : Chk (((∑ b ∈ Finset.range (N - (Nat.cols k)), (∑ i ∈ Finset.range (Nat.cols (Nat.src k)), (if ((Numerics.spec r kd (0 : ℕ) ((Nat.cols k) + b) i) = (0 : ℝ)) then (0 : ℕ) else (Numerics.fail (212 : ℕ))))) + ((((if ((Nat.cols (Nat.src k)) ≤ N) then (0 : ℕ) else (Numerics.fail (211 : ℕ))) + (if ((Nat.per (Nat.op k)) = (Nat.cols (Nat.src k))) then (0 : ℕ) else (Numerics.fail (210 : ℕ)))) + (if ((Nat.c1 k) = (Nat.c1 (Nat.src k))) then (0 : ℕ) else (Numerics.fail (209 : ℕ)))) + (if ((Nat.tm k) = (0 : ℕ)) then (0 : ℕ) else (Numerics.fail (208 : ℕ))))) + ((Numerics.Inflated_ k (Nat.lower r)) + (Numerics.Pass_ m j k (0 : ℕ) (Nat.op k) r kd (Nat.cols k) (1 : ℕ)))) (((Numerics.Pass m j k (0 : ℕ) (Nat.op k) r kd (Nat.cols k) (1 : ℕ)) ∧ (Numerics.Inflated k (Nat.lower r))) ∧ ((((Nat.tm k) = (0 : ℕ)) ∧ (((Nat.c1 k) = (Nat.c1 (Nat.src k))) ∧ (((Nat.per (Nat.op k)) = (Nat.cols (Nat.src k))) ∧ ((Nat.cols (Nat.src k)) ≤ N)))) ∧ (∀ b : ℕ, b < (N - (Nat.cols k)) → (∀ i : ℕ, i < (Nat.cols (Nat.src k)) → ((Numerics.spec r kd (0 : ℕ) ((Nat.cols k) + b) i) = (0 : ℝ))))))).1 ((Mixed_.e m j k r kd N).symm.trans η))
  ⟨η.1, η.2.1, η.2.2⟩⟩
attribute [irreducible] Mixed_
abbrev Full_ (m : ℕ → ℕ) (j : ℕ) (k : ℕ) (p : ℕ) (kd : ℕ) (N : ℕ) : ℕ := (((((if ((Nat.cols (Nat.src k)) = ((Nat.cols k) * (Numerics.dim p))) then (0 : ℕ) else (Numerics.fail (216 : ℕ))) + (if ((Nat.per (Nat.op k)) = (Nat.per (Nat.src k))) then (0 : ℕ) else (Numerics.fail (215 : ℕ)))) + (if ((Nat.c1 k) = (Numerics.dim p)) then (0 : ℕ) else (Numerics.fail (214 : ℕ)))) + (if ((Nat.tm k) = (2 : ℕ)) then (0 : ℕ) else (Numerics.fail (213 : ℕ)))) + ((Numerics.Inflated_ k (Nat.lower (Nat.root p))) + (Numerics.Pass_ m j k (Nat.elo (Nat.src k)) (Nat.op k) p kd (Numerics.dim p) N)))
theorem Full_.e (m : ℕ → ℕ) (j : ℕ) (k : ℕ) (p : ℕ) (kd : ℕ) (N : ℕ) : Full_ m j k p kd N = (((((if ((Nat.cols (Nat.src k)) = ((Nat.cols k) * (Numerics.dim p))) then (0 : ℕ) else (Numerics.fail (216 : ℕ))) + (if ((Nat.per (Nat.op k)) = (Nat.per (Nat.src k))) then (0 : ℕ) else (Numerics.fail (215 : ℕ)))) + (if ((Nat.c1 k) = (Numerics.dim p)) then (0 : ℕ) else (Numerics.fail (214 : ℕ)))) + (if ((Nat.tm k) = (2 : ℕ)) then (0 : ℕ) else (Numerics.fail (213 : ℕ)))) + ((Numerics.Inflated_ k (Nat.lower (Nat.root p))) + (Numerics.Pass_ m j k (Nat.elo (Nat.src k)) (Nat.op k) p kd (Numerics.dim p) N))) := by same
structure Full (m : ℕ → ℕ) (j : ℕ) (k : ℕ) (p : ℕ) (kd : ℕ) (N : ℕ) : Prop where
  ok : ((Numerics.Pass m j k (Nat.elo (Nat.src k)) (Nat.op k) p kd (Numerics.dim p) N) ∧ (Numerics.Inflated k (Nat.lower (Nat.root p))))
  eq : (((Nat.tm k) = (2 : ℕ)) ∧ (((Nat.c1 k) = (Numerics.dim p)) ∧ (((Nat.per (Nat.op k)) = (Nat.per (Nat.src k))) ∧ ((Nat.cols (Nat.src k)) = ((Nat.cols k) * (Numerics.dim p))))))
theorem Full.of {m : ℕ → ℕ} {j : ℕ} {k : ℕ} {p : ℕ} {kd : ℕ} {N : ℕ} : Chk (Full_ m j k p kd N) (Full m j k p kd N) := ⟨fun η =>
  have η := (((Chk.and (Chk.and Pass.of Inflated.of) (Chk.and Chk.atom (Chk.and Chk.atom (Chk.and Chk.atom Chk.atom)))) : Chk (((((if ((Nat.cols (Nat.src k)) = ((Nat.cols k) * (Numerics.dim p))) then (0 : ℕ) else (Numerics.fail (216 : ℕ))) + (if ((Nat.per (Nat.op k)) = (Nat.per (Nat.src k))) then (0 : ℕ) else (Numerics.fail (215 : ℕ)))) + (if ((Nat.c1 k) = (Numerics.dim p)) then (0 : ℕ) else (Numerics.fail (214 : ℕ)))) + (if ((Nat.tm k) = (2 : ℕ)) then (0 : ℕ) else (Numerics.fail (213 : ℕ)))) + ((Numerics.Inflated_ k (Nat.lower (Nat.root p))) + (Numerics.Pass_ m j k (Nat.elo (Nat.src k)) (Nat.op k) p kd (Numerics.dim p) N))) (((Numerics.Pass m j k (Nat.elo (Nat.src k)) (Nat.op k) p kd (Numerics.dim p) N) ∧ (Numerics.Inflated k (Nat.lower (Nat.root p)))) ∧ (((Nat.tm k) = (2 : ℕ)) ∧ (((Nat.c1 k) = (Numerics.dim p)) ∧ (((Nat.per (Nat.op k)) = (Nat.per (Nat.src k))) ∧ ((Nat.cols (Nat.src k)) = ((Nat.cols k) * (Numerics.dim p)))))))).1 ((Full_.e m j k p kd N).symm.trans η))
  ⟨η.1, η.2⟩⟩
attribute [irreducible] Full_
abbrev Pulled_ (m : ℕ → ℕ) (j : ℕ) (k : ℕ) (p : ℕ) (N : ℕ) : ℕ := (((((if ((Nat.cols (Nat.src (Nat.src k))) = (Nat.cols k)) then (0 : ℕ) else (Numerics.fail (220 : ℕ))) + (if ((Nat.per (Nat.src k)) = (Nat.c1 (Nat.src (Nat.src k)))) then (0 : ℕ) else (Numerics.fail (219 : ℕ)))) + (if ((Nat.c1 (Nat.src k)) = (Numerics.dim p)) then (0 : ℕ) else (Numerics.fail (218 : ℕ)))) + (if ((Nat.tm (Nat.src k)) = (1 : ℕ)) then (0 : ℕ) else (Numerics.fail (217 : ℕ)))) + ((Numerics.Pass_ m j (Nat.src k) (0 : ℕ) (Nat.op k) p (2 : ℕ) (Numerics.dim p) N) + (Numerics.Full_ m j k p (2 : ℕ) N)))
theorem Pulled_.e (m : ℕ → ℕ) (j : ℕ) (k : ℕ) (p : ℕ) (N : ℕ) : Pulled_ m j k p N = (((((if ((Nat.cols (Nat.src (Nat.src k))) = (Nat.cols k)) then (0 : ℕ) else (Numerics.fail (220 : ℕ))) + (if ((Nat.per (Nat.src k)) = (Nat.c1 (Nat.src (Nat.src k)))) then (0 : ℕ) else (Numerics.fail (219 : ℕ)))) + (if ((Nat.c1 (Nat.src k)) = (Numerics.dim p)) then (0 : ℕ) else (Numerics.fail (218 : ℕ)))) + (if ((Nat.tm (Nat.src k)) = (1 : ℕ)) then (0 : ℕ) else (Numerics.fail (217 : ℕ)))) + ((Numerics.Pass_ m j (Nat.src k) (0 : ℕ) (Nat.op k) p (2 : ℕ) (Numerics.dim p) N) + (Numerics.Full_ m j k p (2 : ℕ) N))) := by same
structure Pulled (m : ℕ → ℕ) (j : ℕ) (k : ℕ) (p : ℕ) (N : ℕ) : Prop where
  ok : ((Numerics.Full m j k p (2 : ℕ) N) ∧ (Numerics.Pass m j (Nat.src k) (0 : ℕ) (Nat.op k) p (2 : ℕ) (Numerics.dim p) N))
  eq : (((Nat.tm (Nat.src k)) = (1 : ℕ)) ∧ (((Nat.c1 (Nat.src k)) = (Numerics.dim p)) ∧ (((Nat.per (Nat.src k)) = (Nat.c1 (Nat.src (Nat.src k)))) ∧ ((Nat.cols (Nat.src (Nat.src k))) = (Nat.cols k)))))
theorem Pulled.of {m : ℕ → ℕ} {j : ℕ} {k : ℕ} {p : ℕ} {N : ℕ} : Chk (Pulled_ m j k p N) (Pulled m j k p N) := ⟨fun η =>
  have η := (((Chk.and (Chk.and Full.of Pass.of) (Chk.and Chk.atom (Chk.and Chk.atom (Chk.and Chk.atom Chk.atom)))) : Chk (((((if ((Nat.cols (Nat.src (Nat.src k))) = (Nat.cols k)) then (0 : ℕ) else (Numerics.fail (220 : ℕ))) + (if ((Nat.per (Nat.src k)) = (Nat.c1 (Nat.src (Nat.src k)))) then (0 : ℕ) else (Numerics.fail (219 : ℕ)))) + (if ((Nat.c1 (Nat.src k)) = (Numerics.dim p)) then (0 : ℕ) else (Numerics.fail (218 : ℕ)))) + (if ((Nat.tm (Nat.src k)) = (1 : ℕ)) then (0 : ℕ) else (Numerics.fail (217 : ℕ)))) + ((Numerics.Pass_ m j (Nat.src k) (0 : ℕ) (Nat.op k) p (2 : ℕ) (Numerics.dim p) N) + (Numerics.Full_ m j k p (2 : ℕ) N))) (((Numerics.Full m j k p (2 : ℕ) N) ∧ (Numerics.Pass m j (Nat.src k) (0 : ℕ) (Nat.op k) p (2 : ℕ) (Numerics.dim p) N)) ∧ (((Nat.tm (Nat.src k)) = (1 : ℕ)) ∧ (((Nat.c1 (Nat.src k)) = (Numerics.dim p)) ∧ (((Nat.per (Nat.src k)) = (Nat.c1 (Nat.src (Nat.src k)))) ∧ ((Nat.cols (Nat.src (Nat.src k))) = (Nat.cols k))))))).1 ((Pulled_.e m j k p N).symm.trans η))
  ⟨η.1, η.2⟩⟩
attribute [irreducible] Pulled_
theorem triple.e (c : ℕ) : triple c = (Numerics.cat (Numerics.one (Numerics.TR ((3 : ℕ) * c) (0 : ℕ))) (Numerics.cat (Numerics.one (Numerics.TR (((3 : ℕ) * c) + (1 : ℕ)) (0 : ℕ))) (Numerics.one (Numerics.TR (((3 : ℕ) * c) + (2 : ℕ)) (0 : ℕ))))) := by same
attribute [irreducible] triple
abbrev Begin_ (m : ℕ → ℕ) (j : ℕ) (t : ℕ) (r : ℕ) : ℕ := ((((if ((Nat.gn r) = (0 : ℕ)) then (0 : ℕ) else (if (((Nat.gf t) = (0 : ℕ)) ∧ ((Nat.d1 r) = (0 : ℕ))) then (0 : ℕ) else (((∑ i ∈ Finset.range (6 : ℕ), (Numerics.Emits_ (Numerics.TR (((6 : ℕ) * r) + i) (0 : ℕ)) (1 : ℕ))) + ((if ((Numerics.cat (Numerics.triple ((2 : ℕ) * r)) (Numerics.triple (((2 : ℕ) * r) + (1 : ℕ)))) ≠ (0 : ℕ)) then (0 : ℕ) else (Numerics.fail (237 : ℕ))) + (if ((Nat.gf t) = (Numerics.cat (Numerics.triple ((2 : ℕ) * r)) (Numerics.triple (((2 : ℕ) * r) + (1 : ℕ))))) then (0 : ℕ) else (Numerics.fail (236 : ℕ))))) + (if ((Nat.gn r) = (4 : ℕ)) then (0 : ℕ) else (Numerics.fail (235 : ℕ)))))) + (if ((Nat.gn r) = (0 : ℕ)) then (0 : ℕ) else ((((((if ((Nat.lower r) = (0 : ℕ)) then (0 : ℕ) else (Numerics.fail (234 : ℕ))) + (if ((Nat.gd r) = (0 : ℕ)) then (0 : ℕ) else (Numerics.fail (233 : ℕ)))) + (if ((Nat.gn r) ≤ (4 : ℕ)) then (0 : ℕ) else (Numerics.fail (232 : ℕ)))) + (if ((Nat.per (Nat.op (Nat.gq t))) = (((6 : ℕ) ^ (Nat.gn r)) / (3 : ℕ))) then (0 : ℕ) else (Numerics.fail (231 : ℕ)))) + (if ((Nat.cols (Nat.gq t)) = (144 : ℕ)) then (0 : ℕ) else (Numerics.fail (230 : ℕ)))) + (if ((Nat.gy t) = (0 : ℕ)) then (0 : ℕ) else (Numerics.fail (229 : ℕ)))))) + (if ((Nat.gn r) = (0 : ℕ)) then (((((if ((Nat.gm t) = (Nat.gq t)) then (0 : ℕ) else (Numerics.fail (228 : ℕ))) + (if (((Nat.e1 r) + (Nat.d1 r)) ≤ ((Nat.d2 r) + (1 : ℕ))) then (0 : ℕ) else (Numerics.fail (227 : ℕ)))) + (if ((Nat.per (Nat.op (Nat.gq t))) = (Nat.e1 r)) then (0 : ℕ) else (Numerics.fail (226 : ℕ)))) + (if ((Nat.cols (Nat.gq t)) = (8 : ℕ)) then (0 : ℕ) else (Numerics.fail (225 : ℕ)))) + ((if ((Numerics.nil) ≠ (0 : ℕ)) then (0 : ℕ) else (Numerics.fail (224 : ℕ))) + (if ((Nat.gf t) = (Numerics.nil)) then (0 : ℕ) else (Numerics.fail (223 : ℕ))))) else (0 : ℕ))) + (((if ((Nat.root r) = r) then (0 : ℕ) else (Numerics.fail (222 : ℕ))) + (if ((Nat.src (Nat.gq t)) = (Nat.op (Nat.gq t))) then (0 : ℕ) else (Numerics.fail (221 : ℕ)))) + (Numerics.Full_ m j (Nat.gq t) r (min (Nat.gn r) (1 : ℕ)) (Nat.cols (Nat.gq t)))))
theorem Begin_.e (m : ℕ → ℕ) (j : ℕ) (t : ℕ) (r : ℕ) : Begin_ m j t r = ((((if ((Nat.gn r) = (0 : ℕ)) then (0 : ℕ) else (if (((Nat.gf t) = (0 : ℕ)) ∧ ((Nat.d1 r) = (0 : ℕ))) then (0 : ℕ) else (((∑ i ∈ Finset.range (6 : ℕ), (Numerics.Emits_ (Numerics.TR (((6 : ℕ) * r) + i) (0 : ℕ)) (1 : ℕ))) + ((if ((Numerics.cat (Numerics.triple ((2 : ℕ) * r)) (Numerics.triple (((2 : ℕ) * r) + (1 : ℕ)))) ≠ (0 : ℕ)) then (0 : ℕ) else (Numerics.fail (237 : ℕ))) + (if ((Nat.gf t) = (Numerics.cat (Numerics.triple ((2 : ℕ) * r)) (Numerics.triple (((2 : ℕ) * r) + (1 : ℕ))))) then (0 : ℕ) else (Numerics.fail (236 : ℕ))))) + (if ((Nat.gn r) = (4 : ℕ)) then (0 : ℕ) else (Numerics.fail (235 : ℕ)))))) + (if ((Nat.gn r) = (0 : ℕ)) then (0 : ℕ) else ((((((if ((Nat.lower r) = (0 : ℕ)) then (0 : ℕ) else (Numerics.fail (234 : ℕ))) + (if ((Nat.gd r) = (0 : ℕ)) then (0 : ℕ) else (Numerics.fail (233 : ℕ)))) + (if ((Nat.gn r) ≤ (4 : ℕ)) then (0 : ℕ) else (Numerics.fail (232 : ℕ)))) + (if ((Nat.per (Nat.op (Nat.gq t))) = (((6 : ℕ) ^ (Nat.gn r)) / (3 : ℕ))) then (0 : ℕ) else (Numerics.fail (231 : ℕ)))) + (if ((Nat.cols (Nat.gq t)) = (144 : ℕ)) then (0 : ℕ) else (Numerics.fail (230 : ℕ)))) + (if ((Nat.gy t) = (0 : ℕ)) then (0 : ℕ) else (Numerics.fail (229 : ℕ)))))) + (if ((Nat.gn r) = (0 : ℕ)) then (((((if ((Nat.gm t) = (Nat.gq t)) then (0 : ℕ) else (Numerics.fail (228 : ℕ))) + (if (((Nat.e1 r) + (Nat.d1 r)) ≤ ((Nat.d2 r) + (1 : ℕ))) then (0 : ℕ) else (Numerics.fail (227 : ℕ)))) + (if ((Nat.per (Nat.op (Nat.gq t))) = (Nat.e1 r)) then (0 : ℕ) else (Numerics.fail (226 : ℕ)))) + (if ((Nat.cols (Nat.gq t)) = (8 : ℕ)) then (0 : ℕ) else (Numerics.fail (225 : ℕ)))) + ((if ((Numerics.nil) ≠ (0 : ℕ)) then (0 : ℕ) else (Numerics.fail (224 : ℕ))) + (if ((Nat.gf t) = (Numerics.nil)) then (0 : ℕ) else (Numerics.fail (223 : ℕ))))) else (0 : ℕ))) + (((if ((Nat.root r) = r) then (0 : ℕ) else (Numerics.fail (222 : ℕ))) + (if ((Nat.src (Nat.gq t)) = (Nat.op (Nat.gq t))) then (0 : ℕ) else (Numerics.fail (221 : ℕ)))) + (Numerics.Full_ m j (Nat.gq t) r (min (Nat.gn r) (1 : ℕ)) (Nat.cols (Nat.gq t))))) := by same
structure Begin (m : ℕ → ℕ) (j : ℕ) (t : ℕ) (r : ℕ) : Prop where
  ok : ((Numerics.Full m j (Nat.gq t) r (min (Nat.gn r) (1 : ℕ)) (Nat.cols (Nat.gq t))) ∧ (((Nat.src (Nat.gq t)) = (Nat.op (Nat.gq t))) ∧ ((Nat.root r) = r)))
  chain : (((Nat.gn r) = (0 : ℕ)) → ((((Nat.gf t) = (Numerics.nil)) ∧ ((Numerics.nil) ≠ (0 : ℕ))) ∧ (((Nat.cols (Nat.gq t)) = (8 : ℕ)) ∧ (((Nat.per (Nat.op (Nat.gq t))) = (Nat.e1 r)) ∧ ((((Nat.e1 r) + (Nat.d1 r)) ≤ ((Nat.d2 r) + (1 : ℕ))) ∧ ((Nat.gm t) = (Nat.gq t)))))))
  ring : (¬((Nat.gn r) = (0 : ℕ)) → (((Nat.gy t) = (0 : ℕ)) ∧ (((Nat.cols (Nat.gq t)) = (144 : ℕ)) ∧ (((Nat.per (Nat.op (Nat.gq t))) = (((6 : ℕ) ^ (Nat.gn r)) / (3 : ℕ))) ∧ (((Nat.gn r) ≤ (4 : ℕ)) ∧ (((Nat.gd r) = (0 : ℕ)) ∧ ((Nat.lower r) = (0 : ℕ))))))))
  cap : (¬((Nat.gn r) = (0 : ℕ)) → ((((Nat.gf t) = (0 : ℕ)) ∧ ((Nat.d1 r) = (0 : ℕ))) ∨ (((Nat.gn r) = (4 : ℕ)) ∧ ((((Nat.gf t) = (Numerics.cat (Numerics.triple ((2 : ℕ) * r)) (Numerics.triple (((2 : ℕ) * r) + (1 : ℕ))))) ∧ ((Numerics.cat (Numerics.triple ((2 : ℕ) * r)) (Numerics.triple (((2 : ℕ) * r) + (1 : ℕ)))) ≠ (0 : ℕ))) ∧ (∀ i : ℕ, i < (6 : ℕ) → (Numerics.Emits (Numerics.TR (((6 : ℕ) * r) + i) (0 : ℕ)) (1 : ℕ)))))))
theorem Begin.of {m : ℕ → ℕ} {j : ℕ} {t : ℕ} {r : ℕ} : Chk (Begin_ m j t r) (Begin m j t r) := …  -- left out, as it's much like another proof
attribute [irreducible] Begin_
abbrev Extend_ (m : ℕ → ℕ) (j : ℕ) (t : ℕ) (p : ℕ) (s : ℕ) (r : ℕ) : ℕ := ((((((if ((Nat.gn r) = (0 : ℕ)) then (0 : ℕ) else (if (((Nat.gf t) = (0 : ℕ)) ∧ ((Nat.d1 p) = (0 : ℕ))) then (0 : ℕ) else (((((if ((Nat.vI (Nat.oR p)) ≤ (Nat.e2 p)) then (0 : ℕ) else (Numerics.fail (255 : ℕ))) + (if ((Nat.vJ (Nat.oL p)) ≤ (Nat.e1 p)) then (0 : ℕ) else (Numerics.fail (254 : ℕ)))) + (Numerics.Emits_ (Nat.oR p) (1 : ℕ))) + (Numerics.Emits_ (Nat.oL p) (1 : ℕ))) + ((if ((Numerics.wrap (Numerics.one (Nat.oL p)) (Nat.gf s) (Numerics.one (Nat.oR p))) ≠ (0 : ℕ)) then (0 : ℕ) else (Numerics.fail (253 : ℕ))) + (if ((Nat.gf t) = (Numerics.wrap (Numerics.one (Nat.oL p)) (Nat.gf s) (Numerics.one (Nat.oR p)))) then (0 : ℕ) else (Numerics.fail (252 : ℕ))))))) + (if ((Nat.gn r) = (0 : ℕ)) then (0 : ℕ) else (if ((Nat.gy t) = ((Nat.gy s) + (1 : ℕ))) then (0 : ℕ) else (Numerics.fail (251 : ℕ))))) + (if ((Nat.gn r) = (0 : ℕ)) then (if (((Numerics.cout (Nat.oR p)) = (0 : ℕ)) ∧ ((Nat.gm t) = (Nat.gq t))) then (0 : ℕ) else (((Numerics.Mixed_ m j (Nat.gm t) r (3 : ℕ) (32 : ℕ)) + (if ((Nat.src (Nat.gm t)) = (Nat.gq t)) then (0 : ℕ) else (Numerics.fail (250 : ℕ)))) + (if ((Numerics.cout (Nat.oR p)) = (1 : ℕ)) then (0 : ℕ) else (Numerics.fail (249 : ℕ))))) else (0 : ℕ))) + (if ((Nat.gn r) = (0 : ℕ)) then (((((if ((if ((Nat.gd r) = (0 : ℕ)) then (Nat.vJ (Nat.oR p)) else (Nat.vI (Nat.oR p))) ≤ (Nat.d2 p)) then (0 : ℕ) else (Numerics.fail (248 : ℕ))) + (if ((Nat.d1 p) = (Nat.e1 p)) then (0 : ℕ) else (Numerics.fail (247 : ℕ)))) + (if ((Nat.oL p) = (0 : ℕ)) then (0 : ℕ) else (Numerics.fail (246 : ℕ)))) + (if ((Numerics.cin (Nat.oR p)) = (0 : ℕ)) then (0 : ℕ) else (Numerics.fail (245 : ℕ)))) + ((if ((Numerics.grow (Nat.gd r) (Nat.gf s) (Numerics.one (Nat.oR p))) ≠ (0 : ℕ)) then (0 : ℕ) else (Numerics.fail (244 : ℕ))) + (if ((Nat.gf t) = (Numerics.grow (Nat.gd r) (Nat.gf s) (Numerics.one (Nat.oR p)))) then (0 : ℕ) else (Numerics.fail (243 : ℕ))))) else (0 : ℕ))) + (Numerics.Pulled_ m j (Nat.gq t) p (if ((Nat.gn r) = (0 : ℕ)) then ((8 : ℕ) ^ (Numerics.cout (Nat.oR p))) else (144 : ℕ)))) + (((((if ((Nat.src (Nat.src (Nat.gq t))) = (Nat.gm s)) then (0 : ℕ) else (Numerics.fail (242 : ℕ))) + (if ((Nat.e2 p) = (Nat.d2 (Nat.par s))) then (0 : ℕ) else (Numerics.fail (241 : ℕ)))) + (if ((Nat.e1 p) = (Nat.d1 (Nat.par s))) then (0 : ℕ) else (Numerics.fail (240 : ℕ)))) + (if ((Nat.root (Nat.par s)) = r) then (0 : ℕ) else (Numerics.fail (239 : ℕ)))) + (if ((Nat.gj s) = j) then (0 : ℕ) else (Numerics.fail (238 : ℕ)))))
theorem Extend_.e (m : ℕ → ℕ) (j : ℕ) (t : ℕ) (p : ℕ) (s : ℕ) (r : ℕ) : Extend_ m j t p s r = ((((((if ((Nat.gn r) = (0 : ℕ)) then (0 : ℕ) else (if (((Nat.gf t) = (0 : ℕ)) ∧ ((Nat.d1 p) = (0 : ℕ))) then (0 : ℕ) else (((((if ((Nat.vI (Nat.oR p)) ≤ (Nat.e2 p)) then (0 : ℕ) else (Numerics.fail (255 : ℕ))) + (if ((Nat.vJ (Nat.oL p)) ≤ (Nat.e1 p)) then (0 : ℕ) else (Numerics.fail (254 : ℕ)))) + (Numerics.Emits_ (Nat.oR p) (1 : ℕ))) + (Numerics.Emits_ (Nat.oL p) (1 : ℕ))) + ((if ((Numerics.wrap (Numerics.one (Nat.oL p)) (Nat.gf s) (Numerics.one (Nat.oR p))) ≠ (0 : ℕ)) then (0 : ℕ) else (Numerics.fail (253 : ℕ))) + (if ((Nat.gf t) = (Numerics.wrap (Numerics.one (Nat.oL p)) (Nat.gf s) (Numerics.one (Nat.oR p)))) then (0 : ℕ) else (Numerics.fail (252 : ℕ))))))) + (if ((Nat.gn r) = (0 : ℕ)) then (0 : ℕ) else (if ((Nat.gy t) = ((Nat.gy s) + (1 : ℕ))) then (0 : ℕ) else (Numerics.fail (251 : ℕ))))) + (if ((Nat.gn r) = (0 : ℕ)) then (if (((Numerics.cout (Nat.oR p)) = (0 : ℕ)) ∧ ((Nat.gm t) = (Nat.gq t))) then (0 : ℕ) else (((Numerics.Mixed_ m j (Nat.gm t) r (3 : ℕ) (32 : ℕ)) + (if ((Nat.src (Nat.gm t)) = (Nat.gq t)) then (0 : ℕ) else (Numerics.fail (250 : ℕ)))) + (if ((Numerics.cout (Nat.oR p)) = (1 : ℕ)) then (0 : ℕ) else (Numerics.fail (249 : ℕ))))) else (0 : ℕ))) + (if ((Nat.gn r) = (0 : ℕ)) then (((((if ((if ((Nat.gd r) = (0 : ℕ)) then (Nat.vJ (Nat.oR p)) else (Nat.vI (Nat.oR p))) ≤ (Nat.d2 p)) then (0 : ℕ) else (Numerics.fail (248 : ℕ))) + (if ((Nat.d1 p) = (Nat.e1 p)) then (0 : ℕ) else (Numerics.fail (247 : ℕ)))) + (if ((Nat.oL p) = (0 : ℕ)) then (0 : ℕ) else (Numerics.fail (246 : ℕ)))) + (if ((Numerics.cin (Nat.oR p)) = (0 : ℕ)) then (0 : ℕ) else (Numerics.fail (245 : ℕ)))) + ((if ((Numerics.grow (Nat.gd r) (Nat.gf s) (Numerics.one (Nat.oR p))) ≠ (0 : ℕ)) then (0 : ℕ) else (Numerics.fail (244 : ℕ))) + (if ((Nat.gf t) = (Numerics.grow (Nat.gd r) (Nat.gf s) (Numerics.one (Nat.oR p)))) then (0 : ℕ) else (Numerics.fail (243 : ℕ))))) else (0 : ℕ))) + (Numerics.Pulled_ m j (Nat.gq t) p (if ((Nat.gn r) = (0 : ℕ)) then ((8 : ℕ) ^ (Numerics.cout (Nat.oR p))) else (144 : ℕ)))) + (((((if ((Nat.src (Nat.src (Nat.gq t))) = (Nat.gm s)) then (0 : ℕ) else (Numerics.fail (242 : ℕ))) + (if ((Nat.e2 p) = (Nat.d2 (Nat.par s))) then (0 : ℕ) else (Numerics.fail (241 : ℕ)))) + (if ((Nat.e1 p) = (Nat.d1 (Nat.par s))) then (0 : ℕ) else (Numerics.fail (240 : ℕ)))) + (if ((Nat.root (Nat.par s)) = r) then (0 : ℕ) else (Numerics.fail (239 : ℕ)))) + (if ((Nat.gj s) = j) then (0 : ℕ) else (Numerics.fail (238 : ℕ))))) := by same
structure Extend (m : ℕ → ℕ) (j : ℕ) (t : ℕ) (p : ℕ) (s : ℕ) (r : ℕ) : Prop where
  prev : (((Nat.gj s) = j) ∧ (((Nat.root (Nat.par s)) = r) ∧ (((Nat.e1 p) = (Nat.d1 (Nat.par s))) ∧ (((Nat.e2 p) = (Nat.d2 (Nat.par s))) ∧ ((Nat.src (Nat.src (Nat.gq t))) = (Nat.gm s))))))
  pulled : (Numerics.Pulled m j (Nat.gq t) p (if ((Nat.gn r) = (0 : ℕ)) then ((8 : ℕ) ^ (Numerics.cout (Nat.oR p))) else (144 : ℕ)))
  chain : (((Nat.gn r) = (0 : ℕ)) → ((((Nat.gf t) = (Numerics.grow (Nat.gd r) (Nat.gf s) (Numerics.one (Nat.oR p)))) ∧ ((Numerics.grow (Nat.gd r) (Nat.gf s) (Numerics.one (Nat.oR p))) ≠ (0 : ℕ))) ∧ (((Numerics.cin (Nat.oR p)) = (0 : ℕ)) ∧ (((Nat.oL p) = (0 : ℕ)) ∧ (((Nat.d1 p) = (Nat.e1 p)) ∧ ((if ((Nat.gd r) = (0 : ℕ)) then (Nat.vJ (Nat.oR p)) else (Nat.vI (Nat.oR p))) ≤ (Nat.d2 p)))))))
  mixed : (((Nat.gn r) = (0 : ℕ)) → ((((Numerics.cout (Nat.oR p)) = (0 : ℕ)) ∧ ((Nat.gm t) = (Nat.gq t))) ∨ (((Numerics.cout (Nat.oR p)) = (1 : ℕ)) ∧ (((Nat.src (Nat.gm t)) = (Nat.gq t)) ∧ (Numerics.Mixed m j (Nat.gm t) r (3 : ℕ) (32 : ℕ))))))
  ring : (¬((Nat.gn r) = (0 : ℕ)) → ((Nat.gy t) = ((Nat.gy s) + (1 : ℕ))))
  cap : (¬((Nat.gn r) = (0 : ℕ)) → ((((Nat.gf t) = (0 : ℕ)) ∧ ((Nat.d1 p) = (0 : ℕ))) ∨ ((((Nat.gf t) = (Numerics.wrap (Numerics.one (Nat.oL p)) (Nat.gf s) (Numerics.one (Nat.oR p)))) ∧ ((Numerics.wrap (Numerics.one (Nat.oL p)) (Nat.gf s) (Numerics.one (Nat.oR p))) ≠ (0 : ℕ))) ∧ ((Numerics.Emits (Nat.oL p) (1 : ℕ)) ∧ ((Numerics.Emits (Nat.oR p) (1 : ℕ)) ∧ (((Nat.vJ (Nat.oL p)) ≤ (Nat.e1 p)) ∧ ((Nat.vI (Nat.oR p)) ≤ (Nat.e2 p))))))))
theorem Extend.of {m : ℕ → ℕ} {j : ℕ} {t : ℕ} {p : ℕ} {s : ℕ} {r : ℕ} : Chk (Extend_ m j t p s r) (Extend m j t p s r) := ⟨fun η =>
  have η := (((Chk.and (Chk.and Chk.atom (Chk.and Chk.atom (Chk.and Chk.atom (Chk.and Chk.atom Chk.atom)))) (Chk.and Pulled.of (Chk.and (Chk.yes (Chk.and (Chk.and Chk.atom Chk.atom) (Chk.and Chk.atom (Chk.and Chk.atom (Chk.and Chk.atom Chk.atom))))) (Chk.and (Chk.yes (Chk.or (Chk.and Chk.atom (Chk.and Chk.atom Mixed.of)))) (Chk.and (Chk.no Chk.atom) (Chk.no (Chk.or (Chk.and (Chk.and Chk.atom Chk.atom) (Chk.and Emits.of (Chk.and Emits.of (Chk.and Chk.atom Chk.atom))))))))))) : Chk ((((((if ((Nat.gn r) = (0 : ℕ)) then (0 : ℕ) else (if (((Nat.gf t) = (0 : ℕ)) ∧ ((Nat.d1 p) = (0 : ℕ))) then (0 : ℕ … (3792 more characters)
  ⟨η.1, η.2.1, η.2.2.1, η.2.2.2.1, η.2.2.2.2.1, η.2.2.2.2.2⟩⟩
attribute [irreducible] Extend_
abbrev Sweep_ (m : ℕ → ℕ) (j : ℕ) (t : ℕ) : ℕ := (((if ((Nat.gn (Nat.root (Nat.par t))) = (0 : ℕ)) then (0 : ℕ) else (((if ((Nat.src (Nat.src (Nat.gm t))) = (Nat.gq t)) then (0 : ℕ) else (Numerics.fail (256 : ℕ))) + (Numerics.Mixed_ m j (Nat.src (Nat.gm t)) (Nat.root (Nat.par t)) (4 : ℕ) (576 : ℕ))) + (Numerics.Mixed_ m j (Nat.gm t) (Nat.root (Nat.par t)) (5 : ℕ) (576 : ℕ)))) + (if ((Nat.prev t) < t) then (0 : ℕ) else (Numerics.Begin_ m j t (Nat.par t)))) + (if ((Nat.prev t) < t) then (Numerics.Extend_ m j t (Nat.par t) (Nat.prev t) (Nat.root (Nat.par t))) else (0 : ℕ)))
theorem Sweep_.e (m : ℕ → ℕ) (j : ℕ) (t : ℕ) : Sweep_ m j t = (((if ((Nat.gn (Nat.root (Nat.par t))) = (0 : ℕ)) then (0 : ℕ) else (((if ((Nat.src (Nat.src (Nat.gm t))) = (Nat.gq t)) then (0 : ℕ) else (Numerics.fail (256 : ℕ))) + (Numerics.Mixed_ m j (Nat.src (Nat.gm t)) (Nat.root (Nat.par t)) (4 : ℕ) (576 : ℕ))) + (Numerics.Mixed_ m j (Nat.gm t) (Nat.root (Nat.par t)) (5 : ℕ) (576 : ℕ)))) + (if ((Nat.prev t) < t) then (0 : ℕ) else (Numerics.Begin_ m j t (Nat.par t)))) + (if ((Nat.prev t) < t) then (Numerics.Extend_ m j t (Nat.par t) (Nat.prev t) (Nat.root (Nat.par t))) else (0 : ℕ))) := by same
structure Sweep (m : ℕ → ℕ) (j : ℕ) (t : ℕ) : Prop where
  extend : (((Nat.prev t) < t) → (Numerics.Extend m j t (Nat.par t) (Nat.prev t) (Nat.root (Nat.par t))))
  start : (¬((Nat.prev t) < t) → (Numerics.Begin m j t (Nat.par t)))
  mixed : (((Nat.gn (Nat.root (Nat.par t))) = (0 : ℕ)) ∨ ((Numerics.Mixed m j (Nat.gm t) (Nat.root (Nat.par t)) (5 : ℕ) (576 : ℕ)) ∧ ((Numerics.Mixed m j (Nat.src (Nat.gm t)) (Nat.root (Nat.par t)) (4 : ℕ) (576 : ℕ)) ∧ ((Nat.src (Nat.src (Nat.gm t))) = (Nat.gq t)))))
theorem Sweep.of {m : ℕ → ℕ} {j : ℕ} {t : ℕ} : Chk (Sweep_ m j t) (Sweep m j t) := ⟨fun η =>
  have η := (((Chk.and (Chk.yes Extend.of) (Chk.and (Chk.no Begin.of) (Chk.or (Chk.and Mixed.of (Chk.and Mixed.of Chk.atom))))) : Chk (((if ((Nat.gn (Nat.root (Nat.par t))) = (0 : ℕ)) then (0 : ℕ) else (((if ((Nat.src (Nat.src (Nat.gm t))) = (Nat.gq t)) then (0 : ℕ) else (Numerics.fail (256 : ℕ))) + (Numerics.Mixed_ m j (Nat.src (Nat.gm t)) (Nat.root (Nat.par t)) (4 : ℕ) (576 : ℕ))) + (Numerics.Mixed_ m j (Nat.gm t) (Nat.root (Nat.par t)) (5 : ℕ) (576 : ℕ)))) + (if ((Nat.prev t) < t) then (0 : ℕ) else (Numerics.Begin_ m j t (Nat.par t)))) + (if ((Nat.prev t) < t) then (Numerics.Extend_ m j t (Nat.par t) (Nat.prev t) (Nat.root (Nat.par t))) else (0 : ℕ))) ((((Nat.prev t) < t) → (Numerics.Extend m j t (Nat.par t) (Nat.prev t) (Nat.root (Nat.par t)))) ∧ ((¬((Nat.prev t) < t) → (Numerics.Begin m j t (Nat.par t))) ∧ (((Nat.gn (Nat.root (Nat.par t))) = (0 : ℕ)) ∨ ((Numerics.Mixed m j (Nat.gm t) (Nat.root (Nat.par t)) (5 : ℕ) (576 : ℕ)) ∧ ((Numerics.Mixed m j (Nat.src (Nat.gm t)) (Nat.root (Nat.par t)) (4 : ℕ) (576 : ℕ)) ∧ ((Nat.src (Nat.src (Nat.gm t))) = (Nat.gq t)))))))).1 ((Sweep_.e m j t).symm.trans η))
  ⟨η.1, η.2.1, η.2.2⟩⟩
attribute [irreducible] Sweep_
abbrev qw (m : ℕ → ℕ) (a : ℕ) (s : ℕ) (x : ℕ) (y : ℕ) : ℕ := (m (((Nat.base a) + (s * (Nat.per a))) + (Numerics.tri x y)))
theorem qw.e (m : ℕ → ℕ) (a : ℕ) (s : ℕ) (x : ℕ) (y : ℕ) : qw m a s x y = (m (((Nat.base a) + (s * (Nat.per a))) + (Numerics.tri x y))) := by same
attribute [irreducible] qw
abbrev qv (m : ℕ → ℕ) (a : ℕ) (s : ℕ) (x : ℕ) (y : ℕ) : ℝ := (((Nat.cast (Numerics.qw m a s x y) : ℝ) - (1125899906842624 : ℝ)) * (Numerics.ulp a))
theorem qv.e (m : ℕ → ℕ) (a : ℕ) (s : ℕ) (x : ℕ) (y : ℕ) : qv m a s x y = (((Nat.cast (Numerics.qw m a s x y) : ℝ) - (1125899906842624 : ℝ)) * (Numerics.ulp a)) := by same
attribute [irreducible] qv
abbrev fdot (m : ℕ → ℕ) (x : ℕ) (y : ℕ) (n : ℕ) : ℕ := (∑ z ∈ Finset.range n, (Numerics.fm (m (x + z)) (m (y + z))))
theorem fdot.e (m : ℕ → ℕ) (x : ℕ) (y : ℕ) (n : ℕ) : fdot m x y n = (∑ z ∈ Finset.range n, (Numerics.fm (m (x + z)) (m (y + z)))) := by same
attribute [irreducible] fdot
abbrev Psd_ (m : ℕ → ℕ) (k : ℕ) (n : ℕ) (f : ℕ → ℕ → ℝ) : ℕ := ((∑ x ∈ Finset.range n, (∑ y ∈ Finset.range (x + (1 : ℕ)), (if ((|((f x y) - (((Nat.cast ((Numerics.fdot m ((Nat.base k) + ((x * (x + (1 : ℕ))) / (2 : ℕ))) ((Nat.base k) + ((y * (y + (1 : ℕ))) / (2 : ℕ))) (y + (1 : ℕ))) + (if (x = y) then (n * (Nat.elo k)) else (0 : ℕ))) : ℝ) - (Nat.cast ((y + (1 : ℕ)) * (1125899906842624 : ℕ)) : ℝ)) * (Numerics.ulp k)))|) ≤ (((Nat.cast (Nat.elo k) : ℝ) - (Nat.cast ((2 : ℕ) * n) : ℝ)) * (Numerics.ulp k))) then (0 : ℕ) else (Numerics.fail (258 : ℕ))))) + (∑ x ∈ Finset.range n, (∑ y ∈ Finset.range (x + (1 : ℕ)), (if ((m (((Nat.base k) + ((x * (x + (1 : ℕ))) / (2 : ℕ))) + y)) ≤ (2251799813685248 : ℕ)) then (0 : ℕ) else (Numerics.fail (257 : ℕ))))))
theorem Psd_.e (m : ℕ → ℕ) (k : ℕ) (n : ℕ) (f : ℕ → ℕ → ℝ) : Psd_ m k n f = ((∑ x ∈ Finset.range n, (∑ y ∈ Finset.range (x + (1 : ℕ)), (if ((|((f x y) - (((Nat.cast ((Numerics.fdot m ((Nat.base k) + ((x * (x + (1 : ℕ))) / (2 : ℕ))) ((Nat.base k) + ((y * (y + (1 : ℕ))) / (2 : ℕ))) (y + (1 : ℕ))) + (if (x = y) then (n * (Nat.elo k)) else (0 : ℕ))) : ℝ) - (Nat.cast ((y + (1 : ℕ)) * (1125899906842624 : ℕ)) : ℝ)) * (Numerics.ulp k)))|) ≤ (((Nat.cast (Nat.elo k) : ℝ) - (Nat.cast ((2 : ℕ) * n) : ℝ)) * (Numerics.ulp k))) then (0 : ℕ) else (Numerics.fail (258 : ℕ))))) + (∑ x ∈ Finset.range n, (∑ y ∈ Finset.range (x + (1 : ℕ)), (if ((m (((Nat.base k) + ((x * (x + (1 : ℕ))) / (2 : ℕ))) + y)) ≤ (2251799813685248 : ℕ)) then (0 : ℕ) else (Numerics.fail (257 : ℕ)))))) := by same
structure Psd (m : ℕ → ℕ) (k : ℕ) (n : ℕ) (f : ℕ → ℕ → ℝ) : Prop where
  range : (∀ x : ℕ, x < n → (∀ y : ℕ, y < (x + (1 : ℕ)) → ((m (((Nat.base k) + ((x * (x + (1 : ℕ))) / (2 : ℕ))) + y)) ≤ (2251799813685248 : ℕ))))
  near : (∀ x : ℕ, x < n → (∀ y : ℕ, y < (x + (1 : ℕ)) → ((|((f x y) - (((Nat.cast ((Numerics.fdot m ((Nat.base k) + ((x * (x + (1 : ℕ))) / (2 : ℕ))) ((Nat.base k) + ((y * (y + (1 : ℕ))) / (2 : ℕ))) (y + (1 : ℕ))) + (if (x = y) then (n * (Nat.elo k)) else (0 : ℕ))) : ℝ) - (Nat.cast ((y + (1 : ℕ)) * (1125899906842624 : ℕ)) : ℝ)) * (Numerics.ulp k)))|) ≤ (((Nat.cast (Nat.elo k) : ℝ) - (Nat.cast ((2 : ℕ) * n) : ℝ)) * (Numerics.ulp k)))))
theorem Psd.of {m : ℕ → ℕ} {k : ℕ} {n : ℕ} {f : ℕ → ℕ → ℝ} : Chk (Psd_ m k n f) (Psd m k n f) := ⟨fun η =>
  have η := (((Chk.and (Chk.all fun _ => (Chk.all fun _ => Chk.atom)) (Chk.all fun _ => (Chk.all fun _ => Chk.atom))) : Chk ((∑ x ∈ Finset.range n, (∑ y ∈ Finset.range (x + (1 : ℕ)), (if ((|((f x y) - (((Nat.cast ((Numerics.fdot m ((Nat.base k) + ((x * (x + (1 : ℕ))) / (2 : ℕ))) ((Nat.base k) + ((y * (y + (1 : ℕ))) / (2 : ℕ))) (y + (1 : ℕ))) + (if (x = y) then (n * (Nat.elo k)) else (0 : ℕ))) : ℝ) - (Nat.cast ((y + (1 : ℕ)) * (1125899906842624 : ℕ)) : ℝ)) * (Numerics.ulp k)))|) ≤ (((Nat.cast (Nat.elo k) : ℝ) - (Nat.cast ((2 : ℕ) * n) : ℝ)) * (Numerics.ulp k))) then (0 : ℕ) else (Numerics.fail (258 : ℕ))))) + (∑ x ∈ Finset.range n, (∑ y ∈ Finset.range (x + (1 : ℕ)), (if ((m (((Nat.base k) + ((x * (x + (1 : ℕ))) / (2 : ℕ))) + y)) ≤ (2251799813685248 : ℕ)) then (0 : ℕ) else (Numerics.fail (257 : ℕ)))))) ((∀ x : ℕ, x < n → (∀ y : ℕ, y < (x + (1 : ℕ)) → ((m (((Nat.base k) + ((x * (x + (1 : ℕ))) / (2 : ℕ))) + y)) ≤ (2251799813685248 : ℕ)))) ∧ (∀ x : ℕ, x < n → (∀ y : ℕ, y < (x + (1 : ℕ)) → ((|((f x y) - (((Nat.cast ((Numerics.fdot m ((Nat.base k) + ((x * (x + (1 : ℕ))) / (2 : ℕ))) ((Nat.base k) + ((y * (y + (1 : ℕ))) / (2 : ℕ))) (y + (1 : ℕ))) + (if (x = y) then (n * (Nat.elo k)) else (0 : ℕ))) : ℝ) - (Nat.cast ((y + (1 : ℕ)) * (1125899906842624 : ℕ)) : ℝ)) * (Numerics.ulp k)))|) ≤ (((Nat.cast (Nat.elo k) : ℝ) - (Nat.cast ((2 : ℕ) * n) : ℝ)) * (Numerics.ulp k))))))).1 ((Psd_.e m k n f).symm.trans η))
  ⟨η.1, η.2⟩⟩
attribute [irreducible] Psd_
theorem Swept_.e (i : ℕ) (t : ℕ) (w : ℕ) (a : ℕ) (n : ℕ) : Swept_ i t w a n = (((((if ((Nat.gn (Nat.root (Nat.par t))) = n) then (0 : ℕ) else (Numerics.fail (263 : ℕ))) + (if ((Nat.ga (Nat.root (Nat.par t))) = a) then (0 : ℕ) else (Numerics.fail (262 : ℕ)))) + (if ((Nat.gw (Nat.root (Nat.par t))) = w) then (0 : ℕ) else (Numerics.fail (261 : ℕ)))) + (if ((Nat.gj t) = (Numerics.FT i (2 : ℕ))) then (0 : ℕ) else (Numerics.fail (260 : ℕ)))) + (if (t < (Numerics.SZ (10 : ℕ) (0 : ℕ))) then (0 : ℕ) else (Numerics.fail (259 : ℕ)))) := by same
structure Swept (i : ℕ) (t : ℕ) (w : ℕ) (a : ℕ) (n : ℕ) : Prop where
  eq : ((t < (Numerics.SZ (10 : ℕ) (0 : ℕ))) ∧ (((Nat.gj t) = (Numerics.FT i (2 : ℕ))) ∧ (((Nat.gw (Nat.root (Nat.par t))) = w) ∧ (((Nat.ga (Nat.root (Nat.par t))) = a) ∧ ((Nat.gn (Nat.root (Nat.par t))) = n)))))
theorem Swept.of {i : ℕ} {t : ℕ} {w : ℕ} {a : ℕ} {n : ℕ} : Chk (Swept_ i t w a n) (Swept i t w a n) := …  -- left out, as it's much like another proof
attribute [irreducible] Swept_
theorem Chained_.e (i : ℕ) (t : ℕ) (w : ℕ) (d : ℕ) (a : ℕ) (f : ℕ) (z : ℕ) (s : ℕ) (n : ℕ) : Chained_ i t w d a f z s n = ((((((((if ((if (z = (0 : ℕ)) then (Nat.d1 (Nat.root (Nat.par t))) else (Nat.e1 (Nat.root (Nat.par t)))) = (1 : ℕ)) then (0 : ℕ) else (Numerics.fail (270 : ℕ))) + (if ((Nat.cols (Nat.gm t)) = ((8 : ℕ) + ((24 : ℕ) * z))) then (0 : ℕ) else (Numerics.fail (269 : ℕ)))) + (if ((Nat.c1 (Nat.gm t)) = n) then (0 : ℕ) else (Numerics.fail (268 : ℕ)))) + (if ((Nat.lower (Nat.root (Nat.par t))) = s) then (0 : ℕ) else (Numerics.fail (267 : ℕ)))) + (if ((Nat.gz (Nat.root (Nat.par t))) = z) then (0 : ℕ) else (Numerics.fail (266 : ℕ)))) + (if ((Nat.gf t) = f) then (0 : ℕ) else (Numerics.fail (265 : ℕ)))) + (if ((Nat.gd (Nat.root (Nat.par t))) = d) then (0 : ℕ) else (Numerics.fail (264 : ℕ)))) + (Numerics.Swept_ i t w a (0 : ℕ))) := by same
structure Chained (i : ℕ) (t : ℕ) (w : ℕ) (d : ℕ) (a : ℕ) (f : ℕ) (z : ℕ) (s : ℕ) (n : ℕ) : Prop where
  swept : (Numerics.Swept i t w a (0 : ℕ))
  eq : (((Nat.gd (Nat.root (Nat.par t))) = d) ∧ (((Nat.gf t) = f) ∧ (((Nat.gz (Nat.root (Nat.par t))) = z) ∧ (((Nat.lower (Nat.root (Nat.par t))) = s) ∧ (((Nat.c1 (Nat.gm t)) = n) ∧ (((Nat.cols (Nat.gm t)) = ((8 : ℕ) + ((24 : ℕ) * z))) ∧ ((if (z = (0 : ℕ)) then (Nat.d1 (Nat.root (Nat.par t))) else (Nat.e1 (Nat.root (Nat.par t)))) = (1 : ℕ))))))))
theorem Chained.of {i : ℕ} {t : ℕ} {w : ℕ} {d : ℕ} {a : ℕ} {f : ℕ} {z : ℕ} {s : ℕ} {n : ℕ} : Chk (Chained_ i t w d a f z s n) (Chained i t w d a f z s n) := ⟨fun η =>
  have η := (((Chk.and Swept.of (Chk.and Chk.atom (Chk.and Chk.atom (Chk.and Chk.atom (Chk.and Chk.atom (Chk.and Chk.atom (Chk.and Chk.atom Chk.atom))))))) : Chk ((((((((if ((if (z = (0 : ℕ)) then (Nat.d1 (Nat.root (Nat.par t))) else (Nat.e1 (Nat.root (Nat.par t)))) = (1 : ℕ)) then (0 : ℕ) else (Numerics.fail (270 : ℕ))) + (if ((Nat.cols (Nat.gm t)) = ((8 : ℕ) + ((24 : ℕ) * z))) then (0 : ℕ) else (Numerics.fail (269 : ℕ)))) + (if ((Nat.c1 (Nat.gm t)) = n) then (0 : ℕ) else (Numerics.fail (268 : ℕ)))) + (if ((Nat.lower (Nat.root (Nat.par t))) = s) then (0 : ℕ) else (Numerics.fail (267 : ℕ)))) + (if ((Nat.gz (Nat.root (Nat.par t))) = z) then (0 : ℕ) else (Numerics.fail (266 : ℕ)))) + (if ((Nat.gf t) = f) then (0 : ℕ) else (Numerics.fail (265 : ℕ)))) + (if ((Nat.gd (Nat.root (Nat.par t))) = d) then (0 : ℕ) else (Numerics.fail (264 : ℕ)))) + (Numerics.Swept_ i t w a (0 : ℕ))) ((Numerics.Swept i t w a (0 : ℕ)) ∧ (((Nat.gd (Nat.root (Nat.par t))) = d) ∧ (((Nat.gf t) = f) ∧ (((Nat.gz (Nat.root (Nat.par t))) = z) ∧ (((Nat.lower (Nat.root (Nat.par t))) = s) ∧ (((Nat.c1 (Nat.gm t)) = n) ∧ (((Nat.cols (Nat.gm t)) = ((8 : ℕ) + ((24 : ℕ) * z))) ∧ ((if (z = (0 : ℕ)) then (Nat.d1 (Nat.root (Nat.par t))) else (Nat.e1 (Nat.root (Nat.par t)))) = (1 : ℕ)))))))))).1 ((Chained_.e i t w d a f z s n).symm.trans η))
  ⟨η.1, η.2⟩⟩
attribute [irreducible] Chained_
theorem isPre_.e (i : ℕ) (pk : ℕ) (w : ℕ) (d : ℕ) (a : ℕ) (p : ℕ) (b : ℕ) (q : ℕ) : isPre_ i pk w d a p b q = (((if (q ≠ (0 : ℕ)) then (0 : ℕ) else (Numerics.fail (280 : ℕ))) + (if (p ≠ (0 : ℕ)) then (0 : ℕ) else (Numerics.fail (279 : ℕ)))) + ((((((((if (q = (Numerics.FT (Numerics.pm i pk) (8 : ℕ))) then (0 : ℕ) else (Numerics.fail (278 : ℕ))) + (if (b = (Numerics.FT (Numerics.pm i pk) (7 : ℕ))) then (0 : ℕ) else (Numerics.fail (277 : ℕ)))) + (if (p = (Numerics.FT (Numerics.pm i pk) (6 : ℕ))) then (0 : ℕ) else (Numerics.fail (276 : ℕ)))) + (if (a = (Numerics.FT (Numerics.pm i pk) (5 : ℕ))) then (0 : ℕ) else (Numerics.fail (275 : ℕ)))) + (if (d = (Numerics.FT (Numerics.pm i pk) (4 : ℕ))) then (0 : ℕ) else (Numerics.fail (274 : ℕ)))) + (if (w = (Numerics.FT (Numerics.pm i pk) (3 : ℕ))) then (0 : ℕ) else (Numerics.fail (273 : ℕ)))) + (if ((Numerics.FT (Numerics.pm i pk) (0 : ℕ)) = (1 : ℕ)) then (0 : ℕ) else (Numerics.fail (272 : ℕ)))) + (if ((Numerics.pm i pk) < i) then (0 : ℕ) else (Numerics.fail (271 : ℕ))))) := by same
structure isPre (i : ℕ) (pk : ℕ) (w : ℕ) (d : ℕ) (a : ℕ) (p : ℕ) (b : ℕ) (q : ℕ) : Prop where
  eq : (((Numerics.pm i pk) < i) ∧ (((Numerics.FT (Numerics.pm i pk) (0 : ℕ)) = (1 : ℕ)) ∧ ((w = (Numerics.FT (Numerics.pm i pk) (3 : ℕ))) ∧ ((d = (Numerics.FT (Numerics.pm i pk) (4 : ℕ))) ∧ ((a = (Numerics.FT (Numerics.pm i pk) (5 : ℕ))) ∧ ((p = (Numerics.FT (Numerics.pm i pk) (6 : ℕ))) ∧ ((b = (Numerics.FT (Numerics.pm i pk) (7 : ℕ))) ∧ (q = (Numerics.FT (Numerics.pm i pk) (8 : ℕ))))))))))
  p0 : (p ≠ (0 : ℕ))
  q0 : (q ≠ (0 : ℕ))
theorem isPre.of {i : ℕ} {pk : ℕ} {w : ℕ} {d : ℕ} {a : ℕ} {p : ℕ} {b : ℕ} {q : ℕ} : Chk (isPre_ i pk w d a p b q) (isPre i pk w d a p b q) := ⟨fun η =>
  have η := (((Chk.and (Chk.and Chk.atom (Chk.and Chk.atom (Chk.and Chk.atom (Chk.and Chk.atom (Chk.and Chk.atom (Chk.and Chk.atom (Chk.and Chk.atom Chk.atom))))))) (Chk.and Chk.atom Chk.atom)) : Chk (((if (q ≠ (0 : ℕ)) then (0 : ℕ) else (Numerics.fail (280 : ℕ))) + (if (p ≠ (0 : ℕ)) then (0 : ℕ) else (Numerics.fail (279 : ℕ)))) + ((((((((if (q = (Numerics.FT (Numerics.pm i pk) (8 : ℕ))) then (0 : ℕ) else (Numerics.fail (278 : ℕ))) + (if (b = (Numerics.FT (Numerics.pm i pk) (7 : ℕ))) then (0 : ℕ) else (Numerics.fail (277 : ℕ)))) + (if (p = (Numerics.FT (Numerics.pm i pk) (6 : ℕ))) then (0 : ℕ) else (Numerics.fail (276 : ℕ)))) + (if (a = (Numerics.FT (Numerics.pm i pk) (5 : ℕ))) then (0 : ℕ) else (Numerics.fail (275 : ℕ)))) + (if (d = (Numerics.FT (Numerics.pm i pk) (4 : ℕ))) then (0 : ℕ) else (Numerics.fail (274 : ℕ)))) + (if (w = (Numerics.FT (Numerics.pm i pk) (3 : ℕ))) then (0 : ℕ) else (Numerics.fail (273 : ℕ)))) + (if ((Numerics.FT (Numerics.pm i pk) (0 : ℕ)) = (1 : ℕ)) then (0 : ℕ) else (Numerics.fail (272 : ℕ)))) + (if ((Numerics.pm i pk) < i) then (0 : ℕ) else (Numerics.fail (271 : ℕ))))) ((((Numerics.pm i pk) < i) ∧ (((Numerics.FT (Numerics.pm i pk) (0 : ℕ)) = (1 : ℕ)) ∧ ((w = (Numerics.FT (Numerics.pm i pk) (3 : ℕ))) ∧ ((d = (Numerics.FT (Numerics.pm i pk) (4 : ℕ))) ∧ ((a = (Numerics.FT (Numerics.pm i pk) (5 : ℕ))) ∧ ((p = (Numerics.FT (Numerics.pm i pk) (6 : ℕ))) ∧ ((b = (Numerics.FT (Numerics.pm i pk) (7 : ℕ))) ∧ (q = (Numerics.FT (Numerics.pm i pk) (8 : ℕ)))))))))) ∧ ((p ≠ (0 : ℕ)) ∧ (q ≠ (0 : ℕ))))).1 ((isPre_.e i pk w d a p b q).symm.trans η))
  ⟨η.1, η.2.1, η.2.2⟩⟩
attribute [irreducible] isPre_
abbrev Pre_gram_ (m : ℕ → ℕ) (i : ℕ) (w : ℕ) (d : ℕ) (a : ℕ) (p : ℕ) (b : ℕ) (q : ℕ) (t : ℕ) (s : ℕ) (n : ℕ) (k : ℕ) : ℕ := (((∑ e ∈ Finset.range (8 : ℕ), (Numerics.Psd_ m (k + e) n (fun (x : ℕ) (x' : ℕ) => (((Numerics.sq (Numerics.V i (0 : ℕ))) * (Numerics.qv m ((Nat.gm s) + (0 : ℕ)) e x x')) - (Numerics.qv m ((Nat.gm t) + (0 : ℕ)) e x x'))))) + (Numerics.Boxed_ p (if (d = (0 : ℕ)) then (Nat.e1 (Nat.root (Nat.par t))) else n) (if (d = (0 : ℕ)) then n else (Nat.e1 (Nat.root (Nat.par t)))))) + ((Numerics.Chained_ i s w d b q (0 : ℕ) (1 : ℕ) n) + (Numerics.Chained_ i t w d a p (0 : ℕ) (0 : ℕ) n)))
theorem Pre_gram_.e (m : ℕ → ℕ) (i : ℕ) (w : ℕ) (d : ℕ) (a : ℕ) (p : ℕ) (b : ℕ) (q : ℕ) (t : ℕ) (s : ℕ) (n : ℕ) (k : ℕ) : Pre_gram_ m i w d a p b q t s n k = (((∑ e ∈ Finset.range (8 : ℕ), (Numerics.Psd_ m (k + e) n (fun (x : ℕ) (x' : ℕ) => (((Numerics.sq (Numerics.V i (0 : ℕ))) * (Numerics.qv m ((Nat.gm s) + (0 : ℕ)) e x x')) - (Numerics.qv m ((Nat.gm t) + (0 : ℕ)) e x x'))))) + (Numerics.Boxed_ p (if (d = (0 : ℕ)) then (Nat.e1 (Nat.root (Nat.par t))) else n) (if (d = (0 : ℕ)) then n else (Nat.e1 (Nat.root (Nat.par t)))))) + ((Numerics.Chained_ i s w d b q (0 : ℕ) (1 : ℕ) n) + (Numerics.Chained_ i t w d a p (0 : ℕ) (0 : ℕ) n))) := by same
structure Pre_gram (m : ℕ → ℕ) (i : ℕ) (w : ℕ) (d : ℕ) (a : ℕ) (p : ℕ) (b : ℕ) (q : ℕ) (t : ℕ) (s : ℕ) (n : ℕ) (k : ℕ) : Prop where
  swept : ((Numerics.Chained i t w d a p (0 : ℕ) (0 : ℕ) n) ∧ (Numerics.Chained i s w d b q (0 : ℕ) (1 : ℕ) n))
  box : (Numerics.Boxed p (if (d = (0 : ℕ)) then (Nat.e1 (Nat.root (Nat.par t))) else n) (if (d = (0 : ℕ)) then n else (Nat.e1 (Nat.root (Nat.par t)))))
  psd : (∀ e : ℕ, e < (8 : ℕ) → (Numerics.Psd m (k + e) n (fun (x : ℕ) (x' : ℕ) => (((Numerics.sq (Numerics.V i (0 : ℕ))) * (Numerics.qv m ((Nat.gm s) + (0 : ℕ)) e x x')) - (Numerics.qv m ((Nat.gm t) + (0 : ℕ)) e x x')))))
theorem Pre_gram.of {m : ℕ → ℕ} {i : ℕ} {w : ℕ} {d : ℕ} {a : ℕ} {p : ℕ} {b : ℕ} {q : ℕ} {t : ℕ} {s : ℕ} {n : ℕ} {k : ℕ} : Chk (Pre_gram_ m i w d a p b q t s n k) (Pre_gram m i w d a p b q t s n k) := ⟨fun η =>
  have η := (((Chk.and (Chk.and Chained.of Chained.of) (Chk.and Boxed.of (Chk.all fun _ => Psd.of))) : Chk (((∑ e ∈ Finset.range (8 : ℕ), (Numerics.Psd_ m (k + e) n (fun (x : ℕ) (x' : ℕ) => (((Numerics.sq (Numerics.V i (0 : ℕ))) * (Numerics.qv m ((Nat.gm s) + (0 : ℕ)) e x x')) - (Numerics.qv m ((Nat.gm t) + (0 : ℕ)) e x x'))))) + (Numerics.Boxed_ p (if (d = (0 : ℕ)) then (Nat.e1 (Nat.root (Nat.par t))) else n) (if (d = (0 : ℕ)) then n else (Nat.e1 (Nat.root (Nat.par t)))))) + ((Numerics.Chained_ i s w d b q (0 : ℕ) (1 : ℕ) n) + (Numerics.Chained_ i t w d a p (0 : ℕ) (0 : ℕ) n))) (((Numerics.Chained i t w d a p (0 : ℕ) (0 : ℕ) n) ∧ (Numerics.Chained i s w d b q (0 : ℕ) (1 : ℕ) n)) ∧ ((Numerics.Boxed p (if (d = (0 : ℕ)) then (Nat.e1 (Nat.root (Nat.par t))) else n) (if (d = (0 : ℕ)) then n else (Nat.e1 (Nat.root (Nat.par t))))) ∧ (∀ e : ℕ, e < (8 : ℕ) → (Numerics.Psd m (k + e) n (fun (x : ℕ) (x' : ℕ) => (((Numerics.sq (Numerics.V i (0 : ℕ))) * (Numerics.qv m ((Nat.gm s) + (0 : ℕ)) e x x')) - (Numerics.qv m ((Nat.gm t) + (0 : ℕ)) e x x')))))))).1 ((Pre_gram_.e m i w d a p b q t s n k).symm.trans η))
  ⟨η.1, η.2.1, η.2.2⟩⟩
attribute [irreducible] Pre_gram_
theorem isWall_.e (i : ℕ) (pk : ℕ) (w : ℕ) (h : ℕ) (u : ℕ) : isWall_ i pk w h u = ((if (u ≠ (0 : ℕ)) then (0 : ℕ) else (Numerics.fail (284 : ℕ))) + (((((if (u = (Numerics.FT (Numerics.pm i pk) (5 : ℕ))) then (0 : ℕ) else (Numerics.fail (283 : ℕ))) + (if (h = (Numerics.FT (Numerics.pm i pk) (4 : ℕ))) then (0 : ℕ) else (Numerics.fail (282 : ℕ)))) + (if (w = (Numerics.FT (Numerics.pm i pk) (3 : ℕ))) then (0 : ℕ) else (Numerics.fail (273 : ℕ)))) + (if ((Numerics.FT (Numerics.pm i pk) (0 : ℕ)) = (2 : ℕ)) then (0 : ℕ) else (Numerics.fail (281 : ℕ)))) + (if ((Numerics.pm i pk) < i) then (0 : ℕ) else (Numerics.fail (271 : ℕ))))) := by same
structure isWall (i : ℕ) (pk : ℕ) (w : ℕ) (h : ℕ) (u : ℕ) : Prop where
  eq : (((Numerics.pm i pk) < i) ∧ (((Numerics.FT (Numerics.pm i pk) (0 : ℕ)) = (2 : ℕ)) ∧ ((w = (Numerics.FT (Numerics.pm i pk) (3 : ℕ))) ∧ ((h = (Numerics.FT (Numerics.pm i pk) (4 : ℕ))) ∧ (u = (Numerics.FT (Numerics.pm i pk) (5 : ℕ)))))))
  u0 : (u ≠ (0 : ℕ))
theorem isWall.of {i : ℕ} {pk : ℕ} {w : ℕ} {h : ℕ} {u : ℕ} : Chk (isWall_ i pk w h u) (isWall i pk w h u) := ⟨fun η =>
  have η := (((Chk.and (Chk.and Chk.atom (Chk.and Chk.atom (Chk.and Chk.atom (Chk.and Chk.atom Chk.atom)))) Chk.atom) : Chk ((if (u ≠ (0 : ℕ)) then (0 : ℕ) else (Numerics.fail (284 : ℕ))) + (((((if (u = (Numerics.FT (Numerics.pm i pk) (5 : ℕ))) then (0 : ℕ) else (Numerics.fail (283 : ℕ))) + (if (h = (Numerics.FT (Numerics.pm i pk) (4 : ℕ))) then (0 : ℕ) else (Numerics.fail (282 : ℕ)))) + (if (w = (Numerics.FT (Numerics.pm i pk) (3 : ℕ))) then (0 : ℕ) else (Numerics.fail (273 : ℕ)))) + (if ((Numerics.FT (Numerics.pm i pk) (0 : ℕ)) = (2 : ℕ)) then (0 : ℕ) else (Numerics.fail (281 : ℕ)))) + (if ((Numerics.pm i pk) < i) then (0 : ℕ) else (Numerics.fail (271 : ℕ))))) ((((Numerics.pm i pk) < i) ∧ (((Numerics.FT (Numerics.pm i pk) (0 : ℕ)) = (2 : ℕ)) ∧ ((w = (Numerics.FT (Numerics.pm i pk) (3 : ℕ))) ∧ ((h = (Numerics.FT (Numerics.pm i pk) (4 : ℕ))) ∧ (u = (Numerics.FT (Numerics.pm i pk) (5 : ℕ))))))) ∧ (u ≠ (0 : ℕ)))).1 ((isWall_.e i pk w h u).symm.trans η))
  ⟨η.1, η.2⟩⟩
attribute [irreducible] isWall_
abbrev Wall_gram_ (m : ℕ → ℕ) (i : ℕ) (w : ℕ) (h : ℕ) (u : ℕ) (t : ℕ) (n : ℕ) (k : ℕ) : ℕ := ((∑ e ∈ Finset.range (4 : ℕ), (Numerics.Psd_ m (k + e) n (fun (x : ℕ) (x' : ℕ) => ((if (x = x') then (Numerics.sq (Numerics.V i (0 : ℕ))) else (0 : ℝ)) - (Numerics.qv m (Nat.gm t) ((e * (8 : ℕ)) + (6 : ℕ)) x x'))))) + (((if ((Numerics.nout u) = h) then (0 : ℕ) else (Numerics.fail (285 : ℕ))) + (Numerics.Boxed_ u (Nat.d1 (Nat.par t)) (Nat.d2 (Nat.par t)))) + (Numerics.Chained_ i t w (0 : ℕ) (6 : ℕ) u (1 : ℕ) (0 : ℕ) n)))
theorem Wall_gram_.e (m : ℕ → ℕ) (i : ℕ) (w : ℕ) (h : ℕ) (u : ℕ) (t : ℕ) (n : ℕ) (k : ℕ) : Wall_gram_ m i w h u t n k = ((∑ e ∈ Finset.range (4 : ℕ), (Numerics.Psd_ m (k + e) n (fun (x : ℕ) (x' : ℕ) => ((if (x = x') then (Numerics.sq (Numerics.V i (0 : ℕ))) else (0 : ℝ)) - (Numerics.qv m (Nat.gm t) ((e * (8 : ℕ)) + (6 : ℕ)) x x'))))) + (((if ((Numerics.nout u) = h) then (0 : ℕ) else (Numerics.fail (285 : ℕ))) + (Numerics.Boxed_ u (Nat.d1 (Nat.par t)) (Nat.d2 (Nat.par t)))) + (Numerics.Chained_ i t w (0 : ℕ) (6 : ℕ) u (1 : ℕ) (0 : ℕ) n))) := by same
structure Wall_gram (m : ℕ → ℕ) (i : ℕ) (w : ℕ) (h : ℕ) (u : ℕ) (t : ℕ) (n : ℕ) (k : ℕ) : Prop where
  swept : ((Numerics.Chained i t w (0 : ℕ) (6 : ℕ) u (1 : ℕ) (0 : ℕ) n) ∧ ((Numerics.Boxed u (Nat.d1 (Nat.par t)) (Nat.d2 (Nat.par t))) ∧ ((Numerics.nout u) = h)))
  psd : (∀ e : ℕ, e < (4 : ℕ) → (Numerics.Psd m (k + e) n (fun (x : ℕ) (x' : ℕ) => ((if (x = x') then (Numerics.sq (Numerics.V i (0 : ℕ))) else (0 : ℝ)) - (Numerics.qv m (Nat.gm t) ((e * (8 : ℕ)) + (6 : ℕ)) x x')))))
theorem Wall_gram.of {m : ℕ → ℕ} {i : ℕ} {w : ℕ} {h : ℕ} {u : ℕ} {t : ℕ} {n : ℕ} {k : ℕ} : Chk (Wall_gram_ m i w h u t n k) (Wall_gram m i w h u t n k) := ⟨fun η =>
  have η := (((Chk.and (Chk.and Chained.of (Chk.and Boxed.of Chk.atom)) (Chk.all fun _ => Psd.of)) : Chk ((∑ e ∈ Finset.range (4 : ℕ), (Numerics.Psd_ m (k + e) n (fun (x : ℕ) (x' : ℕ) => ((if (x = x') then (Numerics.sq (Numerics.V i (0 : ℕ))) else (0 : ℝ)) - (Numerics.qv m (Nat.gm t) ((e * (8 : ℕ)) + (6 : ℕ)) x x'))))) + (((if ((Numerics.nout u) = h) then (0 : ℕ) else (Numerics.fail (285 : ℕ))) + (Numerics.Boxed_ u (Nat.d1 (Nat.par t)) (Nat.d2 (Nat.par t)))) + (Numerics.Chained_ i t w (0 : ℕ) (6 : ℕ) u (1 : ℕ) (0 : ℕ) n))) (((Numerics.Chained i t w (0 : ℕ) (6 : ℕ) u (1 : ℕ) (0 : ℕ) n) ∧ ((Numerics.Boxed u (Nat.d1 (Nat.par t)) (Nat.d2 (Nat.par t))) ∧ ((Numerics.nout u) = h))) ∧ (∀ e : ℕ, e < (4 : ℕ) → (Numerics.Psd m (k + e) n (fun (x : ℕ) (x' : ℕ) => ((if (x = x') then (Numerics.sq (Numerics.V i (0 : ℕ))) else (0 : ℝ)) - (Numerics.qv m (Nat.gm t) ((e * (8 : ℕ)) + (6 : ℕ)) x x'))))))).1 ((Wall_gram_.e m i w h u t n k).symm.trans η))
  ⟨η.1, η.2⟩⟩
attribute [irreducible] Wall_gram_
theorem isBlk_.e (i : ℕ) (pk : ℕ) (w : ℕ) (F : ℕ) (G : ℕ) (o : ℕ) : isBlk_ i pk w F G o = (((if (G ≠ (0 : ℕ)) then (0 : ℕ) else (Numerics.fail (291 : ℕ))) + (if (F ≠ (0 : ℕ)) then (0 : ℕ) else (Numerics.fail (290 : ℕ)))) + ((((((if (o = (Numerics.FT (Numerics.pm i pk) (6 : ℕ))) then (0 : ℕ) else (Numerics.fail (289 : ℕ))) + (if (G = (Numerics.FT (Numerics.pm i pk) (5 : ℕ))) then (0 : ℕ) else (Numerics.fail (288 : ℕ)))) + (if (F = (Numerics.FT (Numerics.pm i pk) (4 : ℕ))) then (0 : ℕ) else (Numerics.fail (287 : ℕ)))) + (if (w = (Numerics.FT (Numerics.pm i pk) (3 : ℕ))) then (0 : ℕ) else (Numerics.fail (273 : ℕ)))) + (if ((Numerics.FT (Numerics.pm i pk) (0 : ℕ)) = (3 : ℕ)) then (0 : ℕ) else (Numerics.fail (286 : ℕ)))) + (if ((Numerics.pm i pk) < i) then (0 : ℕ) else (Numerics.fail (271 : ℕ))))) := by same
structure isBlk (i : ℕ) (pk : ℕ) (w : ℕ) (F : ℕ) (G : ℕ) (o : ℕ) : Prop where
  eq : (((Numerics.pm i pk) < i) ∧ (((Numerics.FT (Numerics.pm i pk) (0 : ℕ)) = (3 : ℕ)) ∧ ((w = (Numerics.FT (Numerics.pm i pk) (3 : ℕ))) ∧ ((F = (Numerics.FT (Numerics.pm i pk) (4 : ℕ))) ∧ ((G = (Numerics.FT (Numerics.pm i pk) (5 : ℕ))) ∧ (o = (Numerics.FT (Numerics.pm i pk) (6 : ℕ))))))))
  F0 : (F ≠ (0 : ℕ))
  G0 : (G ≠ (0 : ℕ))
theorem isBlk.of {i : ℕ} {pk : ℕ} {w : ℕ} {F : ℕ} {G : ℕ} {o : ℕ} : Chk (isBlk_ i pk w F G o) (isBlk i pk w F G o) := ⟨fun η =>
  have η := (((Chk.and (Chk.and Chk.atom (Chk.and Chk.atom (Chk.and Chk.atom (Chk.and Chk.atom (Chk.and Chk.atom Chk.atom))))) (Chk.and Chk.atom Chk.atom)) : Chk (((if (G ≠ (0 : ℕ)) then (0 : ℕ) else (Numerics.fail (291 : ℕ))) + (if (F ≠ (0 : ℕ)) then (0 : ℕ) else (Numerics.fail (290 : ℕ)))) + ((((((if (o = (Numerics.FT (Numerics.pm i pk) (6 : ℕ))) then (0 : ℕ) else (Numerics.fail (289 : ℕ))) + (if (G = (Numerics.FT (Numerics.pm i pk) (5 : ℕ))) then (0 : ℕ) else (Numerics.fail (288 : ℕ)))) + (if (F = (Numerics.FT (Numerics.pm i pk) (4 : ℕ))) then (0 : ℕ) else (Numerics.fail (287 : ℕ)))) + (if (w = (Numerics.FT (Numerics.pm i pk) (3 : ℕ))) then (0 : ℕ) else (Numerics.fail (273 : ℕ)))) + (if ((Numerics.FT (Numerics.pm i pk) (0 : ℕ)) = (3 : ℕ)) then (0 : ℕ) else (Numerics.fail (286 : ℕ)))) + (if ((Numerics.pm i pk) < i) then (0 : ℕ) else (Numerics.fail (271 : ℕ))))) ((((Numerics.pm i pk) < i) ∧ (((Numerics.FT (Numerics.pm i pk) (0 : ℕ)) = (3 : ℕ)) ∧ ((w = (Numerics.FT (Numerics.pm i pk) (3 : ℕ))) ∧ ((F = (Numerics.FT (Numerics.pm i pk) (4 : ℕ))) ∧ ((G = (Numerics.FT (Numerics.pm i pk) (5 : ℕ))) ∧ (o = (Numerics.FT (Numerics.pm i pk) (6 : ℕ)))))))) ∧ ((F ≠ (0 : ℕ)) ∧ (G ≠ (0 : ℕ))))).1 ((isBlk_.e i pk w F G o).symm.trans η))
  ⟨η.1, η.2.1, η.2.2⟩⟩
attribute [irreducible] isBlk_
abbrev Blk_gram_ (m : ℕ → ℕ) (i : ℕ) (w : ℕ) (F : ℕ) (G : ℕ) (o : ℕ) (t : ℕ) (s : ℕ) (n : ℕ) (k : ℕ) : ℕ := (((∑ e ∈ Finset.range (7 : ℕ), (Numerics.Psd_ m (k + e) (n + n) (fun (x : ℕ) (x' : ℕ) => (if (x < n) then ((Numerics.V i (0 : ℕ)) * (Numerics.qv m (Nat.gm t) e x x')) else (if (x' < n) then (Numerics.opv o (x - n) (0 : ℕ) x' (0 : ℕ)) else ((Numerics.V i (0 : ℕ)) * (Numerics.qv m (Nat.gm s) (Numerics.glN e) (x - n) (x' - n)))))))) + (((if ((Nat.vJ o) ≤ n) then (0 : ℕ) else (Numerics.fail (294 : ℕ))) + (if ((Nat.vI o) ≤ n) then (0 : ℕ) else (Numerics.fail (293 : ℕ)))) + (if (o ≠ (0 : ℕ)) then (0 : ℕ) else (Numerics.fail (292 : ℕ))))) + ((Numerics.Chained_ i s w (1 : ℕ) (6 : ℕ) G (0 : ℕ) (1 : ℕ) n) + (Numerics.Chained_ i t w (0 : ℕ) (6 : ℕ) F (0 : ℕ) (1 : ℕ) n)))
theorem Blk_gram_.e (m : ℕ → ℕ) (i : ℕ) (w : ℕ) (F : ℕ) (G : ℕ) (o : ℕ) (t : ℕ) (s : ℕ) (n : ℕ) (k : ℕ) : Blk_gram_ m i w F G o t s n k = (((∑ e ∈ Finset.range (7 : ℕ), (Numerics.Psd_ m (k + e) (n + n) (fun (x : ℕ) (x' : ℕ) => (if (x < n) then ((Numerics.V i (0 : ℕ)) * (Numerics.qv m (Nat.gm t) e x x')) else (if (x' < n) then (Numerics.opv o (x - n) (0 : ℕ) x' (0 : ℕ)) else ((Numerics.V i (0 : ℕ)) * (Numerics.qv m (Nat.gm s) (Numerics.glN e) (x - n) (x' - n)))))))) + (((if ((Nat.vJ o) ≤ n) then (0 : ℕ) else (Numerics.fail (294 : ℕ))) + (if ((Nat.vI o) ≤ n) then (0 : ℕ) else (Numerics.fail (293 : ℕ)))) + (if (o ≠ (0 : ℕ)) then (0 : ℕ) else (Numerics.fail (292 : ℕ))))) + ((Numerics.Chained_ i s w (1 : ℕ) (6 : ℕ) G (0 : ℕ) (1 : ℕ) n) + (Numerics.Chained_ i t w (0 : ℕ) (6 : ℕ) F (0 : ℕ) (1 : ℕ) n))) := by same
structure Blk_gram (m : ℕ → ℕ) (i : ℕ) (w : ℕ) (F : ℕ) (G : ℕ) (o : ℕ) (t : ℕ) (s : ℕ) (n : ℕ) (k : ℕ) : Prop where
  swept : ((Numerics.Chained i t w (0 : ℕ) (6 : ℕ) F (0 : ℕ) (1 : ℕ) n) ∧ (Numerics.Chained i s w (1 : ℕ) (6 : ℕ) G (0 : ℕ) (1 : ℕ) n))
  box : ((o ≠ (0 : ℕ)) ∧ (((Nat.vI o) ≤ n) ∧ ((Nat.vJ o) ≤ n)))
  psd : (∀ e : ℕ, e < (7 : ℕ) → (Numerics.Psd m (k + e) (n + n) (fun (x : ℕ) (x' : ℕ) => (if (x < n) then ((Numerics.V i (0 : ℕ)) * (Numerics.qv m (Nat.gm t) e x x')) else (if (x' < n) then (Numerics.opv o (x - n) (0 : ℕ) x' (0 : ℕ)) else ((Numerics.V i (0 : ℕ)) * (Numerics.qv m (Nat.gm s) (Numerics.glN e) (x - n) (x' - n))))))))
theorem Blk_gram.of {m : ℕ → ℕ} {i : ℕ} {w : ℕ} {F : ℕ} {G : ℕ} {o : ℕ} {t : ℕ} {s : ℕ} {n : ℕ} {k : ℕ} : Chk (Blk_gram_ m i w F G o t s n k) (Blk_gram m i w F G o t s n k) := ⟨fun η =>
  have η := (((Chk.and (Chk.and Chained.of Chained.of) (Chk.and (Chk.and Chk.atom (Chk.and Chk.atom Chk.atom)) (Chk.all fun _ => Psd.of))) : Chk (((∑ e ∈ Finset.range (7 : ℕ), (Numerics.Psd_ m (k + e) (n + n) (fun (x : ℕ) (x' : ℕ) => (if (x < n) then ((Numerics.V i (0 : ℕ)) * (Numerics.qv m (Nat.gm t) e x x')) else (if (x' < n) then (Numerics.opv o (x - n) (0 : ℕ) x' (0 : ℕ)) else ((Numerics.V i (0 : ℕ)) * (Numerics.qv m (Nat.gm s) (Numerics.glN e) (x - n) (x' - n)))))))) + (((if ((Nat.vJ o) ≤ n) then (0 : ℕ) else (Numerics.fail (294 : ℕ))) + (if ((Nat.vI o) ≤ n) then (0 : ℕ) else (Numerics.fail (293 : ℕ)))) + (if (o ≠ (0 : ℕ)) then (0 : ℕ) else (Numerics.fail (292 : ℕ))))) + ((Numerics.Chained_ i s w (1 : ℕ) (6 : ℕ) G (0 : ℕ) (1 : ℕ) n) + (Numerics.Chained_ i t w (0 : ℕ) (6 : ℕ) F (0 : ℕ) (1 : ℕ) n))) (((Numerics.Chained i t w (0 : ℕ) (6 : ℕ) F (0 : ℕ) (1 : ℕ) n) ∧ (Numerics.Chained i s w (1 : ℕ) (6 : ℕ) G (0 : ℕ) (1 : ℕ) n)) ∧ (((o ≠ (0 : ℕ)) ∧ (((Nat.vI o) ≤ n) ∧ ((Nat.vJ o) ≤ n))) ∧ (∀ e : ℕ, e < (7 : ℕ) → (Numerics.Psd m (k + e) (n + n) (fun (x : ℕ) (x' : ℕ) => (if (x < n) then ((Numerics.V i (0 : ℕ)) * (Numerics.qv m (Nat.gm t) e x x')) else (if (x' < n) then (Numerics.opv o (x - n) (0 : ℕ) x' (0 : ℕ)) else ((Numerics.V i (0 : ℕ)) * (Numerics.qv m (Nat.gm s) (Numerics.glN e) (x - n) (x' - n))))))))))).1 ((Blk_gram_.e m i w F G o t s n k).symm.trans η))
  ⟨η.1, η.2.1, η.2.2⟩⟩
attribute [irreducible] Blk_gram_
theorem isNorm_.e (i : ℕ) (pk : ℕ) (w : ℕ) (f : ℕ) : isNorm_ i pk w f = ((if (f ≠ (0 : ℕ)) then (0 : ℕ) else (Numerics.fail (297 : ℕ))) + ((((if (f = (Numerics.FT (Numerics.pm i pk) (4 : ℕ))) then (0 : ℕ) else (Numerics.fail (296 : ℕ))) + (if (w = (Numerics.FT (Numerics.pm i pk) (3 : ℕ))) then (0 : ℕ) else (Numerics.fail (273 : ℕ)))) + (if ((Numerics.FT (Numerics.pm i pk) (0 : ℕ)) = (4 : ℕ)) then (0 : ℕ) else (Numerics.fail (295 : ℕ)))) + (if ((Numerics.pm i pk) < i) then (0 : ℕ) else (Numerics.fail (271 : ℕ))))) := by same
structure isNorm (i : ℕ) (pk : ℕ) (w : ℕ) (f : ℕ) : Prop where
  eq : (((Numerics.pm i pk) < i) ∧ (((Numerics.FT (Numerics.pm i pk) (0 : ℕ)) = (4 : ℕ)) ∧ ((w = (Numerics.FT (Numerics.pm i pk) (3 : ℕ))) ∧ (f = (Numerics.FT (Numerics.pm i pk) (4 : ℕ))))))
  f0 : (f ≠ (0 : ℕ))
theorem isNorm.of {i : ℕ} {pk : ℕ} {w : ℕ} {f : ℕ} : Chk (isNorm_ i pk w f) (isNorm i pk w f) := ⟨fun η =>
  have η := (((Chk.and (Chk.and Chk.atom (Chk.and Chk.atom (Chk.and Chk.atom Chk.atom))) Chk.atom) : Chk ((if (f ≠ (0 : ℕ)) then (0 : ℕ) else (Numerics.fail (297 : ℕ))) + ((((if (f = (Numerics.FT (Numerics.pm i pk) (4 : ℕ))) then (0 : ℕ) else (Numerics.fail (296 : ℕ))) + (if (w = (Numerics.FT (Numerics.pm i pk) (3 : ℕ))) then (0 : ℕ) else (Numerics.fail (273 : ℕ)))) + (if ((Numerics.FT (Numerics.pm i pk) (0 : ℕ)) = (4 : ℕ)) then (0 : ℕ) else (Numerics.fail (295 : ℕ)))) + (if ((Numerics.pm i pk) < i) then (0 : ℕ) else (Numerics.fail (271 : ℕ))))) ((((Numerics.pm i pk) < i) ∧ (((Numerics.FT (Numerics.pm i pk) (0 : ℕ)) = (4 : ℕ)) ∧ ((w = (Numerics.FT (Numerics.pm i pk) (3 : ℕ))) ∧ (f = (Numerics.FT (Numerics.pm i pk) (4 : ℕ)))))) ∧ (f ≠ (0 : ℕ)))).1 ((isNorm_.e i pk w f).symm.trans η))
  ⟨η.1, η.2⟩⟩
attribute [irreducible] isNorm_
abbrev Norm_gram_ (m : ℕ → ℕ) (i : ℕ) (w : ℕ) (f : ℕ) (t : ℕ) (d : ℕ) (n : ℕ) : ℕ := (((if ((∑ x ∈ Finset.range n, (Numerics.qv m (Nat.gm t) (6 : ℕ) x x)) ≤ (Numerics.sq (Numerics.V i (0 : ℕ)))) then (0 : ℕ) else (Numerics.fail (298 : ℕ))) + (Numerics.Boxed_ f (if (d = (0 : ℕ)) then (Nat.e1 (Nat.root (Nat.par t))) else n) (if (d = (0 : ℕ)) then n else (Nat.e1 (Nat.root (Nat.par t)))))) + (Numerics.Chained_ i t w d (6 : ℕ) f (0 : ℕ) (0 : ℕ) n))
theorem Norm_gram_.e (m : ℕ → ℕ) (i : ℕ) (w : ℕ) (f : ℕ) (t : ℕ) (d : ℕ) (n : ℕ) : Norm_gram_ m i w f t d n = (((if ((∑ x ∈ Finset.range n, (Numerics.qv m (Nat.gm t) (6 : ℕ) x x)) ≤ (Numerics.sq (Numerics.V i (0 : ℕ)))) then (0 : ℕ) else (Numerics.fail (298 : ℕ))) + (Numerics.Boxed_ f (if (d = (0 : ℕ)) then (Nat.e1 (Nat.root (Nat.par t))) else n) (if (d = (0 : ℕ)) then n else (Nat.e1 (Nat.root (Nat.par t)))))) + (Numerics.Chained_ i t w d (6 : ℕ) f (0 : ℕ) (0 : ℕ) n)) := by same
structure Norm_gram (m : ℕ → ℕ) (i : ℕ) (w : ℕ) (f : ℕ) (t : ℕ) (d : ℕ) (n : ℕ) : Prop where
  swept : (Numerics.Chained i t w d (6 : ℕ) f (0 : ℕ) (0 : ℕ) n)
  box : (Numerics.Boxed f (if (d = (0 : ℕ)) then (Nat.e1 (Nat.root (Nat.par t))) else n) (if (d = (0 : ℕ)) then n else (Nat.e1 (Nat.root (Nat.par t)))))
  le : ((∑ x ∈ Finset.range n, (Numerics.qv m (Nat.gm t) (6 : ℕ) x x)) ≤ (Numerics.sq (Numerics.V i (0 : ℕ))))
theorem Norm_gram.of {m : ℕ → ℕ} {i : ℕ} {w : ℕ} {f : ℕ} {t : ℕ} {d : ℕ} {n : ℕ} : Chk (Norm_gram_ m i w f t d n) (Norm_gram m i w f t d n) := ⟨fun η =>
  have η := (((Chk.and Chained.of (Chk.and Boxed.of Chk.atom)) : Chk (((if ((∑ x ∈ Finset.range n, (Numerics.qv m (Nat.gm t) (6 : ℕ) x x)) ≤ (Numerics.sq (Numerics.V i (0 : ℕ)))) then (0 : ℕ) else (Numerics.fail (298 : ℕ))) + (Numerics.Boxed_ f (if (d = (0 : ℕ)) then (Nat.e1 (Nat.root (Nat.par t))) else n) (if (d = (0 : ℕ)) then n else (Nat.e1 (Nat.root (Nat.par t)))))) + (Numerics.Chained_ i t w d (6 : ℕ) f (0 : ℕ) (0 : ℕ) n)) ((Numerics.Chained i t w d (6 : ℕ) f (0 : ℕ) (0 : ℕ) n) ∧ ((Numerics.Boxed f (if (d = (0 : ℕ)) then (Nat.e1 (Nat.root (Nat.par t))) else n) (if (d = (0 : ℕ)) then n else (Nat.e1 (Nat.root (Nat.par t))))) ∧ ((∑ x ∈ Finset.range n, (Numerics.qv m (Nat.gm t) (6 : ℕ) x x)) ≤ (Numerics.sq (Numerics.V i (0 : ℕ))))))).1 ((Norm_gram_.e m i w f t d n).symm.trans η))
  ⟨η.1, η.2.1, η.2.2⟩⟩
attribute [irreducible] Norm_gram_
theorem swapped.e (p : ℕ) (x : ℕ) : swapped p x = (if (x < (Numerics.rank (Nat.gn (Nat.root p)))) then x else ((Numerics.rank (Nat.gn (Nat.root p))) + ((((x - (Numerics.rank (Nat.gn (Nat.root p)))) % (Nat.d2 p)) * (Nat.d1 p)) + ((x - (Numerics.rank (Nat.gn (Nat.root p)))) / (Nat.d2 p))))) := by same
attribute [irreducible] swapped
theorem partner.e (n : ℕ) (c : ℕ) (b : ℕ) : partner n c b = ((((((((((c + (8 : ℕ)) - (b / (144 : ℕ))) - (Numerics.chN ((b / (6 : ℕ)) % (6 : ℕ)))) % (4 : ℕ)) * (4 : ℕ)) + (((((3 : ℕ) * n) + (4 : ℕ)) - (Numerics.sector n (b / (36 : ℕ)) ((b / (6 : ℕ)) % (6 : ℕ)) (b % (6 : ℕ)))) % (4 : ℕ))) * (6 : ℕ)) + (b % (6 : ℕ))) * (6 : ℕ)) + ((b / (6 : ℕ)) % (6 : ℕ))) := by same
attribute [irreducible] partner
theorem tri2.e (x : ℕ) (y : ℕ) : tri2 x y = (Numerics.tri x y) := by same
attribute [irreducible] tri2
abbrev paired (m : ℕ → ℕ) (t : ℕ) (a : ℕ) (b : ℕ) (s : ℕ) (e : ℕ) : ℝ := (∑ x ∈ Finset.range ((Nat.c1 a) + (0 : ℕ)), ((Nat.cast (∑ y ∈ Finset.range ((Nat.c1 a) + (0 : ℕ)), (Numerics.fm (m (((Nat.base a) + (s * (Nat.per a))) + (Numerics.tri x y))) (m (((Nat.base b) + (e * (Nat.per b))) + (Numerics.tri2 (Numerics.swapped (Nat.par t) x) (Numerics.swapped (Nat.par t) y)))))) : ℝ) - (Nat.cast (((Nat.c1 a) + (0 : ℕ)) * (1125899906842622 : ℕ)) : ℝ)))
theorem paired.e (m : ℕ → ℕ) (t : ℕ) (a : ℕ) (b : ℕ) (s : ℕ) (e : ℕ) : paired m t a b s e = (∑ x ∈ Finset.range ((Nat.c1 a) + (0 : ℕ)), ((Nat.cast (∑ y ∈ Finset.range ((Nat.c1 a) + (0 : ℕ)), (Numerics.fm (m (((Nat.base a) + (s * (Nat.per a))) + (Numerics.tri x y))) (m (((Nat.base b) + (e * (Nat.per b))) + (Numerics.tri2 (Numerics.swapped (Nat.par t) x) (Numerics.swapped (Nat.par t) y)))))) : ℝ) - (Nat.cast (((Nat.c1 a) + (0 : ℕ)) * (1125899906842622 : ℕ)) : ℝ))) := by same
attribute [irreducible] paired
theorem isJunk_.e (i : ℕ) (pk : ℕ) (w : ℕ) (h : ℕ) (a : ℕ) (n : ℕ) (u : ℕ) (f : ℕ) : isJunk_ i pk w h a n u f = ((((((((if (f = (Numerics.FT (Numerics.pm i pk) (8 : ℕ))) then (0 : ℕ) else (Numerics.fail (302 : ℕ))) + (if (u = (Numerics.FT (Numerics.pm i pk) (7 : ℕ))) then (0 : ℕ) else (Numerics.fail (301 : ℕ)))) + (if (n = (Numerics.FT (Numerics.pm i pk) (6 : ℕ))) then (0 : ℕ) else (Numerics.fail (300 : ℕ)))) + (if (a = (Numerics.FT (Numerics.pm i pk) (5 : ℕ))) then (0 : ℕ) else (Numerics.fail (275 : ℕ)))) + (if (h = (Numerics.FT (Numerics.pm i pk) (4 : ℕ))) then (0 : ℕ) else (Numerics.fail (282 : ℕ)))) + (if (w = (Numerics.FT (Numerics.pm i pk) (3 : ℕ))) then (0 : ℕ) else (Numerics.fail (273 : ℕ)))) + (if ((Numerics.FT (Numerics.pm i pk) (0 : ℕ)) = (5 : ℕ)) then (0 : ℕ) else (Numerics.fail (299 : ℕ)))) + (if ((Numerics.pm i pk) < i) then (0 : ℕ) else (Numerics.fail (271 : ℕ)))) := by same
structure isJunk (i : ℕ) (pk : ℕ) (w : ℕ) (h : ℕ) (a : ℕ) (n : ℕ) (u : ℕ) (f : ℕ) : Prop where
  eq : (((Numerics.pm i pk) < i) ∧ (((Numerics.FT (Numerics.pm i pk) (0 : ℕ)) = (5 : ℕ)) ∧ ((w = (Numerics.FT (Numerics.pm i pk) (3 : ℕ))) ∧ ((h = (Numerics.FT (Numerics.pm i pk) (4 : ℕ))) ∧ ((a = (Numerics.FT (Numerics.pm i pk) (5 : ℕ))) ∧ ((n = (Numerics.FT (Numerics.pm i pk) (6 : ℕ))) ∧ ((u = (Numerics.FT (Numerics.pm i pk) (7 : ℕ))) ∧ (f = (Numerics.FT (Numerics.pm i pk) (8 : ℕ))))))))))
theorem isJunk.of {i : ℕ} {pk : ℕ} {w : ℕ} {h : ℕ} {a : ℕ} {n : ℕ} {u : ℕ} {f : ℕ} : Chk (isJunk_ i pk w h a n u f) (isJunk i pk w h a n u f) := ⟨fun η =>
  have η := (((Chk.and Chk.atom (Chk.and Chk.atom (Chk.and Chk.atom (Chk.and Chk.atom (Chk.and Chk.atom (Chk.and Chk.atom (Chk.and Chk.atom Chk.atom))))))) : Chk ((((((((if (f = (Numerics.FT (Numerics.pm i pk) (8 : ℕ))) then (0 : ℕ) else (Numerics.fail (302 : ℕ))) + (if (u = (Numerics.FT (Numerics.pm i pk) (7 : ℕ))) then (0 : ℕ) else (Numerics.fail (301 : ℕ)))) + (if (n = (Numerics.FT (Numerics.pm i pk) (6 : ℕ))) then (0 : ℕ) else (Numerics.fail (300 : ℕ)))) + (if (a = (Numerics.FT (Numerics.pm i pk) (5 : ℕ))) then (0 : ℕ) else (Numerics.fail (275 : ℕ)))) + (if (h = (Numerics.FT (Numerics.pm i pk) (4 : ℕ))) then (0 : ℕ) else (Numerics.fail (282 : ℕ)))) + (if (w = (Numerics.FT (Numerics.pm i pk) (3 : ℕ))) then (0 : ℕ) else (Numerics.fail (273 : ℕ)))) + (if ((Numerics.FT (Numerics.pm i pk) (0 : ℕ)) = (5 : ℕ)) then (0 : ℕ) else (Numerics.fail (299 : ℕ)))) + (if ((Numerics.pm i pk) < i) then (0 : ℕ) else (Numerics.fail (271 : ℕ)))) (((Numerics.pm i pk) < i) ∧ (((Numerics.FT (Numerics.pm i pk) (0 : ℕ)) = (5 : ℕ)) ∧ ((w = (Numerics.FT (Numerics.pm i pk) (3 : ℕ))) ∧ ((h = (Numerics.FT (Numerics.pm i pk) (4 : ℕ))) ∧ ((a = (Numerics.FT (Numerics.pm i pk) (5 : ℕ))) ∧ ((n = (Numerics.FT (Numerics.pm i pk) (6 : ℕ))) ∧ ((u = (Numerics.FT (Numerics.pm i pk) (7 : ℕ))) ∧ (f = (Numerics.FT (Numerics.pm i pk) (8 : ℕ))))))))))).1 ((isJunk_.e i pk w h a n u f).symm.trans η))
  ⟨η⟩⟩
attribute [irreducible] isJunk_
abbrev Junk_gram_ (m : ℕ → ℕ) (i : ℕ) (w : ℕ) (h : ℕ) (a : ℕ) (n : ℕ) (u : ℕ) (f : ℕ) (t : ℕ) (s : ℕ) (u1 : ℕ) (u2 : ℕ) (f1 : ℕ) (f2 : ℕ) : ℕ := (((((((∑ c ∈ Finset.range (4 : ℕ), (if (((∑ b ∈ Finset.range (576 : ℕ), (if (((Numerics.partner n c b) < (Nat.cols (Nat.gm t))) ∧ (b < (Nat.cols (Nat.gq s)))) then (Numerics.paired m t (Nat.gm t) (Nat.gq s) (Numerics.partner n c b) b) else (0 : ℝ))) * (((1125899906842624 : ℝ) * (Numerics.ulp (Nat.gm t))) * (Numerics.ulp (Nat.gq s)))) ≤ (Numerics.sq (Numerics.V i (0 : ℕ)))) then (0 : ℕ) else (Numerics.fail (321 : ℕ)))) + (if (f = (0 : ℕ)) then (0 : ℕ) else (Numerics.Boxed_ (Nat.gf t) (Nat.d1 (Nat.par t)) (Nat.d2 (Nat.par t))))) + (if (f = (0 : ℕ)) then (0 : ℕ) else ((((if ((Numerics.nout f2) = (((Nat.gy s) + (1 : ℕ)) + n)) then (0 : ℕ) else (Numerics.fail (320 : ℕ))) + (if ((Numerics.nout f1) = (n + ((Nat.gy t) + (1 : ℕ)))) then (0 : ℕ) else (Numerics.fail (319 : ℕ)))) + (if ((Numerics.nout u2) = ((Nat.gy s) + (1 : ℕ))) then (0 : ℕ) else (Numerics.fail (318 : ℕ)))) + (if ((Numerics.nout u1) = ((Nat.gy t) + (1 : ℕ))) then (0 : ℕ) else (Numerics.fail (317 : ℕ)))))) + (if (f = (0 : ℕ)) then (0 : ℕ) else ((((if (f = (Numerics.cat f1 f2)) then (0 : ℕ) else (Numerics.fail (316 : ℕ))) + ((if ((Numerics.cat u2 u1) ≠ (0 : ℕ)) then (0 : ℕ) else (Numerics.fail (315 : ℕ))) + (if (u = (Numerics.cat u2 u1)) then (0 : ℕ) else (Numerics.fail (314 : ℕ))))) + ((if ((Numerics.cat f2 u2) ≠ (0 : ℕ)) then (0 : ℕ) else (Numerics.fail (313 : ℕ))) + (if ((Nat.gf s) = (Numerics.cat f2 u2)) then (0 : ℕ) else (Numerics.fail (312 : ℕ))))) + ((if ((Numerics.cat u1 f1) ≠ (0 : ℕ)) then (0 : ℕ) else (Numerics.fail (311 : ℕ))) + (if ((Nat.gf t) = (Numerics.cat u1 f1)) then (0 : ℕ) else (Numerics.fail (310 : ℕ))))))) + (if (f = (0 : ℕ)) then (if ((Nat.gf t) = (0 : ℕ)) then (0 : ℕ) else (Numerics.fail (309 : ℕ))) else (0 : ℕ))) + ((((((if ((Nat.d2 (Nat.par s)) = (Nat.d1 (Nat.par t))) then (0 : ℕ) else (Numerics.fail (308 : ℕ))) + (if ((Nat.d1 (Nat.par s)) = (Nat.d2 (Nat.par t))) then (0 : ℕ) else (Numerics.fail (307 : ℕ)))) + (if (h = (((Nat.gy t) + (1 : ℕ)) + ((Nat.gy s) + (1 : ℕ)))) then (0 : ℕ) else (Numerics.fail (306 : ℕ)))) + (if ((Nat.ge (Nat.root (Nat.par s))) = (1 : ℕ)) then (0 : ℕ) else (Numerics.fail (305 : ℕ)))) + (if ((Nat.ge (Nat.root (Nat.par t))) = (0 : ℕ)) then (0 : ℕ) else (Numerics.fail (304 : ℕ)))) + (if (n ≠ (0 : ℕ)) then (0 : ℕ) else (Numerics.fail (303 : ℕ))))) + ((Numerics.Swept_ i s w a n) + (Numerics.Swept_ i t w a n)))
theorem Junk_gram_.e (m : ℕ → ℕ) (i : ℕ) (w : ℕ) (h : ℕ) (a : ℕ) (n : ℕ) (u : ℕ) (f : ℕ) (t : ℕ) (s : ℕ) (u1 : ℕ) (u2 : ℕ) (f1 : ℕ) (f2 : ℕ) : Junk_gram_ m i w h a n u f t s u1 u2 f1 f2 = (((((((∑ c ∈ Finset.range (4 : ℕ), (if (((∑ b ∈ Finset.range (576 : ℕ), (if (((Numerics.partner n c b) < (Nat.cols (Nat.gm t))) ∧ (b < (Nat.cols (Nat.gq s)))) then (Numerics.paired m t (Nat.gm t) (Nat.gq s) (Numerics.partner n c b) b) else (0 : ℝ))) * (((1125899906842624 : ℝ) * (Numerics.ulp (Nat.gm t))) * (Numerics.ulp (Nat.gq s)))) ≤ (Numerics.sq (Numerics.V i (0 : ℕ)))) then (0 : ℕ) else (Numerics.fail (321 : ℕ)))) + (if (f = (0 : ℕ)) then (0 : ℕ) else (Numerics.Boxed_ (Nat.gf t) (Nat.d1 (Nat.par t)) (Nat.d2 (Nat.par t))))) + (if (f = (0 : ℕ)) then (0 : ℕ) else ((((if ((Numerics.nout f2) = (((Nat.gy s) + (1 : ℕ)) + n)) then (0 : ℕ) else (Numerics.fail (320 : ℕ))) + (if ((Numerics.nout f1) = (n + ((Nat.gy t) + (1 : ℕ)))) then (0 : ℕ) else (Numerics.fail (319 : ℕ)))) + (if ((Numerics.nout u2) = ((Nat.gy s) + (1 : ℕ))) then (0 : ℕ) else (Numerics.fail (318 : ℕ)))) + (if ((Numerics.nout u1) = ((Nat.gy t) + (1 : ℕ))) then (0 : ℕ) else (Numerics.fail (317 : ℕ)))))) + (if (f = (0 : ℕ)) then (0 : ℕ) else ((((if (f = (Numerics.cat f1 f2)) then (0 : ℕ) else (Numerics.fail (316 : ℕ))) + ((if ((Numerics.cat u2 u1) ≠ (0 : ℕ)) then (0 : ℕ) else (Numerics.fail (315 : ℕ))) + (if (u = (Numerics.cat u2 u1)) then (0 : ℕ) else (Numerics.fail (314 : ℕ))))) + ((if ((Numerics.cat f2 u2) ≠ (0 : ℕ)) then (0 : ℕ) else (Numerics.fail (313 : ℕ))) + (if ((Nat.gf s) = (Numerics.cat f2 u2)) then (0 : ℕ) else (Numerics.fail (312 : ℕ))))) + ((if ((Numerics.cat u1 f1) ≠ (0 : ℕ)) then (0 : ℕ) else (Numerics.fail (311 : ℕ))) + (if ((Nat.gf t) = (Numerics.cat u1 f1)) then (0 : ℕ) else (Numerics.fail (310 : ℕ))))))) + (if (f = (0 : ℕ)) then (if ((Nat.gf t) = (0 : ℕ)) then (0 : ℕ) else (Numerics.fail (309 : ℕ))) else (0 : ℕ))) + ((((((if ((Nat.d2 (Nat.par s)) = (Nat.d1 (Nat.par t))) then (0 : ℕ) else (Numerics.fail (308 : ℕ))) + (if ((Nat.d1 (Nat.par s)) = (Nat.d2 (Nat.par t))) then (0 : ℕ) else (Numerics.fail (307 : ℕ)))) + (if (h = (((Nat.gy t) + (1 : ℕ)) + ((Nat.gy s) + (1 : ℕ)))) then (0 : ℕ) else (Numerics.fail (306 : ℕ)))) + (if ((Nat.ge (Nat.root (Nat.par s))) = (1 : ℕ)) then (0 : ℕ) else (Numerics.fail (305 : ℕ)))) + (if ((Nat.ge (Nat.root (Nat.par t))) = (0 : ℕ)) then (0 : ℕ) else (Numerics.fail (304 : ℕ)))) + (if (n ≠ (0 : ℕ)) then (0 : ℕ) else (Numerics.fail (303 : ℕ))))) + ((Numerics.Swept_ i s w a n) + (Numerics.Swept_ i t w a n))) := by same
structure Junk_gram (m : ℕ → ℕ) (i : ℕ) (w : ℕ) (h : ℕ) (a : ℕ) (n : ℕ) (u : ℕ) (f : ℕ) (t : ℕ) (s : ℕ) (u1 : ℕ) (u2 : ℕ) (f1 : ℕ) (f2 : ℕ) : Prop where
  swept : ((Numerics.Swept i t w a n) ∧ (Numerics.Swept i s w a n))
  eq : ((n ≠ (0 : ℕ)) ∧ (((Nat.ge (Nat.root (Nat.par t))) = (0 : ℕ)) ∧ (((Nat.ge (Nat.root (Nat.par s))) = (1 : ℕ)) ∧ ((h = (((Nat.gy t) + (1 : ℕ)) + ((Nat.gy s) + (1 : ℕ)))) ∧ (((Nat.d1 (Nat.par s)) = (Nat.d2 (Nat.par t))) ∧ ((Nat.d2 (Nat.par s)) = (Nat.d1 (Nat.par t))))))))
  zero : ((f = (0 : ℕ)) → ((Nat.gf t) = (0 : ℕ)))
  cat : (¬(f = (0 : ℕ)) → ((((Nat.gf t) = (Numerics.cat u1 f1)) ∧ ((Numerics.cat u1 f1) ≠ (0 : ℕ))) ∧ ((((Nat.gf s) = (Numerics.cat f2 u2)) ∧ ((Numerics.cat f2 u2) ≠ (0 : ℕ))) ∧ (((u = (Numerics.cat u2 u1)) ∧ ((Numerics.cat u2 u1) ≠ (0 : ℕ))) ∧ (f = (Numerics.cat f1 f2))))))
  len : (¬(f = (0 : ℕ)) → (((Numerics.nout u1) = ((Nat.gy t) + (1 : ℕ))) ∧ (((Numerics.nout u2) = ((Nat.gy s) + (1 : ℕ))) ∧ (((Numerics.nout f1) = (n + ((Nat.gy t) + (1 : ℕ)))) ∧ ((Numerics.nout f2) = (((Nat.gy s) + (1 : ℕ)) + n))))))
  box : (¬(f = (0 : ℕ)) → (Numerics.Boxed (Nat.gf t) (Nat.d1 (Nat.par t)) (Nat.d2 (Nat.par t))))
  le : (∀ c : ℕ, c < (4 : ℕ) → (((∑ b ∈ Finset.range (576 : ℕ), (if (((Numerics.partner n c b) < (Nat.cols (Nat.gm t))) ∧ (b < (Nat.cols (Nat.gq s)))) then (Numerics.paired m t (Nat.gm t) (Nat.gq s) (Numerics.partner n c b) b) else (0 : ℝ))) * (((1125899906842624 : ℝ) * (Numerics.ulp (Nat.gm t))) * (Numerics.ulp (Nat.gq s)))) ≤ (Numerics.sq (Numerics.V i (0 : ℕ)))))
theorem Junk_gram.of {m : ℕ → ℕ} {i : ℕ} {w : ℕ} {h : ℕ} {a : ℕ} {n : ℕ} {u : ℕ} {f : ℕ} {t : ℕ} {s : ℕ} {u1 : ℕ} {u2 : ℕ} {f1 : ℕ} {f2 : ℕ} : Chk (Junk_gram_ m i w h a n u f t s u1 u2 f1 f2) (Junk_gram m i w h a n u f t s u1 u2 f1 f2) := ⟨fun η =>
  have η := (((Chk.and (Chk.and Swept.of Swept.of) (Chk.and (Chk.and Chk.atom (Chk.and Chk.atom (Chk.and Chk.atom (Chk.and Chk.atom (Chk.and Chk.atom Chk.atom))))) (Chk.and (Chk.yes Chk.atom) (Chk.and (Chk.no (Chk.and (Chk.and Chk.atom Chk.atom) (Chk.and (Chk.and Chk.atom Chk.atom) (Chk.and (Chk.and Chk.atom Chk.atom) Chk.atom)))) (Chk.and (Chk.no (Chk.and Chk.atom (Chk.and Chk.atom (Chk.and Chk.atom Chk.atom)))) (Chk.and (Chk.no Boxed.of) (Chk.all fun _ => Chk.atom))))))) : Chk (((((((∑ c ∈ Finset.range (4 : ℕ), (if (((∑ b ∈ Finset.range (576 : ℕ), (if (((Numerics.partner n c b) < (Nat.cols ( … (3640 more characters)
  ⟨η.1, η.2.1, η.2.2.1, η.2.2.2.1, η.2.2.2.2.1, η.2.2.2.2.2.1, η.2.2.2.2.2.2⟩⟩
attribute [irreducible] Junk_gram_
abbrev GramRule_ (m : ℕ → ℕ) (i : ℕ) : ℕ := (((((if ((Numerics.FT i (1 : ℕ)) ≠ (4 : ℕ)) then (0 : ℕ) else ((Numerics.Junk_gram_ m i (Numerics.FT i (3 : ℕ)) (Numerics.FT i (4 : ℕ)) (Numerics.FT i (5 : ℕ)) (Numerics.FT i (6 : ℕ)) (Numerics.FT i (7 : ℕ)) (Numerics.FT i (8 : ℕ)) (Numerics.FT i (9 : ℕ)) (Numerics.FT i (10 : ℕ)) (Numerics.FT i (11 : ℕ)) (Numerics.FT i (12 : ℕ)) (Numerics.FT i (13 : ℕ)) (Numerics.FT i (14 : ℕ))) + (if ((Numerics.FT i (0 : ℕ)) = (5 : ℕ)) then (0 : ℕ) else (Numerics.fail (326 : ℕ))))) + (if ((Numerics.FT i (1 : ℕ)) ≠ (3 : ℕ)) then (0 : ℕ) else ((Numerics.Norm_gram_ m i (Numerics.FT i (3 : ℕ)) (Numerics.FT i (4 : ℕ)) (Numerics.FT i (5 : ℕ)) (Numerics.FT i (6 : ℕ)) (Numerics.FT i (7 : ℕ))) + (if ((Numerics.FT i (0 : ℕ)) = (4 : ℕ)) then (0 : ℕ) else (Numerics.fail (325 : ℕ)))))) + (if ((Numerics.FT i (1 : ℕ)) ≠ (2 : ℕ)) then (0 : ℕ) else ((Numerics.Blk_gram_ m i (Numerics.FT i (3 : ℕ)) (Numerics.FT i (4 : ℕ)) (Numerics.FT i (5 : ℕ)) (Numerics.FT i (6 : ℕ)) (Numerics.FT i (7 : ℕ)) (Numerics.FT i (8 : ℕ)) (Numerics.FT i (9 : ℕ)) (Numerics.FT i (10 : ℕ))) + (if ((Numerics.FT i (0 : ℕ)) = (3 : ℕ)) then (0 : ℕ) else (Numerics.fail (324 : ℕ)))))) + (if ((Numerics.FT i (1 : ℕ)) ≠ (1 : ℕ)) then (0 : ℕ) else ((Numerics.Wall_gram_ m i (Numerics.FT i (3 : ℕ)) (Numerics.FT i (4 : ℕ)) (Numerics.FT i (5 : ℕ)) (Numerics.FT i (6 : ℕ)) (Numerics.FT i (7 : ℕ)) (Numerics.FT i (8 : ℕ))) + (if ((Numerics.FT i (0 : ℕ)) = (2 : ℕ)) then (0 : ℕ) else (Numerics.fail (323 : ℕ)))))) + (if ((Numerics.FT i (1 : ℕ)) ≠ (0 : ℕ)) then (0 : ℕ) else ((Numerics.Pre_gram_ m i (Numerics.FT i (3 : ℕ)) (Numerics.FT i (4 : ℕ)) (Numerics.FT i (5 : ℕ)) (Numerics.FT i (6 : ℕ)) (Numerics.FT i (7 : ℕ)) (Numerics.FT i (8 : ℕ)) (Numerics.FT i (9 : ℕ)) (Numerics.FT i (10 : ℕ)) (Numerics.FT i (11 : ℕ)) (Numerics.FT i (12 : ℕ))) + (if ((Numerics.FT i (0 : ℕ)) = (1 : ℕ)) then (0 : ℕ) else (Numerics.fail (322 : ℕ))))))
theorem GramRule_.e (m : ℕ → ℕ) (i : ℕ) : GramRule_ m i = (((((if ((Numerics.FT i (1 : ℕ)) ≠ (4 : ℕ)) then (0 : ℕ) else ((Numerics.Junk_gram_ m i (Numerics.FT i (3 : ℕ)) (Numerics.FT i (4 : ℕ)) (Numerics.FT i (5 : ℕ)) (Numerics.FT i (6 : ℕ)) (Numerics.FT i (7 : ℕ)) (Numerics.FT i (8 : ℕ)) (Numerics.FT i (9 : ℕ)) (Numerics.FT i (10 : ℕ)) (Numerics.FT i (11 : ℕ)) (Numerics.FT i (12 : ℕ)) (Numerics.FT i (13 : ℕ)) (Numerics.FT i (14 : ℕ))) + (if ((Numerics.FT i (0 : ℕ)) = (5 : ℕ)) then (0 : ℕ) else (Numerics.fail (326 : ℕ))))) + (if ((Numerics.FT i (1 : ℕ)) ≠ (3 : ℕ)) then (0 : ℕ) else ((Numerics.Norm_gram_ m i (Numerics.FT i (3 : ℕ)) (Numerics.FT i (4 : ℕ)) (Numerics.FT i (5 : ℕ)) (Numerics.FT i (6 : ℕ)) (Numerics.FT i (7 : ℕ))) + (if ((Numerics.FT i (0 : ℕ)) = (4 : ℕ)) then (0 : ℕ) else (Numerics.fail (325 : ℕ)))))) + (if ((Numerics.FT i (1 : ℕ)) ≠ (2 : ℕ)) then (0 : ℕ) else ((Numerics.Blk_gram_ m i (Numerics.FT i (3 : ℕ)) (Numerics.FT i (4 : ℕ)) (Numerics.FT i (5 : ℕ)) (Numerics.FT i (6 : ℕ)) (Numerics.FT i (7 : ℕ)) (Numerics.FT i (8 : ℕ)) (Numerics.FT i (9 : ℕ)) (Numerics.FT i (10 : ℕ))) + (if ((Numerics.FT i (0 : ℕ)) = (3 : ℕ)) then (0 : ℕ) else (Numerics.fail (324 : ℕ)))))) + (if ((Numerics.FT i (1 : ℕ)) ≠ (1 : ℕ)) then (0 : ℕ) else ((Numerics.Wall_gram_ m i (Numerics.FT i (3 : ℕ)) (Numerics.FT i (4 : ℕ)) (Numerics.FT i (5 : ℕ)) (Numerics.FT i (6 : ℕ)) (Numerics.FT i (7 : ℕ)) (Numerics.FT i (8 : ℕ))) + (if ((Numerics.FT i (0 : ℕ)) = (2 : ℕ)) then (0 : ℕ) else (Numerics.fail (323 : ℕ)))))) + (if ((Numerics.FT i (1 : ℕ)) ≠ (0 : ℕ)) then (0 : ℕ) else ((Numerics.Pre_gram_ m i (Numerics.FT i (3 : ℕ)) (Numerics.FT i (4 : ℕ)) (Numerics.FT i (5 : ℕ)) (Numerics.FT i (6 : ℕ)) (Numerics.FT i (7 : ℕ)) (Numerics.FT i (8 : ℕ)) (Numerics.FT i (9 : ℕ)) (Numerics.FT i (10 : ℕ)) (Numerics.FT i (11 : ℕ)) (Numerics.FT i (12 : ℕ))) + (if ((Numerics.FT i (0 : ℕ)) = (1 : ℕ)) then (0 : ℕ) else (Numerics.fail (322 : ℕ)))))) := by same
structure GramRule (m : ℕ → ℕ) (i : ℕ) : Prop where
  pre_gram : (((Numerics.FT i (1 : ℕ)) ≠ (0 : ℕ)) ∨ (((Numerics.FT i (0 : ℕ)) = (1 : ℕ)) ∧ (Numerics.Pre_gram m i (Numerics.FT i (3 : ℕ)) (Numerics.FT i (4 : ℕ)) (Numerics.FT i (5 : ℕ)) (Numerics.FT i (6 : ℕ)) (Numerics.FT i (7 : ℕ)) (Numerics.FT i (8 : ℕ)) (Numerics.FT i (9 : ℕ)) (Numerics.FT i (10 : ℕ)) (Numerics.FT i (11 : ℕ)) (Numerics.FT i (12 : ℕ)))))
  wall_gram : (((Numerics.FT i (1 : ℕ)) ≠ (1 : ℕ)) ∨ (((Numerics.FT i (0 : ℕ)) = (2 : ℕ)) ∧ (Numerics.Wall_gram m i (Numerics.FT i (3 : ℕ)) (Numerics.FT i (4 : ℕ)) (Numerics.FT i (5 : ℕ)) (Numerics.FT i (6 : ℕ)) (Numerics.FT i (7 : ℕ)) (Numerics.FT i (8 : ℕ)))))
  blk_gram : (((Numerics.FT i (1 : ℕ)) ≠ (2 : ℕ)) ∨ (((Numerics.FT i (0 : ℕ)) = (3 : ℕ)) ∧ (Numerics.Blk_gram m i (Numerics.FT i (3 : ℕ)) (Numerics.FT i (4 : ℕ)) (Numerics.FT i (5 : ℕ)) (Numerics.FT i (6 : ℕ)) (Numerics.FT i (7 : ℕ)) (Numerics.FT i (8 : ℕ)) (Numerics.FT i (9 : ℕ)) (Numerics.FT i (10 : ℕ)))))
  norm_gram : (((Numerics.FT i (1 : ℕ)) ≠ (3 : ℕ)) ∨ (((Numerics.FT i (0 : ℕ)) = (4 : ℕ)) ∧ (Numerics.Norm_gram m i (Numerics.FT i (3 : ℕ)) (Numerics.FT i (4 : ℕ)) (Numerics.FT i (5 : ℕ)) (Numerics.FT i (6 : ℕ)) (Numerics.FT i (7 : ℕ)))))
  junk_gram : (((Numerics.FT i (1 : ℕ)) ≠ (4 : ℕ)) ∨ (((Numerics.FT i (0 : ℕ)) = (5 : ℕ)) ∧ (Numerics.Junk_gram m i (Numerics.FT i (3 : ℕ)) (Numerics.FT i (4 : ℕ)) (Numerics.FT i (5 : ℕ)) (Numerics.FT i (6 : ℕ)) (Numerics.FT i (7 : ℕ)) (Numerics.FT i (8 : ℕ)) (Numerics.FT i (9 : ℕ)) (Numerics.FT i (10 : ℕ)) (Numerics.FT i (11 : ℕ)) (Numerics.FT i (12 : ℕ)) (Numerics.FT i (13 : ℕ)) (Numerics.FT i (14 : ℕ)))))
theorem GramRule.of {m : ℕ → ℕ} {i : ℕ} : Chk (GramRule_ m i) (GramRule m i) := ⟨fun η =>
  have η := (((Chk.and (Chk.or (Chk.and Chk.atom Pre_gram.of)) (Chk.and (Chk.or (Chk.and Chk.atom Wall_gram.of)) (Chk.and (Chk.or (Chk.and Chk.atom Blk_gram.of)) (Chk.and (Chk.or (Chk.and Chk.atom Norm_gram.of)) (Chk.or (Chk.and Chk.atom Junk_gram.of)))))) : Chk (((((if ((Numerics.FT i (1 : ℕ)) ≠ (4 : ℕ)) then (0 : ℕ) else ((Numerics.Junk_gram_ m i (Numerics.FT i (3 : ℕ)) (Numerics.FT i (4 : ℕ)) (Numerics.FT i (5 : ℕ)) (Numerics.FT i (6 : ℕ)) (Numerics.FT i (7 : ℕ)) (Numerics.FT i (8 : ℕ)) (Numerics.FT i (9 : ℕ)) (Numerics.FT i (10 : ℕ)) (Numerics.FT i (11 : ℕ)) (Numerics.FT i (12 : ℕ)) (Numer … (3109 more characters)
  ⟨η.1, η.2.1, η.2.2.1, η.2.2.2.1, η.2.2.2.2⟩⟩
attribute [irreducible] GramRule_
abbrev Grams_ (m : ℕ → ℕ) (j : ℕ) : ℕ := (((∑ i ∈ Finset.range (Numerics.SZ (9 : ℕ) (0 : ℕ)), (if ((Numerics.FT i (2 : ℕ)) ≠ j) then (0 : ℕ) else (Numerics.GramRule_ m i))) + (∑ t ∈ Finset.range (Numerics.SZ (10 : ℕ) (0 : ℕ)), (if ((Nat.gj t) ≠ j) then (0 : ℕ) else (Numerics.Sweep_ m j t)))) + (∑ c ∈ Finset.range (Nat.arr0 (j + (1 : ℕ))), (∑ y ∈ Finset.range (if (((Nat.arr0 j) ≤ c) ∧ ((Nat.kind c) = (12 : ℕ))) then (Nat.cols c) else (0 : ℕ)), (Numerics.Block_ m c y))))
theorem Grams_.e (m : ℕ → ℕ) (j : ℕ) : Grams_ m j = (((∑ i ∈ Finset.range (Numerics.SZ (9 : ℕ) (0 : ℕ)), (if ((Numerics.FT i (2 : ℕ)) ≠ j) then (0 : ℕ) else (Numerics.GramRule_ m i))) + (∑ t ∈ Finset.range (Numerics.SZ (10 : ℕ) (0 : ℕ)), (if ((Nat.gj t) ≠ j) then (0 : ℕ) else (Numerics.Sweep_ m j t)))) + (∑ c ∈ Finset.range (Nat.arr0 (j + (1 : ℕ))), (∑ y ∈ Finset.range (if (((Nat.arr0 j) ≤ c) ∧ ((Nat.kind c) = (12 : ℕ))) then (Nat.cols c) else (0 : ℕ)), (Numerics.Block_ m c y)))) := by same
structure Grams (m : ℕ → ℕ) (j : ℕ) : Prop where
  block : (∀ c : ℕ, c < (Nat.arr0 (j + (1 : ℕ))) → (∀ y : ℕ, y < (if (((Nat.arr0 j) ≤ c) ∧ ((Nat.kind c) = (12 : ℕ))) then (Nat.cols c) else (0 : ℕ)) → (Numerics.Block m c y)))
  sweep : (∀ t : ℕ, t < (Numerics.SZ (10 : ℕ) (0 : ℕ)) → (((Nat.gj t) ≠ j) ∨ (Numerics.Sweep m j t)))
  rule : (∀ i : ℕ, i < (Numerics.SZ (9 : ℕ) (0 : ℕ)) → (((Numerics.FT i (2 : ℕ)) ≠ j) ∨ (Numerics.GramRule m i)))
theorem Grams.of {m : ℕ → ℕ} {j : ℕ} : Chk (Grams_ m j) (Grams m j) := ⟨fun η =>
  have η := (((Chk.and (Chk.all fun _ => (Chk.all fun _ => Block.of)) (Chk.and (Chk.all fun _ => (Chk.or Sweep.of)) (Chk.all fun _ => (Chk.or GramRule.of)))) : Chk (((∑ i ∈ Finset.range (Numerics.SZ (9 : ℕ) (0 : ℕ)), (if ((Numerics.FT i (2 : ℕ)) ≠ j) then (0 : ℕ) else (Numerics.GramRule_ m i))) + (∑ t ∈ Finset.range (Numerics.SZ (10 : ℕ) (0 : ℕ)), (if ((Nat.gj t) ≠ j) then (0 : ℕ) else (Numerics.Sweep_ m j t)))) + (∑ c ∈ Finset.range (Nat.arr0 (j + (1 : ℕ))), (∑ y ∈ Finset.range (if (((Nat.arr0 j) ≤ c) ∧ ((Nat.kind c) = (12 : ℕ))) then (Nat.cols c) else (0 : ℕ)), (Numerics.Block_ m c y)))) ((∀ c : ℕ, c < (Nat.arr0 (j + (1 : ℕ))) → (∀ y : ℕ, y < (if (((Nat.arr0 j) ≤ c) ∧ ((Nat.kind c) = (12 : ℕ))) then (Nat.cols c) else (0 : ℕ)) → (Numerics.Block m c y))) ∧ ((∀ t : ℕ, t < (Numerics.SZ (10 : ℕ) (0 : ℕ)) → (((Nat.gj t) ≠ j) ∨ (Numerics.Sweep m j t))) ∧ (∀ i : ℕ, i < (Numerics.SZ (9 : ℕ) (0 : ℕ)) → (((Numerics.FT i (2 : ℕ)) ≠ j) ∨ (Numerics.GramRule m i)))))).1 ((Grams_.e m j).symm.trans η))
  ⟨η.1, η.2.1, η.2.2⟩⟩
attribute [irreducible] Grams_
abbrev result (m : ℕ → ℕ) (rnd : ℕ → ℕ) (pr : ℕ) (pt : ℕ) (j : ℕ) : ℝ := (if ((Nat.mode j) = (2 : ℕ)) then (if ((Numerics.Grams_ m j) ≠ (0 : ℕ)) then (-(1 : ℝ)) else (0 : ℝ)) else (if ((Numerics.Run_ m rnd pr pt j) ≠ (0 : ℕ)) then (-(1 : ℝ)) else (if (pr = (0 : ℕ)) then (Numerics.final m j (Numerics.leaf j)) else (Nat.cast (Numerics.residue m pr pt j (Numerics.xout (Numerics.leaf j) (0 : ℕ))) : ℝ))))
theorem result.e (m : ℕ → ℕ) (rnd : ℕ → ℕ) (pr : ℕ) (pt : ℕ) (j : ℕ) : result m rnd pr pt j = (if ((Nat.mode j) = (2 : ℕ)) then (if ((Numerics.Grams_ m j) ≠ (0 : ℕ)) then (-(1 : ℝ)) else (0 : ℝ)) else (if ((Numerics.Run_ m rnd pr pt j) ≠ (0 : ℕ)) then (-(1 : ℝ)) else (if (pr = (0 : ℕ)) then (Numerics.final m j (Numerics.leaf j)) else (Nat.cast (Numerics.residue m pr pt j (Numerics.xout (Numerics.leaf j) (0 : ℕ))) : ℝ)))) := by same
attribute [irreducible] result
theorem mem_eq (d k pr pt g p) : job.mem d k pr pt g p = cell (fun i => if p <= i ∧ 1%4 <= 1 ∧ 1%8 <= 1 ∧ 1%16 <= 1 ∧ 1%32 <= 1 then 9223372036854775808 + 9223372036854775808 else job.mem d k pr pt g i)
  (fun i => dice d k (min i p)) (pr + 0) pt g p := (job.mem.eq_def ..).trans (by same)
theorem job_eq (d j k pr pt) : job d j k pr pt = result (job.mem d k pr pt j.pg) (dice d k) pr pt j := by same
theorem branch.e (t : ℕ) (h : ℕ) : branch t h = (if (h < (Nat.paths (Numerics.srcOf t (0 : ℕ)))) then (0 : ℕ) else (1 : ℕ)) := by same
attribute [irreducible] job branch
theorem within.e (t : ℕ) (h : ℕ) : within t h = (h - ((Numerics.branch t h) * (Nat.paths (Numerics.srcOf t (0 : ℕ))))) := by same
attribute [irreducible] within
theorem used.e (y : ℕ) (l : ℕ) : used y l = (if (((Numerics.opOf y l) = (0 : ℕ)) ∧ ((Numerics.lit y l) = (0 : ℕ))) then (0 : ℕ) else (1 : ℕ)) := by same
attribute [irreducible] used
theorem traced.e (t : ℕ) (h : ℕ) (n : ℕ) (l : ℕ) (e : ℕ) (i : ℕ) (f : ℕ) : traced t h n l e i f = (if (f = (0 : ℕ)) then (1 : ℕ) else (if (((Numerics.used (Numerics.typeOf t n) l) = (1 : ℕ)) ∧ ((i = (0 : ℕ)) ∨ ((Numerics.nth e (l % (8 : ℕ)) (i - (1 : ℕ))) ≠ (Numerics.opOf (Numerics.typeOf t n) l)))) then (1 : ℕ) else (if ((Nat.sort t) = (0 : ℕ)) then (i - (Numerics.used (Numerics.typeOf t n) l)) else (Numerics.traced (Numerics.srcOf t (Numerics.branch t h)) (Numerics.within t h) n l e (i - (Numerics.used (Numerics.typeOf t n) l)) (f - (1 : ℕ)))))) := (traced.eq_def ..).trans <| by same
attribute [irreducible] traced
theorem weight.e (t : ℕ) (h : ℕ) (f : ℕ) : weight t h f = (if (f = (0 : ℕ)) then (0 : ℝ) else (((if ((Nat.sort t) = (0 : ℕ)) then (Numerics.scaleOf t (0 : ℕ)) else ((Numerics.scaleOf t (Numerics.branch t h)) * (Numerics.weight (Numerics.srcOf t (Numerics.branch t h)) (Numerics.within t h) (f - (1 : ℕ))))) * (Numerics.lam (Numerics.typeOf t (0 : ℕ)) (0 : ℕ))) / (Numerics.lam (Numerics.typeOf t (0 : ℕ)) (1 : ℕ)))) := (weight.eq_def ..).trans <| by same
attribute [irreducible] weight
attribute [irreducible] claim
theorem Follows_.e (j : ℕ) (h : ℕ) (v : ℕ) : Follows_ j h v = (((∑ n ∈ Finset.range (Nat.terms j), (∑ l ∈ Finset.range (9 : ℕ), (if ((Numerics.traced (Numerics.leaf j) h n l (Numerics.VX v (((2 : ℕ) * n) + (l / (8 : ℕ)))) (Numerics.size (Numerics.VX v (((2 : ℕ) * n) + (l / (8 : ℕ)))) (l % (8 : ℕ))) ((Numerics.leaf j) + (1 : ℕ))) = (0 : ℕ)) then (0 : ℕ) else (Numerics.fail (333 : ℕ))))) + (∑ n ∈ Finset.range (Nat.terms j), (((Numerics.Idle_ (Numerics.VX v (((2 : ℕ) * n) + (1 : ℕ))) (0 : ℕ)) + ((if ((Numerics.VX v (((2 : ℕ) * n) + (1 : ℕ))) < (Numerics.SZ (5 : ℕ) (0 : ℕ))) then (0 : ℕ) else (Numerics.fail (332 : ℕ))) + (if ((0 : ℕ) < (Numerics.VX v (((2 : ℕ) * n) + (1 : ℕ)))) then (0 : ℕ) else (Numerics.fail (331 : ℕ))))) + ((if ((Numerics.VX v ((2 : ℕ) * n)) < (Numerics.SZ (5 : ℕ) (0 : ℕ))) then (0 : ℕ) else (Numerics.fail (330 : ℕ))) + (if ((0 : ℕ) < (Numerics.VX v ((2 : ℕ) * n))) then (0 : ℕ) else (Numerics.fail (329 : ℕ))))))) + ((if ((Numerics.num (Nat.bound j)) ≤ ((Numerics.claim v) * (Numerics.weight (Numerics.leaf j) h ((Numerics.leaf j) + (1 : ℕ))))) then (0 : ℕ) else (Numerics.fail (328 : ℕ))) + (if ((0 : ℝ) < (Numerics.claim v)) then (0 : ℕ) else (Numerics.fail (327 : ℕ))))) := by same
structure Follows (j : ℕ) (h : ℕ) (v : ℕ) : Prop where
  le : (((0 : ℝ) < (Numerics.claim v)) ∧ ((Numerics.num (Nat.bound j)) ≤ ((Numerics.claim v) * (Numerics.weight (Numerics.leaf j) h ((Numerics.leaf j) + (1 : ℕ))))))
  valid : (∀ n : ℕ, n < (Nat.terms j) → ((((0 : ℕ) < (Numerics.VX v ((2 : ℕ) * n))) ∧ ((Numerics.VX v ((2 : ℕ) * n)) < (Numerics.SZ (5 : ℕ) (0 : ℕ)))) ∧ ((((0 : ℕ) < (Numerics.VX v (((2 : ℕ) * n) + (1 : ℕ)))) ∧ ((Numerics.VX v (((2 : ℕ) * n) + (1 : ℕ))) < (Numerics.SZ (5 : ℕ) (0 : ℕ)))) ∧ (Numerics.Idle (Numerics.VX v (((2 : ℕ) * n) + (1 : ℕ))) (0 : ℕ)))))
  eq : (∀ n : ℕ, n < (Nat.terms j) → (∀ l : ℕ, l < (9 : ℕ) → ((Numerics.traced (Numerics.leaf j) h n l (Numerics.VX v (((2 : ℕ) * n) + (l / (8 : ℕ)))) (Numerics.size (Numerics.VX v (((2 : ℕ) * n) + (l / (8 : ℕ)))) (l % (8 : ℕ))) ((Numerics.leaf j) + (1 : ℕ))) = (0 : ℕ))))
theorem Follows.of {j : ℕ} {h : ℕ} {v : ℕ} : Chk (Follows_ j h v) (Follows j h v) := ⟨fun η =>
  have η := (((Chk.and (Chk.and Chk.atom Chk.atom) (Chk.and (Chk.all fun _ => (Chk.and (Chk.and Chk.atom Chk.atom) (Chk.and (Chk.and Chk.atom Chk.atom) Idle.of))) (Chk.all fun _ => (Chk.all fun _ => Chk.atom)))) : Chk (((∑ n ∈ Finset.range (Nat.terms j), (∑ l ∈ Finset.range (9 : ℕ), (if ((Numerics.traced (Numerics.leaf j) h n l (Numerics.VX v (((2 : ℕ) * n) + (l / (8 : ℕ)))) (Numerics.size (Numerics.VX v (((2 : ℕ) * n) + (l / (8 : ℕ)))) (l % (8 : ℕ))) ((Numerics.leaf j) + (1 : ℕ))) = (0 : ℕ)) then (0 : ℕ) else (Numerics.fail (333 : ℕ))))) + (∑ n ∈ Finset.range (Nat.terms j), (((Numerics.Idle_ (Numerics.VX v (((2 : ℕ) * n) + (1 : ℕ))) (0 : ℕ)) + ((if ((Numerics.VX v (((2 : ℕ) * n) + (1 : ℕ))) < (Numerics.SZ (5 : ℕ) (0 : ℕ))) then (0 : ℕ) else (Numerics.fail (332 : ℕ))) + (if ((0 : ℕ) < (Numerics.VX v (((2 : ℕ) * n) + (1 : ℕ)))) then (0 : ℕ) else (Numerics.fail (331 : ℕ))))) + ((if ((Numerics.VX v ((2 : ℕ) * n)) < (Numerics.SZ (5 : ℕ) (0 : ℕ))) then (0 : ℕ) else (Numerics.fail (330 : ℕ))) + (if ((0 : ℕ) < (Numerics.VX v ((2 : ℕ) * n))) then (0 : ℕ) else (Numerics.fail (329 : ℕ))))))) + ((if ((Numerics.num (Nat.bound j)) ≤ ((Numerics.claim v) * (Numerics.weight (Numerics.leaf j) h ((Numerics.leaf j) + (1 : ℕ))))) then (0 : ℕ) else (Numerics.fail (328 : ℕ))) + (if ((0 : ℝ) < (Numerics.claim v)) then (0 : ℕ) else (Numerics.fail (327 : ℕ))))) ((((0 : ℝ) < (Numerics.claim v)) ∧ ((Numerics.num (Nat.bound j)) ≤ ((Numerics.claim v) * (Numerics.weight (Numerics.leaf j) h ((Numerics.leaf j) + (1 : ℕ)))))) ∧ ((∀ n : ℕ, n < (Nat.terms j) → ((((0 : ℕ) < (Numerics.VX v ((2 : ℕ) * n))) ∧ ((Numerics.VX v ((2 : ℕ) * n)) < (Numerics.SZ (5 : ℕ) (0 : ℕ)))) ∧ ((((0 : ℕ) < (Numerics.VX v (((2 : ℕ) * n) + (1 : ℕ)))) ∧ ((Numerics.VX v (((2 : ℕ) * n) + (1 : ℕ))) < (Numerics.SZ (5 : ℕ) (0 : ℕ)))) ∧ (Numerics.Idle (Numerics.VX v (((2 : ℕ) * n) + (1 : ℕ))) (0 : ℕ))))) ∧ (∀ n : ℕ, n < (Nat.terms j) → (∀ l : ℕ, l < (9 : ℕ) → ((Numerics.traced (Numerics.leaf j) h n l (Numerics.VX v (((2 : ℕ) * n) + (l / (8 : ℕ)))) (Numerics.size (Numerics.VX v (((2 : ℕ) * n) + (l / (8 : ℕ)))) (l % (8 : ℕ))) ((Numerics.leaf j) + (1 : ℕ))) = (0 : ℕ))))))).1 ((Follows_.e j h v).symm.trans η))
  ⟨η.1, η.2.1, η.2.2⟩⟩
attribute [irreducible] Follows_
theorem Sketch_.e (j : ℕ) : Sketch_ j = (((if (((((1.0001 : ℝ) * ((Numerics.num (Nat.xn j)) ^ (Nat.pw j))) * (((1 : ℝ) / (((Numerics.rf (Nat.xc j)) + (1 : ℝ)) ^ (Nat.pw j))) + (((Nat.cast ((2 : ℕ) * ((Nat.steps j) + (1 : ℕ))) : ℝ) * (Numerics.rf (Nat.xq j))) / ((Numerics.rf (Nat.xc j)) ^ (Nat.pw j))))) ^ (Nat.reps j)) ≤ (0.000000001 : ℝ)) then (0 : ℕ) else (Numerics.fail (347 : ℕ))) + (((((if ((0.000000001 : ℝ) ≤ ((Numerics.num (Nat.usual j)) ^ ((Nat.pw j) * (Nat.reps j)))) then (0 : ℕ) else (Numerics.fail (346 : ℕ))) + (if ((Numerics.num (Nat.usual j)) < (1 : ℝ)) then (0 : ℕ) else (Numerics.fail (345 : ℕ)))) + (if ((0 : ℕ) < (Nat.pw j)) then (0 : ℕ) else (Numerics.fail (344 : ℕ)))) + (if ((0 : ℝ) < (Numerics.num (Nat.bound j))) then (0 : ℕ) else (Numerics.fail (343 : ℕ)))) + (if ((0 : ℝ) < (Numerics.num (Nat.xn j))) then (0 : ℕ) else (Numerics.fail (342 : ℕ))))) + ((((((((if ((Nat.terms (j - (Nat.guest j))) = (Nat.terms j)) then (0 : ℕ) else (Numerics.fail (341 : ℕ))) + (if ((Nat.steps j) ≤ (Nat.steps (j - (Nat.guest j)))) then (0 : ℕ) else (Numerics.fail (340 : ℕ)))) + (if ((Nat.first (j - (Nat.guest j))) = (Nat.first j)) then (0 : ℕ) else (Numerics.fail (339 : ℕ)))) + (if ((Nat.mem (j - (Nat.guest j))) = (Nat.mem j)) then (0 : ℕ) else (Numerics.fail (338 : ℕ)))) + (if ((Nat.pg (j - (Nat.guest j))) = (Nat.pg j)) then (0 : ℕ) else (Numerics.fail (337 : ℕ)))) + (if ((Nat.reps (j - (Nat.guest j))) = (Nat.reps j)) then (0 : ℕ) else (Numerics.fail (336 : ℕ)))) + (if ((Nat.guest (j - (Nat.guest j))) = (0 : ℕ)) then (0 : ℕ) else (Numerics.fail (335 : ℕ)))) + (if ((Nat.mode (j - (Nat.guest j))) = (0 : ℕ)) then (0 : ℕ) else (Numerics.fail (334 : ℕ))))) := by same
structure Sketch (j : ℕ) : Prop where
  host : (((Nat.mode (j - (Nat.guest j))) = (0 : ℕ)) ∧ (((Nat.guest (j - (Nat.guest j))) = (0 : ℕ)) ∧ (((Nat.reps (j - (Nat.guest j))) = (Nat.reps j)) ∧ (((Nat.pg (j - (Nat.guest j))) = (Nat.pg j)) ∧ (((Nat.mem (j - (Nat.guest j))) = (Nat.mem j)) ∧ (((Nat.first (j - (Nat.guest j))) = (Nat.first j)) ∧ (((Nat.steps j) ≤ (Nat.steps (j - (Nat.guest j)))) ∧ ((Nat.terms (j - (Nat.guest j))) = (Nat.terms j)))))))))
  pos : (((0 : ℝ) < (Numerics.num (Nat.xn j))) ∧ (((0 : ℝ) < (Numerics.num (Nat.bound j))) ∧ (((0 : ℕ) < (Nat.pw j)) ∧ (((Numerics.num (Nat.usual j)) < (1 : ℝ)) ∧ ((0.000000001 : ℝ) ≤ ((Numerics.num (Nat.usual j)) ^ ((Nat.pw j) * (Nat.reps j))))))))
  chance : (((((1.0001 : ℝ) * ((Numerics.num (Nat.xn j)) ^ (Nat.pw j))) * (((1 : ℝ) / (((Numerics.rf (Nat.xc j)) + (1 : ℝ)) ^ (Nat.pw j))) + (((Nat.cast ((2 : ℕ) * ((Nat.steps j) + (1 : ℕ))) : ℝ) * (Numerics.rf (Nat.xq j))) / ((Numerics.rf (Nat.xc j)) ^ (Nat.pw j))))) ^ (Nat.reps j)) ≤ (0.000000001 : ℝ))
theorem Sketch.of {j : ℕ} : Chk (Sketch_ j) (Sketch j) := …  -- left out, as it's much like another proof
attribute [irreducible] Sketch_
attribute [irreducible] cd
attribute [irreducible] common
theorem passCount.e (j : ℕ) : passCount j = (∑ i ∈ Finset.range ((Nat.steps j) + (1 : ℕ)), (Numerics.passes (Numerics.typeOf ((Nat.first j) + i) (0 : ℕ)))) := by same
attribute [irreducible] passCount
theorem middle.e (j : ℕ) : middle j = ((∑ i ∈ Finset.range (Nat.bytes j), (((Nat.cast (Numerics.cd j ((Nat.width j) - (1 : ℕ)) i) : ℝ) - (128 : ℝ)) * ((256 : ℝ) ^ i))) * (∏ i ∈ Finset.range (16 : ℕ), ((Nat.cast (Numerics.common j ((2 : ℕ) * i)) : ℝ) ^ (Numerics.common j (((2 : ℕ) * i) + (1 : ℕ)))))) := by same
attribute [irreducible] middle
theorem ring.e (j : ℕ) : ring j = (((Numerics.middle j) * (Numerics.scaleOf (Nat.first j) (0 : ℕ))) / ((Numerics.weight (Numerics.leaf j) (0 : ℕ) ((Numerics.leaf j) + (1 : ℕ))) * ((268435456 : ℝ) ^ ((4 : ℕ) * (Numerics.passCount j))))) := by same
attribute [irreducible] ring
theorem commonMod.e (j : ℕ) (n : ℕ) (p : ℕ) : commonMod j n p = (if (n = (0 : ℕ)) then (1 : ℕ) else (((Numerics.commonMod j (n - (1 : ℕ)) p) * (Numerics.powmod ((Numerics.common j ((2 : ℕ) * (n - (1 : ℕ)))) % p) (Numerics.common j (((2 : ℕ) * (n - (1 : ℕ))) + (1 : ℕ))) p)) % p)) := (commonMod.eq_def ..).trans <| by same
attribute [irreducible] commonMod
theorem wanted.e (j : ℕ) (p : ℕ) (x : ℕ) : wanted j p x = ((((∑ k ∈ Finset.range ((2 : ℕ) * (Nat.width j)), ((((∑ i ∈ Finset.range (Nat.bytes j), (((((Numerics.cd j k i) + ((p - (1 : ℕ)) * (128 : ℕ))) % p) * (Numerics.powmod (256 : ℕ) i p)) % p)) % p) * (Numerics.powmod x k p)) % p)) % p) * (Numerics.commonMod j (16 : ℕ) p)) % p) := by same
attribute [irreducible] wanted
theorem Exact_.e (j : ℕ) : Exact_ j = (((((if ((((Nat.cast (Numerics.side j (0 : ℕ)) : ℝ) * ((2 : ℝ) ^ ((150 : ℕ) * (Numerics.passCount j)))) + (|(Numerics.middle j)|)) < ((134217728 : ℝ) ^ (400 : ℕ))) then (0 : ℕ) else (Numerics.fail (363 : ℕ))) + ((((if ((Nat.width j) ≤ (8192 : ℕ)) then (0 : ℕ) else (Numerics.fail (362 : ℕ))) + (if ((0 : ℕ) < (Nat.width j)) then (0 : ℕ) else (Numerics.fail (361 : ℕ)))) + ((if ((Numerics.side j (0 : ℕ)) ≤ ((Nat.width j) * (Nat.rows (Nat.first j)))) then (0 : ℕ) else (Numerics.fail (360 : ℕ))) + (if ((Numerics.extent (Numerics.xout (Numerics.leaf j) (0 : ℕ)) (1 : ℕ) (0 : ℕ)) ≤ (Numerics.side j (0 : ℕ))) then (0 : ℕ) else (Numerics.fail (359 : ℕ))))) + (if ((Numerics.side j (1 : ℕ)) = (1 : ℕ)) then (0 : ℕ) else (Numerics.fail (358 : ℕ))))) + ((((if ((0 : ℝ) < (Numerics.weight (Numerics.leaf j) (0 : ℕ) ((Numerics.leaf j) + (1 : ℕ)))) then (0 : ℕ) else (Numerics.fail (357 : ℕ))) + (if ((0 : ℝ) < (Numerics.scaleOf (Nat.first j) (0 : ℕ))) then (0 : ℕ) else (Numerics.fail (356 : ℕ)))) + (if ((Nat.reps j) = (3 : ℕ)) then (0 : ℕ) else (Numerics.fail (355 : ℕ)))) + (if ((Nat.terms j) = (1 : ℕ)) then (0 : ℕ) else (Numerics.fail (354 : ℕ))))) + (∑ i ∈ Finset.range ((Nat.steps j) + (1 : ℕ)), (if (i = (0 : ℕ)) then (0 : ℕ) else (if (((Numerics.srcOf ((Nat.first j) + i) (0 : ℕ)) + (1 : ℕ)) = ((Nat.first j) + i)) then (0 : ℕ) else (Numerics.fail (353 : ℕ)))))) + (∑ i ∈ Finset.range ((Nat.steps j) + (1 : ℕ)), ((((((Numerics.Plain_ (Numerics.typeOf ((Nat.first j) + i) (0 : ℕ))) + (if ((Numerics.lets (Numerics.typeOf ((Nat.first j) + i) (0 : ℕ)) (9 : ℕ)) = (1 : ℕ)) then (0 : ℕ) else (Numerics.fail (352 : ℕ)))) + (if ((Numerics.lit (Numerics.typeOf ((Nat.first j) + i) (0 : ℕ)) (9 : ℕ)) = (0 : ℕ)) then (0 : ℕ) else (Numerics.fail (351 : ℕ)))) + (if ((Nat.rows ((Nat.first j) + i)) = (Nat.rows (Nat.first j))) then (0 : ℕ) else (Numerics.fail (350 : ℕ)))) + (if ((Nat.paths ((Nat.first j) + i)) = (1 : ℕ)) then (0 : ℕ) else (Numerics.fail (349 : ℕ)))) + (if ((Nat.sort ((Nat.first j) + i)) = (min i (1 : ℕ))) then (0 : ℕ) else (Numerics.fail (348 : ℕ)))))) := by same
structure Exact (j : ℕ) : Prop where
  node : (∀ i : ℕ, i < ((Nat.steps j) + (1 : ℕ)) → (((Nat.sort ((Nat.first j) + i)) = (min i (1 : ℕ))) ∧ (((Nat.paths ((Nat.first j) + i)) = (1 : ℕ)) ∧ (((Nat.rows ((Nat.first j) + i)) = (Nat.rows (Nat.first j))) ∧ (((Numerics.lit (Numerics.typeOf ((Nat.first j) + i) (0 : ℕ)) (9 : ℕ)) = (0 : ℕ)) ∧ (((Numerics.lets (Numerics.typeOf ((Nat.first j) + i) (0 : ℕ)) (9 : ℕ)) = (1 : ℕ)) ∧ (Numerics.Plain (Numerics.typeOf ((Nat.first j) + i) (0 : ℕ)))))))))
  chain : (∀ i : ℕ, i < ((Nat.steps j) + (1 : ℕ)) → ((i = (0 : ℕ)) ∨ (((Numerics.srcOf ((Nat.first j) + i) (0 : ℕ)) + (1 : ℕ)) = ((Nat.first j) + i))))
  eq : (((Nat.terms j) = (1 : ℕ)) ∧ (((Nat.reps j) = (3 : ℕ)) ∧ (((0 : ℝ) < (Numerics.scaleOf (Nat.first j) (0 : ℕ))) ∧ ((0 : ℝ) < (Numerics.weight (Numerics.leaf j) (0 : ℕ) ((Numerics.leaf j) + (1 : ℕ)))))))
  side : (((Numerics.side j (1 : ℕ)) = (1 : ℕ)) ∧ ((((Numerics.extent (Numerics.xout (Numerics.leaf j) (0 : ℕ)) (1 : ℕ) (0 : ℕ)) ≤ (Numerics.side j (0 : ℕ))) ∧ ((Numerics.side j (0 : ℕ)) ≤ ((Nat.width j) * (Nat.rows (Nat.first j))))) ∧ (((0 : ℕ) < (Nat.width j)) ∧ ((Nat.width j) ≤ (8192 : ℕ)))))
  small : ((((Nat.cast (Numerics.side j (0 : ℕ)) : ℝ) * ((2 : ℝ) ^ ((150 : ℕ) * (Numerics.passCount j)))) + (|(Numerics.middle j)|)) < ((134217728 : ℝ) ^ (400 : ℕ)))
theorem Exact.of {j : ℕ} : Chk (Exact_ j) (Exact j) := …  -- left out, as it's much like another proof
attribute [irreducible] Exact_
theorem factors.e (p : ℕ) : factors p = (∑ i ∈ Finset.range (16384 : ℕ), (if ((p % (i + (2 : ℕ))) = (0 : ℕ)) then (1 : ℕ) else (0 : ℕ))) := by same
attribute [irreducible] factors
attribute [irreducible] prime
theorem roll.e (d : Chance.Draw) : roll d = (Chance.randint d (0 : ℕ) (18014364149743616 : ℕ)) := by same
attribute [irreducible] roll
theorem Trial_.e (j : ℕ) (x : ℕ) (v : ℝ) : Trial_ j x v = ((if (v = (Nat.cast (Numerics.wanted j (Numerics.prime ((134217728 : ℕ) + (x / (134217728 : ℕ))) (256 : ℕ)) (x % (134217728 : ℕ))) : ℝ)) then (0 : ℕ) else (Numerics.fail (367 : ℕ))) + ((if ((Numerics.factors (Numerics.prime ((134217728 : ℕ) + (x / (134217728 : ℕ))) (256 : ℕ))) = (0 : ℕ)) then (0 : ℕ) else (Numerics.fail (366 : ℕ))) + ((if ((Numerics.prime ((134217728 : ℕ) + (x / (134217728 : ℕ))) (256 : ℕ)) < (((134217728 : ℕ) + (x / (134217728 : ℕ))) + (256 : ℕ))) then (0 : ℕ) else (Numerics.fail (365 : ℕ))) + (if (((134217728 : ℕ) + (x / (134217728 : ℕ))) ≤ (Numerics.prime ((134217728 : ℕ) + (x / (134217728 : ℕ))) (256 : ℕ))) then (0 : ℕ) else (Numerics.fail (364 : ℕ)))))) := by same
structure Trial (j : ℕ) (x : ℕ) (v : ℝ) : Prop where
  prime : (((((134217728 : ℕ) + (x / (134217728 : ℕ))) ≤ (Numerics.prime ((134217728 : ℕ) + (x / (134217728 : ℕ))) (256 : ℕ))) ∧ ((Numerics.prime ((134217728 : ℕ) + (x / (134217728 : ℕ))) (256 : ℕ)) < (((134217728 : ℕ) + (x / (134217728 : ℕ))) + (256 : ℕ)))) ∧ ((Numerics.factors (Numerics.prime ((134217728 : ℕ) + (x / (134217728 : ℕ))) (256 : ℕ))) = (0 : ℕ)))
  value : (v = (Nat.cast (Numerics.wanted j (Numerics.prime ((134217728 : ℕ) + (x / (134217728 : ℕ))) (256 : ℕ)) (x % (134217728 : ℕ))) : ℝ))
theorem Trial.of {j : ℕ} {x : ℕ} {v : ℝ} : Chk (Trial_ j x v) (Trial j x v) := ⟨fun η =>
  have η := (((Chk.and (Chk.and (Chk.and Chk.atom Chk.atom) Chk.atom) Chk.atom) : Chk ((if (v = (Nat.cast (Numerics.wanted j (Numerics.prime ((134217728 : ℕ) + (x / (134217728 : ℕ))) (256 : ℕ)) (x % (134217728 : ℕ))) : ℝ)) then (0 : ℕ) else (Numerics.fail (367 : ℕ))) + ((if ((Numerics.factors (Numerics.prime ((134217728 : ℕ) + (x / (134217728 : ℕ))) (256 : ℕ))) = (0 : ℕ)) then (0 : ℕ) else (Numerics.fail (366 : ℕ))) + ((if ((Numerics.prime ((134217728 : ℕ) + (x / (134217728 : ℕ))) (256 : ℕ)) < (((134217728 : ℕ) + (x / (134217728 : ℕ))) + (256 : ℕ))) then (0 : ℕ) else (Numerics.fail (365 : ℕ))) + (if (((134217728 : ℕ) + (x / (134217728 : ℕ))) ≤ (Numerics.prime ((134217728 : ℕ) + (x / (134217728 : ℕ))) (256 : ℕ))) then (0 : ℕ) else (Numerics.fail (364 : ℕ)))))) ((((((134217728 : ℕ) + (x / (134217728 : ℕ))) ≤ (Numerics.prime ((134217728 : ℕ) + (x / (134217728 : ℕ))) (256 : ℕ))) ∧ ((Numerics.prime ((134217728 : ℕ) + (x / (134217728 : ℕ))) (256 : ℕ)) < (((134217728 : ℕ) + (x / (134217728 : ℕ))) + (256 : ℕ)))) ∧ ((Numerics.factors (Numerics.prime ((134217728 : ℕ) + (x / (134217728 : ℕ))) (256 : ℕ))) = (0 : ℕ))) ∧ (v = (Nat.cast (Numerics.wanted j (Numerics.prime ((134217728 : ℕ) + (x / (134217728 : ℕ))) (256 : ℕ)) (x % (134217728 : ℕ))) : ℝ)))).1 ((Trial_.e j x v).symm.trans η))
  ⟨η.1, η.2⟩⟩
attribute [irreducible] Trial_
theorem report.e (j : ℕ) (x : ℝ) : report j x = x := by same
attribute [irreducible] report
theorem task.e (d : Chance.Draw) (j : ℕ) (k : ℕ) : task d j k = (if (((Nat.mode j) = (0 : ℕ)) ∧ ((Nat.guest j) ≠ (0 : ℕ))) then (0 : ℝ) else (Numerics.report j (Numerics.job d j k (if ((Nat.mode j) = (1 : ℕ)) then (Numerics.prime ((134217728 : ℕ) + ((Numerics.roll (Chance.part d k)) / (134217728 : ℕ))) (256 : ℕ)) else (0 : ℕ)) (if ((Nat.mode j) = (1 : ℕ)) then ((Numerics.roll (Chance.part d k)) % (134217728 : ℕ)) else (0 : ℕ))))) := by same
attribute [irreducible] task
abbrev Done_ (d : Chance.Draw) (j : ℕ) (v : ℕ → ℝ) : ℕ := (((if ((Nat.mode j) = (2 : ℕ)) then ((if ((0 : ℝ) ≤ (v (0 : ℕ))) then (0 : ℕ) else (Numerics.fail (371 : ℕ))) + (if ((Nat.reps j) = (1 : ℕ)) then (0 : ℕ) else (Numerics.fail (370 : ℕ)))) else (0 : ℕ)) + (if ((Nat.mode j) = (1 : ℕ)) then (∑ k ∈ Finset.range (Nat.reps j), (Numerics.Trial_ j (Numerics.roll (Chance.part d k)) (v k))) else (0 : ℕ))) + (if ((Nat.mode j) = (0 : ℕ)) then ((if ((∏ k ∈ Finset.range (Nat.reps j), ((Numerics.rf (Nat.xc j)) + ((v k) / (Numerics.sq (Numerics.num (Nat.bound j)))))) ≤ ((Numerics.num (Nat.xn j)) ^ (Nat.reps j))) then (0 : ℕ) else (Numerics.fail (369 : ℕ))) + (∑ k ∈ Finset.range (Nat.reps j), (if ((0 : ℝ) ≤ (v k)) then (0 : ℕ) else (Numerics.fail (368 : ℕ))))) else (0 : ℕ)))
theorem Done_.e (d : Chance.Draw) (j : ℕ) (v : ℕ → ℝ) : Done_ d j v = (((if ((Nat.mode j) = (2 : ℕ)) then ((if ((0 : ℝ) ≤ (v (0 : ℕ))) then (0 : ℕ) else (Numerics.fail (371 : ℕ))) + (if ((Nat.reps j) = (1 : ℕ)) then (0 : ℕ) else (Numerics.fail (370 : ℕ)))) else (0 : ℕ)) + (if ((Nat.mode j) = (1 : ℕ)) then (∑ k ∈ Finset.range (Nat.reps j), (Numerics.Trial_ j (Numerics.roll (Chance.part d k)) (v k))) else (0 : ℕ))) + (if ((Nat.mode j) = (0 : ℕ)) then ((if ((∏ k ∈ Finset.range (Nat.reps j), ((Numerics.rf (Nat.xc j)) + ((v k) / (Numerics.sq (Numerics.num (Nat.bound j)))))) ≤ ((Numerics.num (Nat.xn j)) ^ (Nat.reps j))) then (0 : ℕ) else (Numerics.fail (369 : ℕ))) + (∑ k ∈ Finset.range (Nat.reps j), (if ((0 : ℝ) ≤ (v k)) then (0 : ℕ) else (Numerics.fail (368 : ℕ))))) else (0 : ℕ))) := by same
structure Done (d : Chance.Draw) (j : ℕ) (v : ℕ → ℝ) : Prop where
  small : (((Nat.mode j) = (0 : ℕ)) → ((∀ k : ℕ, k < (Nat.reps j) → ((0 : ℝ) ≤ (v k))) ∧ ((∏ k ∈ Finset.range (Nat.reps j), ((Numerics.rf (Nat.xc j)) + ((v k) / (Numerics.sq (Numerics.num (Nat.bound j)))))) ≤ ((Numerics.num (Nat.xn j)) ^ (Nat.reps j)))))
  trial : (((Nat.mode j) = (1 : ℕ)) → (∀ k : ℕ, k < (Nat.reps j) → (Numerics.Trial j (Numerics.roll (Chance.part d k)) (v k))))
  gram : (((Nat.mode j) = (2 : ℕ)) → (((Nat.reps j) = (1 : ℕ)) ∧ ((0 : ℝ) ≤ (v (0 : ℕ)))))
theorem Done.of {d : Chance.Draw} {j : ℕ} {v : ℕ → ℝ} : Chk (Done_ d j v) (Done d j v) := ⟨fun η =>
  have η := (((Chk.and (Chk.yes (Chk.and (Chk.all fun _ => Chk.atom) Chk.atom)) (Chk.and (Chk.yes (Chk.all fun _ => Trial.of)) (Chk.yes (Chk.and Chk.atom Chk.atom)))) : Chk (((if ((Nat.mode j) = (2 : ℕ)) then ((if ((0 : ℝ) ≤ (v (0 : ℕ))) then (0 : ℕ) else (Numerics.fail (371 : ℕ))) + (if ((Nat.reps j) = (1 : ℕ)) then (0 : ℕ) else (Numerics.fail (370 : ℕ)))) else (0 : ℕ)) + (if ((Nat.mode j) = (1 : ℕ)) then (∑ k ∈ Finset.range (Nat.reps j), (Numerics.Trial_ j (Numerics.roll (Chance.part d k)) (v k))) else (0 : ℕ))) + (if ((Nat.mode j) = (0 : ℕ)) then ((if ((∏ k ∈ Finset.range (Nat.reps j), ((Numerics.rf (Nat.xc j)) + ((v k) / (Numerics.sq (Numerics.num (Nat.bound j)))))) ≤ ((Numerics.num (Nat.xn j)) ^ (Nat.reps j))) then (0 : ℕ) else (Numerics.fail (369 : ℕ))) + (∑ k ∈ Finset.range (Nat.reps j), (if ((0 : ℝ) ≤ (v k)) then (0 : ℕ) else (Numerics.fail (368 : ℕ))))) else (0 : ℕ))) ((((Nat.mode j) = (0 : ℕ)) → ((∀ k : ℕ, k < (Nat.reps j) → ((0 : ℝ) ≤ (v k))) ∧ ((∏ k ∈ Finset.range (Nat.reps j), ((Numerics.rf (Nat.xc j)) + ((v k) / (Numerics.sq (Numerics.num (Nat.bound j)))))) ≤ ((Numerics.num (Nat.xn j)) ^ (Nat.reps j))))) ∧ ((((Nat.mode j) = (1 : ℕ)) → (∀ k : ℕ, k < (Nat.reps j) → (Numerics.Trial j (Numerics.roll (Chance.part d k)) (v k)))) ∧ (((Nat.mode j) = (2 : ℕ)) → (((Nat.reps j) = (1 : ℕ)) ∧ ((0 : ℝ) ≤ (v (0 : ℕ)))))))).1 ((Done_.e d j v).symm.trans η))
  ⟨η.1, η.2.1, η.2.2⟩⟩
attribute [irreducible] Done_
theorem Whole_.e (d : Chance.Draw) (j : ℕ) : Whole_ d j = (Numerics.Done_ d j (fun (x : ℕ) => (Numerics.task d j x))) := by same
structure Whole (d : Chance.Draw) (j : ℕ) : Prop where
  done : (Numerics.Done d j (fun (x : ℕ) => (Numerics.task d j x)))
theorem Whole.of {d : Chance.Draw} {j : ℕ} : Chk (Whole_ d j) (Whole d j) := ⟨fun η =>
  have η := ((Done.of : Chk (Numerics.Done_ d j (fun (x : ℕ) => (Numerics.task d j x))) (Numerics.Done d j (fun (x : ℕ) => (Numerics.task d j x)))).1 ((Whole_.e d j).symm.trans η))
  ⟨η⟩⟩
attribute [irreducible] Whole_
theorem Lane_.e (d : Chance.Draw) (f : ℕ) (x : ℕ) : Lane_ d f x = (∑ j ∈ Finset.range (Numerics.SZ (7 : ℕ) (0 : ℕ)), (if ((Nat.stage j) ≠ f) then (0 : ℕ) else (if ((Nat.lane j) ≠ x) then (0 : ℕ) else (if ((Nat.split j) ≠ (0 : ℕ)) then (0 : ℕ) else (Numerics.Whole_ (Chance.part d j) j))))) := by same
structure Lane (d : Chance.Draw) (f : ℕ) (x : ℕ) : Prop where
  whole : (∀ j : ℕ, j < (Numerics.SZ (7 : ℕ) (0 : ℕ)) → (((Nat.stage j) ≠ f) ∨ (((Nat.lane j) ≠ x) ∨ (((Nat.split j) ≠ (0 : ℕ)) ∨ (Numerics.Whole (Chance.part d j) j)))))
theorem Lane.of {d : Chance.Draw} {f : ℕ} {x : ℕ} : Chk (Lane_ d f x) (Lane d f x) := ⟨fun η =>
  have η := (((Chk.all fun _ => (Chk.or (Chk.or (Chk.or Whole.of)))) : Chk (∑ j ∈ Finset.range (Numerics.SZ (7 : ℕ) (0 : ℕ)), (if ((Nat.stage j) ≠ f) then (0 : ℕ) else (if ((Nat.lane j) ≠ x) then (0 : ℕ) else (if ((Nat.split j) ≠ (0 : ℕ)) then (0 : ℕ) else (Numerics.Whole_ (Chance.part d j) j))))) (∀ j : ℕ, j < (Numerics.SZ (7 : ℕ) (0 : ℕ)) → (((Nat.stage j) ≠ f) ∨ (((Nat.lane j) ≠ x) ∨ (((Nat.split j) ≠ (0 : ℕ)) ∨ (Numerics.Whole (Chance.part d j) j)))))).1 ((Lane_.e d f x).symm.trans η))
  ⟨η⟩⟩
attribute [irreducible] Lane_
theorem lane.e (d : Chance.Draw) (f : ℕ) (x : ℕ) : lane d f x = (if ((Numerics.Lane_ d f x) ≠ (0 : ℕ)) then (-(1 : ℝ)) else (if ((Numerics.TK f x (0 : ℕ)) < (Numerics.SZ (7 : ℕ) (0 : ℕ))) then (Numerics.task (Chance.part d (Numerics.TK f x (0 : ℕ))) (Numerics.TK f x (0 : ℕ)) (Numerics.TK f x (1 : ℕ))) else (0 : ℝ))) := by same
attribute [irreducible] lane
theorem Stage_.e (d : Chance.Draw) (f : ℕ) : Stage_ d f = ((∑ j ∈ Finset.range (Numerics.SZ (7 : ℕ) (0 : ℕ)), (if ((Nat.stage j) ≠ f) then (0 : ℕ) else (if ((Nat.split j) = (0 : ℕ)) then (0 : ℕ) else (Numerics.Done_ (Chance.part d j) j (fun (x : ℕ) => (Numerics.lane d f ((Nat.lane j) + x))))))) + (∑ x ∈ Finset.range (16 : ℕ), (if ((0 : ℝ) ≤ (Numerics.lane d f x)) then (0 : ℕ) else (Numerics.fail (372 : ℕ))))) := by same
structure Stage (d : Chance.Draw) (f : ℕ) : Prop where
  lanes : (∀ x : ℕ, x < (16 : ℕ) → ((0 : ℝ) ≤ (Numerics.lane d f x)))
  done : (∀ j : ℕ, j < (Numerics.SZ (7 : ℕ) (0 : ℕ)) → (((Nat.stage j) ≠ f) ∨ (((Nat.split j) = (0 : ℕ)) ∨ (Numerics.Done (Chance.part d j) j (fun (x : ℕ) => (Numerics.lane d f ((Nat.lane j) + x)))))))
theorem Stage.of {d : Chance.Draw} {f : ℕ} : Chk (Stage_ d f) (Stage d f) := ⟨fun η =>
  have η := (((Chk.and (Chk.all fun _ => Chk.atom) (Chk.all fun _ => (Chk.or (Chk.or Done.of)))) : Chk ((∑ j ∈ Finset.range (Numerics.SZ (7 : ℕ) (0 : ℕ)), (if ((Nat.stage j) ≠ f) then (0 : ℕ) else (if ((Nat.split j) = (0 : ℕ)) then (0 : ℕ) else (Numerics.Done_ (Chance.part d j) j (fun (x : ℕ) => (Numerics.lane d f ((Nat.lane j) + x))))))) + (∑ x ∈ Finset.range (16 : ℕ), (if ((0 : ℝ) ≤ (Numerics.lane d f x)) then (0 : ℕ) else (Numerics.fail (372 : ℕ))))) ((∀ x : ℕ, x < (16 : ℕ) → ((0 : ℝ) ≤ (Numerics.lane d f x))) ∧ (∀ j : ℕ, j < (Numerics.SZ (7 : ℕ) (0 : ℕ)) → (((Nat.stage j) ≠ f) ∨ (((Nat.split j) = (0 : ℕ)) ∨ (Numerics.Done (Chance.part d j) j (fun (x : ℕ) => (Numerics.lane d f ((Nat.lane j) + x))))))))).1 ((Stage_.e d f).symm.trans η))
  ⟨η.1, η.2⟩⟩
attribute [irreducible] Stage_
theorem Job_.e (j : ℕ) : Job_ j = ((((((if ((Nat.mode j) = (1 : ℕ)) then (Numerics.Exact_ j) else (0 : ℕ)) + (if ((Nat.mode j) = (0 : ℕ)) then (Numerics.Sketch_ j) else (0 : ℕ))) + (if ((Nat.mode j) < (2 : ℕ)) then (∑ h ∈ Finset.range (Nat.paths (Numerics.leaf j)), (Numerics.Follows_ j h ((Nat.var0 j) + h))) else (0 : ℕ))) + (if ((Nat.mode j) < (2 : ℕ)) then (∑ n ∈ Finset.range (Nat.terms j), ((Numerics.Plain_ (Numerics.typeOf (Numerics.leaf j) n)) + (if ((Numerics.frame (Numerics.typeOf (Numerics.leaf j) n) (1 : ℕ)) = (0 : ℕ)) then (0 : ℕ) else (Numerics.fail (379 : ℕ))))) else (0 : ℕ))) + (if ((Nat.mode j) < (2 : ℕ)) then ((∑ i ∈ Finset.range ((Nat.steps j) + (1 : ℕ)), (Numerics.Step_ j ((Nat.first j) + i))) + ((if ((Nat.terms j) ≤ (2 : ℕ)) then (0 : ℕ) else (Numerics.fail (378 : ℕ))) + (if ((0 : ℕ) < (Nat.terms j)) then (0 : ℕ) else (Numerics.fail (377 : ℕ))))) else (0 : ℕ))) + (((if ((Nat.split j) = (0 : ℕ)) then (0 : ℕ) else (∑ k ∈ Finset.range (Nat.reps j), ((if ((Numerics.TK (Nat.stage j) ((Nat.lane j) + k) (1 : ℕ)) = k) then (0 : ℕ) else (Numerics.fail (376 : ℕ))) + (if ((Numerics.TK (Nat.stage j) ((Nat.lane j) + k) (0 : ℕ)) = j) then (0 : ℕ) else (Numerics.fail (375 : ℕ)))))) + (if (((Nat.lane j) + (Nat.reps j)) ≤ (16 : ℕ)) then (0 : ℕ) else (Numerics.fail (374 : ℕ)))) + (if ((Nat.stage j) < (Numerics.SZ (8 : ℕ) (0 : ℕ))) then (0 : ℕ) else (Numerics.fail (373 : ℕ))))) := by same
structure Job (j : ℕ) : Prop where
  slot : (((Nat.stage j) < (Numerics.SZ (8 : ℕ) (0 : ℕ))) ∧ ((((Nat.lane j) + (Nat.reps j)) ≤ (16 : ℕ)) ∧ (((Nat.split j) = (0 : ℕ)) ∨ (∀ k : ℕ, k < (Nat.reps j) → (((Numerics.TK (Nat.stage j) ((Nat.lane j) + k) (0 : ℕ)) = j) ∧ ((Numerics.TK (Nat.stage j) ((Nat.lane j) + k) (1 : ℕ)) = k))))))
  step : (((Nat.mode j) < (2 : ℕ)) → ((((0 : ℕ) < (Nat.terms j)) ∧ ((Nat.terms j) ≤ (2 : ℕ))) ∧ (∀ i : ℕ, i < ((Nat.steps j) + (1 : ℕ)) → (Numerics.Step j ((Nat.first j) + i)))))
  leaf : (((Nat.mode j) < (2 : ℕ)) → (∀ n : ℕ, n < (Nat.terms j) → (((Numerics.frame (Numerics.typeOf (Numerics.leaf j) n) (1 : ℕ)) = (0 : ℕ)) ∧ (Numerics.Plain (Numerics.typeOf (Numerics.leaf j) n)))))
  follows : (((Nat.mode j) < (2 : ℕ)) → (∀ h : ℕ, h < (Nat.paths (Numerics.leaf j)) → (Numerics.Follows j h ((Nat.var0 j) + h))))
  sketch : (((Nat.mode j) = (0 : ℕ)) → (Numerics.Sketch j))
  exact : (((Nat.mode j) = (1 : ℕ)) → (Numerics.Exact j))
theorem Job.of {j : ℕ} : Chk (Job_ j) (Job j) := ⟨fun η =>
  have η := (((Chk.and (Chk.and Chk.atom (Chk.and Chk.atom (Chk.or (Chk.all fun _ => (Chk.and Chk.atom Chk.atom))))) (Chk.and (Chk.yes (Chk.and (Chk.and Chk.atom Chk.atom) (Chk.all fun _ => Step.of))) (Chk.and (Chk.yes (Chk.all fun _ => (Chk.and Chk.atom Plain.of))) (Chk.and (Chk.yes (Chk.all fun _ => Follows.of)) (Chk.and (Chk.yes Sketch.of) (Chk.yes Exact.of)))))) : Chk ((((((if ((Nat.mode j) = (1 : ℕ)) then (Numerics.Exact_ j) else (0 : ℕ)) + (if ((Nat.mode j) = (0 : ℕ)) then (Numerics.Sketch_ j) else (0 : ℕ))) + (if ((Nat.mode j) < (2 : ℕ)) then (∑ h ∈ Finset.range (Nat.paths (Numerics.leaf j)), (Numerics.Follows_ j h ((Nat.var0 j) + h))) else (0 : ℕ))) + (if ((Nat.mode j) < (2 : ℕ)) then (∑ n ∈ Finset.range (Nat.terms j), ((Numerics.Plain_ (Numerics.typeOf (Numerics.leaf j) n)) + (if ((Numerics.frame (Numerics.typeOf (Numerics.leaf j) n) (1 : ℕ)) = (0 : ℕ)) then (0 : ℕ) else (Numerics.fail (379 : ℕ))))) else (0 : ℕ))) + (if ((Nat.mode j) < (2 : ℕ)) then ((∑ i ∈ Finset.range ((Nat.steps j) + (1 : ℕ)), (Numerics.Step_ j ((Nat.first j) + i))) + ((if ((Nat.terms j) ≤ (2 : ℕ)) then (0 : ℕ) else (Numerics.fail (378 : ℕ))) + (if ((0 : ℕ) < (Nat.terms j)) then (0 : ℕ) else (Numerics.fail (377 : ℕ))))) else (0 : ℕ))) + (((if ((Nat.split j) = (0 : ℕ)) then (0 : ℕ) else (∑ k ∈ Finset.range (Nat.reps j), ((if ((Numerics.TK (Nat.stage j) ((Nat.lane j) + k) (1 : ℕ)) = k) then (0 : ℕ) else (Numerics.fail (376 : ℕ))) + (if ((Numerics.TK (Nat.stage j) ((Nat.lane j) + k) (0 : ℕ)) = j) then (0 : ℕ) else (Numerics.fail (375 : ℕ)))))) + (if (((Nat.lane j) + (Nat.reps j)) ≤ (16 : ℕ)) then (0 : ℕ) else (Numerics.fail (374 : ℕ)))) + (if ((Nat.stage j) < (Numerics.SZ (8 : ℕ) (0 : ℕ))) then (0 : ℕ) else (Numerics.fail (373 : ℕ))))) ((((Nat.stage j) < (Numerics.SZ (8 : ℕ) (0 : ℕ))) ∧ ((((Nat.lane j) + (Nat.reps j)) ≤ (16 : ℕ)) ∧ (((Nat.split j) = (0 : ℕ)) ∨ (∀ k : ℕ, k < (Nat.reps j) → (((Numerics.TK (Nat.stage j) ((Nat.lane j) + k) (0 : ℕ)) = j) ∧ ((Numerics.TK (Nat.stage j) ((Nat.lane j) + k) (1 : ℕ)) = k)))))) ∧ ((((Nat.mode j) < (2 : ℕ)) → ((((0 : ℕ) < (Nat.terms j)) ∧ ((Nat.terms j) ≤ (2 : ℕ))) ∧ (∀ i : ℕ, i < ((Nat.steps j) + (1 : ℕ)) → (Numerics.Step j ((Nat.first j) + i))))) ∧ ((((Nat.mode j) < (2 : ℕ)) → (∀ n : ℕ, n < (Nat.terms j) → (((Numerics.frame (Numerics.typeOf (Numerics.leaf j) n) (1 : ℕ)) = (0 : ℕ)) ∧ (Numerics.Plain (Numerics.typeOf (Numerics.leaf j) n))))) ∧ ((((Nat.mode j) < (2 : ℕ)) → (∀ h : ℕ, h < (Nat.paths (Numerics.leaf j)) → (Numerics.Follows j h ((Nat.var0 j) + h)))) ∧ ((((Nat.mode j) = (0 : ℕ)) → (Numerics.Sketch j)) ∧ (((Nat.mode j) = (1 : ℕ)) → (Numerics.Exact j)))))))).1 ((Job_.e j).symm.trans η))
  ⟨η.1, η.2.1, η.2.2.1, η.2.2.2.1, η.2.2.2.2.1, η.2.2.2.2.2⟩⟩
attribute [irreducible] Job_
theorem fact_jobs [h : Fact Facts] : (∀ j : ℕ, j < (Numerics.SZ (7 : ℕ) (0 : ℕ)) → ((Numerics.Job_ j) = (0 : ℕ))) := by same h.1.2.2.2.2.2.2.1
theorem al.e (x : ℕ) (i : ℕ) (t : ℕ) : al x i t = (if (x = (0 : ℕ)) then (Numerics.delta i (0 : ℕ)) else (if (i < (6 : ℕ)) then (Numerics.GV ((x + (i * (6 : ℕ))) + t)) else (0 : ℝ))) := by same
attribute [irreducible] al
theorem isTail_.e (i : ℕ) (pk : ℕ) (w : ℕ) (b : ℕ) (x : ℕ) (p : ℕ) : isTail_ i pk w b x p = ((if (p ≠ (0 : ℕ)) then (0 : ℕ) else (Numerics.fail (279 : ℕ))) + ((((((if (p = (Numerics.FT (Numerics.pm i pk) (6 : ℕ))) then (0 : ℕ) else (Numerics.fail (276 : ℕ))) + (if (x = (Numerics.FT (Numerics.pm i pk) (5 : ℕ))) then (0 : ℕ) else (Numerics.fail (382 : ℕ)))) + (if (b = (Numerics.FT (Numerics.pm i pk) (4 : ℕ))) then (0 : ℕ) else (Numerics.fail (381 : ℕ)))) + (if (w = (Numerics.FT (Numerics.pm i pk) (3 : ℕ))) then (0 : ℕ) else (Numerics.fail (273 : ℕ)))) + (if ((Numerics.FT (Numerics.pm i pk) (0 : ℕ)) = (6 : ℕ)) then (0 : ℕ) else (Numerics.fail (380 : ℕ)))) + (if ((Numerics.pm i pk) < i) then (0 : ℕ) else (Numerics.fail (271 : ℕ))))) := by same
structure isTail (i : ℕ) (pk : ℕ) (w : ℕ) (b : ℕ) (x : ℕ) (p : ℕ) : Prop where
  eq : (((Numerics.pm i pk) < i) ∧ (((Numerics.FT (Numerics.pm i pk) (0 : ℕ)) = (6 : ℕ)) ∧ ((w = (Numerics.FT (Numerics.pm i pk) (3 : ℕ))) ∧ ((b = (Numerics.FT (Numerics.pm i pk) (4 : ℕ))) ∧ ((x = (Numerics.FT (Numerics.pm i pk) (5 : ℕ))) ∧ (p = (Numerics.FT (Numerics.pm i pk) (6 : ℕ))))))))
  p0 : (p ≠ (0 : ℕ))
theorem isTail.of {i : ℕ} {pk : ℕ} {w : ℕ} {b : ℕ} {x : ℕ} {p : ℕ} : Chk (isTail_ i pk w b x p) (isTail i pk w b x p) := ⟨fun η =>
  have η := (((Chk.and (Chk.and Chk.atom (Chk.and Chk.atom (Chk.and Chk.atom (Chk.and Chk.atom (Chk.and Chk.atom Chk.atom))))) Chk.atom) : Chk ((if (p ≠ (0 : ℕ)) then (0 : ℕ) else (Numerics.fail (279 : ℕ))) + ((((((if (p = (Numerics.FT (Numerics.pm i pk) (6 : ℕ))) then (0 : ℕ) else (Numerics.fail (276 : ℕ))) + (if (x = (Numerics.FT (Numerics.pm i pk) (5 : ℕ))) then (0 : ℕ) else (Numerics.fail (382 : ℕ)))) + (if (b = (Numerics.FT (Numerics.pm i pk) (4 : ℕ))) then (0 : ℕ) else (Numerics.fail (381 : ℕ)))) + (if (w = (Numerics.FT (Numerics.pm i pk) (3 : ℕ))) then (0 : ℕ) else (Numerics.fail (273 : ℕ)))) + (if ((Numerics.FT (Numerics.pm i pk) (0 : ℕ)) = (6 : ℕ)) then (0 : ℕ) else (Numerics.fail (380 : ℕ)))) + (if ((Numerics.pm i pk) < i) then (0 : ℕ) else (Numerics.fail (271 : ℕ))))) ((((Numerics.pm i pk) < i) ∧ (((Numerics.FT (Numerics.pm i pk) (0 : ℕ)) = (6 : ℕ)) ∧ ((w = (Numerics.FT (Numerics.pm i pk) (3 : ℕ))) ∧ ((b = (Numerics.FT (Numerics.pm i pk) (4 : ℕ))) ∧ ((x = (Numerics.FT (Numerics.pm i pk) (5 : ℕ))) ∧ (p = (Numerics.FT (Numerics.pm i pk) (6 : ℕ)))))))) ∧ (p ≠ (0 : ℕ)))).1 ((isTail_.e i pk w b x p).symm.trans η))
  ⟨η.1, η.2⟩⟩
attribute [irreducible] isTail_
theorem Tail_nil_.e (i : ℕ) (w : ℕ) (b : ℕ) (x : ℕ) (p : ℕ) : Tail_nil_ i w b x p = (((if ((Numerics.nil) ≠ (0 : ℕ)) then (0 : ℕ) else (Numerics.fail (385 : ℕ))) + (if (p = (Numerics.nil)) then (0 : ℕ) else (Numerics.fail (384 : ℕ)))) + (if (x = (0 : ℕ)) then (0 : ℕ) else (Numerics.fail (383 : ℕ)))) := by same
structure Tail_nil (i : ℕ) (w : ℕ) (b : ℕ) (x : ℕ) (p : ℕ) : Prop where
  eq : ((x = (0 : ℕ)) ∧ ((p = (Numerics.nil)) ∧ ((Numerics.nil) ≠ (0 : ℕ))))
theorem Tail_nil.of {i : ℕ} {w : ℕ} {b : ℕ} {x : ℕ} {p : ℕ} : Chk (Tail_nil_ i w b x p) (Tail_nil i w b x p) := ⟨fun η =>
  have η := (((Chk.and Chk.atom (Chk.and Chk.atom Chk.atom)) : Chk (((if ((Numerics.nil) ≠ (0 : ℕ)) then (0 : ℕ) else (Numerics.fail (385 : ℕ))) + (if (p = (Numerics.nil)) then (0 : ℕ) else (Numerics.fail (384 : ℕ)))) + (if (x = (0 : ℕ)) then (0 : ℕ) else (Numerics.fail (383 : ℕ)))) ((x = (0 : ℕ)) ∧ ((p = (Numerics.nil)) ∧ ((Numerics.nil) ≠ (0 : ℕ))))).1 ((Tail_nil_.e i w b x p).symm.trans η))
  ⟨η⟩⟩
attribute [irreducible] Tail_nil_
theorem Link_.e (w : ℕ) (x : ℕ) (y : ℕ) (o : ℕ) (s : ℕ) (t : ℕ) (c : ℝ) : Link_ w x y o s t c = ((∑ k ∈ Finset.range (6 : ℕ), (if ((∑ e ∈ Finset.range (6 : ℕ), ((Numerics.opv o k s e s) * (Numerics.al y e t))) = ((Numerics.al x k s) * c)) then (0 : ℕ) else (Numerics.fail (387 : ℕ)))) + (if ((Numerics.wv w s t) ≤ (Numerics.sq c)) then (0 : ℕ) else (Numerics.fail (386 : ℕ)))) := by same
structure Link (w : ℕ) (x : ℕ) (y : ℕ) (o : ℕ) (s : ℕ) (t : ℕ) (c : ℝ) : Prop where
  le : ((Numerics.wv w s t) ≤ (Numerics.sq c))
  eq : (∀ k : ℕ, k < (6 : ℕ) → ((∑ e ∈ Finset.range (6 : ℕ), ((Numerics.opv o k s e s) * (Numerics.al y e t))) = ((Numerics.al x k s) * c)))
theorem Link.of {w : ℕ} {x : ℕ} {y : ℕ} {o : ℕ} {s : ℕ} {t : ℕ} {c : ℝ} : Chk (Link_ w x y o s t c) (Link w x y o s t c) := ⟨fun η =>
  have η := (((Chk.and Chk.atom (Chk.all fun _ => Chk.atom)) : Chk ((∑ k ∈ Finset.range (6 : ℕ), (if ((∑ e ∈ Finset.range (6 : ℕ), ((Numerics.opv o k s e s) * (Numerics.al y e t))) = ((Numerics.al x k s) * c)) then (0 : ℕ) else (Numerics.fail (387 : ℕ)))) + (if ((Numerics.wv w s t) ≤ (Numerics.sq c)) then (0 : ℕ) else (Numerics.fail (386 : ℕ)))) (((Numerics.wv w s t) ≤ (Numerics.sq c)) ∧ (∀ k : ℕ, k < (6 : ℕ) → ((∑ e ∈ Finset.range (6 : ℕ), ((Numerics.opv o k s e s) * (Numerics.al y e t))) = ((Numerics.al x k s) * c))))).1 ((Link_.e w x y o s t c).symm.trans η))
  ⟨η.1, η.2⟩⟩
attribute [irreducible] Link_
theorem Tail_cons_.e (i : ℕ) (w : ℕ) (b : ℕ) (x : ℕ) (p : ℕ) (o : ℕ) (q : ℕ) (y : ℕ) (z : ℕ) : Tail_cons_ i w b x p o q y z = ((((∑ s ∈ Finset.range (6 : ℕ), (∑ u ∈ Finset.range (6 : ℕ), (Numerics.Link_ w x y o s (if ((Numerics.nout q) = (0 : ℕ)) then b else u) (∑ e ∈ Finset.range (6 : ℕ), ((Numerics.al z e s) * (Numerics.al y e (if ((Numerics.nout q) = (0 : ℕ)) then b else u))))))) + (if (o = (0 : ℕ)) then (0 : ℕ) else ((((if ((Nat.vI o) ≤ (6 : ℕ)) then (0 : ℕ) else (Numerics.fail (393 : ℕ))) + (if ((Nat.emits o) = (1 : ℕ)) then (0 : ℕ) else (Numerics.fail (392 : ℕ)))) + (if ((Nat.eats o) = (1 : ℕ)) then (0 : ℕ) else (Numerics.fail (391 : ℕ)))) + (if ((Nat.okind o) = (1 : ℕ)) then (0 : ℕ) else (Numerics.fail (390 : ℕ)))))) + ((if ((Numerics.cat (Numerics.one o) q) ≠ (0 : ℕ)) then (0 : ℕ) else (Numerics.fail (389 : ℕ))) + (if (p = (Numerics.cat (Numerics.one o) q)) then (0 : ℕ) else (Numerics.fail (388 : ℕ))))) + (Numerics.isTail_ i (0 : ℕ) w b y q)) := by same
structure Tail_cons (i : ℕ) (w : ℕ) (b : ℕ) (x : ℕ) (p : ℕ) (o : ℕ) (q : ℕ) (y : ℕ) (z : ℕ) : Prop where
  tail : (Numerics.isTail i (0 : ℕ) w b y q)
  eq : ((p = (Numerics.cat (Numerics.one o) q)) ∧ ((Numerics.cat (Numerics.one o) q) ≠ (0 : ℕ)))
  diag : ((o = (0 : ℕ)) ∨ (((Nat.okind o) = (1 : ℕ)) ∧ (((Nat.eats o) = (1 : ℕ)) ∧ (((Nat.emits o) = (1 : ℕ)) ∧ ((Nat.vI o) ≤ (6 : ℕ))))))
  link : (∀ s : ℕ, s < (6 : ℕ) → (∀ u : ℕ, u < (6 : ℕ) → (Numerics.Link w x y o s (if ((Numerics.nout q) = (0 : ℕ)) then b else u) (∑ e ∈ Finset.range (6 : ℕ), ((Numerics.al z e s) * (Numerics.al y e (if ((Numerics.nout q) = (0 : ℕ)) then b else u)))))))
theorem Tail_cons.of {i : ℕ} {w : ℕ} {b : ℕ} {x : ℕ} {p : ℕ} {o : ℕ} {q : ℕ} {y : ℕ} {z : ℕ} : Chk (Tail_cons_ i w b x p o q y z) (Tail_cons i w b x p o q y z) := ⟨fun η =>
  have η := (((Chk.and isTail.of (Chk.and (Chk.and Chk.atom Chk.atom) (Chk.and (Chk.or (Chk.and Chk.atom (Chk.and Chk.atom (Chk.and Chk.atom Chk.atom)))) (Chk.all fun _ => (Chk.all fun _ => Link.of))))) : Chk ((((∑ s ∈ Finset.range (6 : ℕ), (∑ u ∈ Finset.range (6 : ℕ), (Numerics.Link_ w x y o s (if ((Numerics.nout q) = (0 : ℕ)) then b else u) (∑ e ∈ Finset.range (6 : ℕ), ((Numerics.al z e s) * (Numerics.al y e (if ((Numerics.nout q) = (0 : ℕ)) then b else u))))))) + (if (o = (0 : ℕ)) then (0 : ℕ) else ((((if ((Nat.vI o) ≤ (6 : ℕ)) then (0 : ℕ) else (Numerics.fail (393 : ℕ))) + (if ((Nat.emits o) = (1 : ℕ)) then (0 : ℕ) else (Numerics.fail (392 : ℕ)))) + (if ((Nat.eats o) = (1 : ℕ)) then (0 : ℕ) else (Numerics.fail (391 : ℕ)))) + (if ((Nat.okind o) = (1 : ℕ)) then (0 : ℕ) else (Numerics.fail (390 : ℕ)))))) + ((if ((Numerics.cat (Numerics.one o) q) ≠ (0 : ℕ)) then (0 : ℕ) else (Numerics.fail (389 : ℕ))) + (if (p = (Numerics.cat (Numerics.one o) q)) then (0 : ℕ) else (Numerics.fail (388 : ℕ))))) + (Numerics.isTail_ i (0 : ℕ) w b y q)) ((Numerics.isTail i (0 : ℕ) w b y q) ∧ (((p = (Numerics.cat (Numerics.one o) q)) ∧ ((Numerics.cat (Numerics.one o) q) ≠ (0 : ℕ))) ∧ (((o = (0 : ℕ)) ∨ (((Nat.okind o) = (1 : ℕ)) ∧ (((Nat.eats o) = (1 : ℕ)) ∧ (((Nat.emits o) = (1 : ℕ)) ∧ ((Nat.vI o) ≤ (6 : ℕ)))))) ∧ (∀ s : ℕ, s < (6 : ℕ) → (∀ u : ℕ, u < (6 : ℕ) → (Numerics.Link w x y o s (if ((Numerics.nout q) = (0 : ℕ)) then b else u) (∑ e ∈ Finset.range (6 : ℕ), ((Numerics.al z e s) * (Numerics.al y e (if ((Numerics.nout q) = (0 : ℕ)) then b else u))))))))))).1 ((Tail_cons_.e i w b x p o q y z).symm.trans η))
  ⟨η.1, η.2.1, η.2.2.1, η.2.2.2⟩⟩
attribute [irreducible] Tail_cons_
theorem isCover_.e (i : ℕ) (pk : ℕ) (w : ℕ) (a : ℕ) (b : ℕ) (p : ℕ) : isCover_ i pk w a b p = ((if (p ≠ (0 : ℕ)) then (0 : ℕ) else (Numerics.fail (279 : ℕ))) + ((((((if (p = (Numerics.FT (Numerics.pm i pk) (6 : ℕ))) then (0 : ℕ) else (Numerics.fail (276 : ℕ))) + (if (b = (Numerics.FT (Numerics.pm i pk) (5 : ℕ))) then (0 : ℕ) else (Numerics.fail (396 : ℕ)))) + (if (a = (Numerics.FT (Numerics.pm i pk) (4 : ℕ))) then (0 : ℕ) else (Numerics.fail (395 : ℕ)))) + (if (w = (Numerics.FT (Numerics.pm i pk) (3 : ℕ))) then (0 : ℕ) else (Numerics.fail (273 : ℕ)))) + (if ((Numerics.FT (Numerics.pm i pk) (0 : ℕ)) = (7 : ℕ)) then (0 : ℕ) else (Numerics.fail (394 : ℕ)))) + (if ((Numerics.pm i pk) < i) then (0 : ℕ) else (Numerics.fail (271 : ℕ))))) := by same
structure isCover (i : ℕ) (pk : ℕ) (w : ℕ) (a : ℕ) (b : ℕ) (p : ℕ) : Prop where
  eq : (((Numerics.pm i pk) < i) ∧ (((Numerics.FT (Numerics.pm i pk) (0 : ℕ)) = (7 : ℕ)) ∧ ((w = (Numerics.FT (Numerics.pm i pk) (3 : ℕ))) ∧ ((a = (Numerics.FT (Numerics.pm i pk) (4 : ℕ))) ∧ ((b = (Numerics.FT (Numerics.pm i pk) (5 : ℕ))) ∧ (p = (Numerics.FT (Numerics.pm i pk) (6 : ℕ))))))))
  p0 : (p ≠ (0 : ℕ))
theorem isCover.of {i : ℕ} {pk : ℕ} {w : ℕ} {a : ℕ} {b : ℕ} {p : ℕ} : Chk (isCover_ i pk w a b p) (isCover i pk w a b p) := …  -- left out, as it's much like another proof
attribute [irreducible] isCover_
theorem Cover_tail_.e (i : ℕ) (w : ℕ) (a : ℕ) (b : ℕ) (p : ℕ) (x : ℕ) : Cover_tail_ i w a b p x = (((∑ u ∈ Finset.range (6 : ℕ), (if (((Real.sqrt (Numerics.wv w a (if ((Numerics.nout p) = (0 : ℕ)) then b else u))) / (Numerics.al x (0 : ℕ) (if ((Numerics.nout p) = (0 : ℕ)) then b else u))) ≤ (Numerics.V i (0 : ℕ))) then (0 : ℕ) else (Numerics.fail (399 : ℕ)))) + (∑ u ∈ Finset.range (6 : ℕ), ((∑ k ∈ Finset.range (6 : ℕ), (if (k = (0 : ℕ)) then (0 : ℕ) else (if ((Numerics.al x k (if ((Numerics.nout p) = (0 : ℕ)) then b else u)) = (0 : ℝ)) then (0 : ℕ) else (Numerics.fail (398 : ℕ))))) + (if ((0 : ℝ) < (Numerics.al x (0 : ℕ) (if ((Numerics.nout p) = (0 : ℕ)) then b else u))) then (0 : ℕ) else (Numerics.fail (397 : ℕ)))))) + (Numerics.isTail_ i (0 : ℕ) w b x p)) := by same
structure Cover_tail (i : ℕ) (w : ℕ) (a : ℕ) (b : ℕ) (p : ℕ) (x : ℕ) : Prop where
  tail : (Numerics.isTail i (0 : ℕ) w b x p)
  eq : (∀ u : ℕ, u < (6 : ℕ) → (((0 : ℝ) < (Numerics.al x (0 : ℕ) (if ((Numerics.nout p) = (0 : ℕ)) then b else u))) ∧ (∀ k : ℕ, k < (6 : ℕ) → ((k = (0 : ℕ)) ∨ ((Numerics.al x k (if ((Numerics.nout p) = (0 : ℕ)) then b else u)) = (0 : ℝ))))))
  le : (∀ u : ℕ, u < (6 : ℕ) → (((Real.sqrt (Numerics.wv w a (if ((Numerics.nout p) = (0 : ℕ)) then b else u))) / (Numerics.al x (0 : ℕ) (if ((Numerics.nout p) = (0 : ℕ)) then b else u))) ≤ (Numerics.V i (0 : ℕ))))
theorem Cover_tail.of {i : ℕ} {w : ℕ} {a : ℕ} {b : ℕ} {p : ℕ} {x : ℕ} : Chk (Cover_tail_ i w a b p x) (Cover_tail i w a b p x) := ⟨fun η =>
  have η := (((Chk.and isTail.of (Chk.and (Chk.all fun _ => (Chk.and Chk.atom (Chk.all fun _ => (Chk.or Chk.atom)))) (Chk.all fun _ => Chk.atom))) : Chk (((∑ u ∈ Finset.range (6 : ℕ), (if (((Real.sqrt (Numerics.wv w a (if ((Numerics.nout p) = (0 : ℕ)) then b else u))) / (Numerics.al x (0 : ℕ) (if ((Numerics.nout p) = (0 : ℕ)) then b else u))) ≤ (Numerics.V i (0 : ℕ))) then (0 : ℕ) else (Numerics.fail (399 : ℕ)))) + (∑ u ∈ Finset.range (6 : ℕ), ((∑ k ∈ Finset.range (6 : ℕ), (if (k = (0 : ℕ)) then (0 : ℕ) else (if ((Numerics.al x k (if ((Numerics.nout p) = (0 : ℕ)) then b else u)) = (0 : ℝ)) then (0 : ℕ) else (Numerics.fail (398 : ℕ))))) + (if ((0 : ℝ) < (Numerics.al x (0 : ℕ) (if ((Numerics.nout p) = (0 : ℕ)) then b else u))) then (0 : ℕ) else (Numerics.fail (397 : ℕ)))))) + (Numerics.isTail_ i (0 : ℕ) w b x p)) ((Numerics.isTail i (0 : ℕ) w b x p) ∧ ((∀ u : ℕ, u < (6 : ℕ) → (((0 : ℝ) < (Numerics.al x (0 : ℕ) (if ((Numerics.nout p) = (0 : ℕ)) then b else u))) ∧ (∀ k : ℕ, k < (6 : ℕ) → ((k = (0 : ℕ)) ∨ ((Numerics.al x k (if ((Numerics.nout p) = (0 : ℕ)) then b else u)) = (0 : ℝ)))))) ∧ (∀ u : ℕ, u < (6 : ℕ) → (((Real.sqrt (Numerics.wv w a (if ((Numerics.nout p) = (0 : ℕ)) then b else u))) / (Numerics.al x (0 : ℕ) (if ((Numerics.nout p) = (0 : ℕ)) then b else u))) ≤ (Numerics.V i (0 : ℕ))))))).1 ((Cover_tail_.e i w a b p x).symm.trans η))
  ⟨η.1, η.2.1, η.2.2⟩⟩
attribute [irreducible] Cover_tail_
theorem jobAt.e (v : ℕ) : jobAt v = (if ((v ≠ (0 : ℕ)) ∧ (((Numerics.VX v (5 : ℕ)) < (Numerics.SZ (7 : ℕ) (0 : ℕ))) ∧ (((Nat.mode (Numerics.VX v (5 : ℕ))) = (0 : ℕ)) ∧ (((Nat.var0 (Numerics.VX v (5 : ℕ))) ≤ v) ∧ (v < ((Nat.var0 (Numerics.VX v (5 : ℕ))) + (Nat.paths (Numerics.leaf (Numerics.VX v (5 : ℕ)))))))))) then ((Numerics.VX v (5 : ℕ)) + (1 : ℕ)) else (0 : ℕ)) := by same
attribute [irreducible] jobAt
theorem Claimed_.e (v : ℕ) (e : ℕ) (x : ℕ) (f : ℕ) (y : ℕ) (g : ℕ) (a : ℕ) (b : ℕ) : Claimed_ v e x f y g a b = ((((if ((g = (0 : ℕ)) ∧ ((Nat.terms (Numerics.VX v (5 : ℕ))) = (1 : ℕ))) then (0 : ℕ) else (((if ((Numerics.VX v (3 : ℕ)) = y) then (0 : ℕ) else (Numerics.fail (407 : ℕ))) + (if ((Numerics.VX v (2 : ℕ)) = f) then (0 : ℕ) else (Numerics.fail (406 : ℕ)))) + (if ((Nat.terms (Numerics.VX v (5 : ℕ))) = (2 : ℕ)) then (0 : ℕ) else (Numerics.fail (405 : ℕ))))) + (if ((Numerics.VX v (1 : ℕ)) = x) then (0 : ℕ) else (Numerics.fail (404 : ℕ)))) + (if ((Numerics.VX v (0 : ℕ)) = e) then (0 : ℕ) else (Numerics.fail (403 : ℕ)))) + (((if ((Numerics.side (Numerics.VX v (5 : ℕ)) (1 : ℕ)) = b) then (0 : ℕ) else (Numerics.fail (402 : ℕ))) + (if ((Numerics.side (Numerics.VX v (5 : ℕ)) (0 : ℕ)) = a) then (0 : ℕ) else (Numerics.fail (401 : ℕ)))) + (if ((Numerics.jobAt v) ≠ (0 : ℕ)) then (0 : ℕ) else (Numerics.fail (400 : ℕ))))) := by same
structure Claimed (v : ℕ) (e : ℕ) (x : ℕ) (f : ℕ) (y : ℕ) (g : ℕ) (a : ℕ) (b : ℕ) : Prop where
  valid : (((Numerics.jobAt v) ≠ (0 : ℕ)) ∧ (((Numerics.side (Numerics.VX v (5 : ℕ)) (0 : ℕ)) = a) ∧ ((Numerics.side (Numerics.VX v (5 : ℕ)) (1 : ℕ)) = b)))
  eq : (((Numerics.VX v (0 : ℕ)) = e) ∧ (((Numerics.VX v (1 : ℕ)) = x) ∧ (((g = (0 : ℕ)) ∧ ((Nat.terms (Numerics.VX v (5 : ℕ))) = (1 : ℕ))) ∨ (((Nat.terms (Numerics.VX v (5 : ℕ))) = (2 : ℕ)) ∧ (((Numerics.VX v (2 : ℕ)) = f) ∧ ((Numerics.VX v (3 : ℕ)) = y))))))
theorem Claimed.of {v : ℕ} {e : ℕ} {x : ℕ} {f : ℕ} {y : ℕ} {g : ℕ} {a : ℕ} {b : ℕ} : Chk (Claimed_ v e x f y g a b) (Claimed v e x f y g a b) := ⟨fun η =>
  have η := (((Chk.and (Chk.and Chk.atom (Chk.and Chk.atom Chk.atom)) (Chk.and Chk.atom (Chk.and Chk.atom (Chk.or (Chk.and Chk.atom (Chk.and Chk.atom Chk.atom)))))) : Chk ((((if ((g = (0 : ℕ)) ∧ ((Nat.terms (Numerics.VX v (5 : ℕ))) = (1 : ℕ))) then (0 : ℕ) else (((if ((Numerics.VX v (3 : ℕ)) = y) then (0 : ℕ) else (Numerics.fail (407 : ℕ))) + (if ((Numerics.VX v (2 : ℕ)) = f) then (0 : ℕ) else (Numerics.fail (406 : ℕ)))) + (if ((Nat.terms (Numerics.VX v (5 : ℕ))) = (2 : ℕ)) then (0 : ℕ) else (Numerics.fail (405 : ℕ))))) + (if ((Numerics.VX v (1 : ℕ)) = x) then (0 : ℕ) else (Numerics.fail (404 : ℕ)))) + (if ((Numerics.VX v (0 : ℕ)) = e) then (0 : ℕ) else (Numerics.fail (403 : ℕ)))) + (((if ((Numerics.side (Numerics.VX v (5 : ℕ)) (1 : ℕ)) = b) then (0 : ℕ) else (Numerics.fail (402 : ℕ))) + (if ((Numerics.side (Numerics.VX v (5 : ℕ)) (0 : ℕ)) = a) then (0 : ℕ) else (Numerics.fail (401 : ℕ)))) + (if ((Numerics.jobAt v) ≠ (0 : ℕ)) then (0 : ℕ) else (Numerics.fail (400 : ℕ))))) ((((Numerics.jobAt v) ≠ (0 : ℕ)) ∧ (((Numerics.side (Numerics.VX v (5 : ℕ)) (0 : ℕ)) = a) ∧ ((Numerics.side (Numerics.VX v (5 : ℕ)) (1 : ℕ)) = b))) ∧ (((Numerics.VX v (0 : ℕ)) = e) ∧ (((Numerics.VX v (1 : ℕ)) = x) ∧ (((g = (0 : ℕ)) ∧ ((Nat.terms (Numerics.VX v (5 : ℕ))) = (1 : ℕ))) ∨ (((Nat.terms (Numerics.VX v (5 : ℕ))) = (2 : ℕ)) ∧ (((Numerics.VX v (2 : ℕ)) = f) ∧ ((Numerics.VX v (3 : ℕ)) = y)))))))).1 ((Claimed_.e v e x f y g a b).symm.trans η))
  ⟨η.1, η.2⟩⟩
attribute [irreducible] Claimed_
theorem isNear_.e (i : ℕ) (pk : ℕ) (w : ℕ) (a : ℕ) (c : ℕ) (k : ℕ) (n : ℕ) (l : ℕ) (f : ℕ) (g : ℕ) (v : ℕ) : isNear_ i pk w a c k n l f g v = ((if (f ≠ (0 : ℕ)) then (0 : ℕ) else (Numerics.fail (297 : ℕ))) + (((((((((((if (v = (Numerics.FT (Numerics.pm i pk) (11 : ℕ))) then (0 : ℕ) else (Numerics.fail (415 : ℕ))) + (if (g = (Numerics.FT (Numerics.pm i pk) (10 : ℕ))) then (0 : ℕ) else (Numerics.fail (414 : ℕ)))) + (if (f = (Numerics.FT (Numerics.pm i pk) (9 : ℕ))) then (0 : ℕ) else (Numerics.fail (413 : ℕ)))) + (if (l = (Numerics.FT (Numerics.pm i pk) (8 : ℕ))) then (0 : ℕ) else (Numerics.fail (412 : ℕ)))) + (if (n = (Numerics.FT (Numerics.pm i pk) (7 : ℕ))) then (0 : ℕ) else (Numerics.fail (411 : ℕ)))) + (if (k = (Numerics.FT (Numerics.pm i pk) (6 : ℕ))) then (0 : ℕ) else (Numerics.fail (410 : ℕ)))) + (if (c = (Numerics.FT (Numerics.pm i pk) (5 : ℕ))) then (0 : ℕ) else (Numerics.fail (409 : ℕ)))) + (if (a = (Numerics.FT (Numerics.pm i pk) (4 : ℕ))) then (0 : ℕ) else (Numerics.fail (395 : ℕ)))) + (if (w = (Numerics.FT (Numerics.pm i pk) (3 : ℕ))) then (0 : ℕ) else (Numerics.fail (273 : ℕ)))) + (if ((Numerics.FT (Numerics.pm i pk) (0 : ℕ)) = (8 : ℕ)) then (0 : ℕ) else (Numerics.fail (408 : ℕ)))) + (if ((Numerics.pm i pk) < i) then (0 : ℕ) else (Numerics.fail (271 : ℕ))))) := by same
structure isNear (i : ℕ) (pk : ℕ) (w : ℕ) (a : ℕ) (c : ℕ) (k : ℕ) (n : ℕ) (l : ℕ) (f : ℕ) (g : ℕ) (v : ℕ) : Prop where
  eq : (((Numerics.pm i pk) < i) ∧ (((Numerics.FT (Numerics.pm i pk) (0 : ℕ)) = (8 : ℕ)) ∧ ((w = (Numerics.FT (Numerics.pm i pk) (3 : ℕ))) ∧ ((a = (Numerics.FT (Numerics.pm i pk) (4 : ℕ))) ∧ ((c = (Numerics.FT (Numerics.pm i pk) (5 : ℕ))) ∧ ((k = (Numerics.FT (Numerics.pm i pk) (6 : ℕ))) ∧ ((n = (Numerics.FT (Numerics.pm i pk) (7 : ℕ))) ∧ ((l = (Numerics.FT (Numerics.pm i pk) (8 : ℕ))) ∧ ((f = (Numerics.FT (Numerics.pm i pk) (9 : ℕ))) ∧ ((g = (Numerics.FT (Numerics.pm i pk) (10 : ℕ))) ∧ (v = (Numerics.FT (Numerics.pm i pk) (11 : ℕ)))))))))))))
  f0 : (f ≠ (0 : ℕ))
theorem isNear.of {i : ℕ} {pk : ℕ} {w : ℕ} {a : ℕ} {c : ℕ} {k : ℕ} {n : ℕ} {l : ℕ} {f : ℕ} {g : ℕ} {v : ℕ} : Chk (isNear_ i pk w a c k n l f g v) (isNear i pk w a c k n l f g v) := ⟨fun η =>
  have η := (((Chk.and (Chk.and Chk.atom (Chk.and Chk.atom (Chk.and Chk.atom (Chk.and Chk.atom (Chk.and Chk.atom (Chk.and Chk.atom (Chk.and Chk.atom (Chk.and Chk.atom (Chk.and Chk.atom (Chk.and Chk.atom Chk.atom)))))))))) Chk.atom) : Chk ((if (f ≠ (0 : ℕ)) then (0 : ℕ) else (Numerics.fail (297 : ℕ))) + (((((((((((if (v = (Numerics.FT (Numerics.pm i pk) (11 : ℕ))) then (0 : ℕ) else (Numerics.fail (415 : ℕ))) + (if (g = (Numerics.FT (Numerics.pm i pk) (10 : ℕ))) then (0 : ℕ) else (Numerics.fail (414 : ℕ)))) + (if (f = (Numerics.FT (Numerics.pm i pk) (9 : ℕ))) then (0 : ℕ) else (Numerics.fail (413 : ℕ)))) + (if (l = (Numerics.FT (Numerics.pm i pk) (8 : ℕ))) then (0 : ℕ) else (Numerics.fail (412 : ℕ)))) + (if (n = (Numerics.FT (Numerics.pm i pk) (7 : ℕ))) then (0 : ℕ) else (Numerics.fail (411 : ℕ)))) + (if (k = (Numerics.FT (Numerics.pm i pk) (6 : ℕ))) then (0 : ℕ) else (Numerics.fail (410 : ℕ)))) + (if (c = (Numerics.FT (Numerics.pm i pk) (5 : ℕ))) then (0 : ℕ) else (Numerics.fail (409 : ℕ)))) + (if (a = (Numerics.FT (Numerics.pm i pk) (4 : ℕ))) then (0 : ℕ) else (Numerics.fail (395 : ℕ)))) + (if (w = (Numerics.FT (Numerics.pm i pk) (3 : ℕ))) then (0 : ℕ) else (Numerics.fail (273 : ℕ)))) + (if ((Numerics.FT (Numerics.pm i pk) (0 : ℕ)) = (8 : ℕ)) then (0 : ℕ) else (Numerics.fail (408 : ℕ)))) + (if ((Numerics.pm i pk) < i) then (0 : ℕ) else (Numerics.fail (271 : ℕ))))) ((((Numerics.pm i pk) < i) ∧ (((Numerics.FT (Numerics.pm i pk) (0 : ℕ)) = (8 : ℕ)) ∧ ((w = (Numerics.FT (Numerics.pm i pk) (3 : ℕ))) ∧ ((a = (Numerics.FT (Numerics.pm i pk) (4 : ℕ))) ∧ ((c = (Numerics.FT (Numerics.pm i pk) (5 : ℕ))) ∧ ((k = (Numerics.FT (Numerics.pm i pk) (6 : ℕ))) ∧ ((n = (Numerics.FT (Numerics.pm i pk) (7 : ℕ))) ∧ ((l = (Numerics.FT (Numerics.pm i pk) (8 : ℕ))) ∧ ((f = (Numerics.FT (Numerics.pm i pk) (9 : ℕ))) ∧ ((g = (Numerics.FT (Numerics.pm i pk) (10 : ℕ))) ∧ (v = (Numerics.FT (Numerics.pm i pk) (11 : ℕ))))))))))))) ∧ (f ≠ (0 : ℕ)))).1 ((isNear_.e i pk w a c k n l f g v).symm.trans η))
  ⟨η.1, η.2⟩⟩
attribute [irreducible] isNear_
theorem Near_job_.e (i : ℕ) (w : ℕ) (a : ℕ) (c : ℕ) (k : ℕ) (n : ℕ) (l : ℕ) (f : ℕ) (g : ℕ) (v : ℕ) (p : ℕ) (q : ℕ) (r : ℕ) (x : ℕ) (y : ℕ) : Near_job_ i w a c k n l f g v p q r x y = (((((if (((((Numerics.P i (0 : ℕ)) * (Numerics.P i (1 : ℕ))) * (Numerics.P i (2 : ℕ))) * (Numerics.claim v)) ≤ (Numerics.V i (0 : ℕ))) then (0 : ℕ) else (Numerics.fail (419 : ℕ))) + ((if (g = (0 : ℕ)) then (0 : ℕ) else (Numerics.Boxed_ g x y)) + (Numerics.Boxed_ f x y))) + (Numerics.Claimed_ v (Numerics.lay f (Numerics.wrap p q r)) (Numerics.wall (0 : ℕ) ((k + n) + l)) (Numerics.lay g (Numerics.wrap p q r)) (Numerics.wall (0 : ℕ) ((k + n) + l)) g x (1 : ℕ))) + (((if ((Numerics.nout r) = l) then (0 : ℕ) else (Numerics.fail (418 : ℕ))) + (if ((Numerics.nout q) = n) then (0 : ℕ) else (Numerics.fail (417 : ℕ)))) + (if ((Numerics.nout p) = k) then (0 : ℕ) else (Numerics.fail (416 : ℕ))))) + (((Numerics.isCover_ i (2 : ℕ) w c a r) + (Numerics.isCover_ i (1 : ℕ) w (6 : ℕ) (6 : ℕ) q)) + (Numerics.isCover_ i (0 : ℕ) w a c p))) := by same
structure Near_job (i : ℕ) (w : ℕ) (a : ℕ) (c : ℕ) (k : ℕ) (n : ℕ) (l : ℕ) (f : ℕ) (g : ℕ) (v : ℕ) (p : ℕ) (q : ℕ) (r : ℕ) (x : ℕ) (y : ℕ) : Prop where
  cover : ((Numerics.isCover i (0 : ℕ) w a c p) ∧ ((Numerics.isCover i (1 : ℕ) w (6 : ℕ) (6 : ℕ) q) ∧ (Numerics.isCover i (2 : ℕ) w c a r)))
  len : (((Numerics.nout p) = k) ∧ (((Numerics.nout q) = n) ∧ ((Numerics.nout r) = l)))
  job : (Numerics.Claimed v (Numerics.lay f (Numerics.wrap p q r)) (Numerics.wall (0 : ℕ) ((k + n) + l)) (Numerics.lay g (Numerics.wrap p q r)) (Numerics.wall (0 : ℕ) ((k + n) + l)) g x (1 : ℕ))
  box : ((Numerics.Boxed f x y) ∧ ((g = (0 : ℕ)) ∨ (Numerics.Boxed g x y)))
  le : (((((Numerics.P i (0 : ℕ)) * (Numerics.P i (1 : ℕ))) * (Numerics.P i (2 : ℕ))) * (Numerics.claim v)) ≤ (Numerics.V i (0 : ℕ)))
theorem Near_job.of {i : ℕ} {w : ℕ} {a : ℕ} {c : ℕ} {k : ℕ} {n : ℕ} {l : ℕ} {f : ℕ} {g : ℕ} {v : ℕ} {p : ℕ} {q : ℕ} {r : ℕ} {x : ℕ} {y : ℕ} : Chk (Near_job_ i w a c k n l f g v p q r x y) (Near_job i w a c k n l f g v p q r x y) := ⟨fun η =>
  have η := (((Chk.and (Chk.and isCover.of (Chk.and isCover.of isCover.of)) (Chk.and (Chk.and Chk.atom (Chk.and Chk.atom Chk.atom)) (Chk.and Claimed.of (Chk.and (Chk.and Boxed.of (Chk.or Boxed.of)) Chk.atom)))) : Chk (((((if (((((Numerics.P i (0 : ℕ)) * (Numerics.P i (1 : ℕ))) * (Numerics.P i (2 : ℕ))) * (Numerics.claim v)) ≤ (Numerics.V i (0 : ℕ))) then (0 : ℕ) else (Numerics.fail (419 : ℕ))) + ((if (g = (0 : ℕ)) then (0 : ℕ) else (Numerics.Boxed_ g x y)) + (Numerics.Boxed_ f x y))) + (Numerics.Claimed_ v (Numerics.lay f (Numerics.wrap p q r)) (Numerics.wall (0 : ℕ) ((k + n) + l)) (Numerics.lay g (Numerics.wrap p q r)) (Numerics.wall (0 : ℕ) ((k + n) + l)) g x (1 : ℕ))) + (((if ((Numerics.nout r) = l) then (0 : ℕ) else (Numerics.fail (418 : ℕ))) + (if ((Numerics.nout q) = n) then (0 : ℕ) else (Numerics.fail (417 : ℕ)))) + (if ((Numerics.nout p) = k) then (0 : ℕ) else (Numerics.fail (416 : ℕ))))) + (((Numerics.isCover_ i (2 : ℕ) w c a r) + (Numerics.isCover_ i (1 : ℕ) w (6 : ℕ) (6 : ℕ) q)) + (Numerics.isCover_ i (0 : ℕ) w a c p))) (((Numerics.isCover i (0 : ℕ) w a c p) ∧ ((Numerics.isCover i (1 : ℕ) w (6 : ℕ) (6 : ℕ) q) ∧ (Numerics.isCover i (2 : ℕ) w c a r))) ∧ ((((Numerics.nout p) = k) ∧ (((Numerics.nout q) = n) ∧ ((Numerics.nout r) = l))) ∧ ((Numerics.Claimed v (Numerics.lay f (Numerics.wrap p q r)) (Numerics.wall (0 : ℕ) ((k + n) + l)) (Numerics.lay g (Numerics.wrap p q r)) (Numerics.wall (0 : ℕ) ((k + n) + l)) g x (1 : ℕ)) ∧ (((Numerics.Boxed f x y) ∧ ((g = (0 : ℕ)) ∨ (Numerics.Boxed g x y))) ∧ (((((Numerics.P i (0 : ℕ)) * (Numerics.P i (1 : ℕ))) * (Numerics.P i (2 : ℕ))) * (Numerics.claim v)) ≤ (Numerics.V i (0 : ℕ)))))))).1 ((Near_job_.e i w a c k n l f g v p q r x y).symm.trans η))
  ⟨η.1, η.2.1, η.2.2.1, η.2.2.2.1, η.2.2.2.2⟩⟩
attribute [irreducible] Near_job_
theorem isDist_.e (i : ℕ) (pk : ℕ) (w : ℕ) (h : ℕ) (a : ℕ) (b : ℕ) (t : ℕ) (f : ℕ) (g : ℕ) : isDist_ i pk w h a b t f g = ((if (f ≠ (0 : ℕ)) then (0 : ℕ) else (Numerics.fail (297 : ℕ))) + (((((((((if (g = (Numerics.FT (Numerics.pm i pk) (9 : ℕ))) then (0 : ℕ) else (Numerics.fail (423 : ℕ))) + (if (f = (Numerics.FT (Numerics.pm i pk) (8 : ℕ))) then (0 : ℕ) else (Numerics.fail (302 : ℕ)))) + (if (t = (Numerics.FT (Numerics.pm i pk) (7 : ℕ))) then (0 : ℕ) else (Numerics.fail (422 : ℕ)))) + (if (b = (Numerics.FT (Numerics.pm i pk) (6 : ℕ))) then (0 : ℕ) else (Numerics.fail (421 : ℕ)))) + (if (a = (Numerics.FT (Numerics.pm i pk) (5 : ℕ))) then (0 : ℕ) else (Numerics.fail (275 : ℕ)))) + (if (h = (Numerics.FT (Numerics.pm i pk) (4 : ℕ))) then (0 : ℕ) else (Numerics.fail (282 : ℕ)))) + (if (w = (Numerics.FT (Numerics.pm i pk) (3 : ℕ))) then (0 : ℕ) else (Numerics.fail (273 : ℕ)))) + (if ((Numerics.FT (Numerics.pm i pk) (0 : ℕ)) = (11 : ℕ)) then (0 : ℕ) else (Numerics.fail (420 : ℕ)))) + (if ((Numerics.pm i pk) < i) then (0 : ℕ) else (Numerics.fail (271 : ℕ))))) := by same
structure isDist (i : ℕ) (pk : ℕ) (w : ℕ) (h : ℕ) (a : ℕ) (b : ℕ) (t : ℕ) (f : ℕ) (g : ℕ) : Prop where
  eq : (((Numerics.pm i pk) < i) ∧ (((Numerics.FT (Numerics.pm i pk) (0 : ℕ)) = (11 : ℕ)) ∧ ((w = (Numerics.FT (Numerics.pm i pk) (3 : ℕ))) ∧ ((h = (Numerics.FT (Numerics.pm i pk) (4 : ℕ))) ∧ ((a = (Numerics.FT (Numerics.pm i pk) (5 : ℕ))) ∧ ((b = (Numerics.FT (Numerics.pm i pk) (6 : ℕ))) ∧ ((t = (Numerics.FT (Numerics.pm i pk) (7 : ℕ))) ∧ ((f = (Numerics.FT (Numerics.pm i pk) (8 : ℕ))) ∧ (g = (Numerics.FT (Numerics.pm i pk) (9 : ℕ)))))))))))
  f0 : (f ≠ (0 : ℕ))
theorem isDist.of {i : ℕ} {pk : ℕ} {w : ℕ} {h : ℕ} {a : ℕ} {b : ℕ} {t : ℕ} {f : ℕ} {g : ℕ} : Chk (isDist_ i pk w h a b t f g) (isDist i pk w h a b t f g) := ⟨fun η =>
  have η := (((Chk.and (Chk.and Chk.atom (Chk.and Chk.atom (Chk.and Chk.atom (Chk.and Chk.atom (Chk.and Chk.atom (Chk.and Chk.atom (Chk.and Chk.atom (Chk.and Chk.atom Chk.atom)))))))) Chk.atom) : Chk ((if (f ≠ (0 : ℕ)) then (0 : ℕ) else (Numerics.fail (297 : ℕ))) + (((((((((if (g = (Numerics.FT (Numerics.pm i pk) (9 : ℕ))) then (0 : ℕ) else (Numerics.fail (423 : ℕ))) + (if (f = (Numerics.FT (Numerics.pm i pk) (8 : ℕ))) then (0 : ℕ) else (Numerics.fail (302 : ℕ)))) + (if (t = (Numerics.FT (Numerics.pm i pk) (7 : ℕ))) then (0 : ℕ) else (Numerics.fail (422 : ℕ)))) + (if (b = (Numerics.FT (Numerics.pm i pk) (6 : ℕ))) then (0 : ℕ) else (Numerics.fail (421 : ℕ)))) + (if (a = (Numerics.FT (Numerics.pm i pk) (5 : ℕ))) then (0 : ℕ) else (Numerics.fail (275 : ℕ)))) + (if (h = (Numerics.FT (Numerics.pm i pk) (4 : ℕ))) then (0 : ℕ) else (Numerics.fail (282 : ℕ)))) + (if (w = (Numerics.FT (Numerics.pm i pk) (3 : ℕ))) then (0 : ℕ) else (Numerics.fail (273 : ℕ)))) + (if ((Numerics.FT (Numerics.pm i pk) (0 : ℕ)) = (11 : ℕ)) then (0 : ℕ) else (Numerics.fail (420 : ℕ)))) + (if ((Numerics.pm i pk) < i) then (0 : ℕ) else (Numerics.fail (271 : ℕ))))) ((((Numerics.pm i pk) < i) ∧ (((Numerics.FT (Numerics.pm i pk) (0 : ℕ)) = (11 : ℕ)) ∧ ((w = (Numerics.FT (Numerics.pm i pk) (3 : ℕ))) ∧ ((h = (Numerics.FT (Numerics.pm i pk) (4 : ℕ))) ∧ ((a = (Numerics.FT (Numerics.pm i pk) (5 : ℕ))) ∧ ((b = (Numerics.FT (Numerics.pm i pk) (6 : ℕ))) ∧ ((t = (Numerics.FT (Numerics.pm i pk) (7 : ℕ))) ∧ ((f = (Numerics.FT (Numerics.pm i pk) (8 : ℕ))) ∧ (g = (Numerics.FT (Numerics.pm i pk) (9 : ℕ))))))))))) ∧ (f ≠ (0 : ℕ)))).1 ((isDist_.e i pk w h a b t f g).symm.trans η))
  ⟨η.1, η.2⟩⟩
attribute [irreducible] isDist_
theorem Near_dist_.e (i : ℕ) (w : ℕ) (a : ℕ) (c : ℕ) (k : ℕ) (n : ℕ) (l : ℕ) (f : ℕ) (g : ℕ) (v : ℕ) : Near_dist_ i w a c k n l f g v = (((if ((Numerics.P i (0 : ℕ)) ≤ (Numerics.V i (0 : ℕ))) then (0 : ℕ) else (Numerics.fail (429 : ℕ))) + (Numerics.isDist_ i (0 : ℕ) w n (6 : ℕ) (6 : ℕ) (0 : ℕ) f g)) + (((((if (v = (0 : ℕ)) then (0 : ℕ) else (Numerics.fail (428 : ℕ))) + (if (l = (0 : ℕ)) then (0 : ℕ) else (Numerics.fail (427 : ℕ)))) + (if (k = (0 : ℕ)) then (0 : ℕ) else (Numerics.fail (426 : ℕ)))) + (if (c = (6 : ℕ)) then (0 : ℕ) else (Numerics.fail (425 : ℕ)))) + (if (a = (6 : ℕ)) then (0 : ℕ) else (Numerics.fail (424 : ℕ))))) := by same
structure Near_dist (i : ℕ) (w : ℕ) (a : ℕ) (c : ℕ) (k : ℕ) (n : ℕ) (l : ℕ) (f : ℕ) (g : ℕ) (v : ℕ) : Prop where
  eq : ((a = (6 : ℕ)) ∧ ((c = (6 : ℕ)) ∧ ((k = (0 : ℕ)) ∧ ((l = (0 : ℕ)) ∧ (v = (0 : ℕ))))))
  dist : (Numerics.isDist i (0 : ℕ) w n (6 : ℕ) (6 : ℕ) (0 : ℕ) f g)
  le : ((Numerics.P i (0 : ℕ)) ≤ (Numerics.V i (0 : ℕ)))
theorem Near_dist.of {i : ℕ} {w : ℕ} {a : ℕ} {c : ℕ} {k : ℕ} {n : ℕ} {l : ℕ} {f : ℕ} {g : ℕ} {v : ℕ} : Chk (Near_dist_ i w a c k n l f g v) (Near_dist i w a c k n l f g v) := ⟨fun η =>
  have η := (((Chk.and (Chk.and Chk.atom (Chk.and Chk.atom (Chk.and Chk.atom (Chk.and Chk.atom Chk.atom)))) (Chk.and isDist.of Chk.atom)) : Chk (((if ((Numerics.P i (0 : ℕ)) ≤ (Numerics.V i (0 : ℕ))) then (0 : ℕ) else (Numerics.fail (429 : ℕ))) + (Numerics.isDist_ i (0 : ℕ) w n (6 : ℕ) (6 : ℕ) (0 : ℕ) f g)) + (((((if (v = (0 : ℕ)) then (0 : ℕ) else (Numerics.fail (428 : ℕ))) + (if (l = (0 : ℕ)) then (0 : ℕ) else (Numerics.fail (427 : ℕ)))) + (if (k = (0 : ℕ)) then (0 : ℕ) else (Numerics.fail (426 : ℕ)))) + (if (c = (6 : ℕ)) then (0 : ℕ) else (Numerics.fail (425 : ℕ)))) + (if (a = (6 : ℕ)) then (0 : ℕ) else (Numerics.fail (424 : ℕ))))) (((a = (6 : ℕ)) ∧ ((c = (6 : ℕ)) ∧ ((k = (0 : ℕ)) ∧ ((l = (0 : ℕ)) ∧ (v = (0 : ℕ)))))) ∧ ((Numerics.isDist i (0 : ℕ) w n (6 : ℕ) (6 : ℕ) (0 : ℕ) f g) ∧ ((Numerics.P i (0 : ℕ)) ≤ (Numerics.V i (0 : ℕ)))))).1 ((Near_dist_.e i w a c k n l f g v).symm.trans η))
  ⟨η.1, η.2.1, η.2.2⟩⟩
attribute [irreducible] Near_dist_
theorem isView_.e (i : ℕ) (pk : ℕ) (p : ℕ) (f : ℕ) : isView_ i pk p f = (((if (f ≠ (0 : ℕ)) then (0 : ℕ) else (Numerics.fail (297 : ℕ))) + (if (p ≠ (0 : ℕ)) then (0 : ℕ) else (Numerics.fail (279 : ℕ)))) + ((((if (f = (Numerics.FT (Numerics.pm i pk) (4 : ℕ))) then (0 : ℕ) else (Numerics.fail (296 : ℕ))) + (if (p = (Numerics.FT (Numerics.pm i pk) (3 : ℕ))) then (0 : ℕ) else (Numerics.fail (431 : ℕ)))) + (if ((Numerics.FT (Numerics.pm i pk) (0 : ℕ)) = (9 : ℕ)) then (0 : ℕ) else (Numerics.fail (430 : ℕ)))) + (if ((Numerics.pm i pk) < i) then (0 : ℕ) else (Numerics.fail (271 : ℕ))))) := by same
structure isView (i : ℕ) (pk : ℕ) (p : ℕ) (f : ℕ) : Prop where
  eq : (((Numerics.pm i pk) < i) ∧ (((Numerics.FT (Numerics.pm i pk) (0 : ℕ)) = (9 : ℕ)) ∧ ((p = (Numerics.FT (Numerics.pm i pk) (3 : ℕ))) ∧ (f = (Numerics.FT (Numerics.pm i pk) (4 : ℕ))))))
  p0 : (p ≠ (0 : ℕ))
  f0 : (f ≠ (0 : ℕ))
theorem isView.of {i : ℕ} {pk : ℕ} {p : ℕ} {f : ℕ} : Chk (isView_ i pk p f) (isView i pk p f) := ⟨fun η =>
  have η := (((Chk.and (Chk.and Chk.atom (Chk.and Chk.atom (Chk.and Chk.atom Chk.atom))) (Chk.and Chk.atom Chk.atom)) : Chk (((if (f ≠ (0 : ℕ)) then (0 : ℕ) else (Numerics.fail (297 : ℕ))) + (if (p ≠ (0 : ℕ)) then (0 : ℕ) else (Numerics.fail (279 : ℕ)))) + ((((if (f = (Numerics.FT (Numerics.pm i pk) (4 : ℕ))) then (0 : ℕ) else (Numerics.fail (296 : ℕ))) + (if (p = (Numerics.FT (Numerics.pm i pk) (3 : ℕ))) then (0 : ℕ) else (Numerics.fail (431 : ℕ)))) + (if ((Numerics.FT (Numerics.pm i pk) (0 : ℕ)) = (9 : ℕ)) then (0 : ℕ) else (Numerics.fail (430 : ℕ)))) + (if ((Numerics.pm i pk) < i) then (0 : ℕ) else (Numerics.fail (271 : ℕ))))) ((((Numerics.pm i pk) < i) ∧ (((Numerics.FT (Numerics.pm i pk) (0 : ℕ)) = (9 : ℕ)) ∧ ((p = (Numerics.FT (Numerics.pm i pk) (3 : ℕ))) ∧ (f = (Numerics.FT (Numerics.pm i pk) (4 : ℕ)))))) ∧ ((p ≠ (0 : ℕ)) ∧ (f ≠ (0 : ℕ))))).1 ((isView_.e i pk p f).symm.trans η))
  ⟨η.1, η.2.1, η.2.2⟩⟩
attribute [irreducible] isView_
theorem Turned_.e (o : ℕ) (e : ℕ) : Turned_ o e = (∑ a ∈ Finset.range (Nat.vI o), (∑ b ∈ Finset.range (Nat.vJ o), (∑ s ∈ Finset.range ((6 : ℕ) ^ (Numerics.cin o)), (if ((Numerics.opv o a s b (0 : ℕ)) = (Numerics.opv e b (0 : ℕ) a ((Numerics.cin o) * (Numerics.glN s)))) then (0 : ℕ) else (Numerics.fail (432 : ℕ)))))) := by same
structure Turned (o : ℕ) (e : ℕ) : Prop where
  eq : (∀ a : ℕ, a < (Nat.vI o) → (∀ b : ℕ, b < (Nat.vJ o) → (∀ s : ℕ, s < ((6 : ℕ) ^ (Numerics.cin o)) → ((Numerics.opv o a s b (0 : ℕ)) = (Numerics.opv e b (0 : ℕ) a ((Numerics.cin o) * (Numerics.glN s)))))))
theorem Turned.of {o : ℕ} {e : ℕ} : Chk (Turned_ o e) (Turned o e) := ⟨fun η =>
  have η := (((Chk.all fun _ => (Chk.all fun _ => (Chk.all fun _ => Chk.atom))) : Chk (∑ a ∈ Finset.range (Nat.vI o), (∑ b ∈ Finset.range (Nat.vJ o), (∑ s ∈ Finset.range ((6 : ℕ) ^ (Numerics.cin o)), (if ((Numerics.opv o a s b (0 : ℕ)) = (Numerics.opv e b (0 : ℕ) a ((Numerics.cin o) * (Numerics.glN s)))) then (0 : ℕ) else (Numerics.fail (432 : ℕ)))))) (∀ a : ℕ, a < (Nat.vI o) → (∀ b : ℕ, b < (Nat.vJ o) → (∀ s : ℕ, s < ((6 : ℕ) ^ (Numerics.cin o)) → ((Numerics.opv o a s b (0 : ℕ)) = (Numerics.opv e b (0 : ℕ) a ((Numerics.cin o) * (Numerics.glN s)))))))).1 ((Turned_.e o e).symm.trans η))
  ⟨η⟩⟩
attribute [irreducible] Turned_
theorem View_one_.e (i : ℕ) (p : ℕ) (f : ℕ) (o : ℕ) (e : ℕ) : View_one_ i p f o e = (((Numerics.Turned_ o e) + ((Numerics.Shape_ o (Nat.vJ e) (Numerics.cin o) (Nat.vI e) (0 : ℕ)) + (if (o ≠ (0 : ℕ)) then (0 : ℕ) else (Numerics.fail (435 : ℕ))))) + (((Numerics.Emits_ e (Numerics.cin o)) + (if (f = (Numerics.one e)) then (0 : ℕ) else (Numerics.fail (434 : ℕ)))) + ((if ((Numerics.one o) ≠ (0 : ℕ)) then (0 : ℕ) else (Numerics.fail (33 : ℕ))) + (if (p = (Numerics.one o)) then (0 : ℕ) else (Numerics.fail (433 : ℕ)))))) := by same
structure View_one (i : ℕ) (p : ℕ) (f : ℕ) (o : ℕ) (e : ℕ) : Prop where
  eq : (((p = (Numerics.one o)) ∧ ((Numerics.one o) ≠ (0 : ℕ))) ∧ ((f = (Numerics.one e)) ∧ (Numerics.Emits e (Numerics.cin o))))
  shape : ((o ≠ (0 : ℕ)) ∧ (Numerics.Shape o (Nat.vJ e) (Numerics.cin o) (Nat.vI e) (0 : ℕ)))
  turned : (Numerics.Turned o e)
theorem View_one.of {i : ℕ} {p : ℕ} {f : ℕ} {o : ℕ} {e : ℕ} : Chk (View_one_ i p f o e) (View_one i p f o e) := ⟨fun η =>
  have η := (((Chk.and (Chk.and (Chk.and Chk.atom Chk.atom) (Chk.and Chk.atom Emits.of)) (Chk.and (Chk.and Chk.atom Shape.of) Turned.of)) : Chk (((Numerics.Turned_ o e) + ((Numerics.Shape_ o (Nat.vJ e) (Numerics.cin o) (Nat.vI e) (0 : ℕ)) + (if (o ≠ (0 : ℕ)) then (0 : ℕ) else (Numerics.fail (435 : ℕ))))) + (((Numerics.Emits_ e (Numerics.cin o)) + (if (f = (Numerics.one e)) then (0 : ℕ) else (Numerics.fail (434 : ℕ)))) + ((if ((Numerics.one o) ≠ (0 : ℕ)) then (0 : ℕ) else (Numerics.fail (33 : ℕ))) + (if (p = (Numerics.one o)) then (0 : ℕ) else (Numerics.fail (433 : ℕ)))))) ((((p = (Numerics.one o)) ∧ ((Numerics.one o) ≠ (0 : ℕ))) ∧ ((f = (Numerics.one e)) ∧ (Numerics.Emits e (Numerics.cin o)))) ∧ (((o ≠ (0 : ℕ)) ∧ (Numerics.Shape o (Nat.vJ e) (Numerics.cin o) (Nat.vI e) (0 : ℕ))) ∧ (Numerics.Turned o e)))).1 ((View_one_.e i p f o e).symm.trans η))
  ⟨η.1, η.2.1, η.2.2⟩⟩
attribute [irreducible] View_one_
theorem View_cat_.e (i : ℕ) (p : ℕ) (f : ℕ) (a : ℕ) (b : ℕ) (c : ℕ) (d : ℕ) : View_cat_ i p f a b c d = ((((if ((Numerics.cat d c) ≠ (0 : ℕ)) then (0 : ℕ) else (Numerics.fail (439 : ℕ))) + (if (f = (Numerics.cat d c)) then (0 : ℕ) else (Numerics.fail (438 : ℕ)))) + ((if ((Numerics.cat a b) ≠ (0 : ℕ)) then (0 : ℕ) else (Numerics.fail (437 : ℕ))) + (if (p = (Numerics.cat a b)) then (0 : ℕ) else (Numerics.fail (436 : ℕ))))) + ((Numerics.isView_ i (1 : ℕ) b d) + (Numerics.isView_ i (0 : ℕ) a c))) := by same
structure View_cat (i : ℕ) (p : ℕ) (f : ℕ) (a : ℕ) (b : ℕ) (c : ℕ) (d : ℕ) : Prop where
  view : ((Numerics.isView i (0 : ℕ) a c) ∧ (Numerics.isView i (1 : ℕ) b d))
  eq : (((p = (Numerics.cat a b)) ∧ ((Numerics.cat a b) ≠ (0 : ℕ))) ∧ ((f = (Numerics.cat d c)) ∧ ((Numerics.cat d c) ≠ (0 : ℕ))))
theorem View_cat.of {i : ℕ} {p : ℕ} {f : ℕ} {a : ℕ} {b : ℕ} {c : ℕ} {d : ℕ} : Chk (View_cat_ i p f a b c d) (View_cat i p f a b c d) := ⟨fun η =>
  have η := (((Chk.and (Chk.and isView.of isView.of) (Chk.and (Chk.and Chk.atom Chk.atom) (Chk.and Chk.atom Chk.atom))) : Chk ((((if ((Numerics.cat d c) ≠ (0 : ℕ)) then (0 : ℕ) else (Numerics.fail (439 : ℕ))) + (if (f = (Numerics.cat d c)) then (0 : ℕ) else (Numerics.fail (438 : ℕ)))) + ((if ((Numerics.cat a b) ≠ (0 : ℕ)) then (0 : ℕ) else (Numerics.fail (437 : ℕ))) + (if (p = (Numerics.cat a b)) then (0 : ℕ) else (Numerics.fail (436 : ℕ))))) + ((Numerics.isView_ i (1 : ℕ) b d) + (Numerics.isView_ i (0 : ℕ) a c))) (((Numerics.isView i (0 : ℕ) a c) ∧ (Numerics.isView i (1 : ℕ) b d)) ∧ (((p = (Numerics.cat a b)) ∧ ((Numerics.cat a b) ≠ (0 : ℕ))) ∧ ((f = (Numerics.cat d c)) ∧ ((Numerics.cat d c) ≠ (0 : ℕ)))))).1 ((View_cat_.e i p f a b c d).symm.trans η))
  ⟨η.1, η.2⟩⟩
attribute [irreducible] View_cat_
theorem isSeal_.e (i : ℕ) (pk : ℕ) (e : ℕ) (y : ℕ) (n : ℕ) : isSeal_ i pk e y n = (((if (y ≠ (0 : ℕ)) then (0 : ℕ) else (Numerics.fail (445 : ℕ))) + (if (e ≠ (0 : ℕ)) then (0 : ℕ) else (Numerics.fail (444 : ℕ)))) + (((((if (n = (Numerics.FT (Numerics.pm i pk) (5 : ℕ))) then (0 : ℕ) else (Numerics.fail (443 : ℕ))) + (if (y = (Numerics.FT (Numerics.pm i pk) (4 : ℕ))) then (0 : ℕ) else (Numerics.fail (442 : ℕ)))) + (if (e = (Numerics.FT (Numerics.pm i pk) (3 : ℕ))) then (0 : ℕ) else (Numerics.fail (441 : ℕ)))) + (if ((Numerics.FT (Numerics.pm i pk) (0 : ℕ)) = (10 : ℕ)) then (0 : ℕ) else (Numerics.fail (440 : ℕ)))) + (if ((Numerics.pm i pk) < i) then (0 : ℕ) else (Numerics.fail (271 : ℕ))))) := by same
structure isSeal (i : ℕ) (pk : ℕ) (e : ℕ) (y : ℕ) (n : ℕ) : Prop where
  eq : (((Numerics.pm i pk) < i) ∧ (((Numerics.FT (Numerics.pm i pk) (0 : ℕ)) = (10 : ℕ)) ∧ ((e = (Numerics.FT (Numerics.pm i pk) (3 : ℕ))) ∧ ((y = (Numerics.FT (Numerics.pm i pk) (4 : ℕ))) ∧ (n = (Numerics.FT (Numerics.pm i pk) (5 : ℕ)))))))
  e0 : (e ≠ (0 : ℕ))
  y0 : (y ≠ (0 : ℕ))
theorem isSeal.of {i : ℕ} {pk : ℕ} {e : ℕ} {y : ℕ} {n : ℕ} : Chk (isSeal_ i pk e y n) (isSeal i pk e y n) := ⟨fun η =>
  have η := (((Chk.and (Chk.and Chk.atom (Chk.and Chk.atom (Chk.and Chk.atom (Chk.and Chk.atom Chk.atom)))) (Chk.and Chk.atom Chk.atom)) : Chk (((if (y ≠ (0 : ℕ)) then (0 : ℕ) else (Numerics.fail (445 : ℕ))) + (if (e ≠ (0 : ℕ)) then (0 : ℕ) else (Numerics.fail (444 : ℕ)))) + (((((if (n = (Numerics.FT (Numerics.pm i pk) (5 : ℕ))) then (0 : ℕ) else (Numerics.fail (443 : ℕ))) + (if (y = (Numerics.FT (Numerics.pm i pk) (4 : ℕ))) then (0 : ℕ) else (Numerics.fail (442 : ℕ)))) + (if (e = (Numerics.FT (Numerics.pm i pk) (3 : ℕ))) then (0 : ℕ) else (Numerics.fail (441 : ℕ)))) + (if ((Numerics.FT (Numerics.pm i pk) (0 : ℕ)) = (10 : ℕ)) then (0 : ℕ) else (Numerics.fail (440 : ℕ)))) + (if ((Numerics.pm i pk) < i) then (0 : ℕ) else (Numerics.fail (271 : ℕ))))) ((((Numerics.pm i pk) < i) ∧ (((Numerics.FT (Numerics.pm i pk) (0 : ℕ)) = (10 : ℕ)) ∧ ((e = (Numerics.FT (Numerics.pm i pk) (3 : ℕ))) ∧ ((y = (Numerics.FT (Numerics.pm i pk) (4 : ℕ))) ∧ (n = (Numerics.FT (Numerics.pm i pk) (5 : ℕ))))))) ∧ ((e ≠ (0 : ℕ)) ∧ (y ≠ (0 : ℕ))))).1 ((isSeal_.e i pk e y n).symm.trans η))
  ⟨η.1, η.2.1, η.2.2⟩⟩
attribute [irreducible] isSeal_
theorem Gates_.e (o : ℕ) (e : ℕ) (a : ℕ) (u : ℕ) (b : ℕ) (c : ℕ) (d : ℕ) : Gates_ o e a u b c d = (((∑ i ∈ Finset.range a, (∑ s ∈ Finset.range u, (∑ j ∈ Finset.range b, ((if ((Numerics.opv o i (0 : ℕ) j s) = (Numerics.delta ((i * c) + s) (j + (d * i)))) then (0 : ℕ) else (Numerics.fail (458 : ℕ))) + (if ((Numerics.opv e i s j (0 : ℕ)) = (Numerics.opv o i (0 : ℕ) j s)) then (0 : ℕ) else (Numerics.fail (457 : ℕ))))))) + ((((((if ((Nat.vJ e) = b) then (0 : ℕ) else (Numerics.fail (456 : ℕ))) + (if ((Nat.vS e) = u) then (0 : ℕ) else (Numerics.fail (455 : ℕ)))) + (if ((Nat.vI e) = a) then (0 : ℕ) else (Numerics.fail (454 : ℕ)))) + (if ((Nat.vJ o) = b) then (0 : ℕ) else (Numerics.fail (453 : ℕ)))) + (if ((Nat.vU o) = u) then (0 : ℕ) else (Numerics.fail (452 : ℕ)))) + (if ((Nat.vI o) = a) then (0 : ℕ) else (Numerics.fail (451 : ℕ))))) + ((((((if ((Nat.okind e) = (0 : ℕ)) then (0 : ℕ) else (Numerics.fail (450 : ℕ))) + (if ((Nat.okind o) = (0 : ℕ)) then (0 : ℕ) else (Numerics.fail (449 : ℕ)))) + (if ((Nat.emits e) = (0 : ℕ)) then (0 : ℕ) else (Numerics.fail (448 : ℕ)))) + (if ((Nat.eats e) = (1 : ℕ)) then (0 : ℕ) else (Numerics.fail (447 : ℕ)))) + (if (e ≠ (0 : ℕ)) then (0 : ℕ) else (Numerics.fail (446 : ℕ)))) + (Numerics.Emits_ o (1 : ℕ)))) := by same
structure Gates (o : ℕ) (e : ℕ) (a : ℕ) (u : ℕ) (b : ℕ) (c : ℕ) (d : ℕ) : Prop where
  kind : ((Numerics.Emits o (1 : ℕ)) ∧ ((e ≠ (0 : ℕ)) ∧ (((Nat.eats e) = (1 : ℕ)) ∧ (((Nat.emits e) = (0 : ℕ)) ∧ (((Nat.okind o) = (0 : ℕ)) ∧ ((Nat.okind e) = (0 : ℕ)))))))
  dims : (((Nat.vI o) = a) ∧ (((Nat.vU o) = u) ∧ (((Nat.vJ o) = b) ∧ (((Nat.vI e) = a) ∧ (((Nat.vS e) = u) ∧ ((Nat.vJ e) = b))))))
  eq : (∀ i : ℕ, i < a → (∀ s : ℕ, s < u → (∀ j : ℕ, j < b → (((Numerics.opv e i s j (0 : ℕ)) = (Numerics.opv o i (0 : ℕ) j s)) ∧ ((Numerics.opv o i (0 : ℕ) j s) = (Numerics.delta ((i * c) + s) (j + (d * i))))))))
theorem Gates.of {o : ℕ} {e : ℕ} {a : ℕ} {u : ℕ} {b : ℕ} {c : ℕ} {d : ℕ} : Chk (Gates_ o e a u b c d) (Gates o e a u b c d) := …  -- left out, as it's much like another proof
attribute [irreducible] Gates_
theorem Seal_gates_.e (i : ℕ) (e : ℕ) (y : ℕ) (n : ℕ) (u : ℕ) (a : ℕ) (b : ℕ) (c : ℕ) (p : ℕ) (q : ℕ) (r : ℕ) : Seal_gates_ i e y n u a b c p q r = (((if (y = (Numerics.wrap (Numerics.one p) (Numerics.one q) (Numerics.one r))) then (0 : ℕ) else (Numerics.fail (461 : ℕ))) + (if (e = (Numerics.wrap (Numerics.one a) (Numerics.one b) (Numerics.one c))) then (0 : ℕ) else (Numerics.fail (460 : ℕ)))) + ((((if (n ≤ (u * u)) then (0 : ℕ) else (Numerics.fail (459 : ℕ))) + (Numerics.Gates_ c r u u n u (0 : ℕ))) + (Numerics.Gates_ b q (1 : ℕ) u u u (0 : ℕ))) + (Numerics.Gates_ a p n n (1 : ℕ) (0 : ℕ) (1 : ℕ)))) := by same
structure Seal_gates (i : ℕ) (e : ℕ) (y : ℕ) (n : ℕ) (u : ℕ) (a : ℕ) (b : ℕ) (c : ℕ) (p : ℕ) (q : ℕ) (r : ℕ) : Prop where
  gates : ((Numerics.Gates a p n n (1 : ℕ) (0 : ℕ) (1 : ℕ)) ∧ ((Numerics.Gates b q (1 : ℕ) u u u (0 : ℕ)) ∧ ((Numerics.Gates c r u u n u (0 : ℕ)) ∧ (n ≤ (u * u)))))
  eq : ((e = (Numerics.wrap (Numerics.one a) (Numerics.one b) (Numerics.one c))) ∧ (y = (Numerics.wrap (Numerics.one p) (Numerics.one q) (Numerics.one r))))
theorem Seal_gates.of {i : ℕ} {e : ℕ} {y : ℕ} {n : ℕ} {u : ℕ} {a : ℕ} {b : ℕ} {c : ℕ} {p : ℕ} {q : ℕ} {r : ℕ} : Chk (Seal_gates_ i e y n u a b c p q r) (Seal_gates i e y n u a b c p q r) := ⟨fun η =>
  have η := (((Chk.and (Chk.and Gates.of (Chk.and Gates.of (Chk.and Gates.of Chk.atom))) (Chk.and Chk.atom Chk.atom)) : Chk (((if (y = (Numerics.wrap (Numerics.one p) (Numerics.one q) (Numerics.one r))) then (0 : ℕ) else (Numerics.fail (461 : ℕ))) + (if (e = (Numerics.wrap (Numerics.one a) (Numerics.one b) (Numerics.one c))) then (0 : ℕ) else (Numerics.fail (460 : ℕ)))) + ((((if (n ≤ (u * u)) then (0 : ℕ) else (Numerics.fail (459 : ℕ))) + (Numerics.Gates_ c r u u n u (0 : ℕ))) + (Numerics.Gates_ b q (1 : ℕ) u u u (0 : ℕ))) + (Numerics.Gates_ a p n n (1 : ℕ) (0 : ℕ) (1 : ℕ)))) (((Numerics.Gates a p n n (1 : ℕ) (0 : ℕ) (1 : ℕ)) ∧ ((Numerics.Gates b q (1 : ℕ) u u u (0 : ℕ)) ∧ ((Numerics.Gates c r u u n u (0 : ℕ)) ∧ (n ≤ (u * u))))) ∧ ((e = (Numerics.wrap (Numerics.one a) (Numerics.one b) (Numerics.one c))) ∧ (y = (Numerics.wrap (Numerics.one p) (Numerics.one q) (Numerics.one r)))))).1 ((Seal_gates_.e i e y n u a b c p q r).symm.trans η))
  ⟨η.1, η.2⟩⟩
attribute [irreducible] Seal_gates_
theorem Counts_.e (z : ℕ) (q : ℕ) (e : ℕ) (s : ℕ) : Counts_ z q e s = ((((∑ k ∈ Finset.range ((1 : ℕ) + ((3 : ℕ) * z)), (∑ c ∈ Finset.range (4 : ℕ), ((if ((Numerics.opv s (0 : ℕ) (0 : ℕ) (0 : ℕ) c) = (0.5 : ℝ)) then (0 : ℕ) else (Numerics.fail (468 : ℕ))) + (if ((Numerics.opv e k (0 : ℕ) (0 : ℕ) c) = (if (z = (0 : ℕ)) then (0.5 : ℝ) else ((2 : ℝ) * (Numerics.delta k c)))) then (0 : ℕ) else (Numerics.fail (467 : ℕ)))))) + (∑ k ∈ Finset.range ((1 : ℕ) + ((3 : ℕ) * z)), (∑ c ∈ Finset.range (4 : ℕ), (∑ t ∈ Finset.range (6 : ℕ), (if ((Numerics.opv q k t c t) = (Numerics.delta c ((k + (z * (Numerics.chN t))) % (4 : ℕ)))) then (0 : ℕ) else (Numerics.fail (466 : ℕ))))))) + (if (q = (0 : ℕ)) then (0 : ℕ) else ((((if ((Nat.vJ q) ≤ (4 : ℕ)) then (0 : ℕ) else (Numerics.fail (465 : ℕ))) + (if ((Nat.emits q) = (1 : ℕ)) then (0 : ℕ) else (Numerics.fail (464 : ℕ)))) + (if ((Nat.eats q) = (1 : ℕ)) then (0 : ℕ) else (Numerics.fail (463 : ℕ)))) + (if ((Nat.okind q) = (1 : ℕ)) then (0 : ℕ) else (Numerics.fail (462 : ℕ)))))) + ((Numerics.Emits_ s (1 : ℕ)) + (Numerics.Emits_ e (1 : ℕ)))) := by same
structure Counts (z : ℕ) (q : ℕ) (e : ℕ) (s : ℕ) : Prop where
  emits : ((Numerics.Emits e (1 : ℕ)) ∧ (Numerics.Emits s (1 : ℕ)))
  diag : ((q = (0 : ℕ)) ∨ (((Nat.okind q) = (1 : ℕ)) ∧ (((Nat.eats q) = (1 : ℕ)) ∧ (((Nat.emits q) = (1 : ℕ)) ∧ ((Nat.vJ q) ≤ (4 : ℕ))))))
  step : (∀ k : ℕ, k < ((1 : ℕ) + ((3 : ℕ) * z)) → (∀ c : ℕ, c < (4 : ℕ) → (∀ t : ℕ, t < (6 : ℕ) → ((Numerics.opv q k t c t) = (Numerics.delta c ((k + (z * (Numerics.chN t))) % (4 : ℕ)))))))
  last : (∀ k : ℕ, k < ((1 : ℕ) + ((3 : ℕ) * z)) → (∀ c : ℕ, c < (4 : ℕ) → (((Numerics.opv e k (0 : ℕ) (0 : ℕ) c) = (if (z = (0 : ℕ)) then (0.5 : ℝ) else ((2 : ℝ) * (Numerics.delta k c)))) ∧ ((Numerics.opv s (0 : ℕ) (0 : ℕ) (0 : ℕ) c) = (0.5 : ℝ)))))
theorem Counts.of {z : ℕ} {q : ℕ} {e : ℕ} {s : ℕ} : Chk (Counts_ z q e s) (Counts z q e s) := ⟨fun η =>
  have η := (((Chk.and (Chk.and Emits.of Emits.of) (Chk.and (Chk.or (Chk.and Chk.atom (Chk.and Chk.atom (Chk.and Chk.atom Chk.atom)))) (Chk.and (Chk.all fun _ => (Chk.all fun _ => (Chk.all fun _ => Chk.atom))) (Chk.all fun _ => (Chk.all fun _ => (Chk.and Chk.atom Chk.atom)))))) : Chk ((((∑ k ∈ Finset.range ((1 : ℕ) + ((3 : ℕ) * z)), (∑ c ∈ Finset.range (4 : ℕ), ((if ((Numerics.opv s (0 : ℕ) (0 : ℕ) (0 : ℕ) c) = (0.5 : ℝ)) then (0 : ℕ) else (Numerics.fail (468 : ℕ))) + (if ((Numerics.opv e k (0 : ℕ) (0 : ℕ) c) = (if (z = (0 : ℕ)) then (0.5 : ℝ) else ((2 : ℝ) * (Numerics.delta k c)))) then (0 : ℕ) else (Numerics.fail (467 : ℕ)))))) + (∑ k ∈ Finset.range ((1 : ℕ) + ((3 : ℕ) * z)), (∑ c ∈ Finset.range (4 : ℕ), (∑ t ∈ Finset.range (6 : ℕ), (if ((Numerics.opv q k t c t) = (Numerics.delta c ((k + (z * (Numerics.chN t))) % (4 : ℕ)))) then (0 : ℕ) else (Numerics.fail (466 : ℕ))))))) + (if (q = (0 : ℕ)) then (0 : ℕ) else ((((if ((Nat.vJ q) ≤ (4 : ℕ)) then (0 : ℕ) else (Numerics.fail (465 : ℕ))) + (if ((Nat.emits q) = (1 : ℕ)) then (0 : ℕ) else (Numerics.fail (464 : ℕ)))) + (if ((Nat.eats q) = (1 : ℕ)) then (0 : ℕ) else (Numerics.fail (463 : ℕ)))) + (if ((Nat.okind q) = (1 : ℕ)) then (0 : ℕ) else (Numerics.fail (462 : ℕ)))))) + ((Numerics.Emits_ s (1 : ℕ)) + (Numerics.Emits_ e (1 : ℕ)))) (((Numerics.Emits e (1 : ℕ)) ∧ (Numerics.Emits s (1 : ℕ))) ∧ (((q = (0 : ℕ)) ∨ (((Nat.okind q) = (1 : ℕ)) ∧ (((Nat.eats q) = (1 : ℕ)) ∧ (((Nat.emits q) = (1 : ℕ)) ∧ ((Nat.vJ q) ≤ (4 : ℕ)))))) ∧ ((∀ k : ℕ, k < ((1 : ℕ) + ((3 : ℕ) * z)) → (∀ c : ℕ, c < (4 : ℕ) → (∀ t : ℕ, t < (6 : ℕ) → ((Numerics.opv q k t c t) = (Numerics.delta c ((k + (z * (Numerics.chN t))) % (4 : ℕ))))))) ∧ (∀ k : ℕ, k < ((1 : ℕ) + ((3 : ℕ) * z)) → (∀ c : ℕ, c < (4 : ℕ) → (((Numerics.opv e k (0 : ℕ) (0 : ℕ) c) = (if (z = (0 : ℕ)) then (0.5 : ℝ) else ((2 : ℝ) * (Numerics.delta k c)))) ∧ ((Numerics.opv s (0 : ℕ) (0 : ℕ) (0 : ℕ) c) = (0.5 : ℝ))))))))).1 ((Counts_.e z q e s).symm.trans η))
  ⟨η.1, η.2.1, η.2.2.1, η.2.2.2⟩⟩
attribute [irreducible] Counts_
theorem Dist_near_.e (i : ℕ) (w : ℕ) (h : ℕ) (a : ℕ) (b : ℕ) (t : ℕ) (f : ℕ) (g : ℕ) (v : ℕ) : Dist_near_ i w h a b t f g v = (((if ((Numerics.P i (0 : ℕ)) ≤ (Numerics.V i (0 : ℕ))) then (0 : ℕ) else (Numerics.fail (429 : ℕ))) + ((if (g = (0 : ℕ)) then (0 : ℕ) else (if ((Numerics.nout g) = (((2 : ℕ) * t) + h)) then (0 : ℕ) else (Numerics.fail (470 : ℕ)))) + (if ((Numerics.nout f) = (((2 : ℕ) * t) + h)) then (0 : ℕ) else (Numerics.fail (469 : ℕ))))) + (Numerics.isNear_ i (0 : ℕ) w a b t h t f g v)) := by same
structure Dist_near (i : ℕ) (w : ℕ) (h : ℕ) (a : ℕ) (b : ℕ) (t : ℕ) (f : ℕ) (g : ℕ) (v : ℕ) : Prop where
  near : (Numerics.isNear i (0 : ℕ) w a b t h t f g v)
  len : (((Numerics.nout f) = (((2 : ℕ) * t) + h)) ∧ ((g = (0 : ℕ)) ∨ ((Numerics.nout g) = (((2 : ℕ) * t) + h))))
  le : ((Numerics.P i (0 : ℕ)) ≤ (Numerics.V i (0 : ℕ)))
theorem Dist_near.of {i : ℕ} {w : ℕ} {h : ℕ} {a : ℕ} {b : ℕ} {t : ℕ} {f : ℕ} {g : ℕ} {v : ℕ} : Chk (Dist_near_ i w h a b t f g v) (Dist_near i w h a b t f g v) := ⟨fun η =>
  have η := (((Chk.and isNear.of (Chk.and (Chk.and Chk.atom (Chk.or Chk.atom)) Chk.atom)) : Chk (((if ((Numerics.P i (0 : ℕ)) ≤ (Numerics.V i (0 : ℕ))) then (0 : ℕ) else (Numerics.fail (429 : ℕ))) + ((if (g = (0 : ℕ)) then (0 : ℕ) else (if ((Numerics.nout g) = (((2 : ℕ) * t) + h)) then (0 : ℕ) else (Numerics.fail (470 : ℕ)))) + (if ((Numerics.nout f) = (((2 : ℕ) * t) + h)) then (0 : ℕ) else (Numerics.fail (469 : ℕ))))) + (Numerics.isNear_ i (0 : ℕ) w a b t h t f g v)) ((Numerics.isNear i (0 : ℕ) w a b t h t f g v) ∧ ((((Numerics.nout f) = (((2 : ℕ) * t) + h)) ∧ ((g = (0 : ℕ)) ∨ ((Numerics.nout g) = (((2 : ℕ) * t) + h)))) ∧ ((Numerics.P i (0 : ℕ)) ≤ (Numerics.V i (0 : ℕ)))))).1 ((Dist_near_.e i w h a b t f g v).symm.trans η))
  ⟨η.1, η.2.1, η.2.2⟩⟩
attribute [irreducible] Dist_near_
theorem Dist_col_.e (i : ℕ) (w : ℕ) (h : ℕ) (a : ℕ) (b : ℕ) (t : ℕ) (f : ℕ) (g : ℕ) (k : ℕ) : Dist_col_ i w h a b t f g k = (((if ((Numerics.P i (0 : ℕ)) ≤ (Numerics.V i (0 : ℕ))) then (0 : ℕ) else (Numerics.fail (429 : ℕ))) + ((if (k < t) then (0 : ℕ) else (Numerics.fail (472 : ℕ))) + (if ((Numerics.nout f) = (((2 : ℕ) * k) + h)) then (0 : ℕ) else (Numerics.fail (471 : ℕ))))) + (Numerics.isDist_ i (0 : ℕ) w h a b t (Numerics.along f k (2 : ℕ) h (3 : ℕ) k) g)) := by same
structure Dist_col (i : ℕ) (w : ℕ) (h : ℕ) (a : ℕ) (b : ℕ) (t : ℕ) (f : ℕ) (g : ℕ) (k : ℕ) : Prop where
  dist : (Numerics.isDist i (0 : ℕ) w h a b t (Numerics.along f k (2 : ℕ) h (3 : ℕ) k) g)
  len : (((Numerics.nout f) = (((2 : ℕ) * k) + h)) ∧ (k < t))
  le : ((Numerics.P i (0 : ℕ)) ≤ (Numerics.V i (0 : ℕ)))
theorem Dist_col.of {i : ℕ} {w : ℕ} {h : ℕ} {a : ℕ} {b : ℕ} {t : ℕ} {f : ℕ} {g : ℕ} {k : ℕ} : Chk (Dist_col_ i w h a b t f g k) (Dist_col i w h a b t f g k) := ⟨fun η =>
  have η := (((Chk.and isDist.of (Chk.and (Chk.and Chk.atom Chk.atom) Chk.atom)) : Chk (((if ((Numerics.P i (0 : ℕ)) ≤ (Numerics.V i (0 : ℕ))) then (0 : ℕ) else (Numerics.fail (429 : ℕ))) + ((if (k < t) then (0 : ℕ) else (Numerics.fail (472 : ℕ))) + (if ((Numerics.nout f) = (((2 : ℕ) * k) + h)) then (0 : ℕ) else (Numerics.fail (471 : ℕ))))) + (Numerics.isDist_ i (0 : ℕ) w h a b t (Numerics.along f k (2 : ℕ) h (3 : ℕ) k) g)) ((Numerics.isDist i (0 : ℕ) w h a b t (Numerics.along f k (2 : ℕ) h (3 : ℕ) k) g) ∧ ((((Numerics.nout f) = (((2 : ℕ) * k) + h)) ∧ (k < t)) ∧ ((Numerics.P i (0 : ℕ)) ≤ (Numerics.V i (0 : ℕ)))))).1 ((Dist_col_.e i w h a b t f g k).symm.trans η))
  ⟨η.1, η.2.1, η.2.2⟩⟩
attribute [irreducible] Dist_col_
theorem Dist_symm_.e (i : ℕ) (w : ℕ) (h : ℕ) (a : ℕ) (b : ℕ) (t : ℕ) (f : ℕ) (g : ℕ) : Dist_symm_ i w h a b t f g = ((if ((Numerics.P i (0 : ℕ)) ≤ (Numerics.V i (0 : ℕ))) then (0 : ℕ) else (Numerics.fail (429 : ℕ))) + (Numerics.isDist_ i (0 : ℕ) w h a b t g f)) := by same
structure Dist_symm (i : ℕ) (w : ℕ) (h : ℕ) (a : ℕ) (b : ℕ) (t : ℕ) (f : ℕ) (g : ℕ) : Prop where
  dist : (Numerics.isDist i (0 : ℕ) w h a b t g f)
  le : ((Numerics.P i (0 : ℕ)) ≤ (Numerics.V i (0 : ℕ)))
theorem Dist_symm.of {i : ℕ} {w : ℕ} {h : ℕ} {a : ℕ} {b : ℕ} {t : ℕ} {f : ℕ} {g : ℕ} : Chk (Dist_symm_ i w h a b t f g) (Dist_symm i w h a b t f g) := ⟨fun η =>
  have η := (((Chk.and isDist.of Chk.atom) : Chk ((if ((Numerics.P i (0 : ℕ)) ≤ (Numerics.V i (0 : ℕ))) then (0 : ℕ) else (Numerics.fail (429 : ℕ))) + (Numerics.isDist_ i (0 : ℕ) w h a b t g f)) ((Numerics.isDist i (0 : ℕ) w h a b t g f) ∧ ((Numerics.P i (0 : ℕ)) ≤ (Numerics.V i (0 : ℕ))))).1 ((Dist_symm_.e i w h a b t f g).symm.trans η))
  ⟨η.1, η.2⟩⟩
attribute [irreducible] Dist_symm_
theorem Dist_tri_.e (i : ℕ) (w : ℕ) (h : ℕ) (a : ℕ) (b : ℕ) (t : ℕ) (f : ℕ) (g : ℕ) (e : ℕ) : Dist_tri_ i w h a b t f g e = ((if (((Numerics.P i (0 : ℕ)) + (Numerics.P i (1 : ℕ))) ≤ (Numerics.V i (0 : ℕ))) then (0 : ℕ) else (Numerics.fail (473 : ℕ))) + ((Numerics.isDist_ i (1 : ℕ) w h a b t e g) + (Numerics.isDist_ i (0 : ℕ) w h a b t f e))) := by same
structure Dist_tri (i : ℕ) (w : ℕ) (h : ℕ) (a : ℕ) (b : ℕ) (t : ℕ) (f : ℕ) (g : ℕ) (e : ℕ) : Prop where
  dist : ((Numerics.isDist i (0 : ℕ) w h a b t f e) ∧ (Numerics.isDist i (1 : ℕ) w h a b t e g))
  le : (((Numerics.P i (0 : ℕ)) + (Numerics.P i (1 : ℕ))) ≤ (Numerics.V i (0 : ℕ)))
theorem Dist_tri.of {i : ℕ} {w : ℕ} {h : ℕ} {a : ℕ} {b : ℕ} {t : ℕ} {f : ℕ} {g : ℕ} {e : ℕ} : Chk (Dist_tri_ i w h a b t f g e) (Dist_tri i w h a b t f g e) := ⟨fun η =>
  have η := (((Chk.and (Chk.and isDist.of isDist.of) Chk.atom) : Chk ((if (((Numerics.P i (0 : ℕ)) + (Numerics.P i (1 : ℕ))) ≤ (Numerics.V i (0 : ℕ))) then (0 : ℕ) else (Numerics.fail (473 : ℕ))) + ((Numerics.isDist_ i (1 : ℕ) w h a b t e g) + (Numerics.isDist_ i (0 : ℕ) w h a b t f e))) (((Numerics.isDist i (0 : ℕ) w h a b t f e) ∧ (Numerics.isDist i (1 : ℕ) w h a b t e g)) ∧ (((Numerics.P i (0 : ℕ)) + (Numerics.P i (1 : ℕ))) ≤ (Numerics.V i (0 : ℕ))))).1 ((Dist_tri_.e i w h a b t f g e).symm.trans η))
  ⟨η.1, η.2⟩⟩
attribute [irreducible] Dist_tri_
theorem Joins_.e (i : ℕ) (w : ℕ) (h : ℕ) (a : ℕ) (k : ℕ) (f : ℕ) (g : ℕ) : Joins_ i w h a k f g = (((if ((Numerics.nout g) ≤ (((2 : ℕ) * k) + h)) then (0 : ℕ) else (Numerics.fail (475 : ℕ))) + (if ((Numerics.nout f) ≤ (((2 : ℕ) * k) + h)) then (0 : ℕ) else (Numerics.fail (474 : ℕ)))) + (Numerics.isDist_ i (0 : ℕ) w h a (7 : ℕ) k f g)) := by same
structure Joins (i : ℕ) (w : ℕ) (h : ℕ) (a : ℕ) (k : ℕ) (f : ℕ) (g : ℕ) : Prop where
  dist : (Numerics.isDist i (0 : ℕ) w h a (7 : ℕ) k f g)
  len : (((Numerics.nout f) ≤ (((2 : ℕ) * k) + h)) ∧ ((Numerics.nout g) ≤ (((2 : ℕ) * k) + h)))
theorem Joins.of {i : ℕ} {w : ℕ} {h : ℕ} {a : ℕ} {k : ℕ} {f : ℕ} {g : ℕ} : Chk (Joins_ i w h a k f g) (Joins i w h a k f g) := ⟨fun η =>
  have η := (((Chk.and isDist.of (Chk.and Chk.atom Chk.atom)) : Chk (((if ((Numerics.nout g) ≤ (((2 : ℕ) * k) + h)) then (0 : ℕ) else (Numerics.fail (475 : ℕ))) + (if ((Numerics.nout f) ≤ (((2 : ℕ) * k) + h)) then (0 : ℕ) else (Numerics.fail (474 : ℕ)))) + (Numerics.isDist_ i (0 : ℕ) w h a (7 : ℕ) k f g)) ((Numerics.isDist i (0 : ℕ) w h a (7 : ℕ) k f g) ∧ (((Numerics.nout f) ≤ (((2 : ℕ) * k) + h)) ∧ ((Numerics.nout g) ≤ (((2 : ℕ) * k) + h))))).1 ((Joins_.e i w h a k f g).symm.trans η))
  ⟨η.1, η.2⟩⟩
attribute [irreducible] Joins_
theorem isPow_.e (i : ℕ) (pk : ℕ) (w : ℕ) (h : ℕ) (a : ℕ) (t : ℕ) : isPow_ i pk w h a t = ((((((if (t = (Numerics.FT (Numerics.pm i pk) (6 : ℕ))) then (0 : ℕ) else (Numerics.fail (477 : ℕ))) + (if (a = (Numerics.FT (Numerics.pm i pk) (5 : ℕ))) then (0 : ℕ) else (Numerics.fail (275 : ℕ)))) + (if (h = (Numerics.FT (Numerics.pm i pk) (4 : ℕ))) then (0 : ℕ) else (Numerics.fail (282 : ℕ)))) + (if (w = (Numerics.FT (Numerics.pm i pk) (3 : ℕ))) then (0 : ℕ) else (Numerics.fail (273 : ℕ)))) + (if ((Numerics.FT (Numerics.pm i pk) (0 : ℕ)) = (12 : ℕ)) then (0 : ℕ) else (Numerics.fail (476 : ℕ)))) + (if ((Numerics.pm i pk) < i) then (0 : ℕ) else (Numerics.fail (271 : ℕ)))) := by same
structure isPow (i : ℕ) (pk : ℕ) (w : ℕ) (h : ℕ) (a : ℕ) (t : ℕ) : Prop where
  eq : (((Numerics.pm i pk) < i) ∧ (((Numerics.FT (Numerics.pm i pk) (0 : ℕ)) = (12 : ℕ)) ∧ ((w = (Numerics.FT (Numerics.pm i pk) (3 : ℕ))) ∧ ((h = (Numerics.FT (Numerics.pm i pk) (4 : ℕ))) ∧ ((a = (Numerics.FT (Numerics.pm i pk) (5 : ℕ))) ∧ (t = (Numerics.FT (Numerics.pm i pk) (6 : ℕ))))))))
theorem isPow.of {i : ℕ} {pk : ℕ} {w : ℕ} {h : ℕ} {a : ℕ} {t : ℕ} : Chk (isPow_ i pk w h a t) (isPow i pk w h a t) := ⟨fun η =>
  have η := (((Chk.and Chk.atom (Chk.and Chk.atom (Chk.and Chk.atom (Chk.and Chk.atom (Chk.and Chk.atom Chk.atom))))) : Chk ((((((if (t = (Numerics.FT (Numerics.pm i pk) (6 : ℕ))) then (0 : ℕ) else (Numerics.fail (477 : ℕ))) + (if (a = (Numerics.FT (Numerics.pm i pk) (5 : ℕ))) then (0 : ℕ) else (Numerics.fail (275 : ℕ)))) + (if (h = (Numerics.FT (Numerics.pm i pk) (4 : ℕ))) then (0 : ℕ) else (Numerics.fail (282 : ℕ)))) + (if (w = (Numerics.FT (Numerics.pm i pk) (3 : ℕ))) then (0 : ℕ) else (Numerics.fail (273 : ℕ)))) + (if ((Numerics.FT (Numerics.pm i pk) (0 : ℕ)) = (12 : ℕ)) then (0 : ℕ) else (Numerics.fail (476 : ℕ)))) + (if ((Numerics.pm i pk) < i) then (0 : ℕ) else (Numerics.fail (271 : ℕ)))) (((Numerics.pm i pk) < i) ∧ (((Numerics.FT (Numerics.pm i pk) (0 : ℕ)) = (12 : ℕ)) ∧ ((w = (Numerics.FT (Numerics.pm i pk) (3 : ℕ))) ∧ ((h = (Numerics.FT (Numerics.pm i pk) (4 : ℕ))) ∧ ((a = (Numerics.FT (Numerics.pm i pk) (5 : ℕ))) ∧ (t = (Numerics.FT (Numerics.pm i pk) (6 : ℕ))))))))).1 ((isPow_.e i pk w h a t).symm.trans η))
  ⟨η⟩⟩
attribute [irreducible] isPow_
theorem Dist_ext_.e (i : ℕ) (w : ℕ) (h : ℕ) (a : ℕ) (b : ℕ) (t : ℕ) (f : ℕ) (g : ℕ) (k : ℕ) (s : ℕ) : Dist_ext_ i w h a b t f g k s = ((if (((Numerics.P i (1 : ℕ)) * (Numerics.P i (0 : ℕ))) ≤ (Numerics.V i (0 : ℕ))) then (0 : ℕ) else (Numerics.fail (479 : ℕ))) + (((if (t = (k + s)) then (0 : ℕ) else (Numerics.fail (478 : ℕ))) + (Numerics.isPow_ i (1 : ℕ) w h b s)) + (Numerics.Joins_ i w h a k f g))) := by same
structure Dist_ext (i : ℕ) (w : ℕ) (h : ℕ) (a : ℕ) (b : ℕ) (t : ℕ) (f : ℕ) (g : ℕ) (k : ℕ) (s : ℕ) : Prop where
  ok : ((Numerics.Joins i w h a k f g) ∧ ((Numerics.isPow i (1 : ℕ) w h b s) ∧ (t = (k + s))))
  le : (((Numerics.P i (1 : ℕ)) * (Numerics.P i (0 : ℕ))) ≤ (Numerics.V i (0 : ℕ)))
theorem Dist_ext.of {i : ℕ} {w : ℕ} {h : ℕ} {a : ℕ} {b : ℕ} {t : ℕ} {f : ℕ} {g : ℕ} {k : ℕ} {s : ℕ} : Chk (Dist_ext_ i w h a b t f g k s) (Dist_ext i w h a b t f g k s) := ⟨fun η =>
  have η := (((Chk.and (Chk.and Joins.of (Chk.and isPow.of Chk.atom)) Chk.atom) : Chk ((if (((Numerics.P i (1 : ℕ)) * (Numerics.P i (0 : ℕ))) ≤ (Numerics.V i (0 : ℕ))) then (0 : ℕ) else (Numerics.fail (479 : ℕ))) + (((if (t = (k + s)) then (0 : ℕ) else (Numerics.fail (478 : ℕ))) + (Numerics.isPow_ i (1 : ℕ) w h b s)) + (Numerics.Joins_ i w h a k f g))) (((Numerics.Joins i w h a k f g) ∧ ((Numerics.isPow i (1 : ℕ) w h b s) ∧ (t = (k + s)))) ∧ (((Numerics.P i (1 : ℕ)) * (Numerics.P i (0 : ℕ))) ≤ (Numerics.V i (0 : ℕ))))).1 ((Dist_ext_.e i w h a b t f g k s).symm.trans η))
  ⟨η.1, η.2⟩⟩
attribute [irreducible] Dist_ext_
theorem Prefix_.e (i : ℕ) (w : ℕ) (a : ℕ) (p : ℕ) (q : ℕ) (c : ℕ) (u : ℕ) (v : ℕ) : Prefix_ i w a p q c u v = (((if ((Numerics.nout v) = (Numerics.nout u)) then (0 : ℕ) else (Numerics.fail (481 : ℕ))) + (if ((Numerics.nout q) = (Numerics.nout p)) then (0 : ℕ) else (Numerics.fail (480 : ℕ)))) + ((Numerics.isPre_ i (2 : ℕ) w (1 : ℕ) a q c v) + (Numerics.isPre_ i (1 : ℕ) w (0 : ℕ) a p c u))) := by same
structure Prefix (i : ℕ) (w : ℕ) (a : ℕ) (p : ℕ) (q : ℕ) (c : ℕ) (u : ℕ) (v : ℕ) : Prop where
  pre : ((Numerics.isPre i (1 : ℕ) w (0 : ℕ) a p c u) ∧ (Numerics.isPre i (2 : ℕ) w (1 : ℕ) a q c v))
  len : (((Numerics.nout q) = (Numerics.nout p)) ∧ ((Numerics.nout v) = (Numerics.nout u)))
theorem Prefix.of {i : ℕ} {w : ℕ} {a : ℕ} {p : ℕ} {q : ℕ} {c : ℕ} {u : ℕ} {v : ℕ} : Chk (Prefix_ i w a p q c u v) (Prefix i w a p q c u v) := ⟨fun η =>
  have η := (((Chk.and (Chk.and isPre.of isPre.of) (Chk.and Chk.atom Chk.atom)) : Chk (((if ((Numerics.nout v) = (Numerics.nout u)) then (0 : ℕ) else (Numerics.fail (481 : ℕ))) + (if ((Numerics.nout q) = (Numerics.nout p)) then (0 : ℕ) else (Numerics.fail (480 : ℕ)))) + ((Numerics.isPre_ i (2 : ℕ) w (1 : ℕ) a q c v) + (Numerics.isPre_ i (1 : ℕ) w (0 : ℕ) a p c u))) (((Numerics.isPre i (1 : ℕ) w (0 : ℕ) a p c u) ∧ (Numerics.isPre i (2 : ℕ) w (1 : ℕ) a q c v)) ∧ (((Numerics.nout q) = (Numerics.nout p)) ∧ ((Numerics.nout v) = (Numerics.nout u))))).1 ((Prefix_.e i w a p q c u v).symm.trans η))
  ⟨η.1, η.2⟩⟩
attribute [irreducible] Prefix_
theorem Dist_pre_.e (i : ℕ) (w : ℕ) (h : ℕ) (a : ℕ) (b : ℕ) (t : ℕ) (f : ℕ) (g : ℕ) (s : ℕ) (x : ℕ) (y : ℕ) (p : ℕ) (q : ℕ) (c : ℕ) (u : ℕ) (v : ℕ) : Dist_pre_ i w h a b t f g s x y p q c u v = ((((if ((((Numerics.P i (1 : ℕ)) * (Numerics.P i (2 : ℕ))) * (Numerics.P i (0 : ℕ))) ≤ (Numerics.V i (0 : ℕ))) then (0 : ℕ) else (Numerics.fail (490 : ℕ))) + (((if (y = (0 : ℕ)) then (0 : ℕ) else (((if (h ≤ (Numerics.nout y)) then (0 : ℕ) else (Numerics.fail (489 : ℕ))) + (if ((Numerics.wrap u y v) ≠ (0 : ℕ)) then (0 : ℕ) else (Numerics.fail (488 : ℕ)))) + (if (g ≠ (0 : ℕ)) then (0 : ℕ) else (Numerics.fail (487 : ℕ))))) + (if (h ≤ (Numerics.nout x)) then (0 : ℕ) else (Numerics.fail (486 : ℕ)))) + (if (f ≠ (0 : ℕ)) then (0 : ℕ) else (Numerics.fail (485 : ℕ))))) + (((if (g = (Numerics.wrap p y q)) then (0 : ℕ) else (Numerics.fail (484 : ℕ))) + (if (f = (Numerics.wrap p x q)) then (0 : ℕ) else (Numerics.fail (483 : ℕ)))) + (if (t = (s + (Numerics.nout p))) then (0 : ℕ) else (Numerics.fail (482 : ℕ))))) + ((Numerics.Prefix_ i w a p q c u v) + (Numerics.isDist_ i (0 : ℕ) w h c b (s + (Numerics.nout u)) (Numerics.wrap u x v) (Numerics.wrap u y v)))) := by same
structure Dist_pre (i : ℕ) (w : ℕ) (h : ℕ) (a : ℕ) (b : ℕ) (t : ℕ) (f : ℕ) (g : ℕ) (s : ℕ) (x : ℕ) (y : ℕ) (p : ℕ) (q : ℕ) (c : ℕ) (u : ℕ) (v : ℕ) : Prop where
  ok : ((Numerics.isDist i (0 : ℕ) w h c b (s + (Numerics.nout u)) (Numerics.wrap u x v) (Numerics.wrap u y v)) ∧ (Numerics.Prefix i w a p q c u v))
  eq : ((t = (s + (Numerics.nout p))) ∧ ((f = (Numerics.wrap p x q)) ∧ (g = (Numerics.wrap p y q))))
  len : ((f ≠ (0 : ℕ)) ∧ ((h ≤ (Numerics.nout x)) ∧ ((y = (0 : ℕ)) ∨ ((g ≠ (0 : ℕ)) ∧ (((Numerics.wrap u y v) ≠ (0 : ℕ)) ∧ (h ≤ (Numerics.nout y)))))))
  le : ((((Numerics.P i (1 : ℕ)) * (Numerics.P i (2 : ℕ))) * (Numerics.P i (0 : ℕ))) ≤ (Numerics.V i (0 : ℕ)))
theorem Dist_pre.of {i : ℕ} {w : ℕ} {h : ℕ} {a : ℕ} {b : ℕ} {t : ℕ} {f : ℕ} {g : ℕ} {s : ℕ} {x : ℕ} {y : ℕ} {p : ℕ} {q : ℕ} {c : ℕ} {u : ℕ} {v : ℕ} : Chk (Dist_pre_ i w h a b t f g s x y p q c u v) (Dist_pre i w h a b t f g s x y p q c u v) := …  -- left out, as it's much like another proof
attribute [irreducible] Dist_pre_
theorem turns.e (w : ℕ) (a : ℕ) (b : ℕ) : turns w a b = (Real.sqrt ((Numerics.wv w a b) * (Numerics.wv w b a))) := by same
attribute [irreducible] turns
theorem Dist_norm_.e (i : ℕ) (w : ℕ) (h : ℕ) (a : ℕ) (b : ℕ) (t : ℕ) (f : ℕ) (g : ℕ) : Dist_norm_ i w h a b t f g = ((if (((Numerics.turns w a b) * (Numerics.P i (0 : ℕ))) ≤ (Numerics.V i (0 : ℕ))) then (0 : ℕ) else (Numerics.fail (494 : ℕ))) + ((((if (h = (Numerics.nout f)) then (0 : ℕ) else (Numerics.fail (493 : ℕ))) + (if (g = (0 : ℕ)) then (0 : ℕ) else (Numerics.fail (492 : ℕ)))) + (if (t = (0 : ℕ)) then (0 : ℕ) else (Numerics.fail (491 : ℕ)))) + (Numerics.isNorm_ i (0 : ℕ) w f))) := by same
structure Dist_norm (i : ℕ) (w : ℕ) (h : ℕ) (a : ℕ) (b : ℕ) (t : ℕ) (f : ℕ) (g : ℕ) : Prop where
  ok : ((Numerics.isNorm i (0 : ℕ) w f) ∧ ((t = (0 : ℕ)) ∧ ((g = (0 : ℕ)) ∧ (h = (Numerics.nout f)))))
  le : (((Numerics.turns w a b) * (Numerics.P i (0 : ℕ))) ≤ (Numerics.V i (0 : ℕ)))
theorem Dist_norm.of {i : ℕ} {w : ℕ} {h : ℕ} {a : ℕ} {b : ℕ} {t : ℕ} {f : ℕ} {g : ℕ} : Chk (Dist_norm_ i w h a b t f g) (Dist_norm i w h a b t f g) := ⟨fun η =>
  have η := (((Chk.and (Chk.and isNorm.of (Chk.and Chk.atom (Chk.and Chk.atom Chk.atom))) Chk.atom) : Chk ((if (((Numerics.turns w a b) * (Numerics.P i (0 : ℕ))) ≤ (Numerics.V i (0 : ℕ))) then (0 : ℕ) else (Numerics.fail (494 : ℕ))) + ((((if (h = (Numerics.nout f)) then (0 : ℕ) else (Numerics.fail (493 : ℕ))) + (if (g = (0 : ℕ)) then (0 : ℕ) else (Numerics.fail (492 : ℕ)))) + (if (t = (0 : ℕ)) then (0 : ℕ) else (Numerics.fail (491 : ℕ)))) + (Numerics.isNorm_ i (0 : ℕ) w f))) (((Numerics.isNorm i (0 : ℕ) w f) ∧ ((t = (0 : ℕ)) ∧ ((g = (0 : ℕ)) ∧ (h = (Numerics.nout f))))) ∧ (((Numerics.turns w a b) * (Numerics.P i (0 : ℕ))) ≤ (Numerics.V i (0 : ℕ))))).1 ((Dist_norm_.e i w h a b t f g).symm.trans η))
  ⟨η.1, η.2⟩⟩
attribute [irreducible] Dist_norm_
theorem Dist_size_.e (i : ℕ) (w : ℕ) (h : ℕ) (a : ℕ) (b : ℕ) (t : ℕ) (f : ℕ) (g : ℕ) (p : ℕ) (u : ℕ) (x : ℕ) : Dist_size_ i w h a b t f g p u x = (((if (((Numerics.P i (1 : ℕ)) * (Numerics.P i (0 : ℕ))) ≤ (Numerics.V i (0 : ℕ))) then (0 : ℕ) else (Numerics.fail (479 : ℕ))) + (((((((if ((Numerics.cat p x) ≠ (0 : ℕ)) then (0 : ℕ) else (Numerics.fail (500 : ℕ))) + (if (f = (Numerics.cat p x)) then (0 : ℕ) else (Numerics.fail (499 : ℕ)))) + (if (h = (Numerics.nout f)) then (0 : ℕ) else (Numerics.fail (498 : ℕ)))) + (if (g = (0 : ℕ)) then (0 : ℕ) else (Numerics.fail (497 : ℕ)))) + (if (t = (0 : ℕ)) then (0 : ℕ) else (Numerics.fail (496 : ℕ)))) + (if (b = (6 : ℕ)) then (0 : ℕ) else (Numerics.fail (495 : ℕ)))) + (if (a = (6 : ℕ)) then (0 : ℕ) else (Numerics.fail (424 : ℕ))))) + ((Numerics.isPre_ i (1 : ℕ) w (0 : ℕ) (6 : ℕ) p (6 : ℕ) u) + (Numerics.isDist_ i (0 : ℕ) w (Numerics.nout (Numerics.cat u x)) (6 : ℕ) (6 : ℕ) (0 : ℕ) (Numerics.cat u x) (0 : ℕ)))) := by same
structure Dist_size (i : ℕ) (w : ℕ) (h : ℕ) (a : ℕ) (b : ℕ) (t : ℕ) (f : ℕ) (g : ℕ) (p : ℕ) (u : ℕ) (x : ℕ) : Prop where
  ok : ((Numerics.isDist i (0 : ℕ) w (Numerics.nout (Numerics.cat u x)) (6 : ℕ) (6 : ℕ) (0 : ℕ) (Numerics.cat u x) (0 : ℕ)) ∧ (Numerics.isPre i (1 : ℕ) w (0 : ℕ) (6 : ℕ) p (6 : ℕ) u))
  eq : ((a = (6 : ℕ)) ∧ ((b = (6 : ℕ)) ∧ ((t = (0 : ℕ)) ∧ ((g = (0 : ℕ)) ∧ ((h = (Numerics.nout f)) ∧ ((f = (Numerics.cat p x)) ∧ ((Numerics.cat p x) ≠ (0 : ℕ))))))))
  le : (((Numerics.P i (1 : ℕ)) * (Numerics.P i (0 : ℕ))) ≤ (Numerics.V i (0 : ℕ)))
theorem Dist_size.of {i : ℕ} {w : ℕ} {h : ℕ} {a : ℕ} {b : ℕ} {t : ℕ} {f : ℕ} {g : ℕ} {p : ℕ} {u : ℕ} {x : ℕ} : Chk (Dist_size_ i w h a b t f g p u x) (Dist_size i w h a b t f g p u x) := ⟨fun η =>
  have η := (((Chk.and (Chk.and isDist.of isPre.of) (Chk.and (Chk.and Chk.atom (Chk.and Chk.atom (Chk.and Chk.atom (Chk.and Chk.atom (Chk.and Chk.atom (Chk.and Chk.atom Chk.atom)))))) Chk.atom)) : Chk (((if (((Numerics.P i (1 : ℕ)) * (Numerics.P i (0 : ℕ))) ≤ (Numerics.V i (0 : ℕ))) then (0 : ℕ) else (Numerics.fail (479 : ℕ))) + (((((((if ((Numerics.cat p x) ≠ (0 : ℕ)) then (0 : ℕ) else (Numerics.fail (500 : ℕ))) + (if (f = (Numerics.cat p x)) then (0 : ℕ) else (Numerics.fail (499 : ℕ)))) + (if (h = (Numerics.nout f)) then (0 : ℕ) else (Numerics.fail (498 : ℕ)))) + (if (g = (0 : ℕ)) then (0 : ℕ) else (Numerics.fail (497 : ℕ)))) + (if (t = (0 : ℕ)) then (0 : ℕ) else (Numerics.fail (496 : ℕ)))) + (if (b = (6 : ℕ)) then (0 : ℕ) else (Numerics.fail (495 : ℕ)))) + (if (a = (6 : ℕ)) then (0 : ℕ) else (Numerics.fail (424 : ℕ))))) + ((Numerics.isPre_ i (1 : ℕ) w (0 : ℕ) (6 : ℕ) p (6 : ℕ) u) + (Numerics.isDist_ i (0 : ℕ) w (Numerics.nout (Numerics.cat u x)) (6 : ℕ) (6 : ℕ) (0 : ℕ) (Numerics.cat u x) (0 : ℕ)))) (((Numerics.isDist i (0 : ℕ) w (Numerics.nout (Numerics.cat u x)) (6 : ℕ) (6 : ℕ) (0 : ℕ) (Numerics.cat u x) (0 : ℕ)) ∧ (Numerics.isPre i (1 : ℕ) w (0 : ℕ) (6 : ℕ) p (6 : ℕ) u)) ∧ (((a = (6 : ℕ)) ∧ ((b = (6 : ℕ)) ∧ ((t = (0 : ℕ)) ∧ ((g = (0 : ℕ)) ∧ ((h = (Numerics.nout f)) ∧ ((f = (Numerics.cat p x)) ∧ ((Numerics.cat p x) ≠ (0 : ℕ)))))))) ∧ (((Numerics.P i (1 : ℕ)) * (Numerics.P i (0 : ℕ))) ≤ (Numerics.V i (0 : ℕ)))))).1 ((Dist_size_.e i w h a b t f g p u x).symm.trans η))
  ⟨η.1, η.2.1, η.2.2⟩⟩
attribute [irreducible] Dist_size_
theorem Pow_zero_.e (i : ℕ) (w : ℕ) (h : ℕ) (a : ℕ) (t : ℕ) : Pow_zero_ i w h a t = ((if ((Numerics.turns w a (7 : ℕ)) ≤ (Numerics.V i (0 : ℕ))) then (0 : ℕ) else (Numerics.fail (501 : ℕ))) + (if (t = (0 : ℕ)) then (0 : ℕ) else (Numerics.fail (496 : ℕ)))) := by same
structure Pow_zero (i : ℕ) (w : ℕ) (h : ℕ) (a : ℕ) (t : ℕ) : Prop where
  eq : (t = (0 : ℕ))
  le : ((Numerics.turns w a (7 : ℕ)) ≤ (Numerics.V i (0 : ℕ)))
theorem Pow_zero.of {i : ℕ} {w : ℕ} {h : ℕ} {a : ℕ} {t : ℕ} : Chk (Pow_zero_ i w h a t) (Pow_zero i w h a t) := ⟨fun η =>
  have η := (((Chk.and Chk.atom Chk.atom) : Chk ((if ((Numerics.turns w a (7 : ℕ)) ≤ (Numerics.V i (0 : ℕ))) then (0 : ℕ) else (Numerics.fail (501 : ℕ))) + (if (t = (0 : ℕ)) then (0 : ℕ) else (Numerics.fail (496 : ℕ)))) ((t = (0 : ℕ)) ∧ ((Numerics.turns w a (7 : ℕ)) ≤ (Numerics.V i (0 : ℕ))))).1 ((Pow_zero_.e i w h a t).symm.trans η))
  ⟨η.1, η.2⟩⟩
attribute [irreducible] Pow_zero_
theorem Pow_mul_.e (i : ℕ) (w : ℕ) (h : ℕ) (a : ℕ) (t : ℕ) (k : ℕ) (s : ℕ) : Pow_mul_ i w h a t k s = ((if (((Numerics.P i (0 : ℕ)) * (Numerics.P i (1 : ℕ))) ≤ (Numerics.V i (0 : ℕ))) then (0 : ℕ) else (Numerics.fail (503 : ℕ))) + (((if (t = (s + k)) then (0 : ℕ) else (Numerics.fail (502 : ℕ))) + (Numerics.isPow_ i (1 : ℕ) w h (7 : ℕ) s)) + (Numerics.isPow_ i (0 : ℕ) w h a k))) := by same
structure Pow_mul (i : ℕ) (w : ℕ) (h : ℕ) (a : ℕ) (t : ℕ) (k : ℕ) (s : ℕ) : Prop where
  ok : ((Numerics.isPow i (0 : ℕ) w h a k) ∧ ((Numerics.isPow i (1 : ℕ) w h (7 : ℕ) s) ∧ (t = (s + k))))
  le : (((Numerics.P i (0 : ℕ)) * (Numerics.P i (1 : ℕ))) ≤ (Numerics.V i (0 : ℕ)))
theorem Pow_mul.of {i : ℕ} {w : ℕ} {h : ℕ} {a : ℕ} {t : ℕ} {k : ℕ} {s : ℕ} : Chk (Pow_mul_ i w h a t k s) (Pow_mul i w h a t k s) := ⟨fun η =>
  have η := (((Chk.and (Chk.and isPow.of (Chk.and isPow.of Chk.atom)) Chk.atom) : Chk ((if (((Numerics.P i (0 : ℕ)) * (Numerics.P i (1 : ℕ))) ≤ (Numerics.V i (0 : ℕ))) then (0 : ℕ) else (Numerics.fail (503 : ℕ))) + (((if (t = (s + k)) then (0 : ℕ) else (Numerics.fail (502 : ℕ))) + (Numerics.isPow_ i (1 : ℕ) w h (7 : ℕ) s)) + (Numerics.isPow_ i (0 : ℕ) w h a k))) (((Numerics.isPow i (0 : ℕ) w h a k) ∧ ((Numerics.isPow i (1 : ℕ) w h (7 : ℕ) s) ∧ (t = (s + k)))) ∧ (((Numerics.P i (0 : ℕ)) * (Numerics.P i (1 : ℕ))) ≤ (Numerics.V i (0 : ℕ))))).1 ((Pow_mul_.e i w h a t k s).symm.trans η))
  ⟨η.1, η.2⟩⟩
attribute [irreducible] Pow_mul_
theorem Pow_hs_.e (i : ℕ) (w : ℕ) (h : ℕ) (a : ℕ) (t : ℕ) : Pow_hs_ i w h a t = ((if ((Numerics.P i (0 : ℕ)) ≤ (Numerics.V i (0 : ℕ))) then (0 : ℕ) else (Numerics.fail (429 : ℕ))) + (Numerics.isJunk_ i (0 : ℕ) w h a t (0 : ℕ) (0 : ℕ))) := by same
structure Pow_hs (i : ℕ) (w : ℕ) (h : ℕ) (a : ℕ) (t : ℕ) : Prop where
  junk : (Numerics.isJunk i (0 : ℕ) w h a t (0 : ℕ) (0 : ℕ))
  le : ((Numerics.P i (0 : ℕ)) ≤ (Numerics.V i (0 : ℕ)))
theorem Pow_hs.of {i : ℕ} {w : ℕ} {h : ℕ} {a : ℕ} {t : ℕ} : Chk (Pow_hs_ i w h a t) (Pow_hs i w h a t) := ⟨fun η =>
  have η := (((Chk.and isJunk.of Chk.atom) : Chk ((if ((Numerics.P i (0 : ℕ)) ≤ (Numerics.V i (0 : ℕ))) then (0 : ℕ) else (Numerics.fail (429 : ℕ))) + (Numerics.isJunk_ i (0 : ℕ) w h a t (0 : ℕ) (0 : ℕ))) ((Numerics.isJunk i (0 : ℕ) w h a t (0 : ℕ) (0 : ℕ)) ∧ ((Numerics.P i (0 : ℕ)) ≤ (Numerics.V i (0 : ℕ))))).1 ((Pow_hs_.e i w h a t).symm.trans η))
  ⟨η.1, η.2⟩⟩
attribute [irreducible] Pow_hs_
theorem Pow_junk_.e (i : ℕ) (w : ℕ) (h : ℕ) (a : ℕ) (t : ℕ) (n : ℕ) (s : ℕ) (u : ℕ) (f : ℕ) : Pow_junk_ i w h a t n s u f = (((if ((((Numerics.P i (0 : ℕ)) * (Numerics.P i (1 : ℕ))) + (((4 : ℝ) * (Numerics.P i (2 : ℕ))) * (Numerics.P i (3 : ℕ)))) ≤ (Numerics.V i (0 : ℕ))) then (0 : ℕ) else (Numerics.fail (506 : ℕ))) + ((if ((Numerics.nout f) = (((2 : ℕ) * n) + h)) then (0 : ℕ) else (Numerics.fail (505 : ℕ))) + (if (t = (s + n)) then (0 : ℕ) else (Numerics.fail (504 : ℕ))))) + ((((Numerics.isDist_ i (3 : ℕ) w h a (7 : ℕ) t f (0 : ℕ)) + (Numerics.isWall_ i (2 : ℕ) w h u)) + (Numerics.isPow_ i (1 : ℕ) w h (7 : ℕ) s)) + (Numerics.isJunk_ i (0 : ℕ) w h a n u f))) := by same
structure Pow_junk (i : ℕ) (w : ℕ) (h : ℕ) (a : ℕ) (t : ℕ) (n : ℕ) (s : ℕ) (u : ℕ) (f : ℕ) : Prop where
  ok : ((Numerics.isJunk i (0 : ℕ) w h a n u f) ∧ ((Numerics.isPow i (1 : ℕ) w h (7 : ℕ) s) ∧ ((Numerics.isWall i (2 : ℕ) w h u) ∧ (Numerics.isDist i (3 : ℕ) w h a (7 : ℕ) t f (0 : ℕ)))))
  len : ((t = (s + n)) ∧ ((Numerics.nout f) = (((2 : ℕ) * n) + h)))
  le : ((((Numerics.P i (0 : ℕ)) * (Numerics.P i (1 : ℕ))) + (((4 : ℝ) * (Numerics.P i (2 : ℕ))) * (Numerics.P i (3 : ℕ)))) ≤ (Numerics.V i (0 : ℕ)))
theorem Pow_junk.of {i : ℕ} {w : ℕ} {h : ℕ} {a : ℕ} {t : ℕ} {n : ℕ} {s : ℕ} {u : ℕ} {f : ℕ} : Chk (Pow_junk_ i w h a t n s u f) (Pow_junk i w h a t n s u f) := ⟨fun η =>
  have η := (((Chk.and (Chk.and isJunk.of (Chk.and isPow.of (Chk.and isWall.of isDist.of))) (Chk.and (Chk.and Chk.atom Chk.atom) Chk.atom)) : Chk (((if ((((Numerics.P i (0 : ℕ)) * (Numerics.P i (1 : ℕ))) + (((4 : ℝ) * (Numerics.P i (2 : ℕ))) * (Numerics.P i (3 : ℕ)))) ≤ (Numerics.V i (0 : ℕ))) then (0 : ℕ) else (Numerics.fail (506 : ℕ))) + ((if ((Numerics.nout f) = (((2 : ℕ) * n) + h)) then (0 : ℕ) else (Numerics.fail (505 : ℕ))) + (if (t = (s + n)) then (0 : ℕ) else (Numerics.fail (504 : ℕ))))) + ((((Numerics.isDist_ i (3 : ℕ) w h a (7 : ℕ) t f (0 : ℕ)) + (Numerics.isWall_ i (2 : ℕ) w h u)) + (Numerics.isPow_ i (1 : ℕ) w h (7 : ℕ) s)) + (Numerics.isJunk_ i (0 : ℕ) w h a n u f))) (((Numerics.isJunk i (0 : ℕ) w h a n u f) ∧ ((Numerics.isPow i (1 : ℕ) w h (7 : ℕ) s) ∧ ((Numerics.isWall i (2 : ℕ) w h u) ∧ (Numerics.isDist i (3 : ℕ) w h a (7 : ℕ) t f (0 : ℕ))))) ∧ (((t = (s + n)) ∧ ((Numerics.nout f) = (((2 : ℕ) * n) + h))) ∧ ((((Numerics.P i (0 : ℕ)) * (Numerics.P i (1 : ℕ))) + (((4 : ℝ) * (Numerics.P i (2 : ℕ))) * (Numerics.P i (3 : ℕ)))) ≤ (Numerics.V i (0 : ℕ)))))).1 ((Pow_junk_.e i w h a t n s u f).symm.trans η))
  ⟨η.1, η.2.1, η.2.2⟩⟩
attribute [irreducible] Pow_junk_
theorem NU.e (s : ℕ) : NU s = (Numerics.num (Numerics.SZ ((13 : ℕ) + s) (0 : ℕ))) := by same
attribute [irreducible] NU
theorem isPath_.e (i : ℕ) (pk : ℕ) (w : ℕ) (h : ℕ) (a : ℕ) (f : ℕ) (g : ℕ) : isPath_ i pk w h a f g = (((if (g ≠ (0 : ℕ)) then (0 : ℕ) else (Numerics.fail (510 : ℕ))) + (if (f ≠ (0 : ℕ)) then (0 : ℕ) else (Numerics.fail (297 : ℕ)))) + (((((((if (g = (Numerics.FT (Numerics.pm i pk) (7 : ℕ))) then (0 : ℕ) else (Numerics.fail (509 : ℕ))) + (if (f = (Numerics.FT (Numerics.pm i pk) (6 : ℕ))) then (0 : ℕ) else (Numerics.fail (508 : ℕ)))) + (if (a = (Numerics.FT (Numerics.pm i pk) (5 : ℕ))) then (0 : ℕ) else (Numerics.fail (275 : ℕ)))) + (if (h = (Numerics.FT (Numerics.pm i pk) (4 : ℕ))) then (0 : ℕ) else (Numerics.fail (282 : ℕ)))) + (if (w = (Numerics.FT (Numerics.pm i pk) (3 : ℕ))) then (0 : ℕ) else (Numerics.fail (273 : ℕ)))) + (if ((Numerics.FT (Numerics.pm i pk) (0 : ℕ)) = (13 : ℕ)) then (0 : ℕ) else (Numerics.fail (507 : ℕ)))) + (if ((Numerics.pm i pk) < i) then (0 : ℕ) else (Numerics.fail (271 : ℕ))))) := by same
structure isPath (i : ℕ) (pk : ℕ) (w : ℕ) (h : ℕ) (a : ℕ) (f : ℕ) (g : ℕ) : Prop where
  eq : (((Numerics.pm i pk) < i) ∧ (((Numerics.FT (Numerics.pm i pk) (0 : ℕ)) = (13 : ℕ)) ∧ ((w = (Numerics.FT (Numerics.pm i pk) (3 : ℕ))) ∧ ((h = (Numerics.FT (Numerics.pm i pk) (4 : ℕ))) ∧ ((a = (Numerics.FT (Numerics.pm i pk) (5 : ℕ))) ∧ ((f = (Numerics.FT (Numerics.pm i pk) (6 : ℕ))) ∧ (g = (Numerics.FT (Numerics.pm i pk) (7 : ℕ)))))))))
  f0 : (f ≠ (0 : ℕ))
  g0 : (g ≠ (0 : ℕ))
theorem isPath.of {i : ℕ} {pk : ℕ} {w : ℕ} {h : ℕ} {a : ℕ} {f : ℕ} {g : ℕ} : Chk (isPath_ i pk w h a f g) (isPath i pk w h a f g) := ⟨fun η =>
  have η := (((Chk.and (Chk.and Chk.atom (Chk.and Chk.atom (Chk.and Chk.atom (Chk.and Chk.atom (Chk.and Chk.atom (Chk.and Chk.atom Chk.atom)))))) (Chk.and Chk.atom Chk.atom)) : Chk (((if (g ≠ (0 : ℕ)) then (0 : ℕ) else (Numerics.fail (510 : ℕ))) + (if (f ≠ (0 : ℕ)) then (0 : ℕ) else (Numerics.fail (297 : ℕ)))) + (((((((if (g = (Numerics.FT (Numerics.pm i pk) (7 : ℕ))) then (0 : ℕ) else (Numerics.fail (509 : ℕ))) + (if (f = (Numerics.FT (Numerics.pm i pk) (6 : ℕ))) then (0 : ℕ) else (Numerics.fail (508 : ℕ)))) + (if (a = (Numerics.FT (Numerics.pm i pk) (5 : ℕ))) then (0 : ℕ) else (Numerics.fail (275 : ℕ)))) + (if (h = (Numerics.FT (Numerics.pm i pk) (4 : ℕ))) then (0 : ℕ) else (Numerics.fail (282 : ℕ)))) + (if (w = (Numerics.FT (Numerics.pm i pk) (3 : ℕ))) then (0 : ℕ) else (Numerics.fail (273 : ℕ)))) + (if ((Numerics.FT (Numerics.pm i pk) (0 : ℕ)) = (13 : ℕ)) then (0 : ℕ) else (Numerics.fail (507 : ℕ)))) + (if ((Numerics.pm i pk) < i) then (0 : ℕ) else (Numerics.fail (271 : ℕ))))) ((((Numerics.pm i pk) < i) ∧ (((Numerics.FT (Numerics.pm i pk) (0 : ℕ)) = (13 : ℕ)) ∧ ((w = (Numerics.FT (Numerics.pm i pk) (3 : ℕ))) ∧ ((h = (Numerics.FT (Numerics.pm i pk) (4 : ℕ))) ∧ ((a = (Numerics.FT (Numerics.pm i pk) (5 : ℕ))) ∧ ((f = (Numerics.FT (Numerics.pm i pk) (6 : ℕ))) ∧ (g = (Numerics.FT (Numerics.pm i pk) (7 : ℕ))))))))) ∧ ((f ≠ (0 : ℕ)) ∧ (g ≠ (0 : ℕ))))).1 ((isPath_.e i pk w h a f g).symm.trans η))
  ⟨η.1, η.2.1, η.2.2⟩⟩
attribute [irreducible] isPath_
theorem Path_nil_.e (i : ℕ) (w : ℕ) (h : ℕ) (a : ℕ) (f : ℕ) (g : ℕ) : Path_nil_ i w h a f g = (if (f = g) then (0 : ℕ) else (Numerics.fail (511 : ℕ))) := by same
structure Path_nil (i : ℕ) (w : ℕ) (h : ℕ) (a : ℕ) (f : ℕ) (g : ℕ) : Prop where
  eq : (f = g)
theorem Path_nil.of {i : ℕ} {w : ℕ} {h : ℕ} {a : ℕ} {f : ℕ} {g : ℕ} : Chk (Path_nil_ i w h a f g) (Path_nil i w h a f g) := ⟨fun η =>
  have η := ((Chk.atom : Chk (if (f = g) then (0 : ℕ) else (Numerics.fail (511 : ℕ))) (f = g)).1 ((Path_nil_.e i w h a f g).symm.trans η))
  ⟨η⟩⟩
attribute [irreducible] Path_nil_
theorem Path_cons_.e (i : ℕ) (w : ℕ) (h : ℕ) (a : ℕ) (f : ℕ) (g : ℕ) (e : ℕ) (k : ℕ) : Path_cons_ i w h a f g e k = ((∑ s ∈ Finset.range (2 : ℕ), (if ((((Numerics.P i (0 : ℕ)) * ((Numerics.NU s) ^ k)) + (Numerics.V (Numerics.pm i (1 : ℕ)) s)) ≤ (Numerics.V i s)) then (0 : ℕ) else (Numerics.fail (514 : ℕ)))) + ((((if (k ≤ (16 : ℕ)) then (0 : ℕ) else (Numerics.fail (513 : ℕ))) + (if ((0 : ℕ) < k) then (0 : ℕ) else (Numerics.fail (512 : ℕ)))) + (Numerics.isPath_ i (1 : ℕ) w h a e g)) + (Numerics.Joins_ i w h a k f e))) := by same
structure Path_cons (i : ℕ) (w : ℕ) (h : ℕ) (a : ℕ) (f : ℕ) (g : ℕ) (e : ℕ) (k : ℕ) : Prop where
  ok : ((Numerics.Joins i w h a k f e) ∧ ((Numerics.isPath i (1 : ℕ) w h a e g) ∧ (((0 : ℕ) < k) ∧ (k ≤ (16 : ℕ)))))
  le : (∀ s : ℕ, s < (2 : ℕ) → ((((Numerics.P i (0 : ℕ)) * ((Numerics.NU s) ^ k)) + (Numerics.V (Numerics.pm i (1 : ℕ)) s)) ≤ (Numerics.V i s)))
theorem Path_cons.of {i : ℕ} {w : ℕ} {h : ℕ} {a : ℕ} {f : ℕ} {g : ℕ} {e : ℕ} {k : ℕ} : Chk (Path_cons_ i w h a f g e k) (Path_cons i w h a f g e k) := ⟨fun η =>
  have η := (((Chk.and (Chk.and Joins.of (Chk.and isPath.of (Chk.and Chk.atom Chk.atom))) (Chk.all fun _ => Chk.atom)) : Chk ((∑ s ∈ Finset.range (2 : ℕ), (if ((((Numerics.P i (0 : ℕ)) * ((Numerics.NU s) ^ k)) + (Numerics.V (Numerics.pm i (1 : ℕ)) s)) ≤ (Numerics.V i s)) then (0 : ℕ) else (Numerics.fail (514 : ℕ)))) + ((((if (k ≤ (16 : ℕ)) then (0 : ℕ) else (Numerics.fail (513 : ℕ))) + (if ((0 : ℕ) < k) then (0 : ℕ) else (Numerics.fail (512 : ℕ)))) + (Numerics.isPath_ i (1 : ℕ) w h a e g)) + (Numerics.Joins_ i w h a k f e))) (((Numerics.Joins i w h a k f e) ∧ ((Numerics.isPath i (1 : ℕ) w h a e g) ∧ (((0 : ℕ) < k) ∧ (k ≤ (16 : ℕ))))) ∧ (∀ s : ℕ, s < (2 : ℕ) → ((((Numerics.P i (0 : ℕ)) * ((Numerics.NU s) ^ k)) + (Numerics.V (Numerics.pm i (1 : ℕ)) s)) ≤ (Numerics.V i s))))).1 ((Path_cons_.e i w h a f g e k).symm.trans η))
  ⟨η.1, η.2⟩⟩
attribute [irreducible] Path_cons_
theorem isClos_.e (i : ℕ) (pk : ℕ) (w : ℕ) (h : ℕ) (z : ℕ) (t : ℕ) (f : ℕ) (g : ℕ) (p : ℕ) (q : ℕ) : isClos_ i pk w h z t f g p q = (((((if (q ≠ (0 : ℕ)) then (0 : ℕ) else (Numerics.fail (280 : ℕ))) + (if (p ≠ (0 : ℕ)) then (0 : ℕ) else (Numerics.fail (279 : ℕ)))) + (if (g ≠ (0 : ℕ)) then (0 : ℕ) else (Numerics.fail (510 : ℕ)))) + (if (f ≠ (0 : ℕ)) then (0 : ℕ) else (Numerics.fail (297 : ℕ)))) + ((((((((((if (q = (Numerics.FT (Numerics.pm i pk) (10 : ℕ))) then (0 : ℕ) else (Numerics.fail (520 : ℕ))) + (if (p = (Numerics.FT (Numerics.pm i pk) (9 : ℕ))) then (0 : ℕ) else (Numerics.fail (519 : ℕ)))) + (if (g = (Numerics.FT (Numerics.pm i pk) (8 : ℕ))) then (0 : ℕ) else (Numerics.fail (518 : ℕ)))) + (if (f = (Numerics.FT (Numerics.pm i pk) (7 : ℕ))) then (0 : ℕ) else (Numerics.fail (517 : ℕ)))) + (if (t = (Numerics.FT (Numerics.pm i pk) (6 : ℕ))) then (0 : ℕ) else (Numerics.fail (477 : ℕ)))) + (if (z = (Numerics.FT (Numerics.pm i pk) (5 : ℕ))) then (0 : ℕ) else (Numerics.fail (516 : ℕ)))) + (if (h = (Numerics.FT (Numerics.pm i pk) (4 : ℕ))) then (0 : ℕ) else (Numerics.fail (282 : ℕ)))) + (if (w = (Numerics.FT (Numerics.pm i pk) (3 : ℕ))) then (0 : ℕ) else (Numerics.fail (273 : ℕ)))) + (if ((Numerics.FT (Numerics.pm i pk) (0 : ℕ)) = (14 : ℕ)) then (0 : ℕ) else (Numerics.fail (515 : ℕ)))) + (if ((Numerics.pm i pk) < i) then (0 : ℕ) else (Numerics.fail (271 : ℕ))))) := by same
structure isClos (i : ℕ) (pk : ℕ) (w : ℕ) (h : ℕ) (z : ℕ) (t : ℕ) (f : ℕ) (g : ℕ) (p : ℕ) (q : ℕ) : Prop where
  eq : (((Numerics.pm i pk) < i) ∧ (((Numerics.FT (Numerics.pm i pk) (0 : ℕ)) = (14 : ℕ)) ∧ ((w = (Numerics.FT (Numerics.pm i pk) (3 : ℕ))) ∧ ((h = (Numerics.FT (Numerics.pm i pk) (4 : ℕ))) ∧ ((z = (Numerics.FT (Numerics.pm i pk) (5 : ℕ))) ∧ ((t = (Numerics.FT (Numerics.pm i pk) (6 : ℕ))) ∧ ((f = (Numerics.FT (Numerics.pm i pk) (7 : ℕ))) ∧ ((g = (Numerics.FT (Numerics.pm i pk) (8 : ℕ))) ∧ ((p = (Numerics.FT (Numerics.pm i pk) (9 : ℕ))) ∧ (q = (Numerics.FT (Numerics.pm i pk) (10 : ℕ))))))))))))
  f0 : (f ≠ (0 : ℕ))
  g0 : (g ≠ (0 : ℕ))
  p0 : (p ≠ (0 : ℕ))
  q0 : (q ≠ (0 : ℕ))
theorem isClos.of {i : ℕ} {pk : ℕ} {w : ℕ} {h : ℕ} {z : ℕ} {t : ℕ} {f : ℕ} {g : ℕ} {p : ℕ} {q : ℕ} : Chk (isClos_ i pk w h z t f g p q) (isClos i pk w h z t f g p q) := ⟨fun η =>
  have η := (((Chk.and (Chk.and Chk.atom (Chk.and Chk.atom (Chk.and Chk.atom (Chk.and Chk.atom (Chk.and Chk.atom (Chk.and Chk.atom (Chk.and Chk.atom (Chk.and Chk.atom (Chk.and Chk.atom Chk.atom))))))))) (Chk.and Chk.atom (Chk.and Chk.atom (Chk.and Chk.atom Chk.atom)))) : Chk (((((if (q ≠ (0 : ℕ)) then (0 : ℕ) else (Numerics.fail (280 : ℕ))) + (if (p ≠ (0 : ℕ)) then (0 : ℕ) else (Numerics.fail (279 : ℕ)))) + (if (g ≠ (0 : ℕ)) then (0 : ℕ) else (Numerics.fail (510 : ℕ)))) + (if (f ≠ (0 : ℕ)) then (0 : ℕ) else (Numerics.fail (297 : ℕ)))) + ((((((((((if (q = (Numerics.FT (Numerics.pm i pk) (10 : ℕ))) then (0 : ℕ) else (Numerics.fail (520 : ℕ))) + (if (p = (Numerics.FT (Numerics.pm i pk) (9 : ℕ))) then (0 : ℕ) else (Numerics.fail (519 : ℕ)))) + (if (g = (Numerics.FT (Numerics.pm i pk) (8 : ℕ))) then (0 : ℕ) else (Numerics.fail (518 : ℕ)))) + (if (f = (Numerics.FT (Numerics.pm i pk) (7 : ℕ))) then (0 : ℕ) else (Numerics.fail (517 : ℕ)))) + (if (t = (Numerics.FT (Numerics.pm i pk) (6 : ℕ))) then (0 : ℕ) else (Numerics.fail (477 : ℕ)))) + (if (z = (Numerics.FT (Numerics.pm i pk) (5 : ℕ))) then (0 : ℕ) else (Numerics.fail (516 : ℕ)))) + (if (h = (Numerics.FT (Numerics.pm i pk) (4 : ℕ))) then (0 : ℕ) else (Numerics.fail (282 : ℕ)))) + (if (w = (Numerics.FT (Numerics.pm i pk) (3 : ℕ))) then (0 : ℕ) else (Numerics.fail (273 : ℕ)))) + (if ((Numerics.FT (Numerics.pm i pk) (0 : ℕ)) = (14 : ℕ)) then (0 : ℕ) else (Numerics.fail (515 : ℕ)))) + (if ((Numerics.pm i pk) < i) then (0 : ℕ) else (Numerics.fail (271 : ℕ))))) ((((Numerics.pm i pk) < i) ∧ (((Numerics.FT (Numerics.pm i pk) (0 : ℕ)) = (14 : ℕ)) ∧ ((w = (Numerics.FT (Numerics.pm i pk) (3 : ℕ))) ∧ ((h = (Numerics.FT (Numerics.pm i pk) (4 : ℕ))) ∧ ((z = (Numerics.FT (Numerics.pm i pk) (5 : ℕ))) ∧ ((t = (Numerics.FT (Numerics.pm i pk) (6 : ℕ))) ∧ ((f = (Numerics.FT (Numerics.pm i pk) (7 : ℕ))) ∧ ((g = (Numerics.FT (Numerics.pm i pk) (8 : ℕ))) ∧ ((p = (Numerics.FT (Numerics.pm i pk) (9 : ℕ))) ∧ (q = (Numerics.FT (Numerics.pm i pk) (10 : ℕ)))))))))))) ∧ ((f ≠ (0 : ℕ)) ∧ ((g ≠ (0 : ℕ)) ∧ ((p ≠ (0 : ℕ)) ∧ (q ≠ (0 : ℕ))))))).1 ((isClos_.e i pk w h z t f g p q).symm.trans η))
  ⟨η.1, η.2.1, η.2.2.1, η.2.2.2.1, η.2.2.2.2⟩⟩
attribute [irreducible] isClos_
theorem Clos_job_.e (i : ℕ) (w : ℕ) (h : ℕ) (z : ℕ) (t : ℕ) (f : ℕ) (g : ℕ) (p : ℕ) (q : ℕ) (v : ℕ) (y : ℕ) (c : ℕ) (e : ℕ) (s : ℕ) (a : ℕ) (b : ℕ) (u : ℕ) (r : ℕ) : Clos_job_ i w h z t f g p q v y c e s a b u r = ((((((if ((Numerics.claim v) ≤ (Numerics.V i (0 : ℕ))) then (0 : ℕ) else (Numerics.fail (526 : ℕ))) + (Numerics.Claimed_ v (Numerics.lay f (Numerics.wrap (Numerics.wall (0 : ℕ) t) (Numerics.reps c h (Numerics.one e)) (Numerics.wall (0 : ℕ) t))) (Numerics.wrap (Numerics.wall (0 : ℕ) t) (Numerics.cat y (Numerics.one (0 : ℕ))) (Numerics.wall (0 : ℕ) t)) (Numerics.lay (Numerics.wrap p u q) (Numerics.wrap (Numerics.wall (0 : ℕ) (t + (3 : ℕ))) (Numerics.one s) (Numerics.wall (0 : ℕ) t))) (Numerics.wrap (Numerics.wall (0 : ℕ) t) (Numerics.cat r (Numerics.one (0 : ℕ))) (Numerics.wall (0 : ℕ) t)) (1 : ℕ) a b)) + ((((if ((Numerics.nout q) = t) then (0 : ℕ) else (Numerics.fail (525 : ℕ))) + (if ((Numerics.nout p) = t) then (0 : ℕ) else (Numerics.fail (524 : ℕ)))) + (if ((Numerics.nout g) = h) then (0 : ℕ) else (Numerics.fail (523 : ℕ)))) + (if ((Numerics.nout f) = (((2 : ℕ) * t) + h)) then (0 : ℕ) else (Numerics.fail (469 : ℕ))))) + ((((Numerics.Boxed_ q b a) + (Numerics.Boxed_ p a b)) + (Numerics.Boxed_ g b b)) + (Numerics.Boxed_ f a a))) + (((∑ x ∈ Finset.range (8 : ℕ), (∑ n ∈ Finset.range (8 : ℕ), (if ((Numerics.wv w x n) ≤ (1 : ℝ)) then (0 : ℕ) else (Numerics.fail (522 : ℕ))))) + (Numerics.Counts_ z c e s)) + (if (z < (2 : ℕ)) then (0 : ℕ) else (Numerics.fail (521 : ℕ))))) + ((Numerics.isSeal_ i (1 : ℕ) u r b) + (Numerics.isView_ i (0 : ℕ) y g))) := by same
structure Clos_job (i : ℕ) (w : ℕ) (h : ℕ) (z : ℕ) (t : ℕ) (f : ℕ) (g : ℕ) (p : ℕ) (q : ℕ) (v : ℕ) (y : ℕ) (c : ℕ) (e : ℕ) (s : ℕ) (a : ℕ) (b : ℕ) (u : ℕ) (r : ℕ) : Prop where
  view : ((Numerics.isView i (0 : ℕ) y g) ∧ (Numerics.isSeal i (1 : ℕ) u r b))
  ok : ((z < (2 : ℕ)) ∧ ((Numerics.Counts z c e s) ∧ (∀ x : ℕ, x < (8 : ℕ) → (∀ n : ℕ, n < (8 : ℕ) → ((Numerics.wv w x n) ≤ (1 : ℝ))))))
  box : ((Numerics.Boxed f a a) ∧ ((Numerics.Boxed g b b) ∧ ((Numerics.Boxed p a b) ∧ (Numerics.Boxed q b a))))
  len : (((Numerics.nout f) = (((2 : ℕ) * t) + h)) ∧ (((Numerics.nout g) = h) ∧ (((Numerics.nout p) = t) ∧ ((Numerics.nout q) = t))))
  job : (Numerics.Claimed v (Numerics.lay f (Numerics.wrap (Numerics.wall (0 : ℕ) t) (Numerics.reps c h (Numerics.one e)) (Numerics.wall (0 : ℕ) t))) (Numerics.wrap (Numerics.wall (0 : ℕ) t) (Numerics.cat y (Numerics.one (0 : ℕ))) (Numerics.wall (0 : ℕ) t)) (Numerics.lay (Numerics.wrap p u q) (Numerics.wrap (Numerics.wall (0 : ℕ) (t + (3 : ℕ))) (Numerics.one s) (Numerics.wall (0 : ℕ) t))) (Numerics.wrap (Numerics.wall (0 : ℕ) t) (Numerics.cat r (Numerics.one (0 : ℕ))) (Numerics.wall (0 : ℕ) t)) (1 : ℕ) a b)
  le : ((Numerics.claim v) ≤ (Numerics.V i (0 : ℕ)))
theorem Clos_job.of {i : ℕ} {w : ℕ} {h : ℕ} {z : ℕ} {t : ℕ} {f : ℕ} {g : ℕ} {p : ℕ} {q : ℕ} {v : ℕ} {y : ℕ} {c : ℕ} {e : ℕ} {s : ℕ} {a : ℕ} {b : ℕ} {u : ℕ} {r : ℕ} : Chk (Clos_job_ i w h z t f g p q v y c e s a b u r) (Clos_job i w h z t f g p q v y c e s a b u r) := ⟨fun η =>
  have η := (((Chk.and (Chk.and isView.of isSeal.of) (Chk.and (Chk.and Chk.atom (Chk.and Counts.of (Chk.all fun _ => (Chk.all fun _ => Chk.atom)))) (Chk.and (Chk.and Boxed.of (Chk.and Boxed.of (Chk.and Boxed.of Boxed.of))) (Chk.and (Chk.and Chk.atom (Chk.and Chk.atom (Chk.and Chk.atom Chk.atom))) (Chk.and Claimed.of Chk.atom))))) : Chk ((((((if ((Numerics.claim v) ≤ (Numerics.V i (0 : ℕ))) then (0 : ℕ) else (Numerics.fail (526 : ℕ))) + (Numerics.Claimed_ v (Numerics.lay f (Numerics.wrap (Numerics.wall (0 : ℕ) t) (Numerics.reps c h (Numerics.one e)) (Numerics.wall (0 : ℕ) t))) (Numerics.wrap (Numerics.wall (0 : ℕ) t) (Numerics.cat y (Numerics.one (0 : ℕ))) (Numerics.wall (0 : ℕ) t)) (Numerics.lay (Numerics.wrap p u q) (Numerics.wrap (Numerics.wall (0 : ℕ) (t + (3 : ℕ))) (Numerics.one s) (Numerics.wall (0 : ℕ) t))) (Numerics.wrap (Numerics.wall (0 : ℕ) t) (Numerics.cat r (Numerics.one (0 : ℕ))) (Numerics.wall (0 : ℕ) t)) (1 : ℕ) a b)) + ((((if ((Numerics.nout q) = t) then (0 : ℕ) else (Numerics.fail (525 : ℕ))) + (if ((Numerics.nout p) = t) then (0 : ℕ) else (Numerics.fail (524 : ℕ)))) + (if ((Numerics.nout g) = h) then (0 : ℕ) else (Numerics.fail (523 : ℕ)))) + (if ((Numerics.nout f) = (((2 : ℕ) * t) + h)) then (0 : ℕ) else (Numerics.fail (469 : ℕ))))) + ((((Numerics.Boxed_ q b a) + (Numerics.Boxed_ p a b)) + (Numerics.Boxed_ g b b)) + (Numerics.Boxed_ f a a))) + (((∑ x ∈ Finset.range (8 : ℕ), (∑ n ∈ Finset.range (8 : ℕ), (if ((Numerics.wv w x n) ≤ (1 : ℝ)) then (0 : ℕ) else (Numerics.fail (522 : ℕ))))) + (Numerics.Counts_ z c e s)) + (if (z < (2 : ℕ)) then (0 : ℕ) else (Numerics.fail (521 : ℕ))))) + ((Numerics.isSeal_ i (1 : ℕ) u r b) + (Numerics.isView_ i (0 : ℕ) y g))) (((Numerics.isView i (0 : ℕ) y g) ∧ (Numerics.isSeal i (1 : ℕ) u r b)) ∧ (((z < (2 : ℕ)) ∧ ((Numerics.Counts z c e s) ∧ (∀ x : ℕ, x < (8 : ℕ) → (∀ n : ℕ, n < (8 : ℕ) → ((Numerics.wv w x n) ≤ (1 : ℝ)))))) ∧ (((Numerics.Boxed f a a) ∧ ((Numerics.Boxed g b b) ∧ ((Numerics.Boxed p a b) ∧ (Numerics.Boxed q b a)))) ∧ ((((Numerics.nout f) = (((2 : ℕ) * t) + h)) ∧ (((Numerics.nout g) = h) ∧ (((Numerics.nout p) = t) ∧ ((Numerics.nout q) = t)))) ∧ ((Numerics.Claimed v (Numerics.lay f (Numerics.wrap (Numerics.wall (0 : ℕ) t) (Numerics.reps c h (Numerics.one e)) (Numerics.wall (0 : ℕ) t))) (Numerics.wrap (Numerics.wall (0 : ℕ) t) (Numerics.cat y (Numerics.one (0 : ℕ))) (Numerics.wall (0 : ℕ) t)) (Numerics.lay (Numerics.wrap p u q) (Numerics.wrap (Numerics.wall (0 : ℕ) (t + (3 : ℕ))) (Numerics.one s) (Numerics.wall (0 : ℕ) t))) (Numerics.wrap (Numerics.wall (0 : ℕ) t) (Numerics.cat r (Numerics.one (0 : ℕ))) (Numerics.wall (0 : ℕ) t)) (1 : ℕ) a b) ∧ ((Numerics.claim v) ≤ (Numerics.V i (0 : ℕ))))))))).1 ((Clos_job_.e i w h z t f g p q v y c e s a b u r).symm.trans η))
  ⟨η.1, η.2.1, η.2.2.1, η.2.2.2.1, η.2.2.2.2.1, η.2.2.2.2.2⟩⟩
attribute [irreducible] Clos_job_
theorem Clos_seam_.e (i : ℕ) (w : ℕ) (h : ℕ) (z : ℕ) (t : ℕ) (f : ℕ) (g : ℕ) (p : ℕ) (q : ℕ) (d : ℕ) (a : ℕ) (x : ℕ) (b : ℕ) (c : ℕ) (y : ℕ) (e : ℕ) (r : ℕ) (l : ℕ) (v : ℕ) : Clos_seam_ i w h z t f g p q d a x b c y e r l v = (((((((if (((((Numerics.P i (0 : ℕ)) * (Numerics.P i (1 : ℕ))) * ((Numerics.P i (2 : ℕ)) * (Numerics.P i (3 : ℕ)))) * (Numerics.P i (4 : ℕ))) ≤ (Numerics.V i (0 : ℕ))) then (0 : ℕ) else (Numerics.fail (543 : ℕ))) + (((if ((Numerics.zipped (Numerics.wrap c l b) (0 : ℕ) d t) ≠ (0 : ℕ)) then (0 : ℕ) else (Numerics.fail (542 : ℕ))) + (if (q = (Numerics.zipped (Numerics.wrap c l b) (0 : ℕ) d t)) then (0 : ℕ) else (Numerics.fail (541 : ℕ)))) + ((if ((Numerics.zipped (Numerics.wrap a r e) t d (0 : ℕ)) ≠ (0 : ℕ)) then (0 : ℕ) else (Numerics.fail (540 : ℕ))) + (if (p = (Numerics.zipped (Numerics.wrap a r e) t d (0 : ℕ))) then (0 : ℕ) else (Numerics.fail (539 : ℕ)))))) + ((((if ((Numerics.wrap c y e) ≠ (0 : ℕ)) then (0 : ℕ) else (Numerics.fail (538 : ℕ))) + (if (g = (Numerics.wrap c y e)) then (0 : ℕ) else (Numerics.fail (537 : ℕ)))) + ((if ((Numerics.wrap a x b) ≠ (0 : ℕ)) then (0 : ℕ) else (Numerics.fail (536 : ℕ))) + (if (f = (Numerics.wrap a x b)) then (0 : ℕ) else (Numerics.fail (535 : ℕ))))) + (if (h = (d + ((Numerics.nout x) + d))) then (0 : ℕ) else (Numerics.fail (534 : ℕ))))) + (((((((if ((Numerics.nout l) = (0 : ℕ)) then (0 : ℕ) else (Numerics.fail (533 : ℕ))) + (if ((Numerics.nout r) = (0 : ℕ)) then (0 : ℕ) else (Numerics.fail (532 : ℕ)))) + (if ((Numerics.nout y) = (Numerics.nout x)) then (0 : ℕ) else (Numerics.fail (531 : ℕ)))) + (if ((Numerics.nout b) = (d + t)) then (0 : ℕ) else (Numerics.fail (530 : ℕ)))) + (if ((Numerics.nout c) = d) then (0 : ℕ) else (Numerics.fail (529 : ℕ)))) + (if ((Numerics.nout e) = d) then (0 : ℕ) else (Numerics.fail (528 : ℕ)))) + (if ((Numerics.nout a) = (t + d)) then (0 : ℕ) else (Numerics.fail (527 : ℕ))))) + (Numerics.isClos_ i (4 : ℕ) v (Numerics.nout x) z (0 : ℕ) x y r l)) + ((Numerics.isNear_ i (3 : ℕ) w (6 : ℕ) (6 : ℕ) (0 : ℕ) d t b (0 : ℕ) (Numerics.FT (Numerics.pm i (3 : ℕ)) (11 : ℕ))) + (Numerics.isNear_ i (2 : ℕ) w (6 : ℕ) (6 : ℕ) (0 : ℕ) d (0 : ℕ) c (0 : ℕ) (Numerics.FT (Numerics.pm i (2 : ℕ)) (11 : ℕ))))) + ((Numerics.isNear_ i (1 : ℕ) w (6 : ℕ) (6 : ℕ) (0 : ℕ) d (0 : ℕ) e (0 : ℕ) (Numerics.FT (Numerics.pm i (1 : ℕ)) (11 : ℕ))) + (Numerics.isNear_ i (0 : ℕ) w (6 : ℕ) (6 : ℕ) t d (0 : ℕ) a (0 : ℕ) (Numerics.FT (Numerics.pm i (0 : ℕ)) (11 : ℕ))))) := by same
structure Clos_seam (i : ℕ) (w : ℕ) (h : ℕ) (z : ℕ) (t : ℕ) (f : ℕ) (g : ℕ) (p : ℕ) (q : ℕ) (d : ℕ) (a : ℕ) (x : ℕ) (b : ℕ) (c : ℕ) (y : ℕ) (e : ℕ) (r : ℕ) (l : ℕ) (v : ℕ) : Prop where
  top : ((Numerics.isNear i (0 : ℕ) w (6 : ℕ) (6 : ℕ) t d (0 : ℕ) a (0 : ℕ) (Numerics.FT (Numerics.pm i (0 : ℕ)) (11 : ℕ))) ∧ (Numerics.isNear i (1 : ℕ) w (6 : ℕ) (6 : ℕ) (0 : ℕ) d (0 : ℕ) e (0 : ℕ) (Numerics.FT (Numerics.pm i (1 : ℕ)) (11 : ℕ))))
  bottom : ((Numerics.isNear i (2 : ℕ) w (6 : ℕ) (6 : ℕ) (0 : ℕ) d (0 : ℕ) c (0 : ℕ) (Numerics.FT (Numerics.pm i (2 : ℕ)) (11 : ℕ))) ∧ (Numerics.isNear i (3 : ℕ) w (6 : ℕ) (6 : ℕ) (0 : ℕ) d t b (0 : ℕ) (Numerics.FT (Numerics.pm i (3 : ℕ)) (11 : ℕ))))
  ladder : (Numerics.isClos i (4 : ℕ) v (Numerics.nout x) z (0 : ℕ) x y r l)
  len : (((Numerics.nout a) = (t + d)) ∧ (((Numerics.nout e) = d) ∧ (((Numerics.nout c) = d) ∧ (((Numerics.nout b) = (d + t)) ∧ (((Numerics.nout y) = (Numerics.nout x)) ∧ (((Numerics.nout r) = (0 : ℕ)) ∧ ((Numerics.nout l) = (0 : ℕ))))))))
  eq : ((h = (d + ((Numerics.nout x) + d))) ∧ (((f = (Numerics.wrap a x b)) ∧ ((Numerics.wrap a x b) ≠ (0 : ℕ))) ∧ ((g = (Numerics.wrap c y e)) ∧ ((Numerics.wrap c y e) ≠ (0 : ℕ)))))
  rails : (((p = (Numerics.zipped (Numerics.wrap a r e) t d (0 : ℕ))) ∧ ((Numerics.zipped (Numerics.wrap a r e) t d (0 : ℕ)) ≠ (0 : ℕ))) ∧ ((q = (Numerics.zipped (Numerics.wrap c l b) (0 : ℕ) d t)) ∧ ((Numerics.zipped (Numerics.wrap c l b) (0 : ℕ) d t) ≠ (0 : ℕ))))
  le : (((((Numerics.P i (0 : ℕ)) * (Numerics.P i (1 : ℕ))) * ((Numerics.P i (2 : ℕ)) * (Numerics.P i (3 : ℕ)))) * (Numerics.P i (4 : ℕ))) ≤ (Numerics.V i (0 : ℕ)))
theorem Clos_seam.of {i : ℕ} {w : ℕ} {h : ℕ} {z : ℕ} {t : ℕ} {f : ℕ} {g : ℕ} {p : ℕ} {q : ℕ} {d : ℕ} {a : ℕ} {x : ℕ} {b : ℕ} {c : ℕ} {y : ℕ} {e : ℕ} {r : ℕ} {l : ℕ} {v : ℕ} : Chk (Clos_seam_ i w h z t f g p q d a x b c y e r l v) (Clos_seam i w h z t f g p q d a x b c y e r l v) := ⟨fun η =>
  have η := (((Chk.and (Chk.and isNear.of isNear.of) (Chk.and (Chk.and isNear.of isNear.of) (Chk.and isClos.of (Chk.and (Chk.and Chk.atom (Chk.and Chk.atom (Chk.and Chk.atom (Chk.and Chk.atom (Chk.and Chk.atom (Chk.and Chk.atom Chk.atom)))))) (Chk.and (Chk.and Chk.atom (Chk.and (Chk.and Chk.atom Chk.atom) (Chk.and Chk.atom Chk.atom))) (Chk.and (Chk.and (Chk.and Chk.atom Chk.atom) (Chk.and Chk.atom Chk.atom)) Chk.atom)))))) : Chk (((((((if (((((Numerics.P i (0 : ℕ)) * (Numerics.P i (1 : ℕ))) * ((Numerics.P i (2 : ℕ)) * (Numerics.P i (3 : ℕ)))) * (Numerics.P i (4 : ℕ))) ≤ (Numerics.V i (0 : ℕ))) … (3527 more characters)
  ⟨η.1, η.2.1, η.2.2.1, η.2.2.2.1, η.2.2.2.2.1, η.2.2.2.2.2.1, η.2.2.2.2.2.2⟩⟩
attribute [irreducible] Clos_seam_
theorem Clos_rails_.e (i : ℕ) (w : ℕ) (h : ℕ) (z : ℕ) (t : ℕ) (f : ℕ) (g : ℕ) (p : ℕ) (q : ℕ) (u : ℕ) (v : ℕ) : Clos_rails_ i w h z t f g p q u v = (((if (((Numerics.P i (0 : ℕ)) + (((Numerics.P i (1 : ℕ)) * ((Numerics.P i (2 : ℕ)) + (Numerics.P i (4 : ℕ)))) + ((Numerics.P i (3 : ℕ)) * (Numerics.P i (2 : ℕ))))) ≤ (Numerics.V i (0 : ℕ))) then (0 : ℕ) else (Numerics.fail (544 : ℕ))) + ((((Numerics.isDist_ i (4 : ℕ) w t (6 : ℕ) (6 : ℕ) (0 : ℕ) q (0 : ℕ)) + (Numerics.isDist_ i (3 : ℕ) w t (6 : ℕ) (6 : ℕ) (0 : ℕ) p (0 : ℕ))) + (Numerics.isDist_ i (2 : ℕ) w t (6 : ℕ) (6 : ℕ) (0 : ℕ) v q)) + (Numerics.isDist_ i (1 : ℕ) w t (6 : ℕ) (6 : ℕ) (0 : ℕ) u p))) + (Numerics.isClos_ i (0 : ℕ) w h z t f g u v)) := by same
structure Clos_rails (i : ℕ) (w : ℕ) (h : ℕ) (z : ℕ) (t : ℕ) (f : ℕ) (g : ℕ) (p : ℕ) (q : ℕ) (u : ℕ) (v : ℕ) : Prop where
  clos : (Numerics.isClos i (0 : ℕ) w h z t f g u v)
  dist : ((Numerics.isDist i (1 : ℕ) w t (6 : ℕ) (6 : ℕ) (0 : ℕ) u p) ∧ ((Numerics.isDist i (2 : ℕ) w t (6 : ℕ) (6 : ℕ) (0 : ℕ) v q) ∧ ((Numerics.isDist i (3 : ℕ) w t (6 : ℕ) (6 : ℕ) (0 : ℕ) p (0 : ℕ)) ∧ (Numerics.isDist i (4 : ℕ) w t (6 : ℕ) (6 : ℕ) (0 : ℕ) q (0 : ℕ)))))
  le : (((Numerics.P i (0 : ℕ)) + (((Numerics.P i (1 : ℕ)) * ((Numerics.P i (2 : ℕ)) + (Numerics.P i (4 : ℕ)))) + ((Numerics.P i (3 : ℕ)) * (Numerics.P i (2 : ℕ))))) ≤ (Numerics.V i (0 : ℕ)))
theorem Clos_rails.of {i : ℕ} {w : ℕ} {h : ℕ} {z : ℕ} {t : ℕ} {f : ℕ} {g : ℕ} {p : ℕ} {q : ℕ} {u : ℕ} {v : ℕ} : Chk (Clos_rails_ i w h z t f g p q u v) (Clos_rails i w h z t f g p q u v) := ⟨fun η =>
  have η := (((Chk.and isClos.of (Chk.and (Chk.and isDist.of (Chk.and isDist.of (Chk.and isDist.of isDist.of))) Chk.atom)) : Chk (((if (((Numerics.P i (0 : ℕ)) + (((Numerics.P i (1 : ℕ)) * ((Numerics.P i (2 : ℕ)) + (Numerics.P i (4 : ℕ)))) + ((Numerics.P i (3 : ℕ)) * (Numerics.P i (2 : ℕ))))) ≤ (Numerics.V i (0 : ℕ))) then (0 : ℕ) else (Numerics.fail (544 : ℕ))) + ((((Numerics.isDist_ i (4 : ℕ) w t (6 : ℕ) (6 : ℕ) (0 : ℕ) q (0 : ℕ)) + (Numerics.isDist_ i (3 : ℕ) w t (6 : ℕ) (6 : ℕ) (0 : ℕ) p (0 : ℕ))) + (Numerics.isDist_ i (2 : ℕ) w t (6 : ℕ) (6 : ℕ) (0 : ℕ) v q)) + (Numerics.isDist_ i (1 : ℕ) w t (6 : ℕ) (6 : ℕ) (0 : ℕ) u p))) + (Numerics.isClos_ i (0 : ℕ) w h z t f g u v)) ((Numerics.isClos i (0 : ℕ) w h z t f g u v) ∧ (((Numerics.isDist i (1 : ℕ) w t (6 : ℕ) (6 : ℕ) (0 : ℕ) u p) ∧ ((Numerics.isDist i (2 : ℕ) w t (6 : ℕ) (6 : ℕ) (0 : ℕ) v q) ∧ ((Numerics.isDist i (3 : ℕ) w t (6 : ℕ) (6 : ℕ) (0 : ℕ) p (0 : ℕ)) ∧ (Numerics.isDist i (4 : ℕ) w t (6 : ℕ) (6 : ℕ) (0 : ℕ) q (0 : ℕ))))) ∧ (((Numerics.P i (0 : ℕ)) + (((Numerics.P i (1 : ℕ)) * ((Numerics.P i (2 : ℕ)) + (Numerics.P i (4 : ℕ)))) + ((Numerics.P i (3 : ℕ)) * (Numerics.P i (2 : ℕ))))) ≤ (Numerics.V i (0 : ℕ)))))).1 ((Clos_rails_.e i w h z t f g p q u v).symm.trans η))
  ⟨η.1, η.2.1, η.2.2⟩⟩
attribute [irreducible] Clos_rails_
theorem Clos_left_.e (i : ℕ) (w : ℕ) (h : ℕ) (z : ℕ) (t : ℕ) (f : ℕ) (g : ℕ) (p : ℕ) (q : ℕ) (e : ℕ) (k : ℕ) (s : ℕ) : Clos_left_ i w h z t f g p q e k s = (((if ((((Numerics.P i (0 : ℕ)) * ((Nat.cast (z + (1 : ℕ)) : ℝ) * (Numerics.P i (1 : ℕ)))) + (Numerics.P i (2 : ℕ))) ≤ (Numerics.V i (0 : ℕ))) then (0 : ℕ) else (Numerics.fail (546 : ℕ))) + ((if ((Numerics.nout g) = h) then (0 : ℕ) else (Numerics.fail (523 : ℕ))) + (if (t = (s + k)) then (0 : ℕ) else (Numerics.fail (545 : ℕ))))) + (((Numerics.isClos_ i (2 : ℕ) w h z t e g p q) + (Numerics.isDist_ i (1 : ℕ) w h (6 : ℕ) (7 : ℕ) s g (0 : ℕ))) + (Numerics.Joins_ i w h (6 : ℕ) k f e))) := by same
structure Clos_left (i : ℕ) (w : ℕ) (h : ℕ) (z : ℕ) (t : ℕ) (f : ℕ) (g : ℕ) (p : ℕ) (q : ℕ) (e : ℕ) (k : ℕ) (s : ℕ) : Prop where
  ok : ((Numerics.Joins i w h (6 : ℕ) k f e) ∧ ((Numerics.isDist i (1 : ℕ) w h (6 : ℕ) (7 : ℕ) s g (0 : ℕ)) ∧ (Numerics.isClos i (2 : ℕ) w h z t e g p q)))
  len : ((t = (s + k)) ∧ ((Numerics.nout g) = h))
  le : ((((Numerics.P i (0 : ℕ)) * ((Nat.cast (z + (1 : ℕ)) : ℝ) * (Numerics.P i (1 : ℕ)))) + (Numerics.P i (2 : ℕ))) ≤ (Numerics.V i (0 : ℕ)))
theorem Clos_left.of {i : ℕ} {w : ℕ} {h : ℕ} {z : ℕ} {t : ℕ} {f : ℕ} {g : ℕ} {p : ℕ} {q : ℕ} {e : ℕ} {k : ℕ} {s : ℕ} : Chk (Clos_left_ i w h z t f g p q e k s) (Clos_left i w h z t f g p q e k s) := ⟨fun η =>
  have η := (((Chk.and (Chk.and Joins.of (Chk.and isDist.of isClos.of)) (Chk.and (Chk.and Chk.atom Chk.atom) Chk.atom)) : Chk (((if ((((Numerics.P i (0 : ℕ)) * ((Nat.cast (z + (1 : ℕ)) : ℝ) * (Numerics.P i (1 : ℕ)))) + (Numerics.P i (2 : ℕ))) ≤ (Numerics.V i (0 : ℕ))) then (0 : ℕ) else (Numerics.fail (546 : ℕ))) + ((if ((Numerics.nout g) = h) then (0 : ℕ) else (Numerics.fail (523 : ℕ))) + (if (t = (s + k)) then (0 : ℕ) else (Numerics.fail (545 : ℕ))))) + (((Numerics.isClos_ i (2 : ℕ) w h z t e g p q) + (Numerics.isDist_ i (1 : ℕ) w h (6 : ℕ) (7 : ℕ) s g (0 : ℕ))) + (Numerics.Joins_ i w h (6 : ℕ) k f e))) (((Numerics.Joins i w h (6 : ℕ) k f e) ∧ ((Numerics.isDist i (1 : ℕ) w h (6 : ℕ) (7 : ℕ) s g (0 : ℕ)) ∧ (Numerics.isClos i (2 : ℕ) w h z t e g p q))) ∧ (((t = (s + k)) ∧ ((Numerics.nout g) = h)) ∧ ((((Numerics.P i (0 : ℕ)) * ((Nat.cast (z + (1 : ℕ)) : ℝ) * (Numerics.P i (1 : ℕ)))) + (Numerics.P i (2 : ℕ))) ≤ (Numerics.V i (0 : ℕ)))))).1 ((Clos_left_.e i w h z t f g p q e k s).symm.trans η))
  ⟨η.1, η.2.1, η.2.2⟩⟩
attribute [irreducible] Clos_left_
theorem Clos_right_.e (i : ℕ) (w : ℕ) (h : ℕ) (z : ℕ) (t : ℕ) (f : ℕ) (g : ℕ) (p : ℕ) (q : ℕ) (e : ℕ) : Clos_right_ i w h z t f g p q e = ((if ((((Numerics.P i (0 : ℕ)) * ((Nat.cast (z + (1 : ℕ)) : ℝ) * (Numerics.P i (1 : ℕ)))) + (Numerics.P i (2 : ℕ))) ≤ (Numerics.V i (0 : ℕ))) then (0 : ℕ) else (Numerics.fail (546 : ℕ))) + (((Numerics.isClos_ i (2 : ℕ) w h z t f e p q) + (Numerics.isDist_ i (1 : ℕ) w h (6 : ℕ) (6 : ℕ) (0 : ℕ) g e)) + (Numerics.isDist_ i (0 : ℕ) w h (6 : ℕ) (6 : ℕ) t f (0 : ℕ)))) := by same
structure Clos_right (i : ℕ) (w : ℕ) (h : ℕ) (z : ℕ) (t : ℕ) (f : ℕ) (g : ℕ) (p : ℕ) (q : ℕ) (e : ℕ) : Prop where
  ok : ((Numerics.isDist i (0 : ℕ) w h (6 : ℕ) (6 : ℕ) t f (0 : ℕ)) ∧ ((Numerics.isDist i (1 : ℕ) w h (6 : ℕ) (6 : ℕ) (0 : ℕ) g e) ∧ (Numerics.isClos i (2 : ℕ) w h z t f e p q)))
  le : ((((Numerics.P i (0 : ℕ)) * ((Nat.cast (z + (1 : ℕ)) : ℝ) * (Numerics.P i (1 : ℕ)))) + (Numerics.P i (2 : ℕ))) ≤ (Numerics.V i (0 : ℕ)))
theorem Clos_right.of {i : ℕ} {w : ℕ} {h : ℕ} {z : ℕ} {t : ℕ} {f : ℕ} {g : ℕ} {p : ℕ} {q : ℕ} {e : ℕ} : Chk (Clos_right_ i w h z t f g p q e) (Clos_right i w h z t f g p q e) := ⟨fun η =>
  have η := (((Chk.and (Chk.and isDist.of (Chk.and isDist.of isClos.of)) Chk.atom) : Chk ((if ((((Numerics.P i (0 : ℕ)) * ((Nat.cast (z + (1 : ℕ)) : ℝ) * (Numerics.P i (1 : ℕ)))) + (Numerics.P i (2 : ℕ))) ≤ (Numerics.V i (0 : ℕ))) then (0 : ℕ) else (Numerics.fail (546 : ℕ))) + (((Numerics.isClos_ i (2 : ℕ) w h z t f e p q) + (Numerics.isDist_ i (1 : ℕ) w h (6 : ℕ) (6 : ℕ) (0 : ℕ) g e)) + (Numerics.isDist_ i (0 : ℕ) w h (6 : ℕ) (6 : ℕ) t f (0 : ℕ)))) (((Numerics.isDist i (0 : ℕ) w h (6 : ℕ) (6 : ℕ) t f (0 : ℕ)) ∧ ((Numerics.isDist i (1 : ℕ) w h (6 : ℕ) (6 : ℕ) (0 : ℕ) g e) ∧ (Numerics.isClos i (2 : ℕ) w h z t f e p q))) ∧ ((((Numerics.P i (0 : ℕ)) * ((Nat.cast (z + (1 : ℕ)) : ℝ) * (Numerics.P i (1 : ℕ)))) + (Numerics.P i (2 : ℕ))) ≤ (Numerics.V i (0 : ℕ))))).1 ((Clos_right_.e i w h z t f g p q e).symm.trans η))
  ⟨η.1, η.2⟩⟩
attribute [irreducible] Clos_right_
theorem Clos_pre_.e (i : ℕ) (w : ℕ) (h : ℕ) (z : ℕ) (t : ℕ) (f : ℕ) (g : ℕ) (p : ℕ) (q : ℕ) (s : ℕ) (e : ℕ) (x : ℕ) (y : ℕ) (a : ℕ) (b : ℕ) (u : ℕ) (v : ℕ) : Clos_pre_ i w h z t f g p q s e x y a b u v = (((if ((((Numerics.P i (1 : ℕ)) * (Numerics.P i (2 : ℕ))) * (Numerics.P i (0 : ℕ))) ≤ (Numerics.V i (0 : ℕ))) then (0 : ℕ) else (Numerics.fail (490 : ℕ))) + (((((if (h ≤ (Numerics.nout e)) then (0 : ℕ) else (Numerics.fail (554 : ℕ))) + ((if ((Numerics.cat y b) ≠ (0 : ℕ)) then (0 : ℕ) else (Numerics.fail (553 : ℕ))) + (if (q = (Numerics.cat y b)) then (0 : ℕ) else (Numerics.fail (552 : ℕ))))) + ((if ((Numerics.cat a x) ≠ (0 : ℕ)) then (0 : ℕ) else (Numerics.fail (551 : ℕ))) + (if (p = (Numerics.cat a x)) then (0 : ℕ) else (Numerics.fail (550 : ℕ))))) + ((if ((Numerics.wrap a e b) ≠ (0 : ℕ)) then (0 : ℕ) else (Numerics.fail (549 : ℕ))) + (if (f = (Numerics.wrap a e b)) then (0 : ℕ) else (Numerics.fail (548 : ℕ))))) + (if (t = (s + (Numerics.nout a))) then (0 : ℕ) else (Numerics.fail (547 : ℕ))))) + ((Numerics.Prefix_ i w (6 : ℕ) a b (6 : ℕ) u v) + (Numerics.isClos_ i (0 : ℕ) w h z (s + (Numerics.nout u)) (Numerics.wrap u e v) g (Numerics.cat u x) (Numerics.cat y v)))) := by same
structure Clos_pre (i : ℕ) (w : ℕ) (h : ℕ) (z : ℕ) (t : ℕ) (f : ℕ) (g : ℕ) (p : ℕ) (q : ℕ) (s : ℕ) (e : ℕ) (x : ℕ) (y : ℕ) (a : ℕ) (b : ℕ) (u : ℕ) (v : ℕ) : Prop where
  ok : ((Numerics.isClos i (0 : ℕ) w h z (s + (Numerics.nout u)) (Numerics.wrap u e v) g (Numerics.cat u x) (Numerics.cat y v)) ∧ (Numerics.Prefix i w (6 : ℕ) a b (6 : ℕ) u v))
  eq : ((t = (s + (Numerics.nout a))) ∧ (((f = (Numerics.wrap a e b)) ∧ ((Numerics.wrap a e b) ≠ (0 : ℕ))) ∧ (((p = (Numerics.cat a x)) ∧ ((Numerics.cat a x) ≠ (0 : ℕ))) ∧ (((q = (Numerics.cat y b)) ∧ ((Numerics.cat y b) ≠ (0 : ℕ))) ∧ (h ≤ (Numerics.nout e))))))
  le : ((((Numerics.P i (1 : ℕ)) * (Numerics.P i (2 : ℕ))) * (Numerics.P i (0 : ℕ))) ≤ (Numerics.V i (0 : ℕ)))
theorem Clos_pre.of {i : ℕ} {w : ℕ} {h : ℕ} {z : ℕ} {t : ℕ} {f : ℕ} {g : ℕ} {p : ℕ} {q : ℕ} {s : ℕ} {e : ℕ} {x : ℕ} {y : ℕ} {a : ℕ} {b : ℕ} {u : ℕ} {v : ℕ} : Chk (Clos_pre_ i w h z t f g p q s e x y a b u v) (Clos_pre i w h z t f g p q s e x y a b u v) := ⟨fun η =>
  have η := (((Chk.and (Chk.and isClos.of Prefix.of) (Chk.and (Chk.and Chk.atom (Chk.and (Chk.and Chk.atom Chk.atom) (Chk.and (Chk.and Chk.atom Chk.atom) (Chk.and (Chk.and Chk.atom Chk.atom) Chk.atom)))) Chk.atom)) : Chk (((if ((((Numerics.P i (1 : ℕ)) * (Numerics.P i (2 : ℕ))) * (Numerics.P i (0 : ℕ))) ≤ (Numerics.V i (0 : ℕ))) then (0 : ℕ) else (Numerics.fail (490 : ℕ))) + (((((if (h ≤ (Numerics.nout e)) then (0 : ℕ) else (Numerics.fail (554 : ℕ))) + ((if ((Numerics.cat y b) ≠ (0 : ℕ)) then (0 : ℕ) else (Numerics.fail (553 : ℕ))) + (if (q = (Numerics.cat y b)) then (0 : ℕ) else (Numerics.fail (552 : ℕ))))) + ((if ((Numerics.cat a x) ≠ (0 : ℕ)) then (0 : ℕ) else (Numerics.fail (551 : ℕ))) + (if (p = (Numerics.cat a x)) then (0 : ℕ) else (Numerics.fail (550 : ℕ))))) + ((if ((Numerics.wrap a e b) ≠ (0 : ℕ)) then (0 : ℕ) else (Numerics.fail (549 : ℕ))) + (if (f = (Numerics.wrap a e b)) then (0 : ℕ) else (Numerics.fail (548 : ℕ))))) + (if (t = (s + (Numerics.nout a))) then (0 : ℕ) else (Numerics.fail (547 : ℕ))))) + ((Numerics.Prefix_ i w (6 : ℕ) a b (6 : ℕ) u v) + (Numerics.isClos_ i (0 : ℕ) w h z (s + (Numerics.nout u)) (Numerics.wrap u e v) g (Numerics.cat u x) (Numerics.cat y v)))) (((Numerics.isClos i (0 : ℕ) w h z (s + (Numerics.nout u)) (Numerics.wrap u e v) g (Numerics.cat u x) (Numerics.cat y v)) ∧ (Numerics.Prefix i w (6 : ℕ) a b (6 : ℕ) u v)) ∧ (((t = (s + (Numerics.nout a))) ∧ (((f = (Numerics.wrap a e b)) ∧ ((Numerics.wrap a e b) ≠ (0 : ℕ))) ∧ (((p = (Numerics.cat a x)) ∧ ((Numerics.cat a x) ≠ (0 : ℕ))) ∧ (((q = (Numerics.cat y b)) ∧ ((Numerics.cat y b) ≠ (0 : ℕ))) ∧ (h ≤ (Numerics.nout e)))))) ∧ ((((Numerics.P i (1 : ℕ)) * (Numerics.P i (2 : ℕ))) * (Numerics.P i (0 : ℕ))) ≤ (Numerics.V i (0 : ℕ)))))).1 ((Clos_pre_.e i w h z t f g p q s e x y a b u v).symm.trans η))
  ⟨η.1, η.2.1, η.2.2⟩⟩
attribute [irreducible] Clos_pre_
theorem Clos_turn_.e (i : ℕ) (w : ℕ) (h : ℕ) (z : ℕ) (t : ℕ) (f : ℕ) (g : ℕ) (p : ℕ) (q : ℕ) : Clos_turn_ i w h z t f g p q = ((if ((Numerics.P i (0 : ℕ)) ≤ (Numerics.V i (0 : ℕ))) then (0 : ℕ) else (Numerics.fail (429 : ℕ))) + ((((if ((Numerics.nout g) = h) then (0 : ℕ) else (Numerics.fail (557 : ℕ))) + (if ((Numerics.nout f) = h) then (0 : ℕ) else (Numerics.fail (556 : ℕ)))) + (if (z = (0 : ℕ)) then (0 : ℕ) else (Numerics.fail (555 : ℕ)))) + (Numerics.isClos_ i (0 : ℕ) w h (0 : ℕ) t g f q p))) := by same
structure Clos_turn (i : ℕ) (w : ℕ) (h : ℕ) (z : ℕ) (t : ℕ) (f : ℕ) (g : ℕ) (p : ℕ) (q : ℕ) : Prop where
  ok : ((Numerics.isClos i (0 : ℕ) w h (0 : ℕ) t g f q p) ∧ ((z = (0 : ℕ)) ∧ (((Numerics.nout f) = h) ∧ ((Numerics.nout g) = h))))
  le : ((Numerics.P i (0 : ℕ)) ≤ (Numerics.V i (0 : ℕ)))
theorem Clos_turn.of {i : ℕ} {w : ℕ} {h : ℕ} {z : ℕ} {t : ℕ} {f : ℕ} {g : ℕ} {p : ℕ} {q : ℕ} : Chk (Clos_turn_ i w h z t f g p q) (Clos_turn i w h z t f g p q) := …  -- left out, as it's much like another proof
attribute [irreducible] Clos_turn_
theorem Clos_sum_.e (i : ℕ) (w : ℕ) (h : ℕ) (z : ℕ) (t : ℕ) (f : ℕ) (g : ℕ) (p : ℕ) (q : ℕ) : Clos_sum_ i w h z t f g p q = ((if ((Numerics.P i (0 : ℕ)) ≤ (Numerics.V i (0 : ℕ))) then (0 : ℕ) else (Numerics.fail (429 : ℕ))) + ((if (z = (0 : ℕ)) then (0 : ℕ) else (Numerics.fail (555 : ℕ))) + (Numerics.isClos_ i (0 : ℕ) w h (1 : ℕ) t f g p q))) := by same
structure Clos_sum (i : ℕ) (w : ℕ) (h : ℕ) (z : ℕ) (t : ℕ) (f : ℕ) (g : ℕ) (p : ℕ) (q : ℕ) : Prop where
  ok : ((Numerics.isClos i (0 : ℕ) w h (1 : ℕ) t f g p q) ∧ (z = (0 : ℕ)))
  le : ((Numerics.P i (0 : ℕ)) ≤ (Numerics.V i (0 : ℕ)))
theorem Clos_sum.of {i : ℕ} {w : ℕ} {h : ℕ} {z : ℕ} {t : ℕ} {f : ℕ} {g : ℕ} {p : ℕ} {q : ℕ} : Chk (Clos_sum_ i w h z t f g p q) (Clos_sum i w h z t f g p q) := ⟨fun η =>
  have η := (((Chk.and (Chk.and isClos.of Chk.atom) Chk.atom) : Chk ((if ((Numerics.P i (0 : ℕ)) ≤ (Numerics.V i (0 : ℕ))) then (0 : ℕ) else (Numerics.fail (429 : ℕ))) + ((if (z = (0 : ℕ)) then (0 : ℕ) else (Numerics.fail (555 : ℕ))) + (Numerics.isClos_ i (0 : ℕ) w h (1 : ℕ) t f g p q))) (((Numerics.isClos i (0 : ℕ) w h (1 : ℕ) t f g p q) ∧ (z = (0 : ℕ))) ∧ ((Numerics.P i (0 : ℕ)) ≤ (Numerics.V i (0 : ℕ))))).1 ((Clos_sum_.e i w h z t f g p q).symm.trans η))
  ⟨η.1, η.2⟩⟩
attribute [irreducible] Clos_sum_
theorem isMx_.e (i : ℕ) (pk : ℕ) (w : ℕ) (B : ℕ) (h : ℕ) (t : ℕ) : isMx_ i pk w B h t = ((((((if (t = (Numerics.FT (Numerics.pm i pk) (6 : ℕ))) then (0 : ℕ) else (Numerics.fail (477 : ℕ))) + (if (h = (Numerics.FT (Numerics.pm i pk) (5 : ℕ))) then (0 : ℕ) else (Numerics.fail (560 : ℕ)))) + (if (B = (Numerics.FT (Numerics.pm i pk) (4 : ℕ))) then (0 : ℕ) else (Numerics.fail (559 : ℕ)))) + (if (w = (Numerics.FT (Numerics.pm i pk) (3 : ℕ))) then (0 : ℕ) else (Numerics.fail (273 : ℕ)))) + (if ((Numerics.FT (Numerics.pm i pk) (0 : ℕ)) = (15 : ℕ)) then (0 : ℕ) else (Numerics.fail (558 : ℕ)))) + (if ((Numerics.pm i pk) < i) then (0 : ℕ) else (Numerics.fail (271 : ℕ)))) := by same
structure isMx (i : ℕ) (pk : ℕ) (w : ℕ) (B : ℕ) (h : ℕ) (t : ℕ) : Prop where
  eq : (((Numerics.pm i pk) < i) ∧ (((Numerics.FT (Numerics.pm i pk) (0 : ℕ)) = (15 : ℕ)) ∧ ((w = (Numerics.FT (Numerics.pm i pk) (3 : ℕ))) ∧ ((B = (Numerics.FT (Numerics.pm i pk) (4 : ℕ))) ∧ ((h = (Numerics.FT (Numerics.pm i pk) (5 : ℕ))) ∧ (t = (Numerics.FT (Numerics.pm i pk) (6 : ℕ))))))))
theorem isMx.of {i : ℕ} {pk : ℕ} {w : ℕ} {B : ℕ} {h : ℕ} {t : ℕ} : Chk (isMx_ i pk w B h t) (isMx i pk w B h t) := …  -- left out, as it's much like another proof
attribute [irreducible] isMx_
theorem Mx_zero_.e (i : ℕ) (w : ℕ) (B : ℕ) (h : ℕ) (t : ℕ) : Mx_zero_ i w B h t = (((if ((1 : ℝ) ≤ (Numerics.V i (1 : ℕ))) then (0 : ℕ) else (Numerics.fail (563 : ℕ))) + (if ((1 : ℝ) ≤ (Numerics.V i (0 : ℕ))) then (0 : ℕ) else (Numerics.fail (562 : ℕ)))) + (if (h = (0 : ℕ)) then (0 : ℕ) else (Numerics.fail (561 : ℕ)))) := by same
structure Mx_zero (i : ℕ) (w : ℕ) (B : ℕ) (h : ℕ) (t : ℕ) : Prop where
  eq : (h = (0 : ℕ))
  le : (((1 : ℝ) ≤ (Numerics.V i (0 : ℕ))) ∧ ((1 : ℝ) ≤ (Numerics.V i (1 : ℕ))))
theorem Mx_zero.of {i : ℕ} {w : ℕ} {B : ℕ} {h : ℕ} {t : ℕ} : Chk (Mx_zero_ i w B h t) (Mx_zero i w B h t) := ⟨fun η =>
  have η := (((Chk.and Chk.atom (Chk.and Chk.atom Chk.atom)) : Chk (((if ((1 : ℝ) ≤ (Numerics.V i (1 : ℕ))) then (0 : ℕ) else (Numerics.fail (563 : ℕ))) + (if ((1 : ℝ) ≤ (Numerics.V i (0 : ℕ))) then (0 : ℕ) else (Numerics.fail (562 : ℕ)))) + (if (h = (0 : ℕ)) then (0 : ℕ) else (Numerics.fail (561 : ℕ)))) ((h = (0 : ℕ)) ∧ (((1 : ℝ) ≤ (Numerics.V i (0 : ℕ))) ∧ ((1 : ℝ) ≤ (Numerics.V i (1 : ℕ)))))).1 ((Mx_zero_.e i w B h t).symm.trans η))
  ⟨η.1, η.2⟩⟩
attribute [irreducible] Mx_zero_
theorem Mx_mul_.e (i : ℕ) (w : ℕ) (B : ℕ) (h : ℕ) (t : ℕ) (a : ℕ) (b : ℕ) : Mx_mul_ i w B h t a b = (((if (((Numerics.V (Numerics.pm i (0 : ℕ)) (1 : ℕ)) * (Numerics.V (Numerics.pm i (1 : ℕ)) (1 : ℕ))) ≤ (Numerics.V i (1 : ℕ))) then (0 : ℕ) else (Numerics.fail (565 : ℕ))) + (if (((Numerics.P i (0 : ℕ)) * (Numerics.P i (1 : ℕ))) ≤ (Numerics.V i (0 : ℕ))) then (0 : ℕ) else (Numerics.fail (503 : ℕ)))) + ((((if (h = (a + b)) then (0 : ℕ) else (Numerics.fail (564 : ℕ))) + (Numerics.Emits_ B (1 : ℕ))) + (Numerics.isMx_ i (1 : ℕ) w B b t)) + (Numerics.isMx_ i (0 : ℕ) w B a t))) := by same
structure Mx_mul (i : ℕ) (w : ℕ) (B : ℕ) (h : ℕ) (t : ℕ) (a : ℕ) (b : ℕ) : Prop where
  ok : ((Numerics.isMx i (0 : ℕ) w B a t) ∧ ((Numerics.isMx i (1 : ℕ) w B b t) ∧ ((Numerics.Emits B (1 : ℕ)) ∧ (h = (a + b)))))
  le : ((((Numerics.P i (0 : ℕ)) * (Numerics.P i (1 : ℕ))) ≤ (Numerics.V i (0 : ℕ))) ∧ (((Numerics.V (Numerics.pm i (0 : ℕ)) (1 : ℕ)) * (Numerics.V (Numerics.pm i (1 : ℕ)) (1 : ℕ))) ≤ (Numerics.V i (1 : ℕ))))
theorem Mx_mul.of {i : ℕ} {w : ℕ} {B : ℕ} {h : ℕ} {t : ℕ} {a : ℕ} {b : ℕ} : Chk (Mx_mul_ i w B h t a b) (Mx_mul i w B h t a b) := ⟨fun η =>
  have η := (((Chk.and (Chk.and isMx.of (Chk.and isMx.of (Chk.and Emits.of Chk.atom))) (Chk.and Chk.atom Chk.atom)) : Chk (((if (((Numerics.V (Numerics.pm i (0 : ℕ)) (1 : ℕ)) * (Numerics.V (Numerics.pm i (1 : ℕ)) (1 : ℕ))) ≤ (Numerics.V i (1 : ℕ))) then (0 : ℕ) else (Numerics.fail (565 : ℕ))) + (if (((Numerics.P i (0 : ℕ)) * (Numerics.P i (1 : ℕ))) ≤ (Numerics.V i (0 : ℕ))) then (0 : ℕ) else (Numerics.fail (503 : ℕ)))) + ((((if (h = (a + b)) then (0 : ℕ) else (Numerics.fail (564 : ℕ))) + (Numerics.Emits_ B (1 : ℕ))) + (Numerics.isMx_ i (1 : ℕ) w B b t)) + (Numerics.isMx_ i (0 : ℕ) w B a t))) (((Numerics.isMx i (0 : ℕ) w B a t) ∧ ((Numerics.isMx i (1 : ℕ) w B b t) ∧ ((Numerics.Emits B (1 : ℕ)) ∧ (h = (a + b))))) ∧ ((((Numerics.P i (0 : ℕ)) * (Numerics.P i (1 : ℕ))) ≤ (Numerics.V i (0 : ℕ))) ∧ (((Numerics.V (Numerics.pm i (0 : ℕ)) (1 : ℕ)) * (Numerics.V (Numerics.pm i (1 : ℕ)) (1 : ℕ))) ≤ (Numerics.V i (1 : ℕ)))))).1 ((Mx_mul_.e i w B h t a b).symm.trans η))
  ⟨η.1, η.2⟩⟩
attribute [irreducible] Mx_mul_
theorem Mx_clos_.e (i : ℕ) (w : ℕ) (B : ℕ) (h : ℕ) (t : ℕ) (p : ℕ) (q : ℕ) : Mx_clos_ i w B h t p q = (((if (((Numerics.V i (0 : ℕ)) * (Numerics.P i (0 : ℕ))) ≤ (Numerics.V i (1 : ℕ))) then (0 : ℕ) else (Numerics.fail (567 : ℕ))) + (if (((Numerics.P i (0 : ℕ)) + ((Numerics.P i (1 : ℕ)) * (Numerics.P i (2 : ℕ)))) ≤ (Numerics.V i (0 : ℕ))) then (0 : ℕ) else (Numerics.fail (566 : ℕ)))) + ((((Numerics.Emits_ B (1 : ℕ)) + (Numerics.isDist_ i (2 : ℕ) w t (6 : ℕ) (6 : ℕ) (0 : ℕ) q (0 : ℕ))) + (Numerics.isDist_ i (1 : ℕ) w t (6 : ℕ) (6 : ℕ) (0 : ℕ) p (0 : ℕ))) + (Numerics.isClos_ i (0 : ℕ) w h (0 : ℕ) t (Numerics.wall B h) (Numerics.wall B h) p q))) := by same
structure Mx_clos (i : ℕ) (w : ℕ) (B : ℕ) (h : ℕ) (t : ℕ) (p : ℕ) (q : ℕ) : Prop where
  ok : ((Numerics.isClos i (0 : ℕ) w h (0 : ℕ) t (Numerics.wall B h) (Numerics.wall B h) p q) ∧ ((Numerics.isDist i (1 : ℕ) w t (6 : ℕ) (6 : ℕ) (0 : ℕ) p (0 : ℕ)) ∧ ((Numerics.isDist i (2 : ℕ) w t (6 : ℕ) (6 : ℕ) (0 : ℕ) q (0 : ℕ)) ∧ (Numerics.Emits B (1 : ℕ)))))
  le : ((((Numerics.P i (0 : ℕ)) + ((Numerics.P i (1 : ℕ)) * (Numerics.P i (2 : ℕ)))) ≤ (Numerics.V i (0 : ℕ))) ∧ (((Numerics.V i (0 : ℕ)) * (Numerics.P i (0 : ℕ))) ≤ (Numerics.V i (1 : ℕ))))
theorem Mx_clos.of {i : ℕ} {w : ℕ} {B : ℕ} {h : ℕ} {t : ℕ} {p : ℕ} {q : ℕ} : Chk (Mx_clos_ i w B h t p q) (Mx_clos i w B h t p q) := ⟨fun η =>
  have η := (((Chk.and (Chk.and isClos.of (Chk.and isDist.of (Chk.and isDist.of Emits.of))) (Chk.and Chk.atom Chk.atom)) : Chk (((if (((Numerics.V i (0 : ℕ)) * (Numerics.P i (0 : ℕ))) ≤ (Numerics.V i (1 : ℕ))) then (0 : ℕ) else (Numerics.fail (567 : ℕ))) + (if (((Numerics.P i (0 : ℕ)) + ((Numerics.P i (1 : ℕ)) * (Numerics.P i (2 : ℕ)))) ≤ (Numerics.V i (0 : ℕ))) then (0 : ℕ) else (Numerics.fail (566 : ℕ)))) + ((((Numerics.Emits_ B (1 : ℕ)) + (Numerics.isDist_ i (2 : ℕ) w t (6 : ℕ) (6 : ℕ) (0 : ℕ) q (0 : ℕ))) + (Numerics.isDist_ i (1 : ℕ) w t (6 : ℕ) (6 : ℕ) (0 : ℕ) p (0 : ℕ))) + (Numerics.isClos_ i (0 : ℕ) w h (0 : ℕ) t (Numerics.wall B h) (Numerics.wall B h) p q))) (((Numerics.isClos i (0 : ℕ) w h (0 : ℕ) t (Numerics.wall B h) (Numerics.wall B h) p q) ∧ ((Numerics.isDist i (1 : ℕ) w t (6 : ℕ) (6 : ℕ) (0 : ℕ) p (0 : ℕ)) ∧ ((Numerics.isDist i (2 : ℕ) w t (6 : ℕ) (6 : ℕ) (0 : ℕ) q (0 : ℕ)) ∧ (Numerics.Emits B (1 : ℕ))))) ∧ ((((Numerics.P i (0 : ℕ)) + ((Numerics.P i (1 : ℕ)) * (Numerics.P i (2 : ℕ)))) ≤ (Numerics.V i (0 : ℕ))) ∧ (((Numerics.V i (0 : ℕ)) * (Numerics.P i (0 : ℕ))) ≤ (Numerics.V i (1 : ℕ)))))).1 ((Mx_clos_.e i w B h t p q).symm.trans η))
  ⟨η.1, η.2⟩⟩
attribute [irreducible] Mx_clos_
theorem Mx_halves_.e (i : ℕ) (w : ℕ) (B : ℕ) (h : ℕ) (t : ℕ) (a : ℕ) (b : ℕ) : Mx_halves_ i w B h t a b = (((if ((Numerics.sq (Numerics.V i (0 : ℕ))) ≤ (Numerics.V i (1 : ℕ))) then (0 : ℕ) else (Numerics.fail (569 : ℕ))) + (if (((Numerics.P i (0 : ℕ)) * (Numerics.P i (1 : ℕ))) ≤ (Numerics.V i (0 : ℕ))) then (0 : ℕ) else (Numerics.fail (503 : ℕ)))) + ((((if (t = (b + a)) then (0 : ℕ) else (Numerics.fail (568 : ℕ))) + (Numerics.Emits_ B (1 : ℕ))) + (Numerics.isDist_ i (1 : ℕ) w h (6 : ℕ) (7 : ℕ) b (Numerics.wall B h) (0 : ℕ))) + (Numerics.isDist_ i (0 : ℕ) w h (6 : ℕ) (7 : ℕ) a (Numerics.wall B h) (0 : ℕ)))) := by same
structure Mx_halves (i : ℕ) (w : ℕ) (B : ℕ) (h : ℕ) (t : ℕ) (a : ℕ) (b : ℕ) : Prop where
  ok : ((Numerics.isDist i (0 : ℕ) w h (6 : ℕ) (7 : ℕ) a (Numerics.wall B h) (0 : ℕ)) ∧ ((Numerics.isDist i (1 : ℕ) w h (6 : ℕ) (7 : ℕ) b (Numerics.wall B h) (0 : ℕ)) ∧ ((Numerics.Emits B (1 : ℕ)) ∧ (t = (b + a)))))
  le : ((((Numerics.P i (0 : ℕ)) * (Numerics.P i (1 : ℕ))) ≤ (Numerics.V i (0 : ℕ))) ∧ ((Numerics.sq (Numerics.V i (0 : ℕ))) ≤ (Numerics.V i (1 : ℕ))))
theorem Mx_halves.of {i : ℕ} {w : ℕ} {B : ℕ} {h : ℕ} {t : ℕ} {a : ℕ} {b : ℕ} : Chk (Mx_halves_ i w B h t a b) (Mx_halves i w B h t a b) := …  -- left out, as it's much like another proof
attribute [irreducible] Mx_halves_
theorem Mx_side_.e (i : ℕ) (w : ℕ) (B : ℕ) (h : ℕ) (t : ℕ) : Mx_side_ i w B h t = (((if ((Numerics.sq (Numerics.V i (0 : ℕ))) ≤ (Numerics.V i (1 : ℕ))) then (0 : ℕ) else (Numerics.fail (569 : ℕ))) + (if ((((Numerics.sq (Numerics.P i (0 : ℕ))) * (Numerics.P i (1 : ℕ))) * (Numerics.turns w (7 : ℕ) (6 : ℕ))) ≤ (Numerics.V i (0 : ℕ))) then (0 : ℕ) else (Numerics.fail (570 : ℕ)))) + (((Numerics.Emits_ B (1 : ℕ)) + (Numerics.isPow_ i (1 : ℕ) w t (6 : ℕ) h)) + (Numerics.isDist_ i (0 : ℕ) w h (6 : ℕ) (6 : ℕ) (0 : ℕ) (Numerics.wall B h) (0 : ℕ)))) := by same
structure Mx_side (i : ℕ) (w : ℕ) (B : ℕ) (h : ℕ) (t : ℕ) : Prop where
  ok : ((Numerics.isDist i (0 : ℕ) w h (6 : ℕ) (6 : ℕ) (0 : ℕ) (Numerics.wall B h) (0 : ℕ)) ∧ ((Numerics.isPow i (1 : ℕ) w t (6 : ℕ) h) ∧ (Numerics.Emits B (1 : ℕ))))
  le : (((((Numerics.sq (Numerics.P i (0 : ℕ))) * (Numerics.P i (1 : ℕ))) * (Numerics.turns w (7 : ℕ) (6 : ℕ))) ≤ (Numerics.V i (0 : ℕ))) ∧ ((Numerics.sq (Numerics.V i (0 : ℕ))) ≤ (Numerics.V i (1 : ℕ))))
theorem Mx_side.of {i : ℕ} {w : ℕ} {B : ℕ} {h : ℕ} {t : ℕ} : Chk (Mx_side_ i w B h t) (Mx_side i w B h t) := ⟨fun η =>
  have η := (((Chk.and (Chk.and isDist.of (Chk.and isPow.of Emits.of)) (Chk.and Chk.atom Chk.atom)) : Chk (((if ((Numerics.sq (Numerics.V i (0 : ℕ))) ≤ (Numerics.V i (1 : ℕ))) then (0 : ℕ) else (Numerics.fail (569 : ℕ))) + (if ((((Numerics.sq (Numerics.P i (0 : ℕ))) * (Numerics.P i (1 : ℕ))) * (Numerics.turns w (7 : ℕ) (6 : ℕ))) ≤ (Numerics.V i (0 : ℕ))) then (0 : ℕ) else (Numerics.fail (570 : ℕ)))) + (((Numerics.Emits_ B (1 : ℕ)) + (Numerics.isPow_ i (1 : ℕ) w t (6 : ℕ) h)) + (Numerics.isDist_ i (0 : ℕ) w h (6 : ℕ) (6 : ℕ) (0 : ℕ) (Numerics.wall B h) (0 : ℕ)))) (((Numerics.isDist i (0 : ℕ) w h (6 : ℕ) (6 : ℕ) (0 : ℕ) (Numerics.wall B h) (0 : ℕ)) ∧ ((Numerics.isPow i (1 : ℕ) w t (6 : ℕ) h) ∧ (Numerics.Emits B (1 : ℕ)))) ∧ (((((Numerics.sq (Numerics.P i (0 : ℕ))) * (Numerics.P i (1 : ℕ))) * (Numerics.turns w (7 : ℕ) (6 : ℕ))) ≤ (Numerics.V i (0 : ℕ))) ∧ ((Numerics.sq (Numerics.V i (0 : ℕ))) ≤ (Numerics.V i (1 : ℕ)))))).1 ((Mx_side_.e i w B h t).symm.trans η))
  ⟨η.1, η.2⟩⟩
attribute [irreducible] Mx_side_
theorem isDamp_.e (i : ℕ) (pk : ℕ) (w : ℕ) (B : ℕ) (h : ℕ) (t : ℕ) (u : ℕ) : isDamp_ i pk w B h t u = ((if (u ≠ (0 : ℕ)) then (0 : ℕ) else (Numerics.fail (284 : ℕ))) + (((((((if (u = (Numerics.FT (Numerics.pm i pk) (7 : ℕ))) then (0 : ℕ) else (Numerics.fail (301 : ℕ))) + (if (t = (Numerics.FT (Numerics.pm i pk) (6 : ℕ))) then (0 : ℕ) else (Numerics.fail (477 : ℕ)))) + (if (h = (Numerics.FT (Numerics.pm i pk) (5 : ℕ))) then (0 : ℕ) else (Numerics.fail (560 : ℕ)))) + (if (B = (Numerics.FT (Numerics.pm i pk) (4 : ℕ))) then (0 : ℕ) else (Numerics.fail (559 : ℕ)))) + (if (w = (Numerics.FT (Numerics.pm i pk) (3 : ℕ))) then (0 : ℕ) else (Numerics.fail (273 : ℕ)))) + (if ((Numerics.FT (Numerics.pm i pk) (0 : ℕ)) = (16 : ℕ)) then (0 : ℕ) else (Numerics.fail (571 : ℕ)))) + (if ((Numerics.pm i pk) < i) then (0 : ℕ) else (Numerics.fail (271 : ℕ))))) := by same
structure isDamp (i : ℕ) (pk : ℕ) (w : ℕ) (B : ℕ) (h : ℕ) (t : ℕ) (u : ℕ) : Prop where
  eq : (((Numerics.pm i pk) < i) ∧ (((Numerics.FT (Numerics.pm i pk) (0 : ℕ)) = (16 : ℕ)) ∧ ((w = (Numerics.FT (Numerics.pm i pk) (3 : ℕ))) ∧ ((B = (Numerics.FT (Numerics.pm i pk) (4 : ℕ))) ∧ ((h = (Numerics.FT (Numerics.pm i pk) (5 : ℕ))) ∧ ((t = (Numerics.FT (Numerics.pm i pk) (6 : ℕ))) ∧ (u = (Numerics.FT (Numerics.pm i pk) (7 : ℕ)))))))))
  u0 : (u ≠ (0 : ℕ))
theorem isDamp.of {i : ℕ} {pk : ℕ} {w : ℕ} {B : ℕ} {h : ℕ} {t : ℕ} {u : ℕ} : Chk (isDamp_ i pk w B h t u) (isDamp i pk w B h t u) := …  -- left out, as it's much like another proof
attribute [irreducible] isDamp_
theorem rowed.e (B : ℕ) (t : ℕ) (v : ℕ) : rowed B t v = (Numerics.along (Numerics.wrap (Numerics.one B) v (Numerics.one B)) (0 : ℕ) (4 : ℕ) t (5 : ℕ) (0 : ℕ)) := by same
attribute [irreducible] rowed
theorem Damp_mx_.e (i : ℕ) (w : ℕ) (B : ℕ) (h : ℕ) (t : ℕ) (u : ℕ) : Damp_mx_ i w B h t u = ((if ((Numerics.P i (0 : ℕ)) ≤ (Numerics.V i (0 : ℕ))) then (0 : ℕ) else (Numerics.fail (572 : ℕ))) + (Numerics.isMx_ i (0 : ℕ) w B h t)) := by same
structure Damp_mx (i : ℕ) (w : ℕ) (B : ℕ) (h : ℕ) (t : ℕ) (u : ℕ) : Prop where
  ok : ((Numerics.isMx i (0 : ℕ) w B h t) ∧ ((Numerics.P i (0 : ℕ)) ≤ (Numerics.V i (0 : ℕ))))
theorem Damp_mx.of {i : ℕ} {w : ℕ} {B : ℕ} {h : ℕ} {t : ℕ} {u : ℕ} : Chk (Damp_mx_ i w B h t u) (Damp_mx i w B h t u) := ⟨fun η =>
  have η := (((Chk.and isMx.of Chk.atom) : Chk ((if ((Numerics.P i (0 : ℕ)) ≤ (Numerics.V i (0 : ℕ))) then (0 : ℕ) else (Numerics.fail (572 : ℕ))) + (Numerics.isMx_ i (0 : ℕ) w B h t)) ((Numerics.isMx i (0 : ℕ) w B h t) ∧ ((Numerics.P i (0 : ℕ)) ≤ (Numerics.V i (0 : ℕ))))).1 ((Damp_mx_.e i w B h t u).symm.trans η))
  ⟨η⟩⟩
attribute [irreducible] Damp_mx_
theorem Damp_walk_.e (i : ℕ) (w : ℕ) (B : ℕ) (h : ℕ) (t : ℕ) (u : ℕ) (n : ℕ) (k : ℕ) : Damp_walk_ i w B h t u n k = (((((if ((((Numerics.P i (0 : ℕ)) * (Numerics.P i (3 : ℕ))) + (((Numerics.V i (1 : ℕ)) * (Numerics.P i (2 : ℕ))) * (∑ j ∈ Finset.range n, (Numerics.P i ((3 : ℕ) + j))))) ≤ (Numerics.V i (0 : ℕ))) then (0 : ℕ) else (Numerics.fail (578 : ℕ))) + (if (((((Numerics.P i (0 : ℕ)) * (Numerics.V i (2 : ℕ))) + (Numerics.P i (1 : ℕ))) / (((1 : ℝ) - ((Numerics.P i (2 : ℕ)) * (Numerics.V i (2 : ℕ)))) ^ n)) ≤ (Numerics.V i (1 : ℕ))) then (0 : ℕ) else (Numerics.fail (577 : ℕ)))) + ((((if ((0 : ℝ) < ((1 : ℝ) - ((Numerics.P i (2 : ℕ)) * (Numerics.V i (2 : ℕ))))) then (0 : ℕ) else (Numerics.fail (576 : ℕ))) + (if ((0 : ℕ) < n) then (0 : ℕ) else (Numerics.fail (575 : ℕ)))) + (if (h = (n + k)) then (0 : ℕ) else (Numerics.fail (574 : ℕ)))) + (Numerics.Emits_ B (1 : ℕ)))) + (∑ j ∈ Finset.range n, ((if ((Numerics.V (Numerics.pm i ((3 : ℕ) + j)) (1 : ℕ)) ≤ (Numerics.V i (2 : ℕ))) then (0 : ℕ) else (Numerics.fail (573 : ℕ))) + (Numerics.isDamp_ i ((3 : ℕ) + j) w B (k + j) t u)))) + (((Numerics.isDist_ i (2 : ℕ) w t (6 : ℕ) (6 : ℕ) (0 : ℕ) (Numerics.rowed B t u) u) + (Numerics.isDist_ i (1 : ℕ) w t (6 : ℕ) (6 : ℕ) (0 : ℕ) u (0 : ℕ))) + (Numerics.isClos_ i (0 : ℕ) w n (0 : ℕ) t (Numerics.wall B n) (Numerics.wall B n) u u))) := by same
structure Damp_walk (i : ℕ) (w : ℕ) (B : ℕ) (h : ℕ) (t : ℕ) (u : ℕ) (n : ℕ) (k : ℕ) : Prop where
  ok : ((Numerics.isClos i (0 : ℕ) w n (0 : ℕ) t (Numerics.wall B n) (Numerics.wall B n) u u) ∧ ((Numerics.isDist i (1 : ℕ) w t (6 : ℕ) (6 : ℕ) (0 : ℕ) u (0 : ℕ)) ∧ (Numerics.isDist i (2 : ℕ) w t (6 : ℕ) (6 : ℕ) (0 : ℕ) (Numerics.rowed B t u) u)))
  thin : (∀ j : ℕ, j < n → ((Numerics.isDamp i ((3 : ℕ) + j) w B (k + j) t u) ∧ ((Numerics.V (Numerics.pm i ((3 : ℕ) + j)) (1 : ℕ)) ≤ (Numerics.V i (2 : ℕ)))))
  eq : ((Numerics.Emits B (1 : ℕ)) ∧ ((h = (n + k)) ∧ (((0 : ℕ) < n) ∧ ((0 : ℝ) < ((1 : ℝ) - ((Numerics.P i (2 : ℕ)) * (Numerics.V i (2 : ℕ))))))))
  le : ((((((Numerics.P i (0 : ℕ)) * (Numerics.V i (2 : ℕ))) + (Numerics.P i (1 : ℕ))) / (((1 : ℝ) - ((Numerics.P i (2 : ℕ)) * (Numerics.V i (2 : ℕ)))) ^ n)) ≤ (Numerics.V i (1 : ℕ))) ∧ ((((Numerics.P i (0 : ℕ)) * (Numerics.P i (3 : ℕ))) + (((Numerics.V i (1 : ℕ)) * (Numerics.P i (2 : ℕ))) * (∑ j ∈ Finset.range n, (Numerics.P i ((3 : ℕ) + j))))) ≤ (Numerics.V i (0 : ℕ))))
theorem Damp_walk.of {i : ℕ} {w : ℕ} {B : ℕ} {h : ℕ} {t : ℕ} {u : ℕ} {n : ℕ} {k : ℕ} : Chk (Damp_walk_ i w B h t u n k) (Damp_walk i w B h t u n k) := ⟨fun η =>
  have η := (((Chk.and (Chk.and isClos.of (Chk.and isDist.of isDist.of)) (Chk.and (Chk.all fun _ => (Chk.and isDamp.of Chk.atom)) (Chk.and (Chk.and Emits.of (Chk.and Chk.atom (Chk.and Chk.atom Chk.atom))) (Chk.and Chk.atom Chk.atom)))) : Chk (((((if ((((Numerics.P i (0 : ℕ)) * (Numerics.P i (3 : ℕ))) + (((Numerics.V i (1 : ℕ)) * (Numerics.P i (2 : ℕ))) * (∑ j ∈ Finset.range n, (Numerics.P i ((3 : ℕ) + j))))) ≤ (Numerics.V i (0 : ℕ))) then (0 : ℕ) else (Numerics.fail (578 : ℕ))) + (if (((((Numerics.P i (0 : ℕ)) * (Numerics.V i (2 : ℕ))) + (Numerics.P i (1 : ℕ))) / (((1 : ℝ) - ((Numerics.P i (2 : ℕ)) * (Numerics.V i (2 : ℕ)))) ^ n)) ≤ (Numerics.V i (1 : ℕ))) then (0 : ℕ) else (Numerics.fail (577 : ℕ)))) + ((((if ((0 : ℝ) < ((1 : ℝ) - ((Numerics.P i (2 : ℕ)) * (Numerics.V i (2 : ℕ))))) then (0 : ℕ) else (Numerics.fail (576 : ℕ))) + (if ((0 : ℕ) < n) then (0 : ℕ) else (Numerics.fail (575 : ℕ)))) + (if (h = (n + k)) then (0 : ℕ) else (Numerics.fail (574 : ℕ)))) + (Numerics.Emits_ B (1 : ℕ)))) + (∑ j ∈ Finset.range n, ((if ((Numerics.V (Numerics.pm i ((3 : ℕ) + j)) (1 : ℕ)) ≤ (Numerics.V i (2 : ℕ))) then (0 : ℕ) else (Numerics.fail (573 : ℕ))) + (Numerics.isDamp_ i ((3 : ℕ) + j) w B (k + j) t u)))) + (((Numerics.isDist_ i (2 : ℕ) w t (6 : ℕ) (6 : ℕ) (0 : ℕ) (Numerics.rowed B t u) u) + (Numerics.isDist_ i (1 : ℕ) w t (6 : ℕ) (6 : ℕ) (0 : ℕ) u (0 : ℕ))) + (Numerics.isClos_ i (0 : ℕ) w n (0 : ℕ) t (Numerics.wall B n) (Numerics.wall B n) u u))) (((Numerics.isClos i (0 : ℕ) w n (0 : ℕ) t (Numerics.wall B n) (Numerics.wall B n) u u) ∧ ((Numerics.isDist i (1 : ℕ) w t (6 : ℕ) (6 : ℕ) (0 : ℕ) u (0 : ℕ)) ∧ (Numerics.isDist i (2 : ℕ) w t (6 : ℕ) (6 : ℕ) (0 : ℕ) (Numerics.rowed B t u) u))) ∧ ((∀ j : ℕ, j < n → ((Numerics.isDamp i ((3 : ℕ) + j) w B (k + j) t u) ∧ ((Numerics.V (Numerics.pm i ((3 : ℕ) + j)) (1 : ℕ)) ≤ (Numerics.V i (2 : ℕ))))) ∧ (((Numerics.Emits B (1 : ℕ)) ∧ ((h = (n + k)) ∧ (((0 : ℕ) < n) ∧ ((0 : ℝ) < ((1 : ℝ) - ((Numerics.P i (2 : ℕ)) * (Numerics.V i (2 : ℕ)))))))) ∧ ((((((Numerics.P i (0 : ℕ)) * (Numerics.V i (2 : ℕ))) + (Numerics.P i (1 : ℕ))) / (((1 : ℝ) - ((Numerics.P i (2 : ℕ)) * (Numerics.V i (2 : ℕ)))) ^ n)) ≤ (Numerics.V i (1 : ℕ))) ∧ ((((Numerics.P i (0 : ℕ)) * (Numerics.P i (3 : ℕ))) + (((Numerics.V i (1 : ℕ)) * (Numerics.P i (2 : ℕ))) * (∑ j ∈ Finset.range n, (Numerics.P i ((3 : ℕ) + j))))) ≤ (Numerics.V i (0 : ℕ)))))))).1 ((Damp_walk_.e i w B h t u n k).symm.trans η))
  ⟨η.1, η.2.1, η.2.2.1, η.2.2.2⟩⟩
attribute [irreducible] Damp_walk_
theorem isIs_.e (i : ℕ) (pk : ℕ) (p : ℕ) (B : ℕ) (h : ℕ) (t : ℕ) (u : ℕ) (v : ℕ) : isIs_ i pk p B h t u v = (((if (v ≠ (0 : ℕ)) then (0 : ℕ) else (Numerics.fail (581 : ℕ))) + (if (u ≠ (0 : ℕ)) then (0 : ℕ) else (Numerics.fail (284 : ℕ)))) + ((((((((if (v = (Numerics.FT (Numerics.pm i pk) (8 : ℕ))) then (0 : ℕ) else (Numerics.fail (580 : ℕ))) + (if (u = (Numerics.FT (Numerics.pm i pk) (7 : ℕ))) then (0 : ℕ) else (Numerics.fail (301 : ℕ)))) + (if (t = (Numerics.FT (Numerics.pm i pk) (6 : ℕ))) then (0 : ℕ) else (Numerics.fail (477 : ℕ)))) + (if (h = (Numerics.FT (Numerics.pm i pk) (5 : ℕ))) then (0 : ℕ) else (Numerics.fail (560 : ℕ)))) + (if (B = (Numerics.FT (Numerics.pm i pk) (4 : ℕ))) then (0 : ℕ) else (Numerics.fail (559 : ℕ)))) + (if (p = (Numerics.FT (Numerics.pm i pk) (3 : ℕ))) then (0 : ℕ) else (Numerics.fail (431 : ℕ)))) + (if ((Numerics.FT (Numerics.pm i pk) (0 : ℕ)) = (17 : ℕ)) then (0 : ℕ) else (Numerics.fail (579 : ℕ)))) + (if ((Numerics.pm i pk) < i) then (0 : ℕ) else (Numerics.fail (271 : ℕ))))) := by same
structure isIs (i : ℕ) (pk : ℕ) (p : ℕ) (B : ℕ) (h : ℕ) (t : ℕ) (u : ℕ) (v : ℕ) : Prop where
  eq : (((Numerics.pm i pk) < i) ∧ (((Numerics.FT (Numerics.pm i pk) (0 : ℕ)) = (17 : ℕ)) ∧ ((p = (Numerics.FT (Numerics.pm i pk) (3 : ℕ))) ∧ ((B = (Numerics.FT (Numerics.pm i pk) (4 : ℕ))) ∧ ((h = (Numerics.FT (Numerics.pm i pk) (5 : ℕ))) ∧ ((t = (Numerics.FT (Numerics.pm i pk) (6 : ℕ))) ∧ ((u = (Numerics.FT (Numerics.pm i pk) (7 : ℕ))) ∧ (v = (Numerics.FT (Numerics.pm i pk) (8 : ℕ))))))))))
  u0 : (u ≠ (0 : ℕ))
  v0 : (v ≠ (0 : ℕ))
theorem isIs.of {i : ℕ} {pk : ℕ} {p : ℕ} {B : ℕ} {h : ℕ} {t : ℕ} {u : ℕ} {v : ℕ} : Chk (isIs_ i pk p B h t u v) (isIs i pk p B h t u v) := ⟨fun η =>
  have η := (((Chk.and (Chk.and Chk.atom (Chk.and Chk.atom (Chk.and Chk.atom (Chk.and Chk.atom (Chk.and Chk.atom (Chk.and Chk.atom (Chk.and Chk.atom Chk.atom))))))) (Chk.and Chk.atom Chk.atom)) : Chk (((if (v ≠ (0 : ℕ)) then (0 : ℕ) else (Numerics.fail (581 : ℕ))) + (if (u ≠ (0 : ℕ)) then (0 : ℕ) else (Numerics.fail (284 : ℕ)))) + ((((((((if (v = (Numerics.FT (Numerics.pm i pk) (8 : ℕ))) then (0 : ℕ) else (Numerics.fail (580 : ℕ))) + (if (u = (Numerics.FT (Numerics.pm i pk) (7 : ℕ))) then (0 : ℕ) else (Numerics.fail (301 : ℕ)))) + (if (t = (Numerics.FT (Numerics.pm i pk) (6 : ℕ))) then (0 : ℕ) else (Numerics.fail (477 : ℕ)))) + (if (h = (Numerics.FT (Numerics.pm i pk) (5 : ℕ))) then (0 : ℕ) else (Numerics.fail (560 : ℕ)))) + (if (B = (Numerics.FT (Numerics.pm i pk) (4 : ℕ))) then (0 : ℕ) else (Numerics.fail (559 : ℕ)))) + (if (p = (Numerics.FT (Numerics.pm i pk) (3 : ℕ))) then (0 : ℕ) else (Numerics.fail (431 : ℕ)))) + (if ((Numerics.FT (Numerics.pm i pk) (0 : ℕ)) = (17 : ℕ)) then (0 : ℕ) else (Numerics.fail (579 : ℕ)))) + (if ((Numerics.pm i pk) < i) then (0 : ℕ) else (Numerics.fail (271 : ℕ))))) ((((Numerics.pm i pk) < i) ∧ (((Numerics.FT (Numerics.pm i pk) (0 : ℕ)) = (17 : ℕ)) ∧ ((p = (Numerics.FT (Numerics.pm i pk) (3 : ℕ))) ∧ ((B = (Numerics.FT (Numerics.pm i pk) (4 : ℕ))) ∧ ((h = (Numerics.FT (Numerics.pm i pk) (5 : ℕ))) ∧ ((t = (Numerics.FT (Numerics.pm i pk) (6 : ℕ))) ∧ ((u = (Numerics.FT (Numerics.pm i pk) (7 : ℕ))) ∧ (v = (Numerics.FT (Numerics.pm i pk) (8 : ℕ)))))))))) ∧ ((u ≠ (0 : ℕ)) ∧ (v ≠ (0 : ℕ))))).1 ((isIs_.e i pk p B h t u v).symm.trans η))
  ⟨η.1, η.2.1, η.2.2⟩⟩
attribute [irreducible] isIs_
theorem Is_refl_.e (i : ℕ) (p : ℕ) (B : ℕ) (h : ℕ) (t : ℕ) (u : ℕ) (v : ℕ) : Is_refl_ i p B h t u v = ((((((if ((Numerics.FT p (8 : ℕ)) = v) then (0 : ℕ) else (Numerics.fail (587 : ℕ))) + (if ((Numerics.FT p (7 : ℕ)) = u) then (0 : ℕ) else (Numerics.fail (586 : ℕ)))) + (if ((Numerics.FT p (6 : ℕ)) = t) then (0 : ℕ) else (Numerics.fail (585 : ℕ)))) + (if ((Numerics.FT p (5 : ℕ)) = h) then (0 : ℕ) else (Numerics.fail (584 : ℕ)))) + (if ((Numerics.FT p (4 : ℕ)) = B) then (0 : ℕ) else (Numerics.fail (583 : ℕ)))) + (if (p ≠ (0 : ℕ)) then (0 : ℕ) else (Numerics.fail (582 : ℕ)))) := by same
structure Is_refl (i : ℕ) (p : ℕ) (B : ℕ) (h : ℕ) (t : ℕ) (u : ℕ) (v : ℕ) : Prop where
  eq : ((p ≠ (0 : ℕ)) ∧ (((Numerics.FT p (4 : ℕ)) = B) ∧ (((Numerics.FT p (5 : ℕ)) = h) ∧ (((Numerics.FT p (6 : ℕ)) = t) ∧ (((Numerics.FT p (7 : ℕ)) = u) ∧ ((Numerics.FT p (8 : ℕ)) = v))))))
theorem Is_refl.of {i : ℕ} {p : ℕ} {B : ℕ} {h : ℕ} {t : ℕ} {u : ℕ} {v : ℕ} : Chk (Is_refl_ i p B h t u v) (Is_refl i p B h t u v) := …  -- left out, as it's much like another proof
attribute [irreducible] Is_refl_
theorem Is_fold_.e (i : ℕ) (p : ℕ) (B : ℕ) (h : ℕ) (t : ℕ) (u : ℕ) (v : ℕ) (e : ℕ) : Is_fold_ i p B h t u v e = (((Numerics.Emits_ B (1 : ℕ)) + ((if ((Numerics.rowed B t e) ≠ (0 : ℕ)) then (0 : ℕ) else (Numerics.fail (589 : ℕ))) + (if (v = (Numerics.rowed B t e)) then (0 : ℕ) else (Numerics.fail (588 : ℕ))))) + (Numerics.isIs_ i (0 : ℕ) p B (h + (1 : ℕ)) t u e)) := by same
structure Is_fold (i : ℕ) (p : ℕ) (B : ℕ) (h : ℕ) (t : ℕ) (u : ℕ) (v : ℕ) (e : ℕ) : Prop where
  ok : ((Numerics.isIs i (0 : ℕ) p B (h + (1 : ℕ)) t u e) ∧ (((v = (Numerics.rowed B t e)) ∧ ((Numerics.rowed B t e) ≠ (0 : ℕ))) ∧ (Numerics.Emits B (1 : ℕ))))
theorem Is_fold.of {i : ℕ} {p : ℕ} {B : ℕ} {h : ℕ} {t : ℕ} {u : ℕ} {v : ℕ} {e : ℕ} : Chk (Is_fold_ i p B h t u v e) (Is_fold i p B h t u v e) := ⟨fun η =>
  have η := (((Chk.and isIs.of (Chk.and (Chk.and Chk.atom Chk.atom) Emits.of)) : Chk (((Numerics.Emits_ B (1 : ℕ)) + ((if ((Numerics.rowed B t e) ≠ (0 : ℕ)) then (0 : ℕ) else (Numerics.fail (589 : ℕ))) + (if (v = (Numerics.rowed B t e)) then (0 : ℕ) else (Numerics.fail (588 : ℕ))))) + (Numerics.isIs_ i (0 : ℕ) p B (h + (1 : ℕ)) t u e)) ((Numerics.isIs i (0 : ℕ) p B (h + (1 : ℕ)) t u e) ∧ (((v = (Numerics.rowed B t e)) ∧ ((Numerics.rowed B t e) ≠ (0 : ℕ))) ∧ (Numerics.Emits B (1 : ℕ))))).1 ((Is_fold_.e i p B h t u v e).symm.trans η))
  ⟨η⟩⟩
attribute [irreducible] Is_fold_
theorem Is_unfold_.e (i : ℕ) (p : ℕ) (B : ℕ) (h : ℕ) (t : ℕ) (u : ℕ) (v : ℕ) (k : ℕ) : Is_unfold_ i p B h t u v k = (((Numerics.Emits_ B (1 : ℕ)) + (if (h = (k + (1 : ℕ))) then (0 : ℕ) else (Numerics.fail (590 : ℕ)))) + (Numerics.isIs_ i (0 : ℕ) p B k t u (Numerics.rowed B t v))) := by same
structure Is_unfold (i : ℕ) (p : ℕ) (B : ℕ) (h : ℕ) (t : ℕ) (u : ℕ) (v : ℕ) (k : ℕ) : Prop where
  ok : ((Numerics.isIs i (0 : ℕ) p B k t u (Numerics.rowed B t v)) ∧ ((h = (k + (1 : ℕ))) ∧ (Numerics.Emits B (1 : ℕ))))
theorem Is_unfold.of {i : ℕ} {p : ℕ} {B : ℕ} {h : ℕ} {t : ℕ} {u : ℕ} {v : ℕ} {k : ℕ} : Chk (Is_unfold_ i p B h t u v k) (Is_unfold i p B h t u v k) := ⟨fun η =>
  have η := (((Chk.and isIs.of (Chk.and Chk.atom Emits.of)) : Chk (((Numerics.Emits_ B (1 : ℕ)) + (if (h = (k + (1 : ℕ))) then (0 : ℕ) else (Numerics.fail (590 : ℕ)))) + (Numerics.isIs_ i (0 : ℕ) p B k t u (Numerics.rowed B t v))) ((Numerics.isIs i (0 : ℕ) p B k t u (Numerics.rowed B t v)) ∧ ((h = (k + (1 : ℕ))) ∧ (Numerics.Emits B (1 : ℕ))))).1 ((Is_unfold_.e i p B h t u v k).symm.trans η))
  ⟨η⟩⟩
attribute [irreducible] Is_unfold_
theorem Is_flip_.e (i : ℕ) (p : ℕ) (B : ℕ) (h : ℕ) (t : ℕ) (u : ℕ) (v : ℕ) : Is_flip_ i p B h t u v = (Numerics.isIs_ i (0 : ℕ) p B h t v u) := by same
structure Is_flip (i : ℕ) (p : ℕ) (B : ℕ) (h : ℕ) (t : ℕ) (u : ℕ) (v : ℕ) : Prop where
  ok : (Numerics.isIs i (0 : ℕ) p B h t v u)
theorem Is_flip.of {i : ℕ} {p : ℕ} {B : ℕ} {h : ℕ} {t : ℕ} {u : ℕ} {v : ℕ} : Chk (Is_flip_ i p B h t u v) (Is_flip i p B h t u v) := ⟨fun η =>
  have η := ((isIs.of : Chk (Numerics.isIs_ i (0 : ℕ) p B h t v u) (Numerics.isIs i (0 : ℕ) p B h t v u)).1 ((Is_flip_.e i p B h t u v).symm.trans η))
  ⟨η⟩⟩
attribute [irreducible] Is_flip_
theorem Is_turn_.e (i : ℕ) (p : ℕ) (B : ℕ) (h : ℕ) (t : ℕ) (u : ℕ) (v : ℕ) (A : ℕ) (a : ℕ) (b : ℕ) : Is_turn_ i p B h t u v A a b = (((((if ((Numerics.nout b) = (0 : ℕ)) then (0 : ℕ) else (Numerics.fail (595 : ℕ))) + (if ((Numerics.nout a) = (0 : ℕ)) then (0 : ℕ) else (Numerics.fail (594 : ℕ)))) + ((if ((Numerics.wrap a (Numerics.wall A t) b) ≠ (0 : ℕ)) then (0 : ℕ) else (Numerics.fail (593 : ℕ))) + (if (u = (Numerics.wrap a (Numerics.wall A t) b)) then (0 : ℕ) else (Numerics.fail (592 : ℕ))))) + (if (v = u) then (0 : ℕ) else (Numerics.fail (591 : ℕ)))) + (((Numerics.Emits_ B (1 : ℕ)) + (Numerics.Emits_ A (1 : ℕ))) + (Numerics.isIs_ i (0 : ℕ) p A t h (Numerics.wrap b (Numerics.wall B h) a) (Numerics.wrap b (Numerics.wall B h) a)))) := by same
structure Is_turn (i : ℕ) (p : ℕ) (B : ℕ) (h : ℕ) (t : ℕ) (u : ℕ) (v : ℕ) (A : ℕ) (a : ℕ) (b : ℕ) : Prop where
  ok : ((Numerics.isIs i (0 : ℕ) p A t h (Numerics.wrap b (Numerics.wall B h) a) (Numerics.wrap b (Numerics.wall B h) a)) ∧ ((Numerics.Emits A (1 : ℕ)) ∧ (Numerics.Emits B (1 : ℕ))))
  eq : ((v = u) ∧ (((u = (Numerics.wrap a (Numerics.wall A t) b)) ∧ ((Numerics.wrap a (Numerics.wall A t) b) ≠ (0 : ℕ))) ∧ (((Numerics.nout a) = (0 : ℕ)) ∧ ((Numerics.nout b) = (0 : ℕ)))))
theorem Is_turn.of {i : ℕ} {p : ℕ} {B : ℕ} {h : ℕ} {t : ℕ} {u : ℕ} {v : ℕ} {A : ℕ} {a : ℕ} {b : ℕ} : Chk (Is_turn_ i p B h t u v A a b) (Is_turn i p B h t u v A a b) := ⟨fun η =>
  have η := (((Chk.and (Chk.and isIs.of (Chk.and Emits.of Emits.of)) (Chk.and Chk.atom (Chk.and (Chk.and Chk.atom Chk.atom) (Chk.and Chk.atom Chk.atom)))) : Chk (((((if ((Numerics.nout b) = (0 : ℕ)) then (0 : ℕ) else (Numerics.fail (595 : ℕ))) + (if ((Numerics.nout a) = (0 : ℕ)) then (0 : ℕ) else (Numerics.fail (594 : ℕ)))) + ((if ((Numerics.wrap a (Numerics.wall A t) b) ≠ (0 : ℕ)) then (0 : ℕ) else (Numerics.fail (593 : ℕ))) + (if (u = (Numerics.wrap a (Numerics.wall A t) b)) then (0 : ℕ) else (Numerics.fail (592 : ℕ))))) + (if (v = u) then (0 : ℕ) else (Numerics.fail (591 : ℕ)))) + (((Numerics.Emits_ B (1 : ℕ)) + (Numerics.Emits_ A (1 : ℕ))) + (Numerics.isIs_ i (0 : ℕ) p A t h (Numerics.wrap b (Numerics.wall B h) a) (Numerics.wrap b (Numerics.wall B h) a)))) (((Numerics.isIs i (0 : ℕ) p A t h (Numerics.wrap b (Numerics.wall B h) a) (Numerics.wrap b (Numerics.wall B h) a)) ∧ ((Numerics.Emits A (1 : ℕ)) ∧ (Numerics.Emits B (1 : ℕ)))) ∧ ((v = u) ∧ (((u = (Numerics.wrap a (Numerics.wall A t) b)) ∧ ((Numerics.wrap a (Numerics.wall A t) b) ≠ (0 : ℕ))) ∧ (((Numerics.nout a) = (0 : ℕ)) ∧ ((Numerics.nout b) = (0 : ℕ))))))).1 ((Is_turn_.e i p B h t u v A a b).symm.trans η))
  ⟨η.1, η.2⟩⟩
attribute [irreducible] Is_turn_
theorem isRing_.e (i : ℕ) (pk : ℕ) (p : ℕ) (j : ℕ) : isRing_ i pk p j = ((((if (j = (Numerics.FT (Numerics.pm i pk) (4 : ℕ))) then (0 : ℕ) else (Numerics.fail (597 : ℕ))) + (if (p = (Numerics.FT (Numerics.pm i pk) (3 : ℕ))) then (0 : ℕ) else (Numerics.fail (431 : ℕ)))) + (if ((Numerics.FT (Numerics.pm i pk) (0 : ℕ)) = (18 : ℕ)) then (0 : ℕ) else (Numerics.fail (596 : ℕ)))) + (if ((Numerics.pm i pk) < i) then (0 : ℕ) else (Numerics.fail (271 : ℕ)))) := by same
structure isRing (i : ℕ) (pk : ℕ) (p : ℕ) (j : ℕ) : Prop where
  eq : (((Numerics.pm i pk) < i) ∧ (((Numerics.FT (Numerics.pm i pk) (0 : ℕ)) = (18 : ℕ)) ∧ ((p = (Numerics.FT (Numerics.pm i pk) (3 : ℕ))) ∧ (j = (Numerics.FT (Numerics.pm i pk) (4 : ℕ))))))
theorem isRing.of {i : ℕ} {pk : ℕ} {p : ℕ} {j : ℕ} : Chk (isRing_ i pk p j) (isRing i pk p j) := ⟨fun η =>
  have η := (((Chk.and Chk.atom (Chk.and Chk.atom (Chk.and Chk.atom Chk.atom))) : Chk ((((if (j = (Numerics.FT (Numerics.pm i pk) (4 : ℕ))) then (0 : ℕ) else (Numerics.fail (597 : ℕ))) + (if (p = (Numerics.FT (Numerics.pm i pk) (3 : ℕ))) then (0 : ℕ) else (Numerics.fail (431 : ℕ)))) + (if ((Numerics.FT (Numerics.pm i pk) (0 : ℕ)) = (18 : ℕ)) then (0 : ℕ) else (Numerics.fail (596 : ℕ)))) + (if ((Numerics.pm i pk) < i) then (0 : ℕ) else (Numerics.fail (271 : ℕ)))) (((Numerics.pm i pk) < i) ∧ (((Numerics.FT (Numerics.pm i pk) (0 : ℕ)) = (18 : ℕ)) ∧ ((p = (Numerics.FT (Numerics.pm i pk) (3 : ℕ))) ∧ (j = (Numerics.FT (Numerics.pm i pk) (4 : ℕ))))))).1 ((isRing_.e i pk p j).symm.trans η))
  ⟨η⟩⟩
attribute [irreducible] isRing_
theorem Ring_job_.e (i : ℕ) (p : ℕ) (j : ℕ) (B : ℕ) (t : ℕ) (u : ℕ) (v : ℕ) : Ring_job_ i p j B t u v = (((((if ((Numerics.VX (Nat.var0 j) (1 : ℕ)) = (Numerics.nil)) then (0 : ℕ) else (Numerics.fail (603 : ℕ))) + (if ((Numerics.VX (Nat.var0 j) (0 : ℕ)) = (Numerics.zipped (Numerics.cat u v) (0 : ℕ) t (0 : ℕ))) then (0 : ℕ) else (Numerics.fail (602 : ℕ)))) + (if ((Nat.mode j) = (1 : ℕ)) then (0 : ℕ) else (Numerics.fail (601 : ℕ)))) + (if (j < (Numerics.SZ (7 : ℕ) (0 : ℕ))) then (0 : ℕ) else (Numerics.fail (600 : ℕ)))) + ((((if ((Numerics.nout (Numerics.zipped (Numerics.cat u v) (0 : ℕ) t (0 : ℕ))) = (0 : ℕ)) then (0 : ℕ) else (Numerics.fail (599 : ℕ))) + (if ((Numerics.nout u) = t) then (0 : ℕ) else (Numerics.fail (598 : ℕ)))) + (Numerics.Boxed_ (Numerics.zipped (Numerics.cat u v) (0 : ℕ) t (0 : ℕ)) (Numerics.side j (0 : ℕ)) (Numerics.side j (0 : ℕ)))) + (Numerics.isIs_ i (0 : ℕ) p B (0 : ℕ) t u v))) := by same
structure Ring_job (i : ℕ) (p : ℕ) (j : ℕ) (B : ℕ) (t : ℕ) (u : ℕ) (v : ℕ) : Prop where
  ok : ((Numerics.isIs i (0 : ℕ) p B (0 : ℕ) t u v) ∧ ((Numerics.Boxed (Numerics.zipped (Numerics.cat u v) (0 : ℕ) t (0 : ℕ)) (Numerics.side j (0 : ℕ)) (Numerics.side j (0 : ℕ))) ∧ (((Numerics.nout u) = t) ∧ ((Numerics.nout (Numerics.zipped (Numerics.cat u v) (0 : ℕ) t (0 : ℕ))) = (0 : ℕ)))))
  job : ((j < (Numerics.SZ (7 : ℕ) (0 : ℕ))) ∧ (((Nat.mode j) = (1 : ℕ)) ∧ (((Numerics.VX (Nat.var0 j) (0 : ℕ)) = (Numerics.zipped (Numerics.cat u v) (0 : ℕ) t (0 : ℕ))) ∧ ((Numerics.VX (Nat.var0 j) (1 : ℕ)) = (Numerics.nil)))))
theorem Ring_job.of {i : ℕ} {p : ℕ} {j : ℕ} {B : ℕ} {t : ℕ} {u : ℕ} {v : ℕ} : Chk (Ring_job_ i p j B t u v) (Ring_job i p j B t u v) := ⟨fun η =>
  have η := (((Chk.and (Chk.and isIs.of (Chk.and Boxed.of (Chk.and Chk.atom Chk.atom))) (Chk.and Chk.atom (Chk.and Chk.atom (Chk.and Chk.atom Chk.atom)))) : Chk (((((if ((Numerics.VX (Nat.var0 j) (1 : ℕ)) = (Numerics.nil)) then (0 : ℕ) else (Numerics.fail (603 : ℕ))) + (if ((Numerics.VX (Nat.var0 j) (0 : ℕ)) = (Numerics.zipped (Numerics.cat u v) (0 : ℕ) t (0 : ℕ))) then (0 : ℕ) else (Numerics.fail (602 : ℕ)))) + (if ((Nat.mode j) = (1 : ℕ)) then (0 : ℕ) else (Numerics.fail (601 : ℕ)))) + (if (j < (Numerics.SZ (7 : ℕ) (0 : ℕ))) then (0 : ℕ) else (Numerics.fail (600 : ℕ)))) + ((((if ((Numerics.nout (Numerics.zipped (Numerics.cat u v) (0 : ℕ) t (0 : ℕ))) = (0 : ℕ)) then (0 : ℕ) else (Numerics.fail (599 : ℕ))) + (if ((Numerics.nout u) = t) then (0 : ℕ) else (Numerics.fail (598 : ℕ)))) + (Numerics.Boxed_ (Numerics.zipped (Numerics.cat u v) (0 : ℕ) t (0 : ℕ)) (Numerics.side j (0 : ℕ)) (Numerics.side j (0 : ℕ)))) + (Numerics.isIs_ i (0 : ℕ) p B (0 : ℕ) t u v))) (((Numerics.isIs i (0 : ℕ) p B (0 : ℕ) t u v) ∧ ((Numerics.Boxed (Numerics.zipped (Numerics.cat u v) (0 : ℕ) t (0 : ℕ)) (Numerics.side j (0 : ℕ)) (Numerics.side j (0 : ℕ))) ∧ (((Numerics.nout u) = t) ∧ ((Numerics.nout (Numerics.zipped (Numerics.cat u v) (0 : ℕ) t (0 : ℕ))) = (0 : ℕ))))) ∧ ((j < (Numerics.SZ (7 : ℕ) (0 : ℕ))) ∧ (((Nat.mode j) = (1 : ℕ)) ∧ (((Numerics.VX (Nat.var0 j) (0 : ℕ)) = (Numerics.zipped (Numerics.cat u v) (0 : ℕ) t (0 : ℕ))) ∧ ((Numerics.VX (Nat.var0 j) (1 : ℕ)) = (Numerics.nil))))))).1 ((Ring_job_.e i p j B t u v).symm.trans η))
  ⟨η.1, η.2⟩⟩
attribute [irreducible] Ring_job_
theorem isLin_.e (i : ℕ) (pk : ℕ) (p : ℕ) (q : ℕ) (r : ℕ) (s : ℕ) (x : ℕ) (y : ℕ) : isLin_ i pk p q r s x y = ((((((((if (y = (Numerics.FT (Numerics.pm i pk) (8 : ℕ))) then (0 : ℕ) else (Numerics.fail (609 : ℕ))) + (if (x = (Numerics.FT (Numerics.pm i pk) (7 : ℕ))) then (0 : ℕ) else (Numerics.fail (608 : ℕ)))) + (if (s = (Numerics.FT (Numerics.pm i pk) (6 : ℕ))) then (0 : ℕ) else (Numerics.fail (607 : ℕ)))) + (if (r = (Numerics.FT (Numerics.pm i pk) (5 : ℕ))) then (0 : ℕ) else (Numerics.fail (606 : ℕ)))) + (if (q = (Numerics.FT (Numerics.pm i pk) (4 : ℕ))) then (0 : ℕ) else (Numerics.fail (605 : ℕ)))) + (if (p = (Numerics.FT (Numerics.pm i pk) (3 : ℕ))) then (0 : ℕ) else (Numerics.fail (431 : ℕ)))) + (if ((Numerics.FT (Numerics.pm i pk) (0 : ℕ)) = (19 : ℕ)) then (0 : ℕ) else (Numerics.fail (604 : ℕ)))) + (if ((Numerics.pm i pk) < i) then (0 : ℕ) else (Numerics.fail (271 : ℕ)))) := by same
structure isLin (i : ℕ) (pk : ℕ) (p : ℕ) (q : ℕ) (r : ℕ) (s : ℕ) (x : ℕ) (y : ℕ) : Prop where
  eq : (((Numerics.pm i pk) < i) ∧ (((Numerics.FT (Numerics.pm i pk) (0 : ℕ)) = (19 : ℕ)) ∧ ((p = (Numerics.FT (Numerics.pm i pk) (3 : ℕ))) ∧ ((q = (Numerics.FT (Numerics.pm i pk) (4 : ℕ))) ∧ ((r = (Numerics.FT (Numerics.pm i pk) (5 : ℕ))) ∧ ((s = (Numerics.FT (Numerics.pm i pk) (6 : ℕ))) ∧ ((x = (Numerics.FT (Numerics.pm i pk) (7 : ℕ))) ∧ (y = (Numerics.FT (Numerics.pm i pk) (8 : ℕ))))))))))
theorem isLin.of {i : ℕ} {pk : ℕ} {p : ℕ} {q : ℕ} {r : ℕ} {s : ℕ} {x : ℕ} {y : ℕ} : Chk (isLin_ i pk p q r s x y) (isLin i pk p q r s x y) := ⟨fun η =>
  have η := (((Chk.and Chk.atom (Chk.and Chk.atom (Chk.and Chk.atom (Chk.and Chk.atom (Chk.and Chk.atom (Chk.and Chk.atom (Chk.and Chk.atom Chk.atom))))))) : Chk ((((((((if (y = (Numerics.FT (Numerics.pm i pk) (8 : ℕ))) then (0 : ℕ) else (Numerics.fail (609 : ℕ))) + (if (x = (Numerics.FT (Numerics.pm i pk) (7 : ℕ))) then (0 : ℕ) else (Numerics.fail (608 : ℕ)))) + (if (s = (Numerics.FT (Numerics.pm i pk) (6 : ℕ))) then (0 : ℕ) else (Numerics.fail (607 : ℕ)))) + (if (r = (Numerics.FT (Numerics.pm i pk) (5 : ℕ))) then (0 : ℕ) else (Numerics.fail (606 : ℕ)))) + (if (q = (Numerics.FT (Numerics.pm i pk) (4 : ℕ))) then (0 : ℕ) else (Numerics.fail (605 : ℕ)))) + (if (p = (Numerics.FT (Numerics.pm i pk) (3 : ℕ))) then (0 : ℕ) else (Numerics.fail (431 : ℕ)))) + (if ((Numerics.FT (Numerics.pm i pk) (0 : ℕ)) = (19 : ℕ)) then (0 : ℕ) else (Numerics.fail (604 : ℕ)))) + (if ((Numerics.pm i pk) < i) then (0 : ℕ) else (Numerics.fail (271 : ℕ)))) (((Numerics.pm i pk) < i) ∧ (((Numerics.FT (Numerics.pm i pk) (0 : ℕ)) = (19 : ℕ)) ∧ ((p = (Numerics.FT (Numerics.pm i pk) (3 : ℕ))) ∧ ((q = (Numerics.FT (Numerics.pm i pk) (4 : ℕ))) ∧ ((r = (Numerics.FT (Numerics.pm i pk) (5 : ℕ))) ∧ ((s = (Numerics.FT (Numerics.pm i pk) (6 : ℕ))) ∧ ((x = (Numerics.FT (Numerics.pm i pk) (7 : ℕ))) ∧ (y = (Numerics.FT (Numerics.pm i pk) (8 : ℕ))))))))))).1 ((isLin_.e i pk p q r s x y).symm.trans η))
  ⟨η⟩⟩
attribute [irreducible] isLin_
theorem tot.e (i : ℕ) : tot i = (((Numerics.V i (0 : ℕ)) + (Numerics.V i (1 : ℕ))) + (Numerics.V i (2 : ℕ))) := by same
attribute [irreducible] tot
theorem eps.e (i : ℕ) : eps i = (((Numerics.tot (Numerics.pm i (0 : ℕ))) + (Numerics.tot (Numerics.pm i (1 : ℕ)))) + (Numerics.tot (Numerics.pm i (2 : ℕ)))) := by same
attribute [irreducible] eps
theorem Known_.e (i : ℕ) (p : ℕ) (q : ℕ) (r : ℕ) : Known_ i p q r = (((Numerics.isLin_ i (2 : ℕ) (0 : ℕ) (0 : ℕ) (0 : ℕ) r (0 : ℕ) (0 : ℕ)) + (Numerics.isLin_ i (1 : ℕ) (0 : ℕ) (0 : ℕ) (0 : ℕ) q (0 : ℕ) (0 : ℕ))) + (Numerics.isLin_ i (0 : ℕ) (0 : ℕ) (0 : ℕ) (0 : ℕ) p (0 : ℕ) (0 : ℕ))) := by same
structure Known (i : ℕ) (p : ℕ) (q : ℕ) (r : ℕ) : Prop where
  ok : ((Numerics.isLin i (0 : ℕ) (0 : ℕ) (0 : ℕ) (0 : ℕ) p (0 : ℕ) (0 : ℕ)) ∧ ((Numerics.isLin i (1 : ℕ) (0 : ℕ) (0 : ℕ) (0 : ℕ) q (0 : ℕ) (0 : ℕ)) ∧ (Numerics.isLin i (2 : ℕ) (0 : ℕ) (0 : ℕ) (0 : ℕ) r (0 : ℕ) (0 : ℕ))))
theorem Known.of {i : ℕ} {p : ℕ} {q : ℕ} {r : ℕ} : Chk (Known_ i p q r) (Known i p q r) := ⟨fun η =>
  have η := (((Chk.and isLin.of (Chk.and isLin.of isLin.of)) : Chk (((Numerics.isLin_ i (2 : ℕ) (0 : ℕ) (0 : ℕ) (0 : ℕ) r (0 : ℕ) (0 : ℕ)) + (Numerics.isLin_ i (1 : ℕ) (0 : ℕ) (0 : ℕ) (0 : ℕ) q (0 : ℕ) (0 : ℕ))) + (Numerics.isLin_ i (0 : ℕ) (0 : ℕ) (0 : ℕ) (0 : ℕ) p (0 : ℕ) (0 : ℕ))) ((Numerics.isLin i (0 : ℕ) (0 : ℕ) (0 : ℕ) (0 : ℕ) p (0 : ℕ) (0 : ℕ)) ∧ ((Numerics.isLin i (1 : ℕ) (0 : ℕ) (0 : ℕ) (0 : ℕ) q (0 : ℕ) (0 : ℕ)) ∧ (Numerics.isLin i (2 : ℕ) (0 : ℕ) (0 : ℕ) (0 : ℕ) r (0 : ℕ) (0 : ℕ))))).1 ((Known_.e i p q r).symm.trans η))
  ⟨η⟩⟩
attribute [irreducible] Known_
theorem Det_.e (i : ℕ) (a : ℝ) (b : ℝ) : Det_ i a b = ((((if ((((b / (((1 : ℝ) - (Numerics.eps i)) - (a + b))) / (Numerics.V i (3 : ℕ))) / (2 : ℝ)) ≤ (Numerics.V i (2 : ℕ))) then (0 : ℕ) else (Numerics.fail (614 : ℕ))) + (if ((((b / (((1 : ℝ) - (Numerics.eps i)) - (a + b))) * (Numerics.V i (3 : ℕ))) / (2 : ℝ)) ≤ (Numerics.V i (1 : ℕ))) then (0 : ℕ) else (Numerics.fail (613 : ℕ)))) + (if ((a / (((1 : ℝ) - (Numerics.eps i)) - (a + b))) ≤ (Numerics.V i (0 : ℕ))) then (0 : ℕ) else (Numerics.fail (612 : ℕ)))) + ((if ((0 : ℝ) < (Numerics.V i (3 : ℕ))) then (0 : ℕ) else (Numerics.fail (611 : ℕ))) + (if ((0.7 : ℝ) ≤ (((1 : ℝ) - (Numerics.eps i)) - (a + b))) then (0 : ℕ) else (Numerics.fail (610 : ℕ))))) := by same
structure Det (i : ℕ) (a : ℝ) (b : ℝ) : Prop where
  small : (((0.7 : ℝ) ≤ (((1 : ℝ) - (Numerics.eps i)) - (a + b))) ∧ ((0 : ℝ) < (Numerics.V i (3 : ℕ))))
  le : (((a / (((1 : ℝ) - (Numerics.eps i)) - (a + b))) ≤ (Numerics.V i (0 : ℕ))) ∧ (((((b / (((1 : ℝ) - (Numerics.eps i)) - (a + b))) * (Numerics.V i (3 : ℕ))) / (2 : ℝ)) ≤ (Numerics.V i (1 : ℕ))) ∧ ((((b / (((1 : ℝ) - (Numerics.eps i)) - (a + b))) / (Numerics.V i (3 : ℕ))) / (2 : ℝ)) ≤ (Numerics.V i (2 : ℕ)))))
theorem Det.of {i : ℕ} {a : ℝ} {b : ℝ} : Chk (Det_ i a b) (Det i a b) := ⟨fun η =>
  have η := (((Chk.and (Chk.and Chk.atom Chk.atom) (Chk.and Chk.atom (Chk.and Chk.atom Chk.atom))) : Chk ((((if ((((b / (((1 : ℝ) - (Numerics.eps i)) - (a + b))) / (Numerics.V i (3 : ℕ))) / (2 : ℝ)) ≤ (Numerics.V i (2 : ℕ))) then (0 : ℕ) else (Numerics.fail (614 : ℕ))) + (if ((((b / (((1 : ℝ) - (Numerics.eps i)) - (a + b))) * (Numerics.V i (3 : ℕ))) / (2 : ℝ)) ≤ (Numerics.V i (1 : ℕ))) then (0 : ℕ) else (Numerics.fail (613 : ℕ)))) + (if ((a / (((1 : ℝ) - (Numerics.eps i)) - (a + b))) ≤ (Numerics.V i (0 : ℕ))) then (0 : ℕ) else (Numerics.fail (612 : ℕ)))) + ((if ((0 : ℝ) < (Numerics.V i (3 : ℕ))) then (0 : ℕ) else (Numerics.fail (611 : ℕ))) + (if ((0.7 : ℝ) ≤ (((1 : ℝ) - (Numerics.eps i)) - (a + b))) then (0 : ℕ) else (Numerics.fail (610 : ℕ))))) ((((0.7 : ℝ) ≤ (((1 : ℝ) - (Numerics.eps i)) - (a + b))) ∧ ((0 : ℝ) < (Numerics.V i (3 : ℕ)))) ∧ (((a / (((1 : ℝ) - (Numerics.eps i)) - (a + b))) ≤ (Numerics.V i (0 : ℕ))) ∧ (((((b / (((1 : ℝ) - (Numerics.eps i)) - (a + b))) * (Numerics.V i (3 : ℕ))) / (2 : ℝ)) ≤ (Numerics.V i (1 : ℕ))) ∧ ((((b / (((1 : ℝ) - (Numerics.eps i)) - (a + b))) / (Numerics.V i (3 : ℕ))) / (2 : ℝ)) ≤ (Numerics.V i (2 : ℕ))))))).1 ((Det_.e i a b).symm.trans η))
  ⟨η.1, η.2⟩⟩
attribute [irreducible] Det_
theorem Lin_ring_.e (i : ℕ) (p : ℕ) (q : ℕ) (r : ℕ) (s : ℕ) (x : ℕ) (y : ℕ) (j : ℕ) : Lin_ring_ i p q r s x y j = ((Numerics.Det_ i (|((Numerics.ring j) - (1 : ℝ))|) (0 : ℝ)) + (((((if (r = (0 : ℕ)) then (0 : ℕ) else (Numerics.fail (617 : ℕ))) + (if (q = (0 : ℕ)) then (0 : ℕ) else (Numerics.fail (616 : ℕ)))) + (if (p = (0 : ℕ)) then (0 : ℕ) else (Numerics.fail (615 : ℕ)))) + (Numerics.isRing_ i (3 : ℕ) s j)) + (Numerics.Known_ i p q r))) := by same
structure Lin_ring (i : ℕ) (p : ℕ) (q : ℕ) (r : ℕ) (s : ℕ) (x : ℕ) (y : ℕ) (j : ℕ) : Prop where
  ok : ((Numerics.Known i p q r) ∧ ((Numerics.isRing i (3 : ℕ) s j) ∧ ((p = (0 : ℕ)) ∧ ((q = (0 : ℕ)) ∧ (r = (0 : ℕ))))))
  det : (Numerics.Det i (|((Numerics.ring j) - (1 : ℝ))|) (0 : ℝ))
theorem Lin_ring.of {i : ℕ} {p : ℕ} {q : ℕ} {r : ℕ} {s : ℕ} {x : ℕ} {y : ℕ} {j : ℕ} : Chk (Lin_ring_ i p q r s x y j) (Lin_ring i p q r s x y j) := ⟨fun η =>
  have η := (((Chk.and (Chk.and Known.of (Chk.and isRing.of (Chk.and Chk.atom (Chk.and Chk.atom Chk.atom)))) Det.of) : Chk ((Numerics.Det_ i (|((Numerics.ring j) - (1 : ℝ))|) (0 : ℝ)) + (((((if (r = (0 : ℕ)) then (0 : ℕ) else (Numerics.fail (617 : ℕ))) + (if (q = (0 : ℕ)) then (0 : ℕ) else (Numerics.fail (616 : ℕ)))) + (if (p = (0 : ℕ)) then (0 : ℕ) else (Numerics.fail (615 : ℕ)))) + (Numerics.isRing_ i (3 : ℕ) s j)) + (Numerics.Known_ i p q r))) (((Numerics.Known i p q r) ∧ ((Numerics.isRing i (3 : ℕ) s j) ∧ ((p = (0 : ℕ)) ∧ ((q = (0 : ℕ)) ∧ (r = (0 : ℕ)))))) ∧ (Numerics.Det i (|((Numerics.ring j) - (1 : ℝ))|) (0 : ℝ)))).1 ((Lin_ring_.e i p q r s x y j).symm.trans η))
  ⟨η.1, η.2⟩⟩
attribute [irreducible] Lin_ring_
theorem Lin_first_.e (i : ℕ) (p : ℕ) (q : ℕ) (r : ℕ) (s : ℕ) (x : ℕ) (y : ℕ) (w : ℕ) (B : ℕ) (h : ℕ) (t : ℕ) (u : ℕ) (v : ℕ) (f : ℕ) : Lin_first_ i p q r s x y w B h t u v f = (((Numerics.Det_ i ((Numerics.P i (6 : ℕ)) * ((Numerics.P i (5 : ℕ)) * (Numerics.P i (7 : ℕ)))) (0 : ℝ)) + (((Numerics.isDist_ i (7 : ℕ) w t (6 : ℕ) (6 : ℕ) (0 : ℕ) f v) + (Numerics.isDist_ i (6 : ℕ) w t (6 : ℕ) (6 : ℕ) (0 : ℕ) u (0 : ℕ))) + (Numerics.isMx_ i (5 : ℕ) w B h t))) + (((((if (r = (0 : ℕ)) then (0 : ℕ) else (Numerics.fail (619 : ℕ))) + (if (p = (0 : ℕ)) then (0 : ℕ) else (Numerics.fail (618 : ℕ)))) + (Numerics.isIs_ i (4 : ℕ) s B h t u f)) + (Numerics.isIs_ i (3 : ℕ) q B h t u v)) + (Numerics.Known_ i p q r))) := by same
structure Lin_first (i : ℕ) (p : ℕ) (q : ℕ) (r : ℕ) (s : ℕ) (x : ℕ) (y : ℕ) (w : ℕ) (B : ℕ) (h : ℕ) (t : ℕ) (u : ℕ) (v : ℕ) (f : ℕ) : Prop where
  points : ((Numerics.Known i p q r) ∧ ((Numerics.isIs i (3 : ℕ) q B h t u v) ∧ ((Numerics.isIs i (4 : ℕ) s B h t u f) ∧ ((p = (0 : ℕ)) ∧ (r = (0 : ℕ))))))
  norms : ((Numerics.isMx i (5 : ℕ) w B h t) ∧ ((Numerics.isDist i (6 : ℕ) w t (6 : ℕ) (6 : ℕ) (0 : ℕ) u (0 : ℕ)) ∧ (Numerics.isDist i (7 : ℕ) w t (6 : ℕ) (6 : ℕ) (0 : ℕ) f v)))
  det : (Numerics.Det i ((Numerics.P i (6 : ℕ)) * ((Numerics.P i (5 : ℕ)) * (Numerics.P i (7 : ℕ)))) (0 : ℝ))
theorem Lin_first.of {i : ℕ} {p : ℕ} {q : ℕ} {r : ℕ} {s : ℕ} {x : ℕ} {y : ℕ} {w : ℕ} {B : ℕ} {h : ℕ} {t : ℕ} {u : ℕ} {v : ℕ} {f : ℕ} : Chk (Lin_first_ i p q r s x y w B h t u v f) (Lin_first i p q r s x y w B h t u v f) := ⟨fun η =>
  have η := (((Chk.and (Chk.and Known.of (Chk.and isIs.of (Chk.and isIs.of (Chk.and Chk.atom Chk.atom)))) (Chk.and (Chk.and isMx.of (Chk.and isDist.of isDist.of)) Det.of)) : Chk (((Numerics.Det_ i ((Numerics.P i (6 : ℕ)) * ((Numerics.P i (5 : ℕ)) * (Numerics.P i (7 : ℕ)))) (0 : ℝ)) + (((Numerics.isDist_ i (7 : ℕ) w t (6 : ℕ) (6 : ℕ) (0 : ℕ) f v) + (Numerics.isDist_ i (6 : ℕ) w t (6 : ℕ) (6 : ℕ) (0 : ℕ) u (0 : ℕ))) + (Numerics.isMx_ i (5 : ℕ) w B h t))) + (((((if (r = (0 : ℕ)) then (0 : ℕ) else (Numerics.fail (619 : ℕ))) + (if (p = (0 : ℕ)) then (0 : ℕ) else (Numerics.fail (618 : ℕ)))) + (Numerics.isIs_ i (4 : ℕ) s B h t u f)) + (Numerics.isIs_ i (3 : ℕ) q B h t u v)) + (Numerics.Known_ i p q r))) (((Numerics.Known i p q r) ∧ ((Numerics.isIs i (3 : ℕ) q B h t u v) ∧ ((Numerics.isIs i (4 : ℕ) s B h t u f) ∧ ((p = (0 : ℕ)) ∧ (r = (0 : ℕ)))))) ∧ (((Numerics.isMx i (5 : ℕ) w B h t) ∧ ((Numerics.isDist i (6 : ℕ) w t (6 : ℕ) (6 : ℕ) (0 : ℕ) u (0 : ℕ)) ∧ (Numerics.isDist i (7 : ℕ) w t (6 : ℕ) (6 : ℕ) (0 : ℕ) f v))) ∧ (Numerics.Det i ((Numerics.P i (6 : ℕ)) * ((Numerics.P i (5 : ℕ)) * (Numerics.P i (7 : ℕ)))) (0 : ℝ))))).1 ((Lin_first_.e i p q r s x y w B h t u v f).symm.trans η))
  ⟨η.1, η.2.1, η.2.2⟩⟩
attribute [irreducible] Lin_first_
theorem Square_.e (i : ℕ) (p : ℕ) (q : ℕ) (r : ℕ) (s : ℕ) (B : ℕ) (h : ℕ) (t : ℕ) (u : ℕ) (e : ℕ) (v : ℕ) (f : ℕ) : Square_ i p q r s B h t u e v f = (((((Numerics.isIs_ i (6 : ℕ) s B h t e f) + (Numerics.isIs_ i (5 : ℕ) r B h t e v)) + (Numerics.isIs_ i (4 : ℕ) q B h t u f)) + (Numerics.isIs_ i (3 : ℕ) p B h t u v)) + (Numerics.Known_ i p q r)) := by same
structure Square (i : ℕ) (p : ℕ) (q : ℕ) (r : ℕ) (s : ℕ) (B : ℕ) (h : ℕ) (t : ℕ) (u : ℕ) (e : ℕ) (v : ℕ) (f : ℕ) : Prop where
  ok : ((Numerics.Known i p q r) ∧ ((Numerics.isIs i (3 : ℕ) p B h t u v) ∧ ((Numerics.isIs i (4 : ℕ) q B h t u f) ∧ ((Numerics.isIs i (5 : ℕ) r B h t e v) ∧ (Numerics.isIs i (6 : ℕ) s B h t e f)))))
theorem Square.of {i : ℕ} {p : ℕ} {q : ℕ} {r : ℕ} {s : ℕ} {B : ℕ} {h : ℕ} {t : ℕ} {u : ℕ} {e : ℕ} {v : ℕ} {f : ℕ} : Chk (Square_ i p q r s B h t u e v f) (Square i p q r s B h t u e v f) := ⟨fun η =>
  have η := (((Chk.and Known.of (Chk.and isIs.of (Chk.and isIs.of (Chk.and isIs.of isIs.of)))) : Chk (((((Numerics.isIs_ i (6 : ℕ) s B h t e f) + (Numerics.isIs_ i (5 : ℕ) r B h t e v)) + (Numerics.isIs_ i (4 : ℕ) q B h t u f)) + (Numerics.isIs_ i (3 : ℕ) p B h t u v)) + (Numerics.Known_ i p q r)) ((Numerics.Known i p q r) ∧ ((Numerics.isIs i (3 : ℕ) p B h t u v) ∧ ((Numerics.isIs i (4 : ℕ) q B h t u f) ∧ ((Numerics.isIs i (5 : ℕ) r B h t e v) ∧ (Numerics.isIs i (6 : ℕ) s B h t e f)))))).1 ((Square_.e i p q r s B h t u e v f).symm.trans η))
  ⟨η⟩⟩
attribute [irreducible] Square_
theorem Second_.e (i : ℕ) (b : ℝ) : Second_ i b = ((Numerics.Det_ i (Numerics.sq ((Numerics.eps i) * ((1 : ℝ) / ((1 : ℝ) - (Numerics.eps i))))) (((1 : ℝ) / ((1 : ℝ) - (Numerics.eps i))) * b)) + (if ((Numerics.eps i) ≤ (0.3 : ℝ)) then (0 : ℕ) else (Numerics.fail (620 : ℕ)))) := by same
structure Second (i : ℕ) (b : ℝ) : Prop where
  ok : (((Numerics.eps i) ≤ (0.3 : ℝ)) ∧ (Numerics.Det i (Numerics.sq ((Numerics.eps i) * ((1 : ℝ) / ((1 : ℝ) - (Numerics.eps i))))) (((1 : ℝ) / ((1 : ℝ) - (Numerics.eps i))) * b)))
theorem Second.of {i : ℕ} {b : ℝ} : Chk (Second_ i b) (Second i b) := ⟨fun η =>
  have η := (((Chk.and Chk.atom Det.of) : Chk ((Numerics.Det_ i (Numerics.sq ((Numerics.eps i) * ((1 : ℝ) / ((1 : ℝ) - (Numerics.eps i))))) (((1 : ℝ) / ((1 : ℝ) - (Numerics.eps i))) * b)) + (if ((Numerics.eps i) ≤ (0.3 : ℝ)) then (0 : ℕ) else (Numerics.fail (620 : ℕ)))) (((Numerics.eps i) ≤ (0.3 : ℝ)) ∧ (Numerics.Det i (Numerics.sq ((Numerics.eps i) * ((1 : ℝ) / ((1 : ℝ) - (Numerics.eps i))))) (((1 : ℝ) / ((1 : ℝ) - (Numerics.eps i))) * b)))).1 ((Second_.e i b).symm.trans η))
  ⟨η⟩⟩
attribute [irreducible] Second_
theorem Lin_side_.e (i : ℕ) (p : ℕ) (q : ℕ) (r : ℕ) (s : ℕ) (x : ℕ) (y : ℕ) (w : ℕ) (B : ℕ) (h : ℕ) (t : ℕ) (u : ℕ) (e : ℕ) (v : ℕ) (f : ℕ) (k : ℕ) (n : ℕ) (l : ℕ) : Lin_side_ i p q r s x y w B h t u e v f k n l = (((((Numerics.Second_ i (((Numerics.P i (10 : ℕ)) * ((2 : ℝ) * (Numerics.P i (7 : ℕ)))) * ((Numerics.P i (8 : ℕ)) * (Numerics.P i (9 : ℕ))))) + ((Numerics.isNear_ i (9 : ℕ) w (6 : ℕ) (6 : ℕ) h t (0 : ℕ) (Numerics.cat (Numerics.wall B h) f) (Numerics.cat (Numerics.wall B h) v) y) + (Numerics.isNear_ i (8 : ℕ) w (6 : ℕ) (6 : ℕ) h t (0 : ℕ) (Numerics.cat (Numerics.wall B h) e) (Numerics.cat (Numerics.wall B h) u) x))) + (if ((k = h) ∧ ((n + l) = t)) then (0 : ℕ) else ((if ((n + l) = h) then (0 : ℕ) else (Numerics.fail (624 : ℕ))) + (if (k = t) then (0 : ℕ) else (Numerics.fail (623 : ℕ)))))) + ((Numerics.isPow_ i (10 : ℕ) w k (6 : ℕ) l) + (Numerics.isJunk_ i (7 : ℕ) w k (6 : ℕ) n (0 : ℕ) (0 : ℕ)))) + ((((if ((Numerics.cat (Numerics.wall B h) v) ≠ (0 : ℕ)) then (0 : ℕ) else (Numerics.fail (622 : ℕ))) + (if ((Numerics.cat (Numerics.wall B h) u) ≠ (0 : ℕ)) then (0 : ℕ) else (Numerics.fail (621 : ℕ)))) + (Numerics.Emits_ B (1 : ℕ))) + (Numerics.Square_ i p q r s B h t u e v f))) := by same
structure Lin_side (i : ℕ) (p : ℕ) (q : ℕ) (r : ℕ) (s : ℕ) (x : ℕ) (y : ℕ) (w : ℕ) (B : ℕ) (h : ℕ) (t : ℕ) (u : ℕ) (e : ℕ) (v : ℕ) (f : ℕ) (k : ℕ) (n : ℕ) (l : ℕ) : Prop where
  points : ((Numerics.Square i p q r s B h t u e v f) ∧ ((Numerics.Emits B (1 : ℕ)) ∧ (((Numerics.cat (Numerics.wall B h) u) ≠ (0 : ℕ)) ∧ ((Numerics.cat (Numerics.wall B h) v) ≠ (0 : ℕ)))))
  block : ((Numerics.isJunk i (7 : ℕ) w k (6 : ℕ) n (0 : ℕ) (0 : ℕ)) ∧ (Numerics.isPow i (10 : ℕ) w k (6 : ℕ) l))
  sides : (((k = h) ∧ ((n + l) = t)) ∨ ((k = t) ∧ ((n + l) = h)))
  norms : ((Numerics.isNear i (8 : ℕ) w (6 : ℕ) (6 : ℕ) h t (0 : ℕ) (Numerics.cat (Numerics.wall B h) e) (Numerics.cat (Numerics.wall B h) u) x) ∧ (Numerics.isNear i (9 : ℕ) w (6 : ℕ) (6 : ℕ) h t (0 : ℕ) (Numerics.cat (Numerics.wall B h) f) (Numerics.cat (Numerics.wall B h) v) y))
  le : (Numerics.Second i (((Numerics.P i (10 : ℕ)) * ((2 : ℝ) * (Numerics.P i (7 : ℕ)))) * ((Numerics.P i (8 : ℕ)) * (Numerics.P i (9 : ℕ)))))
theorem Lin_side.of {i : ℕ} {p : ℕ} {q : ℕ} {r : ℕ} {s : ℕ} {x : ℕ} {y : ℕ} {w : ℕ} {B : ℕ} {h : ℕ} {t : ℕ} {u : ℕ} {e : ℕ} {v : ℕ} {f : ℕ} {k : ℕ} {n : ℕ} {l : ℕ} : Chk (Lin_side_ i p q r s x y w B h t u e v f k n l) (Lin_side i p q r s x y w B h t u e v f k n l) := ⟨fun η =>
  have η := (((Chk.and (Chk.and Square.of (Chk.and Emits.of (Chk.and Chk.atom Chk.atom))) (Chk.and (Chk.and isJunk.of isPow.of) (Chk.and (Chk.or (Chk.and Chk.atom Chk.atom)) (Chk.and (Chk.and isNear.of isNear.of) Second.of)))) : Chk (((((Numerics.Second_ i (((Numerics.P i (10 : ℕ)) * ((2 : ℝ) * (Numerics.P i (7 : ℕ)))) * ((Numerics.P i (8 : ℕ)) * (Numerics.P i (9 : ℕ))))) + ((Numerics.isNear_ i (9 : ℕ) w (6 : ℕ) (6 : ℕ) h t (0 : ℕ) (Numerics.cat (Numerics.wall B h) f) (Numerics.cat (Numerics.wall B h) v) y) + (Numerics.isNear_ i (8 : ℕ) w (6 : ℕ) (6 : ℕ) h t (0 : ℕ) (Numerics.cat (Numerics.wall B h) e) (Numerics.cat (Numerics.wall B h) u) x))) + (if ((k = h) ∧ ((n + l) = t)) then (0 : ℕ) else ((if ((n + l) = h) then (0 : ℕ) else (Numerics.fail (624 : ℕ))) + (if (k = t) then (0 : ℕ) else (Numerics.fail (623 : ℕ)))))) + ((Numerics.isPow_ i (10 : ℕ) w k (6 : ℕ) l) + (Numerics.isJunk_ i (7 : ℕ) w k (6 : ℕ) n (0 : ℕ) (0 : ℕ)))) + ((((if ((Numerics.cat (Numerics.wall B h) v) ≠ (0 : ℕ)) then (0 : ℕ) else (Numerics.fail (622 : ℕ))) + (if ((Numerics.cat (Numerics.wall B h) u) ≠ (0 : ℕ)) then (0 : ℕ) else (Numerics.fail (621 : ℕ)))) + (Numerics.Emits_ B (1 : ℕ))) + (Numerics.Square_ i p q r s B h t u e v f))) (((Numerics.Square i p q r s B h t u e v f) ∧ ((Numerics.Emits B (1 : ℕ)) ∧ (((Numerics.cat (Numerics.wall B h) u) ≠ (0 : ℕ)) ∧ ((Numerics.cat (Numerics.wall B h) v) ≠ (0 : ℕ))))) ∧ (((Numerics.isJunk i (7 : ℕ) w k (6 : ℕ) n (0 : ℕ) (0 : ℕ)) ∧ (Numerics.isPow i (10 : ℕ) w k (6 : ℕ) l)) ∧ ((((k = h) ∧ ((n + l) = t)) ∨ ((k = t) ∧ ((n + l) = h))) ∧ (((Numerics.isNear i (8 : ℕ) w (6 : ℕ) (6 : ℕ) h t (0 : ℕ) (Numerics.cat (Numerics.wall B h) e) (Numerics.cat (Numerics.wall B h) u) x) ∧ (Numerics.isNear i (9 : ℕ) w (6 : ℕ) (6 : ℕ) h t (0 : ℕ) (Numerics.cat (Numerics.wall B h) f) (Numerics.cat (Numerics.wall B h) v) y)) ∧ (Numerics.Second i (((Numerics.P i (10 : ℕ)) * ((2 : ℝ) * (Numerics.P i (7 : ℕ)))) * ((Numerics.P i (8 : ℕ)) * (Numerics.P i (9 : ℕ)))))))))).1 ((Lin_side_.e i p q r s x y w B h t u e v f k n l).symm.trans η))
  ⟨η.1, η.2.1, η.2.2.1, η.2.2.2.1, η.2.2.2.2⟩⟩
attribute [irreducible] Lin_side_
theorem Lin_cross_.e (i : ℕ) (p : ℕ) (q : ℕ) (r : ℕ) (s : ℕ) (x : ℕ) (y : ℕ) (w : ℕ) (B : ℕ) (h : ℕ) (t : ℕ) (u : ℕ) (e : ℕ) (v : ℕ) (f : ℕ) (z : ℕ) : Lin_cross_ i p q r s x y w B h t u e v f z = ((((if (z = (0 : ℕ)) then (0 : ℕ) else (((Numerics.Det_ i (0 : ℝ) ((((Numerics.V (Numerics.pm i (7 : ℕ)) (1 : ℕ)) * (Numerics.P i (10 : ℕ))) * (Numerics.P i (11 : ℕ))) * ((Numerics.P i (8 : ℕ)) * (Numerics.P i (9 : ℕ))))) + (Numerics.isDist_ i (11 : ℕ) w t (6 : ℕ) (6 : ℕ) (0 : ℕ) v (0 : ℕ))) + (Numerics.isDist_ i (10 : ℕ) w t (6 : ℕ) (6 : ℕ) (0 : ℕ) u (0 : ℕ)))) + (if (z = (0 : ℕ)) then (Numerics.Second_ i ((Numerics.P i (7 : ℕ)) * ((Numerics.P i (8 : ℕ)) * (Numerics.P i (9 : ℕ))))) else (0 : ℕ))) + (((Numerics.isNear_ i (9 : ℕ) w (6 : ℕ) (6 : ℕ) (0 : ℕ) t (0 : ℕ) f v y) + (Numerics.isNear_ i (8 : ℕ) w (6 : ℕ) (6 : ℕ) (0 : ℕ) t (0 : ℕ) e u x)) + (Numerics.isMx_ i (7 : ℕ) w B h t))) + (Numerics.Square_ i p q r s B h t u e v f)) := by same
structure Lin_cross (i : ℕ) (p : ℕ) (q : ℕ) (r : ℕ) (s : ℕ) (x : ℕ) (y : ℕ) (w : ℕ) (B : ℕ) (h : ℕ) (t : ℕ) (u : ℕ) (e : ℕ) (v : ℕ) (f : ℕ) (z : ℕ) : Prop where
  points : (Numerics.Square i p q r s B h t u e v f)
  norms : ((Numerics.isMx i (7 : ℕ) w B h t) ∧ ((Numerics.isNear i (8 : ℕ) w (6 : ℕ) (6 : ℕ) (0 : ℕ) t (0 : ℕ) e u x) ∧ (Numerics.isNear i (9 : ℕ) w (6 : ℕ) (6 : ℕ) (0 : ℕ) t (0 : ℕ) f v y)))
  plain : ((z = (0 : ℕ)) → (Numerics.Second i ((Numerics.P i (7 : ℕ)) * ((Numerics.P i (8 : ℕ)) * (Numerics.P i (9 : ℕ))))))
  wedge : (¬(z = (0 : ℕ)) → ((Numerics.isDist i (10 : ℕ) w t (6 : ℕ) (6 : ℕ) (0 : ℕ) u (0 : ℕ)) ∧ ((Numerics.isDist i (11 : ℕ) w t (6 : ℕ) (6 : ℕ) (0 : ℕ) v (0 : ℕ)) ∧ (Numerics.Det i (0 : ℝ) ((((Numerics.V (Numerics.pm i (7 : ℕ)) (1 : ℕ)) * (Numerics.P i (10 : ℕ))) * (Numerics.P i (11 : ℕ))) * ((Numerics.P i (8 : ℕ)) * (Numerics.P i (9 : ℕ))))))))
theorem Lin_cross.of {i : ℕ} {p : ℕ} {q : ℕ} {r : ℕ} {s : ℕ} {x : ℕ} {y : ℕ} {w : ℕ} {B : ℕ} {h : ℕ} {t : ℕ} {u : ℕ} {e : ℕ} {v : ℕ} {f : ℕ} {z : ℕ} : Chk (Lin_cross_ i p q r s x y w B h t u e v f z) (Lin_cross i p q r s x y w B h t u e v f z) := ⟨fun η =>
  have η := (((Chk.and Square.of (Chk.and (Chk.and isMx.of (Chk.and isNear.of isNear.of)) (Chk.and (Chk.yes Second.of) (Chk.no (Chk.and isDist.of (Chk.and isDist.of Det.of)))))) : Chk ((((if (z = (0 : ℕ)) then (0 : ℕ) else (((Numerics.Det_ i (0 : ℝ) ((((Numerics.V (Numerics.pm i (7 : ℕ)) (1 : ℕ)) * (Numerics.P i (10 : ℕ))) * (Numerics.P i (11 : ℕ))) * ((Numerics.P i (8 : ℕ)) * (Numerics.P i (9 : ℕ))))) + (Numerics.isDist_ i (11 : ℕ) w t (6 : ℕ) (6 : ℕ) (0 : ℕ) v (0 : ℕ))) + (Numerics.isDist_ i (10 : ℕ) w t (6 : ℕ) (6 : ℕ) (0 : ℕ) u (0 : ℕ)))) + (if (z = (0 : ℕ)) then (Numerics.Second_ i ((Numerics.P i (7 : ℕ)) * ((Numerics.P i (8 : ℕ)) * (Numerics.P i (9 : ℕ))))) else (0 : ℕ))) + (((Numerics.isNear_ i (9 : ℕ) w (6 : ℕ) (6 : ℕ) (0 : ℕ) t (0 : ℕ) f v y) + (Numerics.isNear_ i (8 : ℕ) w (6 : ℕ) (6 : ℕ) (0 : ℕ) t (0 : ℕ) e u x)) + (Numerics.isMx_ i (7 : ℕ) w B h t))) + (Numerics.Square_ i p q r s B h t u e v f)) ((Numerics.Square i p q r s B h t u e v f) ∧ (((Numerics.isMx i (7 : ℕ) w B h t) ∧ ((Numerics.isNear i (8 : ℕ) w (6 : ℕ) (6 : ℕ) (0 : ℕ) t (0 : ℕ) e u x) ∧ (Numerics.isNear i (9 : ℕ) w (6 : ℕ) (6 : ℕ) (0 : ℕ) t (0 : ℕ) f v y))) ∧ (((z = (0 : ℕ)) → (Numerics.Second i ((Numerics.P i (7 : ℕ)) * ((Numerics.P i (8 : ℕ)) * (Numerics.P i (9 : ℕ)))))) ∧ (¬(z = (0 : ℕ)) → ((Numerics.isDist i (10 : ℕ) w t (6 : ℕ) (6 : ℕ) (0 : ℕ) u (0 : ℕ)) ∧ ((Numerics.isDist i (11 : ℕ) w t (6 : ℕ) (6 : ℕ) (0 : ℕ) v (0 : ℕ)) ∧ (Numerics.Det i (0 : ℝ) ((((Numerics.V (Numerics.pm i (7 : ℕ)) (1 : ℕ)) * (Numerics.P i (10 : ℕ))) * (Numerics.P i (11 : ℕ))) * ((Numerics.P i (8 : ℕ)) * (Numerics.P i (9 : ℕ)))))))))))).1 ((Lin_cross_.e i p q r s x y w B h t u e v f z).symm.trans η))
  ⟨η.1, η.2.1, η.2.2.1, η.2.2.2⟩⟩
attribute [irreducible] Lin_cross_
theorem Lin_damp_.e (i : ℕ) (p : ℕ) (q : ℕ) (r : ℕ) (s : ℕ) (x : ℕ) (y : ℕ) (w : ℕ) (B : ℕ) (h : ℕ) (t : ℕ) (u : ℕ) (e : ℕ) (v : ℕ) (f : ℕ) : Lin_damp_ i p q r s x y w B h t u e v f = (((Numerics.Det_ i ((((Numerics.P i (8 : ℕ)) * (Numerics.P i (7 : ℕ))) / ((1 : ℝ) - (Numerics.eps i))) * ((Numerics.tot (Numerics.pm i (11 : ℕ))) * (Numerics.P i (10 : ℕ)))) ((((Numerics.P i (8 : ℕ)) * (Numerics.P i (7 : ℕ))) / ((1 : ℝ) - (Numerics.eps i))) * (Numerics.P i (9 : ℕ)))) + ((((Numerics.isDist_ i (10 : ℕ) w t (6 : ℕ) (6 : ℕ) (0 : ℕ) v (0 : ℕ)) + (Numerics.isNear_ i (9 : ℕ) w (6 : ℕ) (6 : ℕ) (0 : ℕ) t (0 : ℕ) f v y)) + (Numerics.isNear_ i (8 : ℕ) w (6 : ℕ) (6 : ℕ) (0 : ℕ) t (0 : ℕ) e u x)) + (Numerics.isDamp_ i (7 : ℕ) w B h t u))) + (((if ((Numerics.eps i) ≤ (0.3 : ℝ)) then (0 : ℕ) else (Numerics.fail (625 : ℕ))) + (Numerics.isLin_ i (11 : ℕ) (0 : ℕ) p (0 : ℕ) q (0 : ℕ) (0 : ℕ))) + (Numerics.Square_ i p q r s B h t u e v f))) := by same
structure Lin_damp (i : ℕ) (p : ℕ) (q : ℕ) (r : ℕ) (s : ℕ) (x : ℕ) (y : ℕ) (w : ℕ) (B : ℕ) (h : ℕ) (t : ℕ) (u : ℕ) (e : ℕ) (v : ℕ) (f : ℕ) : Prop where
  points : ((Numerics.Square i p q r s B h t u e v f) ∧ ((Numerics.isLin i (11 : ℕ) (0 : ℕ) p (0 : ℕ) q (0 : ℕ) (0 : ℕ)) ∧ ((Numerics.eps i) ≤ (0.3 : ℝ))))
  norms : ((Numerics.isDamp i (7 : ℕ) w B h t u) ∧ ((Numerics.isNear i (8 : ℕ) w (6 : ℕ) (6 : ℕ) (0 : ℕ) t (0 : ℕ) e u x) ∧ ((Numerics.isNear i (9 : ℕ) w (6 : ℕ) (6 : ℕ) (0 : ℕ) t (0 : ℕ) f v y) ∧ (Numerics.isDist i (10 : ℕ) w t (6 : ℕ) (6 : ℕ) (0 : ℕ) v (0 : ℕ)))))
  le : (Numerics.Det i ((((Numerics.P i (8 : ℕ)) * (Numerics.P i (7 : ℕ))) / ((1 : ℝ) - (Numerics.eps i))) * ((Numerics.tot (Numerics.pm i (11 : ℕ))) * (Numerics.P i (10 : ℕ)))) ((((Numerics.P i (8 : ℕ)) * (Numerics.P i (7 : ℕ))) / ((1 : ℝ) - (Numerics.eps i))) * (Numerics.P i (9 : ℕ))))
theorem Lin_damp.of {i : ℕ} {p : ℕ} {q : ℕ} {r : ℕ} {s : ℕ} {x : ℕ} {y : ℕ} {w : ℕ} {B : ℕ} {h : ℕ} {t : ℕ} {u : ℕ} {e : ℕ} {v : ℕ} {f : ℕ} : Chk (Lin_damp_ i p q r s x y w B h t u e v f) (Lin_damp i p q r s x y w B h t u e v f) := ⟨fun η =>
  have η := (((Chk.and (Chk.and Square.of (Chk.and isLin.of Chk.atom)) (Chk.and (Chk.and isDamp.of (Chk.and isNear.of (Chk.and isNear.of isDist.of))) Det.of)) : Chk (((Numerics.Det_ i ((((Numerics.P i (8 : ℕ)) * (Numerics.P i (7 : ℕ))) / ((1 : ℝ) - (Numerics.eps i))) * ((Numerics.tot (Numerics.pm i (11 : ℕ))) * (Numerics.P i (10 : ℕ)))) ((((Numerics.P i (8 : ℕ)) * (Numerics.P i (7 : ℕ))) / ((1 : ℝ) - (Numerics.eps i))) * (Numerics.P i (9 : ℕ)))) + ((((Numerics.isDist_ i (10 : ℕ) w t (6 : ℕ) (6 : ℕ) (0 : ℕ) v (0 : ℕ)) + (Numerics.isNear_ i (9 : ℕ) w (6 : ℕ) (6 : ℕ) (0 : ℕ) t (0 : ℕ) f v y)) + (Numerics.isNear_ i (8 : ℕ) w (6 : ℕ) (6 : ℕ) (0 : ℕ) t (0 : ℕ) e u x)) + (Numerics.isDamp_ i (7 : ℕ) w B h t u))) + (((if ((Numerics.eps i) ≤ (0.3 : ℝ)) then (0 : ℕ) else (Numerics.fail (625 : ℕ))) + (Numerics.isLin_ i (11 : ℕ) (0 : ℕ) p (0 : ℕ) q (0 : ℕ) (0 : ℕ))) + (Numerics.Square_ i p q r s B h t u e v f))) (((Numerics.Square i p q r s B h t u e v f) ∧ ((Numerics.isLin i (11 : ℕ) (0 : ℕ) p (0 : ℕ) q (0 : ℕ) (0 : ℕ)) ∧ ((Numerics.eps i) ≤ (0.3 : ℝ)))) ∧ (((Numerics.isDamp i (7 : ℕ) w B h t u) ∧ ((Numerics.isNear i (8 : ℕ) w (6 : ℕ) (6 : ℕ) (0 : ℕ) t (0 : ℕ) e u x) ∧ ((Numerics.isNear i (9 : ℕ) w (6 : ℕ) (6 : ℕ) (0 : ℕ) t (0 : ℕ) f v y) ∧ (Numerics.isDist i (10 : ℕ) w t (6 : ℕ) (6 : ℕ) (0 : ℕ) v (0 : ℕ))))) ∧ (Numerics.Det i ((((Numerics.P i (8 : ℕ)) * (Numerics.P i (7 : ℕ))) / ((1 : ℝ) - (Numerics.eps i))) * ((Numerics.tot (Numerics.pm i (11 : ℕ))) * (Numerics.P i (10 : ℕ)))) ((((Numerics.P i (8 : ℕ)) * (Numerics.P i (7 : ℕ))) / ((1 : ℝ) - (Numerics.eps i))) * (Numerics.P i (9 : ℕ))))))).1 ((Lin_damp_.e i p q r s x y w B h t u e v f).symm.trans η))
  ⟨η.1, η.2.1, η.2.2⟩⟩
attribute [irreducible] Lin_damp_
theorem coeff.e (i : ℕ) (p : ℕ) : coeff i p = ((((if ((Numerics.FT i (3 : ℕ)) = p) then (1 : ℕ) else (0 : ℕ)) + (if ((Numerics.FT i (4 : ℕ)) = p) then (0 : ℕ) else (1 : ℕ))) + (if ((Numerics.FT i (5 : ℕ)) = p) then (0 : ℕ) else (1 : ℕ))) + (if ((Numerics.FT i (6 : ℕ)) = p) then (1 : ℕ) else (0 : ℕ))) := by same
attribute [irreducible] coeff
theorem Cancel_.e (i : ℕ) (n : ℕ) (p : ℕ) : Cancel_ i n p = (if (p = (0 : ℕ)) then (0 : ℕ) else (if ((∑ k ∈ Finset.range n, (if ((Numerics.coeff (Numerics.pm i k) p) = (2 : ℕ)) then (0 : ℝ) else ((Numerics.sv (Numerics.mu i k)) * ((Nat.cast (Numerics.coeff (Numerics.pm i k) p) : ℝ) - (2 : ℝ))))) = (0 : ℝ)) then (0 : ℕ) else (Numerics.fail (626 : ℕ)))) := by same
structure Cancel (i : ℕ) (n : ℕ) (p : ℕ) : Prop where
  eq : ((p = (0 : ℕ)) ∨ ((∑ k ∈ Finset.range n, (if ((Numerics.coeff (Numerics.pm i k) p) = (2 : ℕ)) then (0 : ℝ) else ((Numerics.sv (Numerics.mu i k)) * ((Nat.cast (Numerics.coeff (Numerics.pm i k) p) : ℝ) - (2 : ℝ))))) = (0 : ℝ)))
theorem Cancel.of {i : ℕ} {n : ℕ} {p : ℕ} : Chk (Cancel_ i n p) (Cancel i n p) := ⟨fun η =>
  have η := (((Chk.or Chk.atom) : Chk (if (p = (0 : ℕ)) then (0 : ℕ) else (if ((∑ k ∈ Finset.range n, (if ((Numerics.coeff (Numerics.pm i k) p) = (2 : ℕ)) then (0 : ℝ) else ((Numerics.sv (Numerics.mu i k)) * ((Nat.cast (Numerics.coeff (Numerics.pm i k) p) : ℝ) - (2 : ℝ))))) = (0 : ℝ)) then (0 : ℕ) else (Numerics.fail (626 : ℕ)))) ((p = (0 : ℕ)) ∨ ((∑ k ∈ Finset.range n, (if ((Numerics.coeff (Numerics.pm i k) p) = (2 : ℕ)) then (0 : ℝ) else ((Numerics.sv (Numerics.mu i k)) * ((Nat.cast (Numerics.coeff (Numerics.pm i k) p) : ℝ) - (2 : ℝ))))) = (0 : ℝ)))).1 ((Cancel_.e i n p).symm.trans η))
  ⟨η⟩⟩
attribute [irreducible] Cancel_
theorem Cancels_.e (i : ℕ) (n : ℕ) (e : ℕ) : Cancels_ i n e = ((∑ k ∈ Finset.range (n + e), (∑ a ∈ Finset.range (4 : ℕ), (Numerics.Cancel_ i (n + e) (Numerics.FT (Numerics.pm i k) ((3 : ℕ) + a))))) + (∑ k ∈ Finset.range n, ((if ((Numerics.FT (Numerics.pm i k) (0 : ℕ)) = (19 : ℕ)) then (0 : ℕ) else (Numerics.fail (628 : ℕ))) + (if ((Numerics.pm i k) < i) then (0 : ℕ) else (Numerics.fail (627 : ℕ)))))) := by same
structure Cancels (i : ℕ) (n : ℕ) (e : ℕ) : Prop where
  lin : (∀ k : ℕ, k < n → (((Numerics.pm i k) < i) ∧ ((Numerics.FT (Numerics.pm i k) (0 : ℕ)) = (19 : ℕ))))
  eq : (∀ k : ℕ, k < (n + e) → (∀ a : ℕ, a < (4 : ℕ) → (Numerics.Cancel i (n + e) (Numerics.FT (Numerics.pm i k) ((3 : ℕ) + a)))))
theorem Cancels.of {i : ℕ} {n : ℕ} {e : ℕ} : Chk (Cancels_ i n e) (Cancels i n e) := ⟨fun η =>
  have η := (((Chk.and (Chk.all fun _ => (Chk.and Chk.atom Chk.atom)) (Chk.all fun _ => (Chk.all fun _ => Cancel.of))) : Chk ((∑ k ∈ Finset.range (n + e), (∑ a ∈ Finset.range (4 : ℕ), (Numerics.Cancel_ i (n + e) (Numerics.FT (Numerics.pm i k) ((3 : ℕ) + a))))) + (∑ k ∈ Finset.range n, ((if ((Numerics.FT (Numerics.pm i k) (0 : ℕ)) = (19 : ℕ)) then (0 : ℕ) else (Numerics.fail (628 : ℕ))) + (if ((Numerics.pm i k) < i) then (0 : ℕ) else (Numerics.fail (627 : ℕ)))))) ((∀ k : ℕ, k < n → (((Numerics.pm i k) < i) ∧ ((Numerics.FT (Numerics.pm i k) (0 : ℕ)) = (19 : ℕ)))) ∧ (∀ k : ℕ, k < (n + e) → (∀ a : ℕ, a < (4 : ℕ) → (Numerics.Cancel i (n + e) (Numerics.FT (Numerics.pm i k) ((3 : ℕ) + a))))))).1 ((Cancels_.e i n e).symm.trans η))
  ⟨η.1, η.2⟩⟩
attribute [irreducible] Cancels_
theorem Lin_sum_.e (i : ℕ) (p : ℕ) (q : ℕ) (r : ℕ) (s : ℕ) (x : ℕ) (y : ℕ) (n : ℕ) : Lin_sum_ i p q r s x y n = ((if ((∑ k ∈ Finset.range n, ((Nat.cast ((Numerics.mu i k) / (2 : ℕ)) : ℝ) * (Numerics.tot (Numerics.pm i k)))) ≤ (Numerics.V i (0 : ℕ))) then (0 : ℕ) else (Numerics.fail (631 : ℕ))) + (((if ((Numerics.mu i n) = (3 : ℕ)) then (0 : ℕ) else (Numerics.fail (630 : ℕ))) + (if ((Numerics.pm i n) = i) then (0 : ℕ) else (Numerics.fail (629 : ℕ)))) + (Numerics.Cancels_ i n (1 : ℕ)))) := by same
structure Lin_sum (i : ℕ) (p : ℕ) (q : ℕ) (r : ℕ) (s : ℕ) (x : ℕ) (y : ℕ) (n : ℕ) : Prop where
  ok : ((Numerics.Cancels i n (1 : ℕ)) ∧ (((Numerics.pm i n) = i) ∧ ((Numerics.mu i n) = (3 : ℕ))))
  le : ((∑ k ∈ Finset.range n, ((Nat.cast ((Numerics.mu i k) / (2 : ℕ)) : ℝ) * (Numerics.tot (Numerics.pm i k)))) ≤ (Numerics.V i (0 : ℕ)))
theorem Lin_sum.of {i : ℕ} {p : ℕ} {q : ℕ} {r : ℕ} {s : ℕ} {x : ℕ} {y : ℕ} {n : ℕ} : Chk (Lin_sum_ i p q r s x y n) (Lin_sum i p q r s x y n) := ⟨fun η =>
  have η := (((Chk.and (Chk.and Cancels.of (Chk.and Chk.atom Chk.atom)) Chk.atom) : Chk ((if ((∑ k ∈ Finset.range n, ((Nat.cast ((Numerics.mu i k) / (2 : ℕ)) : ℝ) * (Numerics.tot (Numerics.pm i k)))) ≤ (Numerics.V i (0 : ℕ))) then (0 : ℕ) else (Numerics.fail (631 : ℕ))) + (((if ((Numerics.mu i n) = (3 : ℕ)) then (0 : ℕ) else (Numerics.fail (630 : ℕ))) + (if ((Numerics.pm i n) = i) then (0 : ℕ) else (Numerics.fail (629 : ℕ)))) + (Numerics.Cancels_ i n (1 : ℕ)))) (((Numerics.Cancels i n (1 : ℕ)) ∧ (((Numerics.pm i n) = i) ∧ ((Numerics.mu i n) = (3 : ℕ)))) ∧ ((∑ k ∈ Finset.range n, ((Nat.cast ((Numerics.mu i k) / (2 : ℕ)) : ℝ) * (Numerics.tot (Numerics.pm i k)))) ≤ (Numerics.V i (0 : ℕ))))).1 ((Lin_sum_.e i p q r s x y n).symm.trans η))
  ⟨η.1, η.2⟩⟩
attribute [irreducible] Lin_sum_
theorem isForm_.e (i : ℕ) (pk : ℕ) (p : ℕ) (q : ℕ) (r : ℕ) (s : ℕ) : isForm_ i pk p q r s = ((((((if (s = (Numerics.FT (Numerics.pm i pk) (6 : ℕ))) then (0 : ℕ) else (Numerics.fail (607 : ℕ))) + (if (r = (Numerics.FT (Numerics.pm i pk) (5 : ℕ))) then (0 : ℕ) else (Numerics.fail (606 : ℕ)))) + (if (q = (Numerics.FT (Numerics.pm i pk) (4 : ℕ))) then (0 : ℕ) else (Numerics.fail (605 : ℕ)))) + (if (p = (Numerics.FT (Numerics.pm i pk) (3 : ℕ))) then (0 : ℕ) else (Numerics.fail (431 : ℕ)))) + (if ((Numerics.FT (Numerics.pm i pk) (0 : ℕ)) = (20 : ℕ)) then (0 : ℕ) else (Numerics.fail (632 : ℕ)))) + (if ((Numerics.pm i pk) < i) then (0 : ℕ) else (Numerics.fail (271 : ℕ)))) := by same
structure isForm (i : ℕ) (pk : ℕ) (p : ℕ) (q : ℕ) (r : ℕ) (s : ℕ) : Prop where
  eq : (((Numerics.pm i pk) < i) ∧ (((Numerics.FT (Numerics.pm i pk) (0 : ℕ)) = (20 : ℕ)) ∧ ((p = (Numerics.FT (Numerics.pm i pk) (3 : ℕ))) ∧ ((q = (Numerics.FT (Numerics.pm i pk) (4 : ℕ))) ∧ ((r = (Numerics.FT (Numerics.pm i pk) (5 : ℕ))) ∧ (s = (Numerics.FT (Numerics.pm i pk) (6 : ℕ))))))))
theorem isForm.of {i : ℕ} {pk : ℕ} {p : ℕ} {q : ℕ} {r : ℕ} {s : ℕ} : Chk (isForm_ i pk p q r s) (isForm i pk p q r s) := ⟨fun η =>
  have η := (((Chk.and Chk.atom (Chk.and Chk.atom (Chk.and Chk.atom (Chk.and Chk.atom (Chk.and Chk.atom Chk.atom))))) : Chk ((((((if (s = (Numerics.FT (Numerics.pm i pk) (6 : ℕ))) then (0 : ℕ) else (Numerics.fail (607 : ℕ))) + (if (r = (Numerics.FT (Numerics.pm i pk) (5 : ℕ))) then (0 : ℕ) else (Numerics.fail (606 : ℕ)))) + (if (q = (Numerics.FT (Numerics.pm i pk) (4 : ℕ))) then (0 : ℕ) else (Numerics.fail (605 : ℕ)))) + (if (p = (Numerics.FT (Numerics.pm i pk) (3 : ℕ))) then (0 : ℕ) else (Numerics.fail (431 : ℕ)))) + (if ((Numerics.FT (Numerics.pm i pk) (0 : ℕ)) = (20 : ℕ)) then (0 : ℕ) else (Numerics.fail (632 : ℕ)))) + (if ((Numerics.pm i pk) < i) then (0 : ℕ) else (Numerics.fail (271 : ℕ)))) (((Numerics.pm i pk) < i) ∧ (((Numerics.FT (Numerics.pm i pk) (0 : ℕ)) = (20 : ℕ)) ∧ ((p = (Numerics.FT (Numerics.pm i pk) (3 : ℕ))) ∧ ((q = (Numerics.FT (Numerics.pm i pk) (4 : ℕ))) ∧ ((r = (Numerics.FT (Numerics.pm i pk) (5 : ℕ))) ∧ (s = (Numerics.FT (Numerics.pm i pk) (6 : ℕ))))))))).1 ((isForm_.e i pk p q r s).symm.trans η))
  ⟨η⟩⟩
attribute [irreducible] isForm_
theorem Form_any_.e (i : ℕ) (p : ℕ) (q : ℕ) (r : ℕ) (s : ℕ) : Form_any_ i p q r s = ((if ((Numerics.eps i) ≤ (0.3 : ℝ)) then (0 : ℕ) else (Numerics.fail (620 : ℕ))) + (Numerics.Known_ i p q s)) := by same
structure Form_any (i : ℕ) (p : ℕ) (q : ℕ) (r : ℕ) (s : ℕ) : Prop where
  ok : ((Numerics.Known i p q s) ∧ ((Numerics.eps i) ≤ (0.3 : ℝ)))
theorem Form_any.of {i : ℕ} {p : ℕ} {q : ℕ} {r : ℕ} {s : ℕ} : Chk (Form_any_ i p q r s) (Form_any i p q r s) := ⟨fun η =>
  have η := (((Chk.and Known.of Chk.atom) : Chk ((if ((Numerics.eps i) ≤ (0.3 : ℝ)) then (0 : ℕ) else (Numerics.fail (620 : ℕ))) + (Numerics.Known_ i p q s)) ((Numerics.Known i p q s) ∧ ((Numerics.eps i) ≤ (0.3 : ℝ)))).1 ((Form_any_.e i p q r s).symm.trans η))
  ⟨η⟩⟩
attribute [irreducible] Form_any_
theorem load2.e (i : ℕ) (n : ℕ) (v : ℕ) : load2 i n v = (∑ k ∈ Finset.range n, (∑ a ∈ Finset.range (2 : ℕ), (if ((Numerics.FT (Numerics.pm i k) ((7 : ℕ) + a)) = v) then ((Nat.cast ((Numerics.mu i k) / (2 : ℕ)) : ℝ) * (Numerics.V (Numerics.pm i k) ((1 : ℕ) + a))) else (0 : ℝ)))) := by same
attribute [irreducible] load2
theorem isRel_.e (i : ℕ) (pk : ℕ) (p : ℕ) (q : ℕ) (b : ℕ) (c : ℕ) : isRel_ i pk p q b c = ((((((if (c = (Numerics.FT (Numerics.pm i pk) (6 : ℕ))) then (0 : ℕ) else (Numerics.fail (634 : ℕ))) + (if (b = (Numerics.FT (Numerics.pm i pk) (5 : ℕ))) then (0 : ℕ) else (Numerics.fail (396 : ℕ)))) + (if (q = (Numerics.FT (Numerics.pm i pk) (4 : ℕ))) then (0 : ℕ) else (Numerics.fail (605 : ℕ)))) + (if (p = (Numerics.FT (Numerics.pm i pk) (3 : ℕ))) then (0 : ℕ) else (Numerics.fail (431 : ℕ)))) + (if ((Numerics.FT (Numerics.pm i pk) (0 : ℕ)) = (21 : ℕ)) then (0 : ℕ) else (Numerics.fail (633 : ℕ)))) + (if ((Numerics.pm i pk) < i) then (0 : ℕ) else (Numerics.fail (271 : ℕ)))) := by same
structure isRel (i : ℕ) (pk : ℕ) (p : ℕ) (q : ℕ) (b : ℕ) (c : ℕ) : Prop where
  eq : (((Numerics.pm i pk) < i) ∧ (((Numerics.FT (Numerics.pm i pk) (0 : ℕ)) = (21 : ℕ)) ∧ ((p = (Numerics.FT (Numerics.pm i pk) (3 : ℕ))) ∧ ((q = (Numerics.FT (Numerics.pm i pk) (4 : ℕ))) ∧ ((b = (Numerics.FT (Numerics.pm i pk) (5 : ℕ))) ∧ (c = (Numerics.FT (Numerics.pm i pk) (6 : ℕ))))))))
theorem isRel.of {i : ℕ} {pk : ℕ} {p : ℕ} {q : ℕ} {b : ℕ} {c : ℕ} : Chk (isRel_ i pk p q b c) (isRel i pk p q b c) := ⟨fun η =>
  have η := (((Chk.and Chk.atom (Chk.and Chk.atom (Chk.and Chk.atom (Chk.and Chk.atom (Chk.and Chk.atom Chk.atom))))) : Chk ((((((if (c = (Numerics.FT (Numerics.pm i pk) (6 : ℕ))) then (0 : ℕ) else (Numerics.fail (634 : ℕ))) + (if (b = (Numerics.FT (Numerics.pm i pk) (5 : ℕ))) then (0 : ℕ) else (Numerics.fail (396 : ℕ)))) + (if (q = (Numerics.FT (Numerics.pm i pk) (4 : ℕ))) then (0 : ℕ) else (Numerics.fail (605 : ℕ)))) + (if (p = (Numerics.FT (Numerics.pm i pk) (3 : ℕ))) then (0 : ℕ) else (Numerics.fail (431 : ℕ)))) + (if ((Numerics.FT (Numerics.pm i pk) (0 : ℕ)) = (21 : ℕ)) then (0 : ℕ) else (Numerics.fail (633 : ℕ)))) + (if ((Numerics.pm i pk) < i) then (0 : ℕ) else (Numerics.fail (271 : ℕ)))) (((Numerics.pm i pk) < i) ∧ (((Numerics.FT (Numerics.pm i pk) (0 : ℕ)) = (21 : ℕ)) ∧ ((p = (Numerics.FT (Numerics.pm i pk) (3 : ℕ))) ∧ ((q = (Numerics.FT (Numerics.pm i pk) (4 : ℕ))) ∧ ((b = (Numerics.FT (Numerics.pm i pk) (5 : ℕ))) ∧ (c = (Numerics.FT (Numerics.pm i pk) (6 : ℕ))))))))).1 ((isRel_.e i pk p q b c).symm.trans η))
  ⟨η⟩⟩
attribute [irreducible] isRel_
theorem Rel_sum_.e (i : ℕ) (p : ℕ) (q : ℕ) (b : ℕ) (c : ℕ) (n : ℕ) : Rel_sum_ i p q b c n = ((((if (((∑ k ∈ Finset.range n, ((Nat.cast ((Numerics.mu i k) / (2 : ℕ)) : ℝ) * (Numerics.P i k))) + (((Numerics.V i (1 : ℕ)) + (∑ j ∈ Finset.range (Numerics.SZ (7 : ℕ) (0 : ℕ)), ((Numerics.V i ((2 : ℕ) + j)) * (Numerics.num (Nat.usual j))))) + (Numerics.V i ((2 : ℕ) + (Numerics.SZ (7 : ℕ) (0 : ℕ)))))) ≤ (Numerics.V i (0 : ℕ))) then (0 : ℕ) else (Numerics.fail (642 : ℕ))) + (∑ j ∈ Finset.range (Numerics.SZ (7 : ℕ) (0 : ℕ)), (if ((Numerics.V i ((2 : ℕ) + j)) = (0 : ℝ)) then (0 : ℕ) else ((if (((Numerics.V i ((2 : ℕ) + j)) * ((1 : ℝ) - (Numerics.num (Nat.usual j)))) ≤ (Numerics.V i ((2 : ℕ) + (Numerics.SZ (7 : ℕ) (0 : ℕ))))) then (0 : ℕ) else (Numerics.fail (641 : ℕ))) + (if ((Nat.guest j) = (0 : ℕ)) then (0 : ℕ) else (Numerics.fail (640 : ℕ))))))) + (∑ k ∈ Finset.range n, (∑ a ∈ Finset.range (2 : ℕ), (if ((Numerics.load2 i n (Numerics.FT (Numerics.pm i k) ((7 : ℕ) + a))) ≤ (Numerics.V i ((1 : ℕ) + (Numerics.jobAt (Numerics.FT (Numerics.pm i k) ((7 : ℕ) + a)))))) then (0 : ℕ) else (Numerics.fail (639 : ℕ)))))) + (((((if ((Numerics.mu i (n + (1 : ℕ))) = ((2 : ℕ) * c)) then (0 : ℕ) else (Numerics.fail (638 : ℕ))) + (if ((Numerics.pm i (n + (1 : ℕ))) = q) then (0 : ℕ) else (Numerics.fail (637 : ℕ)))) + (if ((Numerics.mu i n) = (((2 : ℕ) * b) + (1 : ℕ))) then (0 : ℕ) else (Numerics.fail (636 : ℕ)))) + (if ((Numerics.pm i n) = p) then (0 : ℕ) else (Numerics.fail (635 : ℕ)))) + (Numerics.Cancels_ i n (2 : ℕ)))) := by same
structure Rel_sum (i : ℕ) (p : ℕ) (q : ℕ) (b : ℕ) (c : ℕ) (n : ℕ) : Prop where
  ok : ((Numerics.Cancels i n (2 : ℕ)) ∧ (((Numerics.pm i n) = p) ∧ (((Numerics.mu i n) = (((2 : ℕ) * b) + (1 : ℕ))) ∧ (((Numerics.pm i (n + (1 : ℕ))) = q) ∧ ((Numerics.mu i (n + (1 : ℕ))) = ((2 : ℕ) * c))))))
  load : (∀ k : ℕ, k < n → (∀ a : ℕ, a < (2 : ℕ) → ((Numerics.load2 i n (Numerics.FT (Numerics.pm i k) ((7 : ℕ) + a))) ≤ (Numerics.V i ((1 : ℕ) + (Numerics.jobAt (Numerics.FT (Numerics.pm i k) ((7 : ℕ) + a))))))))
  luck : (∀ j : ℕ, j < (Numerics.SZ (7 : ℕ) (0 : ℕ)) → (((Numerics.V i ((2 : ℕ) + j)) = (0 : ℝ)) ∨ (((Nat.guest j) = (0 : ℕ)) ∧ (((Numerics.V i ((2 : ℕ) + j)) * ((1 : ℝ) - (Numerics.num (Nat.usual j)))) ≤ (Numerics.V i ((2 : ℕ) + (Numerics.SZ (7 : ℕ) (0 : ℕ))))))))
  le : (((∑ k ∈ Finset.range n, ((Nat.cast ((Numerics.mu i k) / (2 : ℕ)) : ℝ) * (Numerics.P i k))) + (((Numerics.V i (1 : ℕ)) + (∑ j ∈ Finset.range (Numerics.SZ (7 : ℕ) (0 : ℕ)), ((Numerics.V i ((2 : ℕ) + j)) * (Numerics.num (Nat.usual j))))) + (Numerics.V i ((2 : ℕ) + (Numerics.SZ (7 : ℕ) (0 : ℕ)))))) ≤ (Numerics.V i (0 : ℕ)))
theorem Rel_sum.of {i : ℕ} {p : ℕ} {q : ℕ} {b : ℕ} {c : ℕ} {n : ℕ} : Chk (Rel_sum_ i p q b c n) (Rel_sum i p q b c n) := …  -- left out, as it's much like another proof
attribute [irreducible] Rel_sum_
theorem rho.e (i : ℕ) : rho i = (Numerics.sq (Numerics.V i (1 : ℕ))) := by same
attribute [irreducible] rho
theorem rho1.e (i : ℕ) : rho1 i = (Numerics.sq (Numerics.V i (2 : ℕ))) := by same
attribute [irreducible] rho1
theorem Rail_.e (i : ℕ) (w : ℕ) (d : ℕ) (B : ℕ) (C : ℕ) (F : ℕ) : Rail_ i w d B C F = (((((if ((Numerics.P i ((9 : ℕ) + d)) ≤ (Numerics.V i (7 : ℕ))) then (0 : ℕ) else (Numerics.fail (646 : ℕ))) + (Numerics.isDist_ i ((9 : ℕ) + d) w (Numerics.nout F) (6 : ℕ) (6 : ℕ) (0 : ℕ) F (0 : ℕ))) + ((if ((Numerics.P i ((7 : ℕ) + d)) ≤ (1 : ℝ)) then (0 : ℕ) else (Numerics.fail (645 : ℕ))) + (Numerics.isDist_ i ((7 : ℕ) + d) w (Numerics.nout F) (6 : ℕ) (6 : ℕ) (0 : ℕ) (Numerics.grow d F C) (0 : ℕ)))) + ((if ((Numerics.P i ((5 : ℕ) + d)) ≤ (Numerics.V i (2 : ℕ))) then (0 : ℕ) else (Numerics.fail (644 : ℕ))) + (Numerics.isPre_ i ((5 : ℕ) + d) w d (6 : ℕ) (Numerics.grow d C (Numerics.one B)) (6 : ℕ) F))) + ((if ((Numerics.P i ((3 : ℕ) + d)) ≤ (Numerics.V i (1 : ℕ))) then (0 : ℕ) else (Numerics.fail (643 : ℕ))) + (Numerics.isPre_ i ((3 : ℕ) + d) w d (6 : ℕ) (Numerics.grow d F (Numerics.one B)) (6 : ℕ) F))) := by same
structure Rail (i : ℕ) (w : ℕ) (d : ℕ) (B : ℕ) (C : ℕ) (F : ℕ) : Prop where
  step : ((Numerics.isPre i ((3 : ℕ) + d) w d (6 : ℕ) (Numerics.grow d F (Numerics.one B)) (6 : ℕ) F) ∧ ((Numerics.P i ((3 : ℕ) + d)) ≤ (Numerics.V i (1 : ℕ))))
  left : ((Numerics.isPre i ((5 : ℕ) + d) w d (6 : ℕ) (Numerics.grow d C (Numerics.one B)) (6 : ℕ) F) ∧ ((Numerics.P i ((5 : ℕ) + d)) ≤ (Numerics.V i (2 : ℕ))))
  right : ((Numerics.isDist i ((7 : ℕ) + d) w (Numerics.nout F) (6 : ℕ) (6 : ℕ) (0 : ℕ) (Numerics.grow d F C) (0 : ℕ)) ∧ ((Numerics.P i ((7 : ℕ) + d)) ≤ (1 : ℝ)))
  trace : ((Numerics.isDist i ((9 : ℕ) + d) w (Numerics.nout F) (6 : ℕ) (6 : ℕ) (0 : ℕ) F (0 : ℕ)) ∧ ((Numerics.P i ((9 : ℕ) + d)) ≤ (Numerics.V i (7 : ℕ))))
theorem Rail.of {i : ℕ} {w : ℕ} {d : ℕ} {B : ℕ} {C : ℕ} {F : ℕ} : Chk (Rail_ i w d B C F) (Rail i w d B C F) := ⟨fun η =>
  have η := (((Chk.and (Chk.and isPre.of Chk.atom) (Chk.and (Chk.and isPre.of Chk.atom) (Chk.and (Chk.and isDist.of Chk.atom) (Chk.and isDist.of Chk.atom)))) : Chk (((((if ((Numerics.P i ((9 : ℕ) + d)) ≤ (Numerics.V i (7 : ℕ))) then (0 : ℕ) else (Numerics.fail (646 : ℕ))) + (Numerics.isDist_ i ((9 : ℕ) + d) w (Numerics.nout F) (6 : ℕ) (6 : ℕ) (0 : ℕ) F (0 : ℕ))) + ((if ((Numerics.P i ((7 : ℕ) + d)) ≤ (1 : ℝ)) then (0 : ℕ) else (Numerics.fail (645 : ℕ))) + (Numerics.isDist_ i ((7 : ℕ) + d) w (Numerics.nout F) (6 : ℕ) (6 : ℕ) (0 : ℕ) (Numerics.grow d F C) (0 : ℕ)))) + ((if ((Numerics.P i ((5 : ℕ) + d)) ≤ (Numerics.V i (2 : ℕ))) then (0 : ℕ) else (Numerics.fail (644 : ℕ))) + (Numerics.isPre_ i ((5 : ℕ) + d) w d (6 : ℕ) (Numerics.grow d C (Numerics.one B)) (6 : ℕ) F))) + ((if ((Numerics.P i ((3 : ℕ) + d)) ≤ (Numerics.V i (1 : ℕ))) then (0 : ℕ) else (Numerics.fail (643 : ℕ))) + (Numerics.isPre_ i ((3 : ℕ) + d) w d (6 : ℕ) (Numerics.grow d F (Numerics.one B)) (6 : ℕ) F))) (((Numerics.isPre i ((3 : ℕ) + d) w d (6 : ℕ) (Numerics.grow d F (Numerics.one B)) (6 : ℕ) F) ∧ ((Numerics.P i ((3 : ℕ) + d)) ≤ (Numerics.V i (1 : ℕ)))) ∧ (((Numerics.isPre i ((5 : ℕ) + d) w d (6 : ℕ) (Numerics.grow d C (Numerics.one B)) (6 : ℕ) F) ∧ ((Numerics.P i ((5 : ℕ) + d)) ≤ (Numerics.V i (2 : ℕ)))) ∧ (((Numerics.isDist i ((7 : ℕ) + d) w (Numerics.nout F) (6 : ℕ) (6 : ℕ) (0 : ℕ) (Numerics.grow d F C) (0 : ℕ)) ∧ ((Numerics.P i ((7 : ℕ) + d)) ≤ (1 : ℝ))) ∧ ((Numerics.isDist i ((9 : ℕ) + d) w (Numerics.nout F) (6 : ℕ) (6 : ℕ) (0 : ℕ) F (0 : ℕ)) ∧ ((Numerics.P i ((9 : ℕ) + d)) ≤ (Numerics.V i (7 : ℕ)))))))).1 ((Rail_.e i w d B C F).symm.trans η))
  ⟨η.1, η.2.1, η.2.2.1, η.2.2.2⟩⟩
attribute [irreducible] Rail_
theorem Rails_.e (i : ℕ) (w : ℕ) (B : ℕ) (C : ℕ) (F : ℕ) (G : ℕ) : Rails_ i w B C F G = ((((if ((1 : ℝ) ≤ (Numerics.V i (2 : ℕ))) then (0 : ℕ) else (Numerics.fail (650 : ℕ))) + (if ((1 : ℝ) ≤ (Numerics.V i (1 : ℕ))) then (0 : ℕ) else (Numerics.fail (649 : ℕ)))) + (((if ((Numerics.nout G) = (Numerics.nout F)) then (0 : ℕ) else (Numerics.fail (648 : ℕ))) + (if ((Numerics.nout C) = (0 : ℕ)) then (0 : ℕ) else (Numerics.fail (647 : ℕ)))) + (Numerics.Emits_ B (1 : ℕ)))) + ((Numerics.Rail_ i w (1 : ℕ) B C G) + (Numerics.Rail_ i w (0 : ℕ) B C F))) := by same
structure Rails (i : ℕ) (w : ℕ) (B : ℕ) (C : ℕ) (F : ℕ) (G : ℕ) : Prop where
  rail : ((Numerics.Rail i w (0 : ℕ) B C F) ∧ (Numerics.Rail i w (1 : ℕ) B C G))
  len : ((Numerics.Emits B (1 : ℕ)) ∧ (((Numerics.nout C) = (0 : ℕ)) ∧ ((Numerics.nout G) = (Numerics.nout F))))
  one : (((1 : ℝ) ≤ (Numerics.V i (1 : ℕ))) ∧ ((1 : ℝ) ≤ (Numerics.V i (2 : ℕ))))
theorem Rails.of {i : ℕ} {w : ℕ} {B : ℕ} {C : ℕ} {F : ℕ} {G : ℕ} : Chk (Rails_ i w B C F G) (Rails i w B C F G) := ⟨fun η =>
  have η := (((Chk.and (Chk.and Rail.of Rail.of) (Chk.and (Chk.and Emits.of (Chk.and Chk.atom Chk.atom)) (Chk.and Chk.atom Chk.atom))) : Chk ((((if ((1 : ℝ) ≤ (Numerics.V i (2 : ℕ))) then (0 : ℕ) else (Numerics.fail (650 : ℕ))) + (if ((1 : ℝ) ≤ (Numerics.V i (1 : ℕ))) then (0 : ℕ) else (Numerics.fail (649 : ℕ)))) + (((if ((Numerics.nout G) = (Numerics.nout F)) then (0 : ℕ) else (Numerics.fail (648 : ℕ))) + (if ((Numerics.nout C) = (0 : ℕ)) then (0 : ℕ) else (Numerics.fail (647 : ℕ)))) + (Numerics.Emits_ B (1 : ℕ)))) + ((Numerics.Rail_ i w (1 : ℕ) B C G) + (Numerics.Rail_ i w (0 : ℕ) B C F))) (((Numerics.Rail i w (0 : ℕ) B C F) ∧ (Numerics.Rail i w (1 : ℕ) B C G)) ∧ (((Numerics.Emits B (1 : ℕ)) ∧ (((Numerics.nout C) = (0 : ℕ)) ∧ ((Numerics.nout G) = (Numerics.nout F)))) ∧ (((1 : ℝ) ≤ (Numerics.V i (1 : ℕ))) ∧ ((1 : ℝ) ≤ (Numerics.V i (2 : ℕ))))))).1 ((Rails_.e i w B C F G).symm.trans η))
  ⟨η.1, η.2.1, η.2.2⟩⟩
attribute [irreducible] Rails_
theorem Trace_.e (i : ℕ) (k : ℕ) (B : ℕ) (h : ℕ) (u : ℕ) (v : ℕ) : Trace_ i k B h u v = (((if ((|((Numerics.ring (Numerics.FT (Numerics.pm i k) (4 : ℕ))) - (1 : ℝ))|) ≤ (0.000000001 : ℝ)) then (0 : ℕ) else (Numerics.fail (651 : ℕ))) + (Numerics.isIs_ i (k + (1 : ℕ)) (Numerics.FT (Numerics.pm i k) (3 : ℕ)) B h (0 : ℕ) u v)) + (Numerics.isRing_ i k (Numerics.FT (Numerics.pm i k) (3 : ℕ)) (Numerics.FT (Numerics.pm i k) (4 : ℕ)))) := by same
structure Trace (i : ℕ) (k : ℕ) (B : ℕ) (h : ℕ) (u : ℕ) (v : ℕ) : Prop where
  ok : ((Numerics.isRing i k (Numerics.FT (Numerics.pm i k) (3 : ℕ)) (Numerics.FT (Numerics.pm i k) (4 : ℕ))) ∧ ((Numerics.isIs i (k + (1 : ℕ)) (Numerics.FT (Numerics.pm i k) (3 : ℕ)) B h (0 : ℕ) u v) ∧ ((|((Numerics.ring (Numerics.FT (Numerics.pm i k) (4 : ℕ))) - (1 : ℝ))|) ≤ (0.000000001 : ℝ))))
theorem Trace.of {i : ℕ} {k : ℕ} {B : ℕ} {h : ℕ} {u : ℕ} {v : ℕ} : Chk (Trace_ i k B h u v) (Trace i k B h u v) := ⟨fun η =>
  have η := (((Chk.and isRing.of (Chk.and isIs.of Chk.atom)) : Chk (((if ((|((Numerics.ring (Numerics.FT (Numerics.pm i k) (4 : ℕ))) - (1 : ℝ))|) ≤ (0.000000001 : ℝ)) then (0 : ℕ) else (Numerics.fail (651 : ℕ))) + (Numerics.isIs_ i (k + (1 : ℕ)) (Numerics.FT (Numerics.pm i k) (3 : ℕ)) B h (0 : ℕ) u v)) + (Numerics.isRing_ i k (Numerics.FT (Numerics.pm i k) (3 : ℕ)) (Numerics.FT (Numerics.pm i k) (4 : ℕ)))) ((Numerics.isRing i k (Numerics.FT (Numerics.pm i k) (3 : ℕ)) (Numerics.FT (Numerics.pm i k) (4 : ℕ))) ∧ ((Numerics.isIs i (k + (1 : ℕ)) (Numerics.FT (Numerics.pm i k) (3 : ℕ)) B h (0 : ℕ) u v) ∧ ((|((Numerics.ring (Numerics.FT (Numerics.pm i k) (4 : ℕ))) - (1 : ℝ))|) ≤ (0.000000001 : ℝ))))).1 ((Trace_.e i k B h u v).symm.trans η))
  ⟨η⟩⟩
attribute [irreducible] Trace_
theorem Inverse_.e (p : ℕ) (q : ℕ) (n : ℕ) : Inverse_ p q n = ((∑ a ∈ Finset.range n, (∑ b ∈ Finset.range n, (if ((a = b) ∧ (((Numerics.opv p a (0 : ℕ) a (0 : ℕ)) * (Numerics.opv q a (0 : ℕ) a (0 : ℕ))) = (1 : ℝ))) then (0 : ℕ) else (((if ((Numerics.opv q a (0 : ℕ) b (0 : ℕ)) = (0 : ℝ)) then (0 : ℕ) else (Numerics.fail (658 : ℕ))) + (if ((Numerics.opv p a (0 : ℕ) b (0 : ℕ)) = (0 : ℝ)) then (0 : ℕ) else (Numerics.fail (657 : ℕ)))) + (if (a ≠ b) then (0 : ℕ) else (Numerics.fail (656 : ℕ))))))) + ((((((if ((Nat.vJ q) = n) then (0 : ℕ) else (Numerics.fail (655 : ℕ))) + (if ((Nat.vI q) = n) then (0 : ℕ) else (Numerics.fail (654 : ℕ)))) + (if ((Nat.vJ p) = n) then (0 : ℕ) else (Numerics.fail (653 : ℕ)))) + (if ((Nat.vI p) = n) then (0 : ℕ) else (Numerics.fail (652 : ℕ)))) + (Numerics.Emits_ q (0 : ℕ))) + (Numerics.Emits_ p (0 : ℕ)))) := by same
structure Inverse (p : ℕ) (q : ℕ) (n : ℕ) : Prop where
  shape : ((Numerics.Emits p (0 : ℕ)) ∧ ((Numerics.Emits q (0 : ℕ)) ∧ (((Nat.vI p) = n) ∧ (((Nat.vJ p) = n) ∧ (((Nat.vI q) = n) ∧ ((Nat.vJ q) = n))))))
  eq : (∀ a : ℕ, a < n → (∀ b : ℕ, b < n → (((a = b) ∧ (((Numerics.opv p a (0 : ℕ) a (0 : ℕ)) * (Numerics.opv q a (0 : ℕ) a (0 : ℕ))) = (1 : ℝ))) ∨ ((a ≠ b) ∧ (((Numerics.opv p a (0 : ℕ) b (0 : ℕ)) = (0 : ℝ)) ∧ ((Numerics.opv q a (0 : ℕ) b (0 : ℕ)) = (0 : ℝ)))))))
theorem Inverse.of {p : ℕ} {q : ℕ} {n : ℕ} : Chk (Inverse_ p q n) (Inverse p q n) := …  -- left out, as it's much like another proof
attribute [irreducible] Inverse_
theorem Rungs_.e (i : ℕ) (w : ℕ) (B : ℕ) (C : ℕ) (F : ℕ) (G : ℕ) (l : ℕ) (L : ℕ) (o : ℕ) (p : ℕ) (q : ℕ) (v : ℕ) : Rungs_ i w B C F G l L o p q v = (((((((if (((((Numerics.rho i) * (Numerics.rho1 i)) * (((Numerics.rho i) * (((((Numerics.V i (6 : ℕ)) ^ (2 : ℕ)) * (4 : ℝ)) * ((Numerics.V i (7 : ℕ)) ^ (2 : ℕ))) * ((Numerics.V i (5 : ℕ)) ^ (2 : ℕ)))) + (0.00000001 : ℝ))) + (0.00000001 : ℝ)) ≤ (Numerics.V i (8 : ℕ))) then (0 : ℕ) else (Numerics.fail (671 : ℕ))) + (((((if ((Numerics.V i (4 : ℕ)) ≤ (2 : ℝ)) then (0 : ℕ) else (Numerics.fail (670 : ℕ))) + (if ((Numerics.V i (3 : ℕ)) ≤ (2 : ℝ)) then (0 : ℕ) else (Numerics.fail (669 : ℕ)))) + (if ((1 : ℝ) ≤ (Numerics.V i (4 : ℕ))) then (0 : ℕ) else (Numerics.fail (668 : ℕ)))) + (if (((1.0001 : ℝ) * ((Numerics.rho i) ^ (2 : ℕ))) ≤ (Numerics.V i (3 : ℕ))) then (0 : ℕ) else (Numerics.fail (667 : ℕ)))) + (if ((0 : ℝ) < (Numerics.V i (6 : ℕ))) then (0 : ℕ) else (Numerics.fail (666 : ℕ))))) + (∑ k ∈ Finset.range ((L + (2 : ℕ)) - l), ((if (((Real.sqrt (Numerics.P i ((52 : ℕ) + k))) / (2 : ℝ)) ≤ (Numerics.V i (6 : ℕ))) then (0 : ℕ) else (Numerics.fail (665 : ℕ))) + (Numerics.isClos_ i ((52 : ℕ) + k) v ((L - (1 : ℕ)) - k) (1 : ℕ) (0 : ℕ) (Numerics.cat (Numerics.wall B ((L - (1 : ℕ)) - k)) (Numerics.one p)) (Numerics.cat (Numerics.one p) (Numerics.wall B ((L - (1 : ℕ)) - k))) (Numerics.cat C C) (Numerics.wrap (Numerics.one p) (Numerics.one o) (Numerics.one p)))))) + (((Numerics.Trace_ i (18 : ℕ) B (2 : ℕ) (Numerics.cat C C) (Numerics.cat C C)) + (Numerics.Trace_ i (16 : ℕ) B (1 : ℕ) (Numerics.one o) (Numerics.cat C C))) + (Numerics.Trace_ i (14 : ℕ) B (0 : ℕ) (Numerics.one o) (Numerics.cat C C)))) + ((((if ((Numerics.P i (13 : ℕ)) ≤ (Numerics.V i (5 : ℕ))) then (0 : ℕ) else (Numerics.fail (664 : ℕ))) + (if ((Numerics.P i (12 : ℕ)) ≤ (Numerics.V i (5 : ℕ))) then (0 : ℕ) else (Numerics.fail (663 : ℕ)))) + (Numerics.isPre_ i (13 : ℕ) w (1 : ℕ) (6 : ℕ) (Numerics.one q) (6 : ℕ) G)) + (Numerics.isPre_ i (12 : ℕ) w (0 : ℕ) (6 : ℕ) (Numerics.one q) (6 : ℕ) F))) + ((if ((Numerics.P i (11 : ℕ)) ≤ (Numerics.V i (4 : ℕ))) then (0 : ℕ) else (Numerics.fail (662 : ℕ))) + (Numerics.isBlk_ i (11 : ℕ) w F G o))) + (((((if ((Nat.vJ o) = (Nat.vI B)) then (0 : ℕ) else (Numerics.fail (661 : ℕ))) + (if ((Nat.vI o) = (Nat.vI B)) then (0 : ℕ) else (Numerics.fail (660 : ℕ)))) + (if ((Nat.vJ B) = (Nat.vI B)) then (0 : ℕ) else (Numerics.fail (659 : ℕ)))) + (Numerics.Emits_ o (0 : ℕ))) + (Numerics.Inverse_ p q (Nat.vI B)))) := by same
structure Rungs (i : ℕ) (w : ℕ) (B : ℕ) (C : ℕ) (F : ℕ) (G : ℕ) (l : ℕ) (L : ℕ) (o : ℕ) (p : ℕ) (q : ℕ) (v : ℕ) : Prop where
  shape : ((Numerics.Inverse p q (Nat.vI B)) ∧ ((Numerics.Emits o (0 : ℕ)) ∧ (((Nat.vJ B) = (Nat.vI B)) ∧ (((Nat.vI o) = (Nat.vI B)) ∧ ((Nat.vJ o) = (Nat.vI B))))))
  blk : ((Numerics.isBlk i (11 : ℕ) w F G o) ∧ ((Numerics.P i (11 : ℕ)) ≤ (Numerics.V i (4 : ℕ))))
  lo : ((Numerics.isPre i (12 : ℕ) w (0 : ℕ) (6 : ℕ) (Numerics.one q) (6 : ℕ) F) ∧ ((Numerics.isPre i (13 : ℕ) w (1 : ℕ) (6 : ℕ) (Numerics.one q) (6 : ℕ) G) ∧ (((Numerics.P i (12 : ℕ)) ≤ (Numerics.V i (5 : ℕ))) ∧ ((Numerics.P i (13 : ℕ)) ≤ (Numerics.V i (5 : ℕ))))))
  trace : ((Numerics.Trace i (14 : ℕ) B (0 : ℕ) (Numerics.one o) (Numerics.cat C C)) ∧ ((Numerics.Trace i (16 : ℕ) B (1 : ℕ) (Numerics.one o) (Numerics.cat C C)) ∧ (Numerics.Trace i (18 : ℕ) B (2 : ℕ) (Numerics.cat C C) (Numerics.cat C C))))
  small : (∀ k : ℕ, k < ((L + (2 : ℕ)) - l) → ((Numerics.isClos i ((52 : ℕ) + k) v ((L - (1 : ℕ)) - k) (1 : ℕ) (0 : ℕ) (Numerics.cat (Numerics.wall B ((L - (1 : ℕ)) - k)) (Numerics.one p)) (Numerics.cat (Numerics.one p) (Numerics.wall B ((L - (1 : ℕ)) - k))) (Numerics.cat C C) (Numerics.wrap (Numerics.one p) (Numerics.one o) (Numerics.one p))) ∧ (((Real.sqrt (Numerics.P i ((52 : ℕ) + k))) / (2 : ℝ)) ≤ (Numerics.V i (6 : ℕ)))))
  num : (((0 : ℝ) < (Numerics.V i (6 : ℕ))) ∧ ((((1.0001 : ℝ) * ((Numerics.rho i) ^ (2 : ℕ))) ≤ (Numerics.V i (3 : ℕ))) ∧ (((1 : ℝ) ≤ (Numerics.V i (4 : ℕ))) ∧ (((Numerics.V i (3 : ℕ)) ≤ (2 : ℝ)) ∧ ((Numerics.V i (4 : ℕ)) ≤ (2 : ℝ))))))
  gap : (((((Numerics.rho i) * (Numerics.rho1 i)) * (((Numerics.rho i) * (((((Numerics.V i (6 : ℕ)) ^ (2 : ℕ)) * (4 : ℝ)) * ((Numerics.V i (7 : ℕ)) ^ (2 : ℕ))) * ((Numerics.V i (5 : ℕ)) ^ (2 : ℕ)))) + (0.00000001 : ℝ))) + (0.00000001 : ℝ)) ≤ (Numerics.V i (8 : ℕ)))
theorem Rungs.of {i : ℕ} {w : ℕ} {B : ℕ} {C : ℕ} {F : ℕ} {G : ℕ} {l : ℕ} {L : ℕ} {o : ℕ} {p : ℕ} {q : ℕ} {v : ℕ} : Chk (Rungs_ i w B C F G l L o p q v) (Rungs i w B C F G l L o p q v) := ⟨fun η =>
  have η := (((Chk.and (Chk.and Inverse.of (Chk.and Emits.of (Chk.and Chk.atom (Chk.and Chk.atom Chk.atom)))) (Chk.and (Chk.and isBlk.of Chk.atom) (Chk.and (Chk.and isPre.of (Chk.and isPre.of (Chk.and Chk.atom Chk.atom))) (Chk.and (Chk.and Trace.of (Chk.and Trace.of Trace.of)) (Chk.and (Chk.all fun _ => (Chk.and isClos.of Chk.atom)) (Chk.and (Chk.and Chk.atom (Chk.and Chk.atom (Chk.and Chk.atom (Chk.and Chk.atom Chk.atom)))) Chk.atom)))))) : Chk (((((((if (((((Numerics.rho i) * (Numerics.rho1 i)) * (((Numerics.rho i) * (((((Numerics.V i (6 : ℕ)) ^ (2 : ℕ)) * (4 : ℝ)) * ((Numerics.V i (7 : ℕ))  … (3895 more characters)
  ⟨η.1, η.2.1, η.2.2.1, η.2.2.2.1, η.2.2.2.2.1, η.2.2.2.2.2.1, η.2.2.2.2.2.2⟩⟩
attribute [irreducible] Rungs_
theorem Tips_.e (i : ℕ) (w : ℕ) (B : ℕ) (C : ℕ) (F : ℕ) (G : ℕ) (h : ℕ) (Y : ℕ) (k : ℕ) (T : ℕ) (n : ℕ) (u : ℕ) (f : ℕ) (p : ℕ) (q : ℕ) : Tips_ i w B C F G h Y k T n u f p q = ((((((((∑ s ∈ Finset.range (2 : ℕ), ((if ((Numerics.V (Numerics.pm i (21 : ℕ)) s) ≤ (Numerics.V i ((30 : ℕ) + s))) then (0 : ℕ) else (Numerics.fail (684 : ℕ))) + (if (((Numerics.P i (0 : ℕ)) * ((Numerics.NU s) ^ (k + (1 : ℕ)))) ≤ (Numerics.V i ((28 : ℕ) + s))) then (0 : ℕ) else (Numerics.fail (683 : ℕ))))) + (∑ s ∈ Finset.range (2 : ℕ), ((if (((((4 : ℝ) * (Numerics.P i (23 : ℕ))) * ((Numerics.P i (1 : ℕ)) * (Numerics.P i (2 : ℕ)))) * ((Numerics.NU s) ^ (Numerics.nout p))) ≤ (Numerics.V i ((26 : ℕ) + s))) then (0 : ℕ) else (Numerics.fail (682 : ℕ))) + (if ((((Numerics.P i (22 : ℕ)) * ((Numerics.NU s) ^ n)) + (((4 : ℝ) * (Numerics.P i (23 : ℕ))) * (Numerics.V (Numerics.pm i (24 : ℕ)) s))) ≤ (Numerics.V i ((24 : ℕ) + s))) then (0 : ℕ) else (Numerics.fail (681 : ℕ)))))) + (∑ t ∈ Finset.range (16 : ℕ), ((if (((2 : ℝ) * (Numerics.P i ((36 : ℕ) + t))) ≤ (Numerics.V i (9 : ℕ))) then (0 : ℕ) else (Numerics.fail (680 : ℕ))) + (Numerics.isDist_ i ((36 : ℕ) + t) w h (6 : ℕ) (7 : ℕ) t (Numerics.wall B h) (0 : ℕ))))) + ((((Numerics.Prefix_ i w (7 : ℕ) p q (6 : ℕ) F G) + (Numerics.isPath_ i (24 : ℕ) w h (7 : ℕ) f (Numerics.wrap p Y q))) + (Numerics.isWall_ i (23 : ℕ) w h u)) + (Numerics.isJunk_ i (22 : ℕ) w h (7 : ℕ) n u f))) + (Numerics.isPath_ i (21 : ℕ) w h (6 : ℕ) (Numerics.wall B h) (Numerics.wrap C (Numerics.wrap (Numerics.one B) Y (Numerics.one B)) C))) + ((if ((Numerics.P i (20 : ℕ)) ≤ (Numerics.V i (10 : ℕ))) then (0 : ℕ) else (Numerics.fail (679 : ℕ))) + (Numerics.isClos_ i (20 : ℕ) w h (1 : ℕ) ((T + (1 : ℕ)) + (Numerics.nout F)) (Numerics.wrap F Y G) (Numerics.wall B h) (Numerics.wrap F (Numerics.wall B (T + (1 : ℕ))) C) (Numerics.wrap C (Numerics.wall B (T + (1 : ℕ))) G)))) + ((if ((Numerics.wrap F (Numerics.wrap (Numerics.one B) Y (Numerics.one B)) G) ≠ (0 : ℕ)) then (0 : ℕ) else (Numerics.fail (678 : ℕ))) + (Numerics.isDist_ i (0 : ℕ) w h (6 : ℕ) (7 : ℕ) ((k + (1 : ℕ)) + (Numerics.nout F)) (Numerics.wrap F Y G) (Numerics.wrap F (Numerics.wrap (Numerics.one B) Y (Numerics.one B)) G)))) + (((((((if (n ≤ (16 : ℕ)) then (0 : ℕ) else (Numerics.fail (677 : ℕ))) + (if ((0 : ℕ) < n) then (0 : ℕ) else (Numerics.fail (676 : ℕ)))) + (if ((Numerics.nout f) = (((2 : ℕ) * n) + h)) then (0 : ℕ) else (Numerics.fail (505 : ℕ)))) + (if ((0 : ℕ) < (Numerics.nout p)) then (0 : ℕ) else (Numerics.fail (675 : ℕ)))) + (if ((T + (Numerics.nout p)) < (16 : ℕ)) then (0 : ℕ) else (Numerics.fail (674 : ℕ)))) + (if (k ≤ (T + (1 : ℕ))) then (0 : ℕ) else (Numerics.fail (673 : ℕ)))) + (if ((Numerics.nout Y) = (((2 : ℕ) * k) + h)) then (0 : ℕ) else (Numerics.fail (672 : ℕ))))) := by same
structure Tips (i : ℕ) (w : ℕ) (B : ℕ) (C : ℕ) (F : ℕ) (G : ℕ) (h : ℕ) (Y : ℕ) (k : ℕ) (T : ℕ) (n : ℕ) (u : ℕ) (f : ℕ) (p : ℕ) (q : ℕ) : Prop where
  len : (((Numerics.nout Y) = (((2 : ℕ) * k) + h)) ∧ ((k ≤ (T + (1 : ℕ))) ∧ (((T + (Numerics.nout p)) < (16 : ℕ)) ∧ (((0 : ℕ) < (Numerics.nout p)) ∧ (((Numerics.nout f) = (((2 : ℕ) * n) + h)) ∧ (((0 : ℕ) < n) ∧ (n ≤ (16 : ℕ))))))))
  zip : ((Numerics.isDist i (0 : ℕ) w h (6 : ℕ) (7 : ℕ) ((k + (1 : ℕ)) + (Numerics.nout F)) (Numerics.wrap F Y G) (Numerics.wrap F (Numerics.wrap (Numerics.one B) Y (Numerics.one B)) G)) ∧ ((Numerics.wrap F (Numerics.wrap (Numerics.one B) Y (Numerics.one B)) G) ≠ (0 : ℕ)))
  seam : ((Numerics.isClos i (20 : ℕ) w h (1 : ℕ) ((T + (1 : ℕ)) + (Numerics.nout F)) (Numerics.wrap F Y G) (Numerics.wall B h) (Numerics.wrap F (Numerics.wall B (T + (1 : ℕ))) C) (Numerics.wrap C (Numerics.wall B (T + (1 : ℕ))) G)) ∧ ((Numerics.P i (20 : ℕ)) ≤ (Numerics.V i (10 : ℕ))))
  left : (Numerics.isPath i (21 : ℕ) w h (6 : ℕ) (Numerics.wall B h) (Numerics.wrap C (Numerics.wrap (Numerics.one B) Y (Numerics.one B)) C))
  junk : ((Numerics.isJunk i (22 : ℕ) w h (7 : ℕ) n u f) ∧ ((Numerics.isWall i (23 : ℕ) w h u) ∧ ((Numerics.isPath i (24 : ℕ) w h (7 : ℕ) f (Numerics.wrap p Y q)) ∧ (Numerics.Prefix i w (7 : ℕ) p q (6 : ℕ) F G))))
  short : (∀ t : ℕ, t < (16 : ℕ) → ((Numerics.isDist i ((36 : ℕ) + t) w h (6 : ℕ) (7 : ℕ) t (Numerics.wall B h) (0 : ℕ)) ∧ (((2 : ℝ) * (Numerics.P i ((36 : ℕ) + t))) ≤ (Numerics.V i (9 : ℕ)))))
  fx : (∀ s : ℕ, s < (2 : ℕ) → (((((Numerics.P i (22 : ℕ)) * ((Numerics.NU s) ^ n)) + (((4 : ℝ) * (Numerics.P i (23 : ℕ))) * (Numerics.V (Numerics.pm i (24 : ℕ)) s))) ≤ (Numerics.V i ((24 : ℕ) + s))) ∧ (((((4 : ℝ) * (Numerics.P i (23 : ℕ))) * ((Numerics.P i (1 : ℕ)) * (Numerics.P i (2 : ℕ)))) * ((Numerics.NU s) ^ (Numerics.nout p))) ≤ (Numerics.V i ((26 : ℕ) + s)))))
  fb : (∀ s : ℕ, s < (2 : ℕ) → ((((Numerics.P i (0 : ℕ)) * ((Numerics.NU s) ^ (k + (1 : ℕ)))) ≤ (Numerics.V i ((28 : ℕ) + s))) ∧ ((Numerics.V (Numerics.pm i (21 : ℕ)) s) ≤ (Numerics.V i ((30 : ℕ) + s)))))
theorem Tips.of {i : ℕ} {w : ℕ} {B : ℕ} {C : ℕ} {F : ℕ} {G : ℕ} {h : ℕ} {Y : ℕ} {k : ℕ} {T : ℕ} {n : ℕ} {u : ℕ} {f : ℕ} {p : ℕ} {q : ℕ} : Chk (Tips_ i w B C F G h Y k T n u f p q) (Tips i w B C F G h Y k T n u f p q) := …  -- left out, as it's much like another proof
attribute [irreducible] Tips_
theorem Solves_.e (i : ℕ) (l : ℕ) (L : ℕ) (s : ℕ) : Solves_ i l L s = (((((if ((((Numerics.rho1 i) ^ (2 : ℕ)) * ((Numerics.V i ((36 : ℕ) + s)) + (((Numerics.V i ((30 : ℕ) + s)) * ((Numerics.V i ((32 : ℕ) + s)) * (Numerics.V i ((34 : ℕ) + s)))) / ((Numerics.NU s) ^ l)))) ≤ ((Numerics.V i ((36 : ℕ) + s)) + (Numerics.V i ((38 : ℕ) + s)))) then (0 : ℕ) else (Numerics.fail (691 : ℕ))) + (if (((Numerics.V i (19 : ℕ)) * (Numerics.V i (20 : ℕ))) ≤ ((Numerics.V i ((21 : ℕ) + s)) * ((Numerics.NU s) ^ l))) then (0 : ℕ) else (Numerics.fail (690 : ℕ)))) + (if (((((Numerics.rho i) * (Numerics.NU s)) ^ L) * ((1 : ℝ) + ((Numerics.V i ((36 : ℕ) + s)) + (Numerics.V i (10 : ℕ))))) ≤ (Numerics.V i ((34 : ℕ) + s))) then (0 : ℕ) else (Numerics.fail (689 : ℕ)))) + (if ((((Numerics.V i ((28 : ℕ) + s)) * ((Numerics.V i ((32 : ℕ) + s)) * (Numerics.V i ((34 : ℕ) + s)))) * (∑ k ∈ Finset.range L, ((1 : ℝ) / ((Numerics.NU s) ^ (k + (1 : ℕ)))))) ≤ (Numerics.V i ((36 : ℕ) + s))) then (0 : ℕ) else (Numerics.fail (688 : ℕ)))) + (((if ((((Numerics.V i ((24 : ℕ) + s)) * (Numerics.V i ((32 : ℕ) + s))) + (Numerics.V i ((26 : ℕ) + s))) ≤ (Numerics.V i ((32 : ℕ) + s))) then (0 : ℕ) else (Numerics.fail (687 : ℕ))) + (if (((Numerics.V i (9 : ℕ)) * ((Numerics.NU s) ^ (16 : ℕ))) ≤ (Numerics.V i ((32 : ℕ) + s))) then (0 : ℕ) else (Numerics.fail (686 : ℕ)))) + (if ((1 : ℝ) ≤ (Numerics.NU s)) then (0 : ℕ) else (Numerics.fail (685 : ℕ))))) := by same
structure Solves (i : ℕ) (l : ℕ) (L : ℕ) (s : ℕ) : Prop where
  x : (((1 : ℝ) ≤ (Numerics.NU s)) ∧ ((((Numerics.V i (9 : ℕ)) * ((Numerics.NU s) ^ (16 : ℕ))) ≤ (Numerics.V i ((32 : ℕ) + s))) ∧ ((((Numerics.V i ((24 : ℕ) + s)) * (Numerics.V i ((32 : ℕ) + s))) + (Numerics.V i ((26 : ℕ) + s))) ≤ (Numerics.V i ((32 : ℕ) + s)))))
  p : ((((Numerics.V i ((28 : ℕ) + s)) * ((Numerics.V i ((32 : ℕ) + s)) * (Numerics.V i ((34 : ℕ) + s)))) * (∑ k ∈ Finset.range L, ((1 : ℝ) / ((Numerics.NU s) ^ (k + (1 : ℕ)))))) ≤ (Numerics.V i ((36 : ℕ) + s)))
  y : (((((Numerics.rho i) * (Numerics.NU s)) ^ L) * ((1 : ℝ) + ((Numerics.V i ((36 : ℕ) + s)) + (Numerics.V i (10 : ℕ))))) ≤ (Numerics.V i ((34 : ℕ) + s)))
  ok : ((((Numerics.V i (19 : ℕ)) * (Numerics.V i (20 : ℕ))) ≤ ((Numerics.V i ((21 : ℕ) + s)) * ((Numerics.NU s) ^ l))) ∧ ((((Numerics.rho1 i) ^ (2 : ℕ)) * ((Numerics.V i ((36 : ℕ) + s)) + (((Numerics.V i ((30 : ℕ) + s)) * ((Numerics.V i ((32 : ℕ) + s)) * (Numerics.V i ((34 : ℕ) + s)))) / ((Numerics.NU s) ^ l)))) ≤ ((Numerics.V i ((36 : ℕ) + s)) + (Numerics.V i ((38 : ℕ) + s)))))
theorem Solves.of {i : ℕ} {l : ℕ} {L : ℕ} {s : ℕ} : Chk (Solves_ i l L s) (Solves i l L s) := …  -- left out, as it's much like another proof
attribute [irreducible] Solves_
theorem spread.e (i : ℕ) : spread i = ((((((1 : ℝ) / (Numerics.V i (17 : ℕ))) + (1 : ℝ)) + (Numerics.V i (17 : ℕ))) * (Numerics.V i (11 : ℕ))) * (Numerics.V i (12 : ℕ))) := by same
attribute [irreducible] spread
theorem Thin_.e (i : ℕ) (l : ℕ) (L : ℕ) : Thin_ i l L = (((((((((if (((Numerics.V i (20 : ℕ)) * (((((Numerics.V i (19 : ℕ)) * ((Numerics.V i (3 : ℕ)) * (Numerics.V i (4 : ℕ)))) ^ (2 : ℕ)) * (((((3 : ℝ) * (Numerics.V i (36 : ℕ))) + (Numerics.V i (10 : ℕ))) + (Numerics.V i (38 : ℕ))) + (((Numerics.V i (22 : ℕ)) ^ (2 : ℕ)) * (((Numerics.V i (37 : ℕ)) / (Numerics.V i (23 : ℕ))) + (Numerics.V i (39 : ℕ)))))) + (((2 : ℝ) * (Numerics.V i (8 : ℕ))) * ((Numerics.V i (3 : ℕ)) * (Numerics.V i (4 : ℕ)))))) ≤ (Numerics.V i (16 : ℕ))) then (0 : ℕ) else (Numerics.fail (707 : ℕ))) + (if (((Numerics.V i (20 : ℕ)) * (((((Numerics.V i (19 : ℕ)) * ((Numerics.V i (3 : ℕ)) * (Numerics.V i (4 : ℕ)))) ^ (2 : ℕ)) * (Numerics.V i (36 : ℕ))) + ((Numerics.V i (8 : ℕ)) * ((Numerics.V i (3 : ℕ)) * (Numerics.V i (4 : ℕ)))))) ≤ (Numerics.V i (15 : ℕ))) then (0 : ℕ) else (Numerics.fail (706 : ℕ)))) + (if ((0 : ℝ) < (Numerics.V i (23 : ℕ))) then (0 : ℕ) else (Numerics.fail (705 : ℕ)))) + (if (((Numerics.V i (22 : ℕ)) + (Numerics.V i (23 : ℕ))) = (1 : ℝ)) then (0 : ℕ) else (Numerics.fail (704 : ℕ)))) + (if (((Numerics.V i (13 : ℕ)) * (Numerics.V i (14 : ℕ))) ≤ (Numerics.V i (20 : ℕ))) then (0 : ℕ) else (Numerics.fail (703 : ℕ)))) + (if (((Numerics.rho i) ^ L) ≤ (Numerics.V i (19 : ℕ))) then (0 : ℕ) else (Numerics.fail (702 : ℕ)))) + ((((((if (((Numerics.V i (14 : ℕ)) + ((Numerics.spread i) * (Numerics.V i (15 : ℕ)))) ≤ ((Numerics.V i (14 : ℕ)) ^ (2 : ℕ))) then (0 : ℕ) else (Numerics.fail (701 : ℕ))) + (if (((Numerics.V i (18 : ℕ)) + ((Numerics.spread i) * ((Numerics.V i (15 : ℕ)) + (Numerics.V i (16 : ℕ))))) ≤ (Numerics.V i (14 : ℕ))) then (0 : ℕ) else (Numerics.fail (700 : ℕ)))) + (if ((1 : ℝ) ≤ (Numerics.V i (14 : ℕ))) then (0 : ℕ) else (Numerics.fail (699 : ℕ)))) + (if (((1 : ℝ) + ((Numerics.V i (13 : ℕ)) * ((((3 : ℝ) * (Numerics.V i (11 : ℕ))) * (Numerics.V i (12 : ℕ))) * (Numerics.V i (15 : ℕ))))) ≤ (Numerics.V i (13 : ℕ))) then (0 : ℕ) else (Numerics.fail (698 : ℕ)))) + (if (((1 : ℝ) + ((Numerics.V i (12 : ℕ)) * ((((3 : ℝ) * (Numerics.V i (11 : ℕ))) * (Numerics.V i (12 : ℕ))) * (Numerics.V i (16 : ℕ))))) ≤ (Numerics.V i (12 : ℕ))) then (0 : ℕ) else (Numerics.fail (697 : ℕ)))) + (if (((2 : ℝ) + ((Numerics.V i (11 : ℕ)) * ((Numerics.V i (12 : ℕ)) * (Numerics.V i (16 : ℕ))))) ≤ (Numerics.V i (11 : ℕ))) then (0 : ℕ) else (Numerics.fail (696 : ℕ))))) + ((if ((0 : ℝ) < (Numerics.V i (18 : ℕ))) then (0 : ℕ) else (Numerics.fail (695 : ℕ))) + ((if ((Numerics.V i (17 : ℕ)) ≤ (0.289 : ℝ)) then (0 : ℕ) else (Numerics.fail (694 : ℕ))) + (if ((0 : ℝ) < (Numerics.V i (17 : ℕ))) then (0 : ℕ) else (Numerics.fail (693 : ℕ)))))) + (((if ((Numerics.V i (21 : ℕ)) = (1 : ℝ)) then (0 : ℕ) else (Numerics.fail (692 : ℕ))) + (Numerics.Solves_ i l L (1 : ℕ))) + (Numerics.Solves_ i l L (0 : ℕ)))) := by same
structure Thin (i : ℕ) (l : ℕ) (L : ℕ) : Prop where
  sol : ((Numerics.Solves i l L (0 : ℕ)) ∧ ((Numerics.Solves i l L (1 : ℕ)) ∧ ((Numerics.V i (21 : ℕ)) = (1 : ℝ))))
  pos : ((((0 : ℝ) < (Numerics.V i (17 : ℕ))) ∧ ((Numerics.V i (17 : ℕ)) ≤ (0.289 : ℝ))) ∧ ((0 : ℝ) < (Numerics.V i (18 : ℕ))))
  par : ((((2 : ℝ) + ((Numerics.V i (11 : ℕ)) * ((Numerics.V i (12 : ℕ)) * (Numerics.V i (16 : ℕ))))) ≤ (Numerics.V i (11 : ℕ))) ∧ ((((1 : ℝ) + ((Numerics.V i (12 : ℕ)) * ((((3 : ℝ) * (Numerics.V i (11 : ℕ))) * (Numerics.V i (12 : ℕ))) * (Numerics.V i (16 : ℕ))))) ≤ (Numerics.V i (12 : ℕ))) ∧ ((((1 : ℝ) + ((Numerics.V i (13 : ℕ)) * ((((3 : ℝ) * (Numerics.V i (11 : ℕ))) * (Numerics.V i (12 : ℕ))) * (Numerics.V i (15 : ℕ))))) ≤ (Numerics.V i (13 : ℕ))) ∧ (((1 : ℝ) ≤ (Numerics.V i (14 : ℕ))) ∧ ((((Numerics.V i (18 : ℕ)) + ((Numerics.spread i) * ((Numerics.V i (15 : ℕ)) + (Numerics.V i (16 : ℕ))))) ≤ (Numerics.V i (14 : ℕ))) ∧ (((Numerics.V i (14 : ℕ)) + ((Numerics.spread i) * (Numerics.V i (15 : ℕ)))) ≤ ((Numerics.V i (14 : ℕ)) ^ (2 : ℕ))))))))
  load : ((((Numerics.rho i) ^ L) ≤ (Numerics.V i (19 : ℕ))) ∧ ((((Numerics.V i (13 : ℕ)) * (Numerics.V i (14 : ℕ))) ≤ (Numerics.V i (20 : ℕ))) ∧ ((((Numerics.V i (22 : ℕ)) + (Numerics.V i (23 : ℕ))) = (1 : ℝ)) ∧ (((0 : ℝ) < (Numerics.V i (23 : ℕ))) ∧ ((((Numerics.V i (20 : ℕ)) * (((((Numerics.V i (19 : ℕ)) * ((Numerics.V i (3 : ℕ)) * (Numerics.V i (4 : ℕ)))) ^ (2 : ℕ)) * (Numerics.V i (36 : ℕ))) + ((Numerics.V i (8 : ℕ)) * ((Numerics.V i (3 : ℕ)) * (Numerics.V i (4 : ℕ)))))) ≤ (Numerics.V i (15 : ℕ))) ∧ (((Numerics.V i (20 : ℕ)) * (((((Numerics.V i (19 : ℕ)) * ((Numerics.V i (3 : ℕ)) * (Numerics.V i (4 : ℕ)))) ^ (2 : ℕ)) * (((((3 : ℝ) * (Numerics.V i (36 : ℕ))) + (Numerics.V i (10 : ℕ))) + (Numerics.V i (38 : ℕ))) + (((Numerics.V i (22 : ℕ)) ^ (2 : ℕ)) * (((Numerics.V i (37 : ℕ)) / (Numerics.V i (23 : ℕ))) + (Numerics.V i (39 : ℕ)))))) + (((2 : ℝ) * (Numerics.V i (8 : ℕ))) * ((Numerics.V i (3 : ℕ)) * (Numerics.V i (4 : ℕ)))))) ≤ (Numerics.V i (16 : ℕ))))))))
theorem Thin.of {i : ℕ} {l : ℕ} {L : ℕ} : Chk (Thin_ i l L) (Thin i l L) := …  -- left out, as it's much like another proof
attribute [irreducible] Thin_
theorem decay.e (i : ℕ) (h : ℕ) (N : ℕ) (l : ℕ) : decay i h N l = ((4 : ℝ) * ((((((Numerics.V i (11 : ℕ)) * (Numerics.V i (12 : ℕ))) * (((Numerics.V i (15 : ℕ)) * ((Nat.cast (((N + (2 : ℕ)) * h) + (1 : ℕ)) : ℝ) / (Nat.cast l : ℝ))) + (Numerics.V i (16 : ℕ)))) ^ (2 : ℕ)) * ((1 : ℝ) + (((Numerics.spread i) * (((Numerics.V i (15 : ℕ)) * ((Nat.cast (((N + (2 : ℕ)) * h) + (1 : ℕ)) : ℝ) / (Nat.cast l : ℝ))) + (Numerics.V i (16 : ℕ)))) / (Numerics.V i (18 : ℕ))))) * ((Numerics.V i (17 : ℕ)) ^ N))) := by same
attribute [irreducible] decay
theorem Spare_.e (B : ℕ) (z : ℕ) : Spare_ B z = (((∑ t ∈ Finset.range (6 : ℕ), ((if ((∑ s ∈ Finset.range (6 : ℕ), ((Numerics.sa t s) * (Numerics.opv B z (0 : ℕ) z (Numerics.glN s)))) = ((∑ s ∈ Finset.range (6 : ℕ), ((Numerics.opv B z (0 : ℕ) z s) * (Numerics.sa s (5 : ℕ)))) * (Nat.cast (Numerics.multN (Numerics.glN t)) : ℝ))) then (0 : ℕ) else (Numerics.fail (712 : ℕ))) + (if ((∑ s ∈ Finset.range (6 : ℕ), ((Numerics.opv B z (0 : ℕ) z s) * (Numerics.sa s t))) = ((∑ s ∈ Finset.range (6 : ℕ), ((Numerics.opv B z (0 : ℕ) z s) * (Numerics.sa s (5 : ℕ)))) * (Nat.cast (Numerics.multN t) : ℝ))) then (0 : ℕ) else (Numerics.fail (711 : ℕ))))) + (∑ t ∈ Finset.range (6 : ℕ), (∑ k ∈ Finset.range (Nat.vJ B), (if (k = z) then (0 : ℕ) else (if ((Numerics.opv B z (0 : ℕ) k t) = (0 : ℝ)) then (0 : ℕ) else (Numerics.fail (710 : ℕ))))))) + ((if (z < (Nat.vJ B)) then (0 : ℕ) else (Numerics.fail (709 : ℕ))) + (if ((0 : ℝ) < (∑ s ∈ Finset.range (6 : ℕ), ((Numerics.opv B z (0 : ℕ) z s) * (Numerics.sa s (5 : ℕ))))) then (0 : ℕ) else (Numerics.fail (708 : ℕ))))) := by same
structure Spare (B : ℕ) (z : ℕ) : Prop where
  pos : (((0 : ℝ) < (∑ s ∈ Finset.range (6 : ℕ), ((Numerics.opv B z (0 : ℕ) z s) * (Numerics.sa s (5 : ℕ))))) ∧ (z < (Nat.vJ B)))
  zero : (∀ t : ℕ, t < (6 : ℕ) → (∀ k : ℕ, k < (Nat.vJ B) → ((k = z) ∨ ((Numerics.opv B z (0 : ℕ) k t) = (0 : ℝ)))))
  eq : (∀ t : ℕ, t < (6 : ℕ) → (((∑ s ∈ Finset.range (6 : ℕ), ((Numerics.opv B z (0 : ℕ) z s) * (Numerics.sa s t))) = ((∑ s ∈ Finset.range (6 : ℕ), ((Numerics.opv B z (0 : ℕ) z s) * (Numerics.sa s (5 : ℕ)))) * (Nat.cast (Numerics.multN t) : ℝ))) ∧ ((∑ s ∈ Finset.range (6 : ℕ), ((Numerics.sa t s) * (Numerics.opv B z (0 : ℕ) z (Numerics.glN s)))) = ((∑ s ∈ Finset.range (6 : ℕ), ((Numerics.opv B z (0 : ℕ) z s) * (Numerics.sa s (5 : ℕ)))) * (Nat.cast (Numerics.multN (Numerics.glN t)) : ℝ)))))
theorem Spare.of {B : ℕ} {z : ℕ} : Chk (Spare_ B z) (Spare B z) := …  -- left out, as it's much like another proof
attribute [irreducible] Spare_
theorem isFinal_.e (i : ℕ) (pk : ℕ) (a : ℕ) (b : ℕ) (c : ℕ) (d : ℕ) : isFinal_ i pk a b c d = ((((((if (d = (Numerics.FT (Numerics.pm i pk) (6 : ℕ))) then (0 : ℕ) else (Numerics.fail (715 : ℕ))) + (if (c = (Numerics.FT (Numerics.pm i pk) (5 : ℕ))) then (0 : ℕ) else (Numerics.fail (409 : ℕ)))) + (if (b = (Numerics.FT (Numerics.pm i pk) (4 : ℕ))) then (0 : ℕ) else (Numerics.fail (381 : ℕ)))) + (if (a = (Numerics.FT (Numerics.pm i pk) (3 : ℕ))) then (0 : ℕ) else (Numerics.fail (714 : ℕ)))) + (if ((Numerics.FT (Numerics.pm i pk) (0 : ℕ)) = (22 : ℕ)) then (0 : ℕ) else (Numerics.fail (713 : ℕ)))) + (if ((Numerics.pm i pk) < i) then (0 : ℕ) else (Numerics.fail (271 : ℕ)))) := by same
structure isFinal (i : ℕ) (pk : ℕ) (a : ℕ) (b : ℕ) (c : ℕ) (d : ℕ) : Prop where
  eq : (((Numerics.pm i pk) < i) ∧ (((Numerics.FT (Numerics.pm i pk) (0 : ℕ)) = (22 : ℕ)) ∧ ((a = (Numerics.FT (Numerics.pm i pk) (3 : ℕ))) ∧ ((b = (Numerics.FT (Numerics.pm i pk) (4 : ℕ))) ∧ ((c = (Numerics.FT (Numerics.pm i pk) (5 : ℕ))) ∧ (d = (Numerics.FT (Numerics.pm i pk) (6 : ℕ))))))))
theorem isFinal.of {i : ℕ} {pk : ℕ} {a : ℕ} {b : ℕ} {c : ℕ} {d : ℕ} : Chk (isFinal_ i pk a b c d) (isFinal i pk a b c d) := ⟨fun η =>
  have η := (((Chk.and Chk.atom (Chk.and Chk.atom (Chk.and Chk.atom (Chk.and Chk.atom (Chk.and Chk.atom Chk.atom))))) : Chk ((((((if (d = (Numerics.FT (Numerics.pm i pk) (6 : ℕ))) then (0 : ℕ) else (Numerics.fail (715 : ℕ))) + (if (c = (Numerics.FT (Numerics.pm i pk) (5 : ℕ))) then (0 : ℕ) else (Numerics.fail (409 : ℕ)))) + (if (b = (Numerics.FT (Numerics.pm i pk) (4 : ℕ))) then (0 : ℕ) else (Numerics.fail (381 : ℕ)))) + (if (a = (Numerics.FT (Numerics.pm i pk) (3 : ℕ))) then (0 : ℕ) else (Numerics.fail (714 : ℕ)))) + (if ((Numerics.FT (Numerics.pm i pk) (0 : ℕ)) = (22 : ℕ)) then (0 : ℕ) else (Numerics.fail (713 : ℕ)))) + (if ((Numerics.pm i pk) < i) then (0 : ℕ) else (Numerics.fail (271 : ℕ)))) (((Numerics.pm i pk) < i) ∧ (((Numerics.FT (Numerics.pm i pk) (0 : ℕ)) = (22 : ℕ)) ∧ ((a = (Numerics.FT (Numerics.pm i pk) (3 : ℕ))) ∧ ((b = (Numerics.FT (Numerics.pm i pk) (4 : ℕ))) ∧ ((c = (Numerics.FT (Numerics.pm i pk) (5 : ℕ))) ∧ (d = (Numerics.FT (Numerics.pm i pk) (6 : ℕ))))))))).1 ((isFinal_.e i pk a b c d).symm.trans η))
  ⟨η⟩⟩
attribute [irreducible] isFinal_
theorem Final_main_.e (i : ℕ) (a : ℕ) (b : ℕ) (c : ℕ) (d : ℕ) (w : ℕ) (B : ℕ) (C : ℕ) (F : ℕ) (G : ℕ) (l : ℕ) (L : ℕ) (o : ℕ) (p1 : ℕ) (q1 : ℕ) (h : ℕ) (Y : ℕ) (k : ℕ) (T : ℕ) (n : ℕ) (u : ℕ) (f : ℕ) (p : ℕ) (q : ℕ) (z : ℕ) (w2 : ℕ) (N : ℕ) (K : ℕ) (x1 : ℕ) (x2 : ℕ) (x3 : ℕ) (y1 : ℕ) (y2 : ℕ) (y3 : ℕ) (y4 : ℕ) : Final_main_ i a b c d w B C F G l L o p1 q1 h Y k T n u f p q z w2 N K x1 x2 x3 y1 y2 y3 y4 = (((((((((((if (((((5 : ℝ) * (Numerics.decay i h N l)) + ((Numerics.P i (34 : ℕ)) / (Nat.cast K : ℝ))) / (Nat.cast (h * h) : ℝ)) ≤ (Numerics.V i (0 : ℕ))) then (0 : ℕ) else (Numerics.fail (722 : ℕ))) + (if ((0 : ℕ) < (K * h)) then (0 : ℕ) else (Numerics.fail (721 : ℕ)))) + (((Numerics.isRel_ i (34 : ℕ) (Numerics.pm i (32 : ℕ)) (Numerics.pm i (33 : ℕ)) K (K * (h * h))) + (Numerics.isForm_ i (33 : ℕ) y1 y2 y3 y4)) + (Numerics.isForm_ i (32 : ℕ) x1 x2 x2 x3))) + ((((Numerics.isRing_ i (31 : ℕ) y4 d) + (Numerics.isRing_ i (30 : ℕ) y3 c)) + (Numerics.isRing_ i (29 : ℕ) y2 b)) + (Numerics.isRing_ i (28 : ℕ) y1 a))) + (((Numerics.isIs_ i (27 : ℕ) x3 B ((N + (1 : ℕ)) * h) ((N + (1 : ℕ)) * h) (Numerics.wrap C (Numerics.wall B ((N + (1 : ℕ)) * h)) C) (Numerics.wrap C (Numerics.wall B ((N + (1 : ℕ)) * h)) C)) + (Numerics.isIs_ i (26 : ℕ) x2 B ((N + (1 : ℕ)) * h) (N * h) (Numerics.wrap C (Numerics.wall B (N * h)) C) (Numerics.wrap C (Numerics.wall B (N * h)) C))) + (Numerics.isIs_ i (25 : ℕ) x1 B (N * h) (N * h) (Numerics.wrap C (Numerics.wall B (N * h)) C) (Numerics.wrap C (Numerics.wall B (N * h)) C)))) + ((((if (l ≤ (((((N * h) + (1 : ℕ)) / l) * (L - l)) + (1 : ℕ))) then (0 : ℕ) else (Numerics.fail (720 : ℕ))) + (if ((2 : ℕ) ≤ (((N * h) + (1 : ℕ)) / l)) then (0 : ℕ) else (Numerics.fail (719 : ℕ)))) + (if ((5 : ℕ) ≤ N) then (0 : ℕ) else (Numerics.fail (718 : ℕ)))) + ((if (l ≤ L) then (0 : ℕ) else (Numerics.fail (717 : ℕ))) + (if ((16 : ℕ) ≤ l) then (0 : ℕ) else (Numerics.fail (716 : ℕ)))))) + (Numerics.Spare_ B z)) + (Numerics.Thin_ i l L)) + (Numerics.Tips_ i w B C F G h Y k T n u f p q)) + (Numerics.Rungs_ i w B C F G l L o p1 q1 w2)) + (Numerics.Rails_ i w B C F G)) := by same
structure Final_main (i : ℕ) (a : ℕ) (b : ℕ) (c : ℕ) (d : ℕ) (w : ℕ) (B : ℕ) (C : ℕ) (F : ℕ) (G : ℕ) (l : ℕ) (L : ℕ) (o : ℕ) (p1 : ℕ) (q1 : ℕ) (h : ℕ) (Y : ℕ) (k : ℕ) (T : ℕ) (n : ℕ) (u : ℕ) (f : ℕ) (p : ℕ) (q : ℕ) (z : ℕ) (w2 : ℕ) (N : ℕ) (K : ℕ) (x1 : ℕ) (x2 : ℕ) (x3 : ℕ) (y1 : ℕ) (y2 : ℕ) (y3 : ℕ) (y4 : ℕ) : Prop where
  rails : (Numerics.Rails i w B C F G)
  rungs : (Numerics.Rungs i w B C F G l L o p1 q1 w2)
  tips : (Numerics.Tips i w B C F G h Y k T n u f p q)
  thin : (Numerics.Thin i l L)
  spare : (Numerics.Spare B z)
  fits : ((((16 : ℕ) ≤ l) ∧ (l ≤ L)) ∧ (((5 : ℕ) ≤ N) ∧ (((2 : ℕ) ≤ (((N * h) + (1 : ℕ)) / l)) ∧ (l ≤ (((((N * h) + (1 : ℕ)) / l) * (L - l)) + (1 : ℕ))))))
  points : ((Numerics.isIs i (25 : ℕ) x1 B (N * h) (N * h) (Numerics.wrap C (Numerics.wall B (N * h)) C) (Numerics.wrap C (Numerics.wall B (N * h)) C)) ∧ ((Numerics.isIs i (26 : ℕ) x2 B ((N + (1 : ℕ)) * h) (N * h) (Numerics.wrap C (Numerics.wall B (N * h)) C) (Numerics.wrap C (Numerics.wall B (N * h)) C)) ∧ (Numerics.isIs i (27 : ℕ) x3 B ((N + (1 : ℕ)) * h) ((N + (1 : ℕ)) * h) (Numerics.wrap C (Numerics.wall B ((N + (1 : ℕ)) * h)) C) (Numerics.wrap C (Numerics.wall B ((N + (1 : ℕ)) * h)) C))))
  rings : ((Numerics.isRing i (28 : ℕ) y1 a) ∧ ((Numerics.isRing i (29 : ℕ) y2 b) ∧ ((Numerics.isRing i (30 : ℕ) y3 c) ∧ (Numerics.isRing i (31 : ℕ) y4 d))))
  rel : ((Numerics.isForm i (32 : ℕ) x1 x2 x2 x3) ∧ ((Numerics.isForm i (33 : ℕ) y1 y2 y3 y4) ∧ (Numerics.isRel i (34 : ℕ) (Numerics.pm i (32 : ℕ)) (Numerics.pm i (33 : ℕ)) K (K * (h * h)))))
  le : (((0 : ℕ) < (K * h)) ∧ (((((5 : ℝ) * (Numerics.decay i h N l)) + ((Numerics.P i (34 : ℕ)) / (Nat.cast K : ℝ))) / (Nat.cast (h * h) : ℝ)) ≤ (Numerics.V i (0 : ℕ))))
theorem Final_main.of {i : ℕ} {a : ℕ} {b : ℕ} {c : ℕ} {d : ℕ} {w : ℕ} {B : ℕ} {C : ℕ} {F : ℕ} {G : ℕ} {l : ℕ} {L : ℕ} {o : ℕ} {p1 : ℕ} {q1 : ℕ} {h : ℕ} {Y : ℕ} {k : ℕ} {T : ℕ} {n : ℕ} {u : ℕ} {f : ℕ} {p : ℕ} {q : ℕ} {z : ℕ} {w2 : ℕ} {N : ℕ} {K : ℕ} {x1 : ℕ} {x2 : ℕ} {x3 : ℕ} {y1 : ℕ} {y2 : ℕ} {y3 : ℕ} {y4 : ℕ} : Chk (Final_main_ i a b c d w B C F G l L o p1 q1 h Y k T n u f p q z w2 N K x1 x2 x3 y1 y2 y3 y4) (Final_main i a b c d w B C F G l L o p1 q1 h Y k T n u f p q z w2 N K x1 x2 x3 y1 y2 y3 y4) := ⟨fun η =>
  have η := (((Chk.and Rails.of (Chk.and Rungs.of (Chk.and Tips.of (Chk.and Thin.of (Chk.and Spare.of (Chk.and (Chk.and (Chk.and Chk.atom Chk.atom) (Chk.and Chk.atom (Chk.and Chk.atom Chk.atom))) (Chk.and (Chk.and isIs.of (Chk.and isIs.of isIs.of)) (Chk.and (Chk.and isRing.of (Chk.and isRing.of (Chk.and isRing.of isRing.of))) (Chk.and (Chk.and isForm.of (Chk.and isForm.of isRel.of)) (Chk.and Chk.atom Chk.atom)))))))))) : Chk (((((((((((if (((((5 : ℝ) * (Numerics.decay i h N l)) + ((Numerics.P i (34 : ℕ)) / (Nat.cast K : ℝ))) / (Nat.cast (h * h) : ℝ)) ≤ (Numerics.V i (0 : ℕ))) then (0 : ℕ) else … (2960 more characters)
  ⟨η.1, η.2.1, η.2.2.1, η.2.2.2.1, η.2.2.2.2.1, η.2.2.2.2.2.1, η.2.2.2.2.2.2.1, η.2.2.2.2.2.2.2.1, η.2.2.2.2.2.2.2.2.1, η.2.2.2.2.2.2.2.2.2⟩⟩
attribute [irreducible] Final_main_
theorem lring.e (j : ℕ) : lring j = (Real.log (max (Numerics.ring j) (0.5 : ℝ))) := by same
attribute [irreducible] lring
theorem centre.e (i : ℕ) : centre i = (((((Numerics.lring (Numerics.FT i (3 : ℕ))) - (Numerics.lring (Numerics.FT i (4 : ℕ)))) - (Numerics.lring (Numerics.FT i (5 : ℕ)))) + (Numerics.lring (Numerics.FT i (6 : ℕ)))) - (Real.log (Numerics.boost))) := by same
attribute [irreducible] centre
theorem Goal_.e (i : ℕ) : Goal_ i = (((if ((((Numerics.centre i) + (Numerics.V i (0 : ℕ))) / (2 : ℝ)) ≤ (0.47581132870781806916010240689274750498682769 : ℝ)) then (0 : ℕ) else (Numerics.fail (726 : ℕ))) + (if ((0.475811328707818066934448142102784949337895841 : ℝ) ≤ (((Numerics.centre i) - (Numerics.V i (0 : ℕ))) / (2 : ℝ))) then (0 : ℕ) else (Numerics.fail (725 : ℕ)))) + ((if ((Numerics.FT i (0 : ℕ)) = (22 : ℕ)) then (0 : ℕ) else (Numerics.fail (724 : ℕ))) + (if (i < (Numerics.SZ (9 : ℕ) (0 : ℕ))) then (0 : ℕ) else (Numerics.fail (723 : ℕ))))) := by same
structure Goal (i : ℕ) : Prop where
  ok : ((i < (Numerics.SZ (9 : ℕ) (0 : ℕ))) ∧ ((Numerics.FT i (0 : ℕ)) = (22 : ℕ)))
  lower : ((0.475811328707818066934448142102784949337895841 : ℝ) ≤ (((Numerics.centre i) - (Numerics.V i (0 : ℕ))) / (2 : ℝ)))
  upper : ((((Numerics.centre i) + (Numerics.V i (0 : ℕ))) / (2 : ℝ)) ≤ (0.47581132870781806916010240689274750498682769 : ℝ))
theorem Goal.of {i : ℕ} : Chk (Goal_ i) (Goal i) := ⟨fun η =>
  have η := (((Chk.and (Chk.and Chk.atom Chk.atom) (Chk.and Chk.atom Chk.atom)) : Chk (((if ((((Numerics.centre i) + (Numerics.V i (0 : ℕ))) / (2 : ℝ)) ≤ (0.47581132870781806916010240689274750498682769 : ℝ)) then (0 : ℕ) else (Numerics.fail (726 : ℕ))) + (if ((0.475811328707818066934448142102784949337895841 : ℝ) ≤ (((Numerics.centre i) - (Numerics.V i (0 : ℕ))) / (2 : ℝ))) then (0 : ℕ) else (Numerics.fail (725 : ℕ)))) + ((if ((Numerics.FT i (0 : ℕ)) = (22 : ℕ)) then (0 : ℕ) else (Numerics.fail (724 : ℕ))) + (if (i < (Numerics.SZ (9 : ℕ) (0 : ℕ))) then (0 : ℕ) else (Numerics.fail (723 : ℕ))))) (((i < (Numerics.SZ (9 : ℕ) (0 : ℕ))) ∧ ((Numerics.FT i (0 : ℕ)) = (22 : ℕ))) ∧ (((0.475811328707818066934448142102784949337895841 : ℝ) ≤ (((Numerics.centre i) - (Numerics.V i (0 : ℕ))) / (2 : ℝ))) ∧ ((((Numerics.centre i) + (Numerics.V i (0 : ℕ))) / (2 : ℝ)) ≤ (0.47581132870781806916010240689274750498682769 : ℝ))))).1 ((Goal_.e i).symm.trans η))
  ⟨η.1, η.2.1, η.2.2⟩⟩
attribute [irreducible] Goal_
theorem Rule_.e (i : ℕ) : Rule_ i = ((((((((((((((((((((((((((((((((((((((((((((((((((((((((((if ((Numerics.FT i (1 : ℕ)) ≠ (56 : ℕ)) then (0 : ℕ) else ((Numerics.Final_main_ i (Numerics.FT i (3 : ℕ)) (Numerics.FT i (4 : ℕ)) (Numerics.FT i (5 : ℕ)) (Numerics.FT i (6 : ℕ)) (Numerics.FT i (7 : ℕ)) (Numerics.FT i (8 : ℕ)) (Numerics.FT i (9 : ℕ)) (Numerics.FT i (10 : ℕ)) (Numerics.FT i (11 : ℕ)) (Numerics.FT i (12 : ℕ)) (Numerics.FT i (13 : ℕ)) (Numerics.FT i (14 : ℕ)) (Numerics.FT i (15 : ℕ)) (Numerics.FT i (16 : ℕ)) (Numerics.FT i (17 : ℕ)) (Numerics.FT i (18 : ℕ)) (Numerics.FT i (19 : ℕ)) (Nume … (21208 more characters)
structure Rule (i : ℕ) : Prop where
  lt : ((Numerics.FT i (1 : ℕ)) < (57 : ℕ))
  pre_gram : (((Numerics.FT i (1 : ℕ)) ≠ (0 : ℕ)) ∨ (((Numerics.FT i (2 : ℕ)) < (Numerics.SZ (7 : ℕ) (0 : ℕ))) ∧ ((Nat.mode (Numerics.FT i (2 : ℕ))) = (2 : ℕ))))
  wall_gram : (((Numerics.FT i (1 : ℕ)) ≠ (1 : ℕ)) ∨ (((Numerics.FT i (2 : ℕ)) < (Numerics.SZ (7 : ℕ) (0 : ℕ))) ∧ ((Nat.mode (Numerics.FT i (2 : ℕ))) = (2 : ℕ))))
  blk_gram : (((Numerics.FT i (1 : ℕ)) ≠ (2 : ℕ)) ∨ (((Numerics.FT i (2 : ℕ)) < (Numerics.SZ (7 : ℕ) (0 : ℕ))) ∧ ((Nat.mode (Numerics.FT i (2 : ℕ))) = (2 : ℕ))))
  norm_gram : (((Numerics.FT i (1 : ℕ)) ≠ (3 : ℕ)) ∨ (((Numerics.FT i (2 : ℕ)) < (Numerics.SZ (7 : ℕ) (0 : ℕ))) ∧ ((Nat.mode (Numerics.FT i (2 : ℕ))) = (2 : ℕ))))
  junk_gram : (((Numerics.FT i (1 : ℕ)) ≠ (4 : ℕ)) ∨ (((Numerics.FT i (2 : ℕ)) < (Numerics.SZ (7 : ℕ) (0 : ℕ))) ∧ ((Nat.mode (Numerics.FT i (2 : ℕ))) = (2 : ℕ))))
  tail_nil : (((Numerics.FT i (1 : ℕ)) ≠ (5 : ℕ)) ∨ (((Numerics.FT i (0 : ℕ)) = (6 : ℕ)) ∧ (Numerics.Tail_nil i (Numerics.FT i (3 : ℕ)) (Numerics.FT i (4 : ℕ)) (Numerics.FT i (5 : ℕ)) (Numerics.FT i (6 : ℕ)))))
  tail_cons : (((Numerics.FT i (1 : ℕ)) ≠ (6 : ℕ)) ∨ (((Numerics.FT i (0 : ℕ)) = (6 : ℕ)) ∧ (Numerics.Tail_cons i (Numerics.FT i (3 : ℕ)) (Numerics.FT i (4 : ℕ)) (Numerics.FT i (5 : ℕ)) (Numerics.FT i (6 : ℕ)) (Numerics.FT i (7 : ℕ)) (Numerics.FT i (8 : ℕ)) (Numerics.FT i (9 : ℕ)) (Numerics.FT i (10 : ℕ)))))
  cover_tail : (((Numerics.FT i (1 : ℕ)) ≠ (7 : ℕ)) ∨ (((Numerics.FT i (0 : ℕ)) = (7 : ℕ)) ∧ (Numerics.Cover_tail i (Numerics.FT i (3 : ℕ)) (Numerics.FT i (4 : ℕ)) (Numerics.FT i (5 : ℕ)) (Numerics.FT i (6 : ℕ)) (Numerics.FT i (7 : ℕ)))))
  near_job : (((Numerics.FT i (1 : ℕ)) ≠ (8 : ℕ)) ∨ (((Numerics.FT i (0 : ℕ)) = (8 : ℕ)) ∧ (Numerics.Near_job i (Numerics.FT i (3 : ℕ)) (Numerics.FT i (4 : ℕ)) (Numerics.FT i (5 : ℕ)) (Numerics.FT i (6 : ℕ)) (Numerics.FT i (7 : ℕ)) (Numerics.FT i (8 : ℕ)) (Numerics.FT i (9 : ℕ)) (Numerics.FT i (10 : ℕ)) (Numerics.FT i (11 : ℕ)) (Numerics.FT i (12 : ℕ)) (Numerics.FT i (13 : ℕ)) (Numerics.FT i (14 : ℕ)) (Numerics.FT i (15 : ℕ)) (Numerics.FT i (16 : ℕ)))))
  near_dist : (((Numerics.FT i (1 : ℕ)) ≠ (9 : ℕ)) ∨ (((Numerics.FT i (0 : ℕ)) = (8 : ℕ)) ∧ (Numerics.Near_dist i (Numerics.FT i (3 : ℕ)) (Numerics.FT i (4 : ℕ)) (Numerics.FT i (5 : ℕ)) (Numerics.FT i (6 : ℕ)) (Numerics.FT i (7 : ℕ)) (Numerics.FT i (8 : ℕ)) (Numerics.FT i (9 : ℕ)) (Numerics.FT i (10 : ℕ)) (Numerics.FT i (11 : ℕ)))))
  view_one : (((Numerics.FT i (1 : ℕ)) ≠ (10 : ℕ)) ∨ (((Numerics.FT i (0 : ℕ)) = (9 : ℕ)) ∧ (Numerics.View_one i (Numerics.FT i (3 : ℕ)) (Numerics.FT i (4 : ℕ)) (Numerics.FT i (5 : ℕ)) (Numerics.FT i (6 : ℕ)))))
  view_cat : (((Numerics.FT i (1 : ℕ)) ≠ (11 : ℕ)) ∨ (((Numerics.FT i (0 : ℕ)) = (9 : ℕ)) ∧ (Numerics.View_cat i (Numerics.FT i (3 : ℕ)) (Numerics.FT i (4 : ℕ)) (Numerics.FT i (5 : ℕ)) (Numerics.FT i (6 : ℕ)) (Numerics.FT i (7 : ℕ)) (Numerics.FT i (8 : ℕ)))))
  seal_gates : (((Numerics.FT i (1 : ℕ)) ≠ (12 : ℕ)) ∨ (((Numerics.FT i (0 : ℕ)) = (10 : ℕ)) ∧ (Numerics.Seal_gates i (Numerics.FT i (3 : ℕ)) (Numerics.FT i (4 : ℕ)) (Numerics.FT i (5 : ℕ)) (Numerics.FT i (6 : ℕ)) (Numerics.FT i (7 : ℕ)) (Numerics.FT i (8 : ℕ)) (Numerics.FT i (9 : ℕ)) (Numerics.FT i (10 : ℕ)) (Numerics.FT i (11 : ℕ)) (Numerics.FT i (12 : ℕ)))))
  dist_near : (((Numerics.FT i (1 : ℕ)) ≠ (13 : ℕ)) ∨ (((Numerics.FT i (0 : ℕ)) = (11 : ℕ)) ∧ (Numerics.Dist_near i (Numerics.FT i (3 : ℕ)) (Numerics.FT i (4 : ℕ)) (Numerics.FT i (5 : ℕ)) (Numerics.FT i (6 : ℕ)) (Numerics.FT i (7 : ℕ)) (Numerics.FT i (8 : ℕ)) (Numerics.FT i (9 : ℕ)) (Numerics.FT i (10 : ℕ)))))
  dist_col : (((Numerics.FT i (1 : ℕ)) ≠ (14 : ℕ)) ∨ (((Numerics.FT i (0 : ℕ)) = (11 : ℕ)) ∧ (Numerics.Dist_col i (Numerics.FT i (3 : ℕ)) (Numerics.FT i (4 : ℕ)) (Numerics.FT i (5 : ℕ)) (Numerics.FT i (6 : ℕ)) (Numerics.FT i (7 : ℕ)) (Numerics.FT i (8 : ℕ)) (Numerics.FT i (9 : ℕ)) (Numerics.FT i (10 : ℕ)))))
  dist_symm : (((Numerics.FT i (1 : ℕ)) ≠ (15 : ℕ)) ∨ (((Numerics.FT i (0 : ℕ)) = (11 : ℕ)) ∧ (Numerics.Dist_symm i (Numerics.FT i (3 : ℕ)) (Numerics.FT i (4 : ℕ)) (Numerics.FT i (5 : ℕ)) (Numerics.FT i (6 : ℕ)) (Numerics.FT i (7 : ℕ)) (Numerics.FT i (8 : ℕ)) (Numerics.FT i (9 : ℕ)))))
  dist_tri : (((Numerics.FT i (1 : ℕ)) ≠ (16 : ℕ)) ∨ (((Numerics.FT i (0 : ℕ)) = (11 : ℕ)) ∧ (Numerics.Dist_tri i (Numerics.FT i (3 : ℕ)) (Numerics.FT i (4 : ℕ)) (Numerics.FT i (5 : ℕ)) (Numerics.FT i (6 : ℕ)) (Numerics.FT i (7 : ℕ)) (Numerics.FT i (8 : ℕ)) (Numerics.FT i (9 : ℕ)) (Numerics.FT i (10 : ℕ)))))
  dist_ext : (((Numerics.FT i (1 : ℕ)) ≠ (17 : ℕ)) ∨ (((Numerics.FT i (0 : ℕ)) = (11 : ℕ)) ∧ (Numerics.Dist_ext i (Numerics.FT i (3 : ℕ)) (Numerics.FT i (4 : ℕ)) (Numerics.FT i (5 : ℕ)) (Numerics.FT i (6 : ℕ)) (Numerics.FT i (7 : ℕ)) (Numerics.FT i (8 : ℕ)) (Numerics.FT i (9 : ℕ)) (Numerics.FT i (10 : ℕ)) (Numerics.FT i (11 : ℕ)))))
  dist_pre : (((Numerics.FT i (1 : ℕ)) ≠ (18 : ℕ)) ∨ (((Numerics.FT i (0 : ℕ)) = (11 : ℕ)) ∧ (Numerics.Dist_pre i (Numerics.FT i (3 : ℕ)) (Numerics.FT i (4 : ℕ)) (Numerics.FT i (5 : ℕ)) (Numerics.FT i (6 : ℕ)) (Numerics.FT i (7 : ℕ)) (Numerics.FT i (8 : ℕ)) (Numerics.FT i (9 : ℕ)) (Numerics.FT i (10 : ℕ)) (Numerics.FT i (11 : ℕ)) (Numerics.FT i (12 : ℕ)) (Numerics.FT i (13 : ℕ)) (Numerics.FT i (14 : ℕ)) (Numerics.FT i (15 : ℕ)) (Numerics.FT i (16 : ℕ)) (Numerics.FT i (17 : ℕ)))))
  dist_norm : (((Numerics.FT i (1 : ℕ)) ≠ (19 : ℕ)) ∨ (((Numerics.FT i (0 : ℕ)) = (11 : ℕ)) ∧ (Numerics.Dist_norm i (Numerics.FT i (3 : ℕ)) (Numerics.FT i (4 : ℕ)) (Numerics.FT i (5 : ℕ)) (Numerics.FT i (6 : ℕ)) (Numerics.FT i (7 : ℕ)) (Numerics.FT i (8 : ℕ)) (Numerics.FT i (9 : ℕ)))))
  dist_size : (((Numerics.FT i (1 : ℕ)) ≠ (20 : ℕ)) ∨ (((Numerics.FT i (0 : ℕ)) = (11 : ℕ)) ∧ (Numerics.Dist_size i (Numerics.FT i (3 : ℕ)) (Numerics.FT i (4 : ℕ)) (Numerics.FT i (5 : ℕ)) (Numerics.FT i (6 : ℕ)) (Numerics.FT i (7 : ℕ)) (Numerics.FT i (8 : ℕ)) (Numerics.FT i (9 : ℕ)) (Numerics.FT i (10 : ℕ)) (Numerics.FT i (11 : ℕ)) (Numerics.FT i (12 : ℕ)))))
  pow_zero : (((Numerics.FT i (1 : ℕ)) ≠ (21 : ℕ)) ∨ (((Numerics.FT i (0 : ℕ)) = (12 : ℕ)) ∧ (Numerics.Pow_zero i (Numerics.FT i (3 : ℕ)) (Numerics.FT i (4 : ℕ)) (Numerics.FT i (5 : ℕ)) (Numerics.FT i (6 : ℕ)))))
  pow_mul : (((Numerics.FT i (1 : ℕ)) ≠ (22 : ℕ)) ∨ (((Numerics.FT i (0 : ℕ)) = (12 : ℕ)) ∧ (Numerics.Pow_mul i (Numerics.FT i (3 : ℕ)) (Numerics.FT i (4 : ℕ)) (Numerics.FT i (5 : ℕ)) (Numerics.FT i (6 : ℕ)) (Numerics.FT i (7 : ℕ)) (Numerics.FT i (8 : ℕ)))))
  pow_hs : (((Numerics.FT i (1 : ℕ)) ≠ (23 : ℕ)) ∨ (((Numerics.FT i (0 : ℕ)) = (12 : ℕ)) ∧ (Numerics.Pow_hs i (Numerics.FT i (3 : ℕ)) (Numerics.FT i (4 : ℕ)) (Numerics.FT i (5 : ℕ)) (Numerics.FT i (6 : ℕ)))))
  pow_junk : (((Numerics.FT i (1 : ℕ)) ≠ (24 : ℕ)) ∨ (((Numerics.FT i (0 : ℕ)) = (12 : ℕ)) ∧ (Numerics.Pow_junk i (Numerics.FT i (3 : ℕ)) (Numerics.FT i (4 : ℕ)) (Numerics.FT i (5 : ℕ)) (Numerics.FT i (6 : ℕ)) (Numerics.FT i (7 : ℕ)) (Numerics.FT i (8 : ℕ)) (Numerics.FT i (9 : ℕ)) (Numerics.FT i (10 : ℕ)))))
  path_nil : (((Numerics.FT i (1 : ℕ)) ≠ (25 : ℕ)) ∨ (((Numerics.FT i (0 : ℕ)) = (13 : ℕ)) ∧ (Numerics.Path_nil i (Numerics.FT i (3 : ℕ)) (Numerics.FT i (4 : ℕ)) (Numerics.FT i (5 : ℕ)) (Numerics.FT i (6 : ℕ)) (Numerics.FT i (7 : ℕ)))))
  path_cons : (((Numerics.FT i (1 : ℕ)) ≠ (26 : ℕ)) ∨ (((Numerics.FT i (0 : ℕ)) = (13 : ℕ)) ∧ (Numerics.Path_cons i (Numerics.FT i (3 : ℕ)) (Numerics.FT i (4 : ℕ)) (Numerics.FT i (5 : ℕ)) (Numerics.FT i (6 : ℕ)) (Numerics.FT i (7 : ℕ)) (Numerics.FT i (8 : ℕ)) (Numerics.FT i (9 : ℕ)))))
  clos_job : (((Numerics.FT i (1 : ℕ)) ≠ (27 : ℕ)) ∨ (((Numerics.FT i (0 : ℕ)) = (14 : ℕ)) ∧ (Numerics.Clos_job i (Numerics.FT i (3 : ℕ)) (Numerics.FT i (4 : ℕ)) (Numerics.FT i (5 : ℕ)) (Numerics.FT i (6 : ℕ)) (Numerics.FT i (7 : ℕ)) (Numerics.FT i (8 : ℕ)) (Numerics.FT i (9 : ℕ)) (Numerics.FT i (10 : ℕ)) (Numerics.FT i (11 : ℕ)) (Numerics.FT i (12 : ℕ)) (Numerics.FT i (13 : ℕ)) (Numerics.FT i (14 : ℕ)) (Numerics.FT i (15 : ℕ)) (Numerics.FT i (16 : ℕ)) (Numerics.FT i (17 : ℕ)) (Numerics.FT i (18 : ℕ)) (Numerics.FT i (19 : ℕ)))))
  clos_seam : (((Numerics.FT i (1 : ℕ)) ≠ (28 : ℕ)) ∨ (((Numerics.FT i (0 : ℕ)) = (14 : ℕ)) ∧ (Numerics.Clos_seam i (Numerics.FT i (3 : ℕ)) (Numerics.FT i (4 : ℕ)) (Numerics.FT i (5 : ℕ)) (Numerics.FT i (6 : ℕ)) (Numerics.FT i (7 : ℕ)) (Numerics.FT i (8 : ℕ)) (Numerics.FT i (9 : ℕ)) (Numerics.FT i (10 : ℕ)) (Numerics.FT i (11 : ℕ)) (Numerics.FT i (12 : ℕ)) (Numerics.FT i (13 : ℕ)) (Numerics.FT i (14 : ℕ)) (Numerics.FT i (15 : ℕ)) (Numerics.FT i (16 : ℕ)) (Numerics.FT i (17 : ℕ)) (Numerics.FT i (18 : ℕ)) (Numerics.FT i (19 : ℕ)) (Numerics.FT i (20 : ℕ)))))
  clos_rails : (((Numerics.FT i (1 : ℕ)) ≠ (29 : ℕ)) ∨ (((Numerics.FT i (0 : ℕ)) = (14 : ℕ)) ∧ (Numerics.Clos_rails i (Numerics.FT i (3 : ℕ)) (Numerics.FT i (4 : ℕ)) (Numerics.FT i (5 : ℕ)) (Numerics.FT i (6 : ℕ)) (Numerics.FT i (7 : ℕ)) (Numerics.FT i (8 : ℕ)) (Numerics.FT i (9 : ℕ)) (Numerics.FT i (10 : ℕ)) (Numerics.FT i (11 : ℕ)) (Numerics.FT i (12 : ℕ)))))
  clos_left : (((Numerics.FT i (1 : ℕ)) ≠ (30 : ℕ)) ∨ (((Numerics.FT i (0 : ℕ)) = (14 : ℕ)) ∧ (Numerics.Clos_left i (Numerics.FT i (3 : ℕ)) (Numerics.FT i (4 : ℕ)) (Numerics.FT i (5 : ℕ)) (Numerics.FT i (6 : ℕ)) (Numerics.FT i (7 : ℕ)) (Numerics.FT i (8 : ℕ)) (Numerics.FT i (9 : ℕ)) (Numerics.FT i (10 : ℕ)) (Numerics.FT i (11 : ℕ)) (Numerics.FT i (12 : ℕ)) (Numerics.FT i (13 : ℕ)))))
  clos_right : (((Numerics.FT i (1 : ℕ)) ≠ (31 : ℕ)) ∨ (((Numerics.FT i (0 : ℕ)) = (14 : ℕ)) ∧ (Numerics.Clos_right i (Numerics.FT i (3 : ℕ)) (Numerics.FT i (4 : ℕ)) (Numerics.FT i (5 : ℕ)) (Numerics.FT i (6 : ℕ)) (Numerics.FT i (7 : ℕ)) (Numerics.FT i (8 : ℕ)) (Numerics.FT i (9 : ℕ)) (Numerics.FT i (10 : ℕ)) (Numerics.FT i (11 : ℕ)))))
  clos_pre : (((Numerics.FT i (1 : ℕ)) ≠ (32 : ℕ)) ∨ (((Numerics.FT i (0 : ℕ)) = (14 : ℕ)) ∧ (Numerics.Clos_pre i (Numerics.FT i (3 : ℕ)) (Numerics.FT i (4 : ℕ)) (Numerics.FT i (5 : ℕ)) (Numerics.FT i (6 : ℕ)) (Numerics.FT i (7 : ℕ)) (Numerics.FT i (8 : ℕ)) (Numerics.FT i (9 : ℕ)) (Numerics.FT i (10 : ℕ)) (Numerics.FT i (11 : ℕ)) (Numerics.FT i (12 : ℕ)) (Numerics.FT i (13 : ℕ)) (Numerics.FT i (14 : ℕ)) (Numerics.FT i (15 : ℕ)) (Numerics.FT i (16 : ℕ)) (Numerics.FT i (17 : ℕ)) (Numerics.FT i (18 : ℕ)))))
  clos_turn : (((Numerics.FT i (1 : ℕ)) ≠ (33 : ℕ)) ∨ (((Numerics.FT i (0 : ℕ)) = (14 : ℕ)) ∧ (Numerics.Clos_turn i (Numerics.FT i (3 : ℕ)) (Numerics.FT i (4 : ℕ)) (Numerics.FT i (5 : ℕ)) (Numerics.FT i (6 : ℕ)) (Numerics.FT i (7 : ℕ)) (Numerics.FT i (8 : ℕ)) (Numerics.FT i (9 : ℕ)) (Numerics.FT i (10 : ℕ)))))
  clos_sum : (((Numerics.FT i (1 : ℕ)) ≠ (34 : ℕ)) ∨ (((Numerics.FT i (0 : ℕ)) = (14 : ℕ)) ∧ (Numerics.Clos_sum i (Numerics.FT i (3 : ℕ)) (Numerics.FT i (4 : ℕ)) (Numerics.FT i (5 : ℕ)) (Numerics.FT i (6 : ℕ)) (Numerics.FT i (7 : ℕ)) (Numerics.FT i (8 : ℕ)) (Numerics.FT i (9 : ℕ)) (Numerics.FT i (10 : ℕ)))))
  mx_zero : (((Numerics.FT i (1 : ℕ)) ≠ (35 : ℕ)) ∨ (((Numerics.FT i (0 : ℕ)) = (15 : ℕ)) ∧ (Numerics.Mx_zero i (Numerics.FT i (3 : ℕ)) (Numerics.FT i (4 : ℕ)) (Numerics.FT i (5 : ℕ)) (Numerics.FT i (6 : ℕ)))))
  mx_mul : (((Numerics.FT i (1 : ℕ)) ≠ (36 : ℕ)) ∨ (((Numerics.FT i (0 : ℕ)) = (15 : ℕ)) ∧ (Numerics.Mx_mul i (Numerics.FT i (3 : ℕ)) (Numerics.FT i (4 : ℕ)) (Numerics.FT i (5 : ℕ)) (Numerics.FT i (6 : ℕ)) (Numerics.FT i (7 : ℕ)) (Numerics.FT i (8 : ℕ)))))
  mx_clos : (((Numerics.FT i (1 : ℕ)) ≠ (37 : ℕ)) ∨ (((Numerics.FT i (0 : ℕ)) = (15 : ℕ)) ∧ (Numerics.Mx_clos i (Numerics.FT i (3 : ℕ)) (Numerics.FT i (4 : ℕ)) (Numerics.FT i (5 : ℕ)) (Numerics.FT i (6 : ℕ)) (Numerics.FT i (7 : ℕ)) (Numerics.FT i (8 : ℕ)))))
  mx_halves : (((Numerics.FT i (1 : ℕ)) ≠ (38 : ℕ)) ∨ (((Numerics.FT i (0 : ℕ)) = (15 : ℕ)) ∧ (Numerics.Mx_halves i (Numerics.FT i (3 : ℕ)) (Numerics.FT i (4 : ℕ)) (Numerics.FT i (5 : ℕ)) (Numerics.FT i (6 : ℕ)) (Numerics.FT i (7 : ℕ)) (Numerics.FT i (8 : ℕ)))))
  mx_side : (((Numerics.FT i (1 : ℕ)) ≠ (39 : ℕ)) ∨ (((Numerics.FT i (0 : ℕ)) = (15 : ℕ)) ∧ (Numerics.Mx_side i (Numerics.FT i (3 : ℕ)) (Numerics.FT i (4 : ℕ)) (Numerics.FT i (5 : ℕ)) (Numerics.FT i (6 : ℕ)))))
  damp_mx : (((Numerics.FT i (1 : ℕ)) ≠ (40 : ℕ)) ∨ (((Numerics.FT i (0 : ℕ)) = (16 : ℕ)) ∧ (Numerics.Damp_mx i (Numerics.FT i (3 : ℕ)) (Numerics.FT i (4 : ℕ)) (Numerics.FT i (5 : ℕ)) (Numerics.FT i (6 : ℕ)) (Numerics.FT i (7 : ℕ)))))
  damp_walk : (((Numerics.FT i (1 : ℕ)) ≠ (41 : ℕ)) ∨ (((Numerics.FT i (0 : ℕ)) = (16 : ℕ)) ∧ (Numerics.Damp_walk i (Numerics.FT i (3 : ℕ)) (Numerics.FT i (4 : ℕ)) (Numerics.FT i (5 : ℕ)) (Numerics.FT i (6 : ℕ)) (Numerics.FT i (7 : ℕ)) (Numerics.FT i (8 : ℕ)) (Numerics.FT i (9 : ℕ)))))
  is_refl : (((Numerics.FT i (1 : ℕ)) ≠ (42 : ℕ)) ∨ (((Numerics.FT i (0 : ℕ)) = (17 : ℕ)) ∧ (Numerics.Is_refl i (Numerics.FT i (3 : ℕ)) (Numerics.FT i (4 : ℕ)) (Numerics.FT i (5 : ℕ)) (Numerics.FT i (6 : ℕ)) (Numerics.FT i (7 : ℕ)) (Numerics.FT i (8 : ℕ)))))
  is_fold : (((Numerics.FT i (1 : ℕ)) ≠ (43 : ℕ)) ∨ (((Numerics.FT i (0 : ℕ)) = (17 : ℕ)) ∧ (Numerics.Is_fold i (Numerics.FT i (3 : ℕ)) (Numerics.FT i (4 : ℕ)) (Numerics.FT i (5 : ℕ)) (Numerics.FT i (6 : ℕ)) (Numerics.FT i (7 : ℕ)) (Numerics.FT i (8 : ℕ)) (Numerics.FT i (9 : ℕ)))))
  is_unfold : (((Numerics.FT i (1 : ℕ)) ≠ (44 : ℕ)) ∨ (((Numerics.FT i (0 : ℕ)) = (17 : ℕ)) ∧ (Numerics.Is_unfold i (Numerics.FT i (3 : ℕ)) (Numerics.FT i (4 : ℕ)) (Numerics.FT i (5 : ℕ)) (Numerics.FT i (6 : ℕ)) (Numerics.FT i (7 : ℕ)) (Numerics.FT i (8 : ℕ)) (Numerics.FT i (9 : ℕ)))))
  is_flip : (((Numerics.FT i (1 : ℕ)) ≠ (45 : ℕ)) ∨ (((Numerics.FT i (0 : ℕ)) = (17 : ℕ)) ∧ (Numerics.Is_flip i (Numerics.FT i (3 : ℕ)) (Numerics.FT i (4 : ℕ)) (Numerics.FT i (5 : ℕ)) (Numerics.FT i (6 : ℕ)) (Numerics.FT i (7 : ℕ)) (Numerics.FT i (8 : ℕ)))))
  is_turn : (((Numerics.FT i (1 : ℕ)) ≠ (46 : ℕ)) ∨ (((Numerics.FT i (0 : ℕ)) = (17 : ℕ)) ∧ (Numerics.Is_turn i (Numerics.FT i (3 : ℕ)) (Numerics.FT i (4 : ℕ)) (Numerics.FT i (5 : ℕ)) (Numerics.FT i (6 : ℕ)) (Numerics.FT i (7 : ℕ)) (Numerics.FT i (8 : ℕ)) (Numerics.FT i (9 : ℕ)) (Numerics.FT i (10 : ℕ)) (Numerics.FT i (11 : ℕ)))))
  ring_job : (((Numerics.FT i (1 : ℕ)) ≠ (47 : ℕ)) ∨ (((Numerics.FT i (0 : ℕ)) = (18 : ℕ)) ∧ (Numerics.Ring_job i (Numerics.FT i (3 : ℕ)) (Numerics.FT i (4 : ℕ)) (Numerics.FT i (5 : ℕ)) (Numerics.FT i (6 : ℕ)) (Numerics.FT i (7 : ℕ)) (Numerics.FT i (8 : ℕ)))))
  lin_ring : (((Numerics.FT i (1 : ℕ)) ≠ (48 : ℕ)) ∨ (((Numerics.FT i (0 : ℕ)) = (19 : ℕ)) ∧ (Numerics.Lin_ring i (Numerics.FT i (3 : ℕ)) (Numerics.FT i (4 : ℕ)) (Numerics.FT i (5 : ℕ)) (Numerics.FT i (6 : ℕ)) (Numerics.FT i (7 : ℕ)) (Numerics.FT i (8 : ℕ)) (Numerics.FT i (9 : ℕ)))))
  lin_first : (((Numerics.FT i (1 : ℕ)) ≠ (49 : ℕ)) ∨ (((Numerics.FT i (0 : ℕ)) = (19 : ℕ)) ∧ (Numerics.Lin_first i (Numerics.FT i (3 : ℕ)) (Numerics.FT i (4 : ℕ)) (Numerics.FT i (5 : ℕ)) (Numerics.FT i (6 : ℕ)) (Numerics.FT i (7 : ℕ)) (Numerics.FT i (8 : ℕ)) (Numerics.FT i (9 : ℕ)) (Numerics.FT i (10 : ℕ)) (Numerics.FT i (11 : ℕ)) (Numerics.FT i (12 : ℕ)) (Numerics.FT i (13 : ℕ)) (Numerics.FT i (14 : ℕ)) (Numerics.FT i (15 : ℕ)))))
  lin_side : (((Numerics.FT i (1 : ℕ)) ≠ (50 : ℕ)) ∨ (((Numerics.FT i (0 : ℕ)) = (19 : ℕ)) ∧ (Numerics.Lin_side i (Numerics.FT i (3 : ℕ)) (Numerics.FT i (4 : ℕ)) (Numerics.FT i (5 : ℕ)) (Numerics.FT i (6 : ℕ)) (Numerics.FT i (7 : ℕ)) (Numerics.FT i (8 : ℕ)) (Numerics.FT i (9 : ℕ)) (Numerics.FT i (10 : ℕ)) (Numerics.FT i (11 : ℕ)) (Numerics.FT i (12 : ℕ)) (Numerics.FT i (13 : ℕ)) (Numerics.FT i (14 : ℕ)) (Numerics.FT i (15 : ℕ)) (Numerics.FT i (16 : ℕ)) (Numerics.FT i (17 : ℕ)) (Numerics.FT i (18 : ℕ)) (Numerics.FT i (19 : ℕ)))))
  lin_cross : (((Numerics.FT i (1 : ℕ)) ≠ (51 : ℕ)) ∨ (((Numerics.FT i (0 : ℕ)) = (19 : ℕ)) ∧ (Numerics.Lin_cross i (Numerics.FT i (3 : ℕ)) (Numerics.FT i (4 : ℕ)) (Numerics.FT i (5 : ℕ)) (Numerics.FT i (6 : ℕ)) (Numerics.FT i (7 : ℕ)) (Numerics.FT i (8 : ℕ)) (Numerics.FT i (9 : ℕ)) (Numerics.FT i (10 : ℕ)) (Numerics.FT i (11 : ℕ)) (Numerics.FT i (12 : ℕ)) (Numerics.FT i (13 : ℕ)) (Numerics.FT i (14 : ℕ)) (Numerics.FT i (15 : ℕ)) (Numerics.FT i (16 : ℕ)) (Numerics.FT i (17 : ℕ)))))
  lin_damp : (((Numerics.FT i (1 : ℕ)) ≠ (52 : ℕ)) ∨ (((Numerics.FT i (0 : ℕ)) = (19 : ℕ)) ∧ (Numerics.Lin_damp i (Numerics.FT i (3 : ℕ)) (Numerics.FT i (4 : ℕ)) (Numerics.FT i (5 : ℕ)) (Numerics.FT i (6 : ℕ)) (Numerics.FT i (7 : ℕ)) (Numerics.FT i (8 : ℕ)) (Numerics.FT i (9 : ℕ)) (Numerics.FT i (10 : ℕ)) (Numerics.FT i (11 : ℕ)) (Numerics.FT i (12 : ℕ)) (Numerics.FT i (13 : ℕ)) (Numerics.FT i (14 : ℕ)) (Numerics.FT i (15 : ℕ)) (Numerics.FT i (16 : ℕ)))))
  lin_sum : (((Numerics.FT i (1 : ℕ)) ≠ (53 : ℕ)) ∨ (((Numerics.FT i (0 : ℕ)) = (19 : ℕ)) ∧ (Numerics.Lin_sum i (Numerics.FT i (3 : ℕ)) (Numerics.FT i (4 : ℕ)) (Numerics.FT i (5 : ℕ)) (Numerics.FT i (6 : ℕ)) (Numerics.FT i (7 : ℕ)) (Numerics.FT i (8 : ℕ)) (Numerics.FT i (9 : ℕ)))))
  form_any : (((Numerics.FT i (1 : ℕ)) ≠ (54 : ℕ)) ∨ (((Numerics.FT i (0 : ℕ)) = (20 : ℕ)) ∧ (Numerics.Form_any i (Numerics.FT i (3 : ℕ)) (Numerics.FT i (4 : ℕ)) (Numerics.FT i (5 : ℕ)) (Numerics.FT i (6 : ℕ)))))
  rel_sum : (((Numerics.FT i (1 : ℕ)) ≠ (55 : ℕ)) ∨ (((Numerics.FT i (0 : ℕ)) = (21 : ℕ)) ∧ (Numerics.Rel_sum i (Numerics.FT i (3 : ℕ)) (Numerics.FT i (4 : ℕ)) (Numerics.FT i (5 : ℕ)) (Numerics.FT i (6 : ℕ)) (Numerics.FT i (7 : ℕ)))))
  final_main : (((Numerics.FT i (1 : ℕ)) ≠ (56 : ℕ)) ∨ (((Numerics.FT i (0 : ℕ)) = (22 : ℕ)) ∧ (Numerics.Final_main i (Numerics.FT i (3 : ℕ)) (Numerics.FT i (4 : ℕ)) (Numerics.FT i (5 : ℕ)) (Numerics.FT i (6 : ℕ)) (Numerics.FT i (7 : ℕ)) (Numerics.FT i (8 : ℕ)) (Numerics.FT i (9 : ℕ)) (Numerics.FT i (10 : ℕ)) (Numerics.FT i (11 : ℕ)) (Numerics.FT i (12 : ℕ)) (Numerics.FT i (13 : ℕ)) (Numerics.FT i (14 : ℕ)) (Numerics.FT i (15 : ℕ)) (Numerics.FT i (16 : ℕ)) (Numerics.FT i (17 : ℕ)) (Numerics.FT i (18 : ℕ)) (Numerics.FT i (19 : ℕ)) (Numerics.FT i (20 : ℕ)) (Numerics.FT i (21 : ℕ)) (Numerics.FT i (22 : ℕ)) (Numerics.FT i (23 : ℕ)) (Numerics.FT i (24 : ℕ)) (Numerics.FT i (25 : ℕ)) (Numerics.FT i (26 : ℕ)) (Numerics.FT i (27 : ℕ)) (Numerics.FT i (28 : ℕ)) (Numerics.FT i (29 : ℕ)) (Numerics.FT i (30 : ℕ)) (Numerics.FT i (31 : ℕ)) (Numerics.FT i (32 : ℕ)) (Numerics.FT i (33 : ℕ)) (Numerics.FT i (34 : ℕ)) (Numerics.FT i (35 : ℕ)) (Numerics.FT i (36 : ℕ)))))
theorem Rule.of {i : ℕ} : Chk (Rule_ i) (Rule i) := ⟨fun η =>
  have η := (((Chk.and Chk.atom (Chk.and (Chk.or (Chk.and Chk.atom Chk.atom)) (Chk.and (Chk.or (Chk.and Chk.atom Chk.atom)) (Chk.and (Chk.or (Chk.and Chk.atom Chk.atom)) (Chk.and (Chk.or (Chk.and Chk.atom Chk.atom)) (Chk.and (Chk.or (Chk.and Chk.atom Chk.atom)) (Chk.and (Chk.or (Chk.and Chk.atom Tail_nil.of)) (Chk.and (Chk.or (Chk.and Chk.atom Tail_cons.of)) (Chk.and (Chk.or (Chk.and Chk.atom Cover_tail.of)) (Chk.and (Chk.or (Chk.and Chk.atom Near_job.of)) (Chk.and (Chk.or (Chk.and Chk.atom Near_dist.of)) (Chk.and (Chk.or (Chk.and Chk.atom View_one.of)) (Chk.and (Chk.or (Chk.and Chk.atom View_ … (41605 more characters)
  ⟨η.1, η.2.1, η.2.2.1, η.2.2.2.1, η.2.2.2.2.1, η.2.2.2.2.2.1, η.2.2.2.2.2.2.1, η.2.2.2.2.2.2.2.1, η.2.2.2.2.2.2.2.2.1, η.2.2.2.2.2.2.2.2.2.1, η.2.2.2.2.2.2.2.2.2.2.1, η.2.2.2.2.2.2.2.2.2.2.2.1, η.2.2.2.2.2.2.2.2.2.2.2.2.1, η.2.2.2.2.2.2.2.2.2.2.2.2.2.1, η.2.2.2.2.2.2.2.2.2.2.2.2.2.2.1, η.2.2.2.2.2.2.2.2.2.2.2.2.2.2.2.1, η.2.2.2.2.2.2.2.2.2.2.2.2.2.2.2.2.1, η.2.2.2.2.2.2.2.2.2.2.2.2.2.2.2.2.2.1, η.2.2.2.2.2.2.2.2.2.2.2.2.2.2.2.2.2.2.1, η.2.2.2.2.2.2.2.2.2.2.2.2.2.2.2.2.2.2.2.1, η.2.2.2.2.2.2.2.2.2.2.2.2.2.2.2.2.2.2.2.2.1, η.2.2.2.2.2.2.2.2.2.2.2.2.2.2.2.2.2.2.2.2.2.1, η.2.2.2.2.2.2.2.2.2.2.2.2 … (2998 more characters)
attribute [irreducible] Rule_
theorem fact_rules [h : Fact Facts] : (∀ i : ℕ, i < (Numerics.SZ (9 : ℕ) (0 : ℕ)) → ((Numerics.Rule_ i) = (0 : ℕ))) := by same h.1.2.2.2.2.2.2.2.1
theorem fact_goal [h : Fact Facts] : ((Numerics.Goal_ ((Numerics.SZ (9 : ℕ) (0 : ℕ)) - (1 : ℕ))) = (0 : ℕ)) := by same h.1.2.2.2.2.2.2.2.2.1
theorem fact_stages [h : Fact Facts] : 1 / 10 ^ 9 < Chance.law.real {draw | ((∀ y : ℕ, y < (Numerics.SZ (1 : ℕ) (0 : ℕ)) → ((Numerics.Test_ draw y) = (0 : ℕ))) ∧ (∀ f : ℕ, f < (Numerics.SZ (8 : ℕ) (0 : ℕ)) → ((Numerics.Stage_ draw f) = (0 : ℕ)))) ∧ True} := by same h.1.2.2.2.2.2.2.2.2.2.1
end
end Numerics

end

section -- P.Dice


/-! Conditional expectations over an arbitrary set `D` of runs. Time is counted in random bits. -/

namespace Prob
open Finset Real
noncomputable section
attribute [instance 10] IsLocalRing.toNontrivial
set_option maxHeartbeats 200000

variable {a b k n p v T T' U U' : ℕ} {ι α : Type}

section
variable {M : Type} [AddCommMonoid M] {f g : ℕ → M}
lemma sum_eq (h : ∀ i < n, f i = g i) : ∑ i ∈ range n, f i = ∑ i ∈ range n, g i := sum_congr rfl fun i k => h i (mem_range.1 k)
lemma sum_range_mul (f : ℕ → M) (a b) : ∑ x ∈ range (a * b), f x = ∑ i ∈ range a, ∑ j ∈ range b, f (i * b + j) := by
  induction a <;> simp [add_mul, sum_range_add, *]
lemma sum_cut (l : k ≤ n) (h : ∀ i, k ≤ i → f i = 0) : ∑ i ∈ range n, f i = ∑ i ∈ range k, f i :=
  (sum_subset (range_mono l) (by grind)).symm
end

lemma pair_div (h : k < n) : (a * n + k) / n = a := by rw [add_comm, Nat.add_mul_div_right _ _ (by omega)]; simp [h]
lemma pair_mod (h : k < n) : (a * n + k) % n = k := Nat.mul_add_mod_of_lt h
lemma pair_lt (l : a < b) (h : k < n) : a * n + k < b * n := by nlinarith

def cut (a n v : ℕ) := v / 2 ^ a % 2 ^ n
lemma testBit_cut : (cut a n v).testBit k = (k < n && v.testBit (a + k)) := by simp [cut, Nat.testBit_div_two_pow, add_comm]
lemma cut_cut (h : a + k ≤ n) : cut a k (cut b n v) = cut (b + a) k v := Nat.eq_of_testBit_eq fun _ => by grind [testBit_cut]

section
variable {K : Type} [RCLike K]
@[irreducible] def avg (n : ℕ) (f : ℕ → K) := (∑ v ∈ range (2 ^ n), f v) / 2 ^ n
@[simp] lemma avg_const (c : K) : avg n (fun _ => c) = c := by simp [avg]
lemma mul_avg (c : K) (f) : c * avg n f = avg n (c * f ·) := by simp [avg, mul_div, mul_sum]
lemma avg_sum (S : Finset ι) (f : ι → ℕ → K) : avg n (fun v => ∑ i ∈ S, f i v) = ∑ i ∈ S, avg n (f i) := by
  simp only [avg, ← sum_div, sum_comm (s := S)]
lemma avg_add (f : ℕ → K) : avg (n + k) f = avg k fun x => avg n fun v => f (v * 2 ^ k + x) := by
  simp only [avg, pow_add, sum_range_mul, ← sum_div, div_div]; /-> ⊢ (∑ i ∈ range (2 ^ n), ∑ j ∈ range (2 ^ k), f (i * 2 ^ k + j)) / (2 ^ n * 2 ^ k) = (∑ i ∈ range (2 ^ k), ∑ v ∈ range (2 ^ n), f (v * 2 ^ k + i)) / (2 ^ n * 2 ^ k) -/ rw [sum_comm]
lemma avg_congr {f g : ℕ → K} (h : ∀ v < 2 ^ n, f v = g v) : avg n f = avg n g := by rw [avg, avg, sum_eq h]
@[gcongr] lemma avg_le {f g : ℕ → ℝ} (h : ∀ v < 2 ^ n, f v ≤ g v) : avg n f ≤ avg n g := by unfold avg; gcongr; /-> v : ℕ;  a✝ : v ∈ range (2 ^ n)  ⊢ f v ≤ g v -/ grind
lemma avg_nonneg {f : ℕ → ℝ} (h : ∀ v, 0 ≤ f v := by intro; positivity) : 0 ≤ avg n f := by grw [← avg_le fun v _ => h v]; /-> ⊢ 0 ≤ avg n fun v => 0 -/ simp

lemma avg_prod (f : ℕ → ℕ → K) : avg (n * b) (fun v => ∏ i ∈ range n, f i (cut (i * b) b v)) = ∏ i ∈ range n, avg b (f i) := by
  induction n generalizing f with
  --> ⊢ (avg (0 * b) fun v => ∏ i ∈ range 0, f i (cut (i * b) b v)) = ∏ i ∈ range 0, avg b (f i)
  | zero => simp
  | succ n ih =>
    --> ih : ∀ (f : ℕ → ℕ → K), (avg (n * b) fun v => ∏ i ∈ range n, f i (cut (i * b) b v)) = ∏ i ∈ range n, avg b (f i)
    --> ⊢ (avg ((n + 1) * b) fun v => ∏ i ∈ range (n + 1), f i (cut (i * b) b v)) = ∏ i ∈ range (n + 1), avg b (f i)
    rw [add_one_mul, avg_add, prod_range_succ', ← ih, mul_avg]
    --> ⊢ (avg b fun x => avg (n * b) fun v => ∏ i ∈ range (n + 1), f i (cut (i * b) b (v * 2 ^ b + x))) = avg b fun x => (avg (n * b) fun v => ∏ i ∈ range n, f (i + 1) (cut (i * b) b v)) * f 0 x
    refine avg_congr fun x h => ?_
    --> x : ℕ;  h : x < 2 ^ b  ⊢ (avg (n * b) …) = …
    rw [mul_comm _ (f ..), mul_avg]
    --> ⊢ … = avg (n * b) fun x_1 => f 0 x * ∏ i ∈ range n, f (i + 1) (cut (i * b) b x_1)
    simp [prod_range_succ', cut, add_mul, add_comm _ b, pow_add, ← Nat.div_div_eq_div_mul, pair_div h, pair_mod h, mul_comm (f 0 _)]
end

class Dice (D : Type) where
  die : D → ℕ → ℕ

variable {D : Type} [Dice D] {d e d' : D} {A : Finset D} {F G H I N F' G' I' N' : D → ℝ} {q q' x y t : ℝ} {P : ℕ}

def bit (d : D) (i : ℕ) := (Dice.die d (i / 63)).testBit (i % 63)
def bits (T n : ℕ) (d : D) := Nat.ofBits fun i : Fin n => bit d (T + i)
def Agree (T) (d e : D) := ∀ i < T, bit d i = bit e i
def Known (T) (F : D → α) := ∀ d e, Agree T d e → F d = F e

lemma bits_lt : bits T n d < 2 ^ n := Nat.ofBits_lt_two_pow _
lemma testBit_bits : (bits T n d).testBit k = (k < n && bit d (T + k)) := by simp [bits, Nat.testBit_ofBits]
lemma bits_inj : bits T n d = bits T n e ↔ ∀ i < n, bit d (T + i) = bit e (T + i) :=
  ⟨fun h i l => by simpa [testBit_bits, l] using congrArg (·.testBit i) h, fun h => Nat.eq_of_testBit_eq fun _ => by grind [testBit_bits]⟩
lemma known_bits : Known (T + n) (bits T n : D → ℕ) := fun _ _ h => bits_inj.2 fun _ _ => h _ (by omega)
lemma agree_iff : Agree T d e ↔ bits 0 T d = bits 0 T e := by simp [bits_inj, Agree]
lemma cut_bits (h : a + k ≤ n) : cut a k (bits T n d) = bits (T + a) k d :=
  Nat.eq_of_testBit_eq fun _ => by grind [testBit_cut, testBit_bits]
lemma bits_die (h : a + n ≤ 63) : bits (63 * p + a) n d = cut a n (Dice.die d p) := Nat.eq_of_testBit_eq fun i => by
  --> ⊢ (bits (63 * p + a) n d).testBit i = (cut a n (Dice.die d p)).testBit i
  by_cases l : i < n <;> simp only [testBit_cut, testBit_bits, l, bit, decide_false, Bool.false_and]
  --> l : i < n
  --> ⊢ (decide True && (Dice.die d ((63 * p + a + i) / 63)).testBit ((63 * p + a + i) % 63)) = (decide True && (Dice.die d p).testBit (a + i))
  congr 3 <;> omega
lemma Agree.mono (h : Agree T' d e) (l : T ≤ T' := by omega) : Agree T d e := fun i k => h i (by omega)
lemma Agree.die (h : Agree (63 * T) d e) (l : p < T) : cut 0 63 (Dice.die d p) = cut 0 63 (Dice.die e p) := by
  rw [← bits_die le_rfl, ← bits_die le_rfl, bits_inj]; /-> ⊢ ∀ i < 63, bit d (63 * p + 0 + i) = bit e (63 * p + 0 + i) -/ exact fun i k => h _ (by omega)

def Apart (T) (A : Finset D) := ∀ d ∈ A, ∀ e ∈ A, Agree T d e → d = e
structure Fan (T T') (e : D) (A : Finset D) : Prop where
  agree : ∀ d ∈ A, Agree T d e
  apart : Apart T' A

lemma exists_apart (T) (S : Set D) : ∃ A : Finset D, ↑A ⊆ S ∧ Apart T A ∧ ∀ d ∈ S, ∃ e ∈ A, Agree T e d := by
  obtain ⟨A, a, b⟩ := Set.exists_subset_bijOn S (bits 0 T)
  --> A : Set D;  a : A ⊆ S;  b : Set.BijOn (bits 0 T) A (bits 0 T '' S)
  lift A to Finset D using .of_injOn (t := .Iio _) (fun _ _ => bits_lt) b.injOn (Set.finite_Iio _)
  --> A : Finset D;  a : ↑A ⊆ S;  b : Set.BijOn (bits 0 T) (↑A) (bits 0 T '' S)
  simp only [Apart, agree_iff]
  --> ⊢ ∃ A, ↑A ⊆ S ∧ (∀ d ∈ A, ∀ e ∈ A, bits 0 T d = bits 0 T e → d = e) ∧ ∀ d ∈ S, ∃ e ∈ A, bits 0 T e = bits 0 T d
  exact ⟨A, a, b.injOn, fun d h => b.surjOn ⟨d, h, rfl⟩⟩

lemma Fan.sum_le (h : Fan T (T + n) e A) (f : ℕ → ℝ) (z : ∀ v, 0 ≤ f v) : ∑ d ∈ A, f (bits T n d) ≤ 2 ^ n * avg n f := by
  rw [avg, mul_div_cancel₀ _ (by simp), ← sum_image fun d a d' b k => h.apart d a d' b fun i l => ?_]
  --> ⊢ ∑ x ∈ image (bits T n) A, f x ≤ ∑ v ∈ range (2 ^ n), f v
  · exact sum_le_sum_of_subset_of_nonneg (by simp [image_subset_iff, bits_lt]) fun v _ _ => z v
  --> d : D;  a : d ∈ ↑A;  d' : D;  b : d' ∈ ↑A;  k : bits T n d = bits T n d';  i : ℕ;  l : i < T + n
  --> ⊢ bit d i = bit d' i
  obtain m | m := lt_or_ge i T
  --> m : i < T
  · rw [h.agree d a i m, h.agree d' b i m]
  --> m : T ≤ i
  · simpa [m] using bits_inj.1 k (i - T) (by omega)

/-- The weight of one bit. The excess over 2 pays for the bias of rounding. -/
def Λ := 2 * exp (1 / 2 ^ 52)
@[simp] lemma Λ_pos : 0 < Λ := by unfold Λ; /-> ⊢ 0 < 2 * rexp (1 / 2 ^ 52) -/ positivity
lemma two_le : 2 ≤ Λ := by simp [Λ]

structure Le (T T' : ℕ) (F G : D → ℝ) : Prop where
  le : T ≤ T'
  sum : ∀ {e A}, Fan T T' e A → ∑ d ∈ A, F d ≤ Λ ^ (T' - T) * G e

lemma Le.nonneg (h : Le T T' F G) (e) : 0 ≤ G e := by simpa using h.sum (e := e) (A := ∅) ⟨by simp, by simp [Apart]⟩
lemma Le.mono (h : Le T T' F G) (a : ∀ d, F' d ≤ F d) (b : ∀ d, G d ≤ G' d) : Le T T' F' G' :=
  ⟨h.le, fun k => by have := Λ_pos; /-> this : 0 < Λ  ⊢ ∑ d ∈ A✝, F' d ≤ Λ ^ (T' - T) * G' e✝ -/ grw [a, h.sum k, b]⟩

lemma Le.const (l : T ≤ T') (z : 0 ≤ x) : Le T T' (fun _ : D => x) fun _ => x := ⟨l, fun h => by
  --> ⊢ ∑ d ∈ A✝, x ≤ Λ ^ (T' - T) * x
  obtain ⟨n, rfl⟩ := exists_add_of_le l
  --> n : ℕ;  l : T ≤ T + n;  h : Fan T (T + n) e✝ A✝  ⊢ ∑ d ∈ A✝, x ≤ Λ ^ (T + n - T) * x
  grw [h.sum_le (fun _ => x) fun _ => z, ← two_le]; /-> ⊢ (2 ^ n * avg n fun x_1 => x) ≤ 2 ^ (T + n - T) * x -/ simp⟩

lemma Le.trans (h : Le T U G H) (k : Le U T' F G) : Le T T' F H := ⟨h.le.trans k.le, @fun e A f => by
  --> ⊢ ∑ d ∈ A, F d ≤ Λ ^ (T' - T) * H e
  obtain ⟨B, a, b, c⟩ := exists_apart U (A : Set D)
  --> B : Finset D;  a : ↑B ⊆ ↑A;  b : Apart U B;  c : ∀ d ∈ ↑A, ∃ e ∈ B, Agree U e d
  have := Λ_pos
  --> this : 0 < Λ
  rw [← sum_fiberwise_of_maps_to (g := bits 0 U) (t := B.image (bits 0 U)) (by simpa [agree_iff] using c),
    sum_image (by simpa only [Apart, agree_iff] using! b), ← Nat.sub_add_sub_cancel k.le h.le, pow_add, mul_assoc]
  --> ⊢ ∑ x ∈ B, ∑ i ∈ A with bits 0 U i = bits 0 U x, F i ≤ Λ ^ (T' - U) * (Λ ^ (U - T) * H e)
  grw [← h.sum ⟨fun d l => f.agree d (a l), b⟩, mul_sum]
  --> ⊢ ∑ x ∈ B, ∑ i ∈ A with bits 0 U i = bits 0 U x, F i ≤ ∑ i ∈ B, Λ ^ (T' - U) * G i
  exact sum_le_sum fun _ _ => k.sum ⟨by simp [agree_iff], by grind [Apart, f.apart]⟩⟩

def ψ (P : ℕ) (x : ℝ) := ((1 + x) ^ P)⁻¹

lemma ψ_le (h : 0 ≤ x) (k : x ≤ y) : ψ P y ≤ ψ P x := by unfold ψ; /-> ⊢ ((1 + y) ^ P)⁻¹ ≤ ((1 + x) ^ P)⁻¹ -/ gcongr
lemma ψ_le_one (h : 0 ≤ x) : ψ P x ≤ 1 := (ψ_le le_rfl h).trans (by simp [ψ])
lemma inv_convex {a b : ℝ} (a0 : 0 ≤ a) (b0 : 0 ≤ b) (e : a + b = 1) (h : 0 < x) (k : 0 < y) :
    ((a * x + b * y) ^ P)⁻¹ ≤ a * (x ^ P)⁻¹ + b * (y ^ P)⁻¹ := by simpa using (convexOn_zpow (-P)).2 h k a0 b0 e

/-- `N` is unlikely to be much smaller than `I`. -/
structure Dom (P T T' : ℕ) (q : ℝ) (I N : D → ℝ) : Prop where
  le : ∀ t > 0, Le T T' (fun d => ψ P (t * N d)) fun d => ψ P (t * I d) + q
  I0 : ∀ d, 0 ≤ I d := by intro; positivity
  N0 : ∀ d, 0 ≤ N d := by intro; positivity

lemma Dom.mono (h : Dom P T T' q I N) (a : ∀ d, I' d ≤ I d) (b : ∀ d, N d ≤ N' d) (l : q ≤ q' := by rfl)
    (z : ∀ d, 0 ≤ I' d := by intro; positivity) : Dom P T T' q' I' N' :=
  ⟨fun t k => (h.le t k).mono (fun d => ψ_le (mul_nonneg k.le (h.N0 d)) (by grw [b]))
    fun d => add_le_add (ψ_le (mul_nonneg k.le (z d)) (by grw [a])) l, z, fun d => (h.N0 d).trans (b d)⟩

lemma Dom.congr (h : Dom P T T' q I N) (a : ∀ d, I' d = I d) (b : ∀ d, N' d = N d) : Dom P T T' q I' N' := by rwa [funext a, funext b]

lemma Known.le (h : Known T F) (l : T ≤ T') (z : ∀ d, 0 ≤ F d) : Le T T' F F :=
  ⟨l, fun f => (sum_congr rfl fun d k => h d _ (f.agree d k)).trans_le ((Le.const l (z _)).sum f)⟩

lemma Fan.roll (h : Fan T T' e A) (l : T + n ≤ T') (f : ℕ → ℝ) (z : ∀ v, 0 ≤ f v) : ∑ d ∈ A, f (bits T n d) ≤ Λ ^ (T' - T) * avg n f :=
  have := avg_nonneg (n := n) z
  (Le.trans (H := fun _ => avg n f) ⟨by simp, fun k => by grw [k.sum_le f z, ← two_le]; /-> ⊢ 2 ^ n * avg n f ≤ 2 ^ (T + n - T) * avg n f -/ simp⟩
    (Known.le (F := fun d => f (bits T n d)) (fun d e k => congrArg f (known_bits d e k)) l fun _ => z _)).sum h

lemma Known.dom (h : Known T N) (l : T ≤ T') (z : ∀ d, 0 ≤ N d := by intro; positivity) : Dom P T T' 0 N N := by
  refine ⟨fun t k => ?_, z, z⟩
  --> t : ℝ;  k : t > 0  ⊢ Le T T' (fun d => ψ P (t * N d)) fun d => ψ P (t * N d) + 0
  simp only [add_zero]
  --> ⊢ Le T T' (fun d => ψ P (t * N d)) fun d => ψ P (t * N d)
  exact Known.le (fun d e a => by simp only [h d e a]) l fun d => by have := z d; unfold ψ; /-> d : D;  this : 0 ≤ N d  ⊢ 0 ≤ ((1 + t * N d) ^ P)⁻¹ -/ positivity

lemma Dom.zero (l : T ≤ T') (h : 0 ≤ q) : Dom P T T' q (fun _ : D => 0) fun _ => 0 :=
  (Known.dom (N := fun _ => 0) (fun _ _ _ => rfl) l).mono (by simp) (by simp) h

lemma Dom.trans (h : Dom P T U q I F) (k : Dom P U T' q' F N) (z : 0 ≤ q' := by positivity) : Dom P T T' (q + q') I N := by
  refine ⟨fun t l => .trans ⟨(h.le t l).le, fun f => ?_⟩ (k.le t l), h.I0, k.N0⟩
  --> t : ℝ;  l : t > 0;  e✝ : D;  A✝ : Finset D;  f : Fan T U e✝ A✝
  --> ⊢ ∑ d ∈ A✝, (ψ P (t * F d) + q') ≤ Λ ^ (U - T) * (ψ P (t * I e✝) + (q + q'))
  grw [sum_add_distrib, (h.le t l).sum f, (Le.const (h.le t l).le z).sum f]; /-> ⊢ Λ ^ (U - T) * (ψ P (t * I e✝) + q) + Λ ^ (U - T) * q' ≤ Λ ^ (U - T) * (ψ P (t * I e✝) + (q + q')) -/ linarith

lemma Dom.wait (h : Dom P T U q I N) (k : Known U N) (l : U ≤ T') : Dom P T T' q I N := by simpa using h.trans (k.dom l h.N0)

lemma Dom.mul (h : Dom P T T' q I N) (q0 : 0 ≤ q) (z : 0 ≤ x) : Dom P T T' q (x * I ·) (x * N ·) := by
  obtain rfl | k := z.eq_or_lt
  --> z : 0 ≤ 0  ⊢ Dom P T T' q (fun x => 0 * I x) fun x => 0 * N x
  · simpa using Dom.zero (h.le 1 one_pos).le q0
  --> k : 0 < x
  exact ⟨fun t l => by simpa only [mul_assoc] using h.le _ (mul_pos l k), (mul_nonneg z <| h.I0 ·), (mul_nonneg z <| h.N0 ·)⟩

lemma Dom.add (h : Dom P T T' q I N) (k : Dom P T T' q I' N') : Dom P T T' q (fun d => I d + I' d) fun d => N d + N' d := by
  refine ⟨fun t l => ⟨(h.le t l).le, @fun e A f => ?_⟩, fun d => add_nonneg (h.I0 d) (k.I0 d), fun d => add_nonneg (h.N0 d) (k.N0 d)⟩
  --> t : ℝ;  l : t > 0;  e : D;  A : Finset D;  f : Fan T T' e A
  --> ⊢ ∑ d ∈ A, ψ P (t * (N d + N' d)) ≤ Λ ^ (T' - T) * (ψ P (t * (I e + I' e)) + q)
  obtain a | a := (h.I0 e).eq_or_lt'
  --> a : I e = 0
  · simpa [a] using ((k.mono (N' := N + N') (fun _ => le_rfl) (by simp [h.N0]) le_rfl k.I0).le t l).sum f
  --> a : 0 < I e
  obtain b | b := (k.I0 e).eq_or_lt'
  --> b : I' e = 0
  · simpa [b] using ((h.mono (N' := N + N') (fun _ => le_rfl) (by simp [k.N0]) le_rfl h.I0).le t l).sum f
  --> b : 0 < I' e
  have u := (h.le (t * (I e + I' e) / I e) (by positivity)).sum f
  --> u : ∑ d ∈ A, ψ P (t * (I e + I' e) / I e * N d) ≤ Λ ^ (T' - T) * (ψ P (t * (I e + I' e) / I e * I e) + q)
  have v := (k.le (t * (I e + I' e) / I' e) (by positivity)).sum f
  --> v : ∑ d ∈ A, ψ P (t * (I e + I' e) / I' e * N' d) ≤ Λ ^ (T' - T) * (ψ P (t * (I e + I' e) / I' e * I' e) + q)
  rw [div_mul_cancel₀ _ (by positivity)] at u v
  --> u : ∑ d ∈ A, ψ P (t * (I e + I' e) / I e * N d) ≤ Λ ^ (T' - T) * (ψ P (t * (I e + I' e)) + q)
  --> v : ∑ d ∈ A, ψ P (t * (I e + I' e) / I' e * N' d) ≤ Λ ^ (T' - T) * (ψ P (t * (I e + I' e)) + q)
  refine le_trans ?_ <| (add_le_add (mul_le_mul_of_nonneg_left (a := I e / (I e + I' e)) u (by positivity))
    (mul_le_mul_of_nonneg_left (a := I' e / (I e + I' e)) v (by positivity))).trans_eq (by field)
  --> ⊢ ∑ d ∈ A, ψ P (t * (N d + N' d)) ≤ I e / (I e + I' e) * ∑ d ∈ A, ψ P (t * (I e + I' e) / I e * N d) + I' e / (I e + I' e) * ∑ d ∈ A, ψ P (t * (I e + I' e) / I' e * N' d)
  rw [mul_sum, mul_sum, ← sum_add_distrib]
  --> ⊢ ∑ d ∈ A, ψ P (t * (N d + N' d)) ≤ ∑ x ∈ A, (I e / (I e + I' e) * ψ P (t * (I e + I' e) / I e * N x) + I' e / (I e + I' e) * ψ P (t * (I e + I' e) / I' e * N' x))
  gcongr with d
  --> d : D;  a✝ : d ∈ A
  --> ⊢ ψ P (t * (N d + N' d)) ≤ I e / (I e + I' e) * ψ P (t * (I e + I' e) / I e * N d) + I' e / (I e + I' e) * ψ P (t * (I e + I' e) / I' e * N' d)
  have := h.N0 d
  --> this : 0 ≤ N d
  have := k.N0 d
  --> this : 0 ≤ N' d
  unfold ψ
  --> ⊢ ((1 + t * (N d + N' d)) ^ P)⁻¹ ≤ I e / (I e + I' e) * ((1 + t * (I e + I' e) / I e * N d) ^ P)⁻¹ + I' e / (I e + I' e) * ((1 + t * (I e + I' e) / I' e * N' d) ^ P)⁻¹
  grw [← inv_convex (by positivity) (by positivity) (by field) (by positivity) (by positivity)]
  --> ⊢ ((1 + t * (N d + N' d)) ^ P)⁻¹ ≤ ((I e / (I e + I' e) * (1 + t * (I e + I' e) / I e * N d) + I' e / (I e + I' e) * …) ^ P)⁻¹
  apply le_of_eq; congr 2; /-> ⊢ 1 + t * (N d + N' d) = … + … -/ field

lemma Dom.sum {S : Finset ι} {I N : ι → D → ℝ} (l : T ≤ T') (z : 0 ≤ q) (h : ∀ i ∈ S, Dom P T T' q (I i) (N i)) :
    Dom P T T' q (fun d => ∑ i ∈ S, I i d) fun d => ∑ i ∈ S, N i d := by
  induction S using cons_induction with
  --> h : ∀ i ∈ ∅, Dom P T T' q (I i) (N i)
  --> ⊢ Dom P T T' q (fun d => ∑ i ∈ ∅, I i d) fun d => ∑ i ∈ ∅, N i d
  | empty => exact .zero l z
  --> i : ι;  h✝ : i ∉ S
  --> ih : (∀ i ∈ S, Dom P T T' q (I i) (N i)) → Dom P T T' q (fun d => ∑ i ∈ S, I i d) fun d => ∑ i ∈ S, N i d
  --> h : ∀ i_1 ∈ cons i S h✝, Dom P T T' q (I i_1) (N i_1)
  --> ⊢ Dom P T T' q (fun d => ∑ i ∈ cons i S h✝, I i d) fun d => ∑ i ∈ cons i S h✝, N i d
  | cons i S _ ih => simp only [sum_cons, forall_mem_cons] at h ⊢; /-> h : Dom P T T' q (I i) (N i) ∧ ∀ x ∈ S, Dom P T T' q (I x) (N x)  ⊢ Dom P T T' q (fun d => I i d + ∑ i ∈ S, I i d) fun d => N i d + ∑ i ∈ S, N i d -/ exact h.1.add (ih h.2)

end
end Prob

end

section -- M.Arith



/-! The arithmetic of words. -/

namespace Numerics.Machine
open Finset
open Prob (sum_range_mul sum_eq sum_cut)
noncomputable section
set_option maxHeartbeats 200000

scoped notation "β" => 33554432
scoped notation "ββ" => 1125899906842624
scoped notation "𝕎" => 4294967296
scoped notation "𝔹" => 268435456
scoped notation "MID" => 134217728
scoped notation "HI" => 34359738368
scoped notation "BIAS" => 2305843009213693952
scoped notation "TOP" => 18446744073709551615

variable {m m' f : ℕ → ℕ} {x y z a b c d e k l n p q s T N ρ pr : ℕ} {v w : ℤ} {X Y : ℕ → ℤ}

lemma rf_pos (x) : 0 < rf x := by rw [rf.e]; /-> ⊢ 0 < ↑(8 + x % 8) * 2 ^ (x / 8) / 2 ^ 4096 -/ positivity
lemma ulp_pos (k) : 0 < ulp k := ulp.e k ▸ rf_pos _

lemma fm_near (h : x ≤ 2 * ββ) (k : y ≤ 2 * ββ) : |ββ * (fm x y - ββ : ℤ) - (x - ββ) * (y - ββ)| ≤ 2 * ββ := by
  have a : ββ * (x + y) ≤ x * y + 2 * ββ * ββ := by nlinarith [Nat.zero_le (x * y)]
  have b : x * y = ββ * (x / β * (y / β)) + β * (x / β * (y % β) + x % β * (y / β)) + x % β * (y % β) := by
    conv_lhs => rw [← x.div_add_mod β, ← y.div_add_mod β]
    --> ⊢ (33554432 * (x / 33554432) + x % 33554432) * (33554432 * (y / 33554432) + y % 33554432) = …
    ring
  have c : x % β * (y % β) ≤ β * β := by gcongr <;> omega
  rw [fm.e, abs_le, show (x - ββ : ℤ) * (y - ββ) = (x * y : ℕ) - ββ * (x + y - ββ) by push_cast; /-> ⊢ (↑x - 1125899906842624) * (↑y - 1125899906842624) = ↑x * ↑y - 1125899906842624 * (↑x + ↑y - 1125899906842624) -/ ring]
  generalize x / β * (y / β) = p, x / β * (y % β) + _ = q, x % β * (y % β) = r, x * y = s at *
  --> p q r s : ℕ;  a : 1125899906842624 * (x + y) ≤ s + 2 * 1125899906842624 * 1125899906842624
  --> b : s = 1125899906842624 * p + 33554432 * q + r;  c : r ≤ 33554432 * 33554432
  --> ⊢ -(2 * 1125899906842624) ≤ 1125899906842624 * (↑(p + q / 33554432 + 2251799813685248 - (x + y)) - 1125899906842624) - (↑s - 1125899906842624 * (↑x + ↑y - 1125899906842624)) ∧ 1125899906842624 * (↑(p + q / 33554432 + 2251799813685248 - (x + y)) - 1125899906842624) - (↑s - 1125899906842624 * (↑x + ↑y - 1125899906842624)) ≤ 2 * 1125899906842624
  omega

/-- Equal, unless there was an overflow. -/
structure Rep (x : ℕ) (v : ℤ) : Prop where
  eq : x ≤ TOP → x = v

lemma Rep.rfl : Rep x x := ⟨by simp⟩
lemma Rep.to (h : Rep x v) (e : v = w := by omega) : Rep x w := e ▸ h
lemma Rep.add : Rep x v → Rep y w → Rep (x + y) (v + w) | ⟨_⟩, ⟨_⟩ => ⟨by omega⟩
lemma Rep.plus (h : Rep x v) : Rep (x + y) (v + y) := h.add .rfl
lemma Rep.sum (h : ∀ i < n, Rep (f i) (X i)) : Rep (∑ i ∈ range n, f i) (∑ i ∈ range n, X i) := by
  induction n with
  --> h : ∀ i < 0, Rep (f i) (X i)  ⊢ Rep (∑ i ∈ range 0, f i) (∑ i ∈ range 0, X i)
  | zero => exact .rfl
  --> ih : (∀ i < n, Rep (f i) (X i)) → Rep (∑ i ∈ range n, f i) (∑ i ∈ range n, X i)
  --> h : ∀ i < n + 1, Rep (f i) (X i)  ⊢ Rep (∑ i ∈ range (n + 1), f i) (∑ i ∈ range (n + 1), X i)
  | succ n ih => rw [sum_range_succ, sum_range_succ]; /-> ⊢ Rep (∑ x ∈ range n, f x + f n) (∑ x ∈ range n, X x + X n) -/ exact (ih fun _ _ => h _ (by omega)).add (h n (by simp))
lemma Rep.minus (h : Rep x v) : Rep (minus x y) (v - y) := ⟨by have := h.1; rw [minus.e, burst.e]; /-> this : x ≤ 18446744073709551615 → ↑x = v  ⊢ (if y ≤ x ∧ x ≤ 18446744073709551615 then x - y else 9223372036854775808 + 9223372036854775808) ≤ 18446744073709551615 → ↑(if y ≤ x ∧ x ≤ 18446744073709551615 then x - y else 9223372036854775808 + 9223372036854775808) = v - ↑y -/ split <;> omega⟩
lemma Rep.carry (h : Rep x v) : Rep (carry x) (v / 𝔹) := ⟨by have := h.1; rw [carry.e]; /-> this : x ≤ 18446744073709551615 → ↑x = v  ⊢ (if x ≤ 18446744073709551615 then x / 268435456 else x) ≤ 18446744073709551615 → ↑(if x ≤ 18446744073709551615 then x / 268435456 else x) = v / 268435456 -/ split <;> omega⟩
lemma Rep.modp (h : Rep x v) : Rep (modp x p) (v % p) := ⟨by rw [modp.e]; /-> ⊢ (if x ≤ 18446744073709551615 then x % p else x) ≤ 18446744073709551615 → ↑(if x ≤ 18446744073709551615 then x % p else x) = v % ↑p -/ split <;> simp [h.1, *]⟩
lemma Rep.shift (h : Rep x v) : Rep (x * 𝔹) (v * 𝔹) := ⟨by have := h.1; /-> this : x ≤ 18446744073709551615 → ↑x = v  ⊢ x * 268435456 ≤ 18446744073709551615 → ↑(x * 268435456) = v * 268435456 -/ omega⟩

/-- An unrolled loop of `K` steps down from `n`, after `i` of them. `X` holds the partial sums. -/
def Nest (X : ℕ → ℤ) (b n K i x : ℕ) := i ≤ n → Rep x (X (n - i) - X (n - K) + (K - i : ℤ) * b)
lemma Nest.last : Nest X b n k k 0 := fun _ => ⟨by simp⟩
lemma Nest.step {i} (h : Nest X b n k (i + 1) x) (l : i < n → Rep y (X (n - (i + 1) + 1) - X (n - (i + 1)) + b))
    (e : i < k ∧ (c + i * b : ℤ) = k * b := by simp) : Nest X b n k i (if n ≠ i then x + y else c) := fun _ => by
  --> ⊢ Rep (if n ≠ i then x + y else c) (X (n - i) - X (n - k) + (↑k - ↑i) * ↑b)
  split
  --> h✝ : n ≠ i  ⊢ Rep (x + y) (X (n - i) - X (n - k) + (↑k - ↑i) * ↑b)
  · exact ((h (by omega)).add (l (by omega))).to (by rw [show n - (i + 1) + 1 = n - i by omega]; push_cast; /-> ⊢ X (n - (i + 1)) - X (n - k) + (↑k - (↑i + 1)) * ↑b + (X (n - i) - X (n - (i + 1)) + ↑b) = X (n - i) - X (n - k) + (↑k - ↑i) * ↑b -/ ring)
  --> h✝ : ¬n ≠ i  ⊢ Rep c (X (n - i) - X (n - k) + (↑k - ↑i) * ↑b)
  · exact Rep.rfl.to (by rw [show n - i = n - k by omega]; /-> ⊢ ↑c = X (n - k) - X (n - k) + (↑k - ↑i) * ↑b -/ linarith [e.2])

def Below (m : ℕ → ℕ) (T : ℕ) (m' : ℕ → ℕ) := ∀ i < T, m' i = m i
lemma Below.mono (h : Below m T m') (l : n ≤ T := by omega) : Below m n m' := fun _ k => h _ (k.trans_le l)

lemma clamp (h : a ≤ x) : (if x > a then x else a) = x := by split <;> omega
lemma corr_eq : corr f (x + 8) = 1441151880758558720 - ∑ i ∈ range 8, hl (f (x + i) + 4611686018561605632) := by
  rw [corr.e, clamp (by omega)]
  --> ⊢ 1441151880758558720 - (0 + hl (f (x + 8 - 1) + 4611686018561605632) + hl (f (x + 8 - 2) + 4611686018561605632) + hl (f (x + 8 - 3) + 4611686018561605632) + hl (f (x + 8 - 4) + 4611686018561605632) + hl (f (x + 8 - 5) + 4611686018561605632) + hl (f (x + 8 - 6) + 4611686018561605632) + hl (f (x + 8 - 7) + 4611686018561605632) + hl (f (x + 8 - 8) + 4611686018561605632)) = …
  generalize 4611686018561605632 = a, 1441151880758558720 = b
  --> a b : ℕ
  --> ⊢ b - (0 + hl (f (x + 8 - 1) + a) + hl (f (x + 8 - 2) + a) + hl (f (x + 8 - 3) + a) + hl (f (x + 8 - 4) + a) + hl (f (x + 8 - 5) + a) + hl (f (x + 8 - 6) + a) + hl (f (x + 8 - 7) + a) + hl (f (x + 8 - 8) + a)) = b - ∑ i ∈ range 8, hl (f (x + i) + a)
  simp [sum_range_succ']
lemma Below.corr (h : Below m (x + 8) m') : corr m' (x + 8) = corr m (x + 8) := by
  rw [corr_eq, corr_eq, sum_eq fun i l => by rw [h _ (by omega)]]

def sd (f : ℕ → ℕ) (s p z : ℕ) : ℤ := half (f (p + slot z)) ((z + s) % 2) - MID
structure Holds (f : ℕ → ℕ) (s p n : ℕ) (X : ℕ → ℤ) : Prop where
  vec : Vec f p n
  eq : ∀ z, X z = if z < 16 * n then sd f s p z else 0

lemma _root_.Numerics.Vec.lt (h : Vec f p n) (l : z < 16 * n) : half (f (p + slot z)) s < 𝔹 := by
  have := ((h.ok (z / 16) (by omega)).2 (z / 2 % 8) (by omega)).lt
  --> this : f (p + 9 * (z / 16) + z / 2 % 8) % 34359738368 < 268435456 ∧ f (p + 9 * (z / 16) + z / 2 % 8) / 34359738368 < 268435456
  rw [half.e, slot.e, show p + (z / 2 + z / 16) = p + 9 * (z / 16) + z / 2 % 8 by omega]
  --> ⊢ (if s = 0 then f (p + 9 * (z / 16) + z / 2 % 8) % 4294967296 else f (p + 9 * (z / 16) + z / 2 % 8) / 34359738368) < 268435456
  split <;> omega
lemma Holds.abs_le (h : Holds f s p n X) (z) : |X z| ≤ MID := by
  rw [h.eq, sd, _root_.abs_le]; split
  --> h✝ : z < 16 * n
  --> ⊢ -134217728 ≤ ↑(half (f (p + slot z)) ((z + s) % 2)) - 134217728 ∧ ↑(half (f (p + slot z)) ((z + s) % 2)) - 134217728 ≤ 134217728
  · have := h.vec.lt (s := (z + s) % 2) ‹_›; /-> this : half (f (p + slot z)) ((z + s) % 2) < 268435456 -/ omega
  --> h✝ : ¬z < 16 * n  ⊢ -134217728 ≤ 0 ∧ 0 ≤ 134217728
  · omega
lemma Holds.below (h : Holds m s p n X) (B : Below m (p + 9 * n) m') : Holds m' s p n X := by
  refine ⟨⟨h.1.le, fun b l => ⟨?_, fun i k => B (p + 9 * b + i) (by omega) ▸ (h.1.ok b l).2 i k⟩⟩, fun z => ?_⟩
  --> b : ℕ;  l : b < n  ⊢ m' (p + 9 * b + 8) = corr m' (p + 9 * b + 8)
  · rw [B _ (by omega), B.mono.corr, (h.1.ok b l).1]
  --> z : ℕ  ⊢ X z = if z < 16 * n then sd m' s p z else 0
  · exact (h.eq z).trans (ite_congr rfl (fun _ => by rw [sd, sd, slot.e, B _ (by omega)]) fun _ => rfl)

lemma hl_add (h : Digits x) (k : Digits y) : hl (x + y) = (half x 0 + half y 0) * (half x 1 + half y 1) := by
  have := h.lt; have := k.lt
  --> this✝ : x % 34359738368 < 268435456 ∧ x / 34359738368 < 268435456
  --> this : y % 34359738368 < 268435456 ∧ y / 34359738368 < 268435456
  simp only [hl.e, half.e, if_true, one_ne_zero, if_false]
  --> ⊢ (x + y) % 4294967296 * ((x + y) / 34359738368) = (x % 4294967296 + y % 4294967296) * (x / 34359738368 + y / 34359738368)
  exact congrArg₂ _ (by omega) (by omega)

lemma _root_.Numerics.Vec.corr (h : Vec f p n) (l : b < n) : (f (p + 9 * b + 8) : ℤ) =
    ∑ i ∈ range 8, (5 * 𝔹 * MID - (half (f (p + 9 * b + i)) 0 + MID) * (half (f (p + 9 * b + i)) 1 + MID) : ℤ) := by
  obtain ⟨e, d⟩ := h.ok b l
  --> e : f (p + 9 * b + 8) = Numerics.corr f (p + 9 * b + 8);  d : ∀ i < 8, Digits (f (p + 9 * b + i))
  have : half 4611686018561605632 0 = MID ∧ half 4611686018561605632 1 = MID := by simp [half.e]
  rw [e, corr_eq, sum_eq fun i k => hl_add (d i k) ⟨by omega⟩, this.1, this.2, Nat.cast_sub]
  --> ⊢ ↑1441151880758558720 - ↑(∑ i ∈ range 8, (half (f (p + 9 * b + i)) 0 + 134217728) * (half (f (p + 9 * b + i)) 1 + 134217728)) = …
  · simp
  --> ⊢ ∑ i ∈ range 8, (half (f (p + 9 * b + i)) 0 + 134217728) * (half (f (p + 9 * b + i)) 1 + 134217728) ≤ 1441151880758558720
  refine (sum_le_card_nsmul _ _ (3 * MID * (3 * MID)) fun i k => ?_).trans (by simp)
  --> i : ℕ;  k : i ∈ range 8  ⊢ … ≤ 3 * 134217728 * (3 * 134217728)
  have := (d i (mem_range.1 k)).lt
  --> this : f (p + 9 * b + i) % 34359738368 < 268435456 ∧ f (p + 9 * b + i) / 34359738368 < 268435456
  apply Nat.mul_le_mul <;> rw [half.e] <;> split <;> omega

lemma block_eq (h : Holds m 0 x a X) (k : Holds f 1 y c Y) (l : b < n ∧ n ≤ min a c ∧ n < 𝕎 ∧ s + 9 * b + 9 = 9 * n) :
    Rep (block m f (x + n % 𝕎 * 9 - 1) (y + n % 𝕎 * 9 - 1) s) (∑ z ∈ range (16 * (b + 1)), X z * Y z - ∑ z ∈ range (16 * b), X z * Y z + BIAS) := by
  have A {f x a} (h : Vec f x a) (_ : n ≤ a) : (if x + n % 𝕎 * 9 - 1 > 62 then x + n % 𝕎 * 9 - 1 else 62) - s = x + 9 * b + 8 := by
    have := h.le; /-> this : a = 0 ∨ 54 ≤ x -/ split <;> omega
  have B {f s x a X i e} (h : Holds f s x a X) (_ : n ≤ a) (_ : i < 8) (_ : e < 2) : X (16 * b + (i * 2 + e)) = half (f (x + 9 * b + i)) ((e + s) % 2) - MID := by
    rw [h.eq, if_pos (by omega), sd, slot.e]; congr 3; congr 1; omega; /-> ⊢ (16 * b + (i * 2 + e) + s) % 2 = (e + s) % 2 -/ omega
  have : block m f (x + n % 𝕎 * 9 - 1) (y + n % 𝕎 * 9 - 1) s =
      ∑ i ∈ range 8, hl (m (x + 9 * b + i) + f (y + 9 * b + i)) + (m (x + 9 * b + 8) + f (y + 9 * b + 8)) := by
    rw [block.e, A h.1 (by omega), A k.1 (by omega)]
    simp [pair.e, sum_range_succ']; ring
  refine ⟨fun _ => ?_⟩
  --> x✝ : block m f (x + n % 4294967296 * 9 - 1) (y + n % 4294967296 * 9 - 1) s ≤ 18446744073709551615
  --> ⊢ ↑… = … + 2305843009213693952
  rw [this, sum_eq fun i e => hl_add ((h.1.ok b (by omega)).2 i e) ((k.1.ok b (by omega)).2 i e), mul_add, sum_range_add_sub_sum_range,
    sum_range_mul _ 8 2, show BIAS = ∑ _ ∈ range 8, (4 * 𝔹 * 𝔹 : ℤ) by simp]
  --> ⊢ ↑(∑ i ∈ range 8, (half (m (x + 9 * b + i)) 0 + half (f (y + 9 * b + i)) 0) * (half (m (x + 9 * b + i)) 1 + half (f (y + 9 * b + i)) 1) + (m (x + 9 * b + 8) + f (y + 9 * b + 8))) = ∑ i ∈ range 8, ∑ j ∈ range 2, X (16 * b + (i * 2 + j)) * Y (16 * b + (i * 2 + j)) + ∑ x ∈ range 8, 4 * 268435456 * 268435456
  push_cast
  --> ⊢ ∑ x_1 ∈ range 8, (↑(half (m (x + 9 * b + x_1)) 0) + ↑(half (f (y + 9 * b + x_1)) 0)) * (↑(half (m (x + 9 * b + x_1)) 1) + ↑(half (f (y + 9 * b + x_1)) 1)) + (↑(m (x + 9 * b + 8)) + ↑(f (y + 9 * b + 8))) = … + ∑ x ∈ range 8, 288230376151711744
  rw [h.1.corr (by omega), k.1.corr (by omega)]
  --> ⊢ … + (∑ i ∈ range 8, (5 * 268435456 * 134217728 - (↑(half (m (x + 9 * b + i)) 0) + 134217728) * (↑(half (m (x + 9 * b + i)) 1) + 134217728)) + ∑ i ∈ range 8, (5 * 268435456 * 134217728 - (↑(half (f (y + 9 * b + i)) 0) + 134217728) * (↑(half (f (y + 9 * b + i)) 1) + 134217728))) = …
  simp only [← sum_add_distrib]
  --> ⊢ ∑ x_1 ∈ range 8, (… + (5 * 268435456 * 134217728 - (↑(half (m (x + 9 * b + x_1)) 0) + 134217728) * (↑(half (m (x + 9 * b + x_1)) 1) + 134217728) + (5 * 268435456 * 134217728 - (↑(half (f (y + 9 * b + x_1)) 0) + 134217728) * (↑(half (f (y + 9 * b + x_1)) 1) + 134217728)))) = ∑ x ∈ range 8, (∑ j ∈ range 2, X (16 * b + (x * 2 + j)) * Y (16 * b + (x * 2 + j)) + 288230376151711744)
  refine sum_eq fun i e => ?_
  --> i : ℕ;  e : i < 8  ⊢ (long)
  rw [sum_eq fun _ l => by rw [B h (by omega) e l, B k (by omega) e l]]
  simp [sum_range_succ]; ring

lemma sum_down (X : ℕ → ℤ) (h : n ≤ k * a) (e : X 0 = 0) : ∑ i ∈ range a, (X (n - k * i) - X (n - k * i - k) + v) = X n + a * v := by
  simp only [sum_add_distrib, Nat.sub_sub, ← mul_add_one, sum_range_sub' fun i => X (n - k * i)]; /-> ⊢ X (n - k * 0) - X (n - k * a) + ∑ x ∈ range a, v = X n + ↑a * v -/ simp [h, e]

theorem Holds.dot (h : Holds m 0 x a X) (k : Holds f 1 y c Y) (l : a < 𝕎) (z : ∀ i, N ≤ i → X i * Y i = 0) :
    Rep (dot m f x y (min a c)) (∑ z ∈ range N, X z * Y z + BIAS) := by
  let S (n) := ∑ z ∈ range (16 * n), X z * Y z
  have C (n) (_ : n ≤ min a c) : Rep (chunk m f x y n) (S n - S (n - 7) + 7 * 𝔹 * 𝔹) := by
    rw [chunk.e]
    refine ((?_ : Nest S BIAS n 7 0 _) n.zero_le).minus.to (by rw [n.sub_zero]; /-> ⊢ S n - S (n - 7) + (↑7 - ↑0) * ↑2305843009213693952 - ↑15636497906230362112 = S n - S (n - 7) + 7 * 268435456 * 268435456 -/ omega)
    iterate 7 refine .step ?_ fun _ => block_eq h k (by omega)
    --> ⊢ Nest S 2305843009213693952 n 7 (0 + 1 + 1 + 1 + 1 + 1 + 1 + 1) 0
    exact .last
  have : ∑ z ∈ range N, X z * Y z = S (min a c) := (sum_cut (le_max_left N (16 * min a c)) z).symm.trans <|
    sum_cut (le_max_right ..) fun i _ => by simp [h.eq, k.eq]; /-> i : ℕ;  x✝ : 16 * min a c ≤ i  ⊢ i < 16 * c → i < 16 * a → sd m 0 x i = 0 ∨ sd f 1 y i = 0 -/ omega
  rw [this, dot.e]
  --> ⊢ Rep (if min a c ≤ 14 then chunk m f x y (min a c) + if min a c ≤ 7 then 1801439850948198400 else chunk m f x y (min a c - 7) + 1297036692682702848 else chunks m f x y (min a c)) (S (min a c) + 2305843009213693952)
  generalize min a c = n at C
  --> n : ℕ;  C : ∀ n_1 ≤ n, Rep (chunk m f x y n_1) (S n_1 - S (n_1 - 7) + 7 * 268435456 * 268435456)
  --> ⊢ Rep (if n ≤ 14 then chunk m f x y n + if n ≤ 7 then 1801439850948198400 else chunk m f x y (n - 7) + 1297036692682702848 else chunks m f x y n) (S n + 2305843009213693952)
  have Z (n) (h : n = 0) : S n = 0 := h ▸ rfl
  split_ifs
  --> h✝¹ : n ≤ 14;  h✝ : n ≤ 7  ⊢ Rep (chunk m f x y n + 1801439850948198400) (S n + 2305843009213693952)
  · exact (C n le_rfl).plus.to (by rw [Z (n - 7)] <;> omega)
  --> h✝¹ : n ≤ 14;  h✝ : ¬n ≤ 7
  --> ⊢ Rep (chunk m f x y n + (chunk m f x y (n - 7) + 1297036692682702848)) (S n + 2305843009213693952)
  · exact ((C n le_rfl).add (C _ (by omega)).plus).to (by rw [Z (n - 7 - 7)] <;> omega)
  --> h✝ : ¬n ≤ 14  ⊢ Rep (chunks m f x y n) (S n + 2305843009213693952)
  · rw [chunks.e]
    --> ⊢ Rep (minus (∑ i ∈ range ((n + 6) / 7), chunk m f x y (n - 7 * i) + 2305843009213693952) ((n + 6) / 7 * 504403158265495552)) (S n + 2305843009213693952)
    exact (Rep.sum fun i _ => C _ (by omega)).plus.minus.to (by rw [sum_down S (by omega) rfl]; /-> ⊢ S n + ↑((n + 6) / 7) * (7 * 268435456 * 268435456) + ↑2305843009213693952 - ↑((n + 6) / 7 * 504403158265495552) = S n + 2305843009213693952 -/ omega)

def sco (w : ℕ) : ℤ := if w.neg = 0 then w.mag else -w.mag
lemma nz_eq (h : inside q x y z) : x.nz = x ∧ y.nz = y ∧ z.nz = z := by delta inside Nat.nx Nat.ny Nat.nz at *; /-> h : x < q / 268435456 % 16384 ∧ y < q / 16384 % 16384 ∧ z < q % 16384  ⊢ x % 16384 = x ∧ y % 16384 = y ∧ z % 16384 = z -/ omega

theorem weigh_eq (h : Terms (pool l) n) (I : inside q x y z) (H : ∀ a < n, place q 0 (a + 1) 0 0 < 𝕎 ∧ place q 0 a x y + slot z < 𝕎 ∧
    X a = sd m 0 (place q 0 a x y) z ∧ X a < MID) :
    Rep (weigh m q l x y z) (∑ i ∈ range (pool l).cnt, sco (pool ((pool l).adr + i)) * X (pool ((pool l).adr + i)).lab + BIAS) := by
  simp only [weigh.e, nz_eq I, h.eq]
  replace h := h.lt
  --> h : 12 ≤ (pool l).adr ∧ ∀ i < (pool l).cnt, (pool ((pool l).adr + i)).lab < n  ⊢ (long)
  generalize (pool l).adr = a, (pool l).cnt = c at *
  --> a c : ℕ;  h : 12 ≤ a ∧ ∀ i < c, (pool (a + i)).lab < n
  --> ⊢ Rep (minus ((if c ≤ 12 then dozen m (a + c) c (place q 0 0 x y + slot z) (q.nx * q.ny * stride q 0) (z % 2) else ∑ x_1 ∈ range ((c + 11) / 12), dozen m (a + c - 12 * x_1) (c - 12 * x_1) (place q 0 0 x y + slot z) (q.nx * q.ny * stride q 0) (z % 2)) + 2305843009213693952) (134217728 * ∑ i ∈ range c, (pool (a + i)).mag)) (∑ i ∈ range c, sco (pool (a + i)) * X (pool (a + i)).lab + 2305843009213693952)
  let S (c) := ∑ i ∈ range c, (sco (pool (a + i)) * X (pool (a + i)).lab + MID * (pool (a + i)).mag)
  have T (u i) (e : u = a + i ∧ i < c) : Rep (term m u (place q 0 0 x y + slot z) (q.nx * q.ny * stride q 0) (z % 2)) (S (i + 1) - S i + 0) := by
    obtain ⟨p, r, s, t⟩ := H _ (h.2 i e.2)
    --> p : place q 0 ((pool (a + i)).lab + 1) 0 0 < 4294967296
    --> r : place q 0 (pool (a + i)).lab x y + slot z < 4294967296
    --> s : X (pool (a + i)).lab = sd m 0 (place q 0 (pool (a + i)).lab x y) z
    --> t : X (pool (a + i)).lab < 134217728
    rw [sum_range_succ_sub_sum, term.e, e.1, sco]
    generalize (pool (a + i)).lab = b at *
    --> b : ℕ;  p : place q 0 (b + 1) 0 0 < 4294967296;  r : place q 0 b x y + slot z < 4294967296
    --> s : X b = sd m 0 (place q 0 b x y) z;  t : X b < 134217728  ⊢ (long)
    rw [Nat.mod_eq_of_lt (b := 𝕎) (r.trans_le' (by simp only [place.e]; gcongr; /-> ⊢ 0 ≤ b -/ simp)),
      Nat.mod_eq_of_lt (b := 𝕎) (p.trans_le' (by simp [place.e, add_mul, ← add_assoc])),
      show _ + b * _ = place q 0 b x y + slot z by simp only [place.e]; /-> ⊢ q.page * 1024 + ((0 * q.nx + x) * q.ny + y) * stride q 0 + slot z + b * (q.nx * q.ny * stride q 0) = q.page * 1024 + ((b * q.nx + x) * q.ny + y) * stride q 0 + slot z -/ ring]
    --> ⊢ Rep ((pool (a + i)).mag * if (pool (a + i)).neg = 0 then half (m (place q 0 b x y + slot z)) (z % 2) % 268435456 else 268435456 - half (m (place q 0 b x y + slot z)) (z % 2) % 268435456) ((if (pool (a + i)).neg = 0 then ↑(pool (a + i)).mag else -↑(pool (a + i)).mag) * X b + 134217728 * ↑(pool (a + i)).mag + 0)
    rw [sd, add_zero] at s
    --> s : X b = ↑(half (m (place q 0 b x y + slot z)) (z % 2)) - 134217728
    rw [Nat.mod_eq_of_lt (b := 𝔹) (by omega)]
    --> ⊢ Rep ((pool (a + i)).mag * if (pool (a + i)).neg = 0 then … else 268435456 - …) …
    refine ⟨fun _ => ?_⟩
    --> x✝ : ((pool (a + i)).mag * if (pool (a + i)).neg = 0 then half (m (place q 0 b x y + slot z)) (z % 2) else 268435456 - half (m (place q 0 b x y + slot z)) (z % 2)) ≤ 18446744073709551615
    --> ⊢ ↑((pool (a + i)).mag * if (pool (a + i)).neg = 0 then half (m (place q 0 b x y + slot z)) (z % 2) else 268435456 - half (m (place q 0 b x y + slot z)) (z % 2)) = (if (pool (a + i)).neg = 0 then ↑(pool (a + i)).mag else -↑(pool (a + i)).mag) * X b + 134217728 * ↑(pool (a + i)).mag + 0
    split
    --> h✝ : (pool (a + i)).neg = 0
    --> ⊢ ↑((pool (a + i)).mag * …) = ↑(pool (a + i)).mag * X b + 134217728 * ↑(pool (a + i)).mag + 0
    · push_cast [s]; /-> ⊢ ↑(pool (a + i)).mag * ↑(half (m (place q 0 b x y + slot z)) (z % 2)) = ↑(pool (a + i)).mag * (↑(half (m (place q 0 b x y + slot z)) (z % 2)) - 134217728) + 134217728 * ↑(pool (a + i)).mag + 0 -/ ring
    --> h✝ : ¬(pool (a + i)).neg = 0
    --> ⊢ ↑((pool (a + i)).mag * (268435456 - …)) = -↑(pool (a + i)).mag * X b + 134217728 * ↑(pool (a + i)).mag + 0
    · rw [Nat.cast_mul, Nat.cast_sub (by omega), s]; /-> ⊢ ↑(pool (a + i)).mag * (↑268435456 - ↑(half (m (place q 0 b x y + slot z)) (z % 2))) = -↑(pool (a + i)).mag * (↑(half (m (place q 0 b x y + slot z)) (z % 2)) - 134217728) + 134217728 * ↑(pool (a + i)).mag + 0 -/ ring
  have C (u n) (_ : n ≤ c ∧ u = a + n) : Rep (dozen m u n (place q 0 0 x y + slot z) (q.nx * q.ny * stride q 0) (z % 2)) (S n - S (n - 12) + 0) := by
    rw [dozen.e, clamp (by omega)]
    refine ((?_ : Nest S 0 n 12 0 _) n.zero_le).to (by simp)
    iterate 12 refine .step ?_ fun _ => T _ _ (by omega)
    --> ⊢ Nest S 0 n 12 (0 + 1 + 1 + 1 + 1 + 1 + 1 + 1 + 1 + 1 + 1 + 1 + 1) 0
    exact .last
  refine (Rep.plus (v := S c) ?_).minus.to (by simp [S, sum_add_distrib, mul_sum]; /-> ⊢ ∑ x ∈ range c, sco (pool (a + x)) * X (pool (a + x)).lab + ∑ x ∈ range c, 134217728 * ↑(pool (a + x)).mag + 2305843009213693952 - ∑ x ∈ range c, 134217728 * ↑(pool (a + x)).mag = ∑ x ∈ range c, sco (pool (a + x)) * X (pool (a + x)).lab + 2305843009213693952 -/ ring)
  --> ⊢ Rep (if c ≤ 12 then dozen m (a + c) c (place q 0 0 x y + slot z) (q.nx * q.ny * stride q 0) (z % 2) else ∑ x_1 ∈ range ((c + 11) / 12), dozen m (a + c - 12 * x_1) (c - 12 * x_1) (place q 0 0 x y + slot z) (q.nx * q.ny * stride q 0) (z % 2)) (S c)
  split
  --> h✝ : c ≤ 12
  --> ⊢ Rep (dozen m (a + c) c (place q 0 0 x y + slot z) (q.nx * q.ny * stride q 0) (z % 2)) (S c)
  · exact (C _ _ (by omega)).to (by rw [show c - 12 = 0 by omega]; /-> ⊢ S c - S 0 + 0 = S c -/ simp [S])
  --> h✝ : ¬c ≤ 12  ⊢ Rep (∑ x_1 ∈ range ((c + 11) / 12), …) (S c)
  · exact (Rep.sum fun i _ => C _ _ (by omega)).to (by rw [sum_down S (by omega) rfl]; /-> ⊢ S c + ↑((c + 11) / 12) * 0 = S c -/ omega)

/-- The products of the planes of the source with the digits of the coefficients. -/
def Reps (S : ℕ → ℕ → ℕ) (s : ℕ → ℕ → ℤ) := ∀ c < 3, ∀ e, Rep (S c e) (s c e + BIAS)
def total (s : ℕ → ℕ → ℤ) : ℝ := ∑ e ∈ range 4, ((s 0 e * 𝔹 + s 1 e) * 𝔹 + s 2 e) / 𝔹 ^ (e + 1)
def low (s : ℕ → ℕ → ℤ) (lo ρ : ℕ) : ℤ := s 0 1 + s 1 0 + (s 0 2 + s 1 1 + s 2 0 + (s 0 3 + s 1 2 + s 2 1 + (s 1 3 + s 2 2 + s 2 3 / 𝔹) / 𝔹) / 𝔹 +
  (if lo = 1 then 2 * ρ - 15 * MID + MID * 𝔹 else (2 * ρ - 15 * MID) * 𝔹 : ℤ)) / 𝔹

variable {S : ℕ → ℕ → ℕ} {s : ℕ → ℕ → ℤ}

lemma Reps.rounded (h : Reps S s) : Rep (rounded l ρ S) (low s l ρ + 4 * BIAS) := by
  have a := h 0 (by simp); have b := h 1 (by simp); have c := h 2 (by simp)
  --> a : ∀ (e : ℕ), Rep (S 0 e) (s 0 e + 2305843009213693952)
  --> b : ∀ (e : ℕ), Rep (S 1 e) (s 1 e + 2305843009213693952)
  --> c : ∀ (e : ℕ), Rep (S 2 e) (s 2 e + 2305843009213693952)
  rw [rounded.e, low]
  refine (((a 1).add (b 0)).add ((((a 2).add (b 1)).add (c 0)).add ((((a 3).add (b 2)).add (c 1)).add
    (((b 3).add (c 2)).add (c 3).plus.carry).plus.carry).plus.carry).plus.carry).plus.to ?_
  split <;> omega

lemma floor_total : ⌊total s / 1 + ρ / 2 ^ 27 - 7.5⌋ = s 0 0 * 𝔹 + low s 1 ρ - MID ∧ ⌊total s / 𝔹 + ρ / 2 ^ 27 - 7.5⌋ = s 0 0 + low s 0 ρ / 𝔹 := by
  have (q : ℕ) (_ : q ≠ 0) : total s / q + ρ / 2 ^ 27 - 7.5 =
      (∑ e ∈ range 4, ((s 0 e * 𝔹 + s 1 e) * 𝔹 + s 2 e) * 𝔹 ^ (3 - e) + (2 * ρ - 15 * MID) * (q * 𝔹 ^ 3) : ℤ) / (q * 𝔹 ^ 4 : ℕ) := by
    simp [total, sum_range_succ]; field
  have a := congrArg Int.floor (this 1 (by simp)); have b := congrArg Int.floor (this 𝔹 (by simp))
  --> a : ⌊total s / ↑1 + ↑ρ / 2 ^ 27 - 7.5⌋ = ⌊↑(∑ e ∈ range 4, ((s 0 e * 268435456 + s 1 e) * 268435456 + s 2 e) * 268435456 ^ (3 - e) + (2 * ↑ρ - 15 * 134217728) * (↑1 * 268435456 ^ 3)) / ↑(1 * 268435456 ^ 4)⌋
  --> b : ⌊total s / ↑268435456 + ↑ρ / 2 ^ 27 - 7.5⌋ = ⌊↑(∑ e ∈ range 4, ((s 0 e * 268435456 + s 1 e) * 268435456 + s 2 e) * 268435456 ^ (3 - e) + (2 * ↑ρ - 15 * 134217728) * (↑268435456 * 268435456 ^ 3)) / ↑(268435456 * 268435456 ^ 4)⌋
  rw [Int.floor_div_natCast, Int.floor_intCast] at a b
  --> a : ⌊total s / ↑1 + ↑ρ / 2 ^ 27 - 7.5⌋ = … / ↑(1 * 268435456 ^ 4)
  --> b : … = … / ↑(268435456 * 268435456 ^ 4)
  simp [sum_range_succ, low] at a b ⊢
  --> a : ⌊total s + ↑ρ / 2 ^ 27 - 7.5⌋ = (((s 0 0 * 268435456 + s 1 0) * 268435456 + s 2 0) * 19342813113834066795298816 + ((s 0 1 * 268435456 + s 1 1) * 268435456 + s 2 1) * 72057594037927936 + ((s 0 2 * 268435456 + s 1 2) * 268435456 + s 2 2) * 268435456 + ((s 0 3 * 268435456 + s 1 3) * 268435456 + s 2 3) + (2 * ↑ρ - 2013265920) * 19342813113834066795298816) / 5192296858534827628530496329220096
  --> b : ⌊total s / 268435456 + ↑ρ / 2 ^ 27 - 7.5⌋ = (((s 0 0 * 268435456 + s 1 0) * 268435456 + s 2 0) * 19342813113834066795298816 + ((s 0 1 * 268435456 + s 1 1) * 268435456 + s 2 1) * 72057594037927936 + ((s 0 2 * 268435456 + s 1 2) * 268435456 + s 2 2) * 268435456 + ((s 0 3 * 268435456 + s 1 3) * 268435456 + s 2 3) + (2 * ↑ρ - 2013265920) * 5192296858534827628530496329220096) / 1393796574908163946345982392040522594123776
  --> ⊢ (long)
  omega

lemma Reps.folded (h : Reps S s) (p0 : pr ≠ 0) (l : folded pr S ≤ TOP) : (pr : ℤ) ∣ folded pr S - MID - ∑ e ∈ range 4, s 1 e * 𝔹 ^ (3 - e) := by
  have b {x v e} (k : Rep x v) := ((k.modp (p := pr)).shift.add (h 1 (by simp) e)).plus (y := pr - BIAS % pr)
  --> b : ∀ {x : ℕ} {v : ℤ} {e : ℕ}, Rep x v → Rep (modp x pr * 268435456 + S 1 e + (pr - 2305843009213693952 % pr)) (v % ↑pr * 268435456 + (s 1 e + 2305843009213693952) + ↑(pr - 2305843009213693952 % pr))
  rw [folded.e] at l ⊢
  --> l : modp (modp (modp (modp (modp 0 pr * 268435456 + S 1 0 + (pr - 2305843009213693952 % pr)) pr * 268435456 + S 1 1 + (pr - 2305843009213693952 % pr)) pr * 268435456 + S 1 2 + (pr - 2305843009213693952 % pr)) pr * 268435456 + S 1 3 + (pr - 2305843009213693952 % pr) + 134217728) pr ≤ 18446744073709551615
  --> ⊢ ↑pr ∣ ↑(modp (modp (modp (modp (modp 0 pr * 268435456 + S 1 0 + (pr - 2305843009213693952 % pr)) pr * 268435456 + S 1 1 + (pr - 2305843009213693952 % pr)) pr * 268435456 + S 1 2 + (pr - 2305843009213693952 % pr)) pr * 268435456 + S 1 3 + (pr - 2305843009213693952 % pr) + 134217728) pr) - 134217728 - …
  rw [(b (b (b (b .rfl)))).plus.modp.1 l, ← ZMod.intCast_zmod_eq_zero_iff_dvd, Nat.cast_sub (Nat.mod_lt _ (by omega)).le]
  --> ⊢ ↑(((((↑0 % ↑pr * 268435456 + (s 1 0 + 2305843009213693952) + (↑pr - ↑(2305843009213693952 % pr))) % ↑pr * 268435456 + (s 1 1 + 2305843009213693952) + (↑pr - ↑(2305843009213693952 % pr))) % ↑pr * 268435456 + (s 1 2 + 2305843009213693952) + (↑pr - ↑(2305843009213693952 % pr))) % ↑pr * 268435456 + (s 1 3 + 2305843009213693952) + (↑pr - ↑(2305843009213693952 % pr)) + ↑134217728) % ↑pr - 134217728 - …) = 0
  simp [sum_range_succ]; /-> ⊢ ((↑(s 1 0) * 268435456 + (↑(s 1 1) + 2305843009213693952) + -2305843009213693952) * 268435456 + (↑(s 1 2) + 2305843009213693952) + -2305843009213693952) * 268435456 + (↑(s 1 3) + 2305843009213693952) + -2305843009213693952 - (↑(s 1 0) * 19342813113834066795298816 + ↑(s 1 1) * 72057594037927936 + ↑(s 1 2) * 268435456 + ↑(s 1 3)) = 0 -/ ring

end
end Numerics.Machine

end

section -- P.Noise


/-! Noisy rounding can't make a sum of squares look smaller. -/

namespace Prob
open Finset Real
open scoped NNReal
noncomputable section
set_option maxHeartbeats 200000

section
variable {a b g s x y z : ℝ} {t u : ℕ}

def bell (g a s y : ℝ) := (1 + a * s) ^ (-g) * exp (-(s / (1 + a * s)) * y ^ 2)

lemma bell_add (a0 : 0 ≤ a) (b0 : 0 ≤ b) (s0 : 0 ≤ s) : bell g (a + b) s y = (1 + b * s) ^ (-g) * bell g a (s / (1 + b * s)) y := by
  rw [bell, bell, ← mul_assoc, ← mul_rpow (by positivity) (by positivity)]
  --> ⊢ (1 + (a + b) * s) ^ (-g) * rexp (-(s / (1 + (a + b) * s)) * y ^ 2) = ((1 + b * s) * (1 + a * (s / (1 + b * s)))) ^ (-g) * rexp (-(s / (1 + b * s) / (1 + a * (s / (1 + b * s)))) * y ^ 2)
  congr 2 <;> field

lemma one_bit (g0 : 0 ≤ g) (a0 : 0 ≤ a) (s0 : 0 ≤ s) (e : x ^ 2 = g * a) (l : s * x ^ 2 ≤ 1 / 2 - g) :
    (exp (-s * (y - x) ^ 2) + exp (-s * (y + x) ^ 2)) / 2 ≤ bell g a s y := calc
  _ = exp (-s * (y ^ 2 + x ^ 2)) * cosh (2 * s * y * x) := by simp only [cosh_eq, mul_div, mul_add, ← exp_add]; /-> ⊢ … = (rexp (-s * y ^ 2 + -s * x ^ 2 + 2 * s * y * x) + rexp (-s * y ^ 2 + -s * x ^ 2 + -(2 * s * y * x))) / 2 -/ ring_nf
  _ ≤ _ := by
    have : s / (1 + a * s) ≤ s - 2 * s ^ 2 * x ^ 2 := by
      rw [div_le_iff₀ (by positivity)]; /-> ⊢ s ≤ (s - 2 * s ^ 2 * x ^ 2) * (1 + a * s) -/ linear_combination 2 * a * s ^ 2 * l + 2 * s ^ 2 * e
    grw [cosh_le_exp_half_sq, bell, rpow_def_of_pos (by positivity), ← exp_add, ← exp_add, exp_le_exp]
    --> ⊢ -s * (y ^ 2 + x ^ 2) + (2 * s * y * x) ^ 2 / 2 ≤ log (1 + a * s) * -g + -(s / (1 + a * s)) * y ^ 2
    linear_combination y ^ 2 * this - s * e + g * log_le_sub_one_of_pos (x := 1 + a * s) (by positivity)

lemma few_bits {n} (h : n ≤ 4) (s0 : 0 ≤ s) (l : s ≤ 0.0095) :
    avg n (fun v => exp (-s * (y + v - (2 ^ n - 1) / 2) ^ 2)) ≤ bell (17 / 49) (((2 ^ n) ^ 2 - 1) * (49 / 204)) s y := by
  induction n generalizing s with
  --> h : 0 ≤ 4
  --> ⊢ (avg 0 fun v => rexp (-s * (y + ↑v - (2 ^ 0 - 1) / 2) ^ 2)) ≤ bell (17 / 49) (((2 ^ 0) ^ 2 - 1) * (49 / 204)) s y
  | zero => simp [avg, bell]
  | succ n ih =>
    --> ih : ∀ {s : ℝ}, n ≤ 4 → 0 ≤ s → s ≤ 95e-4 → (avg n fun v => rexp (-s * (y + ↑v - (2 ^ n - 1) / 2) ^ 2)) ≤ bell (17 / 49) (((2 ^ n) ^ 2 - 1) * (49 / 204)) s y
    --> h : n + 1 ≤ 4
    --> ⊢ (avg (n + 1) fun v => rexp (-s * (y + ↑v - (2 ^ (n + 1) - 1) / 2) ^ 2)) ≤ bell (17 / 49) (((2 ^ (n + 1)) ^ 2 - 1) * (49 / 204)) s y
    obtain ⟨a, a0, e⟩ : ∃ a : ℝ, 0 ≤ a ∧ a = (2 ^ n) ^ 2 * (49 / 68) := ⟨_, by positivity, rfl⟩
    obtain ⟨p, q⟩ : 49 / 68 ≤ a ∧ a ≤ 46.2 := by
      have : n < 4 := h
      interval_cases n <;> norm_num [e]
    rw [avg_congr fun _ _ => rfl, show ((2 ^ (n + 1)) ^ 2 - 1) * (49 / 204) = ((2 ^ n) ^ 2 - 1) * (49 / 204) + a by rw [e]; /-> ⊢ ((2 ^ (n + 1)) ^ 2 - 1) * (49 / 204) = ((2 ^ n) ^ 2 - 1) * (49 / 204) + (2 ^ n) ^ 2 * (49 / 68) -/ ring,
      bell_add (by linarith) a0 s0, add_comm n, avg_add]
    --> ⊢ (avg n fun x => avg 1 fun v => rexp (-s * (y + ↑(v * 2 ^ n + x) - (2 ^ (1 + n) - 1) / 2) ^ 2)) ≤ (1 + a * s) ^ (-(17 / 49)) * bell (17 / 49) (((2 ^ n) ^ 2 - 1) * (49 / 204)) (s / (1 + a * s)) y
    grw [← ih (by omega) (by positivity) ((div_le_self s0 (by nlinarith)).trans l), mul_avg]
    --> ⊢ … ≤ avg n fun x => (1 + a * s) ^ (-(17 / 49)) * rexp (-(s / (1 + a * s)) * (y + ↑x - (2 ^ n - 1) / 2) ^ 2)
    gcongr with v
    --> v : ℕ;  a✝ : v < 2 ^ n
    --> ⊢ (avg 1 fun v_1 => rexp (-s * (y + ↑(v_1 * 2 ^ n + v) - (2 ^ (1 + n) - 1) / 2) ^ 2)) ≤ (1 + a * s) ^ (-(17 / 49)) * rexp (-(s / (1 + a * s)) * (y + ↑v - (2 ^ n - 1) / 2) ^ 2)
    refine le_of_eq_of_le ?_ (one_bit (x := 2 ^ n / 2) (by norm_num) a0 s0 (by linarith) (by grw [l]; /-> ⊢ 95e-4 * (2 ^ n / 2) ^ 2 ≤ 1 / 2 - 17 / 49 -/ linarith))
    --> ⊢ … = (rexp (-s * (y + ↑v - (2 ^ n - 1) / 2 - 2 ^ n / 2) ^ 2) + rexp (-s * (y + ↑v - (2 ^ n - 1) / 2 + 2 ^ n / 2) ^ 2)) / 2
    simp [avg, sum_range_succ]; /-> ⊢ rexp (-(s * (y + ↑v - (2 ^ (1 + n) - 1) / 2) ^ 2)) + rexp (-(s * (y + (2 ^ n + ↑v) - (2 ^ (1 + n) - 1) / 2) ^ 2)) = rexp (-(s * …)) + rexp (-(s * …)) -/ ring_nf

/-- A bound on `bump` at a point of the grid. -/
def cover (t j v : ℕ) := 10000 * 401408000 ^ 256 / (399968000 + 384000 * v + 4 * t * (64 * v * v + j * j) - (25600 * v * v + t * (64 * v * j + 1))) ^ 256 + 1
def Gridded (t u : ℕ) := t < 30000 ∧ ∀ j ∈ List.range 122, ((List.range 16).map (cover t j)).sum ^ 3 * (51 * u - 200) ≤ 160000 ^ 3 * 4900
def bump (z y v : ℝ) := exp (((v - 7.5) ^ 2 - z * (v - y) ^ 2) / 61.25)

lemma le_cover {j v : ℕ} (h : t < 30000) (k : v < 16) : exp (t / 1568000) * bump (t / 100) (j / 8) v ≤ cover t j v / 10000 := by
  rify at h k
  --> h : ↑t < 30000;  k : ↑v < 16
  obtain ⟨x, e⟩ : ∃ x : ℝ, x = t / 1568000 + ((v - 7.5) ^ 2 - t / 100 * (v - j / 8) ^ 2) / 61.25 := ⟨_, rfl⟩
  have l : x < 256 := by grw [e, sub_le_self (_ ^ 2) (by positivity)]; /-> ⊢ ↑t / 1568000 + (↑v - 7.5) ^ 2 / 61.25 < 256 -/ linear_combination h / 1568000 + (v + 1) * k / 61.25
  have c : (399968000 + 384000 * v + 4 * t * (64 * v * v + j * j) - (25600 * v * v + t * (64 * v * j + 1)) : ℕ) = 401408000 * (1 - x / 256) := by
    rw [Nat.cast_sub (by rify; linear_combination 1568000 * (l - e)), e]; push_cast; /-> ⊢ 399968000 + 384000 * ↑v + 4 * ↑t * (64 * ↑v * ↑v + ↑j * ↑j) - (25600 * ↑v * ↑v + ↑t * (64 * ↑v * ↑j + 1)) = 401408000 * (1 - (↑t / 1568000 + ((↑v - 7.5) ^ 2 - ↑t / 100 * (↑v - ↑j / 8) ^ 2) / 61.25) / 256) -/ ring
  have p : 0 < 1 - x / (256 : ℕ) := by push_cast; /-> ⊢ 0 < 1 - x / 256 -/ linarith
  grw [cover, ← Nat.floor_div_eq_div (K := ℝ), Nat.cast_succ, ← Nat.lt_floor_add_one, Nat.cast_pow, c, bump, ← exp_add, ← e, ← inv_inv (exp x),
    ← exp_neg, ← one_sub_div_pow_le_exp_neg (n := 256) l.le, Nat.cast_mul, Nat.cast_pow, mul_pow]
  --> ⊢ ((1 - x / ↑256) ^ 256)⁻¹ ≤ ↑10000 * ↑401408000 ^ 256 / (401408000 ^ 256 * (1 - x / 256) ^ 256) / 10000
  simp only [Nat.cast_ofNat]
  --> ⊢ ((1 - x / 256) ^ 256)⁻¹ ≤ 10000 * 401408000 ^ 256 / (401408000 ^ 256 * (1 - x / 256) ^ 256) / 10000
  generalize 1 - x / 256 = y, 256 = n
  --> y : ℝ;  n : ℕ  ⊢ (y ^ n)⁻¹ ≤ 10000 * 401408000 ^ n / (401408000 ^ n * y ^ n) / 10000
  exact le_of_eq (by field)

lemma Gridded.le (h : Gridded t u) (y) : (∑ v ∈ range 16, bump (t / 100) y v) ^ 3 * (51 * u - 200 : ℕ) ≤ 16 ^ 3 * 4900 := by
  have b0 (z y v) : 0 < bump z y v := exp_pos _
  suffices ∃ j < 122, ∑ v ∈ range 16, bump (t / 100) y v ≤ ∑ v ∈ range 16, (cover t j v / 10000 : ℝ) by
    --> this : ∃ j < 122, ∑ v ∈ range 16, bump (↑t / 100) y ↑v ≤ ∑ v ∈ range 16, ↑(cover t j v) / 10000
    obtain ⟨j, a, b⟩ := this
    --> j : ℕ;  a : j < 122
    --> b : ∑ v ∈ range 16, bump (↑t / 100) y ↑v ≤ ∑ v ∈ range 16, ↑(cover t j v) / 10000
    have : (∑ v ∈ range 16, cover t j v) ^ 3 * _ ≤ _ := h.2 j (List.mem_range.2 a)
    --> this : (∑ v ∈ range 16, cover t j v) ^ 3 * (51 * u - 200) ≤ 160000 ^ 3 * 4900
    grw [pow_le_pow_left₀ (by unfold bump; positivity) b, ← sum_div]
    --> ⊢ ((∑ i ∈ range 16, ↑(cover t j i)) / 10000) ^ 3 * ↑(51 * u - 200) ≤ 16 ^ 3 * 4900
    rify at this; /-> this : (∑ x ∈ range 16, ↑(cover t j x)) ^ 3 * ↑(51 * u - 200) ≤ 160000 ^ 3 * 4900 -/ linarith
  wlog k : 0 ≤ y ∧ y ≤ 15 generalizing y
  --> this : ∀ (y : ℝ), 0 ≤ y ∧ y ≤ 15 → ∃ j < 122, ∑ v ∈ range 16, bump (↑t / 100) y ↑v ≤ ∑ v ∈ range 16, ↑(cover t j v) / 10000
  --> k : ¬(0 ≤ y ∧ y ≤ 15)
  · refine (this (max 0 (min 15 y)) (by simp)).imp fun _ => .imp_right (sum_le_sum fun v l => ?_).trans
    --> v : ℕ;  l : v ∈ range 16  ⊢ bump (↑t / 100) y ↑v ≤ bump (↑t / 100) (max 0 (min 15 y)) ↑v
    have : (v : ℝ) ≤ 15 := mod_cast mem_range_succ_iff.1 l
    have := v.cast_nonneg (α := ℝ)
    --> this : 0 ≤ ↑v
    unfold bump; gcongr exp ((_ - _ * ?_) / _); /-> ⊢ (↑v - max 0 (min 15 y)) ^ 2 ≤ (↑v - y) ^ 2 -/ exact sq_le_sq.2 (by grind)
  --> k : 0 ≤ y ∧ y ≤ 15
  obtain ⟨j, x, x0, x1, rfl⟩ : ∃ (j : ℕ) (x : ℝ), 0 ≤ x ∧ 0 ≤ 1 - x ∧ y = (j + x) / 8 :=
    ⟨⌊8 * y⌋₊, 8 * y - ⌊8 * y⌋₊, by simp [Nat.floor_le, k], by linarith [Nat.lt_floor_add_one (8 * y)], by ring⟩
  --> ⊢ ∃ j_1 < 122, ∑ v ∈ range 16, bump (↑t / 100) ((↑j + x) / 8) ↑v ≤ ∑ v ∈ range 16, ↑(cover t j_1 v) / 10000
  have l : j ≤ 120 := by rify; /-> ⊢ ↑j ≤ 120 -/ linarith
  have (v) (m : v ∈ range 16) : bump (t / 100) ((j + x) / 8) v ≤ (1 - x) * (cover t j v / 10000) + x * (cover t (j + 1) v / 10000) := by
    grw [← le_cover h.1 (mem_range.1 m), ← le_cover h.1 (mem_range.1 m)]
    --> ⊢ bump (↑t / 100) ((↑j + x) / 8) ↑v ≤ (1 - x) * (rexp (↑t / 1568000) * bump (↑t / 100) (↑j / 8) ↑v) + x * (rexp (↑t / 1568000) * bump (↑t / 100) (↑(j + 1) / 8) ↑v)
    simp only [bump, ← exp_add]
    --> ⊢ rexp (((↑v - 7.5) ^ 2 - ↑t / 100 * (↑v - (↑j + x) / 8) ^ 2) / 61.25) ≤ (1 - x) * rexp (↑t / 1568000 + ((↑v - 7.5) ^ 2 - ↑t / 100 * (↑v - ↑j / 8) ^ 2) / 61.25) + x * rexp (↑t / 1568000 + ((↑v - 7.5) ^ 2 - ↑t / 100 * (↑v - ↑(j + 1) / 8) ^ 2) / 61.25)
    exact (convexOn_exp.2 trivial trivial x1 x0 (by simp)).trans' (by simp; /-> ⊢ … / 61.25 ≤ (1 - x) * … + x * (↑t / 1568000 + ((↑v - 7.5) ^ 2 - ↑t / 100 * (↑v - (↑j + 1) / 8) ^ 2) / 61.25) -/ linear_combination t / 392000 * sq_nonneg (x - 1 / 2))
  replace := sum_le_sum this
  --> this : ∑ i ∈ range 16, bump (↑t / 100) ((↑j + x) / 8) ↑i ≤ ∑ i ∈ range 16, ((1 - x) * (↑(cover t j i) / 10000) + x * (↑(cover t (j + 1) i) / 10000))
  rw [sum_add_distrib, ← mul_sum, ← mul_sum] at this
  --> this : … ≤ (1 - x) * ∑ i ∈ range 16, ↑(cover t j i) / 10000 + x * ∑ i ∈ range 16, ↑(cover t (j + 1) i) / 10000
  obtain m | m := le_max_iff.1 (this.trans (Convex.combo_le_max _ _ x1 x0 (by simp))) <;> exact ⟨_, by omega, m⟩

def Smooth (s : ℝ) := ∀ y, avg 4 (fun v => exp (-s * (y + v - 7.5) ^ 2)) ≤ (1 + 63.75 * s) ^ (-(1 / 3) : ℝ) * exp (-(s / (1 + 61.25 * s)) * y ^ 2)

lemma Gridded.smooth (h : Gridded t u) (s0 : 0 ≤ s) (a : t / 100 ≤ 1 + 61.25 * s) (b : 1 + 61.25 * s ≤ u / 100) : Smooth s := fun y => calc
  _ = (∑ v ∈ range 16, bump (1 + 61.25 * s) (7.5 - y * 61.25 * s / (1 + 61.25 * s)) v) / 16 * exp (-(s / (1 + 61.25 * s)) * y ^ 2) := by
    simp only [avg, div_mul_eq_mul_div, sum_mul, bump, ← exp_add]
    --> ⊢ (∑ v ∈ range (2 ^ 4), rexp (-s * (y + ↑v - 7.5) ^ 2)) / 2 ^ 4 = (∑ x ∈ range 16, rexp (((↑x - 7.5) ^ 2 - (1 + 61.25 * s) * (↑x - …) ^ 2) / 61.25 + -(s / (1 + 61.25 * s)) * y ^ 2)) / 16
    congr! 3 <;> field
  _ ≤ _ := by
    have := h.le (7.5 - y * 61.25 * s / (1 + 61.25 * s))
    --> this : (∑ v ∈ range 16, bump (↑t / 100) (7.5 - y * 61.25 * s / (1 + 61.25 * s)) ↑v) ^ 3 * ↑(51 * u - 200) ≤ 16 ^ 3 * 4900
    rw [Nat.cast_sub (by rify; linarith)] at this
    --> this : … * (↑(51 * u) - ↑200) ≤ 16 ^ 3 * 4900
    unfold bump at *
    --> this : (∑ v ∈ range 16, rexp (((↑v - 7.5) ^ 2 - ↑t / 100 * (↑v - …) ^ 2) / 61.25)) ^ 3 * (↑(51 * u) - ↑200) ≤ 16 ^ 3 * 4900
    --> ⊢ (∑ v ∈ range 16, rexp (((↑v - 7.5) ^ 2 - (1 + 61.25 * s) * (↑v - …) ^ 2) / 61.25)) / 16 * … ≤ …
    gcongr
    --> ⊢ … ≤ (1 + 63.75 * s) ^ (-(1 / 3))
    nth_grw 1 [← a]
    --> ⊢ (∑ v ∈ range 16, rexp (((↑v - 7.5) ^ 2 - ↑t / 100 * …) / 61.25)) / 16 ≤ (1 + 63.75 * s) ^ (-(1 / 3))
    grw [rpow_neg_eq_inv_rpow, one_div, le_rpow_inv_iff_of_pos (by positivity) (by positivity) three_pos, ← one_div,
      le_div_iff₀ (by positivity), rpow_ofNat, show 1 + 63.75 * s ≤ (51 * u - 200) / 4900 by linarith]
    --> ⊢ (… / 16) ^ 3 * ((51 * ↑u - 200) / 4900) ≤ 1
    push_cast at this; /-> this : … * (51 * ↑u - 200) ≤ 16 ^ 3 * 4900 -/ linarith

lemma smooth (s0 : 0 ≤ s) (l : 63.75 * s ≤ 215) : Smooth s := by
  obtain k | k := le_total s 0.0095
  --> k : s ≤ 95e-4
  · intro y
    --> y : ℝ
    --> ⊢ (avg 4 fun v => rexp (-s * (y + ↑v - 7.5) ^ 2)) ≤ (1 + 63.75 * s) ^ (-(1 / 3)) * rexp (-(s / (1 + 61.25 * s)) * y ^ 2)
    have := one_add_mul_self_le_rpow_one_add (s := 61.25 * s) (p := 51 / 49) (by linarith) (by norm_num)
    --> this : 1 + 51 / 49 * (61.25 * s) ≤ (1 + 61.25 * s) ^ (51 / 49)
    grw [← rpow_le_rpow_of_nonpos (by positivity) (this.trans' (c := 1 + 63.75 * s) (by linarith)) (by simp), ← rpow_mul (by positivity)]
    --> ⊢ … ≤ (1 + 61.25 * s) ^ (51 / 49 * -(1 / 3)) * …
    convert! few_bits (y := y) le_rfl s0 k using 1 <;> norm_num [bell]
  --> k : 95e-4 ≤ s
  have (L : List ℕ) (t : ℕ) (h : (t :: L).IsChain Gridded) (a : t / 100 ≤ 1 + 61.25 * s) (b : ∃ u ∈ L, 20757 ≤ u) : Smooth s := by
    induction L generalizing t with
    --> h : List.IsChain Gridded [t];  b : ∃ u ∈ [], 20757 ≤ u
    | nil => simp at b
    | cons u L ih =>
      --> u : ℕ
      --> ih : ∀ (t : ℕ), List.IsChain Gridded (t :: L) → ↑t / 100 ≤ 1 + 61.25 * s → (∃ u ∈ L, 20757 ≤ u) → Smooth s
      --> h : List.IsChain Gridded (t :: u :: L);  b : ∃ u_1 ∈ u :: L, 20757 ≤ u_1
      obtain c | c := le_or_gt (1 + 61.25 * s) (u / 100)
      --> c : 1 + 61.25 * s ≤ ↑u / 100
      exacts [h.rel.smooth s0 a c, ih u h.tail c.le (by simpa [show ¬20757 ≤ u by rify; linarith] using b)]
  refine this [171, 191, 224, 276, 351, 452, 578, 731, 912, 1125, 1375, 1671, 2022, 2445, 2962, 3607, 4423, 5479, 6882, 8807, 11547, 15356, 19254, 21637]
    158 ?_ (by push_cast; linarith) (by simp)
  --> ⊢ List.IsChain Gridded [158, 171, 191, 224, 276, 351, 452, 578, 731, 912, 1125, 1375, 1671, 2022, 2445, 2962, 3607, 4423, 5479, 6882, 8807, 11547, 15356, 19254, 21637]
  unfold Gridded; /-> ⊢ List.IsChain (fun t u => t < 30000 ∧ ∀ j ∈ List.range 122, (List.map (cover t j) (List.range 16)).sum ^ 3 * (51 * u - 200) ≤ 160000 ^ 3 * 4900) … -/ decide +kernel

/-- The error in rounding `x` with the random bits `v`. -/
def nz (x : ℝ) (v : ℕ) := ⌊x + v / 2 ^ 27 - 7.5⌋ - x

lemma hermite {n : ℕ} (h : 0 < n) (k : ℤ) : ∑ v ∈ range n, (k + v) / n = k := …  -- left out, as it's proved elsewhere

lemma dither (n) (s0 : 0 ≤ s) (l : s ≤ 1 / 18) :
    avg n (fun v => exp (-s * (y + ⌊x + v / 2 ^ n⌋) ^ 2)) ≤ exp (4 * (1 / 2 ^ n) ^ 2 - s / (1 + 2.5 * s) * (y + x) ^ 2) := by
  obtain ⟨k, hk⟩ : ∃ k, ⌊x * 2 ^ n⌋ = k := ⟨_, rfl⟩
  have f (x : ℝ) (v : ℕ) : ⌊x + v / 2 ^ n⌋ = (⌊x * 2 ^ n⌋ + v) / (2 ^ n : ℕ) := by
    rw [← Int.floor_add_natCast, ← Int.floor_div_natCast]; /-> ⊢ ⌊x + ↑v / 2 ^ n⌋ = ⌊(x * 2 ^ n + ↑v) / ↑(2 ^ n)⌋ -/ simp [add_div]
  have m : avg n (fun v => (⌊x + v / 2 ^ n⌋ : ℝ)) = k / 2 ^ n := by simp only [avg, f, hk, ← Int.cast_sum, hermite n.two_pow_pos]
  have e (v : ℕ) : ⌊x + v / 2 ^ n⌋ = ⌊(k / 2 ^ n + v / 2 ^ n : ℝ)⌋ := by simp [f, hk]
  have b : (x - k / 2 ^ n) ^ 2 ≤ (1 / 2 ^ n) ^ 2 := by rw [Int.floor_eq_iff] at hk; field_simp; /-> hk : ↑k ≤ x * 2 ^ n ∧ x * 2 ^ n < ↑k + 1  ⊢ (x * 2 ^ n - ↑k) ^ 2 ≤ 1 -/ nlinarith
  generalize (k / 2 ^ n : ℝ) = z at *
  --> z : ℝ;  m : (avg n fun v => ↑⌊x + ↑v / 2 ^ n⌋) = z
  --> e : ∀ (v : ℕ), ⌊x + ↑v / 2 ^ n⌋ = ⌊z + ↑v / 2 ^ n⌋;  b : (x - z) ^ 2 ≤ (1 / 2 ^ n) ^ 2
  calc _ ≤ avg n fun v => exp (-s * (y + z) ^ 2) * (cosh (2 * s * (y + z)) + (z - ⌊x + v / 2 ^ n⌋) * sinh (2 * s * (y + z))) := by
        gcongr 1 with v h
        --> v : ℕ;  h : v < 2 ^ n
        --> ⊢ rexp (-s * (y + ↑⌊x + ↑v / 2 ^ n⌋) ^ 2) ≤ rexp (-s * (y + z) ^ 2) * (cosh (2 * s * (y + z)) + (z - ↑⌊x + ↑v / 2 ^ n⌋) * sinh (2 * s * (y + z)))
        have : 0 ≤ (v / 2 ^ n : ℝ) ∧ (v / 2 ^ n : ℝ) < 1 := ⟨by positivity, (div_lt_one (by simp)).2 (mod_cast h)⟩
        have := Int.floor_eq_iff.1 (e v).symm
        --> this : ↑⌊x + ↑v / 2 ^ n⌋ ≤ z + ↑v / 2 ^ n ∧ z + ↑v / 2 ^ n < ↑⌊x + ↑v / 2 ^ n⌋ + 1
        grw [← exp_mul_le_cosh_add_mul_sinh (abs_le.2 ⟨by linarith, by linarith⟩), ← exp_add, exp_le_exp]
        --> ⊢ -s * (y + ↑⌊x + ↑v / 2 ^ n⌋) ^ 2 ≤ -s * (y + z) ^ 2 + (z - ↑⌊x + ↑v / 2 ^ n⌋) * (2 * s * (y + z))
        linear_combination s * sq_nonneg (z - ⌊x + v / 2 ^ n⌋)
    _ = exp (-s * (y + z) ^ 2) * cosh (2 * s * (y + z)) := by
        rw [avg, div_eq_iff (by simp)] at m
        --> m : ∑ v ∈ range (2 ^ n), ↑⌊x + ↑v / 2 ^ n⌋ = z * 2 ^ n
        simp [avg, ← mul_sum, sum_add_distrib, ← sum_mul, m]; /-> ⊢ rexp (-(s * (y + z) ^ 2)) * (2 ^ n * cosh (2 * s * (y + z)) + (2 ^ n * z - z * 2 ^ n) * sinh (2 * s * (y + z))) / 2 ^ n = rexp (-(s * (y + z) ^ 2)) * cosh (2 * s * (y + z)) -/ field
    _ ≤ _ := by
        have p : s / (1 + 2.25 * s) ≤ s - 2 * s ^ 2 := by rw [div_le_iff₀ (by positivity)]; /-> ⊢ s ≤ (s - 2 * s ^ 2) * (1 + 2.25 * s) -/ linear_combination 4.5 * s ^ 2 * l
        have q : s / (1 + 2.5 * s) * (y + x) ^ 2 ≤ s / (1 + 2.25 * s) * (y + z) ^ 2 + 4 * (x - z) ^ 2 := by
          field_simp; /-> ⊢ s * (y + x) ^ 2 * (1 + s * 2.25) ≤ (1 + s * 2.5) * (s * (y + z) ^ 2 + (1 + s * 2.25) * 4 * (x - z) ^ 2) -/ linarith [sq_nonneg (s * (y + z) - (4 + 9 * s) * (x - z))]
        grw [cosh_le_exp_half_sq, ← exp_add, exp_le_exp]
        --> ⊢ -s * (y + z) ^ 2 + (2 * s * (y + z)) ^ 2 / 2 ≤ 4 * (1 / 2 ^ n) ^ 2 - s / (1 + 2.5 * s) * (y + x) ^ 2
        linear_combination (y + z) ^ 2 * p + q + 4 * b

theorem avg_nz (s0 : 0 ≤ s) (l : 63.75 * g ^ 2 * s ≤ 215) :
    avg 31 (fun v => exp (-s * (y + g * nz x v) ^ 2)) ≤ exp (1 / 2 ^ 52) * bell (1 / 3) (63.75 * g ^ 2) s y := by
  obtain rfl | g0 := eq_or_ne g 0
  --> l : 63.75 * 0 ^ 2 * s ≤ 215
  --> ⊢ (avg 31 fun v => rexp (-s * (y + 0 * nz x v) ^ 2)) ≤ rexp (1 / 2 ^ 52) * bell (1 / 3) (63.75 * 0 ^ 2) s y
  · simp [bell, exp_pos]
  --> g0 : g ≠ 0
  wlog e : g = 1 generalizing g s y
  --> this : ∀ {g s y : ℝ}, 0 ≤ s → 63.75 * g ^ 2 * s ≤ 215 → g ≠ 0 → g = 1 → (avg 31 fun v => rexp (-s * (y + g * nz x v) ^ 2)) ≤ rexp (1 / 2 ^ 52) * bell (1 / 3) (63.75 * g ^ 2) s y
  --> e : ¬g = 1
  · convert @this 1 (g ^ 2 * s) (y / g) (by positivity) (by linarith) one_ne_zero rfl using 2
    --> ⊢ (fun v => rexp (-s * (y + g * nz x v) ^ 2)) = fun v => rexp (-(g ^ 2 * s) * (y / g + 1 * nz x v) ^ 2)
    · ext; congr 1; /-> x✝ : ℕ  ⊢ -s * (y + g * nz x x✝) ^ 2 = -(g ^ 2 * s) * (y / g + 1 * nz x x✝) ^ 2 -/ field
    --> ⊢ bell (1 / 3) (63.75 * g ^ 2) s y = bell (1 / 3) (63.75 * 1 ^ 2) (g ^ 2 * s) (y / g)
    · unfold bell; /-> ⊢ (1 + 63.75 * g ^ 2 * s) ^ (-(1 / 3)) * rexp (-(s / (1 + 63.75 * g ^ 2 * s)) * y ^ 2) = (1 + 63.75 * 1 ^ 2 * (g ^ 2 * s)) ^ (-(1 / 3)) * rexp (-(g ^ 2 * s / (1 + 63.75 * 1 ^ 2 * (g ^ 2 * s))) * (y / g) ^ 2) -/ congr 2 <;> field
  --> e : g = 1
  subst e
  --> l : 63.75 * 1 ^ 2 * s ≤ 215;  g0 : 1 ≠ 0
  --> ⊢ (avg 31 fun v => rexp (-s * (y + 1 * nz x v) ^ 2)) ≤ rexp (1 / 2 ^ 52) * bell (1 / 3) (63.75 * 1 ^ 2) s y
  calc _ = avg 27 fun w => avg 4 fun v => exp (-s * (y - (x - 7.5) + ⌊x - 7.5 + w / 2 ^ 27⌋ + v - 7.5) ^ 2) := by
        refine (avg_add (n := 4) (k := 27) _).trans <| avg_congr fun w _ => avg_congr fun v _ => ?_
        --> w : ℕ;  x✝¹ : w < 2 ^ 27;  v : ℕ;  x✝ : v < 2 ^ 4
        --> ⊢ rexp (-s * (y + 1 * nz x (v * 2 ^ 27 + w)) ^ 2) = …
        rw [nz, show x + (v * 2 ^ 27 + w : ℕ) / 2 ^ 27 - 7.5 = x - 7.5 + w / 2 ^ 27 + v by push_cast; ring, Int.floor_add_natCast]
        --> ⊢ rexp (-s * (y + 1 * (↑(⌊x - 7.5 + ↑w / 2 ^ 27⌋ + ↑v) - x)) ^ 2) = …
        push_cast; /-> ⊢ rexp (-s * (y + 1 * (↑⌊x - 7.5 + ↑w / 2 ^ 27⌋ + ↑v - x)) ^ 2) = … -/ ring_nf
    _ ≤ _ := by
        grw [avg_le fun _ _ => smooth s0 (by linarith) _, ← mul_avg, dither _ (by positivity) (by field_simp; linarith), bell,
          mul_left_comm, ← exp_add, one_pow, mul_one]
        --> ⊢ (1 + 63.75 * s) ^ (-(1 / 3)) * rexp (4 * (1 / 2 ^ 27) ^ 2 - s / (1 + 61.25 * s) / (1 + 2.5 * (s / (1 + 61.25 * s))) * (y - (x - 7.5) + (x - 7.5)) ^ 2) ≤ (1 + 63.75 * s) ^ (-(1 / 3)) * rexp (1 / 2 ^ 52 + -(s / (1 + 63.75 * s)) * y ^ 2)
        apply le_of_eq; congr 2; norm_num; /-> ⊢ 1 / 4503599627370496 - s / (1 + 245 / 4 * s) / (1 + 5 / 2 * (s / (1 + 245 / 4 * s))) * y ^ 2 = 1 / 4503599627370496 + -(s / (1 + 255 / 4 * s) * y ^ 2) -/ field

open Filter Topology in
lemma exists_gamma (p : ℕ) : ∃ G : ℝ → ℝ, G 0 = 1 ∧ (∀ x ≥ 0, 0 ≤ G x) ∧ Tendsto G atTop (𝓝 0) ∧ ∀ x, HasDerivAt G (-(x ^ p * exp (-x) / p.factorial)) x := by
  induction p with
  --> ⊢ ∃ G, G 0 = 1 ∧ (∀ x ≥ 0, 0 ≤ G x) ∧ Tendsto G atTop (𝓝 0) ∧ ∀ (x : ℝ), HasDerivAt G (-(x ^ 0 * rexp (-x) / ↑(Nat.factorial 0))) x
  | zero => exact ⟨_, by simp, fun _ _ => exp_nonneg _, tendsto_exp_neg_atTop_nhds_zero, fun x => by simpa using (hasDerivAt_neg' x).exp⟩
  | succ p ih =>
    --> ih : ∃ G, G 0 = 1 ∧ (∀ x ≥ 0, 0 ≤ G x) ∧ Tendsto G atTop (𝓝 0) ∧ ∀ (x : ℝ), HasDerivAt G (-(x ^ p * rexp (-x) / ↑p.factorial)) x
    --> ⊢ ∃ G, G 0 = 1 ∧ (∀ x ≥ 0, 0 ≤ G x) ∧ Tendsto G atTop (𝓝 0) ∧ ∀ (x : ℝ), HasDerivAt G (-(x ^ (p + 1) * rexp (-x) / ↑(p + 1).factorial)) x
    obtain ⟨G, a, b, c, d⟩ := ih
    --> G : ℝ → ℝ;  a : G 0 = 1;  b : ∀ x ≥ 0, 0 ≤ G x;  c : Tendsto G atTop (𝓝 0)
    --> d : ∀ (x : ℝ), HasDerivAt G (-(x ^ p * rexp (-x) / ↑p.factorial)) x
    refine ⟨fun x => G x + x ^ (p + 1) * exp (-x) / (p + 1).factorial, by simpa, fun x h => add_nonneg (b x h) (by positivity),
      by simpa using c.add ((tendsto_pow_mul_exp_neg_atTop_nhds_zero _).div_const _),
      fun x => ((d x).fun_add (((hasDerivAt_pow _ x).fun_mul (hasDerivAt_neg' x).exp).div_const _)).congr_deriv ?_⟩
    --> x : ℝ
    --> ⊢ -(x ^ p * rexp (-x) / ↑p.factorial) + (↑(p + 1) * x ^ (p + 1 - 1) * rexp (-x) + x ^ (p + 1) * (rexp (-x) * -1)) / ↑(p + 1).factorial = -…
    simp [Nat.factorial_succ]; /-> ⊢ -(x ^ p * rexp (-x) / ↑p.factorial) + ((↑p + 1) * x ^ p * rexp (-x) + -(x ^ (p + 1) * rexp (-x))) / ((↑p + 1) * ↑p.factorial) = -(x ^ (p + 1) * rexp (-x) / ((↑p + 1) * ↑p.factorial)) -/ field

open Filter Topology in
lemma free {ι : Type} {A : Finset ι} {Y : ι → ℝ} {p : ℕ} (Y0 : ∀ i, 0 < Y i) (a0 : 0 ≤ a) (y0 : 0 < y) (z0 : 0 ≤ z)
    (h : ∀ s ≥ 0, ∑ i ∈ A, exp (-(s * Y i)) ≤ z * (exp (-(s / (1 + a * s) * y)) / (1 + a * s) ^ (p + 2) + b * exp (-s))) :
    ∑ i ∈ A, (Y i ^ (p + 1))⁻¹ ≤ z * ((y ^ (p + 1))⁻¹ + b) := by
  obtain ⟨G, g0, g1, l, d⟩ := exists_gamma p
  --> G : ℝ → ℝ;  g0 : G 0 = 1;  g1 : ∀ x ≥ 0, 0 ≤ G x;  l : Tendsto G atTop (𝓝 0)
  --> d : ∀ (x : ℝ), HasDerivAt G (-(x ^ p * rexp (-x) / ↑p.factorial)) x
  let f (s) := ∑ i ∈ A, G (s * Y i) / Y i ^ (p + 1) - z * (G (s / (1 + a * s) * y) / y ^ (p + 1) + b * G s)
  have D (s) (s0 : 0 ≤ s) : HasDerivAt f (s ^ p / p.factorial *
      (z * (exp (-(s / (1 + a * s) * y)) / (1 + a * s) ^ (p + 2) + b * exp (-s)) - ∑ i ∈ A, exp (-(s * Y i)))) s := by
    refine ((HasDerivAt.fun_sum fun i _ => ((d _).comp s (hasDerivAt_mul_const _)).div_const _).fun_sub <| .const_mul z <| .fun_add
      (((d _).comp s <| ((hasDerivAt_id' s).fun_div ((hasDerivAt_const_mul a).const_add 1) (by positivity)).mul_const y).div_const _)
      ((d s).const_mul b)).congr_deriv ?_
    --> ⊢ ∑ i ∈ A, -((s * Y i) ^ p * rexp (-(s * Y i)) / ↑p.factorial) * Y i / Y i ^ (p + 1) - z * (-((s / (1 + a * s) * y) ^ p * rexp (-(s / (1 + a * s) * y)) / ↑p.factorial) * ((1 * (1 + a * s) - s * a) / (1 + a * s) ^ 2 * y) / y ^ (p + 1) + b * -(s ^ p * rexp (-s) / ↑p.factorial)) = s ^ p / ↑p.factorial * …
    rw [← neg_sub_neg, mul_sub, mul_sum, ← sum_neg_distrib]
    --> ⊢ -(z * …) - ∑ x ∈ A, -(-((s * Y x) ^ p * rexp (-(s * Y x)) / ↑p.factorial) * Y x / Y x ^ (p + 1)) = s ^ p / ↑p.factorial * (z * …) - ∑ i ∈ A, s ^ p / ↑p.factorial * rexp (-(s * Y i))
    refine congrArg₂ _ ?_ (sum_congr rfl fun i _ => ?_)
    --> ⊢ -(z * (-((s / (1 + a * s) * y) ^ p * rexp (-(s / (1 + a * s) * y)) / ↑p.factorial) * ((1 * (1 + a * s) - s * a) / (1 + a * s) ^ 2 * y) / y ^ (p + 1) + b * -(s ^ p * rexp (-s) / ↑p.factorial))) = s ^ p / ↑p.factorial * (z * (rexp (-(s / (1 + a * s) * y)) / (1 + a * s) ^ (p + 2) + b * rexp (-s)))
    · rw [mul_pow, div_pow, pow_add _ p 2]; /-> ⊢ -(z * (-(s ^ p / (1 + a * s) ^ p * y ^ p * rexp (-(s / (1 + a * s) * y)) / ↑p.factorial) * … / y ^ (p + 1) + …)) = s ^ p / ↑p.factorial * (z * (rexp (-(s / (1 + a * s) * y)) / ((1 + a * s) ^ p * (1 + a * s) ^ 2) + b * rexp (-s))) -/ field
    --> i : ι;  x✝ : i ∈ A
    --> ⊢ -(-((s * Y i) ^ p * rexp (-(s * Y i)) / ↑p.factorial) * Y i / Y i ^ (p + 1)) = …
    · have := Y0 i; /-> this : 0 < Y i -/ field
  have m := monotoneOn_of_hasDerivWithinAt_nonneg (convex_Ici 0) (HasDerivAt.continuousOn D) (fun s k => (D s (interior_subset k)).hasDerivWithinAt)
    fun s k => have : 0 ≤ s := interior_subset k; mul_nonneg (by positivity) (sub_nonneg.2 (h s this))
  --> m : MonotoneOn f (Set.Ici 0)
  have L := (tendsto_finsetSum A fun i _ => (l.comp (tendsto_id.atTop_mul_const (Y0 i))).div_const (Y i ^ (p + 1))).sub (l.const_mul (z * b))
  --> L : Tendsto (fun x => ∑ c ∈ A, (G ∘ fun x => id x * Y c) x / Y c ^ (p + 1) - z * b * G x) atTop (𝓝 (∑ c ∈ A, 0 / Y c ^ (p + 1) - z * b * 0))
  have := ge_of_tendsto L <| (eventually_ge_atTop 0).mono fun s k => (m Set.self_mem_Ici k k).trans <| by
    --> s : ℝ;  k : 0 ≤ s  ⊢ f s ≤ ∑ c ∈ A, (G ∘ fun x => id x * Y c) s / Y c ^ (p + 1) - z * b * G s
    unfold f; grw [← g1 (_ * y) (by positivity)]; /-> ⊢ ∑ i ∈ A, G (s * Y i) / Y i ^ (p + 1) - z * (0 / y ^ (p + 1) + b * G s) ≤ … -/ simp [mul_assoc]
  --> this : f 0 ≤ ∑ c ∈ A, 0 / Y c ^ (p + 1) - z * b * 0
  simpa [f, g0] using this
end

variable {D ρ ι : Type} [Dice D] [Fintype ρ] {P R T T' U : ℕ} {a b : ρ → ℝ≥0} {ν μ : D → ρ → ℝ}

structure Noise (T T' : ℕ) (a : ρ → ℝ≥0) (ν : D → ρ → ℝ) : Prop where
  known : Known T' ν
  le (s y : ρ → ℝ) : (∀ r, 0 ≤ s r ∧ a r * s r ≤ 215) →
    Le T T' (fun d => ∏ r, exp (-s r * (y r + ν d r) ^ 2)) fun _ => ∏ r, bell (1 / 3) (a r) (s r) (y r)

lemma Noise.time (h : Noise T T' a ν) : T ≤ T' := (h.le 0 0 (by simp)).le
lemma Noise.zero (h : T ≤ T') : Noise T T' 0 (0 : D → ρ → ℝ) := ⟨fun _ _ _ => rfl, fun s y _ => by simp [bell]; /-> ⊢ Le T T' (fun d => ∏ x, rexp (-(s x * y x ^ 2))) fun d => ∏ x, rexp (-(s x * y x ^ 2)) -/ exact .const h (by positivity)⟩

lemma Noise.add (h : Noise T U a ν) (k : Noise U T' b μ) : Noise T T' (a + b) (ν + μ) := by
  refine ⟨fun d e l => congrArg₂ (· + ·) (h.known d e (l.mono k.time)) (k.known d e l), fun s y l => ?_⟩
  --> s y : ρ → ℝ;  l : ∀ (r : ρ), 0 ≤ s r ∧ ↑((a + b) r) * s r ≤ 215
  --> ⊢ Le T T' (fun d => ∏ r, rexp (-s r * (y r + (ν + μ) d r) ^ 2)) fun x => ∏ r, bell (1 / 3) (↑((a + b) r)) (s r) (y r)
  lift s to ρ → ℝ≥0 using (l · |>.1)
  --> s : ρ → ℝ≥0;  l : ∀ (r : ρ), 0 ≤ (fun i => ↑(s i)) r ∧ ↑((a + b) r) * (fun i => ↑(s i)) r ≤ 215
  --> ⊢ Le T T' (fun d => ∏ r, rexp (-(fun i => ↑(s i)) r * (y r + (ν + μ) d r) ^ 2)) fun x => ∏ r, bell (1 / 3) (↑((a + b) r)) ((fun i => ↑(s i)) r) (y r)
  replace l (r) : (a r * s r + b r * s r : ℝ) ≤ 215 := by simpa [add_mul] using l r
  refine .trans (G := fun d => ∏ r, bell (1 / 3) (b r) (s r) (y r + ν d r)) ⟨h.time, fun f => ?_⟩ ⟨k.time, @fun e A f => ?_⟩
  --> e✝ : D;  A✝ : Finset D;  f : Fan T U e✝ A✝
  --> ⊢ ∑ d ∈ A✝, ∏ r, bell (1 / 3) (↑(b r)) (↑(s r)) (y r + ν d r) ≤ Λ ^ (U - T) * …
  · conv_lhs => simp only [bell, prod_mul_distrib, ← mul_sum]
    --> ⊢ (∏ x, (1 + ↑(b x) * ↑(s x)) ^ (-(1 / 3))) * ∑ i ∈ A✝, ∏ x, rexp (-(↑(s x) / (1 + ↑(b x) * ↑(s x))) * (y x + ν i x) ^ 2) ≤ …
    grw [(h.le _ y fun r => ⟨by positivity, ?_⟩).sum f]
    --> ⊢ … * (Λ ^ (U - T) * ∏ r, bell (1 / 3) (↑(a r)) (↑(s r) / (1 + ↑(b r) * ↑(s r))) (y r)) ≤ …
    · simp [bell_add, prod_mul_distrib, mul_left_comm]
    --> r : ρ  ⊢ ↑(a r) * (↑(s r) / (1 + ↑(b r) * ↑(s r))) ≤ 215
    · grw [← l r, ← (b r).coe_nonneg]; /-> ⊢ ↑(a r) * (↑(s r) / (1 + 0 * ↑(s r))) ≤ ↑(a r) * ↑(s r) + 0 * ↑(s r) -/ simp
  --> e : D;  A : Finset D;  f : Fan U T' e A
  --> ⊢ ∑ d ∈ A, … ≤ Λ ^ (T' - U) * ∏ r, bell (1 / 3) (↑(b r)) (↑(s r)) (y r + ν e r)
  · refine le_of_eq_of_le (sum_congr rfl fun d m => ?_) ((k.le _ _ fun r => ⟨by positivity, ?_⟩).sum f)
    --> d : D;  m : d ∈ A
    --> ⊢ ∏ r, rexp (-(fun i => ↑(s i)) r * (y r + (ν + μ) d r) ^ 2) = ∏ r, rexp (-↑(s r) * (y r + ν e r + μ d r) ^ 2)
    · simp [h.known d e (f.agree d m), add_assoc]
    --> r : ρ  ⊢ ↑(b r) * ↑(s r) ≤ 215
    · grw [← l r, ← (a r).coe_nonneg]; /-> ⊢ ↑(b r) * ↑(s r) ≤ 0 * ↑(s r) + ↑(b r) * ↑(s r) -/ simp

lemma Noise.wait (h : Noise T U a ν) (l : U ≤ T') : Noise T T' a ν := by simpa using h.add (.zero l)

lemma Noise.sum {S : Finset ι} {τ : ι → ℕ} {n} {a : ι → ρ → ℝ≥0} {ν : ι → D → ρ → ℝ} (l : T ≤ T')
    (h : ∀ i ∈ S, Noise (τ i) (τ i + n) (a i) (ν i) ∧ T ≤ τ i ∧ τ i + n ≤ T' ∧ ∀ j ∈ S, τ j ≤ τ i → τ i < τ j + n → i = j) :
    Noise T T' (∑ i ∈ S, a i) (∑ i ∈ S, ν i) := by
  classical
  induction S using induction_on_max_value τ generalizing T' with
  --> h : ∀ i ∈ ∅, Noise (τ i) (τ i + n) (a i) (ν i) ∧ T ≤ τ i ∧ τ i + n ≤ T' ∧ ∀ j ∈ ∅, τ j ≤ τ i → τ i < τ j + n → i = j
  --> ⊢ Noise T T' (∑ i ∈ ∅, a i) (∑ i ∈ ∅, ν i)
  | empty => exact .zero l
  | insert i S m k ih =>
    --> i : ι;  m : i ∉ S;  k : ∀ x ∈ S, τ x ≤ τ i
    --> ih : ∀ {T' : ℕ}, T ≤ T' → (∀ i ∈ S, Noise (τ i) (τ i + n) (a i) (ν i) ∧ T ≤ τ i ∧ τ i + n ≤ T' ∧ ∀ j ∈ S, τ j ≤ τ i → τ i < τ j + n → i = j) → Noise T T' (∑ i ∈ S, a i) (∑ i ∈ S, ν i)
    --> h : ∀ i_1 ∈ insert i S, Noise (τ i_1) (τ i_1 + n) (a i_1) (ν i_1) ∧ T ≤ τ i_1 ∧ τ i_1 + n ≤ T' ∧ ∀ j ∈ insert i S, τ j ≤ τ i_1 → τ i_1 < τ j + n → i_1 = j
    --> ⊢ Noise T T' (∑ i ∈ insert i S, a i) (∑ i ∈ insert i S, ν i)
    obtain ⟨a, b, c, d⟩ := h i (by simp)
    --> ih : ∀ {T' : ℕ}, T ≤ T' → (∀ i ∈ S, Noise (τ i) (τ i + n) (a✝ i) (ν i) ∧ …) → Noise T T' (∑ i ∈ S, a✝ i) (∑ i ∈ S, ν i)
    --> h : ∀ i_1 ∈ insert i S, Noise (τ i_1) (τ i_1 + n) (a✝ i_1) (ν i_1) ∧ …
    --> a : Noise (τ i) (τ i + n) (a✝ i) (ν i);  b : T ≤ τ i;  c : τ i + n ≤ T'
    --> d : ∀ j ∈ insert i S, τ j ≤ τ i → τ i < τ j + n → i = j
    --> ⊢ Noise T T' (∑ i ∈ insert i S, a✝ i) (∑ i ∈ insert i S, ν i)
    simp only [sum_insert m, add_comm _ (S.sum _)]
    --> ⊢ Noise T T' (∑ i ∈ S, a✝ i + a✝ i) (∑ i ∈ S, ν i + ν i)
    exact (ih b (by grind)).add (a.wait c)

lemma Noise.one [DecidableEq ρ] {x : D → ℝ} (h : Known T x) (r : ρ) (g : ℝ) :
    Noise T (T + 31) (Pi.single r (.mk (63.75 * g ^ 2) (by positivity))) fun d => Pi.single r (g * nz (x d) (bits T 31 d)) := by
  refine ⟨fun d e l => by simp only [h d e l.mono, known_bits d e l], fun s y l => ⟨by simp, @fun e A f => ?_⟩⟩
  --> s y : ρ → ℝ
  --> l : ∀ (r_1 : ρ), 0 ≤ s r_1 ∧ ↑(Pi.single r (NNReal.mk (63.75 * g ^ 2) ⋯) r_1) * s r_1 ≤ 215;  e : D
  --> A : Finset D;  f : Fan T (T + 31) e A
  --> ⊢ ∑ d ∈ A, ∏ r_1, rexp (-s r_1 * (y r_1 + Pi.single r (g * nz (x d) (bits T 31 d)) r_1) ^ 2) ≤ Λ ^ (T + 31 - T) * ∏ r_1, bell (1 / 3) (↑(Pi.single r (NNReal.mk (63.75 * g ^ 2) ⋯) r_1)) (s r_1) (y r_1)
  obtain ⟨s0, l⟩ := l r
  --> s0 : 0 ≤ s r;  l : ↑(Pi.single r (NNReal.mk (63.75 * g ^ 2) ⋯) r) * s r ≤ 215
  simp +contextual only [Fintype.prod_eq_mul_prod_subtype_ne _ r, Pi.single_apply, if_true, if_false, fun i : {i // i ≠ r} => i.2,
    ← sum_mul, fun d m => h d e (f.agree d m)]
  --> ⊢ (∑ i ∈ A, rexp (-s r * (y r + g * nz (x e) (bits T 31 i)) ^ 2)) * ∏ x, rexp (-s ↑x * (y ↑x + 0) ^ 2) ≤ Λ ^ (T + 31 - T) * (bell (1 / 3) (↑(NNReal.mk (63.75 * g ^ 2) ⋯)) (s r) (y r) * ∏ x, bell (1 / 3) (↑0) (s ↑x) (y ↑x))
  grw [f.sum_le (fun v => exp (-s r * (y r + g * nz (x e) v) ^ 2)) fun _ => exp_nonneg _, avg_nz s0 (by simpa using l), Λ, mul_pow,
    ← le_self_pow₀ (a := exp _) (by simp) (by simp)]
  --> ⊢ 2 ^ 31 * (rexp (1 / 2 ^ 52) * bell (1 / 3) (63.75 * g ^ 2) (s r) (y r)) * ∏ x, rexp (-s ↑x * (y ↑x + 0) ^ 2) ≤ 2 ^ (T + 31 - T) * rexp (1 / 2 ^ 52) * …
  exacts [by simp [bell, mul_assoc], by simp only [bell, NNReal.coe_mk, NNReal.coe_zero]; simp; /-> ⊢ 0 ≤ (1 + 63.75 * g ^ 2 * s r) ^ (-3⁻¹) * rexp (-(s r / (1 + 63.75 * g ^ 2 * s r) * y r ^ 2)) * ∏ x, rexp (-(s ↑x * y ↑x ^ 2)) -/ positivity]

variable {ν μ Y Z : D → ℕ → ℝ}

def Noisy (R T T' : ℕ) (ν : D → ℕ → ℝ) := ∃ a, Noise T T' (fun _ : Fin R => a) (ν · ·)

lemma Noisy.congr (h : Noisy R T T' ν) (e : ∀ d, ∀ r < R, μ d r = ν d r) : Noisy R T T' μ := by simpa [Noisy, e] using h
lemma Noisy.zero (h : T ≤ T') : Noisy R T T' fun (_ : D) _ => 0 := ⟨0, .zero h⟩
lemma Noisy.add : Noisy R T U ν → Noisy R U T' μ → Noisy R T T' fun d r => ν d r + μ d r := fun ⟨_, h⟩ ⟨_, k⟩ => ⟨_, h.add k⟩

theorem Noisy.round (S : Finset ι) (g : ι → ℝ) (x : ι → ℕ → D → ℝ) (τ : ι → ℕ → ℕ) (l : T ≤ T')
    (h : ∀ i ∈ S, ∀ r < R, Known T (x i r) ∧ T ≤ τ i r ∧ τ i r + 31 ≤ T' ∧ ∀ j ∈ S, ∀ s < R, τ j s ≤ τ i r → τ i r < τ j s + 31 → i = j ∧ r = s) :
    Noisy R T T' fun d r => ∑ i ∈ S, g i * nz (x i r d) (bits (τ i r) 31 d) := by
  use ∑ i ∈ S, .mk (63.75 * g i ^ 2) (by positivity)
  --> ⊢ Noise T T' (fun x => ∑ i ∈ S, NNReal.mk (63.75 * g i ^ 2) ⋯) fun x1 x2 => (fun d r => …) x1 ↑x2
  convert Noise.sum (S := S ×ˢ (univ : Finset (Fin R))) (τ := fun i => τ i.1 i.2) l fun i m =>
    have ⟨a, b, c, k⟩ := h i.1 (mem_product.1 m).1 i.2 i.2.2
    ⟨.one (x := x i.1 i.2) (fun d e k => a d e k.mono) i.2 (g i.1), b, c, fun j m p q => Prod.ext_iff.2 <| (k j.1 (mem_product.1 m).1 j.2 j.2.2 p q).imp_right Fin.ext⟩
  --> x✝ : Fin R
  --> ⊢ ∑ i ∈ S, NNReal.mk (63.75 * g i ^ 2) ⋯ = (∑ i ∈ S ×ˢ univ, Pi.single i.2 (NNReal.mk (63.75 * g i.1 ^ 2) ⋯)) x✝
  all_goals simp [sum_product]

theorem Noisy.dom (h : Noisy R T T' fun d r => Z d r - Y d r) (k : ∀ r < R, Known T (Y · r)) (p0 : 0 < P) (l : 3 * P + 3 ≤ R) {q : ℝ} (q0 : (6 ^ R)⁻¹ ≤ q) :
    Dom P T T' q (fun d => ∑ r ∈ range R, Y d r ^ 2) fun d => ∑ r ∈ range R, Z d r ^ 2 where
  le t t0 := by
    --> ⊢ Le T T' (fun d => ψ P (t * ∑ r ∈ range R, Z d r ^ 2)) fun d => ψ P (t * ∑ r ∈ range R, Y d r ^ 2) + q
    obtain ⟨a, h⟩ := h
    --> a : ℝ≥0;  h : Noise T T' (fun x => a) fun x1 x2 => (fun d r => Z d r - Y d r) x1 ↑x2
    obtain ⟨p, rfl⟩ := Nat.exists_eq_add_one.2 p0
    --> p : ℕ;  p0 : 0 < p + 1;  l : 3 * (p + 1) + 3 ≤ R
    --> ⊢ Le T T' (fun d => ψ (p + 1) (t * ∑ r ∈ range R, Z d r ^ 2)) fun d => ψ (p + 1) (t * ∑ r ∈ range R, Y d r ^ 2) + q
    have := Λ_pos
    --> this : 0 < Λ
    refine ⟨h.time, @fun e A f => free (a := a * t) (fun _ => by positivity) (by positivity) (by positivity) (by positivity) fun s s0 => ?_⟩
    --> e : D;  A : Finset D;  f : Fan T T' e A;  s : ℝ;  s0 : s ≥ 0
    --> ⊢ ∑ i ∈ A, rexp (-(s * (1 + t * ∑ r ∈ range R, Z i r ^ 2))) ≤ Λ ^ (T' - T) * (rexp (-(s / (1 + ↑a * t * s) * (1 + t * ∑ r ∈ range R, Y e r ^ 2))) / (1 + ↑a * t * s) ^ (p + 2) + q * rexp (-s))
    have H (s : ℝ) (s0 : 0 ≤ s) (l : a * s ≤ 215) : ∑ d ∈ A, exp (-s * ∑ r ∈ range R, Z d r ^ 2) ≤
        Λ ^ (T' - T) * (((1 + a * s) ^ (-(1 / 3) : ℝ)) ^ R * exp (-(s / (1 + a * s)) * ∑ r ∈ range R, Y e r ^ 2)) := by
      convert (h.le _ (Y e ·) fun _ => ⟨s0, l⟩).sum f using 2 with d m
      --> d : D;  m : d ∈ A
      --> ⊢ rexp (-s * ∑ r ∈ range R, Z d r ^ 2) = ∏ r, rexp (-s * (Y e ↑r + (fun d r => Z d r - Y d r) d ↑r) ^ 2)
      · simp [sum_range, mul_sum, exp_sum, k _ _ d e (f.agree d m), -neg_mul]
      --> ⊢ ((1 + ↑a * s) ^ (-(1 / 3))) ^ R * … = ∏ r, bell (1 / 3) (↑a) s (Y e ↑r)
      · simp [sum_range, mul_sum, exp_sum, bell, prod_mul_distrib, -neg_mul]
    have I0 : 0 ≤ ∑ r ∈ range R, Y e r ^ 2 := by positivity
    generalize ∑ r ∈ range R, Y e r ^ 2 = I at *
    --> I : ℝ
    --> H : ∀ (s : ℝ), 0 ≤ s → ↑a * s ≤ 215 → … ≤ Λ ^ (T' - T) * (((1 + ↑a * s) ^ (-(1 / 3))) ^ R * rexp (-(s / (1 + ↑a * s)) * I))
    --> I0 : 0 ≤ I
    --> ⊢ … ≤ Λ ^ (T' - T) * (rexp (-(s / (1 + ↑a * t * s) * (1 + t * I))) / (1 + ↑a * t * s) ^ (p + 2) + q * rexp (-s))
    simp only [mul_one_add, neg_add, exp_add, ← mul_sum, ← mul_assoc, ← neg_mul _ (∑ _ ∈ _, _)]
    --> ⊢ rexp (-s) * ∑ i ∈ A, rexp (-(s * t) * ∑ r ∈ range R, Z i r ^ 2) ≤ Λ ^ (T' - T) * (rexp (-(s / (1 + ↑a * t * s))) * rexp (-(s / (1 + ↑a * t * s) * t * I)) / (1 + ↑a * t * s) ^ (p + 2) + q * rexp (-s))
    grw [← q0]
    --> ⊢ … ≤ Λ ^ (T' - T) * (… + (6 ^ R)⁻¹ * rexp (-s))
    obtain m | m := le_or_gt (a * (s * t)) 215
    --> m : ↑a * (s * t) ≤ 215
    · grw [H _ (by positivity) m, pow_le_pow_of_le_one (by positivity) (rpow_le_one_of_one_le_of_nonpos (by simp; positivity) (by simp)) l,
        ← rpow_mul_natCast (by positivity), show -(1 / 3) * (3 * (p + 1) + 3 : ℕ) = -((p + 2 : ℕ) : ℝ) by push_cast; /-> ⊢ -(1 / 3) * (3 * (↑p + 1) + 3) = -(↑p + 2) -/ ring,
        rpow_neg (by positivity), rpow_natCast, ← (by positivity : (0 : ℝ) ≤ (6 ^ R)⁻¹)]
      --> ⊢ rexp (-s) * (Λ ^ (T' - T) * (((1 + ↑a * (s * t)) ^ (p + 2))⁻¹ * rexp (-(s * t / (1 + ↑a * (s * t))) * I))) ≤ Λ ^ (T' - T) * (… + 0 * rexp (-s))
      nth_grw 1 [div_le_self s0 (by simp; /-> ⊢ 0 ≤ ↑a * t * s -/ positivity)]
      --> ⊢ … ≤ Λ ^ (T' - T) * (rexp (-s) * … / (1 + ↑a * t * s) ^ (p + 2) + 0 * rexp (-s))
      simp only [mul_assoc (a : ℝ), mul_comm t]; ring_nf; /-> ⊢ rexp (-s) * Λ ^ (T' - T) * (s * ↑a * t * (1 + s * ↑a * t) ^ p * 2 + s ^ 2 * ↑a ^ 2 * t ^ 2 * (1 + s * ↑a * t) ^ p + (1 + s * ↑a * t) ^ p)⁻¹ * rexp (-(s * t * (1 + s * ↑a * t)⁻¹ * I)) ≤ rexp (-s) * Λ ^ (T' - T) * (s * ↑a * t * (1 + s * ↑a * t) ^ p * 2 + s ^ 2 * ↑a ^ 2 * t ^ 2 * (1 + s * ↑a * t) ^ p + (1 + s * ↑a * t) ^ p)⁻¹ * rexp (-(s * t * (1 + s * ↑a * t)⁻¹ * I)) -/ rfl
    --> m : 215 < ↑a * (s * t)
    have a0 : 0 < (a : ℝ) := pos_of_mul_pos_left (m.trans' (by simp)) (by positivity)
    grw [← (div_le_iff₀' a0).2 m.le, H _ (by positivity) (mul_div_cancel₀ _ a0.ne').le, mul_div_cancel₀ _ a0.ne', neg_mul, ← I0, ← exp_nonneg (-(s / _)),
      show (1 + 215 : ℝ) ^ (-(1 / 3) : ℝ) = 6⁻¹ by norm_num]
    --> ⊢ rexp (-s) * (Λ ^ (T' - T) * (6⁻¹ ^ R * rexp (-(215 / ↑a / (1 + 215) * 0)))) ≤ Λ ^ (T' - T) * (0 * … / (1 + ↑a * t * s) ^ (p + 2) + (6 ^ R)⁻¹ * rexp (-s))
    simp; /-> ⊢ rexp (-s) * (Λ ^ (T' - T) * (6 ^ R)⁻¹) ≤ Λ ^ (T' - T) * ((6 ^ R)⁻¹ * rexp (-s)) -/ linarith

end
end Prob

end

section -- M.Array



/-! How arrays lie in the memory, and how their entries are rounded. -/

namespace Numerics.Machine
open Finset
open Prob (sum_eq pair_div pair_mod pair_lt cut nz)
noncomputable section
set_option maxHeartbeats 200000

variable {m m' rnd : ℕ → ℕ} {x y z a b c d e g i j k l n p q r u w R T U ρ pr pt : ℕ} {s : ℕ → ℕ → ℤ}

attribute [simp] inside

def upto (m : ℕ → ℕ) (p i : ℕ) := if p ≤ i then burst 9223372036854775808 else m i
lemma below_upto (h : T ≤ p := by omega) : Below m T (upto m p) := fun _ _ => if_neg (by omega)

structure Mem (m rnd : ℕ → ℕ) (pr pt g : ℕ) : Prop where
  eq : ∀ p, m p = cell (upto m p) (fun i => rnd (min i p)) pr pt g p

lemma mem_job {d} : Mem (job.mem d k pr pt g) (dice d k) pr pt g :=
  ⟨fun p => (mem_eq ..).trans <| congrArg (cell · _ _ _ _ _) <| funext fun _ => if_congr (by simp) (burst.e _).symm rfl⟩

lemma Mem.top (M : Mem m rnd pr pt g) (h : m n ≤ TOP) (l : p ≤ n) : m p ≤ TOP := by
  induction l using Nat.decreasingInduction with
  --> ⊢ m n ≤ 18446744073709551615
  | self => exact h
  | of_succ p _ h =>
    --> h✝ : p < n;  h : m (p + 1) ≤ 18446744073709551615
    by_contra! k
    --> k : 18446744073709551615 < m p  ⊢ False
    rw [M.eq, cell.e, if_pos ⟨by simp, by simpa [before.e, upto]⟩, burst.e] at h; /-> h : 9223372036854775808 + 9223372036854775808 ≤ 18446744073709551615 -/ omega

lemma Mem.page (M : Mem m rnd pr pt g) (P : Paged g a b (8 * k + d)) (h : m p ≤ TOP) (l : a * 1024 ≤ p ∧ p < b ∧ d < 5) :
    m p = if d < 4 then locate (upto m p) (fun i => rnd (min i p)) pr k d p else rare (upto m p) (fun i => rnd (min i p)) pr pt k p := by
  have := P.eq (p / 1024 - a) (by omega)
  --> this : pool (g + (a + (p / 1024 - a))) = 8 * k + d
  rw [Nat.add_sub_of_le (by omega)] at this
  --> this : pool (g + p / 1024) = 8 * k + d
  rw [M.eq, cell.e] at h ⊢
  --> h : (if p ≠ 0 ∧ 18446744073709551615 < before (upto m p) p then burst 9223372036854775808 else if pool (g + p / 1024) % 8 < 4 then locate (upto m p) (fun i => rnd (min i p)) pr (pool (g + p / 1024) / 8) (pool (g + p / 1024) % 8) p else if pool (g + p / 1024) % 8 = 5 then copied (upto m p) (pool (g + p / 1024) / 8) p else rare (upto m p) (fun i => rnd (min i p)) pr pt (pool (g + p / 1024) / 8) p) ≤ 18446744073709551615
  --> ⊢ (if p ≠ 0 ∧ 18446744073709551615 < before (upto m p) p then burst 9223372036854775808 else if pool (g + p / 1024) % 8 < 4 then locate (upto m p) (fun i => rnd (min i p)) pr (pool (g + p / 1024) / 8) (pool (g + p / 1024) % 8) p else if pool (g + p / 1024) % 8 = 5 then copied (upto m p) (pool (g + p / 1024) / 8) p else rare (upto m p) (fun i => rnd (min i p)) pr pt (pool (g + p / 1024) / 8) p) = …
  rw [if_neg fun k => by rw [if_pos k, burst.e] at h; omega, this, mul_comm, pair_div (by omega), pair_mod (by omega), if_neg l.2.2.ne]

lemma le_place : q.page * 1024 ≤ place q d a x y := by rw [place.e]; /-> ⊢ q.page * 1024 ≤ q.page * 1024 + ((a * q.nx + x) * q.ny + y) * stride q d -/ omega
lemma place_le (d) (h : a < n) (hx : x < q.nx) (hy : y < q.ny) : place q d a x y + stride q d ≤ place q d n 0 0 := by
  simp only [place.e, add_zero, add_assoc (q.page * _), ← add_one_mul]
  --> ⊢ q.page * 1024 + ((a * q.nx + x) * q.ny + y + 1) * stride q d ≤ q.page * 1024 + n * q.nx * q.ny * stride q d
  gcongr; /-> ⊢ (a * q.nx + x) * q.ny + y + 1 ≤ n * q.nx * q.ny -/ exact pair_lt (pair_lt h hx) hy
lemma place_eq (h : d < 3) : stride q d = 9 * blocks q.nz ∧ ∀ a x y, place q d a x y = place q 0 a x y := by simp [place.e, stride.e, h.ne]

lemma unplace (hx : x < q.nx) (hy : y < q.ny) (h : w < stride q d) : let i := place q d a x y + w - q.page * 1024
    i / stride q d / q.ny / q.nx = a ∧ i / stride q d / q.ny % q.nx = x ∧ i / stride q d % q.ny = y ∧ i % stride q d = w := by
  simp only [place.e, add_assoc (q.page * _), Nat.add_sub_cancel_left, pair_div, pair_mod, hx, hy, h, and_self]

lemma slot_lt (h : z < q.nz) : slot z < stride q 0 := by simp [slot.e, stride.e, blocks.e]; /-> ⊢ z / 2 + z / 16 < 9 * ((q.nz + 15) / 16) -/ omega

def entry (m pr) (k : ℕ) (d a x y z ρ) := if (info k).how = 3 then sparseEntry m pr k d a x y z ρ else
  if (info k).how = 0 then mixEntry m pr k d a x y z ρ else gemmEntry m pr k d a x y z ρ

/-- The main and upper digits of `u`. -/
def split (k d x y z u : ℕ) := if u / 𝔹 = MID ∨ u / 𝔹 < 𝔹 ∧ inside (plane k 0) x y z then if d = 0 then u / 𝔹 else u % 𝔹 else burst 9223372036854775808
lemma split_eq (h : split k d x y z u ≤ TOP) :
    u / 𝔹 < 𝔹 ∧ (¬inside (plane k 0) x y z → u / 𝔹 = MID) ∧ split k d x y z u = if d = 0 then u / 𝔹 else u % 𝔹 := by
  rw [split, burst.e] at h ⊢
  --> h : (if u / 268435456 = 134217728 ∨ u / 268435456 < 268435456 ∧ inside (plane k 0) x y z then if d = 0 then u / 268435456 else u % 268435456 else 9223372036854775808 + 9223372036854775808) ≤ 18446744073709551615
  --> ⊢ u / 268435456 < 268435456 ∧ … ∧ (if u / 268435456 = 134217728 ∨ u / 268435456 < 268435456 ∧ inside (plane k 0) x y z then … else 9223372036854775808 + 9223372036854775808) = if d = 0 then u / 268435456 else u % 268435456
  split at h
  --> h✝ : u / 268435456 = 134217728 ∨ u / 268435456 < 268435456 ∧ inside (plane k 0) x y z
  --> h : (if d = 0 then u / 268435456 else u % 268435456) ≤ 18446744073709551615
  · exact ⟨by omega, by tauto, if_pos ‹_›⟩
  --> h✝ : ¬(u / 268435456 = 134217728 ∨ u / 268435456 < 268435456 ∧ inside (plane k 0) x y z)
  --> h : 9223372036854775808 + 9223372036854775808 ≤ 18446744073709551615
  · omega

lemma digit_eq {S} (h : d < 3) : digit m pr k d a x y z ρ S = if pr ≠ 0 then folded pr S else
    let c := if inside (plane k 3) x y z then m (place (plane k 3) 3 a x y + z) else rounded 0 ρ S
    if d = 2 then c % 𝔹 else split k d x y z (minus (S 0 0 + carry c) 2269814246420250624) := by
  have : Nat.nx 0 = 0 := by delta Nat.nx; /-> ⊢ 0 / 268435456 % 16384 = 0 -/ rfl
  by_cases p : pr = 0 <;> interval_cases d <;> simp [digit.e, split, p, this]

def Ent (m pr k d a x y z ρ u) := ∃ m', Below m ((plane k d).page * 1024) m' ∧ u = entry m' pr k d a x y z ρ ∧ u ≤ TOP

lemma Ent.lt (E : Ent m pr k d a x y z ρ u) (h : d < 3) (l : pr ≤ 𝔹) : u < 𝔹 := by
  obtain ⟨m, -, e, t⟩ := E
  --> e : u = entry m pr k d a x y z ρ;  t : u ≤ 18446744073709551615
  obtain ⟨S, e⟩ : ∃ S, u = digit m pr k d a x y z ρ S := by
    rw [e, entry]; split_ifs
    --> h✝ : (info k).how = 3  ⊢ ∃ S, sparseEntry m pr k d a x y z ρ = digit m pr k d a x y z ρ S
    exacts [⟨_, sparseEntry.e ..⟩, ⟨_, mixEntry.e ..⟩, ⟨_, gemmEntry.e ..⟩]
  rw [digit_eq h, folded.e, modp.e] at e
  extract_lets c at e
  --> c : ℕ
  split_ifs at e
  --> h✝¹ : pr ≠ 0
  --> h✝ : modp (modp (modp (modp 0 pr * 268435456 + S 1 0 + (pr - 2305843009213693952 % pr)) pr * 268435456 + S 1 1 + (pr - 2305843009213693952 % pr)) pr * 268435456 + S 1 2 + (pr - 2305843009213693952 % pr)) pr * 268435456 + S 1 3 + (pr - 2305843009213693952 % pr) + 134217728 ≤ 18446744073709551615
  --> e : u = (modp (modp (modp (modp 0 pr * 268435456 + S 1 0 + (pr - 2305843009213693952 % pr)) pr * 268435456 + S 1 1 + (pr - 2305843009213693952 % pr)) pr * 268435456 + S 1 2 + (pr - 2305843009213693952 % pr)) pr * 268435456 + S 1 3 + (pr - 2305843009213693952 % pr) + 134217728) % pr
  · exact e.trans_lt ((Nat.mod_lt _ (by omega)).trans_le l)
  --> h✝¹ : pr ≠ 0
  --> h✝ : ¬modp (modp (modp (modp 0 pr * 268435456 + S 1 0 + (pr - 2305843009213693952 % pr)) pr * 268435456 + S 1 1 + (pr - 2305843009213693952 % pr)) pr * 268435456 + S 1 2 + (pr - 2305843009213693952 % pr)) pr * 268435456 + S 1 3 + (pr - 2305843009213693952 % pr) + 134217728 ≤ 18446744073709551615
  --> e : u = modp (modp (modp (modp 0 pr * 268435456 + S 1 0 + (pr - 2305843009213693952 % pr)) pr * 268435456 + S 1 1 + (pr - 2305843009213693952 % pr)) pr * 268435456 + S 1 2 + (pr - 2305843009213693952 % pr)) pr * 268435456 + S 1 3 + (pr - 2305843009213693952 % pr) + 134217728
  · omega
  --> h✝¹ : ¬pr ≠ 0;  h✝ : d = 2;  e : u = c % 268435456
  · omega
  --> h✝¹ : ¬pr ≠ 0;  h✝ : ¬d = 2;  e : u = split k d x y z (minus (S 0 0 + carry c) 2269814246420250624)
  · obtain ⟨a, -, b⟩ := split_eq (e.ge.trans t)
    --> e✝ : u = entry m pr k d a✝ x y z ρ
    --> a : minus (S 0 0 + carry c) 2269814246420250624 / 268435456 < 268435456
    --> b : split k d x y z (minus (S 0 0 + carry c) 2269814246420250624) = if d = 0 then minus (S 0 0 + carry c) 2269814246420250624 / 268435456 else minus (S 0 0 + carry c) 2269814246420250624 % 268435456
    split at b <;> omega

def Filled (m : ℕ → ℕ) (q n : ℕ) := ∀ a < n, ∀ x < q.nx, ∀ y < q.ny, Holds m 0 (place q 0 a x y) (blocks q.nz) (dig m q 0 a x y · - MID)

lemma _root_.Numerics.Vec.holds (V : Vec m (place q 0 a x y) (blocks q.nz)) (hx : x < q.nx) (hy : y < q.ny)
    (h : ∀ z < 16 * blocks q.nz, q.nz ≤ z → half (m (place q 0 a x y + slot z)) (z % 2) = MID) :
    Holds m 0 (place q 0 a x y) (blocks q.nz) (dig m q 0 a x y · - MID) := ⟨V, fun z => by
  --> ⊢ ↑(dig m q 0 a x y z) - 134217728 = if z < 16 * blocks q.nz then sd m 0 (place q 0 a x y) z else 0
  have := h z; have := blocks.e q.nz
  --> this✝ : z < 16 * blocks q.nz → q.nz ≤ z → half (m (place q 0 a x y + slot z)) (z % 2) = 134217728
  --> this : blocks q.nz = (q.nz + 15) / 16
  rw [dig.e, sd, add_zero]; /-> ⊢ ↑(if x < q.nx ∧ y < q.ny ∧ z < q.nz then half (m (place q 0 a x y + slot z)) (z % 2) else 134217728) - 134217728 = if z < 16 * blocks q.nz then ↑(half (m (place q 0 a x y + slot z)) (z % 2)) - 134217728 else 0 -/ split_ifs <;> omega⟩

lemma _root_.Numerics.Padded.filled (P : Padded m q) : Filled m q 1 := fun a h x hx y hy =>
  Nat.lt_one_iff.1 h ▸ (P.vecs.vec x hx y hy).holds hx hy fun z _ l => by simpa only [Nat.add_sub_of_le l] using P.eq x hx y hy (z - q.nz) (by omega)

lemma _root_.Numerics.Shaped.inside (S : Shaped k n R) (I : inside (plane k d) x y z) (h : d < 3 := by omega) :
    inside (plane k 1) x y z ∧ (d ≠ 1 → inside (plane k 3) x y z) := by
  have := (S.le d h).2
  --> this : ∀ c < 3, extent k d c ≤ extent k 1 c ∧ (d = 1 ∨ extent k d c ≤ extent k 3 c)
  simp only [Nat.forall_lt_succ_right, extent.e, pick.e, Numerics.inside] at this I ⊢
  --> I : x < (plane k d).nx ∧ y < (plane k d).ny ∧ z < (plane k d).nz
  --> ⊢ (x < (plane k 1).nx ∧ y < (plane k 1).ny ∧ z < (plane k 1).nz) ∧ (d ≠ 1 → x < (plane k 3).nx ∧ y < (plane k 3).ny ∧ z < (plane k 3).nz)
  have l := S.eq.1
  --> l : (info k).ax < 3
  interval_cases (info k).ax <;> simp at this <;> omega

structure Making (m rnd : ℕ → ℕ) (pr pt g k n R T U : ℕ) : Prop where
  mem : Mem m rnd pr pt g
  top : ∀ p < U, m p ≤ TOP
  le : pr ≤ 𝔹
  shaped : Shaped k n R
  made : Made g k T U

def Sums (m pr k a x y z s) := ∀ m', Below m ((plane k 3).page * 1024) m' → ∀ d ρ, ∃ S, entry m' pr k d a x y z ρ = digit m' pr k d a x y z ρ S ∧ Reps S s

/-- Each die has two halves. -/
def seed (k a x y z : ℕ) := if inside (plane k 3) x y z then 2 * (place (plane k 3) 3 a x y + z) else 2 * (place (plane k 1) 0 a x y + slot z) + z % 2
def toss (rnd : ℕ → ℕ) (i : ℕ) := cut (32 * (i % 2)) 31 (rnd (i / 2))

lemma _root_.Numerics.Made.order (M : Made g k T U) (h : d < 3) :
    T ≤ (plane k 3).page * 1024 ∧ (plane k 3).page * 1024 ≤ stop k 3 ∧ stop k 3 ≤ (plane k d).page * 1024 ∧ (plane k d).page * 1024 ≤ stop k d ∧ stop k 1 ≤ U :=
  ⟨M.time.1.2, stop.e .. ▸ le_place, (M.after d (by omega)).resolve_left h.ne, stop.e .. ▸ le_place, M.time.2⟩

lemma place_lt (h : a < (info k).labs) (I : inside (plane k d) x y z) (l : w < stride (plane k d) d) :
    (plane k d).page * 1024 ≤ place (plane k d) d a x y ∧ place (plane k d) d a x y + w < stop k d :=
  ⟨le_place, by have := place_le d h I.1 I.2.1; rw [stop.e]; /-> this : place (plane k d) d a x y + stride (plane k d) d ≤ place (plane k d) d (info k).labs 0 0  ⊢ place (plane k d) d a x y + w < place (plane k d) d (info k).labs 0 0 -/ omega⟩

lemma _root_.Numerics.Made.seed (M : Made g k T U) : ∃ f : ℕ → _, ∀ a < (info k).labs, ∀ x y z, inside (plane k 1) x y z →
    2 * T ≤ seed k a x y z ∧ seed k a x y z < 2 * U ∧ f (seed k a x y z) = (a, x, y, z) := by
  let f (d p) (F : ℕ → ℕ) := let q := plane k d; let i := p - q.page * 1024
    (i / stride q d / q.ny / q.nx, i / stride q d / q.ny % q.nx, i / stride q d % q.ny, F (i % stride q d))
  refine ⟨fun i => if i / 2 < stop k 3 then f 3 (i / 2) id else f 1 (i / 2) fun w => 2 * (w - w / 9) + i % 2, fun a h x y z I => ?_⟩
  --> a : ℕ;  h : a < (info k).labs;  x y z : ℕ;  I : inside (plane k 1) x y z
  --> ⊢ 2 * T ≤ Machine.seed k a x y z ∧ Machine.seed k a x y z < 2 * U ∧ (fun i => if i / 2 < stop k 3 then f 3 (i / 2) id else f 1 (i / 2) fun w => 2 * (w - w / 9) + i % 2) (Machine.seed k a x y z) = (a, x, y, z)
  have := M.order (d := 1) (by simp)
  --> this : T ≤ (plane k 3).page * 1024 ∧ (plane k 3).page * 1024 ≤ stop k 3 ∧ stop k 3 ≤ (plane k 1).page * 1024 ∧ (plane k 1).page * 1024 ≤ stop k 1 ∧ stop k 1 ≤ U
  unfold Machine.seed; split_ifs with J
  --> J : inside (plane k 3) x y z
  --> ⊢ 2 * T ≤ 2 * (place (plane k 3) 3 a x y + z) ∧ 2 * (place (plane k 3) 3 a x y + z) < 2 * U ∧ … (2 * (place (plane k 3) 3 a x y + z)) = (a, x, y, z)
  · have l : z < stride (plane k 3) 3 := by simp [stride.e, J.2.2]
    have := place_lt h J l
    --> this : (plane k 3).page * 1024 ≤ place (plane k 3) 3 a x y ∧ place (plane k 3) 3 a x y + z < stop k 3
    exact ⟨by omega, by omega, by simp [this, f, unplace J.1 J.2.1 l]⟩
  --> J : ¬inside (plane k 3) x y z
  --> ⊢ 2 * T ≤ 2 * (place (plane k 1) 0 a x y + slot z) + z % 2 ∧ 2 * (place (plane k 1) 0 a x y + slot z) + z % 2 < 2 * U ∧ … (2 * (place (plane k 1) 0 a x y + slot z) + z % 2) = (a, x, y, z)
  · have l : slot z < stride (plane k 1) 1 := by simpa [stride.e] using slot_lt I.2.2
    have := place_lt h I l
    --> this : (plane k 1).page * 1024 ≤ place (plane k 1) 1 a x y ∧ place (plane k 1) 1 a x y + slot z < stop k 1
    rw [← (place_eq (d := 1) (by simp)).2]
    --> ⊢ 2 * T ≤ 2 * (place (plane k 1) 1 a x y + slot z) + z % 2 ∧ 2 * (place (plane k 1) 1 a x y + slot z) + z % 2 < 2 * U ∧ … (2 * (place (plane k 1) 1 a x y + slot z) + z % 2) = (a, x, y, z)
    refine ⟨by omega, by omega, ?_⟩
    --> ⊢ (fun i => if i / 2 < stop k 3 then f 3 (i / 2) id else f 1 (i / 2) fun w => 2 * (w - w / 9) + i % 2) (2 * (place (plane k 1) 1 a x y + slot z) + z % 2) = (a, x, y, z)
    simp [Nat.mul_add_div, this.2.not_gt, f, unplace I.1 I.2.1 l]
    rw [if_neg (by omega), slot.e]; congr; /-> ⊢ 2 * (z / 2 + z / 16 - (z / 2 + z / 16) / 9) + z % 2 = z -/ omega

namespace Making
variable (M : Making m rnd pr pt g k n R T U) (ha : a < n)
include M ha

lemma word (hd : d < 4) (I : inside (plane k d) x y 0) (hw : w < stride (plane k d) d) (e : p = place (plane k d) d a x y + w)
    (hz : z = if d = 3 then w else 2 * (w - w / 9)) : m p ≤ TOP ∧ m p = if d ≠ 3 ∧ w % 9 = 8 then corr (upto m p) p else
      if (plane k d).nz ≤ z then 4611686018561605632 else word d z (plane k d).nz (if d % 2 = 1 then rnd p else 0) (entry (upto m p) pr k d a x y) := by
  rw [← M.shaped.eq.2.1] at ha
  --> ha : a < (info k).labs
  have := place_lt ha I hw
  --> this : (plane k d).page * 1024 ≤ place (plane k d) d a x y ∧ place (plane k d) d a x y + w < stop k d
  have t := M.top p <| by
    --> ⊢ p < U
    have := M.made.order (d := 1) (by simp)
    --> this : T ≤ (plane k 3).page * 1024 ∧ (plane k 3).page * 1024 ≤ stop k 3 ∧ stop k 3 ≤ (plane k 1).page * 1024 ∧ (plane k 1).page * 1024 ≤ stop k 1 ∧ stop k 1 ≤ U
    obtain h | rfl := Nat.lt_succ_iff_lt_or_eq.1 hd
    --> h : d < 3
    · have := (M.shaped.le d h).1; /-> this : stop k d ≤ stop k 1 -/ omega
    --> hd : 3 < 4;  I : inside (plane k 3) x y 0;  hw : w < stride (plane k 3) 3
    --> e : p = place (plane k 3) 3 a x y + w;  hz : z = if 3 = 3 then w else 2 * (w - w / 9)
    --> this : (plane k 3).page * 1024 ≤ place (plane k 3) 3 a x y ∧ place (plane k 3) 3 a x y + w < stop k 3
    · omega
  --> t : m p ≤ 18446744073709551615
  refine ⟨t, ?_⟩
  --> ⊢ m p = if d ≠ 3 ∧ w % 9 = 8 then corr (upto m p) p else if (plane k d).nz ≤ z then 4611686018561605632 else Numerics.word d z (plane k d).nz (if d % 2 = 1 then rnd p else 0) (entry (upto m p) pr k d a x y)
  rw [M.mem.page (M.made.page d hd) t (by omega), if_pos hd, locate.e, min_self, anyWord.e]
  simp only [e ▸ unplace (a := a) I.1 I.2.1 hw, ← hz, if_neg ha.not_ge]; /-> ⊢ (if d ≠ 3 ∧ w % 9 = 8 then corr (upto m p) p else if (plane k d).nz ≤ z then 4611686018561605632 else Numerics.word d z (plane k d).nz (if d % 2 = 1 then rnd p else 0) fun x' x'' => if (info k).how = 3 then sparseEntry (upto m p) pr k d a x y x' x'' else if (info k).how = 0 then mixEntry (upto m p) pr k d a x y x' x'' else gemmEntry (upto m p) pr k d a x y x' x'') = … -/ rfl

lemma half (hd : d < 3) (hx : x < (plane k d).nx) (hy : y < (plane k d).ny) (hz : z < 16 * blocks (plane k d).nz) (e : p = place (plane k d) 0 a x y + slot z) :
    Digits (m p) ∧ if z < (plane k d).nz then Ent m pr k d a x y z (cut (32 * (z % 2)) 31 (if d % 2 = 1 then rnd p else 0)) (half (m p) (z % 2))
      else half (m p) (z % 2) = MID := by
  have := blocks.e (plane k d).nz
  --> this : blocks (plane k d).nz = ((plane k d).nz + 15) / 16
  have := slot.e z
  --> this : slot z = z / 2 + z / 16
  obtain ⟨t, h⟩ := M.word ha (w := slot z) (z := z / 2 * 2) (p := p) (by omega) ⟨hx, hy, by omega⟩ (by rw [(place_eq hd).1]; /-> ⊢ slot z < 9 * blocks (plane k d).nz -/ omega)
    (by rwa [(place_eq hd).2]) (by rw [if_neg hd.ne]; /-> ⊢ z / 2 * 2 = 2 * (slot z - slot z / 9) -/ omega)
  --> t : m p ≤ 18446744073709551615
  --> h : m p = if d ≠ 3 ∧ slot z % 9 = 8 then corr (upto m p) p else if (plane k d).nz ≤ z / 2 * 2 then 4611686018561605632 else Numerics.word d (z / 2 * 2) (plane k d).nz (if d % 2 = 1 then rnd p else 0) (entry (upto m p) pr k d a x y)
  rw [if_neg (by omega), word.e, if_neg hd.ne] at h
  --> h : m p = if (plane k d).nz ≤ z / 2 * 2 then 4611686018561605632 else entry (upto m p) pr k d a x y (z / 2 * 2) ((if d % 2 = 1 then rnd p else 0) % 2147483648) + (if z / 2 * 2 + 1 < (plane k d).nz then entry (upto m p) pr k d a x y (z / 2 * 2 + 1) ((if d % 2 = 1 then rnd p else 0) / 4294967296 % 2147483648) else 134217728) * 34359738368
  generalize ite (d % 2 = 1) (rnd p) 0 = ρ at *
  --> ρ : ℕ
  --> h : m p = if (plane k d).nz ≤ z / 2 * 2 then 4611686018561605632 else entry (upto m p) pr k d a x y (z / 2 * 2) (ρ % 2147483648) + (if z / 2 * 2 + 1 < (plane k d).nz then entry (upto m p) pr k d a x y (z / 2 * 2 + 1) (ρ / 4294967296 % 2147483648) else 134217728) * 34359738368
  --> ⊢ Digits (m p) ∧ if z < (plane k d).nz then Ent m pr k d a x y z (cut (32 * (z % 2)) 31 ρ) (Numerics.half (m p) (z % 2)) else …
  have E (z ρ u h) : Ent m pr k d a x y z ρ u := ⟨upto m p, below_upto (e ▸ le_place.trans le_self_add), h⟩
  have A (z ρ h) : _ < 𝔹 := (E z ρ _ ⟨rfl, h⟩).lt hd M.le
  --> A : ∀ (z ρ : ℕ), entry (upto m p) pr k d a x y z ρ ≤ 18446744073709551615 → entry (upto m p) pr k d a x y z ρ < 268435456
  have a := A (z / 2 * 2) (ρ % 2147483648)
  --> ha : a✝ < n;  e : p = place (plane k d) 0 a✝ x y + slot z
  --> h : m p = if (plane k d).nz ≤ z / 2 * 2 then 4611686018561605632 else entry (upto m p) pr k d a✝ x y (z / 2 * 2) (ρ % 2147483648) + (if z / 2 * 2 + 1 < (plane k d).nz then entry (upto m p) pr k d a✝ x y (z / 2 * 2 + 1) (ρ / 4294967296 % 2147483648) else 134217728) * 34359738368
  --> E : ∀ (z ρ u : ℕ), u = entry (upto m p) pr k d a✝ x y z ρ ∧ u ≤ 18446744073709551615 → Ent m pr k d a✝ x y z ρ u
  --> A : ∀ (z ρ : ℕ), entry (upto m p) pr k d a✝ x y z ρ ≤ 18446744073709551615 → entry (upto m p) pr k d a✝ x y z ρ < 268435456
  --> a : entry (upto m p) pr k d a✝ x y (z / 2 * 2) (ρ % 2147483648) ≤ 18446744073709551615 → entry (upto m p) pr k d a✝ x y (z / 2 * 2) (ρ % 2147483648) < 268435456
  --> ⊢ Digits (m p) ∧ if z < (plane k d).nz then Ent m pr k d a✝ x y z (cut (32 * (z % 2)) 31 ρ) (Numerics.half (m p) (z % 2)) else …
  have b := A (z / 2 * 2 + 1) (ρ / 𝕎 % 2147483648)
  --> b : entry (upto m p) pr k d a✝ x y (z / 2 * 2 + 1) (ρ / 4294967296 % 2147483648) ≤ 18446744073709551615 → entry (upto m p) pr k d a✝ x y (z / 2 * 2 + 1) (ρ / 4294967296 % 2147483648) < 268435456
  refine ⟨⟨by split_ifs at h <;> omega⟩, ?_⟩
  --> ⊢ if z < (plane k d).nz then Ent m pr k d a✝ x y z (cut (32 * (z % 2)) 31 ρ) (Numerics.half (m p) (z % 2)) else Numerics.half (m p) (z % 2) = 134217728
  obtain ⟨o, c⟩ | ⟨o, c⟩ : z % 2 = 0 ∧ z / 2 * 2 = z ∨ z % 2 = 1 ∧ z / 2 * 2 + 1 = z := by omega
  all_goals
    rw [c] at h; simp only [c] at a b; simp [o, half.e, cut]
    split_ifs at h ⊢ <;> (try apply E) <;> omega

omit ha in
lemma filled (hd : d < 3) : Filled m (plane k d) n := fun a ha x hx y hy => by
  --> ⊢ Holds m 0 (place (plane k d) 0 a x y) (blocks (plane k d).nz) fun x_1 => ↑(dig m (plane k d) 0 a x y x_1) - 134217728
  have := M.made.order hd
  --> this : T ≤ (plane k 3).page * 1024 ∧ (plane k 3).page * 1024 ≤ stop k 3 ∧ stop k 3 ≤ (plane k d).page * 1024 ∧ (plane k d).page * 1024 ≤ stop k d ∧ stop k 1 ≤ U
  have := M.made.time
  --> this : (54 ≤ T ∧ T ≤ (plane k 3).page * 1024) ∧ stop k 1 ≤ U
  refine Vec.holds ⟨.inr (le_place.trans' (by omega)), fun b h => ⟨?_, fun i l => ?_⟩⟩ hx hy fun z h l => by
    --> z : ℕ;  h : z < 16 * blocks (plane k d).nz;  l : (plane k d).nz ≤ z
    --> ⊢ Numerics.half (m (place (plane k d) 0 a x y + slot z)) (z % 2) = 134217728
    simpa only [if_neg l.not_gt] using (M.half ha hd hx hy h rfl).2
  --> b : ℕ;  h : b < blocks (plane k d).nz
  --> ⊢ m (place (plane k d) 0 a x y + 9 * b + 8) = corr m (place (plane k d) 0 a x y + 9 * b + 8)
  · rw [(M.word ha (w := 9 * b + 8) (by omega) ⟨hx, hy, by rw [blocks.e] at h; omega⟩ (by rw [(place_eq hd).1]; /-> ⊢ 9 * b + 8 < 9 * blocks (plane k d).nz -/ omega)
      (by rw [(place_eq hd).2, add_assoc]) rfl).2, if_pos (by omega), Below.corr below_upto]
  --> b : ℕ;  h : b < blocks (plane k d).nz;  i : ℕ;  l : i < 8
  --> ⊢ Digits (m (place (plane k d) 0 a x y + 9 * b + i))
  · exact (M.half ha (z := 16 * b + 2 * i) hd hx hy (by omega) (by rw [slot.e]; omega)).1

lemma ent (I : inside (plane k d) x y z) (hd : d < 3 := by simp) :
    Ent m pr k d a x y z (cut (32 * (z % 2)) 31 (if d % 2 = 1 then rnd (place (plane k d) 0 a x y + slot z) else 0)) (dig m (plane k d) 0 a x y z) := by
  rw [dig.e, if_pos I]
  --> ⊢ Ent m pr k d a x y z … (Numerics.half (m (place (plane k d) 0 a x y + slot z)) ((z + 0) % 2))
  exact (if_pos I.2.2).mp (M.half ha hd I.1 I.2.1 (by have := I.2.2; rw [blocks.e]; omega) rfl).2

variable (H : Sums m pr k a x y z s)
include H

lemma cached (p0 : pr = 0) (I : inside (plane k 3) x y z) :
    Rep (m (place (plane k 3) 3 a x y + z)) (low s (if inside (plane k 2) x y z then 1 else 0) (toss rnd (seed k a x y z)) + 4 * BIAS) := by
  obtain ⟨S, e, h⟩ := H (upto m (place (plane k 3) 3 a x y + z)) (below_upto (le_place.trans le_self_add)) 3 (toss rnd (seed k a x y z))
  --> S : ℕ → ℕ → ℕ
  --> e : entry (upto m (place (plane k 3) 3 a x y + z)) pr k 3 a x y z (toss rnd (seed k a x y z)) = digit (upto m (place (plane k 3) 3 a x y + z)) pr k 3 a x y z (toss rnd (seed k a x y z)) S
  --> h : Reps S s
  convert h.rounded using 1
  --> ⊢ m (place (plane k 3) 3 a x y + z) = rounded … (toss rnd (seed k a x y z)) S
  rw [(M.word ha (w := z) (by simp) ⟨I.1, I.2.1, I.2.2.pos⟩ (by simp [stride.e, I.2.2]) rfl rfl).2]
  --> ⊢ (if 3 ≠ 3 ∧ z % 9 = 8 then corr (upto m (place (plane k 3) 3 a x y + z)) (place (plane k 3) 3 a x y + z) else if (plane k 3).nz ≤ if 3 = 3 then z else 2 * (z - z / 9) then 4611686018561605632 else Numerics.word 3 (if 3 = 3 then z else 2 * (z - z / 9)) (plane k 3).nz (if 3 % 2 = 1 then rnd (place (plane k 3) 3 a x y + z) else 0) (entry (upto m (place (plane k 3) 3 a x y + z)) pr k 3 a x y)) = …
  simpa [word.e, digit.e, p0, toss, seed, I, I.2.2.not_ge, cut] using e

lemma real (p0 : pr = 0) (I : inside (plane k 1) x y z) : let q := if inside (plane k 2) x y z then 1 else 𝔹
    whole (dig m (plane k 0) 0 a x y z) (dig m (plane k 1) 0 a x y z) (dig m (plane k 2) 0 a x y z) = total s + q * nz (total s / q) (toss rnd (seed k a x y z)) := by
  obtain ⟨c, hc⟩ : ∃ c, c = low s (if inside (plane k 2) x y z then 1 else 0) (toss rnd (seed k a x y z)) := ⟨_, rfl⟩
  have A (d) (hd : d < 3) (J : inside (plane k d) x y z) : ∃ u v, Rep u (c + 4 * BIAS) ∧ Rep v (s 0 0 + c / 𝔹 + MID * 𝔹 + MID) ∧ (d = 2 → u ≤ TOP) ∧
      dig m (plane k d) 0 a x y z ≤ TOP ∧ dig m (plane k d) 0 a x y z = if d = 2 then u % 𝔹 else split k d x y z v := by
    have := M.made.order hd
    --> this : T ≤ (plane k 3).page * 1024 ∧ (plane k 3).page * 1024 ≤ stop k 3 ∧ stop k 3 ≤ (plane k d).page * 1024 ∧ (plane k d).page * 1024 ≤ stop k d ∧ stop k 1 ≤ U
    have := (M.shaped.le d hd).1
    --> this : stop k d ≤ stop k 1
    obtain ⟨m', B, e, t⟩ := M.ent ha J hd
    --> m' : ℕ → ℕ;  B : Below m ((plane k d).page * 1024) m'
    --> e : dig m (plane k d) 0 a x y z = entry m' pr k d a x y z (cut (32 * (z % 2)) 31 (if d % 2 = 1 then rnd (place (plane k d) 0 a x y + slot z) else 0))
    --> t : dig m (plane k d) 0 a x y z ≤ 18446744073709551615
    obtain ⟨S, f, h⟩ := H m' B.mono d _
    --> S : ℕ → ℕ → ℕ;  f : entry m' pr k d a x y z ?m.248 = digit m' pr k d a x y z ?m.248 S;  h : Reps S s
    rw [f, digit_eq hd, if_neg (by omega)] at e
    --> e : dig m (plane k d) 0 a x y z = have c := if inside (plane k 3) x y z then m' (place (plane k 3) 3 a x y + z) else rounded 0 … S; if d = 2 then c % 268435456 else split k d x y z (minus (S 0 0 + carry c) 2269814246420250624)
    --> f : entry m' pr k d a x y z (cut (32 * (z % 2)) 31 (if d % 2 = 1 then rnd (place (plane k d) 0 a x y + slot z) else 0)) = digit m' pr k d a x y z (cut (32 * (z % 2)) 31 (if d % 2 = 1 then rnd (place (plane k d) 0 a x y + slot z) else 0)) S
    extract_lets u at e
    --> u : ℕ
    --> e : dig m (plane k d) 0 a x y z = if d = 2 then u % 268435456 else split k d x y z (minus (S 0 0 + carry u) 2269814246420250624)
    suffices Rep u (c + 4 * BIAS) ∧ (d = 2 → u ≤ TOP) by
      --> this : Rep u (c + 4 * 2305843009213693952) ∧ (d = 2 → u ≤ 18446744073709551615)
      refine ⟨u, _, this.1, ?_, this.2, t, e⟩
      --> ⊢ Rep (minus (S 0 0 + carry u) 2269814246420250624) (s 0 0 + c / 268435456 + 134217728 * 268435456 + 134217728)
      exact ((h 0 (by simp) 0).add this.1.carry).minus.to
    by_cases K : inside (plane k 3) x y z <;> unfold u
    --> K : inside (plane k 3) x y z  ⊢ (long)
    · have := place_lt (w := z) (M.shaped.eq.2.1 ▸ ha) K (by simp [stride.e, K.2.2])
      --> this : (plane k 3).page * 1024 ≤ place (plane k 3) 3 a x y ∧ place (plane k 3) 3 a x y + z < stop k 3
      --> ⊢ (long)
      rw [if_pos K, B _ (by omega), hc]
      --> ⊢ Rep (m (place (plane k 3) 3 a x y + z)) (low s (if inside (plane k 2) x y z then 1 else 0) (toss rnd (seed k a x y z)) + 4 * 2305843009213693952) ∧ (d = 2 → m (place (plane k 3) 3 a x y + z) ≤ 18446744073709551615)
      exact ⟨M.cached ha H p0 K, fun _ => M.top _ (by omega)⟩
    --> K : ¬inside (plane k 3) x y z  ⊢ (long)
    · obtain rfl := not_not.1 (mt (M.shaped.inside J hd).2 K)
      --> hd : 1 < 3;  J : inside (plane k 1) x y z
      --> this✝ : T ≤ (plane k 3).page * 1024 ∧ (plane k 3).page * 1024 ≤ stop k 3 ∧ stop k 3 ≤ (plane k 1).page * 1024 ∧ (plane k 1).page * 1024 ≤ stop k 1 ∧ stop k 1 ≤ U
      --> this : stop k 1 ≤ stop k 1;  B : Below m ((plane k 1).page * 1024) m'
      --> t : dig m (plane k 1) 0 a x y z ≤ 18446744073709551615
      --> f : entry m' pr k 1 a x y z (cut (32 * (z % 2)) 31 (if 1 % 2 = 1 then rnd (place (plane k 1) 0 a x y + slot z) else 0)) = digit m' pr k 1 a x y z (cut (32 * (z % 2)) 31 (if 1 % 2 = 1 then rnd (place (plane k 1) 0 a x y + slot z) else 0)) S
      --> e : dig m (plane k 1) 0 a x y z = if 1 = 2 then u % 268435456 else split k 1 x y z …  ⊢ (long)
      refine ⟨(if_neg K).substr (p := (Rep · _)) (h.rounded.to ?_), by simp⟩
      --> ⊢ low s 0 (cut (32 * (z % 2)) 31 (if 1 % 2 = 1 then rnd (place (plane k 1) 0 a x y + slot z) else 0)) + 4 * 2305843009213693952 = c + 4 * 2305843009213693952
      rw [hc, if_neg fun h : inside (plane k 2) x y z => K ((M.shaped.inside h).2 (by simp)), toss, seed, if_neg K]
      --> ⊢ … = low s 0 (cut (32 * ((2 * (place (plane k 1) 0 a x y + slot z) + z % 2) % 2)) 31 (rnd ((2 * (place (plane k 1) 0 a x y + slot z) + z % 2) / 2))) + 4 * 2305843009213693952
      simp [Nat.mul_add_div]
  have Z {d} (h : ¬inside (plane k d) x y z) : dig m (plane k d) 0 a x y z = MID := (dig.e ..).trans (if_neg h)
  have V : dig m (plane k 0) 0 a x y z * 𝔹 + dig m (plane k 1) 0 a x y z = s 0 0 + c / 𝔹 + MID * 𝔹 + MID := by
    obtain ⟨-, v, -, ⟨_⟩, -, t, (e : _ = split ..)⟩ := A 1 (by simp) I
    --> v : ℕ
    --> eq✝ : v ≤ 18446744073709551615 → ↑v = s 0 0 + c / 268435456 + 134217728 * 268435456 + 134217728
    --> t : dig m (plane k 1) 0 a x y z ≤ 18446744073709551615
    --> e : dig m (plane k 1) 0 a x y z = split k 1 x y z v
    obtain ⟨_, h, (_ : _ = v % 𝔹)⟩ := split_eq (e.ge.trans t)
    --> left✝ : v / 268435456 < 268435456;  h : ¬inside (plane k 0) x y z → v / 268435456 = 134217728
    --> right✝ : split k 1 x y z v = v % 268435456
    by_cases J : inside (plane k 0) x y z
    --> J : inside (plane k 0) x y z
    · obtain ⟨-, v, -, ⟨_⟩, -, t, (e : _ = split ..)⟩ := A 0 (by simp) J
      --> eq✝¹ : v✝ ≤ 18446744073709551615 → ↑v✝ = s 0 0 + c / 268435456 + 134217728 * 268435456 + 134217728
      --> e✝ : dig m (plane k 1) 0 a x y z = split k 1 x y z v✝;  left✝ : v✝ / 268435456 < 268435456
      --> h : ¬inside (plane k 0) x y z → v✝ / 268435456 = 134217728
      --> right✝ : split k 1 x y z v✝ = v✝ % 268435456;  t : dig m (plane k 0) 0 a x y z ≤ 18446744073709551615
      --> e : dig m (plane k 0) 0 a x y z = split k 0 x y z v
      obtain ⟨_, -, (_ : _ = v / 𝔹)⟩ := split_eq (e.ge.trans t)
      --> right✝ : split k 0 x y z v = v / 268435456
      clear h; omega
    --> J : ¬inside (plane k 0) x y z
    · replace h := h J; have := Z J; /-> h : v / 268435456 = 134217728;  this : dig m (plane k 0) 0 a x y z = 134217728 -/ omega
  rify at V
  --> V : … = ↑(s 0 0) + ↑(c / 268435456) + 134217728 * 268435456 + 134217728
  rw [whole.e, Nat.cast_add, Nat.cast_mul, Nat.cast_ofNat, V]
  --> ⊢ let q := …; (↑(s 0 0) + ↑(c / 268435456) + 134217728 * 268435456 + 134217728) * 268435456 + ↑(dig m (plane k 2) 0 a x y z) - 9671406592945830550831104 = …
  split_ifs at hc ⊢ with J <;> simp only [nz, floor_total, ← hc]
  --> J : inside (plane k 2) x y z;  hc : c = low s 1 (toss rnd (seed k a x y z))
  --> ⊢ … = total s + 1 * (↑(s 0 0 * 268435456 + c - 134217728) - total s / 1)
  · obtain ⟨u, -, ⟨_⟩, -, _, -, (_ : _ = u % 𝔹)⟩ := A 2 (by simp) J
    --> u : ℕ;  eq✝ : u ≤ 18446744073709551615 → ↑u = c + 4 * 2305843009213693952
    --> left✝ : 2 = 2 → u ≤ 18446744073709551615;  right✝ : dig m (plane k 2) 0 a x y z = u % 268435456
    have : c / 𝔹 * 𝔹 + dig m (plane k 2) 0 a x y z = c := by omega
    rify at this ⊢; /-> this : ↑(c / 268435456) * 268435456 + ↑(dig m (plane k 2) 0 a x y z) = ↑c  ⊢ … = total s + 1 * (↑(s 0 0) * 268435456 + ↑c - 134217728 - total s / 1) -/ linear_combination this
  --> J : ¬inside (plane k 2) x y z;  hc : c = low s 0 (toss rnd (seed k a x y z))
  --> ⊢ … = total s + 268435456 * (↑(s 0 0 + c / 268435456) - total s / 268435456)
  · push_cast [Z J]; /-> ⊢ … + 134217728 - 9671406592945830550831104 = total s + 268435456 * (↑(s 0 0) + ↑(c / 268435456) - total s / 268435456) -/ ring

lemma mod (p0 : pr ≠ 0) (I : inside (plane k 1) x y z) : (pr : ℤ) ∣ dig m (plane k 1) 0 a x y z - MID - ∑ e ∈ range 4, s 1 e * 𝔹 ^ (3 - e) := by
  have := M.made.order (d := 1) (by simp)
  --> this : T ≤ (plane k 3).page * 1024 ∧ (plane k 3).page * 1024 ≤ stop k 3 ∧ stop k 3 ≤ (plane k 1).page * 1024 ∧ (plane k 1).page * 1024 ≤ stop k 1 ∧ stop k 1 ≤ U
  obtain ⟨m', B, e, t⟩ := M.ent ha I
  --> m' : ℕ → ℕ;  B : Below m ((plane k 1).page * 1024) m'
  --> e : dig m (plane k 1) 0 a x y z = entry m' pr k 1 a x y z (cut (32 * (z % 2)) 31 (if 1 % 2 = 1 then rnd (place (plane k 1) 0 a x y + slot z) else 0))
  --> t : dig m (plane k 1) 0 a x y z ≤ 18446744073709551615
  obtain ⟨S, f, h⟩ := H m' B.mono 1 _
  --> S : ℕ → ℕ → ℕ;  f : entry m' pr k 1 a x y z ?m.118 = digit m' pr k 1 a x y z ?m.118 S;  h : Reps S s
  rw [f, digit_eq (by simp), if_pos p0] at e
  --> e : dig m (plane k 1) 0 a x y z = folded pr S
  --> f : entry m' pr k 1 a x y z (cut (32 * (z % 2)) 31 (if 1 % 2 = 1 then rnd (place (plane k 1) 0 a x y + slot z) else 0)) = digit m' pr k 1 a x y z (cut (32 * (z % 2)) 31 (if 1 % 2 = 1 then rnd (place (plane k 1) 0 a x y + slot z) else 0)) S
  rw [e] at t ⊢
  --> t : folded pr S ≤ 18446744073709551615
  --> ⊢ ↑pr ∣ ↑(folded pr S) - 134217728 - ∑ e ∈ range 4, s 1 e * 268435456 ^ (3 - e)
  exact h.folded p0 t

end Making

/-! From here on, the coordinates are the two long bonds and the row. -/

abbrev rot {α} (k : ℕ) (f : ℕ → ℕ → ℕ → α) (i e r : ℕ) := f (pick (info k).ax i e r) (pick (info k).ax e r i) (pick (info k).ax r i e)
def dg (m : ℕ → ℕ) (k d a i e r : ℕ) : ℤ := rot k (dig m (plane k d) 0 a) i e r - MID

lemma _root_.Numerics.Shaped.iff (S : Shaped k n R) : rot k (inside (plane k d)) i e r ↔ i < extent k d 0 ∧ e < extent k d 1 ∧ r < extent k d 2 := by
  have := S.eq.1
  --> this : (info k).ax < 3
  simp only [rot, extent.e, pick.e, Numerics.inside]
  interval_cases (info k).ax <;> simp <;> omega

lemma _root_.Numerics.Shaped.dg (S : Shaped k n R) (h : ¬(i < extent k d 0 ∧ e < extent k d 1 ∧ r < extent k d 2)) : dg m k d a i e r = 0 := by
  rw [Machine.dg, rot, dig.e, if_neg (mt S.iff.1 h)]; /-> ⊢ ↑134217728 - 134217728 = 0 -/ rfl
lemma _root_.Numerics.Shaped.zero (S : Shaped k n R) (h : ¬(i < extent k 1 0 ∧ e < extent k 1 1 ∧ r < R)) (l : d < 3) : Machine.dg m k d a i e r = 0 := by
  have := (S.le d l).2; have := S.eq
  --> this✝ : ∀ c < 3, extent k d c ≤ extent k 1 c ∧ (d = 1 ∨ extent k d c ≤ extent k 3 c)
  --> this : (info k).ax < 3 ∧ (info k).labs = n ∧ extent k 1 2 = R ∧ stop k 1 < 4294967296
  simp only [Nat.forall_lt_succ_right] at *
  --> this : (((∀ m < 0, extent k d m ≤ extent k 1 m ∧ (d = 1 ∨ extent k d m ≤ extent k 3 m)) ∧ extent k d 0 ≤ extent k 1 0 ∧ (d = 1 ∨ extent k d 0 ≤ extent k 3 0)) ∧ extent k d 1 ≤ extent k 1 1 ∧ (d = 1 ∨ extent k d 1 ≤ extent k 3 1)) ∧ extent k d 2 ≤ extent k 1 2 ∧ (d = 1 ∨ extent k d 2 ≤ extent k 3 2)
  exact S.dg (by omega)

lemma val_eq : val m k a i e r = if a < (info k).labs then (dg m k 0 a i e r * 𝔹 + dg m k 1 a i e r : ℝ) * 𝔹 + dg m k 2 a i e r else 0 := by
  simp only [val.e, whole.e, dgOf.e, dgAt.e, dg, rot]; push_cast; ring_nf

lemma _root_.Numerics.Shaped.val (S : Shaped k n R) (h : ¬(a < n ∧ i < extent k 1 0 ∧ e < extent k 1 1 ∧ r < R)) : val m k a i e r = 0 := by
  rw [val_eq, S.eq.2.1]
  --> ⊢ (if a < n then (↑(dg m k 0 a i e r) * 268435456 + ↑(dg m k 1 a i e r)) * 268435456 + ↑(dg m k 2 a i e r) else 0) = 0
  exact ite_eq_right_iff.2 fun l => by simp [S.zero fun k => h ⟨l, k⟩]

lemma Below.dig (B : Below m (place q 0 n 0 0) m') (h : a < n) : dig m' q c a x y z = dig m q c a x y z := by
  rw [dig.e, dig.e]
  --> ⊢ (if x < q.nx ∧ y < q.ny ∧ z < q.nz then half (m' (place q 0 a x y + slot z)) ((z + c) % 2) else 134217728) = if x < q.nx ∧ y < q.ny ∧ z < q.nz then half (m (place q 0 a x y + slot z)) ((z + c) % 2) else 134217728
  exact ite_congr rfl (fun I => by rw [B _ ((place_le 0 h I.1 I.2.1).trans_lt' (by simpa using slot_lt I.2.2))]) fun _ => rfl

lemma _root_.Numerics.Shaped.place (S : Shaped k n R) (h : d < 3) : place (plane k d) 0 n 0 0 ≤ stop k 1 := by
  simpa only [stop.e k d, S.eq, (place_eq h).2] using (S.le d h).1

lemma Below.val (B : Below m (stop k 1) m') (S : Shaped k n R) : val m' k = val m k := by
  ext; rw [val_eq, val_eq, S.eq.2.1]
  --> ⊢ (if x✝³ < n then (↑(dg m' k 0 x✝³ x✝² x✝¹ x✝) * 268435456 + ↑(dg m' k 1 x✝³ x✝² x✝¹ x✝)) * 268435456 + ↑(dg m' k 2 x✝³ x✝² x✝¹ x✝) else 0) = if x✝³ < n then (↑(dg m k 0 x✝³ x✝² x✝¹ x✝) * 268435456 + ↑(dg m k 1 x✝³ x✝² x✝¹ x✝)) * 268435456 + ↑(dg m k 2 x✝³ x✝² x✝¹ x✝) else 0
  exact ite_congr rfl (fun h => by simp [dg, rot, fun d (l : d < 3) c x y z => @Below.dig m m' x y z _ c _ _ (B.mono (S.place l)) h]) fun _ => rfl

def Narrow (k : ℕ) := ∀ d < 4, d = 1 ∨ extent k d 0 = 0
lemma Narrow.dg (N : Narrow k) (S : Shaped k n R) : dg m k 0 a i e r = 0 ∧ dg m k 2 a i e r = 0 :=
  ⟨S.dg (by have := N 0; omega), S.dg (by have := N 2; /-> this : 2 < 4 → 2 = 1 ∨ extent k 2 0 = 0  ⊢ ¬(i < extent k 2 0 ∧ e < extent k 2 1 ∧ r < extent k 2 2) -/ omega)⟩

def grain (k i e : ℕ) : ℝ := if i < extent k 2 0 ∧ e < extent k 2 1 then 1 else 𝔹

structure Rounds (m rnd : ℕ → ℕ) (pr k n a i e r : ℕ) (x : ℝ) : Prop where
  real : pr = 0 → val m k a i e r - x =
    if a < n ∧ i < extent k 1 0 ∧ e < extent k 1 1 then grain k i e * nz (x / grain k i e) (toss rnd (rot k (seed k a) i e r)) else 0
  mod : pr ≠ 0 → ∃ z : ℤ, val m k a i e r - 𝔹 ^ 4 * x = pr * 𝔹 * z

def Yields (m pr k a i e r x) := ∃ s, rot k (Sums m pr k a) i e r s ∧ total s = x ∧ (pr ≠ 0 → ∀ e, s 0 e = 0 ∧ s 2 e = 0)

theorem Making.rounds {x} (M : Making m rnd pr pt g k n R T U) (N : pr ≠ 0 → Narrow k) (l : r < R)
    (h : if a < n ∧ i < extent k 1 0 ∧ e < extent k 1 1 then Yields m pr k a i e r x else x = 0) :
    Rounds m rnd pr k n a i e r x := by
  split_ifs at h with I
  swap; /-> I : ¬(a < n ∧ i < extent k 1 0 ∧ e < extent k 1 1);  h : x = 0 -/ constructor <;> simp [h, I, M.shaped.val (a := a) (i := i) (e := e) (r := r) (by omega)]
  --> I : a < n ∧ i < extent k 1 0 ∧ e < extent k 1 1;  h : Yields m pr k a i e r x
  obtain ⟨s, H, rfl, z⟩ := h
  --> s : ℕ → ℕ → ℤ;  H : rot k (Sums m pr k a) i e r s;  z : pr ≠ 0 → ∀ (e : ℕ), s 0 e = 0 ∧ s 2 e = 0
  --> ⊢ Rounds m rnd pr k n a i e r (total s)
  have J := M.shaped.iff.2 ⟨I.2.1, I.2.2, M.shaped.eq.2.2.1 ▸ l⟩
  --> J : rot k (inside (plane k 1)) i e r
  refine ⟨fun p => ?_, fun p => ?_⟩
  --> p : pr = 0
  --> ⊢ val m k a i e r - total s = if a < n ∧ i < extent k 1 0 ∧ e < extent k 1 1 then grain k i e * nz (total s / grain k i e) (toss rnd (rot k (seed k a) i e r)) else 0
  · simp only [val.e, dgOf.e, dgAt.e, M.real I.1 H p J, M.shaped.iff, M.made.rows, M.shaped.eq, I, l, grain, and_true, if_true, add_sub_cancel_left]
  --> p : pr ≠ 0  ⊢ ∃ z, val m k a i e r - 268435456 ^ 4 * total s = ↑pr * 268435456 * ↑z
  · obtain ⟨c, h⟩ := M.mod I.1 H p J
    --> c : ℤ
    --> h : ↑(dig m (plane k 1) 0 a (pick (info k).ax i e r) (pick (info k).ax e r i) (pick (info k).ax r i e)) - 134217728 - ∑ e ∈ range 4, s 1 e * 268435456 ^ (3 - e) = ↑pr * c
    use c; rify at h
    --> h : … - ∑ x ∈ range 4, ↑(s 1 x) * 268435456 ^ (3 - x) = ↑pr * ↑c
    --> ⊢ val m k a i e r - 268435456 ^ 4 * total s = ↑pr * 268435456 * ↑c
    simp [val_eq, M.shaped.eq, I, (N p).dg M.shaped, total, z p, sum_range_succ] at h ⊢
    --> h : … - (↑(s 1 0) * 268435456 ^ 3 + ↑(s 1 1) * 268435456 ^ 2 + ↑(s 1 2) * 268435456 + ↑(s 1 3)) = ↑pr * ↑c
    --> ⊢ ↑(dg m k 1 a i e r) * 268435456 - 268435456 ^ 4 * (↑(s 1 0) + ↑(s 1 1) * 268435456 / 268435456 ^ 2 + ↑(s 1 2) * 268435456 / 268435456 ^ 3 + ↑(s 1 3) * 268435456 / 268435456 ^ 4) = ↑pr * 268435456 * ↑c
    push_cast [dg, rot]; /-> ⊢ (↑(dig m (plane k 1) 0 a (pick (info k).ax i e r) (pick (info k).ax e r i) (pick (info k).ax r i e)) - 134217728) * 268435456 - … = ↑pr * 268435456 * ↑c -/ linear_combination 𝔹 * h

end
end Numerics.Machine

end

section -- G.Box


/-! Sums over finitely many coordinates, and facts on quadratic forms. -/

namespace Gap
open Finset Matrix Kronecker MatrixOrder
noncomputable section
attribute [instance 10] Module.Flat.isTorsionFree

section
open Classical
variable {I A : Type} [DecidableEq I] [Fintype A] {R R' : Finset I}

def agree (R : Finset I) (σ : I → A) : Finset (I → A) := univ.image (Function.updateFinset σ R)

@[simp] lemma mem_agree {σ τ : I → A} : τ ∈ agree R σ ↔ ∀ i ∉ R, τ i = σ i := by
  simp only [agree, mem_image, mem_univ, true_and, funext_iff, Function.updateFinset]
  --> ⊢ (∃ a, ∀ (x : I), (if hi : x ∈ R then a ⟨x, hi⟩ else σ x) = τ x) ↔ ∀ i ∉ R, τ i = σ i
  exact ⟨by grind, fun h => ⟨fun i => τ i, by grind⟩⟩

@[simp] lemma agree_empty (σ : I → A) : agree ∅ σ = {σ} := by ext; /-> ⊢ a✝ ∈ agree ∅ σ ↔ a✝ ∈ {σ} -/ simp [funext_iff]

lemma sum_agree_one (i) (σ : I → A) (f : _ → ℝ) : ∑ τ ∈ agree {i} σ, f τ = ∑ a, f (Function.update σ i a) := by
  refine (sum_nbij' (Function.update σ i) (· i) ?_ ?_ ?_ ?_ ?_).symm <;> simp [funext_iff] <;> grind

lemma sum_agree_union (d : Disjoint R R') (σ : I → A) (f : _ → ℝ) :
    ∑ τ ∈ agree (R ∪ R') σ, f τ = ∑ τ ∈ agree R σ, ∑ τ' ∈ agree R' τ, f τ' := by
  rw [← sum_fiberwise_of_maps_to (g := fun τ => R.piecewise τ σ) (t := agree R σ) (by simp +contextual)]
  --> ⊢ ∑ j ∈ agree R σ, ∑ i ∈ agree (R ∪ R') σ with R.piecewise i σ = j, f i = …
  refine sum_congr rfl fun τ h => sum_congr ?_ fun _ _ => rfl
  --> τ : I → A;  h : τ ∈ agree R σ  ⊢ {i ∈ agree (R ∪ R') σ | R.piecewise i σ = τ} = agree R' τ
  ext
  --> ⊢ a✝ ∈ {i ∈ agree (R ∪ R') σ | R.piecewise i σ = τ} ↔ a✝ ∈ agree R' τ
  simp [funext_iff, piecewise, disjoint_left] at *
  --> d : ∀ ⦃a : I⦄, a ∈ R → a ∉ R';  h : ∀ i ∉ R, τ i = σ i
  --> ⊢ ((∀ i ∉ R, i ∉ R' → a✝ i = σ i) ∧ ∀ (x : I), (if x ∈ R then a✝ x else σ x) = τ x) ↔ ∀ i ∉ R', a✝ i = τ i
  grind

lemma sum_agree_mul (d : Disjoint R R') (σ : I → A) {f g : (I → A) → ℝ}
    (hf : ∀ σ τ, (∀ i ∉ R', σ i = τ i) → f σ = f τ) (hg : ∀ σ τ, (∀ i ∉ R, σ i = τ i) → g σ = g τ) :
    ∑ τ ∈ agree (R ∪ R') σ, f τ * g τ = (∑ τ ∈ agree R σ, f τ) * ∑ τ ∈ agree R' σ, g τ := by
  rw [sum_mul_sum, ← sum_product']
  --> ⊢ ∑ τ ∈ agree (R ∪ R') σ, f τ * g τ = ∑ x ∈ agree R σ ×ˢ agree R' σ, f x.1 * g x.2
  refine sum_nbij' (fun τ => (R.piecewise τ σ, R'.piecewise τ σ)) (fun τ => R.piecewise τ.1 τ.2) ?_ ?_ ?_ ?_
    fun τ h => congrArg₂ _ (hf _ _ ?_) (hg _ _ ?_) <;> clear hf hg <;>
    simp [funext_iff, piecewise, disjoint_left] at * <;> grind

lemma sum_agree_prod (σ : I → A) (φ : I → A → ℝ) : ∑ τ ∈ agree R σ, ∏ i ∈ R, φ i (τ i) = ∏ i ∈ R, ∑ a, φ i a := by
  induction R using Finset.induction with
  --> ⊢ ∑ τ ∈ agree ∅ σ, ∏ i ∈ ∅, φ i (τ i) = ∏ i ∈ ∅, ∑ a, φ i a
  | empty => simp
  | insert i R h ih =>
    --> i : I;  h : i ∉ R;  ih : ∑ τ ∈ agree R σ, ∏ i ∈ R, φ i (τ i) = ∏ i ∈ R, ∑ a, φ i a
    --> ⊢ ∑ τ ∈ agree (insert i R) σ, ∏ i ∈ insert i R, φ i (τ i) = ∏ i ∈ insert i R, ∑ a, φ i a
    simp only [prod_insert h]
    --> ⊢ ∑ x ∈ agree (insert i R) σ, φ i (x i) * ∏ i ∈ R, φ i (x i) = (∑ a, φ i a) * ∏ i ∈ R, ∑ a, φ i a
    rw [insert_eq, sum_agree_mul (by simpa) _ (by grind) fun _ _ _ => prod_congr rfl (by grind), ih, sum_agree_one]
    --> ⊢ (∑ a, φ i (Function.update σ i a i)) * ∏ i ∈ R, ∑ a, φ i a = (∑ a, φ i a) * ∏ i ∈ R, ∑ a, φ i a
    simp

lemma sum_agree_out (h : R ⊆ R') (σ : I → A) (φ : I → A → ℝ) {f : (I → A) → ℝ}
    (hf : ∀ σ τ, (∀ i ∉ R' \ R, σ i = τ i) → f σ = f τ) :
    ∑ τ ∈ agree R' σ, f τ * ∏ i ∈ R' \ R, φ i (τ i) = (∑ τ ∈ agree R σ, f τ) * ∏ i ∈ R' \ R, ∑ a, φ i a := by
  rw [← sum_agree_prod σ, ← sum_agree_mul disjoint_sdiff _ hf fun _ _ _ => prod_congr rfl (by grind),
    union_sdiff_of_subset h]

abbrev box [Inhabited A] (R : Finset I) : Finset (I → A) := agree R fun _ => default

def ind (p : Prop) : ℝ := if p then 1 else 0

@[simp] lemma ind_true : ind True = 1 := if_pos trivial
@[simp] lemma ind_false : ind False = 0 := if_neg id
lemma ind_eq (p) [Decidable p] : ind p = if p then 1 else 0 := by unfold ind; congr
lemma ind_and (p q) : ind (p ∧ q) = ind p * ind q := by by_cases p <;> simp [*]
lemma ind_nonneg (p) : 0 ≤ ind p := by by_cases p <;> simp [*]
lemma ind_le (p) : ind p ≤ 1 := by by_cases p <;> simp [*]
@[simp] lemma sum_ind (b : A) : ∑ a, ind (a = b) = 1 := by simp [ind]
lemma prod_ind (p : A → Prop) : ∏ a, ind (p a) = ind (∀ a, p a) := by simp [ind_eq, prod_boole]
end

abbrev Mat (a b : Type) := Matrix a b ℝ

variable {a b c d : Type} [Fintype a] [Fintype b] [Fintype c] [Fintype d]

def qf (G : Mat a a) (x : a → ℝ) : ℝ := x ⬝ᵥ G *ᵥ x

/-- The form `G` pulled back along `A`. -/
def pull (G : Mat a a) (A : Mat a b) : Mat b b := Aᵀ * G * A

/-- The squared Hilbert-Schmidt norm. -/
def hs (A : Mat a b) : ℝ := ∑ i, ∑ j, A i j ^ 2

lemma qf_pull (G) (A : Mat a b) (x) : qf (pull G A) x = qf G (A *ᵥ x) := by
  simp only [qf, pull, ← mulVec_mulVec]; /-> ⊢ x ⬝ᵥ Aᵀ *ᵥ G *ᵥ A *ᵥ x = A *ᵥ x ⬝ᵥ G *ᵥ A *ᵥ x -/ rw [dotProduct_mulVec, vecMul_transpose]
lemma qf_sum {I} (s : Finset I) (G : I → Mat a a) (x) : qf (∑ i ∈ s, G i) x = ∑ i ∈ s, qf (G i) x := by
  simp [qf, sum_mulVec, dotProduct_sum]
lemma qf_smul (t : ℝ) (G : Mat a a) (x) : qf (t • G) x = t * qf G x := by simp [qf, smul_mulVec]
lemma qf_smul' (t : ℝ) (G : Mat a a) (x) : qf G (t • x) = t ^ 2 * qf G x := by simp [qf, mulVec_smul]; /-> ⊢ t * (t * x ⬝ᵥ G *ᵥ x) = t ^ 2 * x ⬝ᵥ G *ᵥ x -/ ring
@[simp] lemma qf_zero (G : Mat a a) : qf G 0 = 0 := by simp [qf]
lemma qf_mono {G H : Mat a a} (h : G ≤ H) (x) : qf G x ≤ qf H x := by
  simpa [qf, sub_mulVec] using (le_iff.1 h).dotProduct_mulVec_nonneg x
lemma qf_nonneg {G : Mat a a} (h : 0 ≤ G) (x) : 0 ≤ qf G x := by simpa [qf] using qf_mono h x
lemma le_of_qf {G H : Mat a a} (g : 0 ≤ G) (h : 0 ≤ H) (k : ∀ x, qf G x ≤ qf H x) : G ≤ H :=
  .of_dotProduct_mulVec_nonneg (h.posSemidef.1.sub g.posSemidef.1) fun x => by simpa [qf, sub_mulVec] using k x
lemma pull_nonneg {G} (h : 0 ≤ G) (A : Mat a b) : 0 ≤ pull G A :=
  (h.posSemidef.conjTranspose_mul_mul_same A).nonneg
lemma pull_mul (G) (A : Mat a b) (B : Mat b c) : pull G (A * B) = pull (pull G A) B := by
  simp [pull, Matrix.mul_assoc]
lemma pull_smul (G) (t : ℝ) (A : Mat a b) : pull G (t • A) = t ^ 2 • pull G A := by
  simp [pull, smul_smul, sq]
@[simp] lemma pull_zero (G) : pull G (0 : Mat a b) = 0 := by simp [pull]
lemma kron_nonneg {G : Mat a a} {H : Mat b b} (g : 0 ≤ G) (h : 0 ≤ H) : 0 ≤ G ⊗ₖ H :=
  (g.posSemidef.kronecker h.posSemidef).nonneg
lemma pull_kron (G H) (A : Mat a b) (B : Mat c d) : pull (G ⊗ₖ H) (A ⊗ₖ B) = pull G A ⊗ₖ pull H B := by
  simp only [pull, mul_kronecker_mul]; /-> ⊢ …ᵀ * kroneckerMap (fun x1 x2 => x1 * x2) G H * kroneckerMap (fun x1 x2 => x1 * x2) A B = kroneckerMap (fun x1 x2 => x1 * x2) Aᵀ Bᵀ * kroneckerMap (fun x1 x2 => x1 * x2) G H * kroneckerMap (fun x1 x2 => x1 * x2) A B -/ rfl

lemma kron_mono {G G' : Mat a a} {H H' : Mat b b} (g : 0 ≤ G) (h : 0 ≤ H) (g' : G ≤ G') (h' : H ≤ H') :
    G ⊗ₖ H ≤ G' ⊗ₖ H' := by
  refine sub_nonneg.1 <| (add_nonneg (kron_nonneg (sub_nonneg.2 g') h)
    (kron_nonneg (g.trans g') (sub_nonneg.2 h'))).trans_eq ?_
  --> ⊢ kroneckerMap (fun x1 x2 => x1 * x2) (G' - G) H + kroneckerMap (fun x1 x2 => x1 * x2) G' (H' - H) = … - kroneckerMap (fun x1 x2 => x1 * x2) G H
  ext; simp; /-> i✝ j✝ : a × b  ⊢ (G' i✝.1 j✝.1 - G i✝.1 j✝.1) * H i✝.2 j✝.2 + G' i✝.1 j✝.1 * (H' i✝.2 j✝.2 - H i✝.2 j✝.2) = G' i✝.1 j✝.1 * H' i✝.2 j✝.2 - G i✝.1 j✝.1 * H i✝.2 j✝.2 -/ ring

lemma kron_bound {I J} {s : Finset I} {t : Finset J} {G : I → Mat a a} {H : J → Mat c c} {A : I → Mat a b}
    {B : J → Mat c d} {G' H'} {p q : ℝ} (g : ∀ i, 0 ≤ G i) (h : ∀ j, 0 ≤ H j)
    (hA : ∑ i ∈ s, pull (G i) (A i) ≤ p • G') (hB : ∑ j ∈ t, pull (H j) (B j) ≤ q • H') (x) :
    ∑ i ∈ s, ∑ j ∈ t, qf (G i ⊗ₖ H j) (A i ⊗ₖ B j *ᵥ x) ≤ p * q * qf (G' ⊗ₖ H') x := by
  simp only [← qf_pull, ← qf_sum, ← qf_smul, pull_kron]
  --> ⊢ qf (∑ i ∈ s, ∑ i_1 ∈ t, kroneckerMap (fun x1 x2 => x1 * x2) (pull (G i) (A i)) (pull (H i_1) (B i_1))) x ≤ qf ((p * q) • kroneckerMap (fun x1 x2 => x1 * x2) G' H') x
  convert qf_mono (kron_mono (sum_nonneg fun _ _ => pull_nonneg (g _) _)
    (sum_nonneg fun _ _ => pull_nonneg (h _) _) hA hB) x using 2 <;> ext <;> simp [Matrix.sum_apply, sum_mul_sum]
  --> i✝ j✝ : b × d  ⊢ p * q * (G' i✝.1 j✝.1 * H' i✝.2 j✝.2) = p * G' i✝.1 j✝.1 * (q * H' i✝.2 j✝.2)
  ring

lemma hs_nonneg (A : Mat a b) : 0 ≤ hs A := by unfold hs; /-> ⊢ 0 ≤ ∑ i, ∑ j, A i j ^ 2 -/ positivity
lemma hs_transpose (A : Mat a b) : hs Aᵀ = hs A := sum_comm

open Norms.Frobenius

lemma norm_eq_hs (A : Mat a b) : ‖A‖ = √(hs A) := by simp [frobenius_norm_def, hs, Real.sqrt_eq_rpow]
lemma hs_eq (A : Mat a b) : hs A = ‖A‖ ^ 2 := by rw [norm_eq_hs, Real.sq_sqrt (hs_nonneg _)]
lemma hs_mul (A : Mat a b) (B : Mat b c) : hs (A * B) ≤ hs A * hs B := by
  simp only [hs_eq, ← mul_pow]; /-> ⊢ ‖A * B‖ ^ 2 ≤ (‖A‖ * ‖B‖) ^ 2 -/ grw [frobenius_norm_mul]

lemma abs_trace_mul (A : Mat a b) (B : Mat b a) : |trace (A * B)| ≤ ‖A‖ * ‖B‖ := by
  rw [norm_eq_hs, norm_eq_hs, ← Real.sqrt_mul (hs_nonneg _), ← hs_transpose B]
  --> ⊢ |(A * B).trace| ≤ √(hs A * hs Bᵀ)
  apply Real.abs_le_sqrt
  --> ⊢ (A * B).trace ^ 2 ≤ hs A * hs Bᵀ
  simpa [hs, trace, mul_apply, Fintype.sum_prod_type] using
    sum_mul_sq_le_sq_mul_sq univ (fun i : a × b => A i.1 i.2) fun i => B i.2 i.1

variable [DecidableEq a]

lemma sum_cycle {n} (A : Fin (n + 1) → Mat a a) :
    ∑ σ : Fin (n + 1) → a, ∏ y, A y (σ y) (σ (y + 1)) = trace (List.ofFn A).prod := by
  have c {n} (f : (Fin (n + 1) → a) → ℝ) : ∑ h, f h = ∑ i, ∑ h, f (Fin.cons i h) := by
    rw [← (Fin.consEquiv fun _ => a).sum_comp, Fintype.sum_prod_type]; /-> ⊢ ∑ x, ∑ y, f ((Fin.consEquiv fun x => a) (x, y)) = ∑ i, ∑ h, f (Fin.cons i h) -/ rfl
  have k i j : ∑ σ : Fin n → a, ∏ y, A y (Fin.cons (α := fun _ => a) i σ y) (Fin.snoc (α := fun _ => a) σ j y) =
      (List.ofFn A).prod i j := by
    induction n generalizing i with
    --> A : Fin (0 + 1) → Mat a a
    | zero => simp [Fin.snoc]
    | succ n ih =>
      --> ih : ∀ (A : Fin (n + 1) → Mat a a) (i : a), ∑ σ, ∏ y, A y (Fin.cons i σ y) (Fin.snoc σ j y) = (List.ofFn A).prod i j
      --> A : Fin (n + 1 + 1) → Mat a a
      rw [List.ofFn_succ, List.prod_cons, mul_apply, c]
      --> ⊢ ∑ i_1, ∑ h, ∏ y, A y (Fin.cons i (Fin.cons i_1 h) y) (Fin.snoc (Fin.cons i_1 h) j y) = ∑ j_1, A 0 i j_1 * (List.ofFn fun i => A i.succ).prod j_1 j
      simp only [← ih, mul_sum, ← Fin.cons_snoc_eq_snoc_cons, Fin.prod_univ_succ (n := n + 1), Fin.cons_zero,
        Fin.cons_succ]
  simp only [c, trace, Matrix.diag, ← k, Fin.snoc_eq_cons_rotate, finRotate_apply]

lemma abs_trace_le {n} (A : Fin (n + 2) → Mat a a) : |trace (List.ofFn A).prod| ≤ ∏ y, ‖A y‖ := by
  grw [List.ofFn_succ, List.prod_cons, abs_trace_mul, List.norm_prod_le' (by simp), List.map_ofFn,
    List.prod_ofFn, Fin.prod_univ_succ (n := n + 1)]
  --> ⊢ ‖A 0‖ * ∏ i, (norm ∘ fun i => A i.succ) i ≤ ‖A 0‖ * ∏ i, ‖A i.succ‖
  rfl

end
end Gap

end

section -- G.Words


/-! Sums over words. -/

namespace Gap
open Finset Matrix MatrixOrder
noncomputable section

variable {E E' R : Type} [Fintype E] [Fintype E'] [AddCommMonoid R]

def words (E : Type) [Fintype E] (n : ℕ) : Finset (List E) := (List.finite_length_eq E n).toFinset

@[simp, grind =] lemma mem_words {n} {w : List E} : w ∈ words E n ↔ w.length = n := Set.Finite.mem_toFinset _
@[simp] lemma words_zero : words E 0 = {[]} := by ext; /-> a✝ : List E  ⊢ a✝ ∈ words E 0 ↔ a✝ ∈ {[]} -/ simp

lemma sum_words_succ (n) (f : _ → R) : ∑ w ∈ words E (n + 1), f w = ∑ e, ∑ w ∈ words E n, f (e :: w) := by
  rw [← sum_product']
  --> ⊢ ∑ w ∈ words E (n + 1), f w = ∑ x ∈ univ ×ˢ words E n, f (x.1 :: x.2)
  refine (sum_bij (fun a _ => a.1 :: a.2) (by simp) (by simp +contextual) ?_ fun _ _ => rfl).symm
  --> ⊢ ∀ b ∈ words E (n + 1), ∃ a, ∃ (_ : a ∈ univ ×ˢ words E n), a.1 :: a.2 = b
  rintro (_ | _) <;> simp

lemma sum_words_add (k n) (f : _ → R) :
    ∑ w ∈ words E (k + n), f w = ∑ u ∈ words E k, ∑ w ∈ words E n, f (u ++ w) := by
  induction k generalizing f <;> simp [add_right_comm _ 1, sum_words_succ, *]

lemma sum_words_zip (n) (f : _ → R) :
    ∑ w ∈ words (E × E') n, f w = ∑ u ∈ words E n, ∑ w ∈ words E' n, f (u.zip w) := by
  induction n generalizing f with
  --> ⊢ ∑ w ∈ words (E × E') 0, f w = ∑ u ∈ words E 0, ∑ w ∈ words E' 0, f (u.zip w)
  | zero => simp
  | succ n ih =>
    --> ih : ∀ (f : List (E × E') → R), ∑ w ∈ words (E × E') n, f w = ∑ u ∈ words E n, ∑ w ∈ words E' n, f (u.zip w)
    --> ⊢ ∑ w ∈ words (E × E') (n + 1), f w = ∑ u ∈ words E (n + 1), ∑ w ∈ words E' (n + 1), f (u.zip w)
    simp only [sum_words_succ, ih, Fintype.sum_prod_type]
    --> ⊢ ∑ x, ∑ y, ∑ u ∈ words E n, ∑ w ∈ words E' n, f ((x, y) :: u.zip w) = ∑ e, ∑ w ∈ words E n, ∑ e_1, ∑ w_1 ∈ words E' n, f ((e :: w).zip (e_1 :: w_1))
    exact sum_congr rfl fun _ _ => sum_comm

lemma sum_words_inv {g : List E → List E} (h : g.Involutive) (k : ∀ w, (g w).length = w.length) (n) (f : _ → R) :
    ∑ w ∈ words E n, f (g w) = ∑ w ∈ words E n, f w :=
  sum_bijective g h.bijective (by simp [k]) fun _ _ => rfl

section
variable {X Y κ : Type} [AddCommGroup X] [Module ℝ X] [AddCommGroup Y] [Module ℝ Y] {Q : X → ℝ}

/-- A nonnegative quadratic form. -/
structure IsQ (Q : X → ℝ) : Prop where
  pos : ∀ f, 0 ≤ Q f
  quad : ∀ f g, ∃ b, ∀ x : ℝ, Q (x • f + g) = Q f * (x * x) + b * x + Q g
  neg : ∀ f, Q (-f) = Q f

lemma IsQ.sum {s : Finset κ} {Q : κ → X → ℝ} (h : ∀ k, IsQ (Q k)) : IsQ fun f => ∑ k ∈ s, Q k f := by
  refine ⟨fun f => sum_nonneg fun k _ => (h k).pos f, fun f g => ?_, by simp [(h _).neg]⟩
  --> f g : X
  --> ⊢ ∃ b, ∀ (x : ℝ), ∑ k ∈ s, Q k (x • f + g) = (∑ k ∈ s, Q k f) * (x * x) + b * x + ∑ k ∈ s, Q k g
  choose b e using fun k => (h k).quad f g
  --> b : κ → ℝ;  e : ∀ (k : κ) (x : ℝ), Q k (x • f + g) = Q k f * (x * x) + b k * x + Q k g
  exact ⟨∑ k ∈ s, b k, by simp [e, sum_add_distrib, sum_mul]⟩

lemma IsQ.mul {c : ℝ} (h : IsQ Q) (c0 : 0 ≤ c) : IsQ fun f => c * Q f :=
  ⟨fun f => mul_nonneg c0 (h.pos f), fun f g => (h.quad f g).elim fun b e => ⟨c * b, fun x => by rw [e]; /-> ⊢ c * (Q f * (x * x) + b * x + Q g) = c * Q f * (x * x) + c * b * x + c * Q g -/ ring⟩,
    by simp [h.neg]⟩

lemma IsQ.comp (h : IsQ Q) (l : Y →ₗ[ℝ] X) : IsQ fun f => Q (l f) :=
  ⟨fun _ => h.pos _, fun f g => by simpa using h.quad (l f) (l g), by simp [h.neg]⟩

lemma IsQ.eval (h : IsQ Q) (k : κ) : IsQ fun f : κ → X => Q (f k) := h.comp (.proj (φ := fun _ => X) k)

lemma isQ_qf {G : Mat E E} (h : 0 ≤ G) : IsQ (qf G) := ⟨qf_nonneg h, fun f g =>
  ⟨f ⬝ᵥ G *ᵥ g + g ⬝ᵥ G *ᵥ f, fun _ => by simp [qf, mulVec_add, mulVec_smul]; ring⟩, by simp [qf, mulVec_neg]⟩

lemma isQ_sq : IsQ fun x : ℝ => x ^ 2 := ⟨sq_nonneg, fun f g => ⟨2 * f * g, fun _ => by simp; ring⟩, by simp⟩

lemma IsQ.add_le (h : IsQ Q) (f g) : √(Q (f + g)) ≤ √(Q f) + √(Q g) := by
  obtain ⟨b, e⟩ := h.quad f g
  --> b : ℝ;  e : ∀ (x : ℝ), Q (x • f + g) = Q f * (x * x) + b * x + Q g
  have := discrim_le_zero fun x => e x ▸ h.pos _
  --> this : discrim (Q f) b (Q g) ≤ 0
  have : b ≤ 2 * √(Q f) * √(Q g) := le_of_sq_le_sq (by simp [discrim, mul_pow, h.pos] at *; linarith) (by positivity)
  specialize e 1
  --> e : Q (1 • f + g) = Q f * (1 * 1) + b * 1 + Q g
  refine Real.sqrt_le_iff.2 ⟨by positivity, ?_⟩
  --> ⊢ Q (f + g) ≤ (√(Q f) + √(Q g)) ^ 2
  simp [add_sq, h.pos] at e ⊢
  --> e : Q (f + g) = Q f + b + Q g  ⊢ Q (f + g) ≤ Q f + 2 * √(Q f) * √(Q g) + Q g
  linarith

lemma IsQ.le_add (h : IsQ Q) (f g) : √(Q f) ≤ √(Q (f - g)) + √(Q g) := by simpa using h.add_le (f - g) g
lemma IsQ.tri (h : IsQ Q) (f g k) : √(Q (f - k)) ≤ √(Q (f - g)) + √(Q (g - k)) := by
  simpa using h.add_le (f - g) (g - k)
lemma IsQ.comm (h : IsQ Q) (f g) : Q (f - g) = Q (g - f) := by rw [← h.neg, neg_sub]
end

end
end Gap

end

section -- G.Index


namespace Gap
noncomputable section

/-- For each `k` in turn, match the `k`-th remaining sum on the left with the first on the right. -/
macro "sums" ks:num* : tactic => do
  let t ← ks.foldrM (init := ← `(?_)) fun k t => do
    let p ← k.getNat.foldM (init := ← `(rfl)) fun _ _ p => `(Eq.trans (Finset.sum_congr rfl fun _ _ => $p) Finset.sum_comm)
    `(Eq.trans $p (Finset.sum_congr rfl fun _ _ => $t))
  `(tactic| refine $t)

opaque big' : {n // 65536 ≤ n} := ⟨_, le_rfl⟩
def big : ℕ := big'
lemma le_big : 65536 ≤ big := big'.2

/-- All indices and letters lie in this type. -/
abbrev I := Fin big

instance : NeZero big := ⟨by have := le_big; /-> this : 65536 ≤ big  ⊢ big ≠ 0 -/ omega⟩

def io (n : ℕ) : I := .ofNat _ n
lemma io_val {n} (h : n < 65536) : (io n).1 = n := Nat.mod_eq_of_lt (h.trans_le le_big)
@[simp] lemma val_io (i : I) : io i = i := by simp [io]


end
end Gap

end

section -- M.Expr



/-! What expressions mean. -/

namespace Numerics
open Finset Matrix
open Gap (I Mat words mem_words)
noncomputable section
set_option maxHeartbeats 200000

@[simp] lemma cin_zero : cin 0 = 1 := by simp [cin.e]
@[simp] lemma cout_zero : cout 0 = 1 := by simp [cout.e]
@[simp] lemma delta_eq (i j) : delta i j = if i = j then 1 else 0 := by simp [delta.e]
lemma sq_eq (x) : sq x = x ^ 2 := by rw [sq.e, pow_two]
lemma cin_lt (n) : cin n < 2 := by rw [cin.e]; delta Nat.eats; /-> ⊢ (if n = 0 then 1 else LO n 1 % 2) < 2 -/ grind
lemma cout_lt (n) : cout n < 2 := by rw [cout.e]; delta Nat.emits; /-> ⊢ (if n = 0 then 1 else LO n 1 / 2 % 2) < 2 -/ grind

def om (n : ℕ) (s u : I) : Mat I I := of fun i j => opv n i s j u
def ci (L : List ℕ) := (L.map cin).sum
def co (L : List ℕ) := (L.map cout).sum
def ker : List ℕ → List I → List I → Mat I I
  | [], _, _ => 1
  | o :: L, w, u => om o (w.take (cin o)).headI (u.take (cout o)).headI * ker L (w.drop (cin o)) (u.drop (cout o))
def layer (e l) := (List.range (size e l)).map (nth e l)
def stack (e : ℕ) (w : List I) : ℕ → List I → Mat I I
  | 0, u => ker (layer e 0) w u
  | l + 1, u => ∑ v ∈ words I (ins e (l + 1)), ker (layer e (l + 1)) v u 0 0 • stack e w l v
def den (e w) := stack e w 7

variable {L L' : List ℕ} {w w' u u' : List I} {a b c d e k l n : ℕ}

lemma ci_layer : ci (layer e l) = ins e l := by rw [ins.e, ci, layer, List.map_map]; /-> ⊢ (List.map (cin ∘ nth e l) (List.range (size e l))).sum = ∑ i ∈ range (size e l), cin (nth e l i) -/ rfl
lemma co_layer : co (layer e l) = outs e l := by rw [outs.e, co, layer, List.map_map]; /-> ⊢ (List.map (cout ∘ nth e l) (List.range (size e l))).sum = ∑ i ∈ range (size e l), cout (nth e l i) -/ rfl

lemma om_zero (s u) : om 0 s u = if s = u then 1 else 0 := by
  ext; /-> ⊢ om 0 s u i✝ j✝ = (if s = u then 1 else 0) i✝ j✝ -/ split <;> simp [om, opv.e, one_apply, Fin.val_inj, *]

lemma ker_append : ker (L ++ L') w u = ker L w u * ker L' (w.drop (ci L)) (u.drop (co L)) := by
  induction L generalizing w u <;> simp [ker, ci, co, mul_assoc, *]

lemma ker_take (h : w.length = ci L) (k : u.length = co L) : ker L (w ++ w') (u ++ u') = ker L w u := by
  induction L generalizing w u <;> simp_all [ker, ci, co, List.take_append, List.drop_append]

lemma ker_pass (h : w.length = n) (k : u.length = n) : ker (.replicate n 0) w u = if w = u then 1 else 0 := by
  induction n generalizing w u with
  --> h : w.length = 0;  k : u.length = 0  ⊢ ker (List.replicate 0 0) w u = if w = u then 1 else 0
  | zero => simp_all [ker]
  --> ih : ∀ {w u : List I}, w.length = n → u.length = n → ker (List.replicate n 0) w u = if w = u then 1 else 0
  --> h : w.length = n + 1;  k : u.length = n + 1
  --> ⊢ ker (List.replicate (n + 1) 0) w u = if w = u then 1 else 0
  | succ n ih => cases w <;> cases u <;> simp_all [ker, List.replicate_succ, om_zero]; /-> head✝¹ head✝ : I;  h : tail✝¹.length = n;  k : tail✝.length = n  ⊢ (if tail✝¹ = tail✝ then if head✝¹ = head✝ then 1 else 0 else 0) = if head✝¹ = head✝ ∧ tail✝¹ = tail✝ then 1 else 0 -/ grind

lemma ker_left {i j : I} (h : n ≠ 0) (k : n.vI ≤ i) : ker (n :: L) w u i j = 0 := by simp [ker, om, mul_apply, opv.e, *]
lemma ker_right {i j : I} (h : n ≠ 0) (k : n.vJ ≤ j) : ker (L ++ [n]) w u i j = 0 := by
  simp only [ker_append, ker, mul_one]; /-> ⊢ (ker L w u * om n (List.take (cin n) (List.drop (ci L) w)).headI (List.take (cout n) (List.drop (co L) u)).headI) i j = 0 -/ simp [om, mul_apply, opv.e, *]

lemma Wf.ker_eq (h : Wf e) (hl : l < 7) {j : I} (j0 : j ≠ 0) : ker (layer e (l + 1)) w u 0 j = 0 := by
  suffices ∀ i ≤ size e (l + 1), i < size e (l + 1) ∧ nth e (l + 1) i ≠ 0 ∨
    ker ((List.range i).map (nth e (l + 1))) w u 0 j = 0 from (this _ le_rfl).resolve_left (by simp)
  --> ⊢ ∀ i ≤ size e (l + 1), i < size e (l + 1) ∧ nth e (l + 1) i ≠ 0 ∨ ker (List.map (nth e (l + 1)) (List.range i)) w u 0 j = 0
  intro i hi
  --> i : ℕ;  hi : i ≤ size e (l + 1)
  induction i with
  --> hi : 0 ≤ size e (l + 1)
  --> ⊢ 0 < size e (l + 1) ∧ nth e (l + 1) 0 ≠ 0 ∨ ker (List.map (nth e (l + 1)) (List.range 0)) w u 0 j = 0
  | zero => simp [ker, j0.symm]
  | succ i ih =>
    --> ih : i ≤ size e (l + 1) → i < size e (l + 1) ∧ nth e (l + 1) i ≠ 0 ∨ ker (List.map (nth e (l + 1)) (List.range i)) w u 0 j = 0
    --> hi : i + 1 ≤ size e (l + 1)
    --> ⊢ i + 1 < size e (l + 1) ∧ nth e (l + 1) (i + 1) ≠ 0 ∨ ker (List.map (nth e (l + 1)) (List.range (i + 1))) w u 0 j = 0
    rw [List.range_succ, List.map_append]
    --> ⊢ … ∨ ker (List.map (nth e (l + 1)) (List.range i) ++ List.map (nth e (l + 1)) [i]) w u 0 j = 0
    by_cases z : nth e (l + 1) i = 0
    --> z : nth e (l + 1) i = 0
    · simp only [List.map, ker_append, ker, z, om_zero]; split <;> simp; /-> h✝ : (List.take (cin 0) (List.drop (ci (List.map (nth e (l + 1)) (List.range i))) w)).headI = (List.take (cout 0) (List.drop (co (List.map (nth e (l + 1)) (List.range i))) u)).headI  ⊢ i + 1 < size e (l + 1) ∧ ¬nth e (l + 1) (i + 1) = 0 ∨ ker (List.map (nth e (l + 1)) (List.range i)) w u 0 j = 0 -/ grind
    --> z : ¬nth e (l + 1) i = 0
    · exact ((h.closed l hl i hi).resolve_left z).symm.imp_right fun k => ker_right z (k.trans (Fin.pos_iff_ne_zero.2 j0))

lemma Idle.stack (h : Idle e d) (W : Wf e) (hd : d ≤ 7) :
    nout e = outs e d ∧ ∀ w u, u.length = nout e → den e w u = stack e w d u := by
  induction hd using Nat.decreasingInduction with
  --> h : Idle e 7
  --> ⊢ nout e = outs e 7 ∧ ∀ (w u : List I), u.length = nout e → den e w u = Numerics.stack e w 7 u
  | self => simp [W.ends, den]
  | of_succ d hd ih =>
    --> hd : d < 7
    --> ih : Idle e (d + 1) → nout e = outs e (d + 1) ∧ ∀ (w u : List I), u.length = nout e → den e w u = Numerics.stack e w (d + 1) u
    obtain ⟨a, b⟩ := ih ⟨fun l k => (h.eq l k).imp_left Nat.le_succ_of_le⟩
    --> a : nout e = outs e (d + 1)
    --> b : ∀ (w u : List I), u.length = nout e → den e w u = Numerics.stack e w (d + 1) u
    have p : layer e (d + 1) = .replicate (size e (d + 1)) 0 := by
      simpa [List.eq_replicate_iff, layer] using h.eq (d + 1) (by omega)
    have q : ins e (d + 1) = size e (d + 1) ∧ outs e (d + 1) = size e (d + 1) := by simp [← ci_layer, ← co_layer, p, ci, co]
    refine ⟨by grind [W.fits d hd], fun w u k => ?_⟩
    --> w u : List I;  k : u.length = nout e
    rw [b w u k, Numerics.stack, p, sum_congr rfl fun v _ => by rw [ker_pass (by grind) (by omega)], sum_eq_single u] <;> simp_all

lemma Same.layer (h : Same c l a d) : layer c l = layer a d := by simpa [Numerics.layer, h.eq.1] using h.eq.2.eq

variable [Fact Facts]

lemma wf (h : e < SZ 5 0) : Wf e := Wf.of.1 (fact_nodes.1 e h)

lemma look_spec (h : look k a b ≠ 0) : ∃ d, Node k a b (look k a b) d := by
  rw [look.e] at h ⊢
  --> h : (if node ((k * 1048576 + a) * 1048576 + b) 0 (fuel 262144) < SZ 6 0 ∧ (node ((k * 1048576 + a) * 1048576 + b) 0 (fuel 262144)).nk = k ∧ (node ((k * 1048576 + a) * 1048576 + b) 0 (fuel 262144)).na = a ∧ (node ((k * 1048576 + a) * 1048576 + b) 0 (fuel 262144)).nc = b then (node ((k * 1048576 + a) * 1048576 + b) 0 (fuel 262144)).res else 0) ≠ 0
  --> ⊢ ∃ d, Node k a b (if node ((k * 1048576 + a) * 1048576 + b) 0 (fuel 262144) < SZ 6 0 ∧ (node ((k * 1048576 + a) * 1048576 + b) 0 (fuel 262144)).nk = k ∧ (node ((k * 1048576 + a) * 1048576 + b) 0 (fuel 262144)).na = a ∧ (node ((k * 1048576 + a) * 1048576 + b) 0 (fuel 262144)).nc = b then (node ((k * 1048576 + a) * 1048576 + b) 0 (fuel 262144)).res else 0) d
  generalize node .. = i at *
  --> i : ℕ;  h : (if i < SZ 6 0 ∧ i.nk = k ∧ i.na = a ∧ i.nc = b then i.res else 0) ≠ 0
  --> ⊢ ∃ d, Node k a b (if i < SZ 6 0 ∧ i.nk = k ∧ i.na = a ∧ i.nc = b then i.res else 0) d
  obtain ⟨⟨l, rfl, rfl, rfl⟩, -⟩ := ite_ne_right_iff.1 h
  --> l : i < SZ 6 0;  h : (if i < SZ 6 0 ∧ i.nk = i.nk ∧ i.na = i.na ∧ i.nc = i.nc then i.res else 0) ≠ 0
  --> ⊢ ∃ d, Node i.nk i.na i.nc (if i < SZ 6 0 ∧ i.nk = i.nk ∧ i.na = i.na ∧ i.nc = i.nc then i.res else 0) d
  exact ⟨_, by simpa only [l, and_self, if_true] using Node.of.1 (fact_nodes.2 i l)⟩

lemma leaf_spec (h : look k a 0 ≠ 0) (hk : k < 2) : nin (look k a 0) = k * cin a ∧ nout (look k a 0) = k * cout a ∧
    ∀ w u, u.length = k * cout a → den (look k a 0) w u = ker (.replicate k a) w u := by
  obtain ⟨d, N⟩ := look_spec h
  --> d : ℕ;  N : Node k a 0 (look k a 0) d
  obtain ⟨i, s, z⟩ := N.leaf hk
  --> i : Idle (look k a 0) 0;  s : size (look k a 0) 0 = k;  z : k = 0 ∨ nth (look k a 0) 0 0 = a
  have W := wf N.valid.1
  --> W : Wf (look k a 0)
  have e : layer (look k a 0) 0 = .replicate k a := by simp [layer, List.eq_replicate_iff]; /-> ⊢ size (look k a 0) 0 = k ∧ ∀ a_1 < size (look k a 0) 0, nth (look k a 0) 0 a_1 = a -/ grind
  obtain ⟨p, q⟩ := i.stack W (by simp)
  --> p : nout (look k a 0) = outs (look k a 0) 0
  --> q : ∀ (w u : List I), u.length = nout (look k a 0) → den (look k a 0) w u = stack (look k a 0) w 0 u
  simpa [W.ends.1, p, ← ci_layer, ← co_layer, stack, e, ci, co] using q

lemma one_spec (h : one n ≠ 0) : nin (one n) = cin n ∧ nout (one n) = cout n ∧
    ∀ w u, w.length = cin n → u.length = cout n → den (one n) w u = om n w.headI u.headI := by
  rw [one.e] at *
  --> h : look 1 n 0 ≠ 0
  --> ⊢ nin (look 1 n 0) = cin n ∧ nout (look 1 n 0) = cout n ∧ ∀ (w u : List I), w.length = cin n → u.length = cout n → den (look 1 n 0) w u = om n w.headI u.headI
  have := leaf_spec h one_lt_two
  --> this : nin (look 1 n 0) = 1 * cin n ∧ nout (look 1 n 0) = 1 * cout n ∧ ∀ (w u : List I), u.length = 1 * cout n → den (look 1 n 0) w u = ker (List.replicate 1 n) w u
  simp_all [ker, List.take_of_length_le]

structure IsCat (a b c : ℕ) : Prop where
  a0 : a ≠ 0
  b0 : b ≠ 0
  ins : nin c = nin a + nin b
  outs : nout c = nout a + nout b
  den : ∀ {w u} w' u', w.length = nin a → u.length = nout a → den c (w ++ w') (u ++ u') = den a w u * den b w' u'

theorem cat_spec (h : cat a b ≠ 0) : IsCat a b (cat a b) := by
  rw [cat.e] at *
  --> h : look 2 a b ≠ 0  ⊢ IsCat a b (look 2 a b)
  obtain ⟨d, N⟩ := look_spec h
  --> d : ℕ;  N : Node 2 a b (look 2 a b) d
  generalize look .. = c at *
  --> c : ℕ;  h : c ≠ 0;  N : Node 2 a b c d  ⊢ IsCat a b c
  have v := N.valid
  --> v : c < SZ 5 0 ∧ (2 < 2 ∨ (0 < a ∧ a < SZ 5 0) ∧ 0 < b ∧ b < SZ 5 0)
  obtain ⟨A, B, C⟩ : Wf a ∧ Wf b ∧ Wf c := by and_intros <;> exact wf (by omega)
  have e (l) (hl : l < 8) : layer c l = layer a l ++ layer b l := by
    obtain ⟨s, ⟨p⟩, ⟨q⟩⟩ := N.cat rfl l hl
    --> s : size c l = size a l + size b l;  p : ∀ i < size a l, nth c l (0 + i) = nth a l i
    --> q : ∀ i < size b l, nth c l (size a l + i) = nth b l i
    simp only [layer, s, List.range_add, List.map_append]
    --> ⊢ List.map (nth c l) (List.range (size a l)) ++ List.map (nth c l) (List.map (fun x => size a l + x) (List.range (size b l))) = List.map (nth a l) (List.range (size a l)) ++ List.map (nth b l) (List.range (size b l))
    congr 1; /-> ⊢ List.map (nth c l) (List.range (size a l)) = List.map (nth a l) (List.range (size a l)) -/ exacts [by simpa using p, by simpa using q]
  have i (l) (hl : l < 8) : ins c l = ins a l + ins b l := by simp [← ci_layer, e l hl, ci]
  refine ⟨by omega, by omega, ?_, ?_, @fun w u w' u' hw hu => ?_⟩
  --> ⊢ nin c = nin a + nin b
  · simp [A.ends, B.ends, C.ends, i]
  --> ⊢ nout c = nout a + nout b
  · simp [A.ends, B.ends, C.ends, ← co_layer, e, co]
  --> w u w' u' : List I;  hw : w.length = nin a;  hu : u.length = nout a
  --> ⊢ den c (w ++ w') (u ++ u') = den a w u * den b w' u'
  suffices ∀ l < 8, ∀ u u', u.length = outs a l → stack c (w ++ w') l (u ++ u') = stack a w l u * stack b w' l u' from
    this 7 (by simp) _ _ (hu.trans A.ends.2)
  --> ⊢ ∀ l < 8, ∀ (u u' : List I), u.length = outs a l → stack c (w ++ w') l (u ++ u') = stack a w l u * stack b w' l u'
  intro l hl u u' hu
  --> hu✝ : u✝.length = nout a;  l : ℕ;  hl : l < 8;  hu : u.length = outs a l
  induction l generalizing u u' with
  --> hl : 0 < 8;  hu : u.length = outs a 0
  --> ⊢ stack c (w ++ w') 0 (u ++ u') = stack a w 0 u * stack b w' 0 u'
  | zero => simp [stack, e, ker_append, ker_take, ci_layer, co_layer, hu, hw, A.ends]
  | succ l ih =>
    --> ih : l < 8 → ∀ (u u' : List I), u.length = outs a l → stack c (w ++ w') l (u ++ u') = stack a w l u * stack b w' l u'
    --> hl : l + 1 < 8;  hu : u.length = outs a (l + 1)
    --> ⊢ stack c (w ++ w') (l + 1) (u ++ u') = stack a w (l + 1) u * stack b w' (l + 1) u'
    simp only [stack, i _ hl, e _ hl, Gap.sum_words_add, sum_mul_sum]
    --> ⊢ ∑ u_1 ∈ words I (ins a (l + 1)), ∑ w_1 ∈ words I (ins b (l + 1)), ker (layer a (l + 1) ++ layer b (l + 1)) (u_1 ++ w_1) (u ++ u') 0 0 • stack c (w ++ w') l (u_1 ++ w_1) = ∑ i ∈ words I (ins a (l + 1)), ∑ j ∈ words I (ins b (l + 1)), ker (layer a (l + 1)) i u 0 0 • stack a w l i * ker (layer b (l + 1)) j u' 0 0 • stack b w' l j
    refine sum_congr rfl fun v hv => sum_congr rfl fun v' _ => ?_
    --> v : List I;  hv : v ∈ words I (ins a (l + 1));  v' : List I;  x✝ : v' ∈ words I (ins b (l + 1))
    --> ⊢ ker … (v ++ v') (u ++ u') 0 0 • stack c (w ++ w') l (v ++ v') = ker (layer a (l + 1)) v u 0 0 • stack a w l v * ker (layer b (l + 1)) v' u' 0 0 • stack b w' l v'
    rw [mem_words] at hv
    --> hv : v.length = ins a (l + 1)
    rw [ih (by omega) _ _ (hv.trans (A.fits l (by omega))), smul_mul_smul_comm, ker_append, mul_apply,
      Fintype.sum_eq_single 0 fun j j0 => by rw [A.ker_eq (by omega) j0, zero_mul]]
    --> ⊢ (ker (layer a (l + 1)) (v ++ v') (u ++ u') 0 0 * ker (layer b (l + 1)) (List.drop (ci (layer a (l + 1))) (v ++ v')) (List.drop (co (layer a (l + 1))) (u ++ u')) 0 0) • (stack a w l v * stack b w' l v') = (ker (layer a (l + 1)) v u 0 0 * ker (layer b (l + 1)) v' u' 0 0) • (stack a w l v * stack b w' l v')
    simp [ker_take, ci_layer, co_layer, hu, hv]

structure IsLay (a p c : ℕ) : Prop where
  a0 : a ≠ 0
  p0 : p ≠ 0
  ins : nin c = nin a
  fits : nin p = nout a
  outs : nout c = nout p
  den : ∀ w {u}, u.length = nout p → den c w u = ∑ v ∈ words I (nout a), den p v u 0 0 • den a w v

theorem lay_spec (h : lay a b ≠ 0) : IsLay a b (lay a b) := by
  rw [lay.e] at *
  --> h : look 3 a b ≠ 0  ⊢ IsLay a b (look 3 a b)
  obtain ⟨d, N⟩ := look_spec h
  --> d : ℕ;  N : Node 3 a b (look 3 a b) d
  generalize look .. = c at *
  --> c : ℕ;  h : c ≠ 0;  N : Node 3 a b c d  ⊢ IsLay a b c
  have v := N.valid
  --> v : c < SZ 5 0 ∧ (3 < 2 ∨ (0 < a ∧ a < SZ 5 0) ∧ 0 < b ∧ b < SZ 5 0)
  obtain ⟨A, B, C⟩ : Wf a ∧ Wf b ∧ Wf c := by and_intros <;> exact wf (by omega)
  obtain ⟨hd, p, q, r, s, t⟩ := N.lay rfl
  --> hd : d + 1 < 8;  p : Idle a d;  q : Idle b 0;  r : Idle c (d + 1);  s : Same c (d + 1) b 0
  --> t : ∀ l < d + 1, Same c l a l
  obtain ⟨⟨p, p'⟩, ⟨q, q'⟩, r, r'⟩ := And.intro (p.stack A (by omega)) (And.intro (q.stack B (by omega)) (r.stack C (by omega)))
  --> p : nout a = outs a d;  p' : ∀ (w u : List I), u.length = nout a → den a w u = stack a w d u
  --> q : nout b = outs b 0;  q' : ∀ (w u : List I), u.length = nout b → den b w u = stack b w 0 u
  --> r : nout c = outs c (d + 1)
  --> r' : ∀ (w u : List I), u.length = nout c → den c w u = stack c w (d + 1) u
  replace t (l h) := (t l h).layer
  --> t : ∀ l < d + 1, layer c l = layer a l
  have o : nout c = nout b := by simp [q, r, ← co_layer, s.layer]
  have f : ins c (d + 1) = nout a := by simp [C.fits d (by omega), p, ← co_layer, t]
  refine ⟨by omega, by omega, ?_, ?_, o, fun w u hu => ?_⟩
  --> ⊢ nin c = nin a
  · simp [A.ends, C.ends, ← ci_layer, t]
  --> ⊢ nin b = nout a
  · simp [← f, B.ends, ← ci_layer, s.layer]
  --> w u : List I;  hu : u.length = nout b
  --> ⊢ den c w u = ∑ v ∈ words I (nout a), den b v u 0 0 • den a w v
  have (l) (hl : l < d + 1) : stack c w l = stack a w l := by
    induction l with
    --> hl : 0 < d + 1  ⊢ stack c w 0 = stack a w 0
    | zero => ext1; /-> ⊢ stack c w 0 x✝ = stack a w 0 x✝ -/ simp [stack, t]
    --> ih : l < d + 1 → stack c w l = stack a w l;  hl : l + 1 < d + 1
    --> ⊢ stack c w (l + 1) = stack a w (l + 1)
    | succ l ih => ext1; /-> ⊢ stack c w (l + 1) x✝ = stack a w (l + 1) x✝ -/ simp [stack, ← ci_layer, t _ hl, ih (by omega)]
  rw [r' w u (by omega), stack, f]
  --> ⊢ ∑ v ∈ words I (nout a), ker (layer c (d + 1)) v u 0 0 • stack c w d v = …
  exact sum_congr rfl fun v hv => by simp [p' w v (mem_words.1 hv), q' v u hu, this, stack, s.layer]

end
end Numerics

end

section -- P.Law



/-! The chance of passing a sketch, a polynomial identity test, or a test modulo random primes. -/

namespace Prob
open Finset Chance MeasureTheory
noncomputable section
set_option maxHeartbeats 200000

variable {ι α : Type} {E : Set Draw} {k n P T : ℕ} {c q u x θ : ℝ}

lemma law_code [Fintype ι] {f : ι → ℕ} (inj : f.Injective) (n0 : 0 < n) (A : Finset α) (v : α → ι → ℕ) (h : ∀ d ∈ E, ∃ a ∈ A, ∀ i, randint d (f i) n = v a i % n) :
    law.real E ≤ #A / n ^ Fintype.card ι := by
  have (a : α) := congrArg ENNReal.toReal <| ((indep_uniform.comp (fun _ x => ⌊n * x⌋₊ % n) fun _ =>
    (measurable_from_nat (f := … (left out)
      (sets := fun i => {v a i % n}) (by simp)
  simp only [ENNReal.toReal_prod] at this
  --> this : ∀ (a : α), … = ∏ i, (law …).toReal
  replace := sum_congr (s₁ := A) rfl fun a _ => (this a).trans (prod_congr rfl fun i _ => law_randint _ (Nat.mod_lt _ n0))
  --> this : ∑ a ∈ A, … = ∑ a ∈ A, ∏ i, 1 / ↑n
  grw [(measureReal_mono ?_ (measure_ne_top _ _)).trans ((measureReal_biUnion_finset_le _ _).trans_eq this)]
  --> ⊢ ∑ a ∈ A, ∏ i, 1 / ↑n ≤ ↑(#A) / ↑n ^ Fintype.card ι
  · simp [div_eq_mul_inv]
  · intro d k; simpa using! h d k

lemma law_parts (n) (S : ℕ → Set Draw) : law.real {d | ∀ i < n, part d i ∈ S i} ≤ ∏ i ∈ range n, law.real (S i) := by
  have := congrArg ENNReal.toReal <| indep_part.measure_inter_preimage_eq_mul (range n) fun i _ => measurableSet_toMeasurable law (S i)
  --> this : (law (⋂ i ∈ range n, (fun d => part d i) ⁻¹' toMeasurable law (S i))).toReal = (∏ i ∈ range n, law ((fun d => part d i) ⁻¹' toMeasurable law (S i))).toReal
  grw [(measureReal_mono ?_).trans_eq this]
  --> ⊢ (∏ i ∈ range n, law ((fun d => part d i) ⁻¹' toMeasurable law (S i))).toReal ≤ ∏ i ∈ range n, law.real (S i)
  · simp [(law_part _).measure_preimage, Measure.real]
  --> ⊢ {d | ∀ i < n, part d i ∈ S i} ⊆ ⋂ i ∈ range n, (fun d => part d i) ⁻¹' toMeasurable law (S i)
  · exact fun d h => Set.mem_iInter₂.2 fun i k => subset_toMeasurable law (S i) (h i (mem_range.1 k))

theorem Dom.law {D} [Dice D] {N : D → ℝ} (h : Dom P 0 (63 * T) q (fun _ => x) N) (K : Known (63 * T) N) (l : T ≤ 2 ^ 32) (c0 : 0 < c) (θ0 : 0 < θ) (q0 : 0 ≤ q) (x0 : 0 ≤ x)
    (H : ∀ d ∈ E, ∃ w : Fin n → D, (∀ k p, Dice.die (w k) p = randint d (k * 2 ^ 32 + p) (2 ^ 63)) ∧ ∏ k, (c + N (w k)) ≤ θ ^ n) :
    law.real E ≤ (1.0001 * θ ^ P * (1 / (c + x) ^ P + q / c ^ P)) ^ n := by
  obtain ⟨A, -, a, b⟩ := exists_apart (63 * T) (.univ : Set D)
  --> A : Finset D;  a : Apart (63 * T) A;  b : ∀ d ∈ Set.univ, ∃ e ∈ A, Agree (63 * T) e d
  have z (d) : 0 < c + N d := add_pos_of_pos_of_nonneg c0 (h.N0 d)
  have z' (d) : 0 ≤ (θ / (c + N d)) ^ P := by have := z d; /-> this : 0 < c + N d -/ positivity
  have S : ∑ d ∈ A, ψ P (c⁻¹ * N d) ≤ Λ ^ (63 * T) * (ψ P (c⁻¹ * x) + q) := by
    obtain rfl | ⟨e, -⟩ := A.eq_empty_or_nonempty
    --> a : Apart (63 * T) ∅;  b : ∀ d ∈ Set.univ, ∃ e ∈ ∅, Agree (63 * T) e d
    --> ⊢ ∑ d ∈ ∅, ψ P (c⁻¹ * N d) ≤ Λ ^ (63 * T) * (ψ P (c⁻¹ * x) + q)
    · simp [ψ]; /-> ⊢ 0 ≤ ((1 + c⁻¹ * x) ^ P)⁻¹ + q -/ positivity
    --> e : D
    · exact (h.le _ (by simpa)).sum (e := e) ⟨by simp [Agree], a⟩
  have (x : ℝ) : ψ P (c⁻¹ * x) = (θ / (c + x)) ^ P / (θ / c) ^ P := by
    rw [ψ, ← inv_pow, ← div_pow, div_div_div_cancel_left' _ _ θ0.ne', ← inv_div]; congr 2; /-> ⊢ 1 + c⁻¹ * x = (c + x) / c -/ field
  simp only [this, ← sum_div] at S
  --> S : (∑ i ∈ A, (θ / (c + N i)) ^ P) / (θ / c) ^ P ≤ Λ ^ (63 * T) * ((θ / (c + x)) ^ P / (θ / c) ^ P + q)
  grw [div_le_iff₀ (by positivity), Λ, mul_pow, ← Real.exp_nat_mul, show Real.exp ((63 * T : ℕ) * (1 / 2 ^ 52)) ≤ 1.0001 by
    grw [l, Real.exp_bound_div_one_sub_of_interval] <;> norm_num, pow_mul] at S
  --> S : ∑ i ∈ A, (θ / (c + N i)) ^ P ≤ (2 ^ 63) ^ T * 1.0001 * ((θ / (c + x)) ^ P / (θ / c) ^ P + q) * (θ / c) ^ P
  grw [law_code (f := fun i : Fin n × Fin T => i.1 * 2 ^ 32 + i.2) (n := 2 ^ 63) (fun i j e => by ext <;> grind) (by simp)
    {w ∈ Fintype.piFinset fun _ : Fin n => A | ∏ k, (c + N (w k)) ≤ θ ^ n} (fun w i => Dice.die (w i.1) i.2) fun d m => ?_, ← nsmul_one,
    card_nsmul_le_sum _ (fun w => ∏ k, (θ / (c + N (w k))) ^ P) _ fun w m => ?_,
    sum_le_sum_of_subset_of_nonneg (filter_subset ..) fun _ _ _ => prod_nonneg fun _ _ => z' _, ← sum_pow' A fun d => (θ / (c + N d)) ^ P,
    pow_le_pow_left₀ (sum_nonneg fun _ _ => z' _) S]
  --> ⊢ ((2 ^ 63) ^ T * 1.0001 * ((θ / (c + x)) ^ P / (θ / c) ^ P + q) * (θ / c) ^ P) ^ n / ↑(2 ^ 63) ^ Fintype.card (Fin n × Fin T) ≤ …
  · simp only [Fintype.card_prod, Fintype.card_fin, pow_mul', ← div_pow _ _ n, Nat.cast_pow, Nat.cast_ofNat, div_pow _ _ P]
    --> ⊢ ((2 ^ 63) ^ T * 1.0001 * (θ ^ P / (c + x) ^ P / (θ ^ P / c ^ P) + q) * (θ ^ P / c ^ P) / (2 ^ 63) ^ T) ^ n ≤ …
    exact le_of_eq (congrArg (· ^ n) (by field))
  --> w : Fin n → D;  m : w ∈ {w ∈ Fintype.piFinset fun x => A | ∏ k, (c + N (w k)) ≤ θ ^ n}
  --> ⊢ 1 ≤ ∏ k, (θ / (c + N (w k))) ^ P
  · simpa [prod_pow] using one_le_pow₀ ((one_le_div (prod_pos fun _ _ => z _)).2 (mem_filter.1 m).2)
  --> d : Draw;  m : d ∈ E
  --> ⊢ ∃ a ∈ {w ∈ Fintype.piFinset fun x => A | ∏ k, (c + N (w k)) ≤ θ ^ n}, ∀ (i : Fin n × Fin T), randint d (↑i.1 * 2 ^ 32 + ↑i.2) (2 ^ 63) = Dice.die (a i.1) ↑i.2 % 2 ^ 63
  obtain ⟨w, e, p⟩ := H d m
  --> w : Fin n → D;  e : ∀ (k : Fin n) (p : ℕ), Dice.die (w k) p = randint d (↑k * 2 ^ 32 + p) (2 ^ 63)
  --> p : ∏ k, (c + N (w k)) ≤ θ ^ n
  choose r m g using (b · trivial)
  --> r : D → D;  m : ∀ (x : D), r x ∈ A;  g : ∀ (x : D), Agree (63 * T) (r x) x
  exact ⟨r ∘ w, by simpa [m, K _ _ (g _)], fun i => by simpa [cut, e, randint] using ((g (w i.1)).die i.2.2).symm⟩

lemma le_luck {p : ℝ} (c0 : 0 < c) (θ0 : 0 < θ) (q0 : 0 ≤ q) (x0 : 0 ≤ x) (u0 : 0 ≤ u) (n0 : P * n ≠ 0) (hu : 1e-9 ≤ u ^ (P * n)) (p0 : 1e-9 < p) (p1 : p ≤ 1)
    (h : p ≤ (θ * (1 / (c + x) ^ P + q / c ^ P)) ^ n) (k : (θ * (1 / (c + 1) ^ P + q / c ^ P)) ^ n ≤ 1e-9) : x ≤ u + (1 - u) * Real.logb 1e-9 p := by
  have x1 : x ≤ 1 := not_lt.1 fun l => p0.not_ge <| by grw [h, ← l.le, k]
  have z : 0 < p := by linarith
  obtain ⟨l, rfl⟩ : ∃ l : ℝ, 1e-9 ^ l = p := ⟨_, Real.rpow_logb (by norm_num) (by norm_num) z⟩
  --> ⊢ x ≤ u + (1 - u) * Real.logb 1e-9 (1e-9 ^ l)
  have m := @(Real.strictAnti_rpow_of_base_lt_one (b := 1e-9) (by norm_num) (by norm_num)).le_iff_ge
  --> m : ∀ {a b : ℝ}, 1e-9 ^ a ≤ 1e-9 ^ b ↔ b ≤ a
  rw [Real.logb_rpow (by norm_num) (by norm_num)]
  --> ⊢ x ≤ u + (1 - u) * l
  refine (le_of_pow_le_pow_left₀ n0 (by positivity) ?_).trans <| (Real.geom_mean_le_arith_mean2_weighted
    (sub_nonneg.2 (m.1 (by simpa using p0.le) : l ≤ 1)) (m.1 (by simpa) : 0 ≤ l) u0 zero_le_one (by simp)).trans_eq (by ring)
  --> ⊢ x ^ (P * n) ≤ (u ^ (1 - l) * 1 ^ l) ^ (P * n)
  grw [Real.one_rpow, mul_one, Real.rpow_pow_comm u0, ← hu, Real.rpow_sub (by norm_num), le_div_iff₀ z, h, Real.rpow_one, ← k, pow_mul, ← mul_pow,
    mul_left_comm, mul_add, ← one_div_pow, ← one_div_pow, ← mul_pow]
  --> ⊢ (θ * ((x * (1 / (c + x))) ^ P + x ^ P * (q / c ^ P))) ^ n ≤ (θ * ((1 / (c + 1)) ^ P + q / c ^ P)) ^ n
  · gcongr (_ * (?_ ^ _ + ?_)) ^ _
    --> ⊢ x * (1 / (c + x)) ≤ 1 / (c + 1)
    · field_simp; /-> ⊢ x * (c + 1) ≤ c + x -/ nlinarith
    --> ⊢ x ^ P * (q / c ^ P) ≤ q / c ^ P
    · grw [x1]; /-> ⊢ 1 ^ P * (q / c ^ P) ≤ q / c ^ P -/ simp
  --> ⊢ 0 ≤ 1 - l
  · exact sub_nonneg.2 (m.1 (by simpa using p0.le))

section
open MvPolynomial
variable {f g : (ℕ → ℝ) → ℝ} {F : ℕ → (ℕ → ℝ) → ℝ} {S : Finset ℕ}

def IsPoly (n : ℕ) (f : (ℕ → ℝ) → ℝ) := ∃ P : MvPolynomial ℕ ℝ, P.totalDegree ≤ n ∧ ∀ x, f x = eval x P

lemma IsPoly.const : IsPoly n fun _ => c := ⟨C c, by simp⟩
lemma IsPoly.var : IsPoly 1 (· k) := ⟨X k, by simp⟩
lemma IsPoly.mono (h : IsPoly k f) (l : k ≤ n := by omega) : IsPoly n f := h.imp fun _ => .imp_left l.trans'
lemma IsPoly.add : IsPoly n f → IsPoly n g → IsPoly n fun x => f x + g x := fun ⟨P, a, b⟩ ⟨Q, c, d⟩ => ⟨P + Q, by grw [totalDegree_add]; simp [*]⟩
lemma IsPoly.mul : IsPoly n f → IsPoly k g → IsPoly (n + k) fun x => f x * g x := fun ⟨P, a, b⟩ ⟨Q, c, d⟩ => ⟨P * Q, by grw [totalDegree_mul, a, c]; /-> ⊢ n + k ≤ n + k ∧ ∀ (x : ℕ → ℝ), (fun x => f x * g x) x = (eval x) (P * Q) -/ simp [*]⟩
lemma IsPoly.mul_const (h : IsPoly n f) : IsPoly n (f · * c) := h.mul (k := 0) .const
lemma IsPoly.div_const (h : IsPoly n f) : IsPoly n (f · / c) := h.mul_const
lemma IsPoly.const_mul (h : IsPoly n f) : IsPoly n (c * f ·) := by simpa only [mul_comm c] using h.mul_const
lemma IsPoly.sub (h : IsPoly n f) (k : IsPoly n g) : IsPoly n fun x => f x - g x := by simpa using! h.add (k.const_mul (c := -1))
lemma IsPoly.ite {p} [Decidable p] (h : IsPoly n f) (k : IsPoly n g) : IsPoly n fun x => if p then f x else g x := by split <;> assumption
lemma IsPoly.sum (h : ∀ i, IsPoly n (F i)) : IsPoly n (∑ i ∈ S, F i ·) := by induction S using cons_induction <;> simp [const, add, *]
lemma IsPoly.prod (h : ∀ i, IsPoly 1 (F i)) : IsPoly n (∏ i ∈ range n, F i ·) := by induction n <;> simp [prod_range_succ, const, mul, *]

theorem IsPoly.eq_zero (h : IsPoly 99 f) (l : 10 ^ 11 ≤ n) (k : 1e-9 < law.real {d | f (randint d · n) = 0}) (x) : f x = 0 := by
  obtain ⟨P, d, e⟩ := h
  --> P : MvPolynomial ℕ ℝ;  d : P.totalDegree ≤ 99;  e : ∀ (x : ℕ → ℝ), f x = (eval x) P
  obtain ⟨m, g, i, P, rfl⟩ := P.exists_fin_rename
  --> m : ℕ;  g : Fin m → ℕ;  i : Function.Injective g;  P : MvPolynomial (Fin m) ℝ
  --> d : ((rename g) P).totalDegree ≤ 99;  e : ∀ (x : ℕ → ℝ), f x = (eval x) ((rename g) P)
  obtain rfl | z := eq_or_ne P 0
  --> d : ((rename g) 0).totalDegree ≤ 99;  e : ∀ (x : ℕ → ℝ), f x = (eval x) ((rename g) 0)
  · simp [e]
  --> z : P ≠ 0
  replace d : P.totalDegree ≤ 99 := by simpa [totalDegree, support_rename_of_injective i, Finsupp.sum_mapDomain_index_inj i] using d
  have n0 : 0 < n := by omega
  have := (NNRat.cast_le (K := ℝ)).2 <| schwartz_zippel_totalDegree z ((range n).map Nat.castEmbedding)
  --> this : ↑(↑(#({f ∈ Fintype.piFinset fun x => Finset.map Nat.castEmbedding (range n) | (eval f) P = 0})) / ↑(#(Finset.map Nat.castEmbedding (range n))) ^ m) ≤ ↑(↑P.totalDegree / ↑(#(Finset.map Nat.castEmbedding (range n))))
  push_cast [card_map, card_range] at this
  --> this : … / ↑n ^ m ≤ ↑P.totalDegree / ↑n
  have L := law_code (E := {d | f (randint d · n) = 0}) i n0 {f ∈ Fintype.piFinset fun _ => (range n).map Nat.castEmbedding | eval f P = 0} (⌊· ·⌋₊)
    fun d h => ⟨fun i => randint d (g i) n, by simpa [e, eval_rename, randint_lt, n0] using! h, by simp only [Nat.floor_natCast]; /-> d : Draw;  h : d ∈ {d | (f fun x => ↑(randint d x n)) = 0}  ⊢ ∀ (i : Fin m), randint d (g i) n = randint d (g i) n % n -/ simp [randint]⟩
  --> L : law.real {d | (f fun x => ↑(randint d x n)) = 0} ≤ ↑(#({f ∈ Fintype.piFinset fun x => Finset.map Nat.castEmbedding (range n) | (eval f) P = 0})) / ↑n ^ Fintype.card (Fin m)
  grw [L, Fintype.card_fin, this, d, ← l] at k
  --> k : 1e-9 < ↑99 / ↑(10 ^ 11)
  norm_num at k
end

open Polynomial

lemma law_roll (P : ℕ → Prop) [DecidablePred P] {n} (h : 0 < n) : law.real {d | P (randint d 0 n)} ≤ #{x ∈ range n | P x} / n := by
  have := measureReal_biUnion_finset_le (μ := law) {x ∈ range n | P x} fun x => {d | randint d 0 n = x}
  --> this : law.real (⋃ b ∈ {x ∈ range n | P x}, {d | randint d 0 n = b}) ≤ ∑ p ∈ range n with P p, law.real {d | randint d 0 n = p}
  rw [sum_congr rfl fun x k => law_randint 0 (by grind), sum_const, nsmul_eq_mul, mul_one_div] at this
  --> this : law.real (⋃ b ∈ {x ∈ range n | P x}, {d | randint d 0 n = b}) ≤ ↑(#({x ∈ range n | P x})) / ↑n
  exact this.trans' (measureReal_mono (fun d => by simp [randint_lt d 0 h]) (measure_ne_top _ _))

def Hit (P : ℤ[X]) (B y x p : ℕ) := (B + y ≤ p ∧ p < B + y + 256 ∧ p.Prime) ∧ aeval (x : ZMod p) P = 0

open Classical in
lemma card_hit {P : ℤ[X]} {B T n k D : ℕ} (B0 : 0 < B) (d : P.natDegree ≤ D) (z : P.coeff n ≠ 0) (l : (P.coeff n).natAbs < B ^ k) (p : ℕ → ℕ) :
    #{x ∈ range (T * B) | Hit P B (x / B) (x % B) (p (x / B))} ≤ k * 256 * B + T * D := by
  let F := {p ∈ (P.coeff n).natAbs.primeFactors | B ≤ p}
  have a : #F ≤ k := by
    contrapose! l
    --> l : k < #F  ⊢ B ^ k ≤ (P.coeff n).natAbs
    grw [l, pow_card_le_prod F (·) B (by simp [F])]
    --> ⊢ ∏ x ∈ F, x ≤ (P.coeff n).natAbs
    exacts [Nat.le_of_dvd (by simpa) ((prod_dvd_prod_of_subset _ _ _ (filter_subset ..)).trans (Nat.prod_primeFactors_dvd _)), B0]
  obtain ⟨S, b, c⟩ : ∃ S : Finset ℕ, #S ≤ k * 256 ∧ ∀ p ∈ F, ∀ y, B + y ≤ p → p < B + y + 256 → y ∈ S :=
    ⟨image₂ (· - B - ·) F (range 256), by grw [card_image₂_le, a, card_range], fun p h y _ _ =>
      mem_image₂.2 ⟨p, h, p - B - y, by rw [mem_range]; /-> p : ℕ;  h : p ∈ F;  y : ℕ;  x✝¹ : B + y ≤ p;  x✝ : p < B + y + 256  ⊢ p - B - y < 256 ∧ p - B - (p - B - y) = y -/ omega⟩⟩
  grw [card_filter, sum_range_mul, sum_le_sum (g := fun y => (if y ∈ S then B else 0) + D) fun y _ => ?_]
  --> ⊢ ∑ i ∈ range T, ((if i ∈ S then B else 0) + D) ≤ k * 256 * B + T * D
  · simp [sum_add_distrib]; /-> ⊢ #(range T ∩ S) * B ≤ k * 256 * B -/ grw [inter_subset_right, b]
  --> y : ℕ;  x✝ : y ∈ range T
  --> ⊢ (∑ j ∈ range B, if Hit P B ((y * B + j) / B) ((y * B + j) % B) (p ((y * B + j) / B)) then 1 else 0) ≤ (if y ∈ S then B else 0) + D
  rw [← card_filter, filter_congr fun x h => by
    --> x : ℕ;  h : x ∈ range B
    --> ⊢ Hit P B ((y * B + x) / B) ((y * B + x) % B) (p ((y * B + x) / B)) ↔ ?m.501 x
    rw [add_comm, Nat.add_mul_div_right _ _ B0, Nat.add_mul_mod_self_right, Nat.div_eq_of_lt (mem_range.1 h),
      Nat.mod_eq_of_lt (mem_range.1 h), zero_add]]
  --> ⊢ #({x ∈ range B | Hit P B y x (p y)}) ≤ (if y ∈ S then B else 0) + D
  split
  --> h✝ : y ∈ S  ⊢ #({x ∈ range B | Hit P B y x (p y)}) ≤ B + D
  · grw [filter_subset]; /-> ⊢ #(range B) ≤ B + D -/ simp
  --> h✝ : y ∉ S  ⊢ #({x ∈ range B | Hit P B y x (p y)}) ≤ 0 + D
  by_cases h : B + y ≤ p y ∧ p y < B + y + 256 ∧ (p y).Prime <;> simp [Hit, h]
  --> h : B + y ≤ p y ∧ p y < B + y + 256 ∧ Nat.Prime (p y)  ⊢ #({x ∈ range B | (aeval ↑x) P = 0}) ≤ D
  have := Fact.mk h.2.2
  --> this : Fact (Nat.Prime (p y))
  have e : P.map (algebraMap ℤ (ZMod (p y))) ≠ 0 := fun e => ‹y ∉ S› <| c (p y) (by
    --> e : Polynomial.map (algebraMap ℤ (ZMod (p y))) P = 0  ⊢ p y ∈ F
    simpa [F, h, z, (by omega : B ≤ p y), ZMod.intCast_zmod_eq_zero_iff_dvd, Int.natCast_dvd] using congrArg (coeff · n) e) y h.1 h.2.1
  grw [← d, ← natDegree_map_le (f := algebraMap ℤ (ZMod (p y))), ← card_roots', ← Multiset.toFinset_card_le]
  --> ⊢ #({x ∈ range B | (aeval ↑x) P = 0}) ≤ #(Polynomial.map (algebraMap ℤ (ZMod (p y))) P).roots.toFinset
  refine card_le_card_of_injOn (↑) (fun x k => Multiset.mem_toFinset.2 <| (mem_roots e).2 ?_) fun x u x' v e => ?_
  --> l : (P.coeff n).natAbs < B ^ k✝;  a : #F ≤ k✝;  b : #S ≤ k✝ * 256;  x : ℕ
  --> k : x ∈ ↑({x ∈ range B | (aeval ↑x) P = 0})
  --> ⊢ (Polynomial.map (algebraMap ℤ (ZMod (p y))) P).IsRoot ↑x
  · rw [IsRoot, eval_map_algebraMap, (mem_filter.1 k).2]
  --> x : ℕ;  u : x ∈ ↑({x ∈ range B | (aeval ↑x) P = 0});  x' : ℕ
  --> v : x' ∈ ↑({x ∈ range B | (aeval ↑x) P = 0});  e : ↑x = ↑x'  ⊢ x = x'
  · simp at u v
    --> u : x < B ∧ (aeval ↑x) P = 0;  v : x' < B ∧ (aeval ↑x') P = 0
    exact ((ZMod.natCast_eq_natCast_iff ..).1 e).eq_of_lt_of_lt (by omega) (by omega)

lemma law_hit {P : ℤ[X]} (d : P.natDegree ≤ 16384) (z : P.coeff n ≠ 0) (l : (P.coeff n).natAbs < 134217728 ^ 400) (p : ℕ → ℕ) :
    law.real {d | ∀ k < 3, (fun x => Hit P 134217728 (x / 134217728) (x % 134217728) (p (x / 134217728)))
      (randint (part d k) 0 (134217472 * 134217728))} ≤ 1e-9 := by
  classical
  have := law_roll (fun x => Hit P 134217728 (x / 134217728) (x % 134217728) (p (x / 134217728))) (n := 134217472 * 134217728) (by simp)
  --> this : law.real {d | Hit P 134217728 (randint d 0 (134217472 * 134217728) / 134217728) (randint d 0 (134217472 * 134217728) % 134217728) (p (randint d 0 (134217472 * 134217728) / 134217728))} ≤ ↑(#({x ∈ range (134217472 * 134217728) | Hit P 134217728 (x / 134217728) (x % 134217728) (p (x / 134217728))})) / ↑(134217472 * 134217728)
  grw [card_hit (by simp) d z l] at this
  --> this : … ≤ ↑(400 * 256 * 134217728 + 134217472 * 16384) / ↑(134217472 * 134217728)
  replace := (law_parts 3 _).trans (prod_le_prod (fun _ _ => measureReal_nonneg) fun _ _ => this)
  --> this : law.real {d | ∀ i < 3, part d i ∈ …} ≤ ∏ i ∈ range 3, …
  exact this.trans (by norm_num)

end
end Prob

end

section -- M.Type




/-! The passes of a type apply the matrix `tr`. Points are lists of bonds, from the top layer down. -/

namespace Numerics.Machine
open Finset
open Gap (I io words)
open Prob (sum_eq IsPoly)
noncomputable section
set_option maxHeartbeats 200000

variable {a b c e i j k l n o s u y F : ℕ} {z : ℕ → ℕ → ℝ}

abbrev Arr := ℕ → ℕ → ℕ → ℝ

def coefs (o h i j : ℕ) := if i < o.vI ∧ j < o.vJ then tile (lineOf o.tw h j) i else 0
def pass (y n : ℕ) (X : Arr) : Arr := fun a i e =>
  let h := howOf y n; let o := opOf y (8 * (h - 1)); let w := pool ((listOf y n).lp + a)
  if labels y (n + 1) ≤ a then 0 else if h = 3 then lin (listOf y n) a (X · i e) else
    ∑ x ∈ range o.vI, coefs o w.mag x (if h = 1 then i else e) * X w.lab (if h = 1 then x else i) (if h = 1 then e else x)
def ideal (y : ℕ) (X : Arr) : ℕ → Arr
  | 0 => X
  | n + 1 => pass y n (ideal y X n)
def pull (y u : ℕ) (X : Arr) : Arr := fun a i e => gather y a (delta · u) (X · i e)

def down (f : ℕ → I) : ℕ → List I
  | 0 => []
  | l + 1 => f l :: down f l
def point (F c : ℕ) (x : I × I) (l : ℕ) := if l = 0 then x.1 else if l = 8 then x.2 else io (bond F c l)
def meet (F : ℕ) (X : Arr) (G : List I → ℝ) := ∑ x : I × I, decode F (X · x.1 x.2) fun c => G (down (point F c x) 9)

section
variable {U V W α : Type} [AddCommGroup U] [Module ℝ U] [AddCommGroup V] [Module ℝ V] [AddCommGroup W] [Module ℝ W]

structure Linear (f : V → W) : Prop where
  eq : ∀ (c : ℝ) x y, f (c • x + y) = c • f x + f y

namespace Linear
variable {f g : V → W} {x : ℝ}
lemma map_zero (h : Linear f) : f 0 = 0 := by simpa using h.1 1 0 0
def map (h : Linear f) : V →ₗ[ℝ] W := ⟨⟨f, by simpa using h.1 1⟩, fun c x => by simpa [h.map_zero] using h.1 c x 0⟩
lemma map_sub (h : Linear f) (x y) : f (x - y) = f x - f y := h.map.map_sub x y
lemma map_smul (h : Linear f) (v) : f (x • v) = x • f v := h.map.map_smul x v
lemma map_sum (h : Linear f) (S : Finset α) (c : α → ℝ) (x : α → V) : f (∑ i ∈ S, c i • x i) = ∑ i ∈ S, c i • f (x i) := by
  change h.map _ = ∑ i ∈ S, c i • h.map _; /-> ⊢ h.map (∑ i ∈ S, c i • x i) = ∑ i ∈ S, c i • h.map (x i) -/ simp
lemma comb {γ} {f : (γ → ℝ) → ℝ} (h : Linear f) (S : Finset α) (c : α → ℝ) (x : α → γ → ℝ) :
    f (fun a => ∑ i ∈ S, c i * x i a) = ∑ i ∈ S, c i * f (x i) := by simpa [sum_fn] using h.map_sum S c x
lemma id : Linear fun x : V => x := ⟨by simp⟩
lemma zero : Linear fun _ : V => (0 : W) := ⟨by simp⟩
lemma comp {g : U → V} (h : Linear f) (k : Linear g) : Linear fun x => f (g x) := ⟨by simp [h.1, k.1]⟩
lemma app {f : V → α → W} {a} (h : Linear f) : Linear (f · a) := ⟨by simp [h.1]⟩
lemma pi {f : V → α → W} (h : ∀ a, Linear (f · a)) : Linear f := ⟨fun _ _ _ => funext fun a => (h a).1 ..⟩
lemma sum {f : V → α → W} {S} (h : ∀ a, Linear (f · a)) : Linear (∑ a ∈ S, f · a) := ⟨by simp [fun a => (h a).1, sum_add_distrib, smul_sum]⟩
lemma ite {p} [Decidable p] (h : Linear f) (k : Linear g) : Linear fun x => if p then f x else g x := by split <;> assumption
lemma mul {f : V → ℝ} (h : Linear f) : Linear (x * f ·) := ⟨fun _ _ _ => by simp [h.1]; /-> ⊢ x * (x✝² * f x✝¹ + f x✝) = x✝² * (x * f x✝¹) + x * f x✝ -/ ring⟩
lemma mul' {f : V → ℝ} (h : Linear f) : Linear (f · * x) := by simpa only [mul_comm x] using h.mul (x := x)
variable {f : V → ℕ → ℝ} {g : ℕ → ℝ}
lemma listed (h : Linear f) : Linear fun x => listed l g (f x) := by simpa only [listed.e] using sum fun _ => h.app.mul
lemma lin (h : Linear f) : Linear fun x => lin l a (f x) := by simp only [lin.e]; /-> ⊢ Linear fun x => ∑ e ∈ range l.digs, Numerics.listed (pool (l.lp + (a * l.digs + e))) (fun x => coefOf x) (f x) / 268435456 ^ (e + 1) -/ exact sum fun _ => h.listed.mul'
lemma gather (h : Linear f) : Linear fun x => gather y a g (f x) := by simp only [gather.e]; /-> ⊢ Linear fun x => if a < frameSize (frame y 1) then Numerics.listed (pool ((mixList y).lp + a)) (fun x => g x.mag) (f x) else 0 -/ exact h.listed.ite zero
lemma decode (h : Linear f) : (Linear fun x => decode F (f x) g) ∧ Linear fun x => decode F g (f x) := by
  simp only [decode.e]; /-> ⊢ (Linear fun x => if F = 0 then f x 0 * g 0 else ∑ c ∈ range (points F), Numerics.lin (frameList F) c (f x) * g c) ∧ Linear fun x => if F = 0 then g 0 * f x 0 else ∑ c ∈ range (points F), Numerics.lin (frameList F) c g * f x c -/ exact ⟨h.app.mul'.ite (sum fun _ => h.lin.mul'), h.app.mul.ite (sum fun _ => h.app.mul)⟩
lemma col : Linear fun (X : Arr) a => X a i e := ⟨fun _ _ _ => rfl⟩
lemma pass : Linear (pass y n) := pi fun _ => pi fun _ => pi fun _ => zero.ite <| col.lin.ite <| sum fun _ => col.app.mul
lemma ideal : ∀ {n}, Linear (ideal y · n)
  | 0 => id
  | _ + 1 => pass.comp ideal
lemma pull : Linear (pull y u) := pi fun _ => pi fun _ => pi fun _ => col.gather
lemma meet {G} : Linear (meet F · G) := sum fun _ => col.decode.1
lemma meet' {X} : Linear (Machine.meet F X) := sum fun _ => (pi fun _ => id.app).decode.2
end Linear
end

lemma sum_io {f : ℕ → ℝ} (hn : n ≤ 65536) (h : ∀ i, n ≤ i → f i = 0) : ∑ i : I, f i = ∑ i ∈ range n, f i := by
  rw [← sum_range, Prob.sum_cut (hn.trans Gap.le_big) h]
lemma vI_le : o.vI ≤ 65536 := by delta Nat.vI; /-> ⊢ LO o 0 % 65536 ≤ 65536 -/ omega

@[simp] lemma length_down (f) : (down f l).length = l := by induction l <;> simp [down, *]
lemma down_inj {f g} : down f l = down g l ↔ ∀ k < l, f k = g k := by
  induction l <;> simp [down, Nat.forall_lt_succ_right, and_comm, -Order.lt_add_one_iff, *]
lemma exists_down : ∀ p : List I, ∃ f, p = down f p.length
  | [] => ⟨0, rfl⟩
  | a :: p => have ⟨f, e⟩ := exists_down p
    ⟨fun l => if l < p.length then f l else a, congrArg₂ _ (by simp) (e.trans <| by simp +contextual [down_inj])⟩

def steps (y : ℕ) (z : ℕ → ℕ → ℝ) (w : ℕ → ℝ) : ℕ → ℕ → ℝ
  | 0 => w
  | n + 1 => (step y n · z (steps y z w n))
def climb (y c : ℕ) (z : ℕ → ℕ → ℝ) : ℕ → ℕ → ℝ
  | 0 => (delta · 0)
  | l + 1 => fun u => across y l c u z (fun l b s u => if s < lets y l ∧ u < lets y (l + 1) then letterOf y l b s u z else 0) (climb y c z l)
def defect (y z w) := lam y 0 * decode (frame y 0) w (fun c => ∑ u ∈ range (lets y 9), climb y c z 9 u * z 9 u) -
  lam y 1 * decode (frame y 1) (gather y · (z 9) (steps y z w 6)) fun c => ∏ l ∈ range 7, z (l + 1) (bond (frame y 1) c (l + 1))

lemma isPoly_defect {z : _ → ℕ → ℕ → ℝ} {w : _ → ℕ → ℝ} (Z : ∀ {g i}, IsPoly 1 (z · g i)) (W : ∀ a, IsPoly 1 (w · a)) :
    IsPoly 99 fun x => defect y (z x) (w x) := by
  have L {n l a} {f : _ → ℕ → ℝ} (h : ∀ a, IsPoly n (f · a)) : IsPoly n fun x => lin l a (f x) := by
    simp only [lin.e, listed.e]; /-> ⊢ Prob.IsPoly n fun x => ∑ x_1 ∈ range l.digs, (∑ i ∈ range (pool (l.lp + (a * l.digs + x_1))).cnt, coefOf (pool ((pool (l.lp + (a * l.digs + x_1))).adr + i)) * f x (pool ((pool (l.lp + (a * l.digs + x_1))).adr + i)).lab) / 268435456 ^ (x_1 + 1) -/ exact .sum fun _ => .div_const <| .sum fun _ => (h _).const_mul
  have D {n k F} {f g : _ → ℕ → ℝ} (h : ∀ a, IsPoly n (f · a)) (e : ∀ a, IsPoly k (g · a)) : IsPoly (n + k) fun x => decode F (f x) (g x) := by
    simp only [decode.e]; /-> ⊢ Prob.IsPoly (n + k) fun x => if F = 0 then f x 0 * g x 0 else ∑ c ∈ range (points F), lin (frameList F) c (f x) * g x c -/ exact ((h _).mul (e _)).ite <| .sum fun _ => (L h).mul (e _)
  have S (n) : ∀ a, IsPoly (n + 1) fun x => steps y (z x) (w x) n a := n.rec W fun n h a => by
    --> n : ℕ;  h : ∀ (a : ℕ), Prob.IsPoly (n + 1) fun x => steps y (z x) (w x) n a;  a : ℕ
    --> ⊢ Prob.IsPoly (n.succ + 1) fun x => steps y (z x) (w x) n.succ a
    simp only [steps, step.e]; /-> ⊢ Prob.IsPoly (n.succ + 1) fun x => if passes y ≤ n then steps y (z x) (w x) n a else if labels y (n + 1) ≤ a then 0 else if howOf y n = 3 then lin (listOf y n) a (steps y (z x) (w x) n) else z x (8 * (howOf y n - 1)) (pool ((listOf y n).lp + a)).mag * steps y (z x) (w x) n (pool ((listOf y n).lp + a)).lab -/ exact (h _).mono.ite <| .ite .const <| (L h).mono.ite (Z.mul (h _)).mono
  have C (c n) : ∀ u, IsPoly n fun x => climb y c (z x) n u := n.rec (fun u => .const (c := delta u 0)) fun n h a => by
    --> c n : ℕ;  h : ∀ (u : ℕ), Prob.IsPoly n fun x => climb y c (z x) n u;  a : ℕ
    --> ⊢ Prob.IsPoly n.succ fun x => climb y c (z x) n.succ a
    simp only [climb, across.e, outer.e, combo.e, letterOf.e]
    exact ((h _).mul (.ite .const Z)).ite <| .sum fun _ => (h _).mul <|
      .ite (.ite .const <| .div_const <| .sum fun _ => Z.const_mul) <| .ite (.ite .const <| .sum fun _ => Z.const_mul) .const
  refine (D W fun c => .sum fun _ => (C c 9 _).mul Z).const_mul.mono.sub (D (n := 8) (fun a => ?_) fun c => .prod fun _ => Z).const_mul.mono
  --> a : ℕ  ⊢ Prob.IsPoly 8 fun x => gather y a (z x 9) (steps y (z x) (w x) 6)
  simp only [gather.e, listed.e]; /-> ⊢ Prob.IsPoly 8 fun x => if a < frameSize (frame y 1) then ∑ i ∈ range (pool ((mixList y).lp + a)).cnt, z x 9 (pool ((pool ((mixList y).lp + a)).adr + i)).mag * steps y (z x) (w x) 6 (pool ((pool ((mixList y).lp + a)).adr + i)).lab else 0 -/ exact .ite (.sum fun _ => Z.mul (S 6 _)) .const

lemma defect_eq [Fact Facts] (h : y < SZ 1 0) (Z : ℕ → ℕ → ℝ) (k : ∀ a, labels y 0 ≤ a → Z 10 a = 0) : ∃ z, (∀ g < 16, z g = Z g) ∧ defect y z (Z 10) = 0 := by
  have := (isPoly_defect (y := y) (z := fun x g i => x (16 * i + g) * 15) (w := fun x a => if a < labels y 0 then x (16 * a + 10) * 15 else 0)
    IsPoly.var.mul_const fun _ => IsPoly.var.mul_const.ite .const).eq_zero (n := 9223372036854775808) (by simp) ?_ fun n => Z (n % 16) (n / 16) / 15
  --> this : (defect y (fun g i => (fun n => Z (n % 16) (n / 16) / 15) (16 * i + g) * 15) fun a => if a < labels y 0 then (fun n => Z (n % 16) (n / 16) / 15) (16 * a + 10) * 15 else 0) = 0
  · refine ⟨_, fun g l => ?_, (congrArg _ (funext fun a => ?_)).trans this⟩
    --> g : ℕ;  l : g < 16  ⊢ (fun i => (fun n => Z (n % 16) (n / 16) / 15) (16 * i + g) * 15) = Z g
    · simp [Nat.mul_add_div, Nat.mod_eq_of_lt l, Nat.div_eq_of_lt l]
    --> a : ℕ
    --> ⊢ Z 10 a = if a < labels y 0 then (fun n => Z (n % 16) (n / 16) / 15) (16 * a + 10) * 15 else 0
    · simpa [Nat.mul_add_div] using k a
  --> ⊢ 1e-9 < Chance.law.real {d | (defect y (fun g i => (fun x => ↑(Chance.randint d x 9223372036854775808)) (16 * i + g) * 15) fun a => if a < labels y 0 then (fun x => ↑(Chance.randint d x 9223372036854775808)) (16 * a + 10) * 15 else 0) = 0}
  refine lt_of_eq_of_lt (by norm_num) <| fact_stages.trans_le <| MeasureTheory.measureReal_mono fun d p => ?_
  --> d : Chance.Draw
  --> p : d ∈ {draw | ((∀ y < SZ 1 0, Test_ draw y = 0) ∧ ∀ f < SZ 8 0, Stage_ draw f = 0) ∧ True}
  --> ⊢ d ∈ {d | (defect y (fun g i => (fun x => ↑(Chance.randint d x 9223372036854775808)) (16 * i + g) * 15) fun a => if a < labels y 0 then (fun x => ↑(Chance.randint d x 9223372036854775808)) (16 * a + 10) * 15 else 0) = 0}
  simpa only [mismatch.e, byOps.e, byPasses.e, column.e, unknown.e, defect, steps, climb, Set.mem_ofPred] using (Test.of.1 (p.1.1 y h)).eq

def tr (y : ℕ) : ℕ → List I → List I → I → ℝ
  | 0, _, _, u => if u = 0 then 1 else 0
  | l + 1, b, p, u => ∑ s, om (opOf y l) s u b.headI p.headI * tr y l b.tail p.tail s

def gate (y n c : ℕ) (i j : I) : ℝ := if gemmAt y c < n ∨ i = j then 1 else 0

variable (T : Typed y)
include T

lemma _root_.Numerics.Typed.lets_le (h : l ≤ 9) : lets y l ≤ 65536 ∧ lit y l < 2 := by
  obtain _ | l := l
  --> h : 0 ≤ 9  ⊢ lets y 0 ≤ 65536 ∧ lit y 0 < 2
  · simp [T.eq]
  --> h : l + 1 ≤ 9  ⊢ lets y (l + 1) ≤ 65536 ∧ lit y (l + 1) < 2
  · exact T.le l h

lemma _root_.Numerics.Typed.tiled (l : n < passes y) (h : howOf y n ≠ 3) : opOf y (8 * (howOf y n - 1)) < SZ 0 0 := by
  have E := howOf.e y n
  --> E : howOf y n = if n = gemmAt y 0 then 1 else if n = gemmAt y 1 then 2 else 3
  have := T.outer (howOf y n - 1)
  --> this : howOf y n - 1 < 2 → opOf y (8 * (howOf y n - 1)) = 0 ∧ passes y ≤ gemmAt y (howOf y n - 1) ∨ (0 < opOf y (8 * (howOf y n - 1)) ∧ opOf y (8 * (howOf y n - 1)) < SZ 0 0) ∧ (opOf y (8 * (howOf y n - 1))).okind = 0 ∧ gemmAt y (howOf y n - 1) < passes y ∧ howOf y (gemmAt y (howOf y n - 1)) = howOf y n - 1 + 1
  split_ifs at E <;> simp only [E, Nat.reduceSub] at this ⊢ <;> omega

lemma ideal_eq {X} (z : I × I → ℕ → ℕ → ℝ) (j k : I) (l : n ≤ passes y) (p : gemmAt y 0 < n → ∀ x h, z x 0 h = coefs (opOf y 0) h x.1 j)
    (q : gemmAt y 1 < n → ∀ x h, z x 8 h = coefs (opOf y 8) h x.2 k) (a) :
    ideal y X n a j k = ∑ x, gate y n 0 x.1 j * gate y n 1 x.2 k * steps y (z x) (X · x.1 x.2) n a := by
  induction n generalizing j k a with
  --> l : 0 ≤ passes y;  p : gemmAt y 0 < 0 → ∀ (x : I × I) (h : ℕ), z x 0 h = coefs (opOf y 0) h ↑x.1 ↑j
  --> q : gemmAt y 1 < 0 → ∀ (x : I × I) (h : ℕ), z x 8 h = coefs (opOf y 8) h ↑x.2 ↑k
  --> ⊢ ideal y X 0 a ↑j ↑k = ∑ x, gate y 0 0 x.1 j * gate y 0 1 x.2 k * steps y (z x) (fun x_1 => X x_1 ↑x.1 ↑x.2) 0 a
  | zero => simp [gate, ideal, steps, Fintype.sum_prod_type]
  | succ n ih =>
    --> ih : ∀ (j k : I), n ≤ passes y → (gemmAt y 0 < n → ∀ (x : I × I) (h : ℕ), z x 0 h = coefs (opOf y 0) h ↑x.1 ↑j) → (gemmAt y 1 < n → ∀ (x : I × I) (h : ℕ), z x 8 h = coefs (opOf y 8) h ↑x.2 ↑k) → ∀ (a : ℕ), ideal y X n a ↑j ↑k = ∑ x, gate y n 0 x.1 j * gate y n 1 x.2 k * steps y (z x) (fun x_1 => X x_1 ↑x.1 ↑x.2) n a
    --> l : n + 1 ≤ passes y
    --> p : gemmAt y 0 < n + 1 → ∀ (x : I × I) (h : ℕ), z x 0 h = coefs (opOf y 0) h ↑x.1 ↑j
    --> q : gemmAt y 1 < n + 1 → ∀ (x : I × I) (h : ℕ), z x 8 h = coefs (opOf y 8) h ↑x.2 ↑k
    --> ⊢ ideal y X (n + 1) a ↑j ↑k = ∑ x, gate y (n + 1) 0 x.1 j * gate y (n + 1) 1 x.2 k * steps y (z x) (fun x_1 => X x_1 ↑x.1 ↑x.2) (n + 1) a
    simp only [ideal, pass, steps, step.e, if_neg (Nat.not_le.2 l)]
    have V (o h j) (f : ℕ → ℝ) := sum_io (f := fun x => coefs o h x j * f x) (@vI_le o) fun i h => by simp [coefs, h.not_gt]
    --> V : ∀ (o h j : ℕ) (f : ℕ → ℝ), ∑ i, coefs o h (↑i) j * f ↑i = ∑ i ∈ range o.vI, coefs o h i j * f i
    --> ⊢ (long)
    have := howOf.e y n
    --> this : howOf y n = if n = gemmAt y 0 then 1 else if n = gemmAt y 1 then 2 else 3  ⊢ (long)
    have := T.outer 1 (by simp)
    --> this : opOf y (8 * 1) = 0 ∧ passes y ≤ gemmAt y 1 ∨ (0 < opOf y (8 * 1) ∧ opOf y (8 * 1) < SZ 0 0) ∧ (opOf y (8 * 1)).okind = 0 ∧ gemmAt y 1 < passes y ∧ howOf y (gemmAt y 1) = 1 + 1
    --> ⊢ (long)
    split_ifs with _ h e
    --> _ : labels y (n + 1) ≤ a  ⊢ 0 = ∑ x, gate y (n + 1) 0 x.1 j * gate y (n + 1) 1 x.2 k * 0
    · simp
    --> _ : ¬labels y (n + 1) ≤ a;  h : howOf y n = 3
    --> ⊢ (lin (listOf y n) a fun x => ideal y X n x ↑j ↑k) = ∑ x, … * lin (listOf y n) a (steps y (z x) (fun x_1 => X x_1 ↑x.1 ↑x.2) n)
    · simp only [ih j k (by omega) (p ∘ Nat.le.step) (q ∘ Nat.le.step), Linear.id.lin.comb, gate]
      --> ⊢ ∑ i, ((if gemmAt y 0 < n ∨ i.1 = j then 1 else 0) * if gemmAt y 1 < n ∨ i.2 = k then 1 else 0) * lin (listOf y n) a (steps y (z i) (fun x => X x ↑i.1 ↑i.2) n) = ∑ x, ((if gemmAt y 0 < n + 1 ∨ x.1 = j then 1 else 0) * if gemmAt y 1 < n + 1 ∨ x.2 = k then 1 else 0) * …
      congr! 5 <;> clear ih V <;> grind
    --> _ : ¬labels y (n + 1) ≤ a;  h : ¬howOf y n = 3;  e : howOf y n = 1
    --> ⊢ ∑ x ∈ range (opOf y (8 * (howOf y n - 1))).vI, coefs (opOf y (8 * (howOf y n - 1))) (pool ((listOf y n).lp + a)).mag x ↑j * ideal y X n (pool ((listOf y n).lp + a)).lab x ↑k = ∑ x, … * (z x (8 * (howOf y n - 1)) (pool ((listOf y n).lp + a)).mag * steps y (z x) (fun x_1 => X x_1 ↑x.1 ↑x.2) n (pool ((listOf y n).lp + a)).lab)
    · have : gemmAt y 0 = n ∧ gemmAt y 1 ≠ n := by clear ih V; grind
      simp [← V, fun j => ih j k (by omega) (by omega) (q ∘ Nat.le.step), e, p (by omega), gate, this, this.2.le_iff_lt, Fintype.sum_prod_type_right, mul_sum]
      --> ⊢ (∑ x, ∑ x_1, if gemmAt y 1 < n ∨ x_1 = k then coefs (opOf y 0) (pool ((listOf y n).lp + a)).mag ↑x ↑j * steps y (z (x, x_1)) (fun x_2 => X x_2 ↑x ↑x_1) n (pool ((listOf y n).lp + a)).lab else 0) = ∑ x, if gemmAt y 1 < n ∨ x = k then ∑ x_1, coefs (opOf y 0) (pool ((listOf y n).lp + a)).mag ↑x_1 ↑j * steps y (z (x_1, x)) (fun x_2 => X x_2 ↑x_1 ↑x) n (pool ((listOf y n).lp + a)).lab else 0
      rw [sum_comm]; /-> ⊢ (∑ y_1, ∑ x, if gemmAt y 1 < n ∨ y_1 = k then … * steps y (z (x, y_1)) (fun x_1 => X x_1 ↑x ↑y_1) n (pool ((listOf y n).lp + a)).lab else 0) = … -/ simp
    --> _ : ¬labels y (n + 1) ≤ a;  h : ¬howOf y n = 3;  e : ¬howOf y n = 1
    --> ⊢ ∑ x ∈ range (opOf y (8 * (howOf y n - 1))).vI, coefs (opOf y (8 * (howOf y n - 1))) (pool ((listOf y n).lp + a)).mag x ↑k * ideal y X n (pool ((listOf y n).lp + a)).lab (↑j) x = ∑ x, … * (z x (8 * (howOf y n - 1)) (pool ((listOf y n).lp + a)).mag * steps y (z x) (fun x_1 => X x_1 ↑x.1 ↑x.2) n (pool ((listOf y n).lp + a)).lab)
    · have : howOf y n = 2 ∧ gemmAt y 1 = n ∧ gemmAt y 0 ≠ n := by clear ih V; grind
      simp [← V, fun k => ih j k (by omega) (p ∘ Nat.le.step) (by omega), q (by omega), gate, this, this.2.2.le_iff_lt, Fintype.sum_prod_type_right, mul_sum]

lemma tr_eq {x : I × I} {f : ℕ → I} (h : l ≤ 9) (u : I)
    (Z : ∀ l < 9, ∀ h, z l h = if l % 8 = 0 then coefs (opOf y l) h (point (frame y 0) c x l) (f l) else delta h (f l)) :
    tr y l (down (point (frame y 0) c x) l) (down f l) u = (∏ k ∈ range l, if k % 8 = 0 ∧ opOf y k = 0 then delta (point (frame y 0) c x k) (f k) else 1) *
      if u < lets y l then climb y c z l u else 0 := by
  induction l generalizing u with
  --> h : 0 ≤ 9
  --> ⊢ tr y 0 (down (point (frame y 0) c x) 0) (down f 0) u = (∏ k ∈ range 0, …) * if ↑u < lets y 0 then climb y c z 0 ↑u else 0
  | zero => simp +contextual [tr, climb, T.eq]
  | succ l ih =>
    --> ih : l ≤ 9 → ∀ (u : I), tr y l (down (point (frame y 0) c x) l) (down f l) u = (∏ k ∈ range l, if k % 8 = 0 ∧ opOf y k = 0 then delta ↑(point (frame y 0) c x k) ↑(f k) else 1) * if ↑u < lets y l then climb y c z l ↑u else 0
    --> h : l + 1 ≤ 9
    --> ⊢ tr y (l + 1) (down (point (frame y 0) c x) (l + 1)) (down f (l + 1)) u = (∏ k ∈ range (l + 1), …) * if ↑u < lets y (l + 1) then climb y c z (l + 1) ↑u else 0
    have B (h : l % 8 ≠ 0) : bond (frame y 0) c l = point (frame y 0) c x l := by
      rw [point, if_neg (by omega), if_neg (by omega), Gap.io_val]; rw [bond.e]; /-> ⊢ (if frame y 0 = 0 then 0 else bond0 (frame y 0) c l % 65536) < 65536 -/ split <;> omega
    simp only [tr, down, List.headI, List.tail, ih (by omega), prod_range_succ, mul_assoc, mul_left_comm (om ..), ← mul_sum]
    --> ⊢ ((∏ k ∈ range l, …) * ∑ i, om (opOf y l) i u (point (frame y 0) c x l) (f l) * if ↑i < lets y l then climb y c z l ↑i else 0) = (∏ k ∈ range l, if k % 8 = 0 ∧ opOf y k = 0 then delta ↑(point (frame y 0) c x k) ↑(f k) else 1) * ((if l % 8 = 0 ∧ opOf y l = 0 then delta ↑(point (frame y 0) c x l) ↑(f l) else 1) * …)
    congr 1
    --> ⊢ (∑ i, om (opOf y l) i u (point (frame y 0) c x l) (f l) * if ↑i < lets y l then climb y c z l ↑i else 0) = (if l % 8 = 0 ∧ opOf y l = 0 then delta ↑(point (frame y 0) c x l) ↑(f l) else 1) * if ↑u < lets y (l + 1) then climb y c z (l + 1) ↑u else 0
    simp only [climb, across.e, letterOf.e, om, Matrix.of_apply, Z l h]
    generalize point _ c x l = i at B
    --> i : I;  B : l % 8 ≠ 0 → bond (frame y 0) c l = ↑i  ⊢ (long)
    by_cases o : opOf y l = 0
    --> o : opOf y l = 0  ⊢ (long)
    · rw [Fintype.sum_eq_single u fun s k => by simp [o, opv.e, Fin.val_inj, k]]
      by_cases e : l % 8 = 0 <;> simp [o, e, B, opv.e, T.idle l h o, -delta_eq, delta_eq u, mul_comm]
    --> o : ¬opOf y l = 0  ⊢ (long)
    rw [sum_io (f := fun s => opv (opOf y l) i s (f l) u * if s < lets y l then climb y c z l s else 0) (T.lets_le (l := l) (by omega)).1
      fun _ h => by simp [h.not_gt], if_neg (by omega), if_neg o, one_mul]
    split
    swap
    --> h✝ : ¬↑u < lets y (l + 1)
    --> ⊢ (∑ i_1 ∈ range (lets y l), opv (opOf y l) (↑i) i_1 ↑(f l) ↑u * if i_1 < lets y l then climb y c z l i_1 else 0) = 0
    · refine sum_eq_zero fun s k => mul_eq_zero_of_left ?_ _
      --> s : ℕ;  k : s ∈ range (lets y l)  ⊢ opv (opOf y l) (↑i) s ↑(f l) ↑u = 0
      have := T.busy l h o
      --> this : lit y l = (opOf y l).eats ∧ lit y (l + 1) = (opOf y l).emits ∧ lets y (l + 1) = if (opOf y l).emits = 0 then 1 else if (opOf y l).okind = 1 then lets y l else (opOf y l).vU
      rw [opv.e, if_neg o, delta_eq]; clear ih Z; /-> ⊢ (if (opOf y l).vI ≤ ↑i ∨ (opOf y l).vJ ≤ ↑(f l) ∨ (opOf y l).emits = 0 ∧ ↑u ≠ 0 then 0 else if (opOf y l).okind = 1 then (if s = ↑u then 1 else 0) * stored (opOf y l) (↑i) (↑(f l)) (min s 6) else if (opOf y l).vS ≤ s ∨ (opOf y l).vU ≤ ↑u then 0 else stored (opOf y l) (↑i) (↑(f l)) (s * (opOf y l).vU + ↑u)) = 0 -/ grind
    --> h✝ : ↑u < lets y (l + 1)  ⊢ (long)
    refine sum_eq fun s k => ?_
    --> s : ℕ;  k : s < lets y l  ⊢ (long)
    rw [if_pos k, mul_comm]; congr 1
    --> ⊢ opv (opOf y l) (↑i) s ↑(f l) ↑u = if l % 8 = 0 then outer (opOf y l) s ↑u fun x => if l % 8 = 0 then coefs (opOf y l) x ↑i ↑(f l) else delta x ↑(f l) else if s < lets y l ∧ ↑u < lets y (l + 1) then if l = 0 ∨ opOf y l = 0 then 0 else ∑ x ∈ range (opOf y l).vJ, opv (opOf y l) (bond (frame y 0) c l) s x ↑u * if l % 8 = 0 then coefs (opOf y l) x ↑i ↑(f l) else delta x ↑(f l) else 0
    by_cases e : l % 8 = 0
    --> e : l % 8 = 0
    · have := T.outer (l / 8) (by omega)
      --> this : opOf y (8 * (l / 8)) = 0 ∧ passes y ≤ gemmAt y (l / 8) ∨ (0 < opOf y (8 * (l / 8)) ∧ opOf y (8 * (l / 8)) < SZ 0 0) ∧ (opOf y (8 * (l / 8))).okind = 0 ∧ gemmAt y (l / 8) < passes y ∧ howOf y (gemmAt y (l / 8)) = l / 8 + 1
      rw [show 8 * (l / 8) = l by omega] at this
      --> this : opOf y l = 0 ∧ passes y ≤ gemmAt y (l / 8) ∨ (0 < opOf y l ∧ opOf y l < SZ 0 0) ∧ (opOf y l).okind = 0 ∧ …
      simp [e, opv.e, o, (this.resolve_left (o ·.1)).2.1, outer.e, stored.e, combo.e, coefs]
      clear * -; grind
    --> e : ¬l % 8 = 0
    · simp +contextual [e, k, o, B e, ‹u < lets y _›, show l ≠ 0 by omega]; /-> ⊢ (opOf y l).vJ ≤ ↑(f l) → opv (opOf y l) (↑i) s ↑(f l) ↑u = 0 -/ simp +contextual [opv.e, o]

omit T in
theorem meet_tr [Fact Facts] (h : y < SZ 1 0) {X : Arr} (X0 : ∀ a i e, labels y 0 ≤ a → X a i e = 0) (u : I) (G : List I → ℝ) :
    lam y 0 * meet (frame y 0) X (fun b => ∑ p ∈ words I 9, G p * tr y 9 b p u) = lam y 1 * meet (frame y 1) (pull y u (ideal y X (passes y))) G := by
  have T := Typed.of.1 (fact_types y h)
  --> T : Typed y
  have (F : ℕ) (X) : meet F X G = meet F X fun b => ∑ p ∈ words I 9, G p * if b = p then 1 else 0 := by simp [meet]
  simp only [this, Linear.meet'.comb, mul_sum, mul_left_comm (lam ..)]
  --> ⊢ ∑ x ∈ words I 9, G x * (lam y 0 * meet (frame y 0) X fun a => tr y 9 a x u) = ∑ x ∈ words I 9, G x * (lam y 1 * meet (frame y 1) … fun a => if a = x then 1 else 0)
  refine sum_congr rfl fun p k => congrArg _ ?_
  --> p : List I;  k : p ∈ words I 9
  --> ⊢ (lam y 0 * meet (frame y 0) X fun a => tr y 9 a p u) = lam y 1 * meet (frame y 1) … fun a => if a = p then 1 else 0
  obtain ⟨f, rfl⟩ := Gap.mem_words.1 k ▸ exists_down p
  --> f : ℕ → I;  k : down f 9 ∈ words I 9
  --> ⊢ (lam y 0 * meet (frame y 0) X fun a => tr y 9 a (down f 9) u) = lam y 1 * meet (frame y 1) … fun a => if a = down f 9 then 1 else 0
  choose z Z E using fun x : I × I => defect_eq h (fun l h => if l = 10 then X h x.1 x.2 else if l = 9 then delta h u else
    if l % 8 = 0 then coefs (opOf y l) h (point 0 0 x l) (f l) else delta h (f l)) fun a => X0 a _ _
  --> z : I × I → ℕ → ℕ → ℝ
  --> Z : ∀ (x : I × I), ∀ g < 16, z x g = fun h => if g = 10 then X h ↑x.1 ↑x.2 else if g = 9 then delta h ↑u else if g % 8 = 0 then coefs (opOf y g) h ↑(point 0 0 x g) ↑(f g) else delta h ↑(f g)
  --> E : ∀ (x : I × I), (defect y (z x) fun h => if 10 = 10 then X h ↑x.1 ↑x.2 else if 10 = 9 then delta h ↑u else if 10 % 8 = 0 then coefs (opOf y 10) h ↑(point 0 0 x 10) ↑(f 10) else delta h ↑(f 10)) = 0
  simp only [if_true, defect, sub_eq_zero] at E
  --> E : ∀ (x : I × I), (lam y 0 * decode (frame y 0) (fun h => X h ↑x.1 ↑x.2) fun c => ∑ u ∈ range (lets y 9), climb y c (z x) 9 u * z x 9 u) = lam y 1 * decode (frame y 1) (fun x_1 => gather y x_1 (z x 9) (steps y (z x) (fun h => X h ↑x.1 ↑x.2) 6)) fun c => ∏ l ∈ range 7, z x (l + 1) (bond (frame y 1) c (l + 1))
  have S (z w n) (h : passes y ≤ n) : steps y z w n = steps y z w (passes y) := by
    induction n, h using Nat.le_induction <;> simp only [steps, step.e, if_true, *]
  calc _ = ∑ x, gate y (passes y) 0 x.1 (f 0) * gate y (passes y) 1 x.2 (f 8) *
        (lam y 0 * decode (frame y 0) (X · x.1 x.2) fun c => ∑ u ∈ range (lets y 9), climb y c (z x) 9 u * z x 9 u) := ?_
    _ = lam y 1 * decode (frame y 1) (pull y u (ideal y X (passes y)) · (f 0) (f 8)) fun c => ∏ l ∈ range 7, delta (bond (frame y 1) c (l + 1)) (f (l + 1)) := ?_
    _ = _ := congrArg _ ?_
  --> ⊢ … = ∑ x, gate y (passes y) 0 x.1 (f 0) * gate y (passes y) 1 x.2 (f 8) * (lam y 0 * decode (frame y 0) (fun x_1 => X x_1 ↑x.1 ↑x.2) fun c => ∑ u ∈ range (lets y 9), climb y c (z x) 9 u * z x 9 u)
  · rw [meet, mul_sum]
    --> ⊢ (∑ i, lam y 0 * decode (frame y 0) (fun x => X x ↑i.1 ↑i.2) fun c => tr y 9 (down (point (frame y 0) c i) 9) (down f 9) u) = …
    refine sum_congr rfl fun x _ => .trans (congrArg _ <| .trans (congrArg _ <| funext fun c => ?_) (Linear.id.decode.2.map.map_smul ..)) (mul_left_comm ..)
    --> x : I × I;  x✝ : x ∈ univ;  c : ℕ
    --> ⊢ tr y 9 (down (point (frame y 0) c x) 9) (down f 9) u = ((gate y (passes y) 0 x.1 (f 0) * gate y (passes y) 1 x.2 (f 8)) • …) c
    have (c) (h : c < 2) : gemmAt y c < passes y ↔ opOf y (8 * c) ≠ 0 := by have := T.outer c h; /-> this : opOf y (8 * c) = 0 ∧ passes y ≤ gemmAt y c ∨ (0 < opOf y (8 * c) ∧ opOf y (8 * c) < SZ 0 0) ∧ (opOf y (8 * c)).okind = 0 ∧ gemmAt y c < passes y ∧ howOf y (gemmAt y c) = c + 1 -/ omega
    rw [tr_eq T le_rfl u (z := z x) fun l h _ => by rw [Z x l (by omega)]; /-> l : ℕ;  h : l < 9  ⊢ (fun h => if l = 10 then X h ↑x.1 ↑x.2 else if l = 9 then delta h ↑u else if l % 8 = 0 then coefs (opOf y l) h ↑(point 0 0 x l) ↑(f l) else delta h ↑(f l)) x✝ = if l % 8 = 0 then coefs (opOf y l) x✝ ↑(point (frame y 0) c x l) ↑(f l) else delta x✝ ↑(f l) -/ interval_cases l <;> rfl]
    --> ⊢ ((∏ k ∈ range 9, if k % 8 = 0 ∧ opOf y k = 0 then delta ↑(point (frame y 0) c x k) ↑(f k) else 1) * if ↑u < lets y 9 then climb y c (z x) 9 ↑u else 0) = …
    exact congrArg₂ (· * ·) (by simp [prod_range_succ, gate, this, ite_or, point, Fin.val_inj, -mul_ite, -ite_mul]) (by simp [Z])
  --> ⊢ ∑ x, gate y (passes y) 0 x.1 (f 0) * gate y (passes y) 1 x.2 (f 8) * (lam y 0 * decode (frame y 0) (fun x_1 => X x_1 ↑x.1 ↑x.2) fun c => ∑ u ∈ range (lets y 9), climb y c (z x) 9 u * z x 9 u) = lam y 1 * decode (frame y 1) (fun x => pull y (↑u) (ideal y X (passes y)) x ↑(f 0) ↑(f 8)) fun c => ∏ l ∈ range 7, delta (bond (frame y 1) c (l + 1)) ↑(f (l + 1))
  · simp only [E, pull, ideal_eq T z (f 0) (f 8) le_rfl (by simp [Z, point]) (by simp [Z, point]),
      Linear.id.gather.comb, Linear.id.decode.1.comb, mul_sum, S _ _ 6 T.eq.1, mul_left_comm (lam y 1)]
    --> ⊢ ∑ x, … * (lam y 1 * decode (frame y 1) (fun x_1 => gather y x_1 (z x 9) (steps y (z x) (fun x_2 => X x_2 ↑x.1 ↑x.2) (passes y))) fun c => ∏ l ∈ range 7, z x (l + 1) (bond (frame y 1) c (l + 1))) = ∑ x, gate y (passes y) 0 x.1 (f 0) * gate y (passes y) 1 x.2 (f 8) * (lam y 1 * decode (frame y 1) (fun a => gather y a (fun x => delta x ↑u) (steps y (z x) (fun x_1 => X x_1 ↑x.1 ↑x.2) (passes y))) …)
    simp [Z, prod_range_succ, -delta_eq]
  --> ⊢ (decode (frame y 1) (fun x => pull y (↑u) (ideal y X (passes y)) x ↑(f 0) ↑(f 8)) fun c => ∏ l ∈ range 7, delta (bond (frame y 1) c (l + 1)) ↑(f (l + 1))) = …
  · rw [meet, Fintype.sum_eq_single (f 0, f 8) fun x h => ?_]
    --> ⊢ … = decode (frame y 1) (fun x => pull y (↑u) (ideal y X (passes y)) x ↑(f 0, f 8).1 ↑(f 0, f 8).2) fun c => if down (point (frame y 1) c (f 0, f 8)) 9 = down f 9 then 1 else 0
    · have (c l) (i : I) : io (bond (frame y 1) c l) = i ↔ bond (frame y 1) c l = i := by
        rw [Fin.ext_iff, Gap.io_val]; rw [bond.e]; /-> ⊢ (if frame y 1 = 0 then 0 else bond0 (frame y 1) c l % 65536) < 65536 -/ split <;> omega
      simp [down, point, prod_range_succ, this, ite_and]
    --> x : I × I;  h : x ≠ (f 0, f 8)
    --> ⊢ (decode (frame y 1) (fun x_1 => pull y (↑u) (ideal y X (passes y)) x_1 ↑x.1 ↑x.2) fun c => if down (point (frame y 1) c x) 9 = down f 9 then 1 else 0) = 0
    · refine .trans (congrArg _ <| funext fun c => if_neg fun e => h ?_) Linear.id.decode.2.map_zero
      --> c : ℕ;  e : down (point (frame y 1) c x) 9 = down f 9  ⊢ x = (f 0, f 8)
      exact Prod.ext (down_inj.1 e 0 (by simp)) (down_inj.1 e 8 (by simp))

end
end Numerics.Machine

end

section -- M.Node



/-! Each array of a node is a rounded linear image of earlier ones. -/

namespace Numerics.Machine
open Finset
open Prob (sum_eq sum_range_mul pair_div pair_mod)
noncomputable section
set_option maxHeartbeats 200000

variable {m m' : ℕ → ℕ} {a b c e g h i j k l n o r s t x y N R R' T U pr pt : ℕ}

structure Good (m : ℕ → ℕ) (pr k n R : ℕ) : Prop where
  shaped : Shaped k n R
  filled : ∀ d < 3, Filled m (plane k d) n
  narrow : pr ≠ 0 → Narrow k

lemma Good.holds (G : Good m pr a n R) (B : Below m (stop a 1) m') (hc : c < 3) (hb : b < n) (I : inside (plane a c) x y i) :
    Holds m' 0 (place (plane a c) 0 b x y) (blocks (plane a c).nz) (dig m (plane a c) 0 b x y · - MID) :=
  (G.filled c hc b hb x I.1 y I.2.1).below <| B.mono <| (G.shaped.place hc).trans' <| by simpa [stride.e] using place_le 0 hb I.1 I.2.1

lemma _root_.Numerics.Reads.turn (H : Reads k s a l h) (S : Shaped k n R) (i e r) :
    pick (info k).turn (pick (info k).ax i e r) (pick (info k).ax e r i) (pick (info k).ax r i e) = pick (info a).ax i e r := by
  have := S.eq.1; have := H.ax.1
  --> this✝ : (info k).ax < 3;  this : (info k).turn < 3
  rw [← H.ax.2.1]
  --> ⊢ … = pick (((info k).ax + (info k).turn) % 3) i e r
  interval_cases (info k).ax <;> interval_cases (info k).turn <;> simp [pick.e]

lemma extent_lt (k c) : extent k 1 c < 16384 := by rw [extent.e, pick.e]; delta Nat.nx Nat.ny Nat.nz; /-> ⊢ (if (c + 3 - (info k).ax) % 3 = 0 then plane k 1 / 268435456 % 16384 else if (c + 3 - (info k).ax) % 3 = 1 then plane k 1 / 16384 % 16384 else plane k 1 % 16384) < 16384 -/ split_ifs <;> omega
lemma nz_pick (S : Shaped k n R) (h : i < extent k 1 0 ∧ e < extent k 1 1) (l : r < R) : i.nz = i ∧ e.nz = e ∧ r.nz = r := by
  have := extent_lt k 0; have := extent_lt k 1; have := extent_lt k 2; have := S.eq
  --> this✝² : extent k 1 0 < 16384;  this✝¹ : extent k 1 1 < 16384;  this✝ : extent k 1 2 < 16384
  --> this : (info k).ax < 3 ∧ (info k).labs = n ∧ extent k 1 2 = R ∧ stop k 1 < 4294967296
  delta Nat.nz; /-> ⊢ i % 16384 = i ∧ e % 16384 = e ∧ r % 16384 = r -/ omega
lemma blocks_lt : blocks a.nz < 𝕎 := by rw [blocks.e]; delta Nat.nz; /-> ⊢ (a % 16384 + 15) / 16 < 4294967296 -/ omega

lemma total_sum (s : ℕ → ℕ → ℕ → ℤ) : total (fun c e => ∑ i ∈ range n, s i c e) = ∑ i ∈ range n, total (s i) := by
  simp only [total, Int.cast_sum, sum_mul, ← sum_add_distrib, sum_div]; /-> ⊢ ∑ x ∈ range 4, ∑ i ∈ range n, ((↑(s i 0 x) * 268435456 + ↑(s i 1 x)) * 268435456 + ↑(s i 2 x)) / 268435456 ^ (x + 1) = ∑ i ∈ range n, ∑ e ∈ range 4, ((↑(s i 0 e) * 268435456 + ↑(s i 1 e)) * 268435456 + ↑(s i 2 e)) / 268435456 ^ (e + 1) -/ exact sum_comm

lemma coefOf_eq : coefOf a = sco a := by simp [coefOf.e, sco]

theorem Good.sparse (G : Good m pr a n R) (H : Reads k 0 a l 3) (h : l.digs ≤ 4 ∧ ∀ e < l.digs, Terms (pool (l.lp + (b * l.digs + e))) n) :
    Yields m pr k b i e r (lin l b (val m a · i e r)) := by
  refine ⟨fun c d => let h := pool (l.lp + (b * l.digs + d))
    if d < l.digs then ∑ x ∈ range h.cnt, sco (pool (h.adr + x)) * dg m a c (pool (h.adr + x)).lab i e r else 0,
    fun m' B d ρ => ⟨_, by rw [entry, if_pos H.eq.2.2.2.1, sparseEntry.e], fun c hc d => ?_⟩, ?_, fun p => by simp [(G.narrow p).dg G.1]⟩
  --> m' : ℕ → ℕ;  B : Below m ((plane k 3).page * 1024) m';  ρ c : ℕ;  hc : c < 3;  d : ℕ  ⊢ (long)
  · simp only [H.eq, dg, rot, H.ax.2.2, if_true, add_assoc]
    generalize pick _ i e r = x, pick _ e r i = y, pick _ r i e = z
    --> x y z : ℕ  ⊢ (long)
    by_cases l : d < l.digs
    swap; /-> H : Reads k 0 a l✝ 3;  h : l✝.digs ≤ 4 ∧ ∀ e < l✝.digs, Terms (pool (l✝.lp + (b * l✝.digs + e))) n;  l : ¬d < l✝.digs  ⊢ (long) -/ exact ⟨by simp [l]⟩
    --> H : Reads k 0 a l✝ 3;  h : l✝.digs ≤ 4 ∧ ∀ e < l✝.digs, Terms (pool (l✝.lp + (b * l✝.digs + e))) n
    --> l : d < l✝.digs  ⊢ (long)
    by_cases I : inside (plane a c) x y z
    swap; /-> I : ¬inside (plane a c) x y z  ⊢ (long) -/ exact ⟨by simp [l, dig.e, if_neg I]⟩
    --> I : inside (plane a c) x y z  ⊢ (long)
    rw [if_pos ⟨l, I⟩, if_pos l]
    --> ⊢ Rep (weigh m' (plane a c) (l✝.lp + (b * l✝.digs + d)) x y z) (∑ x_1 ∈ range (pool (l✝.lp + (b * l✝.digs + d))).cnt, sco (pool ((pool (l✝.lp + (b * l✝.digs + d))).adr + x_1)) * (↑(dig m (plane a c) 0 (pool ((pool (l✝.lp + (b * l✝.digs + d))).adr + x_1)).lab x y z) - 134217728) + 2305843009213693952)
    refine weigh_eq (X := (dig m (plane a c) 0 · x y z - MID)) (h.2 d l) I fun b hb => ?_
    --> h : l✝.digs ≤ 4 ∧ ∀ e < l✝.digs, Terms (pool (l✝.lp + (b✝ * l✝.digs + e))) n;  hb : b < n
    --> ⊢ place (plane a c) 0 (b + 1) 0 0 < 4294967296 ∧ place (plane a c) 0 b x y + slot z < 4294967296 ∧ ↑(dig m (plane a c) 0 b x y z) - 134217728 = sd m' 0 (place (plane a c) 0 b x y) z ∧ ↑(dig m (plane a c) 0 b x y z) - 134217728 < 134217728
    have K := G.holds (B.mono H.eq.2.2.2.2) hc hb I
    --> K : Holds m' 0 (place (plane a c) 0 b x y) (blocks (plane a c).nz) fun x_1 => ↑(dig m (plane a c) 0 b x y x_1) - 134217728
    have L : z < 16 * blocks (plane a c).nz := by have := I.2.2; rw [blocks.e]; /-> this : z < (plane a c).nz  ⊢ z < 16 * (((plane a c).nz + 15) / 16) -/ omega
    have E := (K.eq z).trans (if_pos L)
    --> E : ↑(dig m (plane a c) 0 b x y z) - 134217728 = sd m' 0 (place (plane a c) 0 b x y) z
    have W := (G.1.place hc).trans_lt G.1.eq.2.2.2
    --> W : place (plane a c) 0 n 0 0 < 4294967296
    refine ⟨W.trans_le' (by rw [place.e, place.e]; gcongr; exact hb), by linarith [place_le 0 hb I.1 I.2.1, slot_lt I.2.2], E, E.trans_lt ?_⟩
    --> ⊢ sd m' 0 (place (plane a c) 0 b x y) z < 134217728
    have := K.1.lt (s := (z + 0) % 2) L
    --> this : half (m' (place (plane a c) 0 b x y + slot z)) ((z + 0) % 2) < 268435456
    rw [sd]; /-> ⊢ ↑(half (m' (place (plane a c) 0 b x y + slot z)) ((z + 0) % 2)) - 134217728 < 134217728 -/ omega
  --> ⊢ (total fun c d => let h := pool (l.lp + (b * l.digs + d)); if d < l.digs then ∑ x ∈ range h.cnt, sco (pool (h.adr + x)) * dg m a c (pool (h.adr + x)).lab i e r else 0) = lin l b fun x => val m a x i e r
  · refine (Prob.sum_cut h.1 fun _ k => by simp [k.not_gt]).trans <| (sum_eq fun d k => ?_).trans (lin.e ..).symm
    --> H : Reads k✝ 0 a l 3;  d : ℕ;  k : d < l.digs  ⊢ (long)
    simp only [if_pos k, listed.e, Int.cast_sum, sum_mul, ← sum_add_distrib]
    refine congrArg (· / _) (sum_eq fun x l => ?_)
    --> H : Reads k✝ 0 a l✝ 3;  h : l✝.digs ≤ 4 ∧ ∀ e < l✝.digs, Terms (pool (l✝.lp + (b * l✝.digs + e))) n
    --> k : d < l✝.digs;  x : ℕ;  l : x < (pool (l✝.lp + (b * l✝.digs + d))).cnt  ⊢ (long)
    rw [val_eq, G.1.eq.2.1, if_pos ((h.2 d k).lt.2 x l), coefOf_eq]; push_cast; ring

lemma _root_.Numerics.Line.holds (L : Line l n) (e) : Holds pool 1 (lineAt l e) (lineLen l e) (cdg l e · - MID) := by
  refine ⟨if h : e < 3 then L.vec e h else ?_, fun z => by rw [cdg.e, sd]; /-> z : ℕ  ⊢ ↑(if z / 16 < lineLen l e then half (pool (lineAt l e + slot z)) ((z + 1) % 2) else 134217728) - 134217728 = if z < 16 * lineLen l e then ↑(half (pool (lineAt l e + slot z)) ((z + 1) % 2)) - 134217728 else 0 -/ split_ifs <;> omega⟩
  --> h : ¬e < 3  ⊢ Vec pool (lineAt l e) (lineLen l e)
  rw [show lineLen l e = 0 by rw [lineLen.e]; split_ifs <;> omega]; /-> ⊢ Vec pool (lineAt l e) 0 -/ constructor <;> simp
lemma _root_.Numerics.Line.zero (L : Line l n) (h : n ≤ i) : cdg l e i = MID := by
  by_cases k : i / 16 < lineLen l e
  --> k : i / 16 < lineLen l e
  · simpa [h] using L.le e (by rw [lineLen.e] at k; split_ifs at k <;> omega) (i - n) (by omega)
  --> k : ¬i / 16 < lineLen l e
  · rw [cdg.e, if_neg k]

lemma lines [Fact Facts] (l : o < SZ 0 0) (k : h < o.mats) (e : j < o.vJ) : Line (lineOf o.tw h j) o.vI :=
  j.div_add_mod' 64 ▸ (Tile.of.1 <| fact_tiles (j % 64) (by omega) o l).lines h k _ (by omega)

lemma tile_eq : tile l i = ∑ e ∈ range 4, (cdg l e i - MID : ℤ) / (𝔹 ^ (e + 1) : ℝ) := by
  have : rf 32072 = 8 / 2 ^ 87 := by
    have (n k) (h : k = 87 + n) : (8 + 32072 % 8 : ℕ) * 2 ^ n / 2 ^ k = (8 / 2 ^ 87 : ℝ) := by rw [h, pow_add]; /-> ⊢ ↑(8 + 32072 % 8) * 2 ^ n / (2 ^ 87 * 2 ^ n) = 8 / 2 ^ 87 -/ simp [mul_div_mul_right]
    rw [rf.e]; /-> ⊢ ↑(8 + 32072 % 8) * 2 ^ (32072 / 8) / 2 ^ 4096 = 8 / 2 ^ 87 -/ exact this _ _ rfl
  simp [tile.e, whole.e, this, sum_range_succ, cdg.e l 3, lineLen.e]; /-> ⊢ ((↑(cdg l 0 i) * 268435456 + ↑(cdg l 1 i)) * 268435456 + ↑(cdg l 2 i) - 9671406592945830550831104) * (8 / 2 ^ 87) = (↑(cdg l 0 i) - 134217728) / 268435456 + (↑(cdg l 1 i) - 134217728) / 268435456 ^ 2 + (↑(cdg l 2 i) - 134217728) / 268435456 ^ 3 -/ ring

theorem Good.gemm [Fact Facts] {w} (G : Good m pr a n R) (S : Shaped k N R) (H : Reads k 0 a l h) (I : i < extent k 1 0 ∧ e < extent k 1 1) (hr : r < R)
    (hh : h = 1 ∨ h = 2) (F : factor k 0 = o.tw ∧ extent k 1 (h - 1) = o.vJ) (ho : o < SZ 0 0) (W : Item w n o.mats) (hw : pool (l.lp + b) = w) : Yields m pr k b i e r
      (∑ x ∈ range o.vI, coefs o w.mag x (if h = 1 then i else e) * val m a w.lab (if h = 1 then x else i) (if h = 1 then e else x) r) := by
  have P : pick h r i e = if h = 1 then i else e := by obtain rfl | rfl := hh <;> simp [pick.e]
  have J : pick h r i e < o.vJ := by obtain rfl | rfl := hh <;> simp [P, ← F.2, I]
  have L := lines ho W.lt.2 J
  --> L : Line (lineOf o.tw w.mag (pick h r i e)) o.vI
  have A : (info a).ax = h := H.ax.2.2.trans (if_neg (by omega))
  refine ⟨fun c d => ∑ x ∈ range o.vI, dg m a c w.lab (if h = 1 then x else i) (if h = 1 then e else x) r * (cdg (lineOf o.tw w.mag (pick h r i e)) d x - MID),
    fun m' B d ρ => ⟨_, by rw [entry, H.eq.2.2.2.1, if_neg (by omega), if_neg (by omega), gemmEntry.e], fun c hc d => ?_⟩, ?_, fun p => by simp [(G.narrow p).dg G.1]⟩
  --> m' : ℕ → ℕ;  B : Below m ((plane k 3).page * 1024) m';  ρ c : ℕ;  hc : c < 3;  d : ℕ  ⊢ (long)
  · have (x : ℕ) : dg m a c w.lab (if h = 1 then x else i) (if h = 1 then e else x) r = dig m (plane a c) 0 w.lab (pick h i e r) (pick h e r i) x - MID := by
      obtain rfl | rfl := hh <;> simp [dg, rot, A, pick.e]
    have Z : (pick h i e r).nz = pick h i e r ∧ (pick h e r i).nz = pick h e r i := by simp [pick.e, apply_ite Nat.nz, nz_pick S I hr]
    simp only [H.turn S, H.eq, A, hw, F, this, Z]
    generalize pick _ i e r = x, pick _ e r i = y, lineOf _ _ _ = l at L ⊢
    --> H : Reads k 0 a l✝ h;  hw : pool (l✝.lp + b) = w;  x y : ℕ;  L : Line l o.vI  ⊢ (long)
    have E (f : ℕ → ℕ) : pick c (f 0) (f 1) (f 2) = f c := by interval_cases c <;> simp [pick.e]
    rw [gemm.e, E fun c => length (plane a c) x y]
    split
    --> h✝ : length (plane a c) x y = 0 ∨ lineLen l d = 0
    --> ⊢ Rep 2305843009213693952 (∑ x_1 ∈ range o.vI, (↑(dig m (plane a c) 0 w.lab x y x_1) - 134217728) * (↑(cdg l d x_1) - 134217728) + 2305843009213693952)
    · refine Rep.rfl.to (right_eq_add.2 <| sum_eq_zero fun z _ => mul_eq_zero.2 <| ‹length .. = 0 ∨ _›.imp (fun h => ?_) fun h => by simp [cdg.e, h])
      --> H : Reads k 0 a l✝ h✝¹;  hh : h✝¹ = 1 ∨ h✝¹ = 2;  F : factor k 0 = o.tw ∧ extent k 1 (h✝¹ - 1) = o.vJ
      --> P : pick h✝¹ r i e = if h✝¹ = 1 then i else e;  J : pick h✝¹ r i e < o.vJ;  A : (info a).ax = h✝¹
      --> this : ∀ (x : ℕ), dg m a c w.lab (if h✝¹ = 1 then x else i) (if h✝¹ = 1 then e else x) r = ↑(dig m (plane a c) 0 w.lab (pick h✝¹ i e r) (pick h✝¹ e r i) x) - 134217728
      --> Z : (pick h✝¹ i e r).nz = pick h✝¹ i e r ∧ (pick h✝¹ e r i).nz = pick h✝¹ e r i;  z : ℕ
      --> x✝ : z ∈ range o.vI;  h : length (plane a c) x y = 0
      --> ⊢ ↑(dig m (plane a c) 0 w.lab x y z) - 134217728 = 0
      rw [length.e, blocks.e] at h
      --> h : (if x < (plane a c).nx ∧ y < (plane a c).ny ∧ 0 < (plane a c).nz then ((plane a c).nz + 15) / 16 else 0) = 0
      rw [dig.e, if_neg (by split at h <;> omega)]; rfl
    --> h✝ : ¬(length (plane a c) x y = 0 ∨ lineLen l d = 0)
    --> ⊢ Rep (dot m' (fun x => pool x) (pick c (if length (plane a 0) x y = 0 then 0 else place (plane a 0) 0 w.lab x y) (place (plane a 1) 0 w.lab x y) (if length (plane a 2) x y = 0 then 0 else place (plane a 2) 0 w.lab x y)) (lineAt l d) (min (length (plane a c) x y) (lineLen l d))) (∑ x_1 ∈ range o.vI, (↑(dig m (plane a c) 0 w.lab x y x_1) - 134217728) * (↑(cdg l d x_1) - 134217728) + 2305843009213693952)
    rename_i z; replace z := (not_or.1 z).1
    --> z : ¬length (plane a c) x y = 0
    have I := (ite_ne_right_iff.1 (length.e .. ▸ z)).1
    --> I : x < (plane a c).nx ∧ y < (plane a c).ny ∧ 0 < (plane a c).nz
    convert (G.holds (B.mono H.eq.2.2.2.2) hc W.lt.1 I).dot (N := o.vI) (L.holds d) blocks_lt fun _ h => by simp [L.zero h] using 3
    --> ⊢ pick c … (place (plane a 1) 0 w.lab x y) … = place (plane a c) 0 w.lab x y
    · interval_cases c <;> simp [pick.e, z]
    --> ⊢ length (plane a c) x y = blocks (plane a c).nz
    · rw [length.e, if_pos I]
  --> ⊢ (total fun c d => ∑ x ∈ range o.vI, dg m a c w.lab (if h = 1 then x else i) (if h = 1 then e else x) r * (↑(cdg (lineOf o.tw w.mag (pick h r i e)) d x) - 134217728)) = ∑ x ∈ range o.vI, …
  · refine (total_sum _).trans (sum_eq fun x l => ?_)
    --> H : Reads k 0 a l✝ h;  hw : pool (l✝.lp + b) = w;  x : ℕ;  l : x < o.vI  ⊢ (total fun c d => …) = …
    rw [← P, coefs, if_pos (And.intro l J), val_eq, G.1.eq.2.1, if_pos W.lt.1, tile_eq, sum_mul]
    --> ⊢ … = ∑ i_1 ∈ range 4, ↑(↑(cdg (lineOf o.tw w.mag (pick h r i e)) i_1 x) - 134217728) / 268435456 ^ (i_1 + 1) * ((↑(dg m a 0 w.lab (if h = 1 then x else i) (if h = 1 then e else x) r) * 268435456 + ↑(dg m a 1 w.lab (if h = 1 then x else i) (if h = 1 then e else x) r)) * 268435456 + ↑(dg m a 2 w.lab (if h = 1 then x else i) (if h = 1 then e else x) r))
    sums 0; push_cast; /-> x✝ : x✝¹ ∈ range 4  ⊢ (long) -/ ring

lemma Good.mix {u : ℕ} (G : Good m pr a n R') (S : Shaped k N R) (H : Reads k s a l 0) (I : i < extent k 1 0 ∧ e < extent k 1 1) (hr : r < R) (V : Vecs m g) (E : g.ny = R)
    (B : Below m ((plane k 3).page * 1024) m') (C : Below m (place g 0 1 0 0) m') (hu : pool (l.lp + b) = u) (W : ∀ x < u.cnt, Item (pool (u.adr + x)) n g.nx) (hc : c < 3)
    (F : g.nz = R') : Rep (mixFrom m' (feed k s) g c b i e r)
      (∑ x ∈ range u.cnt, ∑ z ∈ range R', dg m a c (pool (u.adr + x)).lab i e z * (dig m g 1 0 (pool (u.adr + x)).mag r z - MID) + BIAS) := by
  have A : (info a).ax = 0 := H.ax.2.2
  simp only [mixFrom.e, H.eq, hu, nz_pick S I hr]
  subst E F
  --> S : Shaped k N g.ny;  hr : r < g.ny;  G : Good m pr a n g.nz  ⊢ (long)
  by_cases I : inside (plane a c) i e 0
  swap
  --> I : ¬inside (plane a c) i e 0  ⊢ (long)
  · have (z : ℕ) : ¬inside (plane a c) i e z := fun h => I ⟨h.1, h.2.1, h.2.2.pos⟩
    exact ⟨by simp [if_neg I, dg, rot, A, pick.e, dig.e, if_neg (this _)]⟩
  --> I : inside (plane a c) i e 0  ⊢ (long)
  have D {w : ℕ} (W : Item w n g.nx) : Rep (dot m' m' (place (plane a c) 0 w.lab i e) (place g 0 0 w.mag r) (blocks (min (plane a c).nz g.nz)))
      (∑ z ∈ range g.nz, dg m a c w.lab i e z * (dig m g 1 0 w.mag r z - MID) + BIAS) := by
    have (z : ℕ) : dig m (plane a c) 0 w.lab i e z - MID = dg m a c w.lab i e z := by simp [dg, rot, A, pick.e]
    rw [show blocks (min _ _) = min (blocks (plane a c).nz) (blocks g.nz) by simp only [blocks.e]; /-> ⊢ (min (plane a c).nz g.nz + 15) / 16 = min (((plane a c).nz + 15) / 16) ((g.nz + 15) / 16) -/ omega]
    --> ⊢ Rep (dot m' m' (place (plane a c) 0 w.lab i e) (place g 0 0 w.mag r) (min (blocks (plane a c).nz) (blocks g.nz))) …
    refine ((G.holds (B.mono H.eq.2.2.2.2) hc W.lt.1 I).dot (N := g.nz) (Holds.below ⟨V.1 _ W.lt.2 r hr, fun _ => rfl⟩ <| C.mono ?_) blocks_lt fun z h => ?_).to <|
      congrArg (· + _) (sum_eq fun z h => ?_)
    --> ⊢ place g 0 0 w.mag r + 9 * blocks g.nz ≤ place g 0 1 0 0
    · simpa [stride.e] using place_le 0 one_pos W.lt.2 hr
    --> z : ℕ;  h : g.nz ≤ z
    --> ⊢ ((↑(dig m (plane a c) 0 w.lab i e z) - 134217728) * if z < 16 * blocks g.nz then sd m 1 (place g 0 0 w.mag r) z else 0) = 0
    · rw [this, G.1.zero (by omega) hc, zero_mul]
    --> z : ℕ;  h : z < g.nz
    --> ⊢ ((↑(dig m (plane a c) 0 w.lab i e z) - 134217728) * if z < 16 * blocks g.nz then sd m 1 (place g 0 0 w.mag r) z else 0) = …
    · rw [this, if_pos (by rw [blocks.e]; omega), dig.e, if_pos ⟨W.lt.2, hr, h⟩, sd]
  rw [if_pos I]; split_ifs with h
  --> h : u.cnt = 1
  --> ⊢ Rep (dot m' m' (place (plane a c) 0 (pool (u.adr + 0)).lab i e) (place g 0 0 (pool (u.adr + 0)).mag r) (blocks (min (plane a c).nz g.nz))) (∑ x ∈ range u.cnt, ∑ z ∈ range g.nz, … + 2305843009213693952)
  · rw [h, sum_range_one]; /-> ⊢ Rep … (∑ z ∈ range g.nz, dg m a c (pool (u.adr + 0)).lab i e z * (↑(dig m g 1 0 (pool (u.adr + 0)).mag r z) - 134217728) + 2305843009213693952) -/ exact D (W 0 (by omega))
  --> h : ¬u.cnt = 1
  --> ⊢ Rep (minus (∑ x ∈ range u.cnt, minus (dot m' m' (place (plane a c) 0 (pool (u.adr + x)).lab i e) (place g 0 0 (pool (u.adr + x)).mag r) (blocks (min (plane a c).nz g.nz)) + 9223372036854775808 / u.cnt) 2305843009213693952 + 2305843009213693952) (u.cnt * (9223372036854775808 / u.cnt))) (∑ x ∈ range u.cnt, ∑ z ∈ range g.nz, … + 2305843009213693952)
  · exact (Rep.sum fun x h => (D (W x h)).plus.minus).plus.minus.to (by simp [sum_add_distrib]; /-> ⊢ … + ↑u.cnt * 2305843009213693952 + ↑u.cnt * (9223372036854775808 / ↑u.cnt) - ↑u.cnt * 2305843009213693952 + 2305843009213693952 - ↑u.cnt * (9223372036854775808 / ↑u.cnt) = ∑ x ∈ range u.cnt, ∑ z ∈ range g.nz, dg m a c (pool (u.adr + x)).lab i e z * (↑(dig m g 1 0 (pool (u.adr + x)).mag r z) - 134217728) + 2305843009213693952 -/ ring)

lemma _root_.Numerics.Source.ns (S : Source j t s e) : t.ns = 1 ∨ t.ns = 2 := by have := S.one; have := S.size; /-> this✝ : t.sort = 1 → t.ns = 1 ∧ scaleOf t s = 1 ∧ t.rows = e.rows ∧ lets (typeOf e 0) 9 = 1;  this : ¬t.sort = 1 → ((factor (xin t 0) s).nx * (factor (xin t 0) s).nz = if s = 0 then t.n1 else t.n2) ∧ (t.ns = 2 ∨ t.ns = 1 ∧ t.n2 = 0) -/ tauto

structure At (j t : ℕ) : Prop where
  job : Job j
  mode : j.mode < 2
  le : j.first ≤ t ∧ t ≤ j.first + j.steps

lemma At.all {P : ℕ → Prop} (A : At j t) (h : ∀ i < j.steps + 1, P (j.first + i)) : P t :=
  Nat.add_sub_of_le A.le.1 ▸ h _ (by have := A.le; /-> this : j.first ≤ t ∧ t ≤ j.first + j.steps  ⊢ t - j.first < j.steps + 1 -/ omega)
lemma At.step (A : At j t) : Step j t := A.all (A.job.step A.mode).2
lemma At.terms (A : At j t) : 0 < j.terms ∧ j.terms ≤ 2 := (A.job.step A.mode).1
lemma At.source (A : At j t) (z : t.sort ≠ 0) (h : s < t.ns) : Source j t s (srcOf t s) ∧ At j (srcOf t s) :=
  have S := A.step.source z s h; ⟨S, A.job, A.mode, S.eq.1.1, S.eq.1.2.le.trans A.le.2⟩
lemma At.time (A : At j t) (a b) (h : a ≤ b ∧ b ≤ 4 := by omega) : t.time ≤ clock t a ∧ clock t a ≤ clock t b ∧ clock t b ≤ j.mem := by
  have := A.step.time
  --> this : t.time ≤ clock t 0 ∧ (∀ i < 4, clock t i ≤ clock t (i + 1)) ∧ clock t 4 ≤ j.mem
  simp only [Nat.forall_lt_succ_right, Nat.reduceAdd] at this
  --> this : t.time ≤ clock t 0 ∧ (((((∀ m < 0, clock t m ≤ clock t (m + 1)) ∧ clock t 0 ≤ clock t 1) ∧ clock t 1 ≤ clock t 2) ∧ clock t 2 ≤ clock t 3) ∧ clock t 3 ≤ clock t 4) ∧ clock t 4 ≤ j.mem
  obtain ⟨h, l⟩ := h
  --> h : a ≤ b;  l : b ≤ 4
  interval_cases b <;> interval_cases a <;> omega
lemma At.shaped (A : At j t) (h : n < j.terms) (l : i ≤ passes (typeOf t n)) : Shaped (arrOf t n i) (labels (typeOf t n) i) t.rows :=
  (A.step.site n h).shaped i (by omega)
lemma At.typed [Fact Facts] (A : At j t) (h : n < j.terms) : Typed (typeOf t n) := Typed.of.1 (fact_types _ (A.step.site n h).type.1)

lemma At.stop (A : At j t) (h : n < j.terms) : stop (xin t n) 1 ≤ clock t 2 ∧ stop (xout t n) 1 ≤ clock t 4 := by
  induction t using Nat.strong_induction_on with | _ t ih
  --> ih : ∀ m < t, At j m → Numerics.stop (xin m n) 1 ≤ clock m 2 ∧ Numerics.stop (xout m n) 1 ≤ clock m 4
  have := A.terms
  --> this : 0 < j.terms ∧ j.terms ≤ 2
  have := A.time 0 2; have := A.time (n + 1) 2; have := A.time 2 4; have := A.time (3 + n) 4
  --> this✝² : t.time ≤ clock t 0 ∧ clock t 0 ≤ clock t 2 ∧ clock t 2 ≤ j.mem
  --> this✝¹ : t.time ≤ clock t (n + 1) ∧ clock t (n + 1) ≤ clock t 2 ∧ clock t 2 ≤ j.mem
  --> this✝ : t.time ≤ clock t 2 ∧ clock t 2 ≤ clock t 4 ∧ clock t 4 ≤ j.mem
  --> this : t.time ≤ clock t (3 + n) ∧ clock t (3 + n) ≤ clock t 4 ∧ clock t 4 ≤ j.mem
  refine (and_iff_left_of_imp fun l => ?_).2 ?_
  --> l : Numerics.stop (xin t n) 1 ≤ clock t 2  ⊢ Numerics.stop (xout t n) 1 ≤ clock t 4
  · rw [xout.e]; rw [xin.e] at l
    --> l : Numerics.stop (arrOf t n 0) 1 ≤ clock t 2
    --> ⊢ Numerics.stop (arrOf t n (passes (typeOf t n))) 1 ≤ clock t 4
    rcases e : passes (typeOf t n) with _ | i
    --> e : passes (typeOf t n) = 0  ⊢ Numerics.stop (arrOf t n 0) 1 ≤ clock t 4
    · omega
    --> i : ℕ;  e : passes (typeOf t n) = i + 1  ⊢ Numerics.stop (arrOf t n (i + 1)) 1 ≤ clock t 4
    · have := ((A.step.site n h).made i (by omega)).1.time; /-> this : (54 ≤ clock t (2 + n) ∧ clock t (2 + n) ≤ (plane (arrOf t n (i + 1)) 3).page * 1024) ∧ Numerics.stop (arrOf t n (i + 1)) 1 ≤ clock t (3 + n) -/ omega
  --> ⊢ Numerics.stop (xin t n) 1 ≤ clock t 2
  by_cases z : t.sort = 0
  --> z : t.sort = 0
  · have := ((A.step.root z).term n h).2.1; /-> this : Numerics.stop (xin t n) 1 ≤ clock t 0 -/ omega
  --> z : ¬t.sort = 0
  obtain ⟨S, B⟩ := A.source z (A.step.paths z).1
  --> S : Source j t 0 (srcOf t 0);  B : At j (srcOf t 0)
  by_cases o : t.sort = 1
  --> o : t.sort = 1
  · rw [(S.plain o n h).1]; have := ih _ S.eq.1.2 B; have := S.eq; /-> this✝ : Numerics.stop (xin (srcOf t 0) n) 1 ≤ clock (srcOf t 0) 2 ∧ Numerics.stop (xout (srcOf t 0) n) 1 ≤ clock (srcOf t 0) 4;  this : (j.first ≤ srcOf t 0 ∧ srcOf t 0 < t) ∧ (srcOf t 0).uout = t.uin ∧ clock (srcOf t 0) 4 ≤ t.time  ⊢ Numerics.stop (xout (srcOf t 0) n) 1 ≤ clock t 2 -/ omega
  --> o : ¬t.sort = 1
  · have := (S.made o n h).1.time; /-> this : (54 ≤ clock t n ∧ clock t n ≤ (plane (xin t n) 3).page * 1024) ∧ Numerics.stop (xin t n) 1 ≤ clock t (n + 1) -/ omega

lemma At.sum {M : Type} [AddCommMonoid M] (A : At j t) (z : t.sort ≠ 0) (o : t.sort ≠ 1) (f : ℕ → M) : ∑ x ∈ range (ni t), f x =
    ∑ s ∈ range t.ns, ∑ u ∈ range (lets (typeOf (srcOf t s) 0) 9), ∑ r ∈ range (srcOf t s).rows, f (s * t.n1 + (u * (srcOf t s).rows + r)) := by
  refine .trans ?_ <| sum_eq (f := fun s => ∑ x ∈ range (if s = 0 then t.n1 else t.n2), f (s * t.n1 + x)) fun s h => ?_
  --> ⊢ ∑ x ∈ range (ni t), f x = ∑ i ∈ range t.ns, ∑ x ∈ range (if i = 0 then t.n1 else t.n2), f (i * t.n1 + x)
  · obtain h | h := ((A.source z (A.step.paths z).1).1.size o).2 <;> simp [h, ni.e, sum_range_add _ t.n1, sum_range_succ]
  --> s : ℕ;  h : s < t.ns  ⊢ ∑ x ∈ range (if s = 0 then t.n1 else t.n2), f (s * t.n1 + x) = …
  · simp only [← ((A.source z h).1.size o).1, (A.source z h).1.matrix o, sum_range_mul]

lemma At.index {u} (A : At j t) (z : t.sort ≠ 0) (o : t.sort ≠ 1) (h : s < t.ns) (k : u < lets (typeOf (srcOf t s) 0) 9) (l : r < (srcOf t s).rows) :
    (if s * t.n1 + (u * (srcOf t s).rows + r) < t.n1 then 0 else 1) = s := by
  have S := (A.source z h).1
  --> S : Source j t s (srcOf t s)
  have e := S.size o
  --> e : ((factor (xin t 0) s).nx * (factor (xin t 0) s).nz = if s = 0 then t.n1 else t.n2) ∧ (t.ns = 2 ∨ t.ns = 1 ∧ t.n2 = 0)
  have := Prob.pair_lt k l
  --> this : u * (srcOf t s).rows + r < lets (typeOf (srcOf t s) 0) 9 * (srcOf t s).rows
  simp only [S.matrix o] at e
  --> e : (lets (typeOf (srcOf t s) 0) 9 * (srcOf t s).rows = if s = 0 then t.n1 else t.n2) ∧ (t.ns = 2 ∨ t.ns = 1 ∧ t.n2 = 0)
  obtain rfl | rfl : s = 0 ∨ s = 1 := by omega
  --> ⊢ (if 0 * t.n1 + (u * (srcOf t 0).rows + r) < t.n1 then 0 else 1) = 0
  · exact if_pos (by rw [if_pos rfl] at e; /-> e : lets (typeOf (srcOf t 0) 0) 9 * (srcOf t 0).rows = t.n1 ∧ (t.ns = 2 ∨ t.ns = 1 ∧ t.n2 = 0)  ⊢ 0 * t.n1 + (u * (srcOf t 0).rows + r) < t.n1 -/ omega)
  --> ⊢ (if 1 * t.n1 + (u * (srcOf t 1).rows + r) < t.n1 then 0 else 1) = 1
  · simp

lemma At.lt_ns (A : At j t) (z : t.sort ≠ 0) (o : t.sort ≠ 1) (l : x < ni t) : (if x < t.n1 then 0 else 1) < t.ns := by
  have := ((A.step.source z 0 (A.step.paths z).1).size o).2
  --> this : t.ns = 2 ∨ t.ns = 1 ∧ t.n2 = 0
  rw [ni.e] at l; /-> l : x < t.n1 + t.n2 -/ split <;> omega

def row (m : ℕ → ℕ) (k r : ℕ) : Arr := fun a i e => val m k a i e r
def unit (x y b : ℕ) : Arr := fun a i e => if x = i then if y = e then if b = a then 1 else 0 else 0 else 0
def output (m : ℕ → ℕ) (t u r n : ℕ) := pull (typeOf t n) u (row m (xout t n) r)
def input (m : ℕ → ℕ) (j t x n : ℕ) := let s := if x < t.n1 then 0 else 1
  if t.sort = 0 then unit (x % side j 0) (x / side j 0) 0 else output m (srcOf t s) ((x - s * t.n1) / (srcOf t s).rows) ((x - s * t.n1) % (srcOf t s).rows) n
def mixed (m : ℕ → ℕ) (j t r n : ℕ) := ∑ x ∈ range (ni t), mixer m t r x • input m j t x n

lemma At.mixed (A : At j t) (z : t.sort ≠ 0) (o : t.sort ≠ 1) : mixed m j t r n = ∑ s ∈ range t.ns, ∑ u ∈ range (lets (typeOf (srcOf t s) 0) 9),
    ∑ x ∈ range (srcOf t s).rows, ((dig m (factor (xin t 0) s) 1 0 u r x - MID) / 𝔹 : ℝ) • output m (srcOf t s) u x n :=
  (A.sum z o _).trans <| sum_eq fun s h => sum_eq fun u k => sum_eq fun x l => by
    --> ⊢ mixer m t r (s * t.n1 + (u * (srcOf t s).rows + x)) • input m j t (s * t.n1 + (u * (srcOf t s).rows + x)) n = ((↑(dig m (factor (xin t 0) s) 1 0 u r x) - 134217728) / 268435456) • output m (srcOf t s) u x n
    simp only [mixer.e, input, if_neg z, A.index z o h k l, ((A.source z h).1.matrix o).2, Nat.add_sub_cancel_left, pair_div l, pair_mod l, dgAt.e]

structure Exec (j pr pt : ℕ) where
  (m rnd : ℕ → ℕ)
  mem : Mem m rnd pr pt j.pg
  lt : ∀ p, rnd p < 2 ^ 63
  run : Run m rnd pr pt j
  mode : pr ≤ 𝔹 ∧ (pr ≠ 0 → j.mode ≠ 0)

namespace Exec
variable [Fact Facts] (d : Exec j pr pt) (A : At j t) (hn : n < j.terms)
include A hn

lemma making (S : Shaped k N R) (M : Made j.pg k T (clock t c)) (h : c ≤ 3 + n := by omega) : Making d.m d.rnd pr pt j.pg k N R T (clock t c) :=
  have := A.terms; have := A.time c c; ⟨d.mem, fun _ _ => d.mem.top d.run.top (by omega), d.mode.1, S, M⟩

lemma good (l : i ≤ passes (typeOf t n)) : Good d.m pr (arrOf t n i) (labels (typeOf t n) i) t.rows := by
  refine ⟨A.shaped hn l, fun c hc => ?_, fun p => ((A.step.site n hn).narrow i (by omega)).resolve_left (d.mode.2 p)⟩
  --> c : ℕ;  hc : c < 3  ⊢ Filled d.m (plane (arrOf t n i) c) (labels (typeOf t n) i)
  induction t using Nat.strong_induction_on generalizing i with | _ t ih
  --> ih : ∀ m < t, ∀ {i : ℕ}, At j m → i ≤ passes (typeOf m n) → Filled d.m (plane (arrOf m n i) c) (labels (typeOf m n) i)
  have K := A.shaped hn l
  --> K : Shaped (arrOf t n i) (labels (typeOf t n) i) t.rows
  obtain _ | i := i
  swap; /-> l : i + 1 ≤ passes (typeOf t n);  K : Shaped (arrOf t n (i + 1)) (labels (typeOf t n) (i + 1)) t.rows  ⊢ Filled d.m (plane (arrOf t n (i + 1)) c) (labels (typeOf t n) (i + 1)) -/ exact (d.making A hn K ((A.step.site n hn).made i l).1).filled hc
  --> l : 0 ≤ passes (typeOf t n);  K : Shaped (arrOf t n 0) (labels (typeOf t n) 0) t.rows
  --> ⊢ Filled d.m (plane (arrOf t n 0) c) (labels (typeOf t n) 0)
  by_cases z : t.sort = 0
  --> z : t.sort = 0
  · simpa only [(A.typed hn).eq, (A.step.root z).term n hn, xin.e] using ((A.all d.run.fed).root z n hn c hc).filled
  --> z : ¬t.sort = 0
  obtain ⟨S, B⟩ := A.source z (A.step.paths z).1
  --> S : Source j t 0 (srcOf t 0);  B : At j (srcOf t 0)
  rw [← xin.e] at K ⊢
  --> K : Shaped (xin t n) (labels (typeOf t n) 0) t.rows
  --> ⊢ Filled d.m (plane (xin t n) c) (labels (typeOf t n) 0)
  by_cases o : t.sort = 1
  --> o : t.sort = 1
  · rw [← K.eq.2.1, (S.plain o n hn).1, xout.e, (B.shaped hn le_rfl).eq.2.1]
    --> ⊢ Filled d.m (plane (arrOf (srcOf t 0) n (passes (typeOf (srcOf t 0) n))) c) (labels (typeOf (srcOf t 0) n) (passes (typeOf (srcOf t 0) n)))
    exact ih _ S.eq.1.2 B le_rfl
  --> o : ¬t.sort = 1
  · exact (d.making A hn K (S.made o n hn).1).filled hc

theorem pass (l : x < passes (typeOf t n)) (hr : r < t.rows) (a i e) : Rounds d.m d.rnd pr (arrOf t n (x + 1)) (labels (typeOf t n) (x + 1)) a i e r
    (pass (typeOf t n) x (row d.m (arrOf t n x) r) a i e) := by
  obtain ⟨M, H⟩ := (A.step.site n hn).made x l
  --> M : Made j.pg (arrOf t n (x + 1)) (clock t (2 + n)) (clock t (3 + n))
  --> H : Reads (arrOf t n (x + 1)) 0 (arrOf t n x) (listOf (typeOf t n) x) (howOf (typeOf t n) x)
  have G := d.good A hn l.le
  --> G : Good d.m pr (arrOf t n x) (labels (typeOf t n) x) t.rows
  have K := d.good (i := x + 1) A hn l
  --> K : Good d.m pr (arrOf t n (x + 1)) (labels (typeOf t n) (x + 1)) t.rows
  have O := ((A.step.site n hn).op x l).resolve_left
  --> O : ¬howOf (typeOf t n) x = 3 → factor (arrOf t n (x + 1)) 0 = (opOf (typeOf t n) (8 * (howOf (typeOf t n) x - 1))).tw ∧ extent (arrOf t n (x + 1)) 1 (howOf (typeOf t n) x - 1) = (opOf (typeOf t n) (8 * (howOf (typeOf t n) x - 1))).vJ
  have T := A.typed hn
  --> T : Typed (typeOf t n)
  refine (d.making A hn K.1 M).rounds K.narrow hr ?_
  --> ⊢ if a < labels (typeOf t n) (x + 1) ∧ i < extent (arrOf t n (x + 1)) 1 0 ∧ e < extent (arrOf t n (x + 1)) 1 1 then Yields d.m pr (arrOf t n (x + 1)) a i e r … else Machine.pass (typeOf t n) x (row d.m (arrOf t n x) r) a i e = 0
  generalize typeOf t n = y, arrOf t n (x + 1) = k, arrOf t n x = b at G K O T H l
  --> y k b : ℕ;  G : Good d.m pr b (labels y x) t.rows;  K : Good d.m pr k (labels y (x + 1)) t.rows
  --> O : ¬howOf y x = 3 → factor k 0 = (opOf y (8 * (howOf y x - 1))).tw ∧ extent k 1 (howOf y x - 1) = (opOf y (8 * (howOf y x - 1))).vJ
  --> T : Typed y;  H : Reads k 0 b (listOf y x) (howOf y x);  l : x < passes y
  --> ⊢ if a < labels y (x + 1) ∧ i < extent k 1 0 ∧ e < extent k 1 1 then Yields d.m pr k a i e r (Machine.pass y x (row d.m b r) a i e) else Machine.pass y x (row d.m b r) a i e = 0
  have E := howOf.e y x
  --> E : howOf y x = if x = gemmAt y 0 then 1 else if x = gemmAt y 1 then 2 else 3
  have := H.extent 0; have := H.extent 1
  --> this✝ : 0 < 2 → howOf y x = 0 + 1 ∨ extent b 1 0 ≤ extent k 1 0
  --> this : 1 < 2 → howOf y x = 1 + 1 ∨ extent b 1 1 ≤ extent k 1 1
  by_cases ha : a < labels y (x + 1)
  swap; /-> ha : ¬a < labels y (x + 1) -/ simp [ha, Machine.pass]
  --> ha : a < labels y (x + 1)
  simp only [Machine.pass, if_neg ha.not_ge, ha, true_and, row]
  by_cases h : howOf y x = 3
  --> h : howOf y x = 3  ⊢ (long)
  · rw [if_pos h]; split
    --> h✝ : i < extent k 1 0 ∧ e < extent k 1 1
    --> ⊢ Yields d.m pr k a i e r (lin (listOf y x) a fun x => val d.m b x i e r)
    · exact G.sparse (h ▸ H) (T.terms x l a ha h)
    --> h✝ : ¬(i < extent k 1 0 ∧ e < extent k 1 1)  ⊢ (lin (listOf y x) a fun x => val d.m b x i e r) = 0
    · exact .trans (congrArg _ <| funext fun _ => G.1.val (by omega)) Linear.id.lin.map_zero
  --> h : ¬howOf y x = 3  ⊢ (long)
  rw [if_neg h]; split
  --> h✝ : i < extent k 1 0 ∧ e < extent k 1 1
  --> ⊢ Yields d.m pr k a i e r (∑ x_1 ∈ range (opOf y (8 * (howOf y x - 1))).vI, coefs (opOf y (8 * (howOf y x - 1))) (pool ((listOf y x).lp + a)).mag x_1 (if howOf y x = 1 then i else e) * val d.m b (pool ((listOf y x).lp + a)).lab (if howOf y x = 1 then x_1 else i) (if howOf y x = 1 then e else x_1) r)
  · exact G.gemm K.1 H ‹_› hr (by split_ifs at E <;> omega) (O h) (T.tiled l h) (T.item x l a ha h) rfl
  --> h✝ : ¬(i < extent k 1 0 ∧ e < extent k 1 1)
  --> ⊢ ∑ x_1 ∈ range (opOf y (8 * (howOf y x - 1))).vI, coefs (opOf y (8 * (howOf y x - 1))) (pool ((listOf y x).lp + a)).mag x_1 (if howOf y x = 1 then i else e) * val d.m b (pool ((listOf y x).lp + a)).lab (if howOf y x = 1 then x_1 else i) (if howOf y x = 1 then e else x_1) r = 0
  replace O := (O h).2
  --> O : extent k 1 (howOf y x - 1) = (opOf y (8 * (howOf y x - 1))).vJ
  refine sum_eq_zero fun c _ => mul_eq_zero.2 <| or_iff_not_imp_left.2 fun z => G.1.val ?_
  --> c : ℕ;  x✝ : c ∈ range (opOf y (8 * (howOf y x - 1))).vI
  --> z : ¬coefs (opOf y (8 * (howOf y x - 1))) (pool ((listOf y x).lp + a)).mag c (if howOf y x = 1 then i else e) = 0
  --> ⊢ ¬((pool ((listOf y x).lp + a)).lab < labels y x ∧ (if howOf y x = 1 then c else i) < extent b 1 0 ∧ (if howOf y x = 1 then e else c) < extent b 1 1 ∧ r < t.rows)
  replace z := (ite_ne_right_iff.1 z).1.2
  --> z : (if howOf y x = 1 then i else e) < (opOf y (8 * (howOf y x - 1))).vJ
  split_ifs at E <;> simp [E] at z O ⊢ <;> omega

theorem mix (z : t.sort ≠ 0) (o : t.sort ≠ 1) (hr : r < t.rows) (a i e) :
    Rounds d.m d.rnd pr (xin t n) (labels (typeOf t n) 0) a i e r (mixed d.m j t r n a i e) := by
  have S := A.step.source z 0 (A.step.paths z).1
  --> S : Source j t 0 (srcOf t 0)
  obtain ⟨M, H⟩ := S.made o n hn
  --> M : Made j.pg (xin t n) (clock t n) (clock t (n + 1))
  --> H : Reads (xin t n) 0 (xout (srcOf t 0) n) (mixList (typeOf (srcOf t 0) n)) 0
  have K := xin.e .. ▸ d.good A hn (Nat.zero_le _)
  --> K : Good d.m pr (xin t n) (labels (typeOf t n) 0) t.rows
  have G {s} (h : s < t.ns) := xout.e .. ▸ d.good (A.source z h).2 hn le_rfl
  --> G : ∀ {s : ℕ}, s < t.ns → Good d.m pr (xout (srcOf t s) n) (labels (typeOf (srcOf t s) n) (passes (typeOf (srcOf t s) n))) (srcOf t s).rows
  have F {s} (h : s < t.ns) : frameSize (frame (typeOf (srcOf t s) n) 1) = labels (typeOf t n) 0 := by
    rw [(A.source z h).1.frame n hn, (A.typed hn).eq.2.1]
  refine (d.making A hn K.1 M).rounds K.narrow hr ?_
  --> ⊢ if a < labels (typeOf t n) 0 ∧ i < extent (xin t n) 1 0 ∧ e < extent (xin t n) 1 1 then Yields d.m pr (xin t n) a i e r (mixed d.m j t r n a i e) else mixed d.m j t r n a i e = 0
  simp only [A.mixed z o, Finset.sum_apply, Pi.smul_apply, output, pull, row, gather.e, listed.e]
  split_ifs with I
  swap
  --> I : ¬(a < labels (typeOf t n) 0 ∧ i < extent (xin t n) 1 0 ∧ e < extent (xin t n) 1 1)  ⊢ (long)
  · refine sum_eq_zero fun s h => ?_
    --> s : ℕ;  h : s ∈ range t.ns  ⊢ (long)
    rw [mem_range] at h
    --> h : s < t.ns  ⊢ (long)
    have E := ((A.source z h).1.made o n hn).2.extent
    --> E : ∀ c < 2, 0 = c + 1 ∨ extent (xout (srcOf t s) n) 1 c ≤ extent (xin t n) 1 c  ⊢ (long)
    have := E 0; have := E 1
    --> this✝ : 0 < 2 → 0 = 0 + 1 ∨ extent (xout (srcOf t s) n) 1 0 ≤ extent (xin t n) 1 0
    --> this : 1 < 2 → 0 = 1 + 1 ∨ extent (xout (srcOf t s) n) 1 1 ≤ extent (xin t n) 1 1  ⊢ (long)
    by_cases ha : a < labels (typeOf t n) 0
    --> ha : a < labels (typeOf t n) 0  ⊢ (long)
    · simp [show ∀ a r, val d.m (xout (srcOf t s) n) a i e r = 0 from fun _ _ => (G h).1.val (by omega)]
    --> ha : ¬a < labels (typeOf t n) 0  ⊢ (long)
    · simp [F h, ha]
  --> I : a < labels (typeOf t n) 0 ∧ i < extent (xin t n) 1 0 ∧ e < extent (xin t n) 1 1  ⊢ (long)
  let u (s) := pool ((mixList (typeOf (srcOf t s) n)).lp + a)
  have W {s} (h : s < t.ns) := ((A.source z h).2.step.site n hn).type.2.1 ▸ ((A.source z h).2.typed hn).mix a (F h ▸ I.1)
  --> W : ∀ {s : ℕ}, s < t.ns → ∀ i < (pool ((mixList (typeOf (srcOf t s) n)).lp + a)).cnt, Item (pool ((pool ((mixList (typeOf (srcOf t s) n)).lp + a)).adr + i)) (labels (typeOf (srcOf t s) n) (passes (typeOf (srcOf t s) n))) (lets (typeOf (srcOf t s) 0) 9)
  --> ⊢ (long)
  let X (s c : ℕ) : ℤ := ∑ x ∈ range (u s).cnt, ∑ z ∈ range (srcOf t s).rows,
    dg d.m (xout (srcOf t s) n) c (pool ((u s).adr + x)).lab i e z * (dig d.m (factor (xin t 0) s) 1 0 (pool ((u s).adr + x)).mag r z - MID)
  refine ⟨fun c x => if x = 0 then ∑ s ∈ range t.ns, X s c else 0, fun m' B _ ρ =>
    ⟨_, by rw [entry, H.eq.2.2.2.1, if_neg (by simp), if_pos rfl, mixEntry.e], fun c hc x => ?_⟩, ?_, fun p x => ?_⟩
  --> m' : ℕ → ℕ;  B : Below d.m ((plane (xin t n) 3).page * 1024) m';  ρ c : ℕ;  hc : c < 3;  x : ℕ
  --> ⊢ (long)
  · have D (s) (h : s < t.ns) : Rep (mixFrom m' (feed (xin t n) s) (factor (xin t n) s) c a i e r) (X s c + BIAS) := by
      have S := A.step.source z s h
      --> S : Source j t s (srcOf t s)
      obtain ⟨p, q, f, g, l⟩ := S.matrix o
      --> p : t.sort = 2;  q : (factor (xin t 0) s).nx = lets (typeOf (srcOf t s) 0) 9
      --> f : (factor (xin t 0) s).ny = t.rows;  g : (factor (xin t 0) s).nz = (srcOf t s).rows
      --> l : place (factor (xin t 0) s) 0 1 0 0 ≤ clock t 0
      have := A.terms; have := A.time 0 n; have := M.time
      --> this✝¹ : 0 < j.terms ∧ j.terms ≤ 2
      --> this✝ : t.time ≤ clock t 0 ∧ clock t 0 ≤ clock t n ∧ clock t n ≤ j.mem
      --> this : (54 ≤ clock t n ∧ clock t n ≤ (plane (xin t n) 3).page * 1024) ∧ stop (xin t n) 1 ≤ clock t (n + 1)
      rw [(S.factor o n hn).2]
      --> ⊢ Rep (mixFrom m' (feed (xin t n) s) (factor (xin t 0) s) c a i e r) (X s c + 2305843009213693952)
      exact (G h).mix K.1 (S.made o n hn).2 I.2 hr ((A.all d.run.fed).factor.neg_resolve_left p s h) f B B.mono rfl (q ▸ W h) hc g
    by_cases h : x = 0
    swap; /-> h : ¬x = 0  ⊢ (long) -/ exact ⟨by simp [h]⟩
    --> h : x = 0  ⊢ (long)
    simp only [H.turn K.1]
    obtain k | k := (S.size o).2 <;> simp [h, (S.factor o n hn).1, k, H.ax.2.2, pick.e, sum_range_succ]
    --> k : t.ns = 2
    --> ⊢ Rep (minus (mixFrom m' (feed (xin t n) 0) (factor (xin t n) 0) c a i e r + mixFrom m' (feed (xin t n) 1) (factor (xin t n) 1) c a i e r) 2305843009213693952) (X 0 c + X 1 c + 2305843009213693952)
    · exact ((D 0 (by omega)).add (D 1 (by omega))).minus.to
    --> k : t.ns = 1 ∧ t.n2 = 0
    --> ⊢ Rep (if i < (plane (feed (xin t n) 0).arr c).nx ∧ e < (plane (feed (xin t n) 0).arr c).ny ∧ 0 < (plane (feed (xin t n) 0).arr c).nz then mixFrom m' (feed (xin t n) 0) (factor (xin t n) 0) c a i e r else 2305843009213693952) (X 0 c + 2305843009213693952)
    convert D 0 (by omega) using 1
    --> ⊢ … = mixFrom m' (feed (xin t n) 0) (factor (xin t n) 0) c a i e r
    exact ite_eq_left_iff.2 fun h => by rw [mixFrom.e, if_neg h]
  · rw [total, sum_eq_single_of_mem 0 (by simp) fun _ _ h => by simp [h]]
    simp only [if_true, X, Int.cast_sum, sum_mul, ← sum_add_distrib, sum_div]
    refine sum_eq fun s h => .symm ?_
    --> s : ℕ;  h : s < t.ns  ⊢ (long)
    simp only [F h, if_pos I.1, smul_sum]; sums 2 1
    --> x✝² : x✝³ ∈ range (u s).cnt;  x✝ : x✝¹ ∈ range (srcOf t s).rows  ⊢ (long)
    simp [val_eq, (G h).1.eq, (W h _ (mem_range.1 ‹_›)).lt, u]; ring
  --> p : pr ≠ 0;  x : ℕ
  --> ⊢ (fun c x => if x = 0 then ∑ s ∈ range t.ns, X s c else 0) 0 x = 0 ∧ (fun c x => if x = 0 then ∑ s ∈ range t.ns, X s c else 0) 2 x = 0
  · constructor <;> exact ite_eq_right_iff.2 fun _ => sum_eq_zero fun s h => by have G := G (mem_range.1 h); simp [X, (G.narrow p).dg G.1]

theorem root (z : t.sort = 0) (hr : r < t.rows) : row d.m (xin t n) r = mixed d.m j t r n := by
  have R := A.step.root z
  --> R : Root j t
  have S := xin.e .. ▸ A.shaped hn (Nat.zero_le _)
  --> S : Shaped (xin t n) (labels (typeOf t n) 0) t.rows
  have F := (A.all d.run.fed).same z
  --> F : ∀ i < extent (xin t 0) 1 0, ∀ e < extent (xin t 0) 1 1, ∀ r < t.rows, j.terms = 1 ∨ val d.m (xin t 1) 0 i e r = val d.m (xin t 0) 0 i e r
  obtain ⟨f, -, E⟩ := R.term n hn
  --> f : frame (typeOf t n) 0 = 0;  E : ∀ c < 2, extent (xin t n) 1 c = side j c
  have E0 := (R.term 0 A.terms.1).2.2
  --> E0 : ∀ c < 2, extent (xin t 0) 1 c = side j c
  simp only [(A.typed hn).eq, f] at S
  --> S : Shaped (xin t n) 1 t.rows
  simp only [mixed, ni.e, R.eq, add_zero, sum_range_mul, mixer.e, input, if_pos z, E0 0 two_pos, E0 1 one_lt_two] at F ⊢
  --> F : ∀ i < side j 0, ∀ e < side j 1, …
  --> ⊢ row d.m (xin t n) r = ∑ i ∈ range (side j 1), ∑ j_1 ∈ range (side j 0), val d.m (xin t 0) 0 ((i * side j 0 + j_1) % side j 0) ((i * side j 0 + j_1) / side j 0) r • unit ((i * side j 0 + j_1) % side j 0) ((i * side j 0 + j_1) / side j 0) 0
  rw [sum_eq fun _ _ => sum_eq fun _ l => by rw [pair_div l, pair_mod l]]
  --> ⊢ row d.m (xin t n) r = ∑ i ∈ range (side j 1), ∑ i_1 ∈ range (side j 0), val d.m (xin t 0) 0 i_1 i r • unit i_1 i 0
  ext a i e
  --> a i e : ℕ  ⊢ row d.m (xin t n) r a i e = (∑ i ∈ range (side j 1), …) a i e
  simp [unit, row]
  --> ⊢ val d.m (xin t n) a i e r = if i < side j 0 then if e < side j 1 then if 0 = a then val d.m (xin t 0) 0 i e r else 0 else 0 else 0
  split_ifs with p q h
  --> p : i < side j 0;  q : e < side j 1;  h : 0 = a
  --> ⊢ val d.m (xin t n) a i e r = val d.m (xin t 0) 0 i e r
  · obtain rfl | ⟨rfl, k⟩ : n = 0 ∨ n = 1 ∧ j.terms ≠ 1 := by have := A.terms; /-> this : 0 < j.terms ∧ j.terms ≤ 2 -/ omega
    --> ⊢ val d.m (xin t 0) a i e r = val d.m (xin t 0) 0 i e r
    · rw [← h]
    --> ⊢ val d.m (xin t 1) a i e r = val d.m (xin t 0) 0 i e r
    · rw [← h, (F i p e q r hr).resolve_left k]
  --> p : i < side j 0;  q : e < side j 1;  h : ¬0 = a  ⊢ val d.m (xin t n) a i e r = 0
  all_goals exact S.val (by rw [E, E] <;> omega)

end Exec
end
end Numerics.Machine

end

section -- M.Follow


/-! The future of a point is what the remaining ops make of it. -/

namespace Numerics.Machine
open Finset
open Gap (I io words)
open Prob (sum_eq)
noncomputable section
set_option maxHeartbeats 200000

variable {a b c e f h i j l n o t v y : ℕ} {L : ℕ → List ℕ} {ε : ℕ → I} {X : Arr}

def der (b : ℕ) (u : I) (f : List I → ℝ) (w : List I) := if b = 0 then if u = 0 then f w else 0 else f (u :: w)
def act (L : List ℕ) (i j : I) (f : List I → ℝ) (w : List I) := ∑ v ∈ words I (ci L), ker L v w i j * f v

lemma der_act {L L' : List ℕ} (h : o = 0 ∧ b = 0 ∧ c = 0 ∨ b = cin o ∧ c = cout o) (e : L = if o = 0 ∧ b = 0 then L' else o :: L') (u i x f w) :
    der c u (act L i x f) w = ∑ s, ∑ j, om o s u i j * act L' j x (der b s f) w := by
  obtain ⟨rfl, rfl, rfl⟩ | ⟨rfl, rfl⟩ := h
  --> e : L = if 0 = 0 ∧ 0 = 0 then L' else 0 :: L'
  --> ⊢ der 0 u (act L i x f) w = ∑ s, ∑ j, om 0 s u i j * act L' j x (der 0 s f) w
  · simp [e, om, opv.e, Fin.val_inj]; /-> ⊢ der 0 u (act L' i x f) w = act L' i x (der 0 u f) w -/ simp [der, act]
  --> e : L = if o = 0 ∧ cin o = 0 then L' else o :: L'
  --> ⊢ der (cout o) u (act L i x f) w = ∑ s, ∑ j, om o s u i j * act L' j x (der (cin o) s f) w
  rw [e, if_neg (by grind [cin_zero])]
  --> ⊢ der (cout o) u (act (o :: L') i x f) w = ∑ s, ∑ j, om o s u i j * act L' j x (der (cin o) s f) w
  have (w : List I) : act (o :: L') i x f w = ∑ s, ∑ j, om o s (w.take (cout o)).headI i j * act L' j x (der (cin o) s f) (w.drop (cout o)) := by
    obtain h | h : cin o = 0 ∨ cin o = 1 := by have := cin_lt o; /-> this : cin o < 2 -/ omega
    · simp [act, ci, ker, der, h, Matrix.mul_apply, mul_sum, sum_mul]; sums 1 0; /-> x✝² : x✝³ ∈ univ;  x✝ : x✝¹ ∈ words I (List.map cin L').sum  ⊢ om o 0 (List.take (cout o) w).headI i x✝³ * ker L' x✝¹ (List.drop (cout o) w) x✝³ x * f x✝¹ = om o 0 (List.take (cout o) w).headI i x✝³ * (ker L' x✝¹ (List.drop (cout o) w) x✝³ x * f x✝¹) -/ ring
    · simp [act, ci, ker, der, h, Matrix.mul_apply, mul_sum, sum_mul, add_comm 1, Gap.sum_words_succ]; sums 0 1 0; /-> x✝⁴ : x✝⁵ ∈ univ;  x✝² : x✝³ ∈ univ;  x✝ : x✝¹ ∈ words I (List.map cin L').sum  ⊢ om o x✝⁵ (List.take (cout o) w).headI i x✝³ * ker L' x✝¹ (List.drop (cout o) w) x✝³ x * f (x✝⁵ :: x✝¹) = om o x✝⁵ (List.take (cout o) w).headI i x✝³ * (ker L' x✝¹ (List.drop (cout o) w) x✝³ x * f (x✝⁵ :: x✝¹)) -/ ring
  rw [der]; split_ifs with h k
  --> h : cout o = 0;  k : u = 0
  --> ⊢ act (o :: L') i x f w = ∑ s, ∑ j, om o s u i j * act L' j x (der (cin o) s f) w
  · simp [this, h, k]
  --> h : cout o = 0;  k : ¬u = 0  ⊢ 0 = ∑ s, ∑ j, om o s u i j * act L' j x (der (cin o) s f) w
  · rw [cout.e] at h; /-> h : (if o = 0 then 1 else o.emits) = 0 -/ split at h <;> simp_all [om, opv.e]
  --> h : ¬cout o = 0
  --> ⊢ act (o :: L') i x f (u :: w) = ∑ s, ∑ j, om o s u i j * act L' j x (der (cin o) s f) w
  · simp [this, (by have := cout_lt o; omega : cout o = 1)]

def fut (L : ℕ → List ℕ) (ε : ℕ → I) : ℕ → List I → List I → ℝ
  | 0, _ => 1
  | l + 1, b => act (L l) b.headI (ε l) (fut L ε l b.tail)
def push (y) (L : ℕ → List ℕ) (l) := if opOf y l = 0 ∧ lit y l = 0 then L l else opOf y l :: L l

lemma _root_.Numerics.Typed.lit (T : Typed y) (h : l < 9) :
    opOf y l = 0 ∧ lit y l = 0 ∧ lit y (l + 1) = 0 ∨ lit y l = cin (opOf y l) ∧ lit y (l + 1) = cout (opOf y l) := by
  have := T.idle l h; have := T.busy l h; have := T.le l h
  --> this✝¹ : opOf y l = 0 → Numerics.lit y (l + 1) = Numerics.lit y l ∧ lets y (l + 1) = lets y l
  --> this✝ : ¬opOf y l = 0 → Numerics.lit y l = (opOf y l).eats ∧ Numerics.lit y (l + 1) = (opOf y l).emits ∧ lets y (l + 1) = if (opOf y l).emits = 0 then 1 else if (opOf y l).okind = 1 then lets y l else (opOf y l).vU
  --> this : lets y (l + 1) ≤ 65536 ∧ Numerics.lit y (l + 1) < 2
  grind [cin.e, cout.e]

lemma der_fut (T : Typed y) (h : l ≤ 9) (u b w) : der (lit y l) u (fut (push y L) ε l b) w = ∑ p ∈ words I l, fut L ε l p w * tr y l b p u := by
  induction l generalizing u b w with
  --> h : 0 ≤ 9  ⊢ der (lit y 0) u (fut (push y L) ε 0 b) w = ∑ p ∈ words I 0, fut L ε 0 p w * tr y 0 b p u
  | zero => simp [T.eq, der, fut, tr]
  | succ l ih =>
    --> ih : l ≤ 9 → ∀ (u : I) (b w : List I), der (lit y l) u (fut (push y L) ε l b) w = ∑ p ∈ words I l, fut L ε l p w * tr y l b p u
    --> h : l + 1 ≤ 9
    --> ⊢ der (lit y (l + 1)) u (fut (push y L) ε (l + 1) b) w = ∑ p ∈ words I (l + 1), fut L ε (l + 1) p w * tr y (l + 1) b p u
    rw [fut, der_act (T.lit h) (push.eq_1 ..)]
    --> ⊢ ∑ s, ∑ j, om (opOf y l) s u b.headI j * act (L l) j (ε l) (der (lit y l) s (fut (push y L) ε l b.tail)) w = …
    simp only [act, ih (by omega), Gap.sum_words_succ, fut, tr, List.headI_cons, List.tail_cons, mul_sum, sum_mul]
    --> ⊢ ∑ x, ∑ x_1, ∑ x_2 ∈ words I (ci (L l)), ∑ i ∈ words I l, om (opOf y l) x u b.headI x_1 * (ker (L l) x_2 w x_1 (ε l) * (fut L ε l i x_2 * tr y l b.tail i x)) = ∑ e, ∑ w_1 ∈ words I l, ∑ x, ∑ i ∈ words I (ci (L l)), ker (L l) i w e (ε l) * fut L ε l w_1 i * (om (opOf y l) x u b.headI e * tr y l b.tail w_1 x)
    sums 1 2 0 0; /-> x✝⁶ : x✝⁷ ∈ univ;  x✝⁴ : x✝⁵ ∈ words I l;  x✝² : x✝³ ∈ univ;  x✝ : x✝¹ ∈ words I (ci (L l))  ⊢ om (opOf y l) x✝³ u b.headI x✝⁷ * (ker (L l) x✝¹ w x✝⁷ (ε l) * (fut L ε l x✝⁵ x✝¹ * tr y l b.tail x✝⁵ x✝³)) = ker (L l) x✝¹ w x✝⁷ (ε l) * fut L ε l x✝⁵ x✝¹ * (om (opOf y l) x✝³ u b.headI x✝⁷ * tr y l b.tail x✝⁵ x✝³) -/ ring

theorem meet_fut [Fact Facts] (h : y < SZ 1 0) (X0 : ∀ a i e, labels y 0 ≤ a → X a i e = 0) (u : I) (w) :
    meet (frame y 1) (pull y u (ideal y X (passes y))) (fut L ε 9 · w) = lam y 0 / lam y 1 * meet (frame y 0) X fun b => der (lit y 9) u (fut (push y L) ε 9 b) w := by
  have T := Typed.of.1 (fact_types y h)
  --> T : Typed y
  simp only [der_fut T le_rfl, div_mul_eq_mul_div, meet_tr h X0, mul_div_cancel_left₀ _ T.pos.2.ne']

lemma co_push (T : Typed y) : co (push y L 8) = co (L 8) + lit y 9 := by
  have := T.lit (l := 8) (by simp)
  --> this : opOf y 8 = 0 ∧ lit y 8 = 0 ∧ lit y (8 + 1) = 0 ∨ lit y 8 = cin (opOf y 8) ∧ lit y (8 + 1) = cout (opOf y 8)
  grind [push, co, cin_zero]

def full (n : ℕ) : ℕ → ℕ → ℕ → (ℕ → List ℕ) → ℕ → List ℕ
  | 0, _, _, L => L
  | f + 1, t, h, L => if t.sort = 0 then push (typeOf t n) L else full n f (srcOf t (branch t h)) (within t h) (push (typeOf t n) L)

lemma traced_eq (z : traced t h n l e i f = 0) : full n f t h L l = (List.range i).map (nth e (l % 8)) ++ L l := by
  induction f generalizing t h i L with rw [traced.e] at z
  --> z : (if 0 = 0 then 1 else if used (typeOf t n) l = 1 ∧ (i = 0 ∨ nth e (l % 8) (i - 1) ≠ opOf (typeOf t n) l) then 1 else if t.sort = 0 then i - used (typeOf t n) l else traced (srcOf t (branch t h)) (within t h) n l e (i - used (typeOf t n) l) (0 - 1)) = 0
  --> ⊢ full n 0 t h L l = List.map (nth e (l % 8)) (List.range i) ++ L l
  | zero => cases z
  | succ f ih =>
    --> ih : ∀ {h i t : ℕ} {L : ℕ → List ℕ}, traced t h n l e i f = 0 → full n f t h L l = List.map (nth e (l % 8)) (List.range i) ++ L l
    --> z : (if f + 1 = 0 then 1 else if used (typeOf t n) l = 1 ∧ (i = 0 ∨ nth e (l % 8) (i - 1) ≠ opOf (typeOf t n) l) then 1 else if t.sort = 0 then i - used (typeOf t n) l else traced (srcOf t (branch t h)) (within t h) n l e (i - used (typeOf t n) l) (f + 1 - 1)) = 0
    --> ⊢ full n (f + 1) t h L l = List.map (nth e (l % 8)) (List.range i) ++ L l
    rw [if_neg (by simp)] at z
    --> z : (if … then 1 else …) = 0
    split at z; /-> h✝ : used (typeOf t n) l = 1 ∧ (i = 0 ∨ nth e (l % 8) (i - 1) ≠ opOf (typeOf t n) l);  z : 1 = 0 -/ cases z
    --> h✝ : ¬(used (typeOf t n) l = 1 ∧ (i = 0 ∨ nth e (l % 8) (i - 1) ≠ opOf (typeOf t n) l))
    --> z : (if t.sort = 0 then i - used (typeOf t n) l else …) = 0
    trans (List.range (i - used (typeOf t n) l)).map (nth e (l % 8)) ++ push (typeOf t n) L l
    --> ⊢ full n (f + 1) t h L l = List.map (nth e (l % 8)) (List.range (i - used (typeOf t n) l)) ++ push (typeOf t n) L l
    · rw [full]; split_ifs at z ⊢
      --> h✝ : t.sort = 0;  z : i - used (typeOf t n) l = 0  ⊢ push (typeOf t n) L l = …
      · simp [z]
      --> h✝ : ¬t.sort = 0
      --> z : traced (srcOf t (branch t h)) (within t h) n l e (i - used (typeOf t n) l) (f + 1 - 1) = 0
      --> ⊢ full n f (srcOf t (branch t h)) (within t h) (push (typeOf t n) L) l = …
      · exact ih z
    --> ⊢ List.map (nth e (l % 8)) (List.range (i - used (typeOf t n) l)) ++ push (typeOf t n) L l = …
    clear z ih
    rw [used.e] at *; rw [push]
    --> h✝ : ¬((if opOf (typeOf t n) l = 0 ∧ lit (typeOf t n) l = 0 then 0 else 1) = 1 ∧ …)
    --> ⊢ (List.map (nth e (l % 8)) (List.range (i - if opOf (typeOf t n) l = 0 ∧ lit (typeOf t n) l = 0 then 0 else 1)) ++ if opOf (typeOf t n) l = 0 ∧ lit (typeOf t n) l = 0 then L l else opOf (typeOf t n) l :: L l) = …
    split; /-> h✝ : opOf (typeOf t n) l = 0 ∧ lit (typeOf t n) l = 0  ⊢ List.map (nth e (l % 8)) (List.range (i - 0)) ++ L l = List.map (nth e (l % 8)) (List.range i) ++ L l -/ simp
    --> h✝ : ¬(opOf (typeOf t n) l = 0 ∧ lit (typeOf t n) l = 0)
    --> ⊢ List.map (nth e (l % 8)) (List.range (i - 1)) ++ opOf (typeOf t n) l :: L l = …
    cases i <;> simp_all [List.range_succ, -not_and]

def network (x y : ℕ) (w : List I) (a b : I × I) := ∑ u ∈ words I (nin y), den y u w a.2 b.2 * ∑ s ∈ words I (nin x), den x s u a.1 b.1

lemma _root_.Numerics.Follows.fut [Fact Facts] (F : Follows j h v) (hn : n < j.terms) : let L := full n (leaf j + 1) (leaf j) h fun _ => []
    co (L 8) = nout (VX v (2 * n + 1)) ∧ ∀ w a b, w.length = nout (VX v (2 * n + 1)) →
      fut L (point 0 0 b) 9 (down (point 0 0 a) 9) w = network (VX v (2 * n)) (VX v (2 * n + 1)) w a b := by
  intro L
  --> L : ℕ → List ℕ
  --> ⊢ co (L 8) = nout (VX v (2 * n + 1)) ∧ ∀ (w : List I) (a b : I × I), w.length = nout (VX v (2 * n + 1)) → Machine.fut L (point 0 0 b) 9 (down (point 0 0 a) 9) w = network (VX v (2 * n)) (VX v (2 * n + 1)) w a b
  have E (l k) : L l = layer _ _ := (traced_eq (F.eq n hn l k)).trans (List.append_nil _)
  --> E : ∀ l < 9, L l = layer (VX v (2 * n + l / 8)) (l % 8)
  obtain ⟨⟨-, p⟩, ⟨-, q⟩, i⟩ := F.valid n hn
  --> p : VX v (2 * n) < SZ 5 0;  i : Idle (VX v (2 * n + 1)) 0;  q : VX v (2 * n + 1) < SZ 5 0
  obtain ⟨r, s⟩ := i.stack (wf q) (by simp)
  --> r : nout (VX v (2 * n + 1)) = outs (VX v (2 * n + 1)) 0
  --> s : ∀ (w u : List I), u.length = nout (VX v (2 * n + 1)) → den (VX v (2 * n + 1)) w u = stack (VX v (2 * n + 1)) w 0 u
  refine ⟨by simp [E, co_layer, r], fun w a b k => ?_⟩
  --> w : List I;  a b : I × I;  k : w.length = nout (VX v (2 * n + 1))
  have (l) (h : l < 8) (w) : Machine.fut L (point 0 0 b) (l + 1) (down (point 0 0 a) (l + 1)) w = ∑ s ∈ words I (nin (VX v (2 * n))), stack (VX v (2 * n)) s l w a.1 b.1 := by
    induction l generalizing w with rw [Machine.fut, down, E _ (by omega), Nat.mod_eq_of_lt h, Nat.div_eq_of_lt h]
    --> h : 0 < 8
    --> ⊢ act (layer (VX v (2 * n + 0)) 0) (point 0 0 a 0 :: down (point 0 0 a) 0).headI (point 0 0 b 0) (Machine.fut L (point 0 0 b) 0 (point 0 0 a 0 :: down (point 0 0 a) 0).tail) w = ∑ s ∈ words I (nin (VX v (2 * n))), stack (VX v (2 * n)) s 0 w a.1 b.1
    | zero => simp [act, Machine.fut, point, stack, ci_layer, (wf p).ends]
    --> ih : l < 8 → ∀ (w : List I), Machine.fut L (point 0 0 b) (l + 1) (down (point 0 0 a) (l + 1)) w = ∑ s ∈ words I (nin (VX v (2 * n))), stack (VX v (2 * n)) s l w a.1 b.1
    --> h : l + 1 < 8
    --> ⊢ act (layer (VX v (2 * n + 0)) (l + 1)) (point 0 0 a (l + 1) :: down (point 0 0 a) (l + 1)).headI (point 0 0 b (l + 1)) (Machine.fut L (point 0 0 b) (l + 1) (point 0 0 a (l + 1) :: down (point 0 0 a) (l + 1)).tail) w = ∑ s ∈ words I (nin (VX v (2 * n))), stack (VX v (2 * n)) s (l + 1) w a.1 b.1
    | succ l ih => simp [act, ih (by omega), stack, ci_layer, point, show l ≠ 7 by omega, bond.e, io, Matrix.sum_apply, mul_sum]; /-> ⊢ ∑ x ∈ words I (ins (VX v (2 * n)) (l + 1)), ∑ i ∈ words I (nin (VX v (2 * n))), ker (layer (VX v (2 * n)) (l + 1)) x w 0 0 * stack (VX v (2 * n)) i l x a.1 b.1 = ∑ s ∈ words I (nin (VX v (2 * n))), ∑ x ∈ words I (ins (VX v (2 * n)) (l + 1)), ker (layer (VX v (2 * n)) (l + 1)) x w 0 0 * stack (VX v (2 * n)) s l x a.1 b.1 -/ exact sum_comm
  rw [Machine.fut, down]
  --> ⊢ act (L 8) (point 0 0 a 8 :: down (point 0 0 a) 8).headI (point 0 0 b 8) (Machine.fut L (point 0 0 b) 8 (point 0 0 a 8 :: down (point 0 0 a) 8).tail) w = …
  simp [act, this, network, s _ w k, E, ci_layer, (wf q).ends, stack.eq_1, point]; /-> ⊢ ∑ x ∈ words I (ins (VX v (2 * n + 1)) 0), ker (layer (VX v (2 * n + 1)) 0) x w a.2 b.2 * ∑ s ∈ words I (nin (VX v (2 * n))), stack (VX v (2 * n)) s 7 x a.1 b.1 = ∑ x ∈ words I (ins (VX v (2 * n + 1)) 0), ker (layer (VX v (2 * n + 1)) 0) x w a.2 b.2 * ∑ s ∈ words I (nin (VX v (2 * n))), den (VX v (2 * n)) s x a.1 b.1 -/ rfl

lemma _root_.Numerics.Plain.pull (P : Plain y) (h : a < frameSize (frame y 1)) (k : c < lets y 9) : pull y c X a i e = X (a * lets y 9 + c) i e := by
  obtain ⟨p, q⟩ := P.eq a h
  --> p : (pool ((mixList y).lp + a)).cnt = lets y 9
  --> q : ∀ u < (pool ((mixList y).lp + a)).cnt, (pool ((pool ((mixList y).lp + a)).adr + u)).lab = a * lets y 9 + u ∧ (pool ((pool ((mixList y).lp + a)).adr + u)).mag = u
  rw [Machine.pull, gather.e, if_pos h, listed.e, sum_eq fun i l => by rw [(q i l).1, (q i l).2]]
  --> ⊢ ∑ i_1 ∈ range (pool ((mixList y).lp + a)).cnt, delta i_1 c * X (a * lets y 9 + i_1) i e = X (a * lets y 9 + c) i e
  simp [p, k]

lemma _root_.Numerics.Plain.pull_eq (P : Plain y) (k : lets y 9 = 1) (X0 : ∀ a i e, labels y (passes y) ≤ a → X a i e = 0) : Machine.pull y 0 X = X := by
  ext a i e
  --> a i e : ℕ  ⊢ pull y 0 X a i e = X a i e
  by_cases h : a < frameSize (frame y 1)
  --> h : a < frameSize (frame y 1)
  · simp [P.pull h, k]
  --> h : ¬a < frameSize (frame y 1)
  · rw [Machine.pull, gather.e, if_neg h, X0]; /-> ⊢ labels y (passes y) ≤ a -/ simpa [P.size, k] using h

lemma meet_zero {G} : meet 0 X G = ∑ x : I × I, X 0 x.1 x.2 * G (down (point 0 0 x) 9) := by simp [meet, decode.e]
lemma meet_nil {x} : meet 0 X (fut (fun _ => []) (point 0 0 x) 9 · []) = X 0 x.1 x.2 := by
  simp [meet_zero, fut, down, act, ci, ker, point, Matrix.one_apply, Fintype.sum_prod_type]

end
end Numerics.Machine

end

section -- P.Lap


/-! Squares of sums of random digits dominate a chi-square variable in the Laplace order. -/

namespace Prob
open Finset Real
noncomputable section
set_option maxHeartbeats 200000

variable {k m n p N : ℕ} {o q s t x y κ : ℝ}

def cis (x : ℝ) : ℂ := (x * .I : ℂ).exp
lemma cis_add (x y) : cis (x + y) = cis x * cis y := by simp [cis, add_mul, Complex.exp_add]
lemma cis_sum (f : ℕ → ℝ) : cis (∑ i ∈ range n, f i) = ∏ i ∈ range n, cis (f i) := by simp [cis, sum_mul, Complex.exp_sum]
lemma cis_pow (x) (n : ℕ) : cis x ^ n = cis (n * x) := by simp [cis, ← Complex.exp_nat_mul, mul_assoc]
@[simp] lemma norm_cis (x) : ‖cis x‖ = 1 := by simp [cis]

def dir (k : ℕ) (x : ℝ) := ‖∑ d ∈ range (2 ^ k), cis (2 * x) ^ d‖ / 2 ^ k
lemma dir_nonneg (k x) : 0 ≤ dir k x := by unfold dir; /-> ⊢ 0 ≤ ‖∑ d ∈ range (2 ^ k), cis (2 * x) ^ d‖ / 2 ^ k -/ positivity
lemma dir_eq (k x) : dir k x = ∏ i ∈ range k, |cos (2 ^ i * x)| := by
  induction k with
  --> ⊢ dir 0 x = ∏ i ∈ range 0, |cos (2 ^ i * x)|
  | zero => simp [dir]
  | succ k ih =>
    --> ih : dir k x = ∏ i ∈ range k, |cos (2 ^ i * x)|
    --> ⊢ dir (k + 1) x = ∏ i ∈ range (k + 1), |cos (2 ^ i * x)|
    have : 1 + cis (2 * x) ^ 2 ^ k = cis (2 ^ k * x) * (2 * cos (2 ^ k * x)) := by
      rw [cis_pow, Complex.ofReal_cos, Complex.two_cos]; simp [cis, mul_add, ← Complex.exp_add]; /-> ⊢ 1 + Complex.exp (2 ^ k * (2 * ↑x) * Complex.I) = Complex.exp (2 ^ k * ↑x * Complex.I + 2 ^ k * ↑x * Complex.I) + 1 -/ ring_nf
    simp only [prod_range_succ, ← ih, dir, pow_add, pow_one, mul_two, sum_range_add, ← mul_sum, ← one_add_mul, this,
      norm_mul, Complex.norm_real]
    --> ⊢ ‖cis (2 ^ k * x)‖ * (‖2‖ * ‖cos (2 ^ k * x)‖) * ‖∑ x_1 ∈ range (2 ^ k), cis (2 * x) ^ x_1‖ / (2 ^ k + 2 ^ k) = ‖∑ x_1 ∈ range (2 ^ k), cis (2 * x) ^ x_1‖ / 2 ^ k * |cos (2 ^ k * x)|
    simp; /-> ⊢ 2 * |cos (2 ^ k * x)| * … / (2 ^ k + 2 ^ k) = … -/ ring

lemma cos_le_exp (h : |x| ≤ 1.5) : |cos x| ≤ exp (-x ^ 2 / 2) := by
  rw [← cos_abs, ← sq_abs]
  --> ⊢ |cos |x|| ≤ rexp (-|x| ^ 2 / 2)
  obtain ⟨y, y0, e⟩ : ∃ y, 0 ≤ y ∧ |x| = 2 * y := ⟨|x| / 2, by positivity, by ring⟩
  have y1 : y ^ 2 ≤ 1 := by nlinarith
  rw [e, abs_of_nonneg (cos_nonneg_of_mem_Icc (by constructor <;> linarith [pi_gt_three])), cos_two_mul_eq_one_sub,
    show -(2 * y) ^ 2 / 2 = -y ^ 2 + -y ^ 2 by ring, exp_add]
  --> ⊢ 1 - 2 * sin y ^ 2 ≤ rexp (-y ^ 2) * rexp (-y ^ 2)
  linarith [pow_le_pow_left₀ (by nlinarith) (sin_ge_sub_cube y0) 2, pow_nonneg y0 4, pow_nonneg y0 6,
    pow_le_pow_left₀ (by linarith) (add_one_le_exp (-y ^ 2)) 2]

lemma dir_small (h : |x| ≤ 1 / 45) : dir 7 x ^ 9 ≤ exp (-49149 / 2 * x ^ 2) := by
  grw [dir_eq, prod_le_prod (fun _ _ => abs_nonneg _) fun i k => cos_le_exp ?_, ← exp_sum, ← exp_nat_mul]
  --> ⊢ rexp (↑9 * ∑ x_1 ∈ range 7, -(2 ^ x_1 * x) ^ 2 / 2) ≤ rexp (-49149 / 2 * x ^ 2)
  · simp [sum_range_succ]; /-> ⊢ 9 * (-x ^ 2 / 2 + -(2 * x) ^ 2 / 2 + -(2 ^ 2 * x) ^ 2 / 2 + -(2 ^ 3 * x) ^ 2 / 2 + -(2 ^ 4 * x) ^ 2 / 2 + -(2 ^ 5 * x) ^ 2 / 2 + -(2 ^ 6 * x) ^ 2 / 2) ≤ -49149 / 2 * x ^ 2 -/ linarith
  --> i : ℕ;  k : i ∈ range 7  ⊢ |2 ^ i * x| ≤ 1.5
  · grw [abs_mul, h, abs_pow, (by grind : i ≤ 6)] <;> norm_num

lemma dir_large (h : 1 / 45 ≤ |x|) (k : |x| ≤ 1.5) : dir 7 x ≤ 0.36 := by
  have e := congrArg norm (geom_sum_mul (cis (2 * x)) (2 ^ 7))
  --> e : ‖(∑ i ∈ range (2 ^ 7), cis (2 * x) ^ i) * (cis (2 * x) - 1)‖ = ‖cis (2 * x) ^ 2 ^ 7 - 1‖
  have c (y) : ‖cis y - 1‖ = 2 * |sin (y / 2)| := by rw [cis, mul_comm, Complex.norm_exp_I_mul_ofReal_sub_one]; /-> ⊢ ‖2 * sin (y / 2)‖ = 2 * |sin (y / 2)| -/ simp
  rw [norm_mul, cis_pow, c, c, mul_div_cancel_left₀ _ two_ne_zero] at e
  --> e : ‖∑ i ∈ range (2 ^ 7), cis (2 * x) ^ i‖ * (2 * |sin x|) = 2 * |sin (↑(2 ^ 7) * (2 * x) / 2)|
  have p := pi_gt_three
  --> p : 3 < π
  have s := (sin_ge_sub_cube (by norm_num)).trans (sin_le_sin_of_le_of_le_pi_div_two (by linarith) (by linarith) h)
  --> s : 1 / 45 - (1 / 45) ^ 3 / 6 ≤ sin |x|
  replace e := e.le
  --> e : ‖∑ i ∈ range (2 ^ 7), cis (2 * x) ^ i‖ * (2 * |sin x|) ≤ 2 * |sin (↑(2 ^ 7) * (2 * x) / 2)|
  grw [abs_sin_eq_sin_abs_of_abs_le_pi (by linarith), ← s, abs_sin_le_one] at e
  --> e : ‖∑ i ∈ range (2 ^ 7), cis (2 * x) ^ i‖ * (2 * (1 / 45 - (1 / 45) ^ 3 / 6)) ≤ 2 * 1
  unfold dir; /-> ⊢ ‖∑ d ∈ range (2 ^ 7), cis (2 * x) ^ d‖ / 2 ^ 7 ≤ 0.36 -/ linarith

def ξ (v : ℕ) : ℝ := ∑ i ∈ range 9, (2 * cut (i * 7) 7 v - 127 : ℝ)
lemma ξ_cut (v) : ξ (cut 0 63 v) = ξ v := sum_eq fun i h => by rw [cut_cut (by omega), zero_add]
def row (m) (a : ℕ → ℝ) (v) := ∑ i ∈ range m, ξ (cut (i * 63) 63 v) * a i

lemma char_eq (a) : ‖avg (m * 63) fun v => cis (row m a v * s)‖ = ∏ i ∈ range m, dir 7 (a i * s) ^ 9 := by
  simp only [row, sum_mul, mul_assoc, cis_sum, avg_prod fun i v => cis (ξ v * (a i * s)), norm_prod]
  --> ⊢ ∏ b ∈ range m, ‖avg 63 fun v => cis (ξ v * (a b * s))‖ = ∏ i ∈ range m, dir 7 (a i * s) ^ 9
  congr! 1 with i
  --> i : ℕ;  a✝ : i ∈ range m  ⊢ ‖avg 63 fun v => cis (ξ v * (a i * s))‖ = dir 7 (a i * s) ^ 9
  generalize a i * s = x
  --> x : ℝ  ⊢ ‖avg 63 fun v => cis (ξ v * x)‖ = dir 7 x ^ 9
  have (v : ℕ) : cis ((2 * v - 127) * x) = cis (-127 * x) * cis (2 * x) ^ v := by rw [cis_pow, ← cis_add]; /-> ⊢ cis ((2 * ↑v - 127) * x) = cis (-127 * x + ↑v * (2 * x)) -/ ring_nf
  simp only [ξ, sum_mul, cis_sum]
  --> ⊢ ‖avg 63 fun v => ∏ i ∈ range 9, cis ((2 * ↑(cut (i * 7) 7 v) - 127) * x)‖ = dir 7 x ^ 9
  rw [avg_prod (n := 9) (b := 7) fun _ v => cis ((2 * v - 127) * x)]
  --> ⊢ ‖∏ i ∈ range 9, avg 7 fun v => cis ((2 * ↑v - 127) * x)‖ = dir 7 x ^ 9
  simp [this, avg, dir, ← mul_sum, div_pow]

def envelope (f : ℝ → ℝ) := (1 - 1.05e-4) * f (1 / 2) + 1e-6 * f (-1 / 7800) + 1.04e-4

lemma char_le {a : ℕ → ℝ} (h : ∑ i ∈ range m, a i ^ 2 = 1 / 49149) (s) :
    ‖avg (m * 63) fun v => cis (row m a v * s)‖ ≤ envelope fun k => exp (-k * s ^ 2) := by
  have e (S) : ∏ i ∈ S, dir 7 (a i * s) ^ 9 ≤ 1 := by simp only [dir_eq]; grw [abs_cos_le_one]; /-> ⊢ ∏ x ∈ S, (∏ i ∈ range 7, 1) ^ 9 ≤ 1 -/ simp
  have b := exp_pos (-(1 / 2) * s ^ 2)
  --> b : 0 < rexp (-(1 / 2) * s ^ 2)
  have c := one_le_exp (x := -(-1 / 7800) * s ^ 2) (by nlinarith)
  --> c : 1 ≤ rexp (-(-1 / 7800) * s ^ 2)
  rw [char_eq, envelope]
  --> ⊢ ∏ i ∈ range m, dir 7 (a i * s) ^ 9 ≤ (1 - 105e-6) * rexp (-(1 / 2) * s ^ 2) + 1e-6 * rexp (-(-1 / 7800) * s ^ 2) + 104e-6
  obtain l | l := le_total 109200 (s ^ 2)
  --> l : 109200 ≤ s ^ 2
  · grw [e, ← b, ← l, show -(-1 / 7800) * 109200 = ((14 : ℕ) : ℝ) by norm_num, ← exp_one_pow, ← exp_one_gt_d9]; /-> ⊢ 1 ≤ (1 - 105e-6) * 0 + 1e-6 * 2.7182818283 ^ 14 + 104e-6 -/ norm_num
  --> l : s ^ 2 ≤ 109200
  by_cases! k : ∀ i ∈ range m, |a i * s| ≤ 1 / 45
  --> k : ∀ i ∈ range m, |a i * s| ≤ 1 / 45
  · grw [prod_le_prod (fun _ _ => pow_nonneg (dir_nonneg ..) _) fun i l => dir_small (k i l), ← exp_sum]
    --> ⊢ rexp (∑ x ∈ range m, -49149 / 2 * (a x * s) ^ 2) ≤ …
    have := exp_le_one_iff.2 (by nlinarith : -(1 / 2) * s ^ 2 ≤ 0)
    --> this : rexp (-(1 / 2) * s ^ 2) ≤ 1
    simp only [mul_pow, ← mul_sum, ← sum_mul, h]; ring_nf at *; /-> this : rexp (s ^ 2 * (-1 / 2)) ≤ 1;  k : ∀ i ∈ range m, |s * a i| ≤ 1 / 45;  c : 1 ≤ rexp (s ^ 2 * (1 / 7800));  b : 0 < rexp (s ^ 2 * (-1 / 2));  e : ∀ (S : Finset ℕ), ∏ x ∈ S, dir 7 (s * a x) ^ 9 ≤ 1;  h : ∑ x ∈ range m, a x ^ 2 = 1 / 49149  ⊢ rexp (s ^ 2 * (-1 / 2)) ≤ 13 / 125000 + rexp (s ^ 2 * (-1 / 2)) * (199979 / 200000) + rexp (s ^ 2 * (1 / 7800)) * (1 / 1000000) -/ linarith
  --> k : ∃ i ∈ range m, 1 / 45 < |a i * s|
  obtain ⟨i, m, k⟩ := k
  --> h : ∑ i ∈ range m✝, a i ^ 2 = 1 / 49149;  i : ℕ;  m : i ∈ range m✝;  k : 1 / 45 < |a i * s|
  --> ⊢ ∏ i ∈ range m✝, dir 7 (a i * s) ^ 9 ≤ …
  have : |a i * s| ^ 2 ≤ 1 / 49149 * s ^ 2 := by grw [sq_abs, mul_pow, ← h, ← single_le_sum (fun _ _ => sq_nonneg _) m]
  have z := dir_nonneg 7 (a i * s)
  --> z : 0 ≤ dir 7 (a i * s)
  have : 0 < (1 - 1.05e-4) * exp (-(1 / 2) * s ^ 2) := by positivity
  grw [← mul_prod_erase _ _ m, e, dir_large k.le (by nlinarith)]; /-> ⊢ 0.36 ^ 9 * 1 ≤ (1 - 105e-6) * rexp (-(1 / 2) * s ^ 2) + 1e-6 * rexp (-(-1 / 7800) * s ^ 2) + 104e-6 -/ linarith

def lap (t : ℝ) := (√(1 + 2 * t))⁻¹

open MeasureTheory ProbabilityTheory in
lemma lap_of_char {X : ℕ → ℝ} (h : ∀ s, ‖avg n fun a => cis (X a * s)‖ ≤ envelope fun k => exp (-k * s ^ 2)) (t0 : 0 < t) (l : t < 1950) :
    avg n (fun a => exp (-t * X a ^ 2)) ≤ envelope fun k => lap (2 * t * k) := by
  obtain ⟨v, hv⟩ : ∃ v : NNReal, v = 2 * t := ⟨⟨_, by positivity⟩, rfl⟩
  let μ := gaussianReal 0 v
  have a (x) : exp (-t * x ^ 2) = ∫ s, cis (x * s) ∂μ := by
    convert (charFun_gaussianReal (μ := 0) (v := v) x).symm using 1
    --> ⊢ ↑(rexp (-t * x ^ 2)) = Complex.exp (↑x * ↑0 * Complex.I - ↑↑v * ↑x ^ 2 / 2)
    · simp [hv]; /-> ⊢ Complex.exp (-(↑t * ↑x ^ 2)) = Complex.exp (-(2 * ↑t * ↑x ^ 2 / 2)) -/ ring_nf
    --> ⊢ ∫ (s : ℝ), cis (x * s) ∂μ = charFun (gaussianReal 0 v) x
    · simp [charFun_apply_real, cis, μ]
  have b (k) : ∫ s, exp (-k * s ^ 2) ∂μ = lap (2 * t * k) := by
    have (x : ℝ) : -(x - 0) ^ 2 / (2 * v) + -k * x ^ 2 = -((1 + 2 * (2 * t * k)) / (4 * t)) * x ^ 2 := by rw [hv]; /-> ⊢ -(x - 0) ^ 2 / (2 * (2 * t)) + -k * x ^ 2 = -((1 + 2 * (2 * t * k)) / (4 * t)) * x ^ 2 -/ field
    simp only [μ, integral_gaussianReal_eq_integral_smul (v := v) (by rintro rfl; simp_all), gaussianPDFReal, smul_eq_mul,
      mul_assoc _ (exp _), ← exp_add, this, integral_const_mul, integral_gaussian, lap, ← sqrt_inv]
    --> ⊢ √(2 * π * ↑v)⁻¹ * √(π / ((1 + 2 * (2 * t * k)) / (4 * t))) = √(1 + 2 * (2 * t * k))⁻¹
    rw [← sqrt_mul (by positivity), hv]; congr 1; /-> ⊢ (2 * π * (2 * t))⁻¹ * (π / ((1 + 2 * (2 * t * k)) / (4 * t))) = (1 + 2 * (2 * t * k))⁻¹ -/ field
  have i (c k : ℝ) (h : 0 < 1 + 2 * (2 * t * k)) := (Integrable.of_integral_ne_zero ((b k).trans_ne (by unfold lap; positivity))).const_mul c
  --> i : ∀ (c k : ℝ), 0 < 1 + 2 * (2 * t * k) → Integrable (fun x => c * rexp (-k * x ^ 2)) μ
  have j := i 1e-6 (-1 / 7800) (by linarith)
  --> j : Integrable (fun x => 1e-6 * rexp (-(-1 / 7800) * x ^ 2)) μ
  replace i := i (1 - 1.05e-4) (1 / 2) (by linarith)
  --> i : Integrable (fun x => (1 - 105e-6) * rexp (-(1 / 2) * x ^ 2)) μ
  have := norm_integral_le_of_norm_le ((i.add j).add (integrable_const _)) (.of_forall h)
  --> this : ‖∫ (x : ℝ), avg n fun a => cis (X a * x) ∂μ‖ ≤ ∫ (x : ℝ), (((fun x => (1 - 105e-6) * rexp (-(1 / 2) * x ^ 2)) + fun x => 1e-6 * rexp (-(-1 / 7800) * x ^ 2)) + fun x => 104e-6) x ∂μ
  rw [integral_add' (i.add j) (integrable_const _), integral_add' i j] at this
  --> this : … ≤ ∫ (a : ℝ), (1 - 105e-6) * rexp (-(1 / 2) * a ^ 2) ∂μ + ∫ (a : ℝ), 1e-6 * rexp (-(-1 / 7800) * a ^ 2) ∂μ + ∫ (a : ℝ), 104e-6 ∂μ
  simp only [avg, integral_div, integral_const_mul, b] at this ⊢
  --> this : ‖(∫ (a : ℝ), ∑ a_1 ∈ range (2 ^ n), cis (X a_1 * a) ∂μ) / 2 ^ n‖ ≤ (1 - 105e-6) * lap (2 * t * (1 / 2)) + 1e-6 * lap (2 * t * (-1 / 7800)) + ∫ (a : ℝ), 104e-6 ∂μ
  --> ⊢ (∑ a ∈ range (2 ^ n), rexp (-t * X a ^ 2)) / 2 ^ n ≤ envelope fun k => lap (2 * t * k)
  rw [integral_finsetSum _ fun _ _ => .of_bound (by unfold cis; fun_prop) 1 (by simp)] at this
  --> this : ‖(∑ i ∈ range (2 ^ n), ∫ (a : ℝ), cis (X i * a) ∂μ) / 2 ^ n‖ ≤ …
  grw [le_norm_self (_ / _), ← Complex.norm_real]
  --> ⊢ ‖↑((∑ a ∈ range (2 ^ n), rexp (-t * X a ^ 2)) / 2 ^ n)‖ ≤ envelope fun k => lap (2 * t * k)
  simpa [← a, envelope] using this

lemma envelope_le (t0 : 0 < t) (l : 1 + 2 * t ≤ 2048) (o0 : 0 ≤ o) (o1 : o ≤ 1 / 4) (h : 1 + 2 * t ≤ 2 ^ 23 * o ^ 2) :
    envelope (fun k => lap (2 * ((1 + o) * t) * k)) ≤ lap t := by
  obtain ⟨r, r0, e⟩ : ∃ r ≥ 0, 2 * t = r * (1 + 2 * t) := ⟨2 * t / (1 + 2 * t), by positivity, by field⟩
  have L {x y : ℝ} (z : 0 < y) (h : 1 ≤ (1 + 2 * x) * y ^ 2) : lap x ≤ y := inv_le_of_inv_le₀ z (le_sqrt_of_sq_le (by field_simp; /-> x y : ℝ;  z : 0 < y;  h : 1 ≤ (1 + 2 * x) * y ^ 2  ⊢ 1 ≤ y ^ 2 * (1 + 2 * x) -/ linarith))
  have x0 := mul_nonneg o0 r0
  --> x0 : 0 ≤ o * r
  have x1 : o * r ≤ 1 / 4 := by grw [o1]; /-> ⊢ 1 / 4 * r ≤ 1 / 4 -/ nlinarith
  have a : lap ((1 + o) * t) = lap t * lap (o * r / 2) := by
    rw [lap, lap, lap, ← mul_inv, ← sqrt_mul (by positivity)]; congr 2; /-> ⊢ 1 + 2 * ((1 + o) * t) = (1 + 2 * t) * (1 + 2 * (o * r / 2)) -/ linear_combination o * e
  have b : 1 / 2897 ≤ lap t * o := by rw [lap]; field_simp; /-> ⊢ √(1 + 2 * t) ≤ 2897 * o -/ exact sqrt_le_iff.2 ⟨by positivity, by nlinarith⟩
  have c : lap (o * r / 2) ≤ 1 - 0.42 * (o * r) := L (by linarith) (by linarith [mul_le_mul_of_nonneg_left x1 x0, mul_nonneg x0 (sq_nonneg (o * r - 1 / 4))])
  have d : 1 - 1.25 * r ≤ lap ((1 + o) * t) := by grw [lap, sqrt_one_add_le (by nlinarith), o1]; field_simp; /-> ⊢ (1 - 1.25 * r) * (4 + (4 + 1) * t) ≤ 4 -/ nlinarith
  have f : lap (2 * ((1 + o) * t) * (-1 / 7800)) ≤ 1 + t / 1000 := L (by positivity) <| by
    --> ⊢ 1 ≤ (1 + 2 * (2 * ((1 + o) * t) * (-1 / 7800))) * (1 + t / 1000) ^ 2
    linear_combination t / 1950 * (1 + t / 1000) ^ 2 * o1 + (t ^ 2 / 3120000000 + t / 2000000) * l + (1 / 1000000 - 2927 / 3120000000) * sq_nonneg t + (1953 / 2000000 - 1 / 1560) * t0
  have : 0 ≤ lap t := by unfold lap; /-> ⊢ 0 ≤ (√(1 + 2 * t))⁻¹ -/ positivity
  rw [envelope, show 2 * ((1 + o) * t) * (1 / 2) = (1 + o) * t by ring]
  --> ⊢ (1 - 105e-6) * lap ((1 + o) * t) + 1e-6 * lap (2 * ((1 + o) * t) * (-1 / 7800)) + 104e-6 ≤ lap t
  linarith [mul_le_mul_of_nonneg_left b r0, mul_le_mul_of_nonneg_left l r0, mul_le_mul_of_nonneg_left c this]

open Filter Topology in
lemma moment {S : Finset ℕ} {Y : ℕ → ℝ} (z : ∀ a ∈ S, 0 < Y a) (h : ∀ t ≥ 0, (∑ a ∈ S, exp (-t * Y a)) / x ≤ lap t ^ n) (hp : 2 * p < n) : ∀ t ≥ 0,
    (∑ a ∈ S, exp (-t * Y a) / Y a ^ p) / x ≤ lap t ^ (n - 2 * p) / ∏ i ∈ range p, ((n - 2 * (i + 1) : ℕ) : ℝ) := by
  induction p with
  --> hp : 2 * 0 < n
  --> ⊢ ∀ t ≥ 0, (∑ a ∈ S, rexp (-t * Y a) / Y a ^ 0) / x ≤ lap t ^ (n - 2 * 0) / ∏ i ∈ range 0, ↑(n - 2 * (i + 1))
  | zero => simpa using h
  | succ p ih =>
    --> ih : 2 * p < n → ∀ t ≥ 0, (∑ a ∈ S, rexp (-t * Y a) / Y a ^ p) / x ≤ lap t ^ (n - 2 * p) / ∏ i ∈ range p, ↑(n - 2 * (i + 1))
    --> hp : 2 * (p + 1) < n
    --> ⊢ ∀ t ≥ 0, (∑ a ∈ S, rexp (-t * Y a) / Y a ^ (p + 1)) / x ≤ lap t ^ (n - 2 * (p + 1)) / ∏ i ∈ range (p + 1), ↑(n - 2 * (i + 1))
    obtain ⟨k, e, e'⟩ : ∃ k, n - 2 * (p + 1) = k + 1 ∧ n - 2 * p = k + 3 := ⟨n - 2 * p - 3, by omega⟩
    replace ih := ih (by omega)
    --> ih : ∀ t ≥ 0, (∑ a ∈ S, rexp (-t * Y a) / Y a ^ p) / x ≤ lap t ^ (n - 2 * p) / ∏ i ∈ range p, ↑(n - 2 * (i + 1))
    simp only [prod_range_succ, e, e'] at ih ⊢
    --> ih : ∀ t ≥ 0, (∑ a ∈ S, rexp (-t * Y a) / Y a ^ p) / x ≤ lap t ^ (k + 3) / ∏ i ∈ range p, ↑(n - 2 * (i + 1))
    --> ⊢ ∀ t ≥ 0, … ≤ lap t ^ (k + 1) / ((∏ i ∈ range p, ↑(n - 2 * (i + 1))) * ↑(k + 1))
    generalize ∏ i ∈ range p, ((n - 2 * (i + 1) : ℕ) : ℝ) = K at *
    --> K : ℝ;  ih : ∀ t ≥ 0, (∑ a ∈ S, rexp (-t * Y a) / Y a ^ p) / x ≤ lap t ^ (k + 3) / K
    --> ⊢ ∀ t ≥ 0, (∑ a ∈ S, rexp (-t * Y a) / Y a ^ (p + 1)) / x ≤ lap t ^ (k + 1) / (K * ↑(k + 1))
    let f (t) := lap t ^ (k + 1) / (K * (k + 1 : ℕ)) - (∑ a ∈ S, exp (-t * Y a) / Y a ^ (p + 1)) / x
    have d (t) (t0 : 0 ≤ t) : HasDerivAt f ((∑ a ∈ S, exp (-t * Y a) / Y a ^ p) / x - lap t ^ (k + 3) / K) t := by
      refine (((((((hasDerivAt_const_mul 2).const_add 1).sqrt (by positivity)).fun_inv (by positivity)).fun_pow _).div_const _).fun_sub
        (.div_const (.fun_sum fun a _ => ((hasDerivAt_neg' t).mul_const (Y a)).exp.div_const _) x)).congr_deriv ?_
      --> ⊢ ↑(k + 1) * (√(1 + 2 * t))⁻¹ ^ (k + 1 - 1) * (-(2 / (2 * √(1 + 2 * t))) / √(1 + 2 * t) ^ 2) / (K * ↑(k + 1)) - (∑ i ∈ S, rexp (-t * Y i) * (-1 * Y i) / Y i ^ (p + 1)) / x = … - lap t ^ (k + 3) / K
      rw [← neg_sub_neg, ← neg_div, ← sum_neg_distrib]
      --> ⊢ (∑ x ∈ S, -(rexp (-t * Y x) * (-1 * Y x) / Y x ^ (p + 1))) / x - -(… / (K * ↑(k + 1))) = …
      congr 1
      --> ⊢ (∑ x ∈ S, -(rexp (-t * Y x) * (-1 * Y x) / Y x ^ (p + 1))) / x = (∑ a ∈ S, rexp (-t * Y a) / Y a ^ p) / x
      · congr! 2 with a h; have := z a h; /-> a : ℕ;  h : a ∈ S;  this : 0 < Y a  ⊢ -(rexp (-t * Y a) * (-1 * Y a) / Y a ^ (p + 1)) = rexp (-t * Y a) / Y a ^ p -/ field
      --> ⊢ … = lap t ^ (k + 3) / K
      · simp [lap]; /-> ⊢ -((↑k + 1) * (√(1 + 2 * t) ^ k)⁻¹ * … / (K * (↑k + 1))) = (√(1 + 2 * t) ^ (k + 3))⁻¹ / K -/ field
    have l : Tendsto lap atTop (𝓝 0) := (tendsto_sqrt_atTop.comp
      (tendsto_atTop_add_const_left _ _ (tendsto_id.const_mul_atTop two_pos))).inv_tendsto_atTop
    have l : Tendsto f atTop _ := ((l.pow _).div_const _).sub <| .div_const (tendsto_finsetSum _ fun a h =>
      (tendsto_exp_atBot.comp (tendsto_neg_atTop_atBot.atBot_mul_const (z a h))).div_const _) x
    --> l : Tendsto f atTop (𝓝 (0 ^ (k + 1) / (K * ↑(k + 1)) - (∑ c ∈ S, 0 / Y c ^ (p + 1)) / x))
    have m := antitoneOn_of_hasDerivWithinAt_nonpos (convex_Ici 0) (HasDerivAt.continuousOn d)
      (fun t k => (d t (interior_subset k)).hasDerivWithinAt) fun t k => sub_nonpos.2 (ih t (interior_subset k))
    --> m : AntitoneOn f (Set.Ici 0)
    intro t t0
    --> t : ℝ;  t0 : t ≥ 0
    simpa [f] using le_of_tendsto l ((eventually_ge_atTop t).mono fun s k => m t0 (le_trans t0 k) k)

structure Infl (n p : ℕ) (κ y q : ℝ) : Prop where
  y0 : 0 < y
  y1 : y ≤ 1
  κ1 : 1 ≤ κ
  q0 : 0 < q
  moment : ∃ k ≤ p, 2 * k < n ∧ (n * y) ^ k ≤ (κ * y) ^ p * ∏ i ∈ range k, ((n - 2 * (i + 1) : ℕ) : ℝ)
  tail : y ^ n ≤ q ^ 2 * ((y + 255) / 256) ^ (256 * n)

lemma Infl.step {Y : ℕ → ℝ} (c : Infl n p κ y q) (h : ∀ t ≥ 0, 1 + 2 * t ≤ y⁻¹ → avg N (fun v => exp (-t * Y v)) ≤ lap t ^ n) {a b : ℝ} (a0 : 0 < a) (b0 : 0 ≤ b) :
    avg N (fun v => if n * y ≤ Y v then ((a + κ * Y v / n * b) ^ p)⁻¹ else 1) ≤ ((a + b) ^ p)⁻¹ + q := by
  obtain ⟨y0, y1, κ1, q0, ⟨k, kp, kn, m⟩, tl⟩ := c
  --> y0 : 0 < y;  y1 : y ≤ 1;  κ1 : 1 ≤ κ;  q0 : 0 < q;  tl : y ^ n ≤ q ^ 2 * ((y + 255) / 256) ^ (256 * n)
  --> k : ℕ;  kp : k ≤ p;  kn : 2 * k < n
  --> m : (↑n * y) ^ k ≤ (κ * y) ^ p * ∏ i ∈ range k, ↑(n - 2 * (i + 1))
  have n0 : 0 < n := by omega
  obtain ⟨t, t0, ht⟩ : ∃ t ≥ 0, 1 + 2 * t = y⁻¹ := ⟨(1 - y) / (2 * y), div_nonneg (by linarith) (by linarith), by field⟩
  have e : (1 + 2 * t) * y = 1 := by simp [ht, y0.ne']
  have H := h t t0 ht.le
  --> H : (avg N fun v => rexp (-t * Y v)) ≤ lap t ^ n
  have z (v) (h : n * y ≤ Y v) : 0 < Y v := h.trans_lt' (by positivity)
  simp only [avg] at *
  --> h : ∀ t ≥ 0, 1 + 2 * t ≤ y⁻¹ → (∑ v ∈ range (2 ^ N), rexp (-t * Y v)) / 2 ^ N ≤ lap t ^ n
  --> H : (∑ v ∈ range (2 ^ N), rexp (-t * Y v)) / 2 ^ N ≤ lap t ^ n
  --> ⊢ (∑ v ∈ range (2 ^ N), …) / 2 ^ N ≤ ((a + b) ^ p)⁻¹ + q
  have M := Prob.moment (S := {v ∈ range (2 ^ N) | n * y ≤ Y v}) (x := 2 ^ N) (fun v h => z v (mem_filter.1 h).2) (fun s s0 => ?_) kn 0 le_rfl
  swap
  --> s : ℝ;  s0 : s ≥ 0  ⊢ (∑ a ∈ range (2 ^ N) with ↑n * y ≤ Y a, rexp (-s * Y a)) / 2 ^ N ≤ lap s ^ n
  · obtain l | l := le_total s t
    --> l : s ≤ t
    · grw [filter_subset, h s s0 (by linarith)]
    --> l : t ≤ s
    grw [sum_le_sum (g := fun v => exp (-t * Y v) * exp (-((s - t) * y)) ^ n) fun v k => ?_, filter_subset, ← sum_mul, mul_div_right_comm, H, ← mul_pow,
      exp_neg, ← sqrt_mul_self (exp_nonneg _), ← exp_add, lap, lap, ← mul_inv, ← sqrt_mul (by positivity)]
    --> ⊢ (√((1 + 2 * t) * rexp ((s - t) * y + (s - t) * y)))⁻¹ ^ n ≤ (√(1 + 2 * s))⁻¹ ^ n
    · gcongr (√?_)⁻¹ ^ n; grw [← add_one_le_exp]; /-> ⊢ 1 + 2 * s ≤ (1 + 2 * t) * ((s - t) * y + (s - t) * y + 1) -/ linear_combination 2 * (t - s) * e
    --> kp : k✝ ≤ p;  kn : 2 * k✝ < n;  m : (↑n * y) ^ k✝ ≤ (κ * y) ^ p * ∏ i ∈ range k✝, ↑(n - 2 * (i + 1))
    --> v : ℕ;  k : v ∈ {v ∈ range (2 ^ N) | ↑n * y ≤ Y v}
    --> ⊢ rexp (-s * Y v) ≤ rexp (-t * Y v) * rexp (-((s - t) * y)) ^ n
    · rw [← exp_nat_mul, ← exp_add, exp_le_exp]; /-> ⊢ -s * Y v ≤ -t * Y v + ↑n * -((s - t) * y) -/ nlinarith only [l, (mem_filter.1 k).2]
  --> M : (∑ a ∈ range (2 ^ N) with ↑n * y ≤ Y a, rexp (-0 * Y a) / Y a ^ k) / 2 ^ N ≤ lap 0 ^ (n - 2 * k) / ∏ i ∈ range k, ↑(n - 2 * (i + 1))
  rw [sum_ite, add_div]
  --> ⊢ (∑ x ∈ range (2 ^ N) with ↑n * y ≤ Y x, ((a + κ * Y x / ↑n * b) ^ p)⁻¹) / 2 ^ N + (∑ x ∈ range (2 ^ N) with ¬↑n * y ≤ Y x, 1) / 2 ^ N ≤ ((a + b) ^ p)⁻¹ + q
  gcongr ?_ + ?_
  --> ⊢ (∑ x ∈ range (2 ^ N) with ↑n * y ≤ Y x, ((a + κ * Y x / ↑n * b) ^ p)⁻¹) / 2 ^ N ≤ ((a + b) ^ p)⁻¹
  · grw [sum_le_sum (g := fun v => ((a + b) ^ p)⁻¹ * (a / (a + b) + b / (a + b) * ((n * y) ^ k / (κ * y) ^ p * (exp (-0 * Y v) / Y v ^ k)))) fun v l => ?_]
    --> ⊢ (∑ i ∈ range (2 ^ N) with ↑n * y ≤ Y i, ((a + b) ^ p)⁻¹ * (a / (a + b) + b / (a + b) * ((↑n * y) ^ k / (κ * y) ^ p * (rexp (-0 * Y i) / Y i ^ k)))) / 2 ^ N ≤ ((a + b) ^ p)⁻¹
    · simp only [← mul_sum, sum_add_distrib, mul_div_assoc, add_div]
      --> ⊢ ((a + b) ^ p)⁻¹ * ((∑ x ∈ range (2 ^ N) with ↑n * y ≤ Y x, a / (a + b)) / 2 ^ N + b / (a + b) * ((↑n * y) ^ k / (κ * y) ^ p * ((∑ i ∈ range (2 ^ N) with ↑n * y ≤ Y i, rexp (-0 * Y i) / Y i ^ k) / 2 ^ N))) ≤ ((a + b) ^ p)⁻¹
      grw [M, show lap 0 = 1 by simp [lap], filter_subset, m, mul_div_cancel_left₀ _ (by positivity), mul_div_left_comm (∏ _ ∈ _, _), div_self_le_one]
      --> ⊢ ((a + b) ^ p)⁻¹ * ((∑ x ∈ range (2 ^ N), a / (a + b)) / 2 ^ N + b / (a + b) * (1 ^ (n - 2 * k) * 1)) ≤ ((a + b) ^ p)⁻¹
      exact le_of_eq (by simp; /-> ⊢ ((a + b) ^ p)⁻¹ * (a / (a + b) + b / (a + b)) = ((a + b) ^ p)⁻¹ -/ field)
    --> v : ℕ;  l : v ∈ {x ∈ range (2 ^ N) | ↑n * y ≤ Y x}
    --> ⊢ ((a + κ * Y v / ↑n * b) ^ p)⁻¹ ≤ ((a + b) ^ p)⁻¹ * (a / (a + b) + b / (a + b) * ((↑n * y) ^ k / (κ * y) ^ p * (rexp (-0 * Y v) / Y v ^ k)))
    replace l := (mem_filter.1 l).2
    --> l : ↑n * y ≤ Y v
    have := z v l
    --> this : 0 < Y v
    have j := inv_convex (P := p) (a := a / (a + b)) (b := b / (a + b)) (y := κ * Y v / n) (by positivity) (by positivity) (by field) one_pos (by positivity)
    --> j : ((a / (a + b) * 1 + b / (a + b) * (κ * Y v / ↑n)) ^ p)⁻¹ ≤ a / (a + b) * (1 ^ p)⁻¹ + b / (a + b) * ((κ * Y v / ↑n) ^ p)⁻¹
    grw [← inv_pow (κ * _ / _), show (κ * Y v / n)⁻¹ = n * y / Y v / (κ * y) by field, div_pow,
      pow_le_pow_of_le_one (by positivity) ((div_le_one this).2 l) kp] at j
    --> j : … ≤ a / (a + b) * (1 ^ p)⁻¹ + b / (a + b) * ((↑n * y / Y v) ^ k / (κ * y) ^ p)
    convert mul_le_mul_of_nonneg_left j (a := ((a + b) ^ p)⁻¹) (by positivity) using 1
    --> ⊢ ((a + κ * Y v / ↑n * b) ^ p)⁻¹ = ((a + b) ^ p)⁻¹ * ((a / (a + b) * 1 + b / (a + b) * (κ * Y v / ↑n)) ^ p)⁻¹
    · rw [← mul_inv, ← mul_pow]; congr 2; /-> ⊢ a + κ * Y v / ↑n * b = (a + b) * (a / (a + b) * 1 + b / (a + b) * (κ * Y v / ↑n)) -/ field
    --> ⊢ … = ((a + b) ^ p)⁻¹ * (a / (a + b) * (1 ^ p)⁻¹ + b / (a + b) * ((↑n * y / Y v) ^ k / (κ * y) ^ p))
    · congr 1; simp [-mul_eq_mul_left_iff]; /-> ⊢ b / (a + b) * ((↑n * y) ^ k / (κ * y) ^ p * (Y v ^ k)⁻¹) = b / (a + b) * ((↑n * y / Y v) ^ k / (κ * y) ^ p) -/ ring
  --> ⊢ (∑ x ∈ range (2 ^ N) with ¬↑n * y ≤ Y x, 1) / 2 ^ N ≤ q
  · grw [sum_le_sum (g := fun v => exp (-t * Y v) * exp (t * y) ^ n) fun v k => ?_, filter_subset, ← sum_mul, mul_div_right_comm, H]
    --> ⊢ lap t ^ n * rexp (t * y) ^ n ≤ q
    · refine le_of_sq_le_sq ?_ q0.le
      --> ⊢ (lap t ^ n * rexp (t * y) ^ n) ^ 2 ≤ q ^ 2
      grw [pow_mul, show ((y + 255) / 256) ^ 256 ≤ exp (-(t * y + t * y)) from (one_sub_div_pow_le_exp_neg (n := 256) (by push_cast; linarith)).trans_eq'
        (congrArg (· ^ 256) (by push_cast; linarith))] at tl
      --> tl : y ^ n ≤ q ^ 2 * rexp (-(t * y + t * y)) ^ n
      grw [← mul_pow, pow_right_comm, mul_pow, lap, ht, ← sqrt_inv, inv_inv, sq_sqrt y0.le, mul_pow, tl, mul_assoc, ← mul_pow]
      --> ⊢ q ^ 2 * (rexp (-(t * y + t * y)) * rexp (t * y) ^ 2) ^ n ≤ q ^ 2
      simp [sq, ← exp_add, -neg_add_rev]
    --> kp : k✝ ≤ p;  kn : 2 * k✝ < n;  m : (↑n * y) ^ k✝ ≤ (κ * y) ^ p * ∏ i ∈ range k✝, ↑(n - 2 * (i + 1))
    --> M : (∑ a ∈ range (2 ^ N) with ↑n * y ≤ Y a, rexp (-0 * Y a) / Y a ^ k✝) / 2 ^ N ≤ lap 0 ^ (n - 2 * k✝) / ∏ i ∈ range k✝, ↑(n - 2 * (i + 1))
    --> v : ℕ;  k : v ∈ {x ∈ range (2 ^ N) | ¬↑n * y ≤ Y x}  ⊢ 1 ≤ rexp (-t * Y v) * rexp (t * y) ^ n
    · rw [← exp_nat_mul, ← exp_add, one_le_exp_iff]; /-> ⊢ 0 ≤ -t * Y v + ↑n * (t * y) -/ nlinarith only [t0, (mem_filter.1 k).2]

end
end Prob

end

section -- P.Mix


/-! A mixing matrix keeps some directions exactly, and sketches the rest. -/

namespace Prob
open Finset Real
noncomputable section
set_option maxHeartbeats 200000

variable {γ : Type} {C : Finset γ} {n d ni P T U : ℕ} {e o y κ a b σ q : ℝ} {L : ℕ → ℕ → ℝ}

lemma young (e0 : 0 < e) (f g : γ → ℝ) (h : ∑ i ∈ C, (g i - f i) ^ 2 ≤ e * a) :
    ∑ i ∈ C, f i ^ 2 ≤ (1 + e) * (∑ i ∈ C, g i ^ 2 + a) := by
  grw [← (div_le_iff₀' e0).2 h, sum_div, ← sum_add_distrib, mul_sum]
  --> ⊢ ∑ i ∈ C, f i ^ 2 ≤ ∑ i ∈ C, (1 + e) * (g i ^ 2 + (g i - f i) ^ 2 / e)
  gcongr with i
  --> i : γ;  a✝ : i ∈ C  ⊢ f i ^ 2 ≤ (1 + e) * (g i ^ 2 + (g i - f i) ^ 2 / e)
  field_simp; /-> ⊢ f i ^ 2 * e ≤ (1 + e) * (e * g i ^ 2 + (g i - f i) ^ 2) -/ linarith [sq_nonneg ((1 + e) * g i - f i)]

def Orth (d ni : ℕ) (L : ℕ → ℕ → ℝ) :=
  ∀ l < d, ∀ k < d, d * |∑ x ∈ range ni, L l x * L k x - if l = k then 1.0001 else 0| ≤ 0.0001

lemma Orth.le (h : Orth d ni L) (A : ℕ → ℝ) : ∑ l ∈ range d, A l ^ 2 ≤ ∑ x ∈ range ni, (∑ l ∈ range d, A l * L l x) ^ 2 := by
  obtain rfl | d0 := d.eq_zero_or_pos
  --> h : Orth 0 ni L  ⊢ ∑ l ∈ range 0, A l ^ 2 ≤ ∑ x ∈ range ni, (∑ l ∈ range 0, A l * L l x) ^ 2
  · simp
  --> d0 : d > 0
  calc _ = ∑ l ∈ range d, ∑ k ∈ range d, (A l * A k * (if l = k then 1.0001 else 0) - (A l ^ 2 + A k ^ 2) * (0.00005 / d)) := by
        simp +contextual [← sum_mul, sum_add_distrib, ← mul_sum, ← sq]; /-> ⊢ ∑ l ∈ range d, A l ^ 2 = (∑ l ∈ range d, A l ^ 2) * 1.0001 - (↑d * ∑ l ∈ range d, A l ^ 2 + ↑d * ∑ l ∈ range d, A l ^ 2) * (5e-5 / ↑d) -/ field
    _ ≤ ∑ l ∈ range d, ∑ k ∈ range d, A l * A k * ∑ x ∈ range ni, L l x * L k x := by
        gcongr with l p k q
        --> l : ℕ;  p : l ∈ range d;  k : ℕ;  q : k ∈ range d  ⊢ … - (A l ^ 2 + A k ^ 2) * (5e-5 / ↑d) ≤ …
        have := abs_le.1 <| (le_div_iff₀' (by simpa)).2 (h l (mem_range.1 p) k (mem_range.1 q))
        --> this : (-(1e-4 / ↑d) ≤ ∑ x ∈ range ni, L l x * L k x - if l = k then 1.0001 else 0) ∧ (∑ x ∈ range ni, L l x * L k x - if l = k then 1.0001 else 0) ≤ 1e-4 / ↑d
        linear_combination (A l + A k) ^ 2 / 4 * this.1 + (A l - A k) ^ 2 / 4 * this.2
    _ = _ := by simp only [sq, sum_mul_sum]; /-> ⊢ … = ∑ x ∈ range ni, ∑ i ∈ range d, ∑ j ∈ range d, A i * L i x * (A j * L j x) -/ simp only [mul_sum, sum_comm (s := range ni), mul_mul_mul_comm]

structure Mixes (n d ni : ℕ) (a b σ : ℝ) (G : ℕ → ℝ) (Ξ L M : ℕ → ℕ → ℝ) : Prop where
  orth : Orth d ni L
  random : ∀ r < n, ∀ x < ni, |M r x - G x * (a * (Ξ r x - ∑ l ∈ range d, (∑ z ∈ range ni, Ξ r z * L l z) * L l x))| ≤ σ * G x
  exact : ∀ l < d, ∀ x < ni, |M (n + l) x - G x * (b * L l x)| ≤ σ * G x

lemma Mixes.congr {G Ξ L' M} (h : Mixes n d ni a b σ G Ξ L' M) (e : ∀ l < d, ∀ x < ni, L' l x = L l x) : Mixes n d ni a b σ G Ξ L M := by
  simp only [← mem_range] at e
  --> e : ∀ l ∈ range d, ∀ x ∈ range ni, L' l x = L l x
  refine ⟨fun _ p _ q => ?_, fun _ p _ q => ?_, fun _ p _ q => ?_⟩ <;> simp +contextual only [← e, mem_range.2 p, mem_range.2 q]
  --> p : x✝¹ < d;  q : x✝ < d
  --> ⊢ ↑d * |∑ x ∈ range ni, L' x✝¹ x * L' x✝ x - if x✝¹ = x✝ then 1.0001 else 0| ≤ 1e-4
  exacts [h.1 _ p _ q, h.2 _ p _ q, h.3 _ p _ q]

lemma Orth.split (h : Orth d ni L) (o0 : 0 < o) (ho : (n + d) * ni * σ ^ 2 ≤ e * o) (G z : ℕ → ℝ) : ∃ A ≥ 0, ∃ u : ℕ → ℝ,
    ∑ x ∈ range ni, (G x * z x) ^ 2 ≤ A + ∑ x ∈ range ni, u x ^ 2 ∧ ∀ {Ξ M}, Mixes n d ni a b σ G Ξ L M →
    a ^ 2 * ∑ r ∈ range n, (∑ x ∈ range ni, Ξ r x * u x) ^ 2 + b ^ 2 * A ≤
      (1 + o) * (∑ r ∈ range (n + d), (∑ x ∈ range ni, M r x * z x) ^ 2 + e * ∑ x ∈ range ni, (G x * z x) ^ 2) := by
  obtain ⟨φ, hφ⟩ : ∃ φ : ℕ → ℝ, ∀ x, G x * z x = φ x := ⟨_, fun _ => rfl⟩
  obtain ⟨A, hA⟩ : ∃ A : ℕ → ℝ, ∀ l, ∑ x ∈ range ni, L l x * φ x = A l := ⟨_, fun _ => rfl⟩
  have adj (u v : ℕ → ℝ) : ∑ x ∈ range ni, (∑ l ∈ range d, u l * L l x) * v x = ∑ l ∈ range d, u l * ∑ x ∈ range ni, L l x * v x := by
    simp only [sum_mul, mul_sum, mul_assoc, sum_comm (s := range ni)]
  have near {M f : ℕ → ℝ} (h : ∀ x < ni, |M x - G x * f x| ≤ σ * G x) :
      (∑ x ∈ range ni, M x * z x - ∑ x ∈ range ni, f x * φ x) ^ 2 ≤ ni * (σ ^ 2 * ∑ x ∈ range ni, φ x ^ 2) := by
    grw [← sum_sub_distrib, sq_sum_le_card_mul_sum_sq, card_range, mul_sum _ _ (σ ^ 2)]
    --> ⊢ ↑ni * ∑ i ∈ range ni, (M i * z i - f i * φ i) ^ 2 ≤ ↑ni * ∑ i ∈ range ni, σ ^ 2 * φ i ^ 2
    gcongr 2 with x l
    --> x : ℕ;  l : x ∈ range ni  ⊢ (M x * z x - f x * φ x) ^ 2 ≤ σ ^ 2 * φ x ^ 2
    have := pow_le_pow_left₀ (abs_nonneg _) (h x (mem_range.1 l)) 2
    --> this : |M x - G x * f x| ^ 2 ≤ (σ * G x) ^ 2
    rw [sq_abs] at this
    --> this : (M x - G x * f x) ^ 2 ≤ (σ * G x) ^ 2
    rw [← hφ]; /-> ⊢ (M x * z x - f x * (G x * z x)) ^ 2 ≤ σ ^ 2 * (G x * z x) ^ 2 -/ linear_combination z x ^ 2 * this
  simp only [hφ]
  --> ⊢ ∃ A ≥ 0, ∃ u, ∑ x ∈ range ni, φ x ^ 2 ≤ A + ∑ x ∈ range ni, u x ^ 2 ∧ ∀ {Ξ M : ℕ → ℕ → ℝ}, Mixes n d ni a b σ G Ξ L M → … ≤ (1 + o) * (… + e * ∑ x ∈ range ni, φ x ^ 2)
  refine ⟨∑ l ∈ range d, A l ^ 2, by positivity, fun x => φ x - ∑ l ∈ range d, A l * L l x, ?_, @fun Ξ M m => le_of_eq_of_le ?_ <| young o0
    (fun r => ∑ x ∈ range ni, (if r < n then a * (Ξ r x - ∑ l ∈ range d, (∑ z ∈ range ni, Ξ r z * L l z) * L l x) else b * L (r - n) x) * φ x) _ ?_⟩
  --> ⊢ ∑ x ∈ range ni, φ x ^ 2 ≤ ∑ l ∈ range d, A l ^ 2 + ∑ x ∈ range ni, (fun x => φ x - ∑ l ∈ range d, A l * L l x) x ^ 2
  · simp [sub_sq_comm (φ _), sub_sq, sum_add_distrib, mul_assoc, ← mul_sum, adj, hA, ← sq]
    --> ⊢ ∑ x ∈ range ni, φ x ^ 2 ≤ ∑ l ∈ range d, A l ^ 2 + (∑ x ∈ range ni, (∑ l ∈ range d, A l * L l x) ^ 2 - 2 * ∑ l ∈ range d, A l ^ 2 + ∑ x ∈ range ni, φ x ^ 2)
    linarith only [h.le A]
  --> Ξ M : ℕ → ℕ → ℝ;  m : Mixes n d ni a b σ G Ξ L M
  --> ⊢ a ^ 2 * ∑ r ∈ range n, (∑ x ∈ range ni, Ξ r x * (fun x => φ x - ∑ l ∈ range d, A l * L l x) x) ^ 2 + b ^ 2 * ∑ l ∈ range d, A l ^ 2 = ∑ i ∈ range (n + d), (∑ x ∈ range ni, (if i < n then a * (Ξ i x - ∑ l ∈ range d, (∑ z ∈ range ni, Ξ i z * L l z) * L l x) else b * L (i - n) x) * φ x) ^ 2
  · rw [sum_range_add, mul_sum, mul_sum]
    refine congrArg₂ _ (sum_eq fun r h => ?_) (by simp [mul_pow, mul_assoc, ← mul_sum, hA])
    --> r : ℕ;  h : r < n
    --> ⊢ a ^ 2 * … = (∑ x ∈ range ni, (if r < n then a * (Ξ r x - ∑ l ∈ range d, (∑ z ∈ range ni, Ξ r z * L l z) * L l x) else b * L (r - n) x) * φ x) ^ 2
    simp [mul_pow, h, mul_comm (Ξ r _), mul_assoc, ← mul_sum, sub_mul, adj, hA]
    --> ⊢ (∑ x ∈ range ni, φ x * Ξ r x - ∑ l ∈ range d, A l * ∑ x ∈ range ni, L l x * Ξ r x) ^ 2 = (∑ x ∈ range ni, φ x * Ξ r x - ∑ x ∈ range d, (∑ x_1 ∈ range ni, L x x_1 * Ξ r x_1) * A x) ^ 2 ∨ a = 0
    simp [mul_comm (A _)]
  --> Ξ M : ℕ → ℕ → ℝ;  m : Mixes n d ni a b σ G Ξ L M
  --> ⊢ ∑ i ∈ range (n + d), (∑ x ∈ range ni, M i x * z x - ∑ x ∈ range ni, (if i < n then a * (Ξ i x - ∑ l ∈ range d, (∑ z ∈ range ni, Ξ i z * L l z) * L l x) else b * L (i - n) x) * φ x) ^ 2 ≤ o * (e * ∑ x ∈ range ni, φ x ^ 2)
  grw [sum_le_card_nsmul _ _ _ fun r l => near ?_, ← mul_assoc o, mul_comm o, ← ho]
  --> ⊢ #(range (n + d)) • (↑ni * (σ ^ 2 * ∑ x ∈ range ni, φ x ^ 2)) ≤ (↑n + ↑d) * ↑ni * σ ^ 2 * ∑ x ∈ range ni, φ x ^ 2
  · simp [mul_assoc]
  --> r : ℕ;  l : r ∈ range (n + d)
  --> ⊢ ∀ x < ni, |M r x - G x * if r < n then a * (Ξ r x - ∑ l ∈ range d, (∑ z ∈ range ni, Ξ r z * L l z) * L l x) else b * L (r - n) x| ≤ σ * G x
  split
  --> h✝ : r < n
  --> ⊢ ∀ x < ni, |M r x - G x * (a * (Ξ r x - ∑ l ∈ range d, (∑ z ∈ range ni, Ξ r z * L l z) * L l x))| ≤ σ * G x
  exacts [m.random r ‹_›, by simpa [not_lt.1 ‹_›] using m.exact (r - n) (by grind)]

lemma exists_lap (u : ℕ → ℝ) (y0 : 1 / 2048 ≤ y) (o0 : 0 < o) (o1 : o ≤ 1 / 4) (h : 1 / 2 ^ 23 ≤ o ^ 2 * y) : ∃ Y : ℕ → ℝ,
    (∀ v, (1 + o) * row ni u v ^ 2 = Y v * (49149 * ∑ x ∈ range ni, u x ^ 2)) ∧ ∀ t > 0, 1 + 2 * t ≤ y⁻¹ → avg (ni * 63) (fun v => exp (-t * Y v)) ≤ lap t := by
  obtain z | z := (by positivity : 0 ≤ ∑ x ∈ range ni, u x ^ 2).eq_or_lt'
  --> z : ∑ x ∈ range ni, u x ^ 2 = 0
  · refine ⟨1, ?_, fun t t0 _ => ?_⟩
    --> ⊢ ∀ (v : ℕ), (1 + o) * row ni u v ^ 2 = 1 v * (49149 * ∑ x ∈ range ni, u x ^ 2)
    · simp [sum_eq_zero_iff_of_nonneg, sq_nonneg] at z
      --> z : ∀ i < ni, u i = 0
      simp +contextual only [z, row, mem_range.1]; /-> ⊢ ∀ (v : ℕ), (1 + o) * (∑ x ∈ range ni, ξ (cut (x * 63) 63 v) * 0) ^ 2 = 1 v * (49149 * ∑ x ∈ range ni, 0 ^ 2) -/ simp
    --> t : ℝ;  t0 : t > 0;  x✝ : 1 + 2 * t ≤ y⁻¹  ⊢ (avg (ni * 63) fun v => rexp (-t * 1 v)) ≤ lap t
    · have : √(1 + 2 * t) ≤ exp t := sqrt_le_iff.2 ⟨exp_nonneg _, by nlinarith [add_one_le_exp t]⟩
      grw [lap, this]; /-> ⊢ (avg (ni * 63) fun v => rexp (-t * 1 v)) ≤ (rexp t)⁻¹ -/ simp [exp_neg]
  --> z : 0 < ∑ x ∈ range ni, u x ^ 2
  have e := sq_sqrt (x := 49149 * ∑ x ∈ range ni, u x ^ 2) (by positivity)
  --> e : √(49149 * ∑ x ∈ range ni, u x ^ 2) ^ 2 = 49149 * ∑ x ∈ range ni, u x ^ 2
  generalize √_ = c at e
  --> c : ℝ;  e : c ^ 2 = 49149 * ∑ x ∈ range ni, u x ^ 2
  refine ⟨fun v => (1 + o) * row ni (u · / c) v ^ 2, fun v => ?_, fun t t0 l => ?_⟩
  --> v : ℕ
  --> ⊢ (1 + o) * row ni u v ^ 2 = (fun v => (1 + o) * row ni (fun x => u x / c) v ^ 2) v * (49149 * ∑ x ∈ range ni, u x ^ 2)
  · simp only [row, mul_div, ← sum_div, div_pow, e]; /-> ⊢ (1 + o) * (∑ i ∈ range ni, ξ (cut (i * 63) 63 v) * u i) ^ 2 = (1 + o) * (∑ i ∈ range ni, ξ (cut (i * 63) 63 v) * u i) ^ 2 / (49149 * ∑ x ∈ range ni, u x ^ 2) * (49149 * ∑ x ∈ range ni, u x ^ 2) -/ field
  --> t : ℝ;  t0 : t > 0;  l : 1 + 2 * t ≤ y⁻¹
  --> ⊢ (avg (ni * 63) fun v => rexp (-t * (fun v => (1 + o) * row ni (fun x => u x / c) v ^ 2) v)) ≤ lap t
  have k : 1 + 2 * t ≤ 2048 := by grw [l, ← y0]; /-> ⊢ (1 / 2048)⁻¹ ≤ 2048 -/ simp
  grw [← envelope_le t0 k o0.le o1 (l.trans (by field_simp; linarith)), ← lap_of_char (char_le (m := ni) (a := (u · / c)) ?_) (by positivity) (by nlinarith)]
  --> ⊢ … ≤ avg (ni * 63) fun a => rexp (-((1 + o) * t) * row ni (fun x => u x / c) a ^ 2)
  · gcongr 2; /-> v : ℕ;  a✝ : v < 2 ^ (ni * 63)  ⊢ -t * (fun v => (1 + o) * row ni (fun x => u x / c) v ^ 2) v ≤ -((1 + o) * t) * row ni (fun x => u x / c) v ^ 2 -/ linarith
  --> ⊢ ∑ i ∈ range ni, (u i / c) ^ 2 = 1 / 49149
  · simp only [← sum_div, div_pow, e]; /-> ⊢ (∑ i ∈ range ni, u i ^ 2) / (49149 * ∑ x ∈ range ni, u x ^ 2) = 1 / 49149 -/ field

lemma ite_nonneg_of {p} [Decidable p] (h : p → 0 ≤ a) : 0 ≤ if p then a else 1 := by split <;> simp [*]

theorem Infl.dom {D} [Dice D] {G} {z : D → ℕ → ℝ} {L M : D → ℕ → ℕ → ℝ} (c : Infl n P κ y q) (l : T + n * ni ≤ U) (e0 : 0 < e) (o0 : 0 < o)
    (H : 1 / 2048 ≤ y ∧ o ≤ 1 / 4 ∧ 1 / 2 ^ 23 ≤ o ^ 2 * y ∧ (1 + o) ^ 2 * (κ * y + e) ≤ a ^ 2 * n * 49149 * y ∧ (1 + o) * (1 + e) ≤ b ^ 2 ∧ (n + d) * ni * σ ^ 2 ≤ e * o)
    (h : ∀ w v, Agree (63 * T) w v → (∀ x < ni, z w x = z v x) ∧ Mixes n d ni a b σ G (fun r x => ξ (Dice.die w (T + (r * ni + x)))) (L v) (M w)) :
    Dom P (63 * T) (63 * U) q (fun w => ∑ x ∈ range ni, (G x * z w x) ^ 2) fun w => ∑ r ∈ range (n + d), (∑ x ∈ range ni, M w r x * z w x) ^ 2 where
  le t t0 := by
    --> ⊢ Le (63 * T) (63 * U) (fun d_1 => ψ P (t * ∑ r ∈ range (n + d), (∑ x ∈ range ni, M d_1 r x * z d_1 x) ^ 2)) fun d => ψ P (t * ∑ x ∈ range ni, (G x * z d x) ^ 2) + q
    obtain ⟨y0, o1, oy, ha, hb, ho⟩ := H
    --> y0 : 1 / 2048 ≤ y;  o1 : o ≤ 1 / 4;  oy : 1 / 2 ^ 23 ≤ o ^ 2 * y
    --> ha : (1 + o) ^ 2 * (κ * y + e) ≤ a ^ 2 * ↑n * 49149 * y;  hb : (1 + o) * (1 + e) ≤ b ^ 2
    --> ho : (↑n + ↑d) * ↑ni * σ ^ 2 ≤ e * o
    refine ⟨by omega, @fun v S f => ?_⟩
    --> v : D;  S : Finset D;  f : Fan (63 * T) (63 * U) v S
    --> ⊢ ∑ d_1 ∈ S, … ≤ Λ ^ (63 * U - 63 * T) * (ψ P (t * ∑ x ∈ range ni, (G x * z v x) ^ 2) + q)
    obtain ⟨A, A0, u, I, N⟩ := (h v v fun _ _ => rfl).2.orth.split (a := a) (b := b) o0 ho G (z v)
    --> A : ℝ;  A0 : A ≥ 0;  u : ℕ → ℝ;  I : ∑ x ∈ range ni, (G x * z v x) ^ 2 ≤ A + ∑ x ∈ range ni, u x ^ 2
    --> N : ∀ {Ξ M : ℕ → ℕ → ℝ}, Mixes n d ni a b σ G Ξ (L v) M → a ^ 2 * ∑ r ∈ range n, (∑ x ∈ range ni, Ξ r x * u x) ^ 2 + b ^ 2 * A ≤ (1 + o) * (∑ r ∈ range (n + d), (∑ x ∈ range ni, M r x * z v x) ^ 2 + e * ∑ x ∈ range ni, (G x * z v x) ^ 2)
    obtain ⟨Y, eY, lY⟩ := exists_lap (ni := ni) u y0 o0 o1 oy
    --> Y : ℕ → ℝ;  eY : ∀ (v : ℕ), (1 + o) * row ni u v ^ 2 = Y v * (49149 * ∑ x ∈ range ni, u x ^ 2)
    --> lY : ∀ t > 0, 1 + 2 * t ≤ y⁻¹ → (avg (ni * 63) fun v => rexp (-t * Y v)) ≤ lap t
    have B0 : 0 ≤ ∑ x ∈ range ni, u x ^ 2 := by positivity
    generalize ∑ x ∈ range ni, u x ^ 2 = B at *
    --> B : ℝ;  I : ∑ x ∈ range ni, (G x * z v x) ^ 2 ≤ A + B
    --> eY : ∀ (v : ℕ), (1 + o) * row ni u v ^ 2 = Y v * (49149 * B);  B0 : 0 ≤ B
    have n0 : 0 < n := by have := c.moment; /-> this : ∃ k ≤ P, 2 * k < n ∧ (↑n * y) ^ k ≤ (κ * y) ^ P * ∏ i ∈ range k, ↑(n - 2 * (i + 1)) -/ grind
    have := c.κ1
    --> this : 1 ≤ κ
    have := Λ_pos
    --> this : 0 < Λ
    grw [ψ, I, mul_add t, ← add_assoc, ← c.step (N := n * (ni * 63)) (Y := fun v => ∑ r ∈ range n, Y (cut (r * (ni * 63)) (ni * 63) v)) (fun t t0 l => ?_) (by positivity) (by positivity),
      ← f.roll (by linarith) _ fun v => ite_nonneg_of ?_]
    --> ⊢ … ≤ ∑ d ∈ S, if ↑n * y ≤ ∑ r ∈ range n, Y (cut (r * (ni * 63)) (ni * 63) (bits (63 * T) (n * (ni * 63)) d)) then ((1 + t * A + (κ * ∑ r ∈ range n, Y (cut (r * (ni * 63)) (ni * 63) (bits (63 * T) (n * (ni * 63)) d))) / ↑n * (t * B)) ^ P)⁻¹ else 1
    · refine sum_le_sum fun w m => ?_
      --> w : D;  m : w ∈ S
      --> ⊢ ψ P (t * ∑ r ∈ range (n + d), (∑ x ∈ range ni, M w r x * z w x) ^ 2) ≤ if ↑n * y ≤ ∑ r ∈ range n, Y (cut (r * (ni * 63)) (ni * 63) (bits (63 * T) (n * (ni * 63)) w)) then ((1 + t * A + (κ * ∑ r ∈ range n, Y (cut (r * (ni * 63)) (ni * 63) (bits (63 * T) (n * (ni * 63)) w))) / ↑n * (t * B)) ^ P)⁻¹ else 1
      split_ifs with k
      swap; /-> k : ¬↑n * y ≤ ∑ r ∈ range n, Y (cut (r * (ni * 63)) (ni * 63) (bits (63 * T) (n * (ni * 63)) w))  ⊢ ψ P (t * ∑ r ∈ range (n + d), (∑ x ∈ range ni, M w r x * z w x) ^ 2) ≤ 1 -/ exact ψ_le_one (by positivity)
      --> k : ↑n * y ≤ ∑ r ∈ range n, Y (cut (r * (ni * 63)) (ni * 63) (bits (63 * T) (n * (ni * 63)) w))
      --> ⊢ ψ P (t * ∑ r ∈ range (n + d), (∑ x ∈ range ni, M w r x * z w x) ^ 2) ≤ ((1 + t * A + (κ * ∑ r ∈ range n, Y (cut (r * (ni * 63)) (ni * 63) (bits (63 * T) (n * (ni * 63)) w))) / ↑n * (t * B)) ^ P)⁻¹
      obtain ⟨p, m⟩ := h w v (f.agree w m)
      --> p : ∀ x < ni, z w x = z v x
      --> m : Mixes n d ni a b σ G (fun r x => ξ (Dice.die w (T + (r * ni + x)))) (L v) (M w)
      replace N := N m
      --> N : a ^ 2 * ∑ r ∈ range n, (∑ x ∈ range ni, ξ (Dice.die w (T + (r * ni + x))) * u x) ^ 2 + b ^ 2 * A ≤ (1 + o) * (∑ r ∈ range (n + d), (∑ x ∈ range ni, M w r x * z v x) ^ 2 + …)
      replace eY := sum_eq (n := n) fun r _ => eY (cut (r * (ni * 63)) (ni * 63) (bits (63 * T) (n * (ni * 63)) w))
      --> eY : ∑ i ∈ range n, (1 + o) * row ni u (cut (i * (ni * 63)) (ni * 63) (bits (63 * T) (n * (ni * 63)) w)) ^ 2 = ∑ i ∈ range n, Y (cut (i * (ni * 63)) (ni * 63) (bits (63 * T) (n * (ni * 63)) w)) * (49149 * B)
      rw [← sum_mul, ← mul_sum, sum_eq fun r i => by rw [row, sum_eq fun x j => by
        --> eY : (1 + o) * ∑ i ∈ range n, … = (∑ i ∈ range n, …) * (49149 * B);  r : ℕ;  i : r < n;  x : ℕ
        --> j : x < ni
        --> ⊢ ξ (cut (x * 63) 63 (cut (r * (ni * 63)) (ni * 63) (bits (63 * T) (n * (ni * 63)) w))) * u x = ?m.939 x
        rw [cut_bits (by nlinarith only [i]), cut_bits (by omega), show 63 * T + r * (ni * 63) + x * 63 = 63 * (T + (r * ni + x)) + 0 by ring, bits_die le_rfl, ξ_cut]]] at eY
      --> eY : (1 + o) * ∑ i ∈ range n, (∑ i_1 ∈ range ni, ξ (Dice.die w (T + (i * ni + i_1))) * u i_1) ^ 2 = (∑ i ∈ range n, …) * (49149 * B)
      generalize ∑ r ∈ range n, Y _ = Z at *
      --> Z : ℝ;  k : ↑n * y ≤ Z
      --> eY : (1 + o) * ∑ i ∈ range n, (∑ i_1 ∈ range ni, ξ (Dice.die w (T + (i * ni + i_1))) * u i_1) ^ 2 = Z * (49149 * B)
      --> ⊢ … ≤ ((1 + t * A + κ * Z / ↑n * (t * B)) ^ P)⁻¹
      have : 0 < Z := k.trans_lt' (by positivity)
      rw [add_assoc, mul_left_comm _ t, ← mul_add]
      --> ⊢ ψ P (t * ∑ r ∈ range (n + d), (∑ x ∈ range ni, M w r x * z w x) ^ 2) ≤ ((1 + t * (A + κ * Z / ↑n * B)) ^ P)⁻¹
      refine ψ_le (by positivity) (mul_le_mul_of_nonneg_left ?_ t0.le)
      --> ⊢ A + κ * Z / ↑n * B ≤ ∑ r ∈ range (n + d), (∑ x ∈ range ni, M w r x * z w x) ^ 2
      simp +contextual only [p, mem_range.1]
      --> ⊢ A + κ * Z / ↑n * B ≤ ∑ x ∈ range (n + d), (∑ x_1 ∈ range ni, M w x x_1 * z v x_1) ^ 2
      refine le_of_mul_le_mul_left (a := (1 + o) ^ 2 * (n * y)) ?_ (by positivity)
      --> ⊢ (1 + o) ^ 2 * (↑n * y) * (A + κ * Z / ↑n * B) ≤ (1 + o) ^ 2 * (↑n * y) * …
      linear_combination (norm := exact le_of_eq (by field)) (1 + o) * (n * y) * (N + (1 + o) * e * I + A * hb) - a ^ 2 * (n * y) * eY + Z * B * ha + (1 + o) ^ 2 * e * B * k
    --> f : Fan (63 * T) (63 * U) v✝ S
    --> N : ∀ {Ξ M : ℕ → ℕ → ℝ}, Mixes n d ni a b σ G Ξ (L v✝) M → … ≤ (1 + o) * (∑ r ∈ range (n + d), (∑ x ∈ range ni, M r x * z v✝ x) ^ 2 + e * ∑ x ∈ range ni, (G x * z v✝ x) ^ 2)
    --> I : ∑ x ∈ range ni, (G x * z v✝ x) ^ 2 ≤ A + B;  v : ℕ
    --> ⊢ ↑n * y ≤ ∑ r ∈ range n, Y (cut (r * (ni * 63)) (ni * 63) v) → 0 ≤ ((1 + t * A + (κ * ∑ r ∈ range n, Y (cut (r * (ni * 63)) (ni * 63) v)) / ↑n * (t * B)) ^ P)⁻¹
    · exact fun k => have := k.trans_lt' (c := 0) (by positivity); by positivity
    --> t0✝ : t✝ > 0;  t0 : t ≥ 0;  l : 1 + 2 * t ≤ y⁻¹
    --> ⊢ (avg (n * (ni * 63)) fun v => rexp (-t * ∑ r ∈ range n, Y (cut (r * (ni * 63)) (ni * 63) v))) ≤ lap t ^ n
    obtain rfl | t0 := t0.eq_or_lt
    --> t0 : 0 ≥ 0;  l : 1 + 2 * 0 ≤ y⁻¹
    --> ⊢ (avg (n * (ni * 63)) fun v => rexp (-0 * ∑ r ∈ range n, Y (cut (r * (ni * 63)) (ni * 63) v))) ≤ lap 0 ^ n
    · simp [lap]
    --> t0 : 0 < t
    simp only [mul_sum, exp_sum, avg_prod fun _ v => exp (-t * Y v), prod_const, card_range]
    --> ⊢ (avg (ni * 63) fun v => rexp (-t * Y v)) ^ n ≤ lap t ^ n
    exact pow_le_pow_left₀ avg_nonneg (lY t t0 l) n

end
end Prob

end

section -- M.Run




/-! The bound that a sketch proves. -/

namespace Numerics.Machine
open Finset Chance
open Prob hiding row
open Gap (I io words)
noncomputable section
set_option maxHeartbeats 200000

variable {m rnd : ℕ → ℕ} {c f g h i j k n r s t u x R T U V pr pt : ℕ}

lemma _root_.Prob.Dom.slack {D} [Dice D] {I N : D → ℝ} {q q'} (h : Dom n T U q I N) (l : q ≤ q') : Dom n T U q' I N := h.mono (fun _ => le_rfl) (fun _ => le_rfl) l h.I0

instance : Dice (Exec j 0 0) := ⟨Exec.rnd⟩

lemma adapted {d e : Exec j 0 0} (h : Agree (63 * T) d e) : Below e.m T d.m := fun p l => by
  --> ⊢ d.m p = e.m p
  induction p using Nat.strong_induction_on with | _ p ih
  --> ih : ∀ m < p, m < T → d.m m = e.m m
  rw [d.mem.eq, e.mem.eq]
  --> ⊢ cell (upto d.m p) (fun i => d.rnd (min i p)) 0 0 j.pg p = cell (upto e.m p) (fun i => e.rnd (min i p)) 0 0 j.pg p
  refine congrArg₂ (cell · · _ _ _ _) (funext fun i => ite_congr rfl (fun _ => rfl) fun _ => ih i (by omega) (by omega)) (funext fun i => ?_)
  --> i : ℕ  ⊢ d.rnd (min i p) = e.rnd (min i p)
  simpa only [cut, Dice.die, pow_zero, Nat.div_one, Nat.mod_eq_of_lt (Exec.lt ..)] using h.die (p := min i p) (by omega)

lemma _root_.Numerics.Shaped.known (S : Shaped k n R) (l : stop k 1 ≤ T := by omega) : Prob.Known (63 * T) fun d : Exec j 0 0 => row d.m k :=
  fun _ _ h => by unfold row; /-> ⊢ (fun d r a i e => val d.m k a i e r) x✝¹ = (fun d r a i e => val d.m k a i e r) x✝ -/ simp only [((adapted h).mono l).val S]

def Blurs (R T U : ℕ) (Y X : Exec j 0 0 → ℕ → Arr) := ∀ φ : Arr → ℝ, Linear φ → Noisy R (63 * T) (63 * U) fun d r => φ (Y d r) - φ (X d r)

lemma Blurs.refl {X Y : Exec j 0 0 → ℕ → Arr} (l : T ≤ U) (h : ∀ d, ∀ r < R, Y d r = X d r) : Blurs R T U Y X :=
  fun _ _ => (Noisy.zero (by omega)).congr (by simp +contextual [h])

theorem _root_.Numerics.Made.blurs {X : Exec j 0 0 → ℕ → Arr} (M : Made g k T U) (S : Shaped k n R) (K : ∀ r, Prob.Known (63 * T) (X · r))
    (h : ∀ d, ∀ r < R, ∀ a i e, Rounds d.m d.rnd 0 k n a i e r (X d r a i e)) : Blurs R T U (row ·.m k) X := fun φ L => by
  --> ⊢ Noisy R (63 * T) (63 * U) fun d r => φ ((fun x => row x.m k) d r) - φ (X d r)
  obtain ⟨f, F⟩ := M.seed
  --> f : ℕ → ℕ × ℕ × ℕ × ℕ
  --> F : ∀ a < (info k).labs, ∀ (x y z : ℕ), inside (plane k 1) x y z → 2 * T ≤ seed k a x y z ∧ seed k a x y z < 2 * U ∧ f (seed k a x y z) = (a, x, y, z)
  have := M.order (d := 1) (by simp)
  --> this : T ≤ (plane k 3).page * 1024 ∧ (plane k 3).page * 1024 ≤ stop k 3 ∧ stop k 3 ≤ (plane k 1).page * 1024 ∧ (plane k 1).page * 1024 ≤ stop k 1 ∧ stop k 1 ≤ U
  let B := range (extent k 1 0) ×ˢ range (extent k 1 1) ×ˢ range n
  let σ (x : ℕ × ℕ × ℕ) := rot k (seed k x.2.2) x.1 x.2.1
  refine (Noisy.round B (fun x => grain k x.1 x.2.1 * φ (unit x.1 x.2.1 x.2.2)) (fun x r d => X d r x.2.2 x.1 x.2.1 / grain k x.1 x.2.1)
    (fun x r => 63 * (σ x r / 2) + 32 * (σ x r % 2)) (by omega) fun x p r l => ?_).congr fun d r l => ?_
  --> x : ℕ × ℕ × ℕ;  p : x ∈ B;  r : ℕ;  l : r < R
  --> ⊢ (Prob.Known (63 * T) fun d => X d r x.2.2 x.1 x.2.1 / grain k x.1 x.2.1) ∧ 63 * T ≤ 63 * (σ x r / 2) + 32 * (σ x r % 2) ∧ 63 * (σ x r / 2) + 32 * (σ x r % 2) + 31 ≤ 63 * U ∧ ∀ j ∈ B, ∀ s < R, 63 * (σ j s / 2) + 32 * (σ j s % 2) ≤ 63 * (σ x r / 2) + 32 * (σ x r % 2) → 63 * (σ x r / 2) + 32 * (σ x r % 2) < 63 * (σ j s / 2) + 32 * (σ j s % 2) + 31 → x = j ∧ r = s
  · replace F {x r} (p : x ∈ B) (l : r < R) : _ ≤ σ x r ∧ σ x r < _ ∧ f (σ x r) = _ :=
      F _ (by have := S.eq; simp [B] at p; omega) _ _ _ (S.iff.2 (by have := S.eq; simp [B] at p; /-> p✝ : x✝ ∈ B;  l✝ : r✝ < R;  this : (info k).ax < 3 ∧ (info k).labs = n ∧ extent k 1 2 = R ∧ stop k 1 < 4294967296;  p : x.1 < extent k 1 0 ∧ x.2.1 < extent k 1 1 ∧ x.2.2 < n  ⊢ x.1 < extent k 1 0 ∧ x.2.1 < extent k 1 1 ∧ r < extent k 1 2 -/ omega))
    --> F : ∀ {x : ℕ × ℕ × ℕ} {r : ℕ}, x ∈ B → r < R → 2 * T ≤ σ x r ∧ σ x r < 2 * U ∧ f (σ x r) = (x.2.2, pick (info k).ax x.1 x.2.1 r, pick (info k).ax x.2.1 r x.1, pick (info k).ax r x.1 x.2.1)
    have a := F p l
    --> a : 2 * T ≤ σ x r ∧ σ x r < 2 * U ∧ f (σ x r) = (x.2.2, pick (info k).ax x.1 x.2.1 r, pick (info k).ax x.2.1 r x.1, pick (info k).ax r x.1 x.2.1)
    refine ⟨fun d e h => by simp only [K r d e h], by omega, by omega, fun y q s k _ _ => ?_⟩
    --> M : Made g k✝ T U;  S : Shaped k✝ n R
    --> h : ∀ (d : Exec j 0 0), ∀ r < R, ∀ (a i e : ℕ), Rounds d.m d.rnd 0 k✝ n a i e r (X d r a i e)
    --> this : T ≤ (plane k✝ 3).page * 1024 ∧ (plane k✝ 3).page * 1024 ≤ stop k✝ 3 ∧ stop k✝ 3 ≤ (plane k✝ 1).page * 1024 ∧ (plane k✝ 1).page * 1024 ≤ stop k✝ 1 ∧ stop k✝ 1 ≤ U
    --> F : ∀ {x : ℕ × ℕ × ℕ} {r : ℕ}, x ∈ B → r < R → 2 * T ≤ σ x r ∧ σ x r < 2 * U ∧ f (σ x r) = (x.2.2, pick (info k✝).ax x.1 x.2.1 r, pick (info k✝).ax x.2.1 r x.1, pick (info k✝).ax r x.1 x.2.1)
    --> a : 2 * T ≤ σ x r ∧ σ x r < 2 * U ∧ f (σ x r) = (x.2.2, pick (info k✝).ax x.1 x.2.1 r, pick (info k✝).ax x.2.1 r x.1, pick (info k✝).ax r x.1 x.2.1)
    --> y : ℕ × ℕ × ℕ;  q : y ∈ B;  s : ℕ;  k : s < R
    --> x✝¹ : 63 * (σ y s / 2) + 32 * (σ y s % 2) ≤ 63 * (σ x r / 2) + 32 * (σ x r % 2)
    --> x✝ : 63 * (σ x r / 2) + 32 * (σ x r % 2) < 63 * (σ y s / 2) + 32 * (σ y s % 2) + 31  ⊢ x = y ∧ r = s
    have b := (F q k).2.2
    --> b : f (σ y s) = (y.2.2, pick (info k✝).ax y.1 y.2.1 s, pick (info k✝).ax y.2.1 s y.1, pick (info k✝).ax s y.1 y.2.1)
    rw [show σ y s = σ x r by omega, a.2.2] at b
    --> b : (x.2.2, pick (info k✝).ax x.1 x.2.1 r, pick (info k✝).ax x.2.1 r x.1, pick (info k✝).ax r x.1 x.2.1) = …
    simp only [Prod.ext_iff, pick.e] at b ⊢
    --> ⊢ (x.1 = y.1 ∧ x.2.1 = y.2.1 ∧ x.2.2 = y.2.2) ∧ r = s
    clear * - b; /-> k : ℕ -/ split_ifs at b <;> omega
  --> d : Exec j 0 0;  r : ℕ;  l : r < R
  --> ⊢ … = ∑ i ∈ B, grain k i.1 i.2.1 * φ (unit i.1 i.2.1 i.2.2) * nz (X d r i.2.2 i.1 i.2.1 / grain k i.1 i.2.1) (bits (63 * (σ i r / 2) + 32 * (σ i r % 2)) 31 d)
  have : row d.m k r - X d r = ∑ x ∈ B, (grain k x.1 x.2.1 * nz (X d r x.2.2 x.1 x.2.1 / grain k x.1 x.2.1) (toss d.rnd (σ x r))) • unit x.1 x.2.1 x.2.2 := by
    ext a i e; /-> a i e : ℕ  ⊢ (row d.m k r - X d r) a i e = (∑ x ∈ B, …) a i e -/ exact ((h d r l a i e).real rfl).trans (by simp [B, sum_product, unit, σ, and_comm (a := a < n), ite_and])
  rw [← L.map_sub, this, L.map_sum]
  --> ⊢ ∑ i ∈ B, (grain k i.1 i.2.1 * nz … (toss d.rnd (σ i r))) • φ (unit i.1 i.2.1 i.2.2) = ∑ i ∈ B, grain k i.1 i.2.1 * φ (unit i.1 i.2.1 i.2.2) * nz (X d r i.2.2 i.1 i.2.1 / grain k i.1 i.2.1) …
  sums 0; rw [bits_die (by omega)]; /-> x✝¹ : ℕ × ℕ × ℕ;  x✝ : x✝¹ ∈ B  ⊢ (grain k x✝¹.1 x✝¹.2.1 * nz (X d r x✝¹.2.2 x✝¹.1 x✝¹.2.1 / grain k x✝¹.1 x✝¹.2.1) (toss d.rnd (σ x✝¹ r))) • φ (unit x✝¹.1 x✝¹.2.1 x✝¹.2.2) = grain k x✝¹.1 x✝¹.2.1 * φ (unit x✝¹.1 x✝¹.2.1 x✝¹.2.2) * nz (X d r x✝¹.2.2 x✝¹.1 x✝¹.2.1 / grain k x✝¹.1 x✝¹.2.1) (cut (32 * (σ x✝¹ r % 2)) 31 (Dice.die d (σ x✝¹ r / 2))) -/ exact mul_right_comm ..

lemma dotReal_eq {f g} : dotReal n f r g s = ∑ i ∈ range n, (f i - r : ℝ) * (g i - s) := by
  simp [dotReal.e, dotPlus.e, dotMinus.e, sub_mul, mul_sub, sum_add_distrib, mul_comm (s : ℝ)]; /-> ⊢ ∑ x ∈ range n, ↑(f x) * ↑(g x) + ↑n * (↑r * ↑s) - (∑ x ∈ range n, ↑r * ↑(g x) + ∑ x ∈ range n, ↑(f x) * ↑s) = ∑ x ∈ range n, ↑(f x) * ↑(g x) - ∑ x ∈ range n, ↑r * ↑(g x) - (∑ x ∈ range n, ↑(f x) * ↑s - ↑n * (↑r * ↑s)) -/ ring

lemma _root_.Numerics.Mixer.mixes (M : Mixer m rnd t) : Mixes t.nr t.dirs (ni t) (num t.xl) (num t.xx) (rf t.xd) (dd t)
    (fun r x => ξ (rnd (t.time + (r * ni t + x)))) (fun l x => (kept m t l x - 4194304) / 2097152) (mixer m t) := by
  have (v : ℕ) : ξ v = 2 * dsum v - 1143 := by simp [ξ, dsum.e, sum_range_succ, cut]; ring
  refine ⟨fun l p e q => ?_, fun r p x q => ?_, fun l p x q => ?_⟩
  --> l : ℕ;  p : l < t.dirs;  e : ℕ;  q : e < t.dirs
  --> ⊢ ↑t.dirs * |∑ x ∈ range (ni t), … * ((↑(kept m t e x) - 4194304) / 2097152) - if l = e then 1.0001 else 0| ≤ 1e-4
  · refine le_of_eq_of_le ?_ (mul_le_of_le_one_right (by norm_num) (M.orth l p e q))
    --> ⊢ … = 1e-4 * (↑t.dirs * |dotReal (ni t) (fun x => kept m t l x) 4194304 (fun x => kept m t e x) 4194304 * 10000 / 4398046511104 - ↑(if l = e then 10001 else 0)|)
    rw [mul_left_comm, ← abs_of_pos (a := 1e-4) (by norm_num), ← abs_mul]; congr 2
    --> ⊢ (… - if l = e then 1.0001 else 0) = 1e-4 * (… - ↑(if l = e then 10001 else 0))
    simp only [dotReal_eq, div_mul_div_comm, ← sum_div]
    --> ⊢ ((∑ i ∈ range (ni t), (↑(kept m t l i) - 4194304) * (↑(kept m t e i) - 4194304)) / (2097152 * 2097152) - if l = e then 1.0001 else 0) = 1e-4 * ((∑ i ∈ range (ni t), (↑(kept m t l i) - ↑4194304) * (↑(kept m t e i) - ↑4194304)) * 10000 / 4398046511104 - ↑(if l = e then 10001 else 0))
    split <;> push_cast <;> ring
  --> r : ℕ;  p : r < t.nr;  x : ℕ;  q : x < ni t
  --> ⊢ |mixer m t r x - dd t x * (num t.xl * (ξ (rnd (t.time + (r * ni t + x))) - ∑ l ∈ range t.dirs, (∑ z ∈ range (ni t), ξ (rnd (t.time + (r * ni t + z))) * ((↑(kept m t l z) - 4194304) / 2097152)) * ((↑(kept m t l x) - 4194304) / 2097152)))| ≤ rf t.xd * dd t x
  · convert (M.random r p).row.near x q using 4
    --> ⊢ num t.xl * … = num t.xl / 4398046511104 * (↑(2 * dsum (rnd (t.time + (r * ni t + x))) * 4398046511104) - 5026967162191872 - dotReal t.dirs (fun x' => m (t.padr + r * t.dirs + x')) 8589934592 (fun x' => kept m t x' x) 4194304)
    rw [dotReal_eq, mul_sub, mul_sub, mul_sum, mul_sum]
    --> ⊢ num t.xl * ξ (rnd (t.time + (r * ni t + x))) - ∑ i ∈ range t.dirs, num t.xl * ((∑ z ∈ range (ni t), ξ (rnd (t.time + (r * ni t + z))) * ((↑(kept m t i z) - 4194304) / 2097152)) * ((↑(kept m t i x) - 4194304) / 2097152)) = num t.xl / 4398046511104 * (… - 5026967162191872) - ∑ i ∈ range t.dirs, num t.xl / 4398046511104 * ((↑(m (t.padr + r * t.dirs + i)) - ↑8589934592) * (↑(kept m t i x) - ↑4194304))
    refine congrArg₂ _ (by push_cast [this]; ring) (sum_eq fun l k => ?_)
    --> l : ℕ;  k : l < t.dirs
    --> ⊢ num t.xl * ((∑ z ∈ range (ni t), ξ (rnd (t.time + (r * ni t + z))) * ((↑(kept m t l z) - 4194304) / 2097152)) * ((↑(kept m t l x) - 4194304) / 2097152)) = num t.xl / 4398046511104 * ((↑(m (t.padr + r * t.dirs + l)) - ↑8589934592) * (↑(kept m t l x) - ↑4194304))
    push_cast [(M.random r p).proj l k, dotReal_eq, this, mul_div, ← sum_div]; /-> ⊢ num t.xl * ((∑ i ∈ range (ni t), (2 * ↑(dsum (rnd (t.time + (r * ni t + i)))) - 1143) * (↑(kept m t l i) - 4194304)) / 2097152 * (↑(kept m t l x) - 4194304)) / 2097152 = num t.xl / 4398046511104 * ((∑ x ∈ range (ni t), (2 * ↑(dsum (rnd (t.time + (r * ni t + x)))) - 1143) * (↑(kept m t l x) - 4194304)) * (↑(kept m t l x) - 4194304)) -/ ring
  --> l : ℕ;  p : l < t.dirs;  x : ℕ;  q : x < ni t
  --> ⊢ |mixer m t (t.nr + l) x - dd t x * (num t.xx * ((↑(kept m t l x) - 4194304) / 2097152))| ≤ rf t.xd * dd t x
  · convert (M.exact l p).near x q using 4; /-> ⊢ num t.xx * ((↑(kept m t l x) - 4194304) / 2097152) = num t.xx / 2097152 * (↑(kept m t l x) - 4194304) -/ ring

def mass (j R : ℕ) (φ : ℕ → Arr → ℝ) (X : ℕ → ℕ → Arr) := ∑ r ∈ range R, (∑ n ∈ range j.terms, φ n (X r n)) ^ 2
def probe (t s u : ℕ) (G : ℕ → List I → ℝ) (n X) := sg u n * meet (frame (typeOf t n) s) X (G n)
def massIn (j m) (t : ℕ) (G) := mass j t.rows (probe t 0 t.uin G) fun r n => row m (xin t n) r
def massOut (j m) (t : ℕ) (G) := ∑ u ∈ range (lets (typeOf t 0) 9), mass j t.rows (probe t 1 t.uout G) (output m t u)
def massRoot (j : ℕ) (G : ℕ → List I → ℝ) :=
  ∑ e ∈ range (side j 1), ∑ i ∈ range (side j 0), (∑ n ∈ range j.terms, sg 0 n * G n (down (point 0 0 (io i, io e)) 9)) ^ 2
def futures (ε) (L : ℕ → ℕ → List ℕ) (Q : (ℕ → List I → ℝ) → ℝ) := ∑ w ∈ words I (co (L 0 8)), Q fun n b => fut (L n) ε 9 b w

lemma meet_unit {G} (h : i < extent k 1 0) (l : x < extent k 1 1) : meet 0 (unit i x 0) G = G (down (point 0 0 (io i, io x)) 9) := by
  have {i c} (h : i < extent k 1 c) (x : I) : i = x ↔ io i = x := by rw [Fin.ext_iff, Gap.io_val (by have := extent_lt k c; /-> this : extent k 1 c < 16384  ⊢ i < 65536 -/ omega)]
  simp [meet_zero, unit, this h, this l, Fintype.sum_prod_type]

namespace At
variable [Fact Facts] (A : At j t) (z : j.mode = 0) {φ : ℕ → Arr → ℝ} (L : ∀ n, Linear (φ n))
include A

omit [Fact Facts] in
lemma known {d e : Exec j 0 0} (h : Agree (63 * T) d e) (hn : n < j.terms) :
    (clock t 2 ≤ T → row d.m (xin t n) = row e.m (xin t n)) ∧ (clock t 4 ≤ T → row d.m (xout t n) = row e.m (xout t n)) :=
  ⟨fun l => (xin.e .. ▸ A.shaped hn (Nat.zero_le _)).known ((A.stop hn).1.trans l) d e h, fun l => (xout.e .. ▸ A.shaped hn le_rfl).known ((A.stop hn).2.trans l) d e h⟩

lemma sg_eq (hn : n < j.terms) : sg t.uout n * (lam (typeOf t n) 0 / lam (typeOf t n) 1) = lam (typeOf t 0) 0 / lam (typeOf t 0) 1 * sg t.uin n := by
  obtain rfl | rfl : n = 0 ∨ n = 1 := by have := A.terms; omega
  --> ⊢ sg t.uout 0 * (lam (typeOf t 0) 0 / lam (typeOf t 0) 1) = lam (typeOf t 0) 0 / lam (typeOf t 0) 1 * sg t.uin 0
  · simp [sg.e]
  --> ⊢ sg t.uout 1 * (lam (typeOf t 1) 0 / lam (typeOf t 1) 1) = lam (typeOf t 0) 0 / lam (typeOf t 0) 1 * sg t.uin 1
  obtain ⟨_, _⟩ := (A.typed hn).pos
  --> left✝ : 0 < lam (typeOf t 1) 0;  right✝ : 0 < lam (typeOf t 1) 1
  obtain ⟨_, _⟩ := (A.typed A.terms.1).pos
  --> left✝ : 0 < lam (typeOf t 0) 0;  right✝ : 0 < lam (typeOf t 0) 1
  obtain ⟨l, e | ⟨e, f⟩⟩ := A.step.unit <;> simp [e, sg.e]
  --> l : t.uin < t;  e : t.uout = t  ⊢ quotient t * … = … * quotient t.uin
  · rw [quotient.e, if_neg (by omega), min_eq_right (by omega), unitOf.e, unitOf.e]; /-> ⊢ quotient t.uin * (lam (typeOf t 1) 1 / lam (typeOf t 1) 0) / (lam (typeOf t 0) 1 / lam (typeOf t 0) 0) * … = … -/ field
  --> l : t.uin < t;  e : t.uout = t.uin
  --> f : lam (typeOf t 0) 1 * lam (typeOf t 1) 0 = lam (typeOf t 1) 1 * lam (typeOf t 0) 0
  --> ⊢ quotient t.uin * … = … * quotient t.uin
  · field_simp; /-> ⊢ quotient t.uin * lam (typeOf t 1) 0 * lam (typeOf t 0) 1 = quotient t.uin * lam (typeOf t 1) 1 * lam (typeOf t 0) 0 -/ linear_combination quotient t.uin * f

include z

omit [Fact Facts] in include L in
lemma dom {X Y : Exec j 0 0 → ℕ → ℕ → Arr} (hc : c ≤ 2) (h : ∀ n < j.terms, Blurs t.rows (clock t (c + n)) (clock t (c + n + 1)) (Y · · n) (X · · n))
    (K : ∀ n < j.terms, ∀ r, Prob.Known (63 * clock t c) (X · r n)) :
    Dom j.pw (63 * clock t c) (63 * clock t (c + 2)) (rf j.xq / 2) (fun d => mass j t.rows φ (X d)) fun d => mass j t.rows φ (Y d) := by
  obtain ⟨p, q⟩ := A.step.rows z
  --> p : 3 * j.pw + 3 ≤ t.rows;  q : 14 ≤ rf j.xq * 6 ^ t.rows
  refine Noisy.dom ?_ (fun r _ d e a => sum_eq fun n l => congrArg _ (K n l r d e a)) (A.job.sketch z).pos.2.2.1 p (by field_simp; /-> ⊢ 2 ≤ 6 ^ t.rows * rf j.xq -/ linarith)
  --> ⊢ Noisy t.rows (63 * clock t c) (63 * clock t (c + 2)) fun d r => ∑ n ∈ range j.terms, φ n (Y d r n) - ∑ i ∈ range j.terms, φ i (X d r i)
  have a := h 0 A.terms.1 _ (L 0)
  --> a : Noisy t.rows (63 * clock t (c + 0)) (63 * clock t (c + 0 + 1)) fun d r => φ 0 ((fun x1 x2 => Y x1 x2 0) d r) - φ 0 ((fun x1 x2 => X x1 x2 0) d r)
  obtain e | e : j.terms = 1 ∨ j.terms = 2 := by have := A.terms; omega
  · exact (a.add <| .zero <| by simp [A.time (c + 1) (c + 2)]).congr (by simp [e])
  · exact (a.add (h 1 (by omega) _ (L 1))).congr (by simp [e, sum_range_succ, add_sub_add_comm])

include L in
theorem mix_dom (o : t.sort ≠ 1) : Dom (D := Exec j 0 0) j.pw (63 * t.time) (63 * clock t 2) (rf j.xq + rf j.xq / 2)
    (fun d => ∑ x ∈ range (ni t), (dd t x * ∑ n ∈ range j.terms, φ n (input d.m j t x n)) ^ 2) fun d => mass j t.rows φ fun r n => row d.m (xin t n) r := by
  obtain ⟨⟨a, b, c, k, p, q, R⟩, M, N, S, T⟩ := (A.step.sound z).resolve_left o
  --> M : (↑t.nr * rf t.xy) ^ t.ord ≤ (num t.xk * rf t.xy) ^ j.pw * ∏ i ∈ range t.ord, ↑(t.nr - 2 * (i + 1))
  --> N : rf t.xy ^ t.nr ≤ sq (rf j.xq) * ((rf t.xy + 255) / 256) ^ (256 * t.nr)
  --> S : sq (1 + rf t.xo) * (num t.xk * rf t.xy + rf t.xe) ≤ sq (num t.xl) * ↑t.nr * 49149 * rf t.xy ∧ (1 + rf t.xo) * (1 + rf t.xe) ≤ sq (num t.xx) ∧ ↑(t.rows * ni t) * sq (rf t.xd) ≤ rf t.xe * rf t.xo
  --> T : (∀ l < t.dirs, t.ladr + l * 2 * phase t + ni t ≤ t.time) ∧ t.time + t.nr * ni t ≤ clock t 0
  --> a : 1 / 2048 ≤ rf t.xy ∧ rf t.xy ≤ 1;  b : 1 / 8388608 ≤ sq (rf t.xo) * rf t.xy;  c : rf t.xo ≤ 1 / 4
  --> k : 1 ≤ num t.xk;  p : t.ord ≤ j.pw;  q : 2 * t.ord < t.nr;  R : t.rows = t.nr + t.dirs
  simp only [sq_eq, R, Nat.cast_mul, Nat.cast_add] at b N S
  --> b : 1 / 8388608 ≤ rf t.xo ^ 2 * rf t.xy
  --> N : rf t.xy ^ t.nr ≤ rf j.xq ^ 2 * ((rf t.xy + 255) / 256) ^ (256 * t.nr)
  --> S : (1 + rf t.xo) ^ 2 * (num t.xk * rf t.xy + rf t.xe) ≤ num t.xl ^ 2 * ↑t.nr * 49149 * rf t.xy ∧ (1 + rf t.xo) * (1 + rf t.xe) ≤ num t.xx ^ 2 ∧ (↑t.nr + ↑t.dirs) * ↑(ni t) * rf t.xd ^ 2 ≤ rf t.xe * rf t.xo
  have K {x n} (l : x < ni t) (hn : n < j.terms) : Prob.Known (63 * t.time) fun d : Exec j 0 0 => input d.m j t x n := fun d e h => ite_congr rfl (fun _ => rfl) fun z => by
    --> x n : ℕ;  l : x < ni t;  hn : n < j.terms;  d e : Exec j 0 0;  h : Agree (63 * t.time) d e
    --> z : ¬t.sort = 0  ⊢ (long)
    obtain ⟨S, B⟩ := A.source z (A.lt_ns z o l)
    --> S : Source j t (if x < t.n1 then 0 else 1) (srcOf t (if x < t.n1 then 0 else 1))
    --> B : At j (srcOf t (if x < t.n1 then 0 else 1))  ⊢ (long)
    rw [output, (B.known h hn).2 S.eq.2.2]; rfl
  have H (n) (hn : n < j.terms) (r) : Prob.Known (63 * clock t 0) fun d : Exec j 0 0 => Machine.mixed d.m j t r n := fun d e h => sum_eq fun x l => by
    --> n : ℕ;  hn : n < j.terms;  r : ℕ;  d e : Exec j 0 0;  h : Agree (63 * clock t 0) d e;  x : ℕ
    --> l : x < ni t  ⊢ mixer d.m t r x • input d.m j t x n = mixer e.m t r x • input e.m j t x n
    rw [mixer.e, mixer.e]
    refine congrArg₂ _ (ite_congr rfl (fun z => ?_) fun z => ?_) (K l hn d e h.mono)
    --> z : t.sort = 0  ⊢ (long)
    · rw [((adapted h).mono ((A.step.root z).term 0 A.terms.1).2.1).val (xin.e .. ▸ A.shaped A.terms.1 (Nat.zero_le _))]
    --> z : ¬t.sort = 0  ⊢ (long)
    · rw [dgAt.e, dgAt.e, ((adapted h).mono ((A.step.source z _ (A.lt_ns z o l)).matrix o).2.2.2.2).dig one_pos]
  refine .trans ?_ (A.dom (c := 0) (X := (Machine.mixed ·.m j t)) z L (by simp) (fun n hn => ?_) H) (by linarith [rf_pos j.xq])
  --> ⊢ Dom j.pw (63 * t.time) (63 * clock t 0) (rf j.xq) … fun d => mass j t.rows φ (Machine.mixed d.m j t)
  · refine (Infl.dom ⟨rf_pos _, a.2, k, rf_pos _, ⟨_, p, q, M⟩, N⟩ (G := dd t) (M := fun d : Exec j 0 0 => mixer d.m t) (L := fun d l x => (kept d.m t l x - 4194304) / 2097152)
      T.2 (rf_pos _) (rf_pos _) ⟨a.1, c, by linarith, S⟩ fun d e h => ⟨?_, ?_⟩).congr (fun _ => rfl) fun d => ?_
    --> d e : Exec j 0 0;  h : Agree (63 * t.time) d e
    --> ⊢ ∀ x < ni t, ∑ n ∈ range j.terms, φ n (input d.m j t x n) = ∑ n ∈ range j.terms, φ n (input e.m j t x n)
    · exact fun x l => sum_eq fun n hn => congrArg _ (K l hn d e h)
    --> d e : Exec j 0 0;  h : Agree (63 * t.time) d e
    --> ⊢ Mixes t.nr t.dirs (ni t) (num t.xl) (num t.xx) (rf t.xd) (dd t) (fun r x => ξ (Dice.die d (t.time + (r * ni t + x)))) (fun l x => (↑(kept e.m t l x) - 4194304) / 2097152) (mixer d.m t)
    · refine (((A.all d.run.fed).mixer.resolve_left o).neg_resolve_left rfl).mixes.congr fun l p x q => ?_
      --> l : ℕ;  p : l < t.dirs;  x : ℕ;  q : x < ni t
      --> ⊢ (↑(kept d.m t l x) - 4194304) / 2097152 = (↑(kept e.m t l x) - 4194304) / 2097152
      rw [kept.e, kept.e, adapted h _ (by have := T.1 l p; /-> this : t.ladr + l * 2 * phase t + ni t ≤ t.time  ⊢ t.ladr + l * 2 * phase t + x < t.time -/ omega)]
    --> d : Exec j 0 0
    --> ⊢ … = ∑ r ∈ range (t.nr + t.dirs), (∑ x ∈ range (ni t), mixer d.m t r x * ∑ n ∈ range j.terms, φ n (input d.m j t x n)) ^ 2
    · simp only [mass, R, Machine.mixed, (L _).map_sum, mul_sum, sum_comm (s := range j.terms)]; /-> ⊢ ∑ x ∈ range (t.nr + t.dirs), (∑ y ∈ range (ni t), ∑ x_1 ∈ range j.terms, mixer d.m t x y • φ x_1 (input d.m j t y x_1)) ^ 2 = ∑ x ∈ range (t.nr + t.dirs), (∑ x_1 ∈ range (ni t), ∑ i ∈ range j.terms, mixer d.m t x x_1 * φ i (input d.m j t x_1 i)) ^ 2 -/ rfl
  --> n : ℕ;  hn : n < j.terms
  --> ⊢ Blurs t.rows (clock t (0 + n)) (clock t (0 + n + 1)) (fun x1 x2 => row x1.m (xin t n) x2) fun x1 x2 => Machine.mixed x1.m j t x2 n
  rw [zero_add]
  --> ⊢ Blurs t.rows (clock t n) (clock t (n + 1)) … …
  have := A.terms
  --> this : 0 < j.terms ∧ j.terms ≤ 2
  by_cases z : t.sort = 0
  --> z : t.sort = 0
  · exact .refl (A.time n (n + 1)).2.1 fun d _ => d.root A hn z
  --> z : ¬t.sort = 0
  · exact ((A.step.source z 0 (A.step.paths z).1).made o n hn).1.blurs (xin.e .. ▸ A.shaped hn (Nat.zero_le _))
      (fun r d e h => H n hn r d e (h.mono <| by simp [A.time 0 n])) fun d _ => d.mix A hn z o

omit z in
theorem blurs (hn : n < j.terms) (l : i ≤ passes (typeOf t n)) (p : clock t (2 + n) ≤ U) (q : i ≠ 0 → Numerics.stop (arrOf t n i) 1 ≤ U) :
    Blurs (j := j) t.rows (clock t (2 + n)) U (row ·.m (arrOf t n i)) fun d r => ideal (typeOf t n) (row d.m (xin t n) r) i := by
  induction i generalizing U with
  --> l : 0 ≤ passes (typeOf t n);  q : 0 ≠ 0 → Numerics.stop (arrOf t n 0) 1 ≤ U
  --> ⊢ Blurs t.rows (clock t (2 + n)) U (fun x => row x.m (arrOf t n 0)) fun d r => ideal (typeOf t n) (row d.m (xin t n) r) 0
  | zero => exact .refl p (by simp [ideal, xin.e])
  | succ i ih =>
    --> ih : ∀ {U : ℕ}, i ≤ passes (typeOf t n) → clock t (2 + n) ≤ U → (i ≠ 0 → Numerics.stop (arrOf t n i) 1 ≤ U) → Blurs t.rows (clock t (2 + n)) U (fun x => row x.m (arrOf t n i)) fun d r => ideal (typeOf t n) (row d.m (xin t n) r) i
    --> l : i + 1 ≤ passes (typeOf t n);  q : i + 1 ≠ 0 → Numerics.stop (arrOf t n (i + 1)) 1 ≤ U
    --> ⊢ Blurs t.rows (clock t (2 + n)) U (fun x => row x.m (arrOf t n (i + 1))) fun d r => ideal (typeOf t n) (row d.m (xin t n) r) (i + 1)
    obtain ⟨M, H⟩ := (A.step.site n hn).made i l
    --> M : Made j.pg (arrOf t n (i + 1)) (clock t (2 + n)) (clock t (3 + n))
    --> H : Reads (arrOf t n (i + 1)) 0 (arrOf t n i) (listOf (typeOf t n) i) (howOf (typeOf t n) i)
    have K := (A.shaped hn (Nat.le_of_lt l)).known (j := j) H.eq.2.2.2.2
    --> K : Prob.Known (63 * ((plane (arrOf t n (i + 1)) 3).page * 1024)) fun d => row d.m (arrOf t n i)
    refine fun φ L => ((ih (by omega) M.time.1.2 (fun _ => H.eq.2.2.2.2) _ (L.comp .pass)).add <|
      Made.blurs {M with time := ⟨⟨M.time.1.1.trans M.time.1.2, le_rfl⟩, q (by simp)⟩} (A.shaped hn l) ?_ (fun d _ => d.pass A hn l) φ L).congr
      fun _ _ _ => (sub_add_sub_cancel' ..).symm
    --> φ : Arr → ℝ;  L : Linear φ
    --> ⊢ ∀ (r : ℕ), Prob.Known (63 * ((plane (arrOf t n (i + 1)) 3).page * 1024)) fun x => pass (typeOf t n) i (row x.m (arrOf t n i) r)
    exact fun r d e h => by simp only [K d e h]

theorem site_dom (ε L) : Dom (D := Exec j 0 0) j.pw (63 * clock t 2) (63 * clock t 4) (rf j.xq / 2)
    (fun d => (lam (typeOf t 0) 0 / lam (typeOf t 0) 1) ^ 2 * futures ε (fun n => push (typeOf t n) (L n)) (massIn j d.m t)) fun d => futures ε L (massOut j d.m t) := by
  have l : 63 * clock t 2 ≤ 63 * clock t 4 := by simp [A.time 2 4]
  have q := (half_pos (rf_pos j.xq)).le
  --> q : 0 ≤ rf j.xq / 2
  have T := A.typed A.terms.1
  --> T : Typed (typeOf t 0)
  refine (Dom.sum l q fun w _ => .sum l q fun u _ => A.dom z (fun _ => Linear.meet.mul) le_rfl
    (X := fun d r n => pull (typeOf t n) u (ideal (typeOf t n) (row d.m (xin t n) r) (passes (typeOf t n)))) (fun n hn φ L => ?_)
    fun n hn r d e h => by simp only [(A.known h hn).1 le_rfl]).congr (fun d => ?_) fun _ => rfl
  --> w : List I;  x✝¹ : w ∈ words I (co (L✝ 0 8));  u : ℕ;  x✝ : u ∈ range (lets (typeOf t 0) 9);  n : ℕ
  --> hn : n < j.terms;  φ : Arr → ℝ;  L : Linear φ
  --> ⊢ Noisy t.rows (63 * clock t (2 + n)) (63 * clock t (2 + n + 1)) fun d r => φ ((fun x1 x2 => output x1.m t u x2 n) d r) - φ ((fun x1 x2 => pull (typeOf t n) u (ideal (typeOf t n) (row x1.m (xin t n) x2) (passes (typeOf t n)))) d r)
  · have := A.terms
    --> this : 0 < j.terms ∧ j.terms ≤ 2
    simp only [output, xout.e, show 2 + n + 1 = 3 + n by omega]
    --> ⊢ Noisy t.rows (63 * clock t (2 + n)) (63 * clock t (3 + n)) fun d r => φ (pull (typeOf t n) u (row d.m (arrOf t n (passes (typeOf t n))) r)) - φ (pull (typeOf t n) u (ideal (typeOf t n) (row d.m (xin t n) r) (passes (typeOf t n))))
    refine A.blurs hn le_rfl (A.time (2 + n) (3 + n)).2.1 (fun h => ?_) _ (L.comp .pull)
    --> h : passes (typeOf t n) ≠ 0  ⊢ Numerics.stop (arrOf t n (passes (typeOf t n))) 1 ≤ clock t (3 + n)
    obtain ⟨i, e⟩ := Nat.exists_eq_succ_of_ne_zero h
    --> i : ℕ;  e : passes (typeOf t n) = i.succ
    exact e ▸ ((A.step.site n hn).made i (by omega)).1.time.2
  --> d : Exec j 0 0
  --> ⊢ … = ∑ i ∈ words I (co (L 0 8)), ∑ i_1 ∈ range (lets (typeOf t 0) 9), mass j t.rows (fun x x_1 => sg t.uout x * meet (frame (typeOf t x) 1) x_1 fun b => fut (L x) ε 9 b i) fun r n => pull (typeOf t n) i_1 (ideal (typeOf t n) (row d.m (xin t n) r) (passes (typeOf t n)))
  refine .trans ?_ <| sum_congr rfl fun w _ => sum_io (T.le 8 (by simp)).1 fun u h => sum_eq_zero fun r _ => sq_eq_zero_iff.2 <| sum_eq_zero fun n hn => ?_
  --> ⊢ … = ∑ w ∈ words I (co (L 0 8)), ∑ i, mass j t.rows (fun x x_1 => sg t.uout x * meet (frame (typeOf t x) 1) x_1 fun b => fut (L x) ε 9 b w) fun r n => pull (typeOf t n) (↑i) …
  · trans ∑ w ∈ words I (co (L 0 8)), ∑ u, (lam (typeOf t 0) 0 / lam (typeOf t 0) 1) ^ 2 *
      massIn j d.m t fun n b => der (lit (typeOf t 0) 9) u (fut (push (typeOf t n) (L n)) ε 9 b) w
    --> ⊢ … = ∑ w ∈ words I (co (L 0 8)), ∑ u, (lam (typeOf t 0) 0 / lam (typeOf t 0) 1) ^ 2 * massIn j d.m t fun n b => der (lit (typeOf t 0) 9) u (fut (push (typeOf t n) (L n)) ε 9 b) w
    · simp only [futures, co_push T, ← mul_sum]; congr 1
      --> ⊢ (∑ x ∈ words I (co (L 0 8) + lit (typeOf t 0) 9), massIn j d.m t fun n b => fut (push (typeOf t n) (L n)) ε 9 b x) = ∑ i ∈ words I (co (L 0 8)), ∑ i_1, massIn j d.m t fun n b => der (lit (typeOf t 0) 9) i_1 … i
      obtain e | e : lit (typeOf t 0) 9 = 0 ∨ lit (typeOf t 0) 9 = 1 := by have := T.lets_le le_rfl; /-> this : lets (typeOf t 0) 9 ≤ 65536 ∧ lit (typeOf t 0) 9 < 2 -/ omega
      · rw [e]; sums 0
        --> x✝¹ : List I;  x✝ : x✝¹ ∈ words I (co (L 0 8))
        --> ⊢ (massIn j d.m t fun n b => fut (push (typeOf t n) (L n)) ε 9 b x✝¹) = ∑ i, massIn j d.m t fun n b => der 0 i … x✝¹
        have (F X : _) : meet F X (fun _ => 0) = 0 := Linear.meet'.map_zero
        --> this : ∀ (F : ℕ) (X : Arr), (meet F X fun x => 0) = 0
        rw [Fintype.sum_eq_single 0 fun u h => by simp [der, h, massIn, mass, probe, this]]; /-> ⊢ … = massIn j d.m t fun n b => der 0 0 … x✝¹ -/ rfl
      · rw [e, Gap.sum_words_succ]; /-> ⊢ (∑ e, ∑ w ∈ words I (co (L 0 8)), massIn j d.m t fun n b => fut (push (typeOf t n) (L n)) ε 9 b (e :: w)) = ∑ i ∈ words I (co (L 0 8)), ∑ i_1, massIn j d.m t fun n b => der 1 i_1 … i -/ exact sum_comm
    --> ⊢ (∑ w ∈ words I (co (L 0 8)), ∑ u, … * massIn j d.m t fun n b => der (lit (typeOf t 0) 9) u (fut (push (typeOf t n) (L n)) ε 9 b) w) = …
    simp only [massIn, mass, mul_sum, ← mul_pow]; sums 0 0 0
    --> x✝⁵ : List I;  x✝⁴ : x✝⁵ ∈ words I (co (L 0 8));  x✝³ : I;  x✝² : x✝³ ∈ univ;  x✝ : x✝¹ ∈ range t.rows
    --> ⊢ (∑ i ∈ range j.terms, lam (typeOf t 0) 0 / lam (typeOf t 0) 1 * probe t 0 t.uin (fun n b => der (lit (typeOf t 0) 9) x✝³ … x✝⁵) i (row d.m (xin t i) x✝¹)) ^ 2 = (∑ x ∈ range j.terms, sg t.uout x * meet (frame (typeOf t x) 1) (pull (typeOf t x) (↑x✝³) (ideal (typeOf t x) (row d.m (xin t x) x✝¹) (passes (typeOf t x)))) fun b => fut (L x) ε 9 b x✝⁵) ^ 2
    refine congrArg (· ^ 2) (sum_eq fun n hn => ?_)
    --> n : ℕ;  hn : n < j.terms
    --> ⊢ … * probe t 0 t.uin … n (row d.m (xin t n) x✝¹) = sg t.uout n * meet (frame (typeOf t n) 1) (pull (typeOf t n) (↑x✝³) (ideal (typeOf t n) (row d.m (xin t n) x✝¹) (passes (typeOf t n)))) fun b => fut (L n) ε 9 b x✝⁵
    have := (A.step.site n hn).type
    --> this : typeOf t n < SZ 1 0 ∧ lets (typeOf t n) 9 = lets (typeOf t 0) 9 ∧ lit (typeOf t n) 9 = lit (typeOf t 0) 9
    rw [probe, meet_fut this.1 fun _ _ _ _ => (xin.e .. ▸ A.shaped hn (Nat.zero_le _)).val (by omega), ← mul_assoc, ← mul_assoc, A.sg_eq hn, this.2.2]
  --> w : List I;  x✝¹ : w ∈ words I (co (L 0 8));  u : ℕ;  h : lets (typeOf t 0) 9 ≤ u;  r : ℕ
  --> x✝ : r ∈ range t.rows;  n : ℕ;  hn : n ∈ range j.terms
  --> ⊢ (fun x x_1 => sg t.uout x * meet (frame (typeOf t x) 1) x_1 fun b => fut (L x) ε 9 b w) n ((fun r n => pull (typeOf t n) u …) r n) = 0
  rw [mem_range] at hn
  --> hn : n < j.terms
  refine mul_eq_zero_of_right _ <| .trans (congrArg (meet _ · _) ?_) Linear.meet.map_zero
  --> ⊢ (fun r n => pull (typeOf t n) u (ideal (typeOf t n) (row d.m (xin t n) r) (passes (typeOf t n)))) r n = 0
  ext a i e
  --> a i e : ℕ  ⊢ … r n a i e = 0 a i e
  simp only [pull, gather.e, listed.e]
  --> ⊢ (if a < frameSize (frame (typeOf t n) 1) then ∑ i_1 ∈ range (pool ((mixList (typeOf t n)).lp + a)).cnt, delta (pool ((pool ((mixList (typeOf t n)).lp + a)).adr + i_1)).mag u * ideal (typeOf t n) (row d.m (xin t n) r) (passes (typeOf t n)) (pool ((pool ((mixList (typeOf t n)).lp + a)).adr + i_1)).lab i e else 0) = 0 a i e
  refine ite_eq_right_iff.2 fun k => sum_eq_zero fun x l => ?_
  --> k : a < frameSize (frame (typeOf t n) 1);  x : ℕ
  --> l : x ∈ range (pool ((mixList (typeOf t n)).lp + a)).cnt
  --> ⊢ delta (pool (… + x)).mag u * ideal (typeOf t n) (row d.m (xin t n) r) (passes (typeOf t n)) (pool (… + x)).lab i e = 0
  have := ((A.typed hn).mix a k x (mem_range.1 l)).lt.2
  --> this : (pool ((pool ((mixList (typeOf t n)).lp + a)).adr + x)).mag < lets (typeOf t n) 9
  rw [(A.step.site n hn).type.2.1] at this
  --> this : (pool ((pool ((mixList (typeOf t n)).lp + a)).adr + x)).mag < lets (typeOf t 0) 9
  simp [(this.trans_le h).ne]

theorem feed_dom (G) : Dom (D := Exec j 0 0) j.pw (63 * t.time) (63 * clock t 2) (rf j.xq + rf j.xq / 2)
    (fun d => if t.sort = 0 then scaleOf t 0 ^ 2 * massRoot j G else ∑ s ∈ range t.ns, scaleOf t s ^ 2 * massOut j d.m (srcOf t s) G) fun d => massIn j d.m t G := by
  have P {s n} (S : Source j t s (srcOf t s)) (h : n < j.terms) : probe (srcOf t s) 1 (srcOf t s).uout G n = probe t 0 t.uin G n := by
    unfold probe; /-> ⊢ (fun X => sg (srcOf t s).uout n * meet (frame (typeOf (srcOf t s) n) 1) X (G n)) = fun X => sg t.uin n * meet (frame (typeOf t n) 0) X (G n) -/ rw [S.eq.2.1, S.frame n h]
  by_cases o : t.sort = 1
  --> o : t.sort = 1
  · obtain ⟨S, B⟩ := A.source (by omega) (A.step.paths (by omega)).1
    --> S : Source j t 0 (srcOf t 0);  B : At j (srcOf t 0)
    refine (Prob.Known.dom (N := fun d : Exec j 0 0 => massIn j d.m t G) (fun d e h => ?_) (by simp [A.time 2 2]) fun _ => by unfold massIn mass; positivity).slack
      (by linarith [rf_pos j.xq]) |>.congr (fun d => ?_) fun _ => rfl
    --> d e : Exec j 0 0;  h : Agree (63 * t.time) d e
    --> ⊢ (fun d => massIn j d.m t G) d = (fun d => massIn j d.m t G) e
    · exact sum_eq fun r _ => congrArg (· ^ 2) <| sum_eq fun n hn => by simp only [(S.plain o n hn).1, (B.known h hn).2 S.eq.2.2]
    --> d : Exec j 0 0  ⊢ (if t.sort = 0 then scaleOf t 0 ^ 2 * massRoot j G else …) = massIn j d.m t G
    simp [o, S.one o, massOut, massIn]
    --> ⊢ mass j (srcOf t 0).rows (probe (srcOf t 0) 1 (srcOf t 0).uout G) (output d.m (srcOf t 0) 0) = mass j (srcOf t 0).rows (probe t 0 t.uin G) fun r n => row d.m (xin t n) r
    refine sum_eq fun r _ => congrArg (· ^ 2) <| sum_eq fun n hn => ?_
    --> r : ℕ;  x✝ : r < (srcOf t 0).rows;  n : ℕ;  hn : n < j.terms
    --> ⊢ probe (srcOf t 0) 1 (srcOf t 0).uout G n (output d.m (srcOf t 0) 0 r n) = probe t 0 t.uin G n ((fun r n => row d.m (xin t n) r) r n)
    beta_reduce
    --> ⊢ … = probe t 0 t.uin G n (row d.m (xin t n) r)
    rw [P S hn, output, (S.plain o n hn).1, (S.plain o n hn).2.pull_eq ((B.step.site n hn).type.2.1.trans (S.one o).2.2.2)
      fun _ _ _ _ => (xout.e .. ▸ B.shaped hn le_rfl).val (by omega)]
  --> o : ¬t.sort = 1
  refine (A.mix_dom z (φ := probe t 0 t.uin G) (fun _ => Linear.meet.mul) o).congr (fun d => ?_) fun _ => rfl
  --> d : Exec j 0 0
  --> ⊢ (if t.sort = 0 then scaleOf t 0 ^ 2 * massRoot j G else …) = ∑ x ∈ range (ni t), (dd t x * ∑ n ∈ range j.terms, probe t 0 t.uin G n (input d.m j t x n)) ^ 2
  split_ifs with z
  --> z : t.sort = 0  ⊢ scaleOf t 0 ^ 2 * massRoot j G = …
  · have R := A.step.root z
    --> R : Root j t
    simp only [ni.e, R.eq, add_zero, sum_range_mul, massRoot, mul_sum _ _ (_ ^ 2), mul_pow]
    --> ⊢ ∑ x ∈ range (side j 1), ∑ i ∈ range (side j 0), scaleOf t 0 ^ 2 * (∑ n ∈ range j.terms, sg 0 n * G n (down (point 0 0 (io i, io x)) 9)) ^ 2 = ∑ i ∈ range (side j 1), ∑ j_1 ∈ range (side j 0), dd t (i * side j 0 + j_1) ^ 2 * (∑ x ∈ range j.terms, probe t 0 0 G x (input d.m j t (i * side j 0 + j_1) x)) ^ 2
    refine sum_eq fun e p => sum_eq fun i q => congrArg₂ (· ^ 2 * · ^ 2) (by simp [dd.e, R.eq, pair_lt p q]) <| sum_eq fun n hn => ?_
    --> e : ℕ;  p : e < side j 1;  i : ℕ;  q : i < side j 0;  n : ℕ;  hn : n < j.terms
    --> ⊢ sg 0 n * G n (down (point 0 0 (io i, io e)) 9) = probe t 0 0 G n (input d.m j t (e * side j 0 + i) n)
    rw [input, if_pos z, pair_div q, pair_mod q, probe, (R.term n hn).1, meet_unit (side.e .. ▸ q) (side.e .. ▸ p)]
  --> z : ¬t.sort = 0
  --> ⊢ ∑ s ∈ range t.ns, scaleOf t s ^ 2 * massOut j d.m (srcOf t s) G = ∑ x ∈ range (ni t), (dd t x * ∑ n ∈ range j.terms, probe t 0 t.uin G n (input d.m j t x n)) ^ 2
  simp only [A.sum z o, massOut, mass, mul_sum _ _ (_ ^ 2), mul_pow]
  refine sum_eq fun s h => sum_eq fun u k => sum_eq fun r l => ?_
  --> s : ℕ;  h : s < t.ns;  u : ℕ;  k : u < lets (typeOf (srcOf t s) 0) 9;  r : ℕ
  --> l : r < (srcOf t s).rows
  --> ⊢ scaleOf t s ^ 2 * (∑ n ∈ range j.terms, probe (srcOf t s) 1 (srcOf t s).uout G n (output d.m (srcOf t s) u r n)) ^ 2 = dd t (s * t.n1 + (u * (srcOf t s).rows + r)) ^ 2 * (∑ n ∈ range j.terms, probe t 0 t.uin G n (input d.m j t (s * t.n1 + (u * (srcOf t s).rows + r)) n)) ^ 2
  simp only [dd.e, input, if_neg z, A.index z o h k l, Nat.add_sub_cancel_left, pair_div l, pair_mod l]
  --> ⊢ … = scaleOf t s ^ 2 * (∑ x ∈ range j.terms, probe t 0 t.uin G x (output d.m (srcOf t s) u r x)) ^ 2
  rw [sum_eq fun n hn => by rw [P (A.step.source z s h) hn]]

theorem run_dom (l : t < f) (ε L) : Dom (D := Exec j 0 0) j.pw 0 (63 * clock t 4) (2 * (t - j.first + 1) * rf j.xq)
    (fun _ => ∑ h ∈ range t.paths, weight t h f ^ 2 * futures ε (fun n => full n f t h (L n)) (massRoot j)) fun d => futures ε L (massOut j d.m t) := by
  induction f generalizing t L with | zero => omega | succ f ih
  --> ih : ∀ {t : ℕ}, At j t → t < f → ∀ (L : ℕ → ℕ → List ℕ), Dom j.pw 0 (63 * clock t 4) (2 * (↑t - ↑j.first + 1) * rf j.xq) (fun x => ∑ h ∈ range t.paths, weight t h f ^ 2 * futures ε (fun n => full n f t h (L n)) (massRoot j)) fun d => futures ε L (massOut j d.m t)
  --> l : t < f + 1
  --> ⊢ Dom j.pw 0 (63 * clock t 4) (2 * (↑t - ↑j.first + 1) * rf j.xq) (fun x => ∑ h ∈ range t.paths, weight t h (f + 1) ^ 2 * futures ε (fun n => full n (f + 1) t h (L n)) (massRoot j)) …
  have q := rf_pos j.xq
  --> q : 0 < rf j.xq
  have t0 : 0 ≤ (t - j.first : ℝ) := by simp [A.le]
  let L' (n) := push (typeOf t n) (L n)
  have F := Dom.sum (S := words I (co (L' 0 8))) (by simp [A.time 2 2]) (by positivity) fun w _ => A.feed_dom z fun n b => fut (L' n) ε 9 b w
  --> F : Dom j.pw (63 * t.time) (63 * clock t 2) (rf j.xq + rf j.xq / 2) (fun d => ∑ i ∈ words I (co (L' 0 8)), if t.sort = 0 then scaleOf t 0 ^ 2 * massRoot j fun n b => fut (L' n) ε 9 b i else ∑ s ∈ range t.ns, scaleOf t s ^ 2 * massOut j d.m (srcOf t s) fun n b => fut (L' n) ε 9 b i) fun d => ∑ i ∈ words I (co (L' 0 8)), massIn j d.m t fun n b => fut (L' n) ε 9 b i
  suffices ∃ x, Dom j.pw 0 _ (2 * (t - j.first) * rf j.xq) (fun _ => x) _ ∧ _ = (lam (typeOf t 0) 0 / lam (typeOf t 0) 1) ^ 2 * x from
    have ⟨x, D, e⟩ := this
    (((D.trans F).mul (by positivity) (sq_nonneg _)).trans (A.site_dom z ε L)).mono (fun _ => le_of_eq e) (fun _ => le_rfl) (by linarith)
      fun _ => by unfold futures massRoot; positivity
  --> ⊢ ∃ x, (Dom j.pw 0 (63 * t.time) (2 * (↑t - ↑j.first) * rf j.xq) (fun x_1 => x) fun d => ∑ i ∈ words I (co (L' 0 8)), if t.sort = 0 then scaleOf t 0 ^ 2 * massRoot j fun n b => fut (L' n) ε 9 b i else ∑ s ∈ range t.ns, scaleOf t s ^ 2 * massOut j d.m (srcOf t s) fun n b => fut (L' n) ε 9 b i) ∧ … = (lam (typeOf t 0) 0 / lam (typeOf t 0) 1) ^ 2 * x
  simp only [weight.e t, f.succ_ne_zero, if_false, full, f.add_sub_cancel]
  --> ⊢ ∃ x, … ∧ ∑ h ∈ range t.paths, ((if t.sort = 0 then scaleOf t 0 else scaleOf t (branch t h) * weight (srcOf t (branch t h)) (within t h) f) * lam (typeOf t 0) 0 / lam (typeOf t 0) 1) ^ 2 * futures ε (fun n => if t.sort = 0 then push (typeOf t n) (L n) else full n f (srcOf t (branch t h)) (within t h) (push (typeOf t n) (L n))) (massRoot j) = …
  split_ifs with o
  --> o : t.sort = 0
  --> ⊢ ∃ x, (Dom j.pw 0 (63 * t.time) (2 * (↑t - ↑j.first) * rf j.xq) (fun x_1 => x) fun d => ∑ x ∈ words I (co (L' 0 8)), scaleOf t 0 ^ 2 * massRoot j fun n b => fut (L' n) ε 9 b x) ∧ ∑ x ∈ range t.paths, (scaleOf t 0 * lam (typeOf t 0) 0 / lam (typeOf t 0) 1) ^ 2 * futures ε (fun n => push (typeOf t n) (L n)) (massRoot j) = …
  · refine ⟨_, (Prob.Known.dom (fun _ _ _ => rfl) (by simp) fun _ => by unfold massRoot; positivity).slack (by positivity), ?_⟩
    --> ⊢ … = … * ∑ x ∈ words I (co (L' 0 8)), scaleOf t 0 ^ 2 * massRoot j fun n b => fut (L' n) ε 9 b x
    simp only [(A.step.root o).eq, sum_range_one, ← mul_sum, futures, L']; /-> ⊢ (… * ∑ x ∈ words I (co (push (typeOf t 0) (L 0) 8)), massRoot j fun n b => fut (push (typeOf t n) (L n)) ε 9 b x) = … * (scaleOf t 0 ^ 2 * ∑ x ∈ words I (co (push (typeOf t 0) (L 0) 8)), massRoot j fun n b => fut (push (typeOf t n) (L n)) ε 9 b x) -/ ring
  --> o : ¬t.sort = 0  ⊢ (long)
  simp only [sum_comm (t := range t.ns), ← mul_sum]
  refine ⟨∑ s ∈ range t.ns, scaleOf t s ^ 2 * ∑ h ∈ range (srcOf t s).paths, weight (srcOf t s) h f ^ 2 * futures ε (fun n => full n f (srcOf t s) h (L' n)) (massRoot j),
    .sum (by simp) (by positivity) fun s h => .mul ?_ (by positivity) (sq_nonneg _), ?_⟩
  --> s : ℕ;  h : s ∈ range t.ns
  --> ⊢ Dom j.pw 0 (63 * t.time) (2 * (↑t - ↑j.first) * rf j.xq) (fun x => ∑ h ∈ range (srcOf t s).paths, weight (srcOf t s) h f ^ 2 * futures ε (fun n => full n f (srcOf t s) h (L' n)) (massRoot j)) fun d => ∑ i ∈ words I (co (L' 0 8)), …
  · obtain ⟨S, B⟩ := A.source o (mem_range.1 h)
    --> S : Source j t s (srcOf t s);  B : At j (srcOf t s)
    have := S.eq
    --> this : (j.first ≤ srcOf t s ∧ srcOf t s < t) ∧ (srcOf t s).uout = t.uin ∧ clock (srcOf t s) 4 ≤ t.time
    replace ih := ih B (by omega) L'
    --> ih : Dom j.pw 0 (63 * clock (srcOf t s) 4) (2 * (↑(srcOf t s) - ↑j.first + 1) * rf j.xq) (fun x => ∑ h ∈ range (srcOf t s).paths, weight (srcOf t s) h f ^ 2 * futures ε (fun n => full n f (srcOf t s) h (L' n)) (massRoot j)) fun d => futures ε L' (massOut j d.m (srcOf t s))
    refine (ih.slack ?_).wait (fun d e h => ?_) (by omega)
    --> ⊢ 2 * (↑(srcOf t s) - ↑j.first + 1) * rf j.xq ≤ 2 * (↑t - ↑j.first) * rf j.xq
    · gcongr; /-> ⊢ ↑(srcOf t s) - ↑j.first + 1 ≤ ↑t - ↑j.first -/ linarith [show (srcOf t s + 1 : ℝ) ≤ t from mod_cast this.1.2]
    --> d e : Exec j 0 0;  h : Agree (63 * clock (srcOf t s) 4) d e
    --> ⊢ (fun d => futures ε L' (massOut j d.m (srcOf t s))) d = (fun d => futures ε L' (massOut j d.m (srcOf t s))) e
    · sums 0 0 0; /-> x✝⁵ : List I;  x✝⁴ : x✝⁵ ∈ words I (co (L' 0 8));  x✝² : x✝³ ∈ range (lets (typeOf (srcOf t s) 0) 9);  x✝ : x✝¹ ∈ range (srcOf t s).rows  ⊢ (∑ n ∈ range j.terms, probe (srcOf t s) 1 (srcOf t s).uout (fun n b => fut (L' n) ε 9 b x✝⁵) n (output d.m (srcOf t s) x✝³ x✝¹ n)) ^ 2 = (∑ n ∈ range j.terms, probe (srcOf t s) 1 (srcOf t s).uout (fun n b => fut (L' n) ε 9 b x✝⁵) n (output e.m (srcOf t s) x✝³ x✝¹ n)) ^ 2 -/ exact congrArg (· ^ 2) <| sum_eq fun n hn => by rw [output, (B.known h hn).2 le_rfl]; /-> n : ℕ;  hn : n < j.terms  ⊢ probe (srcOf t s) 1 (srcOf t s).uout (fun n b => fut (L' n) ε 9 b x✝⁵) n (pull (typeOf (srcOf t s) n) x✝³ (row e.m (xout (srcOf t s) n) x✝¹)) = … -/ rfl
  --> ⊢ ∑ x ∈ range t.paths, (scaleOf t (branch t x) * weight (srcOf t (branch t x)) (within t x) f * lam (typeOf t 0) 0 / lam (typeOf t 0) 1) ^ 2 * futures ε (fun n => full n f (srcOf t (branch t x)) (within t x) (push (typeOf t n) (L n))) (massRoot j) = … * ∑ s ∈ range t.ns, scaleOf t s ^ 2 * ∑ h ∈ range (srcOf t s).paths, weight (srcOf t s) h f ^ 2 * futures ε (fun n => full n f (srcOf t s) h (L' n)) (massRoot j)
  obtain e | e := ((A.step.source o 0 (A.step.paths o).1).ns) <;>
    simp only [(A.step.paths o).2, e, sum_range_succ, sum_range_zero, zero_add, sum_range_add, mul_add, mul_sum]
  on_goal 2 => congr 1
  --> e : t.ns = 1
  --> ⊢ ∑ x ∈ range (srcOf t 0).paths, … = ∑ i ∈ range (srcOf t 0).paths, … * (scaleOf t 0 ^ 2 * (weight (srcOf t 0) i f ^ 2 * futures ε (fun n => full n f (srcOf t 0) i (L' n)) (massRoot j)))
  all_goals exact sum_eq fun h l => by simp [branch.e, within.e, l]; ring

end At

def Ok (j : ℕ) := {d | ∃ v, Done d j v ∧ ∀ k < j.reps, v k = task d j k}
def luck (j : ℕ) := Real.logb 1e-9 (law.real (Ok j))
lemma luck_nonneg : 0 ≤ luck j := div_nonneg_of_nonpos (Real.log_nonpos (by simp) (by simp)) (Real.log_nonpos (by norm_num) (by norm_num))

lemma task_eq {d} (z : j.mode = 2) : task d j k = result (job.mem d k 0 0 j.pg) (dice d k) 0 0 j := by simp [task.e, z, report.e, job_eq]

lemma exec_of {d} (h : 0 ≤ job d j k pr pt) (z : j.mode ≠ 2 ∧ pr ≤ 𝔹 ∧ (pr ≠ 0 → j.mode ≠ 0)) : ∃ e : Exec j pr pt, e.rnd = dice d k ∧
    job d j k pr pt = if pr = 0 then final e.m j (leaf j) else residue e.m pr pt j (xout (leaf j) 0) := by
  rw [job_eq, result.e, if_neg z.1] at h ⊢
  --> h : 0 ≤ if Run_ (job.mem d k pr pt j.pg) (dice d k) pr pt j ≠ 0 then -1 else if pr = 0 then final (job.mem d k pr pt j.pg) j (leaf j) else ↑(residue (job.mem d k pr pt j.pg) pr pt j (xout (leaf j) 0))
  --> ⊢ ∃ e, e.rnd = dice d k ∧ (if Run_ (job.mem d k pr pt j.pg) (dice d k) pr pt j ≠ 0 then -1 else if pr = 0 then final (job.mem d k pr pt j.pg) j (leaf j) else ↑(residue (job.mem d k pr pt j.pg) pr pt j (xout (leaf j) 0))) = …
  split at h
  --> h✝ : Run_ (job.mem d k pr pt j.pg) (dice d k) pr pt j ≠ 0;  h : 0 ≤ -1
  · linarith
  --> h✝ : ¬Run_ (job.mem d k pr pt j.pg) (dice d k) pr pt j ≠ 0
  --> h : 0 ≤ if pr = 0 then final (job.mem d k pr pt j.pg) j (leaf j) else ↑(residue (job.mem d k pr pt j.pg) pr pt j (xout (leaf j) 0))
  · exact ⟨⟨_, _, mem_job (d := d) (k := k), fun _ => dice.e .. ▸ randint_lt _ _ (by simp), Run.of.1 (by omega), z.2⟩, rfl, if_neg ‹_›⟩

lemma _root_.Numerics.Sketch.execs {d} (S : Sketch j) (l : j < SZ 7 0) (o : d ∈ Ok (j - j.guest)) :
    ∃ w : Fin j.reps → Exec j 0 0, (∀ k, (w k).rnd = dice d k) ∧ ∏ k, (rf j.xc + final (w k).m j (leaf j) / sq (num j.bound)) ≤ num j.xn ^ j.reps := by
  obtain ⟨z, g, R, P, M, F, s, T⟩ := S.host
  --> z : (j - j.guest).mode = 0;  g : (j - j.guest).guest = 0;  R : (j - j.guest).reps = j.reps
  --> P : (j - j.guest).pg = j.pg;  M : (j - j.guest).mem = j.mem;  F : (j - j.guest).first = j.first
  --> s : j.steps ≤ (j - j.guest).steps;  T : (j - j.guest).terms = j.terms
  generalize H : j - j.guest = h at *
  --> h : ℕ;  H : j - j.guest = h;  o : d ∈ Ok h;  z : h.mode = 0;  g : h.guest = 0;  R : h.reps = j.reps
  --> P : h.pg = j.pg;  M : h.mem = j.mem;  F : h.first = j.first;  s : j.steps ≤ h.steps
  --> T : h.terms = j.terms
  obtain ⟨v, D, e⟩ := o
  --> v : ℕ → ℝ;  D : Done d h v;  e : ∀ k < h.reps, v k = task d h k
  have a := D.small z
  --> a : (∀ k < h.reps, 0 ≤ v k) ∧ ∏ k ∈ range h.reps, (rf h.xc + v k / sq (num h.bound)) ≤ num h.xn ^ h.reps
  simp only [task.e, z, g, R, report.e, zero_ne_one, ne_self_iff_false, and_false, if_false] at e a
  --> e : ∀ k < j.reps, v k = job d h k 0 0
  --> a : (∀ k < j.reps, 0 ≤ v k) ∧ ∏ x ∈ range j.reps, (rf h.xc + v x / sq (num h.bound)) ≤ num h.xn ^ j.reps
  choose w p q using fun k : Fin j.reps => exec_of (e k k.2 ▸ a.1 k k.2) (by omega)
  --> w : Fin j.reps → Exec h 0 0;  p : ∀ (k : Fin j.reps), (w k).rnd = dice d ↑k
  --> q : ∀ (k : Fin j.reps), job d h (↑k) 0 0 = if 0 = 0 then final (w k).m h (leaf h) else ↑(residue (w k).m 0 0 h (xout (leaf h) 0))
  obtain rfl | o := eq_or_ne j h
  --> H : j - j.guest = j;  z : j.mode = 0;  g : j.guest = 0;  R : j.reps = j.reps;  P : j.pg = j.pg
  --> M : j.mem = j.mem;  F : j.first = j.first;  s : j.steps ≤ j.steps;  T : j.terms = j.terms
  --> D : Done d j v;  e : ∀ k < j.reps, v k = job d j k 0 0
  --> a : (∀ k < j.reps, 0 ≤ v k) ∧ ∏ x ∈ range j.reps, (rf j.xc + v x / sq (num j.bound)) ≤ num j.xn ^ j.reps
  --> w : Fin j.reps → Exec j 0 0
  --> q : ∀ (k : Fin j.reps), job d j (↑k) 0 0 = if 0 = 0 then final (w k).m j (leaf j) else ↑(residue (w k).m 0 0 j (xout (leaf j) 0))
  · exact ⟨w, p, by simpa [prod_range, e, q] using a.2⟩
  --> o : j ≠ h
  refine ⟨fun k => ⟨_, _, P ▸ (w k).mem, (w k).lt, ⟨M ▸ (w k).run.top, fun i l => ?_, .inl (by omega)⟩, by simp⟩, p,
    (prod_le_prod (fun _ _ => ?_) fun k _ => ((((w k).run.guests.neg_resolve_left g) j l).resolve_left o).neg_resolve_left H).trans (Fin.prod_const ..).le⟩
  --> k : Fin j.reps;  i : ℕ;  l : i < j.steps + 1  ⊢ Fed (w k).1 (w k).rnd 0 0 j (j.first + i)
  · have := F ▸ (w k).run.fed i (by omega)
    --> this : Fed (w k).m (w k).rnd 0 0 h (j.first + i)
    exact ⟨this.1, this.2, T ▸ this.3, T ▸ this.4, by simp⟩
  --> x✝¹ : Fin j.reps;  x✝ : x✝¹ ∈ univ  ⊢ 0 ≤ rf j.xc + final (w x✝¹).m j (leaf j) / sq (num j.bound)
  · have := rf_pos j.xc; simp only [final.e, sq_eq]; /-> this : 0 < rf j.xc  ⊢ 0 ≤ rf j.xc + (∑ x ∈ range (lets (typeOf (leaf j) 0) 9), ∑ x_1 ∈ range (reach (leaf j) 0), ∑ x_2 ∈ range (reach (leaf j) 1), ∑ x_3 ∈ range (leaf j).rows, (∑ n ∈ range j.terms, sg (leaf j).uout n * val (w x✝¹).m (xout (leaf j) n) x x_1 x_2 x_3) ^ 2) / num j.bound ^ 2 -/ positivity

variable [Fact Facts]

lemma prod_ok : 1e-9 < ∏ j ∈ range (SZ 7 0), law.real (Ok j) := by
  refine lt_of_eq_of_lt (by norm_num) <| fact_stages.trans_le <| (law_parts ..).trans' <| MeasureTheory.measureReal_mono fun d p j h => ?_
  --> d : Draw
  --> p : d ∈ {draw | ((∀ y < SZ 1 0, Test_ draw y = 0) ∧ ∀ f < SZ 8 0, Stage_ draw f = 0) ∧ True};  j : ℕ
  --> h : j < SZ 7 0  ⊢ part d j ∈ Ok j
  obtain ⟨a, l, b⟩ := (Job.of.1 (fact_jobs j h)).slot
  --> a : j.stage < SZ 8 0;  l : j.lane + j.reps ≤ 16
  --> b : j.split = 0 ∨ ∀ k < j.reps, TK j.stage (j.lane + k) 0 = j ∧ TK j.stage (j.lane + k) 1 = k
  have S := Stage.of.1 (p.1.2 _ a)
  --> S : Stage d j.stage
  have L (x) (h : x < 16) : Lane_ d j.stage x = 0 := by_contra fun k => by have := S.lanes x h; rw [lane.e, if_pos k] at this; /-> x : ℕ;  h : x < 16;  k : ¬Lane_ d j.stage x = 0;  this : 0 ≤ -1  ⊢ False -/ linarith
  by_cases z : j.split = 0
  --> z : j.split = 0
  · exact ⟨_, Whole.done (by simpa [z] using (Lane.of.1 (L j.lane (by delta Nat.lane; omega))).whole j h), fun _ _ => rfl⟩
  --> z : ¬j.split = 0
  refine ⟨_, ((S.done j h).neg_resolve_left rfl).resolve_left z, fun k e => ?_⟩
  --> k : ℕ;  e : k < j.reps  ⊢ lane d j.stage (j.lane + k) = task (part d j) j k
  simp [lane.e, L (j.lane + k) (by omega), b.resolve_left z k e, h]

lemma passing (h : j < SZ 7 0) : 1e-9 < law.real (Ok j) :=
  prod_ok.trans_le <| (prod_le_prod_of_subset_of_le_one (s := {j}) (by simpa) (by simp) (by simp)).trans (by simp)
lemma exists_ok (h : j < SZ 7 0) : (Ok j).Nonempty := MeasureTheory.nonempty_of_measureReal_ne_zero (μ := law) (by linarith [passing h])

lemma sum_luck : ∑ j ∈ range (SZ 7 0), luck j ≤ 1 := by
  unfold luck
  --> ⊢ ∑ j ∈ range (SZ 7 0), Real.logb 1e-9 (law.real (Ok j)) ≤ 1
  rw [← Real.logb_prod _ _ fun j h => by linarith [passing (mem_range.1 h)], Real.logb_le_iff_le_rpow_of_base_lt_one, Real.rpow_one] <;> linarith [prod_ok]

lemma at_leaf (h : j < SZ 7 0) (z : j.mode < 2 := by omega) : At j (leaf j) := ⟨Job.of.1 (fact_jobs j h), z, by simp [leaf.e]⟩

lemma At.final (A : At j (leaf j)) : final m j (leaf j) = ∑ x, futures (point 0 0 x) (fun _ _ => []) (massOut j m (leaf j)) := by
  have R (c) : reach (leaf j) c ≤ 65536 := by grw [reach.e, extent_lt, extent_lt]; /-> ⊢ max 16384 16384 ≤ 65536 -/ simp
  have Z {u i e r} (h : reach (leaf j) 0 ≤ i ∨ reach (leaf j) 1 ≤ e) : ∑ n ∈ range j.terms, sg (leaf j).uout n * val m (xout (leaf j) n) u i e r = 0 :=
    sum_eq_zero fun n k => mul_eq_zero_of_right _ <| (xout.e .. ▸ A.shaped (mem_range.1 k) le_rfl).val <| by
      --> u i e r : ℕ;  h : reach (leaf j) 0 ≤ i ∨ reach (leaf j) 1 ≤ e;  n : ℕ;  k : n ∈ range j.terms
      --> ⊢ ¬(u < labels (typeOf (leaf j) n) (passes (typeOf (leaf j) n)) ∧ i < extent (xout (leaf j) n) 1 0 ∧ e < extent (xout (leaf j) n) 1 1 ∧ r < (leaf j).rows)
      have := (mem_range.1 k).trans_le A.terms.2
      --> this : n < 2
      simp only [reach.e] at h; /-> h : max (extent (xout (leaf j) 0) 1 0) (extent (xout (leaf j) 1) 1 0) ≤ i ∨ max (extent (xout (leaf j) 0) 1 1) (extent (xout (leaf j) 1) 1 1) ≤ e -/ interval_cases n <;> omega
  simp only [futures, co, List.map_nil, List.sum_nil, Gap.words_zero, sum_singleton, massOut, final.e, sq_eq]
  --> ⊢ ∑ x ∈ range (lets (typeOf (leaf j) 0) 9), ∑ x_1 ∈ range (reach (leaf j) 0), ∑ x_2 ∈ range (reach (leaf j) 1), ∑ x_3 ∈ range (leaf j).rows, (∑ n ∈ range j.terms, sg (leaf j).uout n * val m (xout (leaf j) n) x x_1 x_2 x_3) ^ 2 = ∑ x, ∑ x_1 ∈ range (lets (typeOf (leaf j) 0) 9), mass j (leaf j).rows (probe (leaf j) 1 (leaf j).uout fun n b => fut (fun x => []) (point 0 0 x) 9 b []) (output m (leaf j) x_1)
  refine (sum_eq fun u l => ?_).trans sum_comm
  --> u : ℕ;  l : u < lets (typeOf (leaf j) 0) 9
  --> ⊢ ∑ x ∈ range (reach (leaf j) 0), ∑ x_1 ∈ range (reach (leaf j) 1), ∑ x_2 ∈ range (leaf j).rows, (∑ n ∈ range j.terms, sg (leaf j).uout n * val m (xout (leaf j) n) u x x_1 x_2) ^ 2 = ∑ y, mass j (leaf j).rows (probe (leaf j) 1 (leaf j).uout fun n b => fut (fun x => []) (point 0 0 y) 9 b []) (output m (leaf j) u)
  rw [Fintype.sum_prod_type, ← sum_io (R 0) fun i h => by simp [Z (.inl h)]]; sums 0
  --> x✝¹ : I;  x✝ : x✝¹ ∈ univ
  --> ⊢ ∑ x ∈ range (reach (leaf j) 1), ∑ x_1 ∈ range (leaf j).rows, (∑ n ∈ range j.terms, sg (leaf j).uout n * val m (xout (leaf j) n) u (↑x✝¹) x x_1) ^ 2 = ∑ y, mass j (leaf j).rows (probe (leaf j) 1 (leaf j).uout fun n b => fut (fun x => []) (point 0 0 (x✝¹, y)) 9 b []) (output m (leaf j) u)
  rw [← sum_io (R 1) fun i h => by simp [Z (.inr h)]]; sums 0 0
  --> x✝⁴ : x✝⁵ ∈ univ;  x✝² : x✝³ ∈ univ;  x✝ : x✝¹ ∈ range (leaf j).rows
  --> ⊢ (∑ n ∈ range j.terms, sg (leaf j).uout n * val m (xout (leaf j) n) u (↑x✝⁵) (↑x✝³) x✝¹) ^ 2 = (∑ n ∈ range j.terms, probe (leaf j) 1 (leaf j).uout (fun n b => fut (fun x => []) (point 0 0 (x✝⁵, x✝³)) 9 b []) n (output m (leaf j) u x✝¹ n)) ^ 2
  refine congrArg (· ^ 2) (sum_eq fun n hn => ?_)
  --> n : ℕ;  hn : n < j.terms
  --> ⊢ sg (leaf j).uout n * val m (xout (leaf j) n) u (↑x✝⁵) (↑x✝³) x✝¹ = probe (leaf j) 1 (leaf j).uout (fun n b => fut (fun x => []) (point 0 0 (x✝⁵, x✝³)) 9 b []) n (output m (leaf j) u x✝¹ n)
  obtain ⟨e, P⟩ := A.job.leaf A.mode n hn
  --> e : frame (typeOf (leaf j) n) 1 = 0;  P : Plain (typeOf (leaf j) n)
  rw [probe, e, meet_nil, output, P.pull (by simp [e, (A.typed hn).eq]) ((A.step.site n hn).type.2.1 ▸ l)]; /-> ⊢ … = sg (leaf j).uout n * row m (xout (leaf j) n) x✝¹ (0 * lets (typeOf (leaf j) n) 9 + u) ↑(x✝⁵, x✝³).1 ↑(x✝⁵, x✝³).2 -/ simp [row]

def mean (j h : ℕ) := ∑ x, futures (point 0 0 x) (fun n => full n (leaf j + 1) (leaf j) h fun _ => []) (massRoot j)
omit [Fact Facts] in
lemma mean_nonneg : 0 ≤ mean j h := by unfold mean futures massRoot; /-> ⊢ 0 ≤ ∑ x, ∑ w ∈ words I (co ((fun n => full n (leaf j + 1) (leaf j) h fun x => []) 0 8)), ∑ e ∈ range (side j 1), ∑ i ∈ range (side j 0), (∑ n ∈ range j.terms, sg 0 n * (fun n b => fut ((fun n => full n (leaf j + 1) (leaf j) h fun x => []) n) (point 0 0 x) 9 b w) n (down (point 0 0 (io i, io e)) 9)) ^ 2 -/ positivity

theorem sketch (l : j < SZ 7 0) (z : j.mode = 0) : ∑ h ∈ range (leaf j).paths, mean j h / claim (j.var0 + h) ^ 2 ≤ num j.usual + (1 - num j.usual) * luck (j - j.guest) := by
  have A := at_leaf l
  --> A : At j (leaf j)
  obtain ⟨-, ⟨x0, b0, p0, u1, u⟩, C⟩ := A.job.sketch z
  --> C : (1.0001 * num j.xn ^ j.pw * (1 / (rf j.xc + 1) ^ j.pw + ↑(2 * (j.steps + 1)) * rf j.xq / rf j.xc ^ j.pw)) ^ j.reps ≤ 1e-9
  --> x0 : 0 < num j.xn;  b0 : 0 < num j.bound;  p0 : 0 < j.pw;  u1 : num j.usual < 1
  --> u : 1e-9 ≤ num j.usual ^ (j.pw * j.reps)
  have q := rf_pos j.xq
  --> q : 0 < rf j.xq
  have X := sum_nonneg (s := range (leaf j).paths) fun h _ => div_nonneg (@mean_nonneg h j) (sq_nonneg (claim (j.var0 + h)))
  --> X : 0 ≤ ∑ i ∈ range (leaf j).paths, mean j i / claim (j.var0 + i) ^ 2
  refine le_luck (rf_pos _) (by positivity) (by positivity) X (by rw [num.e, rf.e]; positivity) (mul_ne_zero p0.ne' fun e => by norm_num [e] at C) u (passing (by omega)) (by simp) ?_ C
  --> ⊢ law.real (Ok (j - j.guest)) ≤ (1.0001 * num j.xn ^ j.pw * (1 / (rf j.xc + …) ^ j.pw + ↑(2 * (j.steps + 1)) * rf j.xq / rf j.xc ^ j.pw)) ^ j.reps
  refine Dom.law (T := clock (leaf j) 4) (N := fun d : Exec j 0 0 => final d.m j (leaf j) / sq (num j.bound)) ?_ (fun d e h => congrArg (· / _) ?_)
    ((A.time 4 4).2.2.trans (by delta Nat.mem; omega)) (rf_pos _) x0 (by positivity) X fun d o =>
    ((A.job.sketch z).execs l o).imp fun _ => .imp_left fun p k i => (congrFun (p k) i).trans (dice.e ..)
  --> ⊢ Dom j.pw 0 (63 * clock (leaf j) 4) (↑(2 * (j.steps + 1)) * rf j.xq) (fun x => …) fun d => final d.m j (leaf j) / sq (num j.bound)
  · refine ((Dom.sum (S := univ) (by simp) (by simp [leaf.e]; positivity) fun x _ => A.run_dom z (lt_add_one _) (point 0 0 x) fun _ _ => []).mul (x := (num j.bound ^ 2)⁻¹)
      (by simp [leaf.e]; positivity) (by positivity)).mono (fun _ => ?_) (fun d => by rw [A.final, sq_eq, inv_mul_eq_div]) (by simp [leaf.e]) fun _ => X
    --> x✝ : Exec j 0 0
    --> ⊢ … ≤ (num j.bound ^ 2)⁻¹ * ∑ i, ∑ h ∈ range (leaf j).paths, weight (leaf j) h (leaf j + 1) ^ 2 * futures (point 0 0 i) (fun n => full n (leaf j + 1) (leaf j) h fun x => []) (massRoot j)
    rw [sum_comm, mul_sum]; gcongr with h k
    --> h : ℕ;  k : h ∈ range (leaf j).paths
    --> ⊢ mean j h / claim (j.var0 + h) ^ 2 ≤ (num j.bound ^ 2)⁻¹ * ∑ x, weight (leaf j) h (leaf j + 1) ^ 2 * futures (point 0 0 x) … (massRoot j)
    obtain ⟨a, b⟩ := (A.job.follows A.mode h (mem_range.1 k)).le
    --> a : 0 < claim (j.var0 + h);  b : num j.bound ≤ claim (j.var0 + h) * weight (leaf j) h (leaf j + 1)
    rw [← mul_sum, ← mul_assoc, div_eq_inv_mul]
    --> ⊢ (claim (j.var0 + h) ^ 2)⁻¹ * mean j h ≤ (num j.bound ^ 2)⁻¹ * weight (leaf j) h (leaf j + 1) ^ 2 * ∑ i, futures (point 0 0 i) … (massRoot j)
    exact mul_le_mul_of_nonneg_right (by field_simp; grw [b, mul_pow]) mean_nonneg
  --> d e : Exec j 0 0;  h : Agree (63 * clock (leaf j) 4) d e
  --> ⊢ final d.m j (leaf j) = final e.m j (leaf j)
  · simp only [final.e]; sums 0 0 0 0
    --> x✝⁶ : x✝⁷ ∈ range (lets (typeOf (leaf j) 0) 9);  x✝⁴ : x✝⁵ ∈ range (reach (leaf j) 0)
    --> x✝² : x✝³ ∈ range (reach (leaf j) 1);  x✝ : x✝¹ ∈ range (leaf j).rows
    --> ⊢ sq (∑ n ∈ range j.terms, sg (leaf j).uout n * val d.m (xout (leaf j) n) x✝⁷ x✝⁵ x✝³ x✝¹) = sq (∑ n ∈ range j.terms, sg (leaf j).uout n * val e.m (xout (leaf j) n) x✝⁷ x✝⁵ x✝³ x✝¹)
    exact congrArg _ (sum_eq fun n hn => congr(_ * $((A.known h hn).2 le_rfl) _ _ _ _))

lemma mean_eq (l : j < SZ 7 0) (z : j.mode = 0) (k : h < (leaf j).paths) (e : ∀ n < j.terms, nout (VX (j.var0 + h) (2 * n + 1)) = c) :
    mean j h = ∑ w ∈ words I c, ∑ x, ∑ e ∈ range (side j 1), ∑ i ∈ range (side j 0),
      (∑ n ∈ range j.terms, (if n = 0 then 1 else -1) * network (VX (j.var0 + h) (2 * n)) (VX (j.var0 + h) (2 * n + 1)) w (io i, io e) x) ^ 2 := by
  have A := at_leaf l
  --> A : At j (leaf j)
  have F {n} := (A.job.follows A.mode h k).fut (n := n)
  --> F : ∀ {n : ℕ}, n < j.terms → have L := full n (leaf j + 1) (leaf j) h fun x => []; co (L 8) = nout (VX (j.var0 + h) (2 * n + 1)) ∧ ∀ (w : List I) (a b : I × I), w.length = nout (VX (j.var0 + h) (2 * n + 1)) → fut L (point 0 0 b) 9 (down (point 0 0 a) 9) w = network (VX (j.var0 + h) (2 * n)) (VX (j.var0 + h) (2 * n + 1)) w a b
  simp only [mean, futures, massRoot, (F A.terms.1).1, e 0 A.terms.1]; sums 1 0 0 0
  --> x✝⁷ : List I;  x✝⁶ : x✝⁷ ∈ words I c;  x✝⁵ : I × I;  x✝⁴ : x✝⁵ ∈ univ;  x✝² : x✝³ ∈ range (side j 1)
  --> x✝ : x✝¹ ∈ range (side j 0)
  --> ⊢ (∑ x ∈ range j.terms, sg 0 x * fut (full x (leaf j + 1) (leaf j) h fun x => []) (point 0 0 x✝⁵) 9 (down (point 0 0 (io x✝¹, io x✝³)) 9) x✝⁷) ^ 2 = (∑ n ∈ range j.terms, (if n = 0 then 1 else -1) * network (VX (j.var0 + h) (2 * n)) (VX (j.var0 + h) (2 * n + 1)) x✝⁷ (io x✝¹, io x✝³) x✝⁵) ^ 2
  refine congrArg (· ^ 2) (sum_eq fun n hn => ?_)
  --> n : ℕ;  hn : n < j.terms
  --> ⊢ sg 0 n * fut (full n (leaf j + 1) (leaf j) h fun x => []) (point 0 0 x✝⁵) 9 … x✝⁷ = …
  rw [(F hn).2 _ _ _ (e n hn ▸ Gap.mem_words.1 ‹_›), sg.e, quotient.e, if_pos rfl]

end
end Numerics.Machine

end

section -- M.Exact


/-! The trace of a ring, from runs modulo random primes. -/

namespace Numerics.Machine
open Finset Chance
open Gap (I io words)
open Prob (sum_eq)
noncomputable section
set_option maxHeartbeats 200000

variable {i j k n y pr pt : ℕ}

lemma powmod_eq (x n p) : (powmod x n p : ZMod p) = x ^ n := by
  induction n using Nat.strong_induction_on generalizing x with | _ n ih
  --> ih : ∀ m < n, ∀ (x : ℕ), ↑(powmod x m p) = ↑x ^ m
  rw [powmod]; split
  --> h✝ : n = 0  ⊢ ↑1 = ↑x ^ n
  · simp [*]
  --> h✝ : ¬n = 0  ⊢ ↑((powmod (x * x % p) (n / 2) p * if n % 2 = 1 then x else 1) % p) = ↑x ^ n
  conv_rhs => rw [← n.div_add_mod 2]
  --> ⊢ ↑((powmod (x * x % p) (n / 2) p * if n % 2 = 1 then x else 1) % p) = ↑x ^ (2 * (n / 2) + n % 2)
  obtain h | h := n.mod_two_eq_zero_or_one <;> simp [h, ih (n / 2) (by omega)] <;> ring

lemma commonMod_eq : (commonMod j n pr : ZMod pr) = ∏ i ∈ range n, (common j (2 * i) : ZMod pr) ^ common j (2 * i + 1) := by
  induction n <;> rw [commonMod.e] <;> simp [prod_range_succ, powmod_eq, *]

/-- A multiple of `c`, which is at most `M` times it if `c` is 1. -/
def Mult (c M x : ℝ) := ∃ z : ℤ, x = c * z ∧ (c = 1 → |(z : ℝ)| ≤ M)

section
variable {c M N x x' : ℝ}
lemma Mult.zero (h : 0 ≤ M) : Mult c M 0 := ⟨0, by simp [h]⟩
lemma Mult.mono : Mult c M x → M ≤ N → Mult c N x | ⟨z, e, h⟩, l => ⟨z, e, (h · |>.trans l)⟩
lemma Mult.add : Mult c M x → Mult c N x' → Mult c (M + N) (x + x')
  | ⟨a, e, h⟩, ⟨b, f, k⟩ => ⟨a + b, by simp [e, f, mul_add], fun p => by grw [Int.cast_add, abs_add_le, h p, k p]⟩
lemma Mult.mul {a : ℤ} (l : |a| ≤ n) : Mult c M x → Mult c (n * M) (a * x)
  | ⟨b, f, k⟩ => ⟨a * b, by simp [f, mul_left_comm], fun p => by rify at l; /-> l : |↑a| ≤ ↑n  ⊢ |↑(a * b)| ≤ ↑n * M -/ grw [Int.cast_mul, abs_mul, l, k p]⟩
lemma Mult.sum {f : ℕ → ℝ} (l : n ≤ k) (h : ∀ i < n, Mult c M (f i)) (z : 0 ≤ M := by positivity) : Mult c (k * M) (∑ i ∈ range n, f i) := by
  refine .mono (M := n * M) ?_ (by gcongr)
  --> ⊢ Mult c (↑n * M) (∑ i ∈ range n, f i)
  induction n with
  --> l : 0 ≤ k;  h : ∀ i < 0, Mult c M (f i)  ⊢ Mult c (↑0 * M) (∑ i ∈ range 0, f i)
  | zero => exact .zero (by simp)
  --> ih : n ≤ k → (∀ i < n, Mult c M (f i)) → Mult c (↑n * M) (∑ i ∈ range n, f i);  l : n + 1 ≤ k
  --> h : ∀ i < n + 1, Mult c M (f i)  ⊢ Mult c (↑(n + 1) * M) (∑ i ∈ range (n + 1), f i)
  | succ n ih => simpa [sum_range_succ, add_mul] using (ih (by omega) fun _ _ => h _ (by omega)).add (h n (by simp))

variable [Fact Facts]

lemma Mult.pass {X : Arr} (T : Typed y) (l : n < passes y) (z : 0 ≤ M) (h : ∀ a i e, Mult c M (X a i e)) (a i e) : Mult c (2 ^ 150 * M) (𝔹 ^ 4 * pass y n X a i e) := by
  have S {x} {f : ℕ → ℝ} (l : x ≤ 4) (h : ∀ e < x, Mult c (2 ^ 50 * M) (f e)) : Mult c (2 ^ 150 * M) (𝔹 ^ 4 * ∑ e ∈ range x, f e / 𝔹 ^ (e + 1)) := by
    rw [mul_sum]
    --> ⊢ Mult c (2 ^ 150 * M) (∑ i ∈ range x, 268435456 ^ 4 * (f i / 268435456 ^ (i + 1)))
    refine (Mult.sum (M := (2 ^ 84 : ℕ) * (2 ^ 50 * M)) l fun e k => ?_).mono (by push_cast; /-> ⊢ 4 * (19342813113834066795298816 * (2 ^ 50 * M)) ≤ 2 ^ 150 * M -/ linarith)
    --> k : e < x  ⊢ Mult c (↑(2 ^ 84) * (2 ^ 50 * M)) (268435456 ^ 4 * (f e / 268435456 ^ (e + 1)))
    have := k.trans_le l
    --> this : e < 4
    convert (h e k).mul (a := 𝔹 ^ (3 - e)) ?_ using 1 <;> interval_cases e <;> norm_num <;> ring
  rw [Machine.pass]
  --> ⊢ Mult c (2 ^ 150 * M) (268435456 ^ 4 * if labels y (n + 1) ≤ a then 0 else if howOf y n = 3 then lin (listOf y n) a fun x => X x i e else ∑ x ∈ range (opOf y (8 * (howOf y n - 1))).vI, coefs (opOf y (8 * (howOf y n - 1))) (pool ((listOf y n).lp + a)).mag x (if howOf y n = 1 then i else e) * X (pool ((listOf y n).lp + a)).lab (if howOf y n = 1 then x else i) (if howOf y n = 1 then e else x))
  split; /-> h✝ : labels y (n + 1) ≤ a  ⊢ Mult c (2 ^ 150 * M) (268435456 ^ 4 * 0) -/ simpa using .zero (by positivity)
  --> h✝ : ¬labels y (n + 1) ≤ a  ⊢ Mult c (2 ^ 150 * M) (268435456 ^ 4 * …)
  split <;> rename_i p q
  --> p : ¬labels y (n + 1) ≤ a;  q : howOf y n = 3
  --> ⊢ Mult c (2 ^ 150 * M) (268435456 ^ 4 * lin (listOf y n) a fun x => X x i e)
  · rw [lin.e]
    --> ⊢ Mult c (2 ^ 150 * M) (268435456 ^ 4 * ∑ e_1 ∈ range (listOf y n).digs, (listed (pool ((listOf y n).lp + (a * (listOf y n).digs + e_1))) (fun x => coefOf x) fun x => X x i e) / 268435456 ^ (e_1 + 1))
    refine S (T.terms n l a (by omega) q).1 fun e _ => listed.e .. ▸
      (Mult.sum (k := 65536) (M := (2 ^ 34 : ℕ) * M) (by delta Nat.cnt; omega) fun i k => coefOf_eq ▸ (h ..).mul ?_).mono (by push_cast; /-> x✝ : e < (listOf y n).digs  ⊢ 65536 * (17179869184 * M) ≤ 2 ^ 50 * M -/ linarith)
    --> x✝ : e < (listOf y n).digs;  k : i < (pool ((listOf y n).lp + (a * (listOf y n).digs + e))).cnt
    --> ⊢ |sco (pool ((pool ((listOf y n).lp + (a * (listOf y n).digs + e))).adr + i))| ≤ ↑(2 ^ 34)
    have := ((T.terms n l a (by omega) q).2 e ‹_›).le i k
    --> this : (pool ((pool ((listOf y n).lp + (a * (listOf y n).digs + e))).adr + i)).mag ≤ 17179869184
    rw [sco, abs_le]; split <;> omega
  --> p : ¬labels y (n + 1) ≤ a;  q : ¬howOf y n = 3  ⊢ Mult c (2 ^ 150 * M) (268435456 ^ 4 * …)
  have O := T.tiled l q
  --> O : opOf y (8 * (howOf y n - 1)) < SZ 0 0
  have K := (T.item n l a (by omega) q).lt.2
  --> K : (pool ((listOf y n).lp + a)).mag < (opOf y (8 * (howOf y n - 1))).mats
  generalize opOf .. = o, ite (howOf y n = 1) i e = j, pool _ = w at O K
  --> o j w : ℕ;  O : o < SZ 0 0;  K : w.mag < o.mats
  --> ⊢ Mult c (2 ^ 150 * M) (268435456 ^ 4 * ∑ x ∈ range o.vI, coefs o w.mag x j * X w.lab (if howOf y n = 1 then x else i) (if howOf y n = 1 then e else x))
  by_cases J : j < o.vJ
  swap; /-> J : ¬j < o.vJ -/ simpa [coefs, J] using .zero (by positivity)
  --> J : j < o.vJ
  rw [sum_eq fun x l => by rw [coefs, if_pos (And.intro l J), tile_eq, sum_mul], sum_comm]
  --> ⊢ Mult c (2 ^ 150 * M) (268435456 ^ 4 * ∑ y_1 ∈ range 4, ∑ x ∈ range o.vI, ↑(↑(cdg (lineOf o.tw w.mag j) y_1 x) - 134217728) / 268435456 ^ (y_1 + 1) * …)
  simp only [div_mul_eq_mul_div, ← sum_div]
  --> ⊢ Mult c (2 ^ 150 * M) (268435456 ^ 4 * ∑ x ∈ range 4, (∑ i_1 ∈ range o.vI, ↑(↑(cdg (lineOf o.tw w.mag j) x i_1) - 134217728) * X w.lab (if howOf y n = 1 then i_1 else i) (if howOf y n = 1 then e else i_1)) / 268435456 ^ (x + 1))
  exact S le_rfl fun e _ => (Mult.sum (M := (MID : ℕ) * M) vI_le fun i _ => (h ..).mul (((lines O K J).holds e).abs_le i)).mono (by push_cast; /-> x✝ : e < 4  ⊢ 65536 * (134217728 * M) ≤ 2 ^ 50 * M -/ linarith)
end

/-- `X x` is the exact array for the initial bond `x`. -/
structure Tracks (d : Exec j pr pt) (k n : ℕ) (X : ℕ → Arr) : Prop where
  int : ∀ x a i e, Mult 1 (2 ^ (150 * n)) (𝔹 ^ (4 * n) * X x a i e)
  zero : ∀ x a i e, (info k).labs ≤ a → X x a i e = 0
  mod : ∀ r < j.first.rows, ∀ a i e, Mult (pr * 𝔹) 0 <| (row d.m k r - ∑ x ∈ range (side j 0), (𝔹 * power pr pt j.width x r * 𝔹 ^ (4 * n) : ℝ) • X x) a i e

lemma mult_of {x : ℝ} (h : ∃ z : ℤ, x = pr * 𝔹 * z) : Mult (pr * 𝔹) 0 x := h.imp fun _ e => ⟨e, fun h => by norm_cast at h; /-> h : pr * 268435456 = 1  ⊢ |↑x✝| ≤ 0 -/ omega⟩

variable [Fact Facts] {d : Exec j pr pt}

lemma Tracks.site {t X} (H : Tracks d (xin t 0) n X) (A : At j t) (p0 : pr ≠ 0) (R : t.rows = j.first.rows) (l : i ≤ passes (typeOf t 0)) :
    Tracks d (arrOf t 0 i) (n + i) fun x => ideal (typeOf t 0) (X x) i := by
  induction i with
  --> l : 0 ≤ passes (typeOf t 0)  ⊢ Tracks d (arrOf t 0 0) (n + 0) fun x => ideal (typeOf t 0) (X x) 0
  | zero => exact xin.e .. ▸ H
  | succ c ih =>
    --> c : ℕ
    --> ih : c ≤ passes (typeOf t 0) → Tracks d (arrOf t 0 c) (n + c) fun x => ideal (typeOf t 0) (X x) c
    --> l : c + 1 ≤ passes (typeOf t 0)
    --> ⊢ Tracks d (arrOf t 0 (c + 1)) (n + (c + 1)) fun x => ideal (typeOf t 0) (X x) (c + 1)
    replace H := ih (by omega)
    --> H : Tracks d (arrOf t 0 c) (n + c) fun x => ideal (typeOf t 0) (X x) c
    have T := A.typed A.terms.1
    --> T : Typed (typeOf t 0)
    refine ⟨fun x a i e => ?_, fun x a i e h => if_pos ((A.shaped A.terms.1 l).eq.2.1 ▸ h), fun r h a i e => ?_⟩
    --> x a e : ℕ
    --> ⊢ Mult 1 (2 ^ (150 * (n + (c + 1)))) (268435456 ^ (4 * (n + (c + 1))) * ideal (typeOf t 0) (X x) (c + 1) a i e)
    · convert Mult.pass (X := (𝔹 ^ (4 * (n + c)) : ℝ) • ideal (typeOf t 0) (X x) c) T l (by positivity) (H.int x) a i e using 1
      --> ⊢ 2 ^ (150 * (n + (c + 1))) = 2 ^ 150 * 2 ^ (150 * (n + c))
      · ring
      --> ⊢ 268435456 ^ (4 * (n + (c + 1))) * … = 268435456 ^ 4 * pass (typeOf t 0) c (268435456 ^ (4 * (n + c)) • ideal (typeOf t 0) (X x) c) a i e
      · simp [Linear.pass.map_smul, ideal]; /-> ⊢ 268435456 ^ (4 * (n + (c + 1))) * pass (typeOf t 0) c (ideal (typeOf t 0) (X x) c) a i e = 268435456 ^ 4 * (268435456 ^ (4 * (n + c)) * pass (typeOf t 0) c (ideal (typeOf t 0) (X x) c) a i e) -/ ring
    --> r : ℕ;  h : r < j.first.rows;  a e : ℕ
    --> ⊢ Mult (↑pr * 268435456) 0 ((row d.m (arrOf t 0 (c + 1)) r - ∑ x ∈ range (side j 0), (268435456 * ↑(power pr pt j.width x r) * 268435456 ^ (4 * (n + (c + 1)))) • ideal (typeOf t 0) (X x) (c + 1)) a i e)
    convert (mult_of ((d.pass A A.terms.1 l (R ▸ h) a i e).mod p0)).add (.pass T l le_rfl (H.mod r h) a i e) using 1
    --> ⊢ 0 = 0 + 2 ^ 150 * 0
    · simp
    --> ⊢ … a i e = val d.m (arrOf t 0 (c + 1)) a i e r - 268435456 ^ 4 * pass (typeOf t 0) c (row d.m (arrOf t 0 c) r) a i e + 268435456 ^ 4 * pass (typeOf t 0) c (row d.m (arrOf t 0 c) r - ∑ x ∈ range (side j 0), (268435456 * ↑(power pr pt j.width x r) * 268435456 ^ (4 * (n + c))) • ideal (typeOf t 0) (X x) c) a i e
    simp [Linear.pass.map_sub, Linear.pass.map_sum, mul_sub, mul_sum, row.eq_1 _ _ _ a, ideal]
    --> ⊢ ∑ x ∈ range (side j 0), … * 268435456 ^ (4 * (n + (c + 1))) * pass (typeOf t 0) c (ideal (typeOf t 0) (X x) c) a i e = ∑ i_1 ∈ range (side j 0), 268435456 ^ 4 * (268435456 * ↑(power pr pt j.width i_1 r) * 268435456 ^ (4 * (n + c)) * pass (typeOf t 0) c (ideal (typeOf t 0) (X i_1) c) a i e)
    sums 0; /-> x✝ : x✝¹ ∈ range (side j 0)  ⊢ 268435456 * ↑(power pr pt j.width x✝¹ r) * 268435456 ^ (4 * (n + (c + 1))) * pass (typeOf t 0) c (ideal (typeOf t 0) (X x✝¹) c) a i e = 268435456 ^ 4 * (268435456 * ↑(power pr pt j.width x✝¹ r) * 268435456 ^ (4 * (n + c)) * pass (typeOf t 0) c (ideal (typeOf t 0) (X x✝¹) c) a i e) -/ ring

def ringEntry (j x i : ℕ) := 𝔹 ^ (4 * passCount j) * (weight (leaf j) 0 (leaf j + 1) / scaleOf j.first 0 * network (VX j.var0 0) (VX j.var0 1) [] (io x, 0) (io i, 0))

lemma ring_mod (d : Exec j pr pt) (A : At j (leaf j)) (E : Exact j) (p0 : pr ≠ 0) (z : nout (VX j.var0 1) = 0) : ∃ z : ℕ → ℕ → ℤ,
    (∀ i < side j 0, ∀ x < side j 0, ringEntry j x i = z x i ∧ |(z x i : ℝ)| ≤ 2 ^ (150 * passCount j)) ∧ (residue d.m pr pt j (xout (leaf j) 0) : ZMod pr) =
      ∑ i ∈ range (side j 0), ∑ x ∈ range (side j 0), (if x / j.width = i / j.width then z x i else 0 : ℤ) * (pt : ZMod pr) ^ (j.width - 1 - x % j.width + i % j.width) := by
  have n0 := A.terms.1
  --> n0 : 0 < j.terms
  have B {i} (h : i ≤ j.steps) : At j (j.first + i) := ⟨A.1, A.2, by omega⟩
  have H (i) (l : i ≤ j.steps) (t) (e : j.first + i = t) : ∃ X, Tracks d (xout t 0) (∑ i ∈ range (i + 1), passes (typeOf (j.first + i) 0)) X ∧
      ∀ x < side j 0, ∀ L ε, meet (frame (typeOf t 0) 1) (X x) (fut L ε 9 · []) =
        weight t 0 (t + 1) / scaleOf j.first 0 * fut (full 0 (t + 1) t 0 L) ε 9 (down (point 0 0 (io x, 0)) 9) [] := by
    induction i using Nat.strong_induction_on generalizing t with | _ i ih
    --> ih : ∀ m < i, m ≤ j.steps → ∀ (t : ℕ), j.first + m = t → ∃ X, Tracks d (xout t 0) (∑ i ∈ range (m + 1), passes (typeOf (j.first + i) 0)) X ∧ ∀ x < side j 0, ∀ (L : ℕ → List ℕ) (ε : ℕ → I), (meet (frame (typeOf t 0) 1) (X x) fun x => fut L ε 9 x []) = weight t 0 (t + 1) / scaleOf j.first 0 * fut (full 0 (t + 1) t 0 L) ε 9 (down (point 0 0 (io x, 0)) 9) []
    replace A := e ▸ B l
    --> A : At j t
    obtain ⟨s, -, r, a, b, P⟩ := e ▸ E.node i (by omega)
    --> s : t.sort = min i 1;  r : t.rows = j.first.rows;  a : lit (typeOf t 0) 9 = 0
    --> b : lets (typeOf t 0) 9 = 1;  P : Plain (typeOf t 0)
    suffices ∃ X, Tracks d (xin t 0) (∑ i ∈ range i, passes (typeOf (j.first + i) 0)) X ∧ ∀ x < side j 0, ∀ L ε,
        lam (typeOf t 0) 0 / lam (typeOf t 0) 1 * meet (frame (typeOf t 0) 0) (X x) (fut (push (typeOf t 0) L) ε 9 · []) =
        weight t 0 (t + 1) / scaleOf j.first 0 * fut (full 0 (t + 1) t 0 L) ε 9 (down (point 0 0 (io x, 0)) 9) [] by
      --> this : ∃ X, Tracks d (xin t 0) (∑ i ∈ range i, passes (typeOf (j.first + i) 0)) X ∧ ∀ x < side j 0, ∀ (L : ℕ → List ℕ) (ε : ℕ → I), (lam (typeOf t 0) 0 / lam (typeOf t 0) 1 * meet (frame (typeOf t 0) 0) (X x) fun x => fut (push (typeOf t 0) L) ε 9 x []) = weight t 0 (t + 1) / scaleOf j.first 0 * fut (full 0 (t + 1) t 0 L) ε 9 (down (point 0 0 (io x, 0)) 9) []
      obtain ⟨X, H, h⟩ := this
      --> X : ℕ → Arr;  H : Tracks d (xin t 0) (∑ i ∈ range i, passes (typeOf (j.first + i) 0)) X
      --> h : ∀ x < side j 0, ∀ (L : ℕ → List ℕ) (ε : ℕ → I), (lam (typeOf t 0) 0 / lam (typeOf t 0) 1 * meet (frame (typeOf t 0) 0) (X x) fun x => fut (push (typeOf t 0) L) ε 9 x []) = weight t 0 (t + 1) / scaleOf j.first 0 * fut (full 0 (t + 1) t 0 L) ε 9 (down (point 0 0 (io x, 0)) 9) []
      have K := H.site A p0 r le_rfl
      --> K : Tracks d (arrOf t 0 (passes (typeOf t 0))) (∑ i ∈ range i, passes (typeOf (j.first + i) 0) + passes (typeOf t 0)) fun x => ideal (typeOf t 0) (X x) (passes (typeOf t 0))
      refine ⟨_, by rwa [sum_range_succ, e, xout.e], fun x k L ε => ?_⟩
      --> x : ℕ;  k : x < side j 0;  L : ℕ → List ℕ;  ε : ℕ → I
      --> ⊢ (meet (frame (typeOf t 0) 1) (ideal (typeOf t 0) (X x) (passes (typeOf t 0))) fun x => fut L ε 9 x []) = …
      rw [← h x k, ← P.pull_eq (X := ideal _ (X x) _) b ((A.shaped n0 le_rfl).eq.2.1 ▸ K.zero x)]
      --> ⊢ (meet (frame (typeOf t 0) 1) (pull (typeOf t 0) 0 …) fun x => fut L ε 9 x []) = lam (typeOf t 0) 0 / lam (typeOf t 0) 1 * meet (frame (typeOf t 0) 0) (X x) fun x => fut (push (typeOf t 0) L) ε 9 x []
      simpa [der, a] using meet_fut (A.step.site 0 n0).type.1 ((xin.e .. ▸ A.shaped n0 (Nat.zero_le _)).eq.2.1 ▸ H.zero x) 0 []
    rw [weight.e]
    --> ⊢ ∃ X, … ∧ ∀ x < side j 0, ∀ (L : ℕ → List ℕ) (ε : ℕ → I), … = (if t + 1 = 0 then 0 else (if t.sort = 0 then scaleOf t 0 else scaleOf t (branch t 0) * weight (srcOf t (branch t 0)) (within t 0) (t + 1 - 1)) * lam (typeOf t 0) 0 / lam (typeOf t 0) 1) / scaleOf j.first 0 * …
    obtain _ | i := i
    --> ih : ∀ m < 0, m ≤ j.steps → ∀ (t : ℕ), j.first + m = t → ∃ X, Tracks d (xout t 0) (∑ i ∈ range (m + 1), passes (typeOf (j.first + i) 0)) X ∧ ∀ x < side j 0, ∀ (L : ℕ → List ℕ) (ε : ℕ → I), (meet (frame (typeOf t 0) 1) (X x) fun x => fut L ε 9 x []) = weight t 0 (t + 1) / scaleOf j.first 0 * fut (full 0 (t + 1) t 0 L) ε 9 (down (point 0 0 (io x, 0)) 9) []
    --> l : 0 ≤ j.steps;  e : j.first + 0 = t;  s : t.sort = min 0 1
    --> ⊢ ∃ X, Tracks d (xin t 0) (∑ i ∈ range 0, passes (typeOf (j.first + i) 0)) X ∧ …
    · obtain rfl : j.first = t := e
      have R := ((A.step.root s).term 0 n0).1
      --> R : frame (typeOf j.first 0) 0 = 0  ⊢ (long)
      have S := xin.e .. ▸ A.shaped n0 (Nat.zero_le _)
      --> S : Shaped (xin j.first 0) (labels (typeOf j.first 0) 0) j.first.rows  ⊢ (long)
      simp only [(A.typed n0).eq, R] at S
      --> S : Shaped (xin j.first 0) 1 j.first.rows  ⊢ (long)
      refine ⟨(unit · 0 0), ⟨fun x a i e => ?_, by simp +contextual [S.eq, unit]; omega, fun r h a i e => mult_of ?_⟩, fun x h L ε => ?_⟩
      --> x a e : ℕ
      --> ⊢ Mult 1 (2 ^ (150 * ∑ i ∈ range 0, passes (typeOf (j.first + i) 0))) (268435456 ^ (4 * ∑ i ∈ range 0, passes (typeOf (j.first + i) 0)) * unit x 0 0 a i e)
      · rw [unit]; split_ifs; /-> h✝² : x = i;  h✝¹ : 0 = e;  h✝ : 0 = a  ⊢ Mult 1 … (… * 1) -/ exact ⟨1, by simp⟩
        --> h✝² : x = i;  h✝¹ : 0 = e;  h✝ : ¬0 = a  ⊢ Mult 1 … (… * 0)
        all_goals exact ⟨0, by simp⟩
      --> r : ℕ;  h : r < j.first.rows;  a e : ℕ
      --> ⊢ ∃ z, (row d.m (xin j.first 0) r - ∑ x ∈ range (side j 0), (268435456 * ↑(power pr pt j.width x r) * 268435456 ^ (4 * ∑ i ∈ range 0, passes (typeOf (j.first + i) 0))) • unit x 0 0) a i e = ↑pr * 268435456 * ↑z
      · have := E.side.1
        --> this : side j 1 = 1
        simp only [side.e] at this ⊢
        --> this : extent (xin j.first 0) 1 1 = 1
        --> ⊢ ∃ z, (row d.m (xin j.first 0) r - ∑ x ∈ range (extent (xin j.first 0) 1 0), …) a i e = ↑pr * 268435456 * ↑z
        by_cases k : a = 0 ∧ e = 0 ∧ i < extent (xin j.first 0) 1 0
        swap; use 0; simp [unit, row, S.val (a := a) (i := i) (e := e) (r := r) (by omega)]; /-> k : ¬(a = 0 ∧ e = 0 ∧ i < extent (xin j.first 0) 1 0)  ⊢ i < extent (xin j.first 0) 1 0 → 0 = e → 0 = a → power pr pt j.width i r = 0 -/ omega
        --> k : a = 0 ∧ e = 0 ∧ i < extent (xin j.first 0) 1 0
        simp [unit, row, k, ((A.all d.run.fed).power s i k.2.2 0 (by omega) r h).resolve_left p0]
        --> ⊢ ∃ z, (↑((134217728 + power pr pt j.width i r) % pr) - 134217728) * 268435456 - 268435456 * ↑(power pr pt j.width i r) = ↑pr * 268435456 * ↑z
        have := (MID + power pr pt j.width i r).div_add_mod pr
        --> this : pr * ((134217728 + power pr pt j.width i r) / pr) + (134217728 + power pr pt j.width i r) % pr = 134217728 + power pr pt j.width i r
        generalize (_ : ℕ) / pr = a, _ % pr = b at this ⊢
        --> k : a✝ = 0 ∧ e = 0 ∧ i < extent (xin j.first 0) 1 0;  b : ℕ
        --> this : pr * a + b = 134217728 + power pr pt j.width i r
        --> ⊢ ∃ z, (↑b - 134217728) * 268435456 - 268435456 * ↑(power pr pt j.width i r) = ↑pr * 268435456 * ↑z
        use -a; rify at this; push_cast; /-> this : ↑pr * ↑a + ↑b = 134217728 + ↑(power pr pt j.width i r)  ⊢ (↑b - 134217728) * 268435456 - 268435456 * ↑(power pr pt j.width i r) = ↑pr * 268435456 * -↑a -/ linarith
      --> x : ℕ;  h : x < side j 0;  L : ℕ → List ℕ;  ε : ℕ → I  ⊢ (long)
      · rw [R, meet_unit (side.e .. ▸ h) (by simp [← side.e, E.side])]
        simp [s, full, io, mul_div_assoc, E.eq.2.2.1.ne']
    --> ih : ∀ m < i + 1, …;  l : i + 1 ≤ j.steps;  e : j.first + (i + 1) = t;  s : t.sort = min (i + 1) 1
    --> ⊢ ∃ X, Tracks d (xin t 0) (∑ i ∈ range (i + 1), passes (typeOf (j.first + i) 0)) X ∧ …
    obtain ⟨X, H, h⟩ := ih i (by simp) (by omega) _ rfl
    --> X : ℕ → Arr
    --> H : Tracks d (xout (j.first + i) 0) (∑ i ∈ range (i + 1), passes (typeOf (j.first + i) 0)) X
    --> h : ∀ x < side j 0, ∀ (L : ℕ → List ℕ) (ε : ℕ → I), (meet (frame (typeOf (j.first + i) 0) 1) (X x) fun x => fut L ε 9 x []) = weight (j.first + i) 0 (j.first + i + 1) / scaleOf j.first 0 * fut (full 0 (j.first + i + 1) (j.first + i) 0 L) ε 9 (down (point 0 0 (io x, 0)) 9) []
    have S := A.step.source (by omega) 0 (A.step.paths (by omega)).1
    --> S : Source j t 0 (srcOf t 0)
    have c : srcOf t 0 = j.first + i := by have := e ▸ E.chain (i + 1); /-> this : i + 1 < j.steps + 1 → i + 1 = 0 ∨ srcOf t 0 + 1 = t -/ omega
    rw [c] at S
    --> S : Source j t 0 (j.first + i)
    refine ⟨X, (S.plain (by omega) 0 n0).1 ▸ H, fun x k L ε => ?_⟩
    --> x : ℕ;  k : x < side j 0;  L : ℕ → List ℕ;  ε : ℕ → I
    rw [← S.frame 0 n0, h x k, add_assoc, e]
    --> ⊢ … * (weight (j.first + i) 0 t / scaleOf j.first 0 * fut (full 0 t (j.first + i) 0 (push (typeOf t 0) L)) ε 9 (down (point 0 0 (io x, 0)) 9) []) = …
    simp [full, s, branch.e, within.e, c, (E.node i (by omega)).2.1, S.one (by omega)]; /-> ⊢ … = weight (j.first + i) 0 t * lam (typeOf t 0) 0 / lam (typeOf t 0) 1 / scaleOf j.first 0 * fut (full 0 t (j.first + i) 0 (push (typeOf t 0) L)) ε 9 (down (point 0 0 (io x, 0)) 9) [] -/ ring
  obtain ⟨X, H, h⟩ := H _ le_rfl _ (leaf.e j).symm
  --> X : ℕ → Arr
  --> H : Tracks d (xout (leaf j) 0) (∑ i ∈ range (j.steps + 1), passes (typeOf (j.first + i) 0)) X
  --> h : ∀ x < side j 0, ∀ (L : ℕ → List ℕ) (ε : ℕ → I), (meet (frame (typeOf (leaf j) 0) 1) (X x) fun x => fut L ε 9 x []) = weight (leaf j) 0 (leaf j + 1) / scaleOf j.first 0 * fut (full 0 (leaf j + 1) (leaf j) 0 L) ε 9 (down (point 0 0 (io x, 0)) 9) []
  rw [← passCount.e] at H
  --> H : Tracks d (xout (leaf j) 0) (passCount j) X
  have N := leaf.e j ▸ E.node j.steps (by simp)
  --> N : (leaf j).sort = min j.steps 1 ∧ (leaf j).paths = 1 ∧ (leaf j).rows = j.first.rows ∧ lit (typeOf (leaf j) 0) 9 = 0 ∧ lets (typeOf (leaf j) 0) 9 = 1 ∧ Plain (typeOf (leaf j) 0)
  obtain ⟨f, P⟩ := A.job.leaf A.mode 0 n0
  --> f : frame (typeOf (leaf j) 0) 1 = 0;  P : Plain (typeOf (leaf j) 0)
  choose Z a b using (H.int · 0 · 0)
  --> Z : ℕ → ℕ → ℤ;  a : ∀ (x1 x2 : ℕ), 268435456 ^ (4 * passCount j) * X x1 0 x2 0 = 1 * ↑(Z x1 x2)
  --> b : ∀ (x1 x2 : ℕ), 1 = 1 → |↑(Z x1 x2)| ≤ 2 ^ (150 * passCount j)
  simp only [one_mul] at a
  --> a : ∀ (x1 x2 : ℕ), 268435456 ^ (4 * passCount j) * X x1 0 x2 0 = ↑(Z x1 x2)
  refine ⟨Z, fun i p x q => ⟨.trans (congrArg (𝔹 ^ _ * · : ℝ → ℝ) ?_) (a x i), b x i rfl⟩, ?_⟩
  --> i : ℕ;  p : i < side j 0;  x : ℕ;  q : x < side j 0
  --> ⊢ weight (leaf j) 0 (leaf j + 1) / scaleOf j.first 0 * network (VX j.var0 0) (VX j.var0 1) [] (io x, 0) (io i, 0) = X x 0 i 0
  · have := h x q (fun _ => []) (point 0 0 (io i, 0))
    --> this : (meet (frame (typeOf (leaf j) 0) 1) (X x) fun x => fut (fun x => []) (point 0 0 (io i, 0)) 9 x []) = weight (leaf j) 0 (leaf j + 1) / scaleOf j.first 0 * fut (full 0 (leaf j + 1) (leaf j) 0 fun x => []) (point 0 0 (io i, 0)) 9 (down (point 0 0 (io x, 0)) 9) []
    rw [f, meet_nil, ((A.job.follows A.mode 0 (by omega)).fut n0).2 [] _ _ z.symm, Gap.io_val (by grw [p, side.e, extent_lt]; simp)] at this
    --> this : X x 0 i ↑(io i, 0).2 = … * network (VX (j.var0 + 0) (2 * 0)) (VX (j.var0 + 0) (2 * 0 + 1)) [] (io x, 0) (io i, 0)
    exact this.symm
  --> ⊢ … = ∑ i ∈ range (side j 0), ∑ x ∈ range (side j 0), ↑(if x / j.width = i / j.width then Z x i else 0) * …
  have G := xout.e .. ▸ d.good A n0 le_rfl
  --> G : Good d.m pr (xout (leaf j) 0) (labels (typeOf (leaf j) 0) (passes (typeOf (leaf j) 0))) (leaf j).rows
  trans ∑ i ∈ range (side j 0), dg d.m (xout (leaf j) 0) 1 0 i 0 (i / j.width) * (pt : ZMod pr) ^ (i % j.width)
  --> ⊢ … = ∑ i ∈ range (side j 0), ↑(dg d.m (xout (leaf j) 0) 1 0 i 0 (i / j.width)) * ↑pt ^ (i % j.width)
  · rw [Prob.sum_cut E.side.2.1.1 fun _ _ => by rw [G.1.dg (by omega)]; /-> x✝ : extent (xout (leaf j) 0) 1 0 ≤ x✝¹  ⊢ ↑0 * ↑pt ^ (x✝¹ % j.width) = 0 -/ simp]
    --> ⊢ … = ∑ i ∈ range (extent (xout (leaf j) 0) 1 0), …
    simp [residue.e, powmod_eq, Nat.cast_pred (Nat.pos_of_ne_zero p0), dg, rot, dgOf.e, dgAt.e, sub_eq_add_neg]
  --> ⊢ ∑ i ∈ range (side j 0), ↑(dg d.m (xout (leaf j) 0) 1 0 i 0 (i / j.width)) * ↑pt ^ (i % j.width) = …
  refine sum_eq fun i l => ?_
  --> i : ℕ;  l : i < side j 0
  --> ⊢ ↑(dg d.m (xout (leaf j) 0) 1 0 i 0 (i / j.width)) * ↑pt ^ (i % j.width) = ∑ x ∈ range (side j 0), ↑(if x / j.width = i / j.width then Z x i else 0) * ↑pt ^ (j.width - 1 - x % j.width + i % j.width)
  obtain ⟨c, e, -⟩ := H.mod (i / j.width) (Nat.div_lt_of_lt_mul (l.trans_le E.side.2.1.2)) 0 i 0
  --> c : ℤ
  --> e : (row d.m (xout (leaf j) 0) (i / j.width) - ∑ x ∈ range (side j 0), (268435456 * ↑(power pr pt j.width x (i / j.width)) * 268435456 ^ (4 * passCount j)) • X x) 0 i 0 = ↑pr * 268435456 * ↑c
  simp [row, val_eq, G.1.eq, P.size, f, N, (A.typed n0).eq, (G.narrow p0).dg G.1, mul_assoc, a, ← mul_sum] at e
  --> e : ↑(dg d.m (xout (leaf j) 0) 1 0 i 0 (i / j.width)) * 268435456 - 268435456 * ∑ i_1 ∈ range (side j 0), ↑(power pr pt j.width i_1 (i / j.width)) * ↑(Z i_1 i) = ↑pr * (268435456 * ↑c)
  rw [show dg .. = ∑ x ∈ range (side j 0), power pr pt j.width x (i / j.width) * Z x i + pr * c by rify; /-> ⊢ ↑(dg d.m (xout (leaf j) 0) 1 0 i 0 (i / j.width)) = ∑ x ∈ range (side j 0), … * ↑(Z x i) + ↑pr * ↑c -/ linarith]
  --> ⊢ ↑(∑ x ∈ range (side j 0), ↑(power pr pt j.width x (i / j.width)) * Z x i + ↑pr * c) * ↑pt ^ (i % j.width) = …
  simp [sum_mul, power.e, powmod_eq]; sums 0; /-> x✝ : x✝¹ ∈ range (side j 0)  ⊢ (if x✝¹ / j.width = i / j.width then ↑pt ^ (j.width - 1 - x✝¹ % j.width) * ↑(Z x✝¹ i) * ↑pt ^ (i % j.width) else 0) = if x✝¹ / j.width = i / j.width then ↑(Z x✝¹ i) * ↑pt ^ (j.width - 1 - x✝¹ % j.width + i % j.width) else 0 -/ ring_nf

open Polynomial in
theorem ring_eq (h : j < SZ 7 0) (z : j.mode = 1) (o : nout (VX j.var0 1) = 0) :
    ring j = ∑ a ∈ range (side j 0), network (VX j.var0 0) (VX j.var0 1) [] (io a, 0) (io a, 0) := by
  have A := at_leaf h
  --> A : At j (leaf j)
  have E := A.job.exact z
  --> E : Exact j
  obtain ⟨w0, w1⟩ := E.side.2.2
  --> w0 : 0 < j.width;  w1 : j.width ≤ 8192
  obtain ⟨P, hP⟩ : ∃ P : ℤ[X], P = ∑ i ∈ range (side j 0), ∑ x ∈ range (side j 0), monomial (j.width - 1 - x % j.width + i % j.width)
    (if x / j.width = i / j.width then ⌊ringEntry j x i⌋ else 0) - ∑ k ∈ range (2 * j.width),
    monomial k ((∑ i ∈ range j.bytes, (cd j k i - 128 : ℤ) * 256 ^ i) * ∏ i ∈ range 16, (common j (2 * i) : ℤ) ^ common j (2 * i + 1)) := ⟨_, rfl⟩
  have c : P.coeff (j.width - 1) = ∑ a ∈ range (side j 0), (⌊ringEntry j a a⌋ : ℝ) - middle j := by
    simp only [hP, coeff_sub, finsetSum_coeff, coeff_monomial]
    --> ⊢ ↑((∑ x ∈ range (side j 0), ∑ x_1 ∈ range (side j 0), if j.width - 1 - x_1 % j.width + x % j.width = j.width - 1 then if x_1 / j.width = x / j.width then ⌊ringEntry j x_1 x⌋ else 0 else 0) - ∑ x ∈ range (2 * j.width), if x = j.width - 1 then (∑ i ∈ range j.bytes, (↑(cd j x i) - 128) * 256 ^ i) * ∏ i ∈ range 16, ↑(common j (2 * i)) ^ common j (2 * i + 1) else 0) = …
    rw [sum_eq fun i h => sum_eq_single_of_mem i (mem_range.2 h) fun x _ k => ite_eq_right_iff.2 fun _ => if_neg fun e =>
      k (Nat.ext_div_mod e (by have := x.mod_lt w0; omega)), sum_eq fun i h => if_pos (by have := i.mod_lt w0; omega), sum_ite_eq', if_pos (mem_range.2 (by omega))]
    --> ⊢ ↑((∑ i ∈ range (side j 0), if i / j.width = i / j.width then ⌊ringEntry j i i⌋ else 0) - (∑ i ∈ range j.bytes, (↑(cd j (j.width - 1) i) - 128) * 256 ^ i) * …) = …
    simp [middle.e]
  have H (d) (D : d ∈ Ok j) (k) (l : k < 3) : (∀ a < side j 0, ⌊ringEntry j a a⌋ = ringEntry j a a ∧ |ringEntry j a a| ≤ 2 ^ (150 * passCount j)) ∧
      Prob.Hit P MID (roll (part d k) / MID) (roll (part d k) % MID) (prime (MID + roll (part d k) / MID) 256) := ?_
  · obtain ⟨d, D⟩ := exists_ok h
    --> d : Draw;  D : d ∈ Ok j
    have k := (H d D 0 (by simp)).1
    --> k : ∀ a < side j 0, ↑⌊ringEntry j a a⌋ = ringEntry j a a ∧ |ringEntry j a a| ≤ 2 ^ (150 * passCount j)
    rw [sum_eq fun a h => (k a h).1] at c
    --> c : ↑(P.coeff (j.width - 1)) = ∑ i ∈ range (side j 0), ringEntry j i i - middle j
    suffices P.coeff (j.width - 1) = 0 by
      --> this : P.coeff (j.width - 1) = 0
      obtain ⟨-, -, _, _⟩ := E.eq
      --> left✝ : 0 < scaleOf j.first 0;  right✝ : 0 < weight (leaf j) 0 (leaf j + 1)
      rw [this, Int.cast_zero, eq_comm, sub_eq_zero] at c
      --> c : ∑ i ∈ range (side j 0), ringEntry j i i = middle j
      simp [ring.e, ← c, ringEntry, ← mul_sum]; /-> ⊢ 268435456 ^ (4 * passCount j) * (weight (leaf j) 0 (leaf j + 1) / scaleOf j.first 0 * ∑ i ∈ range (side j 0), network (VX j.var0 0) (VX j.var0 1) [] (io i, 0) (io i, 0)) * scaleOf j.first 0 / (weight (leaf j) 0 (leaf j + 1) * 268435456 ^ (4 * passCount j)) = ∑ i ∈ range (side j 0), network (VX j.var0 0) (VX j.var0 1) [] (io i, 0) (io i, 0) -/ field
    by_contra n
    --> n : ¬P.coeff (j.width - 1) = 0  ⊢ False
    refine (passing h).not_ge <| (Prob.law_hit ?_ n ?_ fun y => prime (MID + y) 256).trans' <|
      MeasureTheory.measureReal_mono fun d D k l => by simpa only [roll.e] using (H d D k l).2
    --> ⊢ P.natDegree ≤ 16384
    · grw [hP, natDegree_sub_le]
      --> ⊢ max (∑ i ∈ range (side j 0), ∑ x ∈ range (side j 0), (monomial (j.width - 1 - x % j.width + i % j.width)) (if x / j.width = i / j.width then ⌊ringEntry j x i⌋ else 0)).natDegree (∑ k ∈ range (2 * j.width), (monomial k) ((∑ i ∈ range j.bytes, (↑(cd j k i) - 128) * 256 ^ i) * ∏ i ∈ range 16, ↑(common j (2 * i)) ^ common j (2 * i + 1))).natDegree ≤ 16384
      apply max_le <;> repeat refine natDegree_sum_le_of_forall_le _ _ fun i h => ?_; rw [mem_range] at h; have := i.mod_lt w0
      --> h✝ : i✝ < side j 0;  this✝ : i✝ % j.width < j.width;  i : ℕ;  h : i < side j 0
      --> this : i % j.width < j.width
      --> ⊢ ((monomial (j.width - 1 - i % j.width + i✝ % j.width)) (if i / j.width = i✝ / j.width then ⌊ringEntry j i i✝⌋ else 0)).natDegree ≤ 16384
      all_goals grw [natDegree_monomial_le]; omega
    --> ⊢ (P.coeff (j.width - 1)).natAbs < 134217728 ^ 400
    · rw [← Nat.cast_lt (α := ℝ), Nat.cast_natAbs, Int.cast_abs, Nat.cast_pow]
      --> ⊢ |↑(P.coeff (j.width - 1))| < ↑134217728 ^ 400
      refine E.small.trans_le' ?_
      --> ⊢ |↑(P.coeff (j.width - 1))| ≤ ↑(side j 0) * 2 ^ (150 * passCount j) + |middle j|
      grw [c, abs_sub, abs_sum_le_sum_abs, sum_le_sum fun a h => (k a (mem_range.1 h)).2]; /-> ⊢ ∑ i ∈ range (side j 0), 2 ^ (150 * passCount j) + |middle j| ≤ … -/ simp
  --> ⊢ (∀ a < side j 0, ↑⌊ringEntry j a a⌋ = ringEntry j a a ∧ |ringEntry j a a| ≤ 2 ^ (150 * passCount j)) ∧ Prob.Hit P 134217728 (roll (part d k) / 134217728) (roll (part d k) % 134217728) (prime (134217728 + roll (part d k) / 134217728) 256)
  obtain ⟨v, D, e⟩ := D
  --> v : ℕ → ℝ;  D : Done d j v;  e : ∀ k < j.reps, v k = task d j k
  rw [← E.eq.2.1] at l
  --> l : k < j.reps
  obtain ⟨⟨a, b⟩, f⟩ := D.trial z k l
  --> f : v k = ↑(wanted j (prime (134217728 + roll (part d k) / 134217728) 256) (roll (part d k) % 134217728))
  --> a : 134217728 + roll (part d k) / 134217728 ≤ prime (134217728 + roll (part d k) / 134217728) 256 ∧ prime (134217728 + roll (part d k) / 134217728) 256 < 134217728 + roll (part d k) / 134217728 + 256
  --> b : factors (prime (134217728 + roll (part d k) / 134217728) 256) = 0
  have r := roll.e _ ▸ randint_lt (part d k) 0 (n := 18014364149743616) (by simp)
  --> r : roll (part d k) < 18014364149743616
  simp only [e k l, task.e, z, if_true, report.e, one_ne_zero, false_and, if_false] at f
  --> f : job d j k … (roll (part d k) % 134217728) = ↑(wanted j (prime (134217728 + roll (part d k) / 134217728) 256) (roll (part d k) % 134217728))
  generalize prime .. = p at *
  --> p : ℕ
  --> a : 134217728 + roll (part d k) / 134217728 ≤ p ∧ p < 134217728 + roll (part d k) / 134217728 + 256
  --> b : factors p = 0
  --> f : job d j k p (roll (part d k) % 134217728) = ↑(wanted j p (roll (part d k) % 134217728))
  --> ⊢ … ∧ Prob.Hit P 134217728 (roll (part d k) / 134217728) (roll (part d k) % 134217728) p
  have p0 : p ≠ 0 := by omega
  obtain ⟨w, -, g⟩ := exec_of (f.ge.trans' (Nat.cast_nonneg _)) (by omega)
  --> w : Exec j p (roll (part d k) % 134217728)
  --> g : job d j k p (roll (part d k) % 134217728) = if p = 0 then final w.m j (leaf j) else ↑(residue w.m p (roll (part d k) % 134217728) j (xout (leaf j) 0))
  obtain ⟨x, s, t⟩ := ring_mod w A E p0 o
  --> x : ℕ → ℕ → ℤ
  --> s : ∀ i < side j 0, ∀ x_1 < side j 0, ringEntry j x_1 i = ↑(x x_1 i) ∧ |↑(x x_1 i)| ≤ 2 ^ (150 * passCount j)
  --> t : ↑(residue w.m p (roll (part d k) % 134217728) j (xout (leaf j) 0)) = ∑ i ∈ range (side j 0), ∑ x_1 ∈ range (side j 0), ↑(if x_1 / j.width = i / j.width then x x_1 i else 0) * ↑(roll (part d k) % 134217728) ^ (j.width - 1 - x_1 % j.width + i % j.width)
  rw [g, if_neg p0, Nat.cast_inj] at f
  --> f : residue w.m p (roll (part d k) % 134217728) j (xout (leaf j) 0) = wanted j p (roll (part d k) % 134217728)
  refine ⟨fun a h => by simp [s a h a h], ⟨a.1, a.2, Nat.prime_def_le_sqrt.2 ⟨by omega, fun i h k e => ?_⟩⟩, ?_⟩
  --> l : k✝ < j.reps;  r : roll (part d k✝) < 18014364149743616
  --> a : 134217728 + roll (part d k✝) / 134217728 ≤ p ∧ p < 134217728 + roll (part d k✝) / 134217728 + 256
  --> w : Exec j p (roll (part d k✝) % 134217728)
  --> f : residue w.m p (roll (part d k✝) % 134217728) j (xout (leaf j) 0) = wanted j p (roll (part d k✝) % 134217728)
  --> g : job d j k✝ p (roll (part d k✝) % 134217728) = if p = 0 then final w.m j (leaf j) else ↑(residue w.m p (roll (part d k✝) % 134217728) j (xout (leaf j) 0))
  --> t : ↑(residue w.m p (roll (part d k✝) % 134217728) j (xout (leaf j) 0)) = ∑ i ∈ range (side j 0), ∑ x_1 ∈ range (side j 0), … * ↑(roll (part d k✝) % 134217728) ^ …
  --> i : ℕ;  h : 2 ≤ i;  k : i ≤ p.sqrt;  e : i ∣ p  ⊢ False
  · have : p.sqrt < 16385 := Nat.sqrt_lt.2 (by omega)
    rw [factors.e, sum_eq_zero_iff] at b
    --> b : ∀ i ∈ range 16384, (if p % (i + 2) = 0 then 1 else 0) = 0
    simpa [h, Nat.mod_eq_zero_of_dvd e] using b (i - 2) (mem_range.2 (by omega))
  --> ⊢ (aeval ↑(roll (part d k) % 134217728)) P = 0
  simp only [hP, map_sub, map_sum (aeval _), aeval_monomial, eq_intCast]
  --> ⊢ ∑ x ∈ range (side j 0), ∑ x_1 ∈ range (side j 0), ↑(if x_1 / j.width = x / j.width then ⌊ringEntry j x_1 x⌋ else 0) * ↑(roll (part d k) % 134217728) ^ (j.width - 1 - x_1 % j.width + x % j.width) - ∑ x ∈ range (2 * j.width), ↑((∑ i ∈ range j.bytes, (↑(cd j x i) - 128) * 256 ^ i) * ∏ i ∈ range 16, ↑(common j (2 * i)) ^ common j (2 * i + 1)) * ↑(roll (part d k) % 134217728) ^ x = 0
  rw [sum_eq fun b h => sum_eq fun a k => by rw [(s b h a k).1, Int.floor_intCast], ← t, f]
  --> ⊢ ↑(wanted j p (roll (part d k) % 134217728)) - … = 0
  simp [wanted.e, powmod_eq, commonMod_eq, Nat.cast_pred (Nat.pos_of_ne_zero p0), sub_eq_add_neg, mul_right_comm _ (Finset.prod ..), ← sum_mul]

end
end Numerics.Machine

end

section -- G.Row


/-! A row with a given family of interval defects, with its bonds written out. -/

namespace Gap
open Finset Matrix
noncomputable section
set_option maxHeartbeats 200000

abbrev Iv := ℕ × ℕ

def ivs (n : ℕ) : Finset Iv := {I ∈ Iic n ×ˢ Iic n | I.1 < I.2}

@[simp, grind =] lemma mem_ivs {n I} : I ∈ ivs n ↔ I.1 < I.2 ∧ I.2 ≤ n := by simp [ivs]; /-> ⊢ (I.1 ≤ n ∧ I.2 ≤ n) ∧ I.1 < I.2 ↔ I.1 < I.2 ∧ I.2 ≤ n -/ omega

def Fam (n : ℕ) (S : Finset Iv) : Prop :=
  ∀ I ∈ S, I.1 < I.2 ∧ I.2 ≤ n ∧ ∀ J ∈ S, I = J ∨ I.2 ≤ J.1 ∨ J.2 ≤ I.1

def Cov (S : Finset Iv) (x : ℕ) : Prop := ∃ I ∈ S, I.1 < x ∧ x ≤ I.2
deriving Decidable

def wt (f : ℕ → ℝ) (d : Iv → ℝ) (n : ℕ) (S : Finset Iv) : ℝ :=
  ind (Fam n S) * (∏ I ∈ S, d I) * ∏ x ∈ Ioc 0 n, if Cov S x then 1 else f x

variable {S : Finset Iv} {n i j : ℕ}

lemma wt_zero (f d) : wt f d 0 S = ind (S = ∅) := by
  have : Fam 0 S ↔ S = ∅ := by simp only [eq_empty_iff_forall_notMem]; /-> ⊢ Fam 0 S ↔ ∀ (x : Iv), x ∉ S -/ grind [Fam]
  rw [wt, this]
  --> ⊢ ((ind (S = ∅) * ∏ I ∈ S, d I) * ∏ x ∈ Ioc 0 0, if Cov S x then 1 else f x) = ind (S = ∅)
  by_cases h : S = ∅ <;> simp [h]

lemma wt_succ (h : ∀ I ∈ S, I.2 ≠ n + 1) (f d) : wt f d (n + 1) S = f (n + 1) * wt f d n S := by
  rw [wt, wt, prod_Ioc_succ_top n.zero_le, show Fam (n + 1) S ↔ Fam n S by grind [Fam]]
  --> ⊢ (ind (Fam n S) * ∏ I ∈ S, d I) * ((∏ k ∈ Ioc 0 n, if Cov S k then 1 else f k) * if Cov S (n + 1) then 1 else f (n + 1)) = f (n + 1) * ((ind (Fam n S) * ∏ I ∈ S, d I) * ∏ x ∈ Ioc 0 n, if Cov S x then 1 else f x)
  by_cases k : Fam n S
  --> k : Fam n S
  · rw [if_neg (by grind [Fam, Cov])]; /-> ⊢ (ind (Fam n S) * ∏ I ∈ S, d I) * (… * f (n + 1)) = … -/ ring
  --> k : ¬Fam n S
  · simp [k]

lemma wt_insert (h : i < j) (k : (i, j) ∉ S) (f d) : wt f d j (insert (i, j) S) = d (i, j) * wt f d i S := by
  have : Fam j (insert (i, j) S) ↔ Fam i S := by simp only [Fam, forall_mem_insert]; /-> ⊢ ((i < j ∧ j ≤ j ∧ (True ∨ j ≤ i ∨ j ≤ i) ∧ ∀ x ∈ S, (i, j) = x ∨ j ≤ x.1 ∨ x.2 ≤ i) ∧ ∀ x ∈ S, x.1 < x.2 ∧ x.2 ≤ j ∧ (x = (i, j) ∨ x.2 ≤ i ∨ j ≤ x.1) ∧ ∀ x_1 ∈ S, x = x_1 ∨ x.2 ≤ x_1.1 ∨ x_1.2 ≤ x.1) ↔ ∀ I ∈ S, I.1 < I.2 ∧ I.2 ≤ i ∧ ∀ J ∈ S, I = J ∨ I.2 ≤ J.1 ∨ J.2 ≤ I.1 -/ grind
  rw [wt, wt, prod_insert k, this]
  --> ⊢ (ind (Fam i S) * (d (i, j) * ∏ x ∈ S, d x) * ∏ x ∈ Ioc 0 j, if Cov (insert (i, j) S) x then 1 else f x) = d (i, j) * ((ind (Fam i S) * ∏ I ∈ S, d I) * ∏ x ∈ Ioc 0 i, if Cov S x then 1 else f x)
  by_cases k : Fam i S
  --> k : Fam i S
  · simp only [k, ind_true, one_mul, mul_assoc, Cov, exists_mem_insert]
    --> ⊢ d (i, j) * ((∏ x ∈ S, d x) * ∏ x ∈ Ioc 0 j, if i < x ∧ x ≤ j ∨ ∃ x_1 ∈ S, x_1.1 < x ∧ x ≤ x_1.2 then 1 else f x) = d (i, j) * ((∏ I ∈ S, d I) * ∏ x ∈ Ioc 0 i, if ∃ I ∈ S, I.1 < x ∧ x ≤ I.2 then 1 else f x)
    congr 2
    --> ⊢ (∏ x ∈ Ioc 0 j, …) = …
    exact (prod_subset_one_on_sdiff (by grind) (by grind) (by grind)).symm
  --> k : ¬Fam i S
  · simp [k]

lemma wt_congr {f f' d d'} (h : ∀ x ≤ n, f x = f' x) (k : ∀ I ∈ S, I.1 < I.2 → I.2 ≤ n → d I = d' I) :
    wt f d n S = wt f' d' n S := by
  by_cases a : Fam n S
  --> a : Fam n S
  · rw [wt, wt, prod_congr rfl fun I h => k I h (a I h).1 (a I h).2.1]
    --> ⊢ (ind (Fam n S) * S.prod d' * ∏ x ∈ Ioc 0 n, if Cov S x then 1 else f x) = (ind (Fam n S) * ∏ I ∈ S, d' I) * ∏ x ∈ Ioc 0 n, if Cov S x then 1 else f' x
    exact congrArg _ (prod_congr rfl (by grind))
  --> a : ¬Fam n S
  · simp [wt, a]

variable {B C : Type} [Fintype B] [Inhabited B] [Fintype C] [Inhabited C]

def unit (b : B) : ℝ := ind (b = default)

def seg (A : Mat B B) (I : Iv) (κ : ℕ → B) : ℝ := A (κ I.2) (κ I.1) * ind (∀ x ∈ Ioo I.1 I.2, κ x = default)

def rowf (F : ℕ → Mat B B) (D : Iv → Mat B B) (n : ℕ) (S : Finset Iv) (κ : ℕ → B) : ℝ :=
  wt (fun x => F x (κ x) (κ (x - 1))) (fun I => seg (D I) I κ) n S

def val (n : ℕ) (f : (ℕ → B) → ℝ) (b : B) : ℝ := ∑ κ ∈ box (Ioc 0 n), ind (κ n = b) * f κ

def row (F : ℕ → Mat B B) (D : Iv → Mat B B) (n : ℕ) (S : Finset Iv) : B → ℝ := val n (rowf F D n S)

variable (F : ℕ → Mat B B) (D : Iv → Mat B B)

lemma seg_congr (A : Mat B B) {I : Iv} {κ κ'} (h : I.1 ≤ I.2) (k : ∀ x, I.1 ≤ x → x ≤ I.2 → κ x = κ' x) :
    seg A I κ = seg A I κ' := by
  unfold seg; /-> ⊢ A (κ I.2) (κ I.1) * ind (∀ x ∈ Ioo I.1 I.2, κ x = default) = A (κ' I.2) (κ' I.1) * ind (∀ x ∈ Ioo I.1 I.2, κ' x = default) -/ congr 2 <;> grind

lemma val_seg (h : i < j) (A) : val j (fun κ => seg A (i, j) κ * rowf F D i S κ) = A *ᵥ row F D i S := by
  classical
  ext b
  --> b : B  ⊢ val j (fun κ => seg A (i, j) κ * rowf F D i S κ) b = (A *ᵥ row F D i S) b
  simp only [val, row, mulVec, dotProduct, mul_sum]
  --> ⊢ ∑ x ∈ box (Ioc 0 j), ind (x j = b) * (seg A (i, j) x * rowf F D i S x) = ∑ i_1, ∑ i_2 ∈ box (Ioc 0 i), A b i_1 * (ind (i_2 i = i_1) * rowf F D i S i_2)
  rw [sum_comm, ← Ioc_union_Ioc_eq_Ioc i.zero_le h.le, sum_agree_union (Ioc_disjoint_Ioc_of_le le_rfl)]
  --> ⊢ ∑ τ ∈ agree (Ioc 0 i) fun x => default, ∑ τ' ∈ agree (Ioc i j) τ, ind (τ' j = b) * (seg A (i, j) τ' * rowf F D i S τ') = ∑ y ∈ box (Ioc 0 i), ∑ x, A b x * (ind (y i = x) * rowf F D i S y)
  refine sum_congr rfl fun κ hκ => ?_
  --> κ : ℕ → B;  hκ : κ ∈ box (Ioc 0 i)
  --> ⊢ ∑ τ' ∈ agree (Ioc i j) κ, … = ∑ x, A b x * (ind (κ i = x) * rowf F D i S κ)
  rw [mem_agree] at hκ
  --> hκ : ∀ i_1 ∉ Ioc 0 i, κ i_1 = default
  rw [sum_eq_single_of_mem (Function.update κ j b) (by simp; /-> ⊢ ∀ (i_1 : ℕ), (i < i_1 → j < i_1) → Function.update κ j b i_1 = κ i_1 -/ grind)]
  --> ⊢ ind (Function.update κ j b j = b) * (seg A (i, j) (Function.update κ j b) * rowf F D i S (Function.update κ j b)) = …
  · rw [rowf, wt_congr (f' := fun x => F x (κ x) (κ (x - 1))) (by grind)
      fun I _ h _ => seg_congr (κ' := κ) _ h.le (by grind), seg, ind_eq (∀ _, _), if_pos (by grind)]
    --> ⊢ ind (Function.update κ j b j = b) * (A (Function.update κ j b (i, j).2) (Function.update κ j b (i, j).1) * 1 * wt (fun x => F x (κ x) (κ (x - 1))) (fun I => seg (D I) I κ) i S) = …
    simp [ind_eq, h.ne, rowf]
  --> ⊢ ∀ b_1 ∈ agree (Ioc i j) κ, b_1 ≠ Function.update κ j b → ind (b_1 j = b) * (seg A (i, j) b_1 * rowf F D i S b_1) = 0
  · intro τ hτ
    --> τ : ℕ → B;  hτ : τ ∈ agree (Ioc i j) κ
    --> ⊢ τ ≠ Function.update κ j b → ind (τ j = b) * (seg A (i, j) τ * rowf F D i S τ) = 0
    contrapose!
    --> ⊢ ind (τ j = b) * (seg A (i, j) τ * rowf F D i S τ) ≠ 0 → τ = Function.update κ j b
    simp [seg, ind_eq, funext_iff] at hτ ⊢
    --> hτ : ∀ (i_1 : ℕ), (i < i_1 → j < i_1) → τ i_1 = κ i_1
    --> ⊢ (∀ (x : ℕ), i < x → x < j → τ x = default) → τ j = b → ¬A (τ j) (τ i) = 0 → ¬rowf F D i S τ = 0 → ∀ (x : ℕ), τ x = Function.update κ j b x
    grind

lemma row_zero : row F D 0 S = if S = ∅ then unit else 0 := by
  ext; /-> x✝ : B  ⊢ row F D 0 S x✝ = (if S = ∅ then unit else 0) x✝ -/ split_ifs <;> simp [row, val, rowf, wt_zero, unit, eq_comm, *]

lemma row_succ (h : ∀ I ∈ S, I.2 ≠ n + 1) : row F D (n + 1) S = F (n + 1) *ᵥ row F D n S := by
  rw [← val_seg F D n.lt_add_one, row]
  --> ⊢ val (n + 1) (rowf F D (n + 1) S) = val (n + 1) fun κ => seg (F (n + 1)) (n, n + 1) κ * rowf F D n S κ
  congr with κ
  --> κ : ℕ → B  ⊢ rowf F D (n + 1) S κ = seg (F (n + 1)) (n, n + 1) κ * rowf F D n S κ
  simp [rowf, wt_succ h, seg, show Ioo n (n + 1) = ∅ by grind]

lemma row_insert (h : i < j) (k : (i, j) ∉ S) : row F D j (insert (i, j) S) = D (i, j) *ᵥ row F D i S := by
  rw [← val_seg F D h, row]
  --> ⊢ val j (rowf F D j (insert (i, j) S)) = val j fun κ => seg (D (i, j)) (i, j) κ * rowf F D i S κ
  exact congrArg _ (funext fun _ => wt_insert h k ..)

def full (n : ℕ) : B → ℝ := ∑ S ∈ (ivs n).powerset, row F D n S

lemma full_zero : full F D 0 = unit := by simp [full, row_zero]

lemma full_succ : full F D (n + 1) = F (n + 1) *ᵥ full F D n + ∑ i ∈ range (n + 1), D (i, n + 1) *ᵥ full F D i := by
  suffices ∀ k ≤ n + 1, ∑ S ∈ (ivs n ∪ range k ×ˢ {n + 1}).powerset, row F D (n + 1) S =
      F (n + 1) *ᵥ full F D n + ∑ i ∈ range k, D (i, n + 1) *ᵥ full F D i by
    --> this : ∀ k ≤ n + 1, ∑ S ∈ (ivs n ∪ range k ×ˢ {n + 1}).powerset, row F D (n + 1) S = F (n + 1) *ᵥ full F D n + ∑ i ∈ range k, D (i, n + 1) *ᵥ full F D i
    rw [← this _ le_rfl, full]; congr 2; /-> ⊢ ivs (n + 1) = ivs n ∪ range (n + 1) ×ˢ {n + 1} -/ grind
  intro k h
  --> k : ℕ;  h : k ≤ n + 1
  induction k with
  --> h : 0 ≤ n + 1
  --> ⊢ ∑ S ∈ (ivs n ∪ range 0 ×ˢ {n + 1}).powerset, row F D (n + 1) S = F (n + 1) *ᵥ full F D n + ∑ i ∈ range 0, D (i, n + 1) *ᵥ full F D i
  | zero => simpa [full, mulVec_sum] using sum_congr rfl fun S h => row_succ F D (by grind)
  | succ k ih =>
    --> ih : k ≤ n + 1 → ∑ S ∈ (ivs n ∪ range k ×ˢ {n + 1}).powerset, row F D (n + 1) S = F (n + 1) *ᵥ full F D n + ∑ i ∈ range k, D (i, n + 1) *ᵥ full F D i
    --> h : k + 1 ≤ n + 1
    --> ⊢ ∑ S ∈ (ivs n ∪ range (k + 1) ×ˢ {n + 1}).powerset, row F D (n + 1) S = F (n + 1) *ᵥ full F D n + ∑ i ∈ range (k + 1), D (i, n + 1) *ᵥ full F D i
    rw [show ivs n ∪ range (k + 1) ×ˢ {n + 1} = insert (k, n + 1) (ivs n ∪ range k ×ˢ {n + 1}) by grind,
      sum_powerset_insert (by simp), ih (by omega), sum_range_succ, add_assoc, full.eq_1 F D k, mulVec_sum]
    --> ⊢ F (n + 1) *ᵥ full F D n + (∑ i ∈ range k, D (i, n + 1) *ᵥ full F D i + ∑ t ∈ (ivs n ∪ range k ×ˢ {n + 1}).powerset, row F D (n + 1) (insert (k, n + 1) t)) = F (n + 1) *ᵥ full F D n + (∑ x ∈ range k, D (x, n + 1) *ᵥ full F D x + ∑ i ∈ (ivs k).powerset, D (k, n + 1) *ᵥ row F D k i)
    congr 2
    --> ⊢ ∑ t ∈ (ivs n ∪ range k ×ˢ {n + 1}).powerset, row F D (n + 1) (insert (k, n + 1) t) = ∑ i ∈ (ivs k).powerset, D (k, n + 1) *ᵥ row F D k i
    rw [sum_congr rfl fun S s => row_insert F D h fun a => by simpa using mem_powerset.1 s a]
    --> ⊢ ∑ S ∈ …, D (k, n + 1) *ᵥ row F D k S = …
    refine (sum_subset (powerset_mono.2 (by grind)) fun S _ h => ?_).symm
    --> S : Finset Iv;  x✝ : S ∈ (ivs n ∪ range k ×ˢ {n + 1}).powerset;  h : S ∉ (ivs k).powerset
    --> ⊢ D (k, n + 1) *ᵥ row F D k S = 0
    have : ¬Fam k S := fun f => h (mem_powerset.2 fun I h => mem_ivs.2 ⟨(f I h).1, (f I h).2.1⟩)
    ext; /-> x✝ : B  ⊢ (D (k, n + 1) *ᵥ row F D k S) x✝ = 0 x✝ -/ simp [row, val, rowf, wt, this, mulVec, dotProduct]

structure Good (Q : C → Mat B B) (A : (ℕ → C) → Mat B B) (I : Iv) (p : ℝ) : Prop where
  dep : ∀ σ τ, (∀ x ≤ I.2, σ x = τ x) → A σ = A τ
  le : ∀ σ v, ∑ τ ∈ agree (Ioc I.1 I.2) σ, qf (Q (τ I.2)) (A τ *ᵥ v) ≤ p ^ 2 * qf (Q (σ I.1)) v

lemma row_bound {Q : C → Mat B B} {F : (ℕ → C) → ℕ → Mat B B} {D : (ℕ → C) → Iv → Mat B B} {c : ℕ → ℝ} {p : Iv → ℝ}
    (hQ : qf (Q default) unit = 1) (hF : ∀ x, Good Q (F · (x + 1)) (x, x + 1) (c (x + 1)))
    (h0 : ∀ σ τ, σ 0 = τ 0 → F σ 0 = F τ 0) (hD : ∀ I : Iv, I.1 < I.2 → Good Q (D · I) I (p I)) (n S) :
    ∑ σ ∈ box (Ioc 0 n), qf (Q (σ n)) (row (F σ) (D σ) n S) ≤ wt c p n S ^ 2 := by
  induction n using Nat.strong_induction_on generalizing S with | _ n ih
  --> ih : ∀ m < n, ∀ (S : Finset Iv), ∑ σ ∈ box (Ioc 0 m), qf (Q (σ m)) (row (F σ) (D σ) m S) ≤ wt c p m S ^ 2
  have k {A i q} (g : Good Q A (i, n) q) (h : i < n) S :
      ∑ σ ∈ box (Ioc 0 n), qf (Q (σ n)) (A σ *ᵥ row (F σ) (D σ) i S) ≤ (q * wt c p i S) ^ 2 := by
    grw [← Ioc_union_Ioc_eq_Ioc i.zero_le h.le, sum_agree_union (Ioc_disjoint_Ioc_of_le le_rfl), mul_pow,
      ← ih i h, mul_sum]
    --> ⊢ ∑ τ ∈ agree (Ioc 0 i) fun x => default, ∑ τ' ∈ agree (Ioc i n) τ, qf (Q (τ' n)) (A τ' *ᵥ row (F τ') (D τ') i S) ≤ ∑ i_1 ∈ box (Ioc 0 i), q ^ 2 * qf (Q (i_1 i)) (row (F i_1) (D i_1) i S)
    refine sum_le_sum fun σ _ => le_of_eq_of_le (sum_congr rfl fun τ e => ?_) (g.le ..)
    --> σ : ℕ → C;  x✝ : σ ∈ agree (Ioc 0 i) fun x => default;  τ : ℕ → C;  e : τ ∈ agree (Ioc i n) σ
    --> ⊢ qf (Q (τ n)) (A τ *ᵥ row (F τ) (D τ) i S) = qf (Q (τ (i, n).2)) (A τ *ᵥ row (F σ) (D σ) i S)
    replace e x (h : x ≤ i) := mem_agree.1 e x (by grind)
    --> e : ∀ x ≤ i, τ x = σ x
    refine congrArg (fun f => qf _ (_ *ᵥ val i f)) (funext fun κ => wt_congr ?_ fun I _ a b => ?_)
    --> κ : ℕ → B  ⊢ ∀ x ≤ i, F τ x (κ x) (κ (x - 1)) = F σ x (κ x) (κ (x - 1))
    · rintro (_ | x) h
      --> h : 0 ≤ i  ⊢ F τ 0 (κ 0) (κ (0 - 1)) = F σ 0 (κ 0) (κ (0 - 1))
      · rw [h0 τ σ (e 0 h)]
      --> x : ℕ;  h : x + 1 ≤ i
      --> ⊢ F τ (x + 1) (κ (x + 1)) (κ (x + 1 - 1)) = F σ (x + 1) (κ (x + 1)) (κ (x + 1 - 1))
      · rw [(hF x).dep τ σ fun _ a => e _ (a.trans h)]
    --> κ : ℕ → B;  I : Iv;  x✝ : I ∈ S;  a : I.1 < I.2;  b : I.2 ≤ i  ⊢ seg (D τ I) I κ = seg (D σ I) I κ
    · rw [(hD I a).dep τ σ fun _ a => e _ (a.trans b)]
  obtain _ | n := n
  --> ih : ∀ m < 0, ∀ (S : Finset Iv), ∑ σ ∈ box (Ioc 0 m), qf (Q (σ m)) (row (F σ) (D σ) m S) ≤ wt c p m S ^ 2
  --> k : ∀ {A : (ℕ → C) → Mat B B} {i : ℕ} {q : ℝ}, Good Q A (i, 0) q → i < 0 → ∀ (S : Finset Iv), ∑ σ ∈ box (Ioc 0 0), qf (Q (σ 0)) (A σ *ᵥ row (F σ) (D σ) i S) ≤ (q * wt c p i S) ^ 2
  --> ⊢ ∑ σ ∈ box (Ioc 0 0), qf (Q (σ 0)) (row (F σ) (D σ) 0 S) ≤ wt c p 0 S ^ 2
  · by_cases h : S = ∅ <;> simp [row_zero, wt_zero, box, h, hQ]
  --> ih : ∀ m < n + 1, ∀ (S : Finset Iv), ∑ σ ∈ box (Ioc 0 m), qf (Q (σ m)) (row (F σ) (D σ) m S) ≤ wt c p m S ^ 2
  --> k : ∀ {A : (ℕ → C) → Mat B B} {i : ℕ} {q : ℝ}, Good Q A (i, n + 1) q → i < n + 1 → ∀ (S : Finset Iv), ∑ σ ∈ box (Ioc 0 (n + 1)), qf (Q (σ (n + 1))) (A σ *ᵥ row (F σ) (D σ) i S) ≤ (q * wt c p i S) ^ 2
  --> ⊢ ∑ σ ∈ box (Ioc 0 (n + 1)), qf (Q (σ (n + 1))) (row (F σ) (D σ) (n + 1) S) ≤ wt c p (n + 1) S ^ 2
  by_cases! h : ∀ I ∈ S, I.2 ≠ n + 1
  --> h : ∀ I ∈ S, I.2 ≠ n + 1
  · simpa only [row_succ _ _ h, wt_succ h] using k (hF n) n.lt_add_one S
  --> h : ∃ I ∈ S, I.2 = n + 1
  obtain ⟨⟨i, _⟩, h, rfl⟩ := h
  --> i : ℕ;  h : (i, n + 1) ∈ S
  by_cases f : Fam (n + 1) S
  --> f : Fam (n + 1) S
  · have l : i < n + 1 := (f _ h).1
    rw [← insert_erase h]
    --> ⊢ ∑ σ ∈ box (Ioc 0 (n + 1)), qf (Q (σ (n + 1))) (row (F σ) (D σ) (n + 1) (insert (i, n + 1) (S.erase (i, n + 1)))) ≤ wt c p (n + 1) (insert (i, n + 1) (S.erase (i, n + 1))) ^ 2
    simpa only [row_insert _ _ l (notMem_erase _ S), wt_insert l (notMem_erase _ S)] using
      k (hD (i, n + 1) l) l (S.erase (i, n + 1))
  --> f : ¬Fam (n + 1) S
  · unfold row val; /-> ⊢ (∑ σ ∈ box (Ioc 0 (n + 1)), qf (Q (σ (n + 1))) fun b => ∑ κ ∈ box (Ioc 0 (n + 1)), ind (κ (n + 1) = b) * rowf (F σ) (D σ) (n + 1) S κ) ≤ wt c p (n + 1) S ^ 2 -/ simp [rowf, wt, f, qf]

end
end Gap

end

section -- G.Net


/-! A cyclic stack of rows, with all its variables written out. Row `y` lies between ladders `y` and `y + 1`. -/

namespace Gap
open Finset Matrix Kronecker MatrixOrder
noncomputable section
set_option maxHeartbeats 200000

variable {N n : ℕ} {L M ι : Type} [Fintype L] [Inhabited L] [Fintype M] [Inhabited M] [Fintype ι] [Inhabited ι]

abbrev Pos (N : ℕ) := Fin (N + 2) × ℕ
abbrev Rail (L M ι : Type) := L × M → M → Mat ι ι
abbrev Shared (L M : Type) := ℕ → (L × M) × L × M

def sites (N n : ℕ) : Finset (Pos N) := univ ×ˢ Ioc 0 n
@[simp, grind =] lemma mem_sites {s} : s ∈ sites N n ↔ 0 < s.2 ∧ s.2 ≤ n := by simp [sites]

def lad (U V : Rail L M ι) : Mat (M × ι × ι) (M × ι × ι) := of fun a b =>
  ∑ l, U (l, a.1) b.1 a.2.1 b.2.1 * V (l, a.1) b.1 a.2.2 b.2.2

def rails (U V : ℕ → Rail L M ι) (σ : Shared L M) (x : ℕ) : Mat (ι × ι) (ι × ι) :=
  U x (σ x).1 (σ (x - 1)).1.2 ⊗ₖ V x (σ x).2 (σ (x - 1)).2.2

def net (n : ℕ) (R : Fin (N + 2) → Shared L M → ι × ι → ℝ) : ℝ :=
  ∑ σ ∈ Fintype.piFinset fun _ : Fin (N + 2) => box (A := L × M) (Ioc 0 n),
    ∏ y, unit (σ y n).2 * R y (fun x => (σ y x, σ (y + 1) x)) default

def shd (ω : Pos N → M × ι × ι) (l : Pos N → L) (y : Fin (N + 2)) : Shared L M :=
  fun x => ((l (y, x), (ω (y, x)).1), l (y + 1, x), (ω (y + 1, x)).1)

def bnd (ω : Pos N → M × ι × ι) (y : Fin (N + 2)) (x : ℕ) : ι × ι := ((ω (y, x)).2.1, (ω (y + 1, x)).2.2)

lemma prod_rot (f : Fin (N + 2) → ℝ) : ∏ y, f (y + 1) = ∏ y, f y := Equiv.prod_comp (.addRight 1) f

lemma unit_prod (a : L × M) : unit a = unit a.1 * unit a.2 := by simp only [unit, ← ind_and, Prod.ext_iff]; /-> ⊢ ind (a.1 = default.1 ∧ a.2 = default.2) = ind (a.1 = default ∧ a.2 = default) -/ rfl

lemma net_val (f : Fin (N + 2) → Shared L M → (ℕ → ι × ι) → ℝ) : net n (fun y σ => val n (f y σ)) =
    ∑ ω ∈ box (sites N n), (∏ y, unit (ω (y, n))) * ∑ l ∈ box (sites N n), ∏ y, f y (shd ω l y) (bnd ω y) := by
  simp only [net, val, mul_sum, prod_univ_sum, ← sum_product']
  --> ⊢ ∑ x ∈ (Fintype.piFinset fun x => box (Ioc 0 n)) ×ˢ Fintype.piFinset fun i => box (Ioc 0 n), ∏ i, unit (x.1 i n).2 * (ind (x.2 i n = default) * f i (fun x_1 => (x.1 i x_1, x.1 (i + 1) x_1)) (x.2 i)) = ∑ x ∈ box (sites N n) ×ˢ box (sites N n), (∏ y, unit (x.1 (y, n))) * ∏ y, f y (shd x.1 x.2 y) (bnd x.1 y)
  refine (sum_nbij' (fun a => (fun y x => (shd a.1 a.2 y x).1, bnd a.1))
    (fun a => (fun s => ((a.1 s.1 s.2).2, (a.2 s.1 s.2).1, (a.2 (s.1 - 1) s.2).2), fun s => (a.1 s.1 s.2).1))
    ?_ ?_ ?_ ?_ fun a _ => ?_).symm
  --> ⊢ ∀ a ∈ box (sites N n) ×ˢ box (sites N n), (fun y x => (shd a.1 a.2 y x).1, bnd a.1) ∈ …
  iterate 2
    · intro a h
      simp only [mem_product, mem_agree, Fintype.mem_piFinset, sites, mem_univ, true_and] at h ⊢
      simp +contextual only [shd, bnd, h.1, h.2, not_false_eq_true]
      constructor <;> intros <;> rfl
  --> ⊢ ∀ a ∈ box (sites N n) ×ˢ box (sites N n), (fun s => (((fun y x => (shd a.1 a.2 y x).1, bnd a.1).1 s.1 s.2).2, ((fun y x => (shd a.1 a.2 y x).1, bnd a.1).2 s.1 s.2).1, ((fun y x => (shd a.1 a.2 y x).1, bnd a.1).2 (s.1 - 1) s.2).2), fun s => ((fun y x => (shd a.1 a.2 y x).1, bnd a.1).1 s.1 s.2).1) = a
  · simp [shd, bnd]
  --> ⊢ ∀ a ∈ …, (fun y x => (shd (fun s => ((a.1 s.1 s.2).2, (a.2 s.1 s.2).1, (a.2 (s.1 - 1) s.2).2), fun s => (a.1 s.1 s.2).1).1 (fun s => ((a.1 s.1 s.2).2, (a.2 s.1 s.2).1, (a.2 (s.1 - 1) s.2).2), fun s => (a.1 s.1 s.2).1).2 y x).1, bnd (fun s => ((a.1 s.1 s.2).2, (a.2 s.1 s.2).1, (a.2 (s.1 - 1) s.2).2), fun s => (a.1 s.1 s.2).1).1) = a
  · unfold shd bnd; simp
  --> a : (Pos N → M × ι × ι) × (Pos N → L);  x✝ : a ∈ box (sites N n) ×ˢ box (sites N n)
  --> ⊢ (∏ y, unit (a.1 (y, n))) * ∏ y, f y (shd a.1 a.2 y) (bnd a.1 y) = ∏ i, unit ((fun y x => (shd a.1 a.2 y x).1, bnd a.1).1 i n).2 * (ind ((fun y x => (shd a.1 a.2 y x).1, bnd a.1).2 i n = default) * f i (fun x => ((fun y x => (shd a.1 a.2 y x).1, bnd a.1).1 i x, (fun y x => (shd a.1 a.2 y x).1, bnd a.1).1 (i + 1) x)) ((fun y x => (shd a.1 a.2 y x).1, bnd a.1).2 i))
  simp only [← unit.eq_1, unit_prod, prod_mul_distrib, bnd, ← mul_assoc, prod_rot fun y => unit (a.1 (y, n)).2.2]
  --> ⊢ (((∏ x, unit (a.1 (x, n)).1) * ∏ x, unit (a.1 (x, n)).2.1) * ∏ x, unit (a.1 (x, n)).2.2) * … = (((∏ x, unit (shd a.1 a.2 x n).1.2) * ∏ x, unit (a.1 (x, n)).2.1) * ∏ x, unit (a.1 (x, n)).2.2) * ∏ x, f x (fun x_1 => ((shd a.1 a.2 x x_1).1, (shd a.1 a.2 (x + 1) x_1).1)) (bnd a.1 x)
  rfl

lemma net_eq_sum (R : Fin (N + 2) → Shared L M → ι × ι → ℝ) : net n R =
    ∑ σ : Fin (N + 2) → box (A := L × M) (Ioc 0 n),
      ∏ y, unit ((σ y).1 n).2 * unit ((σ (y + 1)).1 n).2 * R y (fun x => ((σ y).1 x, (σ (y + 1)).1 x)) default := by
  refine sum_bij' (fun σ h y => ⟨σ y, Fintype.mem_piFinset.1 h y⟩) (fun σ _ y => σ y) (fun _ _ => mem_univ _)
    (fun σ _ => Fintype.mem_piFinset.2 fun y => (σ y).2) (fun _ _ => rfl) (fun _ _ => rfl) fun σ _ => ?_
  --> σ : Fin (N + 2) → ℕ → L × M;  x✝ : σ ∈ Fintype.piFinset fun x => box (Ioc 0 n)
  --> ⊢ ∏ y, unit (σ y n).2 * R y (fun x => (σ y x, σ (y + 1) x)) default = ∏ y, unit (↑((fun y => ⟨σ y, ⋯⟩) y) n).2 * unit (↑((fun y => ⟨σ y, ⋯⟩) (y + 1)) n).2 * R y (fun x => (↑((fun y => ⟨σ y, ⋯⟩) y) x, ↑((fun y => ⟨σ y, ⋯⟩) (y + 1)) x)) default
  simp only [prod_mul_distrib, prod_rot fun y => unit (σ y n).2]
  --> ⊢ (∏ x, unit (σ x n).2) * ∏ x, R x (fun x_1 => (σ x x_1, σ (x + 1) x_1)) default = ((∏ x, unit (σ x n).2) * ∏ x, unit (σ x n).2) * ∏ x, R x (fun x_1 => (σ x x_1, σ (x + 1) x_1)) default
  simp only [← prod_mul_distrib, unit, ← ind_and, and_self]

abbrev Sp (n : ℕ) (A : Type) [Fintype A] [Inhabited A] : Type := box (A := A) (Ioc 0 n)

instance : DecidableEq (Sp n L) := Classical.decEq _

def op (n : ℕ) (R : Shared L M → ι × ι → ℝ) : Mat (Sp n (L × M)) (Sp n (L × M)) := of fun σ τ =>
  unit (σ.1 n).2 * unit (τ.1 n).2 * R (fun x => (σ.1 x, τ.1 x)) default

lemma net_eq (R : Fin (N + 2) → Shared L M → ι × ι → ℝ) : net n R = trace (List.ofFn fun y => op n (R y)).prod := by
  rw [net_eq_sum, ← sum_cycle]; /-> ⊢ ∑ σ, ∏ y, unit (↑(σ y) n).2 * unit (↑(σ (y + 1)) n).2 * R y (fun x => (↑(σ y) x, ↑(σ (y + 1)) x)) default = ∑ σ, ∏ y, op n (R y) (σ y) (σ (y + 1)) -/ rfl

lemma hs_op [DecidableEq ι] (R : Shared L M → ι × ι → ℝ) {G G' : M → Mat ι ι}
    (g : ∀ m, 0 ≤ G m) (g' : ∀ m, 0 ≤ G' m) (e : G default = 1) (e' : G' default = 1) :
    hs (op n R) ≤ ∑ σ ∈ box (A := (L × M) × L × M) (Ioc 0 n), qf (G (σ n).1.2 ⊗ₖ G' (σ n).2.2) (R σ) := by
  rw [hs, ← Fintype.sum_prod_type']
  --> ⊢ ∑ x, op n R x.1 x.2 ^ 2 ≤ …
  have k (σ : Shared L M) : (unit (σ n).1.2 * unit (σ n).2.2 * R σ default) ^ 2 ≤
      qf (G (σ n).1.2 ⊗ₖ G' (σ n).2.2) (R σ) := by
    rw [unit, unit, ← ind_and, ind]
    --> ⊢ ((if (σ n).1.2 = default ∧ (σ n).2.2 = default then 1 else 0) * R σ default) ^ 2 ≤ …
    split_ifs with h
    --> h : (σ n).1.2 = default ∧ (σ n).2.2 = default
    --> ⊢ (1 * R σ default) ^ 2 ≤ qf (kroneckerMap (fun x1 x2 => x1 * x2) (G (σ n).1.2) (G' (σ n).2.2)) (R σ)
    · simpa [h, e, e', qf, dotProduct, sq] using single_le_sum (fun i _ => sq_nonneg (R σ i)) (mem_univ default)
    --> h : ¬((σ n).1.2 = default ∧ (σ n).2.2 = default)
    --> ⊢ (0 * R σ default) ^ 2 ≤ qf (kroneckerMap (fun x1 x2 => x1 * x2) (G (σ n).1.2) (G' (σ n).2.2)) (R σ)
    · simpa using qf_nonneg (kron_nonneg (g _) (g' _)) _
  grw [← k]
  --> ⊢ ∑ x, op n R x.1 x.2 ^ 2 ≤ ∑ σ ∈ box (Ioc 0 n), (unit (σ n).1.2 * unit (σ n).2.2 * R σ default) ^ 2
  refine (sum_bij' (fun σ _ x => (σ.1.1 x, σ.2.1 x)) (fun σ h =>
    (⟨fun x => (σ x).1, mem_agree.2 fun i k => congrArg Prod.fst (mem_agree.1 h i k)⟩,
      ⟨fun x => (σ x).2, mem_agree.2 fun i k => congrArg Prod.snd (mem_agree.1 h i k)⟩))
    (fun σ _ => ?_) (fun _ _ => mem_univ _) (fun _ _ => by rfl) (fun _ _ => by rfl) fun _ _ => by rfl).le
  --> σ : Sp n (L × M) × Sp n (L × M);  x✝ : σ ∈ univ  ⊢ (fun x => (↑σ.1 x, ↑σ.2 x)) ∈ box (Ioc 0 n)
  exact mem_agree.2 fun i k => Prod.ext (mem_agree.1 σ.1.2 i k) (mem_agree.1 σ.2.2 i k)

lemma abs_net_le [DecidableEq ι] {R : Fin (N + 2) → Shared L M → ι × ι → ℝ} {G G' : M → Mat ι ι} {c : _ → ℝ}
    (g : ∀ m, 0 ≤ G m) (g' : ∀ m, 0 ≤ G' m) (e : G default = 1) (e' : G' default = 1)
    (h : ∀ y, ∑ σ ∈ box (A := (L × M) × L × M) (Ioc 0 n), qf (G (σ n).1.2 ⊗ₖ G' (σ n).2.2) (R y σ) ≤ c y ^ 2) :
    |net n R| ≤ |∏ y, c y| := by
  grw [net_eq, abs_prod, abs_trace_le]
  --> ⊢ ∏ y, ‖op n (R y)‖ ≤ ∏ x, |c x|
  simp only [norm_eq_hs, ← Real.sqrt_sq_eq_abs]
  --> ⊢ ∏ x, √(hs (op n (R x))) ≤ ∏ x, √(c x ^ 2)
  gcongr with y
  --> y : Fin (N + 2);  a✝ : y ∈ univ  ⊢ hs (op n (R y)) ≤ c y ^ 2
  exact (hs_op _ g g' e e').trans (h y)

abbrev Defs (N : ℕ) := Finset (Fin (N + 2) × Iv)

def sl (A : Defs N) (y : Fin (N + 2)) : Finset Iv := A.preimage (y, ·) (Prod.mk_right_injective y).injOn
@[simp, grind =] lemma mem_sl {A : Defs N} {y I} : I ∈ sl A y ↔ (y, I) ∈ A := mem_preimage

def tch (n : ℕ) (A : Defs N) : Finset (Pos N) := {s ∈ sites N n | Cov (sl A s.1) s.2 ∨ Cov (sl A (s.1 - 1)) s.2}

lemma mem_tch {A : Defs N} {s} : s ∈ tch n A ↔ s.2 ≤ n ∧ ∃ a ∈ A, (s.1 = a.1 ∨ s.1 = a.1 + 1) ∧
    a.2.1 < s.2 ∧ s.2 ≤ a.2.2 := by
  rw [tch, mem_filter]
  --> ⊢ s ∈ sites N n ∧ (Cov (sl A s.1) s.2 ∨ Cov (sl A (s.1 - 1)) s.2) ↔ …
  simp only [mem_sites, Cov, mem_sl, ← sub_eq_iff_eq_add, Prod.exists]
  --> ⊢ (0 < s.2 ∧ s.2 ≤ n) ∧ ((∃ a b, (s.1, a, b) ∈ A ∧ a < s.2 ∧ s.2 ≤ b) ∨ ∃ a b, (s.1 - 1, a, b) ∈ A ∧ a < s.2 ∧ s.2 ≤ b) ↔ s.2 ≤ n ∧ ∃ a a_1 b, (a, a_1, b) ∈ A ∧ (s.1 = a ∨ s.1 - 1 = a) ∧ a_1 < s.2 ∧ s.2 ≤ b
  constructor
  --> ⊢ (0 < s.2 ∧ s.2 ≤ n) ∧ ((∃ a b, (s.1, a, b) ∈ A ∧ a < s.2 ∧ s.2 ≤ b) ∨ ∃ a b, (s.1 - 1, a, b) ∈ A ∧ a < s.2 ∧ s.2 ≤ b) → s.2 ≤ n ∧ ∃ a a_1 b, (a, a_1, b) ∈ A ∧ (s.1 = a ∨ s.1 - 1 = a) ∧ a_1 < s.2 ∧ s.2 ≤ b
  · rintro ⟨h, ⟨a, b, k⟩ | ⟨a, b, k⟩⟩ <;> exact ⟨h.2, _, a, b, k.1, by simp, k.2⟩
  --> ⊢ (s.2 ≤ n ∧ …) → (0 < s.2 ∧ s.2 ≤ n) ∧ ((∃ a b, (s.1, a, b) ∈ A ∧ a < s.2 ∧ s.2 ≤ b) ∨ ∃ a b, (s.1 - 1, a, b) ∈ A ∧ a < s.2 ∧ s.2 ≤ b)
  · rintro ⟨h, y, a, b, k, rfl | rfl, l⟩
    --> h : s.2 ≤ n;  a b : ℕ;  l : a < s.2 ∧ s.2 ≤ b;  k : (s.1, a, b) ∈ A
    exacts [⟨by omega, .inl ⟨a, b, k, l⟩⟩, ⟨by omega, .inr ⟨a, b, k, l⟩⟩]

def body (n : ℕ) (u v : Pos N → ℝ) (d : Fin (N + 2) → Iv → ℝ) (A : Defs N) : ℝ := (∏ a ∈ A, d a.1 a.2) *
  ∏ s ∈ tch n A, (if Cov (sl A s.1) s.2 then 1 else u s) * if Cov (sl A (s.1 - 1)) s.2 then 1 else v s

lemma prod_wt (u v : Pos N → ℝ) (d : Fin (N + 2) → Iv → ℝ) (A : Defs N) :
    ∏ y, wt (fun x => u (y, x) * v (y + 1, x)) (d y) n (sl A y) =
      ind (∀ y, Fam n (sl A y)) * (body n u v d A * ∏ s ∈ sites N n \ tch n A, u s * v s) := by
  unfold wt
  --> ⊢ (∏ y, (ind (Fam n (sl A y)) * ∏ I ∈ sl A y, d y I) * ∏ x ∈ Ioc 0 n, if Cov (sl A y) x then 1 else (fun x => u (y, x) * v (y + 1, x)) x) = …
  rw [prod_mul_distrib, prod_mul_distrib, prod_ind, body, prod_finset_product A univ (sl A) (by simp),
    mul_assoc, mul_assoc, tch, ← filter_not, ← prod_ite]
  --> ⊢ ind (∀ (a : Fin (N + 2)), Fam n (sl A a)) * ((∏ x, ∏ I ∈ sl A x, d x I) * ∏ x, ∏ x_1 ∈ Ioc 0 n, if Cov (sl A x) x_1 then 1 else (fun x_2 => u (x, x_2) * v (x + 1, x_2)) x_1) = … * ((∏ c, ∏ a ∈ sl A c, d (c, a).1 (c, a).2) * ∏ x ∈ sites N n, if Cov (sl A x.1) x.2 ∨ Cov (sl A (x.1 - 1)) x.2 then (if Cov (sl A x.1) x.2 then 1 else u x) * if Cov (sl A (x.1 - 1)) x.2 then 1 else v x else u x * v x)
  congr 2
  --> ⊢ (∏ x, ∏ x_1 ∈ Ioc 0 n, if Cov (sl A x) x_1 then 1 else (fun x_2 => u (x, x_2) * v (x + 1, x_2)) x_1) = ∏ x ∈ sites N n, if Cov (sl A x.1) x.2 ∨ Cov (sl A (x.1 - 1)) x.2 then (if Cov (sl A x.1) x.2 then 1 else u x) * if Cov (sl A (x.1 - 1)) x.2 then 1 else v x else u x * v x
  trans ∏ s ∈ sites N n, (if Cov (sl A s.1) s.2 then 1 else u s) * if Cov (sl A (s.1 - 1)) s.2 then 1 else v s
  --> ⊢ … = ∏ s ∈ sites N n, (if Cov (sl A s.1) s.2 then 1 else u s) * if Cov (sl A (s.1 - 1)) s.2 then 1 else v s
  · simp only [ite_one_mul, prod_mul_distrib, sites, prod_product]
    --> ⊢ ((∏ x, ∏ x_1 ∈ Ioc 0 n, if Cov (sl A x) x_1 then 1 else u (x, x_1)) * ∏ x, ∏ x_1 ∈ Ioc 0 n, if Cov (sl A x) x_1 then 1 else v (x + 1, x_1)) = (∏ x, ∏ x_1 ∈ Ioc 0 n, if Cov (sl A x) x_1 then 1 else u (x, x_1)) * ∏ x, ∏ x_1 ∈ Ioc 0 n, if Cov (sl A (x - 1)) x_1 then 1 else v (x, x_1)
    exact congrArg _ (Eq.trans (by simp) (prod_rot _))
  --> ⊢ (∏ s ∈ sites N n, (if Cov (sl A s.1) s.2 then 1 else u s) * if Cov (sl A (s.1 - 1)) s.2 then 1 else v s) = …
  · exact prod_congr rfl (by grind)

lemma body_congr {u v u' v' d d'} {A : Defs N} (h : ∀ s ∈ tch n A, u s = u' s ∧ v s = v' s)
    (k : ∀ a ∈ A, d a.1 a.2 = d' a.1 a.2) : body n u v d A = body n u' v' d' A :=
  congrArg₂ _ (prod_congr rfl k) (prod_congr rfl fun s a => by simp only [h s a])

lemma tch_union (A B : Defs N) : tch n (A ∪ B) = tch n A ∪ tch n B := by
  ext; simp only [mem_union, mem_tch]; /-> a✝ : Pos N  ⊢ (a✝.2 ≤ n ∧ ∃ a, (a ∈ A ∨ a ∈ B) ∧ (a✝.1 = a.1 ∨ a✝.1 = a.1 + 1) ∧ a.2.1 < a✝.2 ∧ a✝.2 ≤ a.2.2) ↔ (a✝.2 ≤ n ∧ ∃ a ∈ A, (a✝.1 = a.1 ∨ a✝.1 = a.1 + 1) ∧ a.2.1 < a✝.2 ∧ a✝.2 ≤ a.2.2) ∨ a✝.2 ≤ n ∧ ∃ a ∈ B, (a✝.1 = a.1 ∨ a✝.1 = a.1 + 1) ∧ a.2.1 < a✝.2 ∧ a✝.2 ≤ a.2.2 -/ grind

lemma body_union {A B : Defs N} (h : Disjoint A B) (k : Disjoint (tch n A) (tch n B)) (u v d) :
    body n u v d (A ∪ B) = body n u v d A * body n u v d B := by
  have this y x : Cov (sl (A ∪ B) y) x ↔ Cov (sl A y) x ∨ Cov (sl B y) x := by simp only [Cov, mem_sl]; /-> ⊢ (∃ I, (y, I) ∈ A ∪ B ∧ I.1 < x ∧ x ≤ I.2) ↔ (∃ I, (y, I) ∈ A ∧ I.1 < x ∧ x ≤ I.2) ∨ ∃ I, (y, I) ∈ B ∧ I.1 < x ∧ x ≤ I.2 -/ grind
  simp only [body, tch_union, prod_union h, prod_union k, this]
  rw [mul_mul_mul_comm]
  congr 2 <;> refine prod_congr rfl fun s a => ?_ <;> have := @disjoint_left.1 k s <;>
    simp only [tch, mem_filter] at a this <;> grind

def junc (n : ℕ) (T : Finset (Pos N)) : Finset (Pos N) := {j ∈ sites N n | j ∈ T ∨ (j.1, j.2 + 1) ∈ T}

def Loc (T : Finset (Pos N)) (K : (Pos N → M) → ℝ) : Prop :=
  ∀ ω ω', (∀ j, j ∈ T ∨ (j.1, j.2 + 1) ∈ T → ω j = ω' j) → K ω = K ω'

/-- Close the open ends of the sites `T` with `r` and `l`. -/
def close (n : ℕ) (r l : ℕ → M → ℝ) (T : Finset (Pos N)) (K : (Pos N → M) → ℝ) : ℝ :=
  ∑ ω ∈ box (junc n T), K ω * ∏ j ∈ junc n T,
    (if j ∈ T then 1 else r j.2 (ω j)) * if (j.1, j.2 + 1) ∈ T then 1 else l j.2 (ω j)

variable {r l : ℕ → M → ℝ} {T T' : Finset (Pos N)} {K K' : (Pos N → M) → ℝ}

lemma close_mul (k : Loc T K) (k' : Loc T' K')
    (h : ∀ j, j ∈ T ∨ (j.1, j.2 + 1) ∈ T → ¬(j ∈ T' ∨ (j.1, j.2 + 1) ∈ T')) :
    close n r l (T ∪ T') (K * K') = close n r l T K * close n r l T' K' := by
  rw [close, close, close, ← sum_agree_mul]
  · rw [show junc n (T ∪ T') = junc n T ∪ junc n T' by grind [junc]]
    refine sum_congr rfl fun ω _ => ?_
    --> ω : Pos N → M;  x✝ : ω ∈ agree (junc n T ∪ junc n T') fun x => default
    --> ⊢ ((K * K') ω * ∏ j ∈ junc n T ∪ junc n T', (if j ∈ T ∪ T' then 1 else r j.2 (ω j)) * if (j.1, j.2 + 1) ∈ T ∪ T' then 1 else l j.2 (ω j)) = (K ω * ∏ j ∈ junc n T, (if j ∈ T then 1 else r j.2 (ω j)) * if (j.1, j.2 + 1) ∈ T then 1 else l j.2 (ω j)) * (K' ω * ∏ j ∈ junc n T', (if j ∈ T' then 1 else r j.2 (ω j)) * if (j.1, j.2 + 1) ∈ T' then 1 else l j.2 (ω j))
    rw [prod_union (by grind [junc, disjoint_left]), Pi.mul_apply, mul_mul_mul_comm]
    --> ⊢ (K ω * ∏ x ∈ junc n T, (if x ∈ T ∪ T' then 1 else r x.2 (ω x)) * if (x.1, x.2 + 1) ∈ T ∪ T' then 1 else l x.2 (ω x)) * (K' ω * ∏ x ∈ junc n T', (if x ∈ T ∪ T' then 1 else r x.2 (ω x)) * if (x.1, x.2 + 1) ∈ T ∪ T' then 1 else l x.2 (ω x)) = …
    congr 2 <;> refine prod_congr rfl fun j a => congrArg₂ _ (if_congr ?_ rfl rfl) (if_congr ?_ rfl rfl) <;>
      grind [junc]
  --> ⊢ Disjoint (junc n T) (junc n T')
  · grind [junc, disjoint_left]
  --> ⊢ ∀ (σ τ : Pos N → M), (∀ i ∉ junc n T', σ i = τ i) → (K σ * ∏ j ∈ junc n T, (if j ∈ T then 1 else r j.2 (σ j)) * if (j.1, j.2 + 1) ∈ T then 1 else l j.2 (σ j)) = K τ * ∏ j ∈ junc n T, (if j ∈ T then 1 else r j.2 (τ j)) * if (j.1, j.2 + 1) ∈ T then 1 else l j.2 (τ j)
  · exact fun _ _ e => congrArg₂ _ (k _ _ (by grind [junc])) (prod_congr rfl fun j _ => by rw [e j (by grind [junc])])
  --> ⊢ ∀ (σ τ : Pos N → M), (∀ i ∉ junc n T, σ i = τ i) → (K' σ * ∏ j ∈ junc n T', (if j ∈ T' then 1 else r j.2 (σ j)) * if (j.1, j.2 + 1) ∈ T' then 1 else l j.2 (σ j)) = K' τ * ∏ j ∈ junc n T', (if j ∈ T' then 1 else r j.2 (τ j)) * if (j.1, j.2 + 1) ∈ T' then 1 else l j.2 (τ j)
  · exact fun _ _ e => congrArg₂ _ (k' _ _ (by grind [junc])) (prod_congr rfl fun j _ => by rw [e j (by grind [junc])])

lemma close_eq (hT : T ⊆ sites N n) (k : Loc T K) (r' l' : Pos N → M → ℝ) (l0 : ∀ y, l' (y, 0) = unit)
    (ln : ∀ y, l' (y, n) = unit) (hr : ∀ j, (j.1, j.2 + 1) ∈ T → r' j = r j.2) (hl : ∀ j ∈ T, l' j = l j.2)
    (h : ∀ j ∉ T, (j.1, j.2 + 1) ∉ T → r' j ⬝ᵥ l' j = 1) :
    ∑ ω ∈ box (sites N n), (∏ y, unit (ω (y, n))) *
      (K ω * ∏ s ∈ sites N n \ T, r' s (ω s) * l' (s.1, s.2 - 1) (ω (s.1, s.2 - 1))) = close n r l T K := by
  have : ∏ j ∈ sites N n \ junc n T, ∑ a, r' j a * l' j a = 1 :=
    prod_eq_one fun j _ => h j (by grind [junc]) (by grind [junc])
  have sub : junc n T ⊆ sites N n := filter_subset _ _
  rw [← mul_one (close ..), ← this, close, ← sum_agree_out sub _ _ fun _ _ e =>
    congrArg₂ _ (k _ _ (by grind [junc])) (prod_congr rfl fun j _ => by rw [e j (by grind)])]
  --> ⊢ … = ∑ τ ∈ agree (sites N n) fun x => default, (K τ * ∏ j ∈ junc n T, (if j ∈ T then 1 else r j.2 (τ j)) * if (j.1, j.2 + 1) ∈ T then 1 else l j.2 (τ j)) * ∏ i ∈ sites N n \ junc n T, r' i (τ i) * l' i (τ i)
  refine sum_congr rfl fun ω hω => ?_
  --> ω : Pos N → M;  hω : ω ∈ agree (sites N n) fun x => default
  --> ⊢ … = (K ω * ∏ j ∈ junc n T, (if j ∈ T then 1 else r j.2 (ω j)) * if (j.1, j.2 + 1) ∈ T then 1 else l j.2 (ω j)) * ∏ i ∈ sites N n \ junc n T, r' i (ω i) * l' i (ω i)
  rw [mul_left_comm, mul_assoc]
  --> ⊢ K ω * ((∏ y, unit (ω (y, n))) * …) = K ω * ((∏ j ∈ junc n T, …) * …)
  congr 1
  --> ⊢ (∏ y, unit (ω (y, n))) * … = … * …
  let f (j : Pos N) := if (j.1, j.2 + 1) ∈ T then 1 else l' j (ω j)
  trans ∏ j ∈ sites N n, (if j ∈ T then 1 else r' j (ω j)) * f j
  --> ⊢ … = ∏ j ∈ sites N n, (if j ∈ T then 1 else r' j (ω j)) * f j
  · have e y n : ∏ x ∈ Ioc 0 n, f (y, x) = f (y, n) * ∏ x ∈ Ioc 0 n, f (y, x - 1) := by
      induction n with
      --> hT : T ⊆ sites N n;  ln : ∀ (y : Fin (N + 2)), l' (y, n) = unit
      --> this : ∏ j ∈ sites N n \ junc n T, ∑ a, r' j a * l' j a = 1;  sub : junc n T ⊆ sites N n
      --> hω : ω ∈ agree (sites N n) fun x => default
      --> ⊢ ∏ x ∈ Ioc 0 0, f (y, x) = f (y, 0) * ∏ x ∈ Ioc 0 0, f (y, x - 1)
      | zero => simp [f, l0, unit, mem_agree.1 hω (y, 0)]
      --> ih : ∏ x ∈ Ioc 0 n, f (y, x) = f (y, n) * ∏ x ∈ Ioc 0 n, f (y, x - 1)
      --> ⊢ ∏ x ∈ Ioc 0 (n + 1), f (y, x) = f (y, n + 1) * ∏ x ∈ Ioc 0 (n + 1), f (y, x - 1)
      | succ n ih => simp only [prod_Ioc_succ_top n.zero_le, ih, Nat.add_sub_cancel]; /-> ⊢ (f (y, n) * ∏ x ∈ Ioc 0 n, f (y, x - 1)) * f (y, n + 1) = f (y, n + 1) * ((∏ x ∈ Ioc 0 n, f (y, x - 1)) * f (y, n)) -/ ring
    rw [sdiff_eq_filter, prod_filter, sites, prod_product, prod_product, ← prod_mul_distrib]
    --> ⊢ (∏ x, unit (ω (x, n)) * ∏ y ∈ Ioc 0 n, if (x, y) ∉ T then r' (x, y) (ω (x, y)) * l' ((x, y).1, (x, y).2 - 1) (ω ((x, y).1, (x, y).2 - 1)) else 1) = ∏ x, ∏ y ∈ Ioc 0 n, (if (x, y) ∈ T then 1 else r' (x, y) (ω (x, y))) * f (x, y)
    refine prod_congr rfl fun y _ => ?_
    --> y : Fin (N + 2);  x✝ : y ∈ univ
    --> ⊢ (unit (ω (y, n)) * ∏ y_1 ∈ Ioc 0 n, if (y, y_1) ∉ T then r' (y, y_1) (ω (y, y_1)) * l' ((y, y_1).1, (y, y_1).2 - 1) (ω ((y, y_1).1, (y, y_1).2 - 1)) else 1) = ∏ y_1 ∈ Ioc 0 n, (if (y, y_1) ∈ T then 1 else r' (y, y_1) (ω (y, y_1))) * f (y, y_1)
    rw [prod_mul_distrib, e, mul_left_comm, ← prod_mul_distrib]
    --> ⊢ … = f (y, n) * ∏ x ∈ Ioc 0 n, (if (y, x) ∈ T then 1 else r' (y, x) (ω (y, x))) * f (y, x - 1)
    exact congrArg₂ _ (by simp [f, ln, show (y, n + 1) ∉ T from fun h => by simpa using hT h])
      (prod_congr rfl fun x h => by
      --> x : ℕ;  h : x ∈ Ioc 0 n
      --> ⊢ (if (y, x) ∉ T then r' (y, x) (ω (y, x)) * l' ((y, x).1, (y, x).2 - 1) (ω ((y, x).1, (y, x).2 - 1)) else 1) = …
      simp only [f, Nat.sub_add_cancel (mem_Ioc.1 h).1]; /-> ⊢ (if (y, x) ∉ T then r' (y, x) (ω (y, x)) * l' (y, x - 1) (ω (y, x - 1)) else 1) = … * if (y, x) ∈ T then 1 else l' (y, x - 1) (ω (y, x - 1)) -/ grind)
  --> ⊢ ∏ j ∈ sites N n, (if j ∈ T then 1 else r' j (ω j)) * f j = …
  · rw [← prod_sdiff sub, mul_comm]
    --> ⊢ (∏ x ∈ junc n T, (if x ∈ T then 1 else r' x (ω x)) * f x) * ∏ x ∈ sites N n \ junc n T, (if x ∈ T then 1 else r' x (ω x)) * f x = …
    congr 1 <;> refine prod_congr rfl fun j a => ?_ <;> grind [junc]

end
end Gap

end

section -- G.Expand


/-! The polymer expansion of a stack of rows. -/

namespace Gap
open Finset Matrix Kronecker MatrixOrder
noncomputable section
set_option maxHeartbeats 200000

variable {N : ℕ} {L M ι : Type} [Fintype L] [Inhabited L] [Fintype M] [Inhabited M] [Fintype ι] [Inhabited ι]
  [DecidableEq ι]

def Bnd (G : M → Mat ι ι) (U : Rail L M ι) (c : ℝ) : Prop := ∀ m, ∑ a, pull (G a.2) (U a m) ≤ c • G m

variable (L) in
def Fac (G G' : M → Mat ι ι) (A : Mat (M × ι × ι) (M × ι × ι)) (c : ℝ) : Prop :=
  ∃ U V : Rail L M ι, Bnd G U c ∧ Bnd G' V c ∧ lad U V = A

variable (L M ι) in
structure Ladder where
  n : ℕ
  (U V : ℕ → Rail L M ι)
  (G G' : M → Mat ι ι)
  (r l : ℕ → M × ι × ι → ℝ)
  ρ : ℕ → ℝ
  (t kr kl : ℝ)
  g : ∀ m, 0 ≤ G m
  g' : ∀ m, 0 ≤ G' m
  e : G default = 1
  e' : G' default = 1
  ρ1 : ∀ x, 1 ≤ ρ x
  t0 : 0 ≤ t
  kr1 : 1 ≤ kr
  kl1 : 1 ≤ kl
  l0 : l 0 = unit
  ln : l n = unit
  rl : ∀ x, r x ⬝ᵥ l x = 1
  hU : ∀ x, Bnd G (U x) (ρ x)
  hV : ∀ x, Bnd G' (V x) (ρ x)
  hτ : ∀ x ∈ Ioc 0 n, Fac L G G' (lad (U x) (V x) - vecMulVec (r x) (l (x - 1))) t
  clean : ∀ x y (a b : Bool), Fac L G G' (vecMulVec (if a then r x else unit) (if b then l y else unit))
    ((if a then kr else 1) * if b then kl else 1)

namespace Ladder
variable (Λ : Ladder L M ι)

structure Defect where
  D : Shared L M → Iv → Mat (ι × ι) (ι × ι)
  p : Iv → ℝ
  p0 : ∀ I, 0 ≤ p I
  loc : ∀ I σ τ, (∀ x ∈ Ioc I.1 I.2, σ x = τ x) → (σ I.1).1.2 = (τ I.1).1.2 → (σ I.1).2.2 = (τ I.1).2.2 →
    D σ I = D τ I
  le : ∀ I : Iv, I.1 < I.2 → ∀ σ v, ∑ τ ∈ agree (Ioc I.1 I.2) σ,
    qf (Λ.G (τ I.2).1.2 ⊗ₖ Λ.G' (τ I.2).2.2) (D τ I *ᵥ v) ≤ p I ^ 2 * qf (Λ.G (σ I.1).1.2 ⊗ₖ Λ.G' (σ I.1).2.2) v

variable {Λ} (D : Fin (N + 2) → Λ.Defect) {A B : Defs N} {Θ Θ' : Finset (Pos N)}

def core (A : Defs N) (ω : Pos N → M × ι × ι) (l : Pos N → L) : ℝ := ind (∀ y, Fam Λ.n (sl A y)) * body Λ.n
  (fun s => Λ.U s.2 (l s, (ω s).1) (ω (s.1, s.2 - 1)).1 (ω s).2.1 (ω (s.1, s.2 - 1)).2.1)
  (fun s => Λ.V s.2 (l s, (ω s).1) (ω (s.1, s.2 - 1)).1 (ω s).2.2 (ω (s.1, s.2 - 1)).2.2)
  (fun y I => seg ((D y).D (shd ω l y) I) I (bnd ω y)) A

lemma core_congr {ω ω' l l'} (h : ∀ j, j ∈ tch Λ.n A ∨ (j.1, j.2 + 1) ∈ tch Λ.n A → ω j = ω' j)
    (k : ∀ s ∈ tch Λ.n A, l s = l' s) : core D A ω l = core D A ω' l' := by
  by_cases f : ∀ y, Fam Λ.n (sl A y)
  swap; /-> f : ¬∀ (y : Fin (N + 2)), Fam Λ.n (sl A y) -/ · simp only [core, f, ind_false, zero_mul]
  --> f : ∀ (y : Fin (N + 2)), Fam Λ.n (sl A y)
  refine congrArg _ (body_congr (fun s a => ?_) fun ⟨y, I⟩ a => ?_)
  --> s : Pos N;  a : s ∈ tch Λ.n A
  --> ⊢ Λ.U s.2 (l s, (ω s).1) (ω (s.1, s.2 - 1)).1 (ω s).2.1 (ω (s.1, s.2 - 1)).2.1 = Λ.U s.2 (l' s, (ω' s).1) (ω' (s.1, s.2 - 1)).1 (ω' s).2.1 (ω' (s.1, s.2 - 1)).2.1 ∧ Λ.V s.2 (l s, (ω s).1) (ω (s.1, s.2 - 1)).1 (ω s).2.2 (ω (s.1, s.2 - 1)).2.2 = Λ.V s.2 (l' s, (ω' s).1) (ω' (s.1, s.2 - 1)).1 (ω' s).2.2 (ω' (s.1, s.2 - 1)).2.2
  · have : s.2 - 1 + 1 = s.2 := Nat.sub_add_cancel (mem_sites.1 (mem_filter.1 a).1).1
    simp only [h s (.inl a), k s a, h (s.1, s.2 - 1) (.inr (by rwa [this])), and_self]
  --> x✝ : Fin (N + 2) × Iv;  y : Fin (N + 2);  I : Iv;  a : (y, I) ∈ A
  --> ⊢ seg ((D (y, I).1).D (shd ω l (y, I).1) (y, I).2) (y, I).2 (bnd ω (y, I).1) = seg ((D (y, I).1).D (shd ω' l' (y, I).1) (y, I).2) (y, I).2 (bnd ω' (y, I).1)
  obtain ⟨i, j, -⟩ := f y I (mem_sl.2 a)
  --> i : I.1 < I.2;  j : I.2 ≤ Λ.n
  have t {z} (e : z = y ∨ z = y + 1) x (b : I.1 < x ∧ x ≤ I.2) : (z, x) ∈ tch Λ.n A :=
    mem_tch.2 ⟨b.2.trans j, _, a, e, b⟩
  have o {z} (e : z = y ∨ z = y + 1) x (b : I.1 ≤ x) (c : x ≤ I.2) := h (z, x) (.imp (t e _) (t e _) (by omega))
  --> o : ∀ {z : Fin (N + 2)}, z = y ∨ z = y + 1 → ∀ (x : ℕ), I.1 ≤ x → x ≤ I.2 → ω (z, x) = ω' (z, x)
  have o₁ := o (.inl rfl)
  --> o₁ : ∀ (x : ℕ), I.1 ≤ x → x ≤ I.2 → ω (y, x) = ω' (y, x)
  have o₂ := o (.inr rfl)
  --> o₂ : ∀ (x : ℕ), I.1 ≤ x → x ≤ I.2 → ω (y + 1, x) = ω' (y + 1, x)
  dsimp only
  --> ⊢ seg ((D y).D (shd ω l y) I) I (bnd ω y) = seg ((D y).D (shd ω' l' y) I) I (bnd ω' y)
  rw [(D y).loc I _ (shd ω' l' y), seg_congr (κ' := bnd ω' y) _ i.le]
  --> ⊢ ∀ (x : ℕ), I.1 ≤ x → x ≤ I.2 → bnd ω y x = bnd ω' y x
  · intro x b c; /-> x : ℕ;  b : I.1 ≤ x;  c : x ≤ I.2 -/ simp only [bnd, o₁ x b c, o₂ x b c]
  --> ⊢ ∀ x ∈ Ioc I.1 I.2, shd ω l y x = shd ω' l' y x
  · intro x b
    --> x : ℕ;  b : x ∈ Ioc I.1 I.2
    rw [mem_Ioc] at b
    --> b : I.1 < x ∧ x ≤ I.2
    simp only [shd, o₁ x b.1.le b.2, o₂ x b.1.le b.2, k _ (t (.inl rfl) x b), k _ (t (.inr rfl) x b)]
  --> ⊢ (shd ω l y I.1).1.2 = (shd ω' l' y I.1).1.2
  all_goals simp only [shd, o₁ _ le_rfl i.le, o₂ _ le_rfl i.le]

def K (A : Defs N) (ω : Pos N → M × ι × ι) : ℝ := ∑ l ∈ box (tch Λ.n A), core D A ω l

lemma net_row (U V : Pos N → Rail L M ι) (h : ∀ s ∈ tch Λ.n A, U s = Λ.U s.2 ∧ V s = Λ.V s.2) :
    net Λ.n (fun y σ => row (rails (fun x => U (y, x)) (fun x => V (y + 1, x)) σ) ((D y).D σ) Λ.n (sl A y)) =
      ∑ ω ∈ box (sites N Λ.n), (∏ y, unit (ω (y, Λ.n))) *
        (K D A ω * ∏ s ∈ sites N Λ.n \ tch Λ.n A, lad (U s) (V s) (ω s) (ω (s.1, s.2 - 1))) := by
  refine (net_val _).trans (sum_congr rfl fun ω _ => congrArg _ ?_)
  --> ω : Pos N → M × ι × ι;  x✝ : ω ∈ box (sites N Λ.n)
  --> ⊢ ∑ l ∈ box (sites N Λ.n), ∏ y, rowf (rails (fun x => U (y, x)) (fun x => V (y + 1, x)) (shd ω l y)) ((D y).D (shd ω l y)) Λ.n (sl A y) (bnd ω y) = K D A ω * …
  refine Eq.trans (sum_congr rfl fun l _ => ?_) (sum_agree_out (R := tch Λ.n A) (filter_subset _ _) _ _
    fun _ _ e => core_congr D (fun _ _ => rfl) fun s a => e s (by simp [a]))
  --> l : Pos N → L;  x✝ : l ∈ box (sites N Λ.n)
  --> ⊢ … = core D A ω l * ∏ i ∈ sites N Λ.n \ tch Λ.n A, U i (l i, (ω i).1) (ω (i.1, i.2 - 1)).1 (ω i).2.1 (ω (i.1, i.2 - 1)).2.1 * V i (l i, (ω i).1) (ω (i.1, i.2 - 1)).1 (ω i).2.2 (ω (i.1, i.2 - 1)).2.2
  refine (prod_wt (fun s => U s (l s, (ω s).1) (ω (s.1, s.2 - 1)).1 (ω s).2.1 (ω (s.1, s.2 - 1)).2.1)
    (fun s => V s (l s, (ω s).1) (ω (s.1, s.2 - 1)).1 (ω s).2.2 (ω (s.1, s.2 - 1)).2.2) _ A).trans ?_
  rw [core, mul_assoc]
  exact congrArg _ (congrArg (· * _) (body_congr (fun s a => by simp only [h s a, and_self]) fun _ _ => rfl))

variable (Λ) in
def τ (x : ℕ) := lad (Λ.U x) (Λ.V x) - vecMulVec (Λ.r x) (Λ.l (x - 1))

def K' (A : Defs N) (Θ : Finset (Pos N)) (ω : Pos N → M × ι × ι) : ℝ :=
  K D A ω * ∏ s ∈ Θ, Λ.τ s.2 (ω s) (ω (s.1, s.2 - 1))

lemma loc_K' (A Θ) : Loc (tch Λ.n A ∪ Θ) (K' D A Θ) := fun ω ω' e => by
  --> ⊢ K' D A Θ ω = K' D A Θ ω'
  simp only [mem_union] at e
  --> e : ∀ (j : Pos N), (j ∈ tch Λ.n A ∨ j ∈ Θ) ∨ (j.1, j.2 + 1) ∈ tch Λ.n A ∨ (j.1, j.2 + 1) ∈ Θ → ω j = ω' j
  refine congrArg₂ (· * ·) (sum_congr rfl fun _ _ => core_congr D (by grind) fun _ _ => rfl) (prod_congr rfl ?_)
  --> ⊢ ∀ x ∈ Θ, Λ.τ x.2 (ω x) (ω (x.1, x.2 - 1)) = Λ.τ x.2 (ω' x) (ω' (x.1, x.2 - 1))
  rintro ⟨y, _ | x⟩ h <;> exact congrArg₂ _ (e _ (by simp [h])) (e _ (by simp [h]))

def W (A : Defs N) (Θ : Finset (Pos N)) : ℝ :=
  ind (Θ ⊆ sites N Λ.n \ tch Λ.n A) * close Λ.n Λ.r Λ.l (tch Λ.n A ∪ Θ) (K' D A Θ)

lemma W_union (d : Disjoint A B) (h : ∀ j, j ∈ tch Λ.n A ∪ Θ ∨ (j.1, j.2 + 1) ∈ tch Λ.n A ∪ Θ →
    ¬(j ∈ tch Λ.n B ∪ Θ' ∨ (j.1, j.2 + 1) ∈ tch Λ.n B ∪ Θ')) : W D (A ∪ B) (Θ ∪ Θ') = W D A Θ * W D B Θ' := by
  rw [W, W, W, mul_mul_mul_comm, ← close_mul (loc_K' D _ _) (loc_K' D _ _) h, ← ind_and, tch_union,
    union_union_union_comm]
  --> ⊢ ind (Θ ∪ Θ' ⊆ sites N Λ.n \ (tch Λ.n A ∪ tch Λ.n B)) * close Λ.n Λ.r Λ.l (tch Λ.n A ∪ Θ ∪ (tch Λ.n B ∪ Θ')) (K' D (A ∪ B) (Θ ∪ Θ')) = ind (Θ ⊆ sites N Λ.n \ tch Λ.n A ∧ Θ' ⊆ sites N Λ.n \ tch Λ.n B) * close Λ.n Λ.r Λ.l (tch Λ.n A ∪ Θ ∪ (tch Λ.n B ∪ Θ')) (K' D A Θ * K' D B Θ')
  replace h := disjoint_left.2 fun j a b => h j (.inl a) (.inl b)
  --> h : Disjoint (tch Λ.n A ∪ Θ) (tch Λ.n B ∪ Θ')
  simp only [disjoint_union_left, disjoint_union_right] at h
  --> h : (Disjoint (tch Λ.n A) (tch Λ.n B) ∧ Disjoint Θ (tch Λ.n B)) ∧ Disjoint (tch Λ.n A) Θ' ∧ Disjoint Θ Θ'
  congr 2
  --> ⊢ (Θ ∪ Θ' ⊆ sites N Λ.n \ (tch Λ.n A ∪ tch Λ.n B)) = (Θ ⊆ sites N Λ.n \ tch Λ.n A ∧ Θ' ⊆ sites N Λ.n \ tch Λ.n B)
  · simp only [union_subset_iff, subset_sdiff, disjoint_union_right, disjoint_union_left, h, h.2.1.symm,
      and_true, true_and]
    --> ⊢ ((Θ ⊆ sites N Λ.n ∧ Θ' ⊆ sites N Λ.n) ∧ Disjoint Θ (tch Λ.n A) ∧ Disjoint Θ' (tch Λ.n B)) = ((Θ ⊆ sites N Λ.n ∧ Disjoint Θ (tch Λ.n A)) ∧ Θ' ⊆ sites N Λ.n ∧ Disjoint Θ' (tch Λ.n B))
    exact propext and_and_and_comm
  --> ⊢ K' D (A ∪ B) (Θ ∪ Θ') = K' D A Θ * K' D B Θ'
  ext ω
  --> ω : Pos N → M × ι × ι  ⊢ K' D (A ∪ B) (Θ ∪ Θ') ω = (K' D A Θ * K' D B Θ') ω
  rw [Pi.mul_apply, K', K', K', prod_union h.2.2, mul_mul_mul_comm, K, K, K, ← sum_agree_mul h.1.1, tch_union]
  --> ⊢ (∑ l ∈ box (tch Λ.n A ∪ tch Λ.n B), core D (A ∪ B) ω l) * ((∏ x ∈ Θ, Λ.τ x.2 (ω x) (ω (x.1, x.2 - 1))) * ∏ x ∈ Θ', Λ.τ x.2 (ω x) (ω (x.1, x.2 - 1))) = (∑ τ ∈ agree (tch Λ.n A ∪ tch Λ.n B) fun x => default, core D A ω τ * core D B ω τ) * ((∏ s ∈ Θ, Λ.τ s.2 (ω s) (ω (s.1, s.2 - 1))) * ∏ s ∈ Θ', Λ.τ s.2 (ω s) (ω (s.1, s.2 - 1)))
  · have : (∀ y, Fam Λ.n (sl (A ∪ B) y)) ↔ (∀ y, Fam Λ.n (sl A y)) ∧ ∀ y, Fam Λ.n (sl B y) := by
      rw [← forall_and]
      --> ⊢ (∀ (y : Fin (N + 2)), Fam Λ.n (sl (A ∪ B) y)) ↔ ∀ (x : Fin (N + 2)), Fam Λ.n (sl A x) ∧ Fam Λ.n (sl B x)
      refine forall_congr' fun y => ?_
      --> y : Fin (N + 2)  ⊢ Fam Λ.n (sl (A ∪ B) y) ↔ Fam Λ.n (sl A y) ∧ Fam Λ.n (sl B y)
      have k I J (a : (y, I) ∈ A) (b : (y, J) ∈ B) (_ : I.1 < I.2) (_ : J.1 < J.2) (_ : I.2 ≤ Λ.n) :
          I.2 ≤ J.1 ∨ J.2 ≤ I.1 := by_contra fun _ => h.1.1.notMem_of_mem_left_finset (a := (y, min I.2 J.2))
        (mem_tch.2 ⟨by omega, _, a, .inl rfl, by dsimp only; omega⟩) (mem_tch.2 ⟨by omega, _, b, .inl rfl, by dsimp only; /-> I J : Iv;  a : (y, I) ∈ A;  b : (y, J) ∈ B;  x✝³ : I.1 < I.2;  x✝² : J.1 < J.2;  x✝¹ : I.2 ≤ Λ.n;  x✝ : ¬(I.2 ≤ J.1 ∨ J.2 ≤ I.1)  ⊢ J.1 < min I.2 J.2 ∧ min I.2 J.2 ≤ J.2 -/ omega⟩)
      simp only [Fam, mem_sl, mem_union]
      --> ⊢ (∀ (I : Iv), (y, I) ∈ A ∨ (y, I) ∈ B → I.1 < I.2 ∧ I.2 ≤ Λ.n ∧ ∀ (J : Iv), (y, J) ∈ A ∨ (y, J) ∈ B → I = J ∨ I.2 ≤ J.1 ∨ J.2 ≤ I.1) ↔ (∀ (I : Iv), (y, I) ∈ A → I.1 < I.2 ∧ I.2 ≤ Λ.n ∧ ∀ (J : Iv), (y, J) ∈ A → I = J ∨ I.2 ≤ J.1 ∨ J.2 ≤ I.1) ∧ ∀ (I : Iv), (y, I) ∈ B → I.1 < I.2 ∧ I.2 ≤ Λ.n ∧ ∀ (J : Iv), (y, J) ∈ B → I = J ∨ I.2 ≤ J.1 ∨ J.2 ≤ I.1
      clear h d
      grind
    refine congrArg (· * _) (sum_congr rfl fun _ _ => ?_)
    --> x✝¹ : Pos N → L;  x✝ : x✝¹ ∈ agree (tch Λ.n A ∪ tch Λ.n B) fun x => default
    --> ⊢ core D (A ∪ B) ω x✝¹ = core D A ω x✝¹ * core D B ω x✝¹
    rw [core, this, ind_and, body_union d h.1.1, mul_mul_mul_comm]; rfl
  --> ⊢ ∀ (σ τ : Pos N → L), (∀ i ∉ tch Λ.n B, σ i = τ i) → core D A ω σ = core D A ω τ
  · exact fun _ _ e => core_congr D (fun _ _ => rfl) fun s a => e s (disjoint_left.1 h.1.1 a)
  --> ⊢ ∀ (σ τ : Pos N → L), (∀ i ∉ tch Λ.n A, σ i = τ i) → core D B ω σ = core D B ω τ
  · exact fun _ _ e => core_congr D (fun _ _ => rfl) fun s a => e s (disjoint_right.1 h.1.1 a)

lemma W_empty : W D ∅ ∅ = 1 := by
  simp [W, close, junc, K', K, core, body, tch, Cov, Fam]

lemma sum_W (A) : ∑ Θ ∈ (sites N Λ.n).powerset, W D A Θ =
    net Λ.n fun y σ => row (rails Λ.U Λ.V σ) ((D y).D σ) Λ.n (sl A y) := by
  have e x a b : lad (Λ.U x) (Λ.V x) a b = Λ.τ x a b + Λ.r x a * Λ.l (x - 1) b := by simp [τ, vecMulVec]
  rw [net_row D (Λ.U ·.2) (Λ.V ·.2) (by simp), ← sum_subset (powerset_mono.2 (sdiff_subset (t := tch Λ.n A)))
    fun _ _ h => by simp [W, mem_powerset.not.1 h]]
  --> ⊢ ∑ x ∈ (sites N Λ.n \ tch Λ.n A).powerset, W D A x = ∑ ω ∈ box (sites N Λ.n), (∏ y, unit (ω (y, Λ.n))) * (K D A ω * ∏ s ∈ sites N Λ.n \ tch Λ.n A, lad (Λ.U s.2) (Λ.V s.2) (ω s) (ω (s.1, s.2 - 1)))
  simp only [e, prod_add, mul_sum]
  --> ⊢ … = ∑ x ∈ box (sites N Λ.n), ∑ i ∈ (sites N Λ.n \ tch Λ.n A).powerset, (∏ y, unit (x (y, Λ.n))) * (K D A x * ((∏ i ∈ i, Λ.τ i.2 (x i) (x (i.1, i.2 - 1))) * ∏ i ∈ (sites N Λ.n \ tch Λ.n A) \ i, Λ.r i.2 (x i) * Λ.l (i.2 - 1) (x (i.1, i.2 - 1))))
  rw [sum_comm]
  --> ⊢ … = ∑ y ∈ (sites N Λ.n \ tch Λ.n A).powerset, ∑ x ∈ box (sites N Λ.n), (∏ y, unit (x (y, Λ.n))) * (K D A x * ((∏ i ∈ y, Λ.τ i.2 (x i) (x (i.1, i.2 - 1))) * ∏ i ∈ (sites N Λ.n \ tch Λ.n A) \ y, …))
  refine sum_congr rfl fun Θ h => ?_
  --> Θ : Finset (Pos N);  h : Θ ∈ (sites N Λ.n \ tch Λ.n A).powerset
  --> ⊢ W D A Θ = ∑ x ∈ box (sites N Λ.n), (∏ y, unit (x (y, Λ.n))) * (K D A x * ((∏ i ∈ Θ, Λ.τ i.2 (x i) (x (i.1, i.2 - 1))) * ∏ i ∈ (sites N Λ.n \ tch Λ.n A) \ Θ, …))
  rw [mem_powerset] at h
  --> h : Θ ⊆ sites N Λ.n \ tch Λ.n A
  rw [W, ← close_eq (T := tch Λ.n A ∪ Θ) (union_subset (filter_subset _ _) (h.trans sdiff_subset)) (loc_K' D _ _)
    (Λ.r ·.2) (Λ.l ·.2) (fun _ => Λ.l0) (fun _ => Λ.ln) (fun _ _ => rfl) (fun _ _ => rfl) fun _ _ _ => Λ.rl _]
  --> ⊢ ind (Θ ⊆ sites N Λ.n \ tch Λ.n A) * ∑ ω ∈ box (sites N Λ.n), (∏ y, unit (ω (y, Λ.n))) * (K' D A Θ ω * ∏ s ∈ sites N Λ.n \ (tch Λ.n A ∪ Θ), Λ.r s.2 (ω s) * Λ.l (s.1, s.2 - 1).2 (ω (s.1, s.2 - 1))) = …
  simp only [h, ind_true, one_mul, K', mul_assoc, sdiff_sdiff_left, sup_eq_union]

lemma Defect.row_le (d : Λ.Defect) {U V : ℕ → Rail L M ι} {c c' : ℕ → ℝ} (c0 : ∀ s, 0 ≤ c s) (c1 : ∀ s, 0 ≤ c' s)
    (hU : ∀ s, Bnd Λ.G (U s) (c s)) (hV : ∀ s, Bnd Λ.G' (V s) (c' s)) (n S) :
    ∑ σ ∈ box (A := (L × M) × L × M) (Ioc 0 n), qf (Λ.G (σ n).1.2 ⊗ₖ Λ.G' (σ n).2.2) (row (rails U V σ) (d.D σ) n S) ≤
      wt (fun x => √(c x) * √(c' x)) d.p n S ^ 2 := by
  refine row_bound (Q := fun a : (L × M) × L × M => Λ.G a.1.2 ⊗ₖ Λ.G' a.2.2) ?_ (fun x => ⟨?_, fun σ v => ?_⟩) ?_
    (fun I h => ⟨fun σ τ e => ?_, d.le I h⟩) _ _
  --> ⊢ qf (kroneckerMap (fun x1 x2 => x1 * x2) (Λ.G default.1.2) (Λ.G' default.2.2)) unit = 1
  · change qf (Λ.G default ⊗ₖ Λ.G' default) _ = _
    --> ⊢ qf (kroneckerMap (fun x1 x2 => x1 * x2) (Λ.G default) (Λ.G' default)) unit = 1
    simp [Λ.e, Λ.e', qf, dotProduct, unit, ← ind_and]
  --> x : ℕ
  --> ⊢ ∀ (σ τ : ℕ → (L × M) × L × M), (∀ x_1 ≤ (x, x + 1).2, σ x_1 = τ x_1) → rails U V σ (x + 1) = rails U V τ (x + 1)
  · simp +contextual [rails]
  --> x : ℕ;  σ : ℕ → (L × M) × L × M;  v : ι × ι → ℝ
  --> ⊢ ∑ τ ∈ agree (Ioc (x, x + 1).1 (x, x + 1).2) σ, qf (kroneckerMap (fun x1 x2 => x1 * x2) (Λ.G (τ (x, x + 1).2).1.2) (Λ.G' (τ (x, x + 1).2).2.2)) (rails U V τ (x + 1) *ᵥ v) ≤ (√(c (x + 1)) * √(c' (x + 1))) ^ 2 * qf (kroneckerMap (fun x1 x2 => x1 * x2) (Λ.G (σ (x, x + 1).1).1.2) (Λ.G' (σ (x, x + 1).1).2.2)) v
  · rw [Nat.Ioc_succ_singleton, sum_agree_one, Fintype.sum_prod_type]
    --> ⊢ ∑ x_1, ∑ y, qf (kroneckerMap (fun x1 x2 => x1 * x2) (Λ.G (Function.update σ ((x, x + 1).1 + 1) (x_1, y) (x, x + 1).2).1.2) (Λ.G' (Function.update σ ((x, x + 1).1 + 1) (x_1, y) (x, x + 1).2).2.2)) (rails U V (Function.update σ ((x, x + 1).1 + 1) (x_1, y)) (x + 1) *ᵥ v) ≤ …
    simpa [rails, mul_pow, c0, c1] using kron_bound (fun _ => Λ.g _) (fun _ => Λ.g' _) (hU (x + 1) (σ x).1.2)
      (hV (x + 1) (σ x).2.2) v
  --> ⊢ ∀ (σ τ : ℕ → (L × M) × L × M), σ 0 = τ 0 → rails U V σ 0 = rails U V τ 0
  · simp +contextual [rails]
  --> I : Iv;  h : I.1 < I.2;  σ τ : ℕ → (L × M) × L × M;  e : ∀ x ≤ I.2, σ x = τ x  ⊢ d.D σ I = d.D τ I
  · exact d.loc I σ τ (fun x h => e x (mem_Ioc.1 h).2) (by rw [e _ h.le]) (by rw [e _ h.le])

lemma abs_net_row {U V : Pos N → Rail L M ι} {c : Pos N → ℝ} (c0 : ∀ s, 0 ≤ c s)
    (hU : ∀ s, Bnd Λ.G (U s) (c s)) (hV : ∀ s, Bnd Λ.G' (V s) (c s)) (A) :
    |net Λ.n (fun y σ => row (rails (fun x => U (y, x)) (fun x => V (y + 1, x)) σ) ((D y).D σ) Λ.n (sl A y))| ≤
      |body Λ.n (fun s => √(c s)) (fun s => √(c s)) (D · |>.p) A| * ∏ s ∈ sites N Λ.n \ tch Λ.n A, c s := by
  refine (abs_net_le Λ.g Λ.g' Λ.e Λ.e' fun y => (D y).row_le (fun x => c0 (y, x)) (fun x => c0 (y + 1, x))
    (fun _ => hU _) (fun _ => hV _) _ _).trans ?_
  --> ⊢ |∏ y, wt (fun x => √(c (y, x)) * √(c (y + 1, x))) (D y).p Λ.n (sl A y)| ≤ …
  grw [prod_wt (fun s => √(c s)) (fun s => √(c s)), abs_mul, abs_of_nonneg (ind_nonneg _), ind_le]
  --> ⊢ 1 * |body Λ.n (fun s => √(c s)) (fun s => √(c s)) (fun y => (D y).p) A * ∏ s ∈ sites N Λ.n \ tch Λ.n A, √(c s) * √(c s)| ≤ …
  simp [c0, abs_prod, abs_of_nonneg]

lemma prod_tch (A : Defs N) : ∏ s ∈ tch Λ.n A, √(Λ.ρ s.2) ≤ ∏ a ∈ A, ∏ x ∈ Ioc a.2.1 a.2.2, Λ.ρ x := by
  have o x := Real.one_le_sqrt.2 (Λ.ρ1 x)
  --> o : ∀ (x : ℕ), 1 ≤ √(Λ.ρ x)
  induction A using Finset.induction with
  --> ⊢ ∏ s ∈ tch Λ.n ∅, √(Λ.ρ s.2) ≤ ∏ a ∈ ∅, ∏ x ∈ Ioc a.2.1 a.2.2, Λ.ρ x
  | empty => simp [tch, Cov]
  | insert a A h ih =>
    --> a : Fin (N + 2) × Iv;  A : Finset (Fin (N + 2) × Iv);  h : a ∉ A
    --> ih : ∏ s ∈ tch Λ.n A, √(Λ.ρ s.2) ≤ ∏ a ∈ A, ∏ x ∈ Ioc a.2.1 a.2.2, Λ.ρ x
    --> ⊢ ∏ s ∈ tch Λ.n (insert a A), √(Λ.ρ s.2) ≤ ∏ a ∈ insert a A, ∏ x ∈ Ioc a.2.1 a.2.2, Λ.ρ x
    rw [prod_insert h, insert_eq, tch_union, ← prod_sdiff subset_union_right]
    --> ⊢ (∏ x ∈ (tch Λ.n {a} ∪ tch Λ.n A) \ tch Λ.n A, √(Λ.ρ x.2)) * ∏ x ∈ tch Λ.n A, √(Λ.ρ x.2) ≤ (∏ x ∈ Ioc a.2.1 a.2.2, Λ.ρ x) * ∏ x ∈ A, ∏ x ∈ Ioc x.2.1 x.2.2, Λ.ρ x
    have z x := zero_le_one.trans (Λ.ρ1 x)
    --> z : ∀ (x : ℕ), 0 ≤ Λ.ρ x
    refine mul_le_mul ((prod_le_prod_of_subset_of_one_le (t := {a.1, a.1 + 1} ×ˢ Ioc a.2.1 a.2.2) ?_
      (by simp) fun _ _ _ => o _).trans_eq ?_) ih (by positivity) (prod_nonneg fun _ _ => z _)
    --> ⊢ (tch Λ.n {a} ∪ tch Λ.n A) \ tch Λ.n A ⊆ {a.1, a.1 + 1} ×ˢ Ioc a.2.1 a.2.2
    · grw [union_sdiff_right, sdiff_subset]
      --> ⊢ tch Λ.n {a} ⊆ {a.1, a.1 + 1} ×ˢ Ioc a.2.1 a.2.2
      intro s h
      --> s : Fin (N + 2) × ℕ;  h : s ∈ tch Λ.n {a}  ⊢ s ∈ {a.1, a.1 + 1} ×ˢ Ioc a.2.1 a.2.2
      obtain ⟨-, b, e, h⟩ := mem_tch.1 h
      --> b : Fin (N + 2) × Iv;  e : b ∈ {a};  h : (s.1 = b.1 ∨ s.1 = b.1 + 1) ∧ b.2.1 < s.2 ∧ s.2 ≤ b.2.2
      simpa [mem_singleton.1 e] using h
    --> ⊢ ∏ i ∈ {a.1, a.1 + 1} ×ˢ Ioc a.2.1 a.2.2, √(Λ.ρ i.2) = ∏ x ∈ Ioc a.2.1 a.2.2, Λ.ρ x
    · rw [prod_product, prod_pair (by simp), ← prod_mul_distrib]; /-> ⊢ ∏ x ∈ Ioc a.2.1 a.2.2, √(Λ.ρ (a.1, x).2) * √(Λ.ρ (a.1 + 1, x).2) = ∏ x ∈ Ioc a.2.1 a.2.2, Λ.ρ x -/ simp [z]

lemma card_ends (f : Iv → ℕ) (g : Pos N → Pos N) {T : Finset (Pos N)}
    (h : ∀ s ∈ T, (∃ a ∈ A, (s.1 = a.1 ∨ s.1 = a.1 + 1) ∧ s.2 = f a.2) ∨ ∃ t ∈ Θ, g t = s) : #T ≤ #A + #A + #Θ := by
  have : T ⊆ A.image (fun a => (a.1, f a.2)) ∪ A.image (fun a => (a.1 + 1, f a.2)) ∪ Θ.image g := fun s a => by
    --> s : Pos N;  a : s ∈ T
    --> ⊢ s ∈ image (fun a => (a.1, f a.2)) A ∪ image (fun a => (a.1 + 1, f a.2)) A ∪ image g Θ
    simp only [mem_union, mem_image]
    --> ⊢ ((∃ a ∈ A, (a.1, f a.2) = s) ∨ ∃ a ∈ A, (a.1 + 1, f a.2) = s) ∨ ∃ a ∈ Θ, g a = s
    obtain ⟨a, m, e | e, k⟩ | h := h s a
    --> a : Fin (N + 2) × Iv;  m : a ∈ A;  k : s.2 = f a.2;  e : s.1 = a.1
    exacts [.inl (.inl ⟨a, m, (Prod.ext e k).symm⟩), .inl (.inr ⟨a, m, (Prod.ext e k).symm⟩), .inr h]
  grw [this, card_union_le, card_union_le, card_image_le, card_image_le, card_image_le]

lemma abs_W_le (A Θ) : |W D A Θ| ≤
    (∏ a ∈ A, (D a.1).p a.2 * ∏ x ∈ Ioc a.2.1 a.2.2, Λ.ρ x) * (Λ.t ^ #Θ * (Λ.kr * Λ.kl) ^ (#A + #A + #Θ)) := by
  have t0 := Λ.t0
  --> t0 : 0 ≤ Λ.t
  have kr := Λ.kr1
  --> kr : 1 ≤ Λ.kr
  have kl := Λ.kl1
  --> kl : 1 ≤ Λ.kl
  have z x := zero_le_one.trans (Λ.ρ1 x)
  --> z : ∀ (x : ℕ), 0 ≤ Λ.ρ x
  have P : 0 ≤ ∏ a ∈ A, (D a.1).p a.2 * ∏ x ∈ Ioc a.2.1 a.2.2, Λ.ρ x :=
    prod_nonneg fun _ _ => mul_nonneg (Defect.p0 ..) (prod_nonneg fun _ _ => z _)
  by_cases h : Θ ⊆ sites N Λ.n \ tch Λ.n A
  swap; /-> h : ¬Θ ⊆ sites N Λ.n \ tch Λ.n A -/ · simp only [W, h, ind_false, zero_mul, abs_zero]; /-> ⊢ 0 ≤ (∏ a ∈ A, (D a.1).p a.2 * ∏ x ∈ Ioc a.2.1 a.2.2, Λ.ρ x) * (Λ.t ^ #Θ * (Λ.kr * Λ.kl) ^ (#A + #A + #Θ)) -/ positivity
  --> h : Θ ⊆ sites N Λ.n \ tch Λ.n A
  let T := tch Λ.n A ∪ Θ
  have hT : T ⊆ sites N Λ.n := union_subset (filter_subset _ _) (h.trans sdiff_subset)
  let r (j : Pos N) := if (j.1, j.2 + 1) ∈ T then Λ.r j.2 else unit
  let l (j : Pos N) := if j ∈ T then Λ.l j.2 else unit
  let c (s : Pos N) := if s ∈ sites N Λ.n \ tch Λ.n A then if s ∈ Θ then Λ.t else
    (if (s.1, s.2 + 1) ∈ T then Λ.kr else 1) * if (s.1, s.2 - 1) ∈ T then Λ.kl else 1 else Λ.ρ s.2
  have ex s : ∃ U V, Bnd Λ.G U (c s) ∧ Bnd Λ.G' V (c s) ∧ (s ∈ tch Λ.n A → U = Λ.U s.2 ∧ V = Λ.V s.2) ∧
      (s ∈ sites N Λ.n \ tch Λ.n A → lad U V = if s ∈ Θ then Λ.τ s.2 else vecMulVec (r s) (l (s.1, s.2 - 1))) := by
    by_cases a : s ∈ sites N Λ.n \ tch Λ.n A
    --> a : s ∈ sites N Λ.n \ tch Λ.n A
    · simp only [c, a, (mem_sdiff.1 a).2, if_true, false_imp_iff, true_imp_iff, true_and]
      --> ⊢ ∃ U V, Bnd Λ.G U (if s ∈ Θ then Λ.t else (if (s.1, s.2 + 1) ∈ T then Λ.kr else 1) * if (s.1, s.2 - 1) ∈ T then Λ.kl else 1) ∧ Bnd Λ.G' V (if s ∈ Θ then Λ.t else (if (s.1, s.2 + 1) ∈ T then Λ.kr else 1) * if (s.1, s.2 - 1) ∈ T then Λ.kl else 1) ∧ …
      by_cases b : s ∈ Θ <;> simp only [b, if_true, if_false]
      --> b : s ∈ Θ  ⊢ ∃ U V, Bnd Λ.G U Λ.t ∧ Bnd Λ.G' V Λ.t ∧ lad U V = Λ.τ s.2
      · exact Λ.hτ _ (mem_product.1 (mem_sdiff.1 a).1).2
      --> b : s ∉ Θ
      --> ⊢ ∃ U V, Bnd Λ.G U (… * …) ∧ Bnd Λ.G' V (… * …) ∧ lad U V = vecMulVec (r s) (l (s.1, s.2 - 1))
      · simpa only [decide_eq_true_eq, Fac] using Λ.clean s.2 (s.2 - 1) ((s.1, s.2 + 1) ∈ T) ((s.1, s.2 - 1) ∈ T)
    --> a : s ∉ sites N Λ.n \ tch Λ.n A
    · simp only [c, a, if_false]
      --> ⊢ ∃ U V, Bnd Λ.G U (Λ.ρ s.2) ∧ Bnd Λ.G' V (Λ.ρ s.2) ∧ … ∧ (False → …)
      exact ⟨_, _, Λ.hU _, Λ.hV _, by simp⟩
  choose U V hU hV e₁ e₂ using ex
  --> U V : Pos N → Rail L M ι;  hU : ∀ (s : Pos N), Bnd Λ.G (U s) (c s)
  --> hV : ∀ (s : Pos N), Bnd Λ.G' (V s) (c s);  e₁ : ∀ s ∈ tch Λ.n A, U s = Λ.U s.2 ∧ V s = Λ.V s.2
  --> e₂ : ∀ s ∈ sites N Λ.n \ tch Λ.n A, lad (U s) (V s) = if s ∈ Θ then Λ.τ s.2 else vecMulVec (r s) (l (s.1, s.2 - 1))
  have sp (f : Pos N → ℝ) : ∏ s ∈ sites N Λ.n \ tch Λ.n A, f s = (∏ s ∈ Θ, f s) * ∏ s ∈ sites N Λ.n \ T, f s := by
    rw [← prod_sdiff h, mul_comm, sdiff_sdiff_left]; /-> ⊢ (∏ x ∈ Θ, f x) * ∏ x ∈ sites N Λ.n \ (tch Λ.n A ⊔ Θ), f x = (∏ s ∈ Θ, f s) * ∏ s ∈ sites N Λ.n \ T, f s -/ rfl
  have m {s} (a : s ∈ sites N Λ.n \ T) : s ∈ sites N Λ.n \ tch Λ.n A ∧ s ∉ Θ := by
    simpa only [T, mem_sdiff, mem_union, not_or, and_assoc] using a
  have := abs_net_row D (fun s => by have := z s.2; unfold c; positivity) hU hV A
  --> this : |net Λ.n fun y σ => row (rails (fun x => U (y, x)) (fun x => V (y + 1, x)) σ) ((D y).D σ) Λ.n (sl A y)| ≤ |body Λ.n (fun s => √(c s)) (fun s => √(c s)) (fun x => (D x).p) A| * ∏ s ∈ sites N Λ.n \ tch Λ.n A, c s
  refine le_of_eq_of_le (congrArg _ ?_) (this.trans ?_) <;> clear this
  --> ⊢ W D A Θ = net Λ.n fun y σ => row (rails (fun x => U (y, x)) (fun x => V (y + 1, x)) σ) ((D y).D σ) Λ.n (sl A y)
  · rw [net_row D U V e₁, W, ind_eq, if_pos h, one_mul, ← close_eq hT (loc_K' D _ _) r l (by simp [l, Λ.l0])
      (by simp [l, Λ.ln]) (fun _ => (if_pos ·)) (fun _ => (if_pos ·))
      fun _ a b => by simp [r, l, a, b, dotProduct, unit, ← ind_and]]
    --> ⊢ ∑ ω ∈ box (sites N Λ.n), (∏ y, unit (ω (y, Λ.n))) * (K' D A Θ ω * ∏ s ∈ sites N Λ.n \ T, r s (ω s) * l (s.1, s.2 - 1) (ω (s.1, s.2 - 1))) = ∑ ω ∈ box (sites N Λ.n), (∏ y, unit (ω (y, Λ.n))) * (K D A ω * ∏ s ∈ sites N Λ.n \ tch Λ.n A, lad (U s) (V s) (ω s) (ω (s.1, s.2 - 1)))
    refine sum_congr rfl fun ω _ => ?_
    --> ω : Pos N → M × ι × ι;  x✝ : ω ∈ box (sites N Λ.n)
    --> ⊢ (∏ y, unit (ω (y, Λ.n))) * (K' D A Θ ω * ∏ s ∈ sites N Λ.n \ T, r s (ω s) * l (s.1, s.2 - 1) (ω (s.1, s.2 - 1))) = (∏ y, unit (ω (y, Λ.n))) * (K D A ω * ∏ s ∈ sites N Λ.n \ tch Λ.n A, lad (U s) (V s) (ω s) (ω (s.1, s.2 - 1)))
    rw [sp, K', mul_assoc]
    --> ⊢ (∏ y, unit (ω (y, Λ.n))) * (K D A ω * ((∏ s ∈ Θ, Λ.τ s.2 (ω s) (ω (s.1, s.2 - 1))) * …)) = (∏ y, unit (ω (y, Λ.n))) * (K D A ω * ((∏ s ∈ Θ, …) * ∏ s ∈ sites N Λ.n \ T, lad (U s) (V s) (ω s) (ω (s.1, s.2 - 1))))
    congr 3 <;> refine prod_congr rfl fun s a => ?_
    --> s : Pos N;  a : s ∈ Θ  ⊢ Λ.τ s.2 (ω s) (ω (s.1, s.2 - 1)) = lad (U s) (V s) (ω s) (ω (s.1, s.2 - 1))
    · rw [e₂ s (h a), if_pos a]
    --> s : Pos N;  a : s ∈ sites N Λ.n \ T
    --> ⊢ r s (ω s) * l (s.1, s.2 - 1) (ω (s.1, s.2 - 1)) = lad (U s) (V s) (ω s) (ω (s.1, s.2 - 1))
    · rw [e₂ s (m a).1, if_neg (m a).2]; /-> ⊢ r s (ω s) * l (s.1, s.2 - 1) (ω (s.1, s.2 - 1)) = vecMulVec (r s) (l (s.1, s.2 - 1)) (ω s) (ω (s.1, s.2 - 1)) -/ rfl
  --> ⊢ |body Λ.n (fun s => √(c s)) (fun s => √(c s)) (fun x => (D x).p) A| * ∏ s ∈ sites N Λ.n \ tch Λ.n A, c s ≤ …
  rw [sp, prod_congr rfl (fun s a => (if_pos (h a)).trans (if_pos a) : ∀ s ∈ Θ, c s = _),
    prod_congr rfl (fun s a => (if_pos (m a).1).trans (if_neg (m a).2) : ∀ s ∈ _, c s = _),
    prod_mul_distrib (s := _ \ _), ← prod_filter, ← prod_filter, prod_const, prod_const, prod_const, mul_pow]
  --> ⊢ … * (Λ.t ^ #Θ * (Λ.kr ^ #({a ∈ sites N Λ.n \ T | (a.1, a.2 + 1) ∈ T}) * Λ.kl ^ #({a ∈ sites N Λ.n \ T | (a.1, a.2 - 1) ∈ T}))) ≤ … * (Λ.t ^ #Θ * (Λ.kr ^ (#A + #A + #Θ) * Λ.kl ^ (#A + #A + #Θ)))
  simp only [show body Λ.n (fun s => √(c s)) (fun s => √(c s)) (D · |>.p) A =
    body Λ.n (fun s => √(Λ.ρ s.2)) (fun s => √(Λ.ρ s.2)) (D · |>.p) A from
      body_congr (by simp +contextual [c]) fun _ _ => rfl]
  --> ⊢ |body Λ.n (fun s => √(Λ.ρ s.2)) (fun s => √(Λ.ρ s.2)) (fun x => (D x).p) A| * … ≤ …
  clear e₁ e₂ hU hV sp m
  gcongr ?_ * (_ * (_ ^ ?_ * _ ^ ?_))
  --> ⊢ … ≤ ∏ a ∈ A, …
  · grw [prod_mul_distrib, ← prod_tch, body, abs_mul, abs_prod, abs_prod]
    --> ⊢ (∏ x ∈ A, |(D x.1).p x.2|) * ∏ x ∈ tch Λ.n A, |(if Cov (sl A x.1) x.2 then 1 else √(Λ.ρ x.2)) * if Cov (sl A (x.1 - 1)) x.2 then 1 else √(Λ.ρ x.2)| ≤ (∏ x ∈ A, (D x.1).p x.2) * ∏ s ∈ tch Λ.n A, √(Λ.ρ s.2)
    · simp only [abs_of_nonneg (Defect.p0 ..)]
      --> ⊢ (∏ x ∈ A, (D x.1).p x.2) * … ≤ …
      gcongr with s a
      --> ⊢ 0 ≤ ∏ x ∈ A, (D x.1).p x.2
      · exact prod_nonneg fun _ _ => Defect.p0 ..
      --> s : Pos N;  a : s ∈ tch Λ.n A
      --> ⊢ |(if Cov (sl A s.1) s.2 then 1 else √(Λ.ρ s.2)) * if Cov (sl A (s.1 - 1)) s.2 then 1 else √(Λ.ρ s.2)| ≤ √(Λ.ρ s.2)
      have := (mem_filter.1 a).2
      --> this : Cov (sl A s.1) s.2 ∨ Cov (sl A (s.1 - 1)) s.2
      split_ifs <;> first | tauto | simp [Λ.ρ1, abs_of_nonneg]
    --> ⊢ 0 ≤ ∏ x ∈ A, (D x.1).p x.2
    · exact prod_nonneg fun _ _ => Defect.p0 ..
  --> ⊢ #({a ∈ sites N Λ.n \ T | (a.1, a.2 + 1) ∈ T}) ≤ #A + #A + #Θ
  · refine card_ends (·.1) (fun s => (s.1, s.2 - 1)) fun s a => ?_
    --> s : Pos N;  a : s ∈ {a ∈ sites N Λ.n \ T | (a.1, a.2 + 1) ∈ T}
    --> ⊢ (∃ a ∈ A, (s.1 = a.1 ∨ s.1 = a.1 + 1) ∧ s.2 = a.2.1) ∨ ∃ t ∈ Θ, (t.1, t.2 - 1) = s
    simp only [T, mem_filter, mem_sdiff, mem_union, mem_tch, mem_sites] at a
    --> a : ((0 < s.2 ∧ s.2 ≤ Λ.n) ∧ ¬((s.2 ≤ Λ.n ∧ ∃ a ∈ A, (s.1 = a.1 ∨ s.1 = a.1 + 1) ∧ a.2.1 < s.2 ∧ s.2 ≤ a.2.2) ∨ s ∈ Θ)) ∧ ((s.2 + 1 ≤ Λ.n ∧ ∃ a ∈ A, (s.1 = a.1 ∨ s.1 = a.1 + 1) ∧ a.2.1 < s.2 + 1 ∧ s.2 + 1 ≤ a.2.2) ∨ (s.1, s.2 + 1) ∈ Θ)
    refine a.2.imp (fun ⟨_, b, m, e, _⟩ => ⟨b, m, e, by_contra fun _ => a.1.2 (.inl ⟨?_, b, m, e, ?_⟩)⟩)
      fun h => ⟨_, h, rfl⟩ <;> omega
  --> ⊢ #({a ∈ sites N Λ.n \ T | (a.1, a.2 - 1) ∈ T}) ≤ #A + #A + #Θ
  · refine card_ends (·.2 + 1) (fun s => (s.1, s.2 + 1)) fun s a => ?_
    --> s : Pos N;  a : s ∈ {a ∈ sites N Λ.n \ T | (a.1, a.2 - 1) ∈ T}
    --> ⊢ (∃ a ∈ A, (s.1 = a.1 ∨ s.1 = a.1 + 1) ∧ s.2 = a.2.2 + 1) ∨ ∃ t ∈ Θ, (t.1, t.2 + 1) = s
    simp only [T, mem_filter, mem_sdiff, mem_union, mem_tch, mem_sites] at a
    --> a : ((0 < s.2 ∧ s.2 ≤ Λ.n) ∧ ¬((s.2 ≤ Λ.n ∧ ∃ a ∈ A, (s.1 = a.1 ∨ s.1 = a.1 + 1) ∧ a.2.1 < s.2 ∧ s.2 ≤ a.2.2) ∨ s ∈ Θ)) ∧ ((s.2 - 1 ≤ Λ.n ∧ ∃ a ∈ A, (s.1 = a.1 ∨ s.1 = a.1 + 1) ∧ a.2.1 < s.2 - 1 ∧ s.2 - 1 ≤ a.2.2) ∨ (s.1, s.2 - 1) ∈ Θ)
    obtain ⟨a, ⟨_, b, m, e, _⟩ | h⟩ := a
    --> a : (0 < s.2 ∧ s.2 ≤ Λ.n) ∧ …;  left✝ : s.2 - 1 ≤ Λ.n;  b : Fin (N + 2) × Iv;  m : b ∈ A
    --> e : s.1 = b.1 ∨ s.1 = b.1 + 1;  right✝ : b.2.1 < s.2 - 1 ∧ s.2 - 1 ≤ b.2.2
    · exact .inl ⟨b, m, e, by_contra fun _ => a.2 (.inl ⟨by omega, b, m, e, by omega⟩)⟩
    --> a : (0 < s.2 ∧ s.2 ≤ Λ.n) ∧ …;  h : (s.1, s.2 - 1) ∈ Θ
    · exact .inr ⟨_, h, Prod.ext rfl (Nat.sub_add_cancel a.1.1)⟩

end Ladder
end
end Gap

end

section -- G.Polymer


/-! A local lemma for signed weights, with decay of covariances. -/

namespace Gap
open Finset Real Classical
noncomputable section

structure Gas (P : Type) [DecidableEq P] where
  w : Finset P → ℝ
  adj : P → P → Prop
  free : Finset P
  (p μ : P → ℝ)
  k : ℝ
  empty : w ∅ = 1
  mul : ∀ X Y, (∀ x ∈ X, ∀ y ∈ Y, ¬adj x y) → w (X ∪ Y) = w X * w Y
  le : ∀ X, |w X| ≤ ∏ x ∈ X, p x
  k0 : 0 ≤ k
  hk : ∀ y ∈ free, 2 ≤ k * (1 - μ y)
  cond : ∀ y ∈ free, p y * exp (∑ z ∈ free with adj y z, k * μ z) ≤ μ y

namespace Gas
variable {P : Type} [DecidableEq P] (g : Gas P) {F L : Finset P} {y : P}

def Z (F L : Finset P) : ℝ := ∑ X ∈ L.powerset, g.w (F ∪ X)
def ρ (F L : Finset P) : ℝ := g.Z F L / g.Z ∅ L
def q (L : Finset P) (x : P) : ℝ := g.p x * exp (∑ z ∈ L with g.adj x z, g.k * g.μ z)

lemma p0 (x) : 0 ≤ g.p x := by simpa using (abs_nonneg _).trans (g.le {x})
lemma q0 (L x) : 0 ≤ g.q L x := mul_nonneg (g.p0 x) (exp_nonneg _)
lemma Q0 (L F) : 0 ≤ ∏ x ∈ F, g.q L x := prod_nonneg fun _ _ => g.q0 ..
lemma μ0 (h : y ∈ g.free) : 0 ≤ g.μ y := (g.q0 ..).trans (g.cond y h)
lemma μ1 (h : y ∈ g.free) : 0 < 1 - g.μ y := pos_of_mul_pos_right (two_pos.trans_le (g.hk y h)) g.k0

lemma q_le (h : L ⊆ g.free) (x) : g.q L x ≤ g.q g.free x :=
  mul_le_mul_of_nonneg_left (exp_le_exp.2 <| sum_le_sum_of_subset_of_nonneg (filter_subset_filter _ h)
    fun _ h _ => mul_nonneg g.k0 (g.μ0 (mem_filter.1 h).1)) (g.p0 x)

lemma Z_insert (h : y ∉ L) (F) : g.Z F (insert y L) = g.Z F L + g.Z (insert y F) L := by
  simp [Z, sum_powerset_insert h]

lemma Z_apart {F'} (h : ∀ x ∈ F, ∀ y ∈ F' ∪ L, ¬g.adj x y) : g.Z (F ∪ F') L = g.w F * g.Z F' L := by
  rw [Z, Z, mul_sum]
  --> ⊢ ∑ X ∈ L.powerset, g.w (F ∪ F' ∪ X) = ∑ i ∈ L.powerset, g.w F * g.w (F' ∪ i)
  refine sum_congr rfl fun X hX => ?_
  --> X : Finset P;  hX : X ∈ L.powerset  ⊢ g.w (F ∪ F' ∪ X) = g.w F * g.w (F' ∪ X)
  rw [union_assoc, g.mul _ _ fun x hx y hy => h x hx y (union_subset_union_right (mem_powerset.1 hX) hy)]

lemma nb_insert {f : P → ℝ} (h : y ∉ L) (h0 : 0 ≤ f y) (hF : ∃ x ∈ F, g.adj x y) :
    ∑ x ∈ F, ∑ z ∈ L with g.adj x z, f z + f y ≤ ∑ x ∈ F, ∑ z ∈ insert y L with g.adj x z, f z := by
  obtain ⟨x, hx, a⟩ := hF
  --> x : P;  hx : x ∈ F;  a : g.adj x y
  simp only [sum_filter, sum_insert h, sum_add_distrib]
  --> ⊢ (∑ x ∈ F, ∑ a ∈ L, if g.adj x a then f a else 0) + f y ≤ (∑ x ∈ F, if g.adj x y then f y else 0) + ∑ x ∈ F, ∑ a ∈ L, if g.adj x a then f a else 0
  rw [add_comm, add_le_add_iff_right]
  --> ⊢ f y ≤ ∑ x ∈ F, if g.adj x y then f y else 0
  exact le_trans (by simp [a]) (single_le_sum (fun _ _ => by positivity) hx)

lemma Q_insert (h : y ∉ L) (hy : y ∈ g.free) (hF : ∃ x ∈ F, g.adj x y) :
    (∏ x ∈ F, g.q L x) * (1 + g.μ y) ≤ (∏ x ∈ F, g.q (insert y L) x) * (1 - g.μ y) := by
  have a := g.μ0 hy
  --> a : 0 ≤ g.μ y
  have b := g.μ1 hy
  --> b : 0 < 1 - g.μ y
  have : 0 ≤ ∏ x ∈ F, g.p x := prod_nonneg fun _ _ => g.p0 _
  simp only [q, prod_mul_distrib, ← exp_sum]
  --> ⊢ (∏ x ∈ F, g.p x) * rexp (∑ x ∈ F, ∑ z ∈ L with g.adj x z, g.k * g.μ z) * (1 + g.μ y) ≤ (∏ x ∈ F, g.p x) * rexp (∑ x ∈ F, ∑ z ∈ insert y L with g.adj x z, g.k * g.μ z) * (1 - g.μ y)
  grw [← g.nb_insert h (mul_nonneg g.k0 a) hF, exp_add, ← add_one_le_exp (g.k * _)]
  --> ⊢ … ≤ (∏ x ∈ F, g.p x) * (rexp (∑ x ∈ F, ∑ z ∈ L with g.adj x z, g.k * g.μ z) * (g.k * g.μ y + 1)) * (1 - g.μ y)
  simp only [mul_assoc]
  --> ⊢ (∏ x ∈ F, g.p x) * (… * (1 + g.μ y)) ≤ (∏ x ∈ F, g.p x) * (… * ((g.k * g.μ y + 1) * (1 - g.μ y)))
  gcongr
  --> ⊢ 1 + g.μ y ≤ (g.k * g.μ y + 1) * (1 - g.μ y)
  nlinarith [g.hk y hy]

lemma ρ_insert (h : y ∉ L) (z : 0 < g.Z ∅ L) (r : 0 < 1 + g.ρ {y} L) :
    g.Z ∅ (insert y L) = g.Z ∅ L * (1 + g.ρ {y} L) ∧
    ∀ F, g.ρ F (insert y L) * (1 + g.ρ {y} L) = g.ρ F L + g.ρ (insert y F) L := by
  have e : g.Z ∅ (insert y L) = g.Z ∅ L * (1 + g.ρ {y} L) := by
    rw [g.Z_insert h, ρ]; field_simp; /-> ⊢ g.Z ∅ L + g.Z (insert y ∅) L = g.Z ∅ L + g.Z {y} L -/ rfl
  refine ⟨e, fun F => ?_⟩
  --> F : Finset P
  rw [ρ, e, g.Z_insert h, ρ.eq_1 g F, ρ.eq_1 g (insert y F)]
  --> ⊢ (g.Z F L + g.Z (insert y F) L) / (g.Z ∅ L * (1 + g.ρ {y} L)) * (1 + g.ρ {y} L) = g.Z F L / g.Z ∅ L + g.Z (insert y F) L / g.Z ∅ L
  field_simp

theorem main (hL : L ⊆ g.free) : (0 < g.Z ∅ L ∧ g.Z ∅ L ≤ exp (∑ y ∈ L, g.μ y)) ∧
    ∀ F, Disjoint F L → |g.ρ F L| ≤ ∏ x ∈ F, g.q L x := by
  induction L using Finset.strongInduction with | H L ih
  --> ih : ∀ t ⊂ L, t ⊆ g.free → (0 < g.Z ∅ t ∧ g.Z ∅ t ≤ rexp (∑ y ∈ t, g.μ y)) ∧ ∀ (F : Finset P), Disjoint F t → |g.ρ F t| ≤ ∏ x ∈ F, g.q t x
  replace ih y (h : y ∈ L) := ih _ (erase_ssubset h) ((erase_subset _ _).trans hL)
  --> ih : ∀ y ∈ L, (0 < g.Z ∅ (L.erase y) ∧ g.Z ∅ (L.erase y) ≤ rexp (∑ y ∈ L.erase y, g.μ y)) ∧ ∀ (F : Finset P), Disjoint F (L.erase y) → |g.ρ F (L.erase y)| ≤ ∏ x ∈ F, g.q (L.erase y) x
  have m y (h : y ∈ L) : g.q (L.erase y) y ≤ g.μ y :=
    (g.q_le ((erase_subset _ _).trans hL) y).trans (g.cond y (hL h))
  have r y (h : y ∈ L) := abs_le.1 <| ((ih y h).2 {y} (by simp)).trans ((prod_singleton ..).trans_le (m y h))
  --> r : ∀ y ∈ L, -g.μ y ≤ g.ρ {y} (L.erase y) ∧ g.ρ {y} (L.erase y) ≤ g.μ y
  have r' y (h : y ∈ L) : 0 < 1 + g.ρ {y} (L.erase y) := by linarith [r y h, g.μ1 (hL h)]
  have e y (h : y ∈ L) := insert_erase h ▸ g.ρ_insert (notMem_erase y L) (ih y h).1.1 (r' y h)
  --> e : ∀ y ∈ L, g.Z ∅ L = g.Z ∅ (L.erase y) * (1 + g.ρ {y} (L.erase y)) ∧ ∀ (F : Finset P), g.ρ F L * (1 + g.ρ {y} (L.erase y)) = g.ρ F (L.erase y) + g.ρ (insert y F) (L.erase y)
  have z : 0 < g.Z ∅ L ∧ g.Z ∅ L ≤ exp (∑ y ∈ L, g.μ y) := by
    obtain rfl | ⟨y, h⟩ := L.eq_empty_or_nonempty
    --> hL : ∅ ⊆ g.free
    --> ih : ∀ y ∈ ∅, (0 < g.Z ∅ (∅.erase y) ∧ g.Z ∅ (∅.erase y) ≤ rexp (∑ y ∈ ∅.erase y, g.μ y)) ∧ ∀ (F : Finset P), Disjoint F (∅.erase y) → |g.ρ F (∅.erase y)| ≤ ∏ x ∈ F, g.q (∅.erase y) x
    --> m : ∀ y ∈ ∅, g.q (∅.erase y) y ≤ g.μ y
    --> r : ∀ y ∈ ∅, -g.μ y ≤ g.ρ {y} (∅.erase y) ∧ g.ρ {y} (∅.erase y) ≤ g.μ y
    --> r' : ∀ y ∈ ∅, 0 < 1 + g.ρ {y} (∅.erase y)
    --> e : ∀ y ∈ ∅, g.Z ∅ ∅ = g.Z ∅ (∅.erase y) * (1 + g.ρ {y} (∅.erase y)) ∧ ∀ (F : Finset P), g.ρ F ∅ * (1 + g.ρ {y} (∅.erase y)) = g.ρ F (∅.erase y) + g.ρ (insert y F) (∅.erase y)
    --> ⊢ 0 < g.Z ∅ ∅ ∧ g.Z ∅ ∅ ≤ rexp (∑ y ∈ ∅, g.μ y)
    · simp [Z, g.empty]
    --> y : P;  h : y ∈ L
    rw [(e y h).1, ← sum_erase_add _ _ h, exp_add]
    --> ⊢ 0 < g.Z ∅ (L.erase y) * (1 + g.ρ {y} (L.erase y)) ∧ g.Z ∅ (L.erase y) * (1 + g.ρ {y} (L.erase y)) ≤ rexp (∑ x ∈ L.erase y, g.μ x) * rexp (g.μ y)
    exact ⟨mul_pos (ih y h).1.1 (r' y h), mul_le_mul (ih y h).1.2
      (by linarith [r y h, add_one_le_exp (g.μ y)]) (r' y h).le (exp_nonneg _)⟩
  refine ⟨z, fun F d => ?_⟩
  --> F : Finset P;  d : Disjoint F L
  by_cases! H : ∃ y ∈ L, ∃ x ∈ F, g.adj x y
  --> H : ∃ y ∈ L, ∃ x ∈ F, g.adj x y
  · obtain ⟨y, h, H⟩ := H
    --> y : P;  h : y ∈ L;  H : ∃ x ∈ F, g.adj x y
    have := g.Q0 (L.erase y) F
    --> this : 0 ≤ ∏ x ∈ F, g.q (L.erase y) x
    refine le_of_mul_le_mul_right (le_trans ?_ (insert_erase h ▸ g.Q_insert (notMem_erase y L) (hL h) H))
      (g.μ1 (hL h))
    --> ⊢ |g.ρ F L| * (1 - g.μ y) ≤ (∏ x ∈ F, g.q (L.erase y) x) * (1 + g.μ y)
    grw [sub_eq_add_neg, (r y h).1, le_abs_self (1 + _), ← abs_mul, (e y h).2, abs_add_le,
      (ih y h).2 _ (by grind [disjoint_left]), (ih y h).2 _ (by grind [disjoint_left]),
      prod_insert (disjoint_right.1 d h), m y h]
    --> ⊢ ∏ x ∈ F, g.q (L.erase y) x + g.μ y * ∏ x ∈ F, g.q (L.erase y) x ≤ (∏ x ∈ F, g.q (L.erase y) x) * (1 + g.μ y)
    linarith
  --> H : ∀ y ∈ L, ∀ x ∈ F, ¬g.adj x y
  · have := g.Z_apart (F := F) (F' := ∅) (L := L) (by grind)
    --> this : g.Z (F ∪ ∅) L = g.w F * g.Z ∅ L
    rw [union_empty] at this
    --> this : g.Z F L = g.w F * g.Z ∅ L
    rw [ρ, this, mul_div_cancel_right₀ _ z.1.ne']
    --> ⊢ |g.w F| ≤ ∏ x ∈ F, g.q L x
    refine (g.le F).trans_eq (prod_congr rfl fun x hx => ?_)
    --> x : P;  hx : x ∈ F  ⊢ g.p x = g.q L x
    simp [q, filter_false_of_mem fun y h => H y h x hx]

def cov (G : P) (F L : Finset P) : ℝ := g.ρ (insert G F) L - g.ρ F L * g.ρ {G} L

theorem decay {G : P} (hG : G ∉ L) {t d : P → ℝ} (t0 : ∀ x, 0 ≤ t x) (d0 : ∀ x, 0 ≤ d x)
    (ht : ∀ x, g.adj x G → 2 * g.q g.free G ≤ t x)
    (hd : ∀ x ∈ g.free, t x + ∑ z ∈ g.free with g.adj x z, g.k * g.μ z * d z ≤ d x)
    (hL : L ⊆ g.free) (hF : Disjoint F L) (GF : G ∉ F) :
    |g.cov G F L| ≤ (∏ x ∈ F, g.q L x) * ∑ x ∈ F, (t x + ∑ z ∈ L with g.adj x z, g.k * g.μ z * d z) := by
  have s0 z (h : z ∈ g.free) : 0 ≤ g.k * g.μ z * d z := mul_nonneg (mul_nonneg g.k0 (g.μ0 h)) (d0 z)
  have S0 {L} (h : L ⊆ g.free) x : 0 ≤ ∑ z ∈ L with g.adj x z, g.k * g.μ z * d z :=
    sum_nonneg fun z hz => s0 z (h (mem_filter.1 hz).1)
  induction L using Finset.strongInduction generalizing F with | H L ih
  --> ih : ∀ t_1 ⊂ L, ∀ {F : Finset P}, G ∉ t_1 → t_1 ⊆ g.free → Disjoint F t_1 → G ∉ F → |g.cov G F t_1| ≤ (∏ x ∈ F, g.q t_1 x) * ∑ x ∈ F, (t x + ∑ z ∈ t_1 with g.adj x z, g.k * g.μ z * d z)
  obtain ⟨⟨z, -⟩, b⟩ := g.main hL
  --> b : ∀ (F : Finset P), Disjoint F L → |g.ρ F L| ≤ ∏ x ∈ F, g.q L x;  z : 0 < g.Z ∅ L
  have Q0 := g.Q0 L F
  --> Q0 : 0 ≤ ∏ x ∈ F, g.q L x
  by_cases! H : ∃ y ∈ L, ∃ x ∈ F, g.adj x y
  --> H : ∃ y ∈ L, ∃ x ∈ F, g.adj x y
  · obtain ⟨y, h, H⟩ := H
    --> y : P;  h : y ∈ L;  H : ∃ x ∈ F, g.adj x y
    replace h : ∃ L', y ∉ L' ∧ insert y L' = L := ⟨_, notMem_erase y L, insert_erase h⟩
    obtain ⟨L, h, rfl⟩ := h
    --> h : y ∉ L;  ih : ∀ t_1 ⊂ insert y L, …;  hG : G ∉ insert y L;  hL : insert y L ⊆ g.free
    --> hF : Disjoint F (insert y L)
    --> b : ∀ (F : Finset P), Disjoint F (insert y L) → |g.ρ F (insert y L)| ≤ ∏ x ∈ F, g.q (insert y L) x
    --> z : 0 < g.Z ∅ (insert y L);  Q0 : 0 ≤ ∏ x ∈ F, g.q (insert y L) x
    --> ⊢ |g.cov G F (insert y L)| ≤ (∏ x ∈ F, g.q (insert y L) x) * ∑ x ∈ F, (t x + ∑ z ∈ insert y L with g.adj x z, g.k * g.μ z * d z)
    obtain ⟨hy, hL⟩ := insert_subset_iff.1 hL
    --> hy : y ∈ g.free;  hL : L ⊆ g.free
    obtain ⟨yF, hF'⟩ := disjoint_insert_right.1 hF
    --> yF : y ∉ F;  hF' : Disjoint F L
    obtain ⟨⟨z', -⟩, b'⟩ := g.main hL
    --> b' : ∀ (F : Finset P), Disjoint F L → |g.ρ F L| ≤ ∏ x ∈ F, g.q L x;  z' : 0 < g.Z ∅ L
    have m : g.q L y ≤ g.μ y := (g.q_le hL y).trans (g.cond y hy)
    have r := abs_le.1 <| (b' {y} (by simpa)).trans ((prod_singleton ..).trans_le m)
    --> r : -g.μ y ≤ g.ρ {y} L ∧ g.ρ {y} L ≤ g.μ y
    have μ0 := g.μ0 hy
    --> μ0 : 0 ≤ g.μ y
    have μ1 := g.μ1 hy
    --> μ1 : 0 < 1 - g.μ y
    have e := (g.ρ_insert h z' (by linarith)).2
    --> e : ∀ (F : Finset P), g.ρ F (insert y L) * (1 + g.ρ {y} L) = g.ρ F L + g.ρ (insert y F) L
    have c : g.cov G F (insert y L) * (1 + g.ρ {y} L) =
        g.cov G F L + g.cov G (insert y F) L - g.ρ F (insert y L) * g.cov G {y} L := by
      simp only [cov, insert_comm G y, pair_comm G y]
      --> ⊢ (g.ρ (insert G F) (insert y L) - g.ρ F (insert y L) * g.ρ {G} (insert y L)) * (1 + g.ρ {y} L) = g.ρ (insert G F) L - g.ρ F L * g.ρ {G} L + (g.ρ (insert y (insert G F)) L - g.ρ (insert y F) L * g.ρ {G} L) - g.ρ F (insert y L) * (g.ρ {y, G} L - g.ρ {y} L * g.ρ {G} L)
      linear_combination e (insert G F) - g.ρ F (insert y L) * e {G} - g.ρ {G} L * e F
    have dy : t y + ∑ z ∈ L with g.adj y z, g.k * g.μ z * d z ≤ d y := by
      refine le_trans ?_ (hd y hy)
      --> ⊢ t y + ∑ z ∈ L with g.adj y z, g.k * g.μ z * d z ≤ t y + ∑ z ∈ g.free with g.adj y z, g.k * g.μ z * d z
      gcongr
      --> ⊢ ∀ i ∈ {z ∈ g.free | g.adj y z}, i ∉ {z ∈ L | g.adj y z} → 0 ≤ g.k * g.μ i * d i
      exact fun z h _ => s0 z (mem_filter.1 h).1
    replace ih F := @ih L (ssubset_insert h) F (hG ∘ mem_insert_of_mem) hL
    --> ih : ∀ (F : Finset P), Disjoint F L → G ∉ F → |g.cov G F L| ≤ (∏ x ∈ F, g.q L x) * ∑ x ∈ F, (t x + ∑ z ∈ L with g.adj x z, g.k * g.μ z * d z)
    have n x := add_nonneg (t0 x) (S0 hL x)
    --> n : ∀ (x : P), 0 ≤ t x + ∑ z ∈ L with g.adj x z, g.k * g.μ z * d z
    have ny := n y
    --> ny : 0 ≤ t y + ∑ z ∈ L with g.adj y z, g.k * g.μ z * d z
    have S := sum_nonneg (s := F) fun x _ => n x
    --> S : 0 ≤ ∑ i ∈ F, (t i + ∑ z ∈ L with g.adj i z, g.k * g.μ z * d z)
    have Q' := g.Q0 L F
    --> Q' : 0 ≤ ∏ x ∈ F, g.q L x
    refine le_of_mul_le_mul_right ?_ μ1
    --> ⊢ |g.cov G F (insert y L)| * (1 - g.μ y) ≤ ((∏ x ∈ F, g.q (insert y L) x) * …) * (1 - g.μ y)
    nth_grw 1 [sub_eq_add_neg, r.1, le_abs_self (1 + _), ← abs_mul, c, abs_sub, abs_add_le, abs_mul,
      ih F hF' GF, ih _ (by simp [*]) (by grind), ih _ (by simpa) (by grind), b F hF]
    rotate_left
    --> ⊢ 0 ≤ (∏ x ∈ {y}, g.q L x) * ∑ x ∈ {y}, (t x + ∑ z ∈ L with g.adj x z, g.k * g.μ z * d z)
    · simpa using mul_nonneg (g.q0 ..) ny
    --> ⊢ (∏ x ∈ F, g.q L x) * ∑ x ∈ F, (t x + ∑ z ∈ L with g.adj x z, g.k * g.μ z * d z) + (∏ x ∈ insert y F, g.q L x) * ∑ x ∈ insert y F, (t x + ∑ z ∈ L with g.adj x z, g.k * g.μ z * d z) + (∏ x ∈ F, g.q (insert y L) x) * ((∏ x ∈ {y}, g.q L x) * ∑ x ∈ {y}, (t x + ∑ z ∈ L with g.adj x z, g.k * g.μ z * d z)) ≤ …
    grw [prod_insert yF, sum_insert yF, prod_singleton, sum_singleton, m, dy]
    --> ⊢ … + (g.μ y * ∏ x ∈ F, g.q L x) * (d y + ∑ x ∈ F, …) + (∏ x ∈ F, g.q (insert y L) x) * (g.μ y * d y) ≤ …
    simp only [sum_add_distrib] at S ⊢
    --> S : 0 ≤ ∑ x ∈ F, t x + ∑ x ∈ F, ∑ z ∈ L with g.adj x z, g.k * g.μ z * d z
    --> ⊢ (∏ x ∈ F, g.q L x) * (∑ x ∈ F, t x + ∑ x ∈ F, …) + (g.μ y * ∏ x ∈ F, g.q L x) * (d y + (∑ x ∈ F, t x + ∑ x ∈ F, …)) + … ≤ (∏ x ∈ F, g.q (insert y L) x) * (∑ x ∈ F, t x + ∑ x ∈ F, …) * (1 - g.μ y)
    grw [← g.nb_insert h (s0 y hy) H]
    --> ⊢ … ≤ (∏ x ∈ F, g.q (insert y L) x) * (∑ x ∈ F, t x + (∑ x ∈ F, ∑ z ∈ L with g.adj x z, g.k * g.μ z * d z + g.k * g.μ y * d y)) * (1 - g.μ y)
    have k := g.Q_insert h hy H
    --> k : (∏ x ∈ F, g.q L x) * (1 + g.μ y) ≤ (∏ x ∈ F, g.q (insert y L) x) * (1 - g.μ y)
    have k' : ∏ x ∈ F, g.q L x ≤ ∏ x ∈ F, g.q (insert y L) x := by nlinarith
    have md := mul_nonneg μ0 (d0 y)
    --> md : 0 ≤ g.μ y * d y
    linarith [mul_le_mul_of_nonneg_left k S, mul_le_mul_of_nonneg_left k' md,
      mul_le_mul_of_nonneg_left (g.hk y hy) (mul_nonneg Q0 md)]
  --> H : ∀ y ∈ L, ∀ x ∈ F, ¬g.adj x y
  have n x (_ : x ∈ F) := add_nonneg (t0 x) (S0 hL x)
  --> n : ∀ x ∈ F, 0 ≤ t x + ∑ z ∈ L with g.adj x z, g.k * g.μ z * d z
  by_cases! H' : ∃ x ∈ F, g.adj x G
  --> H' : ∃ x ∈ F, g.adj x G
  · obtain ⟨x, hx, a⟩ := H'
    --> x : P;  hx : x ∈ F;  a : g.adj x G
    grw [← single_le_sum n hx, ← S0 hL, ← ht x a, ← g.q_le hL G, cov, abs_sub, abs_mul, b F hF,
      b _ (by simp [*]), b _ (by simpa), prod_insert GF, prod_singleton]
    --> ⊢ g.q L G * ∏ x ∈ F, g.q L x + (∏ x ∈ F, g.q L x) * g.q L G ≤ (∏ x ∈ F, g.q L x) * (2 * g.q L G + 0)
    linarith
  --> H' : ∀ x ∈ F, ¬g.adj x G
  · have e := g.Z_apart (F := F) (F' := ∅) (L := L) (by grind)
    --> e : g.Z (F ∪ ∅) L = g.w F * g.Z ∅ L
    have e' := g.Z_apart (F := F) (F' := {G}) (L := L) (by grind)
    --> e' : g.Z (F ∪ {G}) L = g.w F * g.Z {G} L
    rw [union_empty] at e
    --> e : g.Z F L = g.w F * g.Z ∅ L
    rw [union_singleton] at e'
    --> e' : g.Z (insert G F) L = g.w F * g.Z {G} L
    simpa [cov, ρ, e, e', z.ne', mul_div_assoc] using mul_nonneg Q0 (sum_nonneg n)

lemma Z_step (hL : insert y L ⊆ g.free) (h : y ∉ L) : g.Z ∅ L ≤ g.k / 2 * g.Z ∅ (insert y L) := by
  obtain ⟨hy, hL⟩ := insert_subset_iff.1 hL
  --> hy : y ∈ g.free;  hL : L ⊆ g.free
  obtain ⟨⟨z, -⟩, b⟩ := g.main hL
  --> b : ∀ (F : Finset P), Disjoint F L → |g.ρ F L| ≤ ∏ x ∈ F, g.q L x;  z : 0 < g.Z ∅ L
  have r := neg_le_of_abs_le <| (b {y} (by simpa)).trans <|
    (prod_singleton ..).trans_le ((g.q_le hL y).trans (g.cond y hy))
  --> r : -g.μ y ≤ g.ρ {y} L
  have := g.k0
  --> this : 0 ≤ g.k
  grw [(g.ρ_insert h z (by linarith [g.μ1 hy])).1, ← r]
  --> ⊢ g.Z ∅ L ≤ g.k / 2 * (g.Z ∅ L * (1 + -g.μ y))
  nlinarith [g.hk y hy]

def mixed (A B L : Finset P) : ℝ :=
  log (g.Z ∅ (A ∪ (B ∪ L))) - log (g.Z ∅ (A ∪ L)) - log (g.Z ∅ (B ∪ L)) + log (g.Z ∅ L)

lemma _root_.Gap.abs_log_sub {a b c : ℝ} (c0 : 0 ≤ c) (ha : 1 ≤ c * a) (hb : 1 ≤ c * b) :
    |log a - log b| ≤ c * |a - b| := by
  wlog h : log b ≤ log a
  --> this : ∀ {a b c : ℝ}, 0 ≤ c → 1 ≤ c * a → 1 ≤ c * b → log b ≤ log a → |log a - log b| ≤ c * |a - b|
  --> h : ¬log b ≤ log a
  · simpa only [abs_sub_comm] using this c0 hb ha (le_of_not_ge h)
  --> h : log b ≤ log a
  have a0 := pos_of_mul_pos_right (one_pos.trans_le ha) c0
  --> a0 : 0 < a
  have b0 := pos_of_mul_pos_right (one_pos.trans_le hb) c0
  --> b0 : 0 < b
  have k := sub_nonneg.2 ((log_le_log_iff b0 a0).1 h)
  --> k : 0 ≤ a - b
  grw [abs_of_nonneg k, abs_of_nonneg (sub_nonneg.2 h), ← log_div a0.ne' b0.ne', log_le_sub_one_of_pos (div_pos a0 b0)]
  --> ⊢ a / b - 1 ≤ c * (a - b)
  field_simp; /-> ⊢ a - b ≤ b * (a - b) * c -/ nlinarith

lemma mixed_one {a b} (hL : insert a (insert b L) ⊆ g.free) (ha : a ∉ insert b L) (hb : b ∉ L) :
    |g.mixed {a} {b} L| ≤ (g.k / 2) ^ 2 * |g.cov a {b} L| := by
  have s₁ := (subset_insert ..).trans hL
  --> s₁ : insert b L ⊆ g.free
  have s₂ := (insert_subset_insert a (subset_insert ..)).trans hL
  --> s₂ : insert a L ⊆ g.free
  have z {L} h := (g.main (L := L) h).1.1
  --> z : ∀ {L : Finset P}, L ⊆ g.free → 0 < g.Z ∅ L
  have z₀ := z ((subset_insert ..).trans s₁)
  --> z₀ : 0 < g.Z ∅ L
  have := z hL
  --> this : 0 < g.Z ∅ (insert a (insert b L))
  have := z s₁
  --> this : 0 < g.Z ∅ (insert b L)
  have := z s₂
  --> this : 0 < g.Z ∅ (insert a L)
  have := g.k0
  --> this : 0 ≤ g.k
  have ha' : a ∉ L := ha ∘ mem_insert_of_mem
  convert abs_log_sub (a := g.Z ∅ (insert a (insert b L)) / g.Z ∅ L)
    (b := g.Z ∅ (insert a L) * g.Z ∅ (insert b L) / (g.Z ∅ L * g.Z ∅ L)) (sq_nonneg (g.k / 2)) _ _ using 2
  --> ⊢ g.mixed {a} {b} L = log (g.Z ∅ (insert a (insert b L)) / g.Z ∅ L) - log (g.Z ∅ (insert a L) * g.Z ∅ (insert b L) / (g.Z ∅ L * g.Z ∅ L))
  · simp (disch := positivity) [mixed, log_div, log_mul, insert_comm b]; /-> ⊢ log (g.Z ∅ (insert a (insert b L))) - log (g.Z ∅ (insert a L)) - log (g.Z ∅ (insert b L)) + log (g.Z ∅ L) = log (g.Z ∅ (insert a (insert b L))) - log (g.Z ∅ L) - (log (g.Z ∅ (insert a L)) + log (g.Z ∅ (insert b L)) - (log (g.Z ∅ L) + log (g.Z ∅ L))) -/ ring
  --> ⊢ |g.cov a {b} L| = |g.Z ∅ (insert a (insert b L)) / g.Z ∅ L - g.Z ∅ (insert a L) * g.Z ∅ (insert b L) / (g.Z ∅ L * g.Z ∅ L)|
  · simp only [g.Z_insert ha, g.Z_insert hb, g.Z_insert ha', cov, ρ, insert_empty, pair_comm b]
    --> ⊢ |g.Z {a, b} L / g.Z ∅ L - g.Z {b} L / g.Z ∅ L * (g.Z {a} L / g.Z ∅ L)| = |(g.Z ∅ L + g.Z {b} L + (g.Z {a} L + g.Z {a, b} L)) / g.Z ∅ L - (g.Z ∅ L + g.Z {a} L) * (g.Z ∅ L + g.Z {b} L) / (g.Z ∅ L * g.Z ∅ L)|
    congr 1; field_simp; /-> ⊢ g.Z {a, b} L * g.Z ∅ L - g.Z {b} L * g.Z {a} L = g.Z ∅ L * … - (g.Z ∅ L + g.Z {b} L) * (g.Z ∅ L + g.Z {a} L) -/ ring
  --> ⊢ 1 ≤ (g.k / 2) ^ 2 * (g.Z ∅ (insert a (insert b L)) / g.Z ∅ L)
  all_goals rw [← mul_div_assoc, one_le_div (by positivity)]
  --> ⊢ g.Z ∅ L ≤ (g.k / 2) ^ 2 * g.Z ∅ (insert a (insert b L))
  · grw [g.Z_step s₁ hb, g.Z_step hL ha]; /-> ⊢ g.k / 2 * (g.k / 2 * g.Z ∅ (insert a (insert b L))) ≤ (g.k / 2) ^ 2 * g.Z ∅ (insert a (insert b L)) -/ linarith
  --> ⊢ g.Z ∅ L * g.Z ∅ L ≤ (g.k / 2) ^ 2 * (g.Z ∅ (insert a L) * g.Z ∅ (insert b L))
  · nth_grw 1 [g.Z_step s₁ hb, g.Z_step s₂ ha']; /-> ⊢ g.k / 2 * g.Z ∅ (insert b L) * (g.k / 2 * g.Z ∅ (insert a L)) ≤ … -/ linarith

theorem mixed_le {A B} {c : P → P → ℝ} (hL : A ∪ (B ∪ L) ⊆ g.free) (hA : Disjoint A (B ∪ L)) (hB : Disjoint B L)
    (h : ∀ a ∈ A, ∀ b ∈ B, ∀ L ⊆ g.free, a ∉ L → b ∉ L → |g.cov a {b} L| ≤ c a b) :
    |g.mixed A B L| ≤ (g.k / 2) ^ 2 * ∑ a ∈ A, ∑ b ∈ B, c a b := by
  induction A using Finset.induction generalizing L with
  --> hL : ∅ ∪ (B ∪ L) ⊆ g.free;  hA : Disjoint ∅ (B ∪ L)
  --> h : ∀ a ∈ ∅, ∀ b ∈ B, ∀ L ⊆ g.free, a ∉ L → b ∉ L → |g.cov a {b} L| ≤ c a b
  --> ⊢ |g.mixed ∅ B L| ≤ (g.k / 2) ^ 2 * ∑ a ∈ ∅, ∑ b ∈ B, c a b
  | empty => simp [mixed]
  | insert a A n ih =>
    --> a : P;  n : a ∉ A
    --> ih : ∀ {L : Finset P}, A ∪ (B ∪ L) ⊆ g.free → Disjoint A (B ∪ L) → Disjoint B L → (∀ a ∈ A, ∀ b ∈ B, ∀ L ⊆ g.free, a ∉ L → b ∉ L → |g.cov a {b} L| ≤ c a b) → |g.mixed A B L| ≤ (g.k / 2) ^ 2 * ∑ a ∈ A, ∑ b ∈ B, c a b
    --> hL : insert a A ∪ (B ∪ L) ⊆ g.free;  hA : Disjoint (insert a A) (B ∪ L)
    --> h : ∀ a_1 ∈ insert a A, ∀ b ∈ B, ∀ L ⊆ g.free, a_1 ∉ L → b ∉ L → |g.cov a_1 {b} L| ≤ c a_1 b
    --> ⊢ |g.mixed (insert a A) B L| ≤ (g.k / 2) ^ 2 * ∑ a ∈ insert a A, ∑ b ∈ B, c a b
    rw [forall_mem_insert] at h
    --> h : (∀ b ∈ B, ∀ L ⊆ g.free, a ∉ L → b ∉ L → |g.cov a {b} L| ≤ c a b) ∧ ∀ x ∈ A, ∀ b ∈ B, ∀ L ⊆ g.free, x ∉ L → b ∉ L → |g.cov x {b} L| ≤ c x b
    rw [disjoint_left] at hA hB
    --> hA : ∀ ⦃a_1 : P⦄, a_1 ∈ insert a A → a_1 ∉ B ∪ L;  hB : ∀ ⦃a : P⦄, a ∈ B → a ∉ L
    suffices |g.mixed {a} B L| ≤ (g.k / 2) ^ 2 * ∑ b ∈ B, c a b by
      --> this : |g.mixed {a} B L| ≤ (g.k / 2) ^ 2 * ∑ b ∈ B, c a b
      grw [sum_insert n, mul_add, ← this, ← @ih (insert a L) _ _ _ h.2, ← abs_add_le]
      --> ⊢ |g.mixed (insert a A) B L| ≤ |g.mixed {a} B L + g.mixed A B (insert a L)|
      · simp [mixed]; ring_nf; /-> ⊢ |log (g.Z ∅ (insert a (A ∪ (B ∪ L)))) - log (g.Z ∅ (insert a (A ∪ L))) - log (g.Z ∅ (B ∪ L)) + log (g.Z ∅ L)| ≤ |log (g.Z ∅ (insert a (A ∪ (B ∪ L)))) - log (g.Z ∅ (insert a (A ∪ L))) - log (g.Z ∅ (B ∪ L)) + log (g.Z ∅ L)| -/ rfl
      --> ⊢ A ∪ (B ∪ insert a L) ⊆ g.free
      all_goals clear ih this h; grind [disjoint_left]
    replace hA := hA (mem_insert_self ..)
    --> hA : a ∉ B ∪ L
    replace hL : insert a (B ∪ L) ⊆ g.free := by grw [← hL]; /-> ⊢ insert a (B ∪ L) ⊆ insert a A ∪ (B ∪ L) -/ simp [insert_subset_insert]
    replace h := h.1
    --> h : ∀ b ∈ B, ∀ L ⊆ g.free, a ∉ L → b ∉ L → |g.cov a {b} L| ≤ c a b
    clear ih
    induction B using Finset.induction with
    --> hB : ∀ ⦃a : P⦄, a ∈ ∅ → a ∉ L;  hA : a ∉ ∅ ∪ L;  hL : insert a (∅ ∪ L) ⊆ g.free
    --> h : ∀ b ∈ ∅, ∀ L ⊆ g.free, a ∉ L → b ∉ L → |g.cov a {b} L| ≤ c a b
    --> ⊢ |g.mixed {a} ∅ L| ≤ (g.k / 2) ^ 2 * ∑ b ∈ ∅, c a b
    | empty => simp [mixed]
    | insert b B n ih =>
      --> b : P;  n : b ∉ B
      --> ih : (∀ ⦃a : P⦄, a ∈ B → a ∉ L) → a ∉ B ∪ L → insert a (B ∪ L) ⊆ g.free → (∀ b ∈ B, …) → |g.mixed {a} B L| ≤ (g.k / 2) ^ 2 * ∑ b ∈ B, c a b
      --> hB : ∀ ⦃a : P⦄, a ∈ insert b B → a ∉ L;  hA : a ∉ insert b B ∪ L
      --> hL : insert a (insert b B ∪ L) ⊆ g.free
      --> h : ∀ b_1 ∈ insert b B, ∀ L ⊆ g.free, a ∉ L → b_1 ∉ L → |g.cov a {b_1} L| ≤ c a b_1
      --> ⊢ |g.mixed {a} (insert b B) L| ≤ (g.k / 2) ^ 2 * ∑ b ∈ insert b B, c a b
      rw [forall_mem_insert] at h
      --> h : (∀ L ⊆ g.free, a ∉ L → b ∉ L → |g.cov a {b} L| ≤ c a b) ∧ ∀ x ∈ B, ∀ L ⊆ g.free, a ∉ L → x ∉ L → |g.cov a {x} L| ≤ c a x
      have s : B ∪ L ⊆ g.free := by grw [← hL, ← subset_insert, ← subset_insert]
      have m : b ∉ B ∪ L := by simp [n, hB]
      grw [sum_insert n, mul_add, ← h.1 _ s _ m, ← g.mixed_one _ _ m, ← ih _ _ _ h.2, ← abs_add_le]
      --> ⊢ |g.mixed {a} (insert b B) L| ≤ |g.mixed {a} {b} (B ∪ L) + g.mixed {a} B L|
      · simp [mixed]; ring_nf; /-> ⊢ |log (g.Z ∅ (insert b (insert a (B ∪ L)))) - log (g.Z ∅ (insert a L)) - log (g.Z ∅ (insert b (B ∪ L))) + log (g.Z ∅ L)| ≤ |log (g.Z ∅ (insert b (insert a (B ∪ L)))) - log (g.Z ∅ (insert a L)) - log (g.Z ∅ (insert b (B ∪ L))) + log (g.Z ∅ L)| -/ rfl
      --> ⊢ ∀ ⦃a : P⦄, a ∈ B → a ∉ L
      all_goals clear ih h; grind

end Gas
end
end Gap

end

section -- G.Decay



/-! The expansion converges if the defects are sparse enough. -/

namespace Gap.Ladder
open Finset Matrix Real
noncomputable section
set_option maxHeartbeats 200000

variable {N : ℕ} {L M ι : Type} [Fintype L] [Inhabited L] [Fintype M] [Inhabited M] [Fintype ι] [Inhabited ι]
  [DecidableEq ι] {Λ : Ladder L M ι}

def Defect.act (d : Λ.Defect) (I : Iv) : ℝ := d.p I * (∏ x ∈ Ioc I.1 I.2, Λ.ρ x) * (Λ.kr * Λ.kl) ^ 2

lemma Defect.act0 (d : Λ.Defect) (I) : 0 ≤ d.act I :=
  mul_nonneg (mul_nonneg (d.p0 I) (zero_le_one.trans (one_le_prod fun _ _ => Λ.ρ1 _))) (sq_nonneg _)

def Defect.Load (d : Λ.Defect) (z A B : ℝ) : Prop := ∀ j m : ℕ,
  ∑ I ∈ ivs Λ.n with j ≤ I.2 + m ∧ I.1 ≤ j, d.act I * z ^ (I.2 - I.1) +
    (m + 2) * (Λ.t * (Λ.kr * Λ.kl) * z) ≤ A * m + B

structure Conv where
  (k C z A B z' A' B' θ ε : NNReal)
  θ0 : 0 < θ
  θ1 : θ ≤ 1
  ε0 : 0 < ε
  hk : (2 : ℝ) ≤ k * (1 - C * B)
  cond : ∀ m : ℕ, 0 < m → exp (3 * k * C * (A * m + B)) ≤ C * z ^ m
  cond' : ∀ m : ℕ, 0 < m → (ε : ℝ) + (1 / θ + 1 + θ) * k * C * (A' * m + B') ≤ z' ^ m

def Defect.Adm (d : Λ.Defect) (c : Conv) : Prop := d.Load c.z c.A c.B ∧ d.Load (c.z * c.z') c.A' c.B'

def Conv.E (c : Conv) (n : ℕ) : ℝ := 1 + (1 / c.θ + 1 + c.θ) * c.k * c.C * (c.A' * n + c.B') / c.ε

abbrev Pol (N : ℕ) := Fin (N + 2) × Iv ⊕ Pos N

def Pol.y : Pol N → Fin (N + 2) := Sum.elim (·.1) (·.1)
def Pol.hi : Pol N → ℕ := Sum.elim (·.2.2) (·.2)
def Pol.len : Pol N → ℕ := Sum.elim (fun a => a.2.2 - a.2.1) 1

abbrev Meets (j m : ℕ) (b : Pol N) : Prop := j ≤ b.hi + m ∧ b.hi ≤ j + b.len
abbrev Near (y z : Fin (N + 2)) : Prop := z = y - 1 ∨ z = y ∨ z = y + 1

def act (D : Fin (N + 2) → Λ.Defect) : Pol N → ℝ :=
  Sum.elim (fun a => (D a.1).act a.2) fun _ => Λ.t * (Λ.kr * Λ.kl)

lemma act0 (D : Fin (N + 2) → Λ.Defect) : ∀ a, 0 ≤ act D a
  | .inl _ => Defect.act0 ..
  | .inr _ => mul_nonneg Λ.t0 (zero_le_one.trans (one_le_mul_of_one_le_of_one_le Λ.kr1 Λ.kl1))

variable (Λ N) in
structure Stack extends Conv where
  D : Fin (N + 2) → Λ.Defect
  d : Fin (N + 2) → Λ.Defect
  on : Finset (Fin (N + 2))
  eq : ∀ y ∈ on, D y = d y
  adm : ∀ y, (d y).Adm toConv

namespace Stack
variable (S : Stack N Λ)

def free : Finset (Pol N) := (S.on ×ˢ ivs Λ.n).disjSum (sites N Λ.n)

lemma len_pos {a} (h : a ∈ S.free) : 0 < a.len := by cases a <;> simp_all [free, Pol.len]

lemma sum_free {z A B} (z0 : 0 ≤ z) (h : ∀ y, (S.d y).Load z A B) {f : _ → ℝ} (f0 : ∀ y, 0 ≤ f y) (j m) :
    ∑ b ∈ S.free with Meets j m b, f b.y * (act S.D b * z ^ b.len) ≤ (∑ y, f y) * (A * m + B) := by
  rw [sum_mul]
  --> ⊢ ∑ b ∈ S.free with Meets j m b, f b.y * (act S.D b * z ^ b.len) ≤ ∑ i, f i * (A * ↑m + B)
  refine le_trans ?_ (sum_le_sum fun y _ => mul_le_mul_of_nonneg_left (h y j m) (f0 y))
  --> ⊢ … ≤ ∑ i, f i * (∑ I ∈ ivs Λ.n with j ≤ I.2 + m ∧ I.1 ≤ j, (S.d i).act I * z ^ (I.2 - I.1) + (↑m + 2) * (Λ.t * (Λ.kr * Λ.kl) * z))
  rw [sum_filter, free, sum_disjSum, sites, sum_product, sum_product]
  --> ⊢ ((∑ x ∈ S.on, ∑ y ∈ ivs Λ.n, if Meets j m (Sum.inl (x, y)) then f (Pol.y (Sum.inl (x, y))) * (act S.D (Sum.inl (x, y)) * z ^ Pol.len (Sum.inl (x, y))) else 0) + ∑ x, ∑ y ∈ Ioc 0 Λ.n, if Meets j m (Sum.inr (x, y)) then f (Pol.y (Sum.inr (x, y))) * (act S.D (Sum.inr (x, y)) * z ^ Pol.len (Sum.inr (x, y))) else 0) ≤ …
  simp only [mul_add, sum_add_distrib]
  --> ⊢ … ≤ ∑ x, f x * ∑ I ∈ ivs Λ.n with j ≤ I.2 + m ∧ I.1 ≤ j, (S.d x).act I * z ^ (I.2 - I.1) + ∑ x, f x * ((↑m + 2) * (Λ.t * (Λ.kr * Λ.kl) * z))
  refine add_le_add (le_trans (sum_le_sum fun y e => ?_) (sum_le_univ_sum_of_nonneg fun y =>
    mul_nonneg (f0 y) (sum_nonneg fun I _ => mul_nonneg (Defect.act0 ..) (pow_nonneg z0 _)))) (sum_le_sum fun y _ => ?_)
  --> y : Fin (N + 2);  e : y ∈ S.on
  --> ⊢ (∑ y_1 ∈ ivs Λ.n, if Meets j m (Sum.inl (y, y_1)) then f (Pol.y (Sum.inl (y, y_1))) * (act S.D (Sum.inl (y, y_1)) * z ^ Pol.len (Sum.inl (y, y_1))) else 0) ≤ f y * ∑ I ∈ ivs Λ.n with j ≤ I.2 + m ∧ I.1 ≤ j, (S.d y).act I * z ^ (I.2 - I.1)
  · rw [← sum_filter, mul_sum, ← S.eq y e]
    --> ⊢ ∑ a ∈ ivs Λ.n with Meets j m (Sum.inl (y, a)), f (Pol.y (Sum.inl (y, a))) * (act S.D (Sum.inl (y, a)) * z ^ Pol.len (Sum.inl (y, a))) ≤ ∑ i ∈ ivs Λ.n with j ≤ i.2 + m ∧ i.1 ≤ j, f y * ((S.D y).act i * z ^ (i.2 - i.1))
    exact (sum_congr (filter_congr (by simp [Meets, Pol.hi, Pol.len]; omega)) fun _ _ => rfl).le
  --> y : Fin (N + 2);  x✝ : y ∈ univ
  --> ⊢ (∑ y_1 ∈ Ioc 0 Λ.n, if Meets j m (Sum.inr (y, y_1)) then f (Pol.y (Sum.inr (y, y_1))) * (act S.D (Sum.inr (y, y_1)) * z ^ Pol.len (Sum.inr (y, y_1))) else 0) ≤ f y * …
  · have : 0 ≤ Λ.t * (Λ.kr * Λ.kl) := act0 S.D (.inr 0)
    have := f0 y
    --> this : 0 ≤ f y
    rw [← sum_filter]
    --> ⊢ ∑ a ∈ Ioc 0 Λ.n with Meets j m (Sum.inr (y, a)), f (Pol.y (Sum.inr (y, a))) * (act S.D (Sum.inr (y, a)) * z ^ Pol.len (Sum.inr (y, a))) ≤ …
    simp only [act, Pol.y, Pol.len, Sum.elim_inr, Pi.one_apply, pow_one, sum_const]
    --> ⊢ #({a ∈ Ioc 0 Λ.n | Meets j m (Sum.inr (y, a))}) • (f y * (Λ.t * (Λ.kr * Λ.kl) * z)) ≤ …
    grw [card_le_card (t := Icc (j - m) (j + 1)) fun _ h => by simpa [Meets, Pol.hi, Pol.len] using (mem_filter.1 h).2,
      show #(Icc (j - m) (j + 1)) ≤ m + 2 by simp; /-> ⊢ j + 1 < m + 2 + (j - m) -/ omega]
    --> ⊢ (m + 2) • (f y * (Λ.t * (Λ.kr * Λ.kl) * z)) ≤ f y * ((↑m + 2) * (Λ.t * (Λ.kr * Λ.kl) * z))
    simp; /-> ⊢ (↑m + 2) * (f y * (Λ.t * (Λ.kr * Λ.kl) * z)) ≤ f y * ((↑m + 2) * (Λ.t * (Λ.kr * Λ.kl) * z)) -/ linarith

lemma sum_near {z A B} (z0 : 0 ≤ z) (h : ∀ y, (S.d y).Load z A B) {f : _ → ℝ} (f0 : ∀ y, 0 ≤ f y) (y j m) {_} :
    ∑ b ∈ @filter _ (fun b => Near y b.y ∧ Meets j m b) ‹_› S.free, f b.y * (act S.D b * z ^ b.len) ≤
      (f (y - 1) + f y + f (y + 1)) * (A * m + B) := by
  refine le_trans ?_ ((S.sum_free z0 h (f := fun x => ite (x = y - 1) (f x) 0 + ite (x = y) (f x) 0 +
    ite (x = y + 1) (f x) 0) (fun x => by have := f0 x; positivity) j m).trans_eq (by simp [sum_add_distrib]))
  --> ⊢ … ≤ ∑ b ∈ S.free with Meets j m b, (((if b.y = y - 1 then f b.y else 0) + if b.y = y then f b.y else 0) + if b.y = y + 1 then f b.y else 0) * (act S.D b * z ^ b.len)
  rw [sum_filter, sum_filter]
  --> ⊢ (∑ a ∈ S.free, if Near y a.y ∧ Meets j m a then f a.y * (act S.D a * z ^ a.len) else 0) ≤ ∑ a ∈ S.free, if Meets j m a then (((if a.y = y - 1 then f a.y else 0) + if a.y = y then f a.y else 0) + if a.y = y + 1 then f a.y else 0) * (act S.D a * z ^ a.len) else 0
  refine sum_le_sum fun b _ => ?_
  --> b : Pol N;  x✝ : b ∈ S.free
  --> ⊢ (if Near y b.y ∧ Meets j m b then f b.y * (act S.D b * z ^ b.len) else 0) ≤ if Meets j m b then (((if b.y = y - 1 then f b.y else 0) + if b.y = y then f b.y else 0) + if b.y = y + 1 then f b.y else 0) * (act S.D b * z ^ b.len) else 0
  have := mul_nonneg (f0 b.y) (mul_nonneg (act0 S.D b) (pow_nonneg z0 b.len))
  --> this : 0 ≤ f b.y * (act S.D b * z ^ b.len)
  generalize act S.D b * _ = a at *
  --> a : ℝ;  this : 0 ≤ f b.y * a
  --> ⊢ (if Near y b.y ∧ Meets j m b then f b.y * a else 0) ≤ if Meets j m b then … * a else 0
  simp only [add_mul, ite_mul, zero_mul]
  --> ⊢ … ≤ if Meets j m b then ((if b.y = y - 1 then f b.y * a else 0) + if b.y = y then f b.y * a else 0) + if b.y = y + 1 then f b.y * a else 0 else 0
  generalize f b.y * a = a at *
  --> this : 0 ≤ a
  --> ⊢ (if Near y b.y ∧ Meets j m b then a else 0) ≤ if Meets j m b then ((if b.y = y - 1 then a else 0) + if b.y = y then a else 0) + if b.y = y + 1 then a else 0 else 0
  grind

def μ (a : Pol N) : ℝ := S.C * (act S.D a * S.z ^ a.len)

lemma q_le {a : Pol N} (h : 0 < a.len) {_} : act S.D a *
    exp (∑ b ∈ @filter _ (fun b => Near a.y b.y ∧ Meets a.hi a.len b) ‹_› S.free, S.k * S.μ b) ≤ S.μ a := by
  have := act0 S.D a
  --> this : 0 ≤ act S.D a
  simp only [μ, ← mul_assoc (S.k : ℝ)]
  --> ⊢ act S.D a * rexp (∑ b ∈ S.free with Near a.y b.y ∧ Meets a.hi a.len b, ↑S.k * ↑S.C * (act S.D b * ↑S.z ^ b.len)) ≤ ↑S.C * (act S.D a * ↑S.z ^ a.len)
  grw [S.sum_near S.z.coe_nonneg (S.adm · |>.1) (f := fun _ => S.k * S.C) (fun _ => by positivity), mul_left_comm,
    ← S.cond _ h]
  --> ⊢ act S.D a * rexp ((↑S.k * ↑S.C + ↑S.k * ↑S.C + ↑S.k * ↑S.C) * (↑S.A * ↑a.len + ↑S.B)) ≤ act S.D a * rexp (3 * ↑S.k * ↑S.C * (↑S.A * ↑a.len + ↑S.B))
  exact le_of_eq (by ring_nf)

lemma μ0 (a) : 0 ≤ S.μ a := by have := act0 S.D a; unfold μ; /-> this : 0 ≤ act S.D a  ⊢ 0 ≤ ↑S.C * (act S.D a * ↑S.z ^ a.len) -/ positivity

lemma sum_μ {X : Finset (Pol N)} (y j m) (h : ∀ a ∈ X, (a ∈ S.free ∧ Meets j m a) ∧ a.y = y) :
    ∑ a ∈ X, S.μ a ≤ S.C * (S.A * m + S.B) := by
  have := S.sum_free S.z.coe_nonneg (S.adm · |>.1) (f := (ind <| · = y)) (fun _ => ind_nonneg _) j m
  --> this : ∑ b ∈ S.free with Meets j m b, ind (b.y = y) * (act S.D b * ↑S.z ^ b.len) ≤ (∑ y_1, ind (y_1 = y)) * (↑S.A * ↑m + ↑S.B)
  grw [← sum_le_sum_of_subset_of_nonneg (s := X) (fun a k => mem_filter.2 (h a k).1)
    fun b _ _ => mul_nonneg (ind_nonneg _) (mul_nonneg (act0 ..) (by positivity))] at this
  --> this : ∑ i ∈ X, ind (i.y = y) * (act S.D i * ↑S.z ^ i.len) ≤ (∑ y_1, ind (y_1 = y)) * (↑S.A * ↑m + ↑S.B)
  simp +contextual only [h, ind_true, sum_ind, one_mul] at this
  --> this : ∑ x ∈ X, act S.D x * ↑S.z ^ x.len ≤ ↑S.A * ↑m + ↑S.B
  grw [← this, mul_sum]; /-> ⊢ ∑ a ∈ X, S.μ a ≤ ∑ i ∈ X, ↑S.C * (act S.D i * ↑S.z ^ i.len) -/ rfl

def gas : Gas (Pol N) where
  w X := W S.D X.toLeft X.toRight
  adj a b := Near a.y b.y ∧ Meets a.hi a.len b
  free := S.free
  p := act S.D
  μ := S.μ
  k := S.k
  empty := W_empty _
  mul X Y h := by
    --> ⊢ W S.D (X ∪ Y).toLeft (X ∪ Y).toRight = W S.D X.toLeft X.toRight * W S.D Y.toLeft Y.toRight
    rw [toLeft_union, toRight_union]
    --> ⊢ W S.D (X.toLeft ∪ Y.toLeft) (X.toRight ∪ Y.toRight) = W S.D X.toLeft X.toRight * W S.D Y.toLeft Y.toRight
    refine W_union _ (disjoint_left.2 fun a x y => h _ (mem_toLeft.1 x) _ (mem_toLeft.1 y) (by simp [Near, Meets]))
      fun j x y => ?_
    --> j : Pos N;  x : j ∈ tch Λ.n X.toLeft ∪ X.toRight ∨ (j.1, j.2 + 1) ∈ tch Λ.n X.toLeft ∪ X.toRight
    --> y : j ∈ tch Λ.n Y.toLeft ∪ Y.toRight ∨ (j.1, j.2 + 1) ∈ tch Λ.n Y.toLeft ∪ Y.toRight  ⊢ False
    have k {X : Finset (Pol N)} (h : j ∈ tch Λ.n X.toLeft ∪ X.toRight ∨ (j.1, j.2 + 1) ∈ tch Λ.n X.toLeft ∪ X.toRight) :
        ∃ a ∈ X, (j.1 = a.y ∨ j.1 = a.y + 1) ∧ j.2 ≤ a.hi ∧ a.hi ≤ j.2 + a.len := by
      simp only [mem_union, mem_tch, mem_toLeft, mem_toRight] at h
      --> h : ((j.2 ≤ Λ.n ∧ ∃ a, Sum.inl a ∈ X ∧ (j.1 = a.1 ∨ j.1 = a.1 + 1) ∧ a.2.1 < j.2 ∧ j.2 ≤ a.2.2) ∨ Sum.inr j ∈ X) ∨ (j.2 + 1 ≤ Λ.n ∧ ∃ a, Sum.inl a ∈ X ∧ (j.1 = a.1 ∨ j.1 = a.1 + 1) ∧ a.2.1 < j.2 + 1 ∧ j.2 + 1 ≤ a.2.2) ∨ Sum.inr (j.1, j.2 + 1) ∈ X
      obtain (⟨_, _, h, e, _⟩ | h) | ⟨_, _, h, e, _⟩ | h := h <;>
        exact ⟨_, h, by first | exact e | exact .inl rfl, by simp [Pol.hi, Pol.len] <;> omega⟩
    obtain ⟨a, x, e, _⟩ := k x
    --> a : Pol N;  x : a ∈ X;  e : j.1 = a.y ∨ j.1 = a.y + 1;  right✝ : j.2 ≤ a.hi ∧ a.hi ≤ j.2 + a.len
    obtain ⟨b, y, e', _⟩ := k y
    --> b : Pol N;  y : b ∈ Y;  e' : j.1 = b.y ∨ j.1 = b.y + 1;  right✝ : j.2 ≤ b.hi ∧ b.hi ≤ j.2 + b.len
    refine h a x b y ⟨?_, by omega, by omega⟩
    --> ⊢ Near a.y b.y
    rw [Near, eq_sub_iff_add_eq]
    --> ⊢ b.y + 1 = a.y ∨ b.y = a.y ∨ b.y = a.y + 1
    obtain e | e := e <;> obtain e' | e' := e' <;> have := e'.symm.trans e <;> clear * - this <;> simp_all
  le X := (abs_W_le ..).trans_eq <| by
    --> ⊢ (∏ a ∈ X.toLeft, (S.D a.1).p a.2 * ∏ x ∈ Ioc a.2.1 a.2.2, Λ.ρ x) * (Λ.t ^ #X.toRight * (Λ.kr * Λ.kl) ^ (#X.toLeft + #X.toLeft + #X.toRight)) = ∏ x ∈ X, act S.D x
    conv_rhs => rw [← toLeft_disjSum_toRight (u := X), prod_disjSum]
    --> ⊢ … = (∏ x ∈ X.toLeft, act S.D (Sum.inl x)) * ∏ x ∈ X.toRight, act S.D (Sum.inr x)
    simp [act, Defect.act, prod_mul_distrib]; /-> ⊢ ((∏ x ∈ X.toLeft, (S.D x.1).p x.2) * ∏ x ∈ X.toLeft, ∏ x ∈ Ioc x.2.1 x.2.2, Λ.ρ x) * … = ((∏ x ∈ X.toLeft, (S.D x.1).p x.2) * ∏ x ∈ X.toLeft, ∏ x ∈ Ioc x.2.1 x.2.2, Λ.ρ x) * ((Λ.kr * Λ.kl) ^ 2) ^ #X.toLeft * (Λ.t * (Λ.kr * Λ.kl)) ^ #X.toRight -/ ring
  k0 := S.k.2
  hk a h := by
    --> ⊢ 2 ≤ ↑S.k * (1 - S.μ a)
    grw [← sum_singleton S.μ, S.sum_μ a.y a.hi 0 (by simp [h, Meets])]
    --> ⊢ 2 ≤ ↑S.k * (1 - ↑S.C * (↑S.A * ↑0 + ↑S.B))
    simpa using S.hk
  cond a h := S.q_le (S.len_pos h)

def tr (o : Finset (Fin (N + 2))) (A : Defs N) : ℝ := net Λ.n fun y σ =>
  ∑ X ∈ (if y ∈ o then ivs Λ.n else ∅).powerset, row (rails Λ.U Λ.V σ) ((S.D y).D σ) Λ.n (sl A y ∪ X)

lemma tr_eq (o A) : S.tr o A = S.gas.Z (A.map .inl) ((o ×ˢ ivs Λ.n).disjSum (sites N Λ.n)) := by
  trans ∑ X ∈ (o ×ˢ ivs Λ.n).powerset ×ˢ (sites N Λ.n).powerset, W S.D (A ∪ X.1) X.2
  --> ⊢ S.tr o A = ∑ X ∈ (o ×ˢ ivs Λ.n).powerset ×ˢ (sites N Λ.n).powerset, W S.D (A ∪ X.1) X.2
  · simp only [sum_product, sum_W]
    --> ⊢ S.tr o A = ∑ x ∈ (o ×ˢ ivs Λ.n).powerset, net Λ.n fun y σ => row (rails Λ.U Λ.V σ) ((S.D y).D σ) Λ.n (sl (A ∪ x) y)
    simp only [tr, net, Finset.sum_apply, mul_sum, prod_univ_sum]
    rw [sum_comm (s := powerset _)]
    refine sum_congr rfl fun σ _ => ?_
    --> σ : Fin (N + 2) → ℕ → L × M;  x✝ : σ ∈ Fintype.piFinset fun x => box (Ioc 0 Λ.n)
    --> ⊢ ∑ x ∈ Fintype.piFinset fun i => (if i ∈ o then ivs Λ.n else ∅).powerset, ∏ i, unit (σ i Λ.n).2 * row (rails Λ.U Λ.V fun x => (σ i x, σ (i + 1) x)) ((S.D i).D fun x => (σ i x, σ (i + 1) x)) Λ.n (sl A i ∪ x i) default = ∑ x ∈ (o ×ˢ ivs Λ.n).powerset, ∏ x_1, unit (σ x_1 Λ.n).2 * row (rails Λ.U Λ.V fun x => (σ x_1 x, σ (x_1 + 1) x)) ((S.D x_1).D fun x => (σ x_1 x, σ (x_1 + 1) x)) Λ.n (sl (A ∪ x) x_1) default
    refine (sum_nbij' (M := ℝ) sl (fun X => univ.biUnion fun y => {y} ×ˢ X y) ?_ ?_
      (fun _ _ => by ext; simp [-singleton_product]) (fun _ _ => by ext; /-> x✝² : Fin (N + 2) → Finset Iv;  x✝¹ : x✝² ∈ Fintype.piFinset fun i => (if i ∈ o then ivs Λ.n else ∅).powerset;  x✝ : Fin (N + 2);  a✝ : Iv  ⊢ a✝ ∈ sl (univ.biUnion fun y => {y} ×ˢ x✝² y) x✝ ↔ a✝ ∈ x✝² x✝ -/ simp [-singleton_product])
      fun X _ => by simp only [sl, preimage_union]).symm
    --> ⊢ ∀ a ∈ (o ×ˢ ivs Λ.n).powerset, sl a ∈ Fintype.piFinset fun i => (if i ∈ o then ivs Λ.n else ∅).powerset
    · simp only [mem_powerset, Fintype.mem_piFinset]
      --> ⊢ ∀ a ⊆ o ×ˢ ivs Λ.n, ∀ (a_2 : Fin (N + 2)), sl a a_2 ⊆ if a_2 ∈ o then ivs Λ.n else ∅
      intro X h y I k
      --> X : Defs N;  h : X ⊆ o ×ˢ ivs Λ.n;  y : Fin (N + 2);  I : Iv;  k : I ∈ sl X y
      --> ⊢ I ∈ if y ∈ o then ivs Λ.n else ∅
      have := mem_product.1 (h (mem_sl.1 k))
      --> this : (y, I).1 ∈ o ∧ (y, I).2 ∈ ivs Λ.n
      rw [if_pos this.1]; /-> ⊢ I ∈ ivs Λ.n -/ exact this.2
    --> ⊢ ∀ a ∈ …, (univ.biUnion fun y => {y} ×ˢ a y) ∈ (o ×ˢ ivs Λ.n).powerset
    · simp only [mem_powerset, Fintype.mem_piFinset, biUnion_subset]
      --> ⊢ ∀ (a : Fin (N + 2) → Finset Iv), (∀ (a_1 : Fin (N + 2)), a a_1 ⊆ if a_1 ∈ o then ivs Λ.n else ∅) → ∀ x ∈ univ, {x} ×ˢ a x ⊆ o ×ˢ ivs Λ.n
      intro X h y _
      --> X : Fin (N + 2) → Finset Iv;  h : ∀ (a : Fin (N + 2)), X a ⊆ if a ∈ o then ivs Λ.n else ∅
      --> y : Fin (N + 2);  a✝ : y ∈ univ  ⊢ {y} ×ˢ X y ⊆ o ×ˢ ivs Λ.n
      specialize h y
      --> h : X y ⊆ if y ∈ o then ivs Λ.n else ∅
      split_ifs at h with k
      --> k : y ∈ o;  h : X y ⊆ ivs Λ.n
      exacts [product_subset_product (by simpa) h, by simp_all]
  --> ⊢ ∑ X ∈ (o ×ˢ ivs Λ.n).powerset ×ˢ (sites N Λ.n).powerset, W S.D (A ∪ X.1) X.2 = …
  · refine sum_equiv sumEquiv.symm.toEquiv (by simp [free, subset_disjSum]) fun X _ => ?_
    --> X : Finset (Fin (N + 2) × Iv) × Finset (Pos N)
    --> x✝ : X ∈ (o ×ˢ ivs Λ.n).powerset ×ˢ (sites N Λ.n).powerset
    --> ⊢ W S.D (A ∪ X.1) X.2 = S.gas.w (Finset.map Function.Embedding.inl A ∪ sumEquiv.symm.toEquiv X)
    simp only [gas]
    --> ⊢ W S.D (A ∪ X.1) X.2 = W S.D ….toLeft (Finset.map Function.Embedding.inl A ∪ sumEquiv.symm.toEquiv X).toRight
    congr <;> ext <;> simp

lemma tr_empty : 0 < S.tr S.on ∅ ∧ S.tr S.on ∅ ≤ exp ((N + 2) * S.C * (S.A * Λ.n + S.B)) := by
  rw [tr_eq]
  --> ⊢ 0 < S.gas.Z (Finset.map Function.Embedding.inl ∅) ((S.on ×ˢ ivs Λ.n).disjSum (sites N Λ.n)) ∧ S.gas.Z (Finset.map Function.Embedding.inl ∅) ((S.on ×ˢ ivs Λ.n).disjSum (sites N Λ.n)) ≤ …
  refine (S.gas.main subset_rfl).1.imp_right fun h => h.trans (exp_le_exp.2 ?_)
  --> h : S.gas.Z ∅ S.gas.free ≤ rexp (∑ y ∈ S.gas.free, S.gas.μ y)
  --> ⊢ ∑ y ∈ S.gas.free, S.gas.μ y ≤ (↑N + 2) * ↑S.C * (↑S.A * ↑Λ.n + ↑S.B)
  have := S.sum_free S.z.coe_nonneg (S.adm · |>.1) (fun _ => S.C.coe_nonneg) Λ.n Λ.n
  --> this : ∑ b ∈ S.free with Meets Λ.n Λ.n b, ↑S.C * (act S.D b * ↑S.z ^ b.len) ≤ (∑ y, ↑S.C) * (↑S.A * ↑Λ.n + ↑S.B)
  rw [filter_true_of_mem (by rintro (a | a) <;> simp [free, Meets, Pol.hi] <;> omega)] at this
  --> this : ∑ b ∈ S.free, ↑S.C * (act S.D b * ↑S.z ^ b.len) ≤ (∑ y, ↑S.C) * (↑S.A * ↑Λ.n + ↑S.B)
  exact this.trans (by simp)

def far (y : Fin (N + 2)) : ℝ := S.θ ^ y.1 + S.θ ^ (N + 2 - y.1)

lemma far_le (y) : S.far (y - 1) + S.far y + S.far (y + 1) ≤ (1 / S.θ + 1 + S.θ) * S.far y := by
  have a : (0 : ℝ) < S.θ := S.θ0
  have b : (S.θ : ℝ) ≤ 1 := S.θ1
  have : S.far (y + 1) = S.θ ^ (y.1 + 1) + S.θ ^ (N + 1 - y.1) := by
    rw [far, Fin.val_add_one]; /-> ⊢ (↑S.θ ^ if y = Fin.last (N + 1) then 0 else ↑y + 1) + ↑S.θ ^ (N + 2 - if y = Fin.last (N + 1) then 0 else ↑y + 1) = … -/ split_ifs with h <;> simp [h, add_comm (1 : ℝ)]
  rw [this, far, far, Fin.coe_sub_one]
  --> ⊢ (↑S.θ ^ if y = 0 then N + 1 else ↑y - 1) + ↑S.θ ^ (N + 2 - if y = 0 then N + 1 else ↑y - 1) + (↑S.θ ^ ↑y + ↑S.θ ^ (N + 2 - ↑y)) + (↑S.θ ^ (↑y + 1) + ↑S.θ ^ (N + 1 - ↑y)) ≤ (1 / ↑S.θ + 1 + ↑S.θ) * (↑S.θ ^ ↑y + ↑S.θ ^ (N + 2 - ↑y))
  split_ifs with h
  --> h : y = 0  ⊢ ↑S.θ ^ (N + 1) + ↑S.θ ^ (N + 2 - (N + 1)) + (↑S.θ ^ ↑y + ↑S.θ ^ (N + 2 - ↑y)) + … ≤ …
  · simp [h, pow_succ]
    --> ⊢ ↑S.θ ^ N * ↑S.θ + ↑S.θ + (1 + ↑S.θ ^ N * ↑S.θ * ↑S.θ) + (↑S.θ + ↑S.θ ^ N * ↑S.θ) ≤ ((↑S.θ)⁻¹ + 1 + ↑S.θ) * (1 + ↑S.θ ^ N * ↑S.θ * ↑S.θ)
    field_simp
    --> ⊢ ↑S.θ * (↑S.θ * (↑S.θ ^ N + 1) + (1 + ↑S.θ ^ N * ↑S.θ ^ 2) + ↑S.θ * (1 + ↑S.θ ^ N)) ≤ (1 + ↑S.θ ^ N * ↑S.θ ^ 2) * (1 + ↑S.θ + ↑S.θ ^ 2)
    nlinarith [mul_nonneg (sub_nonneg.2 (pow_le_one₀ (n := 2) a.le b))
      (sub_nonneg.2 (pow_add (S.θ : ℝ) N 2 ▸ pow_le_one₀ a.le b))]
  --> h : ¬y = 0  ⊢ ↑S.θ ^ (↑y - 1) + ↑S.θ ^ (N + 2 - (↑y - 1)) + (↑S.θ ^ ↑y + ↑S.θ ^ (N + 2 - ↑y)) + … ≤ …
  · have := Fin.val_ne_zero_iff.2 h
    --> this : ↑y ≠ 0
    rw [show N + 2 - (y.1 - 1) = N + 1 - y + 2 by omega, show N + 2 - y.1 = N + 1 - y + 1 by omega]
    --> ⊢ ↑S.θ ^ (↑y - 1) + ↑S.θ ^ (N + 1 - ↑y + 2) + (↑S.θ ^ ↑y + ↑S.θ ^ (N + 1 - ↑y + 1)) + … ≤ (1 / ↑S.θ + 1 + ↑S.θ) * (↑S.θ ^ ↑y + ↑S.θ ^ (N + 1 - ↑y + 1))
    generalize N + 1 - y.1 = j
    --> j : ℕ
    --> ⊢ ↑S.θ ^ (↑y - 1) + ↑S.θ ^ (j + 2) + (↑S.θ ^ ↑y + ↑S.θ ^ (j + 1)) + (↑S.θ ^ (↑y + 1) + ↑S.θ ^ j) ≤ (1 / ↑S.θ + 1 + ↑S.θ) * (↑S.θ ^ ↑y + ↑S.θ ^ (j + 1))
    obtain ⟨i, e⟩ := Nat.exists_eq_add_one_of_ne_zero this
    --> i : ℕ;  e : ↑y = i + 1
    rw [e, Nat.add_sub_cancel]
    --> ⊢ ↑S.θ ^ i + ↑S.θ ^ (j + 2) + (↑S.θ ^ (i + 1) + ↑S.θ ^ (j + 1)) + (↑S.θ ^ (i + 1 + 1) + ↑S.θ ^ j) ≤ (1 / ↑S.θ + 1 + ↑S.θ) * (↑S.θ ^ (i + 1) + ↑S.θ ^ (j + 1))
    apply le_of_eq; field_simp; /-> ⊢ (… + (↑S.θ ^ (i + 1 + 1) + ↑S.θ ^ j)) * ↑S.θ = (↑S.θ ^ (i + 1) + ↑S.θ ^ (j + 1)) * (1 + ↑S.θ + ↑S.θ ^ 2) -/ ring

theorem cov_le {a b : Pol N} {X} (ha : 0 < a.len) (hb : 0 < b.len) (a0 : a.y = 0) (b0 : b.y ≠ 0) (hX : X ⊆ S.free)
    (aX : a ∉ X) (bX : b ∉ X) : |S.gas.cov a {b} X| ≤ S.μ a * S.μ b * (2 / S.θ * S.far b.y * S.E b.len) := by
  have := S.μ0 a
  --> this : 0 ≤ S.μ a
  have := S.θ0
  --> this : 0 < S.θ
  have := S.ε0
  --> this : 0 < S.ε
  have f y : 0 ≤ S.far y := by unfold far; /-> ⊢ 0 ≤ ↑S.θ ^ ↑y + ↑S.θ ^ (N + 2 - ↑y) -/ positivity
  let c := 2 * S.μ a / S.θ / S.ε
  have c0 y : 0 ≤ c * S.far y := mul_nonneg (by positivity) (f y)
  have k (a : Pol N) {X} (h : X ⊆ S.free) {_ : DecidablePred (S.gas.adj a)} : c * S.far a.y * S.ε + ∑ b ∈ @filter _ (S.gas.adj a) ‹_› X,
      S.k * S.μ b * (c * S.far b.y * S.z' ^ b.len) ≤
      c * S.far a.y * (S.ε + (1 / S.θ + 1 + S.θ) * S.k * S.C * (S.A' * a.len + S.B')) := by
    have := @sum_near _ _ _ _ _ _ _ _ _ _ _ _ S _ _ _ (by positivity) (S.adm · |>.2) _ f a.y a.hi a.len ‹_›
    --> this : ∑ b ∈ S.free with Near a.y b.y ∧ Meets a.hi a.len b, S.far b.y * (act S.D b * (↑S.z * ↑S.z') ^ b.len) ≤ (S.far (a.y - 1) + S.far a.y + S.far (a.y + 1)) * (↑S.A' * ↑a.len + ↑S.B')
    grw [far_le] at this
    --> this : … ≤ (1 / ↑S.θ + 1 + ↑S.θ) * S.far a.y * (↑S.A' * ↑a.len + ↑S.B')
    replace := mul_le_mul_of_nonneg_left this (by positivity : 0 ≤ c * S.k * S.C)
    --> this : c * ↑S.k * ↑S.C * … ≤ c * ↑S.k * ↑S.C * ((1 / ↑S.θ + 1 + ↑S.θ) * S.far a.y * (↑S.A' * ↑a.len + ↑S.B'))
    rw [mul_sum] at this
    --> this : ∑ i ∈ S.free with Near a.y i.y ∧ Meets a.hi a.len i, c * ↑S.k * ↑S.C * (S.far i.y * (act S.D i * (↑S.z * ↑S.z') ^ i.len)) ≤ …
    grw [mul_add, add_le_add_iff_left, sum_le_sum_of_subset_of_nonneg (filter_subset_filter _ h) fun b _ _ =>
      mul_nonneg (mul_nonneg S.k.coe_nonneg (S.μ0 b)) (mul_nonneg (c0 b.y) (pow_nonneg S.z'.coe_nonneg b.len))]
    --> ⊢ ∑ i ∈ S.free with (S.gas.adj a) i, ↑S.k * S.μ i * (c * S.far i.y * ↑S.z' ^ i.len) ≤ c * S.far a.y * ((1 / ↑S.θ + 1 + ↑S.θ) * ↑S.k * ↑S.C * (↑S.A' * ↑a.len + ↑S.B'))
    exact (sum_congr rfl fun _ _ => by rw [μ]; ring).trans_le (this.trans_eq (by ring))
  --> k : ∀ (a : Pol N) {X : Finset (Pol N)}, X ⊆ S.free → ∀ {x : DecidablePred (S.gas.adj a)}, c * S.far a.y * ↑S.ε + ∑ b ∈ X with (S.gas.adj a) b, ↑S.k * S.μ b * (c * S.far b.y * ↑S.z' ^ b.len) ≤ c * S.far a.y * (↑S.ε + (1 / ↑S.θ + 1 + ↑S.θ) * ↑S.k * ↑S.C * (↑S.A' * ↑a.len + ↑S.B'))
  refine (S.gas.decay (t := fun a => c * S.far a.y * S.ε) (d := fun a => c * S.far a.y * S.z' ^ a.len)
    aX (fun _ => mul_nonneg (c0 _) S.ε.2) (fun _ => mul_nonneg (c0 _) (by positivity))
    (fun a h => (mul_le_mul_of_nonneg_left (S.q_le ha) zero_le_two).trans ?_)
    (fun a h => (k a subset_rfl).trans (mul_le_mul_of_nonneg_left (S.cond' _ (S.len_pos h)) (c0 _)))
    hX (by simpa) (by grind)).trans ?_
  --> ha : 0 < a✝.len;  a0 : a✝.y = 0;  aX : a✝ ∉ X;  this✝¹ : 0 ≤ S.μ a✝;  h : S.gas.adj a a✝
  --> ⊢ 2 * S.μ a✝ ≤ c * S.far a.y * ↑S.ε
  · have : S.θ ≤ S.far a.y := by
      obtain h | h | h : Near a.y 0 := a0 ▸ h.1
      · simp [sub_eq_zero.1 h.symm, far]
      · simpa [← h, far] using le_add_of_le_of_nonneg (α := ℝ) S.θ1 (by positivity)
      · simp [eq_neg_of_add_eq_zero_left h.symm, far]
    grw [← this]
    --> ⊢ 2 * S.μ a✝ ≤ c * ↑S.θ * ↑S.ε
    apply le_of_eq; unfold c; /-> ⊢ 2 * S.μ a✝ = 2 * S.μ a✝ / ↑S.θ / ↑S.ε * ↑S.θ * ↑S.ε -/ field_simp
  --> ⊢ (∏ x ∈ {b}, S.gas.q X x) * ∑ x ∈ {b}, (c * S.far x.y * ↑S.ε + ∑ z ∈ X with S.gas.adj x z, S.gas.k * S.gas.μ z * (c * S.far z.y * ↑S.z' ^ z.len)) ≤ …
  · rw [prod_singleton, sum_singleton]
    --> ⊢ S.gas.q X b * (c * S.far b.y * ↑S.ε + ∑ z ∈ X with S.gas.adj b z, …) ≤ …
    refine (mul_le_mul_of_nonneg ((S.gas.q_le hX b).trans (S.q_le hb)) (k _ hX) (S.gas.q0 ..)
      (mul_nonneg (c0 _) (by positivity))).trans_eq ?_
    --> ⊢ S.μ b * (c * S.far b.y * (↑S.ε + (1 / ↑S.θ + 1 + ↑S.θ) * ↑S.k * ↑S.C * (↑S.A' * ↑b.len + ↑S.B'))) = …
    simp only [c, Conv.E]
    --> ⊢ S.μ b * (2 * S.μ a / ↑S.θ / ↑S.ε * S.far b.y * …) = S.μ a * S.μ b * (2 / ↑S.θ * S.far b.y * (1 + (1 / ↑S.θ + 1 + ↑S.θ) * ↑S.k * ↑S.C * (↑S.A' * ↑b.len + ↑S.B') / ↑S.ε))
    field_simp

theorem forced_le (n0 : 0 < Λ.n) {y} (y0 : y ≠ 0) (h0 : 0 ∉ S.on) (hy : y ∉ S.on) :
    let q := S.μ (.inl (0, 0, Λ.n)) * S.μ (.inl (y, 0, Λ.n))
    let ρ A := S.tr S.on A / S.tr S.on ∅
    |ρ {(0, 0, Λ.n), (y, 0, Λ.n)}| ≤ q ∧
    |ρ {(0, 0, Λ.n), (y, 0, Λ.n)} - ρ {(y, 0, Λ.n)} * ρ {(0, 0, Λ.n)}| ≤ q * (2 / S.θ * S.far y * S.E Λ.n) := by
  simp only [tr_eq, map_insert, map_singleton, map_empty, Function.Embedding.inl_apply]
  refine ⟨((S.gas.main subset_rfl).2 _ (by simp [gas, free, *])).trans ?_,
    S.cov_le (a := .inl (0, 0, _)) (b := .inl (y, 0, _)) n0 n0 rfl y0 subset_rfl (by simp [*]) (by simp [*])⟩
  --> ⊢ ∏ x ∈ {Sum.inl (0, 0, Λ.n), Sum.inl (y, 0, Λ.n)}, S.gas.q S.gas.free x ≤ …
  rw [prod_pair (by simp [y0.symm])]
  --> ⊢ S.gas.q S.gas.free (Sum.inl (0, 0, Λ.n)) * S.gas.q S.gas.free (Sum.inl (y, 0, Λ.n)) ≤ …
  exact mul_le_mul (S.q_le (a := .inl (0, 0, _)) n0) (S.q_le (a := .inl (y, 0, _)) n0) (S.gas.q0 ..) (S.μ0 _)

theorem mixed_le {y} (y0 : y ≠ 0) (h : S.on = univ) : let f o := log (S.tr (o ∪ {0, y}ᶜ) ∅)
    |f {0, y} - f {0} - f {y} + f ∅| ≤ (S.k / 2 * (S.C * (S.A * Λ.n + S.B))) ^ 2 * (2 / S.θ * S.far y * S.E Λ.n) := by
  let R y : Finset (Pol N) := ({y} ×ˢ ivs Λ.n).disjSum ∅
  have m {y a} (k : a ∈ R y) : ((a ∈ S.free ∧ Meets Λ.n Λ.n a) ∧ a.y = y) ∧ a.len ≤ Λ.n := by
    cases a <;> simp [R, free, h, Meets, Pol.y, Pol.len, Pol.hi, -singleton_product, -disjSum_empty] at k ⊢
    --> val✝ : Fin (N + 2) × Iv;  k : val✝.1 = y ∧ val✝.2.1 < val✝.2.2 ∧ val✝.2.2 ≤ Λ.n
    --> ⊢ (((val✝.2.1 < val✝.2.2 ∧ val✝.2.2 ≤ Λ.n) ∧ val✝.2.2 ≤ Λ.n + (val✝.2.2 - val✝.2.1)) ∧ val✝.1 = y) ∧ val✝.2.2 ≤ Λ.n + val✝.2.1
    omega
  have f : 0 ≤ S.far y := by unfold far; positivity
  have e : 0 ≤ S.E Λ.n := by unfold Conv.E; /-> ⊢ 0 ≤ 1 + (1 / ↑S.θ + 1 + ↑S.θ) * ↑S.k * ↑S.C * (↑S.A' * ↑Λ.n + ↑S.B') / ↑S.ε -/ positivity
  refine le_of_eq_of_le ?_ ((S.gas.mixed_le (A := R 0) (B := R y) (L := ({0, y}ᶜ ×ˢ ivs Λ.n).disjSum (sites N Λ.n))
    (c := fun a b => S.μ a * S.μ b * (2 / S.θ * S.far y * S.E Λ.n)) ?a (disjoint_left.2 ?b) (disjoint_left.2 ?c)
    fun a ha b hb X hX aX bX => ?_).trans ?_)
  case a | b | c => rintro (_ | _) <;> simp +contextual [R, gas, free, h, y0.symm, or_imp, -singleton_product, -disjSum_empty]
  --> ⊢ |(fun o => log (S.tr (o ∪ {0, y}ᶜ) ∅)) {0, y} - (fun o => log (S.tr (o ∪ {0, y}ᶜ) ∅)) {0} - (fun o => log (S.tr (o ∪ {0, y}ᶜ) ∅)) {y} + (fun o => log (S.tr (o ∪ {0, y}ᶜ) ∅)) ∅| = |S.gas.mixed (R 0) (R y) (({0, y}ᶜ ×ˢ ivs Λ.n).disjSum (sites N Λ.n))|
  · simp only [tr_eq, Gas.mixed, map_empty]
    congr! 6 <;> ext (_ | _) <;> simp [R, or_and_right, -singleton_product, -disjSum_empty, -compl_insert]
    --> val✝ : Fin (N + 2) × Iv
    --> ⊢ val✝.2.1 < val✝.2.2 ∧ val✝.2.2 ≤ Λ.n ↔ val✝.1 = 0 ∧ val✝.2.1 < val✝.2.2 ∧ val✝.2.2 ≤ Λ.n ∨ val✝.1 = y ∧ val✝.2.1 < val✝.2.2 ∧ val✝.2.2 ≤ Λ.n ∨ (¬val✝.1 = 0 ∧ ¬val✝.1 = y) ∧ val✝.2.1 < val✝.2.2 ∧ val✝.2.2 ≤ Λ.n
    clear * -; tauto
  --> a : Pol N;  ha : a ∈ R 0;  b : Pol N;  hb : b ∈ R y;  X : Finset (Pol N);  hX : X ⊆ S.gas.free
  --> aX : a ∉ X;  bX : b ∉ X  ⊢ |S.gas.cov a {b} X| ≤ S.μ a * S.μ b * (2 / ↑S.θ * S.far y * S.E Λ.n)
  · have := mul_nonneg (S.μ0 a) (S.μ0 b)
    --> this : 0 ≤ S.μ a * S.μ b
    grw [S.cov_le (S.len_pos (m ha).1.1.1) (S.len_pos (m hb).1.1.1) (m ha).1.2 ((m hb).1.2 ▸ y0) hX aX bX, (m hb).1.2,
      Conv.E, (m hb).2]
    --> ⊢ S.μ a * S.μ b * (2 / ↑S.θ * S.far y * (1 + (1 / ↑S.θ + 1 + ↑S.θ) * ↑S.k * ↑S.C * (↑S.A' * ↑Λ.n + ↑S.B') / ↑S.ε)) ≤ …
    rfl
  --> ⊢ (S.gas.k / 2) ^ 2 * ∑ a ∈ R 0, ∑ b ∈ R y, S.μ a * S.μ b * (2 / ↑S.θ * S.far y * S.E Λ.n) ≤ …
  · simp only [← sum_mul, ← mul_sum]
    --> ⊢ (S.gas.k / 2) ^ 2 * (((∑ i ∈ R 0, S.μ i) * ∑ i ∈ R y, S.μ i) * (2 / ↑S.θ * S.far y * S.E Λ.n)) ≤ …
    have := sum_nonneg (s := R y) fun a _ => S.μ0 a
    --> this : 0 ≤ ∑ i ∈ R y, S.μ i
    grw [S.sum_μ (X := R 0) _ _ _ fun _ k => (m k).1, S.sum_μ (X := R y) _ _ _ fun _ k => (m k).1]
    --> ⊢ (S.gas.k / 2) ^ 2 * (↑S.C * (↑S.A * ↑Λ.n + ↑S.B) * (↑S.C * (↑S.A * ↑Λ.n + ↑S.B)) * (2 / ↑S.θ * S.far y * S.E Λ.n)) ≤ …
    simp only [gas]; /-> ⊢ (↑S.k / 2) ^ 2 * … ≤ … -/ linarith

end Stack
end
end Gap.Ladder

end

section -- G.Area


/-! An operator that is nearly of rank one shrinks areas. -/

namespace Gap
open Finset Matrix
noncomputable section

variable {a b : Type} [Fintype a] [Fintype b]

def nrm (x : a → ℝ) : ℝ := √(x ⬝ᵥ x)

lemma dot_nonneg (x : a → ℝ) : 0 ≤ x ⬝ᵥ x := sum_nonneg fun _ _ => mul_self_nonneg _
lemma nrm_nonneg (x : a → ℝ) : 0 ≤ nrm x := Real.sqrt_nonneg _
lemma nrm_sq (x : a → ℝ) : nrm x ^ 2 = x ⬝ᵥ x := Real.sq_sqrt (dot_nonneg x)
lemma abs_dot (x y : a → ℝ) : |x ⬝ᵥ y| ≤ nrm x * nrm y := by
  rw [nrm, nrm, ← Real.sqrt_mul (dot_nonneg x)]
  exact Real.abs_le_sqrt (by simpa only [sq, dotProduct] using sum_mul_sq_le_sq_mul_sq univ x y)
lemma nrm_add (x y : a → ℝ) : nrm (x + y) ≤ nrm x + nrm y := by
  refine Real.sqrt_le_iff.2 ⟨add_nonneg (nrm_nonneg x) (nrm_nonneg y), ?_⟩
  simp only [add_dotProduct, dotProduct_add, add_sq, nrm_sq, dotProduct_comm y x]
  linarith [le_of_abs_le (abs_dot x y)]
lemma sqrt_hs_vecMulVec (x : a → ℝ) (y : b → ℝ) : √(hs (vecMulVec x y)) = nrm x * nrm y := by
  rw [nrm, nrm, ← Real.sqrt_mul (dot_nonneg x)]
  --> ⊢ √(hs (vecMulVec x y)) = √(x ⬝ᵥ x * y ⬝ᵥ y)
  simp [hs, vecMulVec, dotProduct, sum_mul_sum, mul_pow, ← sq]

def area (x y : a → ℝ) : ℝ := √(x ⬝ᵥ x * y ⬝ᵥ y - x ⬝ᵥ y * y ⬝ᵥ x)

lemma area_nonneg (x y : a → ℝ) : 0 ≤ area x y := Real.sqrt_nonneg _
lemma area_comm (x y : a → ℝ) : area x y = area y x := by simp [area, mul_comm]
lemma area_sub (x y : a → ℝ) (t : ℝ) : area x (y - t • x) = area x y := by simp [area]; /-> ⊢ √(x ⬝ᵥ x * (y ⬝ᵥ y - t * x ⬝ᵥ y - t * (y ⬝ᵥ x - t * x ⬝ᵥ x)) - (x ⬝ᵥ y - t * x ⬝ᵥ x) * (y ⬝ᵥ x - t * x ⬝ᵥ x)) = √(x ⬝ᵥ x * y ⬝ᵥ y - x ⬝ᵥ y * y ⬝ᵥ x) -/ ring_nf
lemma area_le (x y : a → ℝ) : area x y ≤ nrm x * nrm y := by
  grw [area, dotProduct_comm y x, ← mul_self_nonneg, sub_zero, Real.sqrt_mul (dot_nonneg x)]; /-> ⊢ √(x ⬝ᵥ x) * √(y ⬝ᵥ y) ≤ nrm x * nrm y -/ rfl

lemma abs_det (x y u w : a → ℝ) : |x ⬝ᵥ u * y ⬝ᵥ w - x ⬝ᵥ w * y ⬝ᵥ u| ≤ area x y * area u w := by
  let f (x y : a → ℝ) (i : a × a) := (x i.1 * y i.2 - y i.1 * x i.2) / √2
  have e x y u w : x ⬝ᵥ u * y ⬝ᵥ w - x ⬝ᵥ w * y ⬝ᵥ u = f x y ⬝ᵥ f u w := by
    trans (x ⬝ᵥ u * y ⬝ᵥ w - x ⬝ᵥ w * y ⬝ᵥ u - (y ⬝ᵥ u * x ⬝ᵥ w - y ⬝ᵥ w * x ⬝ᵥ u)) / 2
    --> ⊢ x ⬝ᵥ u * y ⬝ᵥ w - x ⬝ᵥ w * y ⬝ᵥ u = (x ⬝ᵥ u * y ⬝ᵥ w - x ⬝ᵥ w * y ⬝ᵥ u - (y ⬝ᵥ u * x ⬝ᵥ w - y ⬝ᵥ w * x ⬝ᵥ u)) / 2
    · ring
    --> ⊢ (x ⬝ᵥ u * y ⬝ᵥ w - x ⬝ᵥ w * y ⬝ᵥ u - (y ⬝ᵥ u * x ⬝ᵥ w - y ⬝ᵥ w * x ⬝ᵥ u)) / 2 = f x y ⬝ᵥ f u w
    simp only [dotProduct, sum_mul_sum, ← sum_sub_distrib, sum_div, Fintype.sum_prod_type, f, div_mul_div_comm,
      Real.mul_self_sqrt zero_le_two]
    --> ⊢ ∑ x_1, ∑ i, (x x_1 * u x_1 * (y i * w i) - x x_1 * w x_1 * (y i * u i) - (y x_1 * u x_1 * (x i * w i) - y x_1 * w x_1 * (x i * u i))) / 2 = ∑ x_1, ∑ x_2, (x x_1 * y x_2 - y x_1 * x x_2) * (u x_1 * w x_2 - w x_1 * u x_2) / 2
    congr! 3; /-> x✝¹ : a;  a✝¹ : x✝¹ ∈ univ;  x✝ : a;  a✝ : x✝ ∈ univ  ⊢ x x✝¹ * u x✝¹ * (y x✝ * w x✝) - x x✝¹ * w x✝¹ * (y x✝ * u x✝) - (y x✝¹ * u x✝¹ * (x x✝ * w x✝) - y x✝¹ * w x✝¹ * (x x✝ * u x✝)) = (x x✝¹ * y x✝ - y x✝¹ * x x✝) * (u x✝¹ * w x✝ - w x✝¹ * u x✝) -/ ring
  rw [area, area, e, e, e]
  --> ⊢ |f x y ⬝ᵥ f u w| ≤ √(f x y ⬝ᵥ f x y) * √(f u w ⬝ᵥ f u w)
  exact abs_dot ..

def Op (T : Mat a b) (c : ℝ) : Prop := ∀ x, nrm (T *ᵥ x) ≤ c * nrm x

lemma Op.of_dot {T : Mat a b} {c} (c0 : 0 ≤ c) (h : ∀ f g, |f ⬝ᵥ T *ᵥ g| ≤ c * nrm f * nrm g) : Op T c := fun x => by
  --> ⊢ nrm (T *ᵥ x) ≤ c * nrm x
  have := le_of_abs_le (h (T *ᵥ x) x)
  --> this : T *ᵥ x ⬝ᵥ T *ᵥ x ≤ c * nrm (T *ᵥ x) * nrm x
  rw [← nrm_sq] at this
  --> this : nrm (T *ᵥ x) ^ 2 ≤ c * nrm (T *ᵥ x) * nrm x
  nlinarith [mul_nonneg c0 (nrm_nonneg x)]

lemma Op.of_hs {T : Mat a b} {c} (h : √(hs T) ≤ c) : Op T c := fun x => by
  --> ⊢ nrm (T *ᵥ x) ≤ c * nrm x
  have := nrm_nonneg x
  --> this : 0 ≤ nrm x
  grw [← h, nrm, nrm, ← Real.sqrt_mul (hs_nonneg _)]
  --> ⊢ √(T *ᵥ x ⬝ᵥ T *ᵥ x) ≤ √(hs T * x ⬝ᵥ x)
  exact Real.sqrt_le_sqrt (by simpa [hs, mul_apply, mulVec, dotProduct, sq] using hs_mul T (replicateCol Unit x))

def Mixes (T : Mat a b) (g : ℝ) : Prop := ∀ x y, area (T *ᵥ x) (T *ᵥ y) ≤ g * area x y

lemma Op.mixes {T : Mat a b} {c e u w} (h : Op T c) (k : Op (T - vecMulVec u w) e) : Mixes T (c * e) := by
  intro x y
  --> x y : b → ℝ  ⊢ area (T *ᵥ x) (T *ᵥ y) ≤ c * e * area x y
  wlog z : w ⬝ᵥ x = 0 generalizing x y
  --> this : ∀ (x y : b → ℝ), w ⬝ᵥ x = 0 → area (T *ᵥ x) (T *ᵥ y) ≤ c * e * area x y;  z : ¬w ⬝ᵥ x = 0
  · simpa only [area_comm (_ - _), mulVec_sub, mulVec_smul, area_sub] using
      this (y - (w ⬝ᵥ y / w ⬝ᵥ x) • x) x (by simp [z])
  --> z : w ⬝ᵥ x = 0
  wlog o : x ⬝ᵥ y = 0 generalizing y
  --> this : ∀ (y : b → ℝ), x ⬝ᵥ y = 0 → area (T *ᵥ x) (T *ᵥ y) ≤ c * e * area x y;  o : ¬x ⬝ᵥ y = 0
  · have n : x ⬝ᵥ x ≠ 0 := fun h => o (by simp [dotProduct_self_eq_zero.1 h])
    simpa only [mulVec_sub, mulVec_smul, area_sub] using this (y - (x ⬝ᵥ y / x ⬝ᵥ x) • x) (by simp [n])
  --> o : x ⬝ᵥ y = 0
  specialize k x
  --> k : nrm ((T - vecMulVec u w) *ᵥ x) ≤ e * nrm x
  simp only [sub_mulVec, vecMulVec_mulVec, z, MulOpposite.op_zero, zero_smul, sub_zero] at k
  --> k : nrm (T *ᵥ x) ≤ e * nrm x
  grw [area_le, mul_le_mul k (h y) (nrm_nonneg _) ((nrm_nonneg _).trans k), area, o, zero_mul, sub_zero,
    Real.sqrt_mul (dot_nonneg x), nrm, nrm]
  --> ⊢ e * √(x ⬝ᵥ x) * (c * √(y ⬝ᵥ y)) ≤ c * e * (√(x ⬝ᵥ x) * √(y ⬝ᵥ y))
  linarith

lemma Mixes.mul {c} [Fintype c] {T : Mat a b} {S : Mat b c} {g g'} (h : Mixes T g) (k : Mixes S g') (g0 : 0 ≤ g) :
    Mixes (T * S) (g * g') := fun x y => by
  --> ⊢ area ((T * S) *ᵥ x) ((T * S) *ᵥ y) ≤ g * g' * area x y
  grw [← mulVec_mulVec, ← mulVec_mulVec, h _ _, k _ _, mul_assoc]

lemma Mixes.mono {T : Mat a b} {g g'} (h : Mixes T g) (k : g ≤ g') : Mixes T g' :=
  fun x y => (h x y).trans (mul_le_mul_of_nonneg_right k (area_nonneg ..))

end
end Gap

end

section -- G.Mix



/-! High powers of a strip are nearly of rank one. -/

namespace Gap.Ladder
open Finset Matrix Real Kronecker
noncomputable section
set_option maxHeartbeats 200000

variable {L M ι : Type} [Fintype L] [Inhabited L] [Fintype M] [Inhabited M] [Fintype ι] [Inhabited ι]
  [DecidableEq ι] {Λ : Ladder L M ι} {n : ℕ}

def chain (U : ℕ → Rail L M ι) (σ : ℕ → L × M) : ℕ → ι → ℝ
  | 0 => unit
  | x + 1 => U (x + 1) (σ (x + 1)) (σ x).2 *ᵥ chain U σ x

def vac (n : ℕ) (U : ℕ → Rail L M ι) (σ : Sp n (L × M)) : ℝ := unit (σ.1 n).2 * chain U σ n default

lemma op_empty (U V : ℕ → Rail L M ι) (D : _ → _) :
    op n (fun σ => row (rails U V σ) (D σ) n ∅) = vecMulVec (vac n U) (vac n V) := by
  have e σ D n : row (rails U V σ) D n ∅ = fun b => chain U (σ · |>.1) n b.1 * chain V (σ · |>.2) n b.2 := by
    induction n with
    --> ⊢ row (rails U V σ) D 0 ∅ = fun b => chain U (fun x => (σ x).1) 0 b.1 * chain V (fun x => (σ x).2) 0 b.2
    | zero => exact (row_zero ..).trans ((if_pos rfl).trans (funext unit_prod))
    | succ n ih =>
      --> ih : row (rails U V σ) D n ∅ = fun b => chain U (fun x => (σ x).1) n b.1 * chain V (fun x => (σ x).2) n b.2
      --> ⊢ row (rails U V σ) D (n + 1) ∅ = fun b => chain U (fun x => (σ x).1) (n + 1) b.1 * chain V (fun x => (σ x).2) (n + 1) b.2
      ext
      --> x✝ : ι × ι
      --> ⊢ row (rails U V σ) D (n + 1) ∅ x✝ = chain U (fun x => (σ x).1) (n + 1) x✝.1 * chain V (fun x => (σ x).2) (n + 1) x✝.2
      simp [row_succ, ih, chain, mulVec, dotProduct, rails, sum_mul_sum, Fintype.sum_prod_type, mul_mul_mul_comm]
  ext; simp only [op, e]; /-> i✝ j✝ : Sp n (L × M)  ⊢ of (fun σ τ => unit (↑σ n).2 * unit (↑τ n).2 * (chain U (fun x => ↑σ x) n default.1 * chain V (fun x => ↑τ x) n default.2)) i✝ j✝ = vecMulVec (vac n U) (vac n V) i✝ j✝ -/ exact mul_mul_mul_comm ..

def cut (n : ℕ) (σ : ℕ → L) : Sp n L := ⟨fun x => if x ∈ Ioc 0 n then σ x else default, mem_agree.2 fun _ => (if_neg ·)⟩

lemma cut_eq {σ : ℕ → L} {τ : Sp n L} (h : ∀ x ∈ Ioc 0 n, σ x = τ.1 x) : cut n σ = τ :=
  Subtype.ext (funext fun x => ite_eq_iff'.2 ⟨h x, fun k => (mem_agree.1 τ.2 x k).symm⟩)

lemma sum_le_sum_of_injOn {I J} {s : Finset I} [Fintype J] {f : I → ℝ} {g : J → ℝ} (e : I → J) (i : Set.InjOn e s)
    (h : ∀ a ∈ s, f a ≤ g (e a)) (z : ∀ a, 0 ≤ g a) : ∑ a ∈ s, f a ≤ ∑ a, g a := by
  classical exact (sum_le_sum h).trans ((sum_image i).ge.trans (sum_le_univ_sum_of_nonneg z))

def forced (X : Mat (Sp Λ.n (L × M)) (Sp Λ.n (L × M))) : Λ.Defect where
  D σ I := (ind (I = (0, Λ.n) ∧ ((σ 0).1.2, (σ 0).2.2, (σ Λ.n).1.2, (σ Λ.n).2.2) = (default, default, default, default)) *
    X (cut _ (σ · |>.1)) (cut _ (σ · |>.2))) • 1
  p _ := √(hs X)
  p0 _ := sqrt_nonneg _
  loc I σ τ h a b := by
    --> ⊢ (ind (I = (0, Λ.n) ∧ ((σ 0).1.2, (σ 0).2.2, (σ Λ.n).1.2, (σ Λ.n).2.2) = (default, default, default, default)) * X (cut Λ.n fun x => (σ x).1) (cut Λ.n fun x => (σ x).2)) • 1 = (ind (I = (0, Λ.n) ∧ ((τ 0).1.2, (τ 0).2.2, (τ Λ.n).1.2, (τ Λ.n).2.2) = (default, default, default, default)) * X (cut Λ.n fun x => (τ x).1) (cut Λ.n fun x => (τ x).2)) • 1
    by_cases e : I = (0, Λ.n)
    swap; /-> e : ¬I = (0, Λ.n) -/ · simp [e]
    --> e : I = (0, Λ.n)
    subst e
    --> h : ∀ x ∈ Ioc (0, Λ.n).1 (0, Λ.n).2, σ x = τ x;  a : (σ (0, Λ.n).1).1.2 = (τ (0, Λ.n).1).1.2
    --> b : (σ (0, Λ.n).1).2.2 = (τ (0, Λ.n).1).2.2
    --> ⊢ (ind ((0, Λ.n) = (0, Λ.n) ∧ …) * …) • 1 = (ind ((0, Λ.n) = (0, Λ.n) ∧ …) * …) • 1
    have k (f : _ → L × M) : cut Λ.n (f <| σ ·) = cut _ (f <| τ ·) := cut_eq fun x m => by simp only [cut, m, h, if_true]
    --> k : ∀ (f : (L × M) × L × M → L × M), (cut Λ.n fun x => f (σ x)) = cut Λ.n fun x => f (τ x)
    rw [a, b, k, k Prod.snd]
    --> ⊢ (ind ((0, Λ.n) = (0, Λ.n) ∧ ((τ (0, Λ.n).1).1.2, (τ (0, Λ.n).1).2.2, (σ Λ.n).1.2, (σ Λ.n).2.2) = …) * …) • 1 = (ind ((0, Λ.n) = (0, Λ.n) ∧ ((τ 0).1.2, (τ 0).2.2, (τ Λ.n).1.2, (τ Λ.n).2.2) = (default, default, default, default)) * X (cut Λ.n fun x => (τ x).1) (cut Λ.n fun x => (τ x).2)) • 1
    obtain e | e := Λ.n.eq_zero_or_pos
    --> e : Λ.n = 0
    · rw [congrArg σ e, congrArg τ e, a, b]
    --> e : Λ.n > 0
    · rw [h _ (by simpa)]
  le I _ σ v := by
    --> ⊢ ∑ τ ∈ agree (Ioc I.1 I.2) σ, qf (kroneckerMap (fun x1 x2 => x1 * x2) (Λ.G (τ I.2).1.2) (Λ.G' (τ I.2).2.2)) (((ind (I = (0, Λ.n) ∧ ((τ 0).1.2, (τ 0).2.2, (τ Λ.n).1.2, (τ Λ.n).2.2) = (default, default, default, default)) * X (cut Λ.n fun x => (τ x).1) (cut Λ.n fun x => (τ x).2)) • 1) *ᵥ v) ≤ √(hs X) ^ 2 * qf (kroneckerMap (fun x1 x2 => x1 * x2) (Λ.G (σ I.1).1.2) (Λ.G' (σ I.1).2.2)) v
    have z m m' := qf_nonneg (kron_nonneg (Λ.g m) (Λ.g' m')) v
    --> z : ∀ (m m' : M), 0 ≤ qf (kroneckerMap (fun x1 x2 => x1 * x2) (Λ.G m) (Λ.G' m')) v
    by_cases e : I = (0, Λ.n)
    swap; · simpa [e] using mul_nonneg (sq_nonneg _) (z ..)
    --> e : I = (0, Λ.n)
    subst e
    --> x✝ : (0, Λ.n).1 < (0, Λ.n).2
    --> ⊢ ∑ τ ∈ agree (Ioc (0, Λ.n).1 (0, Λ.n).2) σ, qf (kroneckerMap (fun x1 x2 => x1 * x2) (Λ.G (τ (0, Λ.n).2).1.2) (Λ.G' (τ (0, Λ.n).2).2.2)) (((ind ((0, Λ.n) = (0, Λ.n) ∧ …) * …) • 1) *ᵥ v) ≤ √(hs X) ^ 2 * qf (kroneckerMap (fun x1 x2 => x1 * x2) (Λ.G (σ (0, Λ.n).1).1.2) (Λ.G' (σ (0, Λ.n).1).2.2)) v
    rw [sq_sqrt (hs_nonneg _), hs, ← Fintype.sum_prod_type', sum_mul]
    --> ⊢ … ≤ ∑ i, X i.1 i.2 ^ 2 * …
    refine sum_le_sum_of_injOn (fun τ => (cut _ (τ · |>.1), cut _ (τ · |>.2))) (fun τ a τ' b e => funext fun x => ?_)
      (fun τ _ => ?_) fun _ => mul_nonneg (sq_nonneg _) (z ..)
    --> τ : ℕ → (L × M) × L × M;  a : τ ∈ ↑(agree (Ioc (0, Λ.n).1 (0, Λ.n).2) σ);  τ' : ℕ → (L × M) × L × M
    --> b : τ' ∈ ↑(agree (Ioc (0, Λ.n).1 (0, Λ.n).2) σ)
    --> e : (fun τ => (cut Λ.n fun x => (τ x).1, cut Λ.n fun x => (τ x).2)) τ = (fun τ => (cut Λ.n fun x => (τ x).1, cut Λ.n fun x => (τ x).2)) τ'
    --> x : ℕ  ⊢ τ x = τ' x
    · by_cases m : x ∈ Ioc 0 Λ.n
      --> m : x ∈ Ioc 0 Λ.n
      · simpa only [cut, m, if_true] using congrArg (fun a => (a.1.1 x, a.2.1 x)) e
      --> m : x ∉ Ioc 0 Λ.n
      · rw [mem_agree.1 a x m, mem_agree.1 b x m]
    --> τ : ℕ → (L × M) × L × M;  x✝ : τ ∈ agree (Ioc (0, Λ.n).1 (0, Λ.n).2) σ
    --> ⊢ … ≤ X (cut Λ.n fun x => (τ x).1, cut Λ.n fun x => (τ x).2).1 (cut Λ.n fun x => (τ x).1, cut Λ.n fun x => (τ x).2).2 ^ 2 * …
    · rw [smul_mulVec, qf_smul', ind]
      --> ⊢ ((if (0, Λ.n) = (0, Λ.n) ∧ … then 1 else 0) * …) ^ 2 * qf (kroneckerMap (fun x1 x2 => x1 * x2) (Λ.G (τ (0, Λ.n).2).1.2) (Λ.G' (τ (0, Λ.n).2).2.2)) (1 *ᵥ v) ≤ …
      split_ifs with h
      --> h : (0, Λ.n) = (0, Λ.n) ∧ ((τ 0).1.2, (τ 0).2.2, (τ Λ.n).1.2, (τ Λ.n).2.2) = (default, default, default, default)
      --> ⊢ (1 * …) ^ 2 * … ≤ …
      · simp only [Prod.mk.injEq, mem_agree.1 ‹τ ∈ _› 0 (by simp)] at h; /-> h : True ∧ (σ 0).1.2 = default ∧ (σ 0).2.2 = default ∧ (τ Λ.n).1.2 = default ∧ (τ Λ.n).2.2 = default -/ simp [h]
      --> h : ¬((0, Λ.n) = (0, Λ.n) ∧ ((τ 0).1.2, (τ 0).2.2, (τ Λ.n).1.2, (τ Λ.n).2.2) = (default, default, default, default))
      --> ⊢ (0 * …) ^ 2 * … ≤ …
      · simpa using mul_nonneg (sq_nonneg _) (z ..)

lemma op_forced (h : 0 < Λ.n) (X) :
    op Λ.n (fun σ => row (rails Λ.U Λ.V σ) ((Λ.forced X).D σ) Λ.n {(0, Λ.n)}) =
      of fun σ τ => unit (σ.1 Λ.n).2 * unit (τ.1 Λ.n).2 * X σ τ := by
  ext σ τ
  --> σ τ : Sp Λ.n (L × M)  ⊢ op Λ.n (fun σ => …) σ τ = of (fun σ τ => …) σ τ
  have e (σ : Sp Λ.n (L × M)) : (σ.1 0).2 = default := congrArg Prod.snd (mem_agree.1 σ.2 0 (by simp))
  simp only [op, ← insert_empty_eq, row_insert _ _ h (notMem_empty _)]
  --> ⊢ of (fun σ τ => unit (↑σ Λ.n).2 * unit (↑τ Λ.n).2 * ((forced X).D (fun x => (↑σ x, ↑τ x)) (0, Λ.n) *ᵥ row (rails Λ.U Λ.V fun x => (↑σ x, ↑τ x)) ((forced X).D fun x => (↑σ x, ↑τ x)) 0 ∅) default) σ τ = …
  simp only [forced, smul_mulVec]
  --> ⊢ of (fun σ τ => unit (↑σ Λ.n).2 * unit (↑τ Λ.n).2 * ((ind (True ∧ ((↑σ 0).2, (↑τ 0).2, (↑σ Λ.n).2, (↑τ Λ.n).2) = (default, default, default, default)) * X (cut Λ.n fun x => ↑σ x) (cut Λ.n fun x => ↑τ x)) • 1 *ᵥ row … (fun I => (ind (I = (0, Λ.n) ∧ ((↑σ 0).2, (↑τ 0).2, (↑σ Λ.n).2, (↑τ Λ.n).2) = (default, default, default, default)) * X (cut Λ.n fun x => ↑σ x) (cut Λ.n fun x => ↑τ x)) • 1) 0 ∅) default) σ τ = …
  simp +contextual [row_zero, e, cut_eq fun _ _ => rfl, unit, ind, ite_and]
  --> ⊢ ((↑σ Λ.n).2 = default → ¬(↑τ Λ.n).2 = default) → (↑τ Λ.n).2 = default → (↑σ Λ.n).2 = default → 0 = X σ τ
  grind

def Defect.T (d : Λ.Defect) := op Λ.n fun σ => full (rails Λ.U Λ.V σ) (d.D σ) Λ.n

def Conv.Q (c : Conv) (R k : ℝ) (n : ℕ) : ℝ := (c.C * k ^ 2 * c.z ^ n) ^ 2 * R ^ 3

def Ended (f : Sp n (L × M) → ℝ) : Prop := ∀ σ, unit (σ.1 n).2 * f σ = f σ

lemma ended_vac (U : ℕ → Rail L M ι) : Ended (vac n U) := fun _ => by simp [vac, ← mul_assoc, unit, ← ind_and]

lemma trace_halves {a} [Fintype a] [DecidableEq a] {N} {F : Fin (N + N + 2) → Mat a a} (X Y T P)
    (h0 : F 0 = X) (h1 : F ⟨N + 1, by omega⟩ = Y) (h : ∀ i h, i ≠ N → F ⟨i + 1, h⟩ = if i < N then T else P) :
    trace (List.ofFn F).prod = trace (X * (T ^ N * (Y * P ^ N))) := by
  rw [show List.ofFn F = X :: (.replicate N T ++ Y :: .replicate N P) from List.ext_getElem (by simp; omega) ?_]
  --> ⊢ trace (X :: (List.replicate N T ++ Y :: List.replicate N P)).prod = (X * (T ^ N * (Y * P ^ N))).trace
  · simp
  --> ⊢ ∀ (i : ℕ) (h₁ : i < (List.ofFn F).length) (h₂ : i < (X :: (List.replicate N T ++ Y :: List.replicate N P)).length), (List.ofFn F)[i] = (X :: (List.replicate N T ++ Y :: List.replicate N P))[i]
  rintro (_ | i) _ _ <;> rw [List.getElem_ofFn]
  --> h₁✝ : 0 < (List.ofFn F).length
  --> h₂✝ : 0 < (X :: (List.replicate N T ++ Y :: List.replicate N P)).length
  --> ⊢ F ⟨0, ⋯⟩ = (X :: (List.replicate N T ++ Y :: List.replicate N P))[0]
  · exact h0
  --> i : ℕ;  h₁✝ : i + 1 < (List.ofFn F).length
  --> h₂✝ : i + 1 < (X :: (List.replicate N T ++ Y :: List.replicate N P)).length
  --> ⊢ F ⟨i + 1, ⋯⟩ = (X :: (List.replicate N T ++ Y :: List.replicate N P))[i + 1]
  · grind

lemma Stack.far_mid {N} (S : Stack (N + N) Λ) : 2 / S.θ * S.far ⟨N + 1, by omega⟩ = 4 * S.θ ^ N := by
  have := S.θ0
  --> this : 0 < S.θ
  simp [Stack.far, show N + N + 1 - N = N + 1 by omega]; field_simp; /-> ⊢ 2 * ↑S.θ ^ (N + 1) * (1 + 1) = ↑S.θ * 4 * ↑S.θ ^ N -/ ring

theorem Defect.tail {d e : Λ.Defect} {c} (h : d.Adm c) (h' : e.Adm c) {u v} (k : e.T = vecMulVec u v) {Z : ℕ → ℝ}
    (hZ : ∀ N, v ⬝ᵥ d.T ^ N *ᵥ u = Z N) {N} (N0 : 0 < N) : Z N ≠ 0 ∧ |log (Z (N + 2)) - 2 * log (Z (N + 1)) + log (Z N)| ≤
      4 * ((c.k * c.C * (c.A * Λ.n + c.B)) ^ 2 * c.E Λ.n * c.θ ^ N) := by
  let y : Fin (N + N + 2) := ⟨N + 1, by omega⟩
  have y0 : y ≠ 0 := by simp [y]
  let g X Y := trace (X * (d.T ^ N * (Y * e.T ^ N)))
  let V := vecMulVec (vac Λ.n Λ.U) (vac Λ.n Λ.V)
  have K {a b : Λ.Defect} (ha : a.Adm c) (hb : b.Adm c) : g a.T b.T ≠ 0 ∧ |log (g a.T b.T) - log (g a.T V) -
      log (g V b.T) + log (g V V)| ≤ (c.k * c.C * (c.A * Λ.n + c.B)) ^ 2 * c.E Λ.n * c.θ ^ N := by
    let S : Stack (N + N) Λ := ⟨c, _, fun x => if x = 0 then a else if x = y then b else if x.1 ≤ N then d else e,
      univ, fun _ _ => rfl, fun _ => by split_ifs <;> assumption⟩
    have t o : S.tr (o ∪ {0, y}ᶜ) ∅ = g (if 0 ∈ o then a.T else V) (if y ∈ o then b.T else V) := by
      refine (net_eq _).trans (trace_halves _ _ _ _ ?_ ?_ fun i _ n => ?_) <;> symm <;> split <;> rename_i h
      --> h : 0 ∈ o
      --> ⊢ a.T = op Λ.n fun σ => ∑ X ∈ (if 0 ∈ o ∪ {0, y}ᶜ then ivs Λ.n else ∅).powerset, row (rails Λ.U Λ.V σ) ((S.D 0).D σ) Λ.n (sl ∅ 0 ∪ X)
      iterate 4 simp [S, sl, h, y0, op_empty, T, full, V, show ⟨N + 1, _⟩ = y from rfl]
      --> i : ℕ;  x✝ : i + 1 < N + N + 2;  n : i ≠ N;  h : i < N
      --> ⊢ d.T = op Λ.n fun σ => ∑ X ∈ (if ⟨i + 1, x✝⟩ ∈ o ∪ {0, y}ᶜ then ivs Λ.n else ∅).powerset, row (rails Λ.U Λ.V σ) ((S.D ⟨i + 1, x✝⟩).D σ) Λ.n (sl ∅ ⟨i + 1, x✝⟩ ∪ X)
      all_goals simp [S, sl, h, n, y, T, full]
    have := S.mixed_le y0 rfl
    --> this : have f := fun o => log (S.tr (o ∪ {0, y}ᶜ) ∅); |f {0, y} - f {0} - f {y} + f ∅| ≤ (↑S.k / 2 * (↑S.C * (↑S.A * ↑Λ.n + ↑S.B))) ^ 2 * (2 / ↑S.θ * S.far y * S.E Λ.n)
    rw [S.far_mid] at this
    --> this : have f := fun o => log (S.tr (o ∪ {0, y}ᶜ) ∅); |f {0, y} - f {0} - f {y} + f ∅| ≤ … * (4 * ↑S.θ ^ N * S.E Λ.n)
    simp only [t] at this
    --> this : |log (g (if 0 ∈ {0, y} then a.T else V) (if y ∈ {0, y} then b.T else V)) - log (g (if 0 ∈ {0} then a.T else V) (if y ∈ {0} then b.T else V)) - log (g (if 0 ∈ {y} then a.T else V) (if y ∈ {y} then b.T else V)) + log (g (if 0 ∈ ∅ then a.T else V) (if y ∈ ∅ then b.T else V))| ≤ …
    rw [if_pos (mem_singleton_self y), if_pos (mem_insert_of_mem (mem_singleton_self y))] at this
    --> this : |log (g (if 0 ∈ {0, y} then a.T else V) b.T) - … - log (g (if 0 ∈ {y} then a.T else V) b.T) + …| ≤ …
    refine ⟨(S.tr_empty.1.trans_eq (by
      --> ⊢ S.tr S.on ∅ = g a.T b.T
      simpa only [union_eq_left.2 (subset_univ _), mem_univ, if_true] using t univ)).ne', ?_⟩
    --> ⊢ |log (g a.T b.T) - log (g a.T V) - log (g V b.T) + log (g V V)| ≤ (↑c.k * ↑c.C * (↑c.A * ↑Λ.n + ↑c.B)) ^ 2 * c.E Λ.n * ↑c.θ ^ N
    simp [y0, y0.symm, S] at this
    --> this : |log (g a.T b.T) - log (g a.T V) - log (g V b.T) + log (g V V)| ≤ (↑c.k / 2 * (↑c.C * (↑c.A * ↑Λ.n + ↑c.B))) ^ 2 * (4 * ↑c.θ ^ N * c.E Λ.n)
    linarith
  obtain ⟨z, a⟩ := K h' h'
  --> z : g e.T e.T ≠ 0
  --> a : |log (g e.T e.T) - log (g e.T V) - log (g V e.T) + log (g V V)| ≤ (↑c.k * ↑c.C * (↑c.A * ↑Λ.n + ↑c.B)) ^ 2 * c.E Λ.n * ↑c.θ ^ N
  obtain ⟨z₁, a₁⟩ := K h h'
  --> z₁ : g d.T e.T ≠ 0
  --> a₁ : |log (g d.T e.T) - log (g d.T V) - log (g V e.T) + log (g V V)| ≤ (↑c.k * ↑c.C * (↑c.A * ↑Λ.n + ↑c.B)) ^ 2 * c.E Λ.n * ↑c.θ ^ N
  obtain ⟨z₂, a₂⟩ := K h h
  --> z₂ : g d.T d.T ≠ 0
  --> a₂ : |log (g d.T d.T) - log (g d.T V) - log (g V d.T) + log (g V V)| ≤ (↑c.k * ↑c.C * (↑c.A * ↑Λ.n + ↑c.B)) ^ 2 * c.E Λ.n * ↑c.θ ^ N
  have a₃ := (K h' h).2
  --> a₃ : |log (g e.T d.T) - log (g e.T V) - log (g V d.T) + log (g V V)| ≤ (↑c.k * ↑c.C * (↑c.A * ↑Λ.n + ↑c.B)) ^ 2 * c.E Λ.n * ↑c.θ ^ N
  obtain ⟨s, p⟩ : ∃ s : ℝ, e.T ^ N = s • e.T := Nat.le_induction ⟨1, by simp⟩
    (fun _ _ ⟨s, h⟩ => ⟨s * v ⬝ᵥ u, by rw [pow_succ, h]; simp [k, vecMulVec_mul_vecMulVec, mul_smul]⟩) N N0
  have E X Y : g X Y = s * v ⬝ᵥ (X * d.T ^ N * Y) *ᵥ u := by
    simp only [g, p]; /-> ⊢ (X * (d.T ^ N * (Y * s • e.T))).trace = s * v ⬝ᵥ (X * d.T ^ N * Y) *ᵥ u -/ simp [k, mul_vecMulVec, dotProduct_comm v, mul_assoc]
  obtain ⟨e₁, e₂, e₃, e₄⟩ : g e.T e.T = s * Z 0 * Z 0 * Z N ∧ g d.T e.T = s * Z 0 * Z (N + 1) ∧
      g e.T d.T = s * Z 0 * Z (N + 1) ∧ g d.T d.T = s * Z (N + 2) := by
    simp only [E, k, ← mulVec_mulVec, vecMulVec_mulVec, op_smul_eq_smul, mulVec_smul]
    --> ⊢ s * v ⬝ᵥ (v ⬝ᵥ u) • (v ⬝ᵥ d.T ^ N *ᵥ u) • u = s * Z 0 * Z 0 * Z N ∧ s * v ⬝ᵥ (v ⬝ᵥ u) • d.T *ᵥ d.T ^ N *ᵥ u = s * Z 0 * Z (N + 1) ∧ s * v ⬝ᵥ (v ⬝ᵥ d.T ^ N *ᵥ d.T *ᵥ u) • u = s * Z 0 * Z (N + 1) ∧ s * v ⬝ᵥ d.T *ᵥ d.T ^ N *ᵥ d.T *ᵥ u = s * Z (N + 2)
    simp [← pow_succ, ← pow_succ', ← hZ, -mul_eq_mul_left_iff]
    --> ⊢ s * (v ⬝ᵥ u * (v ⬝ᵥ d.T ^ N *ᵥ u * v ⬝ᵥ u)) = s * v ⬝ᵥ u * v ⬝ᵥ u * v ⬝ᵥ d.T ^ N *ᵥ u ∧ s * (v ⬝ᵥ u * v ⬝ᵥ d.T ^ (N + 1) *ᵥ u) = s * v ⬝ᵥ u * v ⬝ᵥ d.T ^ (N + 1) *ᵥ u ∧ s * (v ⬝ᵥ d.T ^ (N + 1) *ᵥ u * v ⬝ᵥ u) = s * v ⬝ᵥ u * v ⬝ᵥ d.T ^ (N + 1) *ᵥ u
    refine ⟨?_, ?_, ?_⟩ <;> ring
  simp only [e₁, e₂, e₄, mul_ne_zero_iff] at z z₁ z₂
  --> z : ((s ≠ 0 ∧ Z 0 ≠ 0) ∧ Z 0 ≠ 0) ∧ Z N ≠ 0;  z₁ : (s ≠ 0 ∧ Z 0 ≠ 0) ∧ Z (N + 1) ≠ 0
  --> z₂ : s ≠ 0 ∧ Z (N + 2) ≠ 0
  simp [e₁, e₂, e₃, e₄, log_mul, z, z₁, z₂] at a a₁ a₂ a₃
  --> a : |log s + log (Z 0) + log (Z 0) + log (Z N) - log (g e.T V) - log (g V e.T) + log (g V V)| ≤ …
  --> a₁ : |log s + log (Z 0) + log (Z (N + 1)) - log (g d.T V) - log (g V e.T) + log (g V V)| ≤ …
  --> a₂ : |log s + log (Z (N + 2)) - log (g d.T V) - log (g V d.T) + log (g V V)| ≤ …
  --> a₃ : |log s + log (Z 0) + log (Z (N + 1)) - log (g e.T V) - log (g V d.T) + log (g V V)| ≤ …
  rw [abs_le] at *
  --> a : -(… * ↑c.θ ^ N) ≤ log s + log (Z 0) + log (Z 0) + log (Z N) - log (g e.T V) - log (g V e.T) + log (g V V) ∧ log s + log (Z 0) + log (Z 0) + log (Z N) - log (g e.T V) - log (g V e.T) + log (g V V) ≤ (↑c.k * ↑c.C * (↑c.A * ↑Λ.n + ↑c.B)) ^ 2 * c.E Λ.n * ↑c.θ ^ N
  --> a₁ : -(… * ↑c.θ ^ N) ≤ log s + log (Z 0) + log (Z (N + 1)) - log (g d.T V) - log (g V e.T) + log (g V V) ∧ log s + log (Z 0) + log (Z (N + 1)) - log (g d.T V) - log (g V e.T) + log (g V V) ≤ (↑c.k * ↑c.C * (↑c.A * ↑Λ.n + ↑c.B)) ^ 2 * c.E Λ.n * ↑c.θ ^ N
  --> a₂ : -(… * ↑c.θ ^ N) ≤ log s + log (Z (N + 2)) - log (g d.T V) - log (g V d.T) + log (g V V) ∧ log s + log (Z (N + 2)) - log (g d.T V) - log (g V d.T) + log (g V V) ≤ (↑c.k * ↑c.C * (↑c.A * ↑Λ.n + ↑c.B)) ^ 2 * c.E Λ.n * ↑c.θ ^ N
  --> a₃ : -(… * ↑c.θ ^ N) ≤ log s + log (Z 0) + log (Z (N + 1)) - log (g e.T V) - log (g V d.T) + log (g V V) ∧ log s + log (Z 0) + log (Z (N + 1)) - log (g e.T V) - log (g V d.T) + log (g V V) ≤ (↑c.k * ↑c.C * (↑c.A * ↑Λ.n + ↑c.B)) ^ 2 * c.E Λ.n * ↑c.θ ^ N
  --> ⊢ Z N ≠ 0 ∧ -(4 * …) ≤ log (Z (N + 2)) - 2 * log (Z (N + 1)) + log (Z N) ∧ log (Z (N + 2)) - 2 * log (Z (N + 1)) + log (Z N) ≤ 4 * ((↑c.k * ↑c.C * (↑c.A * ↑Λ.n + ↑c.B)) ^ 2 * c.E Λ.n * ↑c.θ ^ N)
  exact ⟨z.2, by linarith, by linarith⟩

theorem Defect.mix {d : Λ.Defect} {c} (h : d.Adm c)
    (n0 : 0 < Λ.n) (N : ℕ) {Z Q} (hZ : vac _ Λ.V ⬝ᵥ d.T ^ N *ᵥ vac _ Λ.U = Z)
    (hQ : c.Q (∏ x ∈ Ioc 0 Λ.n, Λ.ρ x) (Λ.kr * Λ.kl) Λ.n ≤ Q) {f g} (hf : Ended f) (hg : Ended g) :
    |Z| ≤ exp ((N + 1) * c.C * (c.A * Λ.n + c.B)) ∧ |f ⬝ᵥ d.T ^ N *ᵥ g| ≤ Q * |Z| * nrm f * nrm g ∧
    |f ⬝ᵥ d.T ^ N *ᵥ g - f ⬝ᵥ d.T ^ N *ᵥ vac _ Λ.U * vac _ Λ.V ⬝ᵥ d.T ^ N *ᵥ g / Z| ≤
      Q * |Z| * nrm f * nrm g * (4 * c.θ ^ N * c.E Λ.n) := by
  set u := vac Λ.n Λ.U
  --> ⊢ … ∧ … ∧ |f ⬝ᵥ d.T ^ N *ᵥ g - f ⬝ᵥ d.T ^ N *ᵥ u * vac Λ.n Λ.V ⬝ᵥ d.T ^ N *ᵥ g / Z| ≤ …
  set v := vac Λ.n Λ.V
  --> ⊢ … ∧ … ∧ |f ⬝ᵥ d.T ^ N *ᵥ g - f ⬝ᵥ d.T ^ N *ᵥ u * v ⬝ᵥ d.T ^ N *ᵥ g / Z| ≤ …
  let y : Fin (N + N + 2) := ⟨N + 1, by omega⟩
  have y0 : y ≠ 0 := by simp [y]
  let S : Stack (N + N) Λ := ⟨c, fun x => if x = 0 then forced (vecMulVec g v) else
    if x = y then forced (vecMulVec u f) else d, _, {0, y}ᶜ, by simp +contextual, fun _ => h⟩
  have e {a b : Sp Λ.n (L × M) → ℝ} (ha : Ended a) (hb : Ended b) :
      op Λ.n (fun σ => row (rails Λ.U Λ.V σ) ((Λ.forced (vecMulVec a b)).D σ) Λ.n {(0, Λ.n)}) = vecMulVec a b := by
    ext σ τ; /-> σ τ : Sp Λ.n (L × M)  ⊢ op Λ.n (fun σ => row (rails Λ.U Λ.V σ) ((forced (vecMulVec a b)).D σ) Λ.n {(0, Λ.n)}) σ τ = vecMulVec a b σ τ -/ rw [op_forced n0, of_apply, vecMulVec_apply, mul_mul_mul_comm, ha, hb]
  have tr (A) (a b : Bool) (k : ∀ x, sl A x = if x = 0 ∧ a ∨ x = y ∧ b then {(0, Λ.n)} else ∅) :
      S.tr S.on A = Z * (if b then f else v) ⬝ᵥ d.T ^ N *ᵥ if a then g else u := by
    rw [Stack.tr, net_eq, trace_halves (vecMulVec (if a then g else u) v) (vecMulVec u (if b then f else v)) d.T d.T]
    --> ⊢ (vecMulVec (if a = true then g else u) v * (d.T ^ N * (vecMulVec u (if b = true then f else v) * d.T ^ N))).trace = …
    · simp only [vecMulVec_mul, mul_vecMulVec, trace_vecMulVec, vecMulVec_mulVec, hZ, op_smul_eq_smul, smul_dotProduct]
      --> ⊢ Z • ((if a = true then g else u) ⬝ᵥ (if b = true then f else v) ᵥ* d.T ^ N) = …
      rw [dotProduct_comm, dotProduct_mulVec]; /-> ⊢ Z • (… ⬝ᵥ if a = true then g else u) = Z * (if b = true then f else v) ᵥ* d.T ^ N ⬝ᵥ if a = true then g else u -/ rfl
    --> ⊢ (op Λ.n fun σ => ∑ X ∈ (if 0 ∈ S.on then ivs Λ.n else ∅).powerset, row (rails Λ.U Λ.V σ) ((S.D 0).D σ) Λ.n (sl A 0 ∪ X)) = vecMulVec (if a = true then g else u) v
    · cases a <;> simp [k, S, y0.symm, op_empty, e hg (ended_vac _), u, v]
    --> ⊢ (op Λ.n fun σ => ∑ X ∈ (if ⟨N + 1, ⋯⟩ ∈ S.on then ivs Λ.n else ∅).powerset, row (rails Λ.U Λ.V σ) ((S.D ⟨N + 1, ⋯⟩).D σ) Λ.n (sl A ⟨N + 1, ⋯⟩ ∪ X)) = vecMulVec u (if b = true then f else v)
    · cases b <;> simp [k, S, y, op_empty, e (ended_vac _) hf, u, v]
    --> ⊢ ∀ (i : ℕ) (h : i + 1 < N + N + 2), i ≠ N → (op Λ.n fun σ => ∑ X ∈ (if ⟨i + 1, h⟩ ∈ S.on then ivs Λ.n else ∅).powerset, row (rails Λ.U Λ.V σ) ((S.D ⟨i + 1, h⟩).D σ) Λ.n (sl A ⟨i + 1, h⟩ ∪ X)) = if i < N then d.T else d.T
    · intro i _ h; /-> i : ℕ;  h✝ : i + 1 < N + N + 2;  h : i ≠ N  ⊢ (op Λ.n fun σ => ∑ X ∈ (if ⟨i + 1, h✝⟩ ∈ S.on then ivs Λ.n else ∅).powerset, row (rails Λ.U Λ.V σ) ((S.D ⟨i + 1, h✝⟩).D σ) Λ.n (sl A ⟨i + 1, h✝⟩ ∪ X)) = if i < N then d.T else d.T -/ simp [k, S, h, y, T, full]
  have a := S.tr_empty
  --> a : 0 < S.tr S.on ∅ ∧ S.tr S.on ∅ ≤ rexp ((↑(N + N) + 2) * ↑S.C * (↑S.A * ↑Λ.n + ↑S.B))
  have b := S.forced_le n0 y0 (by simp [S]) (by simp [S])
  --> b : have q := S.μ (Sum.inl (0, 0, Λ.n)) * S.μ (Sum.inl (y, 0, Λ.n)); have ρ := fun A => S.tr S.on A / S.tr S.on ∅; |ρ {(0, 0, Λ.n), (y, 0, Λ.n)}| ≤ q ∧ |ρ {(0, 0, Λ.n), (y, 0, Λ.n)} - ρ {(y, 0, Λ.n)} * ρ {(0, 0, Λ.n)}| ≤ q * (2 / ↑S.θ * S.far y * S.E Λ.n)
  dsimp only at b
  --> b : |S.tr S.on {(0, 0, Λ.n), (y, 0, Λ.n)} / S.tr S.on ∅| ≤ … ∧ |S.tr S.on {(0, 0, Λ.n), (y, 0, Λ.n)} / S.tr S.on ∅ - S.tr S.on {(y, 0, Λ.n)} / S.tr S.on ∅ * (S.tr S.on {(0, 0, Λ.n)} / S.tr S.on ∅)| ≤ S.μ (Sum.inl (0, 0, Λ.n)) * S.μ (Sum.inl (y, 0, Λ.n)) * (2 / ↑S.θ * S.far y * S.E Λ.n)
  rw [tr ∅ false false fun _ => by ext; simp] at a b
  --> a : (0 < Z * (if false = true then f else v) ⬝ᵥ d.T ^ N *ᵥ if false = true then g else u) ∧ (Z * (if false = true then f else v) ⬝ᵥ d.T ^ N *ᵥ if false = true then g else u) ≤ …
  --> b : |… / (Z * (if false = true then f else v) ⬝ᵥ d.T ^ N *ᵥ if false = true then g else u)| ≤ … ∧ |… / (Z * (if false = true then f else v) ⬝ᵥ d.T ^ N *ᵥ if false = true then g else u) - S.tr S.on {(y, 0, Λ.n)} / (Z * (if false = true then f else v) ⬝ᵥ d.T ^ N *ᵥ if false = true then g else u) * (S.tr S.on {(0, 0, Λ.n)} / (Z * (if false = true then f else v) ⬝ᵥ d.T ^ N *ᵥ if false = true then g else u))| ≤ …
  rw [tr {_, _} true true, tr {(y, _)} false true, tr {_} true false] at b
  rotate_left
  --> b : |(Z * (if true = true then f else v) ⬝ᵥ d.T ^ N *ᵥ if true = true then g else u) / …| ≤ … ∧ |(Z * (if true = true then f else v) ⬝ᵥ d.T ^ N *ᵥ if true = true then g else u) / … - (Z * (if true = true then f else v) ⬝ᵥ …) / … * (S.tr S.on {(0, 0, Λ.n)} / (Z * (if false = true then f else v) ⬝ᵥ d.T ^ N *ᵥ if false = true then g else u))| ≤ …
  --> ⊢ ∀ (x : Fin (N + N + 2)), sl {(0, 0, Λ.n)} x = if x = 0 ∧ true = true ∨ x = y ∧ false = true then {(0, Λ.n)} else ∅
  iterate 3 · intro; ext; clear * -; grind
  --> b : |(Z * (if true = true then f else v) ⬝ᵥ d.T ^ N *ᵥ if true = true then g else u) / …| ≤ … ∧ |(Z * (if true = true then f else v) ⬝ᵥ d.T ^ N *ᵥ if true = true then g else u) / … - (Z * (if true = true then f else v) ⬝ᵥ …) / … * ((Z * (if false = true then f else v) ⬝ᵥ d.T ^ N *ᵥ if true = true then g else u) / (Z * (if false = true then f else v) ⬝ᵥ d.T ^ N *ᵥ if false = true then g else u))| ≤ …
  simp only [if_true, Bool.false_eq_true, if_false, hZ] at a b
  --> a : 0 < Z * Z ∧ Z * Z ≤ rexp ((↑(N + N) + 2) * ↑S.C * (↑S.A * ↑Λ.n + ↑S.B))
  --> b : |Z * f ⬝ᵥ d.T ^ N *ᵥ g / (Z * Z)| ≤ … ∧ |Z * f ⬝ᵥ d.T ^ N *ᵥ g / (Z * Z) - Z * f ⬝ᵥ d.T ^ N *ᵥ u / (Z * Z) * (Z * v ⬝ᵥ d.T ^ N *ᵥ g / (Z * Z))| ≤ …
  have z : Z ≠ 0 := by simpa using a.1
  have ρ x := zero_le_one.trans (Λ.ρ1 x)
  --> ρ : ∀ (x : ℕ), 0 ≤ Λ.ρ x
  have R : nrm u * nrm v ≤ ∏ x ∈ Ioc 0 Λ.n, Λ.ρ x := by
    grw [← sqrt_hs_vecMulVec, ← op_empty _ _ d.D, hs_op _ Λ.g Λ.g' Λ.e Λ.e', d.row_le ρ ρ Λ.hU Λ.hV]
    --> ⊢ √(wt (fun x => √(Λ.ρ x) * √(Λ.ρ x)) d.p Λ.n ∅ ^ 2) ≤ ∏ x ∈ Ioc 0 Λ.n, Λ.ρ x
    simp [wt, Fam, Cov, ρ, prod_nonneg]
  have q : S.μ (.inl (0, 0, Λ.n)) * S.μ (.inl (y, 0, Λ.n)) ≤ Q * nrm f * nrm g := by
    have := nrm_nonneg f
    --> this : 0 ≤ nrm f
    have := nrm_nonneg g
    --> this : 0 ≤ nrm g
    grw [← hQ, Conv.Q, pow_succ _ 2]
    --> ⊢ … ≤ (↑c.C * (Λ.kr * Λ.kl) ^ 2 * ↑c.z ^ Λ.n) ^ 2 * ((∏ x ∈ Ioc 0 Λ.n, Λ.ρ x) ^ 2 * ∏ x ∈ Ioc 0 Λ.n, Λ.ρ x) * nrm f * nrm g
    nth_grw 2 [← R]
    --> ⊢ … ≤ … * ((∏ x ∈ Ioc 0 Λ.n, Λ.ρ x) ^ 2 * (nrm u * nrm v)) * nrm f * nrm g
    simp [Stack.μ, S, Ladder.act, act, forced, y0, sqrt_hs_vecMulVec, Pol.len]
    --> ⊢ ↑c.C * ((nrm g * nrm v * ∏ x ∈ Ioc 0 Λ.n, Λ.ρ x) * (Λ.kr * Λ.kl) ^ 2 * ↑c.z ^ Λ.n) * (↑c.C * ((nrm u * nrm f * ∏ x ∈ Ioc 0 Λ.n, Λ.ρ x) * (Λ.kr * Λ.kl) ^ 2 * ↑c.z ^ Λ.n)) ≤ …
    linarith
  refine ⟨abs_le_of_sq_le_sq ?_ (exp_nonneg _), ?_, ?_⟩
  --> ⊢ Z ^ 2 ≤ rexp ((↑N + 1) * ↑c.C * (↑c.A * ↑Λ.n + ↑c.B)) ^ 2
  · grw [sq, a.2, ← exp_nat_mul]; simp [S]; /-> ⊢ (↑N + ↑N + 2) * ↑c.C * (↑c.A * ↑Λ.n + ↑c.B) ≤ 2 * ((↑N + 1) * ↑c.C * (↑c.A * ↑Λ.n + ↑c.B)) -/ linarith
  --> ⊢ |f ⬝ᵥ d.T ^ N *ᵥ g| ≤ Q * |Z| * nrm f * nrm g
  · refine le_of_eq_of_le ?_ ((mul_le_mul_of_nonneg_left (b.1.trans q) (abs_nonneg Z)).trans_eq ?_)
    --> ⊢ |f ⬝ᵥ d.T ^ N *ᵥ g| = |Z| * |Z * f ⬝ᵥ d.T ^ N *ᵥ g / (Z * Z)|
    · rw [← abs_mul]; congr 1; /-> ⊢ f ⬝ᵥ d.T ^ N *ᵥ g = Z * (Z * f ⬝ᵥ d.T ^ N *ᵥ g / (Z * Z)) -/ field_simp
    --> ⊢ |Z| * (Q * nrm f * nrm g) = Q * |Z| * nrm f * nrm g
    · ring
  --> ⊢ |f ⬝ᵥ d.T ^ N *ᵥ g - f ⬝ᵥ d.T ^ N *ᵥ u * v ⬝ᵥ d.T ^ N *ᵥ g / Z| ≤ Q * |Z| * nrm f * nrm g * (4 * ↑c.θ ^ N * c.E Λ.n)
  · replace b := b.2
    --> b : |Z * f ⬝ᵥ d.T ^ N *ᵥ g / (Z * Z) - Z * f ⬝ᵥ d.T ^ N *ᵥ u / (Z * Z) * (Z * v ⬝ᵥ d.T ^ N *ᵥ g / (Z * Z))| ≤ S.μ (Sum.inl (0, 0, Λ.n)) * S.μ (Sum.inl (y, 0, Λ.n)) * (2 / ↑S.θ * S.far y * S.E Λ.n)
    grw [S.far_mid, q] at b
    --> b : … ≤ Q * nrm f * nrm g * (4 * ↑S.θ ^ N * S.E Λ.n)
    refine le_of_eq_of_le ?_ ((mul_le_mul_of_nonneg_left b (abs_nonneg Z)).trans_eq ?_)
    --> ⊢ … = |Z| * |Z * f ⬝ᵥ d.T ^ N *ᵥ g / (Z * Z) - Z * f ⬝ᵥ d.T ^ N *ᵥ u / (Z * Z) * (Z * v ⬝ᵥ d.T ^ N *ᵥ g / (Z * Z))|
    · rw [← abs_mul]; congr 1; /-> ⊢ … = Z * (Z * f ⬝ᵥ d.T ^ N *ᵥ g / (Z * Z) - …) -/ field_simp
    --> ⊢ |Z| * (Q * nrm f * nrm g * (4 * ↑S.θ ^ N * S.E Λ.n)) = Q * |Z| * nrm f * nrm g * (4 * ↑c.θ ^ N * c.E Λ.n)
    · simp only [S]; /-> ⊢ |Z| * (Q * nrm f * nrm g * (4 * ↑c.θ ^ N * c.E Λ.n)) = Q * |Z| * nrm f * nrm g * (4 * ↑c.θ ^ N * c.E Λ.n) -/ ring
    --> b : … ≤ … * (4 * ↑S.θ ^ N * S.E Λ.n)  ⊢ 0 ≤ 4 * ↑S.θ ^ N * S.E Λ.n
    · unfold Conv.E; /-> ⊢ 0 ≤ 4 * ↑S.θ ^ N * (1 + (1 / ↑S.θ + 1 + ↑S.θ) * ↑S.k * ↑S.C * (↑S.A' * ↑Λ.n + ↑S.B') / ↑S.ε) -/ positivity

end
end Gap.Ladder

end

section -- G.Renew


/-! Pieces of a strip, their norms, and the renewal argument. Words grow to the left. -/

namespace Gap
open Finset Matrix MatrixOrder
noncomputable section
set_option maxHeartbeats 200000

structure Aut (E M : Type) where
  upd : E → M → M
  wt : ℕ → E → M → NNReal

structure Gauge (M V : Type) [Fintype V] where
  G : M → Mat V V
  pos : ∀ m, 0 ≤ G m

variable {E M V V' V'' J K Ψ : Type} [Fintype E] [Fintype V] [Fintype V'] [Fintype V''] [Fintype J] [Fintype K]

namespace Aut
variable (a : Aut E M) {G : Gauge M V} {G' : Gauge M V'} {G'' : Gauge M V''} {t k k' : ℕ} {p q : ℝ}

abbrev run (w : List E) (m : M) : M := w.foldr a.upd m

@[simp] def Ω (t : ℕ) : List E → M → NNReal
  | [], _ => 1
  | e :: w, m => a.wt (t + w.length) e (a.run w m) * Ω t w m

lemma Ω_append (t u w m) : a.Ω t (u ++ w) m = a.Ω (t + w.length) u (a.run w m) * a.Ω t w m := by
  induction u with
  --> ⊢ a.Ω t ([] ++ w) m = a.Ω (t + w.length) [] (a.run w m) * a.Ω t w m
  | nil => simp
  --> e : E;  ih : a.Ω t (u ++ w) m = a.Ω (t + w.length) u (a.run w m) * a.Ω t w m
  --> ⊢ a.Ω t (e :: u ++ w) m = a.Ω (t + w.length) (e :: u) (a.run w m) * a.Ω t w m
  | cons e u ih => simp only [Ω, List.cons_append, ih, List.length_append, run, List.foldr_append]; /-> ⊢ a.wt (t + (u.length + w.length)) e (List.foldr a.upd (List.foldr a.upd m w) u) * (a.Ω (t + w.length) u (List.foldr a.upd m w) * a.Ω t w m) = a.wt (t + w.length + u.length) e (List.foldr a.upd (List.foldr a.upd m w) u) * a.Ω (t + w.length) u (List.foldr a.upd m w) * a.Ω t w m -/ ring_nf

lemma sum_succ (m) (g : _ → ℝ) : ∑ w ∈ words E (k + 1), a.Ω t w m * g w =
    ∑ w ∈ words E k, a.Ω t w m * ∑ e, a.wt (t + k) e (a.run w m) * g (e :: w) := by
  rw [sum_words_succ, sum_comm]
  --> ⊢ ∑ y ∈ words E k, ∑ x, ↑(a.Ω t (x :: y) m) * g (x :: y) = …
  exact sum_congr rfl fun w h => by simp [mul_sum, mem_words.1 h, mul_assoc, mul_left_comm]

def sz (t k : ℕ) (G : Gauge M V) (f : List E → V → ℝ) (m : M) : ℝ :=
  ∑ w ∈ words E k, a.Ω t w m * qf (G.G (a.run w m)) (f w)

lemma isQ_sz (t k) (G : Gauge M V) (m) : IsQ (a.sz t k G · m) :=
  .sum fun w => ((isQ_qf (G.pos _)).eval w).mul (NNReal.coe_nonneg _)

lemma sz_append (f m) : a.sz t (k + k') G f m =
    ∑ w ∈ words E k', a.Ω t w m * a.sz (t + k') k G (fun u => f (u ++ w)) (a.run w m) := by
  rw [sz, sum_words_add, sum_comm]
  --> ⊢ ∑ y ∈ words E k', ∑ x ∈ words E k, ↑(a.Ω t (x ++ y) m) * qf (G.G (a.run (x ++ y) m)) (f (x ++ y)) = …
  refine sum_congr rfl fun w h => ?_
  --> w : List E;  h : w ∈ words E k'
  --> ⊢ ∑ x ∈ words E k, ↑(a.Ω t (x ++ w) m) * qf (G.G (a.run (x ++ w) m)) (f (x ++ w)) = …
  simp [sz, mul_sum, Ω_append, mem_words.1 h, mul_assoc, mul_left_comm]

/-- A piece of length `k`, starting `t` from the right end, has norm at most `p`. -/
structure Bd (t k : ℕ) (G : Gauge M V) (G' : Gauge M V') (A : List E → M → Mat V V') (p : ℝ) : Prop where
  p0 : 0 ≤ p
  le : ∀ m x, a.sz t k G (A · m *ᵥ x) m ≤ p ^ 2 * qf (G'.G m) x

variable {a}

lemma Bd.zero : a.Bd t k G G' 0 0 := ⟨le_rfl, by simp [sz]⟩

lemma Bd.mono {A B} (h : a.Bd t k G G' A p) (e : ∀ w m, w.length = k → B w m = A w m) (l : p ≤ q) :
    a.Bd t k G G' B q :=
  ⟨h.p0.trans l, fun m x => (sum_congr rfl fun w h => by simp only [e w m (mem_words.1 h)]).trans_le <|
    (h.le m x).trans (mul_le_mul_of_nonneg_right (pow_le_pow_left₀ h.p0 l _) (qf_nonneg (G'.pos _) _))⟩

lemma Bd.add {A B} (h : a.Bd t k G G' A p) (h' : a.Bd t k G G' B q) : a.Bd t k G G' (A + B) (p + q) := by
  refine ⟨add_nonneg h.p0 h'.p0, fun m x => ?_⟩
  --> m : M;  x : V' → ℝ  ⊢ a.sz t k G (fun x_1 => (A + B) x_1 m *ᵥ x) m ≤ (p + q) ^ 2 * qf (G'.G m) x
  have := (a.isQ_sz t k G m).add_le (A · m *ᵥ x) (B · m *ᵥ x)
  --> this : √(a.sz t k G ((fun x_1 => A x_1 m *ᵥ x) + fun x_1 => B x_1 m *ᵥ x) m) ≤ √(a.sz t k G (fun x_1 => A x_1 m *ᵥ x) m) + √(a.sz t k G (fun x_1 => B x_1 m *ᵥ x) m)
  grw [h.le, h'.le] at this
  --> this : … ≤ √(p ^ 2 * qf (G'.G m) x) + √(q ^ 2 * qf (G'.G m) x)
  rw [← Real.sqrt_le_sqrt_iff (mul_nonneg (sq_nonneg _) (qf_nonneg (G'.pos _) _))]
  --> ⊢ √(a.sz t k G (fun x_1 => (A + B) x_1 m *ᵥ x) m) ≤ √((p + q) ^ 2 * qf (G'.G m) x)
  simpa [h.p0, h'.p0, add_nonneg h.p0 h'.p0, add_mul, add_mulVec, Pi.add_def] using this

variable (a) in
def comp (k : ℕ) (A : List E → M → Mat V V') (B : List E → M → Mat V' V'') (w : List E) (m : M) : Mat V V'' :=
  A (w.take k) (a.run (w.drop k) m) * B (w.drop k) m

lemma Bd.comp {A B} (h : a.Bd (t + k') k G G' A p) (h' : a.Bd t k' G' G'' B q) :
    a.Bd t (k + k') G G'' (a.comp k A B) (p * q) := by
  refine ⟨mul_nonneg h.p0 h'.p0, fun m x => ?_⟩
  --> m : M;  x : V'' → ℝ
  --> ⊢ a.sz t (k + k') G (fun x_1 => a.comp k A B x_1 m *ᵥ x) m ≤ (p * q) ^ 2 * qf (G''.G m) x
  grw [sz_append, mul_pow, mul_assoc, ← h'.le, sz, mul_sum]
  --> ⊢ ∑ w ∈ words E k', ↑(a.Ω t w m) * a.sz (t + k') k G (fun u => a.comp k A B (u ++ w) m *ᵥ x) (a.run w m) ≤ ∑ i ∈ words E k', p ^ 2 * (↑(a.Ω t i m) * qf (G'.G (a.run i m)) (B i m *ᵥ x))
  refine sum_le_sum fun w _ => ?_
  --> w : List E;  x✝ : w ∈ words E k'  ⊢ … ≤ p ^ 2 * (↑(a.Ω t w m) * qf (G'.G (a.run w m)) (B w m *ᵥ x))
  grw [mul_left_comm, ← h.le]
  --> ⊢ … ≤ ↑(a.Ω t w m) * a.sz (t + k') k G (fun x_1 => A x_1 (a.run w m) *ᵥ B w m *ᵥ x) (a.run w m)
  exact (congrArg _ (sum_congr rfl fun u e => by simp [Aut.comp, ← mem_words.1 e])).le

variable (a) in
def ap (m : M) (k : ℕ) (A : List E → M → Mat V V') (f : List E → V' → ℝ) (w : List E) : V → ℝ :=
  A (w.take k) (a.run (w.drop k) m) *ᵥ f (w.drop k)

lemma ap_ap (m) (A : _ → _ → Mat V V') (B : _ → _ → Mat V' V'') (f w) :
    a.ap m k A (a.ap m k' B f) w = a.ap m (k + k') (a.comp k A B) f w := by
  simp only [ap, comp, mulVec_mulVec, List.take_take, List.drop_take, ← List.foldr_append,
    ← List.drop_drop, Nat.add_sub_cancel_left, List.take_append_drop, min_eq_left (k.le_add_right k')]

lemma Bd.sz_ap {A} (h : a.Bd (t + k') k G G' A p) (m f) :
    a.sz t (k + k') G (a.ap m k A f) m ≤ p ^ 2 * a.sz t k' G' f m := by
  rw [sz_append, sz, mul_sum]
  --> ⊢ ∑ w ∈ words E k', ↑(a.Ω t w m) * a.sz (t + k') k G (fun u => a.ap m k A f (u ++ w)) (a.run w m) ≤ ∑ i ∈ words E k', p ^ 2 * (↑(a.Ω t i m) * qf (G'.G (a.run i m)) (f i))
  refine sum_le_sum fun w _ => ?_
  --> w : List E;  x✝ : w ∈ words E k'  ⊢ … ≤ p ^ 2 * (↑(a.Ω t w m) * qf (G'.G (a.run w m)) (f w))
  grw [mul_left_comm, ← h.le]
  --> ⊢ … ≤ ↑(a.Ω t w m) * a.sz (t + k') k G (fun x => A x (a.run w m) *ᵥ f w) (a.run w m)
  exact (congrArg _ (sum_congr rfl fun u e => by simp [ap, ← mem_words.1 e])).le

variable [Inhabited M]

variable (a) in
def app (k : ℕ) (A : List E → M → Mat V V') (f : List E → V' → ℝ) (w : List E) : V → ℝ :=
  A (w.take k) (a.run (w.drop k) default) *ᵥ f (w.drop k)

end Aut

variable (E M J K) in
structure Strip extends Aut E M where
  Gx : Gauge M J
  Gy : Gauge M K
  x : List E → J → ℝ
  y : List E → K → ℝ

@[simp] def mprod [DecidableEq K] (u : ℕ → E → Mat K K) (t : ℕ) : List E → Mat K K
  | [] => 1
  | e :: w => u (t + w.length) e * mprod u t w

namespace Strip
variable [Inhabited M] (S : Strip E M J K)

def Ok (t : ℕ) (w : List E) : Prop := w.length = t ∧ S.Ω 0 w default ≠ 0

/-- On words of length `t`, `f` is a sum of pieces applied to `x` and `y`, whose values are given by `X` and `Y`. -/
inductive Dec (X Y : ℕ → (Ψ → ℝ) → Prop) (t : ℕ) (G : Gauge M V) : (List E → V → ℝ) → (Ψ → ℝ) → Prop
  | x {s k A p v} : X s v → s + k = t → S.Bd s k G S.Gx A p → Dec X Y t G (S.app k A S.x) (p • v)
  | y {s k A p v} : Y s v → s + k = t → S.Bd s k G S.Gy A p → Dec X Y t G (S.app k A S.y) (p • v)
  | zero : Dec X Y t G 0 0
  | add {f g v w} : Dec X Y t G f v → Dec X Y t G g w → Dec X Y t G (f + g) (v + w)
  | mono {f g v w} : Dec X Y t G f v → (∀ u, S.Ok t u → g u = f u) → v ≤ w → Dec X Y t G g w

variable {S} {X Y X' Y' : ℕ → (Ψ → ℝ) → Prop} {t k : ℕ} {G : Gauge M V} {G' : Gauge M V'} {v : Ψ → ℝ}

lemma Dec.app {f A p} (h : S.Dec X Y t G' f v) (b : S.Bd t k G G' A p) :
    S.Dec X Y (t + k) G (S.app k A f) (p • v) := by
  have e {U : Type} [Fintype U] (k' B) (z : _ → U → ℝ) (w) (_ : S.Ok (t + k) w) :
      S.app k A (S.app k' B z) w = S.app (k + k') (S.comp k A B) z w := Aut.ap_ap ..
  induction h with
  --> A✝ : List E → M → Mat V' J;  a : X s✝ v✝;  c : s✝ + k✝ = t;  d : S.Bd s✝ k✝ G' S.Gx A✝ p✝
  --> ⊢ S.Dec X Y (t + k) G (S.app k A (S.app k✝ A✝ S.x)) (p • p✝ • v✝)
  | x a c d => subst c; /-> b : S.Bd (s✝ + k✝) k G G' A p;  e : ∀ {U : Type} [inst : Fintype U] (k' : ℕ) (B : List E → M → Mat V' U) (z : List E → U → ℝ) (w : List E), S.Ok (s✝ + k✝ + k) w → …  ⊢ S.Dec X Y (s✝ + k✝ + k) G (S.app k A (S.app k✝ A✝ S.x)) (p • p✝ • v✝) -/ exact (x a (by omega) (b.comp d)).mono (e _ _ _) (mul_smul ..).le
  --> A✝ : List E → M → Mat V' K;  a : Y s✝ v✝;  c : s✝ + k✝ = t;  d : S.Bd s✝ k✝ G' S.Gy A✝ p✝
  --> ⊢ S.Dec X Y (t + k) G (S.app k A (S.app k✝ A✝ S.y)) (p • p✝ • v✝)
  | y a c d => subst c; /-> b : S.Bd (s✝ + k✝) k G G' A p;  e : ∀ {U : Type} [inst : Fintype U] (k' : ℕ) (B : List E → M → Mat V' U) (z : List E → U → ℝ) (w : List E), S.Ok (s✝ + k✝ + k) w → …  ⊢ S.Dec X Y (s✝ + k✝ + k) G (S.app k A (S.app k✝ A✝ S.y)) (p • p✝ • v✝) -/ exact (y a (by omega) (b.comp d)).mono (e _ _ _) (mul_smul ..).le
  --> ⊢ S.Dec X Y (t + k) G (S.app k A 0) (p • 0)
  | zero => exact zero.mono (fun _ _ => mulVec_zero _) (by simp)
  --> a✝¹ : S.Dec X Y t G' f✝ v✝;  a✝ : S.Dec X Y t G' g✝ w✝
  --> a : S.Dec X Y (t + k) G (S.app k A f✝) (p • v✝);  c : S.Dec X Y (t + k) G (S.app k A g✝) (p • w✝)
  --> ⊢ S.Dec X Y (t + k) G (S.app k A (f✝ + g✝)) (p • (v✝ + w✝))
  | add _ _ a c => exact (a.add c).mono (fun _ _ => mulVec_add ..) (by simp)
  | mono _ a c d =>
    --> a✝ : S.Dec X Y t G' f✝ v✝;  a : ∀ (u : List E), S.Ok t u → g✝ u = f✝ u;  c : v✝ ≤ w✝
    --> d : S.Dec X Y (t + k) G (S.app k A f✝) (p • v✝)  ⊢ S.Dec X Y (t + k) G (S.app k A g✝) (p • w✝)
    refine d.mono (fun u ⟨h, z⟩ => congrArg (mulVec _) (a _ ⟨by simp [h], ?_⟩)) (smul_le_smul_of_nonneg_left c b.p0)
    --> u : List E;  x✝ : S.Ok (t + k) u;  h : u.length = t + k;  z : S.Ω 0 u default ≠ 0
    --> ⊢ S.Ω 0 (List.drop k u) default ≠ 0
    rw [← u.take_append_drop k, Aut.Ω_append] at z
    --> z : S.Ω (0 + (List.drop k u).length) (List.take k u) (S.run (List.drop k u) default) * S.Ω 0 (List.drop k u) default ≠ 0
    exact right_ne_zero_of_mul z

lemma Dec.subst {f} (h : S.Dec X Y t G f v) (hx : ∀ s v, X s v → S.Dec X' Y' s S.Gx S.x v)
    (hy : ∀ s v, Y s v → S.Dec X' Y' s S.Gy S.y v) : S.Dec X' Y' t G f v := by
  induction h with
  --> A✝ : List E → M → Mat V J;  p✝ : ℝ;  a : X s✝ v✝;  c : s✝ + k✝ = t;  d : S.Bd s✝ k✝ G S.Gx A✝ p✝
  --> ⊢ S.Dec X' Y' t G (S.app k✝ A✝ S.x) (p✝ • v✝)
  | x a c d => exact c ▸ (hx _ _ a).app d
  --> A✝ : List E → M → Mat V K;  p✝ : ℝ;  a : Y s✝ v✝;  c : s✝ + k✝ = t;  d : S.Bd s✝ k✝ G S.Gy A✝ p✝
  --> ⊢ S.Dec X' Y' t G (S.app k✝ A✝ S.y) (p✝ • v✝)
  | y a c d => exact c ▸ (hy _ _ a).app d
  --> ⊢ S.Dec X' Y' t G 0 0
  | zero => exact zero
  --> a✝¹ : S.Dec X Y t G f✝ v✝;  a✝ : S.Dec X Y t G g✝ w✝;  a : S.Dec X' Y' t G f✝ v✝
  --> c : S.Dec X' Y' t G g✝ w✝  ⊢ S.Dec X' Y' t G (f✝ + g✝) (v✝ + w✝)
  | add _ _ a c => exact a.add c
  --> a✝ : S.Dec X Y t G f✝ v✝;  a : ∀ (u : List E), S.Ok t u → g✝ u = f✝ u;  c : v✝ ≤ w✝
  --> d : S.Dec X' Y' t G f✝ v✝  ⊢ S.Dec X' Y' t G g✝ w✝
  | mono _ a c d => exact d.mono a c

lemma Dec.normal {f j} {pos : ℕ → ℕ} {ψ : ℕ → Ψ → ℝ} (h : S.Dec ⊥ (fun s v => ∃ i < j, s = pos i ∧ v = ψ i) t G f v) :
    ∃ (A : ℕ → _) (p : ℕ → ℝ), (∀ i, S.Bd (pos i) (t - pos i) G S.Gy (A i) (p i)) ∧
      (∀ w, S.Ok t w → f w = ∑ i ∈ range j, S.app (t - pos i) (A i) S.y w) ∧ ∑ i ∈ range j, p i • ψ i ≤ v := by
  induction h with
  --> A✝ : List E → M → Mat V J;  p✝ : ℝ;  a : ⊥ s✝ v✝;  a✝¹ : s✝ + k✝ = t;  a✝ : S.Bd s✝ k✝ G S.Gx A✝ p✝
  --> ⊢ ∃ A p, … ∧ (∀ (w : List E), S.Ok t w → S.app k✝ A✝ S.x w = …) ∧ ∑ i ∈ range j, p i • ψ i ≤ p✝ • v✝
  | x a => exact a.elim
  | @y _ k A p _ a c d =>
    --> k : ℕ;  A : List E → M → Mat V K;  p : ℝ;  a : ∃ i < j, s✝ = pos i ∧ v✝ = ψ i;  c : s✝ + k = t
    --> d : S.Bd s✝ k G S.Gy A p
    --> ⊢ ∃ A_1 p_1, (∀ (i : ℕ), S.Bd (pos i) (t - pos i) G S.Gy (A_1 i) (p_1 i)) ∧ (∀ (w : List E), S.Ok t w → S.app k A S.y w = ∑ i ∈ range j, S.app (t - pos i) (A_1 i) S.y w) ∧ ∑ i ∈ range j, p_1 i • ψ i ≤ p • v✝
    obtain ⟨i, h, rfl, rfl⟩ := a
    --> i : ℕ;  h : i < j;  c : pos i + k = t;  d : S.Bd (pos i) k G S.Gy A p
    --> ⊢ ∃ A_1 p_1, … ∧ … ∧ ∑ i ∈ range j, p_1 i • ψ i ≤ p • ψ i
    subst c
    --> ⊢ ∃ A_1 p_1, (∀ (i_1 : ℕ), S.Bd (pos i_1) (pos i + k - pos i_1) G S.Gy (A_1 i_1) (p_1 i_1)) ∧ (∀ (w : List E), S.Ok (pos i + k) w → S.app k A S.y w = ∑ i_1 ∈ range j, S.app (pos i + k - pos i_1) (A_1 i_1) S.y w) ∧ …
    refine ⟨Pi.single i A, Pi.single i p, fun l => ?_, fun _ _ => ?_, ?_⟩
    --> l : ℕ  ⊢ S.Bd (pos l) (pos i + k - pos l) G S.Gy (Pi.single i A l) (Pi.single i p l)
    · by_cases l = i <;> simp [*, Aut.Bd.zero]
    --> x✝¹ : List E;  x✝ : S.Ok (pos i + k) x✝¹
    --> ⊢ S.app k A S.y x✝¹ = ∑ i_1 ∈ range j, S.app (pos i + k - pos i_1) (Pi.single i A i_1) S.y x✝¹
    all_goals rw [sum_eq_single i] <;> simp +contextual [Aut.app, h]
  --> ⊢ ∃ A p, … ∧ (∀ (w : List E), S.Ok t w → 0 w = …) ∧ ∑ i ∈ range j, p i • ψ i ≤ 0
  | zero => exact ⟨0, 0, fun _ => .zero, by simp [Aut.app]⟩
  | add _ _ a c =>
    --> a✝¹ : S.Dec ⊥ (fun s v => ∃ i < j, s = pos i ∧ v = ψ i) t G f✝ v✝
    --> a✝ : S.Dec ⊥ (fun s v => ∃ i < j, s = pos i ∧ v = ψ i) t G g✝ w✝
    --> a : ∃ A p, (∀ (i : ℕ), S.Bd (pos i) (t - pos i) G S.Gy (A i) (p i)) ∧ (∀ (w : List E), S.Ok t w → f✝ w = ∑ i ∈ range j, S.app (t - pos i) (A i) S.y w) ∧ ∑ i ∈ range j, p i • ψ i ≤ v✝
    --> c : ∃ A p, (∀ (i : ℕ), S.Bd (pos i) (t - pos i) G S.Gy (A i) (p i)) ∧ (∀ (w : List E), S.Ok t w → g✝ w = ∑ i ∈ range j, S.app (t - pos i) (A i) S.y w) ∧ ∑ i ∈ range j, p i • ψ i ≤ w✝
    --> ⊢ ∃ A p, … ∧ (∀ (w : List E), S.Ok t w → (f✝ + g✝) w = …) ∧ ∑ i ∈ range j, p i • ψ i ≤ v✝ + w✝
    obtain ⟨A, p, a, e, l⟩ := a
    --> A : ℕ → List E → M → Mat V K;  p : ℕ → ℝ;  a : ∀ (i : ℕ), S.Bd (pos i) (t - pos i) G S.Gy (A i) (p i)
    --> e : ∀ (w : List E), S.Ok t w → f✝ w = ∑ i ∈ range j, S.app (t - pos i) (A i) S.y w
    --> l : ∑ i ∈ range j, p i • ψ i ≤ v✝
    obtain ⟨B, q, c, e', l'⟩ := c
    --> B : ℕ → List E → M → Mat V K;  q : ℕ → ℝ;  c : ∀ (i : ℕ), S.Bd (pos i) (t - pos i) G S.Gy (B i) (q i)
    --> e' : ∀ (w : List E), S.Ok t w → g✝ w = ∑ i ∈ range j, S.app (t - pos i) (B i) S.y w
    --> l' : ∑ i ∈ range j, q i • ψ i ≤ w✝
    exact ⟨A + B, p + q, fun i => (a i).add (c i), by simp +contextual [e, e', Aut.app, add_mulVec, sum_add_distrib],
      by simpa [add_smul, sum_add_distrib] using add_le_add l l'⟩
  | mono _ a c d =>
    --> a✝ : S.Dec ⊥ (fun s v => ∃ i < j, s = pos i ∧ v = ψ i) t G f✝ v✝
    --> a : ∀ (u : List E), S.Ok t u → g✝ u = f✝ u;  c : v✝ ≤ w✝
    --> d : ∃ A p, (∀ (i : ℕ), S.Bd (pos i) (t - pos i) G S.Gy (A i) (p i)) ∧ (∀ (w : List E), S.Ok t w → f✝ w = ∑ i ∈ range j, S.app (t - pos i) (A i) S.y w) ∧ ∑ i ∈ range j, p i • ψ i ≤ v✝
    --> ⊢ ∃ A p, … ∧ (∀ (w : List E), S.Ok t w → g✝ w = …) ∧ ∑ i ∈ range j, p i • ψ i ≤ w✝
    obtain ⟨A, p, b, e, l⟩ := d
    --> A : ℕ → List E → M → Mat V K;  p : ℕ → ℝ;  b : ∀ (i : ℕ), S.Bd (pos i) (t - pos i) G S.Gy (A i) (p i)
    --> e : ∀ (w : List E), S.Ok t w → f✝ w = ∑ i ∈ range j, S.app (t - pos i) (A i) S.y w
    --> l : ∑ i ∈ range j, p i • ψ i ≤ v✝
    exact ⟨A, p, b, fun w h => (a w h).trans (e w h), l.trans c⟩

variable [DecidableEq K]

variable (S) in
structure Super (T : ℕ) (u : ℕ → E → Mat K K) (vx vy vd : ℕ → Ψ → ℝ) : Prop where
  x : ∀ t < T, 0 < t → S.Dec (fun s v => s ∈ Ioo 0 t ∧ v = vx s) (fun s v => s < t ∧ v = vy s) t S.Gx S.x (vx t)
  y : ∀ t < T, S.Dec (fun s v => s ∈ Ioc 0 t ∧ v = vx s) (fun s v => s ≤ t ∧ v = vy s) (t + 1) S.Gy
    (S.y - S.app 1 (fun w _ => mprod u t w) S.y) (vd t)

lemma _root_.Gap.bd_mprod {M} {a : Aut E M} {G : Gauge M K} {ρ : ℕ → ℝ} {u}
    (h : ∀ t, a.Bd t 1 G G (fun w _ => mprod u t w) (ρ t)) (t k) :
    a.Bd t k G G (fun w _ => mprod u t w) (∏ i ∈ range k, ρ (t + i)) := by
  induction k with
  --> ⊢ a.Bd t 0 G G (fun w x => mprod u t w) (∏ i ∈ range 0, ρ (t + i))
  | zero => exact ⟨by simp, by simp [Aut.sz]⟩
  | succ k ih =>
    --> ih : a.Bd t k G G (fun w x => mprod u t w) (∏ i ∈ range k, ρ (t + i))
    --> ⊢ a.Bd t (k + 1) G G (fun w x => mprod u t w) (∏ i ∈ range (k + 1), ρ (t + i))
    rw [prod_range_succ_comm, add_comm k]
    --> ⊢ a.Bd t (1 + k) G G (fun w x => mprod u t w) (ρ (t + k) * ∏ x ∈ range k, ρ (t + x))
    exact ((h _).comp ih).mono (by rintro (_ | _) <;> simp +contextual [Aut.comp, add_comm 1]) le_rfl

def err (ρ : ℕ → ℝ) (vd : ℕ → Ψ → ℝ) (s k : ℕ) := (∏ i ∈ range k, ρ (s + i)) • ∑ i ∈ range k, vd (s + i)

theorem Super.renew {T u} {vx vy vd ψ : ℕ → Ψ → ℝ} (h : S.Super T u vx vy vd) {ρ : ℕ → ℝ} {pos : ℕ → ℕ} {j k}
    (hu : ∀ t, S.Bd t 1 S.Gy S.Gy (fun w _ => mprod u t w) (ρ t)) (hT : pos j + k ≤ T) (ρ1 : 1 ≤ ρ) (d0 : 0 ≤ vd)
    (hy : ∀ t < pos j + k, ∃ i ≤ j, ∃ k, t = pos i + k ∧ (∏ s ∈ range k, ρ (pos i + s)) • ψ i + err ρ vd (pos i) k ≤ vy t) :
    S.Dec ⊥ (fun s v => ∃ i < j + 1, s = pos i ∧ v = ψ i) (pos j + k) S.Gy
      (S.y - S.app k (fun w _ => mprod u (pos j) w) S.y) (err ρ vd (pos j) k) := by
  set Y := fun s v => ∃ i < j + 1, s = pos i ∧ v = ψ i
  --> ⊢ S.Dec ⊥ Y (pos j + k) S.Gy (S.y - S.app k (fun w x => mprod u (pos j) w) S.y) (err ρ vd (pos j) k)
  let P t := (0 < t → S.Dec ⊥ Y t S.Gx S.x (vx t)) ∧ S.Dec ⊥ Y t S.Gy S.y (vy t)
  have d s k (l : s + k ≤ T) (p : ∀ t < s + k, P t) :
      S.Dec ⊥ Y (s + k) S.Gy (S.y - S.app k (fun w _ => mprod u s w) S.y) (err ρ vd s k) := by
    induction k with
    --> hT : pos j + k ≤ T;  hy : ∀ t < pos j + k, …;  l : s + 0 ≤ T;  p : ∀ t < s + 0, P t
    --> ⊢ S.Dec ⊥ Y (s + 0) S.Gy (S.y - S.app 0 (fun w x => mprod u s w) S.y) (err ρ vd s 0)
    | zero => exact Dec.zero.mono (by simp +contextual [Ok, Aut.app]) (by simp [err])
    | succ k ih =>
      --> ih : s + k ≤ T → (∀ t < s + k, P t) → S.Dec ⊥ Y (s + k) S.Gy (S.y - S.app k (fun w x => mprod u s w) S.y) (err ρ vd s k)
      --> l : s + (k + 1) ≤ T;  p : ∀ t < s + (k + 1), P t
      --> ⊢ S.Dec ⊥ Y (s + (k + 1)) S.Gy (S.y - S.app (k + 1) (fun w x => mprod u s w) S.y) (err ρ vd s (k + 1))
      refine (((ih (by omega) fun t _ => p t (by omega)).app (hu _)).add ((h.y _ l).subst
        (fun t _ e => e.2 ▸ (p t (Nat.lt_succ_of_le (mem_Ioc.1 e.1).2)).1 (mem_Ioc.1 e.1).1)
        fun t _ e => e.2 ▸ (p t (Nat.lt_succ_of_le e.1)).2)).mono ?_ ?_
      --> ⊢ ∀ (u_1 : List E), S.Ok (s + k + 1) u_1 → … u_1 = (S.app 1 (fun w x => mprod u (s + k) w) (S.y - S.app k (fun w x => mprod u s w) S.y) + (S.y - S.app 1 (fun w x => mprod u (s.add k) w) S.y)) u_1
      · rintro (_ | ⟨e, w⟩) <;> simp +contextual [Ok, Aut.app, mulVec_sub]
      --> ⊢ ρ (s + k) • err ρ vd s k + vd (s.add k) ≤ err ρ vd s (k + 1)
      · rw [err, err, sum_range_succ, smul_add, smul_smul, ← prod_range_succ_comm fun i => ρ (s + i)]
        --> ⊢ (∏ x ∈ range (k + 1), ρ (s + x)) • ∑ i ∈ range k, vd (s + i) + vd (s.add k) ≤ (∏ i ∈ range (k + 1), ρ (s + i)) • ∑ x ∈ range k, vd (s + x) + (∏ i ∈ range (k + 1), ρ (s + i)) • vd (s + k)
        exact add_le_add le_rfl (le_smul_of_one_le_left (d0 _) (one_le_prod fun _ _ => ρ1 _))
  --> d : ∀ (s k : ℕ), s + k ≤ T → (∀ t < s + k, P t) → S.Dec ⊥ Y (s + k) S.Gy (S.y - S.app k (fun w x => mprod u s w) S.y) (err ρ vd s k)
  refine d _ _ hT fun t l => ?_
  --> t : ℕ;  l : t < pos j + k  ⊢ P t
  induction t using Nat.strong_induction_on with | _ t ih
  --> ih : ∀ m < t, m < pos j + k → P m
  replace ih s a := ih s a (a.trans l)
  --> ih : ∀ s < t, P s
  refine ⟨fun z => (h.x t (l.trans_le hT) z).subst
    (fun s _ e => e.2 ▸ (ih s (mem_Ioo.1 e.1).2).1 (mem_Ioo.1 e.1).1) fun s _ e => e.2 ▸ (ih s e.1).2, ?_⟩
  --> ⊢ S.Dec ⊥ Y t S.Gy S.y (vy t)
  obtain ⟨i, a, k, rfl, c⟩ := hy t l
  --> hT : pos j + k✝ ≤ T;  hy : ∀ t < pos j + k✝, …;  i : ℕ;  a : i ≤ j;  l : pos i + k < pos j + k✝
  --> ih : ∀ s < pos i + k, P s
  --> c : (∏ s ∈ range k, ρ (pos i + s)) • ψ i + err ρ vd (pos i) k ≤ vy (pos i + k)
  --> ⊢ S.Dec ⊥ Y (pos i + k) S.Gy S.y (vy (pos i + k))
  exact ((Dec.y (Y := Y) ⟨i, by omega, rfl, rfl⟩ rfl (bd_mprod hu _ k)).add (d _ _ (by omega) ih)).mono (by simp) c

end Strip
end
end Gap

end

section -- G.Blocks



/-! Cutting words into blocks, each of which is one letter of the expansion. -/

namespace Gap
open Finset Matrix MatrixOrder Kronecker Ladder
noncomputable section
set_option maxHeartbeats 200000

variable {E M L ι V V' J : Type} [Fintype E] [Fintype V] [Fintype V'] [Fintype J] [Fintype ι] [DecidableEq ι]

def Aut.prod (a b : Aut E M) : Aut (E × E) (M × M) :=
  ⟨fun e m => (a.upd e.1 m.1, b.upd e.2 m.2), fun t e m => a.wt t e.1 m.1 * b.wt t e.2 m.2⟩

def Gauge.prod (G : Gauge M V) (H : Gauge M V') : Gauge (M × M) (V × V') :=
  ⟨fun m => G.G m.1 ⊗ₖ H.G m.2, fun _ => kron_nonneg (G.pos _) (H.pos _)⟩

variable {a b : Aut E M} {t k : ℕ} {p q : ℝ} {u v : ℕ → E → Mat ι ι}

lemma Aut.run_prod (w m) : (a.prod b).run w m = (a.run (w.map Prod.fst) m.1, b.run (w.map Prod.snd) m.2) := by
  induction w with
  --> ⊢ (a.prod b).run [] m = (a.run (List.map Prod.fst []) m.1, b.run (List.map Prod.snd []) m.2)
  | nil => rfl
  --> e : E × E
  --> ih : (a.prod b).run w m = (a.run (List.map Prod.fst w) m.1, b.run (List.map Prod.snd w) m.2)
  --> ⊢ (a.prod b).run (e :: w) m = (a.run (List.map Prod.fst (e :: w)) m.1, b.run (List.map Prod.snd (e :: w)) m.2)
  | cons e w ih => exact congrArg ((a.prod b).upd e) ih

lemma Aut.Ω_prod (t w m) : (a.prod b).Ω t w m = a.Ω t (w.map Prod.fst) m.1 * b.Ω t (w.map Prod.snd) m.2 := by
  induction w <;> simp only [Ω, List.map, run_prod, mul_one, List.length_map, *]
  --> head✝ : E × E
  --> tail_ih✝ : (a.prod b).Ω t tail✝ m = a.Ω t (List.map Prod.fst tail✝) m.1 * b.Ω t (List.map Prod.snd tail✝) m.2
  --> ⊢ (a.prod b).wt (t + tail✝.length) head✝ (a.run (List.map Prod.fst tail✝) m.1, b.run (List.map Prod.snd tail✝) m.2) * (a.Ω t (List.map Prod.fst tail✝) m.1 * b.Ω t (List.map Prod.snd tail✝) m.2) = a.wt (t + tail✝.length) head✝.1 (a.run (List.map Prod.fst tail✝) m.1) * a.Ω t (List.map Prod.fst tail✝) m.1 * (b.wt (t + tail✝.length) head✝.2 (b.run (List.map Prod.snd tail✝) m.2) * b.Ω t (List.map Prod.snd tail✝) m.2)
  exact mul_mul_mul_comm ..

lemma Aut.sz_prod (G : Gauge (M × M) V) (f m) : (a.prod b).sz t k G f m = ∑ u ∈ words E k, a.Ω t u m.1 *
    ∑ w ∈ words E k, b.Ω t w m.2 * qf (G.G (a.run u m.1, b.run w m.2)) (f (u.zip w)) := by
  simp only [sz, sum_words_zip, mul_sum, run_prod, Ω_prod]
  --> ⊢ ∑ u ∈ words E k, ∑ w ∈ words E k, ↑(a.Ω t (List.map Prod.fst (u.zip w)) m.1 * b.Ω t (List.map Prod.snd (u.zip w)) m.2) * qf (G.G (a.run (List.map Prod.fst (u.zip w)) m.1, b.run (List.map Prod.snd (u.zip w)) m.2)) (f (u.zip w)) = ∑ x ∈ words E k, ∑ i ∈ words E k, ↑(a.Ω t x m.1) * (↑(b.Ω t i m.2) * qf (G.G (a.run x m.1, b.run i m.2)) (f (x.zip i)))
  exact sum_congr rfl fun _ _ => sum_congr rfl fun _ _ => by simp_all [List.map_fst_zip, List.map_snd_zip, mul_assoc]

lemma Aut.Bd.loewner {G : Gauge M V} {G' : Gauge M V'} {A} (h : a.Bd t k G G' A p) (m) :
    ∑ w ∈ words E k, pull (G.G (a.run w m)) (√(a.Ω t w m) • A w m) ≤ p ^ 2 • G'.G m :=
  le_of_qf (sum_nonneg fun _ _ => pull_nonneg (G.pos _) _) (smul_nonneg (sq_nonneg _) (G'.pos _)) fun x => by
    --> ⊢ qf (∑ w ∈ words E k, pull (G.G (a.run w m)) (√↑(a.Ω t w m) • A w m)) x ≤ qf (p ^ 2 • G'.G m) x
    simpa [qf_sum, pull_smul, qf_smul, qf_pull, sz] using h.le m x

lemma Aut.Bd.kron {G H : Gauge M V} {G' H' : Gauge M V'} {A B} (h : a.Bd t k G G' A p) (h' : b.Bd t k H H' B q) :
    (a.prod b).Bd t k (G.prod H) (G'.prod H') (fun w m => A (w.map Prod.fst) m.1 ⊗ₖ B (w.map Prod.snd) m.2) (p * q) := by
  refine ⟨mul_nonneg h.p0 h'.p0, fun m x => ?_⟩
  --> m : M × M;  x : V' × V' → ℝ
  --> ⊢ (a.prod b).sz t k (G.prod H) (fun x_1 => kroneckerMap (fun x1 x2 => x1 * x2) (A (List.map Prod.fst x_1) m.1) (B (List.map Prod.snd x_1) m.2) *ᵥ x) m ≤ (p * q) ^ 2 * qf ((G'.prod H').G m) x
  simp only [sz_prod, mul_pow, mul_sum]
  --> ⊢ ∑ x_1 ∈ words E k, ∑ i ∈ words E k, ↑(a.Ω t x_1 m.1) * (↑(b.Ω t i m.2) * qf ((G.prod H).G (a.run x_1 m.1, b.run i m.2)) (kroneckerMap (fun x1 x2 => x1 * x2) (A (List.map Prod.fst (x_1.zip i)) m.1) (B (List.map Prod.snd (x_1.zip i)) m.2) *ᵥ x)) ≤ p ^ 2 * q ^ 2 * qf ((G'.prod H').G m) x
  refine le_of_eq_of_le (sum_congr rfl fun _ c => sum_congr rfl fun _ d => ?_)
    (kron_bound (fun _ => G.pos _) (fun _ => H.pos _) (h.loewner m.1) (h'.loewner m.2) x)
  --> x✝¹ : List E;  c : x✝¹ ∈ words E k;  x✝ : List E;  d : x✝ ∈ words E k
  --> ⊢ ↑(a.Ω t x✝¹ m.1) * (↑(b.Ω t x✝ m.2) * qf ((G.prod H).G (a.run x✝¹ m.1, b.run x✝ m.2)) (kroneckerMap (fun x1 x2 => x1 * x2) (A (List.map Prod.fst (x✝¹.zip x✝)) m.1) (B (List.map Prod.snd (x✝¹.zip x✝)) m.2) *ᵥ x)) = qf (kroneckerMap (fun x1 x2 => x1 * x2) (G.G (a.run x✝¹ m.1)) (H.G (b.run x✝ m.2))) (kroneckerMap (fun x1 x2 => x1 * x2) (√↑(a.Ω t x✝¹ m.1) • A x✝¹ m.1) (√↑(b.Ω t x✝ m.2) • B x✝ m.2) *ᵥ x)
  simp [List.map_fst_zip, List.map_snd_zip, mem_words.1 c, mem_words.1 d, smul_kronecker, kronecker_smul,
    smul_mulVec, qf_smul', Gauge.prod, mul_left_comm]

lemma mprod_append (t w w') : mprod u t (w ++ w') = mprod u (t + w'.length) w * mprod u t w' := by
  induction w <;> simp [*, mul_assoc, add_assoc, add_comm]

def both (u v : ℕ → E → Mat ι ι) (t : ℕ) (e : E × E) := u t e.1 ⊗ₖ v t e.2

lemma mprod_both (t w) : mprod (both u v) t w = mprod u t (w.map Prod.fst) ⊗ₖ mprod v t (w.map Prod.snd) := by
  induction w <;> simp [*, both, mul_kronecker_mul]

variable (E L) in
structure Blocks where
  pos : ℕ → ℕ
  mono : Monotone pos
  pos0 : pos 0 = 0
  code : List E → L
  wd : L → List E
  wd_code : ∀ x w, w.length ≤ pos x → wd (code w) = w

variable [Fintype L] [Inhabited L] [Fintype M] [Inhabited M] [Inhabited ι]

variable (a b u v) in
def ladK (t k : ℕ) : Mat (M × ι × ι) (M × ι × ι) := of fun c d => ∑ w ∈ words E k,
  ind (c.1 = a.run w d.1) * (√(a.Ω t w d.1) * mprod u t w c.2.1 d.2.1 * (√(b.Ω t w d.1) * mprod v t w c.2.2 d.2.2))

namespace Blocks
variable (B : Blocks E L)

def ok1 (upd : E → M → M) (x : ℕ) (s : L × M) (m : M) : Prop :=
  B.code (B.wd s.1) = s.1 ∧ (B.wd s.1).length = B.pos x - B.pos (x - 1) ∧ s.2 = (B.wd s.1).foldr upd m

lemma sum_ok1 {R} [AddCommGroup R] [Module ℝ R] (upd x) (m : M) (f : _ → _ → R) :
    ∑ s, ind (B.ok1 upd x s m) • f (B.wd s.1) s.2 =
    ∑ w ∈ words E (B.pos x - B.pos (x - 1)), f w (w.foldr upd m) := by
  classical
  have k w (h : List.length w = B.pos x - B.pos (x - 1)) := B.wd_code x w (by omega)
  --> k : ∀ (w : List E), w.length = B.pos x - B.pos (x - 1) → B.wd (B.code w) = w
  simp only [ind, ite_smul, one_smul, zero_smul, ← sum_filter]
  --> ⊢ ∑ a with B.ok1 upd x a m, f (B.wd a.1) a.2 = ∑ w ∈ words E (B.pos x - B.pos (x - 1)), f w (List.foldr upd m w)
  refine sum_nbij' (B.wd ·.1) (fun w => (B.code w, w.foldr upd m)) ?_ ?_ ?_ ?_ ?_ <;>
    simp only [mem_filter] <;> simp +contextual [ok1, k]

def rail (a : Aut E M) (u : ℕ → E → Mat ι ι) (x : ℕ) : Rail L M ι := fun s m =>
  ind (B.ok1 a.upd x s m) • √(a.Ω (B.pos (x - 1)) (B.wd s.1) m) • mprod u (B.pos (x - 1)) (B.wd s.1)

@[simp] lemma _root_.Gap.ind_sq (p) : ind p ^ 2 = ind p := by by_cases p <;> simp [*]

lemma bnd_rail {G : Gauge M ι} {x}
    (h : a.Bd (B.pos (x - 1)) (B.pos x - B.pos (x - 1)) G G (fun w _ => mprod u (B.pos (x - 1)) w) p) :
    Bnd G.G (B.rail a u x) (p ^ 2) := fun m => le_of_eq_of_le (by
  --> ⊢ ∑ a_1, pull (G.G a_1.2) (B.rail a u x a_1 m) = ∑ w ∈ words E (B.pos x - B.pos (x - 1)), pull (G.G (a.run w m)) (√↑(a.Ω (B.pos (x - 1)) w m) • mprod u (B.pos (x - 1)) w)
  simp only [rail, pull_smul _ (ind _), ind_sq]
  --> ⊢ ∑ a_1, ind (B.ok1 a.upd x a_1 m) • pull (G.G a_1.2) (√↑(a.Ω (B.pos (x - 1)) (B.wd a_1.1) m) • mprod u (B.pos (x - 1)) (B.wd a_1.1)) = …
  exact B.sum_ok1 a.upd x m fun w μ => pull (G.G μ) (√(a.Ω _ w m) • mprod u _ w)) (h.loewner m)

lemma lad_rail (e : b.upd = a.upd) (x) :
    lad (B.rail a u x) (B.rail b v x) = ladK a b u v (B.pos (x - 1)) (B.pos x - B.pos (x - 1)) := by
  classical
  ext c d
  --> c d : M × ι × ι
  --> ⊢ lad (B.rail a u x) (B.rail b v x) c d = ladK a b u v (B.pos (x - 1)) (B.pos x - B.pos (x - 1)) c d
  refine Eq.trans ?_ (B.sum_ok1 a.upd x d.1 fun w μ => ind (c.1 = μ) * _)
  --> ⊢ … = ∑ s, ind (B.ok1 a.upd x s d.1) • (ind (c.1 = s.2) * (√↑(a.Ω (B.pos (x - 1)) (B.wd s.1) d.1) * mprod u (B.pos (x - 1)) (B.wd s.1) c.2.1 d.2.1 * (√↑(b.Ω (B.pos (x - 1)) (B.wd s.1) d.1) * mprod v (B.pos (x - 1)) (B.wd s.1) c.2.2 d.2.2)))
  rw [Fintype.sum_prod_type]
  --> ⊢ … = ∑ x_1, ∑ y, ind (B.ok1 a.upd x (x_1, y) d.1) • (ind (c.1 = (x_1, y).2) * (√↑(a.Ω (B.pos (x - 1)) (B.wd (x_1, y).1) d.1) * mprod u (B.pos (x - 1)) (B.wd (x_1, y).1) c.2.1 d.2.1 * (√↑(b.Ω (B.pos (x - 1)) (B.wd (x_1, y).1) d.1) * mprod v (B.pos (x - 1)) (B.wd (x_1, y).1) c.2.2 d.2.2)))
  refine sum_congr rfl fun l _ => ?_
  --> l : L;  x✝ : l ∈ univ
  --> ⊢ B.rail a u x (l, c.1) d.1 c.2.1 d.2.1 * B.rail b v x (l, c.1) d.1 c.2.2 d.2.2 = ∑ y, ind (B.ok1 a.upd x (l, y) d.1) • (ind (c.1 = (l, y).2) * (√↑(a.Ω (B.pos (x - 1)) (B.wd (l, y).1) d.1) * mprod u (B.pos (x - 1)) (B.wd (l, y).1) c.2.1 d.2.1 * (√↑(b.Ω (B.pos (x - 1)) (B.wd (l, y).1) d.1) * mprod v (B.pos (x - 1)) (B.wd (l, y).1) c.2.2 d.2.2)))
  rw [Fintype.sum_eq_single c.1 fun _ h => by simp [h.symm]]
  --> ⊢ … = ind (B.ok1 a.upd x (l, c.1) d.1) • (ind (c.1 = (l, c.1).2) * (√↑(a.Ω (B.pos (x - 1)) (B.wd (l, c.1).1) d.1) * mprod u (B.pos (x - 1)) (B.wd (l, c.1).1) c.2.1 d.2.1 * (√↑(b.Ω (B.pos (x - 1)) (B.wd (l, c.1).1) d.1) * mprod v (B.pos (x - 1)) (B.wd (l, c.1).1) c.2.2 d.2.2)))
  by_cases h : B.ok1 a.upd x (l, c.1) d.1 <;> simp [rail, e, h]

def word (σ : ℕ → L × M) (i : ℕ) : ℕ → List E
  | 0 => []
  | k + 1 => B.wd (σ (i + k + 1)).1 ++ word σ i k

def ok (upd : E → M → M) (σ : ℕ → L × M) (i : ℕ) : ℕ → Prop
  | 0 => True
  | k + 1 => ok upd σ i k ∧ B.ok1 upd (i + k + 1) (σ (i + k + 1)) (σ (i + k)).2

def amp (a : Aut E M) (σ : ℕ → L × M) (i k : ℕ) : ℝ := ind (B.ok a.upd σ i k) * √(a.Ω (B.pos i) (B.word σ i k) (σ i).2)

variable {upd : E → M → M} {σ τ : ℕ → L × M} {i : ℕ}

lemma ok_spec (h : B.ok upd σ i k) :
    B.pos i + (B.word σ i k).length = B.pos (i + k) ∧ (B.word σ i k).foldr upd (σ i).2 = (σ (i + k)).2 := by
  induction k with
  --> h : B.ok upd σ i 0
  --> ⊢ B.pos i + (B.word σ i 0).length = B.pos (i + 0) ∧ List.foldr upd (σ i).2 (B.word σ i 0) = (σ (i + 0)).2
  | zero => exact ⟨rfl, rfl⟩
  | succ k ih =>
    --> ih : B.ok upd σ i k → B.pos i + (B.word σ i k).length = B.pos (i + k) ∧ List.foldr upd (σ i).2 (B.word σ i k) = (σ (i + k)).2
    --> h : B.ok upd σ i (k + 1)
    --> ⊢ B.pos i + (B.word σ i (k + 1)).length = B.pos (i + (k + 1)) ∧ List.foldr upd (σ i).2 (B.word σ i (k + 1)) = (σ (i + (k + 1))).2
    obtain ⟨h, -, a, b⟩ := h
    --> h : B.ok upd σ i k;  a : (B.wd (σ (i + k + 1)).1).length = B.pos (i + k + 1) - B.pos (i + k + 1 - 1)
    --> b : (σ (i + k + 1)).2 = List.foldr upd (σ (i + k)).2 (B.wd (σ (i + k + 1)).1)
    have := B.mono (i + k).le_succ
    --> this : B.pos (i + k) ≤ B.pos (i + k).succ
    grind [word]

lemma word_congr (upd) (h : ∀ x ∈ Ioc i (i + k), σ x = τ x) (e : (σ i).2 = (τ i).2) :
    B.word σ i k = B.word τ i k ∧ B.ok upd σ i k = B.ok upd τ i k := by
  induction k with
  --> h : ∀ x ∈ Ioc i (i + 0), σ x = τ x  ⊢ B.word σ i 0 = B.word τ i 0 ∧ B.ok upd σ i 0 = B.ok upd τ i 0
  | zero => exact ⟨rfl, rfl⟩
  --> ih : (∀ x ∈ Ioc i (i + k), σ x = τ x) → B.word σ i k = B.word τ i k ∧ B.ok upd σ i k = B.ok upd τ i k
  --> h : ∀ x ∈ Ioc i (i + (k + 1)), σ x = τ x
  --> ⊢ B.word σ i (k + 1) = B.word τ i (k + 1) ∧ B.ok upd σ i (k + 1) = B.ok upd τ i (k + 1)
  | succ k ih => simp only [word, ok, ih (by grind), h (i + k + 1) (by grind), show (σ (i + k)).2 = (τ (i + k)).2 by grind,
      and_self]

lemma word_add (upd) (σ : ℕ → L × M) (i k) : B.word σ 0 (i + k) = B.word σ i k ++ B.word σ 0 i ∧
    (B.ok upd σ 0 (i + k) ↔ B.ok upd σ 0 i ∧ B.ok upd σ i k) := by
  induction k <;> simp [word, ok, ← add_assoc, *, and_assoc]

lemma amp_add (h : σ 0 = default) (i k) : B.amp a σ 0 (i + k) = B.amp a σ i k * B.amp a σ 0 i := by
  simp only [amp, B.word_add a.upd, ind_and, Aut.Ω_append]
  --> ⊢ ind (B.ok a.upd σ 0 i) * ind (B.ok a.upd σ i k) * √↑(a.Ω (B.pos 0 + (B.word σ 0 i).length) (B.word σ i k) (a.run (B.word σ 0 i) (σ 0).2) * a.Ω (B.pos 0) (B.word σ 0 i) (σ 0).2) = ind (B.ok a.upd σ i k) * √↑(a.Ω (B.pos i) (B.word σ i k) (σ i).2) * (ind (B.ok a.upd σ 0 i) * √↑(a.Ω (B.pos 0) (B.word σ 0 i) (σ 0).2))
  by_cases h : B.ok a.upd σ 0 i
  --> h : B.ok a.upd σ 0 i
  · simp [h, B.ok_spec h, mul_assoc]
  --> h : ¬B.ok a.upd σ 0 i
  · simp [h]

lemma sum_ok (upd) (σ : ℕ → L × M) (i k) (f : _ → _ → ℝ) :
    ∑ τ ∈ agree (Ioc i (i + k)) σ, ind (B.ok upd τ i k) * f (B.word τ i k) (τ (i + k)).2 =
      ∑ w ∈ words E (B.pos (i + k) - B.pos i), f w (w.foldr upd (σ i).2) := by
  induction k generalizing f with
  --> ⊢ ∑ τ ∈ agree (Ioc i (i + 0)) σ, ind (B.ok upd τ i 0) * f (B.word τ i 0) (τ (i + 0)).2 = ∑ w ∈ words E (B.pos (i + 0) - B.pos i), f w (List.foldr upd (σ i).2 w)
  | zero => simp [ok, word]
  | succ k ih =>
    --> ih : ∀ (f : List E → M → ℝ), ∑ τ ∈ agree (Ioc i (i + k)) σ, ind (B.ok upd τ i k) * f (B.word τ i k) (τ (i + k)).2 = ∑ w ∈ words E (B.pos (i + k) - B.pos i), f w (List.foldr upd (σ i).2 w)
    --> ⊢ ∑ τ ∈ agree (Ioc i (i + (k + 1))) σ, ind (B.ok upd τ i (k + 1)) * f (B.word τ i (k + 1)) (τ (i + (k + 1))).2 = ∑ w ∈ words E (B.pos (i + (k + 1)) - B.pos i), f w (List.foldr upd (σ i).2 w)
    rw [← add_assoc, ← Ioc_union_Ioc_eq_Ioc (i.le_add_right k) (Nat.le_add_right ..),
      sum_agree_union (Ioc_disjoint_Ioc_of_le le_rfl), Nat.Ioc_succ_singleton,
      ← tsub_add_tsub_cancel (B.mono (Nat.le_add_right ..)) (B.mono (i.le_add_right k)), sum_words_add,
      sum_comm (s := words ..)]
    --> ⊢ ∑ τ ∈ agree (Ioc i (i + k)) σ, ∑ τ' ∈ agree {i + k + 1} τ, ind (B.ok upd τ' i (k + 1)) * f (B.word τ' i (k + 1)) (τ' (i + k + 1)).2 = ∑ y ∈ words E (B.pos (i + k) - B.pos i), ∑ x ∈ words E (B.pos (i + k + 1) - B.pos (i + k)), f (x ++ y) (List.foldr upd (σ i).2 (x ++ y))
    simp only [List.foldr_append, sum_agree_one]
    --> ⊢ ∑ x ∈ agree (Ioc i (i + k)) σ, ∑ a, ind (B.ok upd (Function.update x (i + k + 1) a) i (k + 1)) * f (B.word (Function.update x (i + k + 1) a) i (k + 1)) (Function.update x (i + k + 1) a (i + k + 1)).2 = ∑ x ∈ words E (B.pos (i + k) - B.pos i), ∑ x_1 ∈ …, f (x_1 ++ x) (List.foldr upd (List.foldr upd (σ i).2 x) x_1)
    refine Eq.trans (sum_congr rfl fun τ _ => ?_) (ih fun w m => ∑ u ∈ _, f (u ++ w) (List.foldr upd m u))
    --> τ : ℕ → L × M;  x✝ : τ ∈ agree (Ioc i (i + k)) σ
    --> ⊢ ∑ a, ind (B.ok upd (Function.update τ (i + k + 1) a) i (k + 1)) * f (B.word (Function.update τ (i + k + 1) a) i (k + 1)) (Function.update τ (i + k + 1) a (i + k + 1)).2 = ind (B.ok upd τ i k) * ∑ u ∈ …, f (u ++ B.word τ i k) (List.foldr upd (τ (i + k)).2 u)
    refine Eq.trans ?_ (congrArg _ (B.sum_ok1 upd (i + k + 1) _ fun u => f (u ++ _)))
    --> ⊢ … = ind (B.ok upd τ i k) * ∑ s, ind (B.ok1 upd (i + k + 1) s (τ (i + k)).2) • f (B.wd s.1 ++ B.word τ i k) s.2
    have e s := B.word_congr (σ := Function.update τ (i + k + 1) s) (τ := τ) (i := i) (k := k) upd (by grind) (by grind)
    --> e : ∀ (s : L × M), B.word (Function.update τ (i + k + 1) s) i k = B.word τ i k ∧ B.ok upd (Function.update τ (i + k + 1) s) i k = B.ok upd τ i k
    simp [ok, word, e, ind_and, mul_sum, mul_assoc]

lemma chain_rail (k) : chain (B.rail a u) σ k = B.amp a σ 0 k • mprod u 0 (B.word σ 0 k) *ᵥ unit := by
  induction k with
  --> ⊢ chain (B.rail a u) σ 0 = B.amp a σ 0 0 • mprod u 0 (B.word σ 0 0) *ᵥ unit
  | zero => simp [chain, amp, ok, word]
  | succ k ih =>
    --> ih : chain (B.rail a u) σ k = B.amp a σ 0 k • mprod u 0 (B.word σ 0 k) *ᵥ unit
    --> ⊢ chain (B.rail a u) σ (k + 1) = B.amp a σ 0 (k + 1) • mprod u 0 (B.word σ 0 (k + 1)) *ᵥ unit
    by_cases h : B.ok a.upd σ 0 k
    --> h : B.ok a.upd σ 0 k
    · have := B.ok_spec h
      --> this : B.pos 0 + (B.word σ 0 k).length = B.pos (0 + k) ∧ List.foldr a.upd (σ 0).2 (B.word σ 0 k) = (σ (0 + k)).2
      simp only [B.pos0, zero_add] at this
      --> this : (B.word σ 0 k).length = B.pos k ∧ List.foldr a.upd (σ 0).2 (B.word σ 0 k) = (σ k).2
      simp [chain, ih, amp, ok, word, h, rail, Aut.Ω_append, mprod_append, this, B.pos0, smul_mulVec, mulVec_smul,
        smul_smul]
      ring_nf
    --> h : ¬B.ok a.upd σ 0 k
    · simp [chain, ih, amp, ok, h]

lemma sum_agree_pair {A} [Fintype A] (R : Finset ℕ) (σ : ℕ → A × A) (f : _ → ℝ) : ∑ τ ∈ agree R σ, f τ =
    ∑ a ∈ agree R (σ · |>.1), ∑ b ∈ agree R (σ · |>.2), f fun x => (a x, b x) := by
  rw [← sum_product']
  --> ⊢ ∑ τ ∈ agree R σ, f τ = ∑ x ∈ (agree R fun x => (σ x).1) ×ˢ agree R fun x => (σ x).2, f fun x_1 => (x.1 x_1, x.2 x_1)
  exact sum_equiv (.arrowProdEquivProdArrow ..) (by simp [Prod.ext_iff, forall_and]) fun _ _ => rfl

theorem defect {Λ : Ladder L M ι} {S : Strip (E × E) (M × M) J (ι × ι)} (hU : Λ.U = B.rail a u)
    (hV : Λ.V = B.rail b v) (ha : S.toAut = a.prod b) (hG : ∀ m, S.Gy.G m = Λ.G m.1 ⊗ₖ Λ.G' m.2) (y0 : S.y [] = unit)
    {P : ℕ → (ℕ → ℝ) → Prop} (h : ∀ j < Λ.n, ∃ (A : ℕ → _) (p : ℕ → ℝ),
      (∀ i, S.Bd (B.pos i) (B.pos (j + 1) - B.pos i) S.Gy S.Gy (A i) (p i)) ∧ (∀ w, S.Ok (B.pos (j + 1)) w →
        (S.y - S.app (B.pos (j + 1) - B.pos j) (fun w _ => mprod (both u v) (B.pos j) w) S.y) w =
          ∑ i ∈ range (j + 1), S.app (B.pos (j + 1) - B.pos i) (A i) S.y w) ∧ P j p) :
    ∃ d : Λ.Defect, (∀ j < Λ.n, P j fun i => d.p (i, j + 1)) ∧ ∀ σ τ, d.T σ τ =
      unit (σ.1 Λ.n).2 * B.amp a σ 0 Λ.n * (unit (τ.1 Λ.n).2 * B.amp b τ 0 Λ.n) *
        S.y ((B.word σ.1 0 Λ.n).zip (B.word τ.1 0 Λ.n)) default := by
  choose! A p bd eq hP using h
  --> A : ℕ → ℕ → List (E × E) → M × M → Mat (ι × ι) (ι × ι);  p : ℕ → ℕ → ℝ
  --> bd : ∀ j < Λ.n, ∀ (i : ℕ), S.Bd (B.pos i) (B.pos (j + 1) - B.pos i) S.Gy S.Gy (A j i) (p j i)
  --> eq : ∀ j < Λ.n, ∀ (w : List (E × E)), S.Ok (B.pos (j + 1)) w → (S.y - S.app (B.pos (j + 1) - B.pos j) (fun w x => mprod (both u v) (B.pos j) w) S.y) w = ∑ i ∈ range (j + 1), S.app (B.pos (j + 1) - B.pos i) (A j i) S.y w
  --> hP : ∀ j < Λ.n, P j (p j)
  let w (σ : Shared L M) i k := (B.word (σ · |>.1) i k).zip (B.word (σ · |>.2) i k)
  let c (σ : Shared L M) i k := B.amp a (σ · |>.1) i k * B.amp b (σ · |>.2) i k
  let D σ (I : Iv) := if I.2 ≤ Λ.n then
    c σ I.1 (I.2 - I.1) • A (I.2 - 1) I.1 (w σ I.1 (I.2 - I.1)) ((σ I.1).1.2, (σ I.1).2.2) else 0
  refine ⟨⟨D, fun I => |p (I.2 - 1) I.1|, fun _ => abs_nonneg _, fun I σ τ h e e' => ?_, fun ⟨i, j⟩ h σ x => ?_⟩,
    fun j h => by simpa [abs_of_nonneg (bd j h _).p0] using hP j h, fun σ τ => ?_⟩
  --> I : Iv;  σ τ : Shared L M;  h : ∀ x ∈ Ioc I.1 I.2, σ x = τ x;  e : (σ I.1).1.2 = (τ I.1).1.2
  --> e' : (σ I.1).2.2 = (τ I.1).2.2  ⊢ D σ I = D τ I
  · have k upd (f : _ → L × M) := B.word_congr (σ := (f <| σ ·)) (τ := (f <| τ ·)) (i := I.1) (k := I.2 - I.1) upd
      fun x m => congrArg f (h x (by rw [mem_Ioc] at m ⊢; /-> upd : E → M → M;  f : (L × M) × L × M → L × M;  x : ℕ;  m : I.1 < x ∧ x ≤ I.1 + (I.2 - I.1)  ⊢ I.1 < x ∧ x ≤ I.2 -/ omega))
    --> k : ∀ (upd : E → M → M) (f : (L × M) × L × M → L × M), (f (σ I.1)).2 = (f (τ I.1)).2 → B.word (fun x => f (σ x)) I.1 (I.2 - I.1) = B.word (fun x => f (τ x)) I.1 (I.2 - I.1) ∧ B.ok upd (fun x => f (σ x)) I.1 (I.2 - I.1) = B.ok upd (fun x => f (τ x)) I.1 (I.2 - I.1)
    simp only [D, c, w, amp, e, e', k a.upd Prod.fst e, k b.upd Prod.snd e']
  --> x✝ : Iv;  σ : ℕ → (L × M) × L × M;  x : ι × ι → ℝ;  i j : ℕ;  h : (i, j).1 < (i, j).2
  --> ⊢ ∑ τ ∈ agree (Ioc (i, j).1 (i, j).2) σ, qf (kroneckerMap (fun x1 x2 => x1 * x2) (Λ.G (τ (i, j).2).1.2) (Λ.G' (τ (i, j).2).2.2)) (D τ (i, j) *ᵥ x) ≤ |p ((i, j).2 - 1) (i, j).1| ^ 2 * qf (kroneckerMap (fun x1 x2 => x1 * x2) (Λ.G (σ (i, j).1).1.2) (Λ.G' (σ (i, j).1).2.2)) x
  · by_cases l : j ≤ Λ.n
    swap; /-> l : ¬j ≤ Λ.n -/ · simpa [D, l] using mul_nonneg (sq_nonneg _) (qf_nonneg (kron_nonneg (Λ.g _) (Λ.g' _)) x)
    --> l : j ≤ Λ.n
    dsimp only at h ⊢
    --> h : i < j
    --> ⊢ ∑ τ ∈ agree (Ioc i j) σ, qf (kroneckerMap (fun x1 x2 => x1 * x2) (Λ.G (τ j).1.2) (Λ.G' (τ j).2.2)) (D τ (i, j) *ᵥ x) ≤ |p (j - 1) i| ^ 2 * qf (kroneckerMap (fun x1 x2 => x1 * x2) (Λ.G (σ i).1.2) (Λ.G' (σ i).2.2)) x
    have := (bd (j - 1) (by omega) i).le ((σ i).1.2, (σ i).2.2) x
    --> this : S.sz (B.pos i) (B.pos (j - 1 + 1) - B.pos i) S.Gy (fun x_1 => A (j - 1) i x_1 ((σ i).1.2, (σ i).2.2) *ᵥ x) ((σ i).1.2, (σ i).2.2) ≤ p (j - 1) i ^ 2 * qf (S.Gy.G ((σ i).1.2, (σ i).2.2)) x
    rw [Nat.sub_add_cancel (by omega), ha, Aut.sz_prod, hG] at this
    --> this : ∑ u ∈ words E (B.pos j - B.pos i), ↑(a.Ω (B.pos i) u ((σ i).1.2, (σ i).2.2).1) * ∑ w ∈ words E (B.pos j - B.pos i), ↑(b.Ω (B.pos i) w ((σ i).1.2, (σ i).2.2).2) * qf (S.Gy.G (a.run u ((σ i).1.2, (σ i).2.2).1, b.run w ((σ i).1.2, (σ i).2.2).2)) (A (j - 1) i (u.zip w) ((σ i).1.2, (σ i).2.2) *ᵥ x) ≤ p (j - 1) i ^ 2 * qf (kroneckerMap (fun x1 x2 => x1 * x2) (Λ.G ((σ i).1.2, (σ i).2.2).1) (Λ.G' ((σ i).1.2, (σ i).2.2).2)) x
    obtain ⟨k, rfl⟩ := Nat.exists_eq_add_of_le h.le
    --> k : ℕ;  h : i < i + k;  l : i + k ≤ Λ.n
    --> this : ∑ u ∈ words E (B.pos (i + k) - B.pos i), … * ∑ w ∈ words E (B.pos (i + k) - B.pos i), … * qf … (A (i + k - 1) i (u.zip w) ((σ i).1.2, (σ i).2.2) *ᵥ x) ≤ p (i + k - 1) i ^ 2 * …
    --> ⊢ ∑ τ ∈ agree (Ioc i (i + k)) σ, qf (kroneckerMap (fun x1 x2 => x1 * x2) (Λ.G (τ (i + k)).1.2) (Λ.G' (τ (i + k)).2.2)) (D τ (i, i + k) *ᵥ x) ≤ |p (i + k - 1) i| ^ 2 * …
    grw [sq_abs, ← this, sum_agree_pair]
    refine (Eq.trans (sum_congr rfl fun τ e => ?_) (B.sum_ok a.upd _ i k fun u m => a.Ω _ u _ * ∑ w ∈ _, b.Ω _ w _ *
      qf (S.Gy.G (m, b.run w _)) (A _ i (u.zip w) _ *ᵥ x))).le
    --> τ : ℕ → L × M;  e : τ ∈ agree (Ioc i (i + k)) fun x => (σ x).1  ⊢ (long)
    rw [← B.sum_ok b.upd (σ · |>.2) i k fun w m => b.Ω _ w _ * qf (S.Gy.G (_, m)) (A _ i (List.zip _ w) _ *ᵥ x),
      mul_sum, mul_sum]
    refine sum_congr rfl fun τ' e' => ?_
    --> τ' : ℕ → L × M;  e' : τ' ∈ agree (Ioc i (i + k)) fun x => (σ x).2  ⊢ (long)
    simp [D, l, smul_mulVec, qf_smul', c, w, amp, mul_pow, hG, mem_agree.1 e i, mem_agree.1 e' i]
    ring
  --> σ τ : Sp Λ.n (L × M)
  --> ⊢ { D := D, p := fun I => |p (I.2 - 1) I.1|, p0 := ⋯, loc := ⋯, le := ⋯ }.T σ τ = …
  suffices ∀ σ : Shared L M, σ 0 = default → ∀ j ≤ Λ.n, full (rails Λ.U Λ.V σ) (D σ) j = c σ 0 j • S.y (w σ 0 j) by
    --> this : ∀ (σ : Shared L M), σ 0 = default → ∀ j ≤ Λ.n, full (rails Λ.U Λ.V σ) (D σ) j = c σ 0 j • S.y (w σ 0 j)
    simp only [Defect.T, op, of_apply]
    --> ⊢ unit (↑σ Λ.n).2 * unit (↑τ Λ.n).2 * full (rails Λ.U Λ.V fun x => (↑σ x, ↑τ x)) (D fun x => (↑σ x, ↑τ x)) Λ.n default = …
    rw [this _ (Prod.ext (mem_agree.1 σ.2 0 (by simp)) (mem_agree.1 τ.2 0 (by simp))) _ le_rfl]
    --> ⊢ unit (↑σ Λ.n).2 * unit (↑τ Λ.n).2 * (c (fun x => (↑σ x, ↑τ x)) 0 Λ.n • S.y (w (fun x => (↑σ x, ↑τ x)) 0 Λ.n)) default = …
    exact (mul_assoc ..).symm.trans (congrArg (· * _) (mul_mul_mul_comm ..))
  clear σ τ
  intro σ z j l
  --> σ : Shared L M;  z : σ 0 = default;  j : ℕ;  l : j ≤ Λ.n
  induction j using Nat.strong_induction_on with | _ j ih
  --> ih : ∀ m < j, m ≤ Λ.n → full (rails Λ.U Λ.V σ) (D σ) m = c σ 0 m • S.y (w σ 0 m)
  obtain _ | j := j
  --> ih : ∀ m < 0, m ≤ Λ.n → full (rails Λ.U Λ.V σ) (D σ) m = c σ 0 m • S.y (w σ 0 m);  l : 0 ≤ Λ.n
  --> ⊢ full (rails Λ.U Λ.V σ) (D σ) 0 = c σ 0 0 • S.y (w σ 0 0)
  · simp [full_zero, c, w, amp, ok, word, y0]
  --> ih : ∀ m < j + 1, m ≤ Λ.n → full (rails Λ.U Λ.V σ) (D σ) m = c σ 0 m • S.y (w σ 0 m);  l : j + 1 ≤ Λ.n
  --> ⊢ full (rails Λ.U Λ.V σ) (D σ) (j + 1) = c σ 0 (j + 1) • S.y (w σ 0 (j + 1))
  have K (A : _ → _ → Mat (ι × ι) (ι × ι)) i k (e : j + 1 = i + k) (h : i < j + 1) :
      (c σ i k • A (w σ i k) ((σ i).1.2, (σ i).2.2)) *ᵥ full (rails Λ.U Λ.V σ) (D σ) i =
        c σ 0 (j + 1) • S.app (B.pos (j + 1) - B.pos i) A S.y (w σ 0 (j + 1)) := by
    rw [ih i h (by omega), e, smul_mulVec, mulVec_smul, smul_smul]
    --> ⊢ (c σ i k * c σ 0 i) • A (w σ i k) ((σ i).1.2, (σ i).2.2) *ᵥ S.y (w σ 0 i) = c σ 0 (i + k) • S.app (B.pos (i + k) - B.pos i) A S.y (w σ 0 (i + k))
    simp only [c]
    --> ⊢ (B.amp a (fun x => (σ x).1) i k * B.amp b (fun x => (σ x).2) i k * (B.amp a (fun x => (σ x).1) 0 i * B.amp b (fun x => (σ x).2) 0 i)) • … = (B.amp a (fun x => (σ x).1) 0 (i + k) * B.amp b (fun x => (σ x).2) 0 (i + k)) • …
    rw [B.amp_add (congrArg Prod.fst z), B.amp_add (σ := (σ · |>.2)) (congrArg Prod.snd z), mul_mul_mul_comm]
    --> ⊢ (B.amp a (fun x => (σ x).1) i k * B.amp a (fun x => (σ x).1) 0 i * (B.amp b (fun x => (σ x).2) i k * B.amp b (fun x => (σ x).2) 0 i)) • … = (B.amp a (fun x => (σ x).1) i k * B.amp a (fun x => (σ x).1) 0 i * (B.amp b (fun x => (σ x).2) i k * B.amp b (fun x => (σ x).2) 0 i)) • …
    by_cases h : (B.ok a.upd (σ · |>.1) i k ∧ B.ok a.upd (σ · |>.1) 0 i) ∧
      B.ok b.upd (σ · |>.2) i k ∧ B.ok b.upd (σ · |>.2) 0 i
    swap; /-> h : ¬((B.ok a.upd (fun x => (σ x).1) i k ∧ B.ok a.upd (fun x => (σ x).1) 0 i) ∧ B.ok b.upd (fun x => (σ x).2) i k ∧ B.ok b.upd (fun x => (σ x).2) 0 i) -/ · simp only [not_and_or] at h; /-> h : (¬B.ok a.upd (fun x => (σ x).1) i k ∨ ¬B.ok a.upd (fun x => (σ x).1) 0 i) ∨ ¬B.ok b.upd (fun x => (σ x).2) i k ∨ ¬B.ok b.upd (fun x => (σ x).2) 0 i -/ obtain (h | h) | h | h := h <;> simp [amp, h]
    --> h : (B.ok a.upd (fun x => (σ x).1) i k ∧ B.ok a.upd (fun x => (σ x).1) 0 i) ∧ B.ok b.upd (fun x => (σ x).2) i k ∧ B.ok b.upd (fun x => (σ x).2) 0 i
    have := B.ok_spec h.1.1
    --> this : B.pos i + (B.word (fun x => (σ x).1) i k).length = B.pos (i + k) ∧ List.foldr a.upd (σ i).1.2 (B.word (fun x => (σ x).1) i k) = (σ (i + k)).1.2
    have := B.ok_spec h.2.1
    --> this : B.pos i + (B.word (fun x => (σ x).2) i k).length = B.pos (i + k) ∧ List.foldr b.upd (σ i).2.2 (B.word (fun x => (σ x).2) i k) = (σ (i + k)).2.2
    have e₁ := B.ok_spec h.1.2
    --> e₁ : B.pos 0 + (B.word (fun x => (σ x).1) 0 i).length = B.pos (0 + i) ∧ List.foldr a.upd (σ 0).1.2 (B.word (fun x => (σ x).1) 0 i) = (σ (0 + i)).1.2
    have e₂ := B.ok_spec h.2.2
    --> e₂ : B.pos 0 + (B.word (fun x => (σ x).2) 0 i).length = B.pos (0 + i) ∧ List.foldr b.upd (σ 0).2.2 (B.word (fun x => (σ x).2) 0 i) = (σ (0 + i)).2.2
    simp only [B.pos0, zero_add, z] at e₁ e₂
    --> e₁ : … = B.pos i ∧ List.foldr a.upd default.1.2 (B.word (fun x => (σ x).1) 0 i) = (σ i).1.2
    --> e₂ : … = B.pos i ∧ List.foldr b.upd default.2.2 (B.word (fun x => (σ x).2) 0 i) = (σ i).2.2
    rw [show w σ 0 (i + k) = w σ i k ++ w σ 0 i by simp only [w, B.word_add a.upd]; /-> ⊢ (B.word (fun x => (σ x).1) i k ++ B.word (fun x => (σ x).1) 0 i).zip (B.word (fun x => (σ x).2) i k ++ B.word (fun x => (σ x).2) 0 i) = (B.word (fun x => (σ x).1) i k).zip (B.word (fun x => (σ x).2) i k) ++ (B.word (fun x => (σ x).1) 0 i).zip (B.word (fun x => (σ x).2) 0 i) -/ exact List.zip_append (by omega),
      show B.pos (i + k) - B.pos i = (w σ i k).length by rw [List.length_zip]; omega, Aut.app, List.take_left,
      List.drop_left, ha, Aut.run_prod, List.map_fst_zip (by omega), List.map_snd_zip (by omega), ← e₁.2, ← e₂.2]
    --> ⊢ … • A (w σ i k) (List.foldr a.upd default.1.2 (B.word (fun x => (σ x).1) 0 i), List.foldr b.upd default.2.2 (B.word (fun x => (σ x).2) 0 i)) *ᵥ S.y (w σ 0 i) = … • A (w σ i k) (a.run (B.word (fun x => (σ x).1) 0 i) default.1, b.run (B.word (fun x => (σ x).2) 0 i) default.2) *ᵥ S.y (w σ 0 i)
    rfl
  have R : rails Λ.U Λ.V σ (j + 1) = c σ j 1 • mprod (both u v) (B.pos j) (w σ j 1) := by
    by_cases h : B.ok1 a.upd (j + 1) (σ (j + 1)).1 (σ j).1.2 <;>
      by_cases k : B.ok1 b.upd (j + 1) (σ (j + 1)).2 (σ j).2.2 <;> simp [rails, hU, hV, rail, c, amp, ok, h, k]
    --> h : B.ok1 a.upd (j + 1) (σ (j + 1)).1 (σ j).1.2;  k : B.ok1 b.upd (j + 1) (σ (j + 1)).2 (σ j).2.2
    --> ⊢ kroneckerMap (fun x1 x2 => x1 * x2) (√↑(a.Ω (B.pos j) (B.wd (σ (j + 1)).1.1) (σ j).1.2) • mprod u (B.pos j) (B.wd (σ (j + 1)).1.1)) (√↑(b.Ω (B.pos j) (B.wd (σ (j + 1)).2.1) (σ j).2.2) • mprod v (B.pos j) (B.wd (σ (j + 1)).2.1)) = (√↑(a.Ω (B.pos j) (B.word (fun x => (σ x).1) j 1) (σ j).1.2) * √↑(b.Ω (B.pos j) (B.word (fun x => (σ x).2) j 1) (σ j).2.2)) • …
    simp [w, word, mprod_both, List.map_fst_zip, List.map_snd_zip, h.2.1, k.2.1, smul_kronecker, kronecker_smul,
      smul_smul, mul_comm]
  have e i (h : i ∈ range (j + 1)) := (congrArg (· *ᵥ _) (if_pos l : D σ (i, j + 1) = _)).trans
    (K (A j i) i (j + 1 - i) (by rw [mem_range] at h; omega) (mem_range.1 h))
  --> e : ∀ i ∈ range (j + 1), (if j + 1 ≤ Λ.n then c σ (i, j + 1).1 ((i, j + 1).2 - (i, j + 1).1) • A ((i, j + 1).2 - 1) (i, j + 1).1 (w σ (i, j + 1).1 ((i, j + 1).2 - (i, j + 1).1)) ((σ (i, j + 1).1).1.2, (σ (i, j + 1).1).2.2) else 0) *ᵥ full (rails Λ.U Λ.V σ) (D σ) i = c σ 0 (j + 1) • S.app (B.pos (j + 1) - B.pos i) (A j i) S.y (w σ 0 (j + 1))
  rw [full_succ, R, K (fun w _ => mprod _ _ w) j 1 rfl (by simp), sum_congr rfl e, ← smul_sum, ← smul_add]
  --> ⊢ c σ 0 (j + 1) • (S.app (B.pos (j + 1) - B.pos j) (fun w x => mprod (both u v) (B.pos j) w) S.y (w σ 0 (j + 1)) + ∑ x ∈ range (j + 1), S.app (B.pos (j + 1) - B.pos x) (A j x) S.y (w σ 0 (j + 1))) = c σ 0 (j + 1) • S.y (w σ 0 (j + 1))
  by_cases h : c σ 0 (j + 1) = 0
  --> h : c σ 0 (j + 1) = 0
  · simp only [h, zero_smul]
  --> h : ¬c σ 0 (j + 1) = 0
  simp only [c, amp, mul_eq_zero, not_or] at h
  --> h : (¬ind (B.ok a.upd (fun x => (σ x).1) 0 (j + 1)) = 0 ∧ ¬√↑(a.Ω (B.pos 0) (B.word (fun x => (σ x).1) 0 (j + 1)) (σ 0).1.2) = 0) ∧ ¬ind (B.ok b.upd (fun x => (σ x).2) 0 (j + 1)) = 0 ∧ ¬√↑(b.Ω (B.pos 0) (B.word (fun x => (σ x).2) 0 (j + 1)) (σ 0).2.2) = 0
  simp [ind, z, B.pos0] at h
  --> h : (B.ok a.upd (fun x => (σ x).1) 0 (j + 1) ∧ ¬a.Ω 0 … default.1.2 = 0) ∧ B.ok b.upd (fun x => (σ x).2) 0 (j + 1) ∧ ¬b.Ω 0 … default.2.2 = 0
  have e₁ := (B.ok_spec h.1.1).1
  --> e₁ : B.pos 0 + (B.word (fun x => (σ x).1) 0 (j + 1)).length = B.pos (0 + (j + 1))
  have e₂ := (B.ok_spec h.2.1).1
  --> e₂ : B.pos 0 + (B.word (fun x => (σ x).2) 0 (j + 1)).length = B.pos (0 + (j + 1))
  rw [B.pos0, zero_add] at e₁ e₂
  --> e₁ : (B.word (fun x => (σ x).1) 0 (j + 1)).length = B.pos (0 + (j + 1))
  --> e₂ : (B.word (fun x => (σ x).2) 0 (j + 1)).length = B.pos (0 + (j + 1))
  rw [← eq j l, Pi.sub_apply, add_sub_cancel]
  --> ⊢ S.Ok (B.pos (j + 1)) (w σ 0 (j + 1))
  simp [Strip.Ok, w, ha, Aut.Ω_prod, List.map_fst_zip, List.map_snd_zip, e₁, e₂]
  --> ⊢ ¬a.Ω 0 (B.word (fun x => (σ x).1) 0 (j + 1)) default.1 = 0 ∧ ¬b.Ω 0 (B.word (fun x => (σ x).2) 0 (j + 1)) default.2 = 0
  exact ⟨h.1.2, h.2.2⟩

end Blocks
end
end Gap

end

section -- G.Plain



/-! What a strip has to satisfy. -/

namespace Gap
open Finset Matrix MatrixOrder Kronecker NNReal
noncomputable section
set_option maxHeartbeats 200000

abbrev Lt := Fin 6
def emb (s : Lt) : I := io s
def blank : I := io 6

abbrev Z4 := ZMod 4

def ch (s : Lt) : Z4 := ((s.1 + 1) / 2 : ℕ)
def chg (l : List Lt) : Z4 := (l.map ch).sum
@[simp] lemma chg_nil : chg [] = 0 := rfl
@[simp] lemma chg_cons (e l) : chg (e :: l) = ch e + chg l := rfl

abbrev Wt := Lt → I → ℝ≥0

@[simp] def wgt (w : Wt) : List Lt → I → ℝ≥0
  | [], _ => 1
  | e :: l, μ => w e (l.head?.elim μ emb) * wgt w l μ

@[simps] def mk (w : Wt) : Aut Lt (I × Z4) := ⟨fun e m => (emb e, m.2 + ch e), fun _ e m => w e m.1⟩

lemma run_mk (w l m) : (mk w).run l m = (l.head?.elim m.1 emb, m.2 + chg l) := by
  induction l with
  --> ⊢ (mk w).run [] m = ([].head?.elim m.1 emb, m.2 + chg [])
  | nil => simp
  --> e : Lt;  ih : (mk w).run l m = (l.head?.elim m.1 emb, m.2 + chg l)
  --> ⊢ (mk w).run (e :: l) m = ((e :: l).head?.elim m.1 emb, m.2 + chg (e :: l))
  | cons e l ih => exact (congrArg ((mk w).upd e) ih).trans (by simp; /-> ⊢ m.2 + chg l + ch e = m.2 + (ch e + chg l) -/ ring)

@[simp] lemma Ω_mk (w t l m) : (mk w).Ω t l m = wgt w l m.1 := by induction l <;> simp [run_mk, *]

def mps {E K} [Fintype K] [DecidableEq K] (B : E → Mat K K) (l : List E) : Mat K K := (l.map B).prod

section
variable {E K : Type} [Fintype K] [DecidableEq K] (B : E → Mat K K)
@[simp] lemma mps_nil : mps B [] = 1 := rfl
@[simp] lemma mps_cons (e l) : mps B (e :: l) = B e * mps B l := rfl
lemma mps_append (l l') : mps B (l ++ l') = mps B l * mps B l' := by simp [mps]

def Gauge.one {M} : Gauge M K := ⟨fun _ => 1, fun _ => PosSemidef.one.nonneg⟩
lemma qf_one (x : K → ℝ) : qf 1 x = ∑ i, x i ^ 2 := by simp [qf, dotProduct, sq]
lemma qf_one_nonneg (x : K → ℝ) : 0 ≤ qf 1 x := by rw [qf_one]; /-> ⊢ 0 ≤ ∑ i, x i ^ 2 -/ positivity
lemma qf_one_mulVec [Fintype E] [DecidableEq E] (A : Mat E K) (x) : qf 1 (A *ᵥ x) ≤ hs A * qf 1 x := by
  simpa [hs, mul_apply, mulVec, dotProduct, qf_one] using hs_mul A (replicateCol Unit x)

lemma trace_pull [Fintype E] (G) (A : Mat E K) : trace (pull G A) = ∑ j, qf G (Aᵀ j) :=
  sum_congr rfl fun j _ => by simpa [qf, col_def] using! qf_pull G A (Pi.single j 1)
lemma trace_pull_one [Fintype E] [DecidableEq E] (A : Mat E K) : trace (pull 1 A) = hs A := by
  simpa [trace_pull, qf_one, hs] using sum_comm
lemma exists_pull {G : Mat K K} (h : 0 ≤ G) : ∃ S : Mat K K, G = pull 1 S := by
  simpa [pull, star_eq_conjTranspose] using CStarAlgebra.nonneg_iff_eq_star_mul_self.1 h
lemma qf_le_trace {G : Mat K K} (h : 0 ≤ G) (x) : qf G x ≤ trace G * qf 1 x := by
  obtain ⟨S, rfl⟩ := exists_pull h
  --> S : Mat K K;  h : 0 ≤ pull 1 S  ⊢ qf (pull 1 S) x ≤ trace (pull 1 S) * qf 1 x
  grw [qf_pull, trace_pull_one, qf_one_mulVec]
end

/-- A letter and a height for each rail: the memory, or the indices at the right end. -/
abbrev Mem := (I × Z4) × I × Z4
abbrev Fld (V : Type) := Mem → List (Lt × Lt) → V → ℝ

def init (b : Mem) : Mem := ((blank, b.1.2), blank, b.2.2)

structure Wts where (w w' : Wt)

variable {V V' J : Type} [Fintype V] [Fintype V'] [Fintype J] {G : Gauge Mem V} {G' : Gauge Mem V'} {Gx : Gauge Mem J}
  {t k : ℕ} {p : ℝ}

namespace Wts
variable (W : Wts)

def aut : Aut (Lt × Lt) Mem := (Gap.mk W.w).prod (Gap.mk W.w')
abbrev Bd (k : ℕ) (G : Gauge Mem V) (G' : Gauge Mem V') (A : List (Lt × Lt) → Mem → Mat V V') (p : ℝ) := W.aut.Bd 0 k G G' A p
def ap (k : ℕ) (A : List (Lt × Lt) → Mem → Mat V V') (F : Fld V') : Fld V := fun b => W.aut.ap (init b) k A (F b)
def sz (t : ℕ) (G : Gauge Mem V) (F : Fld V) : ℝ := ∑ b, 1 / 16 * W.aut.sz 0 t G (F b) (init b)

lemma sz_shift (t f m) : W.aut.sz t k G f m = W.aut.sz 0 k G f m := by simp [Aut.sz, aut, Aut.Ω_prod]

lemma sz_congr {F F' : Fld V} (h : ∀ b l, l.length = t → F b l = F' b l) : W.sz t G F = W.sz t G F' :=
  sum_congr rfl fun b _ => congrArg _ (sum_congr rfl fun l e => by rw [h b l (mem_words.1 e)])

variable {W}

lemma Bd.shift {A} (h : W.Bd k G G' A p) (t) : W.aut.Bd t k G G' A p := ⟨h.p0, by simpa only [W.sz_shift t] using h.le⟩

variable (W) in
/-- On words of length `t`, the field is a sum of pieces applied to `x`. One of length `k` costs its norm times `ν ^ k`. -/
inductive Lin (x : Fld J) (Gx : Gauge Mem J) (t : ℕ) (G : Gauge Mem V) : Fld V → (ℝ≥0 → ℝ≥0) → Prop
  | piece {k A} {p : ℝ≥0} : 0 < k → k ≤ t → W.Bd k G Gx A p → Lin x Gx t G (W.ap k A x) (p * · ^ k)
  | zero : Lin x Gx t G 0 0
  | add {F F' v v'} : Lin x Gx t G F v → Lin x Gx t G F' v' → Lin x Gx t G (F + F') (v + v')
  | mono {F F' v v'} : Lin x Gx t G F v → (∀ b l, l.length = t → F' b l = F b l) → v ≤ v' → Lin x Gx t G F' v'

lemma Lin.ap {x F v A} {p : ℝ≥0} (h : W.Lin x Gx t G' F v) (b : W.Bd k G G' A p) :
    W.Lin x Gx (t + k) G (W.ap k A F) fun ν => p * ν ^ k * v ν := by
  induction h with
  | @piece _ _ q _ _ d =>
    --> A✝ : List (Lt × Lt) → Mem → Mat V' J;  q : ℝ≥0;  a✝¹ : 0 < k✝;  a✝ : k✝ ≤ t;  d : W.Bd k✝ G' Gx A✝ ↑q
    --> ⊢ W.Lin x Gx (t + k) G (W.ap k A (W.ap k✝ A✝ x)) fun ν => p * ν ^ k * (fun x => q * x ^ k✝) ν
    exact (piece (p := p * q) (by omega) (by omega) ((b.shift _).comp d)).mono (fun _ _ _ => Aut.ap_ap ..)
      fun _ => le_of_eq (by ring)
  --> ⊢ W.Lin x Gx (t + k) G (W.ap k A 0) fun ν => p * ν ^ k * 0 ν
  | zero => exact zero.mono (fun _ _ _ => mulVec_zero _) zero_le
  --> a✝¹ : W.Lin x Gx t G' F✝ v✝;  a✝ : W.Lin x Gx t G' F'✝ v'✝
  --> a : W.Lin x Gx (t + k) G (W.ap k A F✝) fun ν => p * ν ^ k * v✝ ν
  --> c : W.Lin x Gx (t + k) G (W.ap k A F'✝) fun ν => p * ν ^ k * v'✝ ν
  --> ⊢ W.Lin x Gx (t + k) G (W.ap k A (F✝ + F'✝)) fun ν => p * ν ^ k * (v✝ + v'✝) ν
  | add _ _ a c => exact (a.add c).mono (fun _ _ _ => mulVec_add ..) fun _ => (mul_add ..).ge
  | mono _ a c d =>
    --> a✝ : W.Lin x Gx t G' F✝ v✝;  a : ∀ (b : Mem) (l : List (Lt × Lt)), l.length = t → F'✝ b l = F✝ b l
    --> c : v✝ ≤ v'✝;  d : W.Lin x Gx (t + k) G (W.ap k A F✝) fun ν => p * ν ^ k * v✝ ν
    --> ⊢ W.Lin x Gx (t + k) G (W.ap k A F'✝) fun ν => p * ν ^ k * v'✝ ν
    exact d.mono (fun _ u h => congrArg (mulVec _) (a _ _ (by simp [h]))) fun ν => mul_le_mul' le_rfl (c ν)

end Wts

structure Rates where
  (ρ ρ₁ : ℝ≥0)
  one : 1 ≤ ρ ∧ 1 ≤ ρ₁

/-- A rail with its left and right corners. The left one includes a letter. -/
structure Half (c : Rates) (w : Wt) where
  (B X : Lt → Mat I I)
  G : I → Mat I I
  X' : Mat I I
  pos : ∀ μ, 0 ≤ G μ
  step : ∀ μ x, ∑ e, w e μ * qf (G (emb e)) (B e *ᵥ x) ≤ c.ρ * qf (G μ) x
  right : ∑ β, qf (G blank) (X'ᵀ β) ≤ 1
  left : ∀ μ x, ∑ e, w e μ * qf 1 (X e *ᵥ x) ≤ c.ρ₁ * qf (G μ) x

def Half.g {c w} (h : Half c w) : Gauge (I × Z4) I := ⟨(h.G ·.1), fun _ => h.pos _⟩

lemma Aut.bd_one {E M} [Fintype E] {a : Aut E M} {G : Gauge M V} {G' : Gauge M V'} {A} {p : ℝ≥0}
    (h : ∀ m x, ∑ e, a.wt t e m * qf (G.G (a.upd e m)) (A [e] m *ᵥ x) ≤ p * qf (G'.G m) x) : a.Bd t 1 G G' A √p :=
  ⟨by simp, fun m x => by simpa [sz, sum_words_succ] using h m x⟩

def outer {a b} (x : a → ℝ) (y : b → ℝ) (i : a × b) : ℝ := x i.1 * y i.2

lemma kron_outer {a b} (A : Mat a V) (B : Mat b V') (x y) : A ⊗ₖ B *ᵥ outer x y = outer (A *ᵥ x) (B *ᵥ y) := by
  ext; /-> x✝ : a × b  ⊢ (kroneckerMap (fun x1 x2 => x1 * x2) A B *ᵥ outer x y) x✝ = outer (A *ᵥ x) (B *ᵥ y) x✝ -/ simp [outer, mulVec, dotProduct, sum_mul_sum, Fintype.sum_prod_type, mul_mul_mul_comm]

lemma mps_kron (A B : Lt → Mat I I) (l) :
    mps (fun e : Lt × Lt => A e.1 ⊗ₖ B e.2) l = mps A (l.map Prod.fst) ⊗ₖ mps B (l.map Prod.snd) := by
  induction l <;> simp [*, mul_kronecker_mul]

structure Rails extends Wts, Rates where
  u : Half toRates w
  v : Half toRates w'

namespace Rails
variable (R : Rails)

def Gy := R.u.g.prod R.v.g
def BB (e : Lt × Lt) := R.u.B e.1 ⊗ₖ R.v.B e.2
def adv (F : Fld (I × I)) := R.ap 1 (fun l _ => mps R.BB l) F
def XX (e : Lt × Lt) := R.u.X e.1 ⊗ₖ R.v.X e.2
def fin (F : Fld (I × I)) := R.ap 1 (fun l _ => mps R.XX l) F
def clean : Fld (I × I) := fun b l => mps R.BB l *ᵥ outer (R.u.X'ᵀ b.1.1) (R.v.X'ᵀ b.2.1)

end Rails

structure Cost where
  (fx fy fβ fL : ℝ≥0 → ℝ≥0)
  (X₀ eR : ℝ≥0)

def Cost.Ok (c : Cost) (ν X : ℝ≥0) : Prop := c.X₀ * ν ^ 16 ≤ X ∧ c.fx ν * X + c.fy ν ≤ X

/-- The strip is `out`. Its right part is `x`, and `y` is the part of that which continues along the rails. -/
structure Tip (R : Rails) (c : Cost) (out : Fld (I × I)) where
  {J : Type} [fin : Fintype J]
  Gx : Gauge Mem J
  x : Fld J
  y : Fld (I × I)
  t₁ : Fin 15
  y0 : ∀ b, y b [] = R.clean b []
  junk : ∀ t, t < 16 ∧ √(R.sz t Gx x) ≤ c.X₀ ∨ ∃ F, R.Lin x Gx t Gx (x - F) c.fx ∧ R.Lin y R.Gy t Gx F c.fy
  zip : ∀ t : ℕ, t = t₁ ∧ √(R.sz (t + 1) R.Gy (y - R.adv y)) ≤ c.eR ∨ R.Lin x Gx (t + 1) R.Gy (y - R.adv y) c.fβ
  left : ∀ m ≥ 16, R.Lin x Gx m .one (out - R.fin y) c.fL

attribute [instance] Tip.fin

def Rails.tip (R : Rails) (c) : Tip R c (R.fin R.clean) := ⟨.one (K := I), 0, R.clean, 0, fun _ => rfl,
  fun _ => .inr ⟨0, .mono .zero (by simp) zero_le, .mono .zero (by simp) zero_le⟩,
  fun _ => .inr (.mono .zero (by rintro _ (_ | _) <;> simp [adv, Wts.ap, Aut.ap, clean]) zero_le),
  fun _ _ => .mono .zero (by simp) zero_le⟩

-- Left out here: 140 repetitive declarations (vec, St, sz, …, tendsto_dia).
end
end Gap
namespace Tet

/-- Entry `i` of a table with `w` bits per entry. -/
def dig (t w i : ℕ) : ℕ := Nat.mod (Nat.shiftRight t (Nat.mul w i)) (Nat.pow 2 w)

/-- What a plaquette needs to know about the cell at its corner `k`. -/
def half (k : Fin 4) (c : St) : Fin 13 :=
  Fin.ofNat 13 (dig 0x900a702c4218b105105b1236612318423612c70200a902c7218405b1236184210a902c705b10a900 4 (Nat.add (Nat.mul 4 c.1) k.1))

def letter (h : Fin 13) : Fin 6 := Fin.ofNat 6 (dig 0x5555444333210 4 h.1)

/-- Four times the weight of an edge of a plaquette. -/
def ringN (a b : Fin 13) : ℕ :=
  dig 0x10004004000000040000000004000004004040004040… (a table of numbers)

/-- The same bond's letter as seen from the other end. -/
def gl : Fin 6 → Fin 6
  | 0 => 5 | 1 => 3 | 2 => 4 | 3 => 1 | 4 => 2 | 5 => 0

-- Left out here: 7 repetitive declarations (hardN, Znet, lineSum, …, Znet_legs).
open Problem Finset Filter Topology

def ring4 (a b c d : Fin 13) : ℕ := ringN a b * ringN b c * ringN c d * ringN d a

noncomputable def W20 (a b c d : St) : ℝ := ring4 (half 0 a) (half 1 b) (half 2 c) (half 3 d) / 256

noncomputable def hard (i s j u : Fin 6) : ℝ := hardN i s j u / 16

def mult : Fin 6 → ℕ
  | 0 => 4 | 1 => 3 | 2 => 3 | _ => 1

noncomputable def Zhard (n m : ℕ) : ℝ :=
  Znet hard (mult ·) (fun s => mult (gl s)) (fun s => mult (gl s)) (mult ·) n m

lemma ringN_half : ∀ d c c', ringN (half d c) (half (d + 1) c') = gN d c c' * gN (d + 2) c' c := by
  decide +kernel

def halves : Fin 6 → List (Fin 13)
  | 0 => [0] | 1 => [1] | 2 => [2] | 3 => [3, 4, 5] | 4 => [6, 7, 8] | 5 => [9, 10, 11, 12]

lemma hardN_eq : ∀ i s j u, ((halves i).map fun a => ((halves (gl s)).map fun b =>
    bif Nat.beq (ringN a b) 0 then 0 else ((halves (gl j)).map fun c =>
    bif Nat.beq (ringN b c) 0 then 0 else ((halves u).map fun d =>
    ring4 a b c d).sum).sum).sum).sum = 16 * hardN i s j u := by
  decide +kernel

lemma sum_halves (i) (f : Fin 13 → ℕ) :
    ((halves i).map f).sum = ∑ k, (if i = letter k then 1 else 0) * f k := by
  have : ∀ i, halves i = (List.finRange 13).filter (i = letter ·) := by decide +kernel
  simp [Fin.sum_univ_def, List.sum_map_ite, this]

lemma gl_gl : ∀ s, gl (gl s) = s := by decide

lemma Znet_W20 (n m) : Znet W20 1 1 1 1 n m = Zhard n m := by
  let K := fun a b c d => (ring4 a b c d : ℝ) / 256
  let A (d) (k : Fin 13) (c : St) : ℝ := (if k = half d c then 1 else 0 : ℕ)
  let L (k : Fin 13) (i : Fin 6) : ℝ := (if i = letter k then 1 else 0 : ℕ)
  have e1 : W20 = legs K (A 0) (A 1) (A 2) (A 3) := by
    ext a b c d
    --> a b c d : St  ⊢ W20 a b c d = legs K (A 0) (A 1) (A 2) (A 3) a b c d
    rw [legs, Fintype.sum_eq_single (half 0 a, half 1 b, half 2 c, half 3 d)]
    --> ⊢ W20 a b c d = K (half 0 a, half 1 b, half 2 c, half 3 d).1 (half 0 a, half 1 b, half 2 c, half 3 d).2.1 (half 0 a, half 1 b, half 2 c, half 3 d).2.2.1 (half 0 a, half 1 b, half 2 c, half 3 d).2.2.2 * (A 0 (half 0 a, half 1 b, half 2 c, half 3 d).1 a * A 2 (half 0 a, half 1 b, half 2 c, half 3 d).2.2.1 c) * (A 1 (half 0 a, half 1 b, half 2 c, half 3 d).2.1 b * A 3 (half 0 a, half 1 b, half 2 c, half 3 d).2.2.2 d)
    · simp [W20, K, A]
    --> ⊢ ∀ (x : Fin 13 × Fin 13 × Fin 13 × Fin 13), x ≠ (half 0 a, half 1 b, half 2 c, half 3 d) → K x.1 x.2.1 x.2.2.1 x.2.2.2 * (A 0 x.1 a * A 2 x.2.2.1 c) * (A 1 x.2.1 b * A 3 x.2.2.2 d) = 0
    · simp +contextual [A, Prod.ext_iff]; /-> ⊢ ∀ (a_1 a_2 a_3 b_1 : Fin 13), (a_1 = half 0 a → a_2 = half 1 b → a_3 = half 2 c → ¬b_1 = half 3 d) → b_1 = half 3 d → a_2 = half 1 b → a_3 = half 2 c → a_1 = half 0 a → K (half 0 a) (half 1 b) (half 2 c) (half 3 d) = 0 -/ tauto
  have e2 : hard = legs K L (fun k s => L k (gl s)) (fun k s => L k (gl s)) L := by
    ext i s j u
    --> i s j u : Fin 6  ⊢ hard i s j u = legs K L (fun k s => L k (gl s)) (fun k s => L k (gl s)) L i s j u
    have z (x y : ℕ) (h : x = 0 → y = 0) : (bif Nat.beq x 0 then 0 else y) = y := by
      cases x <;> simp_all [Nat.beq]
    have := hardN_eq i s j u
    --> this : (List.map (fun a => (List.map (fun b => bif (ringN a b).beq 0 then 0 else (List.map (fun c => bif (ringN b c).beq 0 then 0 else (List.map (fun d => ring4 a b c d) (halves u)).sum) (halves (gl j))).sum) (halves (gl s))).sum) (halves i)).sum = 16 * hardN i s j u
    simp (disch := intro h; simp [ring4, h]) only [z] at this
    --> this : (List.map (fun a => (List.map (fun b => (List.map (fun c => …) (halves (gl j))).sum) (halves (gl s))).sum) (halves i)).sum = 16 * hardN i s j u
    simp only [sum_halves, mul_sum] at this
    --> this : ∑ x, ∑ x_1, ∑ x_2, ∑ i_1, (if i = letter x then 1 else 0) * ((if gl s = letter x_1 then 1 else 0) * ((if gl j = letter x_2 then 1 else 0) * ((if u = letter i_1 then 1 else 0) * ring4 x x_1 x_2 i_1))) = 16 * hardN i s j u
    rw [hard, show (hardN i s j u : ℝ) / 16 = (16 * hardN i s j u : ℕ) / 256 by push_cast; ring, ← this]
    --> ⊢ ↑(∑ x, ∑ x_1, ∑ x_2, ∑ i_1, (if i = letter x then 1 else 0) * ((if gl s = letter x_1 then 1 else 0) * ((if gl j = letter x_2 then 1 else 0) * ((if u = letter i_1 then 1 else 0) * ring4 x x_1 x_2 i_1)))) / 256 = …
    simp only [legs, Fintype.sum_prod_type, Nat.cast_sum, sum_div, Nat.cast_mul, K, L]
    --> ⊢ ∑ x, ∑ x_1, ∑ x_2, ∑ i_1, ↑(if i = letter x then 1 else 0) * (↑… * (↑… * (↑(if u = letter i_1 then 1 else 0) * ↑(ring4 x x_1 x_2 i_1)))) / 256 = ∑ x, ∑ x_1, ∑ x_2, ∑ x_3, ↑(ring4 x x_1 x_2 x_3) / 256 * (↑(if i = letter x then 1 else 0) * ↑(if gl j = letter x_2 then 1 else 0)) * (↑(if gl s = letter x_1 then 1 else 0) * ↑(if u = letter x_3 then 1 else 0))
    iterate 4 refine sum_congr rfl fun _ _ => ?_
    --> x✝⁷ : Fin 13;  x✝⁶ : x✝⁷ ∈ univ;  x✝⁵ : Fin 13;  x✝⁴ : x✝⁵ ∈ univ;  x✝³ : Fin 13;  x✝² : x✝³ ∈ univ
    --> x✝¹ : Fin 13;  x✝ : x✝¹ ∈ univ
    --> ⊢ ↑(if i = letter x✝⁷ then 1 else 0) * (↑(if gl s = letter x✝⁵ then 1 else 0) * (↑(if gl j = letter x✝³ then 1 else 0) * (↑(if u = letter x✝¹ then 1 else 0) * ↑(ring4 x✝⁷ x✝⁵ x✝³ x✝¹)))) / 256 = ↑(ring4 x✝⁷ x✝⁵ x✝³ x✝¹) / 256 * (↑(if i = letter x✝⁷ then 1 else 0) * ↑(if gl j = letter x✝³ then 1 else 0)) * (↑(if gl s = letter x✝⁵ then 1 else 0) * ↑(if u = letter x✝¹ then 1 else 0))
    ring
  rw [Zhard, e1, e2, Znet_legs, Znet_legs]
  refine sum_congr rfl fun k _ => congrArg _ (congrArg₂ _
    (prod_congr rfl fun _ _ => lineSum_congr (B' := fun k s => L k (gl s)) ?_ ?_ ?_ ?_ _ _)
    (prod_congr rfl fun _ _ => lineSum_congr (A' := fun k s => L k (gl s)) ?_ ?_ ?_ ?_ _ _)) <;>
    simp only [dotProduct, A, L, Pi.one_apply] <;> norm_cast0 <;> clear * - <;> decide +kernel

def cornerAt (i j : ℤ) : Fin 4 → Site
  | 0 => cellAt i j 0 | 1 => cellAt i j 1 | 2 => cellAt (i + 1) j 0 | 3 => cellAt i (j + 1) 1

lemma cornerAt_next (i j k) : cornerAt i j k + vec k = cornerAt i j (k + 1) := by
  fin_cases k <;> simp [cornerAt, cellAt, vec] <;> omega

noncomputable def pw (n m : ℕ) (σ : Cfg) : ℝ := ∏ i ∈ range n, ∏ j ∈ range m,
  W20 (σ (cornerAt i j 0)) (σ (cornerAt i j 1)) (σ (cornerAt i j 2)) (σ (cornerAt i j 3))

def halfEdge (t : ℕ × ℕ × Fin 4 × Bool) : Site × Fin 4 :=
  bif t.2.2.2 then (cornerAt t.1 t.2.1 t.2.2.1, t.2.2.1) else (cornerAt t.1 t.2.1 (t.2.2.1 + 1), t.2.2.1 + 2)

lemma halfEdge_inj : halfEdge.Injective := by
  rintro ⟨i, j, k, b⟩ ⟨i', j', k', b'⟩ h
  --> i j : ℕ;  k : Fin 4;  b : Bool;  i' j' : ℕ;  k' : Fin 4;  b' : Bool
  --> h : halfEdge (i, j, k, b) = halfEdge (i', j', k', b')  ⊢ (i, j, k, b) = (i', j', k', b')
  obtain ⟨h1, h2⟩ := Prod.ext_iff.1 h
  --> h1 : (halfEdge (i, j, k, b)).1 = (halfEdge (i', j', k', b')).1
  --> h2 : (halfEdge (i, j, k, b)).2 = (halfEdge (i', j', k', b')).2
  clear h
  cases b <;> cases b' <;> simp only [halfEdge, cond, add_left_inj] at h1 h2 <;> subst h2 <;>
    first | fin_cases k | fin_cases k'
  --> h1 : cornerAt (↑i) (↑j) ((fun i => i) ⟨0, ⋯⟩ + 1) = cornerAt (↑i') (↑j') ((fun i => i) ⟨0, ⋯⟩ + 1)
  --> ⊢ (i, j, (fun i => i) ⟨0, ⋯⟩, false) = (i', j', (fun i => i) ⟨0, ⋯⟩, false)
  all_goals simp [cornerAt, cellAt] at h1 ⊢; omega

lemma corner_mem {n m i j : ℕ} (hi : i < n) (hj : j < m) (k) : cornerAt i j k ∈ dia (n + 1) (m + 1) := by
  fin_cases k <;> simp only [mem_dia, cornerAt, cellAt] <;> omega

lemma pw_bounds (n m σ) : fw (dia (n + 1) (m + 1)) σ ≤ pw n m σ ∧ pw n m σ ≤ fw (dia n m) σ := by
  let g (e : Site × Fin 4) : ℝ := gN e.2 (σ e.1) (σ (e.1 + vec e.2)) / 2
  have e1 (R) : fw R σ = ∏ e ∈ R ×ˢ univ with e.1 + vec e.2 ∈ R, g e := by
    rw [prod_filter, prod_product]
    --> ⊢ fw R σ = ∏ x ∈ R, ∏ y, if (x, y).1 + vec (x, y).2 ∈ R then g (x, y) else 1
    simp [fw, fe, g, ite_div]
  have e2 : pw n m σ = ∏ e ∈ (range n ×ˢ range m ×ˢ univ).image halfEdge, g e := by
    have this (i j k) : cornerAt i j (k + 1) + vec (k + 2) = cornerAt i j k := by
      simp [← cornerAt_next, vec_opp]
    simp only [prod_image halfEdge_inj.injOn, prod_product, Fintype.prod_prod_type, Fintype.prod_bool,
      halfEdge, cond, g, this]
    --> ⊢ pw n m σ = ∏ x ∈ range n, ∏ x_1 ∈ range m, ∏ x_2, ↑(gN x_2 (σ (cornerAt (↑x) (↑x_1) x_2)) (σ (cornerAt (↑x) (↑x_1) x_2 + vec x_2))) / 2 * (↑(gN (x_2 + 2) (σ (cornerAt (↑x) (↑x_1) (x_2 + 1))) (σ (cornerAt (↑x) (↑x_1) x_2))) / 2)
    refine prod_congr rfl fun i _ => prod_congr rfl fun j _ => ?_
    --> i : ℕ;  x✝¹ : i ∈ range n;  j : ℕ;  x✝ : j ∈ range m
    --> ⊢ W20 (σ (cornerAt (↑i) (↑j) 0)) (σ (cornerAt (↑i) (↑j) 1)) (σ (cornerAt (↑i) (↑j) 2)) (σ (cornerAt (↑i) (↑j) 3)) = ∏ x, ↑(gN x (σ (cornerAt (↑i) (↑j) x)) (σ (cornerAt (↑i) (↑j) x + vec x))) / 2 * (↑(gN (x + 2) (σ (cornerAt (↑i) (↑j) (x + 1))) (σ (cornerAt (↑i) (↑j) x))) / 2)
    simp only [cornerAt_next, Fin.prod_univ_four, W20, ring4]
    have r := ringN_half
    --> r : ∀ (d : Fin 4) (c c' : St), ringN (half d c) (half (d + 1) c') = gN d c c' * gN (d + 2) c' c
    --> ⊢ (long)
    erw [r 0, r 1, r 2, r 3]
    simp; ring
  have k {s t : Finset _} (h : s ⊆ t) : ∏ e ∈ t, g e ≤ ∏ e ∈ s, g e :=
    prod_le_prod_of_subset_of_le_one h (fun _ _ => by positivity) fun _ _ _ =>
      (div_le_one two_pos).2 (mod_cast gN_le ..)
  rw [e1, e1, e2]
  --> ⊢ ∏ e ∈ dia (n + 1) (m + 1) ×ˢ univ with e.1 + vec e.2 ∈ dia (n + 1) (m + 1), g e ≤ ∏ e ∈ image halfEdge (range n ×ˢ range m ×ˢ univ), g e ∧ ∏ e ∈ image halfEdge (range n ×ˢ range m ×ˢ univ), g e ≤ ∏ e ∈ dia n m ×ˢ univ with e.1 + vec e.2 ∈ dia n m, g e
  refine ⟨k (image_subset_iff.2 ?_), k ?_⟩
  --> ⊢ ∀ x ∈ range n ×ˢ range m ×ˢ univ, halfEdge x ∈ {e ∈ dia (n + 1) (m + 1) ×ˢ univ | e.1 + vec e.2 ∈ dia (n + 1) (m + 1)}
  · rintro ⟨i, j, d, b⟩ h
    --> i j : ℕ;  d : Fin 4;  b : Bool;  h : (i, j, d, b) ∈ range n ×ˢ range m ×ˢ univ
    --> ⊢ halfEdge (i, j, d, b) ∈ {e ∈ dia (n + 1) (m + 1) ×ˢ univ | e.1 + vec e.2 ∈ dia (n + 1) (m + 1)}
    have c := corner_mem (n := n) (m := m) (i := i) (j := j) (by grind) (by grind)
    --> c : ∀ (k : Fin 4), cornerAt (↑i) (↑j) k ∈ dia (n + 1) (m + 1)
    cases b <;> simp [halfEdge, c, cornerAt_next]
    --> h : (i, j, d, false) ∈ range n ×ˢ range m ×ˢ univ
    --> ⊢ cornerAt (↑i) (↑j) (d + 1) + vec (d + 2) ∈ dia (n + 1) (m + 1)
    simp [← cornerAt_next, vec_opp, c]
  --> ⊢ {e ∈ dia n m ×ˢ univ | e.1 + vec e.2 ∈ dia n m} ⊆ image halfEdge (range n ×ˢ range m ×ˢ univ)
  · rintro ⟨p, d⟩ h
    --> p : Site;  d : Fin 4;  h : (p, d) ∈ {e ∈ dia n m ×ˢ univ | e.1 + vec e.2 ∈ dia n m}
    --> ⊢ (p, d) ∈ image halfEdge (range n ×ˢ range m ×ˢ univ)
    simp only [mem_filter, mem_product, mem_univ, and_true] at h
    --> h : p ∈ dia n m ∧ p + vec d ∈ dia n m
    obtain ⟨⟨i, j, b⟩, -, rfl⟩ := Finset.mem_map.1 h.1
    --> i j : ℕ;  b : Fin 2
    --> h : { toFun := fun t => cellAt (↑t.1) (↑t.2.1) t.2.2, inj' := dia._proof_1 } (i, j, b) ∈ dia n m ∧ { toFun := fun t => cellAt (↑t.1) (↑t.2.1) t.2.2, inj' := dia._proof_1 } (i, j, b) + vec d ∈ dia n m
    --> ⊢ ({ toFun := fun t => cellAt (↑t.1) (↑t.2.1) t.2.2, inj' := dia._proof_1 } (i, j, b), d) ∈ …
    refine mem_image.2 ⟨![![(i, j, 0, true), (i, j, 3, false), (i - 1, j, 2, true), (i - 1, j, 1, false)],
      ![(i, j - 1, 2, false), (i, j, 1, true), (i, j, 0, false), (i, j - 1, 3, true)]] b d, ?_⟩
    --> ⊢ ![![(i, j, 0, true), (i, j, 3, false), (i - 1, j, 2, true), (i - 1, j, 1, false)], ![(i, j - 1, 2, false), (i, j, 1, true), (i, j, 0, false), (i, j - 1, 3, true)]] b d ∈ range n ×ˢ range m ×ˢ univ ∧ halfEdge (![![(i, j, 0, true), (i, j, 3, false), (i - 1, j, 2, true), (i - 1, j, 1, false)], ![(i, j - 1, 2, false), (i, j, 1, true), (i, j, 0, false), (i, j - 1, 3, true)]] b d) = …
    fin_cases b <;> fin_cases d <;> simp [mem_dia, cellAt, vec, halfEdge, cornerAt] at h ⊢ <;> omega

lemma Ex_pw (n m) : Ex (pw n m) = Zhard n m / 20 ^ (m * (n + 1) + n * (m + 1)) := by
  have := Ex_comp (V := Fin m × Fin (n + 1) ⊕ Fin n × Fin (m + 1))
    (e := Sum.elim (fun t => cellAt t.2.val t.1.val 0) fun t => cellAt t.1.val t.2.val 1)
    (by rintro (a | a) (b | b) <;> simp [cellAt, Prod.ext_iff] <;> omega)
    fun τ => ∏ x, ∏ y, W20 (τ (.inl (y, x.castSucc))) (τ (.inr (x, y.castSucc)))
      (τ (.inl (y, x.succ))) (τ (.inr (x, y.succ)))
  refine Eq.trans (congrArg Ex (funext fun σ => ?_)) (this.trans (congrArg₂ _ ?_ (by simp)))
  --> σ : Cfg  ⊢ (long)
  · simp [pw, prod_range, cornerAt]
  --> ⊢ ∑ τ, ∏ x, ∏ y, W20 (τ (Sum.inl (y, x.castSucc))) (τ (Sum.inr (x, y.castSucc))) (τ (Sum.inl (y, x.succ))) (τ (Sum.inr (x, y.succ))) = Zhard n m
  rw [← Znet_W20, Znet, ← Fintype.sum_prod_type']
  --> ⊢ … = ∑ x, ((∏ y, 1 (x.1 y 0) * 1 (x.1 y (Fin.last n))) * ∏ x_1, 1 (x.2 x_1 0) * 1 (x.2 x_1 (Fin.last m))) * ∏ x_1, ∏ y, W20 (x.1 y x_1.castSucc) (x.2 x_1 y.castSucc) (x.1 y x_1.succ) (x.2 x_1 y.succ)
  exact Fintype.sum_equiv ((Equiv.sumArrowEquivProdArrow ..).trans
    ((Equiv.curry ..).prodCongr (Equiv.curry ..))) _ _ fun τ => by simp

lemma Ex_pw_bounds (n m) : Ex (fw (dia (n + 1) (m + 1))) ≤ Ex (pw n m) ∧ Ex (pw n m) ≤ Ex (fw (dia n m)) := by
  have d : Dep (pw n m) (dia (n + 1) (m + 1)) := fun σ τ h =>
    prod_congr rfl fun i hi => prod_congr rfl fun j hj => by
      --> σ τ : Cfg;  h : ∀ p ∈ dia (n + 1) (m + 1), σ p = τ p;  i : ℕ;  hi : i ∈ range n;  j : ℕ
      --> hj : j ∈ range m
      --> ⊢ W20 (σ (cornerAt (↑i) (↑j) 0)) (σ (cornerAt (↑i) (↑j) 1)) (σ (cornerAt (↑i) (↑j) 2)) (σ (cornerAt (↑i) (↑j) 3)) = W20 (τ (cornerAt (↑i) (↑j) 0)) (τ (cornerAt (↑i) (↑j) 1)) (τ (cornerAt (↑i) (↑j) 2)) (τ (cornerAt (↑i) (↑j) 3))
      simp only [h _ (corner_mem (mem_range.1 hi) (mem_range.1 hj) _)]
  exact ⟨Ex_mono (dep_fw _) d fun σ => (pw_bounds n m σ).1, Ex_mono d (dep_fw _) fun σ => (pw_bounds n m σ).2⟩

lemma Zhard_pos (n m) : 0 < Zhard n m := by
  simpa [Ex_pw] using (Ex_fw_pos _).trans_le (Ex_pw_bounds n m).1

theorem tendsto_Zhard : Tendsto (fun n : ℕ × ℕ => Real.log (Zhard n.1 n.2) / (n.1 * n.2))
    (atTop ×ˢ atTop) (𝓝 (2 * value)) := by
  have a := (tendsto_add_div 1).comp (tendsto_fst (g := (atTop : Filter ℕ)))
  --> a : Tendsto ((fun n => ↑(n + 1) / ↑n) ∘ Prod.fst) (atTop ×ˢ atTop) (𝓝 1)
  have b := (tendsto_add_div 1).comp (tendsto_snd (f := (atTop : Filter ℕ)))
  --> b : Tendsto ((fun n => ↑(n + 1) / ↑n) ∘ Prod.snd) (atTop ×ˢ atTop) (𝓝 1)
  have c := (a.add b).mul_const (Real.log 20)
  --> c : Tendsto (fun x => (((fun n => ↑(n + 1) / ↑n) ∘ Prod.fst) x + ((fun n => ↑(n + 1) / ↑n) ∘ Prod.snd) x) * Real.log 20) (atTop ×ˢ atTop) (𝓝 ((1 + 1) * Real.log 20))
  have lo := c.sub (((tendsto_dia.comp ((tendsto_add_atTop_nat 1).prodMap
    (tendsto_add_atTop_nat 1))).const_mul 2).mul (a.mul b))
  --> lo : Tendsto (fun x => (((fun n => ↑(n + 1) / ↑n) ∘ Prod.fst) x + ((fun n => ↑(n + 1) / ↑n) ∘ Prod.snd) x) * Real.log 20 - 2 * ((fun n => cost (dia n.1 n.2) / ↑(#(dia n.1 n.2))) ∘ Prod.map (fun a => a + 1) fun a => a + 1) x * (((fun n => ↑(n + 1) / ↑n) ∘ Prod.fst) x * ((fun n => ↑(n + 1) / ↑n) ∘ Prod.snd) x)) (atTop ×ˢ atTop) (𝓝 ((1 + 1) * Real.log 20 - 2 * rate * (1 * 1)))
  rw [mul_one, mul_one] at lo
  --> lo : Tendsto … (atTop ×ˢ atTop) (𝓝 ((1 + 1) * Real.log 20 - 2 * rate))
  rw [show 2 * value = (1 + 1) * Real.log 20 - 2 * rate by rw [value_eq]; /-> ⊢ 2 * (Real.log 20 - rate) = (1 + 1) * Real.log 20 - 2 * rate -/ ring]
  --> ⊢ Tendsto … (atTop ×ˢ atTop) (𝓝 ((1 + 1) * Real.log 20 - 2 * rate))
  have e (n m) : Real.log (Zhard n m) =
      Real.log (Ex (pw n m)) + (m * (n + 1) + n * (m + 1)) * Real.log 20 := by
    simp [Ex_pw, Real.log_div (Zhard_pos n m).ne']
  refine tendsto_of_tendsto_of_tendsto_of_le_of_le' lo (c.sub (tendsto_dia.const_mul 2)) ?_ ?_ <;>
    filter_upwards [(eventually_gt_atTop 0).prod_mk (eventually_gt_atTop 0)] with n ⟨h1, h2⟩
  --> n : ℕ × ℕ;  h1 : 0 < n.1;  h2 : 0 < n.2
  --> ⊢ (((fun n => ↑(n + 1) / ↑n) ∘ Prod.fst) n + ((fun n => ↑(n + 1) / ↑n) ∘ Prod.snd) n) * Real.log 20 - 2 * ((fun n => cost (dia n.1 n.2) / ↑(#(dia n.1 n.2))) ∘ Prod.map (fun a => a + 1) fun a => a + 1) n * (((fun n => ↑(n + 1) / ↑n) ∘ Prod.fst) n * ((fun n => ↑(n + 1) / ↑n) ∘ Prod.snd) n) ≤ …
  · grw [e, ← Real.log_le_log (Ex_fw_pos _) (Ex_pw_bounds _ _).1]
    --> ⊢ … ≤ (Real.log (Ex (fw (dia (n.1 + 1) (n.2 + 1)))) + (↑n.2 * (↑n.1 + 1) + ↑n.1 * (↑n.2 + 1)) * Real.log 20) / (↑n.1 * ↑n.2)
    apply le_of_eq; simp [cost]; field_simp; /-> ⊢ ((↑n.1 + 1) * ↑n.2 + ↑n.1 * (↑n.2 + 1)) * Real.log 20 - -… = Real.log (Ex (fw (dia (n.1 + 1) (n.2 + 1)))) + ((↑n.1 + 1) * ↑n.2 + ↑n.1 * (↑n.2 + 1)) * Real.log 20 -/ ring
  --> n : ℕ × ℕ;  h1 : 0 < n.1;  h2 : 0 < n.2
  --> ⊢ … ≤ (((fun n => ↑(n + 1) / ↑n) ∘ Prod.fst) n + ((fun n => ↑(n + 1) / ↑n) ∘ Prod.snd) n) * Real.log 20 - 2 * (cost (dia n.1 n.2) / ↑(#(dia n.1 n.2)))
  · grw [e, Real.log_le_log ((Ex_fw_pos _).trans_le (Ex_pw_bounds _ _).1) (Ex_pw_bounds _ _).2]
    --> ⊢ (Real.log (Ex (fw (dia n.1 n.2))) + (↑n.2 * (↑n.1 + 1) + ↑n.1 * (↑n.2 + 1)) * Real.log 20) / (↑n.1 * ↑n.2) ≤ …
    apply le_of_eq; simp [cost]; field_simp; /-> ⊢ Real.log (Ex (fw (dia n.1 n.2))) + … = (↑n.2 * (↑n.1 + 1) + ↑n.1 * (↑n.2 + 1)) * Real.log 20 - -Real.log (Ex (fw (dia n.1 n.2))) -/ ring

end Tet

end

section -- S.Grid



/-! Rectangles of vertices. -/

namespace Sem
open Finset Gap
noncomputable section
set_option maxHeartbeats 200000

export Tet (gl gl_gl)
attribute [simp] gl_gl

abbrev Wd := List Lt
scoped notation "ws" => words Lt
def bar (a : Wd) : Wd := (a.map gl).reverse

variable {a b s u a' b' s' u' : Wd} {i j x y : Lt} {n m : ℕ} {K R : Type} [AddCommMonoid R]

@[simp] lemma gl_inj : gl i = gl j ↔ i = j := (Function.Involutive.injective gl_gl).eq_iff
@[simp] lemma bar_nil : bar [] = [] := rfl
@[simp] lemma bar_cons : bar (i :: a) = bar a ++ [gl i] := by simp [bar]
@[simp] lemma bar_append : bar (a ++ b) = bar b ++ bar a := by simp [bar]
@[simp] lemma bar_bar (a) : bar (bar a) = a := by induction a <;> simp [*]
@[simp] lemma bar_inj : bar a = bar b ↔ a = b := (Function.Involutive.injective bar_bar).eq_iff
@[simp, grind =] lemma length_bar (a) : (bar a).length = a.length := by simp [bar]
lemma sum_gl (f : Lt → R) : ∑ i, f (gl i) = ∑ i, f i := (Function.Involutive.bijective gl_gl).sum_comp f
lemma sum_bar (n) (f : Wd → R) : ∑ a ∈ ws n, f (bar a) = ∑ a ∈ ws n, f a := sum_words_inv bar_bar length_bar n f
lemma sum_ws {E} [Fintype E] {f g : _ → R} (h : ∀ a, a.length = n → f a = g a) : ∑ a ∈ words E n, f a = ∑ a ∈ words E n, g a :=
  sum_congr rfl (by simpa)
lemma ch_gl : ∀ i, ch (gl i) = 3 - ch i := by decide
@[simp] lemma chg_append : chg (a ++ b) = chg a + chg b := by simp [chg]
lemma chg_bar : chg (bar a) = 3 * a.length - chg a := by induction a <;> simp [ch_gl, *]; /-> head✝ : Lt;  tail✝ : List Lt;  tail_ih✝ : chg (bar tail✝) = 3 * ↑tail✝.length - chg tail✝  ⊢ 3 * ↑tail✝.length - chg tail✝ + (3 - ch head✝) = 3 * (↑tail✝.length + 1) - (ch head✝ + chg tail✝) -/ ring

section
variable (S : Finset K) (u : K) (f : K → ℝ)
@[simp] lemma sum_ind₁ : ∑ v ∈ S, ind (u = v) * f v = ind (u ∈ S) * f u := by classical simp [ind]
@[simp] lemma sum_ind₂ : ∑ v ∈ S, ind (v = u) * f v = ind (u ∈ S) * f u := by classical simp [ind]
@[simp] lemma sum_ind₃ : ∑ v ∈ S, f v * ind (u = v) = ind (u ∈ S) * f u := by classical simp [ind]
@[simp] lemma sum_ind₄ : ∑ v ∈ S, f v * ind (v = u) = ind (u ∈ S) * f u := by classical simp [ind]
end

/-- The legs are left, top, right and bottom. -/
abbrev Vx (A B : Type) := A → B → A → B → ℝ

@[simp] def pile (S : Finset K) (X : Vx Lt K) : Vx Wd K
  | [], u, [], s => ind (u = s)
  | i :: a, u, j :: b, s => ∑ v ∈ S, X i u j v * pile S X a v b s
  | [], _, _ :: _, _ | _ :: _, _, [], _ => 0

@[simp] def sw {A B} (X : Vx A B) : Vx B A := fun a u b s => X u a s b
abbrev line (X : Vx Lt Lt) := sw (pile univ (sw X))
abbrev grid (X m) := pile (ws m) (line X)

lemma pile_append {S : Finset K} {X u s} (h : a.length = b.length) (k : u ∈ S) :
    pile S X (a ++ a') u (b ++ b') s = ∑ v ∈ S, pile S X a u b v * pile S X a' v b' s := by
  induction a generalizing b u <;> cases b <;> simp at h
  --> h : True  ⊢ pile S X ([] ++ a') u ([] ++ b') s = ∑ v ∈ S, pile S X [] u [] v * pile S X a' v b' s
  · simp [k]
  --> head✝¹ : Lt;  tail✝¹ : List Lt
  --> tail_ih✝ : ∀ {b : Wd} {u : K}, tail✝¹.length = List.length b → u ∈ S → pile S X (tail✝¹ ++ a') u (b ++ b') s = ∑ v ∈ S, pile S X tail✝¹ u b v * pile S X a' v b' s
  --> head✝ : Lt;  tail✝ : List Lt;  h : tail✝¹.length = tail✝.length
  --> ⊢ pile S X (head✝¹ :: tail✝¹ ++ a') u (head✝ :: tail✝ ++ b') s = ∑ v ∈ S, pile S X (head✝¹ :: tail✝¹) u (head✝ :: tail✝) v * pile S X a' v b' s
  · rename_i ih _ _
    --> ih : ∀ {b : Wd} {u : K}, tail✝¹.length = List.length b → u ∈ S → pile S X (tail✝¹ ++ a') u (b ++ b') s = ∑ v ∈ S, pile S X tail✝¹ u b v * pile S X a' v b' s
    simp +contextual [ih h, mul_sum, sum_mul, mul_assoc]; /-> ⊢ ∑ x ∈ S, ∑ i ∈ S, X head✝¹ u head✝ x * (pile S X tail✝¹ x tail✝ i * pile S X a' i b' s) = ∑ v ∈ S, ∑ x ∈ S, X head✝¹ u head✝ x * (pile S X tail✝¹ x tail✝ v * pile S X a' v b' s) -/ exact sum_comm

lemma pile_nonneg {S : Finset K} {X : Vx _ _} (h : ∀ i u j s, 0 ≤ X i u j s) (a u b s) : 0 ≤ pile S X a u b s := by
  fun_induction pile <;> simp [ind_nonneg, sum_nonneg, mul_nonneg, *]

lemma grid_nil {X} : pile {[]} (line X) a [] b [] = ind (a = b) := by induction a generalizing b <;> cases b <;> simp_all [ind_and]

lemma grid_cons {X} : grid X (m + 1) a (y :: u) b (x :: s) = ∑ c ∈ ws a.length, pile univ X a y c x * grid X m c u b s := by
  induction a generalizing b y u <;> cases b <;> simp [sum_words_succ, ind_and, mul_sum, sum_mul, *]
  --> tail✝¹ : List Lt
  --> tail_ih✝ : ∀ {b u : Wd} {y : Lt}, grid X (m + 1) tail✝¹ (y :: u) b (x :: s) = ∑ c ∈ ws tail✝¹.length, pile univ X tail✝¹ y c x * grid X m c u b s
  --> tail✝ : List Lt
  --> ⊢ ∑ x_1, ∑ w ∈ ws m, ∑ x_2 ∈ ws tail✝¹.length, ∑ i, X head✝¹ y i x_1 * pile univ (sw X) u i w head✝ * (pile univ X tail✝¹ x_1 x_2 x * grid X m x_2 w tail✝ s) = ∑ x_1, ∑ w ∈ ws tail✝¹.length, ∑ x_2 ∈ ws m, ∑ i, X head✝¹ y x_1 i * pile univ X tail✝¹ i w x * (pile univ (sw X) u x_1 x_2 head✝ * pile (ws m) (line X) w x_2 tail✝ s)
  sums 3 2 1 0; /-> x✝⁶ : x✝⁷ ∈ univ;  x✝⁴ : x✝⁵ ∈ ws tail✝¹.length;  x✝² : x✝³ ∈ ws m;  x✝ : x✝¹ ∈ univ  ⊢ X head✝¹ y x✝⁷ x✝¹ * pile univ (sw X) u x✝⁷ x✝³ head✝ * (pile univ X tail✝¹ x✝¹ x✝⁵ x * grid X m x✝⁵ x✝³ tail✝ s) = X head✝¹ y x✝⁷ x✝¹ * pile univ X tail✝¹ x✝¹ x✝⁵ x * (pile univ (sw X) u x✝⁷ x✝³ head✝ * pile (ws m) (line X) x✝⁵ x✝³ tail✝ s) -/ ring

class Model where
  V : Vx Lt Lt
  rot : ∀ i u j s, V i u j s = V s (gl i) u (gl j)
  charge : ∀ {i u j s}, V i u j s ≠ 0 → ch i + ch s = ch j + ch u + 2

export Model (V)
variable [Model]

lemma col_eq : pile univ V a y b x = line V (gl y) b (gl x) a := by
  induction a generalizing b y <;> cases b <;> simp [*]
  --> tail✝¹ : List Lt
  --> tail_ih✝ : ∀ {b : Wd} {y : Lt}, pile univ V tail✝¹ y b x = line V (gl y) b (gl x) tail✝¹
  --> tail✝ : List Lt
  --> ⊢ ∑ x_1, V head✝¹ y head✝ x_1 * pile univ (sw V) tail✝ (gl x_1) tail✝¹ (gl x) = ∑ v, V (gl y) head✝ v head✝¹ * pile univ (sw V) tail✝ v tail✝¹ (gl x)
  rw [← sum_gl]; /-> ⊢ ∑ i, V head✝¹ y head✝ (gl i) * pile univ (sw V) tail✝ (gl (gl i)) tail✝¹ (gl x) = … -/ simp [Model.rot (gl y)]

lemma line_bar : line V i (bar u) j (bar s) = line V (gl j) s (gl i) u := by
  have z (a b i j) (h : a.length ≠ b.length) : pile univ (sw V) a i b j = 0 := by fun_induction pile <;> simp_all
  by_cases h : u.length = s.length
  swap; /-> h : ¬List.length u = List.length s -/ · simp [z, h, Ne.symm h]
  --> h : List.length u = List.length s
  induction u generalizing s j <;> cases s <;> simp at h
  --> h : True  ⊢ line V i (bar []) j (bar []) = line V (gl j) [] (gl i) []
  · simp [eq_comm]
  --> tail✝¹ : List Lt
  --> tail_ih✝ : ∀ {s : Wd} {j : Lt}, tail✝¹.length = List.length s → line V i (bar tail✝¹) j (bar s) = line V (gl j) s (gl i) tail✝¹
  --> tail✝ : List Lt;  h : tail✝¹.length = tail✝.length
  --> ⊢ line V i (bar (head✝¹ :: tail✝¹)) j (bar (head✝ :: tail✝)) = line V (gl j) (head✝ :: tail✝) (gl i) (head✝¹ :: tail✝¹)
  rename_i ih _ _
  --> ih : ∀ {s : Wd} {j : Lt}, tail✝¹.length = List.length s → line V i (bar tail✝¹) j (bar s) = line V (gl j) s (gl i) tail✝¹
  simp only [sw] at ih
  --> ih : ∀ {s : Wd} {j : Lt}, tail✝¹.length = List.length s → pile univ (sw V) (bar tail✝¹) i (bar s) j = pile univ (sw V) s (gl j) tail✝¹ (gl i)
  simp [pile_append, h, ih h, ind]
  --> ⊢ ∑ x, pile univ (sw V) tail✝ (gl x) tail✝¹ (gl i) * V x (gl head✝¹) j (gl head✝) = ∑ v, V (gl j) head✝ v head✝¹ * pile univ (sw V) tail✝ v tail✝¹ (gl i)
  rw [← sum_gl]; congr! 1
  --> x✝ : Fin 6;  a✝ : x✝ ∈ univ
  --> ⊢ pile univ (sw V) tail✝ (gl (gl x✝)) tail✝¹ (gl i) * V (gl x✝) (gl head✝¹) j (gl head✝) = V (gl j) head✝ x✝ head✝¹ * pile univ (sw V) tail✝ x✝ tail✝¹ (gl i)
  rw [Model.rot, Model.rot]; /-> ⊢ … * V (gl j) (gl (gl head✝)) (gl (gl x✝)) (gl (gl head✝¹)) = … -/ simp [mul_comm]

lemma grid_rot (ha : a.length = n) (hu : u.length = m) (hs : s.length = m) : grid V m a u b s = grid V n s (bar a) u (bar b) := by
  subst hu
  --> hs : List.length s = List.length u  ⊢ grid V (List.length u) a u b s = grid V n s (bar a) u (bar b)
  induction u generalizing a s <;> cases s <;> simp at hs
  --> hs : True  ⊢ grid V [].length a [] b [] = grid V n [] (bar a) [] (bar b)
  · simp [grid, grid_nil]
  --> head✝¹ : Lt;  tail✝¹ : List Lt
  --> tail_ih✝ : ∀ {a s : Wd}, List.length a = n → List.length s = tail✝¹.length → grid V tail✝¹.length a tail✝¹ b s = grid V n s (bar a) tail✝¹ (bar b)
  --> head✝ : Lt;  tail✝ : List Lt;  hs : tail✝.length = tail✝¹.length
  --> ⊢ grid V (head✝¹ :: tail✝¹).length a (head✝¹ :: tail✝¹) b (head✝ :: tail✝) = grid V n (head✝ :: tail✝) (bar a) (head✝¹ :: tail✝¹) (bar b)
  rename_i ih _ _
  --> ih : ∀ {a s : Wd}, List.length a = n → List.length s = tail✝¹.length → grid V tail✝¹.length a tail✝¹ b s = grid V n s (bar a) tail✝¹ (bar b)
  rw [List.length_cons, grid_cons, ha, ← sum_bar]
  --> ⊢ ∑ a_1 ∈ ws n, pile univ V a head✝¹ (bar a_1) head✝ * grid V tail✝¹.length (bar a_1) tail✝¹ b tail✝ = …
  exact sum_ws fun c h => by rw [ih (by simpa) hs, col_eq, ← line_bar, bar_bar]

lemma pile_charge {S : Finset K} {X : Vx _ _} (f : K → Z4) {c u s} (h : ∀ {i u j s}, X i u j s ≠ 0 → u ∈ S → ch i + f s = ch j + f u + c)
    (z : pile S X a u b s ≠ 0) (k : u ∈ S) : chg a + f s = chg b + f u + a.length * c := by
  fun_induction pile
  --> z : ind (u✝ = s✝) ≠ 0;  k : u✝ ∈ S  ⊢ chg [] + f s✝ = chg [] + f u✝ + ↑[].length * c
  · simp_all [ind]
  --> i✝ : Lt;  a✝ : List Lt;  j✝ : Lt;  b✝ : List Lt
  --> ih1✝ : ∀ (v : K), pile S X a✝ v b✝ s✝ ≠ 0 → v ∈ S → chg a✝ + f s✝ = chg b✝ + f v + ↑a✝.length * c
  --> z : ∑ v ∈ S, X i✝ u✝ j✝ v * pile S X a✝ v b✝ s✝ ≠ 0;  k : u✝ ∈ S
  --> ⊢ chg (i✝ :: a✝) + f s✝ = chg (j✝ :: b✝) + f u✝ + ↑(i✝ :: a✝).length * c
  · rename_i ih
    --> ih : ∀ (v : K), pile S X a✝ v b✝ s✝ ≠ 0 → v ∈ S → chg a✝ + f s✝ = chg b✝ + f v + ↑a✝.length * c
    obtain ⟨v, l, z⟩ := exists_ne_zero_of_sum_ne_zero z
    --> v : K;  l : v ∈ S;  z : X i✝ u✝ j✝ v * pile S X a✝ v b✝ s✝ ≠ 0
    simp at z ⊢
    --> z : ¬X i✝ u✝ j✝ v = 0 ∧ ¬pile S X a✝ v b✝ s✝ = 0
    --> ⊢ ch i✝ + chg a✝ + f s✝ = ch j✝ + chg b✝ + f u✝ + (↑a✝.length + 1) * c
    linear_combination h z.1 k + ih v z.2 l
  --> head✝ : Lt;  tail✝ : List Lt;  z : 0 ≠ 0;  k : x✝¹ ∈ S
  --> ⊢ chg [] + f x✝ = chg (head✝ :: tail✝) + f x✝¹ + ↑[].length * c
  all_goals simp at z

lemma grid_charge (z : grid V m a u b s ≠ 0) (k : u ∈ ws m) : chg a + chg s = chg b + chg u + a.length * (m * 2) :=
  pile_charge chg (fun z k => by
    --> ⊢ ch i✝ + chg s✝ = ch j✝ + chg u✝ + ↑m * 2
    have := pile_charge (X := sw V) (c := -2) ch (fun z _ => by linear_combination -Model.charge z) z (mem_univ _)
    --> this : chg u✝ + ch j✝ = chg s✝ + ch i✝ + ↑u✝.length * -2
    rw [mem_words.1 k] at this
    --> this : chg u✝ + ch j✝ = chg s✝ + ch i✝ + ↑m * -2
    linear_combination -this) z k

end
end Sem

end

section -- S.Chain


/-! Chains, and their weighted norms. -/

namespace Sem
open Finset Matrix MatrixOrder NNReal Gap
noncomputable section
set_option maxHeartbeats 200000

structure Ch where
  n : ℕ
  f : Wd → Mat I I
  zero : ∀ {u}, u.length ≠ n → f u = 0

instance : CoeFun Ch fun _ => Wd → Mat I I := ⟨Ch.f⟩

variable {f g h : Ch} {u v : Wd} {k n m d : ℕ}

namespace Ch

@[ext] lemma ext (h : f.n = g.n) (k : ∀ u, u.length = g.n → f u = g u) : f = g := by
  cases f; cases g; congr; ext1; grind

instance : Mul Ch := ⟨fun f g => ⟨f.n + g.n, fun u => f (u.take f.n) * g (u.drop f.n), @fun u _ => by
  --> ⊢ f.f (List.take f.n u) * g.f (List.drop f.n u) = 0
  by_cases u.length < f.n
  --> h✝ : List.length u < f.n
  exacts [mul_eq_zero_of_left (f.zero (by grind)) _, mul_eq_zero_of_right _ (g.zero (by grind))]⟩⟩
instance : One Ch := ⟨⟨0, (if · = [] then 1 else 0), by simp⟩⟩

@[simp, grind =] lemma mul_n : (f * g).n = f.n + g.n := rfl
@[simp, grind =] lemma one_n : (1 : Ch).n = 0 := rfl
lemma mul_eq : (f * g) u = f (u.take f.n) * g (u.drop f.n) := rfl
@[simp] lemma one_eq : (1 : Ch) u = if u = [] then 1 else 0 := rfl
lemma mul_append (h : u.length = f.n) : (f * g) (u ++ v) = f u * g v := by simp [mul_eq, h]
lemma mul_append' (h : v.length = g.n) : (f * g) (u ++ v) = f u * g v := by
  by_cases k : u.length = f.n
  --> k : List.length u = f.n
  · exact mul_append k
  --> k : ¬List.length u = f.n
  · rw [zero, f.zero k] <;> simp [*]

instance : Monoid Ch where
  mul_assoc _ _ _ := ext (add_assoc ..) fun _ _ => by simp [mul_eq, List.take_take, List.drop_take, mul_assoc]
  one_mul _ := ext (zero_add _) (by simp [mul_eq])
  mul_one _ := ext rfl fun _ h => by simp [mul_eq, ← h]

lemma wrap_eq {w} (a : u.length = f.n) (b : v.length = h.n) : (f * g * h) (u ++ (w ++ v)) = f u * g w * h v := by
  rw [mul_assoc f, mul_append a, mul_append' b, mul_assoc]
@[simp, grind =] lemma pow_n : (f ^ n).n = n * f.n := by induction n <;> simp [pow_succ, add_mul, *]
lemma pow_eq (h : f.n = 1) (k : u.length = n) : (f ^ n) u = mps (f [·]) u := by
  subst k; /-> ⊢ (f ^ List.length u).f u = mps (fun x => f.f [x]) u -/ induction u <;> simp [pow_succ', mul_eq, *]

end Ch

def Col [Model] (k m) (f g : Ch) := g.n = f.n + 2 ∧ ∀ x u y i j, x.length = k → u.length = m →
  g (x ++ i :: (u ++ j :: y)) = ∑ s ∈ ws m, line V (gl i) u j s • f (x ++ (s ++ y))

def Row [Model] (k m) (f g : Ch) := f.n = g.n + 2 ∧ ∀ x u y, x.length = k → u.length = m →
  g (x ++ (u ++ y)) = ∑ i, ∑ s ∈ ws m, ∑ j, line V i u j s • f (x ++ i :: (s ++ gl j :: y))

def Zip (k d) (f g : Ch) := ∀ x y, x.length = k → g (x ++ y) = ∑ a ∈ ws d, f (x ++ (a ++ (bar a ++ y)))

lemma Zip.succ [Model] (z : Zip k d g h) (r : Row (k + d) 0 f g) : Zip k (d + 1) f h := fun x y e => by
  --> ⊢ h.f (x ++ y) = ∑ a ∈ ws (d + 1), f.f (x ++ (a ++ (bar a ++ y)))
  rw [z x y e, sum_words_add]
  --> ⊢ ∑ a ∈ ws d, g.f (x ++ (a ++ (bar a ++ y))) = ∑ u ∈ ws d, ∑ w ∈ ws 1, f.f (x ++ (u ++ w ++ (bar (u ++ w) ++ y)))
  exact sum_ws fun a l => by simpa [sum_words_succ, e, l, ind] using r.2 (x ++ a) [] (bar a ++ y)

def Sq (x : ℝ) (b : ℝ≥0) := x ≤ b ^ 2

section
variable {x y : ℝ} {a b c : ℝ≥0} {X : Type} [AddCommGroup X] [Module ℝ X] {Q : X → ℝ} {f g h : X}

lemma Sq.le (h : Sq x b) : x ≤ b ^ 2 := h
lemma Sq.sqrt : Sq x b ↔ √x ≤ b := (Real.sqrt_le_left b.2).symm
lemma Sq.mono (h : Sq x b) (k : b ≤ c) : Sq x c := by grw [Sq, ← k, h.le]
lemma Sq.of (h : Sq x b) (k : y = x) : Sq y b := k ▸ h
lemma Sq.mul (h : Sq x b) (k : y ≤ a ^ 2 * x) : Sq y (a * b) := by grw [Sq, k, h.le]; /-> ⊢ ↑a ^ 2 * ↑b ^ 2 ≤ ↑(a * b) ^ 2 -/ simp [mul_pow]
lemma Sq.add (q : IsQ Q) (h : Sq (Q f) a) (k : Sq (Q g) b) : Sq (Q (f + g)) (a + b) :=
  sqrt.2 <| (q.add_le f g).trans (add_le_add (sqrt.1 h) (sqrt.1 k))
lemma Sq.tri (q : IsQ Q) (p : Sq (Q (f - g)) a) (k : Sq (Q (g - h)) b) : Sq (Q (f - h)) (a + b) := by simpa using p.add q k

variable {A B C D : Type} [Fintype A] [Fintype B] [Fintype C] [Fintype D]
lemma isQ_hs : IsQ (hs : Mat A B → ℝ) := .sum fun i => .sum fun j => (isQ_sq.eval j).eval i
@[simp] lemma hs_zero : hs (0 : Mat A B) = 0 := by simp [hs]
lemma hs_kron (X : Mat A B) (Y : Mat C D) : hs (X.kroneckerMap (· * ·) Y) = hs X * hs Y := by
  simp [hs, Fintype.sum_prod_type, sum_mul_sum, mul_pow]
end

open Mathlib.Meta.Positivity in
@[positivity hs _] def evalHs : PositivityExt where
  eval _ p e := match p with
    | some _ => return .nonnegative (← Lean.Meta.mkAppM ``hs_nonneg #[(← Lean.Meta.whnfR e).appArg!])
    | none => pure .none

/-- The contexts 6 and 7 are the end of a word and a cut. -/
structure Weights where
  w : ℕ → ℕ → ℝ≥0
  inv : ∀ s t : Lt, w s t * w (gl t) (gl s) = 1
  blank : ∀ s ≤ 6, w s 6 = 1 ∧ w 6 s = 1
  cut : ∀ s t, w s t ≤ w s 7 * w 7 t

@[simp] def run (w : ℕ → ℕ → ℝ≥0) (a : ℕ) : Wd → ℕ → ℝ≥0
  | [], b => w a b
  | e :: u, b => w a e * run w e u b

variable {w : ℕ → ℕ → ℝ≥0} {a b : ℕ} {e : Lt}

@[simp] lemma run_append : run w a (u ++ e :: v) b = run w a u e * run w e v b := by
  induction u generalizing a <;> simp [mul_assoc, *]
lemma run_reverse : run (flip w) a u.reverse b = run w b u a := by induction u generalizing b <;> simp [flip, mul_comm, *]

def gram (w a) (f : Ch) (b) := ∑ u ∈ ws f.n, (run w a u b : ℝ) • pull 1 (f u)
lemma gram_nonneg : 0 ≤ gram w a f b := sum_nonneg fun _ _ => smul_nonneg (by simp) (pull_nonneg PosSemidef.one.nonneg _)
lemma qf_gram (x) : qf (gram w a f b) x = ∑ u ∈ ws f.n, run w a u b * qf 1 (f u *ᵥ x) := by simp [gram, qf_sum, qf_smul, qf_pull]

@[simps] def Ch.rev (f : Ch) : Ch := ⟨f.n, fun u => (f u.reverse)ᵀ, fun _ => by simp [f.zero, *]⟩
def Pre (w a f a' g) (ρ : ℝ≥0) := ∀ b x, qf (gram w a f b) x ≤ ρ ^ 2 * qf (gram w a' g b) x

namespace Weights
variable (ω : Weights)

@[simp] lemma w_six : ω.w e 6 = 1 ∧ ω.w 6 e = 1 := ω.blank e e.2.le
@[simp] lemma six_six : ω.w 6 6 = 1 := (ω.blank 6 le_rfl).1

def sf (u) := √(run ω.w 6 u 6)
@[simp] lemma sf_sq (u) : ω.sf u ^ 2 = run ω.w 6 u 6 := by simp [sf]
lemma sf_bar (u) : ω.sf u * ω.sf (bar u) = 1 := by
  have (u) (e : Lt) : run ω.w e u 6 * run ω.w 6 (bar u) (gl e) = 1 := by
    induction u generalizing e <;> simp; /-> tail✝ : List Lt;  tail_ih✝ : ∀ (e : Lt), run ω.w (↑e) tail✝ 6 * run ω.w 6 (bar tail✝) ↑(gl e) = 1  ⊢ ω.w ↑e ↑head✝ * run ω.w (↑head✝) tail✝ 6 * (run ω.w 6 (bar tail✝) ↑(gl head✝) * ω.w ↑(gl head✝) ↑(gl e)) = 1 -/ grind [ω.inv]
  rw [sf, sf, ← Real.sqrt_mul (by simp), ← NNReal.coe_mul]
  --> ⊢ √↑(run ω.w 6 u 6 * run ω.w 6 (bar u) 6) = 1
  cases u <;> simp [this]

def size (a c k n m) (f : Wd → Mat I I) := ∑ x ∈ ws k, ∑ u ∈ ws n, ∑ y ∈ ws m,
  run ω.w a x c * run ω.w 6 u 6 * run ω.w c y a * hs (f (x ++ (u ++ y)))
abbrev norm (n) := ω.size 6 6 0 n 0

lemma isQ_size {c} : IsQ (ω.size a c k n m) := .sum fun _ => .sum fun _ => .sum fun _ => (isQ_hs.eval _).mul (by positivity)
lemma norm_eq (f) : ω.norm n f = ∑ u ∈ ws n, run ω.w 6 u 6 * hs (f u) := by simp [size]
lemma trace_gram : trace (gram ω.w 6 f 6) = ω.norm f.n f := by simp [norm_eq, gram, trace_pull_one]
lemma trace_rev : trace (gram (flip ω.w) 6 f.rev 6) = ω.norm f.n f := by
  rw [gram, ← sum_words_inv List.reverse_involutive (by simp)]; /-> ⊢ trace (∑ w ∈ ws f.rev.n, ↑(run (flip ω.w) 6 w.reverse 6) • pull 1 (f.rev.f w.reverse)) = ω.norm f.n f.f -/ simp [norm_eq, trace_pull_one, run_reverse, hs_transpose]

end Weights

lemma Pre.norm {ω : Weights} {ρ x} (p : Pre ω.w 6 f 6 g ρ) (k : Sq (ω.norm (g * h).n (g * h).f) x) : Sq (ω.norm (f * h).n (f * h).f) (ρ * x) := by
  refine k.mul ?_
  --> ⊢ ω.norm (f * h).n (f * h).f ≤ ↑ρ ^ 2 * ω.norm (g * h).n (g * h).f
  simp only [ω.norm_eq, Ch.mul_n, sum_words_add]
  --> ⊢ ∑ u ∈ ws f.n, ∑ w ∈ ws h.n, ↑(run ω.w 6 (u ++ w) 6) * hs ((f * h).f (u ++ w)) ≤ ↑ρ ^ 2 * ∑ u ∈ ws g.n, ∑ w ∈ ws h.n, ↑(run ω.w 6 (u ++ w) 6) * hs ((g * h).f (u ++ w))
  rw [sum_comm, sum_comm (s := ws g.n), mul_sum]
  --> ⊢ ∑ y ∈ ws h.n, ∑ x ∈ ws f.n, ↑(run ω.w 6 (x ++ y) 6) * hs ((f * h).f (x ++ y)) ≤ ∑ i ∈ ws h.n, ↑ρ ^ 2 * ∑ x ∈ ws g.n, ↑(run ω.w 6 (x ++ i) 6) * hs ((g * h).f (x ++ i))
  gcongr 1 with v
  --> v : List Lt;  a✝ : v ∈ ws h.n
  --> ⊢ ∑ x ∈ ws f.n, ↑(run ω.w 6 (x ++ v) 6) * hs ((f * h).f (x ++ v)) ≤ ↑ρ ^ 2 * ∑ x ∈ ws g.n, ↑(run ω.w 6 (x ++ v) 6) * hs ((g * h).f (x ++ v))
  obtain ⟨b, x, e⟩ : ∃ b x, ∀ u, run ω.w 6 (u ++ v) 6 = x * run ω.w 6 u b := by
    cases v; /-> a✝ : [] ∈ ws h.n  ⊢ ∃ b x, ∀ (u : Wd), run ω.w 6 (u ++ []) 6 = x * run ω.w 6 u b -/ exacts [⟨6, 1, by simp⟩, ⟨_, _, fun _ => run_append.trans (mul_comm ..)⟩]
  have (f : Ch) : ∑ u ∈ ws f.n, run ω.w 6 (u ++ v) 6 * hs ((f * h) (u ++ v)) = ∑ j, x * qf (gram ω.w 6 f b) ((h v)ᵀ j) := by
    simp only [← mul_sum, ← trace_pull]
    --> ⊢ ∑ u ∈ ws f.n, ↑(run ω.w 6 (u ++ v) 6) * hs ((f * h).f (u ++ v)) = ↑x * trace (pull (gram ω.w 6 f b) (h.f v))
    rw [sum_ws fun _ h => by rw [Ch.mul_append h]]
    --> ⊢ ∑ a ∈ ws f.n, ↑(run ω.w 6 (a ++ v) 6) * hs (f.f a * h.f v) = ↑x * trace (pull (gram ω.w 6 f b) (h.f v))
    simp [e, gram, ← trace_pull_one, pull, mul_sum, sum_mul, mul_assoc]
  rw [this, this, mul_sum]
  --> ⊢ ∑ j, ↑x * qf (gram ω.w 6 f b) ((h.f v)ᵀ j) ≤ ∑ i, ↑ρ ^ 2 * (↑x * qf (gram ω.w 6 g b) ((h.f v)ᵀ i))
  gcongr 1; /-> j : I;  a✝ : j ∈ univ  ⊢ ↑x * qf (gram ω.w 6 f b) ((h.f v)ᵀ j) ≤ ↑ρ ^ 2 * (↑x * qf (gram ω.w 6 g b) ((h.f v)ᵀ j)) -/ grw [p b, mul_left_comm]

end
end Sem

end

section -- S.Norm


/-! Norms of pieces of a strip. -/

namespace Sem
open Finset Matrix MatrixOrder Kronecker NNReal Gap
noncomputable section
set_option maxHeartbeats 200000

abbrev Lts := List (Lt × Lt)
scoped notation "wss" => words (Lt × Lt)
abbrev Obj (A B) := Lts → Mat A B
abbrev tops (l : Lts) := l.map Prod.fst
abbrev bots (l : Lts) := l.map Prod.snd
def rot (l : Lts) : Lts := (l.map fun e => (gl e.2, gl e.1)).reverse

variable {l l' : Lts} {e : Lt × Lt} {a a' b k k' t t' s : ℕ} {x y ρ : ℝ≥0}

@[simp] lemma rot_rot (l) : rot (rot l) = l := by simp [rot, Function.comp_def]
@[simp] lemma length_rot (l) : (rot l).length = l.length := by simp [rot]
@[simp] lemma tops_rot : tops (rot l) = bar (bots l) := by simp [rot, bar]
@[simp] lemma bots_rot : bots (rot l) = bar (tops l) := by simp [rot, bar]
lemma rot_append : rot (l ++ l') = rot l' ++ rot l := by simp [rot]

lemma sum_wss {R : Type} [AddCommMonoid R] (f : Wd → Wd → R) : ∑ l ∈ wss t, f (tops l) (bar (bots l)) = ∑ u ∈ ws t, ∑ v ∈ ws t, f u v := by
  rw [sum_words_zip]
  --> ⊢ ∑ u ∈ ws t, ∑ w ∈ ws t, f (tops (u.zip w)) (bar (bots (u.zip w))) = ∑ u ∈ ws t, ∑ v ∈ ws t, f u v
  exact sum_ws fun u h => (sum_ws fun v k => by simp [List.map_fst_zip, List.map_snd_zip, h, k]).trans (sum_bar ..)

@[simp] lemma length_ws (a : ws k) : a.1.length = k := mem_words.1 a.2

class Turn (A : Type) where
  turn : A → A
  inv : turn.Involutive
export Turn (turn)

@[simps] instance : Turn (I × I) := ⟨Prod.swap, Prod.swap_swap⟩
@[simps] instance : Turn (ws k) := ⟨fun a => ⟨bar a, by simp⟩, fun _ => by simp⟩

variable {A A' B C : Type} [Fintype A] [Fintype A'] [Fintype B] [Fintype C]

section
variable [Turn A] [Turn B] [Turn C] (X X' : Mat A B) (Y : Mat B C)
def dag := Xᵀ.submatrix turn turn
lemma sum_turn (f : A → ℝ) : ∑ i, f (turn i) = ∑ i, f i := Turn.inv.bijective.sum_comp f
@[simp] lemma dag_mul : dag (X * Y) = dag Y * dag X := by rw [dag, transpose_mul, submatrix_mul _ _ _ _ _ Turn.inv.bijective]; /-> ⊢ Yᵀ.submatrix turn turn * Xᵀ.submatrix turn turn = dag Y * dag X -/ rfl
lemma hs_dag : hs (dag X) = hs X := by
  rw [hs, sum_comm, hs, ← sum_turn (∑ _, X · _ ^ 2)]; /-> ⊢ ∑ y, ∑ x, dag X x y ^ 2 = ∑ i, ∑ x, X (turn i) x ^ 2 -/ exact sum_congr rfl fun _ _ => sum_turn (X _ · ^ 2)
omit [Fintype A] [Fintype B]
@[simp] lemma dag_dag : dag (dag X) = X := by simp [dag, Turn.inv.comp_self]
@[simp] lemma dag_sub : dag (X - X') = dag X - dag X' := rfl
end

def pair (f g : Wd → Mat I I) : Obj (I × I) (I × I) := fun l => f (tops l) ⊗ₖ (g (bar (bots l)))ᵀ
@[simp] lemma dag_pair (f g) : dag (pair f g l) = pair g f (rot l) := by ext; /-> i✝ j✝ : I × I  ⊢ dag (pair f g l) i✝ j✝ = pair g f (rot l) i✝ j✝ -/ simp [dag, pair, mul_comm]

abbrev Cx := ℕ × ℕ
abbrev Form (B : Type) := Cx → (B → ℝ) → ℝ
def Le (G : Form B) (ρ : ℝ≥0) (G' : Form B) := ∀ μ x, G μ x ≤ ρ ^ 2 * G' μ x

omit [Fintype B] in
lemma Le.trans {F G H : Form B} (h : Le F x G) (k : Le G y H) : Le F (x * y) H := fun _ _ => by grw [h _, k _]; /-> ⊢ ↑x ^ 2 * (↑y ^ 2 * H x✝¹ x✝) ≤ ↑(x * y) ^ 2 * H x✝¹ x✝ -/ simp [mul_pow, mul_assoc]

def Splits (k t) (P : Lts → Obj A B) (X : Obj B C) (Y : Obj A C) := ∀ l l', l.length = k → l'.length = t → Y (l ++ l') = P l' l * X l'
lemma Splits.one [DecidableEq B] {C} {X : Obj B C} : Splits 0 t (fun _ => 1) X X := by simp +contextual [Splits]
omit [Fintype A] [Fintype C] in
lemma Splits.sub {P : _ → Obj A B} {X X' : Obj B C} {Y Y'} (h : Splits k t P X Y) (g : Splits k t P X' Y') : Splits k t P (X - X') (Y - Y') :=
  fun _ _ a b => by simp [h _ _ a b, g _ _ a b, Matrix.mul_sub]
lemma pair_mul {p q f g : Ch} (h : q.n = p.n) : Splits p.n t (fun _ => pair p q) (pair f g) (pair (p * f).f (g * q).f) := fun _ _ a _ => by
  --> ⊢ pair (p * f).f (g * q).f (x✝² ++ x✝¹) = (fun x => pair p.f q.f) x✝¹ x✝² * pair f.f g.f x✝¹
  simp [pair, Ch.mul_append (f := p), Ch.mul_append' (g := q), a, h, mul_kronecker_mul]

def head (l : Lts) (μ : Cx) : Cx := l.head?.elim μ fun e => (e.1, gl e.2)

namespace Weights
variable (ω : Weights)

def wt (a : ℕ) (l : Lts) (μ : Cx) := run ω.w a (tops l) μ.1 * run ω.w μ.2 (bar (bots l)) a
def N (a t b) (X : Obj A B) := ∑ l ∈ wss t, ω.wt a l (b, b) * hs (X l)
def Q (a t μ) (f : Lts → A → ℝ) := ∑ l ∈ wss t, ω.wt a l μ * ∑ i, f l i ^ 2
def G (a t : ℕ) (X : Obj A B) : Form B := fun μ x => ω.Q a t μ (X · *ᵥ x)
abbrev Op [DecidableEq B] (a t) (X : Obj A B) (ρ) := Le (ω.G a t X) ρ (ω.G 7 0 (1 : Obj B B))

lemma isQ_N : IsQ (ω.N a t b : Obj A B → ℝ) := .sum fun _ => (isQ_hs.eval _).mul (by simp)
lemma isQ_Q {μ} : IsQ (ω.Q (A := A) a t μ) := .sum fun l => (IsQ.sum fun i => (isQ_sq.eval i).eval l).mul (by simp)
lemma G_zero (X : Obj A B) (μ v) : ω.G a 0 X μ v = ω.w a μ.1 * ω.w μ.2 a * ∑ i, (X [] *ᵥ v) i ^ 2 := by simp [G, Q, wt]

def tail (μ : Cx) : Lts → ℝ≥0
  | [] => 1
  | e :: l => run ω.w e.1 (tops l) μ.1 * run ω.w μ.2 (bar (bots l)) (gl e.2)

lemma G_split {P : Lts → Obj A B} {X : Obj B C} {Y} (p : Splits k t P X Y) (μ v) :
    ω.G a (t + k) Y μ v = ∑ l ∈ wss t, ω.tail μ l * ω.G a k (P l) (head l μ) (X l *ᵥ v) := by
  rw [G, Q, add_comm, sum_words_add, sum_comm]
  --> ⊢ ∑ y ∈ wss t, ∑ x ∈ wss k, ↑(ω.wt a (x ++ y) μ) * ∑ i, (Y (x ++ y) *ᵥ v) i ^ 2 = …
  refine sum_ws fun l h => (sum_ws fun _ k => ?_).trans (mul_sum ..).symm
  --> p : Splits k✝ t P X Y;  l : List (Lt × Lt);  h : l.length = t;  x✝ : List (Lt × Lt)
  --> k : x✝.length = k✝
  --> ⊢ ↑(ω.wt a (x✝ ++ l) μ) * ∑ i, (Y (x✝ ++ l) *ᵥ v) i ^ 2 = ↑(ω.tail μ l) * (↑(ω.wt a x✝ (head l μ)) * ∑ i, (fun x => P l x *ᵥ X l *ᵥ v) x✝ i ^ 2)
  rw [p _ _ k h]
  --> ⊢ ↑(ω.wt a (x✝ ++ l) μ) * ∑ i, ((P l x✝ * X l) *ᵥ v) i ^ 2 = …
  cases l <;> simp [wt, head, tail]; /-> head✝ : Lt × Lt;  h : (head✝ :: tail✝).length = t  ⊢ (long) -/ ring

variable {ω} {X Y Z : Obj A B}

lemma N_congr (h : ∀ l, l.length = t → X l = Y l) : ω.N a t b X = ω.N a t b Y := sum_ws (by simp +contextual [h])

lemma N_eq [DecidableEq B] : ω.N a t b X = ∑ j, ω.G a t X (b, b) (Pi.single j 1) := by
  simp [N, G, Q, hs, mul_sum]; sums 2; /-> x✝¹ : B;  x✝ : x✝¹ ∈ univ  ⊢ ∑ x ∈ wss t, ∑ x_1, ↑(ω.wt a x (b, b)) * X x x_1 x✝¹ ^ 2 = ∑ x ∈ wss t, ∑ i, ↑(ω.wt a x (b, b)) * X x i x✝¹ ^ 2 -/ rfl

lemma N_rot [Turn A] [Turn B] : ω.N a t b X = ω.N b t a fun l => dag (X (rot l)) := by
  rw [N, ← sum_words_inv rot_rot length_rot]; /-> ⊢ ∑ w ∈ wss t, ↑(ω.wt a (rot w) (b, b)) * hs (X (rot w)) = ω.N b t a fun l => dag (X (rot l)) -/ simp [N, wt, hs_dag, mul_comm]

lemma _root_.Sem.Le.N {Y : Obj A' B} (h : Le (ω.G a t X) ρ (ω.G a' t' Y)) : ω.N a t b X ≤ ρ ^ 2 * ω.N a' t' b Y := by
  classical rw [N_eq, N_eq, mul_sum]; gcongr; /-> j : B;  a✝ : j ∈ univ  ⊢ ω.G a t X (b, b) (Pi.single j 1) ≤ ↑ρ ^ 2 * ω.G a' t' Y (b, b) (Pi.single j 1) -/ apply h

lemma _root_.Sem.Le.mono {F} (h : Le F x (ω.G a t X)) (k : x ≤ y) : Le F y (ω.G a t X) := fun _ _ => by
  --> ⊢ F x✝¹ x✝ ≤ ↑y ^ 2 * ω.G a t X x✝¹ x✝
  grw [h _, k]; /-> ⊢ 0 ≤ ω.G a t X x✝¹ x✝ -/ exact ω.isQ_Q.pos _

lemma _root_.Sem.Le.add {P : Obj A' B} (h : Le (ω.G a t X) x (ω.G b s P)) (k : Le (ω.G a t Y) y (ω.G b s P)) :
    Le (ω.G a t (X + Y)) (x + y) (ω.G b s P) := fun μ v => by
  --> ⊢ ω.G a t (X + Y) μ v ≤ ↑(x + y) ^ 2 * ω.G b s P μ v
  obtain ⟨z, e⟩ : ∃ z : ℝ≥0, z ^ 2 = ω.G b s P μ v := ⟨⟨√_, by positivity⟩, Real.sq_sqrt (ω.isQ_Q.pos _)⟩
  specialize h μ v; specialize k μ v
  --> k : ω.G a t Y μ v ≤ ↑y ^ 2 * ω.G b s P μ v;  h : ω.G a t X μ v ≤ ↑x ^ 2 * ω.G b s P μ v
  rw [← e, ← mul_pow] at h k ⊢
  --> k : ω.G a t Y μ v ≤ (↑y * ↑z) ^ 2;  h : ω.G a t X μ v ≤ (↑x * ↑z) ^ 2
  --> ⊢ ω.G a t (X + Y) μ v ≤ (↑(x + y) * ↑z) ^ 2
  simp only [G, Pi.add_apply, add_mulVec]
  --> ⊢ (ω.Q a t μ fun x => X x *ᵥ v + Y x *ᵥ v) ≤ (↑(x + y) * ↑z) ^ 2
  exact (Sq.add (a := x * z) (b := y * z) ω.isQ_Q h k).mono (add_mul ..).ge

lemma _root_.Sem.Le.cat {P : Lts → Obj A B} {P' : Obj A' B} {X : Obj B C} {Y Y'} (h : ∀ l, Le (ω.G a k (P l)) ρ (ω.G a' k' P'))
    (p : Splits k t P X Y) (q : Splits k' t (fun _ => P') X Y') : Le (ω.G a (t + k) Y) ρ (ω.G a' (t + k') Y') := fun μ v => by
  --> ⊢ ω.G a (t + k) Y μ v ≤ ↑ρ ^ 2 * ω.G a' (t + k') Y' μ v
  rw [ω.G_split p, ω.G_split q, mul_sum]
  --> ⊢ ∑ l ∈ wss t, ↑(ω.tail μ l) * ω.G a k (P l) (head l μ) (X l *ᵥ v) ≤ ∑ i ∈ wss t, ↑ρ ^ 2 * (↑(ω.tail μ i) * ω.G a' k' P' (head i μ) (X i *ᵥ v))
  gcongr 1; /-> l : List (Lt × Lt);  a✝ : l ∈ wss t  ⊢ … ≤ ↑ρ ^ 2 * (↑(ω.tail μ l) * ω.G a' k' P' (head l μ) (X l *ᵥ v)) -/ grw [h _ _, mul_left_comm]

lemma _root_.Sem.Sq.op [DecidableEq B] (h : Sq (ω.N a t 7 X) x) : ω.Op a t X x := fun μ v => by
  --> ⊢ ω.G a t X μ v ≤ ↑x ^ 2 * ω.G 7 0 1 μ v
  classical
  grw [← h.le]; swap; /-> ⊢ 0 ≤ ω.G 7 0 1 μ v -/ exact ω.isQ_Q.pos _
  --> ⊢ ω.G a t X μ v ≤ ω.N a t 7 X * ω.G 7 0 1 μ v
  rw [G, Q, N, sum_mul]
  --> ⊢ ∑ l ∈ wss t, ↑(ω.wt a l μ) * ∑ i, (X l *ᵥ v) i ^ 2 ≤ ∑ i ∈ wss t, ↑(ω.wt a i (7, 7)) * hs (X i) * ω.G 7 0 1 μ v
  gcongr 1 with l
  --> l : List (Lt × Lt);  a✝ : l ∈ wss t
  --> ⊢ ↑(ω.wt a l μ) * ∑ i, (X l *ᵥ v) i ^ 2 ≤ ↑(ω.wt a l (7, 7)) * hs (X l) * ω.G 7 0 1 μ v
  have p (u a b) : run ω.w a u b ≤ run ω.w a u 7 * ω.w 7 b := by induction u generalizing a <;> simp [ω.cut, mul_assoc, mul_le_mul', *]
  have q (u a b) : run ω.w a u b ≤ ω.w a 7 * run ω.w 7 u b := by cases u <;> simp [ω.cut, ← mul_assoc, mul_le_mul']
  grw [wt, p, q (bar _), ← qf_one, qf_one_mulVec]
  --> ⊢ ↑(run ω.w a (tops l) 7 * ω.w 7 μ.1 * (ω.w μ.2 7 * run ω.w 7 (bar (bots l)) a)) * (hs (X l) * qf 1 v) ≤ …
  apply le_of_eq; simp [G, Q, wt, qf_one]; /-> ⊢ ↑(run ω.w a (tops l) 7) * ↑(ω.w 7 μ.1) * (↑(ω.w μ.2 7) * ↑(run ω.w 7 (bar (bots l)) a)) * (hs (X l) * ∑ i, v i ^ 2) = ↑(run ω.w a (tops l) 7) * ↑(run ω.w 7 (bar (bots l)) a) * hs (X l) * (↑(ω.w 7 μ.1) * ↑(ω.w μ.2 7) * ∑ i, v i ^ 2) -/ ring

variable {f g f' g' : Ch}

lemma G_pair (h : g.n = f.n) (μ x) : ω.G a f.n (pair f g) μ x = qf (gram ω.w a f μ.1 ⊗ₖ gram (flip ω.w) a g.rev μ.2) x := by
  rw [gram.eq_1 (flip _), ← sum_words_inv List.reverse_involutive (by simp), gram]
  --> ⊢ ω.G a f.n (pair f.f g.f) μ x = qf (kroneckerMap (fun x1 x2 => x1 * x2) (∑ u ∈ ws f.n, ↑(run ω.w a u μ.1) • pull 1 (f.f u)) (∑ w ∈ ws g.rev.n, ↑(run (flip ω.w) a w.reverse μ.2) • pull 1 (g.rev.f w.reverse))) x
  change _ = qf (kroneckerBilinear (R := ℝ) _ _) x
  --> ⊢ ω.G a f.n (pair f.f g.f) μ x = qf ((kroneckerBilinear …) …) x
  simp only [map_sum, map_smul, LinearMap.sum_apply, LinearMap.smul_apply, qf_sum, qf_smul, mul_sum, Ch.rev_n, h]
  --> ⊢ ω.G a f.n (pair f.f g.f) μ x = ∑ x_1 ∈ ws f.n, ∑ i ∈ ws f.n, ↑(run (flip ω.w) a x_1.reverse μ.2) * (↑(run ω.w a i μ.1) * qf ((kroneckerBilinear (pull 1 (f.f i))) (pull 1 (g.rev.f x_1.reverse))) x)
  rw [sum_comm, ← sum_wss]
  --> ⊢ ω.G a f.n (pair f.f g.f) μ x = ∑ l ∈ wss f.n, ↑(run (flip ω.w) a (List.reverse (bar (bots l))) μ.2) * (↑(run ω.w a (tops l) μ.1) * qf ((kroneckerBilinear (pull 1 (f.f (tops l)))) (pull 1 (g.rev.f (List.reverse (bar (bots l)))))) x)
  refine sum_ws fun l _ => ?_
  --> l : List (Lt × Lt);  x✝ : l.length = f.n
  --> ⊢ ↑(ω.wt a l μ) * ∑ i, (fun x_1 => pair f.f g.f x_1 *ᵥ x) l i ^ 2 = …
  simp [kroneckerBilinear, ← pull_kron, qf_pull, qf_one, pair, wt, run_reverse]; /-> ⊢ ↑(run ω.w a (tops l) μ.1) * ↑(run ω.w μ.2 (bar (bots l)) a) * ∑ i, (kroneckerMap (fun x1 x2 => x1 * x2) (f.f (tops l)) (g.f (bar (bots l)))ᵀ *ᵥ x) i ^ 2 = ↑(run ω.w μ.2 (bar (bots l)) a) * (↑(run ω.w a (tops l) μ.1) * ∑ i, (kroneckerMap (fun x1 x2 => x1 * x2) (f.f (tops l)) (g.f (bar (bots l)))ᵀ *ᵥ x) i ^ 2) -/ ring

lemma _root_.Sem.Pre.pair (p : Pre ω.w a f a' f' x) (q : Pre (flip ω.w) a g.rev a' g'.rev y) (h : g.n = f.n) (k : g'.n = f'.n) :
    Le (ω.G a f.n (pair f g)) (x * y) (ω.G a' f'.n (pair f' g')) := fun μ v => by
  --> ⊢ ω.G a f.n (Sem.pair f.f g.f) μ v ≤ ↑(x * y) ^ 2 * ω.G a' f'.n (Sem.pair f'.f g'.f) μ v
  have {w f g x} (h : Pre w a f a' g x) (b) : gram w a f b ≤ (x : ℝ) ^ 2 • gram w a' g b :=
    le_of_qf gram_nonneg (smul_nonneg (by simp) gram_nonneg) (by simpa only [qf_smul] using h b)
  grw [G_pair h, G_pair k, qf_mono (kron_mono gram_nonneg gram_nonneg (this p _) (this q _))]
  --> ⊢ qf (kroneckerMap (fun x1 x2 => x1 * x2) (↑x ^ 2 • gram ω.w a' f' μ.1) (↑y ^ 2 • gram (flip ω.w) a' g'.rev μ.2)) v ≤ ↑(x * y) ^ 2 * qf (kroneckerMap (fun x1 x2 => x1 * x2) (gram ω.w a' f' μ.1) (gram (flip ω.w) a' g'.rev μ.2)) v
  simp [smul_kronecker, kronecker_smul, qf_smul]; /-> ⊢ ↑y ^ 2 * (↑x ^ 2 * …) ≤ (↑x * ↑y) ^ 2 * qf (kroneckerMap (fun x1 x2 => x1 * x2) (gram ω.w a' f' μ.1) (gram (flip ω.w) a' g'.rev μ.2)) v -/ linarith

lemma N_pair (f g) : ω.N 6 t 6 (pair f g) = ω.norm t f * ω.norm t g := by
  rw [norm_eq, norm_eq, sum_mul_sum, ← sum_wss]
  --> ⊢ ω.N 6 t 6 (pair f g) = ∑ l ∈ wss t, ↑(run ω.w 6 (tops l) 6) * hs (f (tops l)) * (↑(run ω.w 6 (bar (bots l)) 6) * hs (g (bar (bots l))))
  simp [N, wt, pair, hs_kron, hs_transpose, mul_mul_mul_comm]

end Weights
end
end Sem

end

section -- S.Left


/-! Left objects: chains that go along the top, down a front of `h` letters, and back along the bottom. -/

namespace Sem
open Finset Matrix MatrixOrder Kronecker NNReal Gap
noncomputable section
set_option maxHeartbeats 200000

variable {l l' : Lts} {a a' b h k n t s : ℕ} {x y z : ℝ≥0} {c : Z4} {e f g p q u v : Ch} {A : Type} [Fintype A]

def proj (h) (c : Z4) : Mat (ws h) (ws h) := diagonal fun a => if chg a = c then 1 else 0
def shift (h : ℕ) (l : Lts) : Z4 := chg (tops l) - chg (bots l) + h * (l.length * 2)

lemma shift_append : c + shift h (l ++ l') = c + shift h l' + shift h l := by simp [shift]; /-> ⊢ c + (chg (List.map Prod.fst l) + chg (List.map Prod.fst l') - (chg (List.map Prod.snd l) + chg (List.map Prod.snd l')) + ↑h * ((↑(List.length l) + ↑(List.length l')) * 2)) = c + (chg (tops l') - chg (bots l') + ↑h * (↑(List.length l') * 2)) + (chg (tops l) - chg (bots l) + ↑h * (↑(List.length l) * 2)) -/ ring
@[simp] lemma proj_proj : proj h c * proj h c = proj h c := by simp +contextual [proj]
@[simp] lemma sum_proj : ∑ c, proj h c = 1 := by ext; /-> i✝ j✝ : ↥(ws h)  ⊢ (∑ c, proj h c) i✝ j✝ = 1 i✝ j✝ -/ simp [proj, Matrix.sum_apply, diagonal_apply, one_apply]
lemma sum_proj_sq (s v) : ∑ c, ∑ i, (proj h (c + s) *ᵥ v) i ^ 2 = ∑ i, v i ^ 2 := by
  rw [sum_comm]; /-> ⊢ ∑ y, ∑ x, (proj h (x + s) *ᵥ v) y ^ 2 = ∑ i, v i ^ 2 -/ simp [proj, mulVec_diagonal, ← sub_eq_iff_eq_add]

namespace Weights
variable (ω : Weights)

def left (h) (f : Wd → Mat I I) : Obj (I × I) (ws h) := fun l => of fun i a => f (tops l ++ (a ++ bar (bots l))) i.1 i.2 * ω.sf a
def right (h f) := dag (ω.left h f [])

lemma left_sub (f g) : ω.left h (f - g) = ω.left h f - ω.left h g := by ext; /-> x✝ : Lts;  i✝ : I × I;  j✝ : ↥(ws h)  ⊢ ω.left h (f - g) x✝ i✝ j✝ = (ω.left h f - ω.left h g) x✝ i✝ j✝ -/ simp [left, sub_mul]
@[simp] lemma left_zero : ω.left h 0 = 0 := by ext; /-> x✝ : Lts;  i✝ : I × I;  j✝ : ↥(ws h)  ⊢ ω.left h 0 x✝ i✝ j✝ = 0 x✝ i✝ j✝ -/ simp [left]
lemma N_left (f) : ω.N a t b (ω.left h f) = ω.size a b t h t f := by
  rw [size, sum_congr rfl fun _ _ => sum_comm, ← sum_wss]
  --> ⊢ ω.N a t b (ω.left h f) = ∑ l ∈ wss t, ∑ x ∈ ws h, ↑(run ω.w a (tops l) b) * ↑(run ω.w 6 x 6) * ↑(run ω.w b (bar (bots l)) a) * hs (f (tops l ++ (x ++ bar (bots l))))
  refine sum_ws fun l _ => ?_
  --> l : List (Lt × Lt);  x✝ : l.length = t  ⊢ ↑(ω.wt a l (b, b)) * hs (ω.left h f l) = …
  rw [hs, sum_comm, mul_sum, ← sum_coe_sort (ws h)]
  --> ⊢ ∑ i, ↑(ω.wt a l (b, b)) * ∑ x, ω.left h f l x i ^ 2 = ∑ i, ↑(run ω.w a (tops l) b) * ↑(run ω.w 6 (↑i) 6) * ↑(run ω.w b (bar (bots l)) a) * hs (f (tops l ++ (↑i ++ bar (bots l))))
  congr! 1
  --> x✝ : ↥(ws h);  a✝ : x✝ ∈ univ
  --> ⊢ ↑(ω.wt a l (b, b)) * ∑ x, ω.left h f l x x✝ ^ 2 = ↑(run ω.w a (tops l) b) * ↑(run ω.w 6 (↑x✝) 6) * ↑(run ω.w b (bar (bots l)) a) * hs (f (tops l ++ (↑x✝ ++ bar (bots l))))
  simp [left, mul_pow, ← sum_mul, Fintype.sum_prod_type, hs, wt]; /-> ⊢ ↑(run ω.w a (tops l) b) * ↑(run ω.w b (bar (bots l)) a) * ((∑ x, ∑ x_1, f (tops l ++ (↑x✝ ++ bar (bots l))) x x_1 ^ 2) * ↑(run ω.w 6 (↑x✝) 6)) = … * ∑ i, ∑ j, f (tops l ++ (↑x✝ ++ bar (bots l))) i j ^ 2 -/ ring

lemma left_wrap (i : l.length = p.n) (j : q.n = p.n) : ω.left h (p * f * q).f (l ++ l') = pair p q l * ω.left h f l' := by
  ext x a
  --> x : I × I;  a : ↥(ws h)
  --> ⊢ ω.left h (p * f * q).f (l ++ l') x a = (pair p.f q.f l * ω.left h f.f l') x a
  have := (p * f).mul_append' (g := q) (u := tops l ++ (tops l' ++ (a ++ bar (bots l')))) (v := bar (bots l)) (by simp [i, j])
  --> this : (p * f * q).f (tops l ++ (tops l' ++ (↑a ++ bar (bots l'))) ++ bar (bots l)) = (p * f).f (tops l ++ (tops l' ++ (↑a ++ bar (bots l')))) * q.f (bar (bots l))
  rw [Ch.mul_append (u := tops l) (by simpa)] at this
  --> this : … = p.f (tops l) * f.f (tops l' ++ (↑a ++ bar (bots l'))) * q.f (bar (bots l))
  simp only [List.append_assoc] at this
  --> this : (p * f * q).f (tops l ++ (tops l' ++ (↑a ++ (bar (bots l') ++ bar (bots l))))) = …
  simp [left, this, pair, mul_apply, Fintype.sum_prod_type, sum_mul]
  --> ⊢ ∑ x_1, ∑ i, p.f (tops l) x.1 i * f.f (tops l' ++ (↑a ++ bar (bots l'))) i x_1 * q.f (bar (bots l)) x_1 x.2 * ω.sf ↑a = ∑ x_1, ∑ x_2, p.f (tops l) x.1 x_1 * q.f (bar (bots l)) x_2 x.2 * (f.f (tops l' ++ (↑a ++ bar (bots l'))) x_1 x_2 * ω.sf ↑a)
  sums 1 0; /-> x✝³ : I;  x✝² : x✝³ ∈ univ;  x✝¹ : I;  x✝ : x✝¹ ∈ univ  ⊢ p.f (tops l) x.1 x✝³ * f.f (tops l' ++ (↑a ++ bar (bots l'))) x✝³ x✝¹ * q.f (bar (bots l)) x✝¹ x.2 * ω.sf ↑a = p.f (tops l) x.1 x✝³ * q.f (bar (bots l)) x✝¹ x.2 * (f.f (tops l' ++ (↑a ++ bar (bots l'))) x✝³ x✝¹ * ω.sf ↑a) -/ ring

lemma sf_cancel (a x y) : x * ω.sf a * (ω.sf (bar a) * y) = x * y := by grind [ω.sf_bar a]

variable [Model]

def M (h) : Obj (ws h) (ws h) := fun l => of fun a b => ω.sf (bar a) * (grid V l.length a (tops l) b (bots l) * ω.sf b)

@[simp] lemma M_nil : ω.M h [] = 1 := by
  ext a b; /-> a b : ↥(ws h)  ⊢ ω.M h [] a b = 1 a b -/ obtain rfl | e := eq_or_ne a b <;> simp [M, grid, grid_nil, *, mul_comm, sf_bar, one_apply]

lemma M_append : ω.M h (l ++ l') = ω.M h l * ω.M h l' := by
  ext a b
  --> a b : ↥(ws h)  ⊢ ω.M h (l ++ l') a b = (ω.M h l * ω.M h l') a b
  have c (e l) (a b : ws h) : grid V (e :: l).length a (tops (e :: l)) b (bots (e :: l)) =
      ∑ c : ws h, pile univ V a e.1 c e.2 * grid V l.length c (tops l) b (bots l) := by
    rw [sum_coe_sort _ fun c => pile univ V a _ c _ * grid V _ c _ _ _]; /-> ⊢ … = ∑ i ∈ ws h, pile univ V (↑a) e.1 i e.2 * grid V l.length i (tops l) (↑b) (bots l) -/ exact grid_cons.trans (by rw [mem_words.1 a.2])
  simp only [M, mul_apply, of_apply, ← mul_assoc (ω.sf (bar a)), sf_cancel]
  --> ⊢ ω.sf (bar ↑a) * grid V (List.length (l ++ l')) (↑a) (tops (l ++ l')) (↑b) (bots (l ++ l')) * ω.sf ↑b = ∑ j, ω.sf (bar ↑a) * grid V (List.length l) (↑a) (tops l) (↑j) (bots l) * (grid V (List.length l') (↑j) (tops l') (↑b) (bots l') * ω.sf ↑b)
  simp only [mul_assoc, ← mul_sum]
  --> ⊢ ω.sf (bar ↑a) * (… * ω.sf ↑b) = ω.sf (bar ↑a) * ∑ i, grid V (List.length l) (↑a) (tops l) (↑i) (bots l) * (grid V (List.length l') (↑i) (tops l') (↑b) (bots l') * ω.sf ↑b)
  simp only [← mul_assoc (grid ..), ← sum_mul]
  --> ⊢ … = ω.sf (bar ↑a) * ((∑ i, … * …) * ω.sf ↑b)
  congr 2
  --> ⊢ grid V (List.length (l ++ l')) (↑a) (tops (l ++ l')) (↑b) (bots (l ++ l')) = ∑ i, grid V (List.length l) (↑a) (tops l) (↑i) (bots l) * grid V (List.length l') (↑i) (tops l') (↑b) (bots l')
  induction l generalizing a with
  --> ⊢ grid V (List.length ([] ++ l')) (↑a) (tops ([] ++ l')) (↑b) (bots ([] ++ l')) = ∑ i, grid V [].length (↑a) (tops []) (↑i) (bots []) * …
  | nil => simp [grid, grid_nil]
  --> e : Lt × Lt;  l : List (Lt × Lt)
  --> ih : ∀ (a : ↥(ws h)), grid V (List.length (l ++ l')) (↑a) (tops (l ++ l')) (↑b) (bots (l ++ l')) = ∑ i, grid V l.length (↑a) (tops l) (↑i) (bots l) * grid V (List.length l') (↑i) (tops l') (↑b) (bots l')
  --> ⊢ grid V (List.length (e :: l ++ l')) (↑a) (tops (e :: l ++ l')) (↑b) (bots (e :: l ++ l')) = ∑ i, grid V (e :: l).length (↑a) (tops (e :: l)) (↑i) (bots (e :: l)) * …
  | cons e l ih => simp only [List.cons_append, c, ih, sum_mul, mul_sum, mul_assoc]; /-> ⊢ ∑ x, ∑ i, pile univ V (↑a) e.1 (↑x) e.2 * (grid V l.length (↑x) (tops l) (↑i) (bots l) * …) = ∑ x, ∑ x_1, pile univ V (↑a) e.1 (↑x_1) e.2 * (grid V l.length (↑x_1) (tops l) (↑x) (bots l) * grid V (List.length l') (↑x) (tops l') (↑b) (bots l')) -/ exact sum_comm

@[simp] lemma dag_M : dag (ω.M h l) = ω.M h (rot l) := by
  ext a b
  --> a b : ↥(ws h)  ⊢ dag (ω.M h l) a b = ω.M h (rot l) a b
  simp [dag, M]
  --> ⊢ ω.sf ↑b * (grid V (List.length l) (bar ↑b) (tops l) (bar ↑a) (bots l) * ω.sf (bar ↑a)) = ω.sf (bar ↑a) * (grid V (List.length l) (↑a) (bar (bots l)) (↑b) (bar (tops l)) * ω.sf ↑b)
  rw [grid_rot (n := h), grid_rot (m := h) (n := l.length)] <;> simp [mem_words.1 a.2, mem_words.1 b.2]; /-> ⊢ ω.sf ↑b * (… * ω.sf (bar ↑a)) = ω.sf (bar ↑a) * (grid V (List.length l) (↑a) (bar (bots l)) (↑b) (bar (tops l)) * ω.sf ↑b) -/ ring

lemma M_proj : ω.M h l * proj h c = proj h (c + shift h l) * ω.M h l := by
  ext a b
  --> a b : ↥(ws h)  ⊢ (ω.M h l * proj h c) a b = (proj h (c + shift h l) * ω.M h l) a b
  simp only [proj, mul_diagonal, diagonal_mul, M, of_apply]
  --> ⊢ (ω.sf (bar ↑a) * (grid V (List.length l) (↑a) (tops l) (↑b) (bots l) * ω.sf ↑b) * if chg ↑b = c then 1 else 0) = (if chg ↑a = c + shift h l then 1 else 0) * (ω.sf (bar ↑a) * (grid V (List.length l) (↑a) (tops l) (↑b) (bots l) * ω.sf ↑b))
  by_cases z : grid V l.length a (tops l) b (bots l) = 0
  --> z : grid V (List.length l) (↑a) (tops l) (↑b) (bots l) = 0
  · simp [z]
  --> z : ¬grid V (List.length l) (↑a) (tops l) (↑b) (bots l) = 0
  have : chg a = chg b + shift h l := by have := grid_charge z (by simp); rw [mem_words.1 a.2] at this; rw [shift]; /-> this : chg ↑a + chg (bots l) = chg ↑b + chg (tops l) + ↑h * (↑(List.length l) * 2)  ⊢ chg ↑a = chg ↑b + (chg (tops l) - chg (bots l) + ↑h * (↑(List.length l) * 2)) -/ linear_combination this
  simp [this]

lemma proj_M {A} (X : Mat (ws h) A) : proj h (c + shift h l) * (ω.M h l * X) = ω.M h l * (proj h c * X) := by simp [← Matrix.mul_assoc, M_proj]

def ext (h) (f : Ch) : Obj (I × I) (ws h) := fun l => ω.left h f (l.take ((f.n - h) / 2)) * ω.M h (l.drop ((f.n - h) / 2))

variable {ω}

lemma ext_zero (z : f.f = 0) : ω.ext h f l = 0 := by simp [ext, z]
lemma ext_short (z : f.f = 0 ∨ l.length ≤ (f.n - h) / 2) : ω.ext h f l = ω.left h f l := by
  cases z <;> simp [ext, List.take_of_length_le, List.drop_of_length_le, *]
@[simp] lemma ext_nil : ω.ext h f [] = ω.left h f [] := ext_short (by simp)
lemma ext_append (z : f.n ≤ 2 * l.length + h) : ω.ext h f (l ++ l') = ω.ext h f l * ω.M h l' := by
  rw [ext, ext, List.take_append_of_le_length, List.drop_append_of_le_length, M_append, Matrix.mul_assoc] <;> omega
lemma ext_wall (z : f.n = h) : ω.ext h f l = ω.left h f [] * ω.M h l := by simp [ext, z]
lemma ext_wrap (j : q.n = p.n) (z : h ≤ f.n) : Splits p.n t (fun _ => pair p q) (ω.ext h f) (ω.ext h (p * f * q)) := fun l l' i _ => by
  --> ⊢ ω.ext h (p * f * q) (l ++ l') = (fun x => pair p.f q.f) l' l * ω.ext h f l'
  simp [ext, show (p.n + f.n + q.n - h) / 2 = l.length + (f.n - h) / 2 by omega, List.take_length_add_append, ω.left_wrap i j, Matrix.mul_assoc]

lemma ext_col (c : Col k h f g) (z : f.n = 2 * k + h) (o : k < l.length) : ω.ext h g l = ω.ext h f l := by
  obtain ⟨l, e, r, rfl, i⟩ : ∃ a e r, l = a ++ [e] ++ r ∧ a.length = k := ⟨l.take k, l[k], l.drop (k + 1), by simp, by grind⟩
  --> ⊢ ω.ext h g (l ++ [e] ++ r) = ω.ext h f (l ++ [e] ++ r)
  have := c.1
  --> this : g.n = f.n + 2
  rw [ext_append (by grind), ext_append (f := f) (by grind), ext_append (f := f) (by grind), ext_short (by grind)]
  --> ⊢ ω.left h g.f (l ++ [e]) * ω.M h r = ω.ext h f l * ω.M h [e] * ω.M h r
  congr 1; ext x a
  --> x : I × I;  a : ↥(ws h)  ⊢ ω.left h g.f (l ++ [e]) x a = (ω.ext h f l * ω.M h [e]) x a
  simp only [left, M, mul_apply, of_apply, sf_cancel]
  --> ⊢ g.f (tops (l ++ [e]) ++ (↑a ++ bar (bots (l ++ [e])))) x.1 x.2 * ω.sf ↑a = ∑ j, ω.ext h f l x j * (ω.sf (bar ↑j) * (grid V [e].length (↑j) (tops [e]) (↑a) (bots [e]) * ω.sf ↑a))
  simp [c.2 (tops l) a _ _ _ (by simpa) (mem_words.1 a.2), Matrix.sum_apply, grid_cons, grid, grid_nil, sum_mul]
  --> ⊢ ∑ i ∈ ws h, pile univ (sw V) (↑a) (gl e.1) i (gl e.2) * f.f (tops l ++ (i ++ bar (List.map Prod.snd l))) x.1 x.2 * ω.sf ↑a = ∑ j ∈ (ws h).attach, ω.ext h f l x j * (ω.sf (bar ↑j) * (pile univ V (↑j) e.1 (↑a) e.2 * ω.sf ↑a))
  rw [← sum_attach, ext_short (by grind)]
  --> ⊢ ∑ x_1 ∈ (ws h).attach, pile univ (sw V) (↑a) (gl e.1) (↑x_1) (gl e.2) * f.f (tops l ++ (↑x_1 ++ bar (List.map Prod.snd l))) x.1 x.2 * ω.sf ↑a = ∑ j ∈ (ws h).attach, ω.left h f.f l x j * …
  exact sum_congr rfl fun b _ => by simp [left, sf_cancel, col_eq]; /-> b : ↥(ws h);  x✝ : b ∈ (ws h).attach  ⊢ pile univ (sw V) (↑a) (gl e.1) (↑b) (gl e.2) * f.f (tops l ++ (↑b ++ bar (List.map Prod.snd l))) x.1 x.2 * ω.sf ↑a = f.f (tops l ++ (↑b ++ bar (bots l))) x.1 x.2 * (pile univ (sw V) (↑a) (gl e.1) (↑b) (gl e.2) * ω.sf ↑a) -/ ring

variable (ω)

def Dist (h a b t f g x) := Sq (ω.N a t b (ω.ext h f - ω.ext h g)) x
def Size (h a b t f x) := Sq (ω.N a t b (ω.ext h f)) x
def Joins (h a k) (f g : Ch) (x) := ω.Dist h a 7 k f g x ∧ f.n ≤ 2 * k + h ∧ g.n ≤ 2 * k + h
def Prefix (a) (p q : Ch) (b) (u v : Ch) (x) := Le (ω.G a p.n (pair p q)) x (ω.G b u.n (pair u v)) ∧ q.n = p.n ∧ v.n = u.n
def junk (h) (u f : Ch) (c l) := proj h (c + shift h l) * (ω.M h l - (4 : ℝ) • (ω.right h u * ω.left h f l)) * proj h c
def Junk (h a n u f x) := ∀ c, Sq (ω.N a n 7 (ω.junk h u f c)) x
def Wall (h) (u : Ch) (x : ℝ≥0) := ∀ c v, ∑ i, (proj h c *ᵥ ω.right h u *ᵥ v) i ^ 2 ≤ x ^ 2 * ∑ i, v i ^ 2

inductive Path (h a) : Ch → Ch → (ℝ≥0 → ℝ≥0) → Prop
  | nil {f : Ch} : Path h a f f 0
  | cons : ∀ {k f e g x c}, ω.Joins h a k f e x → Path h a e g c → 0 < k ∧ k ≤ 16 → Path h a f g ((x * · ^ k) + c)

variable {ω}

lemma dist_zero (z : g.f = 0) : ω.Dist h a b t f g x ↔ ω.Size h a b t f x := by
  rw [Dist, N_congr (Y := ω.ext h f) (by simp [ext_zero z]), Size]
lemma dist_short (i : f.f = 0 ∨ t ≤ (f.n - h) / 2) (j : g.f = 0 ∨ t ≤ (g.n - h) / 2) :
    ω.Dist h a b t f g x ↔ Sq (ω.size a b t h t (f.f - g.f)) x := by
  rw [Dist, ← N_left, left_sub, N_congr]; rintro l rfl; /-> l : Lts;  i : f.f = 0 ∨ List.length l ≤ (f.n - h) / 2;  j : g.f = 0 ∨ List.length l ≤ (g.n - h) / 2  ⊢ (ω.ext h f - ω.ext h g) l = (ω.left h f.f - ω.left h g.f) l -/ simp [ext_short i, ext_short j]
lemma dist_norm : ω.Dist h 6 6 0 f g x ↔ Sq (ω.norm h (f.f - g.f)) x := dist_short (by simp) (by simp)
lemma size_norm : ω.Size h 6 6 0 f x ↔ Sq (ω.norm h f) x := by simp [Size, norm, ← N_left, N]

lemma Dist.col (d : ω.Dist h a b t e g x) (c : Col k h f e) (z : f.n = 2 * k + h) (o : k < t) : ω.Dist h a b t f g x :=
  d.of <| N_congr (by rintro l rfl; /-> l : Lts;  d : ω.Dist h a b (List.length l) e g x;  o : k < List.length l  ⊢ (ω.ext h f - ω.ext h g) l = (ω.ext h e - ω.ext h g) l -/ simp [ext_col c z o])
lemma Dist.symm (d : ω.Dist h a b t g f x) : ω.Dist h a b t f g x := d.of (ω.isQ_N.comm ..)

lemma Joins.eq (d : ω.Joins h a k f g x) (i : l.length = k) :
    ω.ext h f (l ++ l') - ω.ext h g (l ++ l') = (ω.ext h f - ω.ext h g) l * ω.M h l' := by
  simp [ext_append, i, d.2, Matrix.sub_mul]

lemma Joins.dist (d : ω.Joins h a k f g x) (o : ω.Op b s (ω.M h) y) : ω.Dist h a b (k + s) f g (y * x) := by
  refine d.1.mul ?_
  --> ⊢ ω.N a (k + s) b (ω.ext h f - ω.ext h g) ≤ ↑y ^ 2 * ω.N a k 7 (ω.ext h f - ω.ext h g)
  rw [N_rot, N_rot (t := k)]
  --> ⊢ (ω.N b (k + s) a fun l => dag ((ω.ext h f - ω.ext h g) (rot l))) ≤ ↑y ^ 2 * ω.N 7 k a fun l => dag ((ω.ext h f - ω.ext h g) (rot l))
  refine (Le.cat (fun _ => o) (fun l l' _ i => ?_) .one).N
  --> l l' : Lts;  x✝ : List.length l = s;  i : List.length l' = k
  --> ⊢ dag ((ω.ext h f - ω.ext h g) (rot (l ++ l'))) = ω.M h l * dag ((ω.ext h f - ω.ext h g) (rot l'))
  simp [rot_append, d.eq, i, -dag_sub]

lemma Prefix.le {X : Obj _ A} {Y Y'} (o : ω.Prefix a p q a' u v y) (i : Splits p.n s (fun _ => pair p q) X Y)
    (j : Splits u.n s (fun _ => pair u v) X Y') : ω.N a (s + p.n) b Y ≤ y ^ 2 * ω.N a' (s + u.n) b Y' := (Le.cat (fun _ => o.1) i j).N

lemma Dist.pre {g g' : Ch} (d : ω.Dist h a' b (s + u.n) (u * f * v) g' x) (o : ω.Prefix a p q a' u v y) (i : h ≤ f.n)
    (j : g.f = 0 ∧ g'.f = 0 ∨ g = p * e * q ∧ g' = u * e * v ∧ h ≤ e.n) : ω.Dist h a b (s + p.n) (p * f * q) g (y * x) := by
  obtain ⟨X, j, k⟩ : ∃ X, Splits p.n s (fun _ => pair p q) X (ω.ext h g) ∧ Splits u.n s (fun _ => pair u v) X (ω.ext h g') := by
    obtain j | ⟨rfl, rfl, j⟩ := j
    --> j : g.f = 0 ∧ g'.f = 0
    exacts [⟨0, by simp [Splits, ext_zero, j]⟩, ⟨_, ext_wrap o.2.1 j, ext_wrap o.2.2 j⟩]
  --> X : Obj (I × I) ↥(ws h);  j : Splits p.n s (fun x => pair p.f q.f) X (ω.ext h g)
  --> k : Splits u.n s (fun x => pair u.f v.f) X (ω.ext h g')
  exact d.mul (o.le ((ext_wrap o.2.1 i).sub j) ((ext_wrap o.2.2 i).sub k))

lemma op_zero : ω.Op a 0 (ω.M h) (.sqrt (ω.w a 7 * ω.w 7 a)) := fun μ v => by
  --> ⊢ ω.G a 0 (ω.M h) μ v ≤ ↑(sqrt (ω.w a 7 * ω.w 7 a)) ^ 2 * ω.G 7 0 1 μ v
  simp only [G_zero, M_nil, Pi.one_apply]
  --> ⊢ ↑(ω.w a μ.1) * ↑(ω.w μ.2 a) * ∑ x, (1 *ᵥ v) x ^ 2 ≤ ↑(sqrt (ω.w a 7 * ω.w 7 a)) ^ 2 * (↑(ω.w 7 μ.1) * ↑(ω.w μ.2 7) * ∑ x, (1 *ᵥ v) x ^ 2)
  grw [ω.cut a, ω.cut μ.2 a]
  --> ⊢ ↑(ω.w a 7 * ω.w 7 μ.1) * ↑(ω.w μ.2 7 * ω.w 7 a) * ∑ x, (1 *ᵥ v) x ^ 2 ≤ …
  apply le_of_eq; simp [mul_pow]; /-> ⊢ ↑(ω.w a 7) * ↑(ω.w 7 μ.1) * (↑(ω.w μ.2 7) * ↑(ω.w 7 a)) * ∑ x ∈ (ws h).attach, v x ^ 2 = ↑(ω.w a 7) * ↑(ω.w 7 a) * (↑(ω.w 7 μ.1) * ↑(ω.w μ.2 7) * ∑ x ∈ (ws h).attach, v x ^ 2) -/ ring

lemma op_add (i : ω.Op a k (ω.M h) x) (j : ω.Op 7 s (ω.M h) y) : ω.Op a (s + k) (ω.M h) (x * y) :=
  (Le.cat (fun _ => i) (fun _ _ _ _ => ω.M_append) .one).trans j

omit [Model] in
lemma Wall.le (w : ω.Wall h u x) (c : Lts → Z4) (X : Obj (I × I) A) :
    Le (ω.G a n fun l => (4 : ℝ) • (proj h (c l) * ω.right h u) * X l) (4 * x) (ω.G a n X) := fun μ v => by
  --> ⊢ ω.G a n (fun l => 4 • (proj h (c l) * ω.right h u.f) * X l) μ v ≤ ↑(4 * x) ^ 2 * ω.G a n X μ v
  rw [G, G, Q, Q, mul_sum]
  --> ⊢ ∑ l ∈ wss n, ↑(ω.wt a l μ) * ∑ i, ((4 • (proj h (c l) * ω.right h u.f) * X l) *ᵥ v) i ^ 2 ≤ ∑ i ∈ wss n, ↑(4 * x) ^ 2 * (↑(ω.wt a i μ) * ∑ i_1, (X i *ᵥ v) i_1 ^ 2)
  gcongr 1
  --> l : List (Lt × Lt);  a✝ : l ∈ wss n  ⊢ … ≤ ↑(4 * x) ^ 2 * (↑(ω.wt a l μ) * ∑ i, (X l *ᵥ v) i ^ 2)
  simp only [← mulVec_mulVec, smul_mulVec, Pi.smul_apply, smul_eq_mul, mul_pow, ← mul_sum]
  --> ⊢ ↑(ω.wt a l μ) * (4 ^ 2 * ∑ i, (proj h (c l) *ᵥ ω.right h u.f *ᵥ X l *ᵥ v) i ^ 2) ≤ …
  grw [w _]; push_cast; /-> ⊢ ↑(ω.wt a l μ) * (4 ^ 2 * (↑x ^ 2 * ∑ i, (X l *ᵥ v) i ^ 2)) ≤ (4 * ↑x) ^ 2 * … -/ linarith

lemma Junk.op {r} (j : ω.Junk h a n u f x) (o : ω.Op 7 s (ω.M h) r) (w : ω.Wall h u y) (d : ω.Size h a 7 (s + n) f z) (i : f.n = 2 * n + h) :
    ω.Op a (s + n) (ω.M h) (x * r + 4 * y * z) := fun μ v => by
  --> ⊢ ω.G a (s + n) (ω.M h) μ v ≤ ↑(x * r + 4 * y * z) ^ 2 * ω.G 7 0 1 μ v
  have e (a n) : ω.G a n (ω.M h) μ v = ∑ c, ω.G a n (ω.M h) μ (proj h c *ᵥ v) := by
    simp only [G, Q, mulVec_mulVec, M_proj]
    --> ⊢ ∑ x ∈ wss n, ↑(ω.wt a x μ) * ∑ x_1, (ω.M h x *ᵥ v) x_1 ^ 2 = ∑ c, ∑ x ∈ wss n, ↑(ω.wt a x μ) * ∑ x_1, ((proj h (c + shift h x) * ω.M h x) *ᵥ v) x_1 ^ 2
    rw [sum_comm]; /-> ⊢ … = ∑ y ∈ wss n, ∑ x, ↑(ω.wt a y μ) * ∑ x_1, ((proj h (x + shift h y) * ω.M h y) *ᵥ v) x_1 ^ 2 -/ simp only [← mul_sum, ← mulVec_mulVec, sum_proj_sq]
  rw [show ω.G 7 0 1 = ω.G 7 0 (ω.M h) by ext; simp [G_zero], e, e, mul_sum]
  --> ⊢ ∑ c, ω.G a (s + n) (ω.M h) μ (proj h c *ᵥ v) ≤ ∑ i, ↑(x * r + 4 * y * z) ^ 2 * ω.G 7 0 (ω.M h) μ (proj h i *ᵥ v)
  gcongr with c
  --> c : Z4;  a✝ : c ∈ univ
  --> ⊢ ω.G a (s + n) (ω.M h) μ (proj h c *ᵥ v) ≤ ↑(x * r + 4 * y * z) ^ 2 * ω.G 7 0 (ω.M h) μ (proj h c *ᵥ v)
  have := Le.cat (Y := fun l => ω.junk h u f (c + shift h (l.drop n)) (l.take n) * ω.M h (l.drop n)) (X := ω.M h) (t := s)
    (fun l => (j (c + shift h l)).op) (by simp +contextual [Splits]) .one
  --> this : Le (ω.G a (s + n) fun l => ω.junk h u f (c + shift h (List.drop n l)) (List.take n l) * ω.M h (List.drop n l)) x (ω.G 7 (s + 0) (ω.M h))
  refine le_of_eq_of_le ?_ (((this.trans o).add ((w.le (c + shift h ·) _).trans (Sq.op d)) μ (proj h c *ᵥ v)).trans_eq (by simp [G_zero]))
  --> ⊢ … = ω.G a (s + n) ((fun l => ω.junk h u f (c + shift h (List.drop n l)) (List.take n l) * ω.M h (List.drop n l)) + fun l => 4 • (proj h (c + shift h l) * ω.right h u.f) * ω.ext h f l) μ (proj h c *ᵥ v)
  simp only [G, Q, add_comm s, sum_words_add]
  --> ⊢ ∑ u ∈ wss n, ∑ w ∈ wss s, ↑(ω.wt a (u ++ w) μ) * ∑ x, (ω.M h (u ++ w) *ᵥ proj h c *ᵥ v) x ^ 2 = ∑ u_1 ∈ wss n, ∑ w ∈ wss s, ↑(ω.wt a (u_1 ++ w) μ) * ∑ x, (… (u_1 ++ w) *ᵥ proj h c *ᵥ v) x ^ 2
  refine sum_ws fun l k => sum_ws fun l' _ => ?_
  --> l : List (Lt × Lt);  k : l.length = n;  l' : List (Lt × Lt);  x✝ : l'.length = s
  --> ⊢ ↑(ω.wt a (l ++ l') μ) * ∑ x, (ω.M h (l ++ l') *ᵥ proj h c *ᵥ v) x ^ 2 = ↑(ω.wt a (l ++ l') μ) * ∑ x, (… (l ++ l') *ᵥ proj h c *ᵥ v) x ^ 2
  simp [junk, add_mul, sub_mul, mul_sub, ← M_proj, Matrix.mul_assoc, k, M_append, shift_append, ext_append, ext_short, i, proj_M]

lemma Junk.hs (j : ω.Junk h a n f f x) (z : f.f = 0) : ω.Op a n (ω.M h) x := by
  have : ω.Junk h a n f ⟨2 * n + h, f.f, by simp [z]⟩ x := j
  simpa using this.op (s := 0) (r := 1) (y := 0) (z := 0) (by simp [Le, G_zero]) (by simp [Wall, right, dag, z]) (by simp [Size, ext, z, N, Sq]) rfl

end Weights
end
end Sem

end

section -- S.Clos


/-! Strips that are closed by a wall. If `z ≠ 0` the charge next to the wall is fixed. -/

namespace Sem
open Finset Matrix Kronecker NNReal Gap
noncomputable section
set_option maxHeartbeats 200000

variable {l l' : Lts} {a b d h k n t s z : ℕ} {x y x₁ x₂ x₃ x₄ : ℝ≥0} {c : Z4} {e f g p q u v f' g' : Ch} {A B : Type} [Fintype A] [Fintype B]

lemma Sq.sum {X K : Type} [AddCommGroup X] [Module ℝ X] {Q : X → ℝ} (q : IsQ Q) {S : Finset K} {f : K → X} {a b : K → ℝ}
    (h : ∀ i ∈ S, Q (f i) ≤ a i * b i) (p : ∀ i, 0 ≤ a i ∧ 0 ≤ b i) (z : Q 0 = 0) (u : Sq (S.sum a) x) (v : Sq (S.sum b) y) :
    Sq (Q (∑ i ∈ S, f i)) (x * y) := by
  grw [sqrt, le_sum_of_subadditive (fun f => √(Q f)) (by simp [z]) q.add_le, NNReal.coe_mul, ← sqrt.1 u, ← sqrt.1 v,
    ← Real.sum_sqrt_mul_sqrt_le S (p · |>.1) (p · |>.2)]
  --> ⊢ ∑ i ∈ S, √(Q (f i)) ≤ ∑ i ∈ S, √(a i) * √(b i)
  gcongr 1 with i k
  --> i : K;  k : i ∈ S  ⊢ √(Q (f i)) ≤ √(a i) * √(b i)
  grw [h i k, Real.sqrt_mul (p i).1]

lemma hs_smul (c : ℝ) (X : Mat A B) : hs (c • X) = c ^ 2 * hs X := by simp [hs, mul_sum, mul_pow]

def sel (z : ℕ) (c : Z4) : ℝ := if z = 0 then 1 else if c = 0 then 4 else 0
def pick (h z : ℕ) (c) := if z = 0 then 1 else (4 : ℝ) • proj h c
lemma pick_eq : pick h z c = diagonal fun a => sel z (c - chg a.1) := by
  ext; /-> i✝ j✝ : ↥(ws h)  ⊢ pick h z c i✝ j✝ = diagonal (fun a => sel z (c - chg ↑a)) i✝ j✝ -/ by_cases z = 0 <;> simp [pick, sel, proj, diagonal_apply, one_apply, sub_eq_zero, eq_comm (a := c), *]

def rung (X Y : Mat I I) : Mat (I × I) (I × I) := of fun i j => X i.1 i.2 * Y j.2 j.1
lemma rung_mul (A X B C Y E) : rung (A * X * B) (C * Y * E) = A ⊗ₖ Bᵀ * rung X Y * E ⊗ₖ Cᵀ := by
  ext; simp only [rung, of_apply, mul_apply, kroneckerMap_apply, transpose_apply, Fintype.sum_prod_type, sum_mul, mul_sum]
  --> i✝ j✝ : I × I
  --> ⊢ ∑ x, ∑ x_1, ∑ x_2, ∑ i, A i✝.1 i * X i x_2 * B x_2 i✝.2 * (C j✝.2 x_1 * Y x_1 x * E x j✝.1) = ∑ x, ∑ x_1, ∑ x_2, ∑ x_3, A i✝.1 x_2 * B x_3 i✝.2 * (X x_2 x_3 * Y x_1 x) * (E x j✝.1 * C j✝.2 x_1)
  rw [sum_comm]; sums 1 0 1 0; /-> x✝⁷ : I;  x✝⁶ : x✝⁷ ∈ univ;  x✝⁵ : I;  x✝⁴ : x✝⁵ ∈ univ;  x✝³ : I;  x✝² : x✝³ ∈ univ;  x✝¹ : I;  x✝ : x✝¹ ∈ univ  ⊢ A i✝.1 x✝³ * X x✝³ x✝¹ * B x✝¹ i✝.2 * (C j✝.2 x✝⁵ * Y x✝⁵ x✝⁷ * E x✝⁷ j✝.1) = A i✝.1 x✝³ * B x✝¹ i✝.2 * (X x✝³ x✝¹ * Y x✝⁵ x✝⁷) * (E x✝⁷ j✝.1 * C j✝.2 x✝⁵) -/ ring

namespace Weights
variable (ω : Weights)

def N4 (a t b) (X : Z4 → Obj A B) := ∑ c, 1 / 4 * ω.N a t b (X c)
lemma isQ_N4 : IsQ (ω.N4 a t b : (_ → Obj A B) → ℝ) := .sum fun _ => (ω.isQ_N.eval _).mul (by simp)
lemma N4_const (X : Obj A B) : ω.N4 a t b (fun _ => X) = ω.N a t b X := by simp [N4]
lemma N4_eq (X : _ → Obj A B) : ω.N4 a t b X = ∑ l ∈ wss t, ω.wt a l (b, b) * ∑ c, 1 / 4 * hs (X c l) := by
  simp only [N4, N, mul_sum]; sums 1 0; /-> x✝³ : List (Lt × Lt);  x✝² : x✝³ ∈ wss t;  x✝¹ : Z4;  x✝ : x✝¹ ∈ univ  ⊢ 1 / 4 * (↑(ω.wt a x✝³ (b, b)) * hs (X x✝¹ x✝³)) = ↑(ω.wt a x✝³ (b, b)) * (1 / 4 * hs (X x✝¹ x✝³)) -/ ring

variable [Model]

def shut (h z) (f g : Ch) (c l) := ω.ext h f l * (pick h z c * ω.right h g)
def rest (h z) (g : Ch) (c l) := ω.M h l * (pick h z c * ω.right h g)
def Clos (h z t f g) (p q : Ch) (x) := Sq (ω.N4 6 t 6 (ω.shut h z f g - fun _ => pair p q)) x

lemma hs_pick (X : Mat _ A) : ∑ c, 1 / 4 * hs (ω.M h l * (pick h z c * (X : Mat (ws h) A))) ≤ (z + 1) ^ 2 * hs (ω.M h l * X) := by
  obtain rfl | i := eq_zero_or_pos z
  --> ⊢ ∑ c, 1 / 4 * hs (ω.M h l * (pick h 0 c * X)) ≤ (↑0 + 1) ^ 2 * hs (ω.M h l * X)
  · simp [pick]
  --> i : 0 < z
  have (s) (X : Mat (ws h) A) : ∑ c, hs (proj h (c + s) * X) = hs X := by
    simp only [hs, sum_comm (γ := ws h)]
    --> ⊢ ∑ c, ∑ y, ∑ x, (proj h (c + s) * X) x y ^ 2 = ∑ y, ∑ x, X x y ^ 2
    sums 1; /-> x✝¹ : A;  x✝ : x✝¹ ∈ univ  ⊢ ∑ x, ∑ x_1, (proj h (x + s) * X) x_1 x✝¹ ^ 2 = ∑ x, X x x✝¹ ^ 2 -/ exact sum_proj_sq ..
  grw [← show 1 ≤ z from i]
  --> ⊢ ∑ c, 1 / 4 * hs (ω.M h l * (pick h z c * X)) ≤ (↑1 + 1) ^ 2 * hs (ω.M h l * X)
  simp [pick, i.ne', hs_smul, ← mul_sum, ← Matrix.mul_assoc, M_proj]
  --> ⊢ 4⁻¹ * (4 ^ 2 * ∑ i, hs (proj h (i + shift h l) * ω.M h l * X)) ≤ (1 + 1) ^ 2 * hs (ω.M h l * X)
  simp only [Matrix.mul_assoc, this]; /-> ⊢ 4⁻¹ * (4 ^ 2 * hs (ω.M h l * X)) ≤ (1 + 1) ^ 2 * hs (ω.M h l * X) -/ linarith

variable {ω}

lemma Size.rest (d : ω.Size h 6 b t g x) (i : g.n = h) : Sq (ω.N4 b t 6 (ω.rest h z g)) ((z + 1) * x) := by
  refine d.mul ?_
  --> ⊢ ω.N4 b t 6 (ω.rest h z g) ≤ ↑(↑z + 1) ^ 2 * ω.N 6 t b (ω.ext h g)
  rw [N_rot, N4_eq, N, mul_sum]
  --> ⊢ ∑ l ∈ wss t, ↑(ω.wt b l (6, 6)) * ∑ c, 1 / 4 * hs (ω.rest h z g c l) ≤ ∑ i ∈ wss t, ↑(↑z + 1) ^ 2 * (↑(ω.wt b i (6, 6)) * hs (dag (ω.ext h g (rot i))))
  gcongr 1; grw [mul_left_comm]; gcongr 1
  --> l : List (Lt × Lt);  a✝ : l ∈ wss t
  --> ⊢ ∑ c, 1 / 4 * hs (ω.rest h z g c l) ≤ ↑(↑z + 1) ^ 2 * hs (dag (ω.ext h g (rot l)))
  simpa [ext_wall i] using! ω.hs_pick _

lemma shut_eq (i : f.n = 2 * l.length + h) :
    ω.shut h z f g c l = ∑ a ∈ ws h, sel z (c - chg a) • rung (f (tops l ++ (a ++ bar (bots l)))) (g (bar a)) := by
  rw [shut, ext_short (by omega), pick_eq, ← sum_attach]
  --> ⊢ ω.left h f.f l * ((diagonal fun a => sel z (c - chg ↑a)) * ω.right h g.f) = ∑ x ∈ (ws h).attach, sel z (c - chg ↑x) • rung (f.f (tops l ++ (↑x ++ bar (bots l)))) (g.f (bar ↑x))
  ext; rw [mul_apply, Matrix.sum_apply]
  --> i✝ j✝ : I × I
  --> ⊢ ∑ j, ω.left h f.f l i✝ j * … j j✝ = ∑ c_1 ∈ (ws h).attach, (sel z (c - chg ↑c_1) • rung (f.f (tops l ++ (↑c_1 ++ bar (bots l)))) (g.f (bar ↑c_1))) i✝ j✝
  exact sum_congr rfl fun _ _ => by simp [right, dag, left, rung]; /-> x✝¹ : ↥(ws h);  x✝ : x✝¹ ∈ (ws h).attach  ⊢ f.f (tops l ++ (↑x✝¹ ++ bar (bots l))) i✝.1 i✝.2 * ω.sf ↑x✝¹ * (sel z (c - chg ↑x✝¹) * (g.f (bar ↑x✝¹) j✝.2 j✝.1 * ω.sf (bar ↑x✝¹))) = sel z (c - chg ↑x✝¹) * (f.f (tops l ++ (↑x✝¹ ++ bar (bots l))) i✝.1 i✝.2 * g.f (bar ↑x✝¹) j✝.2 j✝.1) -/ grind [ω.sf_bar]

lemma Clos.left (d : ω.Joins h 6 k f e x₁) (w : ω.Size h 6 7 s g x₂) (o : ω.Clos h z (s + k) e g p q x) (i : g.n = h) :
    ω.Clos h z (s + k) f g p q (x₁ * ((z + 1) * x₂) + x) := by
  refine .tri ω.isQ_N4 ((w.rest i).mul ?_) o
  --> ⊢ ω.N4 6 (s + k) 6 (ω.shut h z f g - ω.shut h z e g) ≤ ↑x₁ ^ 2 * ω.N4 7 s 6 (ω.rest h z g)
  rw [N4, N4, mul_sum]
  --> ⊢ ∑ c, 1 / 4 * ω.N 6 (s + k) 6 ((ω.shut h z f g - ω.shut h z e g) c) ≤ ∑ i, ↑x₁ ^ 2 * (1 / 4 * ω.N 7 s 6 (ω.rest h z g i))
  gcongr 1; rw [mul_left_comm]; gcongr 1
  --> c : Z4;  a✝ : c ∈ univ
  --> ⊢ ω.N 6 (s + k) 6 ((ω.shut h z f g - ω.shut h z e g) c) ≤ ↑x₁ ^ 2 * ω.N 7 s 6 (ω.rest h z g c)
  exact (Le.cat (fun _ => Sq.op d.1) (fun _ _ j _ => by simp [shut, rest, ← Matrix.sub_mul, d.eq j, Matrix.mul_assoc]) .one).N

lemma Clos.right (w : ω.Size h 6 6 t f x₁) (d : ω.Dist h 6 6 0 g e x₂) (o : ω.Clos h z t f e p q x) :
    ω.Clos h z t f g p q (x₁ * ((z + 1) * x₂) + x) := by
  refine .tri ω.isQ_N4 (mul_comm x₁ _ ▸ w.mul ?_) o
  --> ⊢ ω.N4 6 t 6 (ω.shut h z f g - ω.shut h z f e) ≤ ↑((↑z + 1) * x₂) ^ 2 * ω.N 6 t 6 (ω.ext h f)
  replace d : hs (ω.right h g - ω.right h e) ≤ x₂ ^ 2 := by simpa [Weights.right, ← dag_sub, hs_dag, N, wt] using d.le
  have := ω.hs_pick (l := []) (z := z) (ω.right h g - ω.right h e)
  --> this : ∑ c, 1 / 4 * hs (ω.M h [] * (pick h z c * (ω.right h g.f - ω.right h e.f))) ≤ (↑z + 1) ^ 2 * hs (ω.M h [] * (ω.right h g.f - ω.right h e.f))
  simp only [M_nil, Matrix.one_mul] at this
  --> this : ∑ x, 1 / 4 * hs (pick h z x * (ω.right h g.f - ω.right h e.f)) ≤ (↑z + 1) ^ 2 * hs (ω.right h g.f - ω.right h e.f)
  grw [d] at this
  --> this : ∑ x, 1 / 4 * hs (pick h z x * (ω.right h g.f - ω.right h e.f)) ≤ (↑z + 1) ^ 2 * ↑x₂ ^ 2
  rw [N4_eq, N, mul_sum]
  --> ⊢ ∑ l ∈ wss t, ↑(ω.wt 6 l (6, 6)) * ∑ c, 1 / 4 * hs ((ω.shut h z f g - ω.shut h z f e) c l) ≤ ∑ i ∈ wss t, ↑((↑z + 1) * x₂) ^ 2 * (↑(ω.wt 6 i (6, 6)) * hs (ω.ext h f i))
  gcongr 1; rw [mul_left_comm]; gcongr 1
  --> l : List (Lt × Lt);  a✝ : l ∈ wss t
  --> ⊢ ∑ c, 1 / 4 * hs ((ω.shut h z f g - ω.shut h z f e) c l) ≤ ↑((↑z + 1) * x₂) ^ 2 * hs (ω.ext h f l)
  push_cast
  --> ⊢ ∑ c, 1 / 4 * hs ((ω.shut h z f g - ω.shut h z f e) c l) ≤ ((↑z + 1) * ↑x₂) ^ 2 * hs (ω.ext h f l)
  grw [mul_pow, ← this, sum_mul]
  --> ⊢ … ≤ ∑ i, 1 / 4 * hs (pick h z i * (ω.right h g.f - ω.right h e.f)) * hs (ω.ext h f l)
  gcongr 1
  --> c : Z4;  a✝ : c ∈ univ
  --> ⊢ … ≤ 1 / 4 * hs (pick h z c * (ω.right h g.f - ω.right h e.f)) * hs (ω.ext h f l)
  simp only [Pi.sub_apply, shut, ← Matrix.mul_sub]
  --> ⊢ 1 / 4 * hs (ω.ext h f l * …) ≤ 1 / 4 * hs (pick h z c * (ω.right h g.f - ω.right h e.f)) * hs (ω.ext h f l)
  nth_grw 1 [hs_mul]; /-> ⊢ 1 / 4 * (hs (ω.ext h f l) * …) ≤ 1 / 4 * hs (pick h z c * (ω.right h g.f - ω.right h e.f)) * hs (ω.ext h f l) -/ linarith

lemma Clos.rails (o : ω.Clos h z t f g u v x) (i : ω.Dist t 6 6 0 u p x₁) (j : ω.Dist t 6 6 0 v q x₂) (k : ω.Size t 6 6 0 p x₃)
    (m : ω.Size t 6 6 0 q x₄) : ω.Clos h z t f g p q (x + (x₁ * (x₂ + x₄) + x₃ * x₂)) := by
  simp only [dist_norm, size_norm] at i j k m
  --> i : Sq (ω.norm t (u.f - p.f)) x₁;  j : Sq (ω.norm t (v.f - q.f)) x₂;  k : Sq (ω.norm t p.f) x₃
  --> m : Sq (ω.norm t q.f) x₄
  have {f g x y} (i : Sq (ω.norm t f) x) (j : Sq (ω.norm t g) y) : Sq (ω.N 6 t 6 (pair f g)) (x * y) :=
    j.mul (by grw [N_pair, i.le]; /-> o : ω.Clos h z t f✝ g✝ u v x✝;  f g : Wd → Mat I I;  y : ℝ≥0;  i : Sq (ω.norm t f) x;  j : Sq (ω.norm t g) y  ⊢ 0 ≤ ω.norm t g -/ exact ω.isQ_size.pos _)
  refine o.tri ω.isQ_N4 (((this i (j.add ω.isQ_size m)).add ω.isQ_N (this k j)).of ?_)
  --> ⊢ ω.N4 6 t 6 ((fun x => pair u.f v.f) - fun x => pair p.f q.f) = ω.N 6 t 6 (pair (u.f - p.f) (v.f - q.f + q.f) + pair p.f (v.f - q.f))
  rw [← N4_const]; congr 1; ext; simp [pair]; /-> x✝¹ : Z4;  x✝ : Lts;  i✝ j✝ : I × I  ⊢ u.f (tops x✝) i✝.1 j✝.1 * v.f (bar (bots x✝)) j✝.2 i✝.2 - p.f (tops x✝) i✝.1 j✝.1 * q.f (bar (bots x✝)) j✝.2 i✝.2 = (u.f (tops x✝) i✝.1 j✝.1 - p.f (tops x✝) i✝.1 j✝.1) * v.f (bar (bots x✝)) j✝.2 i✝.2 + p.f (tops x✝) i✝.1 j✝.1 * (v.f (bar (bots x✝)) j✝.2 i✝.2 - q.f (bar (bots x✝)) j✝.2 i✝.2) -/ ring

lemma Clos.pre (o : ω.Clos h z (s + u.n) (u * e * v) g (u * f') (g' * v) x) (r : ω.Prefix 6 p q 6 u v y) (i : h ≤ e.n) :
    ω.Clos h z (s + p.n) (p * e * q) g (p * f') (g' * q) (y * x) := by
  refine o.mul ?_
  --> ⊢ ω.N4 6 (s + p.n) 6 (ω.shut h z (p * e * q) g - fun x => pair (p * f').f (g' * q).f) ≤ ↑y ^ 2 * ω.N4 6 (s + u.n) 6 (ω.shut h z (u * e * v) g - fun x => pair (u * f').f (g' * v).f)
  rw [N4, N4, mul_sum]
  --> ⊢ ∑ c, 1 / 4 * ω.N 6 (s + p.n) 6 (… c) ≤ ∑ i, ↑y ^ 2 * (1 / 4 * ω.N 6 (s + u.n) 6 (… i))
  gcongr 1 with c; rw [mul_left_comm]; gcongr 1
  --> c : Z4;  a✝ : c ∈ univ  ⊢ … ≤ ↑y ^ 2 * ω.N 6 (s + u.n) 6 (… c)
  have {p q : Ch} (j : q.n = p.n) : Splits p.n s (fun _ => pair p q) _ (ω.shut h z (p * e * q) g c - pair (p * f').f (g' * q).f) :=
    .sub (X := ω.shut h z e g c) (fun _ _ a b => by simp [shut, ext_wrap j i _ _ a b, Matrix.mul_assoc]) (pair_mul j)
  --> this : ∀ {p q : Ch}, q.n = p.n → Splits p.n s (fun x => pair p.f q.f) (ω.shut h z e g c - pair f'.f g'.f) (ω.shut h z (p * e * q) g c - pair (p * f').f (g' * q).f)
  exact r.le (this r.2.1) (this r.2.2)

lemma Clos.turn (o : ω.Clos h 0 t g f q p x) (i : f.n = h) (j : g.n = h) : ω.Clos h 0 t f g p q x :=
  o.of <| sum_congr rfl fun _ _ => by rw [N_rot, N_congr]; /-> ⊢ ∀ (l : Lts), List.length l = t → dag ((ω.shut h 0 f g - fun x => pair p.f q.f) x✝¹ (rot l)) = (ω.shut h 0 g f - fun x => pair q.f p.f) x✝¹ l -/ simp [shut, pick, ext_wall, Weights.right, Matrix.mul_assoc, i, j]

lemma Clos.sum (o : ω.Clos h 1 t f g p q x) : ω.Clos h 0 t f g p q x := by
  refine le_trans ?_ o
  --> ⊢ ω.N4 6 t 6 (ω.shut h 0 f g - fun x => pair p.f q.f) ≤ ω.N4 6 t 6 (ω.shut h 1 f g - fun x => pair p.f q.f)
  rw [N4_eq, N4_eq]
  --> ⊢ ∑ l ∈ wss t, ↑(ω.wt 6 l (6, 6)) * ∑ c, 1 / 4 * hs (… c l) ≤ ∑ l ∈ wss t, ↑(ω.wt 6 l (6, 6)) * ∑ c, 1 / 4 * hs (… c l)
  gcongr 2 with l
  --> l : List (Lt × Lt);  a✝ : l ∈ wss t
  --> ⊢ ∑ c, 1 / 4 * hs ((ω.shut h 0 f g - fun x => pair p.f q.f) c l) ≤ ∑ c, 1 / 4 * hs ((ω.shut h 1 f g - fun x => pair p.f q.f) c l)
  have (c : Z4) : (ω.shut h 0 f g - fun _ : Z4 => pair p q) c l = (1 / 4 : ℝ) • ∑ c, (ω.shut h 1 f g - fun _ : Z4 => pair p q) c l := by
    simp [shut, pick, ← smul_sum, ← Matrix.mul_sum, ← Matrix.sum_mul, -nsmul_eq_mul]; /-> ⊢ ω.ext h f l * ω.right h g.f - pair p.f q.f l = 4⁻¹ • (4 • (ω.ext h f l * ω.right h g.f) - 4 • pair p.f q.f l) -/ module
  --> this : ∀ (c : Z4), (ω.shut h 0 f g - fun x => pair p.f q.f) c l = (1 / 4) • ∑ c, (ω.shut h 1 f g - fun x => pair p.f q.f) c l
  generalize ω.shut h 1 f g - _ = X at *
  --> X : Z4 → Lts → Matrix (I × I) (I × I) ℝ
  --> this : ∀ (c : Z4), (ω.shut h 0 f g - fun x => pair p.f q.f) c l = (1 / 4) • ∑ c, X c l
  --> ⊢ ∑ c, 1 / 4 * hs ((ω.shut h 0 f g - fun x => pair p.f q.f) c l) ≤ ∑ c, 1 / 4 * hs (X c l)
  simp only [this, hs_smul, ← mul_sum, sum_const, card_univ, ZMod.card, nsmul_eq_mul]
  --> ⊢ 1 / 4 * ((1 / 4) ^ 2 * (↑4 * hs (∑ c, X c l))) ≤ 1 / 4 * ∑ i, hs (X i l)
  suffices hs (∑ c, X c l) ≤ 4 * ∑ c, hs (X c l) by push_cast; /-> this : hs (∑ c, X c l) ≤ 4 * ∑ c, hs (X c l)  ⊢ 1 / 4 * ((1 / 4) ^ 2 * (4 * hs (∑ c, X c l))) ≤ 1 / 4 * ∑ i, hs (X i l) -/ linarith
  simp only [hs, sum_comm (γ := Z4), mul_sum (ι := I × I), Matrix.sum_apply]
  --> ⊢ ∑ x, ∑ x_1, (∑ c, X c l x x_1) ^ 2 ≤ ∑ x, ∑ i, 4 * ∑ x_1, X x_1 l x i ^ 2
  gcongr 2; /-> o : ω.Clos h 1 t f g p q x✝¹;  x✝ : I × I;  a✝¹ : x✝ ∈ univ;  x : I × I;  a✝ : x ∈ univ  ⊢ (∑ c, X c l x✝ x) ^ 2 ≤ 4 * ∑ x_1, X x_1 l x✝ x ^ 2 -/ exact sq_sum_le_card_mul_sum_sq

lemma Clos.seam {ω' : Weights} {A B C E r l : Ch} (i₁ : Sq (ω.size 6 6 t d 0 A) x₁) (i₂ : Sq (ω.norm d E) x₂) (i₃ : Sq (ω.norm d C) x₃)
    (i₄ : Sq (ω.size 6 6 0 d t B) x₄) (o : ω'.Clos f.n z 0 f g r l x)
    (n : A.n = t + d ∧ E.n = d ∧ C.n = d ∧ B.n = d + t ∧ g.n = f.n ∧ r.n = 0 ∧ l.n = 0) (j : Zip t d (A * r * E) p) (k : Zip 0 d (C * l * B) q) :
    ω.Clos (d + (f.n + d)) z t (A * f * B) (C * g * E) p q (x₁ * x₂ * (x₃ * x₄) * x) := by
  rw [Clos] at o
  --> o : Sq (ω'.N4 6 0 6 (ω'.shut f.n z f g - fun x => pair r.f l.f)) x
  generalize hX : ω'.shut f.n z f g - _ = X at o
  --> X : Z4 → Lts → Matrix (I × I) (I × I) ℝ;  hX : (ω'.shut f.n z f g - fun x => pair r.f l.f) = X
  --> o : Sq (ω'.N4 6 0 6 X) x
  let L (u v l) := A (tops l ++ u) ⊗ₖ (B (v ++ bar (bots l)))ᵀ
  let W (u v) : ℝ := run ω.w 6 u 6 * run ω.w 6 v 6
  have mul {a b x y} (i : Sq a x) (j : Sq b y) (z : 0 ≤ b) : Sq (a * b) (x * y) := j.mul (by grw [i.le])
  refine ((Sq.sum ω.isQ_N4 (S := ws d ×ˢ ws d) (f := fun i c l => L i.1 i.2 l * X (c - (chg i.1 + chg i.2)) [] * E (bar i.1) ⊗ₖ (C (bar i.2))ᵀ)
    (a := fun i => W i.1 i.2 * ω.N 6 t 6 (L i.1 i.2)) (b := fun i => W (bar i.1) (bar i.2) * (hs (E (bar i.1)) * hs (C (bar i.2))) * ω'.N4 6 0 6 X)
    (fun (u, v) _ => ?_) (fun _ => by simp only [N4, N]; constructor <;> positivity) (by simp [N4, N]) ((mul i₁ i₄ (ω.isQ_size.pos _)).of ?_)
    ((mul (mul i₂ i₃ (ω.isQ_size.pos _)) o (ω'.isQ_N4.pos _)).of ?_)).mono (le_of_eq (by ring))).of <|
    sum_congr rfl fun c _ => congrArg _ <| N_congr fun w m => ?_
  --> x✝¹ : List Lt × List Lt;  u v : List Lt;  x✝ : (u, v) ∈ ws d ×ˢ ws d
  --> ⊢ (ω.N4 6 t 6 fun c l => L (u, v).1 (u, v).2 l * X (c - (chg (u, v).1 + chg (u, v).2)) [] * kroneckerMap (fun x1 x2 => x1 * x2) (E.f (bar (u, v).1)) (C.f (bar (u, v).2))ᵀ) ≤ W (u, v).1 (u, v).2 * ω.N 6 t 6 (L (u, v).1 (u, v).2) * (W (bar (u, v).1) (bar (u, v).2) * (hs (E.f (bar (u, v).1)) * hs (C.f (bar (u, v).2))) * ω'.N4 6 0 6 X)
  · have : W u v * W (bar u) (bar v) = 1 := by rw [mul_mul_mul_comm]; simp only [← sf_sq, ← mul_pow, sf_bar]; /-> ⊢ (1 * 1) ^ 2 = 1 -/ simp
    rw [mul_assoc (W (bar _) _), mul_mul_mul_comm, this, one_mul, N4, N4, ← (Equiv.subRight (chg u + chg v)).sum_comp fun c => _ * ω'.N 6 0 6 (X c),
      mul_sum, mul_sum]
    --> ⊢ (∑ c, 1 / 4 * ω.N 6 t 6 fun l => …) ≤ ∑ i, ω.N 6 t 6 (L (u, v).1 (u, v).2) * (hs (E.f (bar (u, v).1)) * hs (C.f (bar (u, v).2)) * (1 / 4 * ω'.N 6 0 6 (X ((Equiv.subRight (chg u + chg v)) i))))
    gcongr 1
    --> c : Z4;  a✝ : c ∈ univ
    --> ⊢ (1 / 4 * …) ≤ ω.N 6 t 6 (L (u, v).1 (u, v).2) * (… * (1 / 4 * ω'.N 6 0 6 (X ((Equiv.subRight (chg u + chg v)) c))))
    rw [N, N, mul_sum, sum_mul]
    --> ⊢ ∑ i ∈ wss t, 1 / 4 * (↑(ω.wt 6 i (6, 6)) * hs (L (u, v).1 (u, v).2 i * … * …)) ≤ ∑ i ∈ wss t, ↑(ω.wt 6 i (6, 6)) * hs (L (u, v).1 (u, v).2 i) * …
    gcongr 1
    --> i : List (Lt × Lt);  a✝ : i ∈ wss t
    --> ⊢ 1 / 4 * (↑(ω.wt 6 i (6, 6)) * hs (L (u, v).1 (u, v).2 i * X (c - (chg (u, v).1 + chg (u, v).2)) [] * kroneckerMap (fun x1 x2 => x1 * x2) (E.f (bar (u, v).1)) (C.f (bar (u, v).2))ᵀ)) ≤ ↑(ω.wt 6 i (6, 6)) * hs (L (u, v).1 (u, v).2 i) * (hs (E.f (bar (u, v).1)) * hs (C.f (bar (u, v).2)) * (1 / 4 * ω'.N 6 0 6 (X ((Equiv.subRight (chg u + chg v)) c))))
    grw [hs_mul, hs_mul, hs_kron (E _), hs_transpose]
    --> ⊢ 1 / 4 * (↑(ω.wt 6 i (6, 6)) * (hs (L (u, v).1 (u, v).2 i) * hs (X (c - (chg (u, v).1 + chg (u, v).2)) []) * (hs (E.f (bar (u, v).1)) * hs (C.f (bar (u, v).2))))) ≤ …
    apply le_of_eq; simp [N, wt]; /-> ⊢ 4⁻¹ * (↑(run ω.w 6 (tops i) 6) * ↑(run ω.w 6 (bar (bots i)) 6) * (hs (L u v i) * hs (X (c - (chg u + chg v)) []) * (hs (E.f (bar u)) * hs (C.f (bar v))))) = ↑(run ω.w 6 (tops i) 6) * ↑(run ω.w 6 (bar (bots i)) 6) * hs (L u v i) * (hs (E.f (bar u)) * hs (C.f (bar v)) * (4⁻¹ * hs (X (c - (chg u + chg v)) []))) -/ ring
  --> ⊢ ∑ i ∈ ws d ×ˢ ws d, W i.1 i.2 * ω.N 6 t 6 (L i.1 i.2) = ω.size 6 6 t d 0 A.f * ω.size 6 6 0 d t B.f
  · simp only [size, words_zero, sum_singleton, sum_product]
    --> ⊢ ∑ x ∈ ws d, ∑ x_1 ∈ ws d, W x x_1 * ω.N 6 t 6 (L x x_1) = (∑ x ∈ ws t, ∑ x_1 ∈ ws d, ↑(run ω.w 6 x 6) * ↑(run ω.w 6 x_1 6) * ↑(run ω.w 6 [] 6) * hs (A.f (x ++ (x_1 ++ [])))) * ∑ u ∈ ws d, ∑ y ∈ ws t, ↑(run ω.w 6 [] 6) * ↑(run ω.w 6 u 6) * ↑(run ω.w 6 y 6) * hs (B.f ([] ++ (u ++ y)))
    rw [sum_comm (s := ws t), sum_mul_sum]
    --> ⊢ … = ∑ i ∈ ws d, ∑ j ∈ ws d, (∑ x ∈ ws t, ↑(run ω.w 6 x 6) * ↑(run ω.w 6 i 6) * ↑(run ω.w 6 [] 6) * hs (A.f (x ++ (i ++ [])))) * ∑ y ∈ ws t, ↑(run ω.w 6 [] 6) * ↑(run ω.w 6 j 6) * ↑(run ω.w 6 y 6) * hs (B.f ([] ++ (j ++ y)))
    sums 0 0
    --> x✝³ : List Lt;  x✝² : x✝³ ∈ ws d;  x✝¹ : List Lt;  x✝ : x✝¹ ∈ ws d
    --> ⊢ W x✝³ x✝¹ * ω.N 6 t 6 (L x✝³ x✝¹) = (∑ x ∈ ws t, ↑(run ω.w 6 x 6) * ↑(run ω.w 6 x✝³ 6) * ↑(run ω.w 6 [] 6) * hs (A.f (x ++ (x✝³ ++ [])))) * ∑ y ∈ ws t, ↑(run ω.w 6 [] 6) * ↑(run ω.w 6 x✝¹ 6) * ↑(run ω.w 6 y 6) * hs (B.f ([] ++ (x✝¹ ++ y)))
    rw [sum_mul_sum, ← sum_wss, N, mul_sum]
    --> ⊢ ∑ i ∈ wss t, W x✝³ x✝¹ * (↑(ω.wt 6 i (6, 6)) * hs (L x✝³ x✝¹ i)) = ∑ l ∈ wss t, ↑(run ω.w 6 (tops l) 6) * ↑(run ω.w 6 x✝³ 6) * ↑(run ω.w 6 [] 6) * hs (A.f (tops l ++ (x✝³ ++ []))) * (… * ↑(run ω.w 6 (bar (bots l)) 6) * hs (B.f ([] ++ (x✝¹ ++ bar (bots l)))))
    sums 0; simp [W, L, wt, hs_kron, hs_transpose]; /-> x✝⁴ : x✝⁵ ∈ ws d;  x✝¹ : List (Lt × Lt);  x✝ : x✝¹ ∈ wss t  ⊢ ↑(run ω.w 6 x✝⁵ 6) * ↑(run ω.w 6 x✝³ 6) * (↑(run ω.w 6 (tops x✝¹) 6) * ↑(run ω.w 6 (bar (bots x✝¹)) 6) * (hs (A.f (tops x✝¹ ++ x✝⁵)) * hs (B.f (x✝³ ++ bar (bots x✝¹))))) = ↑(run ω.w 6 (tops x✝¹) 6) * ↑(run ω.w 6 x✝⁵ 6) * hs (A.f (tops x✝¹ ++ x✝⁵)) * (↑(run ω.w 6 x✝³ 6) * ↑(run ω.w 6 (bar (bots x✝¹)) 6) * hs (B.f (x✝³ ++ bar (bots x✝¹)))) -/ ring
  --> ⊢ ∑ i ∈ ws d ×ˢ ws d, W (bar i.1) (bar i.2) * (hs (E.f (bar i.1)) * hs (C.f (bar i.2))) * ω'.N4 6 0 6 X = ω.norm d E.f * ω.norm d C.f * ω'.N4 6 0 6 X
  · rw [← sum_mul, norm_eq, norm_eq, sum_mul_sum, sum_product, ← sum_bar]
    --> ⊢ (∑ a ∈ ws d, ∑ y ∈ ws d, W (bar (bar a, y).1) (bar (bar a, y).2) * (hs (E.f (bar (bar a, y).1)) * hs (C.f (bar (bar a, y).2)))) * ω'.N4 6 0 6 X = (∑ i ∈ ws d, ∑ j ∈ ws d, ↑(run ω.w 6 i 6) * hs (E.f i) * (↑(run ω.w 6 j 6) * hs (C.f j))) * ω'.N4 6 0 6 X
    congr 1; sums 0; rw [← sum_bar]; sums 0; simp [W]; /-> x✝³ : List Lt;  x✝² : x✝³ ∈ ws d;  x✝¹ : List Lt;  x✝ : x✝¹ ∈ ws d  ⊢ ↑(run ω.w 6 x✝³ 6) * ↑(run ω.w 6 x✝¹ 6) * (hs (E.f x✝³) * hs (C.f x✝¹)) = ↑(run ω.w 6 x✝³ 6) * hs (E.f x✝³) * (↑(run ω.w 6 x✝¹ 6) * hs (C.f x✝¹)) -/ ring
  --> c : Z4;  x✝ : c ∈ univ;  w : Lts;  m : List.length w = t
  --> ⊢ (ω.shut (d + (f.n + d)) z (A * f * B) (C * g * E) - fun x => pair p.f q.f) c w = (∑ i ∈ ws d ×ˢ ws d, fun c l => L i.1 i.2 l * X (c - (chg i.1 + chg i.2)) [] * kroneckerMap (fun x1 x2 => x1 * x2) (E.f (bar i.1)) (C.f (bar i.2))ᵀ) c w
  rw [Pi.sub_apply, Pi.sub_apply, shut_eq (by grind), pair, ← (tops w).append_nil, j _ _ (by simpa), ← (bar _).nil_append, k _ _ rfl,
    transpose_sum, ← sum_bar _ fun _ => _ᵀ]
  --> ⊢ ∑ a ∈ ws (d + (f.n + d)), sel z (c - chg a) • rung ((A * f * B).f (tops w ++ [] ++ (a ++ ([] ++ bar (bots w))))) ((C * g * E).f (bar a)) - kroneckerMap (fun x1 x2 => x1 * x2) (∑ a ∈ ws d, (A * r * E).f (tops w ++ (a ++ (bar a ++ [])))) (∑ a ∈ ws d, ((C * l * B).f ([] ++ (bar a ++ (bar (bar a) ++ bar (bots w)))))ᵀ) = …
  change _ - kroneckerBilinear (R := ℝ) _ _ = _
  --> ⊢ … - (kroneckerBilinear …) … = …
  simp only [map_sum, LinearMap.sum_apply, sum_words_add, sum_comm (s := ws f.n), Finset.sum_apply, sum_product_right]
  rw [sum_comm]
  simp only [← sum_sub_distrib]
  refine sum_ws fun v b => sum_ws fun u a => ?_
  --> v : List Lt;  b : v.length = d;  u : List Lt;  a : u.length = d
  --> ⊢ ∑ x ∈ ws f.n, sel z (c - chg (u ++ (x ++ v))) • rung ((A * f * B).f (tops w ++ [] ++ (u ++ (x ++ v) ++ ([] ++ bar (bots w))))) ((C * g * E).f (bar (u ++ (x ++ v)))) - (kroneckerBilinear ((A * r * E).f (tops w ++ (u ++ (bar u ++ []))))) ((C * l * B).f ([] ++ (bar v ++ (bar (bar v) ++ bar (bots w)))))ᵀ = L u v w * X (c - (chg u + chg v)) [] * kroneckerMap (fun x1 x2 => x1 * x2) (E.f (bar u)) (C.f (bar v))ᵀ
  rw [← hX, Pi.sub_apply, Pi.sub_apply, shut_eq (by simp), mul_sub, sub_mul, mul_sum, sum_mul]
  --> ⊢ … = ∑ i ∈ ws f.n, L u v w * sel z (c - (chg u + chg v) - chg i) • rung (f.f (tops [] ++ (i ++ bar (bots [])))) (g.f (bar i)) * … - L u v w * pair r.f l.f [] * kroneckerMap (fun x1 x2 => x1 * x2) (E.f (bar u)) (C.f (bar v))ᵀ
  congr 1
  --> ⊢ ∑ x ∈ ws f.n, sel z (c - chg (u ++ (x ++ v))) • rung ((A * f * B).f (tops w ++ [] ++ (u ++ (x ++ v) ++ ([] ++ bar (bots w))))) ((C * g * E).f (bar (u ++ (x ++ v)))) = ∑ i ∈ ws f.n, L u v w * sel z (c - (chg u + chg v) - chg i) • rung (f.f (tops [] ++ (i ++ bar (bots [])))) (g.f (bar i)) * kroneckerMap (fun x1 x2 => x1 * x2) (E.f (bar u)) (C.f (bar v))ᵀ
  · sums 0
    --> x✝ : x✝¹ ∈ ws f.n
    --> ⊢ sel z (c - chg (u ++ (x✝¹ ++ v))) • rung ((A * f * B).f (tops w ++ [] ++ (u ++ (x✝¹ ++ v) ++ ([] ++ bar (bots w))))) ((C * g * E).f (bar (u ++ (x✝¹ ++ v)))) = L u v w * sel z (c - (chg u + chg v) - chg x✝¹) • rung (f.f (tops [] ++ (x✝¹ ++ bar (bots [])))) (g.f (bar x✝¹)) * …
    rw [Matrix.mul_smul, smul_mul, ← rung_mul, ← A.wrap_eq, ← C.wrap_eq] <;> simp [n, a, b, m]; /-> ⊢ sel z (c - (chg u + (chg x✝¹ + chg v))) • rung ((A * f * B).f (tops w ++ (u ++ (x✝¹ ++ (v ++ bar (bots w)))))) ((C * g * E).f (bar v ++ (bar x✝¹ ++ bar u))) = … • rung ((A * f * B).f (tops w ++ (u ++ (x✝¹ ++ (v ++ bar (bots w)))))) ((C * g * E).f (bar v ++ (bar x✝¹ ++ bar u))) -/ ring_nf
  --> ⊢ (kroneckerBilinear ((A * r * E).f (tops w ++ (u ++ (bar u ++ []))))) ((C * l * B).f ([] ++ (bar v ++ (bar (bar v) ++ bar (bots w)))))ᵀ = L u v w * pair r.f l.f [] * kroneckerMap (fun x1 x2 => x1 * x2) (E.f (bar u)) (C.f (bar v))ᵀ
  · simp only [L, pair, ← mul_kronecker_mul, ← transpose_mul, ← mul_assoc]
    --> ⊢ … = kroneckerMap (fun x1 x2 => x1 * x2) (A.f (tops w ++ u) * r.f (tops []) * E.f (bar u)) (C.f (bar v) * l.f (bar (bots [])) * B.f (v ++ bar (bots w)))ᵀ
    rw [← A.wrap_eq, ← C.wrap_eq] <;> simp [n, a, b, m, kroneckerBilinear]

end Weights
end
end Sem

end

section -- G.Ext


/-! The indices at the two ends of a strip become letters, so that the expansion applies. -/

namespace Gap
open Finset Matrix MatrixOrder Kronecker NNReal Strip
noncomputable section
set_option maxHeartbeats 200000

/-- A bulk letter, the left index with the letter next to it, or the right index with a height. -/
abbrev Let := Lt ⊕ I × Lt ⊕ I × Z4
abbrev XM := Option (I × Z4)

def xa (w : Wt) (m : ℕ) : Aut Let XM where
  upd
  | .inl e, μ => μ.map (emb e, ·.2 + ch e)
  | .inr (.inl _), _ => none
  | .inr (.inr b), _ => some (blank, b.2)
  wt t
  | .inl e, some μ => if t = m ∨ t = 0 then 0 else w e μ.1
  | .inr (.inl a), some μ => if t = m then w a.2 μ.1 else 0
  | .inr (.inr _), none => if t = 0 then 1 / 4 else 0
  | _, _ => 0

@[simp] def Let.val : Let → Lt
  | .inl e | .inr (.inl (_, e)) => e
  | _ => 0
@[simp] def Let.idx : Let → I × Z4
  | .inl _ => 0
  | .inr (.inl a) => (a.1, 0)
  | .inr (.inr b) => b

@[simp] def val2 (e : Let × Let) : Lt × Lt := (e.1.val, e.2.val)
@[simp] def idx2 (e : Let × Let) : Mem := (e.1.idx, e.2.idx)
@[simp] def bulk2 (e : Lt × Lt) : Let × Let := (.inl e.1, .inl e.2)
@[simps] def up (μ : Mem) : XM × XM := (μ.1, μ.2)

def enc (b : Mem) (l : List (Lt × Lt)) : List (Let × Let) := l.map bulk2 ++ [(.inr (.inr b.1), .inr (.inr b.2))]

variable {V V' J J' : Type} [Fintype V] [Fintype V'] [Fintype J] {G : Gauge Mem V} {H : Gauge (XM × XM) V'}
  {Gx : Gauge Mem J} {Hx : Gauge (XM × XM) J} {m t k : ℕ} {p : ℝ}

@[simp] lemma unit_dot [Inhabited V] (x : V → ℝ) : unit ⬝ᵥ x = x default := by classical simp [dotProduct, unit, ind_eq]
@[simp] lemma dot_unit [Inhabited V] (x : V → ℝ) : x ⬝ᵥ unit = x default := by rw [dotProduct_comm, unit_dot]
@[simp] lemma unit_default {V} [Inhabited V] : unit (default : V) = 1 := if_pos rfl
@[simp] lemma outer_unit : outer unit unit = (unit : I × I → ℝ) := (funext unit_prod).symm
lemma kron_vecMulVec (a b c d : I → ℝ) : vecMulVec a b ⊗ₖ vecMulVec c d = vecMulVec (outer a c) (outer b d) :=
  funext₂ fun _ _ => mul_mul_mul_comm ..
@[simp] lemma unit_zero : unit (0 : I) = 1 := unit_default

def ext (F : Fld V) (w : List (Let × Let)) := F (idx2 (w.getLastD default)) (w.map val2).dropLast

omit [Fintype V] in
@[simp] lemma ext_enc (F : Fld V) (b l) : ext F (enc b l) = F b l := by simp [ext, enc, Function.comp_def]

omit [Fintype V] in
@[simp] lemma ext_cons (F : Fld V) (e b l) : ext F (e :: enc b l) = F b (val2 e :: l) := by
  simp [ext, enc, Function.comp_def, List.getLast?_cons, List.dropLast_cons_of_ne_nil]

@[simp] lemma enc_ne (b l) : enc b l ≠ [] := by simp [enc]
@[simp] lemma length_enc (b l) : (enc b l).length = l.length + 1 := by simp [enc]

def extA (P : Let × Let → Mat V' V) (A : List (Lt × Lt) → Mem → Mat V J) (w : List (Let × Let)) : XM × XM → Mat V' J
  | (some a, some b) => P w.headI * A (w.map val2) (a, b)
  | _ => 0

namespace Wts
variable (W : Wts)

def xa (m) := (Gap.xa W.w m).prod (Gap.xa W.w' m)

lemma run_bulk (l μ) : (W.xa m).run (l.map bulk2) (up μ) = up (W.aut.run l μ) := by
  induction l with
  --> ⊢ (W.xa m).run (List.map bulk2 []) (up μ) = up (W.aut.run [] μ)
  | nil => rfl
  --> e : Lt × Lt;  ih : (W.xa m).run (List.map bulk2 l) (up μ) = up (W.aut.run l μ)
  --> ⊢ (W.xa m).run (List.map bulk2 (e :: l)) (up μ) = up (W.aut.run (e :: l) μ)
  | cons e l ih => exact congrArg ((W.xa m).upd (bulk2 e)) ih

lemma run_enc (b l) : (W.xa m).run (enc b l) default = up (W.aut.run l (init b)) :=
  List.foldr_append.trans (W.run_bulk l (init b))

lemma sum_wt (t0 : t ≠ 0) (h : t ≠ m) (μ) (g : _ → ℝ) :
    ∑ e, (W.xa m).wt t e (up μ) * g e = ∑ e, W.aut.wt 0 e μ * g (bulk2 e) := by
  simp [xa, Gap.xa, aut, Aut.prod, Fintype.sum_prod_type, *]

lemma sum_bulk (t0 : t ≠ 0) (h : t + k ≤ m) (μ) (g : _ → ℝ) :
    ∑ w ∈ words _ k, (W.xa m).Ω t w (up μ) * g w = ∑ l ∈ words _ k, W.aut.Ω 0 l μ * g (l.map bulk2) := by
  induction k generalizing g with
  --> h : t + 0 ≤ m
  --> ⊢ ∑ w ∈ words (Let × Let) 0, ↑((W.xa m).Ω t w (up μ)) * g w = ∑ l ∈ words (Lt × Lt) 0, …
  | zero => simp
  | succ k ih =>
    --> ih : t + k ≤ m → ∀ (g : List (Let × Let) → ℝ), ∑ w ∈ words (Let × Let) k, ↑((W.xa m).Ω t w (up μ)) * g w = ∑ l ∈ words (Lt × Lt) k, ↑(W.aut.Ω 0 l μ) * g (List.map bulk2 l)
    --> h : t + (k + 1) ≤ m
    --> ⊢ ∑ w ∈ words (Let × Let) (k + 1), ↑((W.xa m).Ω t w (up μ)) * g w = ∑ l ∈ words (Lt × Lt) (k + 1), …
    rw [Aut.sum_succ, Aut.sum_succ, ih (by omega)]
    --> ⊢ ∑ l ∈ words (Lt × Lt) k, ↑(W.aut.Ω 0 l μ) * ∑ e, ↑((W.xa m).wt (t + k) e ((W.xa m).run (List.map bulk2 l) (up μ))) * g (e :: List.map bulk2 l) = ∑ w ∈ words (Lt × Lt) k, ↑(W.aut.Ω 0 w μ) * ∑ e, ↑(W.aut.wt (0 + k) e (W.aut.run w μ)) * g (List.map bulk2 (e :: w))
    refine sum_congr rfl fun _ _ => ?_
    --> x✝¹ : List (Lt × Lt);  x✝ : x✝¹ ∈ words (Lt × Lt) k
    --> ⊢ ↑(W.aut.Ω 0 x✝¹ μ) * ∑ e, ↑((W.xa m).wt (t + k) e ((W.xa m).run (List.map bulk2 x✝¹) (up μ))) * g (e :: List.map bulk2 x✝¹) = ↑(W.aut.Ω 0 x✝¹ μ) * ∑ e, ↑(W.aut.wt (0 + k) e (W.aut.run x✝¹ μ)) * g (List.map bulk2 (e :: x✝¹))
    rw [run_bulk, W.sum_wt (by omega) (by omega)]; /-> ⊢ ↑(W.aut.Ω 0 x✝¹ μ) * ∑ e, ↑(W.aut.wt 0 e (W.aut.run x✝¹ μ)) * g (bulk2 e :: List.map bulk2 x✝¹) = … -/ rfl

lemma sum_enc (h : t < m) (g : _ → ℝ) : ∑ w ∈ words _ (t + 1), (W.xa m).Ω 0 w default * g w =
    ∑ b, 1 / 16 * ∑ l ∈ words _ t, W.aut.Ω 0 l (init b) * g (enc b l) := by
  rw [sum_words_add, sum_comm, sum_words_succ]
  --> ⊢ ∑ e, ∑ w ∈ words (Let × Let) 0, ∑ x ∈ words (Let × Let) t, ↑((W.xa m).Ω 0 (x ++ e :: w) default) * g (x ++ e :: w) = …
  simp only [Aut.Ω_append]
  --> ⊢ ∑ x, ∑ x_1 ∈ words (Let × Let) 0, ∑ x_2 ∈ words (Let × Let) t, ↑((W.xa m).Ω (0 + (x :: x_1).length) x_2 ((W.xa m).run (x :: x_1) default) * (W.xa m).Ω 0 (x :: x_1) default) * g (x_2 ++ x :: x_1) = …
  have k (g : _ → ℝ) : ∑ e, (W.xa m).wt 0 e default * g e = ∑ b : Mem, 1 / 16 * g (.inr (.inr b.1), .inr (.inr b.2)) := by
    simp [xa, Gap.xa, Aut.prod, Fintype.sum_prod_type, default]; /-> ⊢ ∑ x, ∑ y, ∑ x_1, ∑ y_1, 4⁻¹ * 4⁻¹ * g (Sum.inr (Sum.inr (x, y)), Sum.inr (Sum.inr (x_1, y_1))) = ∑ x, ∑ y, ∑ x_1, ∑ y_1, 16⁻¹ * g (Sum.inr (Sum.inr (x, y)), Sum.inr (Sum.inr (x_1, y_1))) -/ norm_num
  convert k fun e => ∑ w ∈ words _ t, (W.xa m).Ω 1 w ((W.xa m).upd e default) * g (w ++ [e]) using 2
  --> x✝ : Let × Let;  a✝ : x✝ ∈ univ
  --> ⊢ ∑ x ∈ words (Let × Let) 0, ∑ x_1 ∈ words (Let × Let) t, ↑((W.xa m).Ω (0 + (x✝ :: x).length) x_1 ((W.xa m).run (x✝ :: x) default) * (W.xa m).Ω 0 (x✝ :: x) default) * g (x_1 ++ x✝ :: x) = ↑((W.xa m).wt 0 x✝ default) * ∑ w ∈ words (Let × Let) t, ↑((W.xa m).Ω 1 w ((W.xa m).upd x✝ default)) * g (w ++ [x✝])
  · simp [mul_sum]; congr! 1; /-> a✝¹ : x✝¹ ∈ univ;  x✝ : List (Let × Let);  a✝ : x✝ ∈ words (Let × Let) t  ⊢ ↑((W.xa m).Ω 1 x✝ ((W.xa m).upd x✝¹ default)) * ↑((W.xa m).wt 0 x✝¹ default) * g (x✝ ++ [x✝¹]) = ↑((W.xa m).wt 0 x✝¹ default) * (↑((W.xa m).Ω 1 x✝ ((W.xa m).upd x✝¹ default)) * g (x✝ ++ [x✝¹])) -/ ring
  --> x✝ : Mem;  a✝ : x✝ ∈ univ
  --> ⊢ 1 / 16 * ∑ l ∈ words (Lt × Lt) t, ↑(W.aut.Ω 0 l (init x✝)) * g (enc x✝ l) = 1 / 16 * ∑ w ∈ words (Let × Let) t, ↑((W.xa m).Ω 1 w ((W.xa m).upd (Sum.inr (Sum.inr x✝.1), Sum.inr (Sum.inr x✝.2)) default)) * g (w ++ [(Sum.inr (Sum.inr x✝.1), Sum.inr (Sum.inr x✝.2))])
  · exact congrArg _ (W.sum_bulk one_ne_zero (by omega) _ fun w => g (w ++ _)).symm

lemma eq_enc (h : t < m) {w} (l : List.length w = t + 1) (z : (W.xa m).Ω 0 w default ≠ 0) :
    ∃ b l, l.length = t ∧ enc b l = w := by
  contrapose! z
  --> z : ∀ (b : Mem) (l : List (Lt × Lt)), l.length = t → enc b l ≠ w  ⊢ (W.xa m).Ω 0 w default = 0
  have := W.sum_enc h (ind <| · = w)
  --> this : ∑ w_1 ∈ words (Let × Let) (t + 1), ↑((W.xa m).Ω 0 w_1 default) * ind (w_1 = w) = ∑ b, 1 / 16 * ∑ l ∈ words (Lt × Lt) t, ↑(W.aut.Ω 0 l (init b)) * ind (enc b l = w)
  rw [sum_eq_zero (s := univ) fun _ _ => mul_eq_zero_of_right _ (sum_eq_zero (by simp +contextual [z]))] at this
  --> this : ∑ w_1 ∈ words (Let × Let) (t + 1), ↑((W.xa m).Ω 0 w_1 default) * ind (w_1 = w) = 0
  simpa [ind, l] using this

lemma of_ok {S : Strip _ _ J (I × I)} (ha : S.toAut = W.xa m) (h : t < m) : ∀ {w}, S.Ok (t + 2) w →
    ∃ e b l, l.length = t ∧ e :: enc b l = w ∧ (W.xa m).wt (t + 1) e (up (W.aut.run l (init b))) ≠ 0
  | e :: w, ⟨k, z⟩ => by
    --> ⊢ ∃ e_1 b l, l.length = t ∧ e_1 :: enc b l = e :: w ∧ (W.xa m).wt (t + 1) e_1 (up (W.aut.run l (init b))) ≠ 0
    rw [ha, Aut.Ω, mul_ne_zero_iff] at z
    --> z : (W.xa m).wt (0 + w.length) e ((W.xa m).run w default) ≠ 0 ∧ (W.xa m).Ω 0 w default ≠ 0
    obtain ⟨b, l, rfl, rfl⟩ := W.eq_enc h (Nat.succ.inj k) z.2
    --> b : Mem;  l : List (Lt × Lt);  h : l.length < m
    --> z : (W.xa m).wt (0 + (enc b l).length) e ((W.xa m).run (enc b l) default) ≠ 0 ∧ (W.xa m).Ω 0 (enc b l) default ≠ 0
    --> k : (e :: enc b l).length = l.length + 2
    --> ⊢ ∃ e_1 b_1 l_1, l_1.length = l.length ∧ e_1 :: enc b_1 l_1 = e :: enc b l ∧ (W.xa m).wt (l.length + 1) e_1 (up (W.aut.run l_1 (init b_1))) ≠ 0
    exact ⟨e, b, l, rfl, rfl, by simpa [run_enc] using z.1⟩

lemma start {Ψ} (S : Strip _ _ J (I × I)) {X Y F} {v : Ψ → ℝ} {H : Gauge _ V} (ha : S.toAut = W.xa m) (y0 : S.y [] = unit)
    (g0 : S.Gy.G default = 1) (hY : Y 0 v) (h : t < m) (b : √(W.sz t G F) ≤ p) (e : ∀ μ, H.G (up μ) = G.G μ) :
    S.Dec X Y (t + 1) H (ext F) (p • v) := by
  rw [Real.sqrt_le_iff] at b
  --> b : 0 ≤ p ∧ W.sz t G F ≤ p ^ 2
  refine (Dec.y (A := fun w μ => unit μ • vecMulVec (ext F w) unit) hY (zero_add _) ⟨b.1, fun μ x => ?_⟩).mono
    (fun w h => by simp [Aut.app, ← h.1, y0, vecMulVec_mulVec]) le_rfl
  --> μ : XM × XM;  x : I × I → ℝ
  --> ⊢ S.sz 0 (t + 1) H (fun x_1 => (unit μ • vecMulVec (ext F x_1) unit) *ᵥ x) μ ≤ p ^ 2 * qf (S.Gy.G μ) x
  obtain z | rfl := ne_or_eq μ default
  --> z : μ ≠ default
  · simpa [Aut.sz, unit, z] using mul_nonneg (sq_nonneg p) (qf_nonneg (S.Gy.pos _) x)
  --> ⊢ S.sz 0 (t + 1) H (fun x_1 => (unit default • vecMulVec (ext F x_1) unit) *ᵥ x) default ≤ p ^ 2 * qf (S.Gy.G default) x
  grw [g0, qf_one, ← single_le_sum (fun i _ => sq_nonneg (x i)) (mem_univ default), ← b.2, ha, Aut.sz, W.sum_enc h]
  --> ⊢ ∑ b, 1 / 16 * ∑ l ∈ words (Lt × Lt) t, ↑(W.aut.Ω 0 l (init b)) * qf (H.G ((W.xa m).run (enc b l) default)) ((unit default • vecMulVec (ext F (enc b l)) unit) *ᵥ x) ≤ W.sz t G F * x default ^ 2
  simp [run_enc, e, vecMulVec_mulVec, qf_smul', sz, Aut.sz, sum_mul, mul_assoc, mul_comm (_ ^ 2)]

/-- The last step of a piece, which is followed by `P`, preserves norms. -/
def Last (m t : ℕ) (P : Let × Let → Mat V' V) (G : Gauge Mem V) (H : Gauge (XM × XM) V') : Prop := t ≤ m ∧
  (t ≠ 0 → ∀ μ (f : _ → _), ∑ e, (W.xa m).wt t e (up μ) * qf (H.G ((W.xa m).upd e (up μ))) (P e *ᵥ f (val2 e)) =
    ∑ e, W.aut.wt 0 e μ * qf (G.G (W.aut.upd e μ)) (f e))

open Classical in
lemma last_bulk (h : t < m) (e : ∀ μ, Hx.G (up μ) = Gx.G μ) : W.Last m t 1 Gx Hx :=
  ⟨h.le, fun z _ _ => by simp only [W.sum_wt z h.ne, ← e, Pi.one_apply, one_mulVec]; /-> ⊢ ∑ e, ↑(W.aut.wt 0 e x✝¹) * qf (Hx.G ((W.xa m).upd (bulk2 e) (up x✝¹))) (x✝ (val2 (bulk2 e))) = ∑ x, ↑(W.aut.wt 0 x x✝¹) * qf (Hx.G (up (W.aut.upd x x✝¹))) (x✝ x) -/ rfl⟩

variable {W} {P : Let × Let → Mat V' V}

lemma Last.bd {A} (L : W.Last m (t + k) P G H) (e : ∀ μ, Hx.G (up μ) = Gx.G μ) (k0 : 0 < k) (h : W.Bd k G Gx A p) :
    (W.xa m).Bd (t + 1) k H Hx (extA P A) p := by
  refine ⟨h.p0, ?_⟩
  --> ⊢ ∀ (m_1 : XM × XM) (x : J → ℝ), (W.xa m).sz (t + 1) k H (fun x_1 => extA P A x_1 m_1 *ᵥ x) m_1 ≤ p ^ 2 * qf (Hx.G m_1) x
  rintro ⟨_ | a, _ | b⟩ x
  --> x : J → ℝ
  --> ⊢ (W.xa m).sz (t + 1) k H (fun x_1 => extA P A x_1 (none, none) *ᵥ x) (none, none) ≤ p ^ 2 * qf (Hx.G (none, none)) x
  iterate 3 simpa [Aut.sz, extA] using mul_nonneg (sq_nonneg p) (qf_nonneg (Hx.pos _) x)
  --> a b : I × Z4;  x : J → ℝ
  --> ⊢ (W.xa m).sz (t + 1) k H (fun x_1 => extA P A x_1 (some a, some b) *ᵥ x) (some a, some b) ≤ p ^ 2 * qf (Hx.G (some a, some b)) x
  obtain ⟨k, rfl⟩ := Nat.exists_eq_add_one_of_ne_zero k0.ne'
  --> L : W.Last m (t + (k + 1)) P G H;  k0 : 0 < k + 1;  h : W.Bd (k + 1) G Gx A p
  --> ⊢ (W.xa m).sz (t + 1) (k + 1) H … (some a, some b) ≤ …
  rw [show t + (k + 1) = t + 1 + k by omega] at L
  --> L : W.Last m (t + 1 + k) P G H
  grw [show (some a, some b) = up (a, b) from rfl, e, ← h.le, Aut.sz, Aut.sz, Aut.sum_succ, Aut.sum_succ,
    W.sum_bulk (by simp) L.1]
  --> ⊢ ∑ l ∈ words (Lt × Lt) k, ↑(W.aut.Ω 0 l (a, b)) * ∑ e, ↑((W.xa m).wt (t + 1 + k) e ((W.xa m).run (List.map bulk2 l) (up (a, b)))) * qf (H.G ((W.xa m).run (e :: List.map bulk2 l) (up (a, b)))) (extA P A (e :: List.map bulk2 l) (up (a, b)) *ᵥ x) ≤ ∑ w ∈ words (Lt × Lt) k, ↑(W.aut.Ω 0 w (a, b)) * ∑ e, ↑(W.aut.wt (0 + k) e (W.aut.run w (a, b))) * qf (G.G (W.aut.run (e :: w) (a, b))) (A (e :: w) (a, b) *ᵥ x)
  refine (sum_congr rfl fun l _ => congrArg _ (Eq.trans ?_ (L.2 (by simp) _ fun e => A (e :: l) _ *ᵥ x))).le
  --> l : List (Lt × Lt);  x✝ : l ∈ words (Lt × Lt) k
  --> ⊢ … = ∑ e, ↑((W.xa m).wt (t + 1 + k) e (up (W.aut.run l (a, b)))) * qf (H.G ((W.xa m).upd e (up (W.aut.run l (a, b))))) (P e *ᵥ A (val2 e :: l) (a, b) *ᵥ x)
  rw [← W.run_bulk (m := m)]
  --> ⊢ … = ∑ e, ↑((W.xa m).wt (t + 1 + k) e ((W.xa m).run (List.map bulk2 l) (up (a, b)))) * qf (H.G ((W.xa m).upd e ((W.xa m).run (List.map bulk2 l) (up (a, b))))) …
  simp [extA, up, Function.comp_def]

lemma Last.sz (L : W.Last m (t + 1) P G H) (F) :
    (W.xa m).sz 0 (t + 1 + 1) H (fun w => P w.headI *ᵥ ext F w) default = W.sz (t + 1) G F := by
  rw [Aut.sz, Aut.sum_succ, W.sum_enc L.1]
  --> ⊢ ∑ b, 1 / 16 * ∑ l ∈ words (Lt × Lt) t, ↑(W.aut.Ω 0 l (init b)) * ∑ e, ↑((W.xa m).wt (0 + (t + 1)) e ((W.xa m).run (enc b l) default)) * qf (H.G ((W.xa m).run (e :: enc b l) default)) (P (e :: enc b l).headI *ᵥ ext F (e :: enc b l)) = W.sz (t + 1) G F
  simp only [Wts.sz, Aut.sz, Aut.sum_succ, ext_cons, zero_add]
  congr! 4 with b _ l
  --> b : Mem;  a✝¹ : b ∈ univ;  l : List (Lt × Lt);  a✝ : l ∈ words (Lt × Lt) t
  --> ⊢ ∑ x, ↑((W.xa m).wt (t + 1) x ((W.xa m).run (enc b l) default)) * qf (H.G ((W.xa m).run (x :: enc b l) default)) (P (x :: enc b l).headI *ᵥ F b (val2 x :: l)) = ∑ x, ↑(W.aut.wt t x (W.aut.run l (init b))) * qf (G.G (W.aut.run (x :: l) (init b))) (F b (x :: l))
  refine Eq.trans ?_ (L.2 (by simp) _ fun e => F b (e :: l))
  --> ⊢ … = ∑ e, ↑((W.xa m).wt (t + 1) e (up (W.aut.run l (init b)))) * qf (H.G ((W.xa m).upd e (up (W.aut.run l (init b))))) (P e *ᵥ F b (val2 e :: l))
  rw [← W.run_enc (m := m)]; /-> ⊢ … = ∑ e, ↑((W.xa m).wt (t + 1) e ((W.xa m).run (enc b l) default)) * qf (H.G ((W.xa m).upd e ((W.xa m).run (enc b l) default))) (P e *ᵥ F b (val2 e :: l)) -/ rfl

lemma Lin.dec [Fintype J'] {Ψ} {S : Strip _ _ J' (I × I)} {X Y x z F v} {ν : Ψ → ℝ≥0} {c : Ψ → ℝ}
    (h : W.Lin x Gx t G F v) (L : W.Last m t P G H) (d : ∀ s < t, ∀ {k A p}, s + 1 + k = t + 1 → S.Bd (s + 1) k H Hx A p →
      S.Dec X Y (t + 1) H (S.app k A z) (p • fun i => c i / ν i ^ (s + 1))) (ha : S.toAut = W.xa m)
    (e : ∀ μ, Hx.G (up μ) = Gx.G μ) (ν0 : ∀ i, ν i ≠ 0) (c0 : ∀ i, 0 ≤ c i) (hz : ∀ b l, l.length < m → z (enc b l) = x b l) :
    S.Dec X Y (t + 1) H (fun w => P w.headI *ᵥ ext F w) fun i => v (ν i) * (c i / ν i ^ (t + 1)) := by
  induction h with
  | @piece k A p k0 h b =>
    --> k : ℕ;  A : List (Lt × Lt) → Mem → Mat V J;  p : ℝ≥0;  k0 : 0 < k;  h : k ≤ t;  b : W.Bd k G Gx A ↑p
    --> ⊢ S.Dec X Y (t + 1) H (fun w => P w.headI *ᵥ ext (W.ap k A x) w) fun i => ↑((fun x => p * x ^ k) (ν i)) * (c i / ↑(ν i) ^ (t + 1))
    obtain ⟨s, rfl⟩ := Nat.exists_eq_add_of_le' h
    --> s : ℕ;  L : W.Last m (s + k) P G H
    --> d : ∀ s_1 < s + k, ∀ {k_1 : ℕ} {A : …} {p : ℝ}, s_1 + 1 + k_1 = s + k + 1 → S.Bd (s_1 + 1) k_1 H Hx A p → S.Dec X Y (s + k + 1) H (S.app k_1 A z) (p • fun i => c i / ↑(ν i) ^ (s_1 + 1))
    --> h : k ≤ s + k
    --> ⊢ S.Dec X Y (s + k + 1) H … fun i => ↑((fun x => p * x ^ k) (ν i)) * (c i / ↑(ν i) ^ (s + k + 1))
    refine (d s (by omega) (by omega) (ha ▸ L.bd e k0 b)).mono (fun w h => ?_) fun i => le_of_eq ?_
    --> w : List (Let × Let);  h : S.Ok (s + k + 1) w
    --> ⊢ P w.headI *ᵥ ext (W.ap k A x) w = S.app k (extA P A) z w
    · obtain ⟨k, rfl⟩ := Nat.exists_eq_add_one_of_ne_zero k0.ne'
      --> k0 : 0 < k + 1;  b : W.Bd (k + 1) G Gx A ↑p;  L : W.Last m (s + (k + 1)) P G H
      --> d : ∀ s_1 < s + (k + 1), ∀ {k_1 : ℕ} {A : …} {p : ℝ}, s_1 + 1 + k_1 = s + (k + 1) + 1 → S.Bd (s_1 + 1) k_1 H Hx A p → S.Dec X Y (s + (k + 1) + 1) H (S.app k_1 A z) …
      --> h✝ : k + 1 ≤ s + (k + 1);  h : S.Ok (s + (k + 1) + 1) w
      --> ⊢ P w.headI *ᵥ ext (W.ap (k + 1) A x) w = S.app (k + 1) (extA P A) z w
      obtain ⟨e, b, l, h, rfl, -⟩ := W.of_ok ha (t := s + k) L.1 h
      --> e : Let × Let;  b : Mem;  l : List (Lt × Lt);  h✝ : l.length = s + k
      --> h : S.Ok (s + (k + 1) + 1) (e :: enc b l)
      --> ⊢ P (e :: enc b l).headI *ᵥ ext (W.ap (k + 1) A x) (e :: enc b l) = S.app (k + 1) (extA P A) z (e :: enc b l)
      have := L.1
      --> this : s + (k + 1) ≤ m
      replace h : k ≤ l.length ∧ l.length < m := by omega
      have e₁ : (enc b l).drop k = enc b (l.drop k) := by simp [enc, List.drop_append, h]
      have e₂ : (enc b l).take k = (l.take k).map bulk2 := by simp [enc, List.take_append, h]
      rw [ext_cons, Aut.app, List.take_succ_cons, List.drop_succ_cons, e₁, e₂, ha, run_enc, hz _ _ (by simp; /-> ⊢ l.length - k < m -/ omega)]
      --> ⊢ P (e :: enc b l).headI *ᵥ W.ap (k + 1) A x b (val2 e :: l) = extA P A (e :: List.map bulk2 (List.take k l)) (up (W.aut.run (List.drop k l) (init b))) *ᵥ x b (List.drop k l)
      simp [Wts.ap, Aut.ap, extA, up, Function.comp_def]
    --> i : Ψ
    --> ⊢ (↑p • fun i => c i / ↑(ν i) ^ (s + 1)) i = ↑((fun x => p * x ^ k) (ν i)) * (c i / ↑(ν i) ^ (s + k + 1))
    · have := ν0 i
      --> this : ν i ≠ 0
      dsimp; field_simp; /-> ⊢ ↑p * c i * ↑(ν i) ^ (s + k + 1) = ↑p * c i * ↑(ν i) ^ (s + 1) * ↑(ν i) ^ k -/ ring
  --> ⊢ S.Dec X Y (t + 1) H (fun w => P w.headI *ᵥ ext 0 w) fun i => ↑(0 (ν i)) * (c i / ↑(ν i) ^ (t + 1))
  | zero => exact Dec.zero.mono (fun _ _ => mulVec_zero _) fun _ => by simp
  --> a✝¹ : W.Lin x Gx t G F✝ v✝;  a✝ : W.Lin x Gx t G F'✝ v'✝
  --> a : S.Dec X Y (t + 1) H (fun w => P w.headI *ᵥ ext F✝ w) fun i => ↑(v✝ (ν i)) * (c i / ↑(ν i) ^ (t + 1))
  --> b : S.Dec X Y (t + 1) H (fun w => P w.headI *ᵥ ext F'✝ w) fun i => ↑(v'✝ (ν i)) * (c i / ↑(ν i) ^ (t + 1))
  --> ⊢ S.Dec X Y (t + 1) H (fun w => P w.headI *ᵥ ext (F✝ + F'✝) w) fun i => ↑((v✝ + v'✝) (ν i)) * (c i / ↑(ν i) ^ (t + 1))
  | add _ _ a b => exact (a.add b).mono (fun _ _ => mulVec_add ..) fun _ => (add_mul ..).ge
  | mono _ a b d =>
    --> a✝ : W.Lin x Gx t G F✝ v✝;  a : ∀ (b : Mem) (l : List (Lt × Lt)), l.length = t → F'✝ b l = F✝ b l
    --> b : v✝ ≤ v'✝
    --> d : S.Dec X Y (t + 1) H (fun w => P w.headI *ᵥ ext F✝ w) fun i => ↑(v✝ (ν i)) * (c i / ↑(ν i) ^ (t + 1))
    --> ⊢ S.Dec X Y (t + 1) H (fun w => P w.headI *ᵥ ext F'✝ w) fun i => ↑(v'✝ (ν i)) * (c i / ↑(ν i) ^ (t + 1))
    refine d.mono (fun _ h => congrArg (mulVec _) (a _ _ (by simp [h.1]))) fun i => ?_
    --> i : Ψ
    --> ⊢ (fun i => ↑(v✝ (ν i)) * (c i / ↑(ν i) ^ (t + 1))) i ≤ ↑(v'✝ (ν i)) * (c i / ↑(ν i) ^ (t + 1))
    have := c0 i
    --> this : 0 ≤ c i
    exact mul_le_mul_of_nonneg_right (b _) (by positivity)

end Wts

def Rates.at (c : Rates) (m t : ℕ) : ℝ≥0 := c.ρ * if t = m then c.ρ₁ else 1

lemma Rates.le_at (c : Rates) (m t) : c.ρ ≤ c.at m t := le_mul_of_one_le_right' (by split <;> simp [c.one])

lemma Rates.prod_at (c : Rates) (m a k) :
    ∏ i ∈ range k, (c.at m (a + i) : ℝ) = c.ρ ^ k * if a ≤ m ∧ m < a + k then (c.ρ₁ : ℝ) else 1 := by
  simpa [Rates.at, -mul_ite, prod_mul_distrib, apply_ite toReal] using
    (prod_Ico_eq_prod_range (fun t => (c.at m t : ℝ)) a (a + k)).symm

def Rates.block (c : Rates) (l n x : ℕ) : ℝ≥0 := c.ρ ^ l * if x = n then c.ρ₁ else 1

lemma Rates.prod_block (c : Rates) {L} (B : Blocks Let L) {n l l' j} (hl : 16 ≤ l) (hn : B.pos n = m + 1)
    (len : ∀ x < n, B.pos x + l ≤ B.pos (x + 1) ∧ B.pos (x + 1) ≤ B.pos x + l') (hj : j < n) :
    (m < B.pos (j + 1) ↔ j + 1 = n) ∧ ∏ i ∈ range (B.pos (j + 1) - B.pos j), (c.at m (B.pos j + i) : ℝ) ≤ c.block l' n (j + 1) := by
  have : (m < B.pos (j + 1) ↔ j + 1 = n) ∧ B.pos j ≤ m := by
    have := @B.mono (j + 1 + 1) n
    --> this : j + 1 + 1 ≤ n → B.pos (j + 1 + 1) ≤ B.pos n
    grind
  have ρ : (1 : ℝ) ≤ c.ρ := c.one.1
  simp only [prod_at, Nat.add_sub_cancel' (B.mono (j.le_add_right 1)), this, true_and]
  --> ⊢ (↑c.ρ ^ (B.pos (j + 1) - B.pos j) * if j + 1 = n then ↑c.ρ₁ else 1) ≤ ↑(c.block l' n (j + 1))
  grw [(len j hj).2]
  --> ⊢ (↑c.ρ ^ (B.pos j + l' - B.pos j) * if j + 1 = n then ↑c.ρ₁ else 1) ≤ ↑(c.block l' n (j + 1))
  simp [block, apply_ite toReal]

namespace Half
variable {c : Rates} {w : Wt} (h : Half c w)

@[simps] def xg : Gauge XM I := ⟨(·.elim 1 (h.G ·.1)), Option.rec PosSemidef.one.nonneg (h.pos ·.1)⟩

@[simp] def xu (_ : ℕ) : Let → Mat I I
  | .inl e => h.B e
  | .inr (.inl a) => vecMulVec unit (h.X a.2 a.1)
  | .inr (.inr b) => vecMulVec (h.X'ᵀ b.1) unit

lemma bd (m t) : (xa w m).Bd t 1 h.xg h.xg (fun l _ => mprod h.xu t l) √(c.at m t) := Aut.bd_one fun μ x => by
  --> ⊢ ∑ e, ↑((xa w m).wt t e μ) * qf (h.xg.G ((xa w m).upd e μ)) (mprod h.xu t [e] *ᵥ x) ≤ ↑(c.at m t) * qf (h.xg.G μ) x
  have z := qf_nonneg (h.xg.pos μ) x
  --> z : 0 ≤ qf (h.xg.G μ) x
  have u : qf 1 (unit : I → ℝ) = 1 := by simp [qf]
  obtain _ | μ := μ
  --> z : 0 ≤ qf (h.xg.G none) x
  --> ⊢ ∑ e, ↑((xa w m).wt t e none) * qf (h.xg.G ((xa w m).upd e none)) (mprod h.xu t [e] *ᵥ x) ≤ ↑(c.at m t) * qf (h.xg.G none) x
  · grw [← c.le_at, ← c.one.1]
    --> ⊢ … ≤ ↑1 * qf (h.xg.G none) x
    by_cases t0 : t = 0 <;> simp [xa, t0, vecMulVec_mulVec, qf_smul', Fintype.sum_prod_type, ← mul_sum]
    --> t0 : t = 0  ⊢ 4⁻¹ * (x 0 ^ 2 * (4 * ∑ i, qf (h.G blank) (h.X'ᵀ i))) ≤ qf 1 x
    · grw [h.right, qf_one, ← single_le_sum (fun i _ => sq_nonneg (x i)) (mem_univ 0)]; /-> ⊢ 4⁻¹ * (x 0 ^ 2 * (4 * 1)) ≤ x 0 ^ 2 -/ linarith
    --> t0 : ¬t = 0  ⊢ 0 ≤ qf 1 x
    · exact z
  --> μ : I × Z4;  z : 0 ≤ qf (h.xg.G (some μ)) x
  --> ⊢ ∑ e, ↑((xa w m).wt t e (some μ)) * qf (h.xg.G ((xa w m).upd e (some μ))) (mprod h.xu t [e] *ᵥ x) ≤ ↑(c.at m t) * qf (h.xg.G (some μ)) x
  by_cases e : t = m
  --> e : t = m
  · grw [Rates.at, ← c.one.1]
    --> ⊢ … ≤ ↑(1 * if t = m then c.ρ₁ else 1) * qf (h.xg.G (some μ)) x
    refine le_trans ?_ ((h.left μ.1 x).trans (by simp [e]))
    --> ⊢ … ≤ ∑ e, ↑(w e μ.1) * qf 1 (h.X e *ᵥ x)
    simp [xa, e, vecMulVec_mulVec, qf_smul', u, Fintype.sum_prod_type_right]
    --> ⊢ ∑ x_1, ∑ x_2, ↑(w x_1 μ.1) * (h.X x_1 x_2 ⬝ᵥ x) ^ 2 ≤ ∑ e, ↑(w e μ.1) * qf 1 (h.X e *ᵥ x)
    simp [qf_one, mul_sum, mulVec]
  --> e : ¬t = m
  · by_cases t0 : t = 0 <;> simp [xa, e, Rates.at] <;> simp [t0]
    --> t0 : t = 0  ⊢ 0 ≤ ↑c.ρ * qf (h.G μ.1) x
    exacts [mul_nonneg c.ρ.2 z, h.step μ.1 x]

end Half

def pick (e : Let × Let) : Mat (I × I) (I × I) := vecMulVec unit (Pi.single (e.1.idx.1, e.2.idx.1) 1)

lemma Rails.last (R : Rails) (m) : R.Last m m pick .one (R.u.xg.prod R.v.xg) := ⟨le_rfl, fun _ μ f => by
  --> ⊢ ∑ e, ↑((R.xa m).wt m e (up μ)) * qf ((R.u.xg.prod R.v.xg).G ((R.xa m).upd e (up μ))) (pick e *ᵥ f (val2 e)) = ∑ e, ↑(R.aut.wt 0 e μ) * qf (Gauge.one.G (R.aut.upd e μ)) (f e)
  simp [Wts.xa, Wts.aut, xa, Aut.prod, Fintype.sum_prod_type_right, pick, vecMulVec_mulVec, Gauge.prod, Gauge.one, qf]
  --> ⊢ ∑ x, ∑ x_1, ∑ x_2, ∑ x_3, ↑(R.w x_2 μ.1.1) * ↑(R.w' x μ.2.1) * (f (x_2, x) (x_3, x_1) * f (x_2, x) (x_3, x_1)) = ∑ x, ∑ x_1, ↑(R.w x_1 μ.1.1) * ↑(R.w' x μ.2.1) * f (x_1, x) ⬝ᵥ f (x_1, x)
  simp only [dotProduct, Fintype.sum_prod_type_right, mul_sum]
  --> ⊢ … = ∑ x, ∑ x_1, ∑ x_2, ∑ i, ↑(R.w x_1 μ.1.1) * ↑(R.w' x μ.2.1) * (f (x_1, x) (i, x_2) * f (x_1, x) (i, x_2))
  exact sum_congr rfl fun _ _ => sum_comm⟩

/-- A supersolution for blocks of length at most `l`. -/
structure Sol (R : Rates) (c : Cost) (l : ℕ) where
  (ν X Y P : ℝ≥0)
  ν1 : 1 ≤ ν
  ok : c.Ok ν X
  hP : c.fβ ν * (X * Y) * ∑ i ∈ range l, 1 / ν ^ (i + 1) ≤ P
  hY : (R.ρ * ν) ^ l * (1 + (P + c.eR)) ≤ Y

namespace Sol
variable {R : Rates} {c : Cost} {l : ℕ} (s : Sol R c l)

lemma ν0 : s.ν ≠ 0 := (one_pos.trans_le s.ν1).ne'
lemma Y1 : 1 ≤ s.Y := by grw [← s.hY, ← s.ν1, ← R.one.1]; /-> ⊢ 1 ≤ (1 * 1) ^ l * (1 + (s.P + c.eR)) -/ simp

def vx (t : ℕ) (s : Sol R c l) : ℝ := s.X * s.Y / s.ν ^ t
def vy (t : ℕ) (s : Sol R c l) : ℝ := if t = 0 then 1 else s.Y / s.ν ^ t
def eL := c.fL s.ν * (s.X * s.Y)
def vd (m t₁ t : ℕ) (s : Sol R c l) : ℝ :=
  c.fβ s.ν * s.vx (t + 1) + (if t = t₁ + 1 then (c.eR : ℝ) else 0) + if t = m then (s.eL : ℝ) / s.ν ^ (m + 1) else 0

def cost (l n j : ℕ) : ℝ := s.P + (if j = 0 then (c.eR : ℝ) else 0) + if j + 1 = n then (s.eL : ℝ) / s.ν ^ l else 0

lemma sum_vd {m t₁ a k} (h : k ≤ l) (z : a = 0 ∨ t₁ + 1 < a) : ∑ i ∈ range k, s.vd m t₁ (a + i) ≤
    (s.P + (if a = 0 then (c.eR : ℝ) else 0)) / s.ν ^ a + if m < a + k then (s.eL : ℝ) / s.ν ^ (m + 1) else 0 := by
  have e (x : ℝ) b k : ∑ i ∈ range k, (if a + i = b then x else 0) = if a ≤ b ∧ b < a + k then x else 0 := by
    simpa using (sum_Ico_eq_sum_range (if · = b then x else 0) a (a + k)).symm
  simp only [vd, sum_add_distrib, e, add_div]
  --> ⊢ ((∑ x ∈ range k, ↑(c.fβ s.ν) * vx (a + x + 1) s + if a ≤ t₁ + 1 ∧ t₁ + 1 < a + k then ↑c.eR else 0) + if a ≤ m ∧ m < a + k then ↑s.eL / ↑s.ν ^ (m + 1) else 0) ≤ ↑s.P / ↑s.ν ^ a + (if a = 0 then ↑c.eR else 0) / ↑s.ν ^ a + …
  gcongr ?_ + ?_ + ?_
  --> ⊢ ∑ x ∈ range k, ↑(c.fβ s.ν) * vx (a + x + 1) s ≤ ↑s.P / ↑s.ν ^ a
  · grw [← s.hP, ← sum_le_sum_of_subset (M := ℝ≥0) (range_mono h)]
    --> ⊢ … ≤ ↑(c.fβ s.ν * (s.X * s.Y) * ∑ x ∈ range k, 1 / s.ν ^ (x + 1)) / ↑s.ν ^ a
    simp only [vx, mul_sum, NNReal.coe_sum, sum_div]
    --> ⊢ ∑ x ∈ range k, ↑(c.fβ s.ν) * (↑s.X * ↑s.Y / ↑s.ν ^ (a + x + 1)) ≤ ∑ i ∈ range k, ↑(c.fβ s.ν * (s.X * s.Y) * (1 / s.ν ^ (i + 1))) / ↑s.ν ^ a
    gcongr 1; apply le_of_eq; push_cast; /-> x : ℕ;  a✝ : x ∈ range k  ⊢ … = ↑(c.fβ s.ν) * (↑s.X * ↑s.Y) * (1 / ↑s.ν ^ (x + 1)) / ↑s.ν ^ a -/ ring
  --> ⊢ (if a ≤ t₁ + 1 ∧ t₁ + 1 < a + k then ↑c.eR else 0) ≤ (if a = 0 then ↑c.eR else 0) / ↑s.ν ^ a
  all_goals split_ifs <;> first | omega | positivity | simp [*]

end Sol

namespace Tip
open Sol
variable {R : Rails} {c : Cost} {out : Fld (I × I)} (T : Tip R c out) {l : ℕ}

def strip (m : ℕ) : Strip (Let × Let) (XM × XM) T.J (I × I) where
  toAut := R.xa m
  Gx := ⟨fun μ => T.Gx.G (μ.1.getD 0, μ.2.getD 0), fun _ => T.Gx.pos _⟩
  Gy := R.u.xg.prod R.v.xg
  x := ext T.x
  y w := if w.length = 0 then unit else if w.length ≤ m then ext T.y w else pick w.headI *ᵥ ext out w

lemma super (hm : 16 ≤ m) : (T.strip m).Super (Ψ := Sol R.toRates c l) (m + 1) (both R.u.xu R.v.xu) vx vy (vd m T.t₁) := by
  have ey b l (h : l.length < m) : (T.strip m).y (enc b l) = T.y b l := by simp [strip, h]
  constructor
  --> ⊢ ∀ t < m + 1, 0 < t → (T.strip m).Dec (fun s v => s ∈ Ioo 0 t ∧ v = vx s) (fun s v => s < t ∧ v = vy s) t (T.strip m).Gx (T.strip m).x (vx t)
  · rintro (_ | t) h z
    --> h : 0 < m + 1;  z : 0 < 0
    --> ⊢ (T.strip m).Dec (fun s v => s ∈ Ioo 0 0 ∧ v = vx s) (fun s v => s < 0 ∧ v = vy s) 0 (T.strip m).Gx (T.strip m).x (vx 0)
    · omega
    --> t : ℕ;  h : t + 1 < m + 1;  z : 0 < t + 1
    --> ⊢ (T.strip m).Dec (fun s v => s ∈ Ioo 0 (t + 1) ∧ v = vx s) (fun s v => s < t + 1 ∧ v = vy s) (t + 1) (T.strip m).Gx (T.strip m).x (vx (t + 1))
    replace h := Nat.lt_of_succ_lt_succ h
    --> h : t < m
    have L := R.last_bulk (Gx := T.Gx) (Hx := (T.strip m).Gx) h fun _ => rfl
    --> L : R.Last m t 1 T.Gx (T.strip m).Gx
    obtain ⟨h9, a⟩ | ⟨F, a, b⟩ := T.junk t
    --> h9 : t < 16;  a : √(R.sz t T.Gx T.x) ≤ ↑c.X₀
    · refine (R.start (T.strip m) rfl rfl one_kronecker_one (by exact ⟨z, rfl⟩) h a fun _ => by rfl).mono (fun _ _ => rfl) fun s => ?_
      --> s : Sol R.toRates c l  ⊢ (↑c.X₀ • vy 0) s ≤ vx (t + 1) s
      have := s.ν0
      --> this : s.ν ≠ 0
      have : (1 : ℝ) ≤ s.ν := s.ν1
      grw [vx, ← s.ok.1, ← s.Y1, (by omega : t + 1 ≤ 16)]; /-> ⊢ (↑c.X₀ • vy 0) s ≤ ↑(c.X₀ * s.ν ^ 16) * ↑1 / ↑s.ν ^ 16 -/ simp [vy, s.ν0]
    --> F : Fld T.J;  a : R.Lin T.x T.Gx t T.Gx (T.x - F) c.fx;  b : R.Lin T.y R.Gy t T.Gx F c.fy
    refine ((a.dec L (fun s _ => Dec.x (v := vx (s + 1)) (by simpa)) rfl (fun _ => rfl) ν0 (fun _ => by positivity) (by simp [strip])).add
      (b.dec L (fun s _ => Dec.y (v := fun i : Sol .. => (i.Y : ℝ) / i.ν ^ (s + 1)) (by exact ⟨by simpa, rfl⟩)) rfl (fun _ => rfl) ν0 (by simp) ey)).mono
      (by simp [strip, ext]) fun s => ?_
    --> s : Sol R.toRates c l
    --> ⊢ ((fun i => ↑(c.fx i.ν) * (↑i.X * ↑i.Y / ↑i.ν ^ (t + 1))) + fun i => ↑(c.fy i.ν) * (↑i.Y / ↑i.ν ^ (t + 1))) s ≤ vx (t + 1) s
    grw [vx, ← s.ok.2]
    --> ⊢ … ≤ ↑(c.fx s.ν * s.X + c.fy s.ν) * ↑s.Y / ↑s.ν ^ (t + 1)
    apply le_of_eq; simp; /-> ⊢ ↑(c.fx s.ν) * (↑s.X * ↑s.Y / ↑s.ν ^ (t + 1)) + ↑(c.fy s.ν) * (↑s.Y / ↑s.ν ^ (t + 1)) = (↑(c.fx s.ν) * ↑s.X + ↑(c.fy s.ν)) * ↑s.Y / ↑s.ν ^ (t + 1) -/ ring
  --> ⊢ ∀ t < m + 1, (T.strip m).Dec (fun s v => s ∈ Ioc 0 t ∧ v = vx s) (fun s v => s ≤ t ∧ v = vy s) (t + 1) (T.strip m).Gy ((T.strip m).y - (T.strip m).app 1 (fun w x => mprod (both R.u.xu R.v.xu) t w) (T.strip m).y) (vd m (↑T.t₁) t)
  have d0 t (s : Sol R.toRates c l) : 0 ≤ c.fβ s.ν * s.vx (t + 1) ∧ 0 ≤ (if t = T.t₁ + 1 then (c.eR : ℝ) else 0) ∧
    0 ≤ if t = m then (s.eL : ℝ) / s.ν ^ (m + 1) else 0 := by unfold vx; /-> ⊢ 0 ≤ ↑(c.fβ s.ν) * (↑s.X * ↑s.Y / ↑s.ν ^ (t + 1)) ∧ … -/ and_intros <;> positivity
  rintro (_ | t) h
  --> h : 0 < m + 1
  --> ⊢ (T.strip m).Dec (fun s v => s ∈ Ioc 0 0 ∧ v = vx s) (fun s v => s ≤ 0 ∧ v = vy s) (0 + 1) (T.strip m).Gy ((T.strip m).y - (T.strip m).app 1 (fun w x => mprod (both R.u.xu R.v.xu) 0 w) (T.strip m).y) (vd m (↑T.t₁) 0)
  · refine Dec.zero.mono (fun w h => ?_) fun s => by dsimp only [vd, Pi.zero_apply]; /-> s : Sol R.toRates c l  ⊢ 0 ≤ (↑(c.fβ s.ν) * vx (0 + 1) s + if 0 = ↑T.t₁ + 1 then ↑c.eR else 0) + if 0 = m then ↑s.eL / ↑s.ν ^ (m + 1) else 0 -/ linarith [d0 0 s]
    --> w : List (Let × Let);  h : (T.strip m).Ok (0 + 1) w
    --> ⊢ ((T.strip m).y - (T.strip m).app 1 (fun w x => mprod (both R.u.xu R.v.xu) 0 w) (T.strip m).y) w = 0 w
    obtain ⟨b, _ | _, ⟨⟩, rfl⟩ := R.eq_enc (by omega) h.1 h.2
    --> b : Mem;  h : (T.strip m).Ok (0 + 1) (enc b [])  ⊢ … (enc b []) = 0 (enc b [])
    rw [Pi.sub_apply, ey _ _ (by simp; omega), T.y0]
    --> ⊢ R.clean b [] - (T.strip m).app 1 … (T.strip m).y (enc b []) = 0 (enc b [])
    simp [Aut.app, enc, strip, both, kron_vecMulVec, vecMulVec_mulVec, Rails.clean]
  --> t : ℕ;  h : t + 1 < m + 1
  --> ⊢ (T.strip m).Dec (fun s v => s ∈ Ioc 0 (t + 1) ∧ v = vx s) (fun s v => s ≤ t + 1 ∧ v = vy s) (t + 1 + 1) (T.strip m).Gy ((T.strip m).y - (T.strip m).app 1 (fun w x => mprod (both R.u.xu R.v.xu) (t + 1) w) (T.strip m).y) (vd m (↑T.t₁) (t + 1))
  obtain h | rfl := Nat.lt_succ_iff_lt_or_eq.1 h
  --> h : t + 1 < m
  · have e w (k : (T.strip m).Ok (t + 2) w) : ((T.strip m).y - (T.strip m).app 1
        (fun w _ => mprod (both R.u.xu R.v.xu) (t + 1) w) (T.strip m).y) w = ext (T.y - R.adv T.y) w := by
      obtain ⟨⟨_ | _ | _, _ | _ | _⟩, b, l, rfl, rfl, z⟩ := R.of_ok rfl h.le k <;> simp [Wts.xa, xa, Aut.prod, h.ne] at z
      --> d0 : ∀ (t : ℕ) (s : Sol R.toRates c l✝), …;  val✝¹ val✝ : Lt;  b : Mem;  l : List (Lt × Lt)
      --> h✝ : l.length + 1 < m + 1;  h : l.length + 1 < m
      --> k : (T.strip m).Ok (l.length + 2) ((Sum.inl val✝¹, Sum.inl val✝) :: enc b l)
      --> z : ¬R.w val✝¹ (R.aut.run l (init b)).1.1 = 0 ∧ ¬R.w' val✝ (R.aut.run l (init b)).2.1 = 0
      --> ⊢ ((T.strip m).y - (T.strip m).app 1 (fun w x => mprod (both R.u.xu R.v.xu) (l.length + 1) w) (T.strip m).y) ((Sum.inl val✝¹, Sum.inl val✝) :: enc b l) = ext (T.y - R.adv T.y) ((Sum.inl val✝¹, Sum.inl val✝) :: enc b l)
      simp [Aut.app, strip, h, h.le, both, Rails.adv, Wts.ap, Aut.ap, Rails.BB]
    --> e : ∀ (w : List (Let × Let)), (T.strip m).Ok (t + 2) w → ((T.strip m).y - (T.strip m).app 1 (fun w x => mprod (both R.u.xu R.v.xu) (t + 1) w) (T.strip m).y) w = ext (T.y - R.adv T.y) w
    obtain ⟨k, a⟩ | a := T.zip t
    --> k : t = ↑T.t₁;  a : √(R.sz (t + 1) R.Gy (T.y - R.adv T.y)) ≤ ↑c.eR
    · refine (R.start (T.strip m) rfl rfl one_kronecker_one (by exact ⟨zero_le, rfl⟩) h a fun _ => by rfl).mono e fun s => ?_
      --> s : Sol R.toRates c l  ⊢ (↑c.eR • vy 0) s ≤ vd m (↑T.t₁) (t + 1) s
      simpa [vd, vy, ← k, h.ne] using (d0 (t + 1) s).1
    --> a : R.Lin T.x T.Gx (t + 1) R.Gy (T.y - R.adv T.y) c.fβ
    · refine (a.dec (R.last_bulk h fun _ => by rfl) (fun s _ => Dec.x (v := vx (s + 1)) (by simp; omega)) rfl (fun _ => rfl) ν0
        (fun _ => by positivity) (by simp [strip])).mono (by simpa using e) fun s => ?_
      --> s : Sol R.toRates c l
      --> ⊢ (fun i => ↑(c.fβ i.ν) * (↑i.X * ↑i.Y / ↑i.ν ^ (t + 1 + 1))) s ≤ vd m (↑T.t₁) (t + 1) s
      dsimp only [vd, vx] at d0 ⊢; /-> d0 : ∀ (t : ℕ) (s : Sol R.toRates c l), 0 ≤ ↑(c.fβ s.ν) * (↑s.X * ↑s.Y / ↑s.ν ^ (t + 1)) ∧ …  ⊢ ↑(c.fβ s.ν) * (↑s.X * ↑s.Y / ↑s.ν ^ (t + 1 + 1)) ≤ (↑(c.fβ s.ν) * (↑s.X * ↑s.Y / ↑s.ν ^ (t + 1 + 1)) + if t + 1 = ↑T.t₁ + 1 then ↑c.eR else 0) + if t + 1 = m then ↑s.eL / ↑s.ν ^ (m + 1) else 0 -/ linarith [d0 (t + 1) s]
  --> hm : 16 ≤ t + 1
  --> ey : ∀ (b : Mem) (l : List (Lt × Lt)), l.length < t + 1 → (T.strip (t + 1)).y (enc b l) = T.y b l
  --> d0 : ∀ (t_1 : ℕ) (s : Sol R.toRates c l), 0 ≤ ↑(c.fβ s.ν) * vx (t_1 + 1) s ∧ (0 ≤ if t_1 = ↑T.t₁ + 1 then ↑c.eR else 0) ∧ 0 ≤ if t_1 = t + 1 then ↑s.eL / ↑s.ν ^ (t + 1 + 1) else 0
  --> h : t + 1 < t + 1 + 1
  --> ⊢ (T.strip (t + 1)).Dec … (fun s v => s ≤ t + 1 ∧ v = vy s) (t + 1 + 1) (T.strip (t + 1)).Gy ((T.strip (t + 1)).y - (T.strip (t + 1)).app 1 … (T.strip (t + 1)).y) (vd (t + 1) (↑T.t₁) (t + 1))
  refine ((T.left _ hm).dec (R.last _) (fun s _ => Dec.x (v := vx (s + 1)) (by simp; omega)) rfl (fun _ => rfl) ν0
    (fun _ => by positivity) (by simp [strip])).mono (fun w k => ?_) fun s => ?_
  --> w : List (Let × Let);  k : (T.strip (t + 1)).Ok (t + 1 + 1) w
  --> ⊢ … w = pick w.headI *ᵥ ext (out - R.fin T.y) w
  · obtain ⟨⟨_ | _ | _, _ | _ | _⟩, b, l, rfl, rfl, z⟩ := R.of_ok rfl t.lt_add_one k <;> simp [Wts.xa, xa, Aut.prod] at z
    --> val✝¹ val✝ : I × Lt;  b : Mem;  l : List (Lt × Lt);  hm : 16 ≤ l.length + 1
    --> ey : ∀ (b : Mem) (l_1 : List (Lt × Lt)), l_1.length < l.length + 1 → (T.strip (l.length + 1)).y (enc b l_1) = T.y b l_1
    --> d0 : ∀ (t : ℕ) (s : Sol R.toRates c l✝), 0 ≤ ↑(c.fβ s.ν) * vx (t + 1) s ∧ (0 ≤ if t = ↑T.t₁ + 1 then ↑c.eR else 0) ∧ 0 ≤ if t = l.length + 1 then ↑s.eL / ↑s.ν ^ (l.length + 1 + 1) else 0
    --> h : l.length + 1 < l.length + 1 + 1
    --> k : (T.strip (l.length + 1)).Ok (l.length + 1 + 1) ((Sum.inr (Sum.inl val✝¹), Sum.inr (Sum.inl val✝)) :: enc b l)
    --> z : ¬R.w val✝¹.2 (R.aut.run l (init b)).1.1 = 0 ∧ ¬R.w' val✝.2 (R.aut.run l (init b)).2.1 = 0
    --> ⊢ ((T.strip (l.length + 1)).y - (T.strip (l.length + 1)).app 1 (fun w x => mprod (both R.u.xu R.v.xu) (l.length + 1) w) (T.strip (l.length + 1)).y) ((Sum.inr (Sum.inl val✝¹), Sum.inr (Sum.inl val✝)) :: enc b l) = pick ((Sum.inr (Sum.inl val✝¹), Sum.inr (Sum.inl val✝)) :: enc b l).headI *ᵥ ext (out - R.fin T.y) ((Sum.inr (Sum.inl val✝¹), Sum.inr (Sum.inl val✝)) :: enc b l)
    simp [Aut.app, strip, pick, vecMulVec_mulVec, both, Rails.fin, Wts.ap, Aut.ap, Rails.XX, kron_vecMulVec, sub_smul]
    --> ⊢ (outer (R.u.X val✝¹.2 val✝¹.1) (R.v.X val✝.2 val✝.1) ⬝ᵥ T.y b l) • unit = (kroneckerMap (fun x1 x2 => x1 * x2) (R.u.X val✝¹.2) (R.v.X val✝.2) *ᵥ T.y b l) (val✝¹.1, val✝.1) • unit
    rfl
  --> s : Sol R.toRates c l
  --> ⊢ (fun i => ↑(c.fL i.ν) * (↑i.X * ↑i.Y / ↑i.ν ^ (t + 1 + 1))) s ≤ vd (t + 1) (↑T.t₁) (t + 1) s
  · grw [vd, ← (d0 _ s).1, ← (d0 _ s).2.1]; /-> ⊢ … ≤ 0 + 0 + if t + 1 = t + 1 then ↑s.eL / ↑s.ν ^ (t + 1 + 1) else 0 -/ simp [eL, mul_div_assoc]

theorem blocks {L} (B : Blocks Let L) {n l' j} (hm : 16 ≤ m) (hl : 16 ≤ l) (hn : B.pos n = m + 1)
    (len : ∀ x < n, B.pos x + l ≤ B.pos (x + 1) ∧ B.pos (x + 1) ≤ B.pos x + l') (hj : j < n) :
    ∃ v, (T.strip m).Dec ⊥ (fun s v => ∃ i < j + 1, s = B.pos i ∧ v = fun s : Sol R.toRates c l' => (1 : ℝ) / s.ν ^ B.pos i)
      (B.pos (j + 1)) (T.strip m).Gy ((T.strip m).y - (T.strip m).app (B.pos (j + 1) - B.pos j)
        (fun w _ => mprod (both R.u.xu R.v.xu) (B.pos j) w) (T.strip m).y) v ∧
      ∀ s, v s ≤ R.block l' n (j + 1) * s.cost l n j / s.ν ^ B.pos j := by
  have z i (h : i < n) : B.pos i = 0 ∧ i = 0 ∨ T.t₁ + 1 < B.pos i ∧ i ≠ 0 := by
    have := len 0
    --> this : 0 < n → B.pos 0 + l ≤ B.pos (0 + 1) ∧ B.pos (0 + 1) ≤ B.pos 0 + l'
    have := @B.mono 1 i
    --> this : 1 ≤ i → B.pos 1 ≤ B.pos i
    have := B.pos0
    --> this : B.pos 0 = 0
    grind
  have hT := hn ▸ B.mono (show j + 1 ≤ n from hj)
  --> hT : B.pos (j + 1) ≤ m + 1
  have e := Nat.add_sub_cancel' (B.mono (j.le_add_right 1))
  --> e : B.pos j + (B.pos (j + 1) - B.pos j) = B.pos (j + 1)
  have d0 t (s : Sol R.toRates c l') : 0 ≤ s.vd m T.t₁ t := by unfold vd vx; /-> ⊢ 0 ≤ (↑(c.fβ s.ν) * (↑s.X * ↑s.Y / ↑s.ν ^ (t + 1)) + if t = ↑T.t₁ + 1 then ↑c.eR else 0) + if t = m then ↑s.eL / ↑s.ν ^ (m + 1) else 0 -/ positivity
  have b {i} (h : i < n) (s : Sol R.toRates c l') {k} hk := s.sum_vd (m := m) (k := k) hk ((z i h).imp (·.1) (·.1))
  --> b : ∀ {i : ℕ}, i < n → ∀ (s : Sol R.toRates c l') {k : ℕ}, k ≤ l' → ∑ i_1 ∈ range k, vd m (↑T.t₁) (B.pos i + i_1) s ≤ (↑s.P + if B.pos i = 0 then ↑c.eR else 0) / ↑s.ν ^ B.pos i + if m < B.pos i + k then ↑s.eL / ↑s.ν ^ (m + 1) else 0
  have ρ : (1 : ℝ) ≤ R.ρ := R.one.1
  have := (T.super hm).renew (ρ := (R.at m ·)) (ψ := fun i s => (1 : ℝ) / s.ν ^ B.pos i)
    (fun t => ((R.u.bd m t).kron (R.v.bd m t)).mono (fun _ _ _ => mprod_both ..) (by simp)) (e.trans_le hT)
    (fun _ => R.one.1.trans (R.le_at ..)) d0 fun t h => ?_
  --> this : (T.strip m).Dec ⊥ (fun s v => ∃ i < j + 1, s = B.pos i ∧ v = fun s => 1 / ↑s.ν ^ B.pos i) (B.pos j + (B.pos (j + 1) - B.pos j)) (T.strip m).Gy ((T.strip m).y - (T.strip m).app (B.pos (j + 1) - B.pos j) (fun w x => mprod (both R.u.xu R.v.xu) (B.pos j) w) (T.strip m).y) (err (fun x => ↑(R.at m x)) (vd m ↑T.t₁) (B.pos j) (B.pos (j + 1) - B.pos j))
  · rw [e] at this
    --> this : (T.strip m).Dec ⊥ … (B.pos (j + 1)) (T.strip m).Gy … …
    refine ⟨_, this, fun s => ?_⟩
    --> s : Sol R.toRates c l'
    --> ⊢ err (fun x => ↑(R.at m x)) (vd m ↑T.t₁) (B.pos j) (B.pos (j + 1) - B.pos j) s ≤ …
    have k := R.prod_block B hl hn len hj
    --> k : (m < B.pos (j + 1) ↔ j + 1 = n) ∧ ∏ i ∈ range (B.pos (j + 1) - B.pos j), ↑(R.at m (B.pos j + i)) ≤ ↑(R.block l' n (j + 1))
    rw [mul_div_assoc, err, Pi.smul_apply, Finset.sum_apply]
    --> ⊢ (∏ i ∈ range (B.pos (j + 1) - B.pos j), ↑(R.at m (B.pos j + i))) • ∑ c_1 ∈ range (B.pos (j + 1) - B.pos j), vd m (↑T.t₁) (B.pos j + c_1) s ≤ ↑(R.block l' n (j + 1)) * (s.cost l n j / ↑s.ν ^ B.pos j)
    refine mul_le_mul k.2 ((b hj s (tsub_le_iff_left.2 (len j hj).2)).trans ?_) (by simp [sum_nonneg, d0]) (by simp)
    --> ⊢ ((↑s.P + if B.pos j = 0 then ↑c.eR else 0) / ↑s.ν ^ B.pos j + if m < B.pos j + (B.pos (j + 1) - B.pos j) then ↑s.eL / ↑s.ν ^ (m + 1) else 0) ≤ s.cost l n j / ↑s.ν ^ B.pos j
    have : (1 : ℝ) ≤ s.ν := s.ν1
    simp only [e, k.1, cost, show B.pos j = 0 ↔ j = 0 by grind, add_div (_ + _)]
    --> ⊢ ((↑s.P + if j = 0 then ↑c.eR else 0) / ↑s.ν ^ B.pos j + if j + 1 = n then ↑s.eL / ↑s.ν ^ (m + 1) else 0) ≤ (↑s.P + if j = 0 then ↑c.eR else 0) / ↑s.ν ^ B.pos j + (if j + 1 = n then ↑s.eL / ↑s.ν ^ l else 0) / ↑s.ν ^ B.pos j
    gcongr
    --> ⊢ (if j + 1 = n then ↑s.eL / ↑s.ν ^ (m + 1) else 0) ≤ …
    split_ifs with h
    --> h : j + 1 = n  ⊢ ↑s.eL / ↑s.ν ^ (m + 1) ≤ ↑s.eL / ↑s.ν ^ l / ↑s.ν ^ B.pos j
    · grw [div_div, ← pow_add, add_comm l, (len j hj).1, h, hn]
    --> h : ¬j + 1 = n  ⊢ 0 ≤ 0 / ↑s.ν ^ B.pos j
    · simp
  --> t : ℕ;  h : t < B.pos j + (B.pos (j + 1) - B.pos j)
  --> ⊢ ∃ i ≤ j, ∃ k, t = B.pos i + k ∧ ((∏ s ∈ range k, ↑(R.at m (B.pos i + s))) • fun s => 1 / ↑s.ν ^ B.pos i) + err (fun x => ↑(R.at m x)) (vd m ↑T.t₁) (B.pos i) k ≤ vy t
  obtain ⟨i, ij, k, rfl, h⟩ : ∃ i ≤ j, ∃ k, t = B.pos i + k ∧ t < B.pos (i + 1) := by
    by_contra! k
    --> k : ∀ i ≤ j, ∀ (k : ℕ), t = B.pos i + k → B.pos (i + 1) ≤ t  ⊢ False
    refine (e ▸ h).not_ge (Nat.rec (motive := fun i => i ≤ j + 1 → B.pos i ≤ t) (by simp [B.pos0])
      (fun i _ _ => k i (by omega) (t - B.pos i) (by omega)) _ le_rfl)
  --> ⊢ ∃ i_1 ≤ j, ∃ k_1, B.pos i + k = B.pos i_1 + k_1 ∧ ((∏ s ∈ range k_1, ↑(R.at m (B.pos i_1 + s))) • fun s => 1 / ↑s.ν ^ B.pos i_1) + err (fun x => ↑(R.at m x)) (vd m ↑T.t₁) (B.pos i_1) k_1 ≤ vy (B.pos i + k)
  refine ⟨i, ij, k, rfl, fun s => ?_⟩
  --> s : Sol R.toRates c l'
  --> ⊢ (((∏ s ∈ range k, ↑(R.at m (B.pos i + s))) • fun s => 1 / ↑s.ν ^ B.pos i) + err (fun x => ↑(R.at m x)) (vd m ↑T.t₁) (B.pos i) k) s ≤ vy (B.pos i + k) s
  have := B.mono (Nat.add_le_add_right ij 1)
  --> this : B.pos (i + 1) ≤ B.pos (j + 1)
  have hk : k ≤ l' := by have := len i; /-> this : i < n → B.pos i + l ≤ B.pos (i + 1) ∧ B.pos (i + 1) ≤ B.pos i + l' -/ omega
  rw [vy]
  --> ⊢ … ≤ if B.pos i + k = 0 then 1 else ↑s.Y / ↑s.ν ^ (B.pos i + k)
  split_ifs with h
  --> h : B.pos i + k = 0
  --> ⊢ (((∏ s ∈ range k, ↑(R.at m (B.pos i + s))) • fun s => 1 / ↑s.ν ^ B.pos i) + err (fun x => ↑(R.at m x)) (vd m ↑T.t₁) (B.pos i) k) s ≤ 1
  · simp [err, Nat.add_eq_zero_iff.1 h]
  --> h : ¬B.pos i + k = 0  ⊢ … ≤ ↑s.Y / ↑s.ν ^ (B.pos i + k)
  have : (1 : ℝ) ≤ s.ν := s.ν1
  simp only [err, R.prod_at, ← smul_add]
  --> ⊢ ((↑R.ρ ^ k * if B.pos i ≤ m ∧ m < B.pos i + k then ↑R.ρ₁ else 1) • ((fun s => 1 / ↑s.ν ^ B.pos i) + ∑ i_1 ∈ range k, vd m (↑T.t₁) (B.pos i + i_1))) s ≤ ↑s.Y / ↑s.ν ^ (B.pos i + k)
  grw [if_neg (by omega), Pi.smul_apply, Pi.add_apply, Finset.sum_apply, b (by omega) s hk, if_neg (c := _ < _) (by omega),
    ite_le_sup, ← s.hY]
  --> ⊢ (↑R.ρ ^ k * 1) • (1 / ↑s.ν ^ B.pos i + ((↑s.P + max (↑c.eR) 0) / ↑s.ν ^ B.pos i + 0)) ≤ ↑((R.ρ * s.ν) ^ l' * (1 + (s.P + c.eR))) / ↑s.ν ^ (B.pos i + k)
  push_cast
  --> ⊢ … ≤ (↑R.ρ * ↑s.ν) ^ l' * (1 + (↑s.P + ↑c.eR)) / ↑s.ν ^ (B.pos i + k)
  grw [mul_pow, ← pow_le_pow_right₀ ρ hk, ← pow_le_pow_right₀ this hk]
  --> ⊢ … ≤ ↑R.ρ ^ k * ↑s.ν ^ k * (1 + (↑s.P + ↑c.eR)) / ↑s.ν ^ (B.pos i + k)
  apply le_of_eq; simp [pow_add]; /-> ⊢ ↑R.ρ ^ k * ((↑s.ν ^ B.pos i)⁻¹ + (↑s.P + ↑c.eR) / ↑s.ν ^ B.pos i) = … / (↑s.ν ^ B.pos i * ↑s.ν ^ k) -/ field_simp

end Tip
end
end Gap

end

section -- G.Rung


/-! The ladder between two strips is nearly of rank one. -/

namespace Gap
open Finset Matrix MatrixOrder Kronecker NNReal Filter
noncomputable section
set_option maxHeartbeats 200000

section
variable {M ι L L' : Type} [Fintype M] [Fintype ι] [Fintype L] [Fintype L'] {G G' : Gauge M ι} {c c' : ℝ}
  {A B : Mat (M × ι × ι) (M × ι × ι)} {U : L → M → M → Mat ι ι} {U' : L' → M → M → Mat ι ι}

def Bq (G : Gauge M ι) (U : L → M → M → Mat ι ι) (c : ℝ) : Prop :=
  ∀ m x, ∑ l, ∑ μ, qf (G.G μ) (U l μ m *ᵥ x) ≤ c * qf (G.G m) x

inductive Fc (G G' : Gauge M ι) (A : Mat (M × ι × ι) (M × ι × ι)) (c : ℝ) : Prop
  | mk {L : Type} {_ : Fintype L} {U V : L → _} : 0 ≤ c → Bq G U c → Bq G' V c →
    compRingEquiv _ _ _ (of fun μ m => ∑ l, U l μ m ⊗ₖ V l μ m) = A → Fc G G' A c

lemma Bq.mono (h : Bq G U c) (k : c ≤ c') : Bq G U c' :=
  fun m x => (h m x).trans (mul_le_mul_of_nonneg_right k (qf_nonneg (G.pos m) x))

lemma Fc.mono : Fc G G' A c → B = A → c ≤ c' → Fc G G' B c'
  | ⟨z, a, b, e⟩, h, k => ⟨z.trans k, a.mono k, b.mono k, h ▸ e⟩

lemma Bq.add (h : Bq G U c) (k : Bq G U' c') : Bq G (Sum.elim U U') (c + c') :=
  fun m x => by simpa [add_mul] using add_le_add (h m x) (k m x)

lemma Fc.add : Fc G G' A c → Fc G G' B c' → Fc G G' (A + B) (c + c')
  | ⟨z, a, b, e⟩, ⟨z', a', b', e'⟩ => ⟨add_nonneg z z', a.add a', b.add b', by ext; /-> i✝ j✝ : M × ι × ι  ⊢ (compRingEquiv M (ι × ι) ℝ) (of fun μ m => ∑ l, kroneckerMap (fun x1 x2 => x1 * x2) ((U✝¹ ⊕ᵥ U✝) l μ m) ((V✝¹ ⊕ᵥ V✝) l μ m)) i✝ j✝ = (A + B) i✝ j✝ -/ simp [← e, ← e']⟩

lemma Bq.mul (h : Bq G U c) (k : Bq G U' c') (z : 0 ≤ c) :
    Bq G (fun (l : L' × M × L) μ m => U l.2.2 μ l.2.1 * U' l.1 l.2.1 m) (c * c') := fun m x => by
  --> ⊢ ∑ l, ∑ μ, qf (G.G μ) ((fun l μ m => U l.2.2 μ l.2.1 * U' l.1 l.2.1 m) l μ m *ᵥ x) ≤ c * c' * qf (G.G m) x
  grw [mul_assoc, ← k m x]
  --> ⊢ … ≤ c * ∑ l, ∑ μ, qf (G.G μ) (U' l μ m *ᵥ x)
  simp only [Fintype.sum_prod_type, mul_sum, ← mulVec_mulVec]
  --> ⊢ ∑ x_1, ∑ x_2, ∑ x_3, ∑ x_4, qf (G.G x_4) (U x_3 x_4 x_2 *ᵥ U' x_1 x_2 m *ᵥ x) ≤ ∑ x_1, ∑ i, c * qf (G.G i) (U' x_1 i m *ᵥ x)
  gcongr; /-> x✝ : L';  a✝¹ : x✝ ∈ univ;  x : M;  a✝ : x ∈ univ  ⊢ ∑ x_1, ∑ x_2, qf (G.G x_2) (U x_1 x_2 x *ᵥ U' x✝ x m *ᵥ x✝¹) ≤ c * qf (G.G x) (U' x✝ x m *ᵥ x✝¹) -/ exact h ..

lemma Fc.mul : Fc G G' A c → Fc G G' B c' → Fc G G' (A * B) (c * c')
  | ⟨z, a, b, e⟩, ⟨z', a', b', e'⟩ => ⟨mul_nonneg z z', a.mul a' z, b.mul b' z, by
    --> ⊢ (compRingEquiv M (ι × ι) ℝ) (of fun μ m => ∑ l, kroneckerMap (fun x1 x2 => x1 * x2) (U✝¹ l.2.2 μ l.2.1 * U✝ l.1 l.2.1 m) (V✝¹ l.2.2 μ l.2.1 * V✝ l.1 l.2.1 m)) = A * B
    rw [← e, ← e', ← map_mul]
    --> ⊢ … = (compRingEquiv M (ι × ι) ℝ) ((of fun μ m => ∑ l, kroneckerMap (fun x1 x2 => x1 * x2) (U✝¹ l μ m) (V✝¹ l μ m)) * of fun μ m => ∑ l, kroneckerMap (fun x1 x2 => x1 * x2) (U✝ l μ m) (V✝ l μ m))
    congr 1; ext1
    --> i✝ j✝ : M  ⊢ of (fun μ m => …) i✝ j✝ = … i✝ j✝
    simp only [mul_apply, of_apply, sum_mul_sum, Fintype.sum_prod_type, mul_kronecker_mul]
    --> ⊢ ∑ x, ∑ x_1, ∑ x_2, kroneckerMap (fun x1 x2 => x1 * x2) (U✝¹ x_2 i✝ x_1) (V✝¹ x_2 i✝ x_1) * kroneckerMap (fun x1 x2 => x1 * x2) (U✝ x x_1 j✝) (V✝ x x_1 j✝) = ∑ j, ∑ i, ∑ j_1, kroneckerMap (fun x1 x2 => x1 * x2) (U✝¹ i i✝ j) (V✝¹ i i✝ j) * kroneckerMap (fun x1 x2 => x1 * x2) (U✝ j_1 j j✝) (V✝ j_1 j j✝)
    sums 1 1; /-> x✝² : x✝³ ∈ univ;  x✝¹ : L✝¹;  x✝ : x✝¹ ∈ univ  ⊢ ∑ x, kroneckerMap (fun x1 x2 => x1 * x2) (U✝¹ x✝¹ i✝ x✝³) (V✝¹ x✝¹ i✝ x✝³) * kroneckerMap (fun x1 x2 => x1 * x2) (U✝ x x✝³ j✝) (V✝ x x✝³ j✝) = ∑ j, kroneckerMap (fun x1 x2 => x1 * x2) (U✝¹ x✝¹ i✝ x✝³) (V✝¹ x✝¹ i✝ x✝³) * kroneckerMap (fun x1 x2 => x1 * x2) (U✝ j x✝³ j✝) (V✝ j x✝³ j✝) -/ rfl⟩

lemma Bq.smul (h : Bq G U c) {t : ℝ} (e : t ^ 2 = c') : Bq G (t • U) (c' * c) := fun m x => by
  --> ⊢ ∑ l, ∑ μ, qf (G.G μ) ((t • U) l μ m *ᵥ x) ≤ c' * c * qf (G.G m) x
  simpa [smul_mulVec, qf_smul', mul_sum, mul_assoc, e] using mul_le_mul_of_nonneg_left (h m x) (sq_nonneg t)

lemma Fc.smul (t : ℝ) : Fc G G' A c → Fc G G' (t • A) (|t| * c)
  | ⟨z, a, b, e⟩ => by
    --> ⊢ Fc G G' (t • A) (|t| * c)
    obtain ⟨s, h, k⟩ : ∃ s, s ^ 2 = |t| ∧ s * √|t| = t := by
      obtain h | h := eq_or_eq_neg_of_abs_eq (refl |t|)
      --> h : t = |t|
      exacts [⟨√|t|, by simpa using h.symm⟩, ⟨-√|t|, by simpa using h.symm⟩]
    refine ⟨by positivity, a.smul (Real.sq_sqrt (abs_nonneg t)), b.smul h, ?_⟩
    --> ⊢ (compRingEquiv M (ι × ι) ℝ) (of fun μ m => ∑ l, kroneckerMap (fun x1 x2 => x1 * x2) ((√|t| • U✝) l μ m) ((s • V✝) l μ m)) = t • A
    ext; /-> i✝ j✝ : M × ι × ι  ⊢ (compRingEquiv M (ι × ι) ℝ) … i✝ j✝ = (t • A) i✝ j✝ -/ simp [← e, smul_kronecker, kronecker_smul, smul_smul, k, ← smul_sum]

lemma Fc.of (f : L → M → M) (U V : L → M → Mat ι ι) (z : 0 ≤ c)
    (a : ∀ m x, ∑ l, qf (G.G (f l m)) (U l m *ᵥ x) ≤ c * qf (G.G m) x)
    (b : ∀ m x, ∑ l, qf (G'.G (f l m)) (V l m *ᵥ x) ≤ c * qf (G'.G m) x)
    (e : ∀ m j i, ∑ l, ind (i.1 = f l m) * (U l m ⊗ₖ V l m) i.2 j = A i (m, j)) : Fc G G' A c := by
  classical
  refine @mk _ _ _ _ _ _ _ _ L ‹_› (fun l μ m => ind (μ = f l m) • U l m) (fun l μ m => ind (μ = f l m) • V l m) z ?_ ?_ ?_
  --> ⊢ Bq G (fun l μ m => ind (μ = f l m) • U l m) c
  iterate 2 simp only [Bq, smul_mulVec, qf_smul']; simpa [ind]
  --> ⊢ (compRingEquiv M (ι × ι) ℝ) (Matrix.of fun μ m => ∑ l, kroneckerMap (fun x1 x2 => x1 * x2) (ind (μ = f l m) • U l m) (ind (μ = f l m) • V l m)) = A
  ext _ ⟨⟩; /-> i✝ : M × ι × ι;  fst✝ : M;  snd✝ : ι × ι  ⊢ (compRingEquiv M (ι × ι) ℝ) … i✝ (fst✝, snd✝) = A i✝ (fst✝, snd✝) -/ simp [← e, smul_kronecker, kronecker_smul, smul_smul, ← sq, Matrix.sum_apply]

lemma Fc.fac [DecidableEq ι] : Fc G G' A c → ∀ᶠ N in atTop, Fac (Fin (N + 1)) G.G G'.G A c
  | .mk (L := L) z a b e => (eventually_ge_atTop (Fintype.card L)).mono fun N h => by
    --> ⊢ Fac (Fin (N + 1)) G.G G'.G A c
    obtain ⟨f⟩ := Function.Embedding.nonempty_of_card_le (α := L) (β := Fin (N + 1)) (by simp; /-> ⊢ Fintype.card L ≤ N + 1 -/ omega)
    --> f : L ↪ Fin (N + 1)
    have s {g : _ → ℝ} (h : ∀ i, (¬∃ l, f l = i) → g i = 0) :=
      (Fintype.sum_of_injective f f.injective _ g h fun _ => rfl).symm
    --> s : ∀ {g : Fin (N + 1) → ℝ}, (∀ (i : Fin (N + 1)), (¬∃ l, f l = i) → g i = 0) → ∑ j, g j = ∑ i, g (f i)
    have k {G : Gauge M ι} {U : L → _} (h : Bq G U c) : Bnd G.G (fun a => Function.extend f U 0 a.1 a.2) c := fun m => by
      --> a : Bq G✝ U✝ c;  U : L → M → M → Mat ι ι;  h : Bq G U c;  m : M
      --> ⊢ ∑ a, pull (G.G a.2) ((fun a => Function.extend (⇑f) U 0 a.1 a.2) a m) ≤ c • G.G m
      refine le_of_qf (sum_nonneg fun _ _ => pull_nonneg (G.pos _) _) (smul_nonneg z (G.pos _)) fun x => ?_
      --> x : ι → ℝ
      --> ⊢ qf (∑ a, pull (G.G a.2) ((fun a => Function.extend (⇑f) U 0 a.1 a.2) a m)) x ≤ qf (c • G.G m) x
      rw [qf_sum, Fintype.sum_prod_type, s fun _ h => by simp [Function.extend_apply' _ _ _ h, qf]]
      --> ⊢ ∑ i, ∑ y, qf (pull (G.G (f i, y).2) (… (f i, y) m)) x ≤ qf (c • G.G m) x
      simpa [f.injective.extend_apply, qf_pull, qf_smul] using h m x
    refine ⟨_, _, k a, k b, ?_⟩
    --> ⊢ (lad (fun a => Function.extend (⇑f) U✝ 0 a.1 a.2) fun a => Function.extend (⇑f) V✝ 0 a.1 a.2) = A
    ext
    --> i✝ j✝ : M × ι × ι
    --> ⊢ lad (fun a => Function.extend (⇑f) U✝ 0 a.1 a.2) (fun a => Function.extend (⇑f) V✝ 0 a.1 a.2) i✝ j✝ = A i✝ j✝
    rw [lad, of_apply, s fun _ h => by simp [Function.extend_apply' _ _ _ h]]
    --> ⊢ ∑ i, Function.extend (⇑f) U✝ 0 (f i, i✝.1).1 (f i, i✝.1).2 j✝.1 i✝.2.1 j✝.2.1 * Function.extend (⇑f) V✝ 0 (f i, i✝.1).1 (f i, i✝.1).2 j✝.1 i✝.2.2 j✝.2.2 = A i✝ j✝
    simp [f.injective.extend_apply, ← e, Matrix.sum_apply]

variable [DecidableEq ι] [DecidableEq M] {a b : Aut L M} {u v : ℕ → L → Mat ι ι}

lemma ladK_zero (t) : ladK a b u v t 0 = 1 := by
  ext; simp [ladK, one_apply, ind, Prod.ext_iff]; /-> i✝ j✝ : M × ι × ι  ⊢ (if i✝.1 = j✝.1 then if i✝.2.2 = j✝.2.2 then if i✝.2.1 = j✝.2.1 then 1 else 0 else 0 else 0) = if i✝.1 = j✝.1 ∧ i✝.2.1 = j✝.2.1 ∧ i✝.2.2 = j✝.2.2 then 1 else 0 -/ grind

omit [DecidableEq M] in
lemma ladK_add (e : b.upd = a.upd) (t k k') : ladK a b u v t (k + k') = ladK a b u v (t + k') k * ladK a b u v t k' := by
  ext c d
  --> c d : M × ι × ι  ⊢ ladK a b u v t (k + k') c d = (ladK a b u v (t + k') k * ladK a b u v t k') c d
  rw [ladK, of_apply, sum_words_add, sum_comm, mul_apply]
  --> ⊢ ∑ y ∈ words L k', ∑ x ∈ words L k, ind (c.1 = a.run (x ++ y) d.1) * (√↑(a.Ω t (x ++ y) d.1) * mprod u t (x ++ y) c.2.1 d.2.1 * (√↑(b.Ω t (x ++ y) d.1) * mprod v t (x ++ y) c.2.2 d.2.2)) = ∑ j, ladK a b u v (t + k') k c j * ladK a b u v t k' j d
  simp only [ladK.eq_1 _ _ _ _ t, of_apply, mul_sum]
  --> ⊢ … = ∑ x, ∑ i ∈ words L k', ladK a b u v (t + k') k c x * (ind (x.1 = a.run i d.1) * (√↑(a.Ω t i d.1) * mprod u t i x.2.1 d.2.1 * (√↑(b.Ω t i d.1) * mprod v t i x.2.2 d.2.2)))
  rw [sum_comm (s := univ)]
  --> ⊢ … = ∑ y ∈ words L k', ∑ x, ladK a b u v (t + k') k c x * (ind (x.1 = a.run y d.1) * (√↑(a.Ω t y d.1) * mprod u t y x.2.1 d.2.1 * (√↑(b.Ω t y d.1) * mprod v t y x.2.2 d.2.2)))
  refine sum_congr rfl fun w h => ?_
  --> w : List L;  h : w ∈ words L k'
  --> ⊢ ∑ x ∈ words L k, ind (c.1 = a.run (x ++ w) d.1) * (√↑(a.Ω t (x ++ w) d.1) * mprod u t (x ++ w) c.2.1 d.2.1 * (√↑(b.Ω t (x ++ w) d.1) * mprod v t (x ++ w) c.2.2 d.2.2)) = ∑ x, ladK a b u v (t + k') k c x * (ind (x.1 = a.run w d.1) * (√↑(a.Ω t w d.1) * mprod u t w x.2.1 d.2.1 * (√↑(b.Ω t w d.1) * mprod v t w x.2.2 d.2.2)))
  rw [Fintype.sum_prod_type, Fintype.sum_eq_single (a.run w d.1) (by simp +contextual)]
  --> ⊢ … = ∑ y, ladK a b u v (t + k') k c (a.run w d.1, y) * (ind ((a.run w d.1, y).1 = a.run w d.1) * (√↑(a.Ω t w d.1) * mprod u t w (a.run w d.1, y).2.1 d.2.1 * (√↑(b.Ω t w d.1) * mprod v t w (a.run w d.1, y).2.2 d.2.2)))
  simp [ladK, Aut.run, e, Aut.Ω_append, mprod_append, mem_words.1 h, mul_apply, Fintype.sum_prod_type, mul_sum, sum_mul]
  sums 2 1 0; /-> x✝⁵ : ι;  x✝⁴ : x✝⁵ ∈ univ;  x✝³ : ι;  x✝² : x✝³ ∈ univ;  x✝ : x✝¹ ∈ words L k  ⊢ (long) -/ ring
end

abbrev XS := XM × I × I

def bra (f : I × I → ℝ) (a : XS) : ℝ := a.1.elim 0 fun _ => f a.2
def ket (f : I × I → ℝ) (a : XS) : ℝ := ∑ h, ind (a.1 = some (blank, h)) * (f a.2 / 4)
def mv (f : I × Z4 → I × Z4) : Mat XM XM := of fun a b => b.elim 0 fun μ => ind (a = f μ)
def hat (E : Z4 → Mat (I × I) (I × I)) := ∑ h, mv (blank, ·.2 + h) ⊗ₖ E h

lemma mv_mul (f g) : mv f * mv g = mv (f <| g ·) := by ext _ (_ | _) <;> simp [mv, mul_apply, ind]

lemma bra_ket (f g) : bra f ⬝ᵥ ket g = f ⬝ᵥ g := by
  simp only [dotProduct, ket, mul_sum]
  --> ⊢ ∑ i, ∑ i_1, bra f i * (ind (i.1 = some (blank, i_1)) * (g i.2 / 4)) = ∑ i, f i * g i
  rw [sum_comm]
  --> ⊢ ∑ y, ∑ x, bra f x * (ind (x.1 = some (blank, y)) * (g x.2 / 4)) = ∑ i, f i * g i
  simp [Fintype.sum_prod_type (α₁ := XM), ind, bra, mul_sum, -Fintype.sum_option]
  --> ⊢ ∑ i, 4 * (f i * (g i / 4)) = ∑ i, f i * g i
  congr! 1; /-> x✝ : I × I;  a✝ : x✝ ∈ univ  ⊢ 4 * (f x✝ * (g x✝ / 4)) = f x✝ * g x✝ -/ ring

lemma mv_ket (f g e) (A : Mat (I × I) (I × I)) : bra f ⬝ᵥ mv e ⊗ₖ A *ᵥ ket g = f ⬝ᵥ A *ᵥ g := by
  rw [dotProduct_mulVec, dotProduct_mulVec, ← bra_ket]
  --> ⊢ bra f ᵥ* kroneckerMap (fun x1 x2 => x1 * x2) (mv e) A ⬝ᵥ ket g = bra (f ᵥ* A) ⬝ᵥ ket g
  congr 1
  --> ⊢ bra f ᵥ* kroneckerMap (fun x1 x2 => x1 * x2) (mv e) A = bra (f ᵥ* A)
  ext ⟨_ | _, _⟩ <;> simp [vecMul, dotProduct, mv, Fintype.sum_prod_type (α₁ := XM), ind, bra]

lemma unit_xs (a : XS) : unit a = ind (a.1 = none) * (unit a.2.1 * unit a.2.2) := by rw [unit_prod, unit_prod]; /-> ⊢ unit a.1 * (unit a.2.1 * unit a.2.2) = ind (a.1 = none) * (unit a.2.1 * unit a.2.2) -/ rfl

namespace Rails
variable (R : Rails)

def D (e : Lt) := R.BB (e, e)
def R₀ := ∑ β, outer (R.u.X'ᵀ β) (R.v.X'ᵀ β)
def R₁ := ∑ e, R.D e *ᵥ R.R₀
def L₀ := ∑ α, ∑ e, outer (R.u.X e α) (R.v.X e α)
def E (ℓ : I × I → ℝ) (k : ℕ) (h : Z4) := ∑ w ∈ words Lt k, ind (chg w = h) • mps R.D w - (1 / 4 : ℝ) • vecMulVec R.R₀ ℓ
def rung := ∑ e, mv (emb e, ·.2 + ch e) ⊗ₖ R.D e
def K (m) := ladK (Gap.xa R.w m) (Gap.xa R.w' m) R.u.xu R.v.xu
abbrev Fc := Gap.Fc R.u.xg R.v.xg

lemma fc_K (m t) : R.Fc (R.K m t 1) (R.at m t) :=
  .of (Gap.xa R.w m).upd (fun e μ => √((Gap.xa R.w m).wt t e μ) • R.u.xu t e)
    (fun e μ => √((Gap.xa R.w' m).wt t e μ) • R.v.xu t e) (by simp)
    (by simpa [Aut.sz, sum_words_succ, smul_mulVec, qf_smul'] using (R.u.bd m t).le)
    (by simpa [Aut.sz, sum_words_succ, smul_mulVec, qf_smul', Gap.xa] using (R.v.bd m t).le)
    fun _ _ _ => by simp [K, ladK, sum_words_succ]

lemma K_right {m} (m0 : 0 ≠ m) : R.K m 0 1 = vecMulVec (ket R.R₀) unit := by
  ext _ ⟨_ | _, _⟩ <;> simp [K, ladK, sum_words_succ, Gap.xa, m0, vecMulVec, unit_xs, ket, R₀, Fintype.sum_prod_type_right,
    sum_mul, mul_sum, sum_div, outer]
  --> i✝ : XM × I × I;  snd✝ : I × I
  --> ⊢ ∑ x, ∑ x_1, ind (i✝.1 = some (blank, x)) * ((√4)⁻¹ * (R.u.X' i✝.2.1 x_1 * unit snd✝.1) * ((√4)⁻¹ * (R.v.X' i✝.2.2 x_1 * unit snd✝.2))) = ∑ x, ∑ x_1, ind (i✝.1 = some (blank, x)) * (R.u.X' i✝.2.1 x_1 * R.v.X' i✝.2.2 x_1 / 4) * (unit snd✝.1 * unit snd✝.2)
  congr! 2; norm_num; /-> x✝¹ : Z4;  a✝¹ : x✝¹ ∈ univ;  x✝ : I;  a✝ : x✝ ∈ univ  ⊢ ind (i✝.1 = some (blank, x✝¹)) * (1 / 2 * (R.u.X' i✝.2.1 x✝ * unit snd✝.1) * (1 / 2 * (R.v.X' i✝.2.2 x✝ * unit snd✝.2))) = ind (i✝.1 = some (blank, x✝¹)) * (R.u.X' i✝.2.1 x✝ * R.v.X' i✝.2.2 x✝ / 4) * (unit snd✝.1 * unit snd✝.2) -/ ring

section
variable (ww : ∀ s t, R.w s t * R.w' s t = 1)
include ww

lemma sqrt_ww (s t a b) : √(R.w s t) * a * (√(R.w' s t) * b) = a * b := by
  rw [mul_mul_mul_comm, ← Real.sqrt_mul (by simp), ← NNReal.coe_mul, ww]; /-> ⊢ √↑1 * (a * b) = a * b -/ simp

lemma K_left {m} (m0 : m ≠ 0) : R.K m m 1 = vecMulVec unit (bra R.L₀) := by
  ext _ ⟨_ | _, _⟩ <;> simp [K, ladK, sum_words_succ, Gap.xa, m0, vecMulVec, unit_xs, bra, L₀, Fintype.sum_prod_type,
    mul_sum, outer, R.sqrt_ww ww]
  --> i✝ : XM × I × I;  snd✝ : I × I;  val✝ : I × Z4
  --> ⊢ ∑ x, ∑ x_1, ind (i✝.1 = none) * (unit i✝.2.1 * R.u.X x_1 x snd✝.1 * (unit i✝.2.2 * R.v.X x_1 x snd✝.2)) = ∑ x, ∑ i, ind (i✝.1 = none) * (unit i✝.2.1 * unit i✝.2.2) * (R.u.X i x snd✝.1 * R.v.X i x snd✝.2)
  congr! 2; /-> x✝¹ : I;  a✝¹ : x✝¹ ∈ univ;  x✝ : Lt;  a✝ : x✝ ∈ univ  ⊢ ind (i✝.1 = none) * (unit i✝.2.1 * R.u.X x✝ x✝¹ snd✝.1 * (unit i✝.2.2 * R.v.X x✝ x✝¹ snd✝.2)) = … * (R.u.X x✝ x✝¹ snd✝.1 * R.v.X x✝ x✝¹ snd✝.2) -/ ring

lemma K_bulk {m t} (t0 : t ≠ 0) : ∀ {k}, t + k ≤ m → R.K m t k = R.rung ^ k
  | 0, _ => ladK_zero _
  | k + 1, h => by
    --> ⊢ R.K m t (k + 1) = R.rung ^ (k + 1)
    rw [pow_succ', ← K_bulk t0 (le_of_lt h), add_comm, K, ladK_add (by rfl)]
    --> ⊢ ladK (xa R.w m) (xa R.w' m) R.u.xu R.v.xu (t + k) 1 * ladK (xa R.w m) (xa R.w' m) R.u.xu R.v.xu t k = R.rung * ladK (xa R.w m) (xa R.w' m) R.u.xu R.v.xu t k
    congr 1
    --> ⊢ ladK (xa R.w m) (xa R.w' m) R.u.xu R.v.xu (t + k) 1 = R.rung
    ext _ ⟨_ | _, _⟩ <;> simp [ladK, sum_words_succ, Gap.xa, t0, (ne_of_lt h : t + k ≠ m), rung, mv, Matrix.sum_apply,
      R.sqrt_ww ww, D, BB]
end

lemma rung_hat (ℓ k) : R.rung * hat (R.E ℓ k) = R.rung ^ (k + 1) - vecMulVec (R.rung *ᵥ ket R.R₀) (bra ℓ) := by
  have e f (A : Mat _ _) : mv f ⊗ₖ A * R.rung ^ k =
      ∑ w ∈ words Lt k, mv (f <| (Gap.mk R.w).run w ·) ⊗ₖ (A * mps R.D w : Mat (I × I) _) := by
    induction k generalizing f A with
    --> ⊢ … * R.rung ^ 0 = ∑ w ∈ words Lt 0, …
    | zero => simp
    | succ k ih =>
      --> ih : ∀ (f : I × Z4 → I × Z4) (A : Mat (I × I) (I × I)), kroneckerMap (fun x1 x2 => x1 * x2) (mv f) A * R.rung ^ k = ∑ w ∈ words Lt k, kroneckerMap (fun x1 x2 => x1 * x2) (mv fun x => f ((Gap.mk R.w).run w x)) (A * mps R.D w)
      --> ⊢ … * R.rung ^ (k + 1) = ∑ w ∈ words Lt (k + 1), …
      rw [pow_succ', ← mul_assoc]
      --> ⊢ … * R.rung * R.rung ^ k = …
      nth_rw 1 [rung]
      --> ⊢ (… * ∑ e, kroneckerMap (fun x1 x2 => x1 * x2) (mv fun x => (emb e, x.2 + ch e)) (R.D e)) * R.rung ^ k = …
      simp only [mul_sum, sum_mul, ← mul_kronecker_mul, mv_mul, ih]
      --> ⊢ ∑ x, ∑ w ∈ words Lt k, kroneckerMap (fun x1 x2 => x1 * x2) (mv fun x_1 => f (emb x, ((Gap.mk R.w).run w x_1).2 + ch x)) (A * R.D x * mps R.D w) = …
      simp [sum_words_succ, mul_assoc]
  --> e : ∀ (f : I × Z4 → I × Z4) (A : Mat (I × I) (I × I)), kroneckerMap (fun x1 x2 => x1 * x2) (mv f) A * R.rung ^ k = ∑ w ∈ words Lt k, kroneckerMap (fun x1 x2 => x1 * x2) (mv fun x => f ((Gap.mk R.w).run w x)) (A * mps R.D w)
  trans R.rung * (mv (blank, ·.2) ⊗ₖ 1 * R.rung ^ k - vecMulVec (ket R.R₀) (bra ℓ))
  --> ⊢ R.rung * hat (R.E ℓ k) = R.rung * (kroneckerMap (fun x1 x2 => x1 * x2) (mv fun x => (blank, x.2)) 1 * R.rung ^ k - vecMulVec (ket R.R₀) (bra ℓ))
  · simp only [e, run_mk]
    --> ⊢ R.rung * hat (R.E ℓ k) = R.rung * (∑ x ∈ words Lt k, kroneckerMap (fun x1 x2 => x1 * x2) (mv fun x_1 => (blank, x_1.2 + chg x)) (1 * mps R.D x) - vecMulVec (ket R.R₀) (bra ℓ))
    congr 1
    --> ⊢ hat (R.E ℓ k) = … - vecMulVec (ket R.R₀) (bra ℓ)
    ext _ ⟨_ | μ, _⟩ <;> simp [hat, E, Matrix.sum_apply, mv, vecMulVec, bra, ket, mul_sub, mul_sum, sum_mul]
    --> i✝ : XM × I × I;  snd✝ : I × I;  μ : I × Z4
    --> ⊢ ∑ x, ∑ i ∈ words Lt k, ind (i✝.1 = some (blank, μ.2 + x)) * (ind (chg i = x) * mps R.D i i✝.2 snd✝) - ∑ x, ind (i✝.1 = some (blank, μ.2 + x)) * (4⁻¹ * (R.R₀ i✝.2 * ℓ snd✝)) = ∑ c ∈ words Lt k, ind (i✝.1 = some (blank, μ.2 + chg c)) * mps R.D c i✝.2 snd✝ - ∑ i, ind (i✝.1 = some (blank, i)) * (R.R₀ i✝.2 / 4) * ℓ snd✝
    congr 1
    --> ⊢ ∑ x, ∑ i ∈ words Lt k, ind (i✝.1 = some (blank, μ.2 + x)) * (ind (chg i = x) * mps R.D i i✝.2 snd✝) = ∑ c ∈ words Lt k, ind (i✝.1 = some (blank, μ.2 + chg c)) * mps R.D c i✝.2 snd✝
    · sums 1; /-> x✝¹ : List Lt;  x✝ : x✝¹ ∈ words Lt k  ⊢ ∑ x, ind (i✝.1 = some (blank, μ.2 + x)) * (ind (chg x✝¹ = x) * mps R.D x✝¹ i✝.2 snd✝) = ind (i✝.1 = some (blank, μ.2 + chg x✝¹)) * mps R.D x✝¹ i✝.2 snd✝ -/ simp [ind_eq (chg _ = _)]
    --> ⊢ ∑ x, ind (i✝.1 = some (blank, μ.2 + x)) * (4⁻¹ * (R.R₀ i✝.2 * ℓ snd✝)) = ∑ i, ind (i✝.1 = some (blank, i)) * (R.R₀ i✝.2 / 4) * ℓ snd✝
    · exact Fintype.sum_equiv (.addLeft μ.2) _ _ fun _ => by simp; /-> x✝ : Z4  ⊢ ind (i✝.1 = some (blank, μ.2 + x✝)) * (4⁻¹ * (R.R₀ i✝.2 * ℓ snd✝)) = ind (i✝.1 = some (blank, μ.2 + x✝)) * (R.R₀ i✝.2 / 4) * ℓ snd✝ -/ ring
  --> ⊢ R.rung * (kroneckerMap (fun x1 x2 => x1 * x2) (mv fun x => (blank, x.2)) 1 * R.rung ^ k - vecMulVec (ket R.R₀) (bra ℓ)) = …
  · rw [mul_sub, mul_vecMulVec, pow_succ', ← mul_assoc]
    --> ⊢ R.rung * … * R.rung ^ k - … = R.rung * R.rung ^ k - vecMulVec (R.rung *ᵥ ket R.R₀) (bra ℓ)
    simp [rung, sum_mul, ← mul_kronecker_mul, mv_mul]

lemma fc_unit : R.Fc (vecMulVec unit unit) 1 := by
  have k {w} (h : Half R.toRates w) : ∀ m x, ∑ _ : Unit, qf (h.xg.G none) ((ind (m = none) • vecMulVec unit unit) *ᵥ x) ≤
      1 * qf (h.xg.G m) x
    | some _, x => by simpa using qf_nonneg (h.pos _) x
    | none, x => by
      --> w : Wt;  h : Half R.toRates w;  x : I → ℝ
      --> ⊢ ∑ x_1, qf (h.xg.G none) ((ind (none = none) • vecMulVec unit unit) *ᵥ x) ≤ 1 * qf (h.xg.G none) x
      simp [qf, vecMulVec_mulVec]
      --> ⊢ x 0 * x 0 ≤ x ⬝ᵥ x
      exact single_le_sum (fun i _ => mul_self_nonneg (x i)) (mem_univ 0)
  --> k : ∀ {w : Wt} (h : Half R.toRates w) (m : Option (I × Z4)) (x : I → ℝ), ∑ x_1, qf (h.xg.G none) ((ind (m = none) • vecMulVec unit unit) *ᵥ x) ≤ 1 * qf (h.xg.G m) x
  refine .of _ _ _ zero_le_one (k R.u) (k R.v) ?_
  --> ⊢ ∀ (m : XM) (j : I × I) (i : XM × I × I), ∑ l, ind (i.1 = none) * kroneckerMap (fun x1 x2 => x1 * x2) (ind (m = none) • vecMulVec unit unit) (ind (m = none) • vecMulVec unit unit) i.2 j = vecMulVec unit unit i (m, j)
  rintro (_ | _) _ _ <;> simp [vecMulVec, unit_xs]
  --> j✝ : I × I;  i✝ : XM × I × I
  --> ⊢ ind (i✝.1 = none) * (unit i✝.2.1 * unit j✝.1 * (unit i✝.2.2 * unit j✝.2)) = ind (i✝.1 = none) * (unit i✝.2.1 * unit i✝.2.2) * (unit j✝.1 * unit j✝.2)
  ring

lemma fc_bra {ℓ} {c : ℝ≥0} (h : ∀ μ x y, 0 ≤ c * qf (R.u.G μ) x + c * qf (R.v.G μ) y + 2 * ℓ ⬝ᵥ outer x y) :
    R.Fc (vecMulVec unit (bra ℓ)) c := by
  have p μ : 0 ≤ fromBlocks ((c : ℝ) • R.u.G μ) (of ℓ.curry) (of ℓ.curry)ᵀ ((c : ℝ) • R.v.G μ) := by
    have k {w} (h : Half R.toRates w) := (smul_nonneg c.coe_nonneg (h.pos μ)).posSemidef.1
    --> k : ∀ {w : Wt} (h : Half R.toRates w), IsHermitian (↑c • h.G μ)
    refine (PosSemidef.of_dotProduct_mulVec_nonneg ((k _).fromBlocks rfl (k _)) fun x =>
      (h μ (x ∘ .inl) (x ∘ .inr)).trans_eq ?_).nonneg
    --> x : I ⊕ I → ℝ
    --> ⊢ ↑c * qf (R.u.G μ) (x ∘ Sum.inl) + ↑c * qf (R.v.G μ) (x ∘ Sum.inr) + 2 * ℓ ⬝ᵥ outer (x ∘ Sum.inl) (x ∘ Sum.inr) = star x ⬝ᵥ fromBlocks (↑c • R.u.G μ) (of (Function.curry ℓ)) (of (Function.curry ℓ))ᴴ (↑c • R.v.G μ) *ᵥ x
    simp [qf, dotProduct, mulVec, mul_add, sum_add_distrib, two_mul, Fintype.sum_prod_type, outer]
    rw [add_add_add_comm, add_comm (_ * _) (∑ _, _), add_comm (_ * _), add_comm (∑ _, _)]
    simp only [mul_sum]
    congr 2 <;> first | sums 0 0; ring1 | sums 1 0; ring1
  choose S e using fun μ => CStarAlgebra.nonneg_iff_eq_star_mul_self.1 (p μ)
  --> S : I → Matrix (I ⊕ I) (I ⊕ I) ℝ
  --> e : ∀ (μ : I), fromBlocks (↑c • R.u.G μ) (of (Function.curry ℓ)) (of (Function.curry ℓ))ᵀ (↑c • R.v.G μ) = star (S μ) * S μ
  replace e μ i j : ∑ l, S μ l i * S μ l j = _ := (congrFun₂ (e μ) i j).symm
  --> e : ∀ (μ : I) (i j : I ⊕ I), ∑ l, S μ l i * S μ l j = fromBlocks (↑c • R.u.G μ) (of (Function.curry ℓ)) (of (Function.curry ℓ))ᵀ (↑c • R.v.G μ) i j
  have k {w} (h : Half R.toRates w) (f : I → _) (e : ∀ μ i j, ∑ l, S μ l (f i) * S μ l (f j) = c * h.G μ i j) :
      ∀ m x, ∑ l, qf (h.xg.G none) (m.elim 0 (fun μ => vecMulVec unit (S μ.1 l ∘ f)) *ᵥ x) ≤ c * qf (h.xg.G m) x
    | none, x => by simp [qf_one]; /-> w : Wt;  h : Half R.toRates w;  f : I → I ⊕ I;  e : ∀ (μ i j : I), ∑ l, S μ l (f i) * S μ l (f j) = ↑c * h.G μ i j;  x : I → ℝ  ⊢ 0 ≤ ↑c * ∑ i, x i ^ 2 -/ positivity
    | some _, x => by
      --> w : Wt;  h : Half R.toRates w;  f : I → I ⊕ I
      --> e : ∀ (μ i j : I), ∑ l, S μ l (f i) * S μ l (f j) = ↑c * h.G μ i j;  val✝ : I × Z4;  x : I → ℝ
      --> ⊢ ∑ l, qf (h.xg.G none) (((some val✝).elim 0 fun μ => vecMulVec unit (S μ.1 l ∘ f)) *ᵥ x) ≤ ↑c * qf (h.xg.G (some val✝)) x
      simp [qf, vecMulVec_mulVec, -Fintype.sum_sum_type]
      --> ⊢ ∑ l, S val✝.1 l ∘ f ⬝ᵥ x * S val✝.1 l ∘ f ⬝ᵥ x ≤ ↑c * x ⬝ᵥ h.G val✝.1 *ᵥ x
      simp only [dotProduct, mulVec, mul_sum, mul_left_comm (c : ℝ) (x _), ← mul_assoc (c : ℝ) (h.G ..), ← e, sum_mul]
      --> ⊢ ∑ l, ∑ x_1, ∑ i, (S val✝.1 l ∘ f) i * x i * ((S val✝.1 l ∘ f) x_1 * x x_1) ≤ ∑ x_1, ∑ x_2, ∑ i, x x_1 * (S val✝.1 i (f x_1) * S val✝.1 i (f x_2) * x x_2)
      apply le_of_eq; sums 1 1 0; dsimp; /-> x✝⁵ : I;  x✝⁴ : x✝⁵ ∈ univ;  x✝³ : I;  x✝² : x✝³ ∈ univ;  x✝¹ : I ⊕ I;  x✝ : x✝¹ ∈ univ  ⊢ S val✝.1 x✝¹ (f x✝³) * x x✝³ * (S val✝.1 x✝¹ (f x✝⁵) * x x✝⁵) = x x✝⁵ * (S val✝.1 x✝¹ (f x✝⁵) * S val✝.1 x✝¹ (f x✝³) * x x✝³) -/ ring
  --> k : ∀ {w : Wt} (h : Half R.toRates w) (f : I → I ⊕ I), (∀ (μ i j : I), ∑ l, S μ l (f i) * S μ l (f j) = ↑c * h.G μ i j) → ∀ (m : XM) (x : I → ℝ), ∑ l, qf (h.xg.G none) ((Option.elim m 0 fun μ => vecMulVec unit (S μ.1 l ∘ f)) *ᵥ x) ≤ ↑c * qf (h.xg.G m) x
  refine .of _ _ _ c.2 (k R.u .inl fun _ _ _ => e ..) (k R.v .inr fun _ _ _ => e ..) ?_
  --> ⊢ ∀ (m : XM) (j : I × I) (i : XM × I × I), ∑ l, ind (i.1 = none) * kroneckerMap (fun x1 x2 => x1 * x2) (Option.elim m 0 fun μ => vecMulVec unit (S μ.1 l ∘ Sum.inl)) (Option.elim m 0 fun μ => vecMulVec unit (S μ.1 l ∘ Sum.inr)) i.2 j = vecMulVec unit (bra ℓ) i (m, j)
  rintro (_ | _) _ _ <;> simp [vecMulVec, unit_xs, bra, mul_mul_mul_comm _ (S ..), ← mul_sum, e]
  --> val✝ : I × Z4;  j✝ : I × I;  i✝ : XM × I × I
  --> ⊢ ind (i✝.1 = none) * (unit i✝.2.1 * unit i✝.2.2 * ℓ j✝) = ind (i✝.1 = none) * (unit i✝.2.1 * unit i✝.2.2) * ℓ j✝
  ring

def Small (π : I → ℝ) (E : Z4 → Mat (I × I) (I × I)) (t : ℝ) :=
  ∃ F : Z4 → Mat _ _, (∀ h p q, F h p q * π q.1 * π q.2 = E h p q) ∧ ∑ h, hs (F h) ≤ t

lemma fc_hat {F π} {κ τ d : ℝ≥0} (τ0 : τ ≠ 0) (hi : trace (R.u.G blank) ≤ d ∧ trace (R.v.G blank) ≤ d)
    (lo : ∀ μ x, qf 1 (π * x) ≤ κ * qf (R.u.G μ) x ∧ qf 1 (π * x) ≤ κ * qf (R.v.G μ) x)
    (h : Small π F (4 * τ ^ 4)) : R.Fc (hat F) (τ ^ 2 * 4 * d * κ) := by
  obtain ⟨E, supp, small⟩ := h
  --> E : Z4 → Mat (I × I) (I × I);  supp : ∀ (h : Z4) (p q : I × I), E h p q * π q.1 * π q.2 = F h p q
  --> small : ∑ h, hs (E h) ≤ 4 * ↑τ ^ 4
  refine .of (L := Z4 × I × I) (fun l m => m.map (blank, ·.2 + l.1))
    (fun l m => m.elim 0 fun _ => single l.2.1 l.2.2 (τ * π l.2.2))
    (fun l m => m.elim 0 fun _ => of fun i j => E l.1 (l.2.1, i) (l.2.2, j) / τ * π j) (by positivity) ?_ ?_ ?_ <;>
    rintro (_ | m) x
  --> x : I → ℝ
  --> ⊢ ∑ l, qf (R.u.xg.G (Option.map (fun x => (blank, x.2 + l.1)) none)) ((none.elim 0 fun x => single l.2.1 l.2.2 (↑τ * π l.2.2)) *ᵥ x) ≤ ↑τ ^ 2 * 4 * ↑d * ↑κ * qf (R.u.xg.G none) x
  any_goals simp [qf_one]; positivity
  --> m : I × Z4;  x : I → ℝ
  --> ⊢ ∑ l, qf (R.u.xg.G (Option.map (fun x => (blank, x.2 + l.1)) (some m))) (((some m).elim 0 fun x => single l.2.1 l.2.2 (↑τ * π l.2.2)) *ᵥ x) ≤ ↑τ ^ 2 * 4 * ↑d * ↑κ * qf (R.u.xg.G (some m)) x
  iterate 2
    have := qf_one_nonneg (π * x)
    dsimp only [Half.xg, Option.elim_some, Option.map_some]
    rw [mul_assoc]
    swap
  --> this : 0 ≤ qf 1 (π * x)
  --> ⊢ ∑ l, qf (R.u.G blank) (single l.2.1 l.2.2 (↑τ * π l.2.2) *ᵥ x) ≤ ↑τ ^ 2 * 4 * ↑d * (↑κ * qf (R.u.G m.1) x)
  · grw [← (lo ..).1, ← hi.1]
    --> ⊢ … ≤ ↑τ ^ 2 * 4 * trace (R.u.G blank) * qf 1 (π * x)
    simp only [single_mulVec_eq, qf_smul', qf_one]
    --> ⊢ ∑ x_1, (↑τ * π x_1.2.2 * x x_1.2.2) ^ 2 * qf (R.u.G blank) (Pi.single x_1.2.1 1) ≤ ↑τ ^ 2 * 4 * trace (R.u.G blank) * ∑ i, (π * x) i ^ 2
    simp [qf, trace, Fintype.sum_prod_type, mul_sum, sum_mul]
    --> ⊢ ∑ x_1, ∑ i, 4 * ((↑τ * π i * x i) ^ 2 * R.u.G blank x_1 x_1) ≤ ∑ x_1, ∑ i, ↑τ ^ 2 * 4 * R.u.G blank i i * (π x_1 * x x_1) ^ 2
    apply le_of_eq; sums 1 0; /-> x✝³ : I;  x✝² : x✝³ ∈ univ;  x✝¹ : I;  x✝ : x✝¹ ∈ univ  ⊢ 4 * ((↑τ * π x✝³ * x x✝³) ^ 2 * R.u.G blank x✝¹ x✝¹) = ↑τ ^ 2 * 4 * R.u.G blank x✝¹ x✝¹ * (π x✝³ * x x✝³) ^ 2 -/ ring
  --> this : 0 ≤ qf 1 (π * x)
  --> ⊢ ∑ l, qf (R.v.G blank) ((of fun i j => E l.1 (l.2.1, i) (l.2.2, j) / ↑τ * π j) *ᵥ x) ≤ ↑τ ^ 2 * 4 * ↑d * (↑κ * qf (R.v.G m.1) x)
  · have k (A : I → I → ℝ) : (of fun i j => A i j * π j) *ᵥ x = of A *ᵥ (π * x) := by
      ext; /-> x✝ : I  ⊢ ((of fun i j => A i j * π j) *ᵥ x) x✝ = (of A *ᵥ (π * x)) x✝ -/ simp [mulVec, dotProduct, mul_assoc]
    simp only [k]
    --> ⊢ ∑ x_1, qf (R.v.G blank) ((of fun i j => E x_1.1 (x_1.2.1, i) (x_1.2.2, j) / ↑τ) *ᵥ (π * x)) ≤ …
    have := (R.v.pos blank).posSemidef.trace_nonneg
    --> this : 0 ≤ trace (R.v.G blank)
    grw [← (lo ..).2, ← hi.2, sum_le_sum fun _ _ => qf_le_trace (R.v.pos _) _, ← mul_sum, sum_le_sum fun _ _ => qf_one_mulVec .., ← sum_mul,
      show (τ ^ 2 * 4 : ℝ) = 4 * τ ^ 4 / τ ^ 2 by field_simp, ← small, mul_comm (_ / _), mul_assoc]
    --> ⊢ trace (R.v.G blank) * ((∑ i, hs (of fun i_1 j => E i.1 (i.2.1, i_1) (i.2.2, j) / ↑τ)) * qf 1 (π * x)) ≤ trace (R.v.G blank) * ((∑ h, hs (E h)) / ↑τ ^ 2 * qf 1 (π * x))
    gcongr
    --> ⊢ ∑ i, hs (of fun i_1 j => E i.1 (i.2.1, i_1) (i.2.2, j) / ↑τ) ≤ (∑ h, hs (E h)) / ↑τ ^ 2
    simp only [hs, Fintype.sum_prod_type, sum_div, of_apply, div_pow]
    --> ⊢ ∑ x, ∑ x_1, ∑ x_2, ∑ x_3, ∑ x_4, E x (x_1, x_3) (x_2, x_4) ^ 2 / ↑τ ^ 2 ≤ ∑ x, ∑ x_1, ∑ x_2, ∑ x_3, ∑ i, E x (x_1, x_2) (x_3, i) ^ 2 / ↑τ ^ 2
    apply le_of_eq; sums 0 0 1; /-> x✝⁵ : Z4;  x✝⁴ : x✝⁵ ∈ univ;  x✝³ : I;  x✝² : x✝³ ∈ univ;  x✝¹ : I;  x✝ : x✝¹ ∈ univ  ⊢ ∑ x, ∑ x_1, E x✝⁵ (x✝³, x✝¹) (x, x_1) ^ 2 / ↑τ ^ 2 = ∑ x, ∑ i, E x✝⁵ (x✝³, x✝¹) (x, i) ^ 2 / ↑τ ^ 2 -/ rfl
  --> x : I × I
  --> ⊢ ∀ (i : XM × I × I), ∑ l, ind (i.1 = Option.map (fun x => (blank, x.2 + l.1)) none) * kroneckerMap (fun x1 x2 => x1 * x2) (none.elim 0 fun x => single l.2.1 l.2.2 (↑τ * π l.2.2)) (none.elim 0 fun x => of fun i j => E l.1 (l.2.1, i) (l.2.2, j) / ↑τ * π j) i.2 x = hat F i (none, x)
  all_goals intro _; simp [hat, Matrix.sum_apply, mv, Fintype.sum_prod_type, Matrix.single, ite_and]
  --> m : I × Z4;  i✝ : XM × I × I
  --> ⊢ ∑ x_1, ind (i✝.1 = some (blank, m.2 + x_1)) * (↑τ * π x.1 * (E x_1 i✝.2 x / ↑τ * π x.2)) = ∑ c, ind (i✝.1 = some (blank, m.2 + c)) * F c i✝.2 x
  sums 0; conv_rhs => rw [← supp]
  --> x✝¹ : Z4;  x✝ : x✝¹ ∈ univ
  --> ⊢ ind (i✝.1 = some (blank, m.2 + x✝¹)) * (↑τ * π x.1 * (E x✝¹ i✝.2 x / ↑τ * π x.2)) = ind (i✝.1 = some (blank, m.2 + x✝¹)) * (E x✝¹ i✝.2 x * π x.1 * π x.2)
  field_simp

end Rails

/-- Blocks have lengths from `l` to `l'`. A ladder is within `t` of a projection of norm `k`. -/
structure Scale where
  (l l' : ℕ)
  (t k : ℝ≥0)
  hl : 16 ≤ l

structure Rung (R : Rails) (S : Scale) where
  ww : ∀ s t, R.w s t * R.w' s t = 1
  ℓ : I × I → ℝ
  π : I → ℝ
  (kr kl κ τ d : ℝ≥0)
  num : τ ≠ 0 ∧ 1.0001 * R.ρ ^ 2 ≤ kr ∧ 1 ≤ kl ∧ kr ≤ 2 ∧ kl ≤ 2 ∧ kr * kl = S.k ∧
    R.ρ * R.ρ₁ * (R.ρ * (τ ^ 2 * 4 * d * κ) + 1e-8) + 1e-8 ≤ S.t
  blk : ∀ μ x y, 0 ≤ kl * qf (R.u.G μ) x + kl * qf (R.v.G μ) y + 2 * ℓ ⬝ᵥ outer x y
  hi : trace (R.u.G blank) ≤ d ∧ trace (R.v.G blank) ≤ d
  lo : ∀ μ x, qf 1 (π * x) ≤ κ * qf (R.u.G μ) x ∧ qf 1 (π * x) ≤ κ * qf (R.v.G μ) x
  small : ∀ k, S.l ≤ k + 2 → k < S.l' → Rails.Small π (R.E ℓ k) (4 * τ ^ 4)
  tr : |ℓ ⬝ᵥ R.R₀ - 1| ≤ 1e-9 ∧ |ℓ ⬝ᵥ R.R₁ - 1| ≤ 1e-9 ∧ |R.L₀ ⬝ᵥ R.R₁ - 1| ≤ 1e-9

variable {R : Rails} {S : Scale} {m n : ℕ}

lemma Rung.near (g : Rung R S) (m0 : m ≠ 0) : ∃ r l, r ⬝ᵥ l = 1 ∧ R.Fc (vecMulVec r unit) g.kr ∧ R.Fc (vecMulVec unit l) g.kl ∧
    ∀ j, S.l ≤ j + 1 → j ≤ S.l' → R.Fc (R.rung ^ j - vecMulVec r l) S.t ∧
      R.Fc (R.rung ^ j * R.K m 0 1 - vecMulVec r unit) S.t ∧ R.Fc (R.K m m 1 * R.rung ^ j - vecMulVec unit l) S.t := by
  obtain ⟨τ0, h⟩ := g.num
  --> τ0 : g.τ ≠ 0
  --> h : 1.0001 * R.ρ ^ 2 ≤ g.kr ∧ 1 ≤ g.kl ∧ g.kr ≤ 2 ∧ g.kl ≤ 2 ∧ g.kr * g.kl = S.k ∧ R.ρ * R.ρ₁ * (R.ρ * (g.τ ^ 2 * 4 * g.d * g.κ) + 1e-8) + 1e-8 ≤ S.t
  simp only [← coe_le_coe] at h
  --> h : ↑(1.0001 * R.ρ ^ 2) ≤ ↑g.kr ∧ ↑1 ≤ ↑g.kl ∧ ↑g.kr ≤ ↑2 ∧ ↑g.kl ≤ ↑2 ∧ g.kr * g.kl = S.k ∧ ↑(… + 1e-8) ≤ ↑S.t
  push_cast at h
  --> h : 1.0001 * ↑R.ρ ^ 2 ≤ ↑g.kr ∧ 1 ≤ ↑g.kl ∧ ↑g.kr ≤ 2 ∧ ↑g.kl ≤ 2 ∧ g.kr * g.kl = S.k ∧ ↑R.ρ * ↑R.ρ₁ * (↑R.ρ * (↑g.τ ^ 2 * 4 * ↑g.d * ↑g.κ) + 1e-8) + 1e-8 ≤ ↑S.t
  obtain ⟨h₁, -, h₂, h₃, -, ht⟩ := h
  --> h₁ : 1.0001 * ↑R.ρ ^ 2 ≤ ↑g.kr;  h₂ : ↑g.kr ≤ 2;  h₃ : ↑g.kl ≤ 2
  --> ht : ↑R.ρ * ↑R.ρ₁ * (↑R.ρ * (↑g.τ ^ 2 * 4 * ↑g.d * ↑g.κ) + 1e-8) + 1e-8 ≤ ↑S.t
  obtain ⟨t₀, t₁, t₂⟩ := g.tr
  --> t₀ : |g.ℓ ⬝ᵥ R.R₀ - 1| ≤ 1e-9;  t₁ : |g.ℓ ⬝ᵥ R.R₁ - 1| ≤ 1e-9;  t₂ : |R.L₀ ⬝ᵥ R.R₁ - 1| ≤ 1e-9
  have e f : bra f ⬝ᵥ R.rung *ᵥ ket R.R₀ = f ⬝ᵥ R.R₁ := by simp only [Rails.rung, Rails.R₁, sum_mulVec, dotProduct_sum, mv_ket]
  obtain ⟨s, s₀, s₁, s₂, s₃⟩ : ∃ s, s * g.ℓ ⬝ᵥ R.R₁ = 1 ∧ |s| ≤ 1.0001 ∧ |1 - s| ≤ 2e-9 ∧ |s * R.L₀ ⬝ᵥ R.R₁ - 1| ≤ 4e-9 := by
    simp only [abs_le] at t₁ t₂ ⊢
    --> t₁ : -1e-9 ≤ g.ℓ ⬝ᵥ R.R₁ - 1 ∧ g.ℓ ⬝ᵥ R.R₁ - 1 ≤ 1e-9
    --> t₂ : -1e-9 ≤ R.L₀ ⬝ᵥ R.R₁ - 1 ∧ R.L₀ ⬝ᵥ R.R₁ - 1 ≤ 1e-9
    --> ⊢ ∃ s, s * g.ℓ ⬝ᵥ R.R₁ = 1 ∧ (-1.0001 ≤ s ∧ s ≤ 1.0001) ∧ (-2e-9 ≤ 1 - s ∧ 1 - s ≤ 2e-9) ∧ -4e-9 ≤ s * R.L₀ ⬝ᵥ R.R₁ - 1 ∧ s * R.L₀ ⬝ᵥ R.R₁ - 1 ≤ 4e-9
    clear * - t₁ t₂
    have : 0 < g.ℓ ⬝ᵥ R.R₁ := by linarith
    refine ⟨_, inv_mul_cancel₀ this.ne', ?_⟩
    --> ⊢ (-1.0001 ≤ (g.ℓ ⬝ᵥ R.R₁)⁻¹ ∧ (g.ℓ ⬝ᵥ R.R₁)⁻¹ ≤ 1.0001) ∧ (-2e-9 ≤ 1 - (g.ℓ ⬝ᵥ R.R₁)⁻¹ ∧ 1 - (g.ℓ ⬝ᵥ R.R₁)⁻¹ ≤ 2e-9) ∧ -4e-9 ≤ (g.ℓ ⬝ᵥ R.R₁)⁻¹ * R.L₀ ⬝ᵥ R.R₁ - 1 ∧ (g.ℓ ⬝ᵥ R.R₁)⁻¹ * R.L₀ ⬝ᵥ R.R₁ - 1 ≤ 4e-9
    and_intros <;> field_simp <;> linarith
  have a : R.Fc R.rung R.ρ := (R.fc_K 2 1).mono (by simp [R.K_bulk g.ww]) (by simp [Rates.at])
  have b : R.Fc (R.K m 0 1) R.ρ := (R.fc_K ..).mono rfl (by simp [Rates.at, m0.symm])
  have c := R.fc_bra g.blk
  --> c : R.Fc (vecMulVec unit (bra g.ℓ)) ↑g.kl
  have ρ : (1 : ℝ) ≤ R.ρ ∧ (1 : ℝ) ≤ R.ρ₁ := R.one
  have k := R.K_right m0.symm
  --> k : R.K m 0 1 = vecMulVec (ket R.R₀) unit
  refine ⟨s • R.rung *ᵥ ket R.R₀, _, by simpa [dotProduct_comm _ (bra _), e],
    ((a.mul b).smul s).mono (by simp [k, mul_vecMulVec]) (by grw [s₁, ← h₁, sq]), c, fun j lo hi => ?_⟩
  --> j : ℕ;  lo : S.l ≤ j + 1;  hi : j ≤ S.l'
  --> ⊢ R.Fc (R.rung ^ j - vecMulVec (s • R.rung *ᵥ ket R.R₀) (bra g.ℓ)) ↑S.t ∧ R.Fc (R.rung ^ j * R.K m 0 1 - vecMulVec (s • R.rung *ᵥ ket R.R₀) unit) ↑S.t ∧ R.Fc (R.K m m 1 * R.rung ^ j - vecMulVec unit (bra g.ℓ)) ↑S.t
  have := S.hl
  --> this : 16 ≤ S.l
  obtain ⟨j, rfl⟩ := j.exists_eq_add_one_of_ne_zero (by omega)
  --> lo : S.l ≤ j + 1 + 1;  hi : j + 1 ≤ S.l'
  --> ⊢ R.Fc (R.rung ^ (j + 1) - …) ↑S.t ∧ R.Fc (R.rung ^ (j + 1) * R.K m 0 1 - …) ↑S.t ∧ R.Fc (R.K m m 1 * R.rung ^ (j + 1) - vecMulVec unit (bra g.ℓ)) ↑S.t
  have d := (a.mul (R.fc_hat τ0 g.hi g.lo (g.small j lo hi))).add
    ((((a.mul b).mul c).smul (1 - s)).mono (c' := 1e-8) rfl (by grw [s₂, h₃]; /-> ⊢ 2e-9 * (↑R.ρ * ↑R.ρ * 2) ≤ 1e-8 -/ linarith))
  --> d : Fc R.u.xg R.v.xg (R.rung * hat (R.E g.ℓ j) + (1 - s) • (R.rung * R.K m 0 1 * vecMulVec unit (bra g.ℓ))) (↑R.ρ * (↑g.τ ^ 2 * 4 * ↑g.d * ↑g.κ) + 1e-8)
  replace d := d.mono (B := R.rung ^ (j + 1) - vecMulVec (s • R.rung *ᵥ ket R.R₀) (bra g.ℓ))
    (by simp [R.rung_hat, k, mul_vecMulVec, vecMulVec_mulVec, sub_smul]) le_rfl
  --> d : Fc R.u.xg R.v.xg (R.rung ^ (j + 1) - vecMulVec (s • R.rung *ᵥ ket R.R₀) (bra g.ℓ)) …
  generalize R.rung ^ (j + 1) = A at d
  --> A : Matrix (XM × I × I) (XM × I × I) ℝ;  d : Fc R.u.xg R.v.xg (A - …) …
  --> ⊢ R.Fc (A - …) ↑S.t ∧ R.Fc (A * R.K m 0 1 - …) ↑S.t ∧ R.Fc (R.K m m 1 * A - vecMulVec unit (bra g.ℓ)) ↑S.t
  refine ⟨d.mono rfl ?_, ((d.mul b).add (((a.mul b).smul s).smul (g.ℓ ⬝ᵥ R.R₀ - 1))).mono ?_ ?_,
    (((R.fc_K m m).mul d).add (c.smul (s * R.L₀ ⬝ᵥ R.R₁ - 1))).mono ?_ ?_⟩
  --> ⊢ ↑R.ρ * (↑g.τ ^ 2 * 4 * ↑g.d * ↑g.κ) + 1e-8 ≤ ↑S.t
  · grw [← ht, ← one_le_mul_of_one_le_of_one_le ρ.1 ρ.2]; /-> ⊢ ↑R.ρ * (↑g.τ ^ 2 * 4 * ↑g.d * ↑g.κ) + 1e-8 ≤ 1 * (↑R.ρ * (↑g.τ ^ 2 * 4 * ↑g.d * ↑g.κ) + 1e-8) + 1e-8 -/ linarith
  --> ⊢ A * R.K m 0 1 - … = (A - vecMulVec (s • R.rung *ᵥ ket R.R₀) (bra g.ℓ)) * R.K m 0 1 + (g.ℓ ⬝ᵥ R.R₀ - 1) • s • (R.rung * R.K m 0 1)
  · simp only [k, mul_vecMulVec, sub_mulVec, vecMulVec_mulVec, bra_ket]
    --> ⊢ vecMulVec (A *ᵥ ket R.R₀) unit - … = vecMulVec (A *ᵥ ket R.R₀ - MulOpposite.op (g.ℓ ⬝ᵥ R.R₀) • s • R.rung *ᵥ ket R.R₀) unit + (g.ℓ ⬝ᵥ R.R₀ - 1) • s • vecMulVec (R.rung *ᵥ ket R.R₀) unit
    ext; simp [vecMulVec]; /-> i✝ j✝ : XM × I × I  ⊢ (A *ᵥ ket R.R₀) i✝ * unit j✝ - s * (R.rung *ᵥ ket R.R₀) i✝ * unit j✝ = ((A *ᵥ ket R.R₀) i✝ - g.ℓ ⬝ᵥ R.R₀ * (s * (R.rung *ᵥ ket R.R₀) i✝)) * unit j✝ + (g.ℓ ⬝ᵥ R.R₀ - 1) * (s * ((R.rung *ᵥ ket R.R₀) i✝ * unit j✝)) -/ ring
  --> ⊢ (↑R.ρ * (↑g.τ ^ 2 * 4 * ↑g.d * ↑g.κ) + 1e-8) * ↑R.ρ + |g.ℓ ⬝ᵥ R.R₀ - 1| * (|s| * (↑R.ρ * ↑R.ρ)) ≤ ↑S.t
  · grw [← ht, ← ρ.2, t₀, s₁]; /-> ⊢ … + 1e-9 * (1.0001 * (↑R.ρ * ↑R.ρ)) ≤ ↑R.ρ * 1 * (↑R.ρ * (↑g.τ ^ 2 * 4 * ↑g.d * ↑g.κ) + 1e-8) + 1e-8 -/ linarith
  --> ⊢ R.K m m 1 * A - vecMulVec unit (bra g.ℓ) = R.K m m 1 * … + (s * R.L₀ ⬝ᵥ R.R₁ - 1) • vecMulVec unit (bra g.ℓ)
  · simp only [R.K_left g.ww m0, mul_sub, vecMulVec_mul_vecMulVec, dotProduct_smul, e]
    --> ⊢ vecMulVec unit (bra R.L₀) * A - vecMulVec unit (bra g.ℓ) = vecMulVec unit (bra R.L₀) * A - vecMulVec unit ((s • (R.L₀ ⬝ᵥ R.R₁)) • bra g.ℓ) + …
    ext; simp [vecMulVec]; /-> i✝ j✝ : XM × I × I  ⊢ ((of fun x y => unit x * bra R.L₀ y) * A) i✝ j✝ - unit i✝ * bra g.ℓ j✝ = ((of fun x y => unit x * bra R.L₀ y) * A) i✝ j✝ - unit i✝ * (s * R.L₀ ⬝ᵥ R.R₁ * bra g.ℓ j✝) + (s * R.L₀ ⬝ᵥ R.R₁ - 1) * (unit i✝ * bra g.ℓ j✝) -/ ring
  --> ⊢ ↑(R.at m m) * (↑R.ρ * (↑g.τ ^ 2 * 4 * ↑g.d * ↑g.κ) + 1e-8) + |s * R.L₀ ⬝ᵥ R.R₁ - 1| * ↑g.kl ≤ ↑S.t
  · grw [← ht, s₃, h₃, Rates.at, if_pos rfl]; push_cast; /-> ⊢ ↑R.ρ * ↑R.ρ₁ * … + 4e-9 * 2 ≤ ↑R.ρ * ↑R.ρ₁ * (↑R.ρ * (↑g.τ ^ 2 * 4 * ↑g.d * ↑g.κ) + 1e-8) + 1e-8 -/ linarith

variable (R S m) in
structure Frame where
  N : ℕ
  B : Blocks Let (Fin (N + 1))
  Λ : Ladder (Fin (N + 1)) XM I
  pos : B.pos Λ.n = m + 1
  len : ∀ x < Λ.n, B.pos x + S.l ≤ B.pos (x + 1) ∧ B.pos (x + 1) ≤ B.pos x + S.l'
  U : Λ.U = B.rail (xa R.w m) R.u.xu
  V : Λ.V = B.rail (xa R.w' m) R.v.xu
  G : ∀ μ, (R.u.xg.prod R.v.xg).G μ = Λ.G μ.1 ⊗ₖ Λ.G' μ.2
  num : Λ.ρ = (R.block S.l' Λ.n · : ℕ → ℝ) ∧ Λ.t = S.t ∧ Λ.kr * Λ.kl = S.k

lemma Rates.one_le_block (c : Rates) (l n x) : 1 ≤ c.block l n x :=
  one_le_mul (one_le_pow₀ c.one.1) (by split <;> simp [c.one])

def Scale.Fits (S : Scale) (m n : ℕ) : Prop := 2 ≤ n ∧ n * S.l ≤ m + 1 ∧ m + 1 ≤ n * S.l'

lemma Scale.Fits.long (h : S.Fits m n) : 16 ≤ m := by nlinarith [h.1, h.2.1, S.hl]

theorem Rung.frame (g : Rung R S) (h : S.Fits m n) : ∃ F : Frame R S m, F.Λ.n = n := by
  have m9 := h.long
  --> m9 : 16 ≤ m
  have l9 := S.hl
  --> l9 : 16 ≤ S.l
  obtain ⟨n2, lo, hi⟩ := h
  --> n2 : 2 ≤ n;  lo : n * S.l ≤ m + 1;  hi : m + 1 ≤ n * S.l'
  obtain ⟨pos, mono, p0, pn, len⟩ : ∃ pos : ℕ → ℕ, Monotone pos ∧ pos 0 = 0 ∧ (∀ x ≥ n, pos x = m + 1) ∧
      ∀ x < n, pos x + S.l ≤ pos (x + 1) ∧ pos (x + 1) ≤ pos x + S.l' := by
    refine ⟨fun x => min (x * S.l') (m + 1 - (n - x) * S.l), fun _ _ _ => by dsimp only; gcongr, by simp,
      fun x h => by simp [h]; nlinarith, fun x h => ?_⟩
    --> x : ℕ;  h : x < n
    --> ⊢ (fun x => min (x * S.l') (m + 1 - (n - x) * S.l)) x + S.l ≤ (fun x => min (x * S.l') (m + 1 - (n - x) * S.l)) (x + 1) ∧ (fun x => min (x * S.l') (m + 1 - (n - x) * S.l)) (x + 1) ≤ (fun x => min (x * S.l') (m + 1 - (n - x) * S.l)) x + S.l'
    have : S.l ≤ S.l' := by nlinarith
    obtain ⟨k, rfl⟩ := Nat.exists_eq_add_of_lt h
    --> k : ℕ;  n2 : 2 ≤ x + k + 1;  lo : (x + k + 1) * S.l ≤ m + 1;  hi : m + 1 ≤ (x + k + 1) * S.l'
    --> h : x < x + k + 1
    --> ⊢ (fun x_1 => min (x_1 * S.l') (m + 1 - (x + k + 1 - x_1) * S.l)) x + S.l ≤ (fun x_1 => min (x_1 * S.l') (m + 1 - (x + k + 1 - x_1) * S.l)) (x + 1) ∧ (fun x_1 => min (x_1 * S.l') (m + 1 - (x + k + 1 - x_1) * S.l)) (x + 1) ≤ (fun x_1 => min (x_1 * S.l') (m + 1 - (x + k + 1 - x_1) * S.l)) x + S.l'
    simp only [show x + k + 1 - x = k + 1 by omega, show x + k + 1 - (x + 1) = k by omega, add_mul] at *
    --> lo : x * S.l + k * S.l + 1 * S.l ≤ m + 1;  hi : m + 1 ≤ x * S.l' + k * S.l' + 1 * S.l'
    --> ⊢ min (x * S.l') (m + 1 - (k * S.l + 1 * S.l)) + S.l ≤ min (x * S.l' + 1 * S.l') (m + 1 - k * S.l) ∧ min (x * S.l' + 1 * S.l') (m + 1 - k * S.l) ≤ min (x * S.l') (m + 1 - (k * S.l + 1 * S.l)) + S.l'
    omega
  obtain ⟨r, l, rl, hr, hl, hτ⟩ := g.near (m := m) (by omega)
  --> r l : XM × I × I → ℝ;  rl : r ⬝ᵥ l = 1;  hr : R.Fc (vecMulVec r unit) ↑g.kr
  --> hl : R.Fc (vecMulVec unit l) ↑g.kl
  --> hτ : ∀ (j : ℕ), S.l ≤ j + 1 → j ≤ S.l' → R.Fc (R.rung ^ j - vecMulVec r l) ↑S.t ∧ R.Fc (R.rung ^ j * R.K m 0 1 - vecMulVec r unit) ↑S.t ∧ R.Fc (R.K m m 1 * R.rung ^ j - vecMulVec unit l) ↑S.t
  let f (v : XS → ℝ) x := if x = 0 ∨ x = n then unit else v
  have τ x (h : x ∈ range n) :
      R.Fc (R.K m (pos x) (pos (x + 1) - pos x) - vecMulVec (f r (x + 1)) (f l x)) S.t := by
    rw [mem_range] at h
    --> h : x < n
    have a := len x h
    --> a : pos x + S.l ≤ pos (x + 1) ∧ pos (x + 1) ≤ pos x + S.l'
    have := pn n le_rfl
    --> this : pos n = m + 1
    have := len 0 (by omega)
    --> this : pos 0 + S.l ≤ pos (0 + 1) ∧ pos (0 + 1) ≤ pos 0 + S.l'
    have := len (x + 1)
    --> this : x + 1 < n → pos (x + 1) + S.l ≤ pos (x + 1 + 1) ∧ pos (x + 1 + 1) ≤ pos (x + 1) + S.l'
    have := @mono (0 + 1) x
    --> this : 0 + 1 ≤ x → pos (0 + 1) ≤ pos x
    have := @mono (x + 1 + 1) n
    --> this : x + 1 + 1 ≤ n → pos (x + 1 + 1) ≤ pos n
    obtain ⟨j, e⟩ := (pos (x + 1) - pos x).exists_eq_add_one_of_ne_zero (by omega)
    --> j : ℕ;  e : pos (x + 1) - pos x = j + 1
    have K t k k' : R.K m t (k + k') = R.K m _ _ * R.K m _ _ := ladK_add (by rfl) ..
    --> K : ∀ (t k k' : ℕ), R.K m t (k + k') = R.K m (t + k') k * R.K m t k'
    have k := (hτ j (by omega) (by omega)).2
    --> k : R.Fc (R.rung ^ j * R.K m 0 1 - vecMulVec r unit) ↑S.t ∧ R.Fc (R.K m m 1 * R.rung ^ j - vecMulVec unit l) ↑S.t
    rw [e]
    --> ⊢ R.Fc (R.K m (pos x) (j + 1) - vecMulVec (f r (x + 1)) (f l x)) ↑S.t
    obtain rfl | x0 := eq_or_ne x 0
    --> h : 0 < n;  a : pos 0 + S.l ≤ pos (0 + 1) ∧ pos (0 + 1) ≤ pos 0 + S.l'
    --> this✝¹ : 0 + 1 < n → pos (0 + 1) + S.l ≤ pos (0 + 1 + 1) ∧ pos (0 + 1 + 1) ≤ pos (0 + 1) + S.l'
    --> this✝ : 0 + 1 ≤ 0 → pos (0 + 1) ≤ pos 0;  this : 0 + 1 + 1 ≤ n → pos (0 + 1 + 1) ≤ pos n
    --> e : pos (0 + 1) - pos 0 = j + 1
    --> ⊢ R.Fc (R.K m (pos 0) (j + 1) - vecMulVec (f r (0 + 1)) (f l 0)) ↑S.t
    · rw [p0, K, R.K_bulk g.ww (by simp) (by omega)]
      --> ⊢ R.Fc (R.rung ^ j * R.K m 0 1 - vecMulVec (f r (0 + 1)) (f l 0)) ↑S.t
      simpa [f, show 1 ≠ n by omega] using k.1
    --> x0 : x ≠ 0
    obtain rfl | xn := eq_or_ne (x + 1) n
    --> n2 : 2 ≤ x + 1;  lo : (x + 1) * S.l ≤ m + 1;  hi : m + 1 ≤ (x + 1) * S.l'
    --> pn : ∀ x_1 ≥ x + 1, pos x_1 = m + 1
    --> len : ∀ x_1 < x + 1, pos x_1 + S.l ≤ pos (x_1 + 1) ∧ pos (x_1 + 1) ≤ pos x_1 + S.l';  h : x < x + 1
    --> this✝¹ : pos (x + 1) = m + 1
    --> this✝ : x + 1 < x + 1 → pos (x + 1) + S.l ≤ pos (x + 1 + 1) ∧ pos (x + 1 + 1) ≤ pos (x + 1) + S.l'
    --> this : x + 1 + 1 ≤ x + 1 → pos (x + 1 + 1) ≤ pos (x + 1)
    · rw [add_comm j, K, R.K_bulk g.ww (t := pos x) (by omega) (by omega), show pos x + j = m by omega]
      --> ⊢ R.Fc (R.K m m 1 * R.rung ^ j - vecMulVec (f r (x + 1)) (f l x)) ↑S.t
      simpa [f, x0] using k.2
    --> xn : x + 1 ≠ n
    · rw [R.K_bulk g.ww (by omega) (by omega)]
      --> ⊢ R.Fc (R.rung ^ (j + 1) - vecMulVec (f r (x + 1)) (f l x)) ↑S.t
      simpa [f, x0, xn, h.ne] using (hτ (j + 1) (by omega) (by omega)).1
  have cl (a b : Bool) : R.Fc (vecMulVec (if a then r else unit) (if b then l else unit))
      ((if a then g.kr else 1) * if b then g.kl else 1) := by
    refine (Fc.mul (A := vecMulVec (if a then r else unit) unit) (B := vecMulVec unit (if b then l else unit))
      ?_ ?_).mono (by simp [vecMulVec_mul_vecMulVec]) le_rfl <;> split
    --> h✝ : a = true  ⊢ Fc R.u.xg R.v.xg (vecMulVec r unit) ↑g.kr
    exacts [hr, R.fc_unit, hl, R.fc_unit]
  have ρ := R.one.1
  --> ρ : 1 ≤ R.ρ
  have kr : (1 : ℝ) ≤ g.kr := by grw [← g.num.2.1, ← ρ]; /-> ⊢ 1 ≤ ↑(1.0001 * 1 ^ 2) -/ norm_num
  have kl : (1 : ℝ) ≤ g.kl := g.num.2.2.1
  replace cl (a : Bool × Bool × Bool × Bool) := ((cl (a.1 && a.2.2.1) (a.2.1 && a.2.2.2)).mono rfl
    (c' := (if a.1 then g.kr else 1) * if a.2.1 then g.kl else 1) (by gcongr <;> clear * - kr kl <;> split_ifs <;> simp_all)).fac
  --> cl : ∀ (a : Bool × Bool × Bool × Bool), ∀ᶠ (N : ℕ) in atTop, Fac (Fin (N + 1)) R.u.xg.G R.v.xg.G (vecMulVec (if (a.1 && a.2.2.1) = true then r else unit) (if (a.2.1 && a.2.2.2) = true then l else unit)) (↑(if a.1 = true then g.kr else 1) * ↑(if a.2.1 = true then g.kl else 1))
  let ws := ((range (m + 2)).biUnion (words Let)).toList
  obtain ⟨N, hN, cl, τ⟩ := ((eventually_ge_atTop ws.length).and ((eventually_all.2 cl).and
    ((eventually_all_finset _).2 fun x h => (τ x h).fac))).exists
  --> N : ℕ;  hN : ws.length ≤ N
  --> cl : ∀ (i : Bool × Bool × Bool × Bool), Fac (Fin (N + 1)) R.u.xg.G R.v.xg.G (vecMulVec (if (i.1 && i.2.2.1) = true then r else unit) (if (i.2.1 && i.2.2.2) = true then l else unit)) (↑(if i.1 = true then g.kr else 1) * ↑(if i.2.1 = true then g.kl else 1))
  --> τ : ∀ i ∈ range n, Fac (Fin (N + 1)) R.u.xg.G R.v.xg.G (R.K m (pos i) (pos (i + 1) - pos i) - vecMulVec (f r (i + 1)) (f l i)) ↑S.t
  let B : Blocks Let (Fin (N + 1)) := ⟨pos, mono, p0, (.ofNat _ <| @List.idxOf _ instBEqOfDecidableEq · ws), (ws.getD · []), fun x w h => by
    --> x : ℕ;  w : List Let;  h : w.length ≤ pos x  ⊢ ws.getD ↑(Fin.ofNat (N + 1) (List.idxOf w ws)) [] = w
    grw [mono (le_max_left x n), pn _ (by simp)] at h
    --> h : w.length ≤ m + 1
    let : BEq (List Let) := instBEqOfDecidableEq
    have : w ∈ ws := by simp [ws]; /-> ⊢ w.length < m + 2 -/ omega
    simp [Nat.mod_eq_of_lt (Nat.lt_succ_of_le (List.idxOf_le_length.trans hN)), this]⟩
  have bnd {w} (h : Half R.toRates w) x : Bnd h.xg.G (B.rail (xa w m) h.xu x) (R.block S.l' n x) := fun μ => by
    --> w : Wt;  h : Half R.toRates w;  x : ℕ;  μ : XM
    --> ⊢ ∑ a, pull (h.xg.G a.2) (B.rail (xa w m) h.xu x a μ) ≤ ↑(R.block S.l' n x) • h.xg.G μ
    refine (B.bnd_rail (bd_mprod (h.bd m) ..) μ).trans (smul_le_smul_of_nonneg_right ?_ (h.xg.pos μ))
    --> ⊢ (∏ i ∈ range (B.pos x - B.pos (x - 1)), √↑(R.at m (B.pos (x - 1) + i))) ^ 2 ≤ ↑(R.block S.l' n x)
    simp only [← prod_pow, Real.sq_sqrt (coe_nonneg _)]
    --> ⊢ ∏ x_1 ∈ range (B.pos x - B.pos (x - 1)), ↑(R.at m (B.pos (x - 1) + x_1)) ≤ ↑(R.block S.l' n x)
    obtain _ | x := x
    --> ⊢ ∏ x ∈ range (B.pos 0 - B.pos (0 - 1)), ↑(R.at m (B.pos (0 - 1) + x)) ≤ ↑(R.block S.l' n 0)
    · simpa using R.one_le_block ..
    --> ⊢ ∏ x_1 ∈ range (B.pos (x + 1) - B.pos (x + 1 - 1)), ↑(R.at m (B.pos (x + 1 - 1) + x_1)) ≤ ↑(R.block S.l' n (x + 1))
    obtain h | h := lt_or_ge x n
    --> h : x < n
    · exact (R.prod_block B l9 (pn n le_rfl) len h).2
    --> h : n ≤ x
    · simpa [B, pn, h, h.trans] using R.one_le_block ..
  refine ⟨⟨N, B, ⟨n, _, _, _, _, f r, f l, _, S.t, g.kr, g.kl, R.u.xg.pos, R.v.xg.pos, rfl, rfl, R.one_le_block _ _,
    S.t.2, kr, kl, by simp [f], by simp [f], fun x => ?_, bnd R.u, bnd R.v, ?_, fun x y a b => ?_⟩,
    pn n le_rfl, len, rfl, rfl, fun _ => rfl, rfl, rfl, congrArg toReal g.num.2.2.2.2.2.1⟩, rfl⟩
  --> x : ℕ  ⊢ f r x ⬝ᵥ f l x = 1
  · unfold f; /-> ⊢ ((if x = 0 ∨ x = n then unit else r) ⬝ᵥ if x = 0 ∨ x = n then unit else l) = 1 -/ split <;> simp [rl]
  --> ⊢ ∀ x ∈ Ioc 0 n, Fac (Fin (N + 1)) R.u.xg.G R.v.xg.G (lad (B.rail (xa R.w m) R.u.xu x) (B.rail (xa R.w' m) R.v.xu x) - vecMulVec (f r x) (f l (x - 1))) ↑S.t
  · rintro (_ | x) h <;> simp at h
    --> x : ℕ;  h : x < n
    --> ⊢ Fac (Fin (N + 1)) R.u.xg.G R.v.xg.G (lad (B.rail (xa R.w m) R.u.xu (x + 1)) (B.rail (xa R.w' m) R.v.xu (x + 1)) - vecMulVec (f r (x + 1)) (f l (x + 1 - 1))) ↑S.t
    rw [B.lad_rail (by rfl)]
    --> ⊢ Fac (Fin (N + 1)) R.u.xg.G R.v.xg.G (ladK (xa R.w m) (xa R.w' m) R.u.xu R.v.xu (B.pos (x + 1 - 1)) (B.pos (x + 1) - B.pos (x + 1 - 1)) - …) ↑S.t
    exact τ x (by simpa)
  --> x y : ℕ;  a b : Bool
  --> ⊢ Fac (Fin (N + 1)) R.u.xg.G R.v.xg.G (vecMulVec (if a = true then f r x else unit) (if b = true then f l y else unit)) ((if a = true then ↑g.kr else 1) * if b = true then ↑g.kl else 1)
  · convert cl (a, b, ¬(x = 0 ∨ x = n), ¬(y = 0 ∨ y = n)) using 2 <;> 
      simp only [f, Bool.and_eq_true, decide_eq_true_eq, ite_and, ite_not, apply_ite toReal, NNReal.coe_one]
end
end Gap

end

section -- G.Strip


/-! The consequences for a strip as an operator. -/

namespace Gap
open Finset Matrix MatrixOrder Kronecker NNReal Ladder
noncomputable section
set_option maxHeartbeats 200000

structure Par where
  (k C z z' A B θ ε : ℝ≥0)
  θ0 : 0 < θ
  θ1 : θ < 1
  ε0 : 0 < ε
  ok : 2 + k * (C * B) ≤ k ∧ 1 + C * (3 * k * C * B) ≤ C ∧ 1 + z * (3 * k * C * A) ≤ z ∧ 1 ≤ z' ∧
    ε + (1 / θ + 1 + θ) * k * C * (A + B) ≤ z' ∧ z' + (1 / θ + 1 + θ) * k * C * A ≤ z' ^ 2

lemma exp_le {x c : ℝ≥0} (h : 1 + c * x ≤ c) : Real.exp x ≤ c := by
  rw [← one_le_div (Real.exp_pos _), div_eq_mul_inv, ← Real.exp_neg]
  --> ⊢ 1 ≤ ↑c * Real.exp (-↑x)
  grw [← Real.add_one_le_exp]
  --> ⊢ 1 ≤ ↑c * (-↑x + 1)
  linarith [show (1 + c * x : ℝ) ≤ c from h]

def Par.conv (p : Par) : Conv := by
  refine ⟨p.k, p.C, p.z, p.A, p.B, p.z', p.A, p.B, p.θ, p.ε, p.θ0, p.θ1.le, p.ε0, ?_, fun m _ => ?_,
    Nat.le_induction ?_ fun m h ih => ?_⟩
  --> ⊢ 2 ≤ ↑p.k * (1 - ↑p.C * ↑p.B)
  all_goals
    obtain ⟨a, b, c, d, e, f⟩ := p.ok
    rw [← coe_le_coe] at a d e f
    push_cast at a d e f
  --> a : 2 + ↑p.k * (↑p.C * ↑p.B) ≤ ↑p.k;  b : 1 + p.C * (3 * p.k * p.C * p.B) ≤ p.C
  --> c : 1 + p.z * (3 * p.k * p.C * p.A) ≤ p.z;  d : 1 ≤ ↑p.z'
  --> e : ↑p.ε + (1 / ↑p.θ + 1 + ↑p.θ) * ↑p.k * ↑p.C * (↑p.A + ↑p.B) ≤ ↑p.z'
  --> f : ↑p.z' + (1 / ↑p.θ + 1 + ↑p.θ) * ↑p.k * ↑p.C * ↑p.A ≤ ↑p.z' ^ 2
  · linarith
  --> m : ℕ;  x✝ : 0 < m;  a : 2 + ↑p.k * (↑p.C * ↑p.B) ≤ ↑p.k;  b : 1 + p.C * (3 * p.k * p.C * p.B) ≤ p.C
  --> c : 1 + p.z * (3 * p.k * p.C * p.A) ≤ p.z;  d : 1 ≤ ↑p.z'
  --> e : ↑p.ε + (1 / ↑p.θ + 1 + ↑p.θ) * ↑p.k * ↑p.C * (↑p.A + ↑p.B) ≤ ↑p.z'
  --> f : ↑p.z' + (1 / ↑p.θ + 1 + ↑p.θ) * ↑p.k * ↑p.C * ↑p.A ≤ ↑p.z' ^ 2
  --> ⊢ Real.exp (3 * ↑p.k * ↑p.C * (↑p.A * ↑m + ↑p.B)) ≤ ↑p.C * ↑p.z ^ m
  · refine le_of_eq_of_le ?_ (mul_le_mul (exp_le b) (pow_le_pow_left₀ (Real.exp_nonneg _) (exp_le c) m) (by positivity) p.C.2)
    --> ⊢ … = Real.exp ↑(3 * p.k * p.C * p.B) * Real.exp ↑(3 * p.k * p.C * p.A) ^ m
    rw [← Real.exp_nat_mul, ← Real.exp_add]; push_cast; /-> ⊢ … = Real.exp (3 * ↑p.k * ↑p.C * ↑p.B + ↑m * (3 * ↑p.k * ↑p.C * ↑p.A)) -/ ring_nf
  --> a : 2 + ↑p.k * (↑p.C * ↑p.B) ≤ ↑p.k;  b : 1 + p.C * (3 * p.k * p.C * p.B) ≤ p.C
  --> c : 1 + p.z * (3 * p.k * p.C * p.A) ≤ p.z;  d : 1 ≤ ↑p.z'
  --> e : ↑p.ε + (1 / ↑p.θ + 1 + ↑p.θ) * ↑p.k * ↑p.C * (↑p.A + ↑p.B) ≤ ↑p.z'
  --> f : ↑p.z' + (1 / ↑p.θ + 1 + ↑p.θ) * ↑p.k * ↑p.C * ↑p.A ≤ ↑p.z' ^ 2
  --> ⊢ ↑p.ε + (1 / ↑p.θ + 1 + ↑p.θ) * ↑p.k * ↑p.C * (↑p.A * ↑(Nat.succ 0) + ↑p.B) ≤ ↑p.z' ^ Nat.succ 0
  · simpa using e
  --> m : ℕ;  h : Nat.succ 0 ≤ m
  --> ih : ↑p.ε + (1 / ↑p.θ + 1 + ↑p.θ) * ↑p.k * ↑p.C * (↑p.A * ↑m + ↑p.B) ≤ ↑p.z' ^ m
  --> a : 2 + ↑p.k * (↑p.C * ↑p.B) ≤ ↑p.k;  b : 1 + p.C * (3 * p.k * p.C * p.B) ≤ p.C
  --> c : 1 + p.z * (3 * p.k * p.C * p.A) ≤ p.z;  d : 1 ≤ ↑p.z'
  --> e : ↑p.ε + (1 / ↑p.θ + 1 + ↑p.θ) * ↑p.k * ↑p.C * (↑p.A + ↑p.B) ≤ ↑p.z'
  --> f : ↑p.z' + (1 / ↑p.θ + 1 + ↑p.θ) * ↑p.k * ↑p.C * ↑p.A ≤ ↑p.z' ^ 2
  --> ⊢ ↑p.ε + (1 / ↑p.θ + 1 + ↑p.θ) * ↑p.k * ↑p.C * (↑p.A * ↑(m + 1) + ↑p.B) ≤ ↑p.z' ^ (m + 1)
  · push_cast
    --> ⊢ ↑p.ε + (1 / ↑p.θ + 1 + ↑p.θ) * ↑p.k * ↑p.C * (↑p.A * (↑m + 1) + ↑p.B) ≤ ↑p.z' ^ (m + 1)
    rw [pow_succ]
    --> ⊢ ↑p.ε + (1 / ↑p.θ + 1 + ↑p.θ) * ↑p.k * ↑p.C * (↑p.A * (↑m + 1) + ↑p.B) ≤ ↑p.z' ^ m * ↑p.z'
    nlinarith [le_self_pow₀ d (Nat.ne_of_gt h)]

/-- The defects of a strip with costs `c` are sparse enough for `p`. The second supersolution bounds the long ones. -/
structure Dilute (R : Rates) (c : Cost) (S : Scale) (p : Par) where
  (s₀ s₁ : Sol R c S.l')
  (r q L₀ L₁ ρ z : ℝ≥0)
  ok : R.ρ ^ S.l' ≤ ρ ∧ p.z * p.z' ≤ z ∧ r + q = 1 ∧ 0 < q ∧ z * ((ρ * S.k) ^ 2 * s₀.P + S.t * S.k) ≤ p.A ∧
    z * ((ρ * S.k) ^ 2 * (3 * s₀.P + c.eR + L₀ + r ^ 2 * (s₁.P / q + L₁)) + 2 * S.t * S.k) ≤ p.B
  ok₀ : ρ * z ≤ 1 * s₀.ν ^ S.l ∧ R.ρ₁ ^ 2 * (s₀.P + s₀.eL / s₀.ν ^ S.l) ≤ s₀.P + L₀
  ok₁ : ρ * z ≤ r * s₁.ν ^ S.l ∧ R.ρ₁ ^ 2 * (s₁.P + s₁.eL / s₁.ν ^ S.l) ≤ s₁.P + L₁

variable {R : Rails} {S : Scale} {c : Cost} {p : Par} {m n : ℕ} {out : Fld (I × I)}

lemma Frame.adm (F : Frame R S m) (n2 : 2 ≤ F.Λ.n) (D : Dilute R.toRates c S p) {d : F.Λ.Defect}
    (h : ∀ j < F.Λ.n, ∀ s : Sol R.toRates c S.l', ∑ i ∈ range (j + 1), d.p (i, j + 1) * (1 / s.ν ^ F.B.pos i) ≤
      R.block S.l' F.Λ.n (j + 1) * s.cost S.l F.Λ.n j / s.ν ^ F.B.pos j) : d.Adm p.conv := by
  obtain ⟨hρ, hz, rq, q0, hA, hB⟩ := D.ok
  --> hρ : R.ρ ^ S.l' ≤ D.ρ;  hz : p.z * p.z' ≤ D.z;  rq : D.r + D.q = 1;  q0 : 0 < D.q
  --> hA : D.z * ((D.ρ * S.k) ^ 2 * D.s₀.P + S.t * S.k) ≤ p.A
  --> hB : D.z * ((D.ρ * S.k) ^ 2 * (3 * D.s₀.P + c.eR + D.L₀ + D.r ^ 2 * (D.s₁.P / D.q + D.L₁)) + 2 * S.t * S.k) ≤ p.B
  suffices ∀ z ≤ D.z, d.Load z p.A p.B from ⟨this _ ((le_mul_of_one_le_right' p.ok.2.2.2.1).trans hz), this _ hz⟩
  --> ⊢ ∀ z ≤ D.z, d.Load ↑z ↑p.A ↑p.B
  intro z hz j k
  --> z : ℝ≥0;  hz : z ≤ D.z;  j k : ℕ
  --> ⊢ ∑ I ∈ ivs F.Λ.n with j ≤ I.2 + k ∧ I.1 ≤ j, d.act I * ↑z ^ (I.2 - I.1) + (↑k + 2) * (F.Λ.t * (F.Λ.kr * F.Λ.kl) * ↑z) ≤ ↑p.A * ↑k + ↑p.B
  have K {s : Sol R.toRates c S.l'} {r L : ℝ≥0} (r1 : r ≤ 1)
      (k : D.ρ * D.z ≤ r * s.ν ^ S.l ∧ R.ρ₁ ^ 2 * (s.P + s.eL / s.ν ^ S.l) ≤ s.P + L) {y} (hy : y < F.Λ.n) :
      ∑ i ∈ range (y + 1) with i ≤ j, d.act (i, y + 1) * z ^ (y + 1 - i) ≤ D.z * (D.ρ * S.k) ^ 2 *
        (r ^ (y - j) * (s.P + (if y = 0 then (c.eR : ℝ) else 0) + if y + 1 = F.Λ.n then (L : ℝ) else 0)) := by
    let e := if y + 1 = F.Λ.n then R.ρ₁ else 1
    have ν0 := s.ν0
    --> ν0 : s.ν ≠ 0
    have ν1 : (1 : ℝ) ≤ s.ν := s.ν1
    trans D.z * D.ρ * S.k ^ 2 * r ^ (y - j) * e * s.ν ^ F.B.pos y * ∑ i ∈ range (y + 1), d.p (i, y + 1) * (1 / s.ν ^ F.B.pos i)
    --> ⊢ … ≤ ↑D.z * ↑D.ρ * ↑S.k ^ 2 * ↑r ^ (y - j) * ↑e * ↑s.ν ^ F.B.pos y * ∑ i ∈ range (y + 1), d.p (i, y + 1) * (1 / ↑s.ν ^ F.B.pos i)
    · rw [sum_filter, mul_sum]
      --> ⊢ (∑ a ∈ range (y + 1), if a ≤ j then d.act (a, y + 1) * ↑z ^ (y + 1 - a) else 0) ≤ ∑ i ∈ range (y + 1), … * (d.p (i, y + 1) * (1 / ↑s.ν ^ F.B.pos i))
      refine sum_le_sum fun i h => ?_
      --> i : ℕ;  h : i ∈ range (y + 1)  ⊢ (if i ≤ j then d.act (i, y + 1) * ↑z ^ (y + 1 - i) else 0) ≤ …
      have := d.p0 (i, y + 1)
      --> this : 0 ≤ d.p (i, y + 1)
      split; swap; /-> h✝ : ¬i ≤ j  ⊢ 0 ≤ ↑D.z * ↑D.ρ * ↑S.k ^ 2 * ↑r ^ (y - j) * ↑e * ↑s.ν ^ F.B.pos y * (d.p (i, y + 1) * (1 / ↑s.ν ^ F.B.pos i)) -/ positivity
      --> h✝ : i ≤ j  ⊢ d.act (i, y + 1) * ↑z ^ (y + 1 - i) ≤ …
      obtain ⟨a, rfl⟩ := Nat.exists_eq_add_of_le (mem_range_succ_iff.1 h)
      --> a : ℕ;  hy : i + a < F.Λ.n;  h : i ∈ range (i + a + 1);  this : 0 ≤ d.p (i, i + a + 1)
      --> ⊢ d.act (i, i + a + 1) * ↑z ^ (i + a + 1 - i) ≤ ↑D.z * ↑D.ρ * ↑S.k ^ 2 * ↑r ^ (i + a - j) * ↑e * ↑s.ν ^ F.B.pos (i + a) * (d.p (i, i + a + 1) * (1 / ↑s.ν ^ F.B.pos i))
      have b a (h : i + a < F.Λ.n) : F.B.pos i + S.l * a ≤ F.B.pos (i + a) := by
        have := F.len
        --> this : ∀ x < F.Λ.n, F.B.pos x + S.l ≤ F.B.pos (x + 1) ∧ F.B.pos (x + 1) ≤ F.B.pos x + S.l'
        clear * - this h; induction a <;> grind
      have : ∏ x ∈ Ioc i (i + a + 1), F.Λ.ρ x = (R.ρ ^ S.l' : ℝ≥0) ^ (a + 1) * e := by
        rw [prod_Ioc_succ_top (by simp), prod_eq_pow_card (b := (R.ρ : ℝ) ^ S.l') fun x h => ?_]
        --> ⊢ (↑R.ρ ^ S.l') ^ #(Ioc i (i + a)) * F.Λ.ρ (i + a + 1) = ↑(R.ρ ^ S.l') ^ (a + 1) * ↑e
        · simp [F.num, Rates.block, e, -mul_ite]; /-> ⊢ (↑R.ρ ^ S.l') ^ a * (↑R.ρ ^ S.l' * ↑(if i + a + 1 = F.Λ.n then R.ρ₁ else 1)) = (↑R.ρ ^ S.l') ^ (a + 1) * ↑(if i + a + 1 = F.Λ.n then R.ρ₁ else 1) -/ ring
        --> x : ℕ;  h : x ∈ Ioc i (i + a)  ⊢ F.Λ.ρ x = ↑R.ρ ^ S.l'
        · simp [F.num, Rates.block, ((mem_Ioc.1 h).2.trans_lt hy).ne]
      grw [Defect.act, this, F.num.2.2, hρ, hz, ← b a hy, ← pow_le_pow_of_le_one r.coe_nonneg r1 (n := a) (by omega),
        show i + a + 1 - i = a + 1 by omega]
      --> ⊢ d.p (i, i + a + 1) * (↑D.ρ ^ (a + 1) * ↑e) * ↑S.k ^ 2 * ↑D.z ^ (a + 1) ≤ ↑D.z * ↑D.ρ * ↑S.k ^ 2 * ↑r ^ a * ↑e * ↑s.ν ^ (F.B.pos i + S.l * a) * …
      convert mul_le_mul_of_nonneg_left (coe_mono (pow_le_pow_left' k.1 a))
        (a := D.z * D.ρ * S.k ^ 2 * e * d.p (i, i + a + 1)) (by positivity) using 1 <;> push_cast <;> field_simp <;> ring
    --> ⊢ ↑D.z * ↑D.ρ * ↑S.k ^ 2 * ↑r ^ (y - j) * ↑e * ↑s.ν ^ F.B.pos y * ∑ i ∈ range (y + 1), d.p (i, y + 1) * (1 / ↑s.ν ^ F.B.pos i) ≤ …
    grw [h y hy s, Rates.block, hρ]
    swap; /-> ⊢ 0 ≤ s.cost S.l F.Λ.n y -/ · unfold Sol.cost; /-> ⊢ 0 ≤ (↑s.P + if y = 0 then ↑c.eR else 0) + if y + 1 = F.Λ.n then ↑s.eL / ↑s.ν ^ S.l else 0 -/ positivity
    --> ⊢ … * (↑(D.ρ * if y + 1 = F.Λ.n then R.ρ₁ else 1) * s.cost S.l F.Λ.n y / ↑s.ν ^ F.B.pos y) ≤ …
    by_cases h : y + 1 = F.Λ.n <;> simp only [e, Sol.cost, h, if_true, if_false]
    --> h : y + 1 = F.Λ.n
    --> ⊢ … * ↑R.ρ₁ * ↑s.ν ^ F.B.pos y * (↑(D.ρ * R.ρ₁) * ((↑s.P + if y = 0 then ↑c.eR else 0) + ↑s.eL / ↑s.ν ^ S.l) / ↑s.ν ^ F.B.pos y) ≤ ↑D.z * (↑D.ρ * ↑S.k) ^ 2 * (↑r ^ (y - j) * ((↑s.P + if y = 0 then ↑c.eR else 0) + ↑L))
    · grw [if_neg (by omega), add_zero, ← NNReal.coe_add, ← k.2]
      --> ⊢ … * (↑(D.ρ * R.ρ₁) * (↑s.P + ↑s.eL / ↑s.ν ^ S.l) / ↑s.ν ^ F.B.pos y) ≤ ↑D.z * (↑D.ρ * ↑S.k) ^ 2 * (↑r ^ (y - j) * ↑(R.ρ₁ ^ 2 * (s.P + s.eL / s.ν ^ S.l)))
      apply le_of_eq; push_cast; /-> ⊢ … * (↑D.ρ * ↑R.ρ₁ * (↑s.P + ↑s.eL / ↑s.ν ^ S.l) / ↑s.ν ^ F.B.pos y) = ↑D.z * (↑D.ρ * ↑S.k) ^ 2 * (↑r ^ (y - j) * (↑R.ρ₁ ^ 2 * (↑s.P + ↑s.eL / ↑s.ν ^ S.l))) -/ field_simp
    --> h : ¬y + 1 = F.Λ.n
    --> ⊢ … * ↑1 * ↑s.ν ^ F.B.pos y * (↑(D.ρ * 1) * ((↑s.P + if y = 0 then ↑c.eR else 0) + 0) / ↑s.ν ^ F.B.pos y) ≤ ↑D.z * (↑D.ρ * ↑S.k) ^ 2 * (↑r ^ (y - j) * ((↑s.P + if y = 0 then ↑c.eR else 0) + 0))
    · apply le_of_eq; push_cast; /-> ⊢ … * 1 * ↑s.ν ^ F.B.pos y * (↑D.ρ * 1 * … / ↑s.ν ^ F.B.pos y) = … -/ field_simp
  have r1 : D.r < 1 := rq ▸ lt_add_of_pos_right _ q0
  rw [sum_finset_product_right _ ({y ∈ range F.Λ.n | j ≤ y + 1 + k}.image (· + 1)) (fun y => {i ∈ range y | i ≤ j})
    (by rintro ⟨_, _ | _⟩ <;> simp; omega), sum_image (by simp)]
  --> ⊢ ∑ x ∈ range F.Λ.n with j ≤ x + 1 + k, ∑ a ∈ range (x + 1) with a ≤ j, d.act (a, x + 1) * ↑z ^ ((a, x + 1).2 - (a, x + 1).1) + … ≤ ↑p.A * ↑k + ↑p.B
  grw [sum_le_sum (g := fun y => (D.z * (D.ρ * S.k) ^ 2 * (ind (y ∈ Ico (j - k - 1) (j + 2)) * D.s₀.P +
    ind (y ∈ Ico (j + 2) (j + F.Λ.n)) * (D.r ^ (y - j) * D.s₁.P) + ind (y ∈ Icc 0 0) * c.eR +
    ind (y ∈ Icc (F.Λ.n - 1) (F.Λ.n - 1)) * (D.L₀ + D.r ^ 2 * D.L₁)) : ℝ)) fun y h => ?_]
  --> ⊢ ∑ i ∈ range F.Λ.n with j ≤ i + 1 + k, ↑D.z * (↑D.ρ * ↑S.k) ^ 2 * (ind (i ∈ Ico (j - k - 1) (j + 2)) * ↑D.s₀.P + ind (i ∈ Ico (j + 2) (j + F.Λ.n)) * (↑D.r ^ (i - j) * ↑D.s₁.P) + ind (i ∈ Icc 0 0) * ↑c.eR + ind (i ∈ Icc (F.Λ.n - 1) (F.Λ.n - 1)) * (↑D.L₀ + ↑D.r ^ 2 * ↑D.L₁)) + … ≤ ↑p.A * ↑k + ↑p.B
  · have e s t (f : ℕ → ℝ) (h : ∀ y, 0 ≤ f y) : ∑ y ∈ s, ind (y ∈ t) * f y ≤ ∑ y ∈ t, f y := by
      simpa [ind_eq] using sum_le_sum_of_subset_of_nonneg inter_subset_right fun y _ _ => h y
    simp only [← mul_sum, sum_add_distrib]
    --> ⊢ ↑D.z * (↑D.ρ * ↑S.k) ^ 2 * (∑ x ∈ range F.Λ.n with j ≤ x + 1 + k, ind (x ∈ Ico (j - k - 1) (j + 2)) * ↑D.s₀.P + ∑ x ∈ range F.Λ.n with j ≤ x + 1 + k, ind (x ∈ Ico (j + 2) (j + F.Λ.n)) * (↑D.r ^ (x - j) * ↑D.s₁.P) + ∑ x ∈ range F.Λ.n with j ≤ x + 1 + k, ind (x ∈ Icc 0 0) * ↑c.eR + ∑ x ∈ range F.Λ.n with j ≤ x + 1 + k, ind (x ∈ Icc (F.Λ.n - 1) (F.Λ.n - 1)) * (↑D.L₀ + ↑D.r ^ 2 * ↑D.L₁)) + … ≤ ↑p.A * ↑k + ↑p.B
    grw [e, e, e, e, ← sum_mul, add_comm j, add_comm j, ← sum_Ico_add _ 2]
    any_goals intro; positivity
    --> ⊢ ↑D.z * (↑D.ρ * ↑S.k) ^ 2 * (∑ y ∈ Ico (j - k - 1) (2 + j), ↑D.s₀.P + (∑ x ∈ Ico 2 F.Λ.n, ↑D.r ^ (j + x - j)) * ↑D.s₁.P + ∑ y ∈ Icc 0 0, ↑c.eR + ∑ y ∈ Icc (F.Λ.n - 1) (F.Λ.n - 1), (↑D.L₀ + ↑D.r ^ 2 * ↑D.L₁)) + … ≤ ↑p.A * ↑k + ↑p.B
    simp only [Nat.add_sub_cancel_left]
    --> ⊢ ↑D.z * (↑D.ρ * ↑S.k) ^ 2 * (… + (∑ x ∈ Ico 2 F.Λ.n, ↑D.r ^ x) * ↑D.s₁.P + ∑ y ∈ Icc 0 0, ↑c.eR + …) + … ≤ ↑p.A * ↑k + ↑p.B
    grw [geom_sum_Ico_le_of_lt_one D.r.coe_nonneg r1, ← hA, ← hB, F.num.2.2, F.num.2.1, hz, sum_const,
      show #(Ico (j - k - 1) (2 + j)) ≤ k + 3 by simp; omega, show (1 : ℝ) - D.r = D.q from sub_eq_of_eq_add' (mod_cast rq.symm)]
    --> ⊢ ↑D.z * (↑D.ρ * ↑S.k) ^ 2 * ((k + 3) • ↑D.s₀.P + ↑D.r ^ 2 / ↑D.q * ↑D.s₁.P + ∑ y ∈ Icc 0 0, ↑c.eR + …) + (↑k + 2) * (↑S.t * ↑S.k * ↑D.z) ≤ ↑(D.z * ((D.ρ * S.k) ^ 2 * D.s₀.P + S.t * S.k)) * ↑k + ↑(D.z * ((D.ρ * S.k) ^ 2 * (3 * D.s₀.P + c.eR + D.L₀ + D.r ^ 2 * (D.s₁.P / D.q + D.L₁)) + 2 * S.t * S.k))
    apply le_of_eq; simp; /-> ⊢ ↑D.z * (↑D.ρ * ↑S.k) ^ 2 * ((↑k + 3) * ↑D.s₀.P + ↑D.r ^ 2 / ↑D.q * ↑D.s₁.P + ↑c.eR + (↑D.L₀ + ↑D.r ^ 2 * ↑D.L₁)) + (↑k + 2) * (↑S.t * ↑S.k * ↑D.z) = ↑D.z * ((↑D.ρ * ↑S.k) ^ 2 * ↑D.s₀.P + ↑S.t * ↑S.k) * ↑k + ↑D.z * ((↑D.ρ * ↑S.k) ^ 2 * (3 * ↑D.s₀.P + ↑c.eR + ↑D.L₀ + ↑D.r ^ 2 * (↑D.s₁.P / ↑D.q + ↑D.L₁)) + 2 * ↑S.t * ↑S.k) -/ ring
  --> y : ℕ;  h : y ∈ {y ∈ range F.Λ.n | j ≤ y + 1 + k}
  --> ⊢ ∑ a ∈ range (y + 1) with a ≤ j, d.act (a, y + 1) * ↑z ^ ((a, y + 1).2 - (a, y + 1).1) ≤ ↑D.z * (↑D.ρ * ↑S.k) ^ 2 * (ind (y ∈ Ico (j - k - 1) (j + 2)) * ↑D.s₀.P + ind (y ∈ Ico (j + 2) (j + F.Λ.n)) * (↑D.r ^ (y - j) * ↑D.s₁.P) + ind (y ∈ Icc 0 0) * ↑c.eR + ind (y ∈ Icc (F.Λ.n - 1) (F.Λ.n - 1)) * (↑D.L₀ + ↑D.r ^ 2 * ↑D.L₁))
  · rw [mem_filter, mem_range] at h
    --> h : y < F.Λ.n ∧ j ≤ y + 1 + k
    have e : y ∈ Icc (F.Λ.n - 1) (F.Λ.n - 1) ↔ y + 1 = F.Λ.n := by simp; /-> ⊢ y = F.Λ.n - 1 ↔ y + 1 = F.Λ.n -/ omega
    simp only [e, ind_eq]
    --> ⊢ ∑ x ∈ range (y + 1) with x ≤ j, d.act (x, y + 1) * ↑z ^ (y + 1 - x) ≤ ↑D.z * (↑D.ρ * ↑S.k) ^ 2 * ((if y ∈ Ico (j - k - 1) (j + 2) then 1 else 0) * ↑D.s₀.P + (if y ∈ Ico (j + 2) (j + F.Λ.n) then 1 else 0) * (↑D.r ^ (y - j) * ↑D.s₁.P) + (if y ∈ Icc 0 0 then 1 else 0) * ↑c.eR + (if y + 1 = F.Λ.n then 1 else 0) * (↑D.L₀ + ↑D.r ^ 2 * ↑D.L₁))
    obtain a | a := lt_or_ge y (j + 2)
    --> a : y < j + 2
    · grw [K le_rfl D.ok₀ h.1]
      --> ⊢ ↑D.z * (↑D.ρ * ↑S.k) ^ 2 * (↑1 ^ (y - j) * ((↑D.s₀.P + if y = 0 then ↑c.eR else 0) + if y + 1 = F.Λ.n then ↑D.L₀ else 0)) ≤ …
      gcongr _ * ?_
      --> ⊢ ↑1 ^ (y - j) * … ≤ … + …
      simp [a, a.not_ge, h.2]
      --> ⊢ (if y + 1 = F.Λ.n then ↑D.L₀ else 0) ≤ if y + 1 = F.Λ.n then ↑D.L₀ + ↑D.r ^ 2 * ↑D.L₁ else 0
      split <;> simp; /-> h✝ : y + 1 = F.Λ.n  ⊢ 0 ≤ ↑D.r ^ 2 * ↑D.L₁ -/ positivity
    --> a : j + 2 ≤ y
    · grw [K r1.le D.ok₁ h.1]
      --> ⊢ ↑D.z * (↑D.ρ * ↑S.k) ^ 2 * (↑D.r ^ (y - j) * ((↑D.s₁.P + if y = 0 then ↑c.eR else 0) + if y + 1 = F.Λ.n then ↑D.L₁ else 0)) ≤ …
      gcongr _ * ?_
      --> ⊢ ↑D.r ^ (y - j) * … ≤ … + …
      simp [a, a.not_gt, show y ≠ 0 ∧ y < j + F.Λ.n by omega, mul_add]
      --> ⊢ (if y + 1 = F.Λ.n then ↑D.r ^ (y - j) * ↑D.L₁ else 0) ≤ (if y + 1 = F.Λ.n then ↑D.L₀ else 0) + if y + 1 = F.Λ.n then ↑D.r ^ 2 * ↑D.L₁ else 0
      split
      --> h✝ : y + 1 = F.Λ.n  ⊢ ↑D.r ^ (y - j) * ↑D.L₁ ≤ ↑D.L₀ + ↑D.r ^ 2 * ↑D.L₁
      · grw [pow_le_pow_of_le_one D.r.coe_nonneg r1.le (m := 2) (by omega)]; /-> ⊢ ↑D.r ^ 2 * ↑D.L₁ ≤ ↑D.L₀ + ↑D.r ^ 2 * ↑D.L₁ -/ simp
      --> h✝ : ¬y + 1 = F.Λ.n  ⊢ 0 ≤ 0 + 0
      · simp

abbrev Φ (m : ℕ) := I × words Lt m × I

def Wts.mat (W : Wts) (m) (F : Fld (I × I)) : Mat (Φ m × Z4) (Φ m × Z4) := of fun a b =>
  √(wgt W.w a.1.2.1 blank) / 2 * (√(wgt W.w' b.1.2.1 blank) / 2 *
    F ((a.1.2.2, a.2), b.1.2.2, b.2) (.zip a.1.2.1 b.1.2.1) (a.1.1, b.1.1))

def enc1 (a : Φ m × Z4) : List Let :=
  .inr (.inl (a.1.1, a.1.2.1.1.headI)) :: (a.1.2.1.1.tail.map .inl ++ [.inr (.inr (a.1.2.2, a.2))])

lemma enc1_spec (w) : (∀ a : Φ (m + 1) × Z4, (xa w (m + 1)).Ω 0 (enc1 a) none = wgt w a.1.2.1 blank / 4) ∧
    ∀ u, u.length = m + 2 → (xa w (m + 1)).Ω 0 u none ≠ 0 → ∃ a : Φ (m + 1) × Z4, u = enc1 a := by
  let e b (l : List Lt) : List Let := l.map .inl ++ [.inr (.inr b)]
  have r b l : (xa w (m + 1)).run (e b l) none = some ((mk w).run l (blank, b.2)) := by
    induction l with
    --> ⊢ (xa w (m + 1)).run (e b []) none = some ((mk w).run [] (blank, b.2))
    | nil => rfl
    --> a : Lt;  ih : (xa w (m + 1)).run (e b l) none = some ((mk w).run l (blank, b.2))
    --> ⊢ (xa w (m + 1)).run (e b (a :: l)) none = some ((mk w).run (a :: l) (blank, b.2))
    | cons a l ih => exact congrArg ((xa w 0).upd (.inl a)) ih
  have n b l : (e b l).length = l.length + 1 := by simp [e]
  have o b l (h : l.length ≤ m) : (xa w (m + 1)).Ω 0 (e b l) none = wgt w l blank / 4 := by
    induction l with
    --> h : [].length ≤ m  ⊢ (xa w (m + 1)).Ω 0 (e b []) none = wgt w [] blank / 4
    | nil => simp [e, xa]
    | cons a l ih =>
      --> a : Lt;  ih : l.length ≤ m → (xa w (m + 1)).Ω 0 (e b l) none = wgt w l blank / 4
      --> h : (a :: l).length ≤ m  ⊢ (xa w (m + 1)).Ω 0 (e b (a :: l)) none = wgt w (a :: l) blank / 4
      rw [show e b (a :: l) = .inl a :: e b l from rfl, Aut.Ω, r, ih (Nat.le_of_lt h), run_mk]
      --> ⊢ (xa w (m + 1)).wt (0 + (e b l).length) (Sum.inl a) (some (l.head?.elim (blank, b.2).1 emb, (blank, b.2).2 + chg l)) * (wgt w l blank / 4) = wgt w (a :: l) blank / 4
      simp [xa, n, Nat.ne_of_lt h, mul_div_assoc]
  have s u : u ≠ [] → u.length ≤ m + 1 → (xa w (m + 1)).Ω 0 u none ≠ 0 → ∃ b l, u = e b l := by
    induction u with
    --> ⊢ [] ≠ [] → [].length ≤ m + 1 → (xa w (m + 1)).Ω 0 [] none ≠ 0 → ∃ b l, [] = e b l
    | nil => simp
    | cons a u ih =>
      --> a : Let;  ih : u ≠ [] → u.length ≤ m + 1 → (xa w (m + 1)).Ω 0 u none ≠ 0 → ∃ b l, u = e b l
      --> ⊢ a :: u ≠ [] → (a :: u).length ≤ m + 1 → (xa w (m + 1)).Ω 0 (a :: u) none ≠ 0 → ∃ b l, a :: u = e b l
      intro _ h z
      --> a✝ : a :: u ≠ [];  h : (a :: u).length ≤ m + 1;  z : (xa w (m + 1)).Ω 0 (a :: u) none ≠ 0
      rw [Aut.Ω, mul_ne_zero_iff] at z
      --> z : (xa w (m + 1)).wt (0 + u.length) a ((xa w (m + 1)).run u none) ≠ 0 ∧ (xa w (m + 1)).Ω 0 u none ≠ 0
      obtain rfl | k := eq_or_ne u []
      --> ih : [] ≠ [] → [].length ≤ m + 1 → (xa w (m + 1)).Ω 0 [] none ≠ 0 → ∃ b l, [] = e b l;  a✝ : [a] ≠ []
      --> h : [a].length ≤ m + 1
      --> z : (xa w (m + 1)).wt (0 + [].length) a ((xa w (m + 1)).run [] none) ≠ 0 ∧ (xa w (m + 1)).Ω 0 [] none ≠ 0
      --> ⊢ ∃ b l, [a] = e b l
      · obtain _ | _ | b := a <;> simp [xa] at z
        --> b : I × Z4;  a✝ : [Sum.inr (Sum.inr b)] ≠ [];  h : [Sum.inr (Sum.inr b)].length ≤ m + 1;  z : True
        --> ⊢ ∃ b_1 l, [Sum.inr (Sum.inr b)] = e b_1 l
        exact ⟨b, [], rfl⟩
      --> k : u ≠ []
      obtain ⟨b, l, rfl⟩ := ih k (Nat.le_of_lt h) z.2
      --> b : I × Z4;  l : List Lt
      --> ih : e b l ≠ [] → (e b l).length ≤ m + 1 → (xa w (m + 1)).Ω 0 (e b l) none ≠ 0 → ∃ b_1 l_1, e b l = e b_1 l_1
      --> a✝ : a :: e b l ≠ [];  h : (a :: e b l).length ≤ m + 1
      --> z : (xa w (m + 1)).wt (0 + (e b l).length) a ((xa w (m + 1)).run (e b l) none) ≠ 0 ∧ (xa w (m + 1)).Ω 0 (e b l) none ≠ 0
      --> k : e b l ≠ []  ⊢ ∃ b_1 l_1, a :: e b l = e b_1 l_1
      replace z := r .. ▸ z.1
      --> z : (xa w (m + 1)).wt (0 + (e b l).length) a (some ((mk w).run l (blank, b.2))) ≠ 0
      obtain a | _ | _ := a <;> simp [xa, Nat.ne_of_lt h] at z
      --> a : Lt;  a✝ : Sum.inl a :: e b l ≠ [];  h : (Sum.inl a :: e b l).length ≤ m + 1
      --> z : ¬e b l = [] ∧ ¬w a ((mk w).run l (blank, b.2)).1 = 0  ⊢ ∃ b_1 l_1, Sum.inl a :: e b l = e b_1 l_1
      exact ⟨b, a :: l, rfl⟩
  constructor
  --> ⊢ ∀ (a : Φ (m + 1) × Z4), (xa w (m + 1)).Ω 0 (enc1 a) none = wgt w (↑a.1.2.1) blank / 4
  · rintro ⟨⟨α, ⟨_ | ⟨a, l⟩, h⟩, β⟩, k⟩ <;> simp at h
    --> k : Z4;  α β : I;  a : Lt;  l : List Lt;  h✝ : a :: l ∈ words Lt (m + 1);  h : l.length = m
    --> ⊢ (xa w (m + 1)).Ω 0 (enc1 ((α, ⟨a :: l, h✝⟩, β), k)) none = wgt w (↑((α, ⟨a :: l, h✝⟩, β), k).1.2.1) blank / 4
    change (xa ..).Ω 0 (_ :: e _ l) _ = _
    --> ⊢ (xa w (m + 1)).Ω 0 (Sum.inr (Sum.inl (((α, ⟨a :: l, h✝⟩, β), k).1.1, (↑((α, ⟨a :: l, h✝⟩, β), k).1.2.1).headI)) :: e (((α, ⟨a :: l, h✝⟩, β), k).1.2.2, ((α, ⟨a :: l, h✝⟩, β), k).2) l) none = …
    rw [Aut.Ω, r, o _ _ h.le, run_mk]
    --> ⊢ (xa w (m + 1)).wt (0 + (e … l).length) (Sum.inr (Sum.inl (((α, ⟨a :: l, h✝⟩, β), k).1.1, (↑((α, ⟨a :: l, h✝⟩, β), k).1.2.1).headI))) (some (l.head?.elim (blank, (((α, ⟨a :: l, h✝⟩, β), k).1.2.2, ((α, ⟨a :: l, h✝⟩, β), k).2).2).1 emb, (blank, (((α, ⟨a :: l, h✝⟩, β), k).1.2.2, ((α, ⟨a :: l, h✝⟩, β), k).2).2).2 + chg l)) * (wgt w l blank / 4) = …
    simp [xa, n, h, mul_div_assoc]
  --> ⊢ ∀ (u : List Let), u.length = m + 2 → (xa w (m + 1)).Ω 0 u none ≠ 0 → ∃ a, u = enc1 a
  · rintro (_ | ⟨a, u⟩) h z <;> simp at h
    --> a : Let;  u : List Let;  z : (xa w (m + 1)).Ω 0 (a :: u) none ≠ 0;  h : u.length = m + 1
    --> ⊢ ∃ a_1, a :: u = enc1 a_1
    rw [Aut.Ω, mul_ne_zero_iff] at z
    --> z : (xa w (m + 1)).wt (0 + u.length) a ((xa w (m + 1)).run u none) ≠ 0 ∧ (xa w (m + 1)).Ω 0 u none ≠ 0
    obtain ⟨b, l, rfl⟩ := s u (List.ne_nil_of_length_eq_add_one h) h.le z.2
    --> b : I × Z4;  l : List Lt
    --> z : (xa w (m + 1)).wt (0 + (e b l).length) a ((xa w (m + 1)).run (e b l) none) ≠ 0 ∧ (xa w (m + 1)).Ω 0 (e b l) none ≠ 0
    --> h : (e b l).length = m + 1  ⊢ ∃ a_1, a :: e b l = enc1 a_1
    replace z := r .. ▸ z.1
    --> z : (xa w (m + 1)).wt (0 + (e b l).length) a (some ((mk w).run l (blank, b.2))) ≠ 0
    obtain _ | a | _ := a <;> simp [xa, h] at z
    --> a : I × Lt;  z : ¬w a.2 ((mk w).run l (blank, b.2)).1 = 0
    --> ⊢ ∃ a_1, Sum.inr (Sum.inl a) :: e b l = enc1 a_1
    exact ⟨((a.1, ⟨a.2 :: l, by simpa [n] using h⟩, b.1), b.2), rfl⟩

def Frame.J (F : Frame R S m) : Mat (Sp F.Λ.n (Fin (F.N + 1) × XM)) (Φ m × Z4) := of fun σ a =>
  ind (F.B.ok (xa 0 0).upd σ 0 F.Λ.n) * ind (F.B.word σ.1 0 F.Λ.n = enc1 a)

lemma enc1_inj : (@enc1 (m + 1)).Injective := by
  rintro ⟨⟨_, ⟨_ | _, h⟩, _⟩, _⟩ ⟨⟨_, ⟨_ | _, k⟩, _⟩, _⟩ <;> simp +contextual [enc1, Sum.inl_injective.list_map.eq_iff] at h k ⊢

lemma Frame.JJ (F : Frame R S (m + 1)) : F.Jᵀ * F.J = 1 := by
  ext a b
  --> a b : Φ (m + 1) × Z4  ⊢ (F.Jᵀ * F.J) a b = 1 a b
  have := F.B.sum_ok (xa 0 0).upd (fun _ => default) 0 F.Λ.n fun w _ => ind (w = enc1 a) * ind (w = enc1 b)
  --> this : ∑ τ ∈ agree (Ioc 0 (0 + F.Λ.n)) fun x => default, ind (F.B.ok (xa 0 0).upd τ 0 F.Λ.n) * (ind (F.B.word τ 0 F.Λ.n = enc1 a) * ind (F.B.word τ 0 F.Λ.n = enc1 b)) = ∑ w ∈ words Let (F.B.pos (0 + F.Λ.n) - F.B.pos 0), ind (w = enc1 a) * ind (w = enc1 b)
  rw [zero_add, F.pos, F.B.pos0, ← sum_coe_sort,
    sum_eq_single_of_mem (enc1 a) (by simp [enc1, mem_words.1 a.1.2.1.2]) (by simp +contextual)] at this
  --> this : ∑ i, ind (F.B.ok (xa 0 0).upd (↑i) 0 F.Λ.n) * (ind (F.B.word (↑i) 0 F.Λ.n = enc1 a) * ind (F.B.word (↑i) 0 F.Λ.n = enc1 b)) = ind (enc1 a = enc1 a) * ind (enc1 a = enc1 b)
  refine Eq.trans (sum_congr rfl fun _ _ => ?_) (this.trans (by simp [enc1_inj.eq_iff, one_apply, ind_eq]))
  --> x✝¹ : Sp F.Λ.n (Fin (F.N + 1) × XM);  x✝ : x✝¹ ∈ univ
  --> ⊢ (fun j => F.Jᵀ a j) x✝¹ * (fun j => F.J j b) x✝¹ = ind (F.B.ok (xa 0 0).upd (↑x✝¹) 0 F.Λ.n) * (ind (F.B.word (↑x✝¹) 0 F.Λ.n = enc1 a) * ind (F.B.word (↑x✝¹) 0 F.Λ.n = enc1 b))
  exact (mul_mul_mul_comm ..).trans (by simp [← sq])

lemma Frame.ended (F : Frame R S m) (a) : Ended (F.J · a) := fun σ => by
  --> ⊢ unit (↑σ F.Λ.n).2 * (fun x => F.J x a) σ = (fun x => F.J x a) σ
  simp only [J, of_apply, ← ind_and]
  --> ⊢ unit (↑σ F.Λ.n).2 * ind (F.B.ok (xa 0 0).upd (↑σ) 0 F.Λ.n ∧ F.B.word (↑σ) 0 F.Λ.n = enc1 a) = ind (F.B.ok (xa 0 0).upd (↑σ) 0 F.Λ.n ∧ F.B.word (↑σ) 0 F.Λ.n = enc1 a)
  rw [ind]
  --> ⊢ (unit (↑σ F.Λ.n).2 * if F.B.ok (xa 0 0).upd (↑σ) 0 F.Λ.n ∧ F.B.word (↑σ) 0 F.Λ.n = enc1 a then 1 else 0) = if F.B.ok (xa 0 0).upd (↑σ) 0 F.Λ.n ∧ F.B.word (↑σ) 0 F.Λ.n = enc1 a then 1 else 0
  split_ifs with h
  --> h : F.B.ok (xa 0 0).upd (↑σ) 0 F.Λ.n ∧ F.B.word (↑σ) 0 F.Λ.n = enc1 a  ⊢ unit (↑σ F.Λ.n).2 * 1 = 1
  · rw [show (σ.1 F.Λ.n).2 = default by simpa [h.2, enc1, xa, default] using (F.B.ok_spec h.1).2.symm]; /-> ⊢ unit default * 1 = 1 -/ simp
  --> h : ¬(F.B.ok (xa 0 0).upd (↑σ) 0 F.Λ.n ∧ F.B.word (↑σ) 0 F.Λ.n = enc1 a)  ⊢ unit (↑σ F.Λ.n).2 * 0 = 0
  · simp

lemma Frame.amp (F : Frame R S (m + 1)) (w σ) (g : _ → ℝ) : ∑ a, F.J σ a * (√(wgt w a.1.2.1 blank) / 2 * g (enc1 a)) =
    unit (σ.1 F.Λ.n).2 * F.B.amp (xa w (m + 1)) σ 0 F.Λ.n * g (F.B.word σ.1 0 F.Λ.n) := by
  rw [Blocks.amp, mem_agree.1 σ.2 0 (by simp), F.B.pos0, show (xa w _).upd = (xa 0 0).upd from rfl,
    show (default : Fin _ × XM).2 = none from rfl]
  --> ⊢ … = unit (↑σ F.Λ.n).2 * (ind (F.B.ok (xa 0 0).upd (↑σ) 0 F.Λ.n) * √↑((xa w (m + 1)).Ω 0 (F.B.word (↑σ) 0 F.Λ.n) none)) * g (F.B.word (↑σ) 0 F.Λ.n)
  by_cases h : F.B.ok (xa 0 0).upd σ 0 F.Λ.n
  swap; /-> h : ¬F.B.ok (xa 0 0).upd (↑σ) 0 F.Λ.n -/ · simp [J, h]
  --> h : F.B.ok (xa 0 0).upd (↑σ) 0 F.Λ.n
  by_cases k : ∃ a : Φ (m + 1) × Z4, F.B.word σ.1 0 F.Λ.n = enc1 a
  --> k : ∃ a, F.B.word (↑σ) 0 F.Λ.n = enc1 a
  · obtain ⟨a, k⟩ := k
    --> a : Φ (m + 1) × Z4;  k : F.B.word (↑σ) 0 F.Λ.n = enc1 a
    have := F.ended a σ
    --> this : unit (↑σ F.Λ.n).2 * (fun x => F.J x a) σ = (fun x => F.J x a) σ
    simp [J, h, k, enc1_inj.eq_iff, ind, (enc1_spec w).1] at this ⊢
    --> this : unit (↑σ F.Λ.n).2 = 1
    --> ⊢ √↑(wgt w (↑a.1.2.1) blank) / 2 = unit (↑σ F.Λ.n).2 * (√↑(wgt w (↑a.1.2.1) blank) / √4) ∨ g (enc1 a) = 0
    norm_num [this]
  --> k : ¬∃ a, F.B.word (↑σ) 0 F.Λ.n = enc1 a
  · simp [J, not_exists.1 k, of_not_not (k ∘ (enc1_spec w).2 _ (by simpa [F.B.pos0, F.pos] using (F.B.ok_spec h).1))]

theorem Frame.defect (F : Frame R S (m + 1)) (h : S.Fits (m + 1) F.Λ.n) (T : Tip R c out) (D : Dilute R.toRates c S p) :
    ∃ d : F.Λ.Defect, d.Adm p.conv ∧ d.T = F.J * R.mat (m + 1) out * F.Jᵀ := by
  obtain ⟨d, a, e⟩ := F.B.defect (S := T.strip _) F.U F.V rfl F.G rfl (P := fun j p => ∀ s : Sol R.toRates c S.l',
    ∑ i ∈ range (j + 1), p i * (1 / s.ν ^ F.B.pos i) ≤ R.block S.l' F.Λ.n (j + 1) * s.cost S.l F.Λ.n j / s.ν ^ F.B.pos j)
    fun j k => by
    --> j : ℕ;  k : j < F.Λ.n  ⊢ (long)
    obtain ⟨v, d, b⟩ := T.blocks F.B h.long S.hl F.pos F.len k
    --> v : Sol R.toRates c S.l' → ℝ
    --> d : (T.strip (m + 1)).Dec ⊥ (fun s v => ∃ i < j + 1, s = F.B.pos i ∧ v = fun s => 1 / ↑s.ν ^ F.B.pos i) (F.B.pos (j + 1)) (T.strip (m + 1)).Gy ((T.strip (m + 1)).y - (T.strip (m + 1)).app (F.B.pos (j + 1) - F.B.pos j) (fun w x => mprod (both R.u.xu R.v.xu) (F.B.pos j) w) (T.strip (m + 1)).y) v
    --> b : ∀ (s : Sol R.toRates c S.l'), v s ≤ ↑(R.block S.l' F.Λ.n (j + 1)) * s.cost S.l F.Λ.n j / ↑s.ν ^ F.B.pos j
    --> ⊢ (long)
    obtain ⟨A, p, a, e, l⟩ := d.normal
    --> D : Dilute R.toRates c S p✝;  A : ℕ → List (Let × Let) → XM × XM → Mat (I × I) (I × I);  p : ℕ → ℝ
    --> a : ∀ (i : ℕ), (T.strip (m + 1)).Bd (F.B.pos i) (F.B.pos (j + 1) - F.B.pos i) (T.strip (m + 1)).Gy (T.strip (m + 1)).Gy (A i) (p i)
    --> e : ∀ (w : List (Let × Let)), (T.strip (m + 1)).Ok (F.B.pos (j + 1)) w → ((T.strip (m + 1)).y - (T.strip (m + 1)).app (F.B.pos (j + 1) - F.B.pos j) (fun w x => mprod (both R.u.xu R.v.xu) (F.B.pos j) w) (T.strip (m + 1)).y) w = ∑ i ∈ range (j + 1), (T.strip (m + 1)).app (F.B.pos (j + 1) - F.B.pos i) (A i) (T.strip (m + 1)).y w
    --> l : (∑ i ∈ range (j + 1), p i • fun s => 1 / ↑s.ν ^ F.B.pos i) ≤ v  ⊢ (long)
    exact ⟨A, p, a, e, fun s => by simpa using (l s).trans (b s)⟩
  --> d : F.Λ.Defect
  --> a : ∀ j < F.Λ.n, ∀ (s : Sol R.toRates c S.l'), ∑ i ∈ range (j + 1), (fun i => d.p (i, j + 1)) i * (1 / ↑s.ν ^ F.B.pos i) ≤ ↑(R.block S.l' F.Λ.n (j + 1)) * s.cost S.l F.Λ.n j / ↑s.ν ^ F.B.pos j
  --> e : ∀ (σ τ : Sp F.Λ.n (Fin (F.N + 1) × XM)), d.T σ τ = unit (↑σ F.Λ.n).2 * F.B.amp (xa R.w (m + 1)) (↑σ) 0 F.Λ.n * (unit (↑τ F.Λ.n).2 * F.B.amp (xa R.w' (m + 1)) (↑τ) 0 F.Λ.n) * (T.strip (m + 1)).y ((F.B.word (↑σ) 0 F.Λ.n).zip (F.B.word (↑τ) 0 F.Λ.n)) default
  refine ⟨d, F.adm h.1 D a, ?_⟩
  --> ⊢ d.T = F.J * R.mat (m + 1) out * F.Jᵀ
  ext σ τ
  --> σ τ : Sp F.Λ.n (Fin (F.N + 1) × XM)  ⊢ d.T σ τ = (F.J * R.mat (m + 1) out * F.Jᵀ) σ τ
  rw [e, mul_assoc, ← F.amp _ _ fun w => (T.strip _).y (.zip _ w) _,
    ← F.amp _ _ fun w => ∑ b, F.J τ b * (√(wgt _ b.1.2.1 _) / 2 * (T.strip _).y (.zip w (enc1 b)) _)]
  --> ⊢ ∑ a, F.J σ a * (√↑(wgt R.w (↑a.1.2.1) blank) / 2 * ∑ b, F.J τ b * (√↑(wgt R.w' (↑b.1.2.1) blank) / 2 * (T.strip (m + 1)).y ((enc1 a).zip (enc1 b)) default)) = …
  simp only [mul_apply, mul_sum, sum_mul, transpose_apply]
  --> ⊢ ∑ x, ∑ i, F.J σ x * (√↑(wgt R.w (↑x.1.2.1) blank) / 2 * (F.J τ i * (√↑(wgt R.w' (↑i.1.2.1) blank) / 2 * (T.strip (m + 1)).y ((enc1 x).zip (enc1 i)) default))) = ∑ j, ∑ i, F.J σ i * R.mat (m + 1) out i j * F.J τ j
  sums 1 0
  --> x✝³ : Φ (m + 1) × Z4;  x✝² : x✝³ ∈ univ;  x✝¹ : Φ (m + 1) × Z4;  x✝ : x✝¹ ∈ univ
  --> ⊢ F.J σ x✝¹ * (√↑(wgt R.w (↑x✝¹.1.2.1) blank) / 2 * (F.J τ x✝³ * (√↑(wgt R.w' (↑x✝³.1.2.1) blank) / 2 * (T.strip (m + 1)).y ((enc1 x✝¹).zip (enc1 x✝³)) default))) = F.J σ x✝¹ * R.mat (m + 1) out x✝¹ x✝³ * F.J τ x✝³
  rename_i b _ a _
  --> b : Φ (m + 1) × Z4;  x✝¹ : b ∈ univ;  a : Φ (m + 1) × Z4;  x✝ : a ∈ univ
  --> ⊢ F.J σ a * (√↑(wgt R.w (↑a.1.2.1) blank) / 2 * (F.J τ b * (√↑(wgt R.w' (↑b.1.2.1) blank) / 2 * (T.strip (m + 1)).y ((enc1 a).zip (enc1 b)) default))) = F.J σ a * R.mat (m + 1) out a b * F.J τ b
  obtain ⟨⟨_, ⟨_ | ⟨_, l⟩, h⟩, _⟩, _⟩ := a <;> obtain ⟨⟨_, ⟨_ | ⟨_, l'⟩, k⟩, _⟩, _⟩ := b <;> simp at h k
  --> a : ∀ j < F.Λ.n, ∀ (s : Sol R.toRates c S.l'), ∑ i ∈ range (j + 1), (fun i => d.p (i, j + 1)) i * (1 / ↑s.ν ^ F.B.pos i) ≤ ↑(R.block S.l' F.Λ.n (j + 1)) * s.cost S.l F.Λ.n j / ↑s.ν ^ F.B.pos j
  --> snd✝³ : Z4;  fst✝¹ snd✝² : I;  head✝¹ : Lt;  l : List Lt;  h✝ : head✝¹ :: l ∈ words Lt (m + 1)
  --> x✝¹ : ((fst✝¹, ⟨head✝¹ :: l, h✝⟩, snd✝²), snd✝³) ∈ univ;  snd✝¹ : Z4;  fst✝ snd✝ : I;  head✝ : Lt
  --> l' : List Lt;  k✝ : head✝ :: l' ∈ words Lt (m + 1)
  --> x✝ : ((fst✝, ⟨head✝ :: l', k✝⟩, snd✝), snd✝¹) ∈ univ;  h : l.length = m;  k : l'.length = m  ⊢ (long)
  have z b b' : .zip (l.map .inl ++ [.inr (.inr b)]) (l'.map .inl ++ [.inr (.inr b')]) = enc (b, b') (l.zip l') := by
    rw [List.zip_append (by simp [h, k]), List.zip_map]; /-> ⊢ List.map (Prod.map Sum.inl Sum.inl) (l.zip l') ++ [Sum.inr (Sum.inr b)].zip [Sum.inr (Sum.inr b')] = enc (b, b') (l.zip l') -/ rfl
  simp [enc1, z, Tip.strip, h, k, pick, vecMulVec_mulVec, Wts.mat]; ring

variable {a b : Type} [Fintype a] [Fintype b] [DecidableEq a] [DecidableEq b]

lemma pow_semiconj {A : Mat a a} {B : Mat b b} {J : Mat a b} (h : A * J = J * B) (N : ℕ) : A ^ N * J = J * B ^ N := by
  induction N with
  --> ⊢ A ^ 0 * J = J * B ^ 0
  | zero => simp
  --> ih : A ^ N * J = J * B ^ N  ⊢ A ^ (N + 1) * J = J * B ^ (N + 1)
  | succ N ih => rw [pow_succ, pow_succ, Matrix.mul_assoc, h, ← Matrix.mul_assoc, ih, Matrix.mul_assoc]

omit [DecidableEq a] in
lemma dot_iso {J : Mat a b} (h : Jᵀ * J = 1) (x y) : J *ᵥ x ⬝ᵥ J *ᵥ y = x ⬝ᵥ y := by
  rw [← vecMul_transpose, ← dotProduct_mulVec, mulVec_mulVec, h, one_mulVec]

lemma dot_pow {A B} {J : Mat a b} (h : Jᵀ * J = 1) (k : (A : Mat a a) * J = J * (B : Mat b b)) (N : ℕ) (x y) :
    J *ᵥ x ⬝ᵥ A ^ N *ᵥ J *ᵥ y = x ⬝ᵥ B ^ N *ᵥ y := by
  rw [mulVec_mulVec, pow_semiconj k, ← mulVec_mulVec, dot_iso h]

def lift (m) : Mat (Φ m × Z4) (Φ m) := of fun a b => if a.1 = b then 1 / 2 else 0

lemma lift_iso : (lift m)ᵀ * lift m = 1 := by
  ext; simp [mul_apply, lift, Fintype.sum_prod_type (α₂ := Z4), one_apply]; /-> i✝ j✝ : Φ m  ⊢ (∑ x, if j✝ = i✝ then 2⁻¹ * 2⁻¹ else 0) = if i✝ = j✝ then 1 else 0 -/ norm_num [eq_comm]

def Par.E (p : Par) (n : ℕ) : ℝ≥0 := 1 + (1 / p.θ + 1 + p.θ) * p.k * p.C * (p.A * n + p.B) / p.ε

lemma lift_apply (f a) : (lift m *ᵥ f) a = f a.1 / 2 := by simp [lift, mulVec, dotProduct, div_eq_inv_mul]

def Half.vac {c w} (h : Half c w) (a : Φ m) : ℝ :=
  √(wgt w a.2.1 blank) * (h.X a.2.1.1.headI *ᵥ mps h.B a.2.1.1.tail *ᵥ h.X'ᵀ a.2.2) a.1

lemma Rails.mat_clean : R.mat (m + 1) (R.fin R.clean) = vecMulVec (lift _ *ᵥ R.u.vac) (lift _ *ᵥ R.v.vac) := by
  ext ⟨⟨_, ⟨_ | _, h⟩, _⟩, _⟩ ⟨⟨_, ⟨_ | _, k⟩, _⟩, _⟩ <;> simp at h k
  --> snd✝³ : Z4;  fst✝¹ snd✝² : I;  head✝¹ : Lt;  tail✝¹ : List Lt
  --> h✝ : head✝¹ :: tail✝¹ ∈ words Lt (m + 1);  snd✝¹ : Z4;  fst✝ snd✝ : I;  head✝ : Lt;  tail✝ : List Lt
  --> k✝ : head✝ :: tail✝ ∈ words Lt (m + 1);  h : tail✝¹.length = m;  k : tail✝.length = m
  --> ⊢ R.mat (m + 1) (R.fin R.clean) ((fst✝¹, ⟨head✝¹ :: tail✝¹, h✝⟩, snd✝²), snd✝³) ((fst✝, ⟨head✝ :: tail✝, k✝⟩, snd✝), snd✝¹) = vecMulVec (lift (m + 1) *ᵥ R.u.vac) (lift (m + 1) *ᵥ R.v.vac) ((fst✝¹, ⟨head✝¹ :: tail✝¹, h✝⟩, snd✝²), snd✝³) ((fst✝, ⟨head✝ :: tail✝, k✝⟩, snd✝), snd✝¹)
  simp [vecMulVec, lift_apply, Wts.mat, fin, Wts.ap, Aut.ap, XX, clean, funext (BB.eq_1 R), mps_kron, kron_outer,
    List.map_fst_zip, List.map_snd_zip, h, k, outer, Half.vac]
  ring

lemma Frame.vac (F : Frame R S (m + 1)) {c w} (h : Half c w) : vac _ (F.B.rail (xa w (m + 1)) h.xu) = F.J *ᵥ lift _ *ᵥ h.vac := by
  ext σ
  --> σ : Sp F.Λ.n (Fin (F.N + 1) × XM)
  --> ⊢ Ladder.vac F.Λ.n (F.B.rail (xa w (m + 1)) h.xu) σ = (F.J *ᵥ lift (m + 1) *ᵥ h.vac) σ
  rw [Ladder.vac, F.B.chain_rail, Pi.smul_apply, smul_eq_mul, ← mul_assoc, ← F.amp _ _ fun w => (mprod h.xu 0 w *ᵥ unit) default]
  --> ⊢ ∑ a, F.J σ a * (√↑(wgt w (↑a.1.2.1) blank) / 2 * (mprod h.xu 0 (enc1 a) *ᵥ unit) default) = (F.J *ᵥ lift (m + 1) *ᵥ h.vac) σ
  refine sum_congr rfl fun ⟨⟨_, ⟨l, k⟩, _⟩, _⟩ _ => congrArg _ ?_
  --> x✝¹ : Φ (m + 1) × Z4;  fst✝ : I;  l : List Lt;  k : l ∈ words Lt (m + 1);  snd✝¹ : I;  snd✝ : Z4
  --> x✝ : ((fst✝, ⟨l, k⟩, snd✝¹), snd✝) ∈ univ
  --> ⊢ √↑(wgt w (↑((fst✝, ⟨l, k⟩, snd✝¹), snd✝).1.2.1) blank) / 2 * (mprod h.xu 0 (enc1 ((fst✝, ⟨l, k⟩, snd✝¹), snd✝)) *ᵥ unit) default = (lift (m + 1) *ᵥ h.vac) ((fst✝, ⟨l, k⟩, snd✝¹), snd✝)
  have (l : List Lt) : mprod h.xu 1 (l.map .inl) = mps h.B l := by induction l <;> simp [*]
  cases l <;> simp [enc1, mprod_append, this, lift_apply, Half.vac, ← mulVec_mulVec, vecMulVec_mulVec] at k ⊢
  --> head✝ : Lt;  k✝ : head✝ :: tail✝ ∈ words Lt (m + 1)
  --> x✝ : ((fst✝, ⟨head✝ :: tail✝, k✝⟩, snd✝¹), snd✝) ∈ univ;  k : tail✝.length = m
  --> ⊢ √↑(w head✝ (tail✝.head?.elim blank emb)) * √↑(wgt w tail✝ blank) / 2 * h.X head✝ fst✝ ⬝ᵥ mps h.B tail✝ *ᵥ h.X'ᵀ snd✝¹ = √↑(w head✝ (tail✝.head?.elim blank emb)) * √↑(wgt w tail✝ blank) * (h.X head✝ *ᵥ mps h.B tail✝ *ᵥ h.X'ᵀ snd✝¹) fst✝ / 2
  ring_nf; /-> ⊢ … * … * (1 / 2) = … * (1 / 2) -/ rfl

theorem Tip.tail {A : Mat (Φ m) (Φ m)} (T : Tip R c out) (hA : R.mat m out * lift m = lift m * A) (g : Rung R S)
    (D : Dilute R.toRates c S p) (h : S.Fits m n) {Z : ℕ → ℝ} (hZ : ∀ N, R.v.vac ⬝ᵥ A ^ N *ᵥ R.u.vac = Z N) {N} (N0 : 0 < N) :
    |(Z (N + 2)).log - 2 * (Z (N + 1)).log + (Z N).log| ≤ 4 * ((p.k * p.C * (p.A * n + p.B)) ^ 2 * p.E n * p.θ ^ N) ∧
    ∀ f g, |f ⬝ᵥ A ^ N *ᵥ g| ≤ p.conv.Q ((R.ρ ^ S.l') ^ n * R.ρ₁) S.k n * |Z N| * nrm f * nrm g := by
  obtain ⟨m, rfl⟩ := m.exists_eq_add_one_of_ne_zero (by have := h.long; /-> this : 16 ≤ m  ⊢ m ≠ 0 -/ omega)
  --> A : Mat (Φ (m + 1)) (Φ (m + 1));  hA : R.mat (m + 1) out * lift (m + 1) = lift (m + 1) * A
  --> h : S.Fits (m + 1) n  ⊢ … ∧ ∀ (f g : Φ (m + 1) → ℝ), …
  obtain ⟨F, rfl⟩ := g.frame h
  --> F : Frame R S (m + 1);  h : S.Fits (m + 1) F.Λ.n
  --> ⊢ … ≤ 4 * ((↑p.k * ↑p.C * (↑p.A * ↑F.Λ.n + ↑p.B)) ^ 2 * ↑(p.E F.Λ.n) * ↑p.θ ^ N) ∧ ∀ (f g : Φ (m + 1) → ℝ), |f ⬝ᵥ A ^ N *ᵥ g| ≤ p.conv.Q ((↑R.ρ ^ S.l') ^ F.Λ.n * ↑R.ρ₁) (↑S.k) F.Λ.n * |Z N| * nrm f * nrm g
  obtain ⟨d, a, e⟩ := F.defect h T D
  --> d : F.Λ.Defect;  a : d.Adm p.conv;  e : d.T = F.J * R.mat (m + 1) out * F.Jᵀ
  obtain ⟨d', a', e'⟩ := F.defect h (R.tip c) D
  --> d' : F.Λ.Defect;  a' : d'.Adm p.conv;  e' : d'.T = F.J * R.mat (m + 1) (R.fin R.clean) * F.Jᵀ
  rw [R.mat_clean, mul_vecMulVec, vecMulVec_mul, vecMul_transpose] at e'
  --> e' : d'.T = vecMulVec (F.J *ᵥ lift (m + 1) *ᵥ R.u.vac) (F.J *ᵥ lift (m + 1) *ᵥ R.v.vac)
  have k (N f g) := (dot_pow (A := d.T) F.JJ (by simp [e, Matrix.mul_assoc, F.JJ]) ..).trans (dot_pow lift_iso hA N f g)
  --> k : ∀ (N : ℕ) (f g : Φ (m + 1) → ℝ), F.J *ᵥ lift (m + 1) *ᵥ f ⬝ᵥ d.T ^ N *ᵥ F.J *ᵥ lift (m + 1) *ᵥ g = f ⬝ᵥ A ^ N *ᵥ g
  refine ⟨(d.tail a a' e' (fun N => by rw [k, hZ]) N0).2, fun f g => ?_⟩
  --> f g : Φ (m + 1) → ℝ
  have n0 := two_pos.trans_le h.1
  --> n0 : 0 < F.Λ.n
  have en f : Ended (F.J *ᵥ f) := fun σ => by simp only [mulVec, dotProduct, mul_sum, ← mul_assoc, F.ended _ σ]
  have := (d.mix a n0 N (by rw [F.U, F.V, F.vac, F.vac, k, hZ]) le_rfl (en (lift _ *ᵥ f)) (en (lift _ *ᵥ g))).2.1
  --> this : |F.J *ᵥ lift (m + 1) *ᵥ f ⬝ᵥ d.T ^ N *ᵥ F.J *ᵥ lift (m + 1) *ᵥ g| ≤ p.conv.Q (∏ x ∈ Ioc 0 F.Λ.n, F.Λ.ρ x) (F.Λ.kr * F.Λ.kl) F.Λ.n * |Z N| * nrm (F.J *ᵥ lift (m + 1) *ᵥ f) * nrm (F.J *ᵥ lift (m + 1) *ᵥ g)
  simp only [k, nrm, dot_iso F.JJ, dot_iso lift_iso, F.num, ← NNReal.coe_prod, Rates.block, prod_mul_distrib] at this ⊢
  --> this : |f ⬝ᵥ A ^ N *ᵥ g| ≤ p.conv.Q (↑((∏ x ∈ Ioc 0 F.Λ.n, R.ρ ^ S.l') * ∏ x ∈ Ioc 0 F.Λ.n, if x = F.Λ.n then R.ρ₁ else 1)) (↑S.k) F.Λ.n * |Z N| * √(f ⬝ᵥ f) * √(g ⬝ᵥ g)
  --> ⊢ |f ⬝ᵥ A ^ N *ᵥ g| ≤ p.conv.Q ((↑R.ρ ^ S.l') ^ F.Λ.n * ↑R.ρ₁) (↑S.k) F.Λ.n * |Z N| * √(f ⬝ᵥ f) * √(g ⬝ᵥ g)
  simpa [n0] using this

end
end Gap

end

section -- S.Frame



/-! Rectangles with a chain on each side, and rows of them as operators. -/

namespace Sem
open Finset Matrix Kronecker NNReal Gap
noncomputable section
set_option maxHeartbeats 200000

variable {h k t : ℕ} {x y z x' y' : ℝ≥0} {B a b e f g p q : Ch} {u v : Wd → Mat I I} {w : Wd}

instance : Turn (Φ t) := ⟨fun a => (a.2.2, turn a.2.1, a.1), fun _ => by ext <;> simp⟩
@[simp] lemma turn_Φ (a : Φ t) : turn a = (a.2.2, turn a.2.1, a.1) := rfl
lemma sum_turned {f g : ws t → ℝ} (h : ∀ i, f (turn i) = g i) : ∑ i, f i = ∑ i, g i := by simp only [← h, sum_turn]

lemma Ch.mul_nil (z : a.n = 0) : (f * a) w = f w * a [] := by simp [← mul_append', z]
lemma Ch.nil_mul (z : a.n = 0) : (a * f) w = a [] * f w := by simp [mul_eq, z]

lemma sum_Φ (F : I → Wd → I → ℝ) : ∑ a : Φ t, F a.1 a.2.1 a.2.2 = ∑ s ∈ ws t, ∑ i, ∑ j, F i s j := by
  simp only [Fintype.sum_prod_type]; /-> ⊢ ∑ x, ∑ x_1, ∑ x_2, F x (↑x_1) x_2 = ∑ s ∈ ws t, ∑ i, ∑ j, F i s j -/ rw [sum_comm, ← sum_coe_sort (ws t)]

namespace Weights
variable (ω : Weights)

def vec (t) (v : Wd → Mat I I) (a : Φ t) := ω.sf a.2.1 * v a.2.1 a.1 a.2.2
def cov (t v a) := ω.vec t v (turn a)
def mat (t) (X : Obj (I × I) (I × I)) : Mat (Φ t) (Φ t) := of fun a b =>
  ω.sf a.2.1 * ω.sf (bar b.2.1) * X (.zip a.2.1 b.2.1) (a.1, b.1) (a.2.2, b.2.2)

lemma vec_sub : ω.vec t (u - v) = ω.vec t u - ω.vec t v := funext fun _ => mul_sub ..
lemma cov_sub : ω.cov t (u - v) = ω.cov t u - ω.cov t v := funext fun _ => mul_sub ..
lemma nrm_vec : nrm (ω.vec t v) = √(ω.norm t v) := by
  simp only [nrm, norm_eq, hs, mul_sum, ← sum_Φ, ← sf_sq]
  --> ⊢ √(ω.vec t v ⬝ᵥ ω.vec t v) = √(∑ a, ω.sf ↑a.2.1 ^ 2 * v (↑a.2.1) a.1 a.2.2 ^ 2)
  congr 1; sums 0; rw [vec]; /-> x✝¹ : Φ t;  x✝ : x✝¹ ∈ univ  ⊢ ω.sf ↑x✝¹.2.1 * v (↑x✝¹.2.1) x✝¹.1 x✝¹.2.2 * (ω.sf ↑x✝¹.2.1 * v (↑x✝¹.2.1) x✝¹.1 x✝¹.2.2) = ω.sf ↑x✝¹.2.1 ^ 2 * v (↑x✝¹.2.1) x✝¹.1 x✝¹.2.2 ^ 2 -/ ring
lemma nrm_cov : nrm (ω.cov t v) = √(ω.norm t v) := by rw [← nrm_vec, nrm, nrm, dotProduct.eq_1 (ω.vec t v), ← sum_turn (ω.vec t v · * _)]; /-> ⊢ √(ω.cov t v ⬝ᵥ ω.cov t v) = √(∑ i, ω.vec t v (turn i) * ω.vec t v (turn i)) -/ rfl
lemma cov_vec : ω.cov t u ⬝ᵥ ω.vec t v = ∑ s ∈ ws t, trace (v s * u (bar s)) := by
  simp only [trace, diag_apply, mul_apply, ← sum_Φ]
  --> ⊢ ω.cov t u ⬝ᵥ ω.vec t v = ∑ a, v (↑a.2.1) a.1 a.2.2 * u (bar ↑a.2.1) a.2.2 a.1
  sums 0; rw [mul_comm, vec, mul_comm (ω.sf _)]; /-> x✝¹ : Φ t;  x✝ : x✝¹ ∈ univ  ⊢ v (↑x✝¹.2.1) x✝¹.1 x✝¹.2.2 * ω.sf ↑x✝¹.2.1 * ω.cov t u x✝¹ = v (↑x✝¹.2.1) x✝¹.1 x✝¹.2.2 * u (bar ↑x✝¹.2.1) x✝¹.2.2 x✝¹.1 -/ apply sf_cancel

lemma vec_ext {X Y : Mat (Φ t) (Φ t)} (h : ∀ v, X *ᵥ ω.vec t v = Y *ᵥ ω.vec t v) : X = Y := mulVec_injective <| funext fun x => by
  --> ⊢ X *ᵥ x = Y *ᵥ x
  convert h fun s => of fun i j => if h : s ∈ ws t then ω.sf (bar s) * x (i, ⟨s, h⟩, j) else 0 <;> ext <;> simp [vec, ← mul_assoc, sf_bar]

lemma hs_mat (X) : hs (ω.mat t X) = ω.N 6 t 6 X := by
  simp only [N, sum_words_zip, hs, Fintype.sum_prod_type, mul_sum, ← sum_coe_sort (ws t)]
  --> ⊢ ∑ x, ∑ x_1, ∑ y, ∑ x_2, ∑ x_3, ∑ y_1, ω.mat t X (x, x_1, y) (x_2, x_3, y_1) ^ 2 = ∑ i, ∑ i_1, ∑ x, ∑ x_1, ∑ x_2, ∑ i_2, ↑(ω.wt 6 ((↑i).zip ↑i_1) (6, 6)) * X ((↑i).zip ↑i_1) (x, x_1) (x_2, i_2) ^ 2
  sums 1 3 0 1 0 0
  --> x✝¹¹ : ↥(ws t);  x✝¹⁰ : x✝¹¹ ∈ univ;  x✝⁹ : ↥(ws t);  x✝⁸ : x✝⁹ ∈ univ;  x✝⁷ : I;  x✝⁶ : x✝⁷ ∈ univ
  --> x✝⁵ : I;  x✝⁴ : x✝⁵ ∈ univ;  x✝³ : I;  x✝² : x✝³ ∈ univ;  x✝¹ : I;  x✝ : x✝¹ ∈ univ
  --> ⊢ ω.mat t X (x✝⁷, x✝¹¹, x✝³) (x✝⁵, x✝⁹, x✝¹) ^ 2 = ↑(ω.wt 6 ((↑x✝¹¹).zip ↑x✝⁹) (6, 6)) * X ((↑x✝¹¹).zip ↑x✝⁹) (x✝⁷, x✝⁵) (x✝³, x✝¹) ^ 2
  simp [mat, wt, mul_pow, List.map_fst_zip, List.map_snd_zip]

end Weights

variable [Model]

def act (h t) (f g v : Wd → Mat I I) (u) := ∑ a ∈ ws h, ∑ s ∈ ws t, ∑ b ∈ ws h, grid V t a u (bar b) s • (f a * v s * g b)
def frame (h t) (u : Wd → Mat I I) (f v g) := ∑ s ∈ ws t, trace (act h t f g v s * u (bar s))
abbrev Z (B : Ch) (h t u v) := frame h t u (B ^ h).f v (B ^ h).f

lemma frame_eq {f g} : frame h t u f v g = ∑ x ∈ ws t, ∑ a ∈ ws h, ∑ s ∈ ws t, ∑ b ∈ ws h,
    grid V t a (bar x) (bar b) s * trace (f a * v s * g b * u x) := by rw [frame, ← sum_bar]; /-> ⊢ ∑ a ∈ ws t, (act h t f g v (bar a) * u (bar (bar a))).trace = … -/ simp [act, sum_mul]

lemma frame_rot {f g} : frame h t u f v g = frame t h f v g u := by
  simp only [frame_eq, ← sum_coe_sort (ws _)]
  --> ⊢ ∑ i, ∑ i_1, ∑ i_2, ∑ i_3, grid V t (↑i_1) (bar ↑i) (bar ↑i_3) ↑i_2 * (f ↑i_1 * v ↑i_2 * g ↑i_3 * u ↑i).trace = ∑ i, ∑ i_1, ∑ i_2, ∑ i_3, grid V h (↑i_1) (bar ↑i) (bar ↑i_3) ↑i_2 * (v ↑i_1 * g ↑i_2 * u ↑i_3 * f ↑i).trace
  sums 1 1 1 0
  --> x✝⁷ : ↥(ws h);  x✝⁶ : x✝⁷ ∈ univ;  x✝⁵ : ↥(ws t);  x✝⁴ : x✝⁵ ∈ univ;  x✝³ : ↥(ws h);  x✝² : x✝³ ∈ univ
  --> x✝¹ : ↥(ws t);  x✝ : x✝¹ ∈ univ
  --> ⊢ grid V t (↑x✝⁷) (bar ↑x✝¹) (bar ↑x✝³) ↑x✝⁵ * (f ↑x✝⁷ * v ↑x✝⁵ * g ↑x✝³ * u ↑x✝¹).trace = grid V h (↑x✝⁵) (bar ↑x✝⁷) (bar ↑x✝¹) ↑x✝³ * (v ↑x✝⁵ * g ↑x✝³ * u ↑x✝¹ * f ↑x✝⁷).trace
  rw [grid_rot (n := h), trace_mul_comm _ (f _)] <;> simp [mul_assoc]

lemma act_zero (i : w.length = t) : act 0 t (1 : Ch) (1 : Ch) v w = v w := by simp [act, i, ind]

lemma act_add (o : B.n = 1) (i : w.length = t) :
    act (h + k) t (B ^ (h + k)).f (B ^ (h + k)).f v w = act h t (B ^ h).f (B ^ h).f (act k t (B ^ k).f (B ^ k).f v) w := by
  rw [act, sum_words_add]
  --> ⊢ ∑ u ∈ ws h, ∑ w_1 ∈ ws k, ∑ s ∈ ws t, ∑ b ∈ ws (h + k), grid V t (u ++ w_1) w (bar b) s • ((B ^ (h + k)).f (u ++ w_1) * v s * (B ^ (h + k)).f b) = …
  nth_rw 1 [pow_add]
  --> ⊢ ∑ u ∈ ws h, ∑ w_1 ∈ ws k, ∑ s ∈ ws t, ∑ b ∈ ws (h + k), grid V t (u ++ w_1) w (bar b) s • ((B ^ h * B ^ k).f (u ++ w_1) * v s * (B ^ (h + k)).f b) = …
  simp only [add_comm h, pow_add, sum_words_add, act, mul_sum, sum_mul, smul_sum, ← sum_coe_sort (ws h), ← sum_coe_sort (ws k)]
  --> ⊢ ∑ i, ∑ i_1, ∑ x ∈ ws t, ∑ i_2, ∑ i_3, grid V t (↑i ++ ↑i_1) w (bar (↑i_2 ++ ↑i_3)) x • ((B ^ h * B ^ k).f (↑i ++ ↑i_1) * v x * (B ^ k * B ^ h).f (↑i_2 ++ ↑i_3)) = ∑ i, ∑ x ∈ ws t, ∑ i_1, ∑ x_1, ∑ x_2 ∈ ws t, ∑ x_3, grid V t (↑i) w (bar ↑i_1) x • ((B ^ h).f ↑i * grid V t (↑x_1) x (bar ↑x_3) x_2 • ((B ^ k).f ↑x_1 * v x_2 * (B ^ k).f ↑x_3) * (B ^ h).f ↑i_1)
  simp [grid, pile_append, i, Ch.mul_append, o, sum_smul]
  sums 0 4 3 0 0 0; simp [mul_assoc, mul_smul]

lemma Z_fold (r : Row 0 t (B * e * B) f) (o : B.n = 1) : Z B (h + 1) t u e = Z B h t u f := sum_ws fun w i => by
  --> ⊢ (act (h + 1) t (B ^ (h + 1)).f (B ^ (h + 1)).f e.f w * u (bar w)).trace = (act h t (B ^ h).f (B ^ h).f f.f w * u (bar w)).trace
  rw [act_add o i]
  --> ⊢ (act h t (B ^ h).f (B ^ h).f (act 1 t (B ^ 1).f (B ^ 1).f e.f) w * u (bar w)).trace = …
  congr 2
  --> ⊢ act h t (B ^ h).f (B ^ h).f (act 1 t (B ^ 1).f (B ^ 1).f e.f) w = act h t (B ^ h).f (B ^ h).f f.f w
  refine sum_ws fun _ _ => sum_ws fun s j => sum_ws fun _ _ => ?_
  --> x✝² : x✝³.length = h;  s : List Lt;  j : s.length = t;  x✝ : x✝¹.length = h
  --> ⊢ grid V t x✝³ w (bar x✝¹) s • ((B ^ h).f x✝³ * act 1 t (B ^ 1).f (B ^ 1).f e.f s * (B ^ h).f x✝¹) = grid V t x✝³ w (bar x✝¹) s • ((B ^ h).f x✝³ * f.f s * (B ^ h).f x✝¹)
  have := r.2 [] s [] rfl j
  --> this : f.f ([] ++ (s ++ [])) = ∑ i, ∑ s_1 ∈ ws t, ∑ j, line V i s j s_1 • (B * e * B).f ([] ++ i :: (s_1 ++ [gl j]))
  have k (i j w) := B.wrap_eq (g := e) (h := B) (u := [i]) (v := [j]) (w := w) o.symm o.symm
  --> k : ∀ (i j : Lt) (w : Wd), (B * e * B).f ([i] ++ (w ++ [j])) = B.f [i] * e.f w * B.f [j]
  simp only [List.nil_append, List.append_nil, List.singleton_append] at this k
  --> k : ∀ (i j : Lt) (w : Wd), (B * e * B).f (i :: (w ++ [j])) = B.f [i] * e.f w * B.f [j]
  --> this : f.f s = ∑ x, ∑ x_1 ∈ ws t, ∑ x_2, line V x s x_2 x_1 • (B * e * B).f (x :: (x_1 ++ [gl x_2]))
  congr 3
  --> ⊢ act 1 t (B ^ 1).f (B ^ 1).f e.f s = f.f s
  simp [act, this, k, sum_words_succ]
  --> ⊢ ∑ x, ∑ x_1 ∈ ws t, ∑ x_2, (ind (x_1.length = t) * pile univ (sw V) s x x_1 (gl x_2)) • (B.f [x] * e.f x_1 * B.f [x_2]) = ∑ x, ∑ x_1 ∈ ws t, ∑ x_2, pile univ (sw V) s x x_1 x_2 • (B.f [x] * e.f x_1 * B.f [gl x_2])
  refine sum_congr rfl fun _ _ => sum_ws fun _ l => ?_
  --> x✝⁵ : x✝⁶.length = h;  x✝³ : x✝⁴.length = h;  x✝² : Lt;  x✝¹ : x✝² ∈ univ;  l : x✝.length = t
  --> ⊢ ∑ x, (ind (x✝.length = t) * pile univ (sw V) s x✝² x✝ (gl x)) • (B.f [x✝²] * e.f x✝ * B.f [x]) = ∑ x, pile univ (sw V) s x✝² x✝ x • (B.f [x✝²] * e.f x✝ * B.f [gl x])
  rw [← sum_gl]; /-> ⊢ ∑ i, (ind (x✝.length = t) * pile univ (sw V) s x✝² x✝ (gl (gl i))) • (B.f [x✝²] * e.f x✝ * B.f [gl i]) = … -/ simp [l]

lemma Z_flip : Z B h t u v = Z B h t v u := frame_rot.trans frame_rot

lemma Z_turn (i : a.n = 0) (j : b.n = 0) : Z B h t (a * e ^ t * b).f (a * e ^ t * b).f = Z e t h (b * B ^ h * a).f (b * B ^ h * a).f := by
  rw [Z, Z, frame_rot, frame_eq, frame_eq]
  --> ⊢ ∑ x ∈ ws h, ∑ a_1 ∈ ws t, ∑ s ∈ ws h, ∑ b_1 ∈ ws t, grid V h a_1 (bar x) (bar b_1) s * ((a * e ^ t * b).f a_1 * (B ^ h).f s * (a * e ^ t * b).f b_1 * (B ^ h).f x).trace = ∑ x ∈ ws h, ∑ a_1 ∈ ws t, ∑ s ∈ ws h, ∑ b_1 ∈ ws t, grid V h a_1 (bar x) (bar b_1) s * ((e ^ t).f a_1 * (b * B ^ h * a).f s * (e ^ t).f b_1 * (b * B ^ h * a).f x).trace
  sums 0 0 0 0
  --> x✝⁷ : List Lt;  x✝⁶ : x✝⁷ ∈ ws h;  x✝⁵ : List Lt;  x✝⁴ : x✝⁵ ∈ ws t;  x✝³ : List Lt;  x✝² : x✝³ ∈ ws h
  --> x✝¹ : List Lt;  x✝ : x✝¹ ∈ ws t
  --> ⊢ grid V h x✝⁵ (bar x✝⁷) (bar x✝¹) x✝³ * ((a * e ^ t * b).f x✝⁵ * (B ^ h).f x✝³ * (a * e ^ t * b).f x✝¹ * (B ^ h).f x✝⁷).trace = grid V h x✝⁵ (bar x✝⁷) (bar x✝¹) x✝³ * ((e ^ t).f x✝⁵ * (b * B ^ h * a).f x✝³ * (e ^ t).f x✝¹ * (b * B ^ h * a).f x✝⁷).trace
  simp only [Ch.mul_nil, Ch.nil_mul, i, j, ← mul_assoc]
  --> ⊢ … * (a.f [] * (e ^ t).f x✝⁵ * b.f [] * (B ^ h).f x✝³ * a.f [] * (e ^ t).f x✝¹ * b.f [] * (B ^ h).f x✝⁷).trace = … * ((e ^ t).f x✝⁵ * b.f [] * (B ^ h).f x✝³ * a.f [] * (e ^ t).f x✝¹ * b.f [] * (B ^ h).f x✝⁷ * a.f []).trace
  rw [trace_mul_comm _ (a [])]; /-> ⊢ … = … * (a.f [] * (… * (B ^ h).f x✝⁷)).trace -/ simp only [mul_assoc]

lemma Z_ring (z : Zip 0 t (f * g) e) (i : f.n = t) : Z B 0 t f g = trace (e []) := by
  rw [← [].append_nil, z _ _ rfl, ← sum_bar, trace_sum]
  --> ⊢ Z B 0 t f.f g.f = ∑ i ∈ ws t, trace ((f * g).f ([] ++ (bar i ++ (bar (bar i) ++ []))))
  exact sum_ws fun _ j => by rw [trace_mul_comm]; /-> x✝ : List Lt;  j : x✝.length = t  ⊢ (f.f (bar x✝) * act 0 t (B ^ 0).f (B ^ 0).f g.f x✝).trace = trace ((f * g).f ([] ++ (bar x✝ ++ (bar (bar x✝) ++ [])))) -/ simp [Ch.mul_append, act_zero, *]

lemma Z_zero : Z B h 0 u v = ∑ a ∈ ws h, trace ((B ^ h) a * v [] * (B ^ h) (bar a) * u []) := by
  simp only [Z, frame, act, words_zero, sum_singleton, sum_mul, trace_sum]
  --> ⊢ ∑ x ∈ ws h, ∑ i ∈ ws h, (grid V 0 x [] (bar i) [] • ((B ^ h).f x * v [] * (B ^ h).f i) * u (bar [])).trace = …
  exact sum_ws fun _ i => by rw [← sum_bar]; /-> x✝ : List Lt;  i : x✝.length = h  ⊢ ∑ a ∈ ws h, (grid V 0 x✝ [] (bar (bar a)) [] • ((B ^ h).f x✝ * v [] * (B ^ h).f (bar a)) * u (bar [])).trace = ((B ^ h).f x✝ * v [] * (B ^ h).f (bar x✝) * u []).trace -/ simp [grid, grid_nil, i]

namespace Weights
variable (ω : Weights)

def T (B : Ch) (h t : ℕ) : Mat (Φ t) (Φ t) := of fun x y => ω.sf x.2.1 * ω.sf (bar y.2.1) *
  ∑ a ∈ ws h, ∑ b ∈ ws h, grid V t a x.2.1 (bar b) y.2.1 * ((B ^ h) a x.1 y.1 * (B ^ h) b y.2.2 x.2.2)

lemma T_eq (o : B.n = 1) : ω.T B h t = ω.mat t (ω.shut h 0 (B ^ h) (B ^ h) 0) := by
  ext
  --> i✝ j✝ : Φ t  ⊢ ω.T B h t i✝ j✝ = ω.mat t (ω.shut h 0 (B ^ h) (B ^ h) 0) i✝ j✝
  rw [T, mat, of_apply, of_apply]
  --> ⊢ ω.sf ↑i✝.2.1 * ω.sf (bar ↑j✝.2.1) * ∑ a ∈ ws h, ∑ b ∈ ws h, grid V t a (↑i✝.2.1) (bar b) ↑j✝.2.1 * ((B ^ h).f a i✝.1 j✝.1 * (B ^ h).f b j✝.2.2 i✝.2.2) = ω.sf ↑i✝.2.1 * ω.sf (bar ↑j✝.2.1) * ω.shut h 0 (B ^ h) (B ^ h) 0 ((↑i✝.2.1).zip ↑j✝.2.1) (i✝.1, j✝.1) (i✝.2.2, j✝.2.2)
  congr 1
  --> ⊢ ∑ a ∈ ws h, ∑ b ∈ ws h, grid V t a (↑i✝.2.1) (bar b) ↑j✝.2.1 * ((B ^ h).f a i✝.1 j✝.1 * (B ^ h).f b j✝.2.2 i✝.2.2) = ω.shut h 0 (B ^ h) (B ^ h) 0 ((↑i✝.2.1).zip ↑j✝.2.1) (i✝.1, j✝.1) (i✝.2.2, j✝.2.2)
  rw [sum_comm, ← sum_bar]
  --> ⊢ ∑ a ∈ ws h, ∑ x ∈ ws h, grid V t x (↑i✝.2.1) (bar (bar a)) ↑j✝.2.1 * ((B ^ h).f x i✝.1 j✝.1 * (B ^ h).f (bar a) j✝.2.2 i✝.2.2) = …
  simp only [shut, pick, ite_true, Matrix.one_mul, ext_wall (show (B ^ h).n = h by simp [o]), mul_apply, sum_mul, ← sum_coe_sort (ws h)]
  --> ⊢ ∑ i, ∑ i_1, grid V t (↑i_1) (↑i✝.2.1) (bar (bar ↑i)) ↑j✝.2.1 * ((B ^ h).f (↑i_1) i✝.1 j✝.1 * (B ^ h).f (bar ↑i) j✝.2.2 i✝.2.2) = ∑ x, ∑ i, ω.left h (B ^ h).f [] (i✝.1, j✝.1) i * ω.M h ((↑i✝.2.1).zip ↑j✝.2.1) i x * ω.right h (B ^ h).f x (i✝.2.2, j✝.2.2)
  sums 0 0
  --> x✝³ : ↥(ws h);  x✝² : x✝³ ∈ univ;  x✝¹ : ↥(ws h);  x✝ : x✝¹ ∈ univ
  --> ⊢ grid V t (↑x✝¹) (↑i✝.2.1) (bar (bar ↑x✝³)) ↑j✝.2.1 * ((B ^ h).f (↑x✝¹) i✝.1 j✝.1 * (B ^ h).f (bar ↑x✝³) j✝.2.2 i✝.2.2) = ω.left h (B ^ h).f [] (i✝.1, j✝.1) x✝¹ * ω.M h ((↑i✝.2.1).zip ↑j✝.2.1) x✝¹ x✝³ * ω.right h (B ^ h).f x✝³ (i✝.2.2, j✝.2.2)
  simp [left, right, dag, M, List.map_fst_zip, List.map_snd_zip, sf_cancel]; /-> ⊢ grid V t ↑x✝¹ ↑i✝.2.1 ↑x✝³ ↑j✝.2.1 * … = (B ^ h).f (↑x✝¹) i✝.1 j✝.1 * (grid V t ↑x✝¹ ↑i✝.2.1 ↑x✝³ ↑j✝.2.1 * ω.sf ↑x✝³) * ((B ^ h).f (bar ↑x✝³) j✝.2.2 i✝.2.2 * ω.sf (bar ↑x✝³)) -/ grind [ω.sf_bar]

lemma T_vec : ω.T B h t *ᵥ ω.vec t v = ω.vec t (act h t (B ^ h).f (B ^ h).f v) := by
  ext
  --> x✝ : Φ t  ⊢ (ω.T B h t *ᵥ ω.vec t v) x✝ = ω.vec t (act h t (B ^ h).f (B ^ h).f v) x✝
  simp only [mulVec, dotProduct, Fintype.sum_prod_type, T, vec, act, of_apply, Matrix.sum_apply, Matrix.smul_apply, smul_eq_mul, mul_apply,
    sum_mul, mul_sum, ← sum_coe_sort (ws t)]
  --> ⊢ ∑ x, ∑ x_1, ∑ x_2, ∑ x_3 ∈ ws h, ∑ x_4 ∈ ws h, ω.sf ↑x✝.2.1 * ω.sf (bar ↑x_1) * (grid V t x_3 (↑x✝.2.1) (bar x_4) ↑x_1 * ((B ^ h).f x_3 x✝.1 x * (B ^ h).f x_4 x_2 x✝.2.2)) * (ω.sf ↑x_1 * v (↑x_1) x x_2) = ∑ x ∈ ws h, ∑ x_1, ∑ x_2 ∈ ws h, ∑ x_3, ∑ i, ω.sf ↑x✝.2.1 * (grid V t x (↑x✝.2.1) (bar x_2) ↑x_1 * ((B ^ h).f x x✝.1 i * v (↑x_1) i x_3 * (B ^ h).f x_2 x_3 x✝.2.2))
  sums 3 1 2 1 0; grind [ω.sf_bar]

lemma Z_eq : Z B h t u v = ω.cov t u ⬝ᵥ ω.T B h t *ᵥ ω.vec t v := by rw [T_vec, cov_vec]; /-> ⊢ Z B h t u v = ∑ s ∈ ws t, (act h t (B ^ h).f (B ^ h).f v s * u (bar s)).trace -/ rfl
lemma T_zero : ω.T B 0 t = 1 := ω.vec_ext fun _ => by ext; /-> x✝ : Φ t  ⊢ (ω.T B 0 t *ᵥ ω.vec t x✝¹) x✝ = (1 *ᵥ ω.vec t x✝¹) x✝ -/ simp [T_vec, vec, act_zero]
lemma T_add (o : B.n = 1) : ω.T B (h + k) t = ω.T B h t * ω.T B k t := ω.vec_ext fun _ => by
  --> ⊢ ω.T B (h + k) t *ᵥ ω.vec t x✝ = (ω.T B h t * ω.T B k t) *ᵥ ω.vec t x✝
  ext; /-> x✝ : Φ t  ⊢ (ω.T B (h + k) t *ᵥ ω.vec t x✝¹) x✝ = ((ω.T B h t * ω.T B k t) *ᵥ ω.vec t x✝¹) x✝ -/ simp [← mulVec_mulVec, T_vec, vec, act_add o]
lemma T_mul (o : B.n = 1) : ω.T B (k * h) t = ω.T B h t ^ k := by induction k <;> simp [T_zero, add_mul, T_add, pow_succ, *]

def Mx (B h t) (x y : ℝ≥0) := Gap.Op (ω.T B h t) x ∧ Mixes (ω.T B h t) y

variable {ω}

lemma Mx.mono (m : ω.Mx B h t x y) (i : x ≤ x') (j : y ≤ y') : ω.Mx B h t x' y' :=
  ⟨fun v => (m.1 v).trans (mul_le_mul_of_nonneg_right i (nrm_nonneg v)), m.2.mono j⟩
lemma Mx.of (m : Gap.Op (ω.T B h t) x) : ω.Mx B h t x (x * x) := ⟨m, m.mixes (u := 0) (w := 0) (by simpa)⟩
lemma Mx.zero : ω.Mx B 0 t 1 1 := by simp [Mx, T_zero, Gap.Op, Mixes]
lemma Mx.mul (m : ω.Mx B h t x y) (n : ω.Mx B k t x' y') (o : B.n = 1) : ω.Mx B (h + k) t (x * x') (y * y') := by
  rw [Mx, ω.T_add o]
  --> ⊢ Gap.Op (ω.T B h t * ω.T B k t) ↑(x * x') ∧ Mixes (ω.T B h t * ω.T B k t) ↑(y * y')
  exact ⟨fun _ => by grw [← mulVec_mulVec, m.1 _, n.1 _, ← mul_assoc]; rfl, m.2.mul n.2 y.2⟩

lemma Clos.hs (c : ω.Clos h 0 t (B ^ h) (B ^ h) p q x) (o : B.n = 1) : Sq (hs (ω.T B h t - vecMulVec (ω.vec t p) (ω.cov t q))) x := by
  refine c.of (.trans (congrArg _ ?_) ((ω.hs_mat (ω.shut h 0 (B ^ h) (B ^ h) 0 - pair p q)).trans (ω.N4_const _).symm))
  --> ⊢ ω.T B h t - vecMulVec (ω.vec t p.f) (ω.cov t q.f) = ω.mat t (ω.shut h 0 (B ^ h) (B ^ h) 0 - pair p.f q.f)
  ext; simp [T_eq, o, mat, vecMulVec, cov, vec, pair, List.map_fst_zip, List.map_snd_zip]; /-> i✝ j✝ : Φ t  ⊢ ω.sf ↑i✝.2.1 * ω.sf (bar ↑j✝.2.1) * ω.shut h 0 (B ^ h) (B ^ h) 0 ((↑i✝.2.1).zip ↑j✝.2.1) (i✝.1, j✝.1) (i✝.2.2, j✝.2.2) - ω.sf ↑i✝.2.1 * p.f (↑i✝.2.1) i✝.1 i✝.2.2 * (ω.sf (bar ↑j✝.2.1) * q.f (bar ↑j✝.2.1) j✝.2.2 j✝.1) = ω.sf ↑i✝.2.1 * ω.sf (bar ↑j✝.2.1) * (ω.shut h 0 (B ^ h) (B ^ h) 0 ((↑i✝.2.1).zip ↑j✝.2.1) (i✝.1, j✝.1) (i✝.2.2, j✝.2.2) - p.f (↑i✝.2.1) i✝.1 i✝.2.2 * q.f (bar ↑j✝.2.1) j✝.2.2 j✝.1) -/ ring

lemma Clos.mx (c : ω.Clos h 0 t (B ^ h) (B ^ h) p q x) (i : ω.Size t 6 6 0 p y) (j : ω.Size t 6 6 0 q z) (o : B.n = 1) :
    ω.Mx B h t (x + y * z) ((x + y * z) * x) := by
  suffices _ from ⟨this, this.mixes (.of_hs (Sq.sqrt.1 (c.hs o)))⟩
  --> ⊢ Gap.Op (ω.T B h t) ↑(x + y * z)
  rw [size_norm, Sq.sqrt] at i j
  --> i : √(ω.norm t p.f) ≤ ↑y;  j : √(ω.norm t q.f) ≤ ↑z
  refine .of_hs (Sq.sqrt.1 (((c.hs o).add isQ_hs ?_).of (congrArg _ (sub_add_cancel ..).symm)))
  --> ⊢ Sq (Gap.hs (vecMulVec (ω.vec t p.f) (ω.cov t q.f))) (y * z)
  grw [Sq.sqrt, sqrt_hs_vecMulVec, nrm_vec, nrm_cov, i, j]; /-> ⊢ ↑y * ↑z ≤ ↑(y * z) -/ rfl

lemma Size.halves {s} (i : ω.Size h 6 7 k (B ^ h) x) (j : ω.Size h 6 7 s (B ^ h) y) (o : B.n = 1) : Gap.Op (ω.T B h (s + k)) ↑(x * y) := by
  let O : Ch := ⟨0, 0, fun _ => rfl⟩
  have : ω.Clos h 0 (s + k) O (B ^ h) O O 0 := by simp [Clos, N4, N, shut, ext, pair, O, Sq]
  have := (this.left ⟨(dist_zero rfl).2 i, by simp [o, O]⟩ j (by simp [o])).hs o
  --> this : Sq (hs (ω.T B h (s + k) - vecMulVec (ω.vec (s + k) O.f) (ω.cov (s + k) O.f))) (x * ((↑0 + 1) * y) + 0)
  exact .of_hs (Sq.sqrt.1 (by simpa [show ω.vec _ O = 0 from funext fun _ => mul_zero _] using this))

lemma Size.side (i : ω.Size h 6 6 0 (B ^ h) x) (j : ω.Op 6 h (ω.M t) y) :
    Gap.Op (ω.T B h t) ↑(x * x * y * .sqrt (ω.w 7 6 * ω.w 6 7)) := fun v => by
  --> ⊢ nrm (ω.T B h t *ᵥ v) ≤ ↑(x * x * y * sqrt (ω.w 7 6 * ω.w 6 7)) * nrm v
  let X (a : Φ h × ws h) (i : I × I) := ω.vec h (B ^ h).f (i.1, a.2, a.1.1) * ω.vec h (B ^ h).f (a.1.2.2, a.1.2.1, i.2)
  let Y (a : Φ h × ws h) (u : ws t) := ω.sf (bar a.2) * ω.sf (bar a.1.2.1) *
    ∑ s : ws t, ω.sf u * (grid V t a.2 u (bar a.1.2.1) s * ω.sf (bar s)) * v (a.1.1, s, a.1.2.2)
  have e (c : Φ t) : (ω.T B h t *ᵥ v) c = ∑ a, X a (c.1, c.2.2) * Y a c.2.1 := by
    simp only [X, Y, mulVec, dotProduct, T, vec, of_apply, Fintype.sum_prod_type, sum_mul, mul_sum, ← sum_coe_sort (ws h)]
    sums 0 3 1 1 0; grind only [ω.sf_bar]
  have p : ∑ i, ∑ a, X a i ^ 2 = nrm (ω.vec h (B ^ h).f) ^ 2 * nrm (ω.vec h (B ^ h).f) ^ 2 := by
    rw [nrm_sq, dotProduct, sum_mul_sum]
    --> ⊢ ∑ i, ∑ a, X a i ^ 2 = ∑ i, ∑ j, ω.vec h (B ^ h).f i * ω.vec h (B ^ h).f i * (ω.vec h (B ^ h).f j * ω.vec h (B ^ h).f j)
    simp only [Fintype.sum_prod_type, X]; sums 0 4 1 2 1 0; /-> x✝¹¹ : I;  x✝¹⁰ : x✝¹¹ ∈ univ;  x✝⁹ : ↥(ws h);  x✝⁸ : x✝⁹ ∈ univ;  x✝⁷ : I;  x✝⁶ : x✝⁷ ∈ univ;  x✝⁵ : I;  x✝⁴ : x✝⁵ ∈ univ;  x✝³ : ↥(ws h);  x✝² : x✝³ ∈ univ;  x✝¹ : I;  x✝ : x✝¹ ∈ univ  ⊢ (ω.vec h (B ^ h).f (x✝¹¹, x✝⁹, x✝⁷) * ω.vec h (B ^ h).f (x✝⁵, x✝³, x✝¹)) ^ 2 = ω.vec h (B ^ h).f (x✝¹¹, x✝⁹, x✝⁷) * ω.vec h (B ^ h).f (x✝¹¹, x✝⁹, x✝⁷) * (ω.vec h (B ^ h).f (x✝⁵, x✝³, x✝¹) * ω.vec h (B ^ h).f (x✝⁵, x✝³, x✝¹)) -/ ring
  have q : ∑ s, ∑ a, Y a s ^ 2 ≤ y ^ 2 * (ω.w 7 6 * ω.w 6 7 * v ⬝ᵥ v) := by
    refine le_of_eq_of_le ?_ ((sum_le_sum (s := univ) fun (i : I × I) _ => j (6, 6) fun s => v (i.1, turn s, i.2)).trans_eq ?_)
    --> ⊢ ∑ s, ∑ a, Y a s ^ 2 = ∑ i, ω.G 6 h (ω.M t) (6, 6) fun s => v (i.1, turn s, i.2)
    · simp only [Fintype.sum_prod_type, G, Q, mul_sum, sum_words_zip, ← sum_coe_sort (ws h)]
      --> ⊢ ∑ x, ∑ x_1, ∑ x_2, ∑ y, ∑ y_1, Y ((x_1, x_2, y), y_1) x ^ 2 = ∑ x, ∑ x_1, ∑ x_2, ∑ x_3, ∑ x_4, ↑(ω.wt 6 ((↑x_2).zip ↑x_3) (6, 6)) * (ω.M t ((↑x_2).zip ↑x_3) *ᵥ fun s => v (x, turn s, x_1)) x_4 ^ 2
      sums 1 2; symm; refine sum_turned (g := fun b => ∑ a, ∑ u, Y ((_, b, _), a) u ^ 2) (fun b => ?_) |>.trans (by sums 2; /-> x✝⁵ : I;  x✝⁴ : x✝⁵ ∈ univ;  x✝³ : I;  x✝² : x✝³ ∈ univ;  x✝¹ : ↥(ws t);  x✝ : x✝¹ ∈ univ  ⊢ ∑ x, ∑ x_1, Y ((?m.1049 x x_1 x✝¹, x, ?m.1050 x x_1 x✝¹), x_1) x✝¹ ^ 2 = ∑ x, ∑ y, Y ((x✝⁵, x, x✝³), y) x✝¹ ^ 2 -/ rfl)
      --> x✝³ : I;  x✝² : x✝³ ∈ univ;  x✝¹ : I;  x✝ : x✝¹ ∈ univ;  b : ↥(ws h)
      --> ⊢ ∑ x, ∑ x_1, ↑(ω.wt 6 ((↑(turn b)).zip ↑x) (6, 6)) * (ω.M t ((↑(turn b)).zip ↑x) *ᵥ fun s => v (x✝³, turn s, x✝¹)) x_1 ^ 2 = ∑ a, ∑ u, Y ((x✝³, b, x✝¹), a) u ^ 2
      sums 0; refine sum_turned fun u => ?_
      --> x✝⁴ : x✝⁵ ∈ univ;  u : ↥(ws t)
      --> ⊢ ↑(ω.wt 6 ((↑(turn b)).zip ↑x✝¹) (6, 6)) * (ω.M t ((↑(turn b)).zip ↑x✝¹) *ᵥ fun s => v (x✝⁵, turn s, x✝³)) (turn u) ^ 2 = Y ((x✝⁵, b, x✝³), x✝¹) u ^ 2
      simp only [Y, mul_pow]
      --> ⊢ … = ω.sf (bar ↑x✝¹) ^ 2 * ω.sf (bar ↑b) ^ 2 * (∑ x, ω.sf ↑u * (grid V t (↑x✝¹) (↑u) (bar ↑b) ↑x * ω.sf (bar ↑x)) * v (x✝⁵, x, x✝³)) ^ 2
      congr 1
      --> ⊢ ↑(ω.wt 6 ((↑(turn b)).zip ↑x✝¹) (6, 6)) = ω.sf (bar ↑x✝¹) ^ 2 * ω.sf (bar ↑b) ^ 2
      · simp [wt, List.map_fst_zip, List.map_snd_zip, mul_comm]
      --> ⊢ (ω.M t ((↑(turn b)).zip ↑x✝¹) *ᵥ fun s => v (x✝⁵, turn s, x✝³)) (turn u) ^ 2 = (∑ x, ω.sf ↑u * (grid V t (↑x✝¹) (↑u) (bar ↑b) ↑x * ω.sf (bar ↑x)) * v (x✝⁵, x, x✝³)) ^ 2
      refine congrArg (· ^ 2) (sum_turned fun s => ?_)
      --> s : ↥(ws t)
      --> ⊢ (fun j => ω.M t ((↑(turn b)).zip ↑x✝¹) (turn u) j) (turn s) * (fun s => v (x✝⁵, turn s, x✝³)) (turn s) = ω.sf ↑u * (grid V t (↑x✝¹) (↑u) (bar ↑b) ↑s * ω.sf (bar ↑s)) * v (x✝⁵, s, x✝³)
      simp [M, List.map_fst_zip, List.map_snd_zip, Turn.inv s, grid_rot (a := bar u) (n := t)]
    --> ⊢ (∑ i, ↑y ^ 2 * ω.G 7 0 1 (6, 6) fun s => v (i.1, turn s, i.2)) = ↑y ^ 2 * (↑(ω.w 7 6) * ↑(ω.w 6 7) * v ⬝ᵥ v)
    · simp only [G_zero, dotProduct, Fintype.sum_prod_type, mul_sum]; symm; sums 0 1; /-> x✝³ : I;  x✝² : x✝³ ∈ univ;  x✝¹ : I;  x✝ : x✝¹ ∈ univ  ⊢ ∑ x, ↑y ^ 2 * (↑(ω.w 7 6) * ↑(ω.w 6 7) * (v (x✝³, x, x✝¹) * v (x✝³, x, x✝¹))) = ∑ x, ↑y ^ 2 * (↑(ω.w 7 6) * ↑(ω.w 6 7) * (1 [] *ᵥ fun s => v (x✝³, turn s, x✝¹)) x ^ 2) -/ exact sum_turned (by simp [sq, Turn.inv _])
  rw [← sq_le_sq₀ (nrm_nonneg _) (mul_nonneg (coe_nonneg _) (nrm_nonneg _)), nrm_sq, dotProduct]
  --> ⊢ ∑ i, (ω.T B h t *ᵥ v) i * (ω.T B h t *ᵥ v) i ≤ (↑(x * x * y * sqrt (ω.w 7 6 * ω.w 6 7)) * nrm v) ^ 2
  trans (∑ i, ∑ a, X a i ^ 2) * ∑ s, ∑ a, Y a s ^ 2
  --> ⊢ ∑ i, (ω.T B h t *ᵥ v) i * (ω.T B h t *ᵥ v) i ≤ (∑ i, ∑ a, X a i ^ 2) * ∑ s, ∑ a, Y a s ^ 2
  · simp only [← sq, e]
    --> ⊢ ∑ x, (∑ a, X a (x.1, x.2.2) * Y a x.2.1) ^ 2 ≤ (∑ i, ∑ a, X a i ^ 2) * ∑ s, ∑ a, Y a s ^ 2
    refine (sum_le_sum fun _ _ => sum_mul_sq_le_sq_mul_sq ..).trans_eq ?_
    --> ⊢ ∑ i, (∑ i_1, X i_1 (i.1, i.2.2) ^ 2) * ∑ i_1, Y i_1 i.2.1 ^ 2 = (∑ i, ∑ a, X a i ^ 2) * ∑ s, ∑ a, Y a s ^ 2
    rw [sum_mul_sum]; simp only [Fintype.sum_prod_type]; sums 0 1 0; /-> x✝⁵ : I;  x✝⁴ : x✝⁵ ∈ univ;  x✝³ : I;  x✝² : x✝³ ∈ univ;  x✝¹ : ↥(ws t);  x✝ : x✝¹ ∈ univ  ⊢ (∑ x, ∑ x_1, ∑ x_2, ∑ x_3, X ((x, x_1, x_2), x_3) (x✝⁵, x✝³) ^ 2) * ∑ x, ∑ x_1, ∑ x_2, ∑ x_3, Y ((x, x_1, x_2), x_3) x✝¹ ^ 2 = (∑ x, ∑ x_1, ∑ y, ∑ y_1, X ((x, x_1, y), y_1) (x✝⁵, x✝³) ^ 2) * ∑ x, ∑ x_1, ∑ y, ∑ y_1, Y ((x, x_1, y), y_1) x✝¹ ^ 2 -/ rfl
  --> ⊢ (∑ i, ∑ a, X a i ^ 2) * ∑ s, ∑ a, Y a s ^ 2 ≤ (↑(x * x * y * sqrt (ω.w 7 6 * ω.w 6 7)) * nrm v) ^ 2
  have := dot_nonneg v
  --> this : 0 ≤ v ⬝ᵥ v
  grw [q, p, ← sq, nrm_vec, Sq.sqrt.1 (size_norm.1 i)]
  --> ⊢ (↑x ^ 2) ^ 2 * (↑y ^ 2 * (↑(ω.w 7 6) * ↑(ω.w 6 7) * v ⬝ᵥ v)) ≤ …
  apply le_of_eq; simp [mul_pow, nrm_sq]; /-> ⊢ … = ↑x ^ 2 * ↑x ^ 2 * ↑y ^ 2 * (↑(ω.w 7 6) * ↑(ω.w 6 7)) * v ⬝ᵥ v -/ ring

def block (ω : Weights) (h t) (i : (ws h × ws t) × ws h × ws t) :=
  ω.sf (bar i.1.1) * ω.sf (bar i.1.2) * (ω.sf (bar i.2.1) * ω.sf (bar i.2.2)) * grid V t i.1.1 (bar i.2.2) (bar i.2.1) i.1.2

lemma block_eq : ω.N 6 t 6 (ω.M h) = ∑ i, ω.block h t i ^ 2 := by
  simp only [N, sum_words_zip, hs, Fintype.sum_prod_type, mul_sum, ← sum_coe_sort (ws t)]
  --> ⊢ ∑ i, ∑ i_1, ∑ x, ∑ i_2, ↑(ω.wt 6 ((↑i).zip ↑i_1) (6, 6)) * ω.M h ((↑i).zip ↑i_1) x i_2 ^ 2 = ∑ x, ∑ y, ∑ x_1, ∑ y_1, ω.block h t ((x, y), x_1, y_1) ^ 2
  sums 2 1; rw [sum_comm]
  --> x✝³ : ↥(ws h);  x✝² : x✝³ ∈ univ;  x✝¹ : ↥(ws t);  x✝ : x✝¹ ∈ univ
  --> ⊢ ∑ y, ∑ x, ↑(ω.wt 6 ((↑x).zip ↑x✝¹) (6, 6)) * ω.M h ((↑x).zip ↑x✝¹) x✝³ y ^ 2 = ∑ x, ∑ y, ω.block h t ((x✝³, x✝¹), x, y) ^ 2
  refine sum_turned fun _ => sum_turned fun _ => ?_
  --> x✝⁴ : x✝⁵ ∈ univ
  --> ⊢ ↑(ω.wt 6 ((↑(turn x✝)).zip ↑x✝³) (6, 6)) * ω.M h ((↑(turn x✝)).zip ↑x✝³) x✝⁵ (turn x✝¹) ^ 2 = ω.block h t ((x✝⁵, x✝³), x✝¹, x✝) ^ 2
  simp [block, M, wt, mul_pow, List.map_fst_zip, List.map_snd_zip]; /-> ⊢ ↑(run ω.w 6 (bar ↑x✝) 6) * ↑(run ω.w 6 (bar ↑x✝³) 6) * (↑(run ω.w 6 (bar ↑x✝⁵) 6) * (grid V t (↑x✝⁵) (bar ↑x✝) (bar ↑x✝¹) ↑x✝³ ^ 2 * ↑(run ω.w 6 (bar ↑x✝¹) 6))) = ↑(run ω.w 6 (bar ↑x✝⁵) 6) * ↑(run ω.w 6 (bar ↑x✝³) 6) * (↑(run ω.w 6 (bar ↑x✝¹) 6) * ↑(run ω.w 6 (bar ↑x✝) 6)) * grid V t (↑x✝⁵) (bar ↑x✝) (bar ↑x✝¹) ↑x✝³ ^ 2 -/ ring

lemma block_comm : ω.N 6 h 6 (ω.M t) = ω.N 6 t 6 (ω.M h) := by
  simp only [block_eq, Fintype.sum_prod_type, block]
  --> ⊢ ∑ x, ∑ x_1, ∑ x_2, ∑ x_3, (ω.sf (bar ↑x) * ω.sf (bar ↑x_1) * (ω.sf (bar ↑x_2) * ω.sf (bar ↑x_3)) * grid V h (↑x) (bar ↑x_3) (bar ↑x_2) ↑x_1) ^ 2 = ∑ x, ∑ x_1, ∑ x_2, ∑ x_3, (ω.sf (bar ↑x) * ω.sf (bar ↑x_1) * (ω.sf (bar ↑x_2) * ω.sf (bar ↑x_3)) * grid V t (↑x) (bar ↑x_3) (bar ↑x_2) ↑x_1) ^ 2
  sums 3 0 0 0
  --> x✝⁷ : ↥(ws h);  x✝⁶ : x✝⁷ ∈ univ;  x✝⁵ : ↥(ws t);  x✝⁴ : x✝⁵ ∈ univ;  x✝³ : ↥(ws h);  x✝² : x✝³ ∈ univ
  --> x✝¹ : ↥(ws t);  x✝ : x✝¹ ∈ univ
  --> ⊢ (ω.sf (bar ↑x✝⁵) * ω.sf (bar ↑x✝³) * (ω.sf (bar ↑x✝¹) * ω.sf (bar ↑x✝⁷)) * grid V h (↑x✝⁵) (bar ↑x✝⁷) (bar ↑x✝¹) ↑x✝³) ^ 2 = (ω.sf (bar ↑x✝⁷) * ω.sf (bar ↑x✝⁵) * (ω.sf (bar ↑x✝³) * ω.sf (bar ↑x✝¹)) * grid V t (↑x✝⁷) (bar ↑x✝¹) (bar ↑x✝³) ↑x✝⁵) ^ 2
  rw [grid_rot (n := h) (m := t), bar_bar]; ring; /-> ⊢ (↑x✝⁷).length = h -/ all_goals simp

lemma Junk.block {s} (j : ω.Junk h 6 k f f x) (z : f.f = 0) (o : ω.Op 6 s (ω.M h) y) : Sq (ω.N 6 (k + s) 6 (ω.M h)) (y * (2 * x)) := by
  refine Sq.mul (x := ω.N 6 k 7 (ω.M h)) (le_of_eq_of_le ?_ ((sum_le_sum (s := univ) fun c _ => j c).trans_eq (by simp; ring))) ?_
  --> ⊢ ω.N 6 k 7 (ω.M h) = ∑ i, ω.N 6 k 7 (ω.junk h f f i)
  · simp only [N, junk, z, left_zero, Matrix.mul_zero, Pi.zero_apply, smul_zero, sub_zero, ← M_proj, Matrix.mul_assoc, proj_proj]
    --> ⊢ ∑ l ∈ wss k, ↑(ω.wt 6 l (7, 7)) * Gap.hs (ω.M h l) = ∑ i, ∑ x ∈ wss k, ↑(ω.wt 6 x (7, 7)) * Gap.hs (ω.M h x * proj h i)
    symm; sums 1
    --> x✝¹ : List (Lt × Lt);  x✝ : x✝¹ ∈ wss k
    --> ⊢ ∑ x, ↑(ω.wt 6 x✝¹ (7, 7)) * Gap.hs (ω.M h x✝¹ * proj h x) = ↑(ω.wt 6 x✝¹ (7, 7)) * Gap.hs (ω.M h x✝¹)
    rw [← mul_sum]; refine congrArg _ ?_
    --> ⊢ ∑ i, Gap.hs (ω.M h x✝¹ * proj h i) = Gap.hs (ω.M h x✝¹)
    simp only [Gap.hs, proj, mul_diagonal]; sums 1 1; /-> x✝⁴ : x✝⁵ ∈ wss k;  x✝³ : ↥(ws h);  x✝² : x✝³ ∈ univ;  x✝¹ : ↥(ws h);  x✝ : x✝¹ ∈ univ  ⊢ ∑ x, (ω.M h x✝⁵ x✝³ x✝¹ * if chg ↑x✝¹ = x then 1 else 0) ^ 2 = ω.M h x✝⁵ x✝³ x✝¹ ^ 2 -/ simp
  --> ⊢ ω.N 6 (k + s) 6 (ω.M h) ≤ ↑y ^ 2 * ω.N 6 k 7 (ω.M h)
  rw [N_rot, N_rot (t := k)]
  --> ⊢ (ω.N 6 (k + s) 6 fun l => dag (ω.M h (rot l))) ≤ ↑y ^ 2 * ω.N 7 k 6 fun l => dag (ω.M h (rot l))
  exact (Le.cat (fun _ => o) (fun l l' _ i => by simp [M_append]) .one).N

lemma Z_side {U V} (m : Sq (ω.N 6 t 6 (ω.M h)) x) (i : Sq (ω.size 6 6 h t 0 U) y) (j : Sq (ω.size 6 6 h t 0 V) z)
    (e : ∀ (a : ws h) s, U (a ++ s) = (B ^ h) a * u s ∧ V (a ++ s) = (B ^ h) a * v s) : |Z B h t u v| ≤ x * (y * z) := by
  let A (U : Wd → Mat I I) (i : ws h × ws t) := (ω.sf i.1 * ω.sf i.2) • U (i.1 ++ i.2)
  have a (U) : ω.size 6 6 h t 0 U = ∑ i, hs (A U i) := by
    simp [size, A, Fintype.sum_prod_type, ← sum_coe_sort (ws h), ← sum_coe_sort (ws t), hs, mul_sum, mul_pow]
  have : Z B h t u v = ∑ i, ω.block h t i * trace (A V i.1 * A U i.2) := by
    simp only [frame_eq, Fintype.sum_prod_type, ← sum_coe_sort (ws _)]
    --> ⊢ ∑ i, ∑ i_1, ∑ i_2, ∑ i_3, grid Sem.V t (↑i_1) (bar ↑i) (bar ↑i_3) ↑i_2 * ((B ^ h).f ↑i_1 * v ↑i_2 * (B ^ h).f ↑i_3 * u ↑i).trace = ∑ x, ∑ y, ∑ x_1, ∑ y_1, ω.block h t ((x, y), x_1, y_1) * (A V (x, y) * A U (x_1, y_1)).trace
    sums 1 1 1 0; simp [A, e, block, Matrix.mul_assoc]; grind only [ω.sf_bar]
  refine abs_le_of_sq_le_sq ?_ (by positivity)
  --> ⊢ Z B h t u v ^ 2 ≤ (↑x * (↑y * ↑z)) ^ 2
  have b (X Y : Mat I I) : trace (X * Y) ^ 2 ≤ hs Y * hs X := by
    rw [mul_comm (hs Y), hs, hs, sum_comm (f := (Y · · ^ 2))]
    --> ⊢ (X * Y).trace ^ 2 ≤ (∑ i, ∑ j, X i j ^ 2) * ∑ y, ∑ x, Y x y ^ 2
    simp only [trace, diag_apply, mul_apply, ← Fintype.sum_prod_type']; /-> ⊢ (∑ x, X x.1 x.2 * Y x.2 x.1) ^ 2 ≤ (∑ x, X x.1 x.2 ^ 2) * ∑ x, Y x.2 x.1 ^ 2 -/ apply sum_mul_sq_le_sq_mul_sq
  rw [a] at i j
  --> j : Sq (∑ i, hs (A V i)) z;  i : Sq (∑ i, hs (A U i)) y
  have n (U) : 0 ≤ ∑ i, hs (A U i) := by unfold hs; /-> ⊢ 0 ≤ ∑ i, ∑ i_1, ∑ j, A U i i_1 j ^ 2 -/ positivity
  grw [this, sum_mul_sq_le_sq_mul_sq, ← block_eq, m.le, mul_pow, mul_pow, ← i.le, ← j.le, b]
  --> ⊢ ↑x ^ 2 * ∑ i, hs (A U i.2) * hs (A V i.1) ≤ ↑x ^ 2 * ((∑ i, hs (A U i)) * ∑ i, hs (A V i))
  rw [sum_mul_sum, Fintype.sum_prod_type_right]

lemma Mx.dot (m : ω.Mx B h t x y) (i : Sq (ω.norm t u) x') (j : Sq (ω.norm t v) y') : |Z B h t u v| ≤ x' * (x * y') := by
  grw [ω.Z_eq, abs_dot, nrm_cov, m.1 _, nrm_vec, Sq.sqrt.1 i, Sq.sqrt.1 j]

lemma Mx.det {e f a b} (m : ω.Mx B h t x y) (i : Sq (ω.norm t u) x') (j : Sq (ω.norm t v) y') (p : Sq (ω.norm t (e - u)) a) (q : Sq (ω.norm t (f - v)) b) :
    |Z B h t u v * Z B h t e f - Z B h t u f * Z B h t e v| ≤ x' * a * (y * (y' * b)) := by
  simp only [ω.Z_eq, Sq.sqrt] at *
  --> i : √(ω.norm t u) ≤ ↑x';  j : √(ω.norm t v) ≤ ↑y';  p : √(ω.norm t (e - u)) ≤ ↑a
  --> q : √(ω.norm t (f - v)) ≤ ↑b
  --> ⊢ |ω.cov t u ⬝ᵥ ω.T B h t *ᵥ ω.vec t v * ω.cov t e ⬝ᵥ ω.T B h t *ᵥ ω.vec t f - ω.cov t u ⬝ᵥ ω.T B h t *ᵥ ω.vec t f * ω.cov t e ⬝ᵥ ω.T B h t *ᵥ ω.vec t v| ≤ ↑x' * ↑a * (↑y * (↑y' * ↑b))
  have (x y : Φ t → ℝ) : area x y ≤ nrm x * nrm (y - x) := by grw [← area_sub _ _ 1, area_le, one_smul]
  grw [abs_det, this (ω.cov t u), ← cov_sub, nrm_cov, nrm_cov, m.2 _, this, ← vec_sub, nrm_vec, nrm_vec, i, j, p, q]
  --> ⊢ 0 ≤ area (ω.T B h t *ᵥ ω.vec t v) (ω.T B h t *ᵥ ω.vec t f)
  apply area_nonneg

end Weights

lemma Z_sub {f} : Z B h t u (f - v) = Z B h t u f - Z B h t u v := by simp [frame_eq, mul_sub, sub_mul]
lemma sub_Z {f} : Z B h t (f - u) v = Z B h t f v - Z B h t u v := by simp [frame_eq, mul_sub]

end
end Sem

end

section -- S.Tip


/-! The hypotheses of the polymer expansion. -/

namespace Sem
open Finset Matrix MatrixOrder Kronecker Gap Weights
open scoped NNReal
noncomputable section
set_option maxHeartbeats 200000

variable {a a' b h k n n' t : ℕ} {x y z r r₁ : ℝ≥0} {B C F e f p q u : Ch} {w : ℕ → ℕ → ℝ≥0} {l : Lts} {m : Mem}
  {A A' J J' : Type} [Fintype A] [Fintype A'] [Fintype J] [Fintype J']

def ctx (g : Lt → Lt) (μ : I) : ℕ := if h : μ.1 < 6 then g ⟨μ, h⟩ else 6
@[simp] lemma emb_val (e) : (emb e).1 = e := io_val (by omega)
@[simp] lemma ctx_emb (g e) : ctx g (emb e) = g e := by simp [ctx]
@[simp] lemma ctx_blank (g) : ctx g blank = 6 := by simp [ctx, Gap.blank, io_val]
@[simp] lemma ctx_le (g μ) : ctx g μ ≤ 6 := by grind [ctx]
def cx (m : Mem) : Cx := (ctx id m.1.1, ctx gl m.2.1)
def dh (m : Mem) := m.1.2 - m.2.2
def fld (X : Z4 → Obj A (I × I)) : Fld A := fun b l i => X (dh b) l i (b.1.1, b.2.1)

lemma Ch.rev_mul : (f * p).rev = p.rev * f.rev := ext (add_comm ..) fun u h => by simp [mul_eq, List.take_reverse, List.drop_reverse, h]
lemma Pre.mono (h : Pre w a f b p x) (k : x ≤ y) : Pre w a f b p y := fun _ _ => by grw [h _, k]; /-> ⊢ 0 ≤ qf (gram w b p x✝¹) x✝ -/ exact qf_nonneg gram_nonneg _

structure Rail (w) (B C F : Ch) (r r₁) : Prop where
  step : Pre w 6 (F * B) 6 F r
  left : Pre w 6 (C * B) 6 F r₁
  right : trace (gram w 6 (F * C) 6) ≤ 1

def Rail.half (h : Rail w B C F r r₁) (i : B.n = 1) (j : C.n = 0) (k : ∀ e : Lt, w 6 e = 1) {g : Lt → Lt} (b : g.Bijective) {o} :
    Half ⟨r ^ 2, r₁ ^ 2, o⟩ fun e μ => w (g e) (ctx g μ) where
  B e := B [g e]
  X e := C [] * B [g e]
  G μ := gram w 6 F (ctx g μ)
  X' := C []
  pos _ := gram_nonneg
  step μ x := le_of_eq_of_le (by
    --> ⊢ ∑ e, ↑(w (↑(g e)) (ctx g μ)) * qf (gram w 6 F (ctx g (emb e))) (B.f [g e] *ᵥ x) = qf (gram w 6 (F * B) (ctx g μ)) x
    simp only [qf_gram, Ch.mul_n, sum_words_add, mul_sum]
    --> ⊢ ∑ x_1, ∑ i ∈ ws F.n, ↑(w (↑(g x_1)) (ctx g μ)) * (↑(run w 6 i (ctx g (emb x_1))) * qf 1 (F.f i *ᵥ B.f [g x_1] *ᵥ x)) = ∑ u ∈ ws F.n, ∑ w_1 ∈ ws B.n, ↑(run w 6 (u ++ w_1) (ctx g μ)) * qf 1 ((F * B).f (u ++ w_1) *ᵥ x)
    sums 1; simp [sum_words_succ, i, Ch.mul_append']
    --> x✝¹ : List Lt;  x✝ : x✝¹ ∈ ws F.n
    --> ⊢ ∑ x_1, ↑(w (↑(g x_1)) (ctx g μ)) * (↑(run w 6 x✝¹ ↑(g x_1)) * qf 1 ((F.f x✝¹ * B.f [g x_1]) *ᵥ x)) = ∑ x_1, ↑(run w 6 x✝¹ ↑x_1) * ↑(w (↑x_1) (ctx g μ)) * qf 1 ((F.f x✝¹ * B.f [x_1]) *ᵥ x)
    exact Fintype.sum_bijective g b _ _ fun _ => by ring) (h.step ..)
  right := by simpa [← trace_pull, gram, j, Ch.mul_nil, pull, mul_assoc, mul_sum, sum_mul] using h.right
  left μ x := le_of_eq_of_le (by
    --> ⊢ ∑ e, ↑(w (↑(g e)) (ctx g μ)) * qf 1 ((C.f [] * B.f [g e]) *ᵥ x) = qf (gram w 6 (C * B) (ctx g μ)) x
    simp [qf_gram, sum_words_succ, Ch.nil_mul, *]
    --> ⊢ … = ∑ e, ↑(w (↑e) (ctx g μ)) * qf 1 ((C.f [] * B.f [e]) *ᵥ x)
    exact Fintype.sum_bijective g b _ _ fun _ => rfl) (h.left ..)

namespace Weights
variable (ω : Weights)

def wts : Wts := ⟨fun e μ => ω.w e (ctx id μ), fun e μ => ω.w (ctx gl μ) (gl e)⟩
def Rep (g : Gauge Mem A) (a k) (E : Obj A' A) := ∀ m x, qf (g.G m) x = ω.G a k E (cx m) x
def flat [DecidableEq A] : Gauge Mem A :=
  ⟨fun m => (ω.w 7 (cx m).1 * ω.w (cx m).2 7 : ℝ) • 1, fun _ => smul_nonneg (by positivity) PosSemidef.one.nonneg⟩

lemma rep_flat [DecidableEq A] : ω.Rep ω.flat 7 0 (1 : Obj A A) := by simp [Rep, flat, G_zero, qf_smul, qf_one]
lemma rep_one [DecidableEq A] : ω.Rep .one 6 0 (1 : Obj A A) := by simp [Rep, Gauge.one, G_zero, qf_one, cx, ω.blank]

lemma aut_eq : cx (ω.wts.aut.run l m) = head l (cx m) ∧ dh (ω.wts.aut.run l m) + h * (l.length * 2) = dh m + shift h l ∧
    ω.wts.aut.Ω 0 l m = ω.tail (cx m) l := by
  refine ⟨?_, ?_, ?_⟩
  --> ⊢ cx (ω.wts.aut.run l m) = head l (cx m)
  · cases l <;> simp [head, cx, Wts.aut, Aut.prod]
  --> ⊢ dh (ω.wts.aut.run l m) + ↑h * (↑(List.length l) * 2) = dh m + shift h l
  · induction l <;> simp_all [shift, dh, Wts.aut, Aut.prod, Aut.run]; grind
  --> ⊢ ω.wts.aut.Ω 0 l m = ω.tail (cx m) l
  · induction l with
    --> ⊢ ω.wts.aut.Ω 0 [] m = ω.tail (cx m) []
    | nil => rfl
    --> e : Lt × Lt;  l : List (Lt × Lt);  ih : ω.wts.aut.Ω 0 l m = ω.tail (cx m) l
    --> ⊢ ω.wts.aut.Ω 0 (e :: l) m = ω.tail (cx m) (e :: l)
    | cons e l ih => rw [Aut.Ω, ih]; cases l <;> simp [tail, cx, Wts.aut, Aut.prod, wts]; ring

variable {ω} {g : Gauge Mem A} {g' : Gauge Mem J} {E : Obj A' A} {E' : Obj J' J}

lemma Rep.sz (r : ω.Rep g a n E) {X : Obj A J} {Y} (s : Splits n t (fun _ => E) X Y) (v) :
    ω.wts.aut.sz 0 t g (X · *ᵥ v) m = ω.G a (t + n) Y (cx m) v := by simp only [ω.G_split s, Aut.sz, r _, ω.aut_eq (h := 0)]

lemma Rep.size (r : ω.Rep g a n E) {X Y} (s : ∀ c, Splits n t (fun _ => E) (X c) (Y c)) (i : Sq (ω.N4 a (t + n) 6 Y) x) :
    √(ω.wts.sz t g (fld X)) ≤ x := by
  refine Sq.sqrt.1 (i.of ?_)
  --> ⊢ ω.wts.sz t g (fld X) = ω.N4 a (t + n) 6 Y
  have (b : Mem) : ω.wts.aut.sz 0 t g (fld X b) (init b) = ω.G a (t + n) (Y (dh b)) (6, 6) (Pi.single (b.1.1, b.2.1) 1) := by
    simpa [cx, init] using! r.sz (m := init b) (s (dh b)) (Pi.single (b.1.1, b.2.1) 1)
  trans ∑ c : Z4, ∑ d, 1 / 16 * ω.N a (t + n) 6 (Y (Equiv.subRight c d))
  --> ⊢ ω.wts.sz t g (fld X) = ∑ c, ∑ d, 1 / 16 * ω.N a (t + n) 6 (Y ((Equiv.subRight c) d))
  · simp only [Wts.sz, this, N_eq, Fintype.sum_prod_type, mul_sum]; sums 3 1; /-> x✝³ : Z4;  x✝² : x✝³ ∈ univ;  x✝¹ : Z4;  x✝ : x✝¹ ∈ univ  ⊢ ∑ x, ∑ x_1, 1 / 16 * ω.G a (t + n) (Y (dh ((x, x✝¹), x_1, x✝³))) (6, 6) (Pi.single (x, x_1) 1) = ∑ x, ∑ i, 1 / 16 * ω.G a (t + n) (Y ((Equiv.subRight x✝³) x✝¹)) (6, 6) (Pi.single (x, i) 1) -/ rfl
  --> ⊢ ∑ c, ∑ d, 1 / 16 * ω.N a (t + n) 6 (Y ((Equiv.subRight c) d)) = ω.N4 a (t + n) 6 Y
  · rw [sum_congr rfl fun c _ => (Equiv.subRight c).sum_comp fun d => 1 / 16 * ω.N a (t + n) 6 (Y d)]
    --> ⊢ ∑ c, ∑ i, 1 / 16 * ω.N a (t + n) 6 (Y i) = ω.N4 a (t + n) 6 Y
    simp [N4, ← mul_sum]; /-> ⊢ 4 * (16⁻¹ * ∑ i, ω.N a (t + n) 6 (Y i)) = 4⁻¹ * ∑ i, ω.N a (t + n) 6 (Y i) -/ ring

lemma Rep.piece (r : ω.Rep g a n E) (r' : ω.Rep g' a' n' E') {P : Z4 → Obj A J} {Y : _ → _} {X X'} (h) (i : ∀ c, Le (ω.G a (k + n) (Y c)) x (ω.G a' n' E'))
    (s : ∀ c, Splits n k (fun _ => E) (P c) (Y c)) (e : ∀ c, Splits k (t - k) (fun l => P (c + shift h l)) (X c) (X' c))
    (k0 : 0 < k ∧ k ≤ t := by omega) : ω.wts.Lin (fld X) g' t g (fld X') (x * · ^ k) := by
  refine .mono (.piece (A := fun l m => P (dh m + h * (↑(t - k) * 2)) l) k0.1 k0.2 ⟨x.2, fun m v => ?_⟩) ?_ le_rfl
  --> m : Mem;  v : J → ℝ
  --> ⊢ ω.wts.aut.sz 0 k g (fun x => P (dh m + ↑h * (↑(t - k) * 2)) x *ᵥ v) m ≤ ↑x ^ 2 * qf (g'.G m) v
  · rw [r.sz (s _), r']; /-> ⊢ ω.G a (k + n) (Y (dh m + ↑h * (↑(t - k) * 2))) (cx m) v ≤ ↑x ^ 2 * ω.G a' n' E' (cx m) v -/ apply i
  --> ⊢ ∀ (b : Mem) (l : List (Lt × Lt)), l.length = t → fld X' b l = ω.wts.ap k (fun l m => P (dh m + ↑h * (↑(t - k) * 2)) l) (fld X) b l
  rintro b l rfl
  --> b : Mem;  l : List (Lt × Lt)
  --> e : ∀ (c : Z4), Splits k (l.length - k) (fun l => P (c + shift h l)) (X c) (X' c)
  --> k0 : 0 < k ∧ k ≤ l.length
  --> ⊢ fld X' b l = ω.wts.ap k (fun l_1 m => P (dh m + ↑h * (↑(l.length - k) * 2)) l_1) (fld X) b l
  have := e (dh b) (l.take k) (l.drop k) (by grind) (by simp)
  --> this : X' (dh b) (List.take k l ++ List.drop k l) = (fun l => P (dh b + shift h l)) (List.drop k l) (List.take k l) * X (dh b) (List.drop k l)
  simp only [Wts.ap, Aut.ap, ← List.length_drop, ω.aut_eq.2.1, List.take_append_drop] at *
  --> e : ∀ (c : Z4), Splits k (List.drop k l).length (fun l => P (c + shift h l)) (X c) (X' c)
  --> this : X' (dh b) l = P (dh b + shift h (List.drop k l)) (List.take k l) * X (dh b) (List.drop k l)
  --> ⊢ fld X' b l = P (dh (init b) + shift h (List.drop k l)) (List.take k l) *ᵥ fld X b (List.drop k l)
  ext; rw [fld, this]; /-> x✝ : A  ⊢ (P (dh b + shift h (List.drop k l)) (List.take k l) * X (dh b) (List.drop k l)) x✝ (b.1.1, b.2.1) = (… *ᵥ fld X b (List.drop k l)) x✝ -/ rfl

lemma Path.lin [Model] {c g} (p : ω.Path h a f e c) (r : ω.Rep g a 0 (1 : Obj (I × I) _)) (i : 16 ≤ t) :
    ω.wts.Lin (fld (ω.rest h 1 u)) ω.flat t g (fld (ω.shut h 1 f u - ω.shut h 1 e u)) c := by
  induction p with
  --> ⊢ ω.wts.Lin (fld (ω.rest h 1 u)) ω.flat t g (fld (ω.shut h 1 f✝ u - ω.shut h 1 f✝ u)) 0
  | nil => rw [sub_self]; /-> ⊢ ω.wts.Lin (fld (ω.rest h 1 u)) ω.flat t g (fld 0) 0 -/ exact .zero
  | cons j _ _ ih =>
    --> x✝ : ℝ≥0;  j : ω.Joins h a k✝ f✝ e✝ x✝;  a✝¹ : ω.Path h a e✝ g✝ c✝;  a✝ : 0 < k✝ ∧ k✝ ≤ 16
    --> ih : ω.wts.Lin (fld (ω.rest h 1 u)) ω.flat t g (fld (ω.shut h 1 e✝ u - ω.shut h 1 g✝ u)) c✝
    --> ⊢ ω.wts.Lin (fld (ω.rest h 1 u)) ω.flat t g (fld (ω.shut h 1 f✝ u - ω.shut h 1 g✝ u)) ((fun x => x✝ * x ^ k✝) + c✝)
    rw [← sub_add_sub_cancel]
    --> ⊢ ω.wts.Lin (fld (ω.rest h 1 u)) ω.flat t g (fld (ω.shut h 1 f✝ u - ?cons.b + (?cons.b - ω.shut h 1 g✝ u))) ((fun x => x✝ * x ^ k✝) + c✝)
    exact (r.piece ω.rep_flat h (fun _ => Sq.op j.1) (fun _ => .one) fun _ _ _ k _ => by
      --> j : ω.Joins h a k✝ f✝ e✝ x✝⁴;  x✝³ : Z4;  x✝² x✝¹ : Lts;  k : List.length x✝² = k✝
      --> x✝ : List.length x✝¹ = t - k✝
      --> ⊢ (ω.shut h 1 f✝ u - ω.shut h 1 e✝ u) x✝³ (x✝² ++ x✝¹) = (fun l => ω.ext h f✝ - ω.ext h e✝) x✝¹ x✝² * ω.rest h 1 u x✝³ x✝¹
      simp [shut, rest, ← Matrix.sub_mul, j.eq k, Matrix.mul_assoc]).add ih

end Weights

structure Track extends ω : Weights where
  (B C F G : Ch)
  (r r₁ : ℝ≥0)
  B1 : B.n = 1
  C0 : C.n = 0
  FG : G.n = F.n
  one : 1 ≤ r ^ 2 ∧ 1 ≤ r₁ ^ 2
  u : Rail w B C F r r₁
  v : Rail (flip w) B.rev C.rev G.rev r r₁

def Blk (w) (F G : Ch) (o : Mat I I) (c : ℝ≥0) := ∀ μ x y,
  0 ≤ c * qf (gram w 6 F (ctx id μ)) x + c * qf (gram (flip w) 6 G.rev (ctx gl μ)) y + 2 * (fun i => o i.2 i.1) ⬝ᵥ outer x y

namespace Track
attribute [simp, grind =] B1 C0 FG
variable (K : Track)

def R : Rails := ⟨K.wts, ⟨_, _, K.one⟩, K.u.half K.B1 K.C0 (by simp) Function.bijective_id,
  K.v.half K.B1 K.C0 (by simp [flip]) (Function.Involutive.bijective gl_gl)⟩

lemma R_eq (e) : K.R.u.X e = K.C [] * K.B [e] ∧ K.R.v.X e = (K.B [gl e] * K.C [])ᵀ ∧ K.R.u.X' = K.C [] ∧ K.R.v.X' = (K.C [])ᵀ :=
  ⟨rfl, (transpose_mul ..).symm, rfl, rfl⟩
lemma wgt_eq (u) : √(wgt K.R.w u Gap.blank) = K.sf u ∧ √(wgt K.R.w' u Gap.blank) = K.sf (bar u) := by
  constructor <;> rw [sf] <;> congr 2 <;> induction u with
  | nil => simp
  | cons e u ih => rw [wgt, ih]; cases u <;> simp [R, wts, mul_comm]

lemma rep : K.Rep K.R.Gy 6 K.F.n (pair K.F K.G) := fun m x => (G_pair K.FG (cx m) x).symm

lemma mps_eq (h : l.length = n) : mps K.R.BB l = pair (K.B ^ n).f (K.B ^ n).f l := by
  subst h
  --> ⊢ mps K.R.BB l = pair (K.B ^ List.length l).f (K.B ^ List.length l).f l
  induction l with
  --> ⊢ mps K.R.BB [] = pair (K.B ^ [].length).f (K.B ^ [].length).f []
  | nil => simp [pair]
  | cons e l ih =>
    --> e : Lt × Lt;  l : List (Lt × Lt);  ih : mps K.R.BB l = pair (K.B ^ l.length).f (K.B ^ l.length).f l
    --> ⊢ mps K.R.BB (e :: l) = pair (K.B ^ (e :: l).length).f (K.B ^ (e :: l).length).f (e :: l)
    have := pair_mul (p := K.B) (f := K.B ^ l.length) (g := K.B ^ l.length) rfl [e] l (by simp) rfl
    --> this : pair (K.B * K.B ^ l.length).f (K.B ^ l.length * K.B).f ([e] ++ l) = (fun x => pair K.B.f K.B.f) l [e] * pair (K.B ^ l.length).f (K.B ^ l.length).f l
    rw [← pow_succ, ← pow_succ', ← ih] at this
    --> this : pair (K.B ^ (l.length + 1)).f (K.B ^ (l.length + 1)).f ([e] ++ l) = (fun x => pair K.B.f K.B.f) l [e] * mps K.R.BB l
    exact this.symm

variable [Model]

def tip {Y : Ch} {T c₁ c₂} {β eR X₀ : ℝ≥0} (len : Y.n = 2 * k + h ∧ k ≤ T + 1 ∧ T + p.n < 16 ∧ 0 < p.n ∧ f.n = 2 * n + h ∧ 0 < n ∧ n ≤ 16)
    (zip : K.Dist h 6 7 (k + 1 + K.F.n) (K.F * Y * K.G) (K.F * (K.B * Y * K.B) * K.G) β)
    (seam : K.Clos h 1 (T + 1 + K.F.n) (K.F * Y * K.G) (K.B ^ h) (K.F * K.B ^ (T + 1) * K.C) (K.C * K.B ^ (T + 1) * K.G) eR)
    (left : K.Path h 6 (K.B ^ h) (K.C * (K.B * Y * K.B) * K.C) c₁) (j : K.Junk h 7 n u f x) (wall : K.Wall h u y) (path : K.Path h 7 f (p * Y * q) c₂)
    (pre : K.Prefix 7 p q 6 K.F K.G z) (short : ∀ t < 16, ∃ x, K.Size h 6 7 t (K.B ^ h) x ∧ 2 * x ≤ X₀) :
    Tip K.R ⟨fun ν => x * ν ^ n + 4 * y * c₂ ν, (4 * y * z * · ^ p.n), (β * · ^ (k + 1)), c₁, X₀, eR⟩ (fld (K.shut h 1 (K.B ^ h) (K.B ^ h))) := by
  let S (f) := K.shut h 1 f (K.B ^ h)
  let O (c l) := if l.length ≤ T then mps K.R.BB l * pair K.C K.C [] else S Y c l
  let U (c) := (4 : ℝ) • (proj h c * K.right h u)
  have wrap {p q : Ch} {t c} (j : q.n = p.n) : Splits p.n t (fun _ => pair p q) (S Y c) (S (p * Y * q) c) :=
    fun _ _ a b => by simp [S, shut, ext_wrap j (by omega : h ≤ Y.n) _ _ a b, Matrix.mul_assoc]
  --> wrap : ∀ {p q : Ch} {t : ℕ} {c : Z4}, q.n = p.n → Splits p.n t (fun x => pair p.f q.f) (S Y c) (S (p * Y * q) c)
  refine ⟨K.flat, fld (K.rest h 1 (K.B ^ h)), fld O, ⟨T, by omega⟩, fun _ => ?_, fun t => ?_, fun t => ?_, fun t i => ?_⟩
  --> ⊢ fld O x✝ [] = K.R.clean x✝ []
  · ext; simp [fld, O, Rails.clean]; /-> x✝ : I × I  ⊢ pair K.C.f K.C.f [] x✝ (x✝¹.1.1, x✝¹.2.1) = outer (K.R.u.X'ᵀ x✝¹.1.1) (K.R.v.X'ᵀ x✝¹.2.1) x✝ -/ rfl
  · refine (lt_or_ge t 16).imp (fun i => ⟨i, ?_⟩) fun i => ⟨fld fun c l => U (c + shift h l) * S (p * Y * q) c l, ?_, ?_⟩
    --> i : t < 16  ⊢ √(K.R.sz t K.flat (fld (K.rest h 1 (K.B ^ h)))) ≤ ↑….X₀
    · obtain ⟨_, a, b⟩ := short t i
      --> a : K.Size h 6 7 t (K.B ^ h) w✝;  b : 2 * w✝ ≤ X₀
      exact K.rep_flat.size (fun _ => .one) ((a.rest (by simp)).mono (by norm_num [b]))
    --> i : 16 ≤ t
    --> ⊢ K.R.Lin (fld (K.rest h 1 (K.B ^ h))) K.flat t K.flat (fld (K.rest h 1 (K.B ^ h)) - fld fun c l => U (c + shift h l) * S (p * Y * q) c l) ….fx
    · have a := K.rep_flat.piece (t := t) (X := K.rest h 1 (K.B ^ h)) (X' := fun c l => K.rest h 1 (K.B ^ h) c l - U (c + shift h l) * S f c l)
        K.rep_flat h (j · |>.op) (fun _ => .one) fun c l l' a _ => by
          --> c : Z4;  l' : Lts;  a : List.length l = n;  x✝ : List.length l' = t - n
          --> ⊢ (fun l => K.rest h 1 (K.B ^ h) c l - U (c + shift h l) * S f c l) (l ++ l') = (fun l => K.junk h u f (c + shift h l)) l' l * K.rest h 1 (K.B ^ h) c l'
          have (X : Mat (ws h) (I × I)) : proj h (c + shift h l') * (K.M h l' * (pick h 1 c * X)) = K.M h l' * (pick h 1 c * X) := by
            simp [pick, ← Matrix.mul_assoc, M_proj]
          simp only [S, U, shut, rest, junk, ext_append (by omega : f.n ≤ 2 * l.length + h), Matrix.mul_assoc, this, shift_append]
          --> ⊢ K.M h (l ++ l') * (pick h 1 c * K.right h (K.B ^ h).f) - 4 • (proj h (c + shift h l' + shift h l) * K.right h u.f) * (K.ext h f l * (K.M h l' * (pick h 1 c * K.right h (K.B ^ h).f))) = proj h (c + shift h l' + shift h l) * ((K.M h l - 4 • (K.right h u.f * K.left h f.f l)) * (K.M h l' * (pick h 1 c * K.right h (K.B ^ h).f)))
          rw [← Matrix.mul_assoc _ (_ - _), mul_sub, ← M_proj, ext_short (by omega)]
          --> ⊢ … - … * (K.left h f.f l * …) = (K.M h l * proj h (c + shift h l') - proj h (c + shift h l' + shift h l) * …) * …
          simp [Matrix.sub_mul, Matrix.mul_assoc, this, M_append]
      --> a : K.wts.Lin (fld (K.rest h 1 (K.B ^ h))) K.flat t K.flat (fld fun c l => K.rest h 1 (K.B ^ h) c l - U (c + shift h l) * S f c l) fun x_1 => x * x_1 ^ n
      refine .mono (.add a ((path.lin K.rep_flat i).ap (k := 0) (p := 4 * y) (A := fun _ m => U (dh m + h * (t * 2))) ⟨by positivity, fun m v => ?_⟩)) ?_
        (by simp [Pi.le_def])
      --> v : I × I → ℝ
      --> ⊢ K.wts.aut.sz 0 0 K.flat (fun x => U (dh m + ↑h * (↑t * 2)) *ᵥ v) m ≤ ↑(4 * y) ^ 2 * qf (K.flat.G m) v
      · rw [K.rep_flat.sz .one, K.rep_flat]
        --> ⊢ K.G 7 (0 + 0) (fun x => U (dh m + ↑h * (↑t * 2))) (cx m) v ≤ ↑(4 * y) ^ 2 * K.G 7 0 1 (cx m) v
        simpa using! wall.le (fun _ => _) 1 _ v
      --> ⊢ ∀ (b : Mem) (l : List (Lt × Lt)), l.length = t → … b l = ((fld fun c l => K.rest h 1 (K.B ^ h) c l - U (c + shift h l) * S f c l) + K.wts.ap 0 (fun x m => U (dh m + ↑h * (↑t * 2))) (fld (K.shut h 1 f (K.B ^ h) - K.shut h 1 (p * Y * q) (K.B ^ h)))) b l
      rintro b l rfl
      --> b : Mem;  l : List (Lt × Lt);  i : 16 ≤ l.length
      --> a : K.wts.Lin (fld (K.rest h 1 (K.B ^ h))) K.flat l.length K.flat … fun x_1 => x * x_1 ^ n
      --> ⊢ … = (… + K.wts.ap 0 (fun x m => U (dh m + ↑h * (↑l.length * 2))) …) b l
      simp only [Wts.ap, Aut.ap, Pi.add_apply, List.drop_zero, K.aut_eq.2.1]
      --> ⊢ … = fld (fun c l => …) b l + U (dh (init b) + shift h l) *ᵥ fld … b l
      ext i
      --> i : ↥(ws h)  ⊢ … b l i = (… + …) i
      change _ = _ + (U (dh b + _) * (S _ _ _ - S _ _ _)) i _
      --> ⊢ … = fld … b l i + (U (dh b + shift h l) * (S f (dh b) l - S (p * Y * q) (dh b) l)) i (b.1.1, b.2.1)
      simp [fld, Matrix.mul_sub]
    --> i : 16 ≤ t
    --> ⊢ K.R.Lin (fld O) K.R.Gy t K.flat (fld fun c l => U (c + shift h l) * S (p * Y * q) c l) ….fy
    · refine K.rep_flat.piece K.rep h (fun c => (wall.le (c + shift h ·) _).trans pre.1) (fun _ => .one) fun c l l' a b => ?_
      --> c : Z4;  l' : Lts;  a : List.length l = p.n;  b : List.length l' = t - p.n
      --> ⊢ U (c + shift h (l ++ l')) * S (p * Y * q) c (l ++ l') = (fun l l_1 => 4 • (proj h (c + shift h l + shift h l_1) * K.right h u.f) * pair p.f q.f l_1) l' l * O c l'
      simp only [O, wrap pre.2.1 _ _ a b, shift_append, Matrix.mul_assoc]
      --> ⊢ U (c + shift h l' + shift h l) * (pair p.f q.f l * S Y c l') = 4 • (proj h (c + shift h l' + shift h l) * K.right h u.f) * (pair p.f q.f l * if List.length l' ≤ T then mps K.R.BB l' * pair K.C.f K.C.f [] else S Y c l')
      rw [if_neg (by omega)]
  --> ⊢ t = ↑⟨T, ⋯⟩ ∧ √(K.R.sz (t + 1) K.R.Gy (fld O - K.R.adv (fld O))) ≤ ↑….eR ∨ K.R.Lin (fld (K.rest h 1 (K.B ^ h))) K.flat (t + 1) K.R.Gy (fld O - K.R.adv (fld O)) { fx := fun ν => x * ν ^ n + 4 * y * c₂ ν, fy := fun x => 4 * y * z * x ^ p.n, fβ := fun x => β * x ^ (k + 1), fL := c₁, X₀ := X₀, eR := eR }.fβ
  · rw [show fld O - K.R.adv (fld O) = fld fun c l => O c l - mps K.R.BB (l.take 1) * O c (l.drop 1) from rfl]
    --> ⊢ t = ↑⟨T, ⋯⟩ ∧ √(K.R.sz (t + 1) K.R.Gy (fld fun c l => O c l - mps K.R.BB (List.take 1 l) * O c (List.drop 1 l))) ≤ … ∨ K.R.Lin (fld (K.rest h 1 (K.B ^ h))) K.flat (t + 1) K.R.Gy (fld fun c l => O c l - mps K.R.BB (List.take 1 l) * O c (List.drop 1 l)) …
    obtain i | rfl | i := lt_trichotomy t T
    --> i : t < T
    · refine .inr (.mono .zero ?_ zero_le)
      --> ⊢ ∀ (b : Mem) (l : List (Lt × Lt)), l.length = t + 1 → fld (fun c l => …) b l = 0 b l
      rintro _ (_ | _) ⟨⟩; ext; /-> head✝ : Lt × Lt;  tail✝ : List (Lt × Lt);  i : tail✝.length < T;  x✝ : I × I  ⊢ fld … b✝ (head✝ :: tail✝) x✝ = 0 b✝ (head✝ :: tail✝) x✝ -/ simp [fld, O, i, i.le, mul_assoc]
    --> len : Y.n = 2 * k + h ∧ k ≤ t + 1 ∧ t + p.n < 16 ∧ 0 < p.n ∧ f.n = 2 * n + h ∧ 0 < n ∧ n ≤ 16
    --> seam : K.Clos h 1 (t + 1 + K.F.n) (K.F * Y * K.G) (K.B ^ h) (K.F * K.B ^ (t + 1) * K.C) (K.C * K.B ^ (t + 1) * K.G) eR
    --> ⊢ t = ↑⟨t, ⋯⟩ ∧ … ∨ …
    · refine .inl ⟨rfl, K.rep.size (fun c l l' a b => ?_) seam⟩
      --> c : Z4;  l' : Lts;  a : List.length l = K.F.n;  b : List.length l' = t + 1
      --> ⊢ (K.shut h 1 (K.F * Y * K.G) (K.B ^ h) - fun x => pair (K.F * K.B ^ (t + 1) * K.C).f (K.C * K.B ^ (t + 1) * K.G).f) c (l ++ l') = (fun x => pair K.F.f K.G.f) l' l * (O c l' - mps K.R.BB (List.take 1 l') * O c (List.drop 1 l'))
      rw [Pi.sub_apply, mul_assoc K.F (_ ^ _), (wrap K.FG).sub (pair_mul K.FG) _ _ a b]
      --> ⊢ (fun x => pair K.F.f K.G.f) l' l * (S Y c - pair (K.B ^ (t + 1) * K.C).f (K.C * K.B ^ (t + 1)).f) l' = …
      have := pair_mul (p := K.B ^ (t + 1)) (f := K.C) (g := K.C) rfl l' [] (by simpa) rfl
      --> this : pair (K.B ^ (t + 1) * K.C).f (K.C * K.B ^ (t + 1)).f (l' ++ []) = (fun x => pair (K.B ^ (t + 1)).f (K.B ^ (t + 1)).f) [] l' * pair K.C.f K.C.f []
      simp only [List.append_nil, ← K.mps_eq b] at this
      --> this : pair (K.B ^ (t + 1) * K.C).f (K.C * K.B ^ (t + 1)).f l' = mps K.R.BB l' * pair K.C.f K.C.f []
      cases l' <;> cases b; simp [O, this, mul_assoc]
    --> i : T < t
    · refine .inr (K.rep.piece K.rep_flat h (fun _ => Sq.op zip) (fun _ => (ext_wrap K.FG (by omega)).sub (ext_wrap K.FG (by grind))) ?_)
      --> ⊢ ∀ (c : Z4), Splits (k + 1) (t + 1 - (k + 1)) (fun l => K.ext h Y - K.ext h (K.B * Y * K.B)) (K.rest h 1 (K.B ^ h) c) fun l => …
      rintro c (_ | ⟨e, l⟩) l' ⟨⟩ b
      --> c : Z4;  e : Lt × Lt;  l : List (Lt × Lt);  l' : Lts
      --> len : Y.n = 2 * l.length + h ∧ l.length ≤ T + 1 ∧ T + p.n < 16 ∧ 0 < p.n ∧ f.n = 2 * n + h ∧ 0 < n ∧ n ≤ 16
      --> zip : K.Dist h 6 7 (l.length + 1 + K.F.n) (K.F * Y * K.G) (K.F * (K.B * Y * K.B) * K.G) β
      --> b : List.length l' = t + 1 - (l.length + 1)
      --> ⊢ (fun l => …) (e :: l ++ l') = (fun l => K.ext h Y - K.ext h (K.B * Y * K.B)) l' (e :: l) * K.rest h 1 (K.B ^ h) c l'
      have := wrap (p := K.B) (c := c) rfl [e] (l ++ l') (by simp) rfl
      --> this : S (K.B * Y * K.B) c ([e] ++ (l ++ l')) = (fun x => pair K.B.f K.B.f) (l ++ l') [e] * S Y c (l ++ l')
      simp only [O]; rw [if_neg (by grind), if_neg (by grind)]
      --> ⊢ S Y c (e :: l ++ l') - mps K.R.BB (List.take 1 (e :: l ++ l')) * S Y c (List.drop 1 (e :: l ++ l')) = (K.ext h Y - K.ext h (K.B * Y * K.B)) (e :: l) * K.rest h 1 (K.B ^ h) c l'
      trans S Y c (e :: l ++ l') - S (K.B * Y * K.B) c (e :: l ++ l')
      --> ⊢ … = S Y c (e :: l ++ l') - S (K.B * Y * K.B) c (e :: l ++ l')
      · simpa using! this.symm
      --> ⊢ S Y c (e :: l ++ l') - S (K.B * Y * K.B) c (e :: l ++ l') = …
      · simp only [S, shut]; rw [ext_append (by grind), ext_append (by grind)]; /-> ⊢ K.ext h Y (e :: l) * K.M h l' * (pick h 1 c * K.right h (K.B ^ h).f) - K.ext h (K.B * Y * K.B) (e :: l) * K.M h l' * (pick h 1 c * K.right h (K.B ^ h).f) = … -/ simp [rest, Matrix.sub_mul, Matrix.mul_assoc]
  --> i : t ≥ 16
  --> ⊢ K.R.Lin (fld (K.rest h 1 (K.B ^ h))) K.flat t Gauge.one (fld (K.shut h 1 (K.B ^ h) (K.B ^ h)) - K.R.fin (fld O)) ….fL
  · refine (left.lin K.rep_one i).mono ?_ le_rfl
    --> ⊢ ∀ (b : Mem) (l : List (Lt × Lt)), l.length = t → … b l = fld (K.shut h 1 (K.B ^ h) (K.B ^ h) - K.shut h 1 (K.C * (K.B * Y * K.B) * K.C) (K.B ^ h)) b l
    rintro b (_ | ⟨e, l⟩) rfl <;> simp at i
    --> b : Mem;  e : Lt × Lt;  l : List (Lt × Lt);  i : 15 ≤ l.length  ⊢ … b (e :: l) = fld … b (e :: l)
    have := wrap (p := K.C * K.B) (q := K.B * K.C) (c := dh b) (by simp) [e] l (by simp) rfl
    --> this : S (K.C * K.B * Y * (K.B * K.C)) (dh b) ([e] ++ l) = (fun x => pair (K.C * K.B).f (K.B * K.C).f) l [e] * S Y (dh b) l
    ext a
    --> a : I × I  ⊢ … b (e :: l) a = fld … b (e :: l) a
    change _ - (mps K.R.XX [e] * O _ l) a _ = _ - S _ _ ([e] ++ l) a _
    --> ⊢ fld (K.shut h 1 (K.B ^ h) (K.B ^ h)) b (e :: l) a - (mps K.R.XX [e] * O (dh b) l) a (b.1.1, b.2.1) = K.shut h 1 (K.B ^ h) (K.B ^ h) (dh b) (e :: l) a (b.1.1, b.2.1) - S (K.C * (K.B * Y * K.B) * K.C) (dh b) ([e] ++ l) a (b.1.1, b.2.1)
    simp only [mul_assoc, O] at this ⊢
    --> this : S (K.C * (K.B * (Y * (K.B * K.C)))) (dh b) ([e] ++ l) = pair (K.C * K.B).f (K.B * K.C).f [e] * S Y (dh b) l
    --> ⊢ … - (mps K.R.XX [e] * if l.length ≤ T then mps K.R.BB l * pair K.C.f K.C.f [] else S Y (dh b) l) a (b.1.1, b.2.1) = … - S (K.C * (K.B * (Y * (K.B * K.C)))) (dh b) ([e] ++ l) a (b.1.1, b.2.1)
    rw [this, if_neg (by omega)]
    --> ⊢ … - (mps K.R.XX [e] * S Y (dh b) l) a (b.1.1, b.2.1) = … - (pair (K.C * K.B).f (K.B * K.C).f [e] * S Y (dh b) l) a (b.1.1, b.2.1)
    simp [Rails.XX, R_eq, pair, Ch.mul_nil, Ch.nil_mul]; /-> ⊢ fld (K.shut h 1 (K.B ^ h) (K.B ^ h)) b (e :: l) a = K.shut h 1 (K.B ^ h) (K.B ^ h) (dh b) (e :: l) a (b.1.1, b.2.1) -/ rfl

def rung {o P Q : Ch} {π} {kr kl κ τ d t : ℝ≥0} {ω : Weights} (hl) (n : o.n = 0 ∧ P.n = 0 ∧ Q.n = 0)
    (inv : Q [] = diagonal π ∧ K.B * (P * Q) = K.B ∧ Q * P * K.B = K.B ∧ Q * (P * o * P) * Q = o) (blk : Blk K.w K.F K.G (o []) kl)
    (hi : Sq (K.norm K.F.n K.F) d ∧ Sq (K.norm K.G.n K.G) d) (lo : Pre K.w 6 Q 6 K.F κ ∧ Pre (flip K.w) 6 Q.rev 6 K.G.rev κ)
    (tr : |Z K.B 0 0 o (K.C * K.C).f - 1| ≤ 1e-9 ∧ |Z K.B 1 0 o (K.C * K.C).f - 1| ≤ 1e-9 ∧ |Z K.B 2 0 (K.C * K.C).f (K.C * K.C).f - 1| ≤ 1e-9)
    (small : ∀ k, a ≤ k + 2 → k < b → ω.Clos k 1 0 (K.B ^ k * P) (P * K.B ^ k) (K.C * K.C) (P * o * P) ((τ * 2) ^ 2))
    (num : τ ≠ 0 ∧ 1.0001 * (K.r ^ 2) ^ 2 ≤ kr ∧ 1 ≤ kl ∧ kr ≤ 2 ∧ kl ≤ 2 ∧ kr * kl = kr * kl ∧
      K.r ^ 2 * K.r₁ ^ 2 * (K.r ^ 2 * (τ ^ 2 * 4 * d ^ 2 * κ ^ 2) + 1e-8) + 1e-8 ≤ t) : Rung K.R ⟨a, b, t, kr * kl, hl⟩ := by
  have r₀ (i) : K.R.R₀ i = (K.C [] * K.C []) i.1 i.2 := Finset.sum_apply ..
  have r₁ (i) : K.R.R₁ i = (∑ e, K.B [e] * (K.C [] * K.C []) * K.B [gl e]) i.1 i.2 := by
    simp only [Rails.R₁, Finset.sum_apply, Matrix.sum_apply, mulVec, dotProduct, r₀, Fintype.sum_prod_type]
    --> ⊢ ∑ c, ∑ x, ∑ x_1, K.R.D c i (x, x_1) * (K.C.f [] * K.C.f []) x x_1 = ∑ c, (K.B.f [c] * (K.C.f [] * K.C.f []) * K.B.f [gl c]) i.1 i.2
    generalize K.C [] * _ = X
    --> X : Matrix I I ℝ
    --> ⊢ ∑ c, ∑ x, ∑ x_1, K.R.D c i (x, x_1) * X x x_1 = ∑ c, (K.B.f [c] * X * K.B.f [gl c]) i.1 i.2
    simp only [mul_apply, sum_mul]; sums 0 1 0; /-> x✝⁵ : Lt;  x✝⁴ : x✝⁵ ∈ univ;  x✝³ : I;  x✝² : x✝³ ∈ univ;  x✝¹ : I;  x✝ : x✝¹ ∈ univ  ⊢ K.R.D x✝⁵ i (x✝¹, x✝³) * X x✝¹ x✝³ = K.B.f [x✝⁵] i.1 x✝¹ * X x✝¹ x✝³ * K.B.f [gl x✝⁵] x✝³ i.2 -/ exact mul_right_comm ..
  have l₀ (i) : K.R.L₀ i = (∑ e, K.B [gl e] * K.C [] * (K.C [] * K.B [e])) i.2 i.1 := by
    simp only [Rails.L₀, Finset.sum_apply, Matrix.sum_apply]
    --> ⊢ ∑ x, ∑ c, outer (K.R.u.X c x) (K.R.v.X c x) i = ∑ c, (K.B.f [gl c] * K.C.f [] * (K.C.f [] * K.B.f [c])) i.2 i.1
    sums 1 0; simp only [outer, R_eq]; /-> x✝³ : Lt;  x✝² : x✝³ ∈ univ;  x✝¹ : I;  x✝ : x✝¹ ∈ univ  ⊢ (K.C.f [] * K.B.f [x✝³]) x✝¹ i.1 * (K.B.f [gl x✝³] * K.C.f [])ᵀ x✝¹ i.2 = (K.B.f [gl x✝³] * K.C.f []) i.2 x✝¹ * (K.C.f [] * K.B.f [x✝³]) x✝¹ i.1 -/ exact mul_comm ..
  refine ⟨fun s t => by simp only [R, wts, ctx]; split; apply K.inv s ⟨t, ‹_›⟩; simp, _, π, kr, kl, κ ^ 2, τ, d ^ 2, num, blk,
    by simpa [R, Rail.half, trace_gram, trace_rev] using! hi,
    fun μ x => ⟨(lo.1 _ x).trans_eq' ?_, (lo.2 _ x).trans_eq' ?_⟩, fun k i j => ?_, ?_⟩
  --> μ : I;  x : I → ℝ  ⊢ qf (gram K.w 6 Q (ctx id μ)) x = qf 1 (π * x)
  iterate 2 simp [qf_gram, n, inv, K.blank, flip, qf_one, mulVec_diagonal]
  --> i : { l := a, l' := b, t := t, k := kr * kl, hl := hl }.l ≤ k + 2
  --> j : k < { l := a, l' := b, t := t, k := kr * kl, hl := hl }.l'
  --> ⊢ Rails.Small π (K.R.E (fun i => o.f [] i.2 i.1) k) (4 * ↑τ ^ 4)
  · have s := (small k i j).le
    --> s : ω.N4 6 0 6 (ω.shut k 1 (K.B ^ k * P) (P * K.B ^ k) - fun x => pair (K.C * K.C).f (P * o * P).f) ≤ ↑((τ * 2) ^ 2) ^ 2
    generalize e : ω.shut k 1 _ _ - _ = X at s
    --> X : Z4 → Lts → Matrix (I × I) (I × I) ℝ
    --> e : (ω.shut k 1 (K.B ^ k * P) (P * K.B ^ k) - fun x => pair (K.C * K.C).f (P * o * P).f) = X
    --> s : ω.N4 6 0 6 X ≤ ↑((τ * 2) ^ 2) ^ 2
    refine ⟨fun c => of fun p q => X c [] (p.1, q.1) (p.2, q.2) / 4, fun c p q => ?_, ?_⟩
    --> c : Z4;  p q : I × I
    --> ⊢ (fun c => of fun p q => X c [] (p.1, q.1) (p.2, q.2) / 4) c p q * π q.1 * π q.2 = K.R.E (fun i => o.f [] i.2 i.1) k c p q
    · obtain _ | k := k; /-> i : { l := a, l' := b, t := t, k := kr * kl, hl := hl }.l ≤ 0 + 2;  j : 0 < { l := a, l' := b, t := t, k := kr * kl, hl := hl }.l';  e : (ω.shut 0 1 (K.B ^ 0 * P) (P * K.B ^ 0) - fun x => pair (K.C * K.C).f (P * o * P).f) = X  ⊢ … = K.R.E (fun i => o.f [] i.2 i.1) 0 c p q -/ cases hl.trans i <;> contradiction
      --> i : { l := a, l' := b, t := t, k := kr * kl, hl := hl }.l ≤ k + 1 + 2
      --> j : k + 1 < { l := a, l' := b, t := t, k := kr * kl, hl := hl }.l'
      --> e : (ω.shut (k + 1) 1 (K.B ^ (k + 1) * P) (P * K.B ^ (k + 1)) - fun x => pair (K.C * K.C).f (P * o * P).f) = X
      --> ⊢ … = K.R.E (fun i => o.f [] i.2 i.1) (k + 1) c p q
      have u (f : Ch) (w i j) : f w i j * π j = (f * Q) w i j := by simp [Ch.mul_nil, n, inv]
      have v (f : Ch) (w i j) : f w i j * π i = (Q * f) w i j := by simp [Ch.nil_mul, n, inv, mul_comm]
      simp only [← e, of_apply, Pi.sub_apply, Matrix.sub_apply, sub_div, sub_mul, Rails.E]
      --> ⊢ ω.shut (k + 1) 1 (K.B ^ (k + 1) * P) (P * K.B ^ (k + 1)) c [] (p.1, q.1) (p.2, q.2) / 4 * π q.1 * π q.2 - pair (K.C * K.C).f (P * o * P).f [] (p.1, q.1) (p.2, q.2) / 4 * π q.1 * π q.2 = (∑ w ∈ ws (k + 1), ind (chg w = c) • mps K.R.D w) p q - ((1 / 4) • vecMulVec K.R.R₀ fun i => o.f [] i.2 i.1) p q
      congr 1
      --> ⊢ ω.shut (k + 1) 1 (K.B ^ (k + 1) * P) (P * K.B ^ (k + 1)) c [] (p.1, q.1) (p.2, q.2) / 4 * π q.1 * π q.2 = (∑ w ∈ ws (k + 1), ind (chg w = c) • mps K.R.D w) p q
      · rw [shut_eq (by simp [n])]
        --> ⊢ (∑ a ∈ ws (k + 1), sel 1 (c - chg a) • Sem.rung ((K.B ^ (k + 1) * P).f (tops [] ++ (a ++ bar (bots [])))) ((P * K.B ^ (k + 1)).f (bar a))) (p.1, q.1) (p.2, q.2) / 4 * π q.1 * π q.2 = …
        simp only [Matrix.sum_apply, sum_div, sum_mul]
        --> ⊢ ∑ i ∈ ws (k + 1), (sel 1 (c - chg i) • Sem.rung ((K.B ^ (k + 1) * P).f (tops [] ++ (i ++ bar (bots [])))) ((P * K.B ^ (k + 1)).f (bar i))) (p.1, q.1) (p.2, q.2) / 4 * π q.1 * π q.2 = ∑ c_1 ∈ ws (k + 1), (ind (chg c_1 = c) • mps K.R.D c_1) p q
        refine sum_ws fun w h => ?_
        --> w : List Lt;  h : w.length = k + 1
        --> ⊢ (sel 1 (c - chg w) • Sem.rung ((K.B ^ (k + 1) * P).f (tops [] ++ (w ++ bar (bots [])))) ((P * K.B ^ (k + 1)).f (bar w))) (p.1, q.1) (p.2, q.2) / 4 * π q.1 * π q.2 = (ind (chg w = c) • mps K.R.D w) p q
        have : mps K.R.D w = _ := .trans (by simp [mps]; rfl) (K.mps_eq (l := w.map fun e => (e, e)) (n := k + 1) (by simpa))
        --> this : mps K.R.D w = pair (K.B ^ (k + 1)).f (K.B ^ (k + 1)).f (List.map (fun e => (e, e)) w)
        have a := u (K.B ^ (k + 1) * P) w p.1 q.1
        --> hl : 16 ≤ a✝
        --> small : ∀ (k : ℕ), a✝ ≤ k + 2 → k < b → ω.Clos k 1 0 (K.B ^ k * P) (P * K.B ^ k) (K.C * K.C) (P * o * P) ((τ * 2) ^ 2)
        --> i : { l := a✝, l' := b, t := t, k := kr * kl, hl := hl }.l ≤ k + 1 + 2
        --> j : k + 1 < { l := a✝, l' := b, t := t, k := kr * kl, hl := hl }.l'
        --> a : (K.B ^ (k + 1) * P).f w p.1 q.1 * π q.1 = (K.B ^ (k + 1) * P * Q).f w p.1 q.1
        have b := v (P * K.B ^ (k + 1)) (bar w) q.2 p.2
        --> small : ∀ (k : ℕ), a✝ ≤ k + 2 → k < b✝ → …
        --> i : { l := a✝, l' := b✝, t := t, k := kr * kl, hl := hl }.l ≤ k + 1 + 2
        --> j : k + 1 < { l := a✝, l' := b✝, t := t, k := kr * kl, hl := hl }.l'
        --> b : (P * K.B ^ (k + 1)).f (bar w) q.2 p.2 * π q.2 = (Q * (P * K.B ^ (k + 1))).f (bar w) q.2 p.2
        conv_rhs at a => rw [pow_succ, mul_assoc, mul_assoc, inv.2.1, ← pow_succ]
        --> a : (K.B ^ (k + 1) * P).f w p.1 q.1 * π q.1 = (K.B ^ (k + 1)).f w p.1 q.1
        conv_rhs at b => rw [pow_succ', ← mul_assoc, ← mul_assoc, inv.2.2.1, ← pow_succ']
        --> b : (P * K.B ^ (k + 1)).f (bar w) q.2 p.2 * π q.2 = (K.B ^ (k + 1)).f (bar w) q.2 p.2
        simp [this, pair, Function.comp_def, ← a, ← b, sel, Sem.rung, ind, sub_eq_zero, eq_comm (a := c), -ite_smul]
        --> ⊢ (if chg w = c then 4 * ((K.B ^ (k + 1) * P).f w p.1 q.1 * (P * K.B ^ (k + 1)).f (bar w) q.2 p.2) else 0) / 4 * π q.1 * π q.2 = if chg w = c then (K.B ^ (k + 1) * P).f w p.1 q.1 * π q.1 * ((P * K.B ^ (k + 1)).f (bar w) q.2 p.2 * π q.2) else 0
        split <;> ring
      --> ⊢ pair (K.C * K.C).f (P * o * P).f [] (p.1, q.1) (p.2, q.2) / 4 * π q.1 * π q.2 = ((1 / 4) • vecMulVec K.R.R₀ fun i => o.f [] i.2 i.1) p q
      · conv_rhs => rw [← inv.2.2.2]
        --> ⊢ … = ((1 / 4) • vecMulVec K.R.R₀ fun i => (Q * (P * o * P) * Q).f [] i.2 i.1) p q
        simp [vecMulVec, r₀, pair, ← u, ← v, Ch.nil_mul K.C0]; /-> ⊢ (K.C.f [] * K.C.f []) p.1 p.2 * (P * o * P).f [] q.2 q.1 / 4 * π q.1 * π q.2 = 4⁻¹ * ((K.C.f [] * K.C.f []) p.1 p.2 * ((P * o * P).f [] q.2 q.1 * π q.2 * π q.1)) -/ ring
    --> ⊢ ∑ h, hs ((fun c => of fun p q => X c [] (p.1, q.1) (p.2, q.2) / 4) h) ≤ 4 * ↑τ ^ 4
    · convert div_le_div_of_nonneg_right s four_pos.le using 1
      --> ⊢ Real.instLE = Real.partialOrder.toLE
      · rfl
      --> ⊢ ∑ h, hs ((fun c => of fun p q => X c [] (p.1, q.1) (p.2, q.2) / 4) h) = ω.N4 6 0 6 X / 4
      · simp only [N4, N, hs, words_zero, sum_singleton, Fintype.sum_prod_type, mul_sum, sum_div]
        --> ⊢ ∑ h, ∑ x, ∑ y, ∑ x_1, ∑ y_1, of (fun p q => X h [] (p.1, q.1) (p.2, q.2) / 4) (x, y) (x_1, y_1) ^ 2 = ∑ x, ∑ x_1, ∑ x_2, ∑ x_3, ∑ i, 1 / 4 * (↑(ω.wt 6 [] (6, 6)) * X x [] (x_1, x_2) (x_3, i) ^ 2) / 4
        sums 0 0 1 0 0; simp [Weights.wt]; /-> x✝⁹ : Z4;  x✝⁸ : x✝⁹ ∈ univ;  x✝⁷ : I;  x✝⁶ : x✝⁷ ∈ univ;  x✝⁵ : I;  x✝⁴ : x✝⁵ ∈ univ;  x✝³ : I;  x✝² : x✝³ ∈ univ;  x✝¹ : I;  x✝ : x✝¹ ∈ univ  ⊢ (X x✝⁹ [] (x✝⁷, x✝⁵) (x✝³, x✝¹) / 4) ^ 2 = 4⁻¹ * X x✝⁹ [] (x✝⁷, x✝⁵) (x✝³, x✝¹) ^ 2 / 4 -/ ring
      --> ⊢ 4 * ↑τ ^ 4 = ↑((τ * 2) ^ 2) ^ 2 / 4
      · push_cast; /-> ⊢ 4 * ↑τ ^ 4 = ((↑τ * 2) ^ 2) ^ 2 / 4 -/ ring
  --> ⊢ |(fun i => o.f [] i.2 i.1) ⬝ᵥ K.R.R₀ - 1| ≤ 1e-9 ∧ |(fun i => o.f [] i.2 i.1) ⬝ᵥ K.R.R₁ - 1| ≤ 1e-9 ∧ |K.R.L₀ ⬝ᵥ K.R.R₁ - 1| ≤ 1e-9
  have (X Y : Mat I I) : ∑ i : I × I, X i.2 i.1 * Y i.1 i.2 = trace (Y * X) := by simp [trace, mul_apply, Fintype.sum_prod_type, mul_comm]
  simp only [dotProduct, r₀, r₁, l₀, this]
  --> ⊢ |(K.C.f [] * K.C.f [] * o.f []).trace - 1| ≤ 1e-9 ∧ |((∑ e, K.B.f [e] * (K.C.f [] * K.C.f []) * K.B.f [gl e]) * o.f []).trace - 1| ≤ 1e-9 ∧ |((∑ e, K.B.f [e] * (K.C.f [] * K.C.f []) * K.B.f [gl e]) * ∑ e, K.B.f [gl e] * K.C.f [] * (K.C.f [] * K.B.f [e])).trace - 1| ≤ 1e-9
  convert tr using 4 <;> simp [Z_zero, sum_words_succ, sq, Ch.mul_eq, sum_mul, mul_sum]
  --> ⊢ ∑ x, ∑ i, trace (K.B.f [i] * (K.C.f [] * K.C.f []) * K.B.f [gl i] * (K.B.f [gl x] * K.C.f [] * (K.C.f [] * K.B.f [x]))) = ∑ x, ∑ e, (K.B.f [x] * K.B.f [e] * (K.C.f [] * K.C.f []) * (K.B.f [gl e] * K.B.f [gl x]) * (K.C.f [] * K.C.f [])).trace
  sums 0 0
  --> x✝³ : Fin 6;  x✝² : x✝³ ∈ univ;  x✝¹ : Lt;  x✝ : x✝¹ ∈ univ
  --> ⊢ trace (K.B.f [x✝¹] * (K.C.f [] * K.C.f []) * K.B.f [gl x✝¹] * (K.B.f [gl x✝³] * K.C.f [] * (K.C.f [] * K.B.f [x✝³]))) = (K.B.f [x✝³] * K.B.f [x✝¹] * (K.C.f [] * K.C.f []) * (K.B.f [gl x✝¹] * K.B.f [gl x✝³]) * (K.C.f [] * K.C.f [])).trace
  simp only [← mul_assoc]
  --> ⊢ trace (K.B.f [x✝¹] * K.C.f [] * K.C.f [] * K.B.f [gl x✝¹] * K.B.f [gl x✝³] * K.C.f [] * K.C.f [] * K.B.f [x✝³]) = (K.B.f [x✝³] * K.B.f [x✝¹] * K.C.f [] * K.C.f [] * K.B.f [gl x✝¹] * K.B.f [gl x✝³] * K.C.f [] * K.C.f []).trace
  rw [trace_mul_comm]; /-> ⊢ (K.B.f [x✝³] * (… * K.C.f [])).trace = … -/ simp only [mul_assoc]

def rail (m : ℕ) := K.C * K.B ^ m * K.C

lemma mat_out (m) : K.R.mat m (fld (K.shut h 1 (K.B ^ h) (K.B ^ h))) * lift m = lift m * K.T K.B h m := by
  ext a b
  --> a : Φ m × Z4;  b : Φ m
  --> ⊢ (K.R.mat m (fld (K.shut h 1 (K.B ^ h) (K.B ^ h))) * lift m) a b = (lift m * K.T K.B h m) a b
  have (c : Z4) (l) : K.shut h 0 (K.B ^ h) (K.B ^ h) 0 l = (1 / 4 : ℝ) • ∑ d, K.shut h 1 (K.B ^ h) (K.B ^ h) (c - d) l := by
    rw [← (Equiv.subLeft c).sum_comp]; /-> ⊢ K.shut h 0 (K.B ^ h) (K.B ^ h) 0 l = (1 / 4) • ∑ i, K.shut h 1 (K.B ^ h) (K.B ^ h) (c - (Equiv.subLeft c) i) l -/ simp [shut, pick, ← smul_sum, ← Matrix.mul_sum, ← Matrix.sum_mul]
  rw [mul_apply, mul_apply, Fintype.sum_prod_type]
  --> ⊢ ∑ x, ∑ y, K.R.mat m … a (x, y) * lift m (x, y) b = ∑ j, lift m a j * K.T K.B h m j b
  simp [Gap.lift, T_eq, Weights.mat, this a.2, Matrix.sum_apply, mul_sum, Wts.mat]
  --> ⊢ ∑ x, √↑(wgt K.R.w (↑a.1.2.1) Gap.blank) / 2 * (√↑(wgt K.R.w' (↑b.2.1) Gap.blank) / 2 * fld (K.shut h 1 (K.B ^ h) (K.B ^ h)) ((a.1.2.2, a.2), b.2.2, x) ((↑a.1.2.1).zip ↑b.2.1) (a.1.1, b.1)) * 2⁻¹ = ∑ x, 2⁻¹ * (K.sf ↑a.1.2.1 * K.sf (bar ↑b.2.1) * (4⁻¹ * K.shut h 1 (K.B ^ h) (K.B ^ h) (a.2 - x) ((↑a.1.2.1).zip ↑b.2.1) (a.1.1, b.1) (a.1.2.2, b.2.2)))
  sums 0; simp [wgt_eq, fld, dh]; /-> x✝¹ : Z4;  x✝ : x✝¹ ∈ univ  ⊢ K.sf ↑a.1.2.1 / 2 * (K.sf (bar ↑b.2.1) / 2 * K.shut h 1 (K.B ^ h) (K.B ^ h) (a.2 - x✝¹) ((↑a.1.2.1).zip ↑b.2.1) (a.1.1, b.1) (a.1.2.2, b.2.2)) * 2⁻¹ = 2⁻¹ * (K.sf ↑a.1.2.1 * K.sf (bar ↑b.2.1) * (4⁻¹ * K.shut h 1 (K.B ^ h) (K.B ^ h) (a.2 - x✝¹) ((↑a.1.2.1).zip ↑b.2.1) (a.1.1, b.1) (a.1.2.2, b.2.2))) -/ ring

lemma vac_eq (m) : K.R.u.vac = K.vec (m + 1) (K.rail (m + 1)) ∧ K.R.v.vac = K.cov (m + 1) (K.rail (m + 1)) := by
  have (w : Wd) : mps K.R.v.B w = ((K.B ^ w.length) (bar w))ᵀ := by induction w <;> simp [pow_succ, Ch.mul_append, *]; /-> head✝ : Lt;  tail✝ : List Lt;  tail_ih✝ : mps K.R.v.B tail✝ = ((K.B ^ tail✝.length).f (bar tail✝))ᵀ  ⊢ K.R.v.B head✝ * ((K.B ^ tail✝.length).f (bar tail✝))ᵀ = (K.B.f [gl head✝])ᵀ * ((K.B ^ tail✝.length).f (bar tail✝))ᵀ -/ rfl
  constructor <;> ext ⟨i, ⟨_ | ⟨e, w⟩, h⟩, j⟩ <;> cases mem_words.1 h
  --> i j : I;  e : Lt;  w : List Lt;  h : e :: w ∈ ws (w.length + 1)
  --> ⊢ K.R.u.vac (i, ⟨e :: w, h⟩, j) = K.vec (w.length + 1) (K.rail (w.length + 1)).f (i, ⟨e :: w, h⟩, j)
  all_goals
    rw [Half.vac, mulVec_mulVec]
    refine congrArg₂ (· * ·) (by simp only [wgt_eq]; try rfl) ?_
    rw [show ∀ X Y : Mat I I, (X *ᵥ Yᵀ j) i = (X * Y) i j from fun _ _ => rfl]
  --> ⊢ (K.R.u.X (↑(i, ⟨e :: w, h⟩, j).2.1).headI * mps K.R.u.B (↑(i, ⟨e :: w, h⟩, j).2.1).tail * K.R.u.X') i j = (K.rail (w.length + 1)).f ↑(i, ⟨e :: w, h⟩, j).2.1 (i, ⟨e :: w, h⟩, j).1 (i, ⟨e :: w, h⟩, j).2.2
  · simp [K.R_eq e, rail, Ch.mul_nil, Ch.nil_mul, Ch.pow_eq, mul_assoc]; /-> ⊢ (K.C.f [] * (K.B.f [e] * (mps K.R.u.B w * K.C.f []))) i j = (K.C.f [] * (K.B.f [e] * (mps (fun x => K.B.f [x]) w * K.C.f []))) i j -/ rfl
  --> ⊢ (K.R.v.X (↑(i, ⟨e :: w, h⟩, j).2.1).headI * mps K.R.v.B (↑(i, ⟨e :: w, h⟩, j).2.1).tail * K.R.v.X') i j = (K.rail (w.length + 1)).f (↑(turn (i, ⟨e :: w, h⟩, j)).2.1) (turn (i, ⟨e :: w, h⟩, j)).1 (turn (i, ⟨e :: w, h⟩, j)).2.2
  · rw [this]; simp [K.R_eq e, rail, Ch.mul_nil, Ch.nil_mul, pow_succ, Ch.mul_append, ← transpose_mul]; /-> ⊢ (K.C.f [] * ((K.B ^ w.length).f (bar w) * (K.B.f [gl e] * K.C.f []))) j i = (K.C.f [] * ((K.B ^ w.length).f (bar w) * K.B.f [gl e]) * K.C.f []) j i -/ simp only [mul_assoc]

end Track
end
end Sem

end

section -- S.Hard


/-! The model is the one of `Tet.Zhard` in another basis. -/

namespace Sem
open Finset Matrix Gap
noncomputable section
set_option maxHeartbeats 200000

variable {K K' : Type} {S : Finset K'} {T : Finset K} {P : K → K → ℝ} {A : Lt → Lt → ℝ} {c : ℝ} {n m : ℕ} {a b : Wd}

def tp (A : Lt → Lt → ℝ) (a b : Wd) := (a.zipWith A b).prod
@[simp] lemma tp_nil : tp A [] b = 1 := rfl
@[simp] lemma tp_cons {i j} : tp A (i :: a) (j :: b) = A i j * tp A a b := rfl

def cl (T : Finset K) (L R : K → ℝ) (f : K → K → ℝ) := ∑ u ∈ T, ∑ s ∈ T, L u * R s * f u s
def cj (T) (P : K → K → ℝ) (f u s) := cl T (P u) (P · s) f
def Invol (T : Finset K) (P : K → K → ℝ) := ∀ u ∈ T, ∀ s ∈ T, ∑ v ∈ T, P u v * P v s = ind (u = s)
def Conj (S T A P c) (X X' : Vx K' K) := ∀ i ∈ S, ∀ u ∈ T, ∀ j ∈ S, ∀ s ∈ T,
  X' i u j s = c * cj S A (fun i j => cj T P (X i · j) u s) i j

lemma cl_comm (L R U B) (X : Vx K' K) : cl S L R (fun i j => cl T U B (X i · j)) = cl T U B fun u s => cl S L R (X · u · s) := by
  simp only [cl, mul_sum]; sums 2 2 0 0; /-> x✝⁷ : K;  x✝⁶ : x✝⁷ ∈ T;  x✝⁵ : K;  x✝⁴ : x✝⁵ ∈ T;  x✝³ : K';  x✝² : x✝³ ∈ S;  x✝¹ : K';  x✝ : x✝¹ ∈ S  ⊢ L x✝³ * R x✝¹ * (U x✝⁷ * B x✝⁵ * X x✝³ x✝⁷ x✝¹ x✝⁵) = U x✝⁷ * B x✝⁵ * (L x✝³ * R x✝¹ * X x✝³ x✝⁷ x✝¹ x✝⁵) -/ ring
lemma cl_congr {L R f g} (h : ∀ u ∈ T, ∀ s ∈ T, f u s = g u s) : cl T L R f = cl T L R g := by simp +contextual [cl, h]
lemma cl_mul (L R f) : cl T L R (fun u s => c * f u s) = c * cl T L R f := by simp [cl, mul_sum, mul_left_comm c]

lemma Conj.sw {A X X'} (h : Conj S T A P c X X') : Conj T S P A c (sw X) (sw X') :=
  fun _ a _ b _ d _ e => (h _ b _ a _ e _ d).trans (congrArg _ (cl_comm ..))

lemma Invol.tp (h : Invol univ A) : Invol (ws n) (tp A) := fun a p b q => by
  --> ⊢ ∑ v ∈ ws n, Sem.tp A a v * Sem.tp A v b = ind (a = b)
  induction n generalizing a b with
  --> p : a ∈ ws 0;  q : b ∈ ws 0  ⊢ ∑ v ∈ ws 0, Sem.tp A a v * Sem.tp A v b = ind (a = b)
  | zero => simp_all
  | succ n ih =>
    --> ih : ∀ a ∈ ws n, ∀ b ∈ ws n, ∑ v ∈ ws n, Sem.tp A a v * Sem.tp A v b = ind (a = b)
    --> p : a ∈ ws (n + 1);  q : b ∈ ws (n + 1)
    --> ⊢ ∑ v ∈ ws (n + 1), Sem.tp A a v * Sem.tp A v b = ind (a = b)
    cases a <;> cases b <;> simp at p q
    --> head✝¹ head✝ : Lt;  p : tail✝¹.length = n;  q : tail✝.length = n
    --> ⊢ ∑ v ∈ ws (n + 1), Sem.tp A (head✝¹ :: tail✝¹) v * Sem.tp A v (head✝ :: tail✝) = ind (head✝¹ :: tail✝¹ = head✝ :: tail✝)
    simp [sum_words_succ, mul_mul_mul_comm _ (Sem.tp ..), ← sum_mul_sum, h _ _ _, ih, p, q, ind_and]

lemma Invol.mul (h : Invol T P) (f g u s) :
    ∑ v ∈ T, cj T P f u v * cj T P g v s = cj T P (fun u s => ∑ v ∈ T, f u v * g v s) u s := by
  trans cj T P (fun u s => ∑ x ∈ T, ∑ y ∈ T, (∑ v ∈ T, P x v * P v y) * (f u x * g y s)) u s
  --> ⊢ … = cj T P (fun u s => ∑ x ∈ T, ∑ y ∈ T, (∑ v ∈ T, P x v * P v y) * (f u x * g y s)) u s
  · simp only [cj, cl, mul_sum, sum_mul]; sums 3 2 2 1 0; /-> x✝⁸ : x✝⁹ ∈ T;  x✝⁶ : x✝⁷ ∈ T;  x✝⁴ : x✝⁵ ∈ T;  x✝² : x✝³ ∈ T;  x✝ : x✝¹ ∈ T  ⊢ P u x✝⁹ * P x✝⁵ x✝¹ * f x✝⁹ x✝⁵ * (P x✝¹ x✝³ * P x✝⁷ s * g x✝³ x✝⁷) = P u x✝⁹ * P x✝⁷ s * (P x✝⁵ x✝¹ * P x✝¹ x✝³ * (f x✝⁹ x✝⁵ * g x✝³ x✝⁷)) -/ ring
  --> ⊢ cj T P (fun u s => ∑ x ∈ T, ∑ y ∈ T, (∑ v ∈ T, P x v * P v y) * (f u x * g y s)) u s = …
  · simp +contextual [h _ _ _]

lemma Conj.pile {X X'} (h : Conj univ T A P c X X') (k : Invol T P) : Conj (ws n) T (tp A) P (c ^ n) (pile T X) (pile T X') := by
  intro a p u q b r s t
  --> a : List Lt;  p : a ∈ ws n;  u : K;  q : u ∈ T;  b : List Lt;  r : b ∈ ws n;  s : K;  t : s ∈ T
  --> ⊢ Sem.pile T X' a u b s = c ^ n * cj (ws n) (tp A) (fun i j => cj T P (fun x => Sem.pile T X i x j) u s) a b
  induction n generalizing a b u with
  --> p : a ∈ ws 0;  r : b ∈ ws 0
  --> ⊢ Sem.pile T X' a u b s = c ^ 0 * cj (ws 0) (tp A) (fun i j => cj T P (fun x => Sem.pile T X i x j) u s) a b
  | zero => simp at p r; /-> p : a = [];  r : b = [] -/ simpa +contextual [p, r, cj, cl] using (k u q s t).symm
  | succ n ih =>
    --> ih : ∀ a ∈ ws n, ∀ u ∈ T, ∀ b ∈ ws n, Sem.pile T X' a u b s = c ^ n * cj (ws n) (tp A) (fun i j => cj T P (fun x => Sem.pile T X i x j) u s) a b
    --> p : a ∈ ws (n + 1);  r : b ∈ ws (n + 1)
    --> ⊢ Sem.pile T X' a u b s = c ^ (n + 1) * cj (ws (n + 1)) (tp A) … a b
    obtain _ | ⟨i, a⟩ := a <;> obtain _ | ⟨j, b⟩ := b <;> simp at p r
    --> i j : Lt;  p : a.length = n;  r : b.length = n
    --> ⊢ Sem.pile T X' (i :: a) u (j :: b) s = c ^ (n + 1) * cj (ws (n + 1)) (tp A) … (i :: a) (j :: b)
    simp +contextual [h, ih, p, r, h _ _ u q _, cj.eq_1 (ws _), cj.eq_1 univ, cl, sum_words_succ, ← k.mul, mul_sum, sum_mul]
    --> ⊢ ∑ x ∈ T, ∑ x_1 ∈ ws n, ∑ x_2 ∈ ws n, ∑ x_3, ∑ i_1, c * (A i x_3 * A i_1 j * cj T P (fun x => X x_3 x i_1) u x) * (c ^ n * (tp A a x_1 * tp A x_2 b * cj T P (fun x => Sem.pile T X x_1 x x_2) x s)) = ∑ x, ∑ x_1 ∈ ws n, ∑ x_2, ∑ x_3 ∈ ws n, ∑ i_1 ∈ T, c ^ (n + 1) * (A i x * tp A a x_1 * (A x_2 j * tp A x_3 b) * (cj T P (fun u => X x u x_2) u i_1 * cj T P (fun v => Sem.pile T X x_1 v x_3) i_1 s))
    sums 3 1 2 1 0; /-> x✝⁸ : x✝⁹ ∈ univ;  x✝⁶ : x✝⁷ ∈ ws n;  x✝⁴ : x✝⁵ ∈ univ;  x✝² : x✝³ ∈ ws n;  x✝ : x✝¹ ∈ T  ⊢ c * (A i x✝⁹ * A x✝⁵ j * cj T P (fun x => X x✝⁹ x x✝⁵) u x✝¹) * (c ^ n * (tp A a x✝⁷ * tp A x✝³ b * cj T P (fun x => Sem.pile T X x✝⁷ x x✝³) x✝¹ s)) = c ^ (n + 1) * (A i x✝⁹ * tp A a x✝⁷ * (A x✝⁵ j * tp A x✝³ b) * (cj T P (fun u => X x✝⁹ u x✝⁵) u x✝¹ * cj T P (fun v => Sem.pile T X x✝⁷ v x✝³) x✝¹ s)) -/ ring

def pv (L : Lt → ℝ) (a : Wd) := (a.map L).prod
@[simp] lemma pv_nil {L} : pv L [] = 1 := rfl
@[simp] lemma pv_cons {L i} : pv L (i :: a) = L i * pv L a := rfl

lemma sum_pv (L) (h : b ∈ ws n) : ∑ a ∈ ws n, pv L a * tp A a b = pv (L ᵥ* of A) b ∧
    ∑ a ∈ ws n, tp A b a * pv L a = pv (of A *ᵥ L) b := by
  obtain rfl := mem_words.1 h
  --> h : b ∈ ws (List.length b)
  --> ⊢ ∑ a ∈ ws (List.length b), pv L a * tp A a b = pv (L ᵥ* of A) b ∧ ∑ a ∈ ws (List.length b), tp A b a * pv L a = pv (of A *ᵥ L) b
  induction b <;> simp_all [sum_words_succ, mul_mul_mul_comm _ (tp ..), mul_mul_mul_comm _ (pv ..), ← sum_mul_sum, vecMul, mulVec, dotProduct]

lemma cl_cj (L R f) : cl (ws n) (pv L) (pv R) (cj (ws n) (tp A) f) = cl (ws n) (pv (L ᵥ* of A)) (pv (of A *ᵥ R)) f := by
  refine .trans ?_ (sum_congr rfl fun _ h => sum_congr rfl fun _ k => by rw [← (sum_pv L h).1, ← (sum_pv R k).2])
  --> ⊢ … = ∑ x ∈ ws n, ∑ x_1 ∈ ws n, ((∑ a ∈ ws n, pv L a * tp A a x) * ∑ a ∈ ws n, tp A x_1 a * pv R a) * f x x_1
  simp only [cj, cl, mul_sum, sum_mul]; sums 2 2 1 0; /-> x✝⁷ : List Lt;  x✝⁶ : x✝⁷ ∈ ws n;  x✝⁵ : List Lt;  x✝⁴ : x✝⁵ ∈ ws n;  x✝³ : List Lt;  x✝² : x✝³ ∈ ws n;  x✝¹ : List Lt;  x✝ : x✝¹ ∈ ws n  ⊢ pv L x✝¹ * pv R x✝³ * (tp A x✝¹ x✝⁷ * tp A x✝⁵ x✝³ * f x✝⁷ x✝⁵) = pv L x✝¹ * tp A x✝¹ x✝⁷ * (tp A x✝⁵ x✝³ * pv R x✝³) * f x✝⁷ x✝⁵ -/ ring

lemma sum_ofFn (f : Wd → ℝ) : ∑ a ∈ ws n, f a = ∑ a : Fin n → Lt, f (.ofFn a) := by
  induction n generalizing f <;> simp [sum_words_succ, Tet.sum_cons, *]

lemma sum_path [Fintype K] [DecidableEq K] (A : Fin n → Mat K K) (L R) :
    ∑ h : Fin (n + 1) → K, L (h 0) * R (h (.last n)) * ∏ x, A x (h x.castSucc) (h x.succ) = cl univ L R (List.ofFn A).prod := by
  induction n generalizing L with
  --> A : Fin 0 → Mat K K
  --> ⊢ ∑ h, L (h 0) * R (h (Fin.last 0)) * ∏ x, A x (h x.castSucc) (h x.succ) = cl univ L R (List.ofFn A).prod
  | zero => rw [Tet.sum_cons]; /-> ⊢ ∑ a, ∑ h, L (Fin.cons a h 0) * R (Fin.cons a h (Fin.last 0)) * ∏ x, A x (Fin.cons a h x.castSucc) (Fin.cons a h x.succ) = cl univ L R (List.ofFn A).prod -/ simp [cl, one_apply]
  | succ n ih =>
    --> ih : ∀ (A : Fin n → Mat K K) (L : K → ℝ), ∑ h, L (h 0) * R (h (Fin.last n)) * ∏ x, A x (h x.castSucc) (h x.succ) = cl univ L R (List.ofFn A).prod
    --> A : Fin (n + 1) → Mat K K
    --> ⊢ ∑ h, L (h 0) * R (h (Fin.last (n + 1))) * ∏ x, A x (h x.castSucc) (h x.succ) = cl univ L R (List.ofFn A).prod
    trans ∑ u, L u * cl univ (A 0 u) R (List.ofFn (A ·.succ)).prod
    --> ⊢ … = ∑ u, L u * cl univ (A 0 u) R (List.ofFn fun x => A x.succ).prod
    · rw [Tet.sum_cons]; simp [← ih, Fin.prod_univ_succ, mul_sum]; sums 0 0; /-> x✝³ : K;  x✝² : x✝³ ∈ univ;  x✝¹ : Fin (n + 1) → K;  x✝ : x✝¹ ∈ univ  ⊢ L x✝³ * R (x✝¹ (Fin.last n)) * (A 0 x✝³ (x✝¹ 0) * ∏ x, A x.succ (x✝¹ x.castSucc) (x✝¹ x.succ)) = L x✝³ * (A 0 x✝³ (x✝¹ 0) * R (x✝¹ (Fin.last n)) * ∏ x, A x.succ (x✝¹ x.castSucc) (x✝¹ x.succ)) -/ ring
    --> ⊢ ∑ u, L u * cl univ (A 0 u) R (List.ofFn fun x => A x.succ).prod = cl univ L R (List.ofFn A).prod
    · simp [cl, mul_apply, mul_sum]; sums 0 1 0; /-> x✝⁵ : K;  x✝⁴ : x✝⁵ ∈ univ;  x✝³ : K;  x✝² : x✝³ ∈ univ;  x✝¹ : K;  x✝ : x✝¹ ∈ univ  ⊢ L x✝⁵ * (A 0 x✝⁵ x✝¹ * R x✝³ * (List.ofFn fun x => A x.succ).prod x✝¹ x✝³) = L x✝⁵ * R x✝³ * (A 0 x✝⁵ x✝¹ * (List.ofFn fun x => A x.succ).prod x✝¹ x✝³) -/ ring

lemma Znet_eq (X L U R B) :
    Tet.Znet X L U R B m n = cl (ws m) (pv U) (pv B) fun u s => cl (ws n) (pv L) (pv R) (grid X m · u · s) := by
  have a (m) (u s : Fin m → Lt) (i j) : line X i (.ofFn u) j (.ofFn s) = (List.ofFn fun x => of (X · (u x) · (s x))).prod i j := by
    induction m generalizing i <;> simp_all [one_apply, mul_apply, ind]
  let T : Mat (Fin m → Lt) (Fin m → Lt) := of fun u s => cl univ L R (line X · (.ofFn u) · (.ofFn s))
  have b (u s) : cl (ws n) (pv L) (pv R) (grid X m · (.ofFn u) · (.ofFn s)) = (List.ofFn fun _ : Fin n => T).prod u s := by
    induction n generalizing u with
    --> ⊢ (cl (ws 0) (pv L) (pv R) …) = (List.ofFn fun x => T).prod u s
    | zero => simp [cl, one_apply, ind_eq]
    | succ n ih =>
      --> ih : ∀ (u : Fin m → Lt), (cl (ws n) (pv L) (pv R) fun x1 x2 => grid X m x1 (List.ofFn u) x2 (List.ofFn s)) = (List.ofFn fun x => T).prod u s
      --> ⊢ (cl (ws (n + 1)) (pv L) (pv R) …) = (List.ofFn fun x => T).prod u s
      simp only [List.ofFn_succ, List.prod_cons, mul_apply, ← ih]
      --> ⊢ … = ∑ x, T u x * cl (ws n) (pv L) (pv R) fun x1 x2 => grid X m x1 (List.ofFn x) x2 (List.ofFn s)
      simp only [cl, sum_words_succ, T, pile, sum_ofFn (n := m), of_apply, mul_sum, sum_mul, pv_cons]; sums 4 1 2 0 0; ring
  --> b : ∀ (u s : Fin m → Lt), (cl (ws n) (pv L) (pv R) fun x1 x2 => grid X m x1 (List.ofFn u) x2 (List.ofFn s)) = (List.ofFn fun x => T).prod u s
  simp only [cl.eq_1 (ws m), sum_ofFn, b]
  --> ⊢ Tet.Znet X L U R B m n = ∑ x, ∑ x_1, pv U (List.ofFn x) * pv B (List.ofFn x_1) * (List.ofFn fun x => T).prod x x_1
  refine .trans ?_ (sum_path ..)
  --> ⊢ Tet.Znet X L U R B m n = ∑ h, pv U (List.ofFn (h 0)) * pv B (List.ofFn (h (Fin.last n))) * ∏ x, T (h x.castSucc) (h x.succ)
  simp only [T, a, of_apply, ← sum_path, Fintype.prod_sum, mul_sum]
  --> ⊢ Tet.Znet X L U R B m n = ∑ x, ∑ i, pv U (List.ofFn (x 0)) * pv B (List.ofFn (x (Fin.last n))) * ∏ i_1, L (i i_1 0) * R (i i_1 (Fin.last m)) * ∏ x_1, X (i i_1 x_1.castSucc) (x i_1.castSucc x_1) (i i_1 x_1.succ) (x i_1.succ x_1)
  refine sum_comm.trans <| Fintype.sum_equiv (.piComm _) _ _ fun _ => sum_congr rfl fun _ _ => ?_
  --> x✝² : Fin m → Fin (n + 1) → Lt;  x✝¹ : Fin n → Fin (m + 1) → Lt;  x✝ : x✝¹ ∈ univ  ⊢ (long)
  simp [pv, List.prod_ofFn, prod_mul_distrib, prod_comm (γ := Fin n), Function.swap]; /-> ⊢ ((∏ x, L (x✝¹ x 0)) * ∏ x, R (x✝¹ x (Fin.last m))) * ((∏ x, U (x✝² x 0)) * ∏ x, B (x✝² x (Fin.last n))) * ∏ x, ∏ y, X (x✝¹ y x.castSucc) (x✝² x y.castSucc) (x✝¹ y x.succ) (x✝² x y.succ) = ((∏ x, U (x✝² x 0)) * ∏ x, B (x✝² x (Fin.last n))) * (((∏ x, L (x✝¹ x 0)) * ∏ x, R (x✝¹ x (Fin.last m))) * ∏ y, ∏ x, X (x✝¹ x y.castSucc) (x✝² y x.castSucc) (x✝¹ x y.succ) (x✝² y x.succ)) -/ ring

class Soft extends Model where
  A : Lt → Lt → ℝ
  c : ℝ
  c0 : 0 < c
  inv : Invol univ A
  sym : ∀ i j, A (gl i) j = A (gl j) i
  graded : ∀ {i j}, A i j ≠ 0 → ch (gl i) = ch j
  conj : Conj univ univ A (flip A) c Tet.hard V

variable [S : Soft]

lemma Soft.inv' : Invol univ (flip S.A) := fun u p s q => by simpa [flip, mul_comm, eq_comm] using S.inv s q u p
lemma Soft.line : Conj univ (ws m) S.A (tp (flip S.A)) (S.c ^ m) (line Tet.hard) (line V) := (S.conj.sw.pile S.inv).sw
lemma Soft.grid : Conj (ws n) (ws m) (tp S.A) (tp (flip S.A)) ((S.c ^ m) ^ n) (grid Tet.hard m) (grid V m) := S.line.pile S.inv'.tp

lemma Soft.net (L U R B) : Tet.Znet V L U R B m n =
    (S.c ^ m) ^ n * Tet.Znet Tet.hard (L ᵥ* of S.A) (U ᵥ* of (flip S.A)) (of S.A *ᵥ R) (of (flip S.A) *ᵥ B) m n := by
  rw [Znet_eq, Znet_eq, cl_congr fun u p s q => cl_congr fun a r b t => S.grid a r u p b t s q]
  --> ⊢ (cl (ws m) (pv U) (pv B) fun u s => cl (ws n) (pv L) (pv R) fun a b => (c ^ m) ^ n * cj (ws n) (tp A) (fun i j => cj (ws m) (tp (flip A)) (fun x => Sem.grid Tet.hard m i x j) u s) a b) = (c ^ m) ^ n * cl (ws m) (pv (U ᵥ* of (flip A))) (pv (of (flip A) *ᵥ B)) fun u s => cl (ws n) (pv (L ᵥ* of A)) (pv (of A *ᵥ R)) fun x1 x2 => Sem.grid Tet.hard m x1 u x2 s
  simp only [cl_mul, cl_cj]
  --> ⊢ ((c ^ m) ^ n * cl (ws m) (pv U) (pv B) fun u s => cl (ws n) (pv (L ᵥ* of A)) (pv (of A *ᵥ R)) fun i j => …) = …
  rw [cl_comm, cl_comm (S := ws m)]; /-> ⊢ ((c ^ m) ^ n * cl (ws n) (pv (L ᵥ* of A)) (pv (of A *ᵥ R)) fun u s => cl (ws m) (pv U) (pv B) fun x1 x2 => cj (ws m) (tp (flip A)) (fun x => Sem.grid Tet.hard m u x s) x1 x2) = (c ^ m) ^ n * cl (ws n) (pv (L ᵥ* of A)) (pv (of A *ᵥ R)) fun u s => cl (ws m) (pv (U ᵥ* of (flip A))) (pv (of (flip A) *ᵥ B)) fun x1 x2 => Sem.grid Tet.hard m u x1 s x2 -/ simp only [cl_cj]

lemma hard_le {u s} (p : a ∈ ws n) (q : u ∈ ws m) (r : b ∈ ws n) (t : s ∈ ws m) : |grid Tet.hard m a u b s| ≤ Tet.Zhard m n := by
  have z : ∀ a u b s, 0 ≤ grid Tet.hard m a u b s :=
    pile_nonneg fun _ _ _ _ => pile_nonneg (fun _ _ _ _ => by simp [Tet.hard, div_nonneg]) ..
  have o (f : Lt → Lt) (a) : 1 ≤ pv (Tet.mult <| f ·) a := by
    induction a <;> simp [one_le_mul_of_one_le_of_one_le, (by decide : ∀ s, 1 ≤ Tet.mult s), *]
  have k {n a b} (g g' : Lt → Lt) {f} (z : ∀ a b, 0 ≤ f a b) (p : a ∈ ws n) (q : b ∈ ws n) :
      f a b ≤ cl (ws n) (pv (Tet.mult <| g ·)) (pv (Tet.mult <| g' ·)) f := by
    grw [single_le_sum (fun b _ => z a b) q, single_le_sum (fun a _ => sum_nonneg (s := ws n) fun b _ => z a b) p, cl]
    --> ⊢ ∑ x ∈ ws n, ∑ i ∈ ws n, f x i ≤ ∑ u ∈ ws n, ∑ s ∈ ws n, pv (fun x => ↑(Tet.mult (g x))) u * pv (fun x => ↑(Tet.mult (g' x))) s * f u s
    gcongr; /-> p✝ : a✝² ∈ ws n✝;  x : List Lt;  a✝¹ : x ∈ ws n;  i : List Lt;  a✝ : i ∈ ws n  ⊢ f x i ≤ pv (fun x => ↑(Tet.mult (g x))) x * pv (fun x => ↑(Tet.mult (g' x))) i * f x i -/ exact le_mul_of_one_le_left (z ..) (one_le_mul_of_one_le_of_one_le (o ..) (o ..))
  rw [abs_of_nonneg (z ..), Tet.Zhard, Znet_eq]
  --> ⊢ grid Tet.hard m a u b s ≤ cl (ws m) (pv fun s => ↑(Tet.mult (gl s))) (pv fun x => ↑(Tet.mult x)) fun u s => cl (ws n) (pv fun x => ↑(Tet.mult x)) (pv fun s => ↑(Tet.mult (gl s))) fun x1 x2 => grid Tet.hard m x1 u x2 s
  have l (u s) := k id gl (z · u · s) p r
  --> l : ∀ (u s : List Lt), grid Tet.hard m a u b s ≤ cl (ws n) (pv fun x => ↑(Tet.mult (id x))) (pv fun x => ↑(Tet.mult (gl x))) fun x1 x2 => grid Tet.hard m x1 u x2 s
  exact (l u s).trans (k gl id (fun u s => (z ..).trans (l u s)) q t)

end
end Sem

end

section -- S.Limit



/-! Three frames give the free energy. -/

namespace Sem
open Finset Matrix Gap Weights Filter Topology Norms.Frobenius
open scoped NNReal
noncomputable section
set_option maxHeartbeats 200000

variable {h m n : ℕ} {a b x y M : ℝ} {B f g : Ch}

lemma square_growth {ζ : ℕ → ℕ → ℝ} {d} (s : ∀ i j, ζ i j = ζ j i) (h : ∀ j, ∀ i ≤ j + 2, |ζ i (j + 2) - 2 * ζ i (j + 1) + ζ i j| ≤ d * (1 / 2) ^ j) (i) :
    |ζ i i - ζ 0 0 - 2 * i * (ζ 0 1 - ζ 0 0) - i ^ 2 * (ζ 0 0 - 2 * ζ 0 1 + ζ 1 1)| ≤ 5 * d * i ^ 2 := by
  let κ (i) := ζ i i - 2 * ζ i (i + 1) + ζ (i + 1) (i + 1)
  refine And.left (b := |κ i - κ 0| ≤ 4 * d * (1 - (1 / 2) ^ i) ∧ |ζ i (i + 1) - ζ i i - ζ 0 1 + ζ 0 0 - i * κ 0| ≤ 5 * d * i) ?_
  --> ⊢ … ∧ |κ i - κ 0| ≤ 4 * d * (1 - (1 / 2) ^ i) ∧ |ζ i (i + 1) - ζ i i - ζ 0 1 + ζ 0 0 - ↑i * κ 0| ≤ 5 * d * ↑i
  induction i with
  --> ⊢ |ζ 0 0 - ζ 0 0 - 2 * ↑0 * (ζ 0 1 - ζ 0 0) - ↑0 ^ 2 * (ζ 0 0 - 2 * ζ 0 1 + ζ 1 1)| ≤ 5 * d * ↑0 ^ 2 ∧ |κ 0 - κ 0| ≤ 4 * d * (1 - (1 / 2) ^ 0) ∧ |ζ 0 (0 + 1) - ζ 0 0 - ζ 0 1 + ζ 0 0 - ↑0 * κ 0| ≤ 5 * d * ↑0
  | zero => simp
  | succ i ih =>
    --> ih : |ζ i i - ζ 0 0 - 2 * ↑i * (ζ 0 1 - ζ 0 0) - ↑i ^ 2 * (ζ 0 0 - 2 * ζ 0 1 + ζ 1 1)| ≤ 5 * d * ↑i ^ 2 ∧ |κ i - κ 0| ≤ 4 * d * (1 - (1 / 2) ^ i) ∧ |ζ i (i + 1) - ζ i i - ζ 0 1 + ζ 0 0 - ↑i * κ 0| ≤ 5 * d * ↑i
    --> ⊢ |ζ (i + 1) (i + 1) - ζ 0 0 - 2 * ↑(i + 1) * (ζ 0 1 - ζ 0 0) - ↑(i + 1) ^ 2 * (ζ 0 0 - 2 * ζ 0 1 + ζ 1 1)| ≤ 5 * d * ↑(i + 1) ^ 2 ∧ |κ (i + 1) - κ 0| ≤ 4 * d * (1 - (1 / 2) ^ (i + 1)) ∧ |ζ (i + 1) (i + 1 + 1) - ζ (i + 1) (i + 1) - ζ 0 1 + ζ 0 0 - ↑(i + 1) * κ 0| ≤ 5 * d * ↑(i + 1)
    have z (j) := (abs_nonneg _).trans (h j _ le_rfl)
    --> z : ∀ (j : ℕ), 0 ≤ d * (1 / 2) ^ j
    have k (k) (l : k ≤ 2 := by decide) := abs_le.1 (h i (i + k) (by omega))
    --> k : ∀ (k : ℕ), autoParam (k ≤ 2) square_growth._auto_1_1 → -(d * (1 / 2) ^ i) ≤ ζ (i + k) (i + 2) - 2 * ζ (i + k) (i + 1) + ζ (i + k) i ∧ ζ (i + k) (i + 2) - 2 * ζ (i + k) (i + 1) + ζ (i + k) i ≤ d * (1 / 2) ^ i
    have := And.intro (k 0) (And.intro (k 1) (k 2))
    simp only [abs_le, κ, add_zero, zero_add, s (i + 1) i, s (i + 2) i, s (i + 2) (i + 1), Nat.cast_succ, pow_succ _ i] at ih this ⊢
    specialize z i
    --> z : 0 ≤ d * (1 / 2) ^ i  ⊢ (long)
    obtain ⟨⟨a, b⟩, ⟨c, e⟩, f, g⟩ := ih
    --> a : -(5 * d * ↑i ^ 2) ≤ ζ i i - ζ 0 0 - 2 * ↑i * (ζ 0 1 - ζ 0 0) - ↑i ^ 2 * (ζ 0 0 - 2 * ζ 0 1 + ζ 1 1)
    --> b : ζ i i - ζ 0 0 - 2 * ↑i * (ζ 0 1 - ζ 0 0) - ↑i ^ 2 * (ζ 0 0 - 2 * ζ 0 1 + ζ 1 1) ≤ 5 * d * ↑i ^ 2
    --> c : -(4 * d * (1 - (1 / 2) ^ i)) ≤ ζ i i - 2 * ζ i (i + 1) + ζ (i + 1) (i + 1) - (ζ 0 0 - 2 * ζ 0 1 + ζ 1 1)
    --> e : ζ i i - 2 * ζ i (i + 1) + ζ (i + 1) (i + 1) - (ζ 0 0 - 2 * ζ 0 1 + ζ 1 1) ≤ 4 * d * (1 - (1 / 2) ^ i)
    --> f : -(5 * d * ↑i) ≤ ζ i (i + 1) - ζ i i - ζ 0 1 + ζ 0 0 - ↑i * (ζ 0 0 - 2 * ζ 0 1 + ζ 1 1)
    --> g : ζ i (i + 1) - ζ i i - ζ 0 1 + ζ 0 0 - ↑i * (ζ 0 0 - 2 * ζ 0 1 + ζ 1 1) ≤ 5 * d * ↑i  ⊢ (long)
    exact ⟨by constructor <;> linarith only [a, b, c, e, f, g, z], by and_intros <;> linarith⟩

lemma square_limit {y : ℕ → ℝ} {c d κ : ℝ} (t : Tendsto y atTop (𝓝 x))
    (k : ∀ i : ℕ, |y i * ((n + i) * h) ^ 2 - a - 2 * i * b - i ^ 2 * κ| ≤ d * i ^ 2 + c * ((n + i) * h + 1)) : |x * h ^ 2 - κ| ≤ d := by
  have : IsClosed {e : ℝ × ℝ | |e.2 * ((n * e.1 + 1) * h) ^ 2 - a * e.1 ^ 2 - 2 * e.1 * b - κ| ≤ d + c * ((n * e.1 + 1) * h + e.1) * e.1} :=
    isClosed_le (by fun_prop) (by fun_prop)
  refine le_of_eq_of_le (by simp) ((this.mem_of_tendsto (tendsto_inv_atTop_nhds_zero_nat.prodMk_nhds t) ?_).out.trans_eq (by simp))
  --> ⊢ ∀ᶠ (x : ℕ) in atTop, ((↑x)⁻¹, y x) ∈ {e | |e.2 * ((↑n * e.1 + 1) * ↑h) ^ 2 - a * e.1 ^ 2 - 2 * e.1 * b - κ| ≤ d + c * ((↑n * e.1 + 1) * ↑h + e.1) * e.1}
  filter_upwards [eventually_gt_atTop 0] with i p
  --> i : ℕ;  p : 0 < i
  --> ⊢ |y i * ((↑n * (↑i)⁻¹ + 1) * ↑h) ^ 2 - a * (↑i)⁻¹ ^ 2 - 2 * (↑i)⁻¹ * b - κ| ≤ d + c * ((↑n * (↑i)⁻¹ + 1) * ↑h + (↑i)⁻¹) * (↑i)⁻¹
  have := mul_le_mul_of_nonneg_right (k i) (abs_nonneg ((i : ℝ)⁻¹ ^ 2))
  --> this : |y i * ((↑n + ↑i) * ↑h) ^ 2 - a - 2 * ↑i * b - ↑i ^ 2 * κ| * |(↑i)⁻¹ ^ 2| ≤ (d * ↑i ^ 2 + c * ((↑n + ↑i) * ↑h + 1)) * |(↑i)⁻¹ ^ 2|
  rw [← abs_mul, abs_sq] at this
  --> this : |(… - ↑i ^ 2 * κ) * (↑i)⁻¹ ^ 2| ≤ … * (↑i)⁻¹ ^ 2
  refine le_of_eq_of_le (congrArg _ ?_) (this.trans_eq ?_) <;> field

lemma abs_ws {f : Wd → ℝ} (k : 6 ≤ M) (h : ∀ w ∈ ws m, |f w| ≤ x) : |∑ w ∈ ws m, f w| ≤ M ^ m * x := by
  have := (abs_nonneg _).trans (h (.replicate m 0) (by simp))
  --> this : 0 ≤ x
  grw [abs_sum_le_sum_abs, sum_le_sum h, sum_ofFn, ← k]; /-> ⊢ ∑ a, x ≤ 6 ^ m * x -/ simp
lemma abs_mul_le (h : |a| ≤ x) (k : |b| ≤ y) : |a * b| ≤ x * y := norm_mul_le_of_le (α := ℝ) h k

def Bdd (f : Ch) (x) := ∀ w, ‖f w‖ ≤ x
lemma Bdd.mul (h : Bdd f x) (k : Bdd g y) : Bdd (f * g) (x * y) := fun _ => by
  --> ⊢ ‖(f * g).f x✝‖ ≤ x * y
  grw [Ch.mul_eq, frobenius_norm_mul, mul_le_mul (h _) (k _) (norm_nonneg _) ((norm_nonneg _).trans (h []))]
lemma Bdd.pow (h : Bdd f x) (k : Bdd g y) (n : ℕ) : Bdd (f * g ^ n) (x * y ^ n) := by
  induction n <;> simp [pow_succ, ← mul_assoc, Bdd.mul, *]
lemma Ch.bdd (f : Ch) : ∀ᶠ M in atTop, Bdd f M := ((ws f.n).eventually_all.2 fun w _ => eventually_ge_atTop ‖f w‖).mono fun M h w => by
  --> ⊢ ‖f.f w‖ ≤ M
  by_cases k : w.length = f.n
  --> k : List.length w = f.n
  exacts [h w (by simpa), le_trans (by simp [f.zero k]) (h (.replicate f.n 0) (by simp))]

lemma Weights.norm_le (ω : Weights) : ∀ᶠ M in atTop, ∀ {f : Ch} {x} m, Bdd f x → |ω.norm m f| ≤ M ^ m * (M ^ m * x ^ 2) := by
  filter_upwards [eventually_ge_atTop 6, eventually_all.2 fun i : Fin 7 × Lt => eventually_ge_atTop |(ω.w i.1 i.2 : ℝ)|] with M k h f x m b
  --> M : ℝ;  k : 6 ≤ M;  h : ∀ (i : Fin 7 × Lt), |↑(ω.w ↑i.1 ↑i.2)| ≤ M;  f : Ch;  x : ℝ;  m : ℕ
  --> b : Bdd f x
  rw [norm_eq]
  --> ⊢ |∑ u ∈ ws m, ↑(run ω.w 6 u 6) * hs (f.f u)| ≤ M ^ m * (M ^ m * x ^ 2)
  refine abs_ws k fun w i => abs_mul_le ?_ (by grw [hs_eq, abs_sq, b w])
  --> w : List Lt;  i : w ∈ ws m  ⊢ |↑(run ω.w 6 w 6)| ≤ M ^ m
  suffices ∀ a : Fin 7, |(run ω.w a w 6 : ℝ)| ≤ M ^ w.length from mem_words.1 i ▸ this 6
  clear i
  induction w with
  --> ⊢ ∀ (a : Fin 7), |↑(run ω.w ↑a [] 6)| ≤ M ^ [].length
  | nil => simp [ω.blank, Fin.is_le]
  --> e : Lt;  ih : ∀ (a : Fin 7), |↑(run ω.w (↑a) w 6)| ≤ M ^ w.length
  --> ⊢ ∀ (a : Fin 7), |↑(run ω.w (↑a) (e :: w) 6)| ≤ M ^ (e :: w).length
  | cons e w ih => exact fun a => (abs_mul_le (h (a, e)) (ih e.castSucc)).trans (pow_succ' ..).ge

variable [S : Soft]

def Zsq (m : ℕ) := (S.c ^ m) ^ m * Tet.Zhard m m

lemma Z_le (B : Ch) : ∀ᶠ M in atTop, ∀ {f : Ch} {x} m, Bdd f x → |Z B m m f f| ≤ M ^ (14 * m + 2) * x ^ 2 * Zsq m := by
  filter_upwards [eventually_ge_atTop 6, eventually_all.2 fun i : Lt × Lt => eventually_ge_atTop |S.A i.1 i.2|, B.bdd, Ch.bdd 1] with M k h b o f x m u
  --> M : ℝ;  k : 6 ≤ M;  h : ∀ (i : Lt × Lt), |Soft.A i.1 i.2| ≤ M;  b : Bdd B M;  o : Bdd 1 M;  f : Ch
  --> x : ℝ;  m : ℕ;  u : Bdd f x
  have t {A a b} (h : ∀ i : Lt × Lt, |A i.1 i.2| ≤ M) (i : a ∈ ws m) (j : b ∈ ws m) : |tp A a b| ≤ M ^ m := by
    induction m generalizing a b <;> cases a <;> cases b <;> simp at i j <;> simp [pow_succ', -abs_mul]
    --> b : Bdd B M;  a✝ : ∀ {a b : List Lt}, a ∈ ws n✝ → b ∈ ws n✝ → |tp A a b| ≤ M ^ n✝;  head✝¹ head✝ : Lt
    --> i : tail✝¹.length = n✝;  j : tail✝.length = n✝  ⊢ |A head✝¹ head✝ * tp A tail✝¹ tail✝| ≤ M * M ^ n✝
    apply abs_mul_le (h (_, _)); /-> ⊢ |tp A tail✝¹ tail✝| ≤ M ^ n✝ -/ simp [*]
  have c {A a b f x} (h) (i : a ∈ ws m) (j : b ∈ ws m) (l : ∀ a ∈ ws m, ∀ b ∈ ws m, |f a b| ≤ x) : |cj (ws m) (tp A) f a b| ≤ _ :=
    abs_ws k fun a p => abs_ws k fun b q => abs_mul_le (abs_mul_le (t h i p) (t h q j)) (l a p b q)
  --> c : ∀ {A : Lt → Lt → ℝ} {a b : List Lt} {f : List Lt → List Lt → ℝ} {x : ℝ}, (∀ (i : Lt × Lt), |A i.1 i.2| ≤ M) → a ∈ ws m → b ∈ ws m → (∀ a ∈ ws m, ∀ b ∈ ws m, |f a b| ≤ x) → |cj (ws m) (tp A) f a b| ≤ M ^ m * (M ^ m * (M ^ m * M ^ m * x))
  have v (a s) : ‖(B ^ m) a * f s‖ ≤ M * M ^ m * x := by grw [frobenius_norm_mul, ← one_mul (B ^ m), o.pow b m a, u s]
  rw [Z, frame_eq]
  --> ⊢ |∑ x ∈ ws m, ∑ a ∈ ws m, ∑ s ∈ ws m, ∑ b ∈ ws m, grid V m a (bar x) (bar b) s * ((B ^ m).f a * f.f s * (B ^ m).f b * f.f x).trace| ≤ M ^ (14 * m + 2) * x ^ 2 * Zsq m
  refine (abs_ws k fun w i => abs_ws k fun a j => abs_ws k fun s p => abs_ws k fun b q => abs_mul_le
    (x := (S.c ^ m) ^ m * M ^ (8 * m) * Tet.Zhard m m) (y := (M * M ^ m * x) ^ 2) ?_ ?_).trans_eq (by rw [Zsq]; /-> ⊢ M ^ m * (M ^ m * (M ^ m * (M ^ m * ((Soft.c ^ m) ^ m * M ^ (8 * m) * Tet.Zhard m m * (M * M ^ m * x) ^ 2)))) = M ^ (14 * m + 2) * x ^ 2 * ((Soft.c ^ m) ^ m * Tet.Zhard m m) -/ ring)
  --> w : List Lt;  i : w ∈ ws m;  a : List Lt;  j : a ∈ ws m;  s : List Lt;  p : s ∈ ws m;  b : List Lt
  --> q : b ∈ ws m  ⊢ |grid V m a (bar w) (bar b) s| ≤ (Soft.c ^ m) ^ m * M ^ (8 * m) * Tet.Zhard m m
  · obtain ⟨i, q⟩ : bar w ∈ ws m ∧ bar b ∈ ws m := by simpa using And.intro i q
    rw [S.grid _ j _ i _ q _ p]
    --> ⊢ |(Soft.c ^ m) ^ m * cj (ws m) (tp Soft.A) (fun i j => cj (ws m) (tp (flip Soft.A)) (fun x => grid Tet.hard m i x j) (bar w) s) a (bar b)| ≤ …
    exact (abs_mul_le (abs_of_pos (pow_pos (pow_pos S.c0 m) m)).le <| c h j q fun _ j _ q =>
      c (h ·.swap) i p fun _ i _ p => hard_le j i q p).trans_eq (by ring)
  --> w : List Lt;  i : w ∈ ws m;  a : List Lt;  j : a ∈ ws m;  s : List Lt;  p : s ∈ ws m;  b : List Lt
  --> q : b ∈ ws m  ⊢ |((B ^ m).f a * f.f s * (B ^ m).f b * f.f w).trace| ≤ (M * M ^ m * x) ^ 2
  · grw [mul_assoc, abs_trace_mul, sq, mul_le_mul (v ..) (v ..) (norm_nonneg _) ((norm_nonneg _).trans (v a s))]

def HasSpare (B : Ch) := ∃ z e β, 0 < e ∧ (∀ s k, B [s] z k = if z = k then e * β s else 0) ∧
  β ᵥ* of S.A = (Tet.mult · : Lt → ℝ) ∧ of S.A *ᵥ β ∘ gl = (Tet.mult <| gl · : Lt → ℝ)

lemma HasSpare.eq (h : HasSpare B) (o : B.n = 1) : ∃ (P : Ch) (e : ℝ), ∀ m : ℕ, Zsq m = e ^ m * Z B m m (P * B ^ m).f (P * B ^ m).f := by
  obtain ⟨z, e, β, p, h, a, b⟩ := h
  --> z : I;  e : ℝ;  β : Lt → ℝ;  p : 0 < e
  --> h : ∀ (s : Lt) (k : I), B.f [s] z k = if z = k then e * β s else 0
  --> a : β ᵥ* of Soft.A = fun x => ↑(Tet.mult x);  b : of Soft.A *ᵥ β ∘ gl = fun x => ↑(Tet.mult (gl x))
  let P : Ch := ⟨0, (if · = [] then single z z 1 else 0), by simp +contextual⟩
  refine ⟨P, e⁻¹ ^ 4, fun m => ?_⟩
  --> m : ℕ  ⊢ Zsq m = (e⁻¹ ^ 4) ^ m * Z B m m (P * B ^ m).f (P * B ^ m).f
  have v (s : Lt) : P [] * B [s] = (e * β s) • P [] := by ext; /-> ⊢ (P.f [] * B.f [s]) i✝ j✝ = ((e * β s) • P.f []) i✝ j✝ -/ simp [P, mul_apply, single_apply, ite_and, h]
  have (w : ws m) (X : Mat I I) : P [] * ((B ^ m) w * X) = (e ^ m * pv β w) • (P [] * X) := by
    rw [Ch.pow_eq o (length_ws w)]
    --> ⊢ P.f [] * (mps (fun x => B.f [x]) ↑w * X) = (e ^ m * pv β ↑w) • (P.f [] * X)
    suffices ∀ w, P [] * (mps (B [·]) w * X) = (e ^ w.length * pv β w) • (P [] * X) by rw [this, length_ws]
    intro w; induction w with
    --> ⊢ P.f [] * (mps (fun x => B.f [x]) [] * X) = (e ^ [].length * pv β []) • (P.f [] * X)
    | nil => simp
    --> head✝ : Lt;  tail✝ : List Lt
    --> ih : P.f [] * (mps (fun x => B.f [x]) tail✝ * X) = (e ^ tail✝.length * pv β tail✝) • (P.f [] * X)
    --> ⊢ P.f [] * (mps (fun x => B.f [x]) (head✝ :: tail✝) * X) = (e ^ (head✝ :: tail✝).length * pv β (head✝ :: tail✝)) • (P.f [] * X)
    | cons _ _ ih => simp [mul_assoc, ← mul_assoc (P []) (B _), v, ih]; /-> ⊢ (e * β head✝) • (e ^ tail✝.length * pv β tail✝) • (P.f [] * X) = (e ^ (tail✝.length + 1) * (β head✝ * pv β tail✝)) • (P.f [] * X) -/ module
  have u (w) : pv (β ∘ gl) (bar w) = pv β w := by simp [pv, bar, Function.comp_def]
  trans Tet.Znet V β (β ∘ gl) (β ∘ gl) β m m
  --> ⊢ Zsq m = Tet.Znet V β (β ∘ gl) (β ∘ gl) β m m
  · rw [S.net, show of (flip S.A) = (of S.A)ᵀ from rfl, mulVec_transpose, vecMul_transpose, a, b]; /-> ⊢ Zsq m = (Soft.c ^ m) ^ m * Tet.Znet Tet.hard (fun x => ↑(Tet.mult x)) (fun x => ↑(Tet.mult (gl x))) (fun x => ↑(Tet.mult (gl x))) (fun x => ↑(Tet.mult x)) m m -/ rfl
  --> ⊢ Tet.Znet V β (β ∘ gl) (β ∘ gl) β m m = (e⁻¹ ^ 4) ^ m * Z B m m (P * B ^ m).f (P * B ^ m).f
  rw [Znet_eq, Z, frame_eq, cl, ← sum_bar]
  --> ⊢ (∑ a ∈ ws m, ∑ s ∈ ws m, pv (β ∘ gl) (bar a) * pv β s * cl (ws m) (pv β) (pv (β ∘ gl)) fun x1 x2 => grid V m x1 (bar a) x2 s) = (e⁻¹ ^ 4) ^ m * ∑ x ∈ ws m, ∑ a ∈ ws m, ∑ s ∈ ws m, ∑ b ∈ ws m, grid V m a (bar x) (bar b) s * ((B ^ m).f a * (P * B ^ m).f s * (B ^ m).f b * (P * B ^ m).f x).trace
  simp only [cl, mul_sum, ← sum_coe_sort (ws m)]
  --> ⊢ ∑ i, ∑ i_1, ∑ x, ∑ i_2, pv (β ∘ gl) (bar ↑i) * pv β ↑i_1 * (pv β ↑x * pv (β ∘ gl) ↑i_2 * grid V m (↑x) (bar ↑i) ↑i_2 ↑i_1) = ∑ x, ∑ x_1, ∑ x_2, ∑ i, (e⁻¹ ^ 4) ^ m * (grid V m (↑x_1) (bar ↑x) (bar ↑i) ↑x_2 * ((B ^ m).f ↑x_1 * (P * B ^ m).f ↑x_2 * (B ^ m).f ↑i * (P * B ^ m).f ↑x).trace)
  sums 0 1 0; refine sum_turned fun _ => ?_
  --> x✝⁶ : ↥(ws m);  x✝⁵ : x✝⁶ ∈ univ;  x✝⁴ : ↥(ws m);  x✝³ : x✝⁴ ∈ univ;  x✝² : ↥(ws m);  x✝¹ : x✝² ∈ univ
  --> x✝ : ↥(ws m)
  --> ⊢ pv (β ∘ gl) (bar ↑x✝⁶) * pv β ↑x✝² * (pv β ↑x✝⁴ * pv (β ∘ gl) ↑(turn x✝) * grid V m (↑x✝⁴) (bar ↑x✝⁶) ↑(turn x✝) ↑x✝²) = (e⁻¹ ^ 4) ^ m * (grid V m (↑x✝⁴) (bar ↑x✝⁶) (bar ↑x✝) ↑x✝² * ((B ^ m).f ↑x✝⁴ * (P * B ^ m).f ↑x✝² * (B ^ m).f ↑x✝ * (P * B ^ m).f ↑x✝⁶).trace)
  simp only [Ch.nil_mul (a := P) rfl, mul_assoc]
  --> ⊢ pv (β ∘ gl) (bar ↑x✝⁶) * (pv β ↑x✝² * (pv β ↑x✝⁴ * (pv (β ∘ gl) ↑(turn x✝) * …))) = (e⁻¹ ^ 4) ^ m * (… * ((B ^ m).f ↑x✝⁴ * (P.f [] * ((B ^ m).f ↑x✝² * ((B ^ m).f ↑x✝ * (P.f [] * (B ^ m).f ↑x✝⁶))))).trace)
  rw [trace_mul_comm, ← mul_one (_ * _ * (B ^ m) _)]
  --> ⊢ … = (e⁻¹ ^ 4) ^ m * (… * (P.f [] * … * (B ^ m).f ↑x✝⁴ * 1).trace)
  simp only [mul_assoc]
  --> ⊢ … = (e⁻¹ ^ 4) ^ m * (… * (P.f [] * ((B ^ m).f ↑x✝² * ((B ^ m).f ↑x✝ * (P.f [] * ((B ^ m).f ↑x✝⁶ * ((B ^ m).f ↑x✝⁴ * 1)))))).trace)
  simp only [this, Matrix.mul_smul, trace_smul]
  --> ⊢ … = (e⁻¹ ^ 4) ^ m * (… * (e ^ m * pv β ↑x✝⁶) • (e ^ m * pv β ↑x✝⁴) • (e ^ m * pv β ↑x✝²) • (e ^ m * pv β ↑x✝) • (P.f [] * (P.f [] * 1)).trace)
  simp [P, u, ← pow_mul]; /-> ⊢ pv β ↑x✝⁶ * (pv β ↑x✝² * (pv β ↑x✝⁴ * (pv β ↑x✝ * …))) = (e ^ (4 * m))⁻¹ * (grid V m (↑x✝⁴) (bar ↑x✝⁶) (bar ↑x✝) ↑x✝² * (e ^ m * pv β ↑x✝⁶ * (e ^ m * pv β ↑x✝⁴ * (e ^ m * pv β ↑x✝² * (e ^ m * pv β ↑x✝))))) -/ field

lemma decay_le (p : Par) (θ : p.θ ≤ 0.289) {i j l} (a : 5 ≤ n) (b : i ≤ j + 2) (e : m = ((n + i) * h + 1) / l) {x : ℝ≥0}
    (f : x = p.A * (((n + 2) * h + 1) / l) + p.B) : (p.k * p.C * (p.A * m + p.B)) ^ 2 * p.E m * p.θ ^ (n + j) ≤
      (p.k * p.C * x) ^ 2 * (1 + (1 / p.θ + 1 + p.θ) * p.k * p.C * x / p.ε) * p.θ ^ n * (1 / 2) ^ j := by
  have o : (1 : ℝ≥0) ≤ (8 / 7) ^ j := one_le_pow₀ (by norm_num [le_div_iff₀])
  have : (n + (j + 2) : ℝ≥0) ≤ (n + 2) * (8 / 7) ^ j := by
    rw [← NNReal.coe_le_coe]; push_cast; rify at a
    --> a : 5 ≤ ↑n
    grw [← one_add_mul_sub_le_pow (by norm_num)]; /-> ⊢ ↑n + (↑j + 2) ≤ (↑n + 2) * (1 + ↑j * (8 / 7 - 1)) -/ nlinarith [j.cast_nonneg (α := ℝ)]
  have : p.A * m + p.B ≤ x * (8 / 7) ^ j := calc
    _ ≤ p.A * (((n + 2) * (8 / 7) ^ j * h + (8 / 7) ^ j) / l) + p.B * (8 / 7) ^ j := by grw [e, Nat.cast_div_le, b, ← this, ← o]; /-> ⊢ p.A * (↑((n + (j + 2)) * h + 1) / ↑l) + p.B ≤ p.A * (((↑n + (↑j + 2)) * ↑h + 1) / ↑l) + p.B * 1 -/ simp
    _ = _ := by rw [f]; /-> ⊢ … = (p.A * (((↑n + 2) * ↑h + 1) / ↑l) + p.B) * (8 / 7) ^ j -/ ring
  calc
    _ ≤ (p.k * p.C * (x * (8 / 7) ^ j)) ^ 2 * ((8 / 7) ^ j + (1 / p.θ + 1 + p.θ) * p.k * p.C * (x * (8 / 7) ^ j) / p.ε) * p.θ ^ (n + j) := by
      rw [Par.E]; /-> ⊢ (p.k * p.C * (p.A * ↑m + p.B)) ^ 2 * (1 + (1 / p.θ + 1 + p.θ) * p.k * p.C * (p.A * ↑m + p.B) / p.ε) * p.θ ^ (n + j) ≤ … -/ gcongr
    _ = (p.k * p.C * x) ^ 2 * (1 + (1 / p.θ + 1 + p.θ) * p.k * p.C * x / p.ε) * p.θ ^ n * ((8 / 7) ^ 3 * p.θ) ^ j := by generalize (8 / 7 : ℝ≥0) = y; /-> y : ℝ≥0  ⊢ (p.k * p.C * (x * y ^ j)) ^ 2 * (y ^ j + (1 / p.θ + 1 + p.θ) * p.k * p.C * (x * y ^ j) / p.ε) * p.θ ^ (n + j) = … * (y ^ 3 * p.θ) ^ j -/ ring
    _ ≤ _ := by gcongr; grw [θ]; /-> ⊢ (8 / 7) ^ 3 * 0.289 ≤ 1 / 2 -/ norm_num [← NNReal.coe_le_coe]

lemma Track.compare (K : Track) (s : HasSpare K.B) (p : Ladder.Conv) (a b k : ℝ≥0) : ∃ M : ℝ, ∀ m : ℕ, ∀ n ≤ m + 1,
    (∀ f g, |f ⬝ᵥ K.T K.B m m *ᵥ g| ≤ p.Q (a ^ n * b) k n * |Z K.B m m (K.rail m) (K.rail m)| * nrm f * nrm g) →
    |(Z K.B m m (K.rail m) (K.rail m)).log - (Zsq m).log| ≤ 20 * M.log * (m + 1) := by
  obtain ⟨P, e, s⟩ := s.eq K.B1
  --> P : Ch;  e : ℝ;  s : ∀ (m : ℕ), Zsq m = e ^ m * Z K.B m m (P * K.B ^ m).f (P * K.B ^ m).f
  apply Eventually.exists (f := atTop)
  --> ⊢ ∀ᶠ (x : ℝ) in atTop, ∀ (m n : ℕ), n ≤ m + 1 → … → … ≤ 20 * Real.log x * (↑m + 1)
  have ge := eventually_ge_atTop (α := ℝ)
  --> ge : ∀ (a : ℝ), ∀ᶠ (x : ℝ) in atTop, a ≤ x
  filter_upwards [Z_le K.B, K.norm_le, K.B.bdd, K.C.bdd, P.bdd, ge 1, ge |e|, ge p.C, ge k, ge p.z, ge a, ge b] with M u v b c q _ _ _ _ _ _ _ m n _ t
  --> M : ℝ
  --> u : ∀ {f : Ch} {x : ℝ} (m : ℕ), Bdd f x → |Z K.B m m f.f f.f| ≤ M ^ (14 * m + 2) * x ^ 2 * Zsq m
  --> v : ∀ {f : Ch} {x : ℝ} (m : ℕ), Bdd f x → |K.norm m f.f| ≤ M ^ m * (M ^ m * x ^ 2);  b : Bdd K.B M
  --> c : Bdd K.C M;  q : Bdd P M;  a✝⁷ : 1 ≤ M;  a✝⁶ : |e| ≤ M;  a✝⁵ : ↑p.C ≤ M;  a✝⁴ : ↑k ≤ M
  --> a✝³ : ↑p.z ≤ M;  a✝² : ↑a ≤ M;  a✝¹ : ↑b✝ ≤ M;  m n : ℕ;  a✝ : n ≤ m + 1
  --> t : ∀ (f g : Φ m → ℝ), |f ⬝ᵥ K.T K.B m m *ᵥ g| ≤ p.Q (↑a ^ n * ↑b✝) (↑k) n * |Z K.B m m (K.rail m).f (K.rail m).f| * nrm f * nrm g
  --> ⊢ |Real.log (Z K.B m m (K.rail m).f (K.rail m).f) - Real.log (Zsq m)| ≤ 20 * Real.log M * (↑m + 1)
  have z : 0 < Zsq m := mul_pos (pow_pos (pow_pos S.c0 m) m) (Tet.Zhard_pos ..)
  specialize u (f := K.rail m) m ((c.pow b m).mul c)
  --> u : |Z K.B m m (K.rail m).f (K.rail m).f| ≤ M ^ (14 * m + 2) * (M * M ^ m * M) ^ 2 * Zsq m
  generalize Z .. = x at t u ⊢
  --> x : ℝ
  --> t : ∀ (f g : Φ m → ℝ), |f ⬝ᵥ K.T K.B m m *ᵥ g| ≤ p.Q (↑a ^ n * ↑b✝) (↑k) n * |x| * nrm f * nrm g
  --> u : |x| ≤ M ^ (14 * m + 2) * (M * M ^ m * M) ^ 2 * Zsq m
  --> ⊢ |Real.log x - Real.log (Zsq m)| ≤ 20 * Real.log M * (↑m + 1)
  suffices H : |x| ≤ M ^ (20 * (m + 1)) * Zsq m ∧ Zsq m ≤ M ^ (20 * (m + 1)) * |x| by
    --> H : |x| ≤ M ^ (20 * (m + 1)) * Zsq m ∧ Zsq m ≤ M ^ (20 * (m + 1)) * |x|
    have o : 0 < M ^ (20 * (m + 1)) := by positivity
    have := pos_of_mul_pos_right (z.trans_le H.2) o.le
    --> this : 0 < |x|
    replace H := H.imp (Real.log_le_log this) (Real.log_le_log z)
    --> H : Real.log |x| ≤ Real.log (M ^ (20 * (m + 1)) * Zsq m) ∧ Real.log (Zsq m) ≤ Real.log (M ^ (20 * (m + 1)) * |x|)
    simp [Real.log_mul o.ne' z.ne', Real.log_mul o.ne' this.ne'] at H
    --> H : Real.log x ≤ 20 * (↑m + 1) * Real.log M + Real.log (Zsq m) ∧ Real.log (Zsq m) ≤ 20 * (↑m + 1) * Real.log M + Real.log x
    apply abs_le.2; /-> ⊢ -(20 * Real.log M * (↑m + 1)) ≤ Real.log x - Real.log (Zsq m) ∧ Real.log x - Real.log (Zsq m) ≤ 20 * Real.log M * (↑m + 1) -/ constructor <;> linarith only [H.1, H.2]
  constructor
  --> ⊢ |x| ≤ M ^ (20 * (m + 1)) * Zsq m
  · trans M ^ (16 * m + 6) * Zsq m
    --> ⊢ |x| ≤ M ^ (16 * m + 6) * Zsq m
    exacts [u.trans_eq (by ring), by gcongr _ ^ ?_ * _; /-> ⊢ 16 * m + 6 ≤ 20 * (m + 1) -/ omega]
  --> ⊢ Zsq m ≤ M ^ (20 * (m + 1)) * |x|
  trans M ^ m * ((M * M ^ 2 * M ^ (m + 1)) ^ 2 * (M ^ (m + 1) * M) ^ 3 * |x| * (M ^ m * (M ^ m * (M * M ^ m) ^ 2)))
  --> ⊢ Zsq m ≤ M ^ m * ((M * M ^ 2 * M ^ (m + 1)) ^ 2 * (M ^ (m + 1) * M) ^ 3 * |x| * (M ^ m * (M ^ m * (M * M ^ m) ^ 2)))
  · have : 0 ≤ K.norm m (P * K.B ^ m).f := K.isQ_size.pos _
    grw [← v m (q.pow b m), le_abs_self (Zsq m), s, abs_mul, abs_pow, K.Z_eq, t, mul_assoc, nrm_cov, nrm_vec, Real.mul_self_sqrt this,
      abs_of_nonneg this, Ladder.Conv.Q]
    --> ⊢ |e| ^ m * ((↑p.C * ↑k ^ 2 * ↑p.z ^ n) ^ 2 * (↑a ^ n * ↑b✝) ^ 3 * |x| * K.norm m (P * K.B ^ m).f) ≤ M ^ m * (… * K.norm m (P * K.B ^ m).f)
    gcongr <;> trans M ^ n <;> gcongr
  --> ⊢ M ^ m * ((M * M ^ 2 * M ^ (m + 1)) ^ 2 * (M ^ (m + 1) * M) ^ 3 * |x| * (M ^ m * (M ^ m * (M * M ^ m) ^ 2))) ≤ M ^ (20 * (m + 1)) * |x|
  · trans M ^ (10 * m + 16) * |x|
    --> ⊢ … ≤ M ^ (10 * m + 16) * |x|
    exacts [le_of_eq (by ring), by gcongr _ ^ ?_ * _; /-> ⊢ 10 * m + 16 ≤ 20 * (m + 1) -/ omega]

theorem Track.limit {K : Track} {c σ p} (T : Tip K.R c (fld (K.shut h 1 (K.B ^ h) (K.B ^ h)))) (g : Rung K.R σ) (D : Dilute K.R.toRates c σ p)
    (s : HasSpare K.B) (θ : p.θ ≤ 0.289) (h0 : 0 < h) (fit : σ.l ≤ σ.l' ∧ 5 ≤ n ∧ 2 ≤ (n * h + 1) / σ.l ∧ σ.l ≤ (n * h + 1) / σ.l * (σ.l' - σ.l) + 1) :
    let ζ (i j) := (Z K.B ((n + j) * h) ((n + i) * h) (K.rail ((n + i) * h)) (K.rail ((n + i) * h))).log
    let x := p.A * (((n + 2) * h + 1) / σ.l) + p.B
    |(S.c.log + 2 * value) * h ^ 2 - (ζ 0 0 - 2 * ζ 0 1 + ζ 1 1)| ≤
      5 * (4 * NNReal.toReal ((p.k * p.C * x) ^ 2 * (1 + (1 / p.θ + 1 + p.θ) * p.k * p.C * x / p.ε) * p.θ ^ n)) := by
  intro ζ x
  --> ζ : ℕ → ℕ → ℝ;  x : ℝ≥0
  --> ⊢ |(Real.log Soft.c + 2 * value) * ↑h ^ 2 - (ζ 0 0 - 2 * ζ 0 1 + ζ 1 1)| ≤ 5 * (4 * ↑((p.k * p.C * x) ^ 2 * (1 + (1 / p.θ + 1 + p.θ) * p.k * p.C * x / p.ε) * p.θ ^ n))
  have fits (i) : σ.Fits ((n + i) * h) (((n + i) * h + 1) / σ.l) := by
    grw [show n * h ≤ (n + i) * h by simp [add_mul]] at fit
    --> fit : σ.l ≤ σ.l' ∧ 5 ≤ n ∧ 2 ≤ ((n + i) * h + 1) / σ.l ∧ σ.l ≤ ((n + i) * h + 1) / σ.l * (σ.l' - σ.l) + 1
    have := Nat.lt_div_mul_add (a := (n + i) * h + 1) (Nat.zero_lt_of_lt σ.hl)
    --> this : (n + i) * h + 1 < ((n + i) * h + 1) / σ.l * σ.l + σ.l
    exact ⟨fit.2.2.1, Nat.div_mul_le_self .., by have := σ.hl; rw [Nat.mul_sub] at fit; /-> fit : σ.l ≤ σ.l' ∧ 5 ≤ n ∧ 2 ≤ ((n + i) * h + 1) / σ.l ∧ σ.l ≤ ((n + i) * h + 1) / σ.l * σ.l' - ((n + i) * h + 1) / σ.l * σ.l + 1;  this : 16 ≤ σ.l  ⊢ (n + i) * h + 1 ≤ ((n + i) * h + 1) / σ.l * σ.l' -/ omega⟩
  have t (i j) := T.tail (K.mat_out _) g D (fits i) (Z := fun j => Z K.B (j * h) ((n + i) * h) (K.rail ((n + i) * h)) (K.rail ((n + i) * h))) (fun _ => by
    --> i j : ℕ
    --> ⊢ K.R.v.vac ⬝ᵥ K.T K.B h ((n + i) * h) ^ x✝ *ᵥ K.R.u.vac = Z K.B (x✝ * h) ((n + i) * h) (K.rail ((n + i) * h)).f (K.rail ((n + i) * h)).f
    obtain ⟨m, e⟩ := Nat.exists_eq_add_of_le' (fits i).long
    --> m : ℕ;  e : (n + i) * h = m + 16
    rw [e, K.Z_eq, K.T_mul K.B1, (K.vac_eq _).1, (K.vac_eq _).2]) (show 0 < n + j by omega)
  obtain ⟨c, k⟩ := K.compare s p.conv (K.R.ρ ^ σ.l') K.R.ρ₁ σ.k
  --> T : Tip K.R c✝ (fld (K.shut h 1 (K.B ^ h) (K.B ^ h)));  D : Dilute K.R.toRates c✝ σ p;  c : ℝ
  --> k : ∀ (m n : ℕ), n ≤ m + 1 → (∀ (f g : Φ m → ℝ), |f ⬝ᵥ K.T K.B m m *ᵥ g| ≤ p.conv.Q (↑(K.R.ρ ^ σ.l') ^ n * ↑K.R.ρ₁) (↑σ.k) n * |Z K.B m m (K.rail m).f (K.rail m).f| * nrm f * nrm g) → |Real.log (Z K.B m m (K.rail m).f (K.rail m).f) - Real.log (Zsq m)| ≤ 20 * Real.log c * (↑m + 1)
  replace k (i) := k ((n + i) * h) _ (Nat.div_le_self _ σ.l) (K.T_mul K.B1 ▸ (t i i).2)
  --> k : ∀ (i : ℕ), |Real.log (Z K.B ((n + i) * h) ((n + i) * h) (K.rail ((n + i) * h)).f (K.rail ((n + i) * h)).f) - Real.log (Zsq ((n + i) * h))| ≤ 20 * Real.log c * (↑((n + i) * h) + 1)
  have l : Tendsto (fun i => (n + i) * h) atTop atTop := tendsto_atTop_mono (fun i => by dsimp; nlinarith only [h0]) tendsto_id
  have r (i j) : ζ i j = ζ j i := by simp only [ζ, rail]; /-> ⊢ Real.log (Z K.B ((n + j) * h) ((n + i) * h) (K.C * K.B ^ ((n + i) * h) * K.C).f (K.C * K.B ^ ((n + i) * h) * K.C).f) = Real.log (Z K.B ((n + i) * h) ((n + j) * h) (K.C * K.B ^ ((n + j) * h) * K.C).f (K.C * K.B ^ ((n + j) * h) * K.C).f) -/ rw [Z_turn K.C0 K.C0]
  refine square_limit ((Tet.tendsto_Zhard.comp (l.prodMk l)).const_add _) (n := n) (a := ζ 0 0) (b := ζ 0 1 - ζ 0 0) (c := 20 * c.log) fun i =>
    le_of_eq_of_le (congrArg _ ?_) <| (abs_sub ..).trans <| add_le_add (square_growth r (fun j i l => ?_) i) ((k i).trans_eq (by simp))
  --> i : ℕ  ⊢ (long)
  · have : 0 < n := by omega
    simp [Zsq, Real.log_mul, S.c0.ne', (Tet.Zhard_pos _ _).ne']; field
  --> j i : ℕ;  l : i ≤ j + 2  ⊢ |ζ i (j + 2) - 2 * ζ i (j + 1) + ζ i j| ≤ 4 * … * (1 / 2) ^ j
  · simp only [ζ, ← add_assoc]; grw [(t i j).1, mul_assoc 4]; gcongr 1; /-> ⊢ (↑p.k * ↑p.C * (↑p.A * ↑(((n + i) * h + 1) / σ.l) + ↑p.B)) ^ 2 * ↑(p.E (((n + i) * h + 1) / σ.l)) * ↑p.θ ^ (n + j) ≤ … * (1 / 2) ^ j -/ simpa using NNReal.coe_mono (decay_le (x := x) p θ fit.2.1 l rfl rfl)

end
end Sem

end

section -- R.Model



/-! The vertex and the weights of the program. -/

namespace Numerics
open Finset Matrix Gap Sem
open scoped NNReal
noncomputable section
set_option maxHeartbeats 200000
set_option allowUnsafeReducibility true

attribute [reducible] P wrap chN

lemma num_nn (x) : 0 ≤ num x := by rw [num.e, rf.e]; /-> ⊢ 0 ≤ ↑(x % 65536) * (↑(8 + (x / 65536 * 8 + 31464) % 8) * 2 ^ ((x / 65536 * 8 + 31464) / 8) / 2 ^ 4096) -/ positivity
def nn (x : ℕ) : ℝ≥0 := .mk _ (num_nn x)
def nv (i k : ℕ) : ℝ≥0 := .mk (V i k) (V.e .. ▸ num_nn _)
@[simp] lemma nv_eq (i k) : nv i k = V i k := rfl

@[simp] lemma glN_eq : ∀ s : Lt, glN s = gl s := by decide +kernel
lemma chN_eq : ∀ s : Lt, chN s = (ch s).val := by decide +kernel
lemma hardT_eq : ∀ a u b v : Lt, hardT ((a * 6 + u) * 6 + b) v = Tet.hardN a u b v := by decide +kernel
def saZ (i j : Lt) : ℤ := if softT i j % 2 = 0 then ↑(softT i j / 2) else -↑(softT i j / 2)
lemma sa_eq (i j : Lt) : sa i j = saZ i j := by simp [sa.e, sv.e, saZ, -Int.natCast_ediv]

def root := √26460
lemma root_pos : 0 < root := by simp [root]
lemma root_sq : 26460 = root ^ 2 := by simp [root]

variable [Fact Facts]

lemma base : Base := Base.of.1 fact_base
lemma vertex (i s j u : Lt) : Vertex i s j u := base.vertex _ i.2 _ s.2 _ j.2 _ u.2

instance soft : Soft where
  V i u j s := opv 1 i s j u
  rot _ _ _ _ := by rw [(vertex ..).rot]; /-> ⊢ opv 1 (↑x✝) (glN ↑x✝¹) (↑x✝²) (glN ↑x✝³) = opv 1 ↑x✝ ↑(gl x✝¹) ↑x✝² ↑(gl x✝³) -/ simp
  charge h := by simpa [chN_eq] using (ZMod.natCast_eq_natCast_iff' ..).2 ((vertex ..).charge.resolve_left h)
  A i j := sa i j / root
  c := boost
  c0 := by simp [boost.e, base.pos]
  inv u _ s _ := by
    --> ⊢ ∑ v, (fun i j => sa ↑i ↑j / root) u v * (fun i j => sa ↑i ↑j / root) v s = ind (u = s)
    have : ∀ u s, ∑ v, saZ u v * saZ v s = if u = s then 26460 else 0 := by decide +kernel
    rify at this
    --> this : ∀ (u s : Lt), ∑ x, ↑(saZ u x) * ↑(saZ x s) = ↑(if u = s then 26460 else 0)
    simp [div_mul_div_comm, ← sum_div, sa_eq, this, root, ind_eq]; /-> ⊢ ↑(if u = s then 26460 else 0) / 26460 = if u = s then 1 else 0 -/ split <;> simp
  sym i j := by simp only [sa_eq, (by decide +kernel : ∀ i j, saZ (gl i) j = saZ (gl j) i) i j]
  graded h := (by decide +kernel : ∀ i j, saZ i j ≠ 0 → ch (gl i) = ch j) _ _ fun z => h (by simp [sa_eq, z])
  conj i _ u _ j _ s _ := by
    --> ⊢ (fun i u j s => opv 1 ↑i ↑s ↑j ↑u) i u j s = boost * cj univ (fun i j => sa ↑i ↑j / root) (fun i j => cj univ (flip fun i j => sa ↑i ↑j / root) (fun x => Tet.hard i x j) u s) i j
    simp only [(vertex ..).conj, cj, cl, mul_sum, hardT_eq]
    --> ⊢ ∑ x ∈ range 6, ∑ x_1 ∈ range 6, ∑ x_2 ∈ range 6, ∑ i_1 ∈ range 6, quantum 2 * (sa (↑i) x * sa x_1 ↑j * (sa x_2 ↑u * sa (↑s) i_1 * ↑(hardT ((x * 6 + x_2) * 6 + x_1) i_1))) = ∑ x, ∑ x_1, ∑ x_2, ∑ i_1, boost * (sa ↑i ↑x / root * (sa ↑x_1 ↑j / root) * (flip (fun i j => sa ↑i ↑j / root) u x_2 * flip (fun i j => sa ↑i ↑j / root) i_1 s * Tet.hard x x_2 x_1 i_1))
    simp only [sum_range, hardT_eq, boost.e, show 11202105600 = 16 * (root ^ 2) ^ 2 by norm_num [← root_sq], flip, Tet.hard]
    --> ⊢ ∑ x, ∑ x_1, ∑ x_2, ∑ x_3, quantum 2 * (sa ↑i ↑x * sa ↑x_1 ↑j * (sa ↑x_2 ↑u * sa ↑s ↑x_3 * ↑(Tet.hardN x x_2 x_1 x_3))) = ∑ x, ∑ x_1, ∑ x_2, ∑ i_1, quantum 2 * (16 * (root ^ 2) ^ 2) * (… * (sa ↑x_2 ↑u / root * (sa ↑s ↑i_1 / root) * (↑(Tet.hardN x x_2 x_1 i_1) / 16)))
    sums 0 0 0 0; /-> x✝⁷ : Fin 6;  x✝⁶ : x✝⁷ ∈ univ;  x✝⁵ : Fin 6;  x✝⁴ : x✝⁵ ∈ univ;  x✝³ : Fin 6;  x✝² : x✝³ ∈ univ;  x✝¹ : Fin 6;  x✝ : x✝¹ ∈ univ  ⊢ quantum 2 * (sa ↑i ↑x✝⁷ * sa ↑x✝⁵ ↑j * (sa ↑x✝³ ↑u * sa ↑s ↑x✝¹ * ↑(Tet.hardN x✝⁷ x✝³ x✝⁵ x✝¹))) = quantum 2 * (16 * (root ^ 2) ^ 2) * (sa ↑i ↑x✝⁷ / root * (sa ↑x✝⁵ ↑j / root) * (sa ↑x✝³ ↑u / root * (sa ↑s ↑x✝¹ / root) * (↑(Tet.hardN x✝⁷ x✝³ x✝⁵ x✝¹) / 16))) -/ field [root_pos.ne']

lemma opv_one (i s j u : Lt) : opv 1 i s j u = Sem.V i u j s := rfl
lemma sa_A (i j : Lt) : sa i j = root * Soft.A i j := (mul_div_cancel₀ _ root_pos.ne').symm

lemma wv_spec (w s t) : 0 < wv w s t ∧ wv w s t ≤ wv w s 7 * wv w 7 t := by
  have b (s t) (h : s < 8) (k : t < 8) := base.weights (w % 4) (by omega) s h t k
  --> b : ∀ (s t : ℕ), s < 8 → t < 8 → 0 < w0 (w % 4) s t ∧ w1 (w % 4) s t ≤ w1 (w % 4) s 7 * w1 (w % 4) 7 t
  simp only [wv.e, min_self]
  --> ⊢ 0 < w1 (w % 4) (min s 7) (min t 7) ∧ w1 (w % 4) (min s 7) (min t 7) ≤ w1 (w % 4) (min s 7) 7 * w1 (w % 4) 7 (min t 7)
  refine ⟨?_, (b _ _ (by omega) (by omega)).2⟩
  --> ⊢ 0 < w1 (w % 4) (min s 7) (min t 7)
  have (s : ℕ) : glN s < 8 := by rw [glN.e]; /-> ⊢ (if s = 0 then 5 else if s = 1 then 3 else if s = 2 then 4 else if s = 3 then 1 else if s = 4 then 2 else if s = 5 then 0 else 6) < 8 -/ grind
  rw [w1.e]; /-> ⊢ 0 < if min s 7 = 7 ∨ min t 7 = 7 then w0 (w % 4) (min s 7) (min t 7) else if min s 7 = 6 ∨ min t 7 = 6 then 1 else w0 (w % 4) (min s 7) (min t 7) / w0 (w % 4) (glN (min t 7)) (glN (min s 7)) -/ split_ifs <;> simp [*]

def wts (w : ℕ) : Weights where
  w s t := .mk _ (wv_spec w s t).1.le
  inv s t := by
    --> ⊢ NNReal.mk (wv w ↑s ↑t) ⋯ * NNReal.mk (wv w ↑(gl t) ↑(gl s)) ⋯ = 1
    have a (s : Lt) : s.1 ≤ 7 ∧ s.1 ≠ 7 ∧ s.1 ≠ 6 := by omega
    have (s t : Lt) := (base.weights (w % 4) (by omega) s (by omega) t (by omega)).1.ne'
    --> this : ∀ (s t : Lt), w0 (w % 4) ↑s ↑t ≠ 0
    ext; /-> ⊢ ↑(NNReal.mk (wv w ↑s ↑t) ⋯ * NNReal.mk (wv w ↑(gl t) ↑(gl s)) ⋯) = ↑1 -/ simp [wv.e, w1.e, a, this]
  blank s h := by simp [NNReal.eq_iff, wv.e, w1.e, show s ≤ 7 ∧ s ≠ 7 by omega]
  cut s t := (wv_spec w s t).2
@[simp] lemma wts_eq (w s t) : (wts w).w s t = wv w s t := rfl

end
end Numerics

end

section -- R.Den


/-! Expressions as chains. -/

namespace Numerics
open Finset Matrix Gap Sem
noncomputable section
set_option maxHeartbeats 200000

variable {a b c d e f g h k n n' o p q r : ℕ} {u v : List I} {w : Wd} {i j : I}

def dn (e) (u : List I) := if e ≠ 0 ∧ nin e = 0 ∧ u.length = nout e then den e [] u else 0
def sem (e : ℕ) : Ch := ⟨nout e, (dn e <| ·.map emb), by simp +contextual [dn]⟩
@[simp, grind =] lemma sem_n : (sem e).n = nout e := (rfl)
@[simp] lemma dn_zero : dn 0 u = 0 := by simp [dn]
@[simp] lemma sem_zero : (sem 0).f = 0 := by ext1; /-> x✝ : Wd  ⊢ (sem 0).f x✝ = 0 x✝ -/ simp [sem]

lemma reps_zero : reps o 0 p = p := by rw [reps.eq_def]; /-> ⊢ (if 0 = 0 then p else cat (one o) (reps o (0 - 1) p)) = p -/ rfl
lemma reps_succ : reps o (n + 1) p = cat (one o) (reps o n p) := by rw [reps.eq_def, if_neg n.succ_ne_zero, Nat.add_sub_cancel]
lemma dims_lt (o : ℕ) : o.vI < 65536 ∧ o.vJ < 65536 := by delta Nat.vI Nat.vJ; /-> ⊢ LO o 0 % 65536 < 65536 ∧ LO o 0 / 4294967296 % 65536 < 65536 -/ omega
lemma emb_inj : emb.Injective := fun _ _ => by simp [Fin.ext_iff]

lemma sum_io {F : I → ℝ} (k : n < 65536) (h : ∀ i : I, n ≤ i → F i = 0) : ∑ i, F i = ∑ i : Fin n, F (io i) :=
  (Fintype.sum_of_injective (fun i : Fin n => io i) (fun a b h => by grind [io_val]) _ F (fun i l => h i (not_lt.1 fun z => l ⟨⟨i, z⟩, by simp⟩)) fun _ => rfl).symm
lemma sum_emb {F : I → ℝ} (h : ∀ i : I, 6 ≤ i.1 → F i = 0) : ∑ i, F i = ∑ s, F (emb s) := sum_io (by simp) h

def Box (X : Mat I I) (a b : ℕ) := ∀ i j : I, ¬(i < a ∧ j < b) → X i j = 0

lemma Boxed.box (h : Boxed e a b) (u) : Box (dn e u) a b := fun i j z => by
  --> ⊢ dn e u i j = 0
  obtain ⟨s, p, q, r, t⟩ := h.le
  --> s : 0 < size e 0;  p : nth e 0 0 ≠ 0;  q : (nth e 0 0).vI ≤ a;  r : nth e 0 (size e 0 - 1) ≠ 0
  --> t : (nth e 0 (size e 0 - 1)).vJ ≤ b
  suffices ∀ l u, stack e [] l u i j = 0 by rw [dn]; split; apply this; /-> this : ∀ (l : ℕ) (u : List I), stack e [] l u i j = 0;  h✝ : ¬(e ≠ 0 ∧ Numerics.nin e = 0 ∧ u.length = nout e)  ⊢ 0 i j = 0 -/ rfl
  intro l u
  --> l : ℕ
  induction l generalizing u <;> simp [stack, Matrix.sum_apply, *]
  --> ⊢ ker (layer e 0) [] u i j = 0
  rw [layer, ← Nat.sub_add_cancel s]
  --> ⊢ ker (List.map (nth e 0) (List.range (size e 0 - Nat.succ 0 + Nat.succ 0))) [] u i j = 0
  obtain z | z := not_and_or.1 z
  --> z : ¬↑i < a
  · rw [List.range_succ_eq_map]; /-> ⊢ ker (List.map (nth e 0) (0 :: List.map Nat.succ (List.range (size e 0 - Nat.succ 0)))) [] u i j = 0 -/ exact ker_left p (by omega)
  --> z : ¬↑j < b
  · rw [List.range_succ, List.map_append]; /-> ⊢ ker (List.map (nth e 0) (List.range (size e 0 - Nat.succ 0)) ++ List.map (nth e 0) [size e 0 - Nat.succ 0]) [] u i j = 0 -/ exact ker_right r (t.trans (not_lt.1 z))

/-- What a part of a layer does, given what the rest of it does. -/
abbrev Fn := (List I → I → ℝ) → I → ℝ
@[simp] def seq (A B : Fn) : Fn := fun F => A fun v => B fun w => F (v ++ w)
def Does (p n) (u : List I) (A : Fn) := p ≠ 0 → nin p = n ∧ nout p = u.length ∧ ∀ F, A F = ∑ v ∈ words I n, den p v u *ᵥ F v

variable [Fact Facts] {A B : Fn}

lemma dn_cat (h : cat a b ≠ 0) (k : u.length = nout a) : dn (cat a b) (u ++ v) = dn a u * dn b v := by
  obtain ⟨p, q, r, s, t⟩ := cat_spec h
  --> p : a ≠ 0;  q : b ≠ 0;  r : nin (cat a b) = nin a + nin b;  s : nout (cat a b) = nout a + nout b
  --> t : ∀ {w u : List I} (w' u' : List I), w.length = nin a → u.length = nout a → den (cat a b) (w ++ w') (u ++ u') = den a w u * den b w' u'
  by_cases z : nin a = 0 <;> simp [dn, h, p, q, r, s, k, z]
  --> z : nin a = 0
  --> ⊢ (if nin b = 0 ∧ v.length = nout b then den (cat a b) [] (u ++ v) else 0) = if nin b = 0 ∧ v.length = nout b then den a [] u * den b [] v else 0
  rw [← t [] v (by simp [z]) k, List.append_nil]

lemma sem_cat (h : cat a b ≠ 0) : sem (cat a b) = sem a * sem b := Ch.ext (cat_spec h).outs fun _ k => by
  --> ⊢ (sem (cat a b)).f x✝ = (sem a * sem b).f x✝
  simp [Ch.mul_eq, sem, ← dn_cat h, k]
lemma sem_wrap (h : wrap a b c ≠ 0) : sem (wrap a b c) = sem a * sem b * sem c := by rw [sem_cat h, sem_cat (cat_spec h).a0]

lemma nil_spec (h : nil ≠ 0) : nin nil = 0 ∧ nout nil = 0 ∧ ∀ w, den nil w [] = 1 := by
  rw [nil.e] at *; /-> h : look 0 0 0 ≠ 0  ⊢ nin (look 0 0 0) = 0 ∧ nout (look 0 0 0) = 0 ∧ ∀ (w : List I), den (look 0 0 0) w [] = 1 -/ simpa [ker] using leaf_spec h two_pos
lemma sem_nil (h : nil ≠ 0) : sem nil = 1 := Ch.ext (nil_spec h).2.1 (by simp [sem, dn, nil_spec h, h])

lemma sem_wall (h : wall o n ≠ 0) : sem (wall o n) = sem (one o) ^ n := by
  rw [wall.e] at *
  --> h : reps o n nil ≠ 0  ⊢ sem (reps o n nil) = sem (one o) ^ n
  induction n <;> simp only [reps_zero, reps_succ] at h ⊢
  --> h : nil ≠ 0  ⊢ sem nil = sem (one o) ^ 0
  · exact sem_nil h
  --> a✝ : reps o n✝ nil ≠ 0 → sem (reps o n✝ nil) = sem (one o) ^ n✝;  h : cat (one o) (reps o n✝ nil) ≠ 0
  --> ⊢ sem (cat (one o) (reps o n✝ nil)) = sem (one o) ^ (n✝ + 1)
  · simp [sem_cat h, pow_succ', (cat_spec h).b0, *]

lemma Emits.nout (h : Emits o n) : nout (one o) = n := (one_spec h.eq.1).2.1.trans h.eq.2.2
lemma Emits.ne (h : Emits o n) : o ≠ 0 := by rintro rfl; /-> h : Emits 0 n  ⊢ False -/ simpa using h.eq
lemma Emits.dn (h : Emits o n) (k : u.length = n) : dn (one o) u = om o 0 u.headI := by
  have := one_spec h.eq.1
  --> this : nin (one o) = cin o ∧ Numerics.nout (one o) = cout o ∧ ∀ (w u : List I), w.length = cin o → u.length = cout o → den (one o) w u = om o w.headI u.headI
  simp [Numerics.dn, this, h.eq, k]
lemma Emits.zero (h : Emits o 0) : sem (one o) [] = om o 0 0 := h.dn rfl
lemma Emits.one (h : Emits o 1) (s) : sem (one o) [s] = om o 0 (emb s) := h.dn rfl

lemma Does.cat (h : Does a n u A) (k : Does b n' v B) : Does (cat a b) (n + n') (u ++ v) (seq A B) := fun z => by
  --> ⊢ nin (Numerics.cat a b) = n + n' ∧ nout (Numerics.cat a b) = (u ++ v).length ∧ ∀ (F : List I → I → ℝ), seq A B F = ∑ v_1 ∈ words I (n + n'), den (Numerics.cat a b) v_1 (u ++ v) *ᵥ F v_1
  obtain ⟨p, q, r, s, t⟩ := cat_spec z
  --> p : a ≠ 0;  q : b ≠ 0;  r : nin (Numerics.cat a b) = nin a + nin b
  --> s : nout (Numerics.cat a b) = nout a + nout b
  --> t : ∀ {w u : List I} (w' u' : List I), w.length = nin a → u.length = nout a → den (Numerics.cat a b) (w ++ w') (u ++ u') = den a w u * den b w' u'
  simp [r, s, h p, k q, sum_words_add, mulVec_sum]
  --> ⊢ ∀ (F : List I → I → ℝ), ∑ x ∈ words I n, ∑ x_1 ∈ words I n', (den a x u * den b x_1 v) *ᵥ F (x ++ x_1) = ∑ u_1 ∈ words I n, ∑ w ∈ words I n', den (Numerics.cat a b) (u_1 ++ w) (u ++ v) *ᵥ F (u_1 ++ w)
  exact fun _ => sum_ws fun _ l => by simp [t, h p, l]
lemma Does.nil : Does nil 0 [] (· []) := by simp +contextual [Does, nil_spec]
lemma Does.pass (s) : Does (one 0) 1 [s] (· [s]) := fun z => by simp [one_spec z, sum_words_succ, om_zero, apply_ite mulVec, ite_apply]

lemma Does.reps {E} {e : E → I} {B : E → Fn} (h : Does p n u A) (k : ∀ s, Does (one o) 1 [e s] (B s)) (w : List E) :
    Does (reps o w.length p) (w.length + n) (w.map e ++ u) (w.foldr (seq ∘ B) A) := by
  induction w with
  --> ⊢ Does (Numerics.reps o [].length p) ([].length + n) (List.map e [] ++ u) (List.foldr (seq ∘ B) A [])
  | nil => rwa [List.length_nil, reps_zero, zero_add]
  --> s : E
  --> ih : Does (Numerics.reps o w.length p) (w.length + n) (List.map e w ++ u) (List.foldr (seq ∘ B) A w)
  --> ⊢ Does (Numerics.reps o (s :: w).length p) ((s :: w).length + n) (List.map e (s :: w) ++ u) (List.foldr (seq ∘ B) A (s :: w))
  | cons s w ih => rw [List.length_cons, reps_succ, add_comm _ 1, add_assoc]; /-> ⊢ Does (Numerics.cat (one o) (Numerics.reps o w.length p)) (1 + (w.length + n)) (List.map e (s :: w) ++ u) (List.foldr (seq ∘ B) A (s :: w)) -/ exact (k s).cat ih
lemma Does.skip (h : Does p n u A) (e : v.length = k) : Does (Numerics.reps 0 k p) (k + n) (v ++ u) (seq (· v) A) := by
  subst e
  --> ⊢ Does (Numerics.reps 0 v.length p) (v.length + n) (v ++ u) (seq (fun x => x v) A)
  convert h.reps (e := id) .pass v
  --> ⊢ v = List.map id v
  · simp
  --> ⊢ seq (fun x => x v) A = List.foldr (seq ∘ fun s x => x [s]) A v
  · symm; /-> ⊢ List.foldr (seq ∘ fun s x => x [s]) A v = seq (fun x => x v) A -/ induction v <;> simp only [List.foldr, *] <;> rfl
lemma Does.wall (e : v.length = k) : Does (wall 0 k) k v (· v) := by convert nil.skip e <;> simp [wall.e]

lemma Does.lay (h : Does p n u A) (z : lay f p ≠ 0) :
    nout f = n ∧ nout (lay f p) = u.length ∧ ∀ i j, dn (lay f p) u i j = A (fun v => Pi.single 0 (dn f v i j)) 0 := by
  obtain ⟨a, b, c, d, e, s⟩ := lay_spec z
  --> a : f ≠ 0;  b : p ≠ 0;  c : nin (Numerics.lay f p) = nin f;  d : nin p = nout f
  --> e : nout (Numerics.lay f p) = nout p
  --> s : ∀ (w : List I) {u : List I}, u.length = nout p → den (Numerics.lay f p) w u = ∑ v ∈ words I (nout f), den p v u 0 0 • den f w v
  obtain ⟨rfl, k, l⟩ := h b
  --> h : Does p (nin p) u A;  k : nout p = u.length
  --> l : ∀ (F : List I → I → ℝ), A F = ∑ v ∈ words I (nin p), den p v u *ᵥ F v  ⊢ nout f = nin p ∧ …
  refine ⟨d.symm, e.trans k, fun i j => ?_⟩
  --> i j : I
  by_cases o : nin f = 0 <;> simp [dn, l, z, a, c, d, e, k, s, o, Matrix.sum_apply]
  --> o : nin f = 0
  --> ⊢ ∑ x ∈ words I (nout f), den p x u 0 0 * den f [] x i j = ∑ c ∈ words I (nout f), (if c.length = nout f then den f [] c else 0) i j * den p c u 0 0
  exact sum_ws (by simp +contextual [mul_comm])

lemma Emits.does (h : Emits o 1) (s) : Does (Numerics.one o) 0 [s] (om o 0 s *ᵥ · []) := fun z => by simp [one_spec z, h.eq]
lemma Does.eat (h : cin o = 1) (k : cout o = u.length) : Does (one o) 1 u fun F => ∑ s, om o s u.headI *ᵥ F [s] := fun z => by
  --> ⊢ nin (one o) = 1 ∧ nout (one o) = u.length ∧ ∀ (F : List I → I → ℝ), (fun F => ∑ s, om o s u.headI *ᵥ F [s]) F = ∑ v ∈ words I 1, den (one o) v u *ᵥ F v
  simp [one_spec z, sum_words_succ, h, k]

omit [Fact Facts] in
lemma Shape.ap {s t x} (h : Shape o a c b d) (z : o ≠ 0) : (om o s t *ᵥ x) i = ∑ j : Fin b, opv o i s j t * x (io j) := by
  obtain ⟨-, rfl, -⟩ := h.eq
  --> h : Shape o a c o.vJ d
  refine (sum_io (dims_lt o).2 fun _ k => by simp [om, opv.e, z, k]).trans ?_
  --> ⊢ ∑ i_1, (fun j => om o s t i j) (io ↑i_1) * x (io ↑i_1) = ∑ j, opv o ↑i ↑s ↑j ↑t * x (io ↑j)
  sums 0; /-> x✝¹ : Fin o.vJ;  x✝ : x✝¹ ∈ univ  ⊢ (fun j => om o s t i j) (io ↑x✝¹) * x (io ↑x✝¹) = opv o ↑i ↑s ↑x✝¹ ↑t * x (io ↑x✝¹) -/ simp [om, io_val ((Fin.prop _).trans (dims_lt o).2)]
omit [Fact Facts] in
lemma Shape.sum {t} {x : I → _} (h : Shape o a c b d) (z : o ≠ 0) :
    ∑ s, (om o s t *ᵥ x s) i = ∑ s : Lt, ∑ j : Fin b, opv o i s j t * x (emb s) (io j) := by
  rw [sum_emb fun _ k => by simp [h.ap z, opv.e, z, h.eq, h.eq.2.2.1.trans k]]; /-> ⊢ ∑ s, (om o (emb s) t *ᵥ x (emb s)) i = ∑ s, ∑ j, opv o ↑i ↑s ↑j ↑t * x (emb s) (io ↑j) -/ simp [h.ap z]

lemma Does.line (h : Does p n u A) (e : w.length = k) : ∃ B, Does (Numerics.reps 1 k p) (k + n) (w.map emb ++ u) B ∧
    ∀ F (i : Lt), B F (io i) = ∑ s ∈ ws k, ∑ j, Sem.line Sem.V i w j s * A (F <| s.map emb ++ ·) (emb j) := by
  subst e
  --> ⊢ ∃ B, Does (Numerics.reps 1 (List.length w) p) (List.length w + n) (List.map emb w ++ u) B ∧ ∀ (F : List I → I → ℝ) (i : Lt), B F (io ↑i) = ∑ s ∈ ws (List.length w), …
  have s := base.shape.1
  --> s : Shape 1 6 1 6 1
  refine ⟨_, h.reps (fun _ => .eat (by simp [cin.e, s.eq]) (by simp [cout.e, s.eq])) w, ?_⟩
  --> ⊢ ∀ (F : List I → I → ℝ) (i : Lt), List.foldr (seq ∘ fun x F => ∑ s, om 1 s [emb x].headI *ᵥ F [s]) A w F (io ↑i) = …
  induction w with
  --> ⊢ ∀ (F : List I → I → ℝ) (i : Lt), List.foldr … A [] F (io ↑i) = ∑ s ∈ ws [].length, ∑ j, Sem.line Sem.V i [] j s * …
  | nil => simp [emb]
  | cons _ _ ih =>
    --> head✝ : Lt;  tail✝ : List Lt
    --> ih : ∀ (F : List I → I → ℝ) (i : Lt), List.foldr (seq ∘ fun x F => ∑ s, om 1 s [emb x].headI *ᵥ F [s]) A tail✝ F (io ↑i) = ∑ s ∈ ws tail✝.length, ∑ j, Sem.line Sem.V i tail✝ j s * A (fun x => F (List.map emb s ++ x)) (emb j)
    --> ⊢ ∀ (F : List I → I → ℝ) (i : Lt), List.foldr … A (head✝ :: tail✝) F (io ↑i) = ∑ s ∈ ws (head✝ :: tail✝).length, ∑ j, Sem.line Sem.V i (head✝ :: tail✝) j s * …
    intro F i
    --> F : List I → I → ℝ;  i : Lt
    dsimp only [List.headI] at ih
    --> ih : ∀ (F : List I → I → ℝ) (i : Lt), List.foldr (seq ∘ fun x F => ∑ s, om 1 s (emb x) *ᵥ F [s]) A tail✝ F (io ↑i) = …
    simp [s.sum, ih, sum_words_succ, mul_sum, sum_mul, ← emb.eq_1 i, opv_one]
    --> ⊢ ∑ x, ∑ x_1, ∑ x_2 ∈ ws tail✝.length, ∑ i_1, Sem.V i head✝ x_1 x * (pile univ (sw Sem.V) tail✝ x_1 x_2 i_1 * A (fun x_3 => F (emb x :: (List.map emb x_2 ++ x_3))) (emb i_1)) = ∑ x, ∑ x_1 ∈ ws tail✝.length, ∑ x_2, ∑ i_1, Sem.V i head✝ i_1 x * pile univ (sw Sem.V) tail✝ i_1 x_1 x_2 * A (fun x_3 => F (emb x :: (List.map emb x_1 ++ x_3))) (emb x_2)
    sums 0 1 1 0; /-> x✝⁶ : x✝⁷ ∈ univ;  x✝⁴ : x✝⁵ ∈ ws tail✝.length;  x✝² : x✝³ ∈ univ;  x✝¹ : Fin 6;  x✝ : x✝¹ ∈ univ  ⊢ Sem.V i head✝ x✝¹ x✝⁷ * (pile univ (sw Sem.V) tail✝ x✝¹ x✝⁵ x✝³ * A (fun x => F (emb x✝⁷ :: (List.map emb x✝⁵ ++ x))) (emb x✝³)) = Sem.V i head✝ x✝¹ x✝⁷ * pile univ (sw Sem.V) tail✝ x✝¹ x✝⁵ x✝³ * A (fun x => F (emb x✝⁷ :: (List.map emb x✝⁵ ++ x))) (emb x✝³) -/ ring

lemma along_spec {x y : Wd} (z : along f k a h b r ≠ 0) (p : Does (one a) n u A) (q : Does (one b) n' v B) (hx : x.length = k) (hw : w.length = h)
    (hy : y.length = r) : nout f = k + n + h + n' + r ∧ nout (along f k a h b r) = k + u.length + h + v.length + r ∧ ∀ i j, ∃ F,
      dn (along f k a h b r) (x.map emb ++ (u ++ (w.map emb ++ (v ++ y.map emb)))) i j = A F 0 ∧ ∀ u (c : Lt), F u (io c) =
        ∑ s ∈ ws h, ∑ d, Sem.line Sem.V c w d s * B (fun v => Pi.single 0 (dn f (x.map emb ++ (u ++ (s.map emb ++ (v ++ y.map emb)))) i j)) (emb d) := by
  rw [along.e] at *
  --> z : lay f (reps 0 k (cat (one a) (reps 1 h (cat (one b) (wall 0 r))))) ≠ 0
  --> ⊢ nout f = k + n + h + n' + r ∧ nout (lay f (reps 0 k (cat (one a) (reps 1 h (cat (one b) (wall 0 r)))))) = k + u.length + h + v.length + r ∧ ∀ (i j : I), ∃ F, dn (lay f (reps 0 k (cat (one a) (reps 1 h (cat (one b) (wall 0 r)))))) … i j = A F 0 ∧ …
  obtain ⟨C, c, e⟩ := (q.cat (.wall ((y.length_map emb).trans hy))).line hw
  --> C : Fn
  --> c : Does (reps 1 h (cat (one b) (wall 0 r))) (h + (n' + r)) (List.map emb w ++ (v ++ List.map emb y)) C
  --> e : ∀ (F : List I → I → ℝ) (i : Lt), C F (io ↑i) = ∑ s ∈ ws h, ∑ j, line Sem.V i w j s * seq B (fun x => x (List.map emb y)) (fun x => F (List.map emb s ++ x)) (emb j)
  obtain ⟨s, t, l⟩ := ((p.cat c).skip ((x.length_map emb).trans hx)).lay z
  --> s : nout f = k + (n + (h + (n' + r)))
  --> t : nout (lay f (reps 0 k (cat (one a) (reps 1 h (cat (one b) (wall 0 r)))))) = (List.map emb x ++ (u ++ (List.map emb w ++ (v ++ List.map emb y)))).length
  --> l : ∀ (i j : I), dn (lay f (reps 0 k (cat (one a) (reps 1 h (cat (one b) (wall 0 r)))))) (List.map emb x ++ (u ++ (List.map emb w ++ (v ++ List.map emb y)))) i j = seq (fun x_1 => x_1 (List.map emb x)) (seq A C) (fun v => Pi.single 0 (dn f v i j)) 0
  exact ⟨by omega, by grind, fun i j => ⟨_, l i j, fun _ _ => e ..⟩⟩

lemma sem_col (z : along f k 2 h 3 r ≠ 0) : Col k h (sem f) (sem (along f k 2 h 3 r)) := by
  obtain ⟨-, p, q, -⟩ := base.shape
  --> p : Shape 2 1 0 6 1;  q : Shape 3 6 0 1 1
  have e {o a b} (h : Shape (o + 1) a 0 b 1) (s) : Does (one (o + 1)) 0 [emb s] (om (o + 1) 0 (emb s) *ᵥ · []) :=
    fun z => Emits.does ⟨z, by simp [cin.e, cout.e, h.eq]⟩ _ z
  have s {x w y} (i j) := along_spec (x := x) (w := w) (y := y) z (e p i) (e q j)
  obtain ⟨a, b, -⟩ := s 0 0 (List.length_replicate (a := 0)) (List.length_replicate (a := 0)) (List.length_replicate (a := 0))
  --> a : nout f = k + 0 + h + 0 + r
  --> b : nout (along f k 2 h 3 r) = k + [emb 0].length + h + [emb 0].length + r
  refine ⟨by grind, fun x w y c d hx hw => ?_⟩
  --> x w : Wd;  y : List Lt;  c : Fin 6;  d : Lt;  hx : List.length x = k;  hw : List.length w = h
  --> ⊢ (sem (along f k 2 h 3 r)).f (x ++ c :: (w ++ d :: y)) = ∑ s ∈ ws h, line Sem.V (gl c) w d s • (sem f).f (x ++ (s ++ y))
  by_cases hy : y.length = r
  swap; /-> hy : ¬y.length = r -/ · rw [Ch.zero _ (by grind), sum_eq_zero fun _ _ => by rw [Ch.zero _ (by grind), smul_zero]]
  --> hy : y.length = r
  ext i j
  --> i j : I  ⊢ (sem (along f k 2 h 3 r)).f (x ++ c :: (w ++ d :: y)) i j = (∑ s ∈ ws h, …) i j
  obtain ⟨F, k, l⟩ := (s c d hx hw hy).2.2 i j
  --> z : along f k✝ 2 h 3 r ≠ 0;  a : nout f = k✝ + 0 + h + 0 + r
  --> b : nout (along f k✝ 2 h 3 r) = k✝ + [emb 0].length + h + [emb 0].length + r;  hx : List.length x = k✝
  --> F : List I → I → ℝ
  --> k : dn (along f k✝ 2 h 3 r) (List.map emb x ++ ([emb c] ++ (List.map emb w ++ ([emb d] ++ List.map emb y)))) i j = (om (1 + 1) 0 (emb c) *ᵥ F []) 0
  --> l : ∀ (u : List I) (c : Lt), F u (io ↑c) = ∑ s ∈ ws h, ∑ d_1, line Sem.V c w d_1 s * (om (2 + 1) 0 (emb d) *ᵥ (fun v => Pi.single 0 (dn f (List.map emb x ++ (u ++ (List.map emb s ++ (v ++ List.map emb y)))) i j)) []) (emb d_1)
  --> ⊢ (sem (along f k✝ 2 h 3 r)).f (x ++ c :: (w ++ d :: y)) i j = …
  simp [p.ap, q.ap, (vertex 0 0 ..).column.1, (vertex _ 0 0 _).column.2, Fin.val_inj] at k l
  --> k : dn (along f k✝ 2 h 3 r) (List.map emb x ++ emb c :: (List.map emb w ++ emb d :: List.map emb y)) i j = F [] (io ↑(gl c))
  --> l : ∀ (u : List I) (c : Lt), F u (io ↑c) = ∑ x_1 ∈ ws h, pile univ (sw Sem.V) w c x_1 d * Pi.single 0 (dn f (List.map emb x ++ (u ++ (List.map emb x_1 ++ List.map emb y))) i j) (io 0)
  simp [sem, k, l, Matrix.sum_apply]; /-> ⊢ ∑ x_1 ∈ ws h, pile univ (sw Sem.V) w (gl c) x_1 d * Pi.single 0 (dn f (List.map emb x ++ (List.map emb x_1 ++ List.map emb y)) i j) (io 0) = ∑ x_1 ∈ ws h, pile univ (sw Sem.V) w (gl c) x_1 d * dn f (List.map emb x ++ (List.map emb x_1 ++ List.map emb y)) i j -/ simp [io]

lemma sem_row (z : along f k 4 h 5 r ≠ 0) : Sem.Row k h (sem f) (sem (along f k 4 h 5 r)) := by
  obtain ⟨p, q⟩ := base.shape.2.2.2
  --> p : Shape 4 1 1 6 0;  q : Shape 5 6 1 1 0
  have e {o a b} (h : Shape (o + 1) a 1 b 0) := Does.eat (o := o + 1) (u := []) (by simp [cin.e, h.eq]) (by simp [cout.e, h.eq])
  --> e : ∀ {o a b : ℕ}, Shape (o + 1) a 1 b 0 → Does (one (o + 1)) 1 [] fun F => ∑ s, om (o + 1) s [].headI *ᵥ F [s]
  have s {x w y} := along_spec (x := x) (w := w) (y := y) z (e p) (e q)
  obtain ⟨a, b, -⟩ := s (List.length_replicate (a := 0)) (List.length_replicate (a := 0)) (List.length_replicate (a := 0))
  --> a : nout f = k + 1 + h + 1 + r;  b : nout (along f k 4 h 5 r) = k + [].length + h + [].length + r
  refine ⟨by grind, fun x w y hx hw => ?_⟩
  --> x w y : Wd;  hx : List.length x = k;  hw : List.length w = h
  --> ⊢ (sem (along f k 4 h 5 r)).f (x ++ (w ++ y)) = ∑ i, ∑ s ∈ ws h, ∑ j, line Sem.V i w j s • (sem f).f (x ++ i :: (s ++ gl j :: y))
  by_cases hy : y.length = r
  swap; /-> hy : ¬List.length y = r -/ · rw [Ch.zero _ (by grind), sum_eq_zero fun _ _ => sum_eq_zero fun _ m => sum_eq_zero fun _ _ => by rw [Ch.zero _ (by simp at m ⊢; omega), smul_zero]]
  --> hy : List.length y = r
  ext i j
  --> i j : I  ⊢ (sem (along f k 4 h 5 r)).f (x ++ (w ++ y)) i j = (∑ i, …) i j
  obtain ⟨F, k, l⟩ := (s hx hw hy).2.2 i j
  --> z : along f k✝ 4 h 5 r ≠ 0;  a : nout f = k✝ + 1 + h + 1 + r
  --> b : nout (along f k✝ 4 h 5 r) = k✝ + [].length + h + [].length + r;  hx : List.length x = k✝
  --> F : List I → I → ℝ
  --> k : dn (along f k✝ 4 h 5 r) (List.map emb x ++ ([] ++ (List.map emb w ++ ([] ++ List.map emb y)))) i j = (∑ s, om (3 + 1) s [].headI *ᵥ F [s]) 0
  --> l : ∀ (u : List I) (c : Lt), F u (io ↑c) = ∑ s ∈ ws h, ∑ d, line Sem.V c w d s * (∑ s_1, om (4 + 1) s_1 [].headI *ᵥ (fun v => Pi.single 0 (dn f (List.map emb x ++ (u ++ (List.map emb s ++ (v ++ List.map emb y)))) i j)) [s_1]) (emb d)
  --> ⊢ (sem (along f k✝ 4 h 5 r)).f (x ++ (w ++ y)) i j = …
  simp [p.sum, q.sum, (vertex 0 _ _ 0).row.1, (vertex _ _ 0 0).row.2, Fin.val_inj, -mulVec_single] at k l
  --> k : dn (along f k✝ 4 h 5 r) (List.map emb x ++ (List.map emb w ++ List.map emb y)) i j = ∑ x, F [emb x] (io ↑x)
  --> l : ∀ (u : List I) (c : Lt), F u (io ↑c) = ∑ x_1 ∈ ws h, ∑ x_2, pile univ (sw Sem.V) w c x_1 x_2 * Pi.single 0 (dn f (List.map emb x ++ (u ++ (List.map emb x_1 ++ emb (gl x_2) :: List.map emb y))) i j) (io 0)
  simp [sem, k, l, Matrix.sum_apply]; /-> ⊢ ∑ x_1, ∑ x_2 ∈ ws h, ∑ x_3, pile univ (sw Sem.V) w x_1 x_2 x_3 * Pi.single 0 (dn f (List.map emb x ++ emb x_1 :: (List.map emb x_2 ++ emb (gl x_3) :: List.map emb y)) i j) (io 0) = ∑ x_1, ∑ x_2 ∈ ws h, ∑ x_3, pile univ (sw Sem.V) w x_1 x_2 x_3 * dn f (List.map emb x ++ emb x_1 :: (List.map emb x_2 ++ emb (gl x_3) :: List.map emb y)) i j -/ simp [io]

lemma sem_zip (z : zipped f k d r ≠ 0) : f ≠ 0 ∧ Zip k d (sem f) (sem (zipped f k d r)) := by
  induction d generalizing f with
  --> z : zipped f k 0 r ≠ 0  ⊢ f ≠ 0 ∧ Zip k 0 (sem f) (sem (zipped f k 0 r))
  | zero => rw [zipped.eq_def] at z ⊢; /-> z : (if 0 = 0 then f else zipped (along f (k + (0 - 1)) 4 0 5 (r + (0 - 1))) k (0 - 1) r) ≠ 0  ⊢ f ≠ 0 ∧ Zip k 0 (sem f) (sem (if 0 = 0 then f else zipped (along f (k + (0 - 1)) 4 0 5 (r + (0 - 1))) k (0 - 1) r)) -/ exact ⟨z, by simp [Zip]⟩
  | succ d ih =>
    --> ih : ∀ {f : ℕ}, zipped f k d r ≠ 0 → f ≠ 0 ∧ Zip k d (sem f) (sem (zipped f k d r))
    --> z : zipped f k (d + 1) r ≠ 0  ⊢ f ≠ 0 ∧ Zip k (d + 1) (sem f) (sem (zipped f k (d + 1) r))
    rw [zipped.eq_def] at z ⊢
    --> z : (if d + 1 = 0 then f else zipped (along f (k + (d + 1 - 1)) 4 0 5 (r + (d + 1 - 1))) k (d + 1 - 1) r) ≠ 0
    --> ⊢ f ≠ 0 ∧ Zip k (d + 1) (sem f) (sem (if d + 1 = 0 then f else zipped (along f (k + (d + 1 - 1)) 4 0 5 (r + (d + 1 - 1))) k (d + 1 - 1) r))
    obtain ⟨a, b⟩ := ih z
    --> a : along f (k + (d + 1 - 1)) 4 0 5 (r + (d + 1 - 1)) ≠ 0
    --> b : Zip k d (sem (along f (k + (d + 1 - 1)) 4 0 5 (r + (d + 1 - 1)))) (sem (zipped (along f (k + (d + 1 - 1)) 4 0 5 (r + (d + 1 - 1))) k d r))
    exact ⟨(lay_spec (along.e .. ▸ a)).a0, b.succ (sem_row a)⟩


/-- Nothing goes into `e`, and `u` comes out with the matrix `X`. -/
def Makes (e) (u : List I) (X) := e ≠ 0 → nin e = 0 ∧ nout e = u.length ∧ dn e u = X

lemma Makes.cat {X Y} (h : Makes a u X) (k : Makes b v Y) : Makes (cat a b) (u ++ v) (X * Y) := fun z => by
  --> ⊢ nin (Numerics.cat a b) = 0 ∧ nout (Numerics.cat a b) = (u ++ v).length ∧ dn (Numerics.cat a b) (u ++ v) = X * Y
  obtain ⟨p, q, r, s, -⟩ := cat_spec z
  --> p : a ≠ 0;  q : b ≠ 0;  r : nin (Numerics.cat a b) = nin a + nin b
  --> s : nout (Numerics.cat a b) = nout a + nout b
  simp [r, s, h p, k q, dn_cat z]
lemma Makes.does {X} (h : Makes a u X) : Does a 0 u (X *ᵥ · []) := fun z => by
  --> ⊢ nin a = 0 ∧ nout a = u.length ∧ ∀ (F : List I → I → ℝ), (fun x => X *ᵥ x []) F = ∑ v ∈ words I 0, den a v u *ᵥ F v
  obtain ⟨p, q, rfl⟩ := h z
  --> p : nin a = 0;  q : nout a = u.length;  h : Makes a u (dn a u)
  --> ⊢ nin a = 0 ∧ nout a = u.length ∧ ∀ (F : List I → I → ℝ), (fun x => dn a u *ᵥ x []) F = ∑ v ∈ words I 0, den a v u *ᵥ F v
  simp [dn, p, q, z]
omit [Fact Facts] in
lemma Boxed.makes (h : Boxed e a b) (k : nout e = w.length) : Makes e (w.map emb) (sem e w) := fun _ => ⟨h.nin, by simpa, rfl⟩
lemma Does.makes {X} (h : Does p n u A) (e : f ≠ 0 → nin f = 0 ∧ ∀ i j, A (fun v => Pi.single 0 (dn f v i j)) 0 = X i j) : Makes (Numerics.lay f p) u X :=
  fun z => have e := e (lay_spec z).a0
    ⟨(lay_spec z).ins.trans e.1, (h.lay z).2.1, ext fun i j => ((h.lay z).2.2 i j).trans (e.2 i j)⟩

def Nets (e p) (u : List I) (X : Mat (I × I) (I × I)) := e ≠ 0 → p ≠ 0 → nout p = u.length ∧ Machine.network e p u = X

omit [Fact Facts] in
lemma Does.nets {X : Mat _ _} (h : Does p n u A)
    (k : e ≠ 0 → nin e = 0 ∧ nout e = n ∧ ∀ a b : I × I, A (fun v => Pi.single b.2 (dn e v a.1 b.1)) a.2 = X a b) : Nets e p u X := fun z o => by
  --> ⊢ nout p = u.length ∧ Machine.network e p u = X
  obtain ⟨p, q, l⟩ := k z
  --> h : Does p✝ n u A;  o : p✝ ≠ 0;  p : nin e = 0;  q : nout e = n
  --> l : ∀ (a b : I × I), A (fun v => Pi.single b.2 (dn e v a.1 b.1)) a.2 = X a b
  --> ⊢ nout p✝ = u.length ∧ Machine.network e p✝ u = X
  refine ⟨(h o).2.1, funext₂ fun a b => ?_⟩
  --> a b : I × I  ⊢ Machine.network e p✝ u a b = X a b
  simp [← l, Machine.network, h o, p, dn, z, q]
  --> ⊢ ∑ x ∈ words I n, den p✝ x u a.2 b.2 * den e [] x a.1 b.1 = ∑ c ∈ words I n, (if c.length = n then den e [] c else 0) a.1 b.1 * den p✝ c u a.2 b.2
  exact sum_ws (by simp +contextual [mul_comm])

def gate (a u b c d : ℕ) (s : I) : Mat I I := of fun i j => if i < a ∧ s < u ∧ j < b ∧ i * c + s = j + d * i then 1 else 0

lemma Gates.get (G : Gates o e a n b c d) : (∀ s, Makes (one o) [s] (gate a n b c d s)) ∧ Does (one e) 1 [] (∑ s, gate a n b c d s *ᵥ · [s]) := by
  obtain ⟨⟨E, k⟩, l, h⟩ := G
  --> l : o.vI = a ∧ o.vU = n ∧ o.vJ = b ∧ e.vI = a ∧ e.vS = n ∧ e.vJ = b
  --> h : ∀ i < a, ∀ s < n, ∀ j < b, opv e i s j 0 = opv o i 0 j s ∧ opv o i 0 j s = delta (i * c + s) (j + d * i)
  --> E : Emits o 1;  k : e ≠ 0 ∧ e.eats = 1 ∧ e.emits = 0 ∧ o.okind = 0 ∧ e.okind = 0
  have (s : I) : om o 0 s = gate a n b c d s ∧ om e s 0 = gate a n b c d s := by
    simp only [← Matrix.ext_iff, ← forall_and, om, gate, of_apply, Fin.val_zero]
    --> ⊢ ∀ (x x_1 : I), (opv o (↑x) 0 ↑x_1 ↑s = if ↑x < a ∧ ↑s < n ∧ ↑x_1 < b ∧ ↑x * c + ↑s = ↑x_1 + d * ↑x then 1 else 0) ∧ opv e (↑x) (↑s) (↑x_1) 0 = if ↑x < a ∧ ↑s < n ∧ ↑x_1 < b ∧ ↑x * c + ↑s = ↑x_1 + d * ↑x then 1 else 0
    intro i j; generalize i.1 = i, j.1 = j, s.1 = s
    --> i j s : ℕ
    --> ⊢ (opv o i 0 j s = if i < a ∧ s < n ∧ j < b ∧ i * c + s = j + d * i then 1 else 0) ∧ opv e i s j 0 = if i < a ∧ s < n ∧ j < b ∧ i * c + s = j + d * i then 1 else 0
    by_cases z : i < a ∧ s < n ∧ j < b
    --> z : i < a ∧ s < n ∧ j < b
    · simp [h i z.1 s z.2.1 j, z]
    --> z : ¬(i < a ∧ s < n ∧ j < b)
    · simp only [opv.e, E.ne, k, l]; clear * - z; /-> ⊢ ((if False then delta i j * delta 0 s else if a ≤ i ∨ b ≤ j ∨ o.emits = 0 ∧ s ≠ 0 then 0 else if 0 = 1 then delta 0 s * stored o i j (min 0 6) else if o.vS ≤ 0 ∨ n ≤ s then 0 else stored o i j (0 * n + s)) = …) ∧ (if False then delta i j * delta s 0 else if a ≤ i ∨ b ≤ j ∨ True ∧ 0 ≠ 0 then 0 else if 0 = 1 then delta s 0 * stored e i j (min s 6) else if n ≤ s ∨ e.vU ≤ 0 then 0 else stored e i j (s * e.vU + 0)) = … -/ grind
  exact ⟨fun s z => by simp [one_spec z, E.eq, E.dn, this],
    by simpa [this] using Does.eat (o := e) (u := []) (by simp [cin.e, k]) (by simp [cout.e, k])⟩

def Seals (e y n) := ∃ G : _ → Mat I I, (∀ v ∈ words I 3, Makes e v (G v)) ∧ Does y 3 [] (∑ v ∈ words I 3, G v *ᵥ · v) ∧
  ∀ i j, ∑ v ∈ words I 3, G v i j • G v = single i j (ind (i.1 < n ∧ j.1 < n))

lemma Seal_gates.sound (S : Seal_gates k e f n d a b c p q r) : Seals e f n := by
  obtain ⟨⟨A, B, C, h⟩, rfl, rfl⟩ := S
  --> A : Gates a p n n 1 0 1;  B : Gates b q 1 d d d 0;  C : Gates c r d d n d 0;  h : n ≤ d * d
  --> ⊢ Seals (wrap (one a) (one b) (one c)) (wrap (one p) (one q) (one r)) n
  let G (v) : Mat I I := .of fun i j => if v = [i, io (j / d), io (j % d)] then ind (i.1 < n ∧ j.1 < n) else 0
  have D (j : I) : (io (j / d)).1 = j / d ∧ (io (j % d)).1 = j % d :=
    ⟨Nat.mod_eq_of_lt ((Nat.div_le_self ..).trans_lt j.2), Nat.mod_eq_of_lt ((Nat.mod_le ..).trans_lt j.2)⟩
  have E (s t r) : G [s, t, r] = gate n n 1 0 1 s * gate 1 d d d 0 t * gate d d n d 0 r := by
    ext i j
    --> i j : I  ⊢ G [s, t, r] i j = (gate n n 1 0 1 s * gate 1 d d d 0 t * gate d d n d 0 r) i j
    rw [mul_apply, Fintype.sum_eq_single t, mul_apply, Fintype.sum_eq_single 0]
    --> ⊢ G [s, t, r] i j = gate n n 1 0 1 s i 0 * gate 1 d d d 0 t 0 t * gate d d n d 0 r t j
    · have p := Nat.div_add_mod' j d
      --> A : Gates a p✝ n n 1 0 1;  p : ↑j / d * d + ↑j % d = ↑j
      have q (k : j < n) : j / d < d ∧ j % d < d := ⟨Nat.div_lt_of_lt_mul (by omega), Nat.mod_lt _ (by grind)⟩
      have o (k : r < d) := And.intro (Prob.pair_div (a := t) k) (Prob.pair_mod (a := t) k)
      --> o : ↑r < d → (↑t * d + ↑r) / d = ↑t ∧ (↑t * d + ↑r) % d = ↑r
      simp only [G, gate, of_apply, ind_eq, boole_mul, ← ite_and]
      --> ⊢ (if [s, t, r] = [i, io (↑j / d), io (↑j % d)] ∧ ↑i < n ∧ ↑j < n then 1 else 0) = if ((↑i < n ∧ ↑s < n ∧ ↑0 < 1 ∧ ↑i * 0 + ↑s = ↑0 + 1 * ↑i) ∧ ↑0 < 1 ∧ ↑t < d ∧ ↑t < d ∧ ↑0 * d + ↑t = ↑t + 0 * ↑0) ∧ ↑t < d ∧ ↑r < d ∧ ↑j < n ∧ ↑t * d + ↑r = ↑j + 0 * ↑t then 1 else 0
      refine if_congr ?_ rfl rfl
      --> ⊢ [s, t, r] = [i, io (↑j / d), io (↑j % d)] ∧ ↑i < n ∧ ↑j < n ↔ ((↑i < n ∧ ↑s < n ∧ ↑0 < 1 ∧ ↑i * 0 + ↑s = ↑0 + 1 * ↑i) ∧ ↑0 < 1 ∧ ↑t < d ∧ ↑t < d ∧ ↑0 * d + ↑t = ↑t + 0 * ↑0) ∧ ↑t < d ∧ ↑r < d ∧ ↑j < n ∧ ↑t * d + ↑r = ↑j + 0 * ↑t
      simp only [List.cons.injEq, Fin.ext_iff, D, Fin.val_zero]
      --> ⊢ (↑s = ↑i ∧ ↑t = ↑j / d ∧ ↑r = ↑j % d ∧ True) ∧ ↑i < n ∧ ↑j < n ↔ ((↑i < n ∧ ↑s < n ∧ 0 < 1 ∧ ↑i * 0 + ↑s = 0 + 1 * ↑i) ∧ 0 < 1 ∧ ↑t < d ∧ ↑t < d ∧ 0 * d + ↑t = ↑t + 0 * 0) ∧ …
      generalize i.1 = i, j.1 = j, r.1 = r, s.1 = s, t.1 = t at *; clear * - p q o; /-> i j r s t : ℕ;  p : j / d * d + j % d = j;  q : j < n → j / d < d ∧ j % d < d;  o : r < d → (t * d + r) / d = t ∧ (t * d + r) % d = r  ⊢ (s = i ∧ t = j / d ∧ r = j % d ∧ True) ∧ i < n ∧ j < n ↔ ((i < n ∧ s < n ∧ 0 < 1 ∧ i * 0 + s = 0 + 1 * i) ∧ 0 < 1 ∧ t < d ∧ t < d ∧ 0 * d + t = t + 0 * 0) ∧ t < d ∧ r < d ∧ j < n ∧ t * d + r = j + 0 * t -/ grind
    --> ⊢ ∀ (x : I), x ≠ 0 → gate n n 1 0 1 s i x * gate 1 d d d 0 t x t = 0
    · simp +contextual [gate]
    --> ⊢ ∀ (x : I), x ≠ t → (gate n n 1 0 1 s * gate 1 d d d 0 t) i x * gate d d n d 0 r x j = 0
    · exact fun k h => by simp [mul_apply, gate.eq_1 1, ite_and, Fin.val_inj, h.symm]
  refine ⟨G, fun v h => ?_, ?_, fun i j => ?_⟩
  --> v : List I;  h : v ∈ words I 3  ⊢ Makes (wrap (one a) (one b) (one c)) v (G v)
  · obtain ⟨s, t, r, rfl⟩ := List.length_eq_three.1 (mem_words.1 h)
    --> C : Gates c r✝ d d n d 0;  s t r : I;  h : [s, t, r] ∈ words I 3
    --> ⊢ Makes (wrap (one a) (one b) (one c)) [s, t, r] (G [s, t, r])
    exact E .. ▸ ((A.get.1 s).cat (B.get.1 t)).cat (C.get.1 r)
  --> ⊢ Does (wrap (one p) (one q) (one r)) 3 [] fun x => ∑ v ∈ words I 3, G v *ᵥ x v
  · convert! (A.get.2.cat B.get.2).cat C.get.2 using 2; /-> x✝ : List I → I → ℝ  ⊢ ∑ v ∈ words I 3, G v *ᵥ x✝ v = seq (seq (fun x => ∑ s, gate n n 1 0 1 s *ᵥ x [s]) fun x => ∑ s, gate 1 d d d 0 s *ᵥ x [s]) (fun x => ∑ s, gate d d n d 0 s *ᵥ x [s]) x✝ -/ simp [sum_words_succ, E, mulVec_sum, mul_assoc]
  --> i j : I  ⊢ ∑ v ∈ words I 3, G v i j • G v = single i j (ind (↑i < n ∧ ↑j < n))
  · ext a b
    --> A : Gates a✝ p n n 1 0 1;  B : Gates b✝ q 1 d d d 0;  a b : I
    --> ⊢ (∑ v ∈ words I 3, G v i j • G v) a b = single i j (ind (↑i < n ∧ ↑j < n)) a b
    have : j / d = b / d ∧ j % d = b % d ↔ j.1 = b := ⟨fun h => Nat.ext_div_mod h.1 h.2, by simp +contextual⟩
    simp [G, single_apply, Fin.ext_iff, D, this]
    --> ⊢ (if ↑i = ↑a ∧ ↑j = ↑b then ind (↑i < n ∧ ↑j < n) * ind (↑a < n ∧ ↑b < n) else 0) = if ↑i = ↑a ∧ ↑j = ↑b then ind (↑i < n ∧ ↑j < n) else 0
    exact ite_congr rfl (by simp +contextual [ind]) fun _ => rfl

def Views (p f) := nin f = 0 ∧ Does p (nout f) [] fun F => ∑ a ∈ ws (nout f), (sem f (bar a))ᵀ *ᵥ F (a.map emb)

lemma Views.cat (h : Views a c) (k : Views b d) (z : cat d c ≠ 0) : Views (cat a b) (cat d c) := by
  have := cat_spec z
  --> this : IsCat d c (Numerics.cat d c)
  refine ⟨by simp [this.ins, h.1, k.1], ?_⟩
  --> ⊢ Does (Numerics.cat a b) (nout (Numerics.cat d c)) [] fun F => ∑ a ∈ ws (nout (Numerics.cat d c)), ((sem (Numerics.cat d c)).f (bar a))ᵀ *ᵥ F (List.map emb a)
  rw [this.outs, add_comm, sem_cat z]
  --> ⊢ Does (Numerics.cat a b) (nout c + nout d) [] fun F => ∑ a ∈ ws (nout c + nout d), ((sem d * sem c).f (bar a))ᵀ *ᵥ F (List.map emb a)
  convert h.2.cat k.2 using 2
  --> ⊢ [] = [] ++ []
  · rfl
  --> x✝ : List I → I → ℝ
  --> ⊢ ∑ a ∈ ws (nout c + nout d), ((sem d * sem c).f (bar a))ᵀ *ᵥ x✝ (List.map emb a) = seq (fun F => ∑ a ∈ ws (nout c), ((sem c).f (bar a))ᵀ *ᵥ F (List.map emb a)) (fun F => ∑ a ∈ ws (nout d), ((sem d).f (bar a))ᵀ *ᵥ F (List.map emb a)) x✝
  · simp [sum_words_add, mulVec_sum]; /-> ⊢ ∑ x ∈ ws (nout c), ∑ x_1 ∈ ws (nout d), ((sem d * sem c).f (bar x_1 ++ bar x))ᵀ *ᵥ x✝ (List.map emb x ++ List.map emb x_1) = ∑ x ∈ ws (nout c), ∑ x_1 ∈ ws (nout d), (((sem c).f (bar x))ᵀ * ((sem d).f (bar x_1))ᵀ) *ᵥ x✝ (List.map emb x ++ List.map emb x_1) -/ exact sum_ws fun _ k => by simp [Ch.mul_append', k]

lemma View_one.sound (h : View_one n p f o e) : Views p f := by
  obtain ⟨⟨⟨rfl, -⟩, rfl, E⟩, ⟨z, s⟩, ⟨t⟩⟩ := h
  --> E : Emits e (cin o);  z : o ≠ 0;  s : Shape o e.vJ (cin o) e.vI 0
  --> t : ∀ a < o.vI, ∀ b < o.vJ, ∀ s < 6 ^ cin o, opv o a s b 0 = opv e b 0 a (cin o * glN s)
  --> ⊢ Views (one o) (one e)
  have k (a b : I) (h : a.1 < 6 ^ cin o) (l : b.1 = cin o * glN a) : om o a 0 = (om e 0 b)ᵀ := by
    ext i j
    --> i j : I  ⊢ om o a 0 i j = (om e 0 b)ᵀ i j
    by_cases c : o.vI ≤ i ∨ o.vJ ≤ j
    --> c : o.vI ≤ ↑i ∨ o.vJ ≤ ↑j
    · simp only [s.eq] at c; /-> c : e.vJ ≤ ↑i ∨ e.vI ≤ ↑j -/ cases c <;> simp [om, opv.e, z, E.ne, s.eq, ‹_ ≤ _›]
    --> c : ¬(o.vI ≤ ↑i ∨ o.vJ ≤ ↑j)
    · exact (t i (by omega) j (by omega) a h).trans (l ▸ rfl)
  refine ⟨by simp [one_spec E.eq.1, E.eq], fun o => ?_⟩
  --> E : Emits e (cin o✝);  z : o✝ ≠ 0;  s : Shape o✝ e.vJ (cin o✝) e.vI 0
  --> t : ∀ a < o✝.vI, ∀ b < o✝.vJ, ∀ s < 6 ^ cin o✝, opv o✝ a s b 0 = opv e b 0 a (cin o✝ * glN s)
  --> k : ∀ (a b : I), ↑a < 6 ^ cin o✝ → ↑b = cin o✝ * glN ↑a → om o✝ a 0 = (om e 0 b)ᵀ;  o : one o✝ ≠ 0
  --> ⊢ nin (one o✝) = nout (one e) ∧ nout (one o✝) = [].length ∧ ∀ (F : List I → I → ℝ), (fun F => ∑ a ∈ ws (nout (one e)), ((sem (one e)).f (bar a))ᵀ *ᵥ F (List.map emb a)) F = ∑ v ∈ words I (nout (one e)), den (one o✝) v [] *ᵥ F v
  obtain ⟨a, b, c⟩ := one_spec o
  --> a : nin (one o✝) = cin o✝;  b : nout (one o✝) = cout o✝
  --> c : ∀ (w u : List I), w.length = cin o✝ → u.length = cout o✝ → den (one o✝) w u = om o✝ w.headI u.headI
  rw [cout.e, if_neg z, s.eq.2.2.2.2.1] at b c
  --> b : nout (one o✝) = 0
  --> c : ∀ (w u : List I), w.length = cin o✝ → u.length = 0 → den (one o✝) w u = om o✝ w.headI u.headI
  simp only [E.nout]
  --> ⊢ nin (one o✝) = cin o✝ ∧ nout (one o✝) = [].length ∧ ∀ (F : List I → I → ℝ), ∑ x ∈ ws (cin o✝), ((sem (one e)).f (bar x))ᵀ *ᵥ F (List.map emb x) = ∑ x ∈ words I (cin o✝), den (one o✝) x [] *ᵥ F x
  refine ⟨a, b, fun F => ?_⟩
  --> F : List I → I → ℝ
  obtain h | h := Nat.le_one_iff_eq_zero_or_eq_one.1 (Nat.le_of_lt_succ (a ▸ cin_lt _)) <;> rw [a] at h <;> rw [h] at E k c ⊢
  --> E : Emits e 0;  k : ∀ (a b : I), ↑a < 6 ^ 0 → ↑b = 0 * glN ↑a → om o✝ a 0 = (om e 0 b)ᵀ
  --> c : ∀ (w u : List I), w.length = 0 → u.length = 0 → den (one o✝) w u = om o✝ w.headI u.headI
  --> h : cin o✝ = 0
  --> ⊢ ∑ x ∈ ws 0, ((sem (one e)).f (bar x))ᵀ *ᵥ F (List.map emb x) = ∑ x ∈ words I 0, den (one o✝) x [] *ᵥ F x
  · simp [E.zero, c, k 0 0 one_pos (by simp)]
  --> E : Emits e 1;  k : ∀ (a b : I), ↑a < 6 ^ 1 → ↑b = 1 * glN ↑a → om o✝ a 0 = (om e 0 b)ᵀ
  --> c : ∀ (w u : List I), w.length = 1 → u.length = 0 → den (one o✝) w u = om o✝ w.headI u.headI
  --> h : cin o✝ = 1
  --> ⊢ ∑ x ∈ ws 1, ((sem (one e)).f (bar x))ᵀ *ᵥ F (List.map emb x) = ∑ x ∈ words I 1, den (one o✝) x [] *ᵥ F x
  · ext
    --> x✝ : I  ⊢ (∑ x ∈ ws 1, …) x✝ = (∑ x ∈ words I 1, den (one o✝) x [] *ᵥ F x) x✝
    simp [sum_words_succ, c, E.one]
    --> ⊢ ∑ x, ((om e 0 (emb (gl x)))ᵀ *ᵥ F [emb x]) x✝ = ∑ x, (om o✝ x 0 *ᵥ F [x]) x✝
    rw [sum_emb fun _ k => by simp [s.ap z, opv.e, z, s.eq, s.eq.2.2.1.trans k]]
    --> ⊢ ∑ x, ((om e 0 (emb (gl x)))ᵀ *ᵥ F [emb x]) x✝ = ∑ s, (om o✝ (emb s) 0 *ᵥ F [emb s]) x✝
    sums 0; /-> x✝¹ : Lt;  x✝ : x✝¹ ∈ univ  ⊢ ((om e 0 (emb (gl x✝¹)))ᵀ *ᵥ F [emb x✝¹]) x✝² = (om o✝ (emb x✝¹) 0 *ᵥ F [emb x✝¹]) x✝² -/ rw [← k] <;> simp

lemma Counts.does {z s} (h : Counts z q e s) (l : z < 2) (k : w.length = n) (c : Z4) : ∃ A, Does (reps q n (one e)) n (w.map emb ++ [io c.val]) A ∧
    ∀ F : _ → ℝ, A (Pi.single 0 <| F ·) 0 = sel z (c - chg w) / 2 * F (w.map emb) := by
  subst k
  --> ⊢ ∃ A, Does (reps q (List.length w) (one e)) (List.length w) … A ∧ …
  have v (c : Z4) := io_val (c.val_lt.trans (by simp))
  --> v : ∀ (c : Z4), ↑(io (ZMod.val c)) = ZMod.val c
  have i (c : Z4) : (z * c).val < 1 + 3 * z := by clear h; revert z c; /-> ⊢ ∀ {z : ℕ}, z < 2 → ∀ (c : Z4), ZMod.val (↑z * c) < 1 + 3 * z -/ decide
  refine ⟨_, (h.emits.1.does _).reps (fun _ => .eat (by grind [h.diag, cin.e]) (by grind [h.diag, cout.e])) w, ?_⟩
  --> ⊢ ∀ (F : List I → ℝ), List.foldr (seq ∘ fun x F => ∑ s, om q s [emb x].headI *ᵥ F [s]) (fun x => om e 0 (io (ZMod.val c)) *ᵥ x []) w (fun x => Pi.single 0 (F x)) 0 = …
  generalize e : List.foldr _ _ w = A
  --> h : Counts z q e✝ s;  A : Fn
  --> e : List.foldr (seq ∘ fun x F => ∑ s, om q s [emb x].headI *ᵥ F [s]) (fun x => om e✝ 0 (io (ZMod.val c)) *ᵥ x []) w = A
  --> ⊢ ∀ (F : List I → ℝ), A (fun x => Pi.single 0 (F x)) 0 = sel z (c - chg w) / 2 * F (List.map emb w)
  suffices ∀ (d : Z4) (F : _ → ℝ), A (Pi.single 0 <| F ·) (io (z * d).val) = sel z (c - (d + chg w)) / 2 * F (w.map emb) by simpa [io] using this 0
  --> ⊢ ∀ (d : Z4) (F : List I → ℝ), A (fun x => Pi.single 0 (F x)) (io (ZMod.val (↑z * d))) = sel z (c - (d + chg w)) / 2 * F (List.map emb w)
  subst e
  --> e : ℕ;  h : Counts z q e s
  --> ⊢ ∀ (d : Z4) (F : List I → ℝ), List.foldr (seq ∘ fun x F => ∑ s, om q s [emb x].headI *ᵥ F [s]) (fun x => om e 0 (io (ZMod.val c)) *ᵥ x []) w (fun x => Pi.single 0 (F x)) (io (ZMod.val (↑z * d))) = …
  induction w with intro d F
  | nil =>
    --> d : Z4;  F : List I → ℝ
    --> ⊢ List.foldr … … [] (fun x => Pi.single 0 (F x)) (io (ZMod.val (↑z * d))) = sel z (c - (d + chg [])) / 2 * F (List.map emb [])
    simp [om, v, h.last _ (i d) _ c.val_lt, sel, (ZMod.val_injective 4).eq_iff]
    --> ⊢ (if z = 0 then 0.5 * F [] else if ↑z * d = c then 2 * F [] else 0) = (if z = 0 then 1 else if c - d = 0 then 4 else 0) / 2 * F []
    interval_cases z <;> grind
  | cons t w ih =>
    --> t : Lt;  w : List Lt
    --> ih : ∀ (d : Z4) (F : List I → ℝ), List.foldr (seq ∘ fun x F => ∑ s, om q s [emb x].headI *ᵥ F [s]) (fun x => om e 0 (io (ZMod.val c)) *ᵥ x []) w (fun x => Pi.single 0 (F x)) (io (ZMod.val (↑z * d))) = sel z (c - (d + chg w)) / 2 * F (List.map emb w)
    --> d : Z4;  F : List I → ℝ
    --> ⊢ List.foldr … … (t :: w) (fun x => Pi.single 0 (F x)) (io (ZMod.val (↑z * d))) = sel z (c - (d + chg (t :: w))) / 2 * F (List.map emb (t :: w))
    have o := h.step _ (i d)
    --> o : ∀ c < 4, ∀ t < 6, opv q (ZMod.val (↑z * d)) t c t = delta c ((ZMod.val (↑z * d) + z * chN t) % 4)
    have p : ((z * d).val + z * chN t) % 4 = (z * (d + ch t)).val := by simp [← ZMod.val_natCast, chN_eq, mul_add]
    simp only [List.foldr, Function.comp, seq, Finset.sum_apply, mulVec, dotProduct] at ih ⊢
    --> ⊢ ∑ c_1, ∑ x, om q c_1 [emb t].headI (io (ZMod.val (↑z * d))) x * List.foldr … … w (fun w => Pi.single 0 (F ([c_1] ++ w))) x = …
    rw [Fintype.sum_eq_single (emb t), Fintype.sum_eq_single (io (z * (d + ch t)).val), ih]
    --> ⊢ om q (emb t) [emb t].headI (io (ZMod.val (↑z * d))) (io (ZMod.val (↑z * (d + ch t)))) * (sel z (c - (d + ch t + chg w)) / 2 * F ([emb t] ++ List.map emb w)) = …
    · simp [om, v, o _ (ZMod.val_lt _), p, add_assoc]
    --> ⊢ ∀ (x : I), x ≠ io (ZMod.val (↑z * (d + ch t))) → om q (emb t) [emb t].headI (io (ZMod.val (↑z * d))) x * List.foldr … … w (fun w => Pi.single 0 (F ([emb t] ++ w))) x = 0
    · intro j k
      --> j : I;  k : j ≠ io (ZMod.val (↑z * (d + ch t)))
      --> ⊢ om q (emb t) [emb t].headI (io (ZMod.val (↑z * d))) j * List.foldr … … w … j = 0
      simp only [ne_eq, Fin.ext_iff, v] at k
      --> k : ¬↑j = ZMod.val (↑z * (d + ch t))
      refine mul_eq_zero_of_left ?_ _
      --> ⊢ om q (emb t) [emb t].headI (io (ZMod.val (↑z * d))) j = 0
      by_cases l : j.1 < 4
      --> l : ↑j < 4
      · simp [om, v, o j l, p, k]
      --> l : ¬↑j < 4
      · simp only [om, of_apply, opv.e, v, delta_eq]; grind only [h.diag, (z * d).val_lt]
    --> ⊢ ∀ (x : I), x ≠ emb t → ∑ x_1, om q x [emb t].headI (io (ZMod.val (↑z * d))) x_1 * List.foldr … … w (fun w => Pi.single 0 (F ([x] ++ w))) x_1 = 0
    · exact fun _ k => sum_eq_zero fun _ _ => by obtain h | h := h.diag <;> simp [om, opv.e, h, Fin.val_inj, k, -emb_val]

end
end Numerics

end

section -- S.Damp


/-! Many rows shrink every vector that the wall doesn't see. -/

namespace Sem.Weights
open Finset Matrix NNReal Gap
set_option maxHeartbeats 200000

variable [Model] {ω : Weights} {h k n t : ℕ} {x y z x' y' a b : ℝ≥0} {B e u : Ch} {v f : Wd → Mat I I}

def Damp (ω : Weights) (B h t u) (x y : ℝ≥0) := ∀ v, nrm (ω.T B h t *ᵥ ω.vec t v) ≤ x * √(ω.norm t v) + y * |Z B h t u v|

lemma Mx.damp (m : ω.Mx B h t x y) : ω.Damp B h t u x z := fun _ => by grw [m.1 _, nrm_vec]; simp; /-> ⊢ 0 ≤ ↑z * |Z B h t u.f x✝| -/ positivity

lemma Damp.walk {Y : ℕ → ℝ≥0} (c : ω.Clos n 0 t (B ^ n) (B ^ n) u u z) (s : Sq (ω.norm t u) a) (r : Sq (ω.norm t (e.f - u.f)) b) (o : B.n = 1)
    (E : ∀ h v, Z B (h + 1) t v u = Z B h t v e) (H : ∀ j < n, ω.Damp B (k + j) t u (Y j) y) (n0 : 0 < n) (d : 0 < 1 - (b * y : ℝ))
    (i : (z * y + a) / (1 - (b * y : ℝ)) ^ n ≤ y') (l : z * Y 0 + y' * b * ∑ j ∈ range n, (Y j : ℝ) ≤ x') : ω.Damp B (n + k) t u x' y' := fun v => by
  --> ⊢ nrm (ω.T B (n + k) t *ᵥ ω.vec t v) ≤ ↑x' * √(ω.norm t v) + ↑y' * |Z B (n + k) t u.f v|
  rw [Sq.sqrt] at s r
  --> s : √(ω.norm t u.f) ≤ ↑a;  r : √(ω.norm t (e.f - u.f)) ≤ ↑b
  have A (j) (h : j ≤ n) : (1 - (b * y : ℝ)) ^ j * |Z B k t u v| ≤ |Z B (k + j) t u v| + b * (∑ i ∈ range j, (Y i : ℝ)) * √(ω.norm t v) := by
    induction j with | zero => simp | succ j ih
    --> ih : j ≤ n → (1 - ↑b * ↑y) ^ j * |Z B k t u.f v| ≤ |Z B (k + j) t u.f v| + (↑b * ∑ i ∈ range j, ↑(Y i)) * √(ω.norm t v)
    --> h : j + 1 ≤ n
    --> ⊢ (1 - ↑b * ↑y) ^ (j + 1) * |Z B k t u.f v| ≤ |Z B (k + (j + 1)) t u.f v| + (↑b * ∑ i ∈ range (j + 1), ↑(Y i)) * √(ω.norm t v)
    have : |Z B (k + j) t u v| - |Z B (k + (j + 1)) t u v| ≤ b * (Y j * √(ω.norm t v) + y * |Z B (k + j) t u v|) := by
      grw [← H j h v, ← r, abs_sub_abs_le_abs_sub, abs_sub_comm, Z_flip, ← add_assoc, E, Z_flip, ← sub_Z, ω.Z_eq, abs_dot, nrm_cov]; /-> ⊢ 0 ≤ nrm (ω.T B (k + j) t *ᵥ ω.vec t v) -/ apply nrm_nonneg
    grw [pow_succ', mul_assoc, ih (by omega), sum_range_succ]
    --> ⊢ (1 - ↑b * ↑y) * (|Z B (k + j) t u.f v| + (↑b * ∑ i ∈ range j, ↑(Y i)) * √(ω.norm t v)) ≤ |Z B (k + (j + 1)) t u.f v| + ↑b * (∑ x ∈ range j, ↑(Y x) + ↑(Y j)) * √(ω.norm t v)
    linarith [show 0 ≤ b * y * (b * (∑ i ∈ range j, (Y i : ℝ)) * √(ω.norm t v)) by positivity]
  have e := Op.of_hs (Sq.sqrt.1 (c.hs o)) (ω.T B k t *ᵥ ω.vec t v)
  --> r : √(ω.norm t (e✝.f - u.f)) ≤ ↑b
  --> E : ∀ (h : ℕ) (v : Wd → Mat I I), Z B (h + 1) t v u.f = Z B h t v e✝.f
  --> e : nrm ((ω.T B n t - vecMulVec (ω.vec t u.f) (ω.cov t u.f)) *ᵥ ω.T B k t *ᵥ ω.vec t v) ≤ ↑z * nrm (ω.T B k t *ᵥ ω.vec t v)
  rw [sub_mulVec, vecMulVec_mulVec, ← Z_eq, mulVec_mulVec, ← ω.T_add o, op_smul_eq_smul] at e
  --> e : nrm (ω.T B (n + k) t *ᵥ ω.vec t v - Z B k t u.f v • ω.vec t u.f) ≤ ↑z * nrm (ω.T B k t *ᵥ ω.vec t v)
  have (c : ℝ) (x : Φ t → ℝ) : nrm (c • x) = |c| * nrm x := by simp [nrm, ← mul_assoc, Real.sqrt_mul_self_eq_abs, mul_self_nonneg]
  trans z * Y 0 * √(ω.norm t v) + (z * y + a) * |Z B k t u v|
  --> ⊢ nrm (ω.T B (n + k) t *ᵥ ω.vec t v) ≤ ↑z * ↑(Y 0) * √(ω.norm t v) + (↑z * ↑y + ↑a) * |Z B k t u.f v|
  · grw [← sub_add_cancel (_ *ᵥ _) (Z B k t u v • ω.vec t u), nrm_add, e, this, nrm_vec, s, show nrm (ω.T B k t *ᵥ _) ≤ _ from H 0 n0 v]; simp only [add_zero]; /-> ⊢ ↑z * (↑(Y 0) * √(ω.norm t v) + ↑y * |Z B k t u.f v|) + |Z B k t u.f v| * ↑a ≤ … -/ linarith
  --> ⊢ ↑z * ↑(Y 0) * √(ω.norm t v) + (↑z * ↑y + ↑a) * |Z B k t u.f v| ≤ …
  grw [(div_le_iff₀ (by positivity)).1 i, ← l, add_comm n]; /-> ⊢ ↑z * ↑(Y 0) * √(ω.norm t v) + ↑y' * (1 - ↑b * ↑y) ^ n * |Z B k t u.f v| ≤ (↑z * ↑(Y 0) + ↑y' * ↑b * ∑ j ∈ range n, ↑(Y j)) * √(ω.norm t v) + ↑y' * |Z B (k + n) t u.f v| -/ linarith only [mul_le_mul_of_nonneg_left (A n le_rfl) y'.coe_nonneg]

lemma Damp.det (m : ω.Damp B h t u x y) (j : Sq (ω.norm t v) z) (p : Sq (ω.norm t (e.f - u.f)) a) (q : Sq (ω.norm t (f - v)) b) :
    |Z B h t u v * Z B h t e f - Z B h t u f * Z B h t e v| ≤ a * (x * (|Z B h t u v| * b + |Z B h t u v - Z B h t u f| * z)) := by
  rw [Sq.sqrt] at *
  --> j : √(ω.norm t v) ≤ ↑z;  p : √(ω.norm t (e.f - u.f)) ≤ ↑a;  q : √(ω.norm t (f - v)) ≤ ↑b
  have (c : ℝ) (x : Φ t → ℝ) : nrm (c • x) = |c| * nrm x := by simp [nrm, ← mul_assoc, Real.sqrt_mul_self_eq_abs, mul_self_nonneg]
  have l (a b : ℝ) (f v) : ω.vec t (a • f + b • v) = a • ω.vec t f + b • ω.vec t v := by ext; simp [vec]; /-> x✝ : Φ t  ⊢ ω.sf ↑x✝.2.1 * (a * f (↑x✝.2.1) x✝.1 x✝.2.2 + b * v (↑x✝.2.1) x✝.1 x✝.2.2) = a * (ω.sf ↑x✝.2.1 * f (↑x✝.2.1) x✝.1 x✝.2.2) + b * (ω.sf ↑x✝.2.1 * v (↑x✝.2.1) x✝.1 x✝.2.2) -/ ring
  specialize m (Z B h t u v • (f - v) + (Z B h t u v - Z B h t u f) • v)
  --> m : nrm (ω.T B h t *ᵥ ω.vec t (Z B h t u.f v • (f - v) + (Z B h t u.f v - Z B h t u.f f) • v)) ≤ ↑x * √(ω.norm t (Z B h t u.f v • (f - v) + (Z B h t u.f v - Z B h t u.f f) • v)) + ↑y * |Z B h t u.f (Z B h t u.f v • (f - v) + (Z B h t u.f v - Z B h t u.f f) • v)|
  rw [show Z B h t u (_ + _) = 0 by simp [ω.Z_eq, l, vec_sub, mulVec_add, mulVec_sub, mulVec_smul]; ring, abs_zero, mul_zero, add_zero] at m
  --> m : nrm (ω.T B h t *ᵥ ω.vec t (Z B h t u.f v • (f - v) + (Z B h t u.f v - Z B h t u.f f) • v)) ≤ ↑x * √(ω.norm t (Z B h t u.f v • (f - v) + (Z B h t u.f v - Z B h t u.f f) • v))
  grw [← q, ← j, ← nrm_vec, ← nrm_vec, ← this, ← this, ← nrm_add, ← l, nrm_vec, ← m, ← p, ← nrm_cov, ← abs_dot]
  --> ⊢ … ≤ |ω.cov t (e.f - u.f) ⬝ᵥ ω.T B h t *ᵥ ω.vec t (Z B h t u.f v • (f - v) + (Z B h t u.f v - Z B h t u.f f) • v)|
  · exact le_of_eq (congrArg _ (by simp [ω.Z_eq, l, vec_sub, cov_sub, mulVec_add, mulVec_sub, mulVec_smul]; ring))
  --> ⊢ 0 ≤ nrm (ω.T B h t *ᵥ ω.vec t (Z B h t u.f v • (f - v) + (Z B h t u.f v - Z B h t u.f f) • v))
  apply nrm_nonneg

end Sem.Weights

end

section -- R.Facts



/-! What the facts mean. -/

namespace Numerics
open Finset Matrix Gap Sem
open scoped NNReal
noncomputable section
set_option maxHeartbeats 200000

variable {a b c d e f g h i j k l n o p q r s t u v w x y z B : ℕ}

/-- The share of a variant in the bound of its job. -/
def sh (v : ℕ) := if jobAt v = 0 then ind (v = 0) else Machine.mean (VX v 5) (v - (VX v 5).var0) / claim v ^ 2
lemma sh_nn (v) : 0 ≤ sh v := ite_nonneg (by rw [ind]; positivity) (div_nonneg Machine.mean_nonneg (sq_nonneg _))
def rt (v) := NNReal.sqrt (.mk _ (sh_nn v))
@[simp] lemma rt_sq : (rt v ^ 2 : ℝ) = sh v := by simp [rt, sh_nn]
@[simp] lemma sh_zero : sh 0 = 1 := by simp [sh, jobAt.e]
@[simp] lemma rt_zero : rt 0 = 1 := by simp [rt]

def Zp (p : ℕ) [Fact Facts] := if p = 0 then 1 else Z (sem (one (FT p 4))) (FT p 5) (FT p 6) (sem (FT p 7)) (sem (FT p 8))
def dir (d) (f : Ch) := if d = 0 then f else f.rev
@[simp] lemma dir_eq (f) : dir 0 f = f ∧ dir 1 f = f.rev := ⟨rfl, rfl⟩

variable [Fact Facts]

lemma sum_sh (S : Finset ℕ) (l : j < SZ 7 0) : ∑ v ∈ S with jobAt v = j + 1, sh v ≤ min 1 (num j.usual + (1 - num j.usual) * Machine.luck (j - j.guest)) := by
  have a := @Machine.luck_nonneg (j - j.guest)
  --> a : 0 ≤ Machine.luck (j - j.guest)
  have b := (single_le_sum (fun _ _ => Machine.luck_nonneg) (mem_range.2 (Nat.sub_lt_of_lt (b := j.guest) l))).trans Machine.sum_luck
  --> b : Machine.luck (j - j.guest) ≤ 1
  have H (v) (h : v ∈ {v ∈ S | jobAt v = j + 1}) : VX v 5 = j ∧ j.mode = 0 ∧ v ∈ Ico j.var0 (j.var0 + (leaf j).paths) := by
    rw [mem_filter, jobAt.e] at h; /-> h : v ∈ S ∧ (if v ≠ 0 ∧ VX v 5 < SZ 7 0 ∧ (VX v 5).mode = 0 ∧ (VX v 5).var0 ≤ v ∧ v < (VX v 5).var0 + (leaf (VX v 5)).paths then VX v 5 + 1 else 0) = j + 1 -/ grind
  obtain e | ⟨v, h⟩ := eq_empty_or_nonempty {v ∈ S | jobAt v = j + 1}
  --> e : {v ∈ S | jobAt v = j + 1} = ∅
  · simp [e]; /-> ⊢ 0 ≤ num j.usual + (1 - num j.usual) * Machine.luck (j - j.guest) -/ nlinarith [num_nn j.usual]
  --> v : ℕ;  h : v ∈ {v ∈ S | jobAt v = j + 1}
  have z := (H v h).2.1
  --> z : j.mode = 0
  have := ((Machine.at_leaf l).job.sketch z).pos.2.2.2.1
  --> this : num j.usual < 1
  grw [min_eq_right (by nlinarith), ← Machine.sketch l z, sum_congr rfl fun v h => by rw [sh, if_neg (by grind), (H v h).1],
    sum_le_sum_of_subset_of_nonneg (H · · |>.2.2) fun _ _ _ => div_nonneg Machine.mean_nonneg (sq_nonneg _), sum_Ico_eq_sum_range]
  --> ⊢ ∑ k ∈ range (j.var0 + (leaf j).paths - j.var0), Machine.mean j (j.var0 + k - j.var0) / claim (j.var0 + k) ^ 2 ≤ ∑ h ∈ range (leaf j).paths, Machine.mean j h / claim (j.var0 + h) ^ 2
  simp
lemma sh_le (v) : sh v ≤ 1 := by
  rcases h : jobAt v with _ | j
  --> h : jobAt v = 0
  · simp [sh, h, ind_le]
  --> j : ℕ;  h : jobAt v = j + 1
  · simpa [filter_singleton, h] using (sum_sh (j := j) {v} (by grind only [jobAt.e])).trans (min_le_left ..)
lemma rt_le {x} : x * rt v ≤ x := mul_le_of_le_one_right' (NNReal.sqrt_le_one.2 (sh_le v))

def Code {K} (n) (ι : K → List I) := ι.Injective ∧ ∀ k, (ι k).length = n

lemma Claimed.le {K} [Fintype K] {ι} {W : K → ℝ} {x} {y : ℝ≥0} (c : Claimed v e p f q g a b) (o : Code n ι) (z : 0 ≤ x) (l : x * claim v ≤ y)
    (h : ∀ k, ∃ X Y, Nets e p (ι k) X ∧ Nets f q (ι k) Y ∧ (g = 0 → Y = 0) ∧ W k ≤ x ^ 2 * ∑ i, ∑ j, (ind (i.1.1 < a ∧ i.2.1 < b) * (X - Y) i j) ^ 2) :
    Sq (∑ k, W k) (y * rt v) := by
  obtain _ | ⟨⟨k⟩⟩ := isEmpty_or_nonempty K; /-> h✝ : IsEmpty K -/ simp [Sq, sq_nonneg]
  --> k : K
  obtain ⟨⟨J, rfl, rfl⟩, rfl, rfl, t⟩ := c
  --> J : jobAt v ≠ 0;  t : g = 0 ∧ (VX v 5).terms = 1 ∨ (VX v 5).terms = 2 ∧ VX v 2 = f ∧ VX v 3 = q
  --> h : ∀ (k : K), ∃ X Y, Nets (VX v 0) (VX v 1) (ι k) X ∧ Nets f q (ι k) Y ∧ (g = 0 → Y = 0) ∧ W k ≤ x ^ 2 * ∑ i, ∑ j, (ind (↑i.1 < side (VX v 5) 0 ∧ ↑i.2 < side (VX v 5) 1) * (X - Y) i j) ^ 2
  have S : sh v = _ := if_neg J
  --> S : sh v = Machine.mean (VX v 5) (v - (VX v 5).var0) / claim v ^ 2
  obtain ⟨-, j, m, r, s⟩ := (ite_ne_right_iff.1 (jobAt.e v ▸ J)).1
  --> j : VX v 5 < SZ 7 0;  m : (VX v 5).mode = 0;  r : (VX v 5).var0 ≤ v
  --> s : v < (VX v 5).var0 + (leaf (VX v 5)).paths
  generalize VX v 5 = i at *
  --> i : ℕ;  t : g = 0 ∧ i.terms = 1 ∨ i.terms = 2 ∧ VX v 2 = f ∧ VX v 3 = q
  --> h : ∀ (k : K), ∃ X Y, Nets (VX v 0) (VX v 1) (ι k) X ∧ Nets f q (ι k) Y ∧ (g = 0 → Y = 0) ∧ W k ≤ x ^ 2 * ∑ i_1, ∑ j, (ind (↑i_1.1 < side i 0 ∧ ↑i_1.2 < side i 1) * (X - Y) i_1 j) ^ 2
  --> S : sh v = Machine.mean i (v - i.var0) / claim v ^ 2;  j : i < SZ 7 0;  m : i.mode = 0
  --> r : i.var0 ≤ v;  s : v < i.var0 + (leaf i).paths
  obtain ⟨v, rfl⟩ := exists_add_of_le r
  --> l : x * claim (i.var0 + v) ≤ ↑y;  J : jobAt (i.var0 + v) ≠ 0
  --> t : g = 0 ∧ i.terms = 1 ∨ i.terms = 2 ∧ VX (i.var0 + v) 2 = f ∧ VX (i.var0 + v) 3 = q
  --> h : ∀ (k : K), ∃ X Y, Nets (VX (i.var0 + v) 0) (VX (i.var0 + v) 1) (ι k) X ∧ …
  --> S : sh (i.var0 + v) = Machine.mean i (i.var0 + v - i.var0) / claim (i.var0 + v) ^ 2
  --> r : i.var0 ≤ i.var0 + v;  s : i.var0 + v < i.var0 + (leaf i).paths
  --> ⊢ Sq (∑ k, W k) (y * rt (i.var0 + v))
  rw [add_lt_add_iff_left] at s
  --> s : v < (leaf i).paths
  have F := (Machine.at_leaf j).job.follows (by omega) v s
  --> F : Follows i v (i.var0 + v)
  have := F.le.1
  --> this : 0 < claim (i.var0 + v)
  choose X Y A B C D using h
  --> X Y : K → Mat (I × I) (I × I)
  --> A : ∀ (k : K), Nets (VX (i.var0 + v) 0) (VX (i.var0 + v) 1) (ι k) (X k)
  --> B : ∀ (k : K), Nets f q (ι k) (Y k);  C : ∀ (k : K), g = 0 → Y k = 0
  --> D : ∀ (k : K), W k ≤ x ^ 2 * ∑ i_1, ∑ j, (ind (↑i_1.1 < side i 0 ∧ ↑i_1.2 < side i 1) * (X k - Y k) i_1 j) ^ 2
  have E (k c) (h : c < i.terms) : nout (VX (i.var0 + v) (2 * c + 1)) = n ∧
      Machine.network (VX (i.var0 + v) (2 * c)) (VX (i.var0 + v) (2 * c + 1)) (ι k) = if c = 0 then X k else Y k := by
    obtain ⟨a, b, -⟩ := F.valid c h
    --> a : 0 < VX (i.var0 + v) (2 * c) ∧ VX (i.var0 + v) (2 * c) < SZ 5 0
    --> b : 0 < VX (i.var0 + v) (2 * c + 1) ∧ VX (i.var0 + v) (2 * c + 1) < SZ 5 0
    rw [← o.2 k]
    --> ⊢ nout (VX (i.var0 + v) (2 * c + 1)) = (ι k).length ∧ …
    obtain rfl | ⟨rfl, rfl, rfl⟩ : c = 0 ∨ c = 1 ∧ VX (i.var0 + v) 2 = f ∧ VX (i.var0 + v) 3 = q := by omega
    --> ⊢ nout (VX (i.var0 + v) (2 * 0 + 1)) = (ι k).length ∧ Machine.network (VX (i.var0 + v) (2 * 0)) (VX (i.var0 + v) (2 * 0 + 1)) (ι k) = if 0 = 0 then X k else Y k
    exacts [A k a.1.ne' b.1.ne', B k a.1.ne' b.1.ne']
  grw [Sq, NNReal.coe_mul, ← l, mul_pow, rt_sq, S, mul_pow, mul_assoc, mul_div_cancel₀ _ (by positivity), Nat.add_sub_cancel_left,
    Machine.mean_eq j m s (E k · · |>.1), ← sum_le_sum_of_subset_of_nonneg (s := univ.image ι) (t := words I n) (by simp [image_subset_iff, o.2]) fun _ _ _ => by positivity,
    sum_image o.1.injOn, mul_sum]
  --> ⊢ ∑ k, W k ≤ ∑ i_1, x ^ 2 * ∑ x, ∑ e ∈ range (side i 1), ∑ i_2 ∈ range (side i 0), (∑ n ∈ range i.terms, (if n = 0 then 1 else -1) * Machine.network (VX (i.var0 + v) (2 * n)) (VX (i.var0 + v) (2 * n + 1)) (ι i_1) (io i_2, io e) x) ^ 2
  gcongr 1 with k
  --> a✝ : k ∈ univ
  --> ⊢ W k ≤ x ^ 2 * ∑ x, ∑ e ∈ range (side i 1), ∑ i_1 ∈ range (side i 0), (∑ n ∈ range i.terms, (if n = 0 then 1 else -1) * Machine.network (VX (i.var0 + v) (2 * n)) (VX (i.var0 + v) (2 * n + 1)) (ι k) (io i_1, io e) x) ^ 2
  refine (D k).trans_eq (congrArg _ ?_)
  --> ⊢ ∑ i_1, ∑ j, (ind (↑i_1.1 < side i 0 ∧ ↑i_1.2 < side i 1) * (X k - Y k) i_1 j) ^ 2 = …
  have L (c) : side i c ≤ 65536 := by grw [side.e, Machine.extent_lt]; /-> ⊢ 16384 ≤ 65536 -/ simp
  have (c : ℕ) (f : ℕ → ℝ) : ∑ e ∈ range (side i c), f e = ∑ e : I, ind (e.1 < side i c) * f e :=
    .trans (Prob.sum_eq (by simp +contextual)) (Machine.sum_io (f := fun e => ind (e < side i c) * f e) (L c) (by simp +contextual [ind, -not_lt])).symm
  simp only [this, mul_sum]; sums 1
  --> x✝¹ : I × I;  x✝ : x✝¹ ∈ univ
  --> ⊢ ∑ x, (ind (↑x.1 < side i 0 ∧ ↑x.2 < side i 1) * (X k - Y k) x x✝¹) ^ 2 = ∑ x, ∑ i_1, ind (↑x < side i 1) * (ind (↑i_1 < side i 0) * (∑ n ∈ range i.terms, (if n = 0 then 1 else -1) * Machine.network (VX (i.var0 + v) (2 * n)) (VX (i.var0 + v) (2 * n + 1)) (ι k) (io ↑i_1, io ↑x) x✝¹) ^ 2)
  rw [Fintype.sum_prod_type_right]; sums 0 0
  --> x✝⁴ : x✝⁵ ∈ univ;  x✝³ : I;  x✝² : x✝³ ∈ univ;  x✝¹ : I
  --> ⊢ (ind (↑(x✝¹, x✝³).1 < side i 0 ∧ ↑(x✝¹, x✝³).2 < side i 1) * (X k - Y k) (x✝¹, x✝³) x✝⁵) ^ 2 = ind (↑x✝³ < side i 1) * (ind (↑x✝¹ < side i 0) * (∑ n ∈ range i.terms, (if n = 0 then 1 else -1) * Machine.network (VX (i.var0 + v) (2 * n)) (VX (i.var0 + v) (2 * n + 1)) (ι k) (io ↑x✝¹, io ↑x✝³) x✝⁵) ^ 2)
  rw [Prob.sum_eq fun c h => by rw [(E k c h).2]]
  --> ⊢ … = ind (↑x✝³ < side i 1) * (ind (↑x✝¹ < side i 0) * (∑ i ∈ range i.terms, (if i = 0 then 1 else -1) * (if i = 0 then X k else Y k) (io ↑x✝¹, io ↑x✝³) x✝⁵) ^ 2)
  obtain t | ⟨t, -⟩ := t <;> simp [t, C, sum_range_succ, sub_eq_add_neg, ind, ← ite_and, and_comm]

def lz (p) := (max (Zp p) 0.5).log
def cross (p q r s) := lz p - lz q - lz r + lz s
abbrev crossOf (i) := cross (FT i 3) (FT i 4) (FT i 5) (FT i 6)
def wdir (w d) := if d = 0 then (wts w).w else flip (wts w).w
@[simp] lemma wdir_eq : wdir w 0 = (wts w).w ∧ wdir w 1 = flip (wts w).w := ⟨rfl, rfl⟩
lemma trace_dir (f : Ch) : (gram (wdir w d) 6 (dir d f) 6).trace = (wts w).norm f.n f := by
  rw [wdir, dir]; /-> ⊢ trace (Sem.gram (if d = 0 then (wts w).w else flip (wts w).w) 6 (if d = 0 then f else f.rev) 6) = (wts w).norm f.n f.f -/ split <;> simp [Weights.trace_gram, Weights.trace_rev]
def rate (s) := nn (SZ (13 + s) 0)
omit [Fact Facts] in
lemma NU_eq : NU s = rate s := NU.e _

def Scales (p) (u : Wd) (x : I → ℝ) := ∃ A, Does p u.length (u.map emb) A ∧ ∀ F : _ → ℝ, A (Pi.single 0 <| F ·) = F (u.map emb) • x
def Tails (w b x p) := ∀ u : Wd, u.length = nout p → ∃ g : ℝ,
  (∀ a, run (wts w).w a u b ≤ wv w a (u.head?.elim b (·.1)) * g ^ 2) ∧ Scales p u (al x · (u.head?.elim b (·.1)) * g)
def Covers (w a b p) (x : ℝ) := ∀ u : Wd, u.length = nout p → ∃ g, run (wts w).w a u b ≤ (x * g) ^ 2 ∧ Scales p u (Pi.single 0 g)
def Near (w a c k n l f g x) := Sq ((wts w).size a c k n l ((sem f).f - (sem g).f)) x
def Paths (w h a f g i) := ∃ c, (wts w).Path h a (sem f) (sem g) c ∧ ∀ s < 2, c (rate s) ≤ nv i s
def Lin (p q r s x y i) := |cross p q r s| ≤ V i 0 + V i 1 * sh x + V i 2 * sh y
def Logs (p q s) := lz p = (Zp p).log ∧ lz q = (Zp q).log ∧ lz s = (Zp s).log

def Means (i : ℕ) : ℕ → Prop :=
  let a := FT i; let e (k) := sem (a k); let ω := wts (a 3); let x := nv i 0
  fun
  | 1 => Pre (wdir (a 3) (a 4)) (a 5) (dir (a 4) (e 6)) (a 7) (dir (a 4) (e 8)) x
  | 2 => ω.Wall (a 4) (e 5) x
  | 3 => Blk ω.w (e 4) (e 5) (om (a 6) 0 0) x
  | 4 => Sq (ω.norm (nout (a 4)) (e 4)) x
  | 5 => ω.Junk (a 4) (a 5) (a 6) (e 7) (e 8) x
  | 6 => Tails (a 3) (a 4) (a 5) (a 6)
  | 7 => Covers (a 3) (a 4) (a 5) (a 6) x
  | 8 => Near (a 3) (a 4) (a 5) (a 6) (a 7) (a 8) (a 9) (a 10) (x * rt (a 11))
  | 9 => Views (a 3) (a 4)
  | 10 => Seals (a 3) (a 4) (a 5)
  | 11 => ω.Dist (a 4) (a 5) (a 6) (a 7) (e 8) (e 9) x
  | 12 => ω.Op (a 5) (a 6) (ω.M (a 4)) x
  | 13 => Paths (a 3) (a 4) (a 5) (a 6) (a 7) i
  | 14 => ω.Clos (a 4) (a 5) (a 6) (e 7) (e 8) (e 9) (e 10) x
  | 15 => ω.Mx (sem (one (a 4))) (a 5) (a 6) x (nv i 1)
  | 16 => ω.Damp (sem (one (a 4))) (a 5) (a 6) (e 7) x (nv i 1)
  | 17 => Zp (a 3) = Z (sem (one (a 4))) (a 5) (a 6) (e 7) (e 8)
  | 18 => Zp (a 3) = ring (a 4)
  | 19 => Lin (a 3) (a 4) (a 5) (a 6) (a 7) (a 8) i
  | 20 => Logs (a 3) (a 4) (a 6)
  | 21 => |a 6 * crossOf (a 4) - a 5 * crossOf (a 3)| ≤ V i 0
  | 22 => |2 * value - centre i| ≤ V i 0
  | _ => True

class Before (i : ℕ) : Prop where
  means : ∀ j < i, Means j (FT j 0)

variable [H : Before i]

set_option hygiene false in
macro "premise" : tactic => `(tactic| (obtain ⟨l, k, e⟩ := e.eq; have := H.1 _ l; rw [k] at this; simp only [e]; exact this))

lemma isPre.get (e : isPre i k w d a p b q) : Pre (wdir w d) a (dir d (sem p)) b (dir d (sem q)) (nv (pm i k) 0) := by premise
lemma isWall.get (e : isWall i k w h u) : (wts w).Wall h (sem u) (nv (pm i k) 0) := by premise
lemma isBlk.get (e : isBlk i k w f g o) : Blk (wts w).w (sem f) (sem g) (om o 0 0) (nv (pm i k) 0) := by premise
lemma isNorm.get (e : isNorm i k w f) : Sq ((wts w).norm (nout f) (sem f)) (nv (pm i k) 0) := by premise
lemma isSeal.get (e : isSeal i k f y n) : Seals f y n := by premise
lemma isJunk.get (e : isJunk i k w h a n u f) : (wts w).Junk h a n (sem u) (sem f) (nv (pm i k) 0) := by premise
lemma isTail.get (e : isTail i k w b x p) : Tails w b x p := by premise
lemma isCover.get (e : isCover i k w a b p) : Covers w a b p (nv (pm i k) 0) := by premise
lemma isNear.get (e : isNear i k w a c j n l f g v) : Near w a c j n l f g (nv (pm i k) 0 * rt v) := by premise
lemma isView.get (e : isView i k p f) : Views p f := by premise
lemma isDist.get (e : isDist i k w h a b t f g) : (wts w).Dist h a b t (sem f) (sem g) (nv (pm i k) 0) := by premise
lemma isPow.get (e : isPow i k w h a t) : (wts w).Op a t ((wts w).M h) (nv (pm i k) 0) := by cases e.eq.2.2.2.1; /-> e : isPow i k w (FT (pm i k) 4) a t  ⊢ (wts w).Op a t ((wts w).M (FT (pm i k) 4)) (nv (pm i k) 0) -/ premise
lemma isPath.get (e : isPath i k w h a f g) : Paths w h a f g (pm i k) := by premise
lemma isClos.get (e : isClos i k w h z t f g p q) : (wts w).Clos h z t (sem f) (sem g) (sem p) (sem q) (nv (pm i k) 0) := by premise
lemma isMx.get (e : isMx i k w B h t) : (wts w).Mx (sem (one B)) h t (nv (pm i k) 0) (nv (pm i k) 1) := by premise
lemma isDamp.get (e : isDamp i k w B h t u) : (wts w).Damp (sem (one B)) h t (sem u) (nv (pm i k) 0) (nv (pm i k) 1) := by premise
lemma isIs.get (e : isIs i k p B h t u v) : Zp p = Z (sem (one B)) h t (sem u) (sem v) := by premise
lemma isRing.get (e : isRing i k p j) : Zp p = ring j := by premise
lemma isLin.get (e : isLin i k p q r s x y) : Lin p q r s x y (pm i k) := by premise
lemma isForm.get (e : isForm i k p q r s) : Logs p q s := by premise
lemma isRel.get (e : isRel i k p q b c) : |c * crossOf q - b * crossOf p| ≤ P i k := by premise

lemma isDist.size (e : isDist i k w h a b t f 0) : (wts w).Size h a b t (sem f) (nv (pm i k) 0) := (Weights.dist_zero sem_zero).1 e.get
lemma isDist.norm (e : isDist i k w h 6 6 0 f 0) : Sq ((wts w).norm h (sem f)) (nv (pm i k) 0) := Weights.size_norm.1 e.size
lemma isNear.size (e : isNear i k w a c j n l f 0 v) : Sq ((wts w).size a c j n l (sem f)) (nv (pm i k) 0) := by simpa using e.get.mono rt_le

lemma Joins.get (e : Joins i w h a k f g) : (wts w).Joins h a k (sem f) (sem g) (nv (pm i 0) 0) := ⟨e.dist.get, e.len⟩
lemma Prefix.get (e : Prefix i w a p q c u v) : (wts w).Prefix a (sem p) (sem q) c (sem u) (sem v) (nv (pm i 1) 0 * nv (pm i 2) 0) :=
  ⟨e.pre.1.get.pair e.pre.2.get e.len.1 e.len.2, e.len⟩

end
end Numerics

end

section -- R.Strips


/-! The rules about strips. -/

namespace Numerics
open Finset Matrix Gap Sem
open scoped NNReal
noncomputable section
set_option maxHeartbeats 200000

variable {a b c d e f g h i j k l n o p q r s t u v w x y z B : ℕ}

lemma Code.append {K L} {f : K → _} {g : L → _} (h : Code a f) (k : Code b g) : Code (a + b) fun x : K × L => f x.1 ++ g x.2 :=
  ⟨fun _ _ e => Prod.ext_iff.2 <| (List.append_inj e (by simp [h.2])).imp (h.1 ·) (k.1 ·), by simp [h.2, k.2]⟩
lemma code_ws (n) : Code n fun u : ws n => u.1.map emb := ⟨emb_inj.list_map.comp Subtype.val_injective, by simp⟩
lemma Box.smul {X} (h : Box X a b) (c : ℝ) : Box (c • X) a b := fun i j z => mul_eq_zero_of_right c (h i j z)

lemma om_diag {s t : I} (h : o = 0 ∨ o.okind = 1) (k : s ≠ t) : om o s t = 0 := by ext; /-> ⊢ om o s t i✝ j✝ = 0 i✝ j✝ -/ cases h <;> simp [om, opv.e, Fin.val_inj, *]

variable [Fact Facts]

lemma turns_eq : turns w a b = NNReal.sqrt ((wts w).w a b * (wts w).w b a) := by rw [turns.e, Real.coe_sqrt]; /-> ⊢ √(wv w a b * wv w b a) = √↑((wts w).w a b * (wts w).w b a) -/ rfl

variable [Before i]

lemma Tail_nil.sound (r : Tail_nil i w b x p) : Tails w b x p := fun u h => by
  --> ⊢ ∃ g, (∀ (a : ℕ), ↑(run (wts w).w a u b) ≤ wv w a ((List.head? u).elim b fun x => ↑x) * g ^ 2) ∧ Scales p u fun x_1 => al x (↑x_1) ((List.head? u).elim b fun x => ↑x) * g
  obtain ⟨rfl, rfl, z⟩ := r.eq
  --> z : nil ≠ 0;  h : List.length u = nout nil;  r : Tail_nil i w b 0 nil
  --> ⊢ ∃ g, … ∧ Scales nil u fun x => al 0 (↑x) ((List.head? u).elim b fun x => ↑x) * g
  obtain rfl : u = [] := by simpa [nil_spec z] using h
  --> ⊢ ∃ g, (∀ (a : ℕ), ↑(run (wts w).w a [] b) ≤ wv w a ([].head?.elim b fun x => ↑x) * g ^ 2) ∧ Scales nil [] fun x => al 0 (↑x) ([].head?.elim b fun x => ↑x) * g
  exact ⟨1, by simp, _, .nil, fun _ => by ext; /-> x✝¹ : List I → ℝ;  x✝ : I  ⊢ (fun x => Pi.single 0 (x✝¹ x)) [] x✝ = (x✝¹ (List.map emb []) • fun x => … * 1) x✝ -/ simp [al.e, Pi.single_apply]⟩

lemma Tail_cons.sound (r : Tail_cons i w b x p o q y z) : Tails w b x p := fun u h => by
  --> ⊢ ∃ g, (∀ (a : ℕ), ↑(run (wts w).w a u b) ≤ wv w a ((List.head? u).elim b fun x => ↑x) * g ^ 2) ∧ Scales p u fun x_1 => al x (↑x_1) ((List.head? u).elim b fun x => ↑x) * g
  obtain ⟨t, ⟨rfl, c⟩, d, l⟩ := r
  --> t : isTail i 0 w b y q;  d : o = 0 ∨ o.okind = 1 ∧ o.eats = 1 ∧ o.emits = 1 ∧ o.vI ≤ 6
  --> l : ∀ s < 6, ∀ u < 6, Link w x y o s (if nout q = 0 then b else u) (∑ e ∈ range 6, al z e s * al y e (if nout q = 0 then b else u))
  --> c : cat (one o) q ≠ 0;  h : List.length u = nout (cat (one o) q)
  --> ⊢ ∃ g, … ∧ Scales (cat (one o) q) u …
  have e : cin o = 1 ∧ cout o = 1 := by grind only [cin.e, cout.e]
  rw [(cat_spec c).outs, (one_spec (cat_spec c).a0).2.1, e.2, add_comm] at h
  --> h : List.length u = nout q + 1
  obtain _ | ⟨s, u⟩ := u <;> simp at h
  --> s : Lt;  u : List Lt;  h : u.length = nout q
  --> ⊢ ∃ g, (∀ (a : ℕ), ↑(run (wts w).w a (s :: u) b) ≤ wv w a ((s :: u).head?.elim b fun x => ↑x) * g ^ 2) ∧ Scales (cat (one o) q) (s :: u) fun x_1 => al x (↑x_1) ((s :: u).head?.elim b fun x => ↑x) * g
  obtain ⟨g, k, A, p, q⟩ := t.get u h
  --> t : isTail i 0 w b y q✝
  --> l : ∀ s < 6, ∀ u < 6, Link w x y o s (if nout q✝ = 0 then b else u) (∑ e ∈ range 6, al z e s * al y e (if nout q✝ = 0 then b else u))
  --> c : cat (one o) q✝ ≠ 0;  h : u.length = nout q✝;  g : ℝ
  --> k : ∀ (a : ℕ), ↑(run (wts w).w a u b) ≤ wv w a (u.head?.elim b fun x => ↑x) * g ^ 2;  A : Fn
  --> p : Does q✝ u.length (List.map emb u) A
  --> q : ∀ (F : List I → ℝ), (A fun x => Pi.single 0 (F x)) = F (List.map emb u) • fun x => al y (↑x) (u.head?.elim b fun x => ↑x) * g
  --> ⊢ ∃ g, … ∧ Scales (cat (one o) q✝) (s :: u) …
  obtain ⟨c, l, r⟩ : ∃ c, Link w x y o s (u.head?.elim b (·.1)) c := by
    have := l s s.2 _ u.headI.2
    --> this : Link w x y o (↑s) (if nout q✝ = 0 then b else ↑u.headI) (∑ e ∈ range 6, al z e ↑s * al y e (if nout q✝ = 0 then b else ↑u.headI))
    rw [← h] at this; /-> this : Link w x y o (↑s) (if u.length = 0 then b else ↑u.headI) (∑ e ∈ range 6, al z e ↑s * al y e (if u.length = 0 then b else ↑u.headI)) -/ cases u <;> exact ⟨_, this⟩
  generalize Option.elim .. = t at k q l r
  --> t : ℕ;  k : ∀ (a : ℕ), ↑(run (wts w).w a u b) ≤ wv w a t * g ^ 2
  --> q : ∀ (F : List I → ℝ), (A fun x => Pi.single 0 (F x)) = F (List.map emb u) • fun x => al y (↑x) t * g
  --> l : wv w (↑s) t ≤ sq c;  r : ∀ k < 6, ∑ e ∈ range 6, opv o k (↑s) e ↑s * al y e t = al x k ↑s * c
  refine ⟨c * g, fun a => ?_, _, by simpa only [add_comm 1] using! (Does.eat (u := [emb s]) e.1 e.2).cat p, fun F => ?_⟩
  --> a : ℕ  ⊢ ↑(run (wts w).w a (s :: u) b) ≤ wv w a ((s :: u).head?.elim b fun x => ↑x) * (c * g) ^ 2
  · have := wv_spec w a s |>.1
    --> this : 0 < wv w a ↑s
    grw [Sem.run, NNReal.coe_mul, k, l]; /-> ⊢ ↑((wts w).w a ↑s) * (sq c * g ^ 2) ≤ wv w a ((s :: u).head?.elim b fun x => ↑x) * (c * g) ^ 2 -/ simp [sq_eq, mul_pow]
  --> F : List I → ℝ
  --> ⊢ (seq (fun F => ∑ s_1, om o s_1 [emb s].headI *ᵥ F [s_1]) A fun x => Pi.single 0 (F x)) = F (List.map emb (s :: u)) • fun x_1 => … * (c * g)
  have z (x i t) (h : 6 ≤ i) : al x i t = 0 := by grind only [al.e, delta_eq]
  simp only [seq, List.headI]
  --> ⊢ (∑ s_1, om o s_1 (emb s) *ᵥ A fun w => Pi.single 0 (F ([s_1] ++ w))) = …
  rw [Fintype.sum_eq_single (emb s) fun _ k => by rw [om_diag (d.imp_right (·.1)) k, zero_mulVec], q]
  --> ⊢ (om o (emb s) (emb s) *ᵥ F ([emb s] ++ List.map emb u) • fun x => al y (↑x) t * g) = …
  ext i
  --> t✝ : isTail i✝ 0 w b y q✝;  i : I  ⊢ … i = (F (List.map emb (s :: u)) • …) i
  suffices om o (emb s) (emb s) i ⬝ᵥ (al y · t) = al x i s * c by
    --> this : (om o (emb s) (emb s) i ⬝ᵥ fun x => al y (↑x) t) = al x ↑i ↑s * c
    simp [← mul_assoc (al ..), ← this, mulVec, dotProduct, sum_mul, mul_sum]; sums 0; /-> x✝ : x✝¹ ∈ univ  ⊢ om o (emb s) (emb s) i x✝¹ * (F (emb s :: List.map emb u) * (al y (↑x✝¹) t * g)) = F (emb s :: List.map emb u) * (om o (emb s) (emb s) i x✝¹ * al y (↑x✝¹) t * g) -/ ring
  rw [dotProduct, sum_emb (by simp +contextual [z])]
  --> ⊢ ∑ s_1, om o (emb s) (emb s) i (emb s_1) * al y (↑(emb s_1)) t = al x ↑i ↑s * c
  obtain h | h := lt_or_ge i.1 6
  --> h : ↑i < 6
  · simpa [sum_range, om] using r i h
  --> h : 6 ≤ ↑i
  · rw [z _ _ _ h, zero_mul]
    --> ⊢ ∑ s_1, om o (emb s) (emb s) i (emb s_1) * al y (↑(emb s_1)) t = 0
    exact sum_eq_zero fun j _ => by obtain d | d := d <;> simp only [om, of_apply, opv.e, delta_eq, emb_val] <;> generalize i.1 = i at h <;> clear * - d h <;> grind

lemma Cover_tail.sound (r : Cover_tail i w a b p x) : Covers w a b p (V i 0) := fun u h => by
  --> ⊢ ∃ g, ↑(run (wts w).w a u b) ≤ (V i 0 * g) ^ 2 ∧ Scales p u (Pi.single 0 g)
  obtain ⟨g, k, s⟩ := r.tail.get u h
  --> g : ℝ;  k : ∀ (a : ℕ), ↑(run (wts w).w a u b) ≤ wv w a ((List.head? u).elim b fun x => ↑x) * g ^ 2
  --> s : Scales p u fun x_1 => al x (↑x_1) ((List.head? u).elim b fun x => ↑x) * g
  have e := And.intro (r.eq _ u.headI.2) (r.le _ u.headI.2)
  --> e : (0 < al x 0 (if nout p = 0 then b else ↑(List.headI u)) ∧ ∀ k < 6, k = 0 ∨ al x k (if nout p = 0 then b else ↑(List.headI u)) = 0) ∧ √(wv w a (if nout p = 0 then b else ↑(List.headI u))) / al x 0 (if nout p = 0 then b else ↑(List.headI u)) ≤ V i 0
  rw [show ite .. = u.head?.elim b (·.1) by rw [← h]; cases u <;> rfl] at e
  --> e : (0 < al x 0 ((List.head? u).elim b fun x => ↑x) ∧ ∀ k < 6, k = 0 ∨ al x k ((List.head? u).elim b fun x => ↑x) = 0) ∧ √(wv w a ((List.head? u).elim b fun x => ↑x)) / al x 0 ((List.head? u).elim b fun x => ↑x) ≤ V i 0
  generalize Option.elim .. = t at *
  --> t : ℕ;  k : ∀ (a : ℕ), ↑(run (wts w).w a u b) ≤ wv w a t * g ^ 2
  --> s : Scales p u fun x_1 => al x (↑x_1) t * g
  --> e : (0 < al x 0 t ∧ ∀ k < 6, k = 0 ∨ al x k t = 0) ∧ √(wv w a t) / al x 0 t ≤ V i 0
  refine ⟨al x 0 t * g, ?_, ?_⟩
  --> ⊢ ↑(run (wts w).w a u b) ≤ (V i 0 * (al x 0 t * g)) ^ 2
  · grw [k, (Real.sqrt_le_iff.1 ((div_le_iff₀ e.1.1).1 e.2)).2]; /-> ⊢ (V i 0 * al x 0 t) ^ 2 * g ^ 2 ≤ (V i 0 * (al x 0 t * g)) ^ 2 -/ linarith
  --> ⊢ Scales p u (Pi.single 0 (al x 0 t * g))
  · convert s with i
    --> r : Cover_tail i✝ w a b p x
    --> e : (0 < al x 0 t ∧ ∀ k < 6, k = 0 ∨ al x k t = 0) ∧ √(wv w a t) / al x 0 t ≤ V i✝ 0;  i : I
    --> ⊢ Pi.single 0 (al x 0 t * g) i = al x (↑i) t * g
    obtain rfl | z := eq_or_ne i 0 <;> simp [*]
    --> z : i ≠ 0  ⊢ al x (↑i) t = 0 ∨ g = 0
    have := Fin.val_ne_zero_iff.2 z
    --> this : ↑i ≠ 0
    generalize i.1 = i at this; have := e.1.2 i; clear z; /-> r : Cover_tail i✝¹ w a b p x;  e : (0 < al x 0 t ∧ ∀ k < 6, k = 0 ∨ al x k t = 0) ∧ √(wv w a t) / al x 0 t ≤ V i✝¹ 0;  i : ℕ;  this : i < 6 → i = 0 ∨ al x i t = 0  ⊢ al x i t = 0 ∨ g = 0 -/ grind only [al.e, delta_eq]

lemma Near_job.sound (h : Near_job i w a c k n l f g v p q r x y) : Near w a c k n l f g (nv i 0 * rt v) := by
  obtain ⟨⟨p, q, r⟩, e, J, ⟨bf, bg⟩, o⟩ := h
  --> e : nout p✝ = k ∧ nout q✝ = n ∧ nout r✝ = l
  --> J : Claimed v (lay f (wrap p✝ q✝ r✝)) (wall 0 (k + n + l)) (lay g (wrap p✝ q✝ r✝)) (wall 0 (k + n + l)) g x 1
  --> o : P i 0 * P i 1 * P i 2 * claim v ≤ V i 0;  p : isCover i 0 w a c p✝;  q : isCover i 1 w 6 6 q✝
  --> r : isCover i 2 w c a r✝;  bf : Boxed f x y;  bg : g = 0 ∨ Boxed g x y
  simp only [Near, Weights.size, ← sum_coe_sort (ws _), ← Fintype.sum_prod_type']
  --> ⊢ Sq (∑ x, ↑(run (wts w).w a (↑x.1) c) * ↑(run (wts w).w 6 (↑x.2.1) 6) * ↑(run (wts w).w c (↑x.2.2) a) * hs (((sem f).f - (sem g).f) (↑x.1 ++ (↑x.2.1 ++ ↑x.2.2)))) (nv i 0 * rt v)
  rw [← (Equiv.prodAssoc ..).sum_comp]
  refine J.le (((code_ws k).append (code_ws n)).append (code_ws l)) (nv _ 0 * nv _ 0 * nv _ 0).2 o fun ((s, t), u) => ?_
  --> x✝ : (↥(ws k) × ↥(ws n)) × ↥(ws l);  s : ↥(ws k);  t : ↥(ws n);  u : ↥(ws l)  ⊢ (long)
  obtain ⟨α, a, A, p, p'⟩ := p.get s (by simp [e])
  --> e : nout p✝¹ = k ∧ nout q✝ = n ∧ nout r✝ = l
  --> J : Claimed v (lay f (wrap p✝¹ q✝ r✝)) (wall 0 (k + n + l)) (lay g (wrap p✝¹ q✝ r✝)) (wall 0 (k + n + l)) g x 1
  --> p✝ : isCover i 0 w a✝ c p✝¹;  r : isCover i 2 w c a✝ r✝;  α : ℝ
  --> a : ↑(run (wts w).w a✝ (↑s) c) ≤ (↑(nv (pm i 0) 0) * α) ^ 2;  A : Fn
  --> p : Does p✝¹ (↑s).length (List.map emb ↑s) A
  --> p' : ∀ (F : List I → ℝ), (A fun x => Pi.single 0 (F x)) = F (List.map emb ↑s) • Pi.single 0 α
  --> ⊢ (long)
  obtain ⟨β, b, B, q, q'⟩ := q.get t (by simp [e])
  --> e : nout p✝¹ = k ∧ nout q✝¹ = n ∧ nout r✝ = l
  --> J : Claimed v (lay f (wrap p✝¹ q✝¹ r✝)) (wall 0 (k + n + l)) (lay g (wrap p✝¹ q✝¹ r✝)) (wall 0 (k + n + l)) g x 1
  --> q✝ : isCover i 1 w 6 6 q✝¹;  β : ℝ;  b : ↑(run (wts w).w 6 (↑t) 6) ≤ (↑(nv (pm i 1) 0) * β) ^ 2
  --> B : Fn;  q : Does q✝¹ (↑t).length (List.map emb ↑t) B
  --> q' : ∀ (F : List I → ℝ), (B fun x => Pi.single 0 (F x)) = F (List.map emb ↑t) • Pi.single 0 β
  --> ⊢ (long)
  obtain ⟨γ, c, C, r, r'⟩ := r.get u (by simp [e])
  --> e : nout p✝¹ = k ∧ nout q✝¹ = n ∧ nout r✝¹ = l
  --> J : Claimed v (lay f (wrap p✝¹ q✝¹ r✝¹)) (wall 0 (k + n + l)) (lay g (wrap p✝¹ q✝¹ r✝¹)) (wall 0 (k + n + l)) g x 1
  --> p✝ : isCover i 0 w a✝ c✝ p✝¹;  r✝ : isCover i 2 w c✝ a✝ r✝¹
  --> a : ↑(run (wts w).w a✝ (↑s) c✝) ≤ (↑(nv (pm i 0) 0) * α) ^ 2;  γ : ℝ
  --> c : ↑(run (wts w).w c✝ (↑u) a✝) ≤ (↑(nv (pm i 2) 0) * γ) ^ 2;  C : Fn
  --> r : Does r✝¹ (↑u).length (List.map emb ↑u) C
  --> r' : ∀ (F : List I → ℝ), (C fun x => Pi.single 0 (F x)) = F (List.map emb ↑u) • Pi.single 0 γ
  --> ⊢ (long)
  have {f} (h : f = 0 ∨ Boxed f x y) := ((p.cat q).cat r).makes (X := (α * β * γ) • sem f (s ++ (t ++ u))) fun z =>
    ⟨(h.resolve_left z).nin, fun _ _ => by simp [p', q', r', ← Pi.single_smul, sem]; /-> J : Claimed v (lay f✝ (wrap p✝¹ q✝¹ r✝¹)) (wall 0 (k + n + l)) (lay g (wrap p✝¹ q✝¹ r✝¹)) (wall 0 (k + n + l)) g x 1;  bf : Boxed f✝ x y;  h : f = 0 ∨ Boxed f x y;  z : f ≠ 0;  x✝¹ x✝ : I  ⊢ dn f (List.map emb ↑s ++ (List.map emb ↑t ++ List.map emb ↑u)) x✝¹ x✝ * γ * β * α = α * β * γ * dn f (List.map emb ↑s ++ (List.map emb ↑t ++ List.map emb ↑u)) x✝¹ x✝ -/ ring⟩
  --> this : ∀ {f : ℕ}, f = 0 ∨ Boxed f x y → Makes (lay f (cat (cat p✝¹ q✝¹) r✝¹)) (List.map emb ↑s ++ List.map emb ↑t ++ List.map emb ↑u) ((α * β * γ) • (sem f).f (↑s ++ (↑t ++ ↑u)))
  --> ⊢ (long)
  replace {f} (h) := (Does.wall ((((code_ws k).append (code_ws n)).append (code_ws l)).2 ((s, t), u))).nets
    (X := ((α * β * γ) • sem f (s ++ (t ++ u))).kroneckerMap (· * ·) 1) fun z => have := @this f h z; ⟨this.1, by simp [this, add_assoc], by
      --> J : Claimed v (lay f✝ (wrap p✝¹ q✝¹ r✝¹)) (wall 0 (k + n + l)) (lay g (wrap p✝¹ q✝¹ r✝¹)) (wall 0 (k + n + l)) g x 1
      --> bf : Boxed f✝ x y;  h : f = 0 ∨ Boxed f x y;  z : lay f (cat (cat p✝¹ q✝¹) r✝¹) ≠ 0
      --> this : nin (lay f (cat (cat p✝¹ q✝¹) r✝¹)) = 0 ∧ nout (lay f (cat (cat p✝¹ q✝¹) r✝¹)) = ….length ∧ dn (lay f (cat (cat p✝¹ q✝¹) r✝¹)) (List.map emb ↑s ++ List.map emb ↑t ++ List.map emb ↑u) = (α * β * γ) • (sem f).f (↑s ++ (↑t ++ ↑u))
      --> ⊢ ∀ (a b : I × I), (fun v => Pi.single b.2 (dn (lay f (cat (cat p✝¹ q✝¹) r✝¹)) v a.1 b.1)) ((fun x => List.map emb ↑x.1.1 ++ List.map emb ↑x.1.2 ++ List.map emb ↑x.2) ((s, t), u)) a.2 = kroneckerMap (fun x1 x2 => x1 * x2) ((α * β * γ) • (sem f).f (↑s ++ (↑t ++ ↑u))) 1 a b
      simp only [this]; /-> ⊢ ∀ (a b : I × I), Pi.single b.2 (… a.1 b.1) a.2 = kroneckerMap (fun x1 x2 => x1 * x2) ((α * β * γ) • (sem f).f (↑s ++ (↑t ++ ↑u))) 1 a b -/ simp [Pi.single_apply, one_apply]⟩
  --> this : ∀ {f : ℕ}, f = 0 ∨ Boxed f x y → Nets (lay f (cat (cat p✝¹ q✝¹) r✝¹)) (wall 0 (k + n + l)) ((fun x => List.map emb ↑x.1.1 ++ List.map emb ↑x.1.2 ++ List.map emb ↑x.2) ((s, t), u)) (kroneckerMap (fun x1 x2 => x1 * x2) … 1)
  --> ⊢ (long)
  refine ⟨_, _, this (.inr bf), this bg, by simp +contextual, ?_⟩
  dsimp [Equiv.prodAssoc]
  --> ⊢ ↑(run (wts w).w a✝ (↑s) c✝) * ↑(run (wts w).w 6 (↑t) 6) * ↑(run (wts w).w c✝ (↑u) a✝) * hs ((sem f).f (↑s ++ (↑t ++ ↑u)) - (sem g).f (↑s ++ (↑t ++ ↑u))) ≤ (V (pm i 0) 0 * V (pm i 1) 0 * V (pm i 2) 0) ^ 2 * ∑ i, ∑ j, (ind (↑i.1 < x ∧ ↑i.2 < 1) * (α * β * γ * (sem f).f (↑s ++ (↑t ++ ↑u)) i.1 j.1 * 1 i.2 j.2 - α * β * γ * (sem g).f (↑s ++ (↑t ++ ↑u)) i.1 j.1 * 1 i.2 j.2)) ^ 2
  grw [a, b, c]
  --> ⊢ (↑(nv (pm i 0) 0) * α) ^ 2 * (↑(nv (pm i 1) 0) * β) ^ 2 * (↑(nv (pm i 2) 0) * γ) ^ 2 * … ≤ …
  simp only [hs, Fintype.sum_prod_type, mul_sum]
  --> ⊢ ∑ x, ∑ i_1, … * … x i_1 ^ 2 ≤ ∑ x_1, ∑ x_2, ∑ x_3, ∑ i_1, … * (ind (↑x_1 < x ∧ ↑x_2 < 1) * (α * β * γ * (sem f).f (↑s ++ (↑t ++ ↑u)) x_1 x_3 * 1 (x_1, x_2).2 (x_3, i_1).2 - α * β * γ * (sem g).f (↑s ++ (↑t ++ ↑u)) x_1 x_3 * 1 (x_1, x_2).2 (x_3, i_1).2)) ^ 2
  refine (sum_congr rfl fun i _ => ?_).le
  --> o : P i✝ 0 * P i✝ 1 * P i✝ 2 * claim v ≤ V i✝ 0;  p✝ : isCover i✝ 0 w a✝ c✝ p✝¹
  --> q✝ : isCover i✝ 1 w 6 6 q✝¹;  r✝ : isCover i✝ 2 w c✝ a✝ r✝¹
  --> a : ↑(run (wts w).w a✝ (↑s) c✝) ≤ (↑(nv (pm i✝ 0) 0) * α) ^ 2
  --> b : ↑(run (wts w).w 6 (↑t) 6) ≤ (↑(nv (pm i✝ 1) 0) * β) ^ 2
  --> c : ↑(run (wts w).w c✝ (↑u) a✝) ≤ (↑(nv (pm i✝ 2) 0) * γ) ^ 2;  i : I;  x✝ : i ∈ univ
  --> ⊢ ∑ i_1, (↑(nv (pm i✝ 0) 0) * α) ^ 2 * (↑(nv (pm i✝ 1) 0) * β) ^ 2 * (↑(nv (pm i✝ 2) 0) * γ) ^ 2 * … i i_1 ^ 2 = ∑ x_1, ∑ x_2, ∑ i_1, (V (pm i✝ 0) 0 * V (pm i✝ 1) 0 * V (pm i✝ 2) 0) ^ 2 * (ind (↑i < x ∧ ↑x_1 < 1) * (α * β * γ * (sem f).f (↑s ++ (↑t ++ ↑u)) i x_2 * 1 (i, x_1).2 (x_2, i_1).2 - α * β * γ * (sem g).f (↑s ++ (↑t ++ ↑u)) i x_2 * 1 (i, x_1).2 (x_2, i_1).2)) ^ 2
  by_cases l : i < x
  --> e : nout p✝¹ = k ∧ nout q✝¹ = n ∧ nout r✝¹ = l✝
  --> J : Claimed v (lay f (wrap p✝¹ q✝¹ r✝¹)) (wall 0 (k + n + l✝)) (lay g (wrap p✝¹ q✝¹ r✝¹)) (wall 0 (k + n + l✝)) g x 1
  --> x✝¹ : (↥(ws k) × ↥(ws n)) × ↥(ws l✝);  u : ↥(ws l✝)
  --> this : ∀ {f : ℕ}, f = 0 ∨ Boxed f x y → Nets (lay f (cat (cat p✝¹ q✝¹) r✝¹)) (wall 0 (k + n + l✝)) … …
  --> l : ↑i < x
  · simp [l, one_apply, ite_sub_ite, ind]; sums 0; /-> x✝ : x✝¹ ∈ univ  ⊢ (V (pm i✝ 0) 0 * α) ^ 2 * (V (pm i✝ 1) 0 * β) ^ 2 * (V (pm i✝ 2) 0 * γ) ^ 2 * ((sem f).f (↑s ++ (↑t ++ ↑u)) i x✝¹ - (sem g).f (↑s ++ (↑t ++ ↑u)) i x✝¹) ^ 2 = … * (α * β * γ * (sem f).f (↑s ++ (↑t ++ ↑u)) i x✝¹ - α * β * γ * (sem g).f (↑s ++ (↑t ++ ↑u)) i x✝¹) ^ 2 -/ ring
  --> e : nout p✝¹ = k ∧ nout q✝¹ = n ∧ nout r✝¹ = l✝
  --> J : Claimed v (lay f (wrap p✝¹ q✝¹ r✝¹)) (wall 0 (k + n + l✝)) (lay g (wrap p✝¹ q✝¹ r✝¹)) (wall 0 (k + n + l✝)) g x 1
  --> x✝¹ : (↥(ws k) × ↥(ws n)) × ↥(ws l✝);  u : ↥(ws l✝)
  --> this : ∀ {f : ℕ}, f = 0 ∨ Boxed f x y → Nets (lay f (cat (cat p✝¹ q✝¹) r✝¹)) (wall 0 (k + n + l✝)) … …
  --> l : ¬↑i < x
  · obtain h | h := bg <;> [simp [h, l, sem, bf.box _ i]; simp [h.box _ i, l, sem, bf.box _ i]]

lemma Near_dist.sound (h : Near_dist i w a c k n l f g v) : Near w a c k n l f g (nv i 0 * rt v) := by
  simpa [h.eq] using! (Weights.dist_norm.1 h.dist.get).mono (c := nv i 0) h.le

lemma View_cat.sound (h : View_cat i p f a b c d) : Views p f := by simpa only [h.eq] using h.view.1.get.cat h.view.2.get h.eq.2.2


section
local notation "goal" => Weights.Dist (wts w) h a b t (sem f) (sem g) (nv i 0)

lemma Dist_near.sound (r : Dist_near i w h a b t f g v) : goal :=
  (Weights.dist_short (by simp [r.len.1]) (by cases r.len.2 <;> simp [*])).2 (r.near.get.mono (rt_le.trans r.le))
lemma Dist_col.sound (r : Dist_col i w h a b t f g k) : goal := (r.dist.get.col (sem_col r.dist.f0) r.len.1 r.len.2).mono r.le
lemma Dist_symm.sound (r : Dist_symm i w h a b t f g) : goal := r.dist.get.symm.mono r.le
lemma Dist_tri.sound (r : Dist_tri i w h a b t f g e) : goal := (Sq.tri (wts w).isQ_N r.dist.1.get r.dist.2.get).mono r.le
lemma Dist_ext.sound : Dist_ext i w h a b t f g k s → goal | ⟨⟨j, p, e⟩, l⟩ => e ▸ (j.get.dist p.get).mono l
lemma Dist_pre.sound (r : Dist_pre i w h a b t f g s x y p q c u v) : goal := by
  obtain ⟨⟨d, o⟩, ⟨rfl, rfl, rfl⟩, ⟨z, k, n⟩, l⟩ := r
  --> l : P i 1 * P i 2 * P i 0 ≤ V i 0;  d : isDist i 0 w h c b (s + nout u) (wrap u x v) (wrap u y v)
  --> o : Prefix i w a p q c u v;  z : wrap p x q ≠ 0;  k : h ≤ nout x
  --> n : y = 0 ∨ wrap p y q ≠ 0 ∧ wrap u y v ≠ 0 ∧ h ≤ nout y
  --> ⊢ (wts w).Dist h a b (s + nout p) (sem (wrap p x q)) (sem (wrap p y q)) (nv i 0)
  rw [sem_wrap z]
  --> ⊢ (wts w).Dist h a b (s + nout p) (sem p * sem x * sem q) (sem (wrap p y q)) (nv i 0)
  refine ((sem_wrap d.f0 ▸ d.get).pre o.get k (n.imp (fun z => ?_) (.imp sem_wrap (.imp_left sem_wrap)))).mono l
  --> z : y = 0  ⊢ (sem (wrap p y q)).f = 0 ∧ (sem (wrap u y v)).f = 0
  have (p q : ℕ) : wrap p y q = 0 := by_contra fun h => (cat_spec (cat_spec h).a0).b0 z
  simp [this]
lemma Dist_norm.sound (r : Dist_norm i w h a b t f g) : goal := by
  obtain ⟨⟨n, rfl, rfl, rfl⟩, l⟩ := r
  --> l : turns w a b * P i 0 ≤ V i 0;  n : isNorm i 0 w f
  --> ⊢ (wts w).Dist (nout f) a b 0 (sem f) (sem 0) (nv i 0)
  refine (Weights.dist_short (by simp) (by simp)).2 <| (n.get.mul (le_of_eq ?_)).mono (turns_eq.subst (motive := (· * _ ≤ _)) l)
  --> ⊢ (wts w).size a b 0 (nout f) 0 ((sem f).f - (sem 0).f) = ↑(NNReal.sqrt ((wts w).w a b * (wts w).w b a)) ^ 2 * (wts w).norm (nout f) (sem f).f
  rw [← NNReal.coe_pow, NNReal.sq_sqrt]
  --> ⊢ … = ↑((wts w).w a b * (wts w).w b a) * (wts w).norm (nout f) (sem f).f
  simp [Weights.size, Weights.norm_eq, mul_sum]; sums 0; /-> x✝¹ : List Lt;  x✝ : x✝¹ ∈ ws (nout f)  ⊢ wv w a b * ↑(run (wts w).w 6 x✝¹ 6) * wv w b a * hs ((sem f).f x✝¹) = wv w a b * wv w b a * (↑(run (wts w).w 6 x✝¹ 6) * hs ((sem f).f x✝¹)) -/ ring
lemma Dist_size.sound (r : Dist_size i w h a b t f g p u x) : goal := by
  obtain ⟨⟨d, o⟩, ⟨rfl, rfl, rfl, rfl, rfl, rfl, z⟩, l⟩ := r
  --> l : P i 1 * P i 0 ≤ V i 0;  d : isDist i 0 w (nout (cat u x)) 6 6 0 (cat u x) 0
  --> o : isPre i 1 w 0 6 p 6 u;  z : cat p x ≠ 0
  --> ⊢ (wts w).Dist (nout (cat p x)) 6 6 0 (sem (cat p x)) (sem 0) (nv i 0)
  rw [Weights.dist_zero sem_zero, Weights.size_norm, ← sem_n, sem_cat z]
  --> ⊢ Sq ((wts w).norm (sem p * sem x).n (sem p * sem x).f) (nv i 0)
  have := d.norm
  --> this : Sq ((wts w).norm (nout (cat u x)) (sem (cat u x)).f) (nv (pm i 0) 0)
  rw [← sem_n, sem_cat d.f0] at this
  --> this : Sq ((wts w).norm (sem u * sem x).n (sem u * sem x).f) (nv (pm i 0) 0)
  exact (o.get.norm this).mono l
end

section
local notation "goal" => Weights.Op (wts w) a t (Weights.M (wts w) h) (nv i 0)

lemma Pow_zero.sound (r : Pow_zero i w h a t) : goal := by rw [r.eq]; /-> ⊢ (wts w).Op a 0 ((wts w).M h) (nv i 0) -/ exact Weights.op_zero.mono (turns_eq.ge.trans r.le)
lemma Pow_mul.sound : Pow_mul i w h a t k s → goal | ⟨⟨p, q, e⟩, l⟩ => e ▸ (Weights.op_add p.get q.get).mono l
lemma Pow_hs.sound (r : Pow_hs i w h a t) : goal := (r.junk.get.hs sem_zero).mono r.le
lemma Pow_junk.sound : Pow_junk i w h a t n s u f → goal := by
  rintro ⟨⟨j, p, q, d⟩, ⟨rfl, e⟩, l⟩; /-> l : P i 0 * P i 1 + 4 * P i 2 * P i 3 ≤ V i 0;  j : isJunk i 0 w h a n u f;  p : isPow i 1 w h 7 s;  q : isWall i 2 w h u;  e : nout f = 2 * n + h;  d : isDist i 3 w h a 7 (s + n) f 0  ⊢ (wts w).Op a (s + n) ((wts w).M h) (nv i 0) -/ exact (j.get.op p.get q.get d.size e).mono l
end

lemma Path_nil.sound (r : Path_nil i w h a f g) : Paths w h a f g i := r.eq ▸ ⟨_, .nil, by simp⟩
lemma Path_cons.sound : Path_cons i w h a f g e k → Paths w h a f g i := fun ⟨⟨j, p, k⟩, l⟩ => by
  --> ⊢ Paths w h a f g i
  obtain ⟨c, p, q⟩ := p.get
  --> c : ℝ≥0 → ℝ≥0;  p : (wts w).Path h a (sem e) (sem g) c;  q : ∀ s < 2, c (rate s) ≤ nv (pm i 1) s
  exact ⟨_, p.cons j.get k, fun s h => by grw [Pi.add_apply, q s h]; /-> x✝ : Path_cons i w h✝ a f g e k✝;  j : Joins i w h✝ a k✝ f e;  p✝ : isPath i 1 w h✝ a e g;  p : (wts w).Path h✝ a (sem e) (sem g) c;  s : ℕ;  h : s < 2  ⊢ nv (pm i 0) 0 * rate s ^ k✝ + nv (pm i 1) s ≤ nv i s -/ simpa only [NU_eq] using! l s h⟩

section
local notation "goal" => Weights.Clos (wts w) h z t (sem f) (sem g) (sem p) (sem q) (nv i 0)

lemma Clos_job.sound (r : Clos_job i w h z t f g p q v y c e s a b u r) : goal := by
  obtain ⟨⟨y, U⟩, ⟨z2, C, w1⟩, ⟨bf, bg, bp, bq⟩, ⟨nf, rfl, np, nq⟩, J, l⟩ := r
  --> r : ℕ;  l : claim v ≤ V i 0;  y : isView i 0 y✝ g;  U : isSeal i 1 u r b;  z2 : z < 2
  --> C : Counts z c e s;  w1 : ∀ x < 8, ∀ n < 8, wv w x n ≤ 1;  bf : Boxed f a a;  bg : Boxed g b b
  --> bp : Boxed p a b;  bq : Boxed q b a
  --> J : Claimed v (lay f (wrap (wall 0 t) (reps c (nout g) (one e)) (wall 0 t))) (wrap (wall 0 t) (cat y✝ (one 0)) (wall 0 t)) (lay (wrap p u q) (wrap (wall 0 (t + 3)) (one s) (wall 0 t))) (wrap (wall 0 t) (cat r (one 0)) (wall 0 t)) 1 a b
  --> nf : nout f = 2 * t + nout g;  np : nout p = t;  nq : nout q = t
  --> ⊢ (wts w).Clos (nout g) z t (sem f) (sem g) (sem p) (sem q) (nv i 0)
  have o (c : Z4) := io_val (c.val_lt.trans (by simp))
  --> o : ∀ (c : Z4), ↑(io (ZMod.val c)) = ZMod.val c
  have E : Code 1 fun c : Z4 => [io c.val] := ⟨fun i j e => ZMod.val_injective 4 (by simpa [Fin.ext_iff, o] using e), fun _ => rfl⟩
  let X := (wts w).shut (nout g) z (sem f) (sem g) - fun _ => Sem.pair (sem p) (sem q)
  refine Sq.mono (le_trans ?_ <| J.le (((code_ws t).append E).append (code_ws t)) zero_le_one (by simpa)
    (W := fun ((r, c), s) => 1 / 4 * hs (X c (.zip r (bar s)))) fun ((r, c), r') => ?_) rt_le
  --> ⊢ (wts w).N4 6 t 6 ((wts w).shut (nout g) z (sem f) (sem g) - fun x => Sem.pair (sem p).f (sem q).f) ≤ ∑ k, match k with | ((r, c), s) => 1 / 4 * hs (X c ((↑r).zip (bar ↑s)))
  · have (u) (a) : run (wts w).w a u 6 ≤ 1 := by
      have (s t : ℕ) : (wts w).w s t ≤ 1 := by simpa [← NNReal.coe_le_coe, wv.e] using w1 (min s 7) (by omega) (min t 7) (by omega)
      clear * - this
      induction u generalizing a <;> simp only [Sem.run, mul_le_one', *]
    trans ∑ c, 1 / 4 * ∑ l ∈ wss t, (1 * 1 : ℝ≥0) * hs (X c l)
    --> ⊢ … ≤ ∑ c, 1 / 4 * ∑ l ∈ wss t, ↑(1 * 1) * hs (X c l)
    · simp only [Weights.N4, Weights.N, Weights.wt]; /-> ⊢ ∑ c, 1 / 4 * ∑ l ∈ wss t, ↑(run (wts w).w 6 (tops l) 6 * run (wts w).w 6 (bar (bots l)) 6) * hs (… c l) ≤ … -/ gcongr <;> apply this
    --> ⊢ ∑ c, 1 / 4 * ∑ l ∈ wss t, ↑(1 * 1) * hs (X c l) ≤ …
    apply le_of_eq
    --> ⊢ ∑ c, 1 / 4 * ∑ l ∈ wss t, ↑(1 * 1) * hs (X c l) = ∑ k, match k with | ((r, c), s) => 1 / 4 * hs (X c ((↑r).zip (bar ↑s)))
    simp only [Fintype.sum_prod_type, sum_words_zip, mul_sum, ← sum_coe_sort (ws t)]
    --> ⊢ ∑ x, ∑ x_1, ∑ i, 1 / 4 * (↑(1 * 1) * hs (X x ((↑x_1).zip ↑i))) = ∑ x, ∑ x_1, ∑ x_2, 1 / 4 * hs (X x_1 ((↑x).zip (bar ↑x_2)))
    sums 1 0; /-> x✝³ : ↥(ws t);  x✝² : x✝³ ∈ univ;  x✝¹ : Z4;  x✝ : x✝¹ ∈ univ  ⊢ ∑ i, 1 / 4 * (↑(1 * 1) * hs (X x✝¹ ((↑x✝³).zip ↑i))) = ∑ x, 1 / 4 * hs (X x✝¹ ((↑x✝³).zip (bar ↑x))) -/ exact sum_turned (by simp)
  --> U : isSeal i 1 u r✝ b;  C : Counts z c✝ e s
  --> J : Claimed v (lay f (wrap (wall 0 t) (reps c✝ (nout g) (one e)) (wall 0 t))) … … (wrap (wall 0 t) (cat r✝ (one 0)) (wall 0 t)) 1 a b
  --> x✝ : (↥(ws t) × Z4) × ↥(ws t);  r : ↥(ws t);  c : Z4;  r' : ↥(ws t)  ⊢ (long)
  have W (r : ws t) := Does.wall ((code_ws t).2 r)
  --> W : ∀ (r : ↥(ws t)), Does (wall 0 t) t ((fun u => List.map emb ↑u) r) fun x => x ((fun u => List.map emb ↑u) r)
  --> ⊢ (long)
  have S := (wts w).shut_eq (h := nout g) (z := z) (f := sem f) (g := sem g) (c := c) (l := .zip r (bar r')) (by simpa) |> congrFun₂
  --> S : ∀ (a b : I × I), (wts w).shut (nout g) z (sem f) (sem g) c ((↑r).zip (bar ↑r')) a b = (∑ a ∈ ws (nout g), sel z (c - chg a) • rung ((sem f).f (tops ((↑r).zip (bar ↑r')) ++ (a ++ bar (bots ((↑r).zip (bar ↑r')))))) ((sem g).f (bar a))) a b
  --> ⊢ (long)
  simp [Matrix.sum_apply, Sem.rung, List.map_fst_zip, List.map_snd_zip] at S
  --> S : ∀ (a b a_1 b_1 : I), (wts w).shut (nout g) z (sem f) (sem g) c ((↑r).zip (bar ↑r')) (a, b) (a_1, b_1) = ∑ x ∈ ws (nout g), sel z (c - chg x) * ((sem f).f (↑r ++ (x ++ ↑r')) a b * (sem g).f (bar x) b_1 a_1)
  --> ⊢ (long)
  refine ⟨.of fun i k => (wts w).shut (nout g) z (sem f) (sem g) c (.zip r (bar r')) (i.1, k.1) (i.2, k.2) / 2,
    .of fun i k => sem p r i.1 i.2 * sem q r' k.2 k.1 / 2, ?_, ?_, by simp, le_of_eq ?_⟩
  --> ⊢ Nets (lay f (wrap (wall 0 t) (reps c✝ (nout g) (one e)) (wall 0 t))) (wrap (wall 0 t) (cat y✝ (one 0)) (wall 0 t)) (List.map emb ↑((r, c), r').1.1 ++ [io (ZMod.val ((r, c), r').1.2)] ++ List.map emb ↑((r, c), r').2) (Matrix.of fun i k => (wts w).shut (nout g) z (sem f) (sem g) c ((↑r).zip (bar ↑r')) (i.1, k.1) (i.2, k.2) / 2)
  · refine (((W r).cat (y.get.2.cat (.pass _))).cat (W r')).nets fun n => ⟨(lay_spec n).ins.trans bf.nin, ?_, fun i k => ?_⟩
    --> n : lay f (wrap (wall 0 t) (reps c✝ (nout g) (one e)) (wall 0 t)) ≠ 0
    --> ⊢ nout (lay f (wrap (wall 0 t) (reps c✝ (nout g) (one e)) (wall 0 t))) = t + (nout g + 1) + t
    · obtain ⟨A, d, -⟩ := C.does z2 (List.length_replicate (a := 0) (n := nout g)) c
      --> A : Fn
      --> d : Does (reps c✝ (nout g) (one e)) (nout g) (List.map emb (List.replicate (nout g) 0) ++ [io (ZMod.val c)]) A
      simp [(((W r).cat d).cat (W r')).lay n, add_assoc]; /-> ⊢ t + 1 = 1 + t -/ omega
    --> l : claim v ≤ V i✝ 0;  y : isView i✝ 0 y✝ g;  U : isSeal i✝ 1 u r✝ b
    --> n : lay f (wrap (wall 0 t) (reps c✝ (nout g) (one e)) (wall 0 t)) ≠ 0;  i k : I × I
    --> ⊢ seq (seq (fun x => x ((fun u => List.map emb ↑u) r)) (seq (fun F => ∑ a ∈ ws (nout g), ((sem g).f (bar a))ᵀ *ᵥ F (List.map emb a)) fun x => x [io (ZMod.val ((r, c), r').1.2)])) (fun x => x ((fun u => List.map emb ↑u) r')) (fun v => Pi.single k.2 (dn … v i.1 k.1)) i.2 = Matrix.of (fun i k => …) i k
    simp [S, sum_div]
    --> ⊢ ∑ c_1 ∈ ws (nout g), dn … (List.map emb ↑r ++ (List.map emb c_1 ++ io (ZMod.val c) :: List.map emb ↑r')) i.1 k.1 * (sem g).f (bar c_1) k.2 i.2 = ∑ i_1 ∈ ws (nout g), sel z (c - chg i_1) * ((sem f).f (↑r ++ (i_1 ++ ↑r')) i.1 k.1 * (sem g).f (bar i_1) k.2 i.2) / 2
    refine sum_ws fun x h => ?_
    --> x : List Lt;  h : x.length = nout g
    --> ⊢ dn … (List.map emb ↑r ++ (List.map emb x ++ io (ZMod.val c) :: List.map emb ↑r')) i.1 k.1 * (sem g).f (bar x) k.2 i.2 = sel z (c - chg x) * ((sem f).f (↑r ++ (x ++ ↑r')) i.1 k.1 * (sem g).f (bar x) k.2 i.2) / 2
    obtain ⟨A, d, e⟩ := C.does z2 h c
    --> C : Counts z c✝ e✝ s
    --> J : Claimed v (lay f (wrap (wall 0 t) (reps c✝ (nout g) (one e✝)) (wall 0 t))) … … … 1 a b
    --> n : lay f (wrap (wall 0 t) (reps c✝ (nout g) (one e✝)) (wall 0 t)) ≠ 0;  A : Fn
    --> d : Does (reps c✝ (nout g) (one e✝)) (nout g) (List.map emb x ++ [io (ZMod.val c)]) A
    --> e : ∀ (F : List I → ℝ), A (fun x => Pi.single 0 (F x)) 0 = sel z (c - chg x) / 2 * F (List.map emb x)
    --> ⊢ dn (lay f (wrap (wall 0 t) (reps c✝ (nout g) (one e✝)) (wall 0 t))) … i.1 k.1 * (sem g).f (bar x) k.2 i.2 = …
    have := ((((W r).cat d).cat (W r')).lay n).2.2 i.1 k.1
    --> this : dn (lay f (cat (cat (wall 0 t) (reps c✝ (nout g) (one e✝))) (wall 0 t))) ((fun u => List.map emb ↑u) r ++ (List.map emb x ++ [io (ZMod.val c)]) ++ (fun u => List.map emb ↑u) r') i.1 k.1 = seq (seq (fun x => x ((fun u => List.map emb ↑u) r)) A) (fun x => x ((fun u => List.map emb ↑u) r')) (fun v => Pi.single 0 (dn f v i.1 k.1)) 0
    simp [e] at this
    --> this : dn … (List.map emb ↑r ++ (List.map emb x ++ io (ZMod.val c) :: List.map emb ↑r')) i.1 k.1 = sel z (c - chg x) / 2 * dn f (List.map emb ↑r ++ (List.map emb x ++ List.map emb ↑r')) i.1 k.1
    simp [this, sem]; /-> ⊢ sel z (c - chg x) / 2 * dn f (List.map emb ↑r ++ (List.map emb x ++ List.map emb ↑r')) i.1 k.1 * dn g (List.map emb (bar x)) k.2 i.2 = sel z (c - chg x) * (dn f (List.map emb ↑r ++ (List.map emb x ++ List.map emb ↑r')) i.1 k.1 * dn g (List.map emb (bar x)) k.2 i.2) / 2 -/ ring
  --> ⊢ Nets (lay (wrap p u q) (wrap (wall 0 (t + 3)) (one s) (wall 0 t))) (wrap (wall 0 t) (cat r✝ (one 0)) (wall 0 t)) (List.map emb ↑((r, c), r').1.1 ++ [io (ZMod.val ((r, c), r').1.2)] ++ List.map emb ↑((r, c), r').2) (Matrix.of fun i k => (sem p).f (↑r) i.1 i.2 * (sem q).f (↑r') k.2 k.1 / 2)
  · obtain ⟨G, m, d, e⟩ := U.get
    --> C : Counts z c✝ e✝ s
    --> J : Claimed v (lay f (wrap (wall 0 t) (reps c✝ (nout g) (one e✝)) (wall 0 t))) … … … 1 a b
    --> G : List I → Mat I I;  m : ∀ v ∈ words I 3, Makes u v (G v)
    --> d : Does r✝ 3 [] fun x => ∑ v ∈ words I 3, G v *ᵥ x v
    --> e : ∀ (i j : I), ∑ v ∈ words I 3, G v i j • G v = single i j (ind (↑i < b ∧ ↑j < b))
    have M (v) (h : v.length = 3) := (((Does.wall (v := r.1.map emb ++ v) (k := t + 3) (by simpa)).cat (C.emits.2.does (io c.val))).cat (W r')).makes
      (X := (1 / 2 : ℝ) • (sem p r * G v * sem q r')) fun z =>
        have := ((bp.makes (w := r) (by simpa)).cat (m v (by simpa))).cat (bq.makes (w := r') (by simpa)) z
        ⟨this.1, by norm_num [← this.2.2, om, o, (C.last 0 (by simp) _ c.val_lt).2, mul_comm]⟩
    --> M : ∀ (v : List I), v.length = 3 → Makes (lay (cat (cat p u) q) (cat (cat (wall 0 (t + 3)) (one s)) (wall 0 t))) (List.map emb ↑r ++ v ++ [io (ZMod.val c)] ++ (fun u => List.map emb ↑u) r') ((1 / 2) • ((sem p).f ↑r * G v * (sem q).f ↑r'))
    refine (((W r).cat (d.cat (.pass _))).cat (W r')).nets fun n => ⟨(M [0, 0, 0] rfl n).1, by simp [M [0, 0, 0] rfl n]; omega, fun i k => ?_⟩
    --> l : claim v ≤ V i✝ 0;  y : isView i✝ 0 y✝ g;  U : isSeal i✝ 1 u r✝ b
    --> n : lay (wrap p u q) (wrap (wall 0 (t + 3)) (one s) (wall 0 t)) ≠ 0;  i k : I × I
    --> ⊢ seq (seq (fun x => x ((fun u => List.map emb ↑u) r)) (seq (fun x => ∑ v ∈ words I 3, G v *ᵥ x v) fun x => x [io (ZMod.val ((r, c), r').1.2)])) (fun x => x ((fun u => List.map emb ↑u) r')) (fun v => Pi.single k.2 (dn … v i.1 k.1)) i.2 = Matrix.of (fun i k => …) i k
    trans (sem p r * (∑ v ∈ words I 3, G v i.2 k.2 • G v) * sem q r') i.1 k.1 / 2
    --> ⊢ … = (((sem p).f ↑r * ∑ v ∈ words I 3, G v i.2 k.2 • G v) * (sem q).f ↑r') i.1 k.1 / 2
    · simp [mul_sum, sum_mul, Matrix.sum_apply, sum_div]
      --> ⊢ ∑ c_1 ∈ words I 3, dn … (List.map emb ↑r ++ (c_1 ++ io (ZMod.val c) :: List.map emb ↑r')) i.1 k.1 * G c_1 i.2 k.2 = ∑ i_1 ∈ words I 3, G i_1 i.2 k.2 * ((sem p).f ↑r * G i_1 * (sem q).f ↑r') i.1 k.1 / 2
      exact sum_ws fun v h => by have := (M v h n).2.2; simp at this; simp [this]; /-> l : claim v✝ ≤ V i✝ 0;  J : Claimed v✝ … … … … 1 a b;  v : List I;  h : v.length = 3;  this : dn (lay (cat (cat p u) q) (cat (cat (wall 0 (t + 3)) (one s)) (wall 0 t))) (List.map emb ↑r ++ (v ++ io (ZMod.val c) :: List.map emb ↑r')) = 2⁻¹ • ((sem p).f ↑r * G v * (sem q).f ↑r')  ⊢ 2⁻¹ * ((sem p).f ↑r * G v * (sem q).f ↑r') i.1 k.1 * G v i.2 k.2 = G v i.2 k.2 * ((sem p).f ↑r * G v * (sem q).f ↑r') i.1 k.1 / 2 -/ ring
    --> ⊢ (((sem p).f ↑r * ∑ v ∈ words I 3, G v i.2 k.2 • G v) * (sem q).f ↑r') i.1 k.1 / 2 = …
    simp [e, mul_apply, single_apply, ite_and, ind, sem]
    --> ⊢ (if ↑i.2 < b then if ↑k.2 < b then dn p (List.map emb ↑r) i.1 i.2 * dn q (List.map emb ↑r') k.2 k.1 else 0 else 0) = dn p (List.map emb ↑r) i.1 i.2 * dn q (List.map emb ↑r') k.2 k.1
    grind only [bp.box (r.1.map emb) i.1 i.2, bq.box (r'.1.map emb) k.2 k.1]
  --> ⊢ (match ((r, c), r') with | ((r, c), s) => 1 / 4 * hs (X c ((↑r).zip (bar ↑s)))) = 1 ^ 2 * ∑ i, ∑ j, (ind (↑i.1 < a ∧ ↑i.2 < b) * ((Matrix.of fun i k => (wts w).shut (nout g) z (sem f) (sem g) c ((↑r).zip (bar ↑r')) (i.1, k.1) (i.2, k.2) / 2) - Matrix.of fun i k => (sem p).f (↑r) i.1 i.2 * (sem q).f (↑r') k.2 k.1 / 2) i j) ^ 2
  simp only [hs, Fintype.sum_prod_type, mul_sum]
  --> ⊢ ∑ x, ∑ x_1, ∑ x_2, ∑ i, 1 / 4 * X c ((↑r).zip (bar ↑r')) (x, x_1) (x_2, i) ^ 2 = ∑ x, ∑ x_1, ∑ x_2, ∑ i, 1 ^ 2 * (ind (↑x < a ∧ ↑x_1 < b) * … (x, x_1) (x_2, i)) ^ 2
  refine sum_congr rfl fun i _ => sum_comm.trans <| sum_congr rfl fun j _ => ?_
  --> l : claim v ≤ V i✝ 0;  y : isView i✝ 0 y✝ g;  U : isSeal i✝ 1 u r✝ b;  i : I;  x✝¹ : i ∈ univ;  j : I
  --> x✝ : j ∈ univ
  --> ⊢ ∑ x, ∑ i_1, 1 / 4 * X c ((↑r).zip (bar ↑r')) (i, x) (j, i_1) ^ 2 = ∑ x, ∑ i_1, 1 ^ 2 * (ind (↑i < a ∧ ↑j < b) * … (i, j) (x, i_1)) ^ 2
  sums 0 0
  --> x✝² : x✝³ ∈ univ;  x✝ : x✝¹ ∈ univ
  --> ⊢ 1 / 4 * X c ((↑r).zip (bar ↑r')) (i, x✝³) (j, x✝¹) ^ 2 = 1 ^ 2 * (ind (↑i < a ∧ ↑j < b) * … (i, j) (x✝³, x✝¹)) ^ 2
  by_cases h : i < a ∧ j < b <;> simp [X, Sem.pair, List.map_fst_zip, List.map_snd_zip, h]
  --> h : ↑i < a ∧ ↑j < b
  --> ⊢ 4⁻¹ * ((wts w).shut (nout g) z (sem f) (sem g) c ((↑r).zip (bar ↑r')) (i, x✝³) (j, x✝¹) - (sem p).f (↑r) i j * (sem q).f (↑r') x✝¹ x✝³) ^ 2 = ((wts w).shut (nout g) z (sem f) (sem g) c ((↑r).zip (bar ↑r')) (i, x✝³) (j, x✝¹) / 2 - (sem p).f (↑r) i j * (sem q).f (↑r') x✝¹ x✝³ / 2) ^ 2
  · ring
  --> h : ¬(↑i < a ∧ ↑j < b)
  --> ⊢ (wts w).shut (nout g) z (sem f) (sem g) c ((↑r).zip (bar ↑r')) (i, x✝³) (j, x✝¹) - (sem p).f (↑r) i j * (sem q).f (↑r') x✝¹ x✝³ = 0
  obtain h | h := not_and_or.1 h <;> simp [S] <;> simp [sem, bf.box _ i, bg.box _ _ j, bp.box _ i j, h]

lemma Clos_seam.sound (r : Clos_seam i w h z t f g p q d a x b c y e r l v) : goal := by
  obtain ⟨⟨A, E⟩, ⟨C, B⟩, o, n, ⟨rfl, ⟨rfl, f⟩, rfl, g⟩, ⟨⟨rfl, p⟩, rfl, q⟩, l⟩ := r
  --> r : ℕ;  o : isClos i 4 v (nout x) z 0 x y r l✝
  --> n : nout a = t + d ∧ nout e = d ∧ nout c = d ∧ nout b = d + t ∧ nout y = nout x ∧ nout r = 0 ∧ nout l✝ = 0
  --> l : P i 0 * P i 1 * (P i 2 * P i 3) * P i 4 ≤ V i 0;  A : isNear i 0 w 6 6 t d 0 a 0 (FT (pm i 0) 11)
  --> E : isNear i 1 w 6 6 0 d 0 e 0 (FT (pm i 1) 11);  C : isNear i 2 w 6 6 0 d 0 c 0 (FT (pm i 2) 11)
  --> B : isNear i 3 w 6 6 0 d t b 0 (FT (pm i 3) 11);  f : wrap a x b ≠ 0;  g : wrap c y e ≠ 0
  --> p : zipped (wrap a r e) t d 0 ≠ 0;  q : zipped (wrap c l✝ b) 0 d t ≠ 0
  --> ⊢ (wts w).Clos (d + (nout x + d)) z t (sem (wrap a x b)) (sem (wrap c y e)) (sem (zipped (wrap a r e) t d 0)) (sem (zipped (wrap c l✝ b) 0 d t)) (nv i 0)
  rw [sem_wrap f, sem_wrap g]
  --> ⊢ (wts w).Clos (d + (nout x + d)) z t (sem a * sem x * sem b) (sem c * sem y * sem e) (sem (zipped (wrap a r e) t d 0)) (sem (zipped (wrap c l✝ b) 0 d t)) (nv i 0)
  exact (o.get.seam (f := sem x) A.size E.size C.size B.size n (sem_wrap (sem_zip p).1 ▸ (sem_zip p).2) (sem_wrap (sem_zip q).1 ▸ (sem_zip q).2)).mono l
lemma Clos_rails.sound : Clos_rails i w h z t f g p q u v → goal | ⟨o, ⟨a, b, c, d⟩, l⟩ => (o.get.rails a.get b.get c.size d.size).mono l
lemma Clos_left.sound : Clos_left i w h z t f g p q e k s → goal := by
  rintro ⟨⟨j, d, o⟩, ⟨rfl, e⟩, l⟩; /-> l : P i 0 * (↑(z + 1) * P i 1) + P i 2 ≤ V i 0;  j : Joins i w h 6 k f e✝;  d : isDist i 1 w h 6 7 s g 0;  e : nout g = h;  o : isClos i 2 w h z (s + k) e✝ g p q  ⊢ (wts w).Clos h z (s + k) (sem f) (sem g) (sem p) (sem q) (nv i 0) -/ exact (o.get.left j.get d.size e).mono (by push_cast at l; /-> l : P i 0 * ((↑z + 1) * P i 1) + P i 2 ≤ V i 0  ⊢ nv (pm i 0) 0 * ((↑z + 1) * nv (pm i 1) 0) + nv (pm i 2) 0 ≤ nv i 0 -/ exact l)
lemma Clos_right.sound : Clos_right i w h z t f g p q e → goal | ⟨⟨a, b, o⟩, l⟩ => (o.get.right a.size b.get).mono (by push_cast at l; exact l)
lemma Clos_pre.sound : Clos_pre i w h z t f g p q s e x y a b u v → goal := by
  rintro ⟨⟨o, r⟩, ⟨rfl, ⟨rfl, f⟩, ⟨rfl, p⟩, ⟨rfl, q⟩, e⟩, l⟩
  --> l : P i 1 * P i 2 * P i 0 ≤ V i 0
  --> o : isClos i 0 w h z (s + nout u) (wrap u e✝ v) g (cat u x) (cat y v);  r : Prefix i w 6 a b 6 u v
  --> f : wrap a e✝ b ≠ 0;  p : cat a x ≠ 0;  e : h ≤ nout e✝;  q : cat y b ≠ 0
  --> ⊢ (wts w).Clos h z (s + nout a) (sem (wrap a e✝ b)) (sem g) (sem (cat a x)) (sem (cat y b)) (nv i 0)
  have := o.get
  --> this : (wts w).Clos h z (s + nout u) (sem (wrap u e✝ v)) (sem g) (sem (cat u x)) (sem (cat y v)) (nv (pm i 0) 0)
  rw [sem_wrap o.f0, sem_cat o.p0, sem_cat o.q0] at this
  --> this : (wts w).Clos h z (s + nout u) (sem u * sem e✝ * sem v) (sem g) (sem u * sem x) (sem y * sem v) (nv (pm i 0) 0)
  rw [sem_wrap f, sem_cat p, sem_cat q]
  --> ⊢ (wts w).Clos h z (s + nout a) (sem a * sem e✝ * sem b) (sem g) (sem a * sem x) (sem y * sem b) (nv i 0)
  exact (this.pre r.get e).mono l
lemma Clos_turn.sound : Clos_turn i w h z t f g p q → goal | ⟨⟨o, e, f, g⟩, l⟩ => by rw [e]; /-> ⊢ (wts w).Clos h 0 t (sem f✝) (sem g✝) (sem p) (sem q) (nv i 0) -/ exact (o.get.turn f g).mono l
lemma Clos_sum.sound : Clos_sum i w h z t f g p q → goal | ⟨⟨o, e⟩, l⟩ => by rw [e]; /-> ⊢ (wts w).Clos h 0 t (sem f) (sem g) (sem p) (sem q) (nv i 0) -/ exact o.get.sum.mono l
end

section
local notation "goal" => Weights.Mx (wts w) (sem (one B)) h t (nv i 0) (nv i 1)

lemma mx_of {x : ℝ≥0} (o : Op ((wts w).T (sem (one B)) h t) x) (l : x ≤ V i 0 ∧ sq (V i 0) ≤ V i 1) : goal :=
  (Weights.Mx.of o).mono l.1 (le_trans (mul_le_mul' (b := nv i 0) (d := nv i 0) l.1 l.1) ((sq.e _).ge.trans l.2))
lemma Mx_zero.sound (r : Mx_zero i w B h t) : goal := by rw [r.eq]; /-> ⊢ (wts w).Mx (sem (one B)) 0 t (nv i 0) (nv i 1) -/ exact .mono .zero r.le.1 r.le.2
lemma Mx_mul.sound : Mx_mul i w B h t a b → goal | ⟨⟨p, q, o, e⟩, l⟩ => e ▸ (p.get.mul q.get o.nout).mono l.1 l.2
lemma Mx_clos.sound : Mx_clos i w B h t p q → goal := fun ⟨⟨c, p, q, o⟩, l⟩ => by
  --> ⊢ goal
  have := c.get
  --> this : (wts w).Clos h 0 t (sem (wall B h)) (sem (wall B h)) (sem p✝) (sem q✝) (nv (pm i 0) 0)
  rw [sem_wall c.f0] at this
  --> this : (wts w).Clos h 0 t (sem (one B) ^ h) (sem (one B) ^ h) (sem p✝) (sem q✝) (nv (pm i 0) 0)
  exact (this.mx p.size q.size o.nout).mono l.1 (le_trans (mul_le_mul' (b := nv i 0) l.1 le_rfl) l.2)
lemma Mx_halves.sound : Mx_halves i w B h t a b → goal := by
  rintro ⟨⟨p, q, o, rfl⟩, l⟩
  --> l : P i 0 * P i 1 ≤ V i 0 ∧ sq (V i 0) ≤ V i 1;  p : isDist i 0 w h 6 7 a (wall B h) 0
  --> q : isDist i 1 w h 6 7 b (wall B h) 0;  o : Emits B 1
  --> ⊢ (wts w).Mx (sem (one B)) h (b + a) (nv i 0) (nv i 1)
  have := And.intro p.size q.size
  --> this : (wts w).Size h 6 7 a (sem (wall B h)) (nv (pm i 0) 0) ∧ (wts w).Size h 6 7 b (sem (wall B h)) (nv (pm i 1) 0)
  rw [sem_wall p.f0] at this
  --> this : (wts w).Size h 6 7 a (sem (one B) ^ h) (nv (pm i 0) 0) ∧ (wts w).Size h 6 7 b (sem (one B) ^ h) (nv (pm i 1) 0)
  exact mx_of (this.1.halves this.2 o.nout) l
lemma Mx_side.sound : Mx_side i w B h t → goal := fun ⟨⟨p, q, _⟩, l⟩ => by
  --> ⊢ goal
  have := p.size
  --> this : (wts w).Size h 6 6 0 (sem (wall B h)) (nv (pm i 0) 0)
  rw [sem_wall p.f0] at this
  --> this : (wts w).Size h 6 6 0 (sem (one B) ^ h) (nv (pm i 0) 0)
  exact mx_of (this.side q.get) (by simpa only [turns_eq, sq.e] using! l)
end

end
end Numerics

end

section -- R.Points


/-! The rules about partition functions. -/

namespace Numerics
open Finset Matrix Gap Sem
open scoped NNReal
noncomputable section
set_option maxHeartbeats 200000

variable [Fact Facts] {a b c d e f g h i j k l n o p q r s t u v w x y z A B : ℕ}

lemma lz_small {x : ℝ} (h : |lz p| ≤ x) (k : x ≤ 0.3) : Zp p = (lz p).exp := by
  have e : (lz p).exp = _ := Real.exp_log (by positivity)
  --> e : Real.exp (lz p) = max (Zp p) 0.5
  have := Real.add_one_le_exp (lz p)
  --> this : lz p + 1 ≤ Real.exp (lz p)
  grind
@[simp] lemma Zp_zero : Zp 0 = 1 := if_pos rfl
@[simp] lemma lz_zero : lz 0 = 0 := by norm_num [lz]

lemma V_nn (i k) : 0 ≤ V i k := (nv i k).2
lemma Lin.tot (h : Lin p q r s x y i) : |cross p q r s| ≤ tot i := h.trans (by grw [tot.e, sh_le, sh_le] <;> simp [V_nn])

lemma Emits.fold {u} (o : Emits B 1) (z : rowed B t e ≠ 0) : Z (sem (Numerics.one B)) (h + 1) t u (sem e) = Z (sem (Numerics.one B)) h t u (sem (rowed B t e)) := by
  rw [rowed.e] at *
  --> z : along (wrap (Numerics.one B) e (Numerics.one B)) 0 4 t 5 0 ≠ 0
  --> ⊢ … = Z (sem (Numerics.one B)) h t u (sem (along (wrap (Numerics.one B) e (Numerics.one B)) 0 4 t 5 0)).f
  exact Z_fold (sem_wrap (lay_spec (along.e .. ▸ z)).a0 ▸ sem_row z) o.nout

omit [Fact Facts] in
lemma exp_le {x e : ℝ} (l : e ≤ 0.3) (h : |x| ≤ e) : |x.exp| ≤ 1 / (1 - e) := by
  grw [Real.abs_exp, le_of_abs_le h, Real.exp_bound_div_one_sub_of_interval ((abs_nonneg _).trans h) (by linarith)]
omit [Fact Facts] in
lemma exp_sub_le {x y e : ℝ} (l : e ≤ 0.3) (h : |x| ≤ e) (k : |y| ≤ e) : |x.exp - y.exp| ≤ 1 / (1 - e) * |x - y| :=
  (convex_closedBall 0 e).norm_image_sub_le_of_norm_deriv_le (f := Real.exp) (by simp) (fun _ h => by simpa using exp_le l (by simpa using h)) (by simpa) (by simpa)

variable [H : Before i]

lemma Damp_mx.sound : Damp_mx i w B h t u → (wts w).Damp (sem (one B)) h t (sem u) (nv i 0) (nv i 1) | ⟨m, l⟩ => (m.get.mono l le_rfl).damp
lemma Damp_walk.sound : Damp_walk i w B h t u n k → (wts w).Damp (sem (one B)) h t (sem u) (nv i 0) (nv i 1) := by
  rintro ⟨⟨c, s, r⟩, T, ⟨o, rfl, z, d⟩, a, b⟩
  --> T : ∀ j < n, isDamp i (3 + j) w B (k + j) t u ∧ V (pm i (3 + j)) 1 ≤ V i 2
  --> c : isClos i 0 w n 0 t (wall B n) (wall B n) u u;  s : isDist i 1 w t 6 6 0 u 0
  --> r : isDist i 2 w t 6 6 0 (rowed B t u) u;  o : Emits B 1;  z : 0 < n;  d : 0 < 1 - P i 2 * V i 2
  --> a : (P i 0 * V i 2 + P i 1) / (1 - P i 2 * V i 2) ^ n ≤ V i 1
  --> b : P i 0 * P i 3 + V i 1 * P i 2 * ∑ j ∈ range n, P i (3 + j) ≤ V i 0
  --> ⊢ (wts w).Damp (sem (one B)) (n + k) t (sem u).f (nv i 0) (nv i 1)
  exact .walk (Y := fun j => nv (pm i (3 + j)) 0) (z := nv _ 0) (y := nv i 2) (sem_wall c.f0 ▸ c.get) s.norm (Weights.dist_norm.1 r.get) o.nout (fun _ _ => o.fold r.f0)
    (fun j l v => ((T j l).1.get v).trans (by gcongr; exact (T j l).2)) z d a b

lemma Known.get (h : Known i p q r) : |lz p| + |lz q| + |lz r| ≤ eps i := by
  grw [eps.e, ← h.ok.1.get.tot, ← h.ok.2.1.get.tot, ← h.ok.2.2.get.tot]; /-> ⊢ |lz p| + |lz q| + |lz r| ≤ |cross 0 0 0 p| + |cross 0 0 0 q| + |cross 0 0 0 r| -/ simp [cross]
lemma Known.exp (h : Known i p q r) (k : eps i ≤ 0.3) : Zp p = (lz p).exp ∧ Zp q = (lz q).exp ∧ Zp r = (lz r).exp := by
  and_intros <;> exact lz_small (by linarith [h.get, abs_nonneg (lz p), abs_nonneg (lz q), abs_nonneg (lz r)]) k

lemma Form_any.sound (h : Form_any i p q r s) : Logs p q s := by simp [Logs, h.ok.1.exp h.ok.2]

section
local notation "goal" => Zp p = Z (sem (one B)) h t (sem u) (sem v)

lemma Is_refl.sound (r : Is_refl i p B h t u v) : goal := by simp [Zp, r.eq]
lemma Is_fold.sound : Is_fold i p B h t u v e → goal := by
  rintro ⟨p, ⟨rfl, z⟩, o⟩; /-> p : isIs i 0 p✝ B (h + 1) t u e;  o : Emits B 1;  z : rowed B t e ≠ 0  ⊢ Zp p✝ = Z (sem (one B)) h t (sem u).f (sem (rowed B t e)).f -/ rw [p.get, o.fold z]
lemma Is_unfold.sound : Is_unfold i p B h t u v k → goal := by
  rintro ⟨p, rfl, o⟩; /-> p : isIs i 0 p✝ B k t u (rowed B t v);  o : Emits B 1  ⊢ Zp p✝ = Z (sem (one B)) (k + 1) t (sem u).f (sem v).f -/ rw [p.get, o.fold p.v0]
lemma Is_flip.sound (r : Is_flip i p B h t u v) : goal := r.ok.get.trans Z_flip
lemma Is_turn.sound : Is_turn i p B h t u v A a b → goal := by
  rintro ⟨⟨p, -⟩, rfl, ⟨rfl, z⟩, a, b⟩
  --> p : isIs i 0 p✝ A t h (wrap b✝ (wall B h) a✝) (wrap b✝ (wall B h) a✝);  z : wrap a✝ (wall A t) b✝ ≠ 0
  --> a : nout a✝ = 0;  b : nout b✝ = 0
  --> ⊢ Zp p✝ = Z (sem (one B)) h t (sem (wrap a✝ (wall A t) b✝)).f (sem (wrap a✝ (wall A t) b✝)).f
  have {a o n b} (z : wrap a (wall o n) b ≠ 0) : sem (wrap a (wall o n) b) = sem a * sem (one o) ^ n * sem b := by
    rw [sem_wrap z, sem_wall (cat_spec (cat_spec z).a0).b0]
  rw [p.get, this z, this p.u0, Z_turn b a]
end

lemma Ring_job.sound (r : Ring_job i p j B t u v) : Zp p = ring j := by
  obtain ⟨⟨p, b, n, k⟩, l, m, e, z⟩ := r
  --> p : isIs i 0 p✝ B 0 t u v;  b : Boxed (zipped (cat u v) 0 t 0) (side j 0) (side j 0);  n : nout u = t
  --> k : nout (zipped (cat u v) 0 t 0) = 0;  l : j < SZ 7 0;  m : j.mode = 1
  --> e : VX j.var0 0 = zipped (cat u v) 0 t 0;  z : VX j.var0 1 = nil  ⊢ Zp p✝ = ring j
  have J := Job.of.1 (fact_jobs j l)
  --> J : Job j
  have E := J.exact m
  --> E : Exact j
  obtain ⟨⟨x, -⟩, ⟨y, -⟩, -⟩ := (J.follows (by omega) 0 (by simp [leaf.e, E.node j.steps])).valid 0 (by simp [E.eq])
  --> x : 0 < VX (j.var0 + 0) (2 * 0);  y : 0 < VX (j.var0 + 0) (2 * 0 + 1)
  have s := sem_zip (e ▸ x.ne')
  --> s : cat u v ≠ 0 ∧ Zip 0 t (sem (cat u v)) (sem (zipped (cat u v) 0 t 0))
  have N := nil_spec (z ▸ y.ne')
  --> N : nin nil = 0 ∧ nout nil = 0 ∧ ∀ (w : List I), den nil w [] = 1
  rw [p.get, Z_ring (sem_cat s.1 ▸ s.2) n, Machine.ring_eq l m (z ▸ N.2.1), e, sum_range]
  --> ⊢ trace ((sem (zipped (cat u v) 0 t 0)).f []) = ∑ i, Machine.network (zipped (cat u v) 0 t 0) (VX j.var0 1) [] (io ↑i, 0) (io ↑i, 0)
  refine (sum_io (by grw [side.e, Machine.extent_lt]; simp) fun _ (h : side j 0 ≤ _) => b.box _ _ _ (by omega)).trans ?_
  --> ⊢ ∑ i, dn (zipped (cat u v) 0 t 0) (List.map emb []) (io ↑i) (io ↑i) = …
  simp [Machine.network, z, N, b.nin, dn, k, show zipped (cat u v) 0 t 0 ≠ 0 from e ▸ x.ne']

lemma Det.lin {a b} (D : Det i a b) (K : Known i p q r) (a0 : 0 ≤ a) (b0 : 0 ≤ b)
    (h : eps i ≤ 0.3 → |Zp p * Zp s - Zp q * Zp r| ≤ a + b * (rt x * rt y)) : Lin p q r s x y i := by
  obtain ⟨⟨l, z⟩, A, B, C⟩ := D
  --> l : 0.7 ≤ 1 - eps i - (a + b);  z : 0 < V i 3;  A : a / (1 - eps i - (a + b)) ≤ V i 0
  --> B : b / (1 - eps i - (a + b)) * V i 3 / 2 ≤ V i 1;  C : b / (1 - eps i - (a + b)) / V i 3 / 2 ≤ V i 2
  obtain ⟨p', q', r'⟩ := K.exp (by linarith only [l, a0, b0])
  --> p' : Zp p = Real.exp (lz p);  q' : Zp q = Real.exp (lz q);  r' : Zp r = Real.exp (lz r)
  specialize h (by linarith only [l, a0, b0])
  --> h : |Zp p * Zp s - Zp q * Zp r| ≤ a + b * (↑(rt x) * ↑(rt y))
  have k : |lz p| + |lz q| + |lz r| + (a + b * (rt x * rt y)) + (1 - eps i - (a + b)) ≤ 1 := by
    have : (rt x * rt y : ℝ) ≤ 1 := by simpa using! (rt_le (v := y)).trans (rt_le (v := x) (x := 1))
    grw [K.get, this]; /-> ⊢ eps i + (a + b * 1) + (1 - eps i - (a + b)) ≤ 1 -/ linarith only
  generalize 1 - _ - (a + b) = d at *
  --> d : ℝ;  l : 0.7 ≤ d;  A : a / d ≤ V i 0;  B : b / d * V i 3 / 2 ≤ V i 1
  --> C : b / d / V i 3 / 2 ≤ V i 2;  k : |lz p| + |lz q| + |lz r| + (a + b * (↑(rt x) * ↑(rt y))) + d ≤ 1
  refine le_trans (b := (a + b * (rt x * rt y)) / d) ?_ ?_
  swap
  --> ⊢ (a + b * (↑(rt x) * ↑(rt y))) / d ≤ V i 0 + V i 1 * sh x + V i 2 * sh y
  · grw [← A, ← rt_sq, ← rt_sq, ← B, ← C]
    --> ⊢ (a + b * (↑(rt x) * ↑(rt y))) / d ≤ a / d + b / d * V i 3 / 2 * ↑(rt x) ^ 2 + b / d / V i 3 / 2 * ↑(rt y) ^ 2
    have : 0 ≤ b / d / V i 3 / 2 * (V i 3 * rt x - rt y) ^ 2 := by positivity
    exact sub_nonneg.1 (this.trans_eq (by field))
  --> ⊢ |cross p q r s| ≤ (a + b * (↑(rt x) * ↑(rt y))) / d
  generalize a + _ = e at h k
  --> e : ℝ;  h : |Zp p * Zp s - Zp q * Zp r| ≤ e;  k : |lz p| + |lz q| + |lz r| + e + d ≤ 1
  --> ⊢ |cross p q r s| ≤ e / d
  clear * - l h k p' q' r'
  rw [p', q', r', ← Real.exp_add, abs_le] at h
  --> h : -e ≤ Real.exp (lz p) * Zp s - Real.exp (lz q + lz r) ∧ Real.exp (lz p) * Zp s - Real.exp (lz q + lz r) ≤ e
  have (x : ℝ) := abs_le.1 (le_refl |x|)
  --> this : ∀ (x : ℝ), -|x| ≤ x ∧ x ≤ |x|
  have u : d + e + |lz p| ≤ (lz q + lz r).exp := by linarith [this (lz q), this (lz r), Real.add_one_le_exp (lz q + lz r)]
  have v : d ≤ Zp s := by
    have a : (d + |lz p|) * (-lz p).exp ≤ Zp s := by rw [Real.exp_neg, mul_inv_le_iff₀ (Real.exp_pos _)]; /-> ⊢ d + |lz p| ≤ Zp s * Real.exp (lz p) -/ linarith
    grw [← Real.add_one_le_exp, show -lz p ≥ -|lz p| by simp [le_abs_self]] at a
    --> a : (d + |lz p|) * (-|lz p| + 1) ≤ Zp s
    nlinarith only [a, abs_nonneg (lz p), show d + |lz p| ≤ 1 by linarith [this (lz q), this (lz r)]]
  have w {x y : ℝ} (a : d ≤ x) (b : d ≤ y) (c : x - y ≤ e) : x.log - y.log ≤ e / d := by
    have : 0 < d := by linarith
    have := this.trans_le a
    --> this : 0 < x
    have := ‹0 < d›.trans_le b
    --> this : 0 < y
    grw [← Real.log_div, Real.log_le_sub_one_of_pos, div_sub_one, c, ← b] <;> first | positivity | linarith
  rw [show cross p q r s = ((lz p).exp * Zp s).log - (lz q + lz r).exp.log by
    rw [cross, lz.eq_1 s, max_eq_left (by linarith), Real.log_mul (by simp) (by linarith)]; simp; /-> ⊢ lz p - lz q - lz r + Real.log (Zp s) = lz p + Real.log (Zp s) - (lz q + lz r) -/ ring]
  --> ⊢ |Real.log (Real.exp (lz p) * Zp s) - Real.log (Real.exp (lz q + lz r))| ≤ e / d
  refine abs_sub_le_iff.2 ⟨w ?_ ?_ ?_, w ?_ ?_ ?_⟩ <;> linarith only [h.1, h.2, u, abs_nonneg (lz p)]

lemma Lin_ring.sound : Lin_ring i p q r s x y j → Lin p q r s x y i | ⟨⟨K, r, e⟩, D⟩ => D.lin K (abs_nonneg _) le_rfl (by simp [e, r.get])

lemma Lin_first.sound : Lin_first i p q r s x y w B h t u v f → Lin p q r s x y i := fun ⟨⟨K, q, s, e⟩, ⟨m, a, b⟩, D⟩ =>
  have := m.get.dot a.norm (Weights.dist_norm.1 b.get)
  D.lin K ((abs_nonneg _).trans this) le_rfl fun _ => by simpa [e, q.get, s.get, Z_sub] using this

lemma Second.lin {b : ℝ≥0} (S : Second i b) (Q : Square i p q r s B h t u e v f)
    (m : |Z (sem (one B)) h t ((sem e).f - (sem u).f) ((sem f).f - (sem v).f)| ≤ b * (rt x * rt y)) : Lin p q r s x y i := by
  obtain ⟨K, p', q', r', s'⟩ := Q
  --> K : Known i p q r;  p' : isIs i 3 p B h t u v;  q' : isIs i 4 q B h t u f;  r' : isIs i 5 r B h t e v
  --> s' : isIs i 6 s B h t e f
  simp only [Z_sub, sub_Z, ← p'.get, ← q'.get, ← r'.get, ← s'.get] at m
  --> m : |Zp s - Zp q - (Zp r - Zp p)| ≤ ↑b * (↑(rt x) * ↑(rt y))
  obtain ⟨l, D⟩ := S
  --> l : eps i ≤ 0.3;  D : Det i (sq (eps i * (1 / (1 - eps i)))) (1 / (1 - eps i) * ↑b)
  clear * - K l D m
  have o : 0 < 1 - eps i := by linarith
  refine D.lin K (by simp [sq_eq, sq_nonneg]) (by positivity) fun _ => ?_
  --> ⊢ |Zp p * Zp s - Zp q * Zp r| ≤ sq (eps i * (1 / (1 - eps i))) + 1 / (1 - eps i) * ↑b * (↑(rt x) * ↑(rt y))
  have k := K.get
  --> k : |lz p| + |lz q| + |lz r| ≤ eps i
  have v {x y : ℝ} (h : |x| + |y| ≤ eps i) : |x.exp - y.exp| ≤ 1 / (1 - eps i) * eps i := by
    grw [exp_sub_le l, abs_sub, h] <;> linarith only [h, abs_nonneg x, abs_nonneg y]
  rw [show Zp p * Zp s - Zp q * Zp r = Zp p * (Zp s - Zp q - (Zp r - Zp p)) - (Zp q - Zp p) * (Zp r - Zp p) by ring]
  --> ⊢ |Zp p * (Zp s - Zp q - (Zp r - Zp p)) - (Zp q - Zp p) * (Zp r - Zp p)| ≤ …
  generalize Zp s - _ - _ = d at m
  --> d : ℝ;  m : |d| ≤ ↑b * (↑(rt x) * ↑(rt y))  ⊢ |Zp p * d - (Zp q - Zp p) * (Zp r - Zp p)| ≤ …
  simp only [K.exp l]
  --> ⊢ |Real.exp (lz p) * d - (Real.exp (lz q) - Real.exp (lz p)) * (Real.exp (lz r) - Real.exp (lz p))| ≤ …
  refine (abs_sub ..).trans <| (add_le_add (abs_mul_le (exp_le l ?_) m) (abs_mul_le (v ?_) (v ?_))).trans_eq (by simp [sq_eq]; /-> ⊢ (1 - eps i)⁻¹ * (↑b * (↑(rt x) * ↑(rt y))) + (1 - eps i)⁻¹ * eps i * ((1 - eps i)⁻¹ * eps i) = (eps i * (1 - eps i)⁻¹) ^ 2 + (1 - eps i)⁻¹ * ↑b * (↑(rt x) * ↑(rt y)) -/ ring)
  --> ⊢ |lz p| ≤ eps i
  all_goals linarith only [k, abs_nonneg (lz p), abs_nonneg (lz q), abs_nonneg (lz r)]

lemma Lin_cross.sound : Lin_cross i p q r s x y w B h t u e v f z → Lin p q r s x y i := fun ⟨Q, ⟨m, a, b⟩, D, E⟩ => by
  --> ⊢ Lin p q r s x y i
  by_cases o : z = 0
  --> o : z = 0
  · exact Second.lin (b := nv _ 0 * (nv _ 0 * nv _ 0)) (D o) Q ((m.get.dot a.get b.get).trans_eq (by simp; /-> ⊢ V (pm i 8) 0 * ↑(rt x) * (V (pm i 7) 0 * (V (pm i 9) 0 * ↑(rt y))) = V (pm i 7) 0 * (V (pm i 8) 0 * V (pm i 9) 0) * (↑(rt x) * ↑(rt y)) -/ ring))
  --> o : ¬z = 0
  obtain ⟨K, p', q', r', s'⟩ := Q
  --> K : Known i p q r;  p' : isIs i 3 p B h t u v;  q' : isIs i 4 q B h t u f;  r' : isIs i 5 r B h t e v
  --> s' : isIs i 6 s B h t e f
  obtain ⟨u, v, D⟩ := E o
  --> x✝ : Lin_cross i p q r s x y w B h t u✝ e v✝ f z;  a : isNear i 8 w 6 6 0 t 0 e u✝ x
  --> b : isNear i 9 w 6 6 0 t 0 f v✝ y
  --> E : ¬z = 0 → isDist i 10 w t 6 6 0 u✝ 0 ∧ isDist i 11 w t 6 6 0 v✝ 0 ∧ …;  p' : isIs i 3 p B h t u✝ v✝
  --> q' : isIs i 4 q B h t u✝ f;  r' : isIs i 5 r B h t e v✝;  u : isDist i 10 w t 6 6 0 u✝ 0
  --> v : isDist i 11 w t 6 6 0 v✝ 0;  D : Det i 0 (V (pm i 7) 1 * P i 10 * P i 11 * (P i 8 * P i 9))
  refine D.lin K le_rfl (by simp only [P, ← nv_eq]; positivity) fun _ => ?_
  --> x✝ : eps i ≤ 0.3
  --> ⊢ |Zp p * Zp s - Zp q * Zp r| ≤ 0 + V (pm i 7) 1 * P i 10 * P i 11 * (P i 8 * P i 9) * (↑(rt x) * ↑(rt y))
  rw [p'.get, q'.get, r'.get, s'.get]
  --> ⊢ |Z (sem (one B)) h t (sem u✝).f (sem v✝).f * Z (sem (one B)) h t (sem e).f (sem f).f - Z (sem (one B)) h t (sem u✝).f (sem f).f * Z (sem (one B)) h t (sem e).f (sem v✝).f| ≤ …
  exact (m.get.det u.norm v.norm a.get b.get).trans_eq (by simp; /-> ⊢ V (pm i 10) 0 * (V (pm i 8) 0 * ↑(rt x)) * (V (pm i 7) 1 * (V (pm i 11) 0 * (V (pm i 9) 0 * ↑(rt y)))) = … -/ ring)

lemma Lin_damp.sound : Lin_damp i p q r s x y w B h t u e v f → Lin p q r s x y i := fun ⟨⟨⟨K, p', q', r', s'⟩, d, l⟩, ⟨m, a, b, v⟩, D⟩ => by
  --> ⊢ Lin p q r s x y i
  have o : 0 < 1 - eps i := by linarith only [l]
  have d : |lz p - lz q| ≤ tot (pm i 11) := by rw [abs_sub_comm]; /-> ⊢ |lz q - lz p| ≤ tot (pm i 11) -/ simpa [cross, neg_add_eq_sub] using d.get.tot
  have := (abs_nonneg _).trans d
  --> this : 0 ≤ tot (pm i 11)
  simp only [P, ← nv_eq] at D
  --> D : Det i (↑(nv (pm i 8) 0) * ↑(nv (pm i 7) 0) / (1 - eps i) * (tot (pm i 11) * ↑(nv (pm i 10) 0))) (↑(nv (pm i 8) 0) * ↑(nv (pm i 7) 0) / (1 - eps i) * ↑(nv (pm i 9) 0))
  refine D.lin K (by positivity) (by positivity) fun _ => ?_
  --> ⊢ |Zp p * Zp s - Zp q * Zp r| ≤ ↑(nv (pm i 8) 0) * ↑(nv (pm i 7) 0) / (1 - eps i) * (tot (pm i 11) * ↑(nv (pm i 10) 0)) + ↑(nv (pm i 8) 0) * ↑(nv (pm i 7) 0) / (1 - eps i) * ↑(nv (pm i 9) 0) * (↑(rt x) * ↑(rt y))
  have k := K.get
  --> k : |lz p| + |lz q| + |lz r| ≤ eps i
  grw [p'.get, q'.get, r'.get, s'.get, m.get.det v.norm a.get b.get, ← p'.get, ← q'.get, (K.exp l).1, (K.exp l).2.1, exp_le l, exp_sub_le l, d]
  --> ⊢ ↑(nv (pm i 8) 0 * rt x) * (↑(nv (pm i 7) 0) * (1 / (1 - eps i) * ↑(nv (pm i 9) 0 * rt y) + 1 / (1 - eps i) * tot (pm i 11) * ↑(nv (pm i 10) 0))) ≤ …
  · rw [mul_add, mul_add]; nth_grw 3 [rt_le]; apply le_of_eq; simp; /-> ⊢ V (pm i 8) 0 * ↑(rt x) * (V (pm i 7) 0 * ((1 - eps i)⁻¹ * (V (pm i 9) 0 * ↑(rt y)))) + V (pm i 8) 0 * (V (pm i 7) 0 * ((1 - eps i)⁻¹ * tot (pm i 11) * V (pm i 10) 0)) = V (pm i 8) 0 * V (pm i 7) 0 / (1 - eps i) * (tot (pm i 11) * V (pm i 10) 0) + V (pm i 8) 0 * V (pm i 7) 0 / (1 - eps i) * V (pm i 9) 0 * (↑(rt x) * ↑(rt y)) -/ ring
  --> ⊢ |lz p| ≤ eps i
  all_goals linarith only [k, abs_nonneg (lz p), abs_nonneg (lz q), abs_nonneg (lz r)]

lemma Lin_side.sound : Lin_side i p q r s x y w B h t u e v f k n l → Lin p q r s x y i := fun ⟨⟨Q, o, u, v⟩, ⟨j, m⟩, e, ⟨a, b⟩, S⟩ => by
  --> ⊢ Lin p q r s x y i
  refine Second.lin (b := nv _ 0 * (2 * nv _ 0) * (nv _ 0 * nv _ 0)) S Q <|
    (Weights.Z_side (x := nv (pm i 10) 0 * (2 * nv (pm i 7) 0)) ?_ a.get b.get fun w _ => ?_).trans_eq (by simp; /-> ⊢ V (pm i 10) 0 * (2 * V (pm i 7) 0) * (V (pm i 8) 0 * ↑(rt x) * (V (pm i 9) 0 * ↑(rt y))) = V (pm i 10) 0 * (2 * V (pm i 7) 0) * (V (pm i 8) 0 * V (pm i 9) 0) * (↑(rt x) * ↑(rt y)) -/ ring)
  --> ⊢ Sq ((wts w).N 6 t 6 ((wts w).M h)) (nv (pm i 10) 0 * (2 * nv (pm i 7) 0))
  · have := j.get.block sem_zero m.get
    --> this : Sq ((wts w).N 6 (n + l) 6 ((wts w).M k)) (nv (pm i 10) 0 * (2 * nv (pm i 7) 0))
    obtain ⟨rfl, rfl⟩ | ⟨rfl, rfl⟩ := e
    --> e : ℕ;  u : cat (wall B k) u✝ ≠ 0;  v : cat (wall B k) v✝ ≠ 0
    --> x✝ : Lin_side i p q r s x y w B k (n + l) u✝ e v✝ f k n l;  Q : Square i p q r s B k (n + l) u✝ e v✝ f
    --> a : isNear i 8 w 6 6 k (n + l) 0 (cat (wall B k) e) (cat (wall B k) u✝) x
    --> b : isNear i 9 w 6 6 k (n + l) 0 (cat (wall B k) f) (cat (wall B k) v✝) y
    --> ⊢ Sq ((wts w).N 6 (n + l) 6 ((wts w).M k)) (nv (pm i 10) 0 * (2 * nv (pm i 7) 0))
    exacts [this, this.of Weights.block_comm]
  --> x✝¹ : Lin_side i p q r s x y w✝ B h t u✝ e✝ v✝ f k n l;  j : isJunk i 7 w✝ k 6 n 0 0
  --> m : isPow i 10 w✝ k 6 l;  a : isNear i 8 w✝ 6 6 h t 0 (cat (wall B h) e✝) (cat (wall B h) u✝) x
  --> b : isNear i 9 w✝ 6 6 h t 0 (cat (wall B h) f) (cat (wall B h) v✝) y;  w : ↥(ws h);  x✝ : Wd
  --> ⊢ ((sem (cat (wall B h) e✝)).f - (sem (cat (wall B h) u✝)).f) (↑w ++ x✝) = (sem (one B) ^ h).f ↑w * ((sem e✝).f - (sem u✝).f) x✝ ∧ ((sem (cat (wall B h) f)).f - (sem (cat (wall B h) v✝)).f) (↑w ++ x✝) = (sem (one B) ^ h).f ↑w * ((sem f).f - (sem v✝).f) x✝
  · simp [sem_cat, u, v, a.f0, b.f0, sem_wall (cat_spec u).a0, Ch.mul_append, o.nout, mul_sub]

lemma Cancels.get (C : Cancels i n e) (h : k ∈ range n) : let j := pm i k; Lin (FT j 3) (FT j 4) (FT j 5) (FT j 6) (FT j 7) (FT j 8) j :=
  isLin.get ⟨by simp [C.lin k (mem_range.1 h)]⟩

lemma Cancels.le (C : Cancels i n e) :
    |∑ k ∈ range e, sv (mu i (n + k)) * crossOf (pm i (n + k))| ≤ ∑ k ∈ range n, ↑(mu i k / 2) * |crossOf (pm i k)| := by
  suffices ∑ k ∈ range (n + e), sv (mu i k) * crossOf (pm i k) = 0 by
    --> this : ∑ k ∈ range (n + e), sv (mu i k) * crossOf (pm i k) = 0
    grw [eq_neg_of_add_eq_zero_right ((sum_range_add ..).symm.trans this), abs_neg, abs_sum_le_sum_abs]
    --> ⊢ ∑ i_1 ∈ range n, |sv (mu i i_1) * crossOf (pm i i_1)| ≤ ∑ k ∈ range n, ↑(mu i k / 2) * |crossOf (pm i k)|
    simp only [abs_mul, sv.e, abs_ite, abs_neg, Nat.abs_cast, ite_self, le_rfl]
  let S := image₂ (fun k a => FT (pm i k) (3 + a)) (range (n + e)) (range 4)
  trans ∑ k ∈ range (n + e), ∑ p ∈ S, sv (mu i k) * (coeff (pm i k) p - 2) * lz p
  --> ⊢ … = ∑ k ∈ range (n + e), ∑ p ∈ S, sv (mu i k) * (↑(coeff (pm i k) p) - 2) * lz p
  · refine sum_congr rfl fun k h => ?_
    --> k : ℕ;  h : k ∈ range (n + e)
    --> ⊢ sv (mu i k) * crossOf (pm i k) = ∑ p ∈ S, sv (mu i k) * (↑(coeff (pm i k) p) - 2) * lz p
    have m (a) (l : a ∈ range 4 := by simp) : FT (pm i k) (3 + a) ∈ S := mem_image₂_of_mem h l
    have (j p : ℕ) : coeff j p - 2 = ind (FT j 3 = p) - ind (FT j 4 = p) - ind (FT j 5 = p) + ind (FT j 6 = p) := by
      simp only [coeff.e, ind_eq]; /-> ⊢ ↑((((if FT j 3 = p then 1 else 0) + if FT j 4 = p then 0 else 1) + if FT j 5 = p then 0 else 1) + if FT j 6 = p then 1 else 0) - 2 = (((if FT j 3 = p then 1 else 0) - if FT j 4 = p then 1 else 0) - if FT j 5 = p then 1 else 0) + if FT j 6 = p then 1 else 0 -/ split_ifs <;> norm_num
    simp [this, mul_assoc, ← mul_sum, add_mul, sub_mul, sum_add_distrib, m 0, m 1, m 2, m 3, cross]
  --> ⊢ ∑ k ∈ range (n + e), ∑ p ∈ S, sv (mu i k) * (↑(coeff (pm i k) p) - 2) * lz p = 0
  rw [sum_comm]
  --> ⊢ ∑ y ∈ S, ∑ x ∈ range (n + e), sv (mu i x) * (↑(coeff (pm i x) y) - 2) * lz y = 0
  refine sum_eq_zero (forall_mem_image₂.2 fun k h a l => ?_)
  --> k : ℕ;  h : k ∈ range (n + e);  a : ℕ;  l : a ∈ range 4
  --> ⊢ ∑ x ∈ range (n + e), sv (mu i x) * (↑(coeff (pm i x) (FT (pm i k) (3 + a))) - 2) * lz (FT (pm i k) (3 + a)) = 0
  rw [← sum_mul]
  --> ⊢ (∑ i_1 ∈ range (n + e), sv (mu i i_1) * (↑(coeff (pm i i_1) (FT (pm i k) (3 + a))) - 2)) * lz (FT (pm i k) (3 + a)) = 0
  obtain z | z := (C.eq k (mem_range.1 h) a (mem_range.1 l)).eq
  --> z : FT (pm i k) (3 + a) = 0
  · simp [z]
  --> z : (∑ k_1 ∈ range (n + e), if coeff (pm i k_1) (FT (pm i k) (3 + a)) = 2 then 0 else sv (mu i k_1) * (↑(coeff (pm i k_1) (FT (pm i k) (3 + a))) - 2)) = 0
  · exact mul_eq_zero_of_left (.trans (sum_congr rfl fun _ _ => by split <;> simp [*]) z) _

lemma Lin_sum.sound (r : Lin_sum i p q r s x y n) : Lin (FT i 3) (FT i 4) (FT i 5) (FT i 6) x y i := by
  grw [Lin, ← sh_nn, ← sh_nn, ← r.le] <;> simp [V_nn]
  --> ⊢ |cross (FT i 3) (FT i 4) (FT i 5) (FT i 6)| ≤ ∑ k ∈ range n, ↑(mu i k / 2) * tot (pm i k)
  refine le_trans (by simp [r.ok, sv.e]) (r.ok.1.le.trans ?_)
  --> ⊢ ∑ k ∈ range n, ↑(mu i k / 2) * |crossOf (pm i k)| ≤ ∑ k ∈ range n, ↑(mu i k / 2) * tot (pm i k)
  gcongr 2 with k h; /-> k : ℕ;  h : k ∈ range n  ⊢ |crossOf (pm i k)| ≤ tot (pm i k) -/ exact (r.ok.1.get h).tot

lemma Rel_sum.sound (r : Rel_sum i p q b c n) : |c * crossOf q - b * crossOf p| ≤ V i 0 := by
  refine le_trans (le_of_eq (congrArg _ ?_)) (r.ok.1.le.trans (le_trans ?_ r.le))
  --> ⊢ ↑c * crossOf q - ↑b * crossOf p = ∑ k ∈ range 2, sv (mu i (n + k)) * crossOf (pm i (n + k))
  · simp [sum_range_succ, r.ok, sv.e, Nat.mul_add_div]; /-> ⊢ ↑c * crossOf q - ↑b * crossOf p = -(↑b * crossOf p) + ↑c * crossOf q -/ ring
  --> ⊢ ∑ k ∈ range n, ↑(mu i k / 2) * |crossOf (pm i k)| ≤ ∑ k ∈ range n, ↑(mu i k / 2) * P i k + (V i 1 + ∑ j ∈ range (SZ 7 0), V i (2 + j) * num j.usual + V i (2 + SZ 7 0))
  let S := image₂ (fun k a => FT (pm i k) (7 + a)) (range n) (range 2)
  trans ∑ k ∈ range n, ↑(mu i k / 2) * P i k + ∑ v ∈ S, load2 i n v * sh v
  --> ⊢ … ≤ … + ∑ v ∈ S, load2 i n v * sh v
  · simp only [load2.e, sum_mul]
    --> ⊢ … ≤ … + ∑ x ∈ S, ∑ x_1 ∈ range n, ∑ i_1 ∈ range 2, (if FT (pm i x_1) (7 + i_1) = x then ↑(mu i x_1 / 2) * V (pm i x_1) (1 + i_1) else 0) * sh x
    rw [sum_comm, ← sum_add_distrib]
    --> ⊢ … ≤ ∑ x ∈ range n, (↑(mu i x / 2) * P i x + ∑ x_1 ∈ S, ∑ i_1 ∈ range 2, (if FT (pm i x) (7 + i_1) = x_1 then ↑(mu i x / 2) * V (pm i x) (1 + i_1) else 0) * sh x_1)
    gcongr 1 with k h
    --> k : ℕ;  h : k ∈ range n
    --> ⊢ ↑(mu i k / 2) * |crossOf (pm i k)| ≤ ↑(mu i k / 2) * P i k + ∑ x ∈ S, ∑ i_1 ∈ range 2, (if FT (pm i k) (7 + i_1) = x then ↑(mu i k / 2) * V (pm i k) (1 + i_1) else 0) * sh x
    have m (a) (l : a ∈ range 2 := by simp) : FT (pm i k) (7 + a) ∈ S := mem_image₂_of_mem h l
    grw [show _ ≤ _ from r.ok.1.get h]
    --> ⊢ ↑(mu i k / 2) * (V (pm i k) 0 + V (pm i k) 1 * sh (FT (pm i k) 7) + V (pm i k) 2 * sh (FT (pm i k) 8)) ≤ …
    simp [sum_range_succ, sum_add_distrib, m 0, m 1]; /-> ⊢ … ≤ ↑(mu i k / 2) * P i k + (↑(mu i k / 2) * V (pm i k) 1 * sh (FT (pm i k) 7) + ↑(mu i k / 2) * V (pm i k) 2 * sh (FT (pm i k) 8)) -/ linarith
  --> ⊢ … + ∑ v ∈ S, load2 i n v * sh v ≤ ∑ k ∈ range n, ↑(mu i k / 2) * P i k + …
  rw [← sum_fiberwise_of_maps_to (s := S) (t := range (SZ 7 0 + 1)) (g := jobAt) fun _ _ => by grind only [jobAt.e, mem_range]]
  --> ⊢ … + ∑ j ∈ range (SZ 7 0 + 1), ∑ i_1 ∈ S with jobAt i_1 = j, load2 i n i_1 * sh i_1 ≤ …
  have H (j) : ∑ v ∈ S with jobAt v = j, load2 i n v * sh v ≤ V i (1 + j) * ∑ v ∈ S with jobAt v = j, sh v := by
    rw [mul_sum]
    --> ⊢ ∑ v ∈ S with jobAt v = j, load2 i n v * sh v ≤ ∑ i_1 ∈ S with jobAt i_1 = j, V i (1 + j) * sh i_1
    gcongr with v h; /-> v : ℕ;  h : v ∈ {v ∈ S | jobAt v = j}  ⊢ 0 ≤ sh v -/ apply sh_nn
    --> v : ℕ;  h : v ∈ {v ∈ S | jobAt v = j}  ⊢ load2 i n v ≤ V i (1 + j)
    simp only [S, mem_filter, mem_image₂, mem_range] at h
    --> h : (∃ a < n, ∃ b < 2, FT (pm i a) (7 + b) = v) ∧ jobAt v = j
    obtain ⟨⟨k, h, a, l, rfl⟩, rfl⟩ := h
    --> k : ℕ;  h : k < n;  a : ℕ;  l : a < 2
    --> ⊢ load2 i n (FT (pm i k) (7 + a)) ≤ V i (1 + jobAt (FT (pm i k) (7 + a)))
    exact r.load k h a l
  grw [H, sum_range_succ', add_comm _ (_ * _), add_assoc (V i 1), ← mul_le_of_le_one_right (V_nn i (2 + SZ 7 0)) Machine.sum_luck, mul_sum (range _), ← sum_add_distrib]
  --> ⊢ … + (V i (1 + 0) * ∑ v ∈ S with jobAt v = 0, sh v + ∑ k ∈ range (SZ 7 0), V i (1 + (k + 1)) * ∑ v ∈ S with jobAt v = k + 1, sh v) ≤ … + (V i 1 + ∑ x ∈ range (SZ 7 0), (V i (2 + x) * num x.usual + V i (2 + SZ 7 0) * Machine.luck x))
  gcongr _ + (?_ + ∑ j ∈ _, ?_) with j h
  --> ⊢ V i (1 + 0) * ∑ v ∈ S with jobAt v = 0, sh v ≤ V i 1
  · refine mul_le_of_le_one_right (V_nn ..) ?_
    --> ⊢ ∑ v ∈ S with jobAt v = 0, sh v ≤ 1
    rw [sum_congr rfl fun _ h => by rw [sh, if_pos (mem_filter.1 h).2, ← mul_one (ind _)]]; simp [-mul_one]; /-> ⊢ ind (0 ∈ S ∧ jobAt 0 = 0) ≤ 1 -/ simp [ind_le]
  --> j : ℕ;  h : j ∈ range (SZ 7 0)
  --> ⊢ V i (1 + (j + 1)) * ∑ v ∈ S with jobAt v = j + 1, sh v ≤ V i (2 + j) * num j.usual + V i (2 + SZ 7 0) * Machine.luck j
  have := V_nn i (1 + (j + 1)); have := @Machine.luck_nonneg j
  --> this✝ : 0 ≤ V i (1 + (j + 1));  this : 0 ≤ Machine.luck j
  obtain z | ⟨z, l⟩ := r.luck j (mem_range.1 h)
  --> z : V i (2 + j) = 0
  · simp [show 1 + (j + 1) = 2 + j by omega, z, mul_nonneg, V_nn, this]
  --> z : j.guest = 0;  l : V i (2 + j) * (1 - num j.usual) ≤ V i (2 + SZ 7 0)
  grw [sum_sh S (mem_range.1 h), min_le_right, ← l, z, j.sub_zero]; ring_nf; /-> ⊢ V i (2 + j) * num j.usual - V i (2 + j) * num j.usual * Machine.luck j + V i (2 + j) * Machine.luck j ≤ V i (2 + j) * num j.usual - V i (2 + j) * num j.usual * Machine.luck j + V i (2 + j) * Machine.luck j -/ rfl

end
end Numerics

end

section -- R.Pass


/-! The arithmetic of Gram jobs. -/

namespace Numerics
open Finset Matrix Gap Sem
noncomputable section
set_option maxHeartbeats 200000

local notation "ββ" => 1125899906842624
local notation "𝕫" => 4503599627370496

variable {m : ℕ → ℕ} {a c e i j k l n p r s t x y kd D N : ℕ} {f g : ℕ → ℕ → ℝ} {ξ : ℕ → ℝ}

structure Gram (m j) : Prop extends Grams m j where
  eq : ∀ {k i}, Here j k → k.kind = 15 → i < k.len → m (k.base + i) < 2 * ββ → ∃ m', Machine.Below m k.base m' ∧ m (k.base + i) = gpass m' k i

lemma gram_job [Fact Facts] (h : j < SZ 7 0 ∧ j.mode = 2) : ∃ m, Gram m j := by
  obtain ⟨d, v, D, e⟩ := Machine.exists_ok h.1
  --> d : Chance.Draw;  v : ℕ → ℝ;  D : Done d j v;  e : ∀ k < j.reps, v k = task d j k
  refine ⟨job.mem d 0 0 0 j.pg, Grams.of.1 (by_contra fun z => ?_), @fun k i a b l t => ⟨_, Machine.below_upto (p := k.base + i), ?_⟩⟩
  --> z : ¬Grams_ (job.mem d 0 0 0 j.pg) j = 0  ⊢ False
  · obtain ⟨a, b⟩ := D.gram h.2
    --> a : j.reps = 1;  b : 0 ≤ v 0
    norm_num [e 0 (by omega), Machine.task_eq, h, result.e, z] at b
  --> k i : ℕ;  a : Here j k;  b : k.kind = 15;  l : i < k.len
  --> t : job.mem d 0 0 0 j.pg (k.base + i) < 2 * 1125899906842624
  --> ⊢ job.mem d 0 0 0 j.pg (k.base + i) = gpass (Machine.upto (job.mem d 0 0 0 j.pg) (k.base + i)) k i
  · rw [Machine.mem_job.page a.page (by omega) (by omega)]; /-> ⊢ (if 4 < 4 then locate … (fun i_1 => dice d 0 (min i_1 (k.base + i))) 0 k 4 (k.base + i) else rare (Machine.upto (job.mem d 0 0 0 j.pg) (k.base + i)) (fun i_1 => dice d 0 (min i_1 (k.base + i))) 0 0 k (k.base + i)) = gpass (Machine.upto (job.mem d 0 0 0 j.pg) (k.base + i)) k i -/ simp [rare.e, b, l.not_ge]

def quad (n) (f : ℕ → ℕ → ℝ) (ξ : ℕ → ℝ) := ∑ x ∈ range n, ∑ y ∈ range n, ξ x * ξ y * f x y
def sgn (l : ℕ) : ℝ := if l = 0 then 1 else -1

lemma quad_gram : quad n (fun x y => ∑ z ∈ range k, f x z * f y z) ξ = ∑ z ∈ range k, (∑ x ∈ range n, ξ x * f x z) ^ 2 := by
  simp only [quad, pow_two, sum_mul, mul_sum]; sums 2 1 0; /-> x✝⁴ : x✝⁵ ∈ range k;  x✝² : x✝³ ∈ range n;  x✝ : x✝¹ ∈ range n  ⊢ ξ x✝¹ * ξ x✝³ * (f x✝¹ x✝⁵ * f x✝³ x✝⁵) = ξ x✝¹ * f x✝¹ x✝⁵ * (ξ x✝³ * f x✝³ x✝⁵) -/ ring
lemma quad_pull : quad n (fun x y => ∑ z ∈ range k, f x z * ∑ t ∈ range k, f y t * g z t) ξ = quad k g fun z => ∑ x ∈ range n, ξ x * f x z := by
  simp only [quad, sum_mul, mul_sum]; sums 2 2 1 0; /-> x✝⁶ : x✝⁷ ∈ range k;  x✝⁴ : x✝⁵ ∈ range k;  x✝² : x✝³ ∈ range n;  x✝ : x✝¹ ∈ range n  ⊢ ξ x✝¹ * ξ x✝³ * (f x✝¹ x✝⁷ * (f x✝³ x✝⁵ * g x✝⁷ x✝⁵)) = ξ x✝¹ * f x✝¹ x✝⁷ * (ξ x✝³ * f x✝³ x✝⁵) * g x✝⁷ x✝⁵ -/ ring
lemma quad_congr {η} (h : ∀ x < n, ξ x = η x) : quad n f ξ = quad n f η := by simp [quad, sum_range, h]

lemma quad_near {d ε : ℝ} (h : ∀ y < n, ∀ x ≤ y, |f x y - (if x = y then d else 0) - g x y| ≤ ε) (s : ∀ x y, f x y = f y x ∧ g x y = g y x)
    (k : n * ε ≤ sgn l * d) : sgn l * quad n g ξ ≤ sgn l * quad n f ξ := by
  rw [← sub_nonneg]
  --> ⊢ 0 ≤ sgn l * quad n f ξ - sgn l * quad n g ξ
  trans ∑ x : Fin n, ∑ y : Fin n, ((if x = y then ξ x ^ 2 * (sgn l * d) else 0) - (ξ x ^ 2 + ξ y ^ 2) * (ε / 2))
  --> ⊢ 0 ≤ ∑ x, ∑ y, ((if x = y then ξ ↑x ^ 2 * (sgn l * d) else 0) - (ξ ↑x ^ 2 + ξ ↑y ^ 2) * (ε / 2))
  · simp [← sum_mul, ← mul_sum, sum_add_distrib]; grw [← k]; /-> ⊢ (↑n * ∑ x, ξ ↑x ^ 2 + ↑n * ∑ x, ξ ↑x ^ 2) * (ε / 2) ≤ (∑ x, ξ ↑x ^ 2) * (↑n * ε) -/ linarith only
  --> ⊢ ∑ x, ∑ y, ((if x = y then ξ ↑x ^ 2 * (sgn l * d) else 0) - (ξ ↑x ^ 2 + ξ ↑y ^ 2) * (ε / 2)) ≤ …
  simp only [quad, sum_range, mul_sum, ← sum_sub_distrib]
  --> ⊢ … ≤ ∑ x, ∑ x_1, (sgn l * (ξ ↑x * ξ ↑x_1 * f ↑x ↑x_1) - sgn l * (ξ ↑x * ξ ↑x_1 * g ↑x ↑x_1))
  gcongr 2 with x _ y
  --> x : Fin n;  a✝¹ : x ∈ univ;  y : Fin n;  a✝ : y ∈ univ
  --> ⊢ … - (ξ ↑x ^ 2 + ξ ↑y ^ 2) * (ε / 2) ≤ sgn l * (ξ ↑x * ξ ↑y * f ↑x ↑y) - sgn l * (ξ ↑x * ξ ↑y * g ↑x ↑y)
  have : |f x y - (if x = y then d else 0) - g x y| ≤ ε := by
    obtain l | l := le_total x y
    --> k : ↑n * ε ≤ sgn l✝ * d;  l : x ≤ y
    exacts [by simpa [Fin.val_inj] using h y y.2 x l, by simpa [Fin.val_inj, s y x, eq_comm] using h x x.2 y l]
  have a : |sgn l * ξ x * ξ y| ≤ (ξ x ^ 2 + ξ y ^ 2) / 2 := by
    rw [sgn, abs_le]; /-> ⊢ -((ξ ↑x ^ 2 + ξ ↑y ^ 2) / 2) ≤ (if l = 0 then 1 else -1) * ξ ↑x * ξ ↑y ∧ (if l = 0 then 1 else -1) * ξ ↑x * ξ ↑y ≤ (ξ ↑x ^ 2 + ξ ↑y ^ 2) / 2 -/ split <;> constructor <;> linarith only [sq_nonneg (ξ x - ξ y), sq_nonneg (ξ x + ξ y)]
  have := neg_le_of_abs_le (abs_mul_le a this)
  --> this : -((ξ ↑x ^ 2 + ξ ↑y ^ 2) / 2 * ε) ≤ sgn l * ξ ↑x * ξ ↑y * ((f ↑x ↑y - if x = y then d else 0) - g ↑x ↑y)
  split_ifs at this ⊢ <;> subst_vars <;> linarith only [this]

lemma fm_real (h : x ≤ 2 * ββ) (k : y ≤ 2 * ββ) : |ββ * (fm x y - ββ : ℝ) - (x - ββ) * (y - ββ)| ≤ 2 * ββ := by
  have := Machine.fm_near h k
  --> this : |1125899906842624 * (↑(fm x y) - 1125899906842624) - (↑x - 1125899906842624) * (↑y - 1125899906842624)| ≤ 2 * 1125899906842624
  rify at this; linarith

def Word (w : ℕ) (u x : ℝ) (e : ℕ) := w ≤ 2 * ββ ∧ |(w - ββ) * u - x| ≤ e * u
def Apx (m : ℕ → ℕ) (a r t : ℕ) (x e) := r < a.cols ∧ t < a.per ∧ Word (m (a.base + r * a.per + t) % 𝕫) (ulp a) x e

lemma Close.word {x} (h : Close a x c) : Word a (ulp c) x c.elo := h.near.elim (by simp +contextual [Word, Machine.ulp_pos]) id
lemma idx_lt (h : r < n) (k : t < p) : r * p + t < n * p := by nlinarith

lemma Block.dot {w : ℕ → ℕ} {u} (B : Block m c y) (z : 0 < u) (h : ∀ t < c.per, Word (w t) u (ξ t) e) :
    |(↑(∑ z ∈ range (m (lst c y)), fm (w (m (lst c y + z + 1) / 𝕫)) (m (lst c y + z + 1) % 𝕫)) - m (lst c y) * ββ) * (ββ * u * ulp c) -
      ∑ t ∈ range c.per, spec c.src c.tm (y / c.c1) (y % c.c1) t * ξ t| ≤ ↑(c.per * (c.elo + 2) + c.inn * e) * (ββ * u * ulp c) := by
  obtain ⟨⟨-, p, q⟩, r, s⟩ := B
  --> r : ∀ i < c.per, Close (m (c.base + y * c.per + i) % 4503599627370496) (spec c.src c.tm (y / c.c1) (y % c.c1) i) c
  --> s : ∑ i ∈ range c.per, (m (c.base + y * c.per + i) % 4503599627370496 - 1125899906842624 + (1125899906842624 - m (c.base + y * c.per + i) % 4503599627370496)) + c.per * c.elo ≤ c.inn * 1125899906842624
  --> p : ∀ i < c.per, m (c.base + y * c.per + i) % 4503599627370496 = 1125899906842624 ∨ (0 < m (c.base + y * c.per + i) / 4503599627370496 ∧ m (c.base + y * c.per + i) / 4503599627370496 ≤ m (lst c y)) ∧ m (lst c y + m (c.base + y * c.per + i) / 4503599627370496) / 4503599627370496 = i
  --> q : ∀ i < m (lst c y), m (lst c y + i + 1) / 4503599627370496 < c.per ∧ m (c.base + y * c.per + m (lst c y + i + 1) / 4503599627370496) = m (lst c y + i + 1) % 4503599627370496 + (i + 1) * 4503599627370496
  have := Machine.ulp_pos c
  --> this : 0 < ulp c
  generalize lst c y = l, c.base + y * c.per = a, spec c.src c.tm (y / c.c1) (y % c.c1) = K at *
  --> l a : ℕ;  K : ℕ → ℝ;  r : ∀ i < c.per, Close (m (a + i) % 4503599627370496) (K i) c
  --> s : ∑ i ∈ range c.per, (m (a + i) % 4503599627370496 - 1125899906842624 + (1125899906842624 - m (a + i) % 4503599627370496)) + c.per * c.elo ≤ c.inn * 1125899906842624
  --> p : ∀ i < c.per, m (a + i) % 4503599627370496 = 1125899906842624 ∨ (0 < m (a + i) / 4503599627370496 ∧ m (a + i) / 4503599627370496 ≤ m l) ∧ m (l + m (a + i) / 4503599627370496) / 4503599627370496 = i
  --> q : ∀ i < m l, m (l + i + 1) / 4503599627370496 < c.per ∧ m (a + m (l + i + 1) / 4503599627370496) = m (l + i + 1) % 4503599627370496 + (i + 1) * 4503599627370496
  --> ⊢ |(↑(∑ z ∈ range (m l), fm (w (m (l + z + 1) / 4503599627370496)) (m (l + z + 1) % 4503599627370496)) - ↑(m l) * 1125899906842624) * (1125899906842624 * u * ulp c) - ∑ t ∈ range c.per, K t * ξ t| ≤ …
  let ι (z) := m (l + z + 1) / 𝕫
  rw [show _ - m l * ββ = ∑ t ∈ range c.per, ind (∃ z < m l, ι z = t) * (fm (w t) (m (a + t) % 𝕫) - ββ) from
    .trans (by simp [ι]) (sum_of_injOn (s := range (m l)) ι (f := fun z => (fm (w (ι z)) (m (l + z + 1) % 𝕫) - ββ : ℝ))
      (fun x a y b e => by grind only [q x (by simpa using a), q y (by simpa using b)]) (by simpa [Set.MapsTo] using (q · · |>.1))
      (by simp +contextual [ind, -not_exists]) fun z k => by simp at k; simp [ι, q z k, ind]; grind only), sum_mul, ← sum_sub_distrib]
  --> ⊢ |∑ x ∈ range c.per, (ind (∃ z < m l, ι z = x) * (↑(fm (w x) (m (a + x) % 4503599627370496)) - 1125899906842624) * (1125899906842624 * u * ulp c) - K x * ξ x)| ≤ …
  trans ∑ t ∈ range c.per, ↑(ββ * (c.elo + 2) + e * (m (a + t) % 𝕫 - ββ + (ββ - m (a + t) % 𝕫) + c.elo)) * (u * ulp c)
  swap
  --> ⊢ ∑ t ∈ range c.per, ↑(1125899906842624 * (c.elo + 2) + e * (m (a + t) % 4503599627370496 - 1125899906842624 + (1125899906842624 - m (a + t) % 4503599627370496) + c.elo)) * (u * ulp c) ≤ …
  · rw [← sum_mul, ← Nat.cast_sum, sum_add_distrib, ← mul_sum _ _ e, sum_add_distrib]
    --> ⊢ ↑(∑ x ∈ range c.per, 1125899906842624 * (c.elo + 2) + e * (∑ x ∈ range c.per, (m (a + x) % 4503599627370496 - 1125899906842624 + (1125899906842624 - m (a + x) % 4503599627370496)) + ∑ x ∈ range c.per, c.elo)) * (u * ulp c) ≤ …
    grw [sum_const c.elo, card_range, smul_eq_mul, s]; simp; /-> ⊢ (↑c.per * (1125899906842624 * (↑c.elo + 2)) + ↑e * (↑c.inn * 1125899906842624)) * (u * ulp c) ≤ (↑c.per * (↑c.elo + 2) + ↑c.inn * ↑e) * (1125899906842624 * u * ulp c) -/ linarith only
  --> ⊢ … ≤ ∑ t ∈ range c.per, ↑(1125899906842624 * (c.elo + 2) + e * (m (a + t) % 4503599627370496 - 1125899906842624 + (1125899906842624 - m (a + t) % 4503599627370496) + c.elo)) * (u * ulp c)
  refine (abs_sum_le_sum_abs ..).trans (sum_le_sum fun t k => ?_)
  --> t : ℕ;  k : t ∈ range c.per
  --> ⊢ |ind (∃ z < m l, ι z = t) * (↑(fm (w t) (m (a + t) % 4503599627370496)) - 1125899906842624) * (1125899906842624 * u * ulp c) - K t * ξ t| ≤ …
  rw [mem_range] at k
  --> k : t < c.per
  obtain ⟨⟨A, B⟩, C, D⟩ := And.intro (h t k) (r t k).word
  --> A : w t ≤ 2 * 1125899906842624;  B : |(↑(w t) - 1125899906842624) * u - ξ t| ≤ ↑e * u
  --> C : m (a + t) % 4503599627370496 ≤ 2 * 1125899906842624
  --> D : |(↑(m (a + t) % 4503599627370496) - 1125899906842624) * ulp c - K t| ≤ ↑c.elo * ulp c
  replace p : _ ∨ ∃ z < m l, ι z = t := (p t k).imp_right fun h => ⟨m (a + t) / 𝕫 - 1, by omega, by simp only [ι, add_assoc, Nat.sub_add_cancel h.1.1, h]⟩
  --> p : m (a + t) % 4503599627370496 = 1125899906842624 ∨ ∃ z < m l, ι z = t
  generalize (∃ z < m l, ι z = t) = P, m (a + t) % 𝕫 = v, w t = w at *
  --> h : ∀ t < c.per, Word (w✝ t) u (ξ t) e;  P : Prop;  v w : ℕ;  A : w ≤ 2 * 1125899906842624
  --> B : |(↑w - 1125899906842624) * u - ξ t| ≤ ↑e * u;  C : v ≤ 2 * 1125899906842624
  --> D : |(↑v - 1125899906842624) * ulp c - K t| ≤ ↑c.elo * ulp c;  p : v = 1125899906842624 ∨ P
  --> ⊢ |ind P * (↑(fm w v) - 1125899906842624) * (1125899906842624 * u * ulp c) - K t * ξ t| ≤ ↑(1125899906842624 * (c.elo + 2) + e * (v - 1125899906842624 + (1125899906842624 - v) + c.elo)) * (u * ulp c)
  clear * - A B C D p z this
  have a : |ββ * (ind P * (fm w v - ββ)) - (w - ββ) * (v - ββ)| ≤ 2 * ββ := by
    by_cases h : P
    --> h : P
    exacts [by simpa [h] using fm_real A C, by simp [h, p.resolve_right h]]
  have b : |(w - ββ : ℝ)| ≤ ββ := by rify at A; /-> A : ↑w ≤ 2 * 1125899906842624 -/ grind only [abs, max_def, w.cast_nonneg (α := ℝ)]
  have d : |(v - ββ : ℝ)| ≤ ↑(v - ββ + (ββ - v)) := by
    suffices ∀ n : ℕ, |(v - n : ℝ)| ≤ ↑(v - n + (n - v)) by simpa only [Nat.cast_ofNat] using this ββ
    exact fun n => by exact_mod_cast show |(v - n : ℤ)| ≤ ↑(v - n + (n - v)) by rw [abs_le]; /-> n : ℕ  ⊢ -↑(v - n + (n - v)) ≤ ↑v - ↑n ∧ ↑v - ↑n ≤ ↑(v - n + (n - v)) -/ omega
  have U := (abs_of_pos z).le
  --> U : |u| ≤ u
  have V := (abs_of_pos this).le
  --> V : |ulp c| ≤ ulp c
  have := (abs_add_three ..).trans <| add_le_add_three (abs_mul_le a (abs_mul_le U V)) (abs_mul_le (abs_mul_le b U) D)
    (abs_mul_le B ((abs_sub ..).trans (add_le_add (abs_mul_le d V) D)))
  exact le_of_eq_of_le (congrArg _ (by ring)) (this.trans_eq (by push_cast; /-> ⊢ 2 * 1125899906842624 * (u * ulp c) + 1125899906842624 * u * (↑c.elo * ulp c) + ↑e * u * ((↑(v - 1125899906842624) + ↑(1125899906842624 - v)) * ulp c + ↑c.elo * ulp c) = (1125899906842624 * (↑c.elo + 2) + ↑e * (↑(v - 1125899906842624) + ↑(1125899906842624 - v) + ↑c.elo)) * (u * ulp c) -/ ring))

variable (G : Gram m j)
include G

lemma Pass.line (P : Pass m j k e c p kd D N) (s) (h : x < D) :
    Block m c (s % N * D + x) ∧ s % N * D + x < N * D ∧ spec c.src c.tm ((s % N * D + x) / c.c1) ((s % N * D + x) % c.c1) = spec p kd (s % N) x := by
  have b := P.block
  --> b : (j.arr0 ≤ c ∧ c < (j + 1).arr0) ∧ c.kind = 12 ∧ c.src = p ∧ c.tm = kd ∧ c.c1 = D ∧ c.cols = N * D ∧ 0 < N * D
  have := idx_lt (s.mod_lt (Nat.pos_of_mul_pos_right b.2.2.2.2.2.2)) h
  --> this : s % N * D + x < N * D
  exact ⟨G.block _ b.1.2 _ (by simpa [b]), this, by simp [b, add_comm _ x, Nat.add_mul_div_right _ _ h.pos, Nat.div_eq_of_lt h, Nat.mod_eq_of_lt h]⟩

lemma Pass.entry (P : Pass m j k e c p kd D N) (hr : r < k.cols) (ht : t < k.per) (hy : rowOf t 0 = y) (hx : t - y * (y + 1) / 2 = x)
    (hi : i < D) (hs : (if k.tm = 2 then r * k.c1 + x else r) = s * D + i)
    (h : ∀ z < c.per, Apx m k.src (if k.tm = 0 then z else if k.tm = 1 then r / k.c1 else r * k.c1 + y)
      (if k.tm = 0 then t else if k.tm = 1 then tri t z else z) (ξ z) e) :
    |(m (k.base + r * k.per + t) - ββ) * ulp k - (if k.tm ≠ 1 ∧ x = y then (k.ehi - ββ) * ulp k else 0) -
      ∑ z ∈ .range c.per, spec p kd (s % N) i z * ξ z| ≤ k.elo * ulp k := by
  obtain ⟨B, b, S⟩ := P.line G s hi
  --> B : Block m c (s % N * D + i);  b : s % N * D + i < N * D
  --> S : spec c.src c.tm ((s % N * D + i) / c.c1) ((s % N * D + i) % c.c1) = spec p kd (s % N) i
  obtain ⟨H, E, -, ⟨u, v⟩, R, f, g⟩ := P
  --> H : Here j k
  --> E : k.kind = 15 ∧ k.len = k.cols * k.per ∧ k.sb = k.src.base ∧ k.sper = k.src.per ∧ k.lb = (c + 1).base ∧ k.ls = (c + 1).per ∧ k.lc = N * D
  --> R : ∀ i < k.len, 0 < m (k.base + i) ∧ m (k.base + i) < 2251799813685248
  --> u : k.src.base + k.src.cols * k.src.per ≤ k.base;  v : lst c (N * D) ≤ k.base
  --> f : ↑k.inn * ulp k = 1125899906842624 * ulp k.src * ulp c
  --> g : k.inn * (c.per * (c.elo + 2) + c.inn * e) ≤ k.elo
  replace hr := (idx_lt hr ht).trans_eq E.2.1.symm
  --> hr : r * k.per + t < k.len
  obtain ⟨m', M, q⟩ := G.eq H E.1 hr (R _ hr).2
  --> m' : ℕ → ℕ;  M : Machine.Below m k.base m'
  --> q : m (k.base + (r * k.per + t)) = gpass m' k (r * k.per + t)
  replace R := (R _ hr).1
  --> R : 0 < m (k.base + (r * k.per + t))
  have d := B.dot (Machine.ulp_pos _) (h · · |>.2.2)
  have := Machine.ulp_pos k
  --> this : 0 < ulp k
  grw [← g, ← S]
  --> ⊢ |… - ∑ z ∈ Finset.range c.per, spec c.src c.tm ((s % N * D + i) / c.c1) ((s % N * D + i) % c.c1) z * ξ z| ≤ ↑(k.inn * (c.per * (c.elo + 2) + c.inn * e)) * ulp k
  refine le_of_eq_of_le (congrArg (|· - _|) ?_) (d.trans_eq (by rw [← f, Nat.cast_mul]; /-> ⊢ ↑(c.per * (c.elo + 2) + c.inn * e) * (↑k.inn * ulp k) = ↑k.inn * ↑(c.per * (c.elo + 2) + c.inn * e) * ulp k -/ ring))
  clear d g S
  have L : (c + 1).base + (s * D + i) % (N * D) * (c + 1).per = lst c (s % N * D + i) := by
    rw [lst.e, ← Nat.mod_eq_of_lt b, ← Nat.mul_mod_mul_right D s, Nat.mod_add_mod]
  have l : lst c (s % N * D + i) + m (lst c (s % N * D + i)) < k.base := by have := idx_lt b B.sparse.1; simp only [lst.e] at this v ⊢; /-> this : (s % N * D + i) * (c + 1).per + m ((c + 1).base + (s % N * D + i) * (c + 1).per) < N * D * (c + 1).per;  v : (c + 1).base + N * D * (c + 1).per ≤ k.base  ⊢ (c + 1).base + (s % N * D + i) * (c + 1).per + m ((c + 1).base + (s % N * D + i) * (c + 1).per) < k.base -/ omega
  have o := (Nat.div_mod_unique (a := r * k.per + t) (d := r) ht.pos).2 ⟨by ring, ht⟩
  --> o : (r * k.per + t) / k.per = r ∧ (r * k.per + t) % k.per = t  ⊢ (long)
  simp only [gpass.e, o, hx, hy, hs, E, L, ← sum_ite_irrel] at q
  replace B := (B.sparse.2.only · · |>.1)
  --> B : ∀ x1 < m (lst c (s % N * D + i)), m (lst c (s % N * D + i) + x1 + 1) / 4503599627370496 < c.per
  --> ⊢ (long)
  generalize lst c (_ + i) = a at *
  --> a : ℕ;  L : (c + 1).base + (s * D + i) % (N * D) * (c + 1).per = a;  l : a + m a < k.base
  --> B : ∀ x1 < m a, m (a + x1 + 1) / 4503599627370496 < c.per
  --> ⊢ … = (↑(∑ z ∈ Finset.range (m a), fm (m (k.src.base + (if k.tm = 0 then m (a + z + 1) / 4503599627370496 else if k.tm = 1 then r / k.c1 else r * k.c1 + y) * k.src.per + if k.tm = 0 then t else if k.tm = 1 then tri t (m (a + z + 1) / 4503599627370496) else m (a + z + 1) / 4503599627370496) % 4503599627370496) (m (a + z + 1) % 4503599627370496)) - ↑(m a) * 1125899906842624) * (1125899906842624 * ulp k.src * ulp c)
  rw [M a (by omega)] at q
  generalize ha : ∑ _ ∈ _, fm _ _ = A
  --> A : ℕ
  --> ha : ∑ x ∈ Finset.range (m a), fm (m (k.src.base + (if k.tm = 0 then m (a + x + 1) / 4503599627370496 else if k.tm = 1 then r / k.c1 else r * k.c1 + y) * k.src.per + if k.tm = 0 then t else if k.tm = 1 then tri t (m (a + x + 1) / 4503599627370496) else m (a + x + 1) / 4503599627370496) % 4503599627370496) (m (a + x + 1) % 4503599627370496) = A
  --> ⊢ … = (↑A - ↑(m a) * 1125899906842624) * …
  rw [(sum_congr rfl fun z k => ?_).trans ha] at q
  --> q : m (k.base + (r * k.per + t)) = ((A - m a * 1125899906842624) * k.inn + if k.tm ≠ 1 ∧ x = y then k.ehi else 1125899906842624) - (m a * 1125899906842624 - A) * k.inn
  · rw [← f, add_assoc]
    --> ⊢ ((↑(m (k.base + (r * k.per + t))) - 1125899906842624) * ulp k - …) = (↑A - ↑(m a) * 1125899906842624) * (↑k.inn * ulp k)
    generalize m (_ + _) = w at q R
    --> w : ℕ
    --> q : w = ((A - m a * 1125899906842624) * k.inn + if k.tm ≠ 1 ∧ x = y then k.ehi else 1125899906842624) - (m a * 1125899906842624 - A) * k.inn
    --> R : 0 < w  ⊢ ((↑w - 1125899906842624) * ulp k - …) = …
    have : w + m a * ββ * k.inn = A * k.inn + if k.tm ≠ 1 ∧ x = y then k.ehi else ββ := by
      generalize ite (k.tm ≠ 1 ∧ x = y) k.ehi _ = b at q ⊢; simp only [Nat.sub_mul] at q; clear * - q R; /-> b : ℕ;  q : w = A * k.inn - m a * 1125899906842624 * k.inn + b - (m a * 1125899906842624 * k.inn - A * k.inn)  ⊢ w + m a * 1125899906842624 * k.inn = A * k.inn + b -/ omega
    split_ifs at this ⊢ <;> rify at this <;> linear_combination ulp k * this
  --> ht : t < k✝.per;  hs : (if k✝.tm = 2 then r * k✝.c1 + x else r) = s * D + i
  --> h : ∀ z < c.per, Apx m k✝.src (if k✝.tm = 0 then z else if k✝.tm = 1 then r / k✝.c1 else r * k✝.c1 + y) (if k✝.tm = 0 then t else if k✝.tm = 1 then tri t z else z) (ξ z) e
  --> H : Here j k✝
  --> E : k✝.kind = 15 ∧ k✝.len = k✝.cols * k✝.per ∧ k✝.sb = k✝.src.base ∧ k✝.sper = k✝.src.per ∧ k✝.lb = (c + 1).base ∧ k✝.ls = (c + 1).per ∧ k✝.lc = N * D
  --> u : k✝.src.base + k✝.src.cols * k✝.src.per ≤ k✝.base;  v : lst c (N * D) ≤ k✝.base
  --> f : ↑k✝.inn * ulp k✝ = 1125899906842624 * ulp k✝.src * ulp c;  hr : r * k✝.per + t < k✝.len
  --> M : Machine.Below m k✝.base m';  R : 0 < m (k✝.base + (r * k✝.per + t));  this : 0 < ulp k✝
  --> o : (r * k✝.per + t) / k✝.per = r ∧ (r * k✝.per + t) % k✝.per = t;  l : a + m a < k✝.base
  --> ha : ∑ x ∈ Finset.range (m a), fm (m (k✝.src.base + (if k✝.tm = 0 then m (a + x + 1) / 4503599627370496 else if k✝.tm = 1 then r / k✝.c1 else r * k✝.c1 + y) * k✝.src.per + if k✝.tm = 0 then t else if k✝.tm = 1 then … else m (a + x + 1) / 4503599627370496) % 4503599627370496) (m (a + x + 1) % 4503599627370496) = A
  --> z : ℕ;  k : z ∈ Finset.range (m a)  ⊢ (long)
  rw [mem_range] at k
  --> k : z < m a  ⊢ (long)
  obtain ⟨p, q, -⟩ := h _ (B z k)
  --> p : (if k✝.tm = 0 then m (a + z + 1) / 4503599627370496 else if k✝.tm = 1 then r / k✝.c1 else r * k✝.c1 + y) < k✝.src.cols
  --> q : (if k✝.tm = 0 then t else if k✝.tm = 1 then tri t (m (a + z + 1) / 4503599627370496) else m (a + z + 1) / 4503599627370496) < k✝.src.per
  --> ⊢ (long)
  rw [M (a + z + 1) (by clear * - l k; omega), add_assoc _ (_ * _), ← M _ ((Nat.add_lt_add_left (idx_lt p q) _).trans_le u), hterm.e, gterm.e]
  clear * -
  --> k p : ℕ  ⊢ (long)
  split_ifs <;> first | omega | ring_nf

omit G

def Tri (m : ℕ → ℕ) (a : ℕ) := a.c1 ≤ 1024 ∧ ∀ {s x y}, s < a.cols → x < a.c1 → y < a.c1 → tri x y < a.per ∧ m (a.base + s * a.per + tri x y) ≤ 2 * ββ
def frm (m l) (a s : ℕ) (ξ) := if s < a.cols then sgn l * quad a.c1 (qv m a s) ξ else 0

lemma qv_comm (x y) : qv m a s x y = qv m a s y x := by simp only [qv.e, qw.e, tri.e, max_comm, min_comm]
lemma frm_congr {η} (h : ∀ x < a.c1, ξ x = η x) : frm m l a s ξ = frm m l a s η := by rw [frm, quad_congr h, frm]

lemma Tri.apx (h : Tri m a) (p : s < a.cols) (q : x < a.c1) (r : y < a.c1) : Apx m a s (tri x y) (qv m a s x y) 0 := by
  obtain ⟨q, r⟩ := h.2 p q r
  --> q : tri x y < a.per;  r : m (a.base + s * a.per + tri x y) ≤ 2 * 1125899906842624
  exact ⟨p, q, by rw [Nat.mod_eq_of_lt (by omega)]; /-> ⊢ Word (m (a.base + s * a.per + tri x y)) (ulp a) (qv m a s x y) 0 -/ exact ⟨r, by simp [qv.e, qw.e]⟩⟩

lemma Pass.le (P : Pass m j k e c p kd D N) (h : r < k.cols) (l : t < k.per) : m (k.base + r * k.per + t) ≤ 2 * ββ :=
  add_assoc k.base .. ▸ (P.range _ (P.eq.2.1 ▸ idx_lt h l)).2.le

lemma Inflated.sym (h : Inflated k l) (P : Pass m j k e c p kd D N) : Tri m k := ⟨h.per.2, @fun _ x y s _ _ => by
  --> ⊢ tri x y < k.per ∧ m (k.base + x✝² * k.per + tri x y) ≤ 2 * 1125899906842624
  suffices _ from ⟨this, P.le s this⟩
  --> ⊢ tri x y < k.per
  have : max x y + 1 ≤ k.c1 := by omega
  grw [h.per.1, tri.e, ← this, min_le_max]; ring_nf; /-> ⊢ max x y + (max x y + max x y ^ 2) / 2 < (2 + max x y * 3 + max x y ^ 2) / 2 -/ omega⟩

variable [Fact Facts]

lemma Inflated.le (h : Inflated k l) (c : ∀ x y, g x y = g y x) (o : s < k.cols)
    (e : ∀ y < k.c1, ∀ x < k.c1, rowOf (tri x y) 0 = y → tri x y - y * (y + 1) / 2 = x →
      |qv m k s x y - (if x = y then (k.ehi - ββ) * ulp k else 0) - g x y| ≤ k.elo * ulp k) : sgn l * quad k.c1 g ξ ≤ frm m l k s ξ := by
  refine (quad_near (fun y a x b => e y a x (by omega) ?_ (by simp [tri.e, b])) (fun _ _ => ⟨qv_comm .., c ..⟩) ?_).trans (if_pos o).ge
  --> y : ℕ;  a : y < k.c1;  x : ℕ;  b : x ≤ y  ⊢ rowOf (tri x y) 0 = y
  · simpa [tri.e, b] using fact_rows y (a.trans_le h.per.2) x
  --> ⊢ ↑k.c1 * (↑k.elo * ulp k) ≤ sgn l * ((↑k.ehi - 1125899906842624) * ulp k)
  simp only [← mul_assoc, mul_le_mul_iff_left₀ (Machine.ulp_pos k)]
  --> ⊢ ↑k.c1 * ↑k.elo ≤ sgn l * (↑k.ehi - 1125899906842624)
  obtain ⟨a, b⟩ | ⟨a, b⟩ := h.diag <;> simp [sgn, a] <;> rify at b <;> linarith

include G

lemma Mixed.le (h : Mixed m j k r kd N) (S : Tri m k.src) : Tri m k ∧ k.c1 = k.src.c1 ∧
    ∀ s < N, ∀ ξ, ∑ t ∈ range N, spec r kd 0 s t * frm m r.lower k.src t ξ ≤ frm m r.lower k s ξ := by
  obtain ⟨⟨P, I⟩, ⟨t, c, p, n⟩, z⟩ := h
  --> z : ∀ b < N - k.cols, ∀ i < k.src.cols, spec r kd 0 (k.cols + b) i = 0
  --> P : Pass m j k 0 k.op r kd k.cols 1;  I : Inflated k r.lower;  t : k.tm = 0;  c : k.c1 = k.src.c1
  --> p : k.op.per = k.src.cols;  n : k.src.cols ≤ N
  refine ⟨I.sym P, c, fun s l ξ => ?_⟩
  --> s : ℕ;  l : s < N;  ξ : ℕ → ℝ
  rw [← sum_subset (range_mono n) (by simp +contextual [frm, -not_lt]), sum_range]
  --> ⊢ ∑ i, spec r kd 0 s ↑i * frm m r.lower k.src (↑i) ξ ≤ frm m r.lower k s ξ
  obtain o | o := le_or_gt k.cols s
  --> o : k.cols ≤ s
  · obtain ⟨s, rfl⟩ := exists_add_of_le o
    --> l : k.cols + s < N;  o : k.cols ≤ k.cols + s
    --> ⊢ ∑ i, spec r kd 0 (k.cols + s) ↑i * frm m r.lower k.src (↑i) ξ ≤ frm m r.lower k (k.cols + s) ξ
    simp [frm, z s (by omega)]
  --> o : s < k.cols
  refine le_of_eq_of_le ?_ (I.le (g := fun x y => ∑ t ∈ range k.src.cols, spec r kd 0 s t * qv m k.src t x y) (by simp [qv_comm]) o fun y a x b u v => ?_)
  --> ⊢ … = sgn r.lower * quad k.c1 (fun x y => ∑ t ∈ range k.src.cols, spec r kd 0 s t * qv m k.src t x y) ξ
  · simp [frm, quad, sum_range, mul_sum, ← c]; sums 1 1 0; /-> x✝⁵ : Fin k.c1;  x✝⁴ : x✝⁵ ∈ univ;  x✝³ : Fin k.c1;  x✝² : x✝³ ∈ univ;  x✝¹ : Fin k.src.cols;  x✝ : x✝¹ ∈ univ  ⊢ spec r kd 0 s ↑x✝¹ * (sgn r.lower * (ξ ↑x✝⁵ * ξ ↑x✝³ * qv m k.src ↑x✝¹ ↑x✝⁵ ↑x✝³)) = sgn r.lower * (ξ ↑x✝⁵ * ξ ↑x✝³ * (spec r kd 0 s ↑x✝¹ * qv m k.src ↑x✝¹ ↑x✝⁵ ↑x✝³)) -/ ring
  --> y : ℕ;  a : y < k.c1;  x : ℕ;  b : x < k.c1;  u : rowOf (tri x y) 0 = y
  --> v : tri x y - y * (y + 1) / 2 = x
  --> ⊢ |(qv m k s x y - if x = y then (↑k.ehi - 1125899906842624) * ulp k else 0) - ∑ t ∈ range k.src.cols, spec r kd 0 s t * qv m k.src t x y| ≤ ↑k.elo * ulp k
  · simpa [qv.e m k, qw.e, t, p] using P.entry G (s := 0) o ((I.sym P).2 o b a).1 u v o (by simp [t]) (ξ := (qv m k.src · x y))
      fun _ h => by simpa [t] using S.apx (p ▸ h) (c ▸ b) (c ▸ a)

lemma Full.le (h : Full m j k p kd N) (o : s < k.cols) (c : ∀ x y, g x y = g y x) (e : g = fun x y => ∑ z ∈ range k.op.per, spec p kd (s % N) x z * f y z)
    (A : ∀ y < dim p, s * dim p + y < k.src.cols → ∀ z < k.src.per, Word (m (k.src.base + (s * dim p + y) * k.src.per + z) % 𝕫) (ulp k.src) (f y z) k.src.elo) :
    sgn p.root.lower * quad (dim p) g ξ ≤ frm m p.root.lower k s ξ := by
  obtain ⟨⟨P, I⟩, t, d, p, n⟩ := h
  --> e : g = fun x y => ∑ z ∈ range k.op.per, spec p✝ kd (s % N) x z * f y z
  --> A : ∀ y < dim p✝, s * dim p✝ + y < k.src.cols → ∀ z < k.src.per, Word (m (k.src.base + (s * dim p✝ + y) * k.src.per + z) % 4503599627370496) (ulp k.src) (f y z) k.src.elo
  --> P : Pass m j k k.src.elo k.op p✝ kd (dim p✝) N;  I : Inflated k p✝.root.lower;  t : k.tm = 2
  --> d : k.c1 = dim p✝;  p : k.op.per = k.src.per;  n : k.src.cols = k.cols * dim p✝
  --> ⊢ sgn p✝.root.lower * quad (dim p✝) g ξ ≤ frm m p✝.root.lower k s ξ
  rw [← d] at P A n ⊢
  --> A : ∀ y < k.c1, s * k.c1 + y < k.src.cols → ∀ z < k.src.per, Word (m (k.src.base + (s * k.c1 + y) * k.src.per + z) % 4503599627370496) (ulp k.src) (f y z) k.src.elo
  --> P : Pass m j k k.src.elo k.op p✝ kd k.c1 N;  n : k.src.cols = k.cols * k.c1
  --> ⊢ sgn p✝.root.lower * quad k.c1 g ξ ≤ frm m p✝.root.lower k s ξ
  refine I.le c o fun y a x b u v => ?_
  --> y : ℕ;  a : y < k.c1;  x : ℕ;  b : x < k.c1;  u : rowOf (tri x y) 0 = y
  --> v : tri x y - y * (y + 1) / 2 = x
  --> ⊢ |(qv m k s x y - if x = y then (↑k.ehi - 1125899906842624) * ulp k else 0) - g x y| ≤ ↑k.elo * ulp k
  have := n ▸ idx_lt o a
  --> this : s * k.c1 + y < k.src.cols
  simpa [qv.e, qw.e, t, e] using P.entry G (s := s) o ((I.sym P).2 o b a).1 u v b (by simp [t]) (ξ := f y) (by simp +contextual [Apx, t, p, this, A y a])

lemma Full.start (h : Full m j k p kd k.cols) (e : k.src = k.op) (o : s < k.cols) :
    sgn p.root.lower * ∑ z ∈ range k.op.per, (∑ x ∈ range (dim p), ξ x * spec p kd s x z) ^ 2 ≤ frm m p.root.lower k s ξ := by
  rw [← quad_gram]
  --> ⊢ sgn p.root.lower * quad (dim p) (fun x y => ∑ z ∈ range k.op.per, spec p kd s x z * spec p kd s y z) ξ ≤ frm m p.root.lower k s ξ
  refine h.le G o (by simp [mul_comm]) (by rw [Nat.mod_eq_of_lt o]) fun y a _ z => ?_
  --> y : ℕ;  a : y < dim p;  x✝ : s * dim p + y < k.src.cols;  z : ℕ
  --> ⊢ z < k.src.per → Word (m (k.src.base + (s * dim p + y) * k.src.per + z) % 4503599627370496) (ulp k.src) (spec p kd s y z) k.src.elo
  obtain ⟨B, -, S⟩ := h.ok.1.line G s a
  --> B : Block m k.op (s % k.cols * dim p + y)
  --> S : spec k.op.src k.op.tm ((s % k.cols * dim p + y) / k.op.c1) ((s % k.cols * dim p + y) % k.op.c1) = spec p kd (s % k.cols) y
  rw [Nat.mod_eq_of_lt o] at B S
  --> B : Block m k.op (s * dim p + y)
  --> S : spec k.op.src k.op.tm ((s * dim p + y) / k.op.c1) ((s * dim p + y) % k.op.c1) = spec p kd s y
  exact e ▸ S ▸ (B.close z · |>.word)

lemma Pulled.le (h : Pulled m j k p N) (S : Tri m k.src.src) : Tri m k ∧ k.c1 = dim p ∧
    ∀ s ξ, frm m p.root.lower k.src.src s (fun z => ∑ x ∈ range (dim p), ξ x * stepBlock p (s % N) x z) ≤ frm m p.root.lower k s ξ := by
  obtain ⟨⟨F, P⟩, t, c, q, n⟩ := h
  --> F : Full m j k p 2 N;  P : Pass m j k.src 0 k.op p 2 (dim p) N;  t : k.src.tm = 1
  --> c : k.src.c1 = dim p;  q : k.src.per = k.src.src.c1;  n : k.src.src.cols = k.cols
  refine ⟨F.ok.2.sym F.ok.1, F.eq.2.1, fun s ξ => ?_⟩
  --> s : ℕ;  ξ : ℕ → ℝ
  rw [frm, n, ← quad_pull, show stepBlock p = spec p 2 by ext; simp [spec.e], ← q, ← F.eq.2.2.1]
  --> ⊢ (if s < k.cols then sgn p.root.lower * quad (dim p) (fun x y => ∑ z ∈ range k.op.per, spec p 2 (s % N) x z * ∑ t ∈ range k.op.per, spec p 2 (s % N) y t * qv m k.src.src s z t) ξ else 0) ≤ frm m p.root.lower k s ξ
  split_ifs with o
  swap; /-> o : ¬s < k.cols  ⊢ 0 ≤ frm m p.root.lower k s ξ -/ exact (if_neg o).ge
  --> o : s < k.cols  ⊢ … ≤ frm m p.root.lower k s ξ
  refine F.le G o (fun _ _ => by simp only [mul_sum]; sums 1 0; rw [qv_comm]; ring) rfl fun y a b z l => ?_
  --> y : ℕ;  a : y < dim p;  b : s * dim p + y < k.src.cols;  z : ℕ;  l : z < k.src.per
  --> ⊢ Word (m (k.src.base + (s * dim p + y) * k.src.per + z) % 4503599627370496) (ulp k.src) (∑ t ∈ range k.op.per, …) k.src.elo
  have := P.le b l
  --> this : m (k.src.base + (s * dim p + y) * k.src.per + z) ≤ 2 * 1125899906842624
  rw [Nat.mod_eq_of_lt (by omega)]
  --> ⊢ Word (m …) (ulp k.src) … k.src.elo
  refine ⟨this, le_of_eq_of_le (by simp [t]) (P.entry G (s := s) b l rfl rfl a (by simp [t]) (ξ := qv m k.src.src s z) fun _ h => ?_)⟩
  --> h : x✝ < k.op.per
  --> ⊢ Apx m k.src.src (if k.src.tm = 0 then x✝ else if k.src.tm = 1 then (s * dim p + y) / k.src.c1 else (s * dim p + y) * k.src.c1 + rowOf z 0) (if k.src.tm = 0 then z else if k.src.tm = 1 then tri z x✝ else x✝) (qv m k.src.src s z x✝) 0
  simpa [t, c, add_comm _ y, Nat.add_mul_div_right _ _ a.pos, Nat.div_eq_of_lt a] using S.apx (n ▸ o) (q ▸ l) (q ▸ F.eq.2.2.1 ▸ h)

omit G [Fact Facts]

lemma Psd.le (h : Psd m k n f) (c : ∀ x y, g x y = g y x) (e : ∀ x, ∀ y ≤ x, f x y = g y x) (ξ) : 0 ≤ quad n g ξ := by
  let L (x z) : ℝ := if z ≤ x then (m (k.base + x * (x + 1) / 2 + z) - ββ) * √(ulp k / ββ) else 0
  have u := Machine.ulp_pos k
  --> u : 0 < ulp k
  suffices sgn 0 * quad n (fun x y => ∑ z ∈ .range n, L x z * L y z) ξ ≤ sgn 0 * quad n g ξ by
    --> this : sgn 0 * quad n (fun x y => ∑ z ∈ Finset.range n, L x z * L y z) ξ ≤ sgn 0 * quad n g ξ
    simp [sgn, quad_gram] at this; /-> this : ∑ z ∈ Finset.range n, (∑ x ∈ Finset.range n, ξ x * L x z) ^ 2 ≤ quad n g ξ -/ exact this.trans' (by positivity)
  refine quad_near (d := n * (k.elo * ulp k)) (fun x a y b => ?_) (fun _ _ => ⟨c .., sum_congr rfl fun _ _ => mul_comm ..⟩) (one_mul _).ge
  --> x : ℕ;  a : x < n;  y : ℕ;  b : y ≤ x
  --> ⊢ |(g y x - if y = x then ↑n * (↑k.elo * ulp k) else 0) - ∑ z ∈ Finset.range n, L y z * L x z| ≤ ↑k.elo * ulp k
  have := (abs_sum_le_sum_abs ..).trans <| sum_le_sum (s := .range (y + 1)) fun z l =>
    fm_real (h.range x a z (by grind only [mem_range])) (h.range y (by omega) z (mem_range.1 l))
  --> this : |∑ i ∈ Finset.range (y + 1), (1125899906842624 * (↑(fm (m (k.base + x * (x + 1) / 2 + i)) (m (k.base + y * (y + 1) / 2 + i))) - 1125899906842624) - (↑(m (k.base + x * (x + 1) / 2 + i)) - 1125899906842624) * (↑(m (k.base + y * (y + 1) / 2 + i)) - 1125899906842624))| ≤ ∑ i ∈ Finset.range (y + 1), 2 * 1125899906842624
  refine le_of_eq_of_le (congrArg _ ?_) <| (abs_add_le ..).trans <|
    (add_le_add (h.near x a y (by omega)) (abs_mul_le this (abs_of_pos (a := ulp k / ββ) (by positivity)).le)).trans ?_
  · rw [← sum_subset (range_mono (show y + 1 ≤ n by omega)) (by simp +contextual [L, -not_le]), e x y b,
      sum_congr rfl fun z l => by simp at l; simp only [L]; /-> z : ℕ;  l : z ≤ y  ⊢ ((if z ≤ y then (↑(m (k.base + y * (y + 1) / 2 + z)) - 1125899906842624) * √(ulp k / 1125899906842624) else 0) * if z ≤ x then (↑(m (k.base + x * (x + 1) / 2 + z)) - 1125899906842624) * √(ulp k / 1125899906842624) else 0) = ?m.323 z -/ rw [if_pos l, if_pos (l.trans b), mul_comm, mul_mul_mul_comm, Real.mul_self_sqrt (by positivity)]]
    simp [fdot.e, ← sum_mul, ← mul_sum, eq_comm (a := y)]; split <;> ring
  --> ⊢ (↑k.elo - ↑(2 * n)) * ulp k + (∑ i ∈ Finset.range (y + 1), 2 * 1125899906842624) * (ulp k / 1125899906842624) ≤ ↑k.elo * ulp k
  · grw [show y + 1 ≤ n by omega] <;> simp; /-> ⊢ (↑k.elo - 2 * ↑n) * ulp k + ↑n * (2 * 1125899906842624) * (ulp k / 1125899906842624) ≤ ↑k.elo * ulp k -/ linarith only

end
end Numerics

end

section -- R.Gram


/-! Sweeps along a chain. -/

namespace Numerics
open Finset Matrix Gap Sem
open Prob (sum_range_mul)
noncomputable section
set_option maxHeartbeats 200000

variable {m : ℕ → ℕ} {a b d e h i j k l n o p q r s t u w x y z : ℕ} {c : Z4} {f g : Ch} {X : ℕ → I → ℝ}

lemma sum_val (f : ℕ → ℝ) : ∑ i ∈ range 4, f i = ∑ c : Z4, f c.val := sum_range f
lemma mod_val : n % 4 = c.val ↔ n = c := by rw [← ZMod.val_natCast, (ZMod.val_injective 4).eq_iff]
@[simp] lemma div_fin (i : Fin n) : (a * n + i) / n = a := by simp [add_comm _ i.1, Nat.add_mul_div_right _ _ i.pos]
@[simp] lemma mod_fin (i : Fin n) : i % n = i := Nat.mod_eq_of_lt i.2
lemma row_zero {A : Mat I I} {i} (x) (h : ∀ j, A i j = 0) : (A *ᵥ x) i = 0 := by simp [mulVec, h]
lemma small_dims (p : ℕ) : p.d1 < 65536 ∧ p.d2 < 65536 ∧ p.e1 < 65536 ∧ p.e2 < 65536 ∧ p.ge < 2 := by delta Nat.d1 Nat.d2 Nat.e1 Nat.e2 Nat.ge; /-> ⊢ GS p 3 % 4096 < 65536 ∧ GS p 3 / 4096 % 4096 < 65536 ∧ GS p 3 / 16777216 % 4096 < 65536 ∧ GS p 3 / 68719476736 % 4096 < 65536 ∧ GS p 3 / 576460752303423488 % 2 < 2 -/ omega
lemma sum_io_le {F : I → ℝ} (k : n < 65536) (h : ∀ i, 0 ≤ F i) : ∑ i : Fin n, F (io i) ≤ ∑ i, F i :=
  (sum_image fun a _ b _ h => by grind [io_val]).ge.trans (sum_le_univ_sum_of_nonneg h)

lemma stepBlock_cap (i : Fin p.e2) (j : Fin p.d2) : stepBlock p b (rank p.root.gn + (y * p.d2 + j)) (rank p.root.gn + (x * p.e2 + i)) =
    opv p.oL y 0 x (b / 6 % 6) * mat p.root.gd p.oR (b % 6) i j := by simp [stepBlock.e, mat.e 1]
lemma exists_digits (h : i < a * b) : ∃ (x : Fin a) (y : Fin b), i = x * b + y := ⟨Fin.divNat ⟨i, h⟩, Fin.modNat ⟨i, h⟩, (Nat.div_add_mod' ..).symm⟩
@[simp] lemma dir_n : (dir d f).n = f.n := by rw [dir]; /-> ⊢ (if d = 0 then f else f.rev).n = f.n -/ split <;> rfl

variable [Fact Facts]

@[simp] lemma wdir_val : wdir w d s t = wd w d s t := by rw [wdir, wd.e]; /-> ⊢ ↑((if d = 0 then (wts w).w else flip (wts w).w) s t) = if d = 0 then wv w s t else wv w t s -/ split <;> rfl
lemma run_min {u} : run (wdir w d) a u (min b 7) = run (wdir w d) a u b := by induction u generalizing a <;> ext <;> simp [wd.e, wv.e, *]

lemma sem_grow (n : grow d a b ≠ 0) : b ≠ 0 ∧ dir d (sem (grow d a b)) = dir d (sem a) * dir d (sem b) := by
  simp only [grow.e, dir] at *
  --> n : (if d = 0 then cat a b else cat b a) ≠ 0
  --> ⊢ b ≠ 0 ∧ (if d = 0 then sem (if d = 0 then cat a b else cat b a) else (sem (if d = 0 then cat a b else cat b a)).rev) = (if d = 0 then sem a else (sem a).rev) * if d = 0 then sem b else (sem b).rev
  split_ifs at * <;> simp [sem_cat n, Ch.rev_mul, (cat_spec n).a0, (cat_spec n).b0]

def heft (r : ℕ) (f : Ch) (c b) (X : ℕ → I → ℝ) := ∑ u ∈ ws f.n, ind (r.gz * chg u = c) * run (wdir r.gw r.gd) r.ga u b *
  ∑ i : Fin r.e1, (∑ j ∈ range r.d1, (f u *ᵥ X j) (io (i + j))) ^ 2
def Bounds (m) (r a d : ℕ) (f) := Tri m a ∧ a.c1 = r.d1 * d ∧
  ∀ c, ∀ b < 8, ∀ X, sgn r.lower * heft r f c b X ≤ frm m r.lower a (c.val * 8 + b) fun j => X (j / d) (io (j % d))

lemma Begin.bounds (G : Gram m j) (h : Begin m j t r) (z : r.gn = 0) : Bounds m r t.gm r.d2 (dir r.gd (sem t.gf)) := by
  obtain ⟨F, e, r'⟩ := h.ok
  --> F : Full m j t.gq r (min r.gn 1) t.gq.cols;  e : t.gq.src = t.gq.op;  r' : r.root = r
  obtain ⟨⟨f, n⟩, k, p, l, q⟩ := h.chain z
  --> f : t.gf = nil;  n : nil ≠ 0;  k : t.gq.cols = 8;  p : t.gq.op.per = r.e1;  l : r.e1 + r.d1 ≤ r.d2 + 1
  --> q : t.gm = t.gq
  have D : dim r = r.d1 * r.d2 := by simp [dim.e, r', z, rank.e]
  rw [q, f, sem_nil n, show dir r.gd 1 = 1 by rw [dir]; /-> ⊢ (if r.gd = 0 then 1 else Ch.rev 1) = 1 -/ split <;> ext1 <;> simp_all]
  --> ⊢ Bounds m r t.gq r.d2 1
  refine ⟨F.ok.2.sym F.ok.1, F.eq.2.1.trans D, fun c b o X => ?_⟩
  --> c : Z4;  b : ℕ;  o : b < 8;  X : ℕ → I → ℝ
  --> ⊢ sgn r.lower * heft r 1 c b X ≤ frm m r.lower t.gq (ZMod.val c * 8 + b) fun j => X (j / r.d2) (io (j % r.d2))
  obtain rfl | c := eq_or_ne 0 c
  swap; have := ZMod.val_pos.2 c.symm; rw [frm, if_neg (by omega)]; /-> c : 0 ≠ c✝;  this : 0 < ZMod.val c✝  ⊢ sgn r.lower * heft r 1 c✝ b X ≤ 0 -/ simp [heft, c]
  --> ⊢ sgn r.lower * heft r 1 0 b X ≤ frm m r.lower t.gq (ZMod.val 0 * 8 + b) fun j => X (j / r.d2) (io (j % r.d2))
  refine le_of_eq_of_le ?_ ((F.start G e ?_).trans_eq (by rw [r']))
  swap; /-> ⊢ ZMod.val 0 * 8 + b < t.gq.cols -/ simpa [k]
  --> ⊢ sgn r.lower * heft r 1 0 b X = sgn r.root.lower * ∑ z ∈ range t.gq.op.per, (∑ x ∈ range (dim r), X (x / r.d2) (io (x % r.d2)) * spec r (min r.gn 1) (ZMod.val 0 * 8 + b) x z) ^ 2
  rw [r', p, D, sum_range]
  --> ⊢ sgn r.lower * heft r 1 0 b X = sgn r.lower * ∑ i, (∑ x ∈ range (r.d1 * r.d2), X (x / r.d2) (io (x % r.d2)) * spec r (min r.gn 1) (ZMod.val 0 * 8 + b) x ↑i) ^ 2
  congr 1
  --> ⊢ heft r 1 0 b X = …
  simp [heft, z, spec.e, chainStart.e, mul_sum, sum_range_mul, sum_range (n := r.d2)]
  --> ⊢ ∑ x, wd r.gw r.gd r.ga b * (∑ x_1 ∈ range r.d1, X x_1 (io (↑x + x_1))) ^ 2 = ∑ x, (∑ x_1 ∈ range r.d1, ∑ x_2, if ↑x + x_1 = ↑x_2 then X x_1 (io ↑x_2) * √(wd r.gw r.gd r.ga b) else 0) ^ 2
  refine sum_congr rfl fun i _ => ?_
  --> i : Fin r.e1;  x✝ : i ∈ univ
  --> ⊢ wd r.gw r.gd r.ga b * (∑ x ∈ range r.d1, X x (io (↑i + x))) ^ 2 = (∑ x ∈ range r.d1, ∑ x_1, if ↑i + x = ↑x_1 then X x (io ↑x_1) * √(wd r.gw r.gd r.ga b) else 0) ^ 2
  nth_rw 1 [← Real.sq_sqrt (x := wd ..) (by rw [← wdir_val]; positivity), ← mul_pow, mul_sum]
  --> ⊢ (∑ i_1 ∈ range r.d1, √(wd r.gw r.gd r.ga b) * X i_1 (io (↑i + i_1))) ^ 2 = …
  congr! 2 with j h
  --> G : Gram m j✝;  h✝ : Begin m j✝ t r;  F : Full m j✝ t.gq r (min r.gn 1) t.gq.cols;  h : j ∈ range r.d1
  --> ⊢ √(wd r.gw r.gd r.ga b) * X j (io (↑i + j)) = ∑ x, if ↑i + j = ↑x then X j (io ↑x) * √(wd r.gw r.gd r.ga b) else 0
  rw [Fintype.sum_eq_single ⟨i + j, by grind only [mem_range]⟩ fun _ h => if_neg (h <| Fin.ext ·.symm)]; /-> ⊢ … = if ↑i + j = ↑⟨↑i + j, ⋯⟩ then X j (io ↑⟨↑i + j, ⋯⟩) * √(wd r.gw r.gd r.ga b) else 0 -/ simp [mul_comm]

lemma Extend.bounds (G : Gram m j) (h : Extend m j t p s p.root) (z : p.root.gn = 0) (k : s.par.d1 = p.root.d1)
    (B : Bounds m p.root s.gm s.par.d2 (dir p.root.gd (sem s.gf))) : p.d1 = p.root.d1 ∧ Bounds m p.root t.gm p.d2 (dir p.root.gd (sem t.gf)) := by
  obtain ⟨⟨-, -, e₁, e₂, src⟩, P, C, M, -, -⟩ := h
  --> P : Pulled m j t.gq p (if p.root.gn = 0 then 8 ^ cout p.oR else 144)
  --> C : p.root.gn = 0 → (t.gf = grow p.root.gd s.gf (one p.oR) ∧ grow p.root.gd s.gf (one p.oR) ≠ 0) ∧ cin p.oR = 0 ∧ p.oL = 0 ∧ p.d1 = p.e1 ∧ (if p.root.gd = 0 then p.oR.vJ else p.oR.vI) ≤ p.d2
  --> M : p.root.gn = 0 → cout p.oR = 0 ∧ t.gm = t.gq ∨ cout p.oR = 1 ∧ t.gm.src = t.gq ∧ Mixed m j t.gm p.root 3 32
  --> e₁ : p.e1 = s.par.d1;  e₂ : p.e2 = s.par.d2;  src : t.gq.src.src = s.gm
  obtain ⟨⟨e, n⟩, i, L, d, v⟩ := C z
  --> e : t.gf = grow p.root.gd s.gf (one p.oR);  n : grow p.root.gd s.gf (one p.oR) ≠ 0;  i : cin p.oR = 0
  --> L : p.oL = 0;  d : p.d1 = p.e1;  v : (if p.root.gd = 0 then p.oR.vJ else p.oR.vI) ≤ p.d2
  rw [← src, ← e₂] at B
  --> B : Bounds m p.root t.gq.src.src p.e2 (dir p.root.gd (sem s.gf))
  rw [e₁, k] at d
  --> d : p.d1 = p.root.d1
  obtain ⟨S, D, P⟩ := P.le G B.1
  --> S : Tri m t.gq;  D : t.gq.c1 = dim p
  --> P : ∀ (s : ℕ) (ξ : ℕ → ℝ), (frm m p.root.lower t.gq.src.src s fun z => ∑ x ∈ range (dim p), ξ x * stepBlock p (s % if p.root.gn = 0 then 8 ^ cout p.oR else 144) x z) ≤ frm m p.root.lower t.gq s ξ
  have R : rank p.root.gn = 0 := by simp [z, rank.e]
  have T := @stepBlock_cap
  --> T : ∀ {b p x y : ℕ} (i : Fin p.e2) (j : Fin p.d2), stepBlock p b (rank p.root.gn + (y * p.d2 + ↑j)) (rank p.root.gn + (x * p.e2 + ↑i)) = opv p.oL y 0 x (b / 6 % 6) * mat p.root.gd p.oR (b % 6) ↑i ↑j
  rw [dim.e, R, d, zero_add] at D P
  --> D : t.gq.c1 = p.root.d1 * p.d2
  --> P : ∀ (s : ℕ) (ξ : ℕ → ℝ), (frm m p.root.lower t.gq.src.src s fun z => ∑ x ∈ range (p.root.d1 * p.d2), …) ≤ frm m p.root.lower t.gq s ξ
  obtain ⟨o, f⟩ := sem_grow n
  --> o : one p.oR ≠ 0
  --> f : dir p.root.gd (sem (grow p.root.gd s.gf (one p.oR))) = dir p.root.gd (sem s.gf) * dir p.root.gd (sem (one p.oR))
  have E : Emits p.oR _ := ⟨o, i, rfl⟩
  --> E : Emits p.oR (cout p.oR)
  rw [e, f]
  --> ⊢ p.d1 = p.root.d1 ∧ Bounds m p.root t.gm p.d2 (dir p.root.gd (sem s.gf) * dir p.root.gd (sem (one p.oR)))
  generalize dir _ (sem s.gf) = f at B
  --> f : Ch;  B : Bounds m p.root t.gq.src.src p.e2 f
  --> ⊢ p.d1 = p.root.d1 ∧ Bounds m p.root t.gm p.d2 (f * dir p.root.gd (sem (one p.oR)))
  have K (c : Z4) (b) (l : b < 8) (X : ℕ → _) (u : Wd) (h : u.length = cout p.oR) (k : (c.val * 8 + b) % 8 ^ cout p.oR = (u.map emb).headI.1) :
      sgn p.root.lower * heft p.root f c b (dir p.root.gd (sem (one p.oR)) u *ᵥ X ·) ≤
        frm m p.root.lower t.gq (ZMod.val c * 8 + b) fun j => X (j / p.d2) (io (j % p.d2)) := by
    refine (B.2.2 c b l _).trans ((frm_congr fun x l => ?_).trans_le (P ..))
    --> x : ℕ;  l : x < t.gq.src.src.c1
    --> ⊢ (… *ᵥ X (x / p.e2)) (io (x % p.e2)) = ∑ x_1 ∈ range (p.root.d1 * p.d2), X (x_1 / p.d2) (io (x_1 % p.d2)) * stepBlock p ((ZMod.val c * 8 + b) % if p.root.gn = 0 then 8 ^ cout p.oR else 144) x_1 x
    obtain ⟨x, y, rfl⟩ := exists_digits (B.2.1 ▸ l)
    --> x : Fin p.root.d1;  y : Fin p.e2;  l : ↑x * p.e2 + ↑y < t.gq.src.src.c1
    --> ⊢ (… *ᵥ X ((↑x * p.e2 + ↑y) / p.e2)) (io ((↑x * p.e2 + ↑y) % p.e2)) = ∑ x_1 ∈ range (p.root.d1 * p.d2), X (x_1 / p.d2) (io (x_1 % p.d2)) * stepBlock p … x_1 (↑x * p.e2 + ↑y)
    have l : (u.map emb).headI.1 < 6 := by cases u <;> simp
    replace T (b x y i j) := @T b p x y i j
    --> T : ∀ (b x y : ℕ) (i : Fin p.e2) (j : Fin p.d2), …
    simp only [R, zero_add] at T
    --> T : ∀ (b x y : ℕ) (i : Fin p.e2) (j : Fin p.d2), stepBlock p b (y * p.d2 + ↑j) (x * p.e2 + ↑i) = …
    simp [↓sum_range_mul, sum_range, z, k, T, L, opv.e 0, Fin.val_inj, Nat.div_eq_of_lt l, Nat.mod_eq_of_lt l]
    --> ⊢ (… *ᵥ X ↑x) (io ↑y) = ∑ x_1, X (↑x) (io ↑x_1) * mat p.root.gd p.oR ↑(List.map emb u).headI ↑y ↑x_1
    have a := small_dims p
    --> a : p.d1 < 65536 ∧ p.d2 < 65536 ∧ p.e1 < 65536 ∧ p.e2 < 65536 ∧ p.ge < 2
    have (i j : I) : dir p.root.gd (sem (one p.oR)) u i j = mat p.root.gd p.oR (u.map emb).headI i j := by
      rw [dir, mat.e]; /-> ⊢ (if p.root.gd = 0 then sem (one p.oR) else (sem (one p.oR)).rev).f u i j = if p.root.gd = 0 then opv p.oR (↑i) 0 ↑j ↑(List.map emb u).headI else opv p.oR (↑j) 0 ↑i ↑(List.map emb u).headI -/ split <;> rcases u with _ | ⟨_, _ | _⟩ <;> first | grind only [cout_lt, List.length] | simp [sem, E.dn, ← h, om]
    refine (sum_io a.2.1 fun _ l => ?_).trans (sum_congr rfl fun j _ => by simp [this, io_val (j.2.trans a.2.1), io_val (y.2.trans a.2.2.2.1), mul_comm])
    --> x✝ : I;  l : p.d2 ≤ ↑x✝
    --> ⊢ (fun j => (dir p.root.gd (sem (one p.oR))).f u (io ↑y) j) x✝ * X (↑x) x✝ = 0
    split at v <;> simp [this, mat.e, opv.e, E.ne, v.trans l] <;> omega
  clear P T C
  --> P : Pulled m j t.gq p (if p.root.gn = 0 then 8 ^ cout p.oR else 144)
  obtain ⟨o, e⟩ | ⟨o, e, M⟩ := M z
  --> o : cout p.oR = 0;  e : t.gm = t.gq
  · refine ⟨d, e ▸ S, e ▸ D, fun c b l X => ?_⟩
    --> c : Z4;  b : ℕ;  l : b < 8;  X : ℕ → I → ℝ
    --> ⊢ sgn p.root.lower * heft p.root … c b X ≤ frm m p.root.lower t.gm (ZMod.val c * 8 + b) fun j => X (j / p.d2) (io (j % p.d2))
    simpa [heft, e, Ch.mul_nil, E.nout, o] using K c b l X [] o.symm (by simp [o, Nat.mod_one])
  --> o : cout p.oR = 1;  e : t.gm.src = t.gq;  M : Mixed m j t.gm p.root 3 32
  obtain ⟨S, N, M⟩ := M.le G (e ▸ S)
  --> S : Tri m t.gm;  N : t.gm.c1 = t.gm.src.c1
  --> M : ∀ s < 32, ∀ (ξ : ℕ → ℝ), ∑ t_1 ∈ range 32, spec p.root 3 0 s t_1 * frm m p.root.lower t.gm.src t_1 ξ ≤ frm m p.root.lower t.gm s ξ
  refine ⟨d, S, by rwa [N, e], fun c b l X => le_trans ?_ (M _ (by have := c.val_lt; omega) _)⟩
  --> c : Z4;  b : ℕ;  l : b < 8;  X : ℕ → I → ℝ
  --> ⊢ sgn p.root.lower * heft p.root … c b X ≤ ∑ t_1 ∈ range 32, spec p.root 3 0 (ZMod.val c * 8 + b) t_1 * frm m p.root.lower t.gm.src t_1 fun j => X (j / p.d2) (io (j % p.d2))
  trans ∑ x : Lt, wdir p.root.gw p.root.gd x b * (sgn p.root.lower * heft p.root f (c - p.root.gz * ch x) x (dir p.root.gd (sem (one p.oR)) [x] *ᵥ X ·))
  --> ⊢ … ≤ ∑ x, ↑(wdir p.root.gw p.root.gd (↑x) b) * (sgn p.root.lower * heft p.root f (c - ↑p.root.gz * ch x) ↑x fun x_1 => (dir p.root.gd (sem (one p.oR))).f [x] *ᵥ X x_1)
  · apply le_of_eq
    --> ⊢ sgn p.root.lower * heft p.root (f * dir p.root.gd (sem (one p.oR))) c b X = ∑ x, ↑(wdir p.root.gw p.root.gd (↑x) b) * (sgn p.root.lower * heft p.root f (c - ↑p.root.gz * ch x) ↑x fun x_1 => (dir p.root.gd (sem (one p.oR))).f [x] *ᵥ X x_1)
    simp [heft, E.nout, o, sum_words_add, Ch.mul_append', eq_sub_iff_add_eq, mul_add, sum_words_succ 0, mul_sum]
    sums 1 0 0; /-> x✝⁵ : Lt;  x✝⁴ : x✝⁵ ∈ univ;  x✝³ : List Lt;  x✝² : x✝³ ∈ ws f.n;  x✝¹ : Fin p.root.e1;  x✝ : x✝¹ ∈ univ  ⊢ (long) -/ ring
  --> ⊢ ∑ x, ↑(wdir p.root.gw p.root.gd (↑x) b) * (sgn p.root.lower * heft p.root f (c - ↑p.root.gz * ch x) ↑x fun x_1 => (dir p.root.gd (sem (one p.oR))).f [x] *ᵥ X x_1) ≤ …
  refine (sum_le_sum fun (x : Lt) _ => mul_le_mul_of_nonneg_left (K _ x (by omega) _ [x] o.symm (by simp [o]; omega)) (NNReal.coe_nonneg _)).trans_eq ?_
  --> ⊢ (∑ i, ↑(wdir p.root.gw p.root.gd (↑i) b) * frm m p.root.lower t.gq (ZMod.val (c - ↑p.root.gz * ch i) * 8 + ↑i) …) = ∑ t_1 ∈ range 32, spec p.root 3 0 (ZMod.val c * 8 + b) t_1 * frm m p.root.lower t.gm.src t_1 fun j => X (j / p.d2) (io (j % p.d2))
  lift b to Fin 8 using l
  --> b : Fin 8
  --> ⊢ (∑ i, ↑(wdir p.root.gw p.root.gd ↑i ↑b) * …) = ∑ t_1 ∈ range 32, spec p.root 3 0 (ZMod.val c * 8 + ↑b) t_1 * …
  rw [sum_range_mul _ 4 8, sum_comm, sum_range]
  --> ⊢ … = ∑ i, ∑ x ∈ range 4, spec p.root 3 0 (ZMod.val c * 8 + ↑b) (x * 8 + ↑i) * frm m p.root.lower t.gm.src (x * 8 + ↑i) …
  simp [sum_val, spec.e, chainMix.e, mod_val, ← eq_sub_iff_add_eq, ite_and, e, Fin.sum_univ_castSucc (n := 7), Fin.sum_univ_castSucc (n := 6), chN_eq]

lemma Gram.chain (G : Gram m j) (l : t < SZ 10 0) (e : t.gj = j) (z : t.par.root.gn = 0) :
    t.par.d1 = t.par.root.d1 ∧ Bounds m t.par.root t.gm t.par.d2 (dir t.par.root.gd (sem t.gf)) := by
  induction t using Nat.strong_induction_on with | _ t ih
  --> ih : ∀ m_1 < t, m_1 < SZ 10 0 → m_1.gj = j → m_1.par.root.gn = 0 → m_1.par.d1 = m_1.par.root.d1 ∧ Bounds m m_1.par.root m_1.gm m_1.par.d2 (dir m_1.par.root.gd (sem m_1.gf))
  have S := (G.sweep t l).neg_resolve_left e
  --> S : Sweep m j t
  by_cases h : t.prev < t
  --> h : t.prev < t
  · obtain ⟨a, b, -⟩ := (S.extend h).prev
    --> a : t.prev.gj = j;  b : t.prev.par.root = t.par.root
    exact (b ▸ ih _ h (h.trans l) a) z |>.elim ((S.extend h).bounds G z)
  --> h : ¬t.prev < t
  · rw [(S.start h).ok.2.2] at z ⊢; /-> z : t.par.gn = 0  ⊢ t.par.d1 = t.par.d1 ∧ Bounds m t.par t.gm t.par.d2 (dir t.par.gd (sem t.gf)) -/ exact ⟨rfl, (S.start h).bounds G z⟩

variable (G : Gram m (FT i 2))
include G

lemma Chained.le (C : Chained i t w d a p 0 s n) (b x) : n < 65536 ∧
    sgn s * ∑ u ∈ ws (nout p), run (wdir w d) a u b * ∑ i : Fin t.par.root.e1, (dir d (sem p) u *ᵥ x) (io i) ^ 2 ≤
      sgn s * quad n (qv m t.gm (min b 7)) (x <| io ·) := by
  obtain ⟨⟨l, e, rfl, rfl, z⟩, rfl, rfl, o, rfl, rfl, c, d⟩ := C
  --> l : t < SZ 10 0;  e : t.gj = FT i 2;  z : t.par.root.gn = 0;  o : t.par.root.gz = 0
  --> c : t.gm.cols = 8 + 24 * 0;  d : (if 0 = 0 then t.par.root.d1 else t.par.root.e1) = 1
  --> ⊢ t.gm.c1 < 65536 ∧ sgn t.par.root.lower * ∑ u ∈ ws (nout t.gf), ↑(run (wdir t.par.root.gw t.par.root.gd) t.par.root.ga u b) * ∑ i, ((dir t.par.root.gd (sem t.gf)).f u *ᵥ x) (io ↑i) ^ 2 ≤ sgn t.par.root.lower * quad t.gm.c1 (qv m t.gm (min b 7)) fun x_1 => x (io x_1)
  obtain ⟨-, S, n, B⟩ := G.chain l e z
  --> S : Tri m t.gm;  n : t.gm.c1 = t.par.root.d1 * t.par.d2
  --> B : ∀ (c : Z4), ∀ b < 8, ∀ (X : ℕ → I → ℝ), sgn t.par.root.lower * heft t.par.root (dir t.par.root.gd (sem t.gf)) c b X ≤ frm m t.par.root.lower t.gm (ZMod.val c * 8 + b) fun j => X (j / t.par.d2) (io (j % t.par.d2))
  rw [if_pos rfl] at d
  --> d : t.par.root.d1 = 1
  exact ⟨S.1.trans_lt (by simp), by simpa [heft, frm, quad, sum_range (n := t.par.d2), o, c, d, n, run_min] using B 0 (min b 7) (by omega) fun _ => x⟩

lemma Chained.ge (C : Chained i t w d a p 0 1 n) (b x) : quad n (qv m t.gm (min b 7)) (x <| io ·) ≤ qf (gram (wdir w d) a (dir d (sem p)) b) x := by
  refine ((mul_le_mul_left_of_neg (by simp [sgn])).1 (C.le G b x).2).trans ?_
  --> ⊢ ∑ u ∈ ws (nout p), ↑(run (wdir w d) a u b) * ∑ i, ((dir d (sem p)).f u *ᵥ x) (io ↑i) ^ 2 ≤ …
  rw [qf_gram, dir_n, sem_n]
  --> ⊢ … ≤ ∑ u ∈ ws (nout p), ↑(run (wdir w d) a u b) * qf 1 ((dir d (sem p)).f u *ᵥ x)
  gcongr; /-> u : List Lt;  a✝ : u ∈ ws (nout p)  ⊢ ∑ i, ((dir d (sem p)).f u *ᵥ x) (io ↑i) ^ 2 ≤ qf 1 ((dir d (sem p)).f u *ᵥ x) -/ exact (sum_io_le (small_dims _).2.2.1 fun _ => sq_nonneg _).trans (qf_one _).ge

lemma Chained.box (C : Chained i t w d a p 0 0 n) (B : Boxed p (if d = 0 then t.par.root.e1 else n) (if d = 0 then n else t.par.root.e1)) (b x) :
    qf (gram (wdir w d) a (dir d (sem p)) b) x ≤ quad n (qv m t.gm (min b 7)) (x <| io ·) := by
  refine le_of_eq_of_le ?_ ((C.le G b x).2.trans_eq (one_mul _))
  --> ⊢ … = sgn 0 * ∑ u ∈ ws (nout p), ↑(run (wdir w d) a u b) * ∑ i, ((dir d (sem p)).f u *ᵥ x) (io ↑i) ^ 2
  simp only [sgn, ite_true, one_mul, qf_gram, dir_n, qf_one]
  --> ⊢ ∑ x_1 ∈ ws (sem p).n, ↑(run (wdir w d) a x_1 b) * ∑ i, ((dir d (sem p)).f x_1 *ᵥ x) i ^ 2 = …
  congr! 2
  --> x✝ : List Lt;  a✝ : x✝ ∈ ws (nout p)
  --> ⊢ ∑ i, ((dir d (sem p)).f x✝ *ᵥ x) i ^ 2 = ∑ i, ((dir d (sem p)).f x✝ *ᵥ x) (io ↑i) ^ 2
  refine sum_io (small_dims _).2.2.1 fun _ h => sq_eq_zero_iff.2 (row_zero _ fun _ => ?_)
  --> a✝ : x✝² ∈ ws (nout p);  x✝¹ : I;  h : t.par.root.e1 ≤ ↑x✝¹;  x✝ : I
  --> ⊢ (dir d (sem p)).f x✝² x✝¹ x✝ = 0
  rw [dir]; /-> ⊢ (if d = 0 then sem p else (sem p).rev).f x✝² x✝¹ x✝ = 0 -/ split <;> exact B.box _ _ _ (by simp [*])

lemma Norm_gram.sound (r : Norm_gram m i w p t d n) : Sq ((wts w).norm (nout p) (sem p)) (nv i 0) := by
  grw [Sq, nv_eq, ← sq_eq, ← r.le, ← sem_n, ← trace_dir (d := d)]
  --> ⊢ trace (Sem.gram (wdir w d) 6 (dir d (sem p)) 6) ≤ ∑ x ∈ range n, qv m t.gm 6 x x
  convert sum_le_sum (s := univ) fun j _ => r.swept.box G r.box 6 (Pi.single j 1) using 1
  --> ⊢ … = ∑ i, qf (Sem.gram (wdir w d) 6 (dir d (sem p)) 6) (Pi.single i 1)
  · simp [qf, trace]
  --> ⊢ ∑ x ∈ range n, qv m t.gm 6 x x = ∑ i, quad n (qv m t.gm (min 6 7)) fun x => Pi.single i 1 (io x)
  have (x y : Fin n) : io x = io y ↔ x = y := by simp [Fin.ext_iff, io_val ((Fin.prop _).trans (r.swept.le G 0 0).1)]
  simp [quad, sum_range, sum_comm (γ := I), Pi.single_apply, this]

lemma Pre_gram.sound (r : Pre_gram m i w d a p b q t s n k) : Pre (wdir w d) a (dir d (sem p)) b (dir d (sem q)) (nv i 0) := fun e x => by
  --> ⊢ qf (Sem.gram (wdir w d) a (dir d (sem p)) e) x ≤ ↑(nv i 0) ^ 2 * qf (Sem.gram (wdir w d) b (dir d (sem q)) e) x
  have P := (r.psd (min e 7) (by omega)).le (g := fun u v => V i 0 ^ 2 * qv m s.gm (min e 7) u v - qv m t.gm (min e 7) u v)
    (by simp [qv_comm]) (by simp [qv_comm, sq_eq]) (x <| io ·)
  --> P : 0 ≤ quad n (fun u v => V i 0 ^ 2 * qv m s.gm (min e 7) u v - qv m t.gm (min e 7) u v) fun x_1 => x (io x_1)
  grw [← r.swept.2.ge G, r.swept.1.box G r.box]
  --> ⊢ (quad n (qv m t.gm (min e 7)) fun x_1 => x (io x_1)) ≤ ↑(nv i 0) ^ 2 * quad n (qv m s.gm (min e 7)) fun x_1 => x (io x_1)
  simpa [quad, mul_sub, mul_sum, mul_left_comm] using P

lemma Wall_gram.sound (r : Wall_gram m i w h u t n k) : (wts w).Wall h (sem u) (nv i 0) := fun c v => by
  --> ⊢ ∑ i, (Sem.proj h c *ᵥ (wts w).right h (sem u).f *ᵥ v) i ^ 2 ≤ ↑(nv i 0) ^ 2 * ∑ i, v i ^ 2
  obtain ⟨⟨⟨⟨l, e, rfl, a, z⟩, d, rfl, o, s, rfl, k, f⟩, b, rfl⟩, P⟩ := r
  --> l : t < SZ 10 0;  e : t.gj = FT i 2;  a : t.par.root.ga = 6;  z : t.par.root.gn = 0
  --> d : t.par.root.gd = 0;  o : t.par.root.gz = 1;  s : t.par.root.lower = 0
  --> P : ∀ e < 4, Psd m (k✝ + e) t.gm.c1 fun x x' => (if x = x' then sq (V i 0) else 0) - qv m t.gm (e * 8 + 6) x x'
  --> k : t.gm.cols = 8 + 24 * 1;  f : (if 1 = 0 then t.par.root.d1 else t.par.root.e1) = 1
  --> b : Boxed t.gf t.par.d1 t.par.d2
  --> ⊢ ∑ i, (Sem.proj (nout t.gf) c *ᵥ (wts t.par.root.gw).right (nout t.gf) (sem t.gf).f *ᵥ v) i ^ 2 ≤ ↑(nv i 0) ^ 2 * ∑ i, v i ^ 2
  obtain ⟨e, -, n, B⟩ := G.chain l e z
  --> e : t.par.d1 = t.par.root.d1;  n : t.gm.c1 = t.par.root.d1 * t.par.d2
  --> B : ∀ (c : Z4), ∀ b < 8, ∀ (X : ℕ → I → ℝ), sgn t.par.root.lower * heft t.par.root (dir t.par.root.gd (sem t.gf)) c b X ≤ frm m t.par.root.lower t.gm (ZMod.val c * 8 + b) fun j => X (j / t.par.d2) (io (j % t.par.d2))
  rw [if_neg one_ne_zero] at f
  --> f : t.par.root.e1 = 1
  have L := (3 * nout t.gf - c).val_lt
  --> L : ZMod.val (3 * ↑(nout t.gf) - c) < 4
  have D := small_dims t.par
  --> D : t.par.d1 < 65536 ∧ t.par.d2 < 65536 ∧ t.par.e1 < 65536 ∧ t.par.e2 < 65536 ∧ t.par.ge < 2
  refine le_of_eq_of_le ?_ ((B (3 * nout t.gf - c) 6 (by simp) fun j i => v (i, io j)).trans ?_)
  --> ⊢ … = sgn t.par.root.lower * heft t.par.root (dir t.par.root.gd (sem t.gf)) (3 * ↑(nout t.gf) - c) 6 fun j i => v (i, io j)
  · rw [heft, f]
    --> ⊢ … = sgn t.par.root.lower * ∑ u ∈ ws (dir t.par.root.gd (sem t.gf)).n, ind (↑t.par.root.gz * chg u = 3 * ↑(nout t.gf) - c) * ↑(run (wdir t.par.root.gw t.par.root.gd) t.par.root.ga u 6) * ∑ i, (∑ j ∈ range t.par.root.d1, ((dir t.par.root.gd (sem t.gf)).f u *ᵥ fun i => v (i, io j)) (io (↑i + j))) ^ 2
    simp [sgn, a, d, o, s, ← e, ← sum_attach (ws _), -mulVec_mulVec]
    --> ⊢ ∑ i ∈ (ws (nout t.gf)).attach, … = ∑ x ∈ (ws (nout t.gf)).attach, ind (chg ↑x = 3 * ↑(nout t.gf) - c) * ↑(run (wts t.par.root.gw).w 6 (↑x) 6) * (∑ x_1 ∈ range t.par.d1, ((sem t.gf).f ↑x *ᵥ fun i => v (i, io x_1)) (io x_1)) ^ 2
    refine sum_turned fun a => ?_
    --> a : ↥(ws (nout t.gf))
    --> ⊢ … (turn a) ^ 2 = ind (chg ↑a = 3 * ↑(nout t.gf) - c) * ↑(run (wts t.par.root.gw).w 6 (↑a) 6) * (∑ x ∈ range t.par.d1, ((sem t.gf).f ↑a *ᵥ fun i => v (i, io x)) (io x)) ^ 2
    rw [Sem.proj, mulVec_diagonal, sum_range, ← sum_io (F := fun j => (sem t.gf a *ᵥ fun i => v (i, j)) j) D.1
      fun _ h => row_zero _ fun _ => b.box _ _ _ (by omega), ← Weights.sf_sq, mul_assoc, ← mul_pow]
    --> ⊢ ((if chg ↑(turn a) = c then 1 else 0) * (… *ᵥ v) (turn a)) ^ 2 = ind (chg ↑a = 3 * ↑(nout t.gf) - c) * ((wts t.par.root.gw).sf ↑a * ∑ i, ((sem t.gf).f ↑a *ᵥ fun i_1 => v (i_1, i)) i) ^ 2
    simp [chg_bar, sub_eq_iff_comm (b := chg _), eq_comm (a := chg _), ind, mulVec, dotProduct, Fintype.sum_prod_type_right, mul_sum,
      Weights.right, dag, Weights.left, mul_assoc, mul_left_comm]
  --> ⊢ (frm m t.par.root.lower t.gm (ZMod.val (3 * ↑(nout t.gf) - c) * 8 + 6) fun j => v (io (j % t.par.d2), io (j / t.par.d2))) ≤ ↑(nv i 0) ^ 2 * ∑ i, v i ^ 2
  replace P := (P _ L).le (g := fun x y => (if x = y then V i 0 ^ 2 else 0) - qv m t.gm ((3 * nout t.gf - c).val * 8 + 6) x y)
    (by simp [qv_comm, eq_comm]) (by simp [qv_comm, sq_eq, eq_comm])
  --> P : ∀ (ξ : ℕ → ℝ), 0 ≤ quad t.gm.c1 (fun x y => (if x = y then V i 0 ^ 2 else 0) - qv m t.gm (ZMod.val (3 * ↑(nout t.gf) - c) * 8 + 6) x y) ξ
  simp only [quad, mul_sub, sum_sub_distrib, sub_nonneg] at P
  --> P : ∀ (ξ : ℕ → ℝ), ∑ x ∈ range t.gm.c1, ∑ x_1 ∈ range t.gm.c1, ξ x * ξ x_1 * qv m t.gm … x x_1 ≤ ∑ x ∈ range t.gm.c1, ∑ x_1 ∈ range t.gm.c1, ξ x * ξ x_1 * if x = x_1 then V i 0 ^ 2 else 0
  grw [frm, if_pos (by omega), sgn, if_pos s, one_mul, quad, P, sum_range]
  --> ⊢ (∑ i_1, ∑ x ∈ range t.gm.c1, v (io (↑i_1 % t.par.d2), io (↑i_1 / t.par.d2)) * v (io (x % t.par.d2), io (x / t.par.d2)) * if ↑i_1 = x then V i 0 ^ 2 else 0) ≤ ↑(nv i 0) ^ 2 * ∑ i, v i ^ 2
  simp only [mul_ite, mul_zero, sum_ite_eq, mem_range, Fin.is_lt, ite_true, ← sum_mul, ← pow_two, nv_eq]
  --> ⊢ (∑ i, v (io (↑i % t.par.d2), io (↑i / t.par.d2)) ^ 2) * V i 0 ^ 2 ≤ V i 0 ^ 2 * ∑ i, v i ^ 2
  rw [mul_comm (_ ^ 2), ← sum_range fun j => v (io (j % _), io (j / _)) ^ 2, n, ← e, sum_range_mul, Fintype.sum_prod_type_right]
  --> ⊢ (∑ i ∈ range t.par.d1, ∑ j ∈ range t.par.d2, v (io ((i * t.par.d2 + j) % t.par.d2), io ((i * t.par.d2 + j) / t.par.d2)) ^ 2) * V i 0 ^ 2 ≤ (∑ y, ∑ x, v (x, y) ^ 2) * V i 0 ^ 2
  simp only [sum_range, Nat.mul_add_mod', div_fin, mod_fin]
  --> ⊢ (∑ i, ∑ x, v (io ↑x, io ↑i) ^ 2) * V i 0 ^ 2 ≤ (∑ y, ∑ x, v (x, y) ^ 2) * V i 0 ^ 2
  grw [← sum_io_le D.1 fun _ => by positivity]
  --> ⊢ (∑ i, ∑ x, v (io ↑x, io ↑i) ^ 2) * V i 0 ^ 2 ≤ (∑ i, ∑ x, v (x, io ↑i) ^ 2) * V i 0 ^ 2
  gcongr 2; /-> G : Gram m (FT i✝ 2);  e✝ : t.gj = FT i✝ 2;  P : ∀ (ξ : ℕ → ℝ), … ≤ ∑ x ∈ range t.gm.c1, ∑ x_1 ∈ range t.gm.c1, ξ x * ξ x_1 * if x = x_1 then V i✝ 0 ^ 2 else 0;  i : Fin t.par.d1;  a✝ : i ∈ univ  ⊢ ∑ x, v (io ↑x, io ↑i) ^ 2 ≤ ∑ x, v (x, io ↑i) ^ 2 -/ exact sum_io_le (F := fun i => v (i, _) ^ 2) D.2.1 fun _ => sq_nonneg _

lemma Blk_gram.sound (r : Blk_gram m i w p q o t s n k) : Blk (wts w).w (sem p) (sem q) (om o 0 0) (nv i 0) := fun μ x y => by
  --> ⊢ 0 ≤ ↑(nv i 0) * qf (Sem.gram (wts w).w 6 (sem p) (ctx id μ)) x + ↑(nv i 0) * qf (Sem.gram (flip (wts w).w) 6 (sem q).rev (ctx gl μ)) y + 2 * (fun i => om o 0 0 i.2 i.1) ⬝ᵥ Gap.outer x y
  have a := r.swept.1.ge G (ctx id μ) x
  --> a : (quad n (qv m t.gm (min (ctx id μ) 7)) fun x_1 => x (io x_1)) ≤ qf (Sem.gram (wdir w 0) 6 (dir 0 (sem p)) (ctx id μ)) x
  have b := r.swept.2.ge G (ctx gl μ) y
  --> b : (quad n (qv m s.gm (min (ctx gl μ) 7)) fun x => y (io x)) ≤ qf (Sem.gram (wdir w 1) 6 (dir 1 (sem q)) (ctx gl μ)) y
  have l := (r.swept.1.le G 0 0).1
  --> l : n < 65536
  simp only [wdir_eq, dir_eq, min_eq_left ((ctx_le ..).trans (Nat.le_succ 6))] at a b
  --> a : (quad n (qv m t.gm (ctx id μ)) fun x_1 => x (io x_1)) ≤ qf (Sem.gram (wts w).w 6 (sem p) (ctx id μ)) x
  --> b : (quad n (qv m s.gm (ctx gl μ)) fun x => y (io x)) ≤ qf (Sem.gram (flip (wts w).w) 6 (sem q).rev (ctx gl μ)) y
  have P := r.psd _ (Nat.lt_succ_of_le (ctx_le id μ))
  --> P : Psd m (k + ctx id μ) (n + n) fun x x' => if x < n then V i 0 * qv m t.gm (ctx id μ) x x' else if x' < n then opv o (x - n) 0 x' 0 else V i 0 * qv m s.gm (glN (ctx id μ)) (x - n) (x' - n)
  rw [show glN (ctx id μ) = ctx gl μ by rw [ctx, ctx]; split; exact glN_eq _; simp [glN.e]] at P
  --> P : Psd m (k + ctx id μ) (n + n) fun x x' => if x < n then V i 0 * qv m t.gm (ctx id μ) x x' else if x' < n then opv o (x - n) 0 x' 0 else V i 0 * qv m s.gm (ctx gl μ) (x - n) (x' - n)
  grw [← a, ← b]
  --> ⊢ 0 ≤ ((↑(nv i 0) * quad n (qv m t.gm (ctx id μ)) fun x_1 => x (io x_1)) + ↑(nv i 0) * quad n (qv m s.gm (ctx gl μ)) fun x => y (io x)) + …
  refine (P.le (g := fun x y => if x < n then if y < n then V i 0 * qv m t.gm (ctx id μ) x y else opv o (y - n) 0 x 0 else
    if y < n then opv o (x - n) 0 y 0 else V i 0 * qv m s.gm (ctx gl μ) (x - n) (y - n)) ?_ ?_
    fun j => if j < n then x (io j) else y (io (j - n))).trans_eq ?_
  --> ⊢ ∀ (x y : ℕ), (if x < n then if y < n then V i 0 * qv m t.gm (ctx id μ) x y else opv o (y - n) 0 x 0 else if y < n then opv o (x - n) 0 y 0 else V i 0 * qv m s.gm (ctx gl μ) (x - n) (y - n)) = if y < n then if x < n then V i 0 * qv m t.gm (ctx id μ) y x else opv o (x - n) 0 y 0 else if x < n then opv o (y - n) 0 x 0 else V i 0 * qv m s.gm (ctx gl μ) (y - n) (x - n)
  iterate 2 clear * -; intros; split_ifs <;> first | omega | simp [qv_comm]
  --> ⊢ (quad (n + n) (fun x y => if x < n then if y < n then V i 0 * qv m t.gm (ctx id μ) x y else opv o (y - n) 0 x 0 else if y < n then opv o (x - n) 0 y 0 else V i 0 * qv m s.gm (ctx gl μ) (x - n) (y - n)) fun j => if j < n then x (io j) else y (io (j - n))) = …
  rw [dotProduct, Fintype.sum_prod_type, sum_io l fun _ h => by simp [om, opv.e, r.box, r.box.2.2.trans h], sum_comm,
    sum_io l fun _ h => by simp [om, opv.e, r.box, r.box.2.1.trans h], two_mul]
  --> ⊢ … = … + (∑ i, ∑ x_1, om o 0 0 (io ↑x_1, io ↑i).2 (io ↑x_1, io ↑i).1 * Gap.outer x y (io ↑x_1, io ↑i) + ∑ i, ∑ x_1, om o 0 0 (io ↑x_1, io ↑i).2 (io ↑x_1, io ↑i).1 * Gap.outer x y (io ↑x_1, io ↑i))
  nth_rw 1 [sum_comm]
  --> ⊢ … = … + (∑ y_1, ∑ x_1, om o 0 0 (io ↑y_1, io ↑x_1).2 (io ↑y_1, io ↑x_1).1 * Gap.outer x y (io ↑y_1, io ↑x_1) + …)
  simp [quad, sum_range_add, sum_range (n := n), mul_sum, ← sum_add_distrib]
  sums 0 0; simp [om, Gap.outer, io_val ((Fin.prop _).trans l)]; /-> x✝³ : Fin n;  x✝² : x✝³ ∈ univ;  x✝¹ : Fin n;  x✝ : x✝¹ ∈ univ  ⊢ (long) -/ ring

end
end Numerics

end

section -- S.Ring



/-! A rectangle cut into two halves, with hard letters on the cut. The boundary of a half is `L ++ U ++ R`. -/

namespace Sem
open Finset Matrix Gap
noncomputable section
set_option maxHeartbeats 200000

variable {a e h k n : ℕ} {c g : Z4} {x y : Lt} {L R L' R' : Wd}

def sect (n : ℕ) (c : Z4) (x y) := c + ch x + ch y + (2 * n + 1)
def sec (n : ℕ) (L U R : Wd) := chg U + chg L + chg R + L.length * (2 * n + 1)
lemma sec_cons {U} : sec n (x :: L) U (R ++ [y]) = sect n (sec n L U R) x y := by simp [sec, sect]; /-> ⊢ chg U + (ch x + chg L) + (chg R + ch y) + (↑(List.length L) + 1) * (2 * ↑n + 1) = chg U + chg L + chg R + ↑(List.length L) * (2 * ↑n + 1) + ch x + ch y + (2 * ↑n + 1) -/ ring
def Sup (c) (φ : ws n → ℝ) := ∀ v, φ v ≠ 0 → chg (bar v) = c
def IsNull (N : ws n → ℝ) := ∀ a b (u : ws n), ∑ v : ws n, line Tet.hard a u b v * N v = 0
def Good (c) (φ : ws n → ℝ) := Sup c φ ∧ ∀ N, IsNull N → φ ⬝ᵥ N = 0

lemma sum_snoc (f : Wd → ℝ) : ∑ R ∈ ws (k + 1), f R = ∑ R ∈ ws k, ∑ y, f (R ++ [y]) := by simp [sum_words_add, sum_words_succ 0]

def tally (ω : Weights) (a e n k : ℕ) (c g) (x y : Lt) (F : Wd → ws n → Wd → ℝ) := ∑ L ∈ ws k, ∑ U : ws n, ∑ R ∈ ws k,
  (if chg (if e = 0 then R else L) = c ∧ sec n L U R = g then 1 else 0) *
    (run ω.w (if e = 0 then a else 7) U (if e = 0 then 7 else a) * run ω.w x L 6 * run ω.w 6 R y) * F L U R

variable {ω : Weights} {F G : Wd → ws n → Wd → ℝ}

lemma tally_mono (h : ∀ L ∈ ws k, ∀ U : ws n, ∀ R ∈ ws k, sec n L U.1 R = g → F L U R ≤ G L U R) :
    tally ω a e n k c g x y F ≤ tally ω a e n k c g x y G := by
  simp only [tally, ite_mul, zero_mul, ← sum_filter]; gcongr with L p U _ R q; /-> L : List Lt;  p : L ∈ ws k;  U : ↥(ws n);  a✝ : U ∈ univ;  R : List Lt;  q : R ∈ {a ∈ ws k | chg (if e = 0 then a else L) = c ∧ sec n L (↑U) a = g}  ⊢ F L U R ≤ G L U R -/ exact h L p U R (mem_filter.1 q).1 (mem_filter.1 q).2.2
@[simp] lemma tally_zero : tally ω a e n k c g x y 0 = 0 := by simp [tally]
lemma tally_sum (F : Fin h → Wd → ws n → Wd → ℝ) : tally ω a e n k c g x y (fun L U R => ∑ z, F z L U R) = ∑ z, tally ω a e n k c g x y (F z) := by
  simp only [tally, mul_sum]; sums 3; /-> x✝¹ : Fin h;  x✝ : x✝¹ ∈ univ  ⊢ (long) -/ rfl

lemma tally_succ (h : e < 2) : tally ω a e n (k + 1) c g x y F = ∑ s : Lt, ω.w x s * ∑ t : Lt, ω.w t y *
    tally ω a e n k (c - (if 1 = e then ch s else 0) - if 0 = e then ch t else 0) (g - (2 * n + 1) - ch s - ch t) s t fun L U R => F (s :: L) U (R ++ [t]) := by
  rw [tally, sum_words_succ]
  --> ⊢ ∑ e_1, ∑ w ∈ ws k, ∑ U, ∑ R ∈ ws (k + 1), (if chg (if e = 0 then R else e_1 :: w) = c ∧ sec n (e_1 :: w) (↑U) R = g then 1 else 0) * (↑(run ω.w (if e = 0 then a else 7) (↑U) (if e = 0 then 7 else a)) * ↑(run ω.w (↑x) (e_1 :: w) 6) * ↑(run ω.w 6 R ↑y)) * F (e_1 :: w) U R = …
  simp only [tally, sum_snoc, mul_sum]
  sums 0 3 0 0 0
  --> x✝⁸ : x✝⁹ ∈ univ;  x✝⁶ : x✝⁷ ∈ univ;  x✝⁵ : List Lt;  x✝⁴ : x✝⁵ ∈ ws k;  x✝³ : ↥(ws n)
  --> x✝² : x✝³ ∈ univ;  x✝¹ : List Lt;  x✝ : x✝¹ ∈ ws k  ⊢ (long)
  interval_cases e <;> simp [sec_cons, sect] <;> exact if_congr (by grind only) (by ring) rfl

variable [S : Soft]

def mixed (n : ℕ) (x y : Lt) : Mat (ws n) (ws n) := of fun u v => S.c ^ n * cj univ S.A (line Tet.hard · u · v) (gl x) y
def basis (n : ℕ) : Mat (ws n) (ws n) := of fun u v => tp (flip S.A) u v
def rows (n : ℕ) (L R : Wd) : Mat (ws n) (ws n) := of fun u s => grid V n (bar L) u R s
def half (n L R) := rows n L R * basis n

@[simp] lemma basis_sq : basis n * basis n = 1 := by
  ext u v; /-> u v : ↥(ws n)  ⊢ (basis n * basis n) u v = 1 u v -/ simpa [← sum_attach (ws n), ind_eq] using! S.inv'.tp u u.2 v v.2
lemma dag_basis : dag (basis n) = basis n := by
  ext ⟨u, p⟩ ⟨v, q⟩
  --> u : List Lt;  p : u ∈ ws n;  v : List Lt;  q : v ∈ ws n
  --> ⊢ dag (basis n) ⟨u, p⟩ ⟨v, q⟩ = basis n ⟨u, p⟩ ⟨v, q⟩
  change tp _ (bar v) (bar u) = tp _ u v
  --> ⊢ tp (flip Soft.A) (bar v) (bar u) = tp (flip Soft.A) u v
  rw [tp, bar, bar, ← List.reverse_zipWith (by grind), List.prod_reverse, List.zipWith_comm]; simp [flip, S.sym _ (gl _)]; /-> ⊢ (List.zipWith (fun a b => Soft.A b a) u v).prod = tp (flip Soft.A) u v -/ rfl
lemma rows_nil : rows n [] [] = 1 := by ext; /-> i✝ j✝ : ↥(ws n)  ⊢ rows n [] [] i✝ j✝ = 1 i✝ j✝ -/ simp [rows, one_apply, ind_eq]
lemma rows_append (h : L.length = R.length) : rows n (L' ++ L) (R ++ R') = rows n L R * rows n L' R' := by
  ext; /-> i✝ j✝ : ↥(ws n)  ⊢ rows n (L' ++ L) (R ++ R') i✝ j✝ = (rows n L R * rows n L' R') i✝ j✝ -/ simp [rows, grid, pile_append, h, mul_apply, ← sum_attach (ws n)]
lemma dag_rows (h : L.length = R.length) : dag (rows n L R) = rows n R L := by
  ext; simp [dag, rows]; /-> i✝ j✝ : ↥(ws n)  ⊢ grid V n (bar L) (bar ↑j✝) R (bar ↑i✝) = grid V n (bar R) (↑i✝) L ↑j✝ -/ rw [grid_rot rfl, grid_rot (n := n)] <;> simp [h]
lemma rows_one : rows n [x] [y] = basis n * mixed n x y * basis n := by
  ext u v
  --> u v : ↥(ws n)  ⊢ rows n [x] [y] u v = (basis n * mixed n x y * basis n) u v
  refine .trans (by simp [rows]) ((S.line (gl x) (mem_univ _) u u.2 y (mem_univ _) v v.2).trans ?_)
  --> ⊢ Soft.c ^ n * cj univ Soft.A (fun i j => cj (ws n) (tp (flip Soft.A)) (fun x => line Tet.hard i x j) ↑u ↑v) (gl x) y = …
  simp only [cj, cl, mul_apply, mixed, basis, of_apply, mul_sum, sum_mul, ← sum_coe_sort (ws n)]
  --> ⊢ ∑ x_1, ∑ x_2, ∑ x_3, ∑ i, Soft.c ^ n * (Soft.A (gl x) x_1 * Soft.A x_2 y * (tp (flip Soft.A) ↑u ↑x_3 * tp (flip Soft.A) ↑i ↑v * line Tet.hard x_1 (↑x_3) x_2 ↑i)) = ∑ j, ∑ x_1, ∑ x_2, ∑ i, tp (flip Soft.A) ↑u ↑x_1 * (Soft.c ^ n * (Soft.A (gl x) x_2 * Soft.A i y * line Tet.hard x_2 (↑x_1) i ↑j)) * tp (flip Soft.A) ↑j ↑v
  sums 3 2 0 0; /-> x✝⁶ : x✝⁷ ∈ univ;  x✝⁴ : x✝⁵ ∈ univ;  x✝² : x✝³ ∈ univ;  x✝ : x✝¹ ∈ univ  ⊢ Soft.c ^ n * (Soft.A (gl x) x✝³ * Soft.A x✝¹ y * (tp (flip Soft.A) ↑u ↑x✝⁵ * tp (flip Soft.A) ↑x✝⁷ ↑v * line Tet.hard x✝³ (↑x✝⁵) x✝¹ ↑x✝⁷)) = tp (flip Soft.A) ↑u ↑x✝⁵ * (Soft.c ^ n * (Soft.A (gl x) x✝³ * Soft.A x✝¹ y * line Tet.hard x✝³ (↑x✝⁵) x✝¹ ↑x✝⁷)) * tp (flip Soft.A) ↑x✝⁷ ↑v -/ ring
lemma mixed_eq : mixed n x y = basis n * half n [x] [y] := by simp [half, rows_one, mul_assoc]; /-> ⊢ mixed n x y = basis n * (basis n * mixed n x y) -/ simp [← mul_assoc]
lemma dag_mixed : dag (mixed n x y) = mixed n y x := by simp [mixed_eq, half, dag_basis, dag_rows, mul_assoc]
lemma half_cons (h : L.length = R.length) : half n (x :: L) (R ++ [y]) = half n L R * mixed n x y := by
  rw [half, ← List.singleton_append, rows_append h]; /-> ⊢ rows n L R * rows n [x] [y] * basis n = half n L R * mixed n x y -/ simp [rows_one, half, mul_assoc]

lemma sup_basis (u) : Sup (chg u.1) (basis n u) := by
  suffices ∀ u ∈ ws n, ∀ v ∈ ws n, tp (flip S.A) u v ≠ 0 → chg (bar v) = chg u from fun v => this _ u.2 _ v.2
  --> ⊢ ∀ u ∈ ws n, ∀ v ∈ ws n, tp (flip Soft.A) u v ≠ 0 → chg (bar v) = chg u
  clear u
  induction n <;> rintro (_ | _) p (_ | _) q <;> simp at p q <;> simp
  --> a✝ : ∀ u ∈ ws n✝, ∀ v ∈ ws n✝, tp (flip Soft.A) u v ≠ 0 → chg (bar v) = chg u;  head✝¹ : Lt
  --> tail✝¹ : List Lt;  head✝ : Lt;  tail✝ : List Lt;  p : tail✝¹.length = n✝;  q : tail✝.length = n✝
  --> ⊢ ¬flip Soft.A head✝¹ head✝ = 0 → ¬tp (flip Soft.A) tail✝¹ tail✝ = 0 → chg (bar tail✝) + ch (gl head✝) = ch head✝¹ + chg tail✝¹
  rename_i ih _ _ _ _
  --> ih : ∀ u ∈ ws n✝, ∀ v ∈ ws n✝, tp (flip Soft.A) u v ≠ 0 → chg (bar v) = chg u
  exact fun a b => by rw [S.graded a, add_comm, ih _ (mem_words.2 p) _ (mem_words.2 q) b]
lemma sup_half (u) : Sup (sec n L u.1 R) (half n L R u) := fun v h => by
  --> ⊢ chg (bar ↑v) = sec n L (↑u) R
  obtain ⟨s, -, h⟩ := exists_ne_zero_of_sum_ne_zero h
  --> s : ↥(ws n);  h : (fun j => rows n L R u j) s * (fun j => basis n j v) s ≠ 0
  have := grid_charge (left_ne_zero_of_mul h) u.2
  --> this : chg (bar L) + chg ↑s = chg R + chg ↑u + ↑(List.length (bar L)) * (↑n * 2)
  rw [sup_basis s v (right_ne_zero_of_mul h), sec]
  --> ⊢ chg ↑s = chg ↑u + chg L + chg R + ↑(List.length L) * (2 * ↑n + 1)
  simp only [chg_bar, length_bar] at this; clear * - this; /-> this : 3 * ↑(List.length L) - chg L + chg ↑s = chg R + chg ↑u + ↑(List.length L) * (↑n * 2) -/ grind only

lemma IsNull.mixed {N} (h : IsNull N) : mixed n x y *ᵥ N = 0 := by
  ext u
  --> u : ↥(ws n)  ⊢ (Sem.mixed n x y *ᵥ N) u = 0 u
  simp only [mulVec, dotProduct, Sem.mixed, of_apply, cj, cl, mul_sum, sum_mul, sum_comm (γ := ws n)]
  --> ⊢ ∑ x_1, ∑ y_1, ∑ x_2, Soft.c ^ n * (Soft.A (gl x) x_1 * Soft.A y_1 y * line Tet.hard x_1 (↑u) y_1 ↑x_2) * N x_2 = 0 u
  simp only [mul_assoc, ← mul_sum, h _]; /-> ⊢ Soft.c ^ n * ∑ i, Soft.A (gl x) i * ∑ i, Soft.A i y * 0 = 0 u -/ simp

lemma good_mixed (u) : Good (sect n (chg (bar u.1)) x y) (mixed n x y u) := by
  refine ⟨fun v h => ?_, fun _ h => congrFun h.mixed u⟩
  --> v : ↥(ws n);  h : mixed n x y u v ≠ 0  ⊢ chg (bar ↑v) = sect n (chg (bar ↑u)) x y
  rw [mixed_eq] at h
  --> h : (basis n * half n [x] [y]) u v ≠ 0
  obtain ⟨s, -, h⟩ := exists_ne_zero_of_sum_ne_zero h
  --> s : ↥(ws n);  h : (fun j => basis n u j) s * (fun j => half n [x] [y] j v) s ≠ 0
  simp [sup_half s v (right_ne_zero_of_mul h), chg_bar (a := u), ← sup_basis u s (left_ne_zero_of_mul h), chg_bar (a := s), sec, sect]
lemma good_half (p : L ∈ ws (k + 1)) (q : R ∈ ws (k + 1)) (u) : Good (sec n L u.1 R) (half n L R u) := by
  refine ⟨sup_half u, fun N h => congrFun (f := half n L R *ᵥ N) (g := 0) ?_ u⟩
  --> N : ↥(ws n) → ℝ;  h : IsNull N  ⊢ half n L R *ᵥ N = 0
  cases L <;> cases R using List.reverseRec <;> simp at p q
  --> head✝ : Lt;  tail✝ l✝ : List Lt;  a✝¹ : Lt
  --> a✝ : l✝ ++ [a✝¹] = l✝ → half n (head✝ :: tail✝) (l✝ ++ [a✝¹]) *ᵥ N = 0;  p : tail✝.length = k
  --> q : l✝.length = k  ⊢ half n (head✝ :: tail✝) (l✝ ++ [a✝¹]) *ᵥ N = 0
  rw [half_cons (by omega), ← mulVec_mulVec, h.mixed, mulVec_zero]

def defect (n) (u f : Ch) (L R) (U W : ws n) := rows n L R U (turn W) - 4 * trace (u L * f (U ++ (R ++ W)))

lemma half_glue (p : L.length = R.length) (q : L'.length = R'.length) (u v) :
    ∑ s, half n L R u s * half n L' R' v (turn s) = rows n (R' ++ L) (R ++ L') u (turn v) := by
  rw [show rows n _ _ = half n L R * dag (half n L' R') by simp [half, dag_basis, dag_rows q, rows_append p, mul_assoc, ← mul_assoc (basis n)], mul_apply]
  --> ⊢ ∑ s, half n L R u s * half n L' R' v (turn s) = ∑ j, half n L R u j * dag (half n L' R') j (turn v)
  simp [dag, Turn.inv v]

lemma junk_eq {u f} : ω.N a n 7 (ω.junk (h + (k + 1)) u f c) = ∑ d, ∑ g, ∑ x, ∑ y, tally ω a 1 n k d g x y fun L' W R' =>
    tally ω a 0 n h (c - d - ch x) (3 * n - sect n g x y) y x fun L U R => defect n u f (R' ++ y :: L) (R ++ x :: L') U W ^ 2 := by
  trans ∑ U : ws n, ∑ W : ws n, ∑ L ∈ ws (k + (h + 1)), ∑ R ∈ ws (h + (k + 1)), (if chg R = c ∧ sec n L U R + chg W + n = 0 then 1 else 0) *
    (run ω.w a U 7 * run ω.w 7 W a * (ω.sf L * ω.sf R * defect n u f L R U W) ^ 2)
  --> ⊢ … = ∑ U, ∑ W, ∑ L ∈ ws (k + (h + 1)), ∑ R ∈ ws (h + (k + 1)), (if chg R = c ∧ sec n L (↑U) R + chg ↑W + ↑n = 0 then 1 else 0) * (↑(run ω.w a (↑U) 7) * ↑(run ω.w 7 (↑W) a) * (ω.sf L * ω.sf R * defect n u f L R U W) ^ 2)
  · rw [add_left_comm k]; generalize h + _ = h
    --> ⊢ ω.N a n 7 (ω.junk h u f c) = ∑ U, ∑ W, ∑ L ∈ ws h, ∑ R ∈ ws h, …
    simp only [Weights.N, sum_words_zip, hs, mul_sum, ← sum_coe_sort (ws _)]
    --> ⊢ ∑ i, ∑ i_1, ∑ x, ∑ i_2, ↑(ω.wt a ((↑i).zip ↑i_1) (7, 7)) * ω.junk h u f c ((↑i).zip ↑i_1) x i_2 ^ 2 = ∑ x, ∑ x_1, ∑ i, ∑ i_1, (if chg ↑i_1 = c ∧ sec n ↑i ↑x ↑i_1 + chg ↑x_1 + ↑n = 0 then 1 else 0) * (↑(run ω.w a (↑x) 7) * ↑(run ω.w 7 (↑x_1) a) * (ω.sf ↑i * ω.sf ↑i_1 * defect n u f (↑i) (↑i_1) x x_1) ^ 2)
    sums 0; refine sum_turned fun W => sum_turned fun L => ?_; sums 0
    --> x✝³ : ↥(ws n);  x✝² : x✝³ ∈ univ;  W : ↥(ws n);  L x✝¹ : ↥(ws h);  x✝ : x✝¹ ∈ univ
    --> ⊢ ↑(ω.wt a ((↑x✝³).zip ↑(turn W)) (7, 7)) * ω.junk h u f c ((↑x✝³).zip ↑(turn W)) (turn L) x✝¹ ^ 2 = (if chg ↑x✝¹ = c ∧ sec n ↑L ↑x✝³ ↑x✝¹ + chg ↑W + ↑n = 0 then 1 else 0) * (↑(run ω.w a (↑x✝³) 7) * ↑(run ω.w 7 (↑W) a) * (ω.sf ↑L * ω.sf ↑x✝¹ * defect n u f (↑L) (↑x✝¹) x✝³ W) ^ 2)
    simp [Weights.junk, proj, ← ite_and, Weights.wt, List.map_fst_zip, List.map_snd_zip, shift]
    --> ⊢ (if chg ↑x✝¹ = c ∧ chg (bar ↑L) = c + (chg ↑x✝³ - chg (bar ↑W) + ↑h * (↑n * 2)) then … * (ω.M h ((↑x✝³).zip (bar ↑W)) (turn L) x✝¹ - 4 * (ω.right h u.f * ω.left h f.f ((↑x✝³).zip (bar ↑W))) (turn L) x✝¹) ^ 2 else 0) = if chg ↑x✝¹ = c ∧ sec n ↑L ↑x✝³ ↑x✝¹ + chg ↑W + ↑n = 0 then ↑(run ω.w a (↑x✝³) 7) * ↑(run ω.w 7 (↑W) a) * … else 0
    refine if_congr (and_congr_right fun e => ?_) ?_ rfl
    --> e : chg ↑x✝¹ = c
    --> ⊢ chg (bar ↑L) = c + (chg ↑x✝³ - chg (bar ↑W) + ↑h * (↑n * 2)) ↔ sec n ↑L ↑x✝³ ↑x✝¹ + chg ↑W + ↑n = 0
    · rw [eq_comm, ← sub_eq_zero, ← e]; congr! 1; simp [sec, chg_bar]; /-> ⊢ chg ↑x✝¹ + (chg ↑x✝³ - (3 * ↑n - chg ↑W) + ↑h * (↑n * 2)) - (3 * ↑h - chg ↑L) = chg ↑x✝³ + chg ↑L + chg ↑x✝¹ + ↑h * (2 * ↑n + 1) + chg ↑W + ↑n -/ grind only
    --> ⊢ ↑(run ω.w a (↑x✝³) 7) * ↑(run ω.w 7 (↑W) a) * (ω.M h ((↑x✝³).zip (bar ↑W)) (turn L) x✝¹ - 4 * (ω.right h u.f * ω.left h f.f ((↑x✝³).zip (bar ↑W))) (turn L) x✝¹) ^ 2 = ↑(run ω.w a (↑x✝³) 7) * ↑(run ω.w 7 (↑W) a) * (ω.sf ↑L * ω.sf ↑x✝¹ * defect n u f (↑L) (↑x✝¹) x✝³ W) ^ 2
    congr 2
    --> ⊢ … - … = ω.sf ↑L * ω.sf ↑x✝¹ * defect n u f (↑L) (↑x✝¹) x✝³ W
    simp [defect, mul_sub, rows, Weights.M, Weights.right, Weights.left, dag, mul_apply, trace, Fintype.sum_prod_type, mul_sum, List.map_fst_zip, List.map_snd_zip]
    --> ⊢ ω.sf ↑L * (grid V n (bar ↑L) (↑x✝³) (↑x✝¹) (bar ↑W) * ω.sf ↑x✝¹) - ∑ x, ∑ i, 4 * (u.f (↑L) i x * ω.sf ↑L * (f.f (↑x✝³ ++ (↑x✝¹ ++ ↑W)) x i * ω.sf ↑x✝¹)) = ω.sf ↑L * ω.sf ↑x✝¹ * grid V n (bar ↑L) (↑x✝³) (↑x✝¹) (bar ↑W) - ∑ x, ∑ i, ω.sf ↑L * ω.sf ↑x✝¹ * (4 * (u.f (↑L) x i * f.f (↑x✝³ ++ (↑x✝¹ ++ ↑W)) i x))
    congr 1; ring; sums 1 0; /-> x✝⁶ : x✝⁷ ∈ univ;  x✝⁴ : x✝⁵ ∈ univ;  x✝³ x✝¹ : I  ⊢ 4 * (u.f (↑L) x✝³ x✝¹ * ω.sf ↑L * (f.f (↑x✝⁷ ++ (↑x✝⁵ ++ ↑W)) x✝¹ x✝³ * ω.sf ↑x✝⁵)) = ω.sf ↑L * ω.sf ↑x✝⁵ * (4 * (u.f (↑L) x✝³ x✝¹ * f.f (↑x✝⁷ ++ (↑x✝⁵ ++ ↑W)) x✝¹ x✝³)) -/ ring
  --> ⊢ ∑ U, ∑ W, ∑ L ∈ ws (k + (h + 1)), ∑ R ∈ ws (h + (k + 1)), (if chg R = c ∧ sec n L (↑U) R + chg ↑W + ↑n = 0 then 1 else 0) * (↑(run ω.w a (↑U) 7) * ↑(run ω.w 7 (↑W) a) * (ω.sf L * ω.sf R * defect n u f L R U W) ^ 2) = …
  simp only [tally.eq_1 ω a 1, sum_comm (γ := Z4) (α := Lt), sum_comm (γ := Z4) (α := Wd), sum_comm (γ := Z4) (α := ws n)]
  --> ⊢ … = ∑ x, ∑ x_1, ∑ x_2 ∈ ws k, ∑ x_3, ∑ y ∈ ws k, ∑ x_4, ∑ x_5, (if chg (if 1 = 0 then y else x_2) = x_4 ∧ sec n x_2 (↑x_3) y = x_5 then 1 else 0) * (↑(run ω.w (if 1 = 0 then a else 7) (↑x_3) (if 1 = 0 then 7 else a)) * ↑(run ω.w (↑x) x_2 6) * ↑(run ω.w 6 y ↑x_1)) * tally ω a 0 n h (c - x_4 - ch x) (3 * ↑n - sect n x_5 x x_1) x_1 x fun L U R => defect n u f (y ++ x_1 :: L) (R ++ x :: x_2) U x_3 ^ 2
  conv_rhs => simp only [ite_and, ite_mul, zero_mul, sum_ite_irrel, sum_const_zero, sum_ite_eq, mem_univ, ite_true]
  --> ⊢ … = ∑ x, ∑ x_1, ∑ x_2 ∈ ws k, ∑ x_3, ∑ x_4 ∈ ws k, 1 * (… * ↑(run ω.w 6 x_4 ↑x_1)) * tally ω a 0 n h (c - chg (if 1 = 0 then x_4 else x_2) - ch x) (3 * ↑n - sect n (sec n x_2 (↑x_3) x_4) x x_1) x_1 x fun L U R => defect n u f (x_4 ++ x_1 :: L) (R ++ x :: x_2) U x_3 ^ 2
  simp only [↓sum_words_add k (h + 1), ↓sum_words_add h (k + 1), sum_words_succ, tally, mul_sum, ← sum_coe_sort (ws h), ← sum_coe_sort (ws k)]
  sums 6 3 5 1 1 1 0 0
  --> x✝¹⁵ : Lt;  x✝¹⁴ : x✝¹⁵ ∈ univ;  x✝¹³ : Lt;  x✝¹² : x✝¹³ ∈ univ;  x✝¹¹ : ↥(ws k);  x✝¹⁰ : x✝¹¹ ∈ univ
  --> x✝⁹ : ↥(ws n);  x✝⁸ : x✝⁹ ∈ univ;  x✝⁷ : ↥(ws k);  x✝⁶ : x✝⁷ ∈ univ;  x✝⁵ : ↥(ws h);  x✝⁴ : x✝⁵ ∈ univ
  --> x✝³ : ↥(ws n);  x✝² : x✝³ ∈ univ;  x✝¹ : ↥(ws h);  x✝ : x✝¹ ∈ univ  ⊢ (long)
  simp [mul_pow]; refine if_congr (and_congr (by grind only) ?_) (by ring) rfl
  --> ⊢ sec n (↑x✝⁷ ++ x✝¹³ :: ↑x✝⁵) (↑x✝³) (↑x✝¹ ++ x✝¹⁵ :: ↑x✝¹¹) + chg ↑x✝⁹ + ↑n = 0 ↔ sec n ↑x✝⁵ ↑x✝³ ↑x✝¹ = 3 * ↑n - sect n (sec n ↑x✝¹¹ ↑x✝⁹ ↑x✝⁷) x✝¹⁵ x✝¹³
  rw [← sub_eq_zero (b := _ - _)]; congr! 1; simp [sec, sect]; /-> ⊢ chg ↑x✝³ + (chg ↑x✝⁷ + (ch x✝¹³ + chg ↑x✝⁵)) + (chg ↑x✝¹ + (ch x✝¹⁵ + chg ↑x✝¹¹)) + (↑k + (↑h + 1)) * (2 * ↑n + 1) + chg ↑x✝⁹ + ↑n = chg ↑x✝³ + chg ↑x✝⁵ + chg ↑x✝¹ + ↑h * (2 * ↑n + 1) - (3 * ↑n - (chg ↑x✝⁹ + chg ↑x✝¹¹ + chg ↑x✝⁷ + ↑k * (2 * ↑n + 1) + ch x✝¹⁵ + ch x✝¹³ + (2 * ↑n + 1))) -/ grind only

end
end Sem

end

section -- R.Frames



/-! The reduced coordinates of a half. -/

namespace Numerics
open Finset Matrix Gap Sem
open Prob (sum_range_mul)
noncomputable section
set_option maxHeartbeats 200000

variable {a b e j k n r : ℕ} {c d g : Z4} {x y : Lt} {φ ψ : ws n → ℝ}

@[simp] def enc : Wd → ℕ
  | [] => 0
  | e :: u => enc u * 6 + e

lemma sum_enc (f : ℕ → ℝ) : ∑ i ∈ range (6 ^ n), f i = ∑ u : ws n, f (enc u) := by
  rw [sum_coe_sort _ (f <| enc ·)]
  --> ⊢ ∑ i ∈ range (6 ^ n), f i = ∑ i ∈ ws n, f (enc i)
  induction n generalizing f <;> simp [pow_succ, sum_range_mul, sum_words_succ, *]; /-> a✝ : ∀ (f : ℕ → ℝ), ∑ i ∈ range (6 ^ n✝), f i = ∑ i ∈ ws n✝, f (enc i)  ⊢ ∑ i ∈ ws n✝, ∑ j ∈ range 6, f (enc i * 6 + j) = ∑ e, ∑ w ∈ ws n✝, f (enc w * 6 + ↑e) -/ rw [sum_comm, sum_range]
lemma enc_lt (u : ws n) : enc u < 6 ^ n := by
  obtain ⟨u, h⟩ := u; cases mem_words.1 h; dsimp only; clear h
  --> u : List Lt  ⊢ enc u < 6 ^ u.length
  induction u <;> simp; /-> head✝ : Lt;  tail_ih✝ : enc tail✝ < 6 ^ tail✝.length  ⊢ enc tail✝ * 6 + ↑head✝ < 6 ^ (tail✝.length + 1) -/ omega
lemma enc_inj {u v : ws n} : enc u = enc v ↔ u = v := by
  obtain ⟨⟨u, p⟩, v, q⟩ := u, v
  --> u : List Lt;  p : u ∈ ws n;  v : List Lt;  q : v ∈ ws n
  --> ⊢ enc ↑⟨u, p⟩ = enc ↑⟨v, q⟩ ↔ ⟨u, p⟩ = ⟨v, q⟩
  rw [Subtype.mk_eq_mk]; dsimp only
  --> ⊢ enc u = enc v ↔ u = v
  induction n generalizing u v <;> cases u <;> cases v <;> simp at p q <;> simp
  --> a✝ : ∀ u ∈ ws n✝, ∀ v ∈ ws n✝, enc u = enc v ↔ u = v;  head✝¹ head✝ : Lt;  p : tail✝¹.length = n✝
  --> q : tail✝.length = n✝
  --> ⊢ enc tail✝¹ * 6 + ↑head✝¹ = enc tail✝ * 6 + ↑head✝ ↔ head✝¹ = head✝ ∧ tail✝¹ = tail✝
  rename_i ih _ _ _ _
  --> ih : ∀ u ∈ ws n✝, ∀ v ∈ ws n✝, enc u = enc v ↔ u = v
  rw [← ih _ (mem_words.2 p) _ (mem_words.2 q), ← Fin.val_inj]; /-> ⊢ enc tail✝¹ * 6 + ↑head✝¹ = enc tail✝ * 6 + ↑head✝ ↔ ↑head✝¹ = ↑head✝ ∧ enc tail✝¹ = enc tail✝ -/ omega

def st (c g : Z4) (x y : Lt) := ((c.val * 4 + g.val) * 6 + x) * 6 + y
@[simp] lemma st_eq : st c g x y / 144 = c.val ∧ st c g x y / 36 % 4 = g.val ∧ st c g x y / 6 % 6 = x ∧ st c g x y % 6 = y ∧
    st c g x y % 144 = st 0 g x y ∧ st c g x y < 576 := by have := c.val_lt; have := g.val_lt; simp only [st, ZMod.val_zero]; /-> this✝ : ZMod.val c < 4;  this : ZMod.val g < 4  ⊢ (long) -/ omega
@[simp] lemma st_zero : st 0 g x y / 36 = g.val := by simp [st]; /-> ⊢ ((ZMod.val g * 6 + ↑x) * 6 + ↑y) / 36 = ZMod.val g -/ omega
lemma sum_st (f : ℕ → ℝ) : ∑ i ∈ range 576, f i = ∑ c, ∑ g, ∑ x, ∑ y, f (st c g x y) := by
  rw [show 576 = 4 * 4 * 6 * 6 from rfl]; /-> ⊢ ∑ i ∈ range (4 * 4 * 6 * 6), f i = ∑ c, ∑ g, ∑ x, ∑ y, f (st c g x y) -/ simp only [↓sum_range_mul, sum_val, sum_range (n := 6), st]

lemma chgN_eq (u : ws n) : chgN n (enc u) = (chg u).val ∧ barN n (enc u) = enc (bar u) := by
  have (u : Wd) (e : Lt) : enc (u ++ [e]) = enc u + 6 ^ u.length * e := by induction u <;> simp [*]; /-> u : ↥(ws n);  tail✝ : List Lt;  tail_ih✝ : enc (tail✝ ++ [e]) = enc tail✝ + 6 ^ tail✝.length * ↑e  ⊢ (enc tail✝ + 6 ^ tail✝.length * ↑e) * 6 + ↑head✝ = enc tail✝ * 6 + ↑head✝ + 6 ^ (tail✝.length + 1) * ↑e -/ ring
  obtain ⟨u, h⟩ := u; cases mem_words.1 h; dsimp only; clear h
  --> u : List Lt  ⊢ chgN u.length (enc u) = ZMod.val (chg u) ∧ barN u.length (enc u) = enc (bar u)
  induction u <;> rw [chgN.eq_def, barN.eq_def] <;> simp [mod_val, *]
  --> head✝ : Lt
  --> tail_ih✝ : chgN tail✝.length (enc tail✝) = ZMod.val (chg tail✝) ∧ barN tail✝.length (enc tail✝) = enc (bar tail✝)
  --> ⊢ ↑((↑head✝ + 1) / 2) = ch head✝
  simp [show (_ + 1) / 2 = _ from chN_eq _, add_comm]
lemma hchN_eq (u : ws n) : hchN n (enc u) = (chg (bar u)).val := by rw [hchN.e, (chgN_eq u).2]; /-> ⊢ chgN n (enc (bar ↑u)) = ZMod.val (chg (bar ↑u)) -/ exact (chgN_eq (turn u)).1
lemma sector_eq : sector n c.val x y = (sect n c x y).val := by simp [sector.e, mod_val, chN_eq, sect]

def dif (f : ℕ → ℕ) : ℝ := f 0 - f 1
lemma dif_sum {f : ℕ → ℕ → ℕ} : dif (fun s => ∑ i ∈ range n, f s i) = ∑ i ∈ range n, dif (f · i) := by simp [dif]
lemma dif_times {f} : dif (times a · f) = sv a * dif f := by
  obtain h | h := a.mod_two_eq_zero_or_one <;> by_cases z : a = 0 <;> simp [dif, times.e, sv.e, Nat.add_mod, h, z] <;> ring
def spdot (r) (f : ℕ → ℝ) := ∑ t ∈ range (scnt r), sv (sent r t / 2048) * f (sent r t % 2048)
lemma dif_sdot {f} : dif (sdot r · f) = spdot r fun v => dif (f v) := by simp only [sdot.e, dif_sum, dif_times, spdot]
lemma svec_eq : svec r a = spdot r (delta · a) := by rw [svec.e, ← dif, funext (scoef.e r _), dif_sdot]; /-> ⊢ (spdot r fun v => dif fun x' => if x' = 0 ∧ v = a then 1 else 0) = spdot r fun x => delta x a -/ simp [dif]
def fv (n r) (v : ws n) := svec r (enc v)

lemma Short.dot (h : Short n r) (f) : spdot r f = ∑ v : ws n, f (enc v) * fv n r v := by
  simp only [fv, ← sum_enc fun v => f v * svec r v]
  --> ⊢ spdot r f = ∑ i ∈ range (6 ^ n), f i * svec r i
  simp only [svec_eq, spdot, mul_sum, sum_range (n := scnt r)]
  --> ⊢ ∑ i, sv (sent r ↑i / 2048) * f (sent r ↑i % 2048) = ∑ x ∈ range (6 ^ n), ∑ i, f x * (sv (sent r ↑i / 2048) * delta (sent r ↑i % 2048) x)
  symm; sums 1; /-> x✝¹ : Fin (scnt r);  x✝ : x✝¹ ∈ univ  ⊢ ∑ x ∈ range (6 ^ n), f x * (sv (sent r ↑x✝¹ / 2048) * delta (sent r ↑x✝¹ % 2048) x) = sv (sent r ↑x✝¹ / 2048) * f (sent r ↑x✝¹ % 2048) -/ simp [h.lt, mul_comm]

def coord (n e) (c : Z4) (φ : ws n → ℝ) (k) := φ ⬝ᵥ fv n (vector n e (k * 4 + c.val)) / 64
lemma coord_vecMul {X : Mat _ _} : coord n e c (φ ᵥ* X) k = ∑ u, φ u * coord n e c (X u) k := by
  simp only [coord, ← dotProduct_mulVec, mul_div, ← sum_div]; /-> ⊢ φ ⬝ᵥ X *ᵥ fv n (vector n e (k * 4 + ZMod.val c)) / 64 = (∑ i, φ i * X i ⬝ᵥ fv n (vector n e (k * 4 + ZMod.val c))) / 64 -/ rfl

lemma hline_eq {u v} (p : u ∈ ws n) (q : v ∈ ws n) : hline n x (enc u) y (enc v) = 16 ^ n * Sem.line Tet.hard x u y v := by
  have (a b : ℕ) : (if a = 0 then 0 else a * b) = a * b := by simp +contextual
  induction n generalizing x u v <;> cases u <;> cases v <;> simp at p q <;> rw [hline.eq_def] <;> simp only [this]
  --> p q : True
  --> ⊢ ↑(if True then if ↑x = ↑y then 1 else 0 else ∑ x_1 ∈ range 6, hardT ((↑x * 6 + enc [] % 6) * 6 + x_1) (enc [] % 6) * hline (0 - 1) x_1 (enc [] / 6) (↑y) (enc [] / 6)) = 16 ^ 0 * line Tet.hard x [] y []
  · simp [ind_eq, Fin.val_inj]
  --> a✝ : ∀ {x : Lt} {u v : List Lt}, u ∈ ws n✝ → v ∈ ws n✝ → ↑(hline n✝ (↑x) (enc u) (↑y) (enc v)) = 16 ^ n✝ * line Tet.hard x u y v
  --> p : tail✝¹.length = n✝;  q : tail✝.length = n✝
  --> ⊢ ↑(if n✝ + 1 = 0 then if ↑x = ↑y then 1 else 0 else ∑ x_1 ∈ range 6, hardT ((↑x * 6 + enc (head✝¹ :: tail✝¹) % 6) * 6 + x_1) (enc (head✝ :: tail✝) % 6) * hline (n✝ + 1 - 1) x_1 (enc (head✝¹ :: tail✝¹) / 6) (↑y) (enc (head✝ :: tail✝) / 6)) = 16 ^ (n✝ + 1) * line Tet.hard x (head✝¹ :: tail✝¹) y (head✝ :: tail✝)
  · simp [sum_range, hardT_eq, mul_sum, *]; sums 0; rw [Tet.hard]; /-> x✝¹ : Fin 6;  x✝ : x✝¹ ∈ univ  ⊢ ↑(Tet.hardN x head✝¹ x✝¹ head✝) * (16 ^ n✝ * pile univ (sw Tet.hard) tail✝¹ x✝¹ tail✝ y) = 16 ^ (n✝ + 1) * (↑(Tet.hardN x head✝¹ x✝¹ head✝) / 16 * pile univ (sw Tet.hard) tail✝¹ x✝¹ tail✝ y) -/ ring
lemma Short.hdot (h : Short n r) (u : ws n) : dif (hdot n x (enc u) y r) = 16 ^ n * ∑ v : ws n, Sem.line Tet.hard x u y v * fv n r v := by
  rw [funext (hdot.e _ _ _ _ r), dif_sdot, h.dot]; /-> ⊢ ∑ v, (dif fun x' => if x' = 0 then hline n (↑x) (enc ↑u) (↑y) (enc ↑v) else 0) * fv n r v = … -/ simp [dif, hline_eq, mul_sum, mul_assoc]
lemma Null.isNull (h : Null n r) : IsNull (fv n r) := fun x y u => by
  --> ⊢ ∑ v, line Tet.hard x (↑u) y ↑v * fv n r v = 0
  obtain z | z := h.null
  --> z : scnt r = 0
  · simp [fv, svec.e, scoef.e, sdot.e, z]
  --> z : ∀ a < 6, ∀ u < 6 ^ n, ∀ b < 6, hdot n a u b r 0 = hdot n a u b r 1
  · simpa [dif, z x x.2 _ (enc_lt u) y y.2] using h.short.hdot (x := x) (y := y) u

variable [Fact Facts]

lemma sline_eq {u v} (p : u ∈ ws n) (q : v ∈ ws n) : sline n (enc u) (enc v) = root ^ n * tp (flip Soft.A) u v := by
  have (a b) (x) : (if softT a b = 0 then 0 else sa a b * x) = sa a b * x := by simp +contextual [sa.e, sv.e]
  induction n generalizing u v <;> cases u <;> cases v <;> simp at p q <;> rw [sline.eq_def, this] <;> simp [sa_A, flip, *]; /-> a✝ : ∀ {u v : List Lt}, u ∈ ws n✝ → v ∈ ws n✝ → sline n✝ (enc u) (enc v) = root ^ n✝ * tp (flip Soft.A) u v;  head✝¹ head✝ : Lt;  p : tail✝¹.length = n✝;  q : tail✝.length = n✝  ⊢ root * Soft.A head✝ head✝¹ * (root ^ n✝ * tp (flip Soft.A) tail✝¹ tail✝) = root ^ (n✝ + 1) * (Soft.A head✝ head✝¹ * tp (flip Soft.A) tail✝¹ tail✝) -/ ring

variable (h : 0 < n ∧ n ≤ 4)
include h

lemma frames : (∀ u : ws n, Frames n (enc u)) ∧ ∀ e < 2, ∀ k < rank n, ∀ c : Z4, Sector n (vector n e (k * 4 + c.val)) c.val := by
  obtain _ | n := n; /-> h : 0 < 0 ∧ 0 ≤ 4  ⊢ (∀ (u : ↥(ws 0)), Frames 0 (enc ↑u)) ∧ ∀ e < 2, ∀ k < rank 0, ∀ (c : Z4), Sector 0 (vector 0 e (k * 4 + ZMod.val c)) (ZMod.val c) -/ cases h.1
  --> h : 0 < n + 1 ∧ n + 1 ≤ 4
  --> ⊢ (∀ (u : ↥(ws (n + 1))), Frames (n + 1) (enc ↑u)) ∧ ∀ e < 2, ∀ k < rank (n + 1), ∀ (c : Z4), Sector (n + 1) (vector (n + 1) e (k * 4 + ZMod.val c)) (ZMod.val c)
  obtain ⟨a, b⟩ := fact_frames n h.2
  --> a : ∀ u < 6 ^ (n + 1), Frames_ (n + 1) u = 0
  --> b : ∀ e < 2, ∀ k < rank (n + 1), ∀ c < 4, Sector_ (n + 1) (vector (n + 1) e (k * 4 + c)) c = 0
  exact ⟨fun u => Frames.of.1 (a _ (enc_lt u)), fun _ p _ q c => Sector.of.1 (b _ p _ q _ c.val_lt)⟩

lemma glue (p : Good c φ) (q : Good d ψ) (s : c + d + n = 0) (l : e < 2) :
    ∑ v, φ v * ψ (turn v) = ∑ k ∈ range (rank n), coord n e c φ k * coord n (1 - e) d ψ k := by
  wlog z : e = 0 generalizing e c d φ ψ
  --> this : ∀ {e : ℕ} {c d : Z4} {φ ψ : ↥(ws n) → ℝ}, Sem.Good c φ → Sem.Good d ψ → c + d + ↑n = 0 → e < 2 → e = 0 → ∑ v, φ v * ψ (turn v) = ∑ k ∈ range (rank n), coord n e c φ k * coord n (1 - e) d ψ k
  --> z : ¬e = 0
  · rw [← sum_turn]; /-> ⊢ ∑ i, φ (turn i) * ψ (turn (turn i)) = ∑ k ∈ range (rank n), coord n e c φ k * coord n (1 - e) d ψ k -/ simpa [mul_comm, Turn.inv _, show e = 1 by omega] using this q p (by rwa [add_comm d]) two_pos rfl
  --> z : e = 0
  subst z
  --> l : 0 < 2  ⊢ ∑ v, φ v * ψ (turn v) = ∑ k ∈ range (rank n), coord n 0 c φ k * coord n (1 - 0) d ψ k
  trans ∑ u, ∑ v, φ u * ψ v * delta (enc v) (barN n (enc u))
  --> ⊢ ∑ v, φ v * ψ (turn v) = ∑ u, ∑ v, φ u * ψ v * delta (enc ↑v) (barN n (enc ↑u))
  · simp only [chgN_eq, ← show ∀ u : ws n, (turn u).1 = bar u from fun _ => rfl, delta_eq, enc_inj]; /-> ⊢ ∑ v, φ v * ψ (turn v) = ∑ x, ∑ x_1, φ x * ψ x_1 * if x_1 = turn x then 1 else 0 -/ simp
  --> ⊢ ∑ u, ∑ v, φ u * ψ v * delta (enc ↑v) (barN n (enc ↑u)) = …
  trans ∑ u, ∑ v : ws n, (φ u * fv n (vector n 2 (enc v)) u * ψ v + φ u * (ψ v * fv n (vector n 3 (enc u)) v) +
    ∑ k ∈ range (rank n), φ u * fv n (vector n 0 (k * 4 + c.val)) u * (ψ v * fv n (vector n 1 (k * 4 + d.val)) v)) / 4096
  --> ⊢ … = ∑ u, ∑ v, (φ u * fv n (vector n 2 (enc ↑v)) u * ψ v + φ u * (ψ v * fv n (vector n 3 (enc ↑u)) v) + ∑ k ∈ range (rank n), φ u * fv n (vector n 0 (k * 4 + ZMod.val c)) u * (ψ v * fv n (vector n 1 (k * 4 + ZMod.val d)) v)) / 4096
  · refine sum_congr rfl fun u _ => sum_congr rfl fun v _ => ?_
    --> u : ↥(ws n);  x✝¹ : u ∈ univ;  v : ↥(ws n);  x✝ : v ∈ univ
    --> ⊢ φ u * ψ v * delta (enc ↑v) (barN n (enc ↑u)) = (φ u * fv n (vector n 2 (enc ↑v)) u * ψ v + φ u * (ψ v * fv n (vector n 3 (enc ↑u)) v) + ∑ k ∈ range (rank n), φ u * fv n (vector n 0 (k * 4 + ZMod.val c)) u * (ψ v * fv n (vector n 1 (k * 4 + ZMod.val d)) v)) / 4096
    by_cases a : φ u = 0; /-> a : φ u = 0 -/ simp [a]
    --> a : ¬φ u = 0
    by_cases b : ψ v = 0; /-> b : ψ v = 0 -/ simp [b]
    --> b : ¬ψ v = 0
    have e := ((frames h).1 u).eq _ (enc_lt v)
    have (a b : ℕ) (x : ℝ) : (if a = b then 0 else (a - b) * x) = (a - b) * x := by simp +contextual
    simp only [↓this, ← svec.e, hchN_eq, p.1 u a, q.1 v b] at e
    --> e : (ZMod.val c + ZMod.val d + n) % 4 ≠ 0 ∨ 4096 * delta (enc ↑v) (barN n (enc ↑u)) = svec (vector n 2 (enc ↑v)) (enc ↑u) + svec (vector n 3 (enc ↑u)) (enc ↑v) + ∑ x ∈ range (rank n), svec (vector n 0 (x * 4 + ZMod.val c)) (enc ↑u) * svec (vector n 1 (x * 4 + ZMod.val d)) (enc ↑v)
    simp only [mul_mul_mul_comm (φ u), ← mul_sum, fv]
    --> ⊢ … = (φ u * svec (vector n 2 (enc ↑v)) (enc ↑u) * ψ v + φ u * (ψ v * svec (vector n 3 (enc ↑u)) (enc ↑v)) + φ u * ψ v * ∑ i ∈ range (rank n), svec (vector n 0 (i * 4 + ZMod.val c)) (enc ↑u) * svec (vector n 1 (i * 4 + ZMod.val d)) (enc ↑v)) / 4096
    linear_combination φ u * ψ v / 4096 * e.neg_resolve_left (mod_val (c := 0).2 (by simpa))
  --> ⊢ ∑ u, ∑ v, (φ u * fv n (vector n 2 (enc ↑v)) u * ψ v + φ u * (ψ v * fv n (vector n 3 (enc ↑u)) v) + ∑ k ∈ range (rank n), φ u * fv n (vector n 0 (k * 4 + ZMod.val c)) u * (ψ v * fv n (vector n 1 (k * 4 + ZMod.val d)) v)) / 4096 = …
  simp only [← sum_div, sum_add_distrib, ← mul_sum, ← dotProduct.eq_1 ψ, q.2 _ ((frames h).1 _).null.2.isNull]
  --> ⊢ (∑ x, ∑ x_1, φ x * fv n (vector n 2 (enc ↑x_1)) x * ψ x_1 + ∑ x, φ x * 0 + ∑ x, ∑ x_1, ∑ k ∈ range (rank n), φ x * fv n (vector n 0 (k * 4 + ZMod.val c)) x * (ψ x_1 * fv n (vector n 1 (k * 4 + ZMod.val d)) x_1)) / 4096 = …
  rw [sum_comm]
  --> ⊢ (∑ y, ∑ x, φ x * fv n (vector n 2 (enc ↑y)) x * ψ y + ∑ x, φ x * 0 + …) / 4096 = …
  simp only [← sum_mul, ← dotProduct.eq_1 φ, p.2 _ ((frames h).1 _).null.1.isNull]
  --> ⊢ ((∑ x, 0 * ψ x + φ ⬝ᵥ fun i => 0) + …) / 4096 = …
  simp [coord, dotProduct, sum_div, sum_mul, mul_sum]; sums 2 1 0; /-> x✝⁴ : x✝⁵ ∈ range (rank n);  x✝³ : ↥(ws n);  x✝² : x✝³ ∈ (ws n).attach;  x✝¹ : ↥(ws n);  x✝ : x✝¹ ∈ (ws n).attach  ⊢ φ x✝¹ * fv n (vector n 0 (x✝⁵ * 4 + ZMod.val c)) x✝¹ * (ψ x✝³ * fv n (vector n 1 (x✝⁵ * 4 + ZMod.val d)) x✝³) / 4096 = φ x✝¹ * fv n (vector n 0 (x✝⁵ * 4 + ZMod.val c)) x✝¹ / 64 * (ψ x✝³ * fv n (vector n 1 (x✝⁵ * 4 + ZMod.val d)) x✝³ / 64) -/ ring

lemma reduced_eq (l : e < 2) (m : k < rank n) (u : ws n) :
    coord n e (sect n (chg (bar u)) x y) (mixed n x y u) k = rowScale n * 64 * dif (reduced n e x y (enc u) k) := by
  have (s) (z : s < 2) : reduced n e x y (enc u) k s = reduce0 n e x y (enc u) k s := by
    rw [reduced.e, reduce1.e, ((frames h).1 u).index.1, if_pos (by omega)]; /-> ⊢ reduce0 n (((((k * 2 + s) * 2 + e) * 6 + ↑x) * 6 + ↑y) / 36 % 2) (((((k * 2 + s) * 2 + e) * 6 + ↑x) * 6 + ↑y) / 6 % 6) (((((k * 2 + s) * 2 + e) * 6 + ↑x) * 6 + ↑y) % 6) (offset n + enc ↑u - offset n) (((((k * 2 + s) * 2 + e) * 6 + ↑x) * 6 + ↑y) / 144) (((((k * 2 + s) * 2 + e) * 6 + ↑x) * 6 + ↑y) / 72 % 2) = reduce0 n e (↑x) (↑y) (enc ↑u) k s -/ congr 1 <;> omega
  rw [dif, this 0 two_pos, this 1 one_lt_two, ← dif, funext (reduce0.e _ _ _ _ _ k)]
  --> ⊢ … = rowScale n * 64 * dif fun x_1 => ∑ a ∈ range 6, times (softT (glN ↑x) a) x_1 fun x' => ∑ b ∈ range 6, times (softT b ↑y) x' fun x'' => hdot n a (enc ↑u) b (vector n e (k * 4 + sector n (hchN n (enc ↑u)) ↑x ↑y)) x''
  simp only [dif_sum, dif_times, ← sa.e]
  --> ⊢ … = rowScale n * 64 * ∑ x_1 ∈ range 6, sa (glN ↑x) x_1 * ∑ x_2 ∈ range 6, sa x_2 ↑y * dif fun x'' => hdot n x_1 (enc ↑u) x_2 … x''
  simp only [sum_range, hchN_eq, sector_eq, ((frames h).2 e l k m _).ok.1.hdot, glN_eq, sa_A, coord, dotProduct, mixed, of_apply, cj, cl,
    mul_sum, sum_mul, sum_div, rowScale.e, div_pow, show 108380160 = root ^ 2 * 4096 by norm_num [← root_sq], show Soft.c = boost from rfl]
  --> ⊢ ∑ x_1, ∑ x_2, ∑ i, boost ^ n * (Soft.A (gl x) x_2 * Soft.A i y * line Tet.hard x_2 (↑u) i ↑x_1) * fv n (vector n e (k * 4 + ZMod.val (sect n (chg (bar ↑u)) x y))) x_1 / 64 = ∑ x_1, ∑ x_2, ∑ i, boost ^ n / 16 ^ n / (root ^ 2 * 4096) * 64 * (root * Soft.A (gl x) x_1 * (root * Soft.A x_2 y * (16 ^ n * (line Tet.hard x_1 (↑u) x_2 ↑i * fv n (vector n e (k * 4 + ZMod.val (sect n (chg (bar ↑u)) x y))) i))))
  sums 1 1 0; /-> x✝⁴ : x✝⁵ ∈ univ;  x✝² : x✝³ ∈ univ;  x✝ : x✝¹ ∈ univ  ⊢ boost ^ n * (Soft.A (gl x) x✝⁵ * Soft.A x✝³ y * line Tet.hard x✝⁵ (↑u) x✝³ ↑x✝¹) * fv n … x✝¹ / 64 = … * (root * Soft.A (gl x) x✝⁵ * (root * Soft.A x✝³ y * (16 ^ n * (line Tet.hard x✝⁵ (↑u) x✝³ ↑x✝¹ * fv n … x✝¹)))) -/ field [root_pos.ne']

lemma topPart_eq (l : e < 2) (m : k < rank n) (u : ws n) :
    coord n e (sect n (chg u) x y) (basis n u ᵥ* mixed n x y) k = topScale n * topPart n e (st 0 g x y) (enc u) k := by
  have F := (frames h).1 u
  --> F : Frames n (enc ↑u)
  rw [show topPart .. = spdot (vector n 4 (enc u)) (dif <| reduced n e x y · k) by
    rw [topPart.e]; sums 0; simp +contextual [topTerm.e, dif], F.short.dot, coord_vecMul, mul_sum]
  --> ⊢ ∑ u_1, basis n u u_1 * coord n e (sect n (chg ↑u) x y) (mixed n x y u_1) k = ∑ i, topScale n * (dif (reduced n e (↑x) (↑y) (enc ↑i) k) * fv n (vector n 4 (enc ↑u)) i)
  congr! 1 with v
  --> v : ↥(ws n);  a✝ : v ∈ univ
  --> ⊢ basis n u v * coord n e (sect n (chg ↑u) x y) (mixed n x y v) k = topScale n * (dif (reduced n e (↑x) (↑y) (enc ↑v) k) * fv n (vector n 4 (enc ↑u)) v)
  rw [fv, F.soft _ (enc_lt v), sline_eq u.2 v.2, show tp .. = basis n u v from rfl]
  --> ⊢ … = topScale n * (… * (root ^ n * basis n u v))
  by_cases z : basis n u v = 0; /-> z : basis n u v = 0 -/ simp [z]
  --> z : ¬basis n u v = 0
  rw [← sup_basis u v z, reduced_eq h l m, topScale.e, ← root]; /-> ⊢ basis n u v * (rowScale n * 64 * …) = rowScale n * 64 / root ^ n * (dif (reduced n e (↑x) (↑y) (enc ↑v) k) * (root ^ n * basis n u v)) -/ field [root_pos.ne']

lemma rowPart_eq (l : e < 2) (m : j < rank n) (p : Good g φ) : coord n e (sect n g x y) (φ ᵥ* mixed n x y) j =
    ∑ k ∈ range (rank n), rowScale n * dif (rowPart n e (st 0 g x y) j k) * coord n e g φ k := by
  obtain ⟨s, t⟩ := ((frames h).2 e l j m (sect n g x y)).ok
  --> s : Short n (vector n e (j * 4 + ZMod.val (sect n g x y)))
  --> t : ∀ t < scnt (vector n e (j * 4 + ZMod.val (sect n g x y))), hchN n (sent (vector n e (j * 4 + ZMod.val (sect n g x y))) t % 2048) = ZMod.val (sect n g x y)
  simp only [funext (rowPart.e n e _ j _), dif_sdot, st_eq, st_zero, sector_eq, s.dot, mul_sum, sum_mul]
  --> ⊢ … = ∑ x_1 ∈ range (rank n), ∑ i, rowScale n * ((dif fun x' => reduced n (1 - e) (↑y) (↑x) (barN n (enc ↑i)) x_1 x') * fv n (vector n e (j * 4 + ZMod.val (sect n g x y))) i) * coord n e g φ x_1
  rw [coord, dotProduct, sum_div, sum_comm]
  --> ⊢ ∑ i, (φ ᵥ* mixed n x y) i * … / 64 = ∑ y_1, ∑ x_1 ∈ range (rank n), rowScale n * ((dif fun x' => reduced n (1 - e) (↑y) (↑x) (barN n (enc ↑y_1)) x_1 x') * fv n (vector n e (j * 4 + ZMod.val (sect n g x y))) y_1) * coord n e g φ x_1
  congr! 1 with v
  --> v : ↥(ws n);  a✝ : v ∈ univ
  --> ⊢ (φ ᵥ* mixed n x y) v * fv n … v / 64 = ∑ x_1 ∈ range (rank n), rowScale n * ((dif fun x' => reduced n (1 - e) (↑y) (↑x) (barN n (enc ↑v)) x_1 x') * fv n … v) * coord n e g φ x_1
  generalize vector .. = r at t
  --> r : ℕ;  t : ∀ t < scnt r, hchN n (sent r t % 2048) = ZMod.val (sect n g x y)
  --> ⊢ (φ ᵥ* mixed n x y) v * fv n r v / 64 = ∑ x_1 ∈ range (rank n), rowScale n * (… * fv n r v) * coord n e g φ x_1
  by_cases z : chg (bar v) = sect n g x y
  --> z : chg (bar ↑v) = sect n g x y
  · rw [vecMul, show φ ⬝ᵥ _ = ∑ u, φ u * mixed n y x (turn v) (turn u) by rw [← dag_mixed]; rfl, glue h p (good_mixed _) ?_ l, sum_mul, sum_div]
    --> ⊢ ∑ i ∈ range (rank n), coord n e g φ i * coord n (1 - e) (sect n (chg (bar ↑(turn v))) y x) (mixed n y x (turn v)) i * fv n r v / 64 = …
    · refine sum_congr rfl fun k m => ?_
      --> k : ℕ;  m : k ∈ range (rank n)
      --> ⊢ coord n e g φ k * coord n (1 - e) (sect n (chg (bar ↑(turn v))) y x) (mixed n y x (turn v)) k * fv n r v / 64 = rowScale n * ((dif fun x' => reduced n (1 - e) (↑y) (↑x) (barN n (enc ↑v)) k x') * fv n r v) * coord n e g φ k
      rw [reduced_eq h (by omega) (mem_range.1 m)]; simp [chgN_eq]; /-> ⊢ coord n e g φ k * (rowScale n * 64 * dif (reduced n (1 - e) (↑y) (↑x) (enc (bar ↑v)) k)) * fv n r v / 64 = rowScale n * ((dif fun x' => reduced n (1 - e) (↑y) (↑x) (enc (bar ↑v)) k x') * fv n r v) * coord n e g φ k -/ ring
    --> ⊢ g + sect n (chg (bar ↑(turn v))) y x + ↑n = 0
    · simp only [show (turn v).1 = bar v from rfl, bar_bar, chg_bar (a := v), length_ws, sect] at z ⊢; clear * - z; /-> z : 3 * ↑n - chg ↑v = g + ch x + ch y + (2 * ↑n + 1)  ⊢ g + (chg ↑v + ch y + ch x + (2 * ↑n + 1)) + ↑n = 0 -/ grind only
  --> z : ¬chg (bar ↑v) = sect n g x y
  suffices fv n r v = 0 by simp [this]
  rw [fv, svec_eq]
  --> ⊢ (spdot r fun x => delta x (enc ↑v)) = 0
  refine sum_eq_zero fun k m => ?_
  --> k : ℕ;  m : k ∈ range (scnt r)
  --> ⊢ sv (sent r k / 2048) * (fun x => delta x (enc ↑v)) (sent r k % 2048) = 0
  simp
  --> ⊢ sent r k % 2048 = enc ↑v → sv (sent r k / 2048) = 0
  exact fun e => (z (ZMod.val_injective 4 (by simpa [e, hchN_eq] using t k (mem_range.1 m)))).elim

end
end Numerics

end

section -- R.Junk


/-! Sweeps round a rectangle. -/

namespace Numerics
open Finset Matrix MatrixOrder Gap Sem
open Prob (sum_range_mul)
noncomputable section
set_option maxHeartbeats 200000

variable {m : ℕ → ℕ} {a b e f h i j k n o p r s t u w : ℕ} {c g : Z4} {x y : Lt} {L R : Wd} {U : ws n} {ξ : ℕ → ℝ}

lemma quad_squares {f : ℕ → ℕ → ℝ} (s : ∀ x y, f x y = f y x) (h : ∀ ξ, 0 ≤ quad n f ξ) : ∃ S : Fin n → _ → ℝ, ∀ x y : Fin n, f x y = ∑ z, S z x * S z y := by
  suffices h : (of fun x y : Fin n => f x y).PosSemidef from
    (exists_pull h.nonneg).elim fun S e => ⟨S, fun x y => by simpa [pull, mul_apply] using congrFun₂ e x y⟩
  refine .of_dotProduct_mulVec_nonneg (ext fun _ _ => s ..) fun v => (h fun i => if h : _ then v ⟨i, h⟩ else 0).trans_eq ?_
  --> v : Fin n → ℝ
  --> ⊢ (quad n f fun i => if h : i < n then v ⟨i, h⟩ else 0) = star v ⬝ᵥ (of fun x y => f ↑x ↑y) *ᵥ v
  simp [quad, sum_range, dotProduct, mulVec, mul_sum]; sums 0 0; /-> x✝³ : Fin n;  x✝² : x✝³ ∈ univ;  x✝¹ : Fin n;  x✝ : x✝¹ ∈ univ  ⊢ v x✝³ * v x✝¹ * f ↑x✝³ ↑x✝¹ = v x✝³ * (f ↑x✝³ ↑x✝¹ * v x✝¹) -/ ring

lemma swapped_cap (a : Fin p.d1) (b : Fin p.d2) : swapped p (rank p.root.gn + (a * p.d2 + b)) = rank p.root.gn + (b * p.d1 + a) := by simp [swapped.e]

lemma paired_le {ω} {F : _ → ℝ} {v : _ → _ → _ → ℕ → ℝ} (A : Tri m a) (B : Tri m b) (σ : ∀ x < a.c1, swapped t.par x < b.c1)
    (p : ∀ ξ, 0 ≤ F ξ ∧ F ξ ≤ frm m 0 a r ξ)
    (q : ∀ ξ, tally ω u e n k c g x y (fun L U R => (∑ j ∈ range b.c1, ξ j * v L U R j) ^ 2) ≤ frm m 0 b s ξ) :
    tally ω u e n k c g x y (fun L U R => F (v L U R <| swapped t.par ·)) ≤
      (if r < a.cols ∧ s < b.cols then paired m t a b r s else 0) * (1125899906842624 * ulp a * ulp b) := by
  simp only [frm, sgn, ite_true, one_mul] at p q
  --> p : ∀ (ξ : ℕ → ℝ), 0 ≤ F ξ ∧ F ξ ≤ if r < a.cols then quad a.c1 (qv m a r) ξ else 0
  --> q : ∀ (ξ : ℕ → ℝ), … ≤ if s < b.cols then quad b.c1 (qv m b s) ξ else 0
  refine (tally_mono fun _ _ _ _ _ _ => (p _).2).trans ?_
  --> ⊢ (tally ω u e n k c g x y fun x x_1 x_2 => if r < a.cols then quad a.c1 (qv m a r) fun x_3 => v x x_1 x_2 (swapped t.par x_3) else 0) ≤ …
  by_cases h : r < a.cols <;> simp only [h, ite_true, true_and] at p ⊢
  swap; /-> h : ¬r < a.cols;  p : ∀ (ξ : ℕ → ℝ), 0 ≤ F ξ ∧ F ξ ≤ if False then quad a.c1 (qv m a r) ξ else 0  ⊢ (tally ω u e n k c g x y fun x x_1 x_2 => if False then … else 0) ≤ (if False ∧ s < b.cols then paired m t a b r s else 0) * (1125899906842624 * ulp a * ulp b) -/ simp [tally]
  --> h : r < a.cols;  p : ∀ (ξ : ℕ → ℝ), 0 ≤ F ξ ∧ F ξ ≤ quad a.c1 (qv m a r) ξ
  --> ⊢ (tally ω u e n k c g x y fun x x_1 x_2 => …) ≤ (if s < b.cols then paired m t a b r s else 0) * (1125899906842624 * ulp a * ulp b)
  obtain ⟨S, E⟩ := quad_squares qv_comm fun ξ => (p ξ).elim le_trans
  --> S : Fin a.c1 → Fin a.c1 → ℝ;  E : ∀ (x y : Fin a.c1), qv m a r ↑x ↑y = ∑ z, S z x * S z y
  let ξ (z j) := ∑ x : Fin a.c1, ind (swapped t.par x = j) * S z x
  have K (z) (f : ℕ → ℝ) : ∑ j ∈ range b.c1, ξ z j * f j = ∑ x, S z x * f (swapped t.par x) := by
    simp only [ξ, sum_mul, mul_assoc]; sums 1; /-> x✝ : x✝¹ ∈ univ  ⊢ ∑ x ∈ range b.c1, ind (swapped t.par ↑x✝¹ = x) * (S z x✝¹ * f x) = S z x✝¹ * f (swapped t.par ↑x✝¹) -/ simp [σ]
  refine le_of_eq_of_le ?_ ((sum_le_sum (s := univ) fun z _ => q (ξ z)).trans ?_)
  --> ⊢ … = ∑ i, tally ω u e n k c g x y fun L U R => (∑ j ∈ range b.c1, ξ i j * v L U R j) ^ 2
  · simp only [K, ← tally_sum]; congr! 4
    --> x✝² : List Lt;  x✝¹ : ↥(ws n);  x✝ : List Lt
    --> ⊢ (quad a.c1 (qv m a r) fun x => v x✝² x✝¹ x✝ (swapped t.par x)) = ∑ z, (∑ x, S z x * v x✝² x✝¹ x✝ (swapped t.par ↑x)) ^ 2
    simp only [quad, sum_range, E, pow_two, sum_mul, mul_sum]; sums 2 1 0; /-> x✝⁵ : Fin a.c1;  x✝⁴ : x✝⁵ ∈ univ;  x✝³ : Fin a.c1;  x✝² : x✝³ ∈ univ;  x✝¹ : Fin a.c1;  x✝ : x✝¹ ∈ univ  ⊢ v x✝⁸ x✝⁷ x✝⁶ (swapped t.par ↑x✝¹) * v x✝⁸ x✝⁷ x✝⁶ (swapped t.par ↑x✝³) * (S x✝⁵ x✝¹ * S x✝⁵ x✝³) = S x✝⁵ x✝¹ * v x✝⁸ x✝⁷ x✝⁶ (swapped t.par ↑x✝¹) * (S x✝⁵ x✝³ * v x✝⁸ x✝⁷ x✝⁶ (swapped t.par ↑x✝³)) -/ ring
  --> ⊢ (∑ i, if s < b.cols then quad b.c1 (qv m b s) (ξ i) else 0) ≤ …
  split_ifs with l
  swap; /-> l : ¬s < b.cols  ⊢ ∑ x, 0 ≤ 0 * (1125899906842624 * ulp a * ulp b) -/ simp
  --> l : s < b.cols
  --> ⊢ ∑ x, quad b.c1 (qv m b s) (ξ x) ≤ paired m t a b r s * (1125899906842624 * ulp a * ulp b)
  have := Machine.ulp_pos a
  --> this : 0 < ulp a
  have := Machine.ulp_pos b
  --> this : 0 < ulp b
  trans ∑ x : Fin a.c1, ∑ y : Fin a.c1, qv m a r x y * qv m b s (swapped t.par x) (swapped t.par y)
  --> ⊢ ∑ x, quad b.c1 (qv m b s) (ξ x) ≤ ∑ x, ∑ y, qv m a r ↑x ↑y * qv m b s (swapped t.par ↑x) (swapped t.par ↑y)
  · simp only [quad, mul_assoc, ← mul_sum, K]
    --> ⊢ ∑ x, ∑ x_1, S x x_1 * ∑ x_2, S x x_2 * qv m b s (swapped t.par ↑x_1) (swapped t.par ↑x_2) ≤ …
    simp only [E, sum_mul, mul_sum, mul_assoc]; apply le_of_eq; sums 1 1; /-> x✝³ : Fin a.c1;  x✝² : x✝³ ∈ univ;  x✝¹ : Fin a.c1;  x✝ : x✝¹ ∈ univ  ⊢ ∑ x, S x x✝³ * (S x x✝¹ * qv m b s (swapped t.par ↑x✝³) (swapped t.par ↑x✝¹)) = ∑ x, S x x✝³ * (S x x✝¹ * qv m b s (swapped t.par ↑x✝³) (swapped t.par ↑x✝¹)) -/ rfl
  --> ⊢ ∑ x, ∑ y, qv m a r ↑x ↑y * qv m b s (swapped t.par ↑x) (swapped t.par ↑y) ≤ …
  rw [paired.e, add_zero, sum_range, sum_mul]
  --> ⊢ … ≤ ∑ i, (↑(∑ y ∈ range a.c1, fm (m (a.base + r * a.per + tri (↑i) y)) (m (b.base + s * b.per + tri2 (swapped t.par ↑i) (swapped t.par y)))) - ↑(a.c1 * 1125899906842622)) * (1125899906842624 * ulp a * ulp b)
  gcongr 1 with x
  --> q : ∀ (ξ : ℕ → ℝ), (tally ω u e n k c g x✝ y …) ≤ …;  x : Fin a.c1;  a✝ : x ∈ univ
  --> ⊢ … ≤ (↑(∑ y ∈ range a.c1, fm (m (a.base + r * a.per + tri (↑x) y)) (m (b.base + s * b.per + tri2 (swapped t.par ↑x) (swapped t.par y)))) - ↑(a.c1 * 1125899906842622)) * (1125899906842624 * ulp a * ulp b)
  rw [sum_range, ← smul_eq_mul a.c1, ← Fin.sum_const, Nat.cast_sum, Nat.cast_sum, ← sum_sub_distrib, sum_mul]
  --> ⊢ … ≤ ∑ i, (↑(fm (m (a.base + r * a.per + tri ↑x ↑i)) (m (b.base + s * b.per + tri2 (swapped t.par ↑x) (swapped t.par ↑i)))) - ↑1125899906842622) * (1125899906842624 * ulp a * ulp b)
  gcongr 1 with y
  --> q : ∀ (ξ : ℕ → ℝ), (tally ω u e n k c g x✝ y✝ …) ≤ …;  y : Fin a.c1;  a✝ : y ∈ univ
  --> ⊢ … ≤ (↑(fm (m (a.base + r * a.per + tri ↑x ↑y)) (m (b.base + s * b.per + tri2 (swapped t.par ↑x) (swapped t.par ↑y)))) - ↑1125899906842622) * (1125899906842624 * ulp a * ulp b)
  have := mul_le_mul_of_nonneg_right (neg_le_of_abs_le (fm_real (A.2 h x.2 y.2).2 (B.2 l (σ x x.2) (σ y y.2)).2)) (by positivity : 0 ≤ ulp a * ulp b)
  --> this : -(2 * 1125899906842624) * (ulp a * ulp b) ≤ (1125899906842624 * (↑(fm (m (a.base + r * a.per + tri ↑x ↑y)) (m (b.base + s * b.per + tri (swapped t.par ↑x) (swapped t.par ↑y)))) - 1125899906842624) - (↑(m (a.base + r * a.per + tri ↑x ↑y)) - 1125899906842624) * (↑(m (b.base + s * b.per + tri (swapped t.par ↑x) (swapped t.par ↑y))) - 1125899906842624)) * (ulp a * ulp b)
  simp only [qv.e, qw.e, tri2.e, Nat.cast_ofNat]; /-> ⊢ (↑… - 1125899906842624) * ulp a * ((↑(m (b.base + s * b.per + tri (swapped t.par ↑x) (swapped t.par ↑y))) - 1125899906842624) * ulp b) ≤ (↑(fm (m (a.base + r * a.per + tri ↑x ↑y)) (m (b.base + s * b.per + tri (swapped t.par ↑x) (swapped t.par ↑y)))) - 1125899906842622) * (1125899906842624 * ulp a * ulp b) -/ linarith only [this]

variable [Fact Facts]

def vect (e n p : ℕ) (f : Ch) (L U R j) := if j < rank n then coord n e (sec n L (U : ws n) R) (Sem.half n L R U) j else
  sv (4 + e) * f (L ++ (U ++ R)) (io ((j - rank n) / p.d2)) (io ((j - rank n) % p.d2))
def Ringed (m w a e n k q) (v : Lt → Lt → Wd → ws n → Wd → ℕ → ℝ) := Tri m q ∧
  ∀ c g x y ξ, tally (wts w) a e n k c g x y (fun L U R => (∑ j ∈ range q.c1, ξ j * v x y L U R j) ^ 2) ≤ frm m 0 q (st c g x y) ξ
def Inner (m w a e n) (t : ℕ) := t.gq.c1 = dim t.par ∧ Ringed m w a e n t.gy t.gq fun x y L U R => vect e n t.par (sem t.gf) (x :: L) U (R ++ [y])
def Outer (m w a e n) (t : ℕ) := t.gm.c1 = dim t.par ∧ Ringed m w a e n (t.gy + 1) t.gm fun _ _ => vect e n t.par (sem t.gf)

lemma Mixed.ring (G : Gram m j) (e) (M : Mixed m j k r (e + 4) 576) (S : Tri m k.src) : ∑ t : Lt, wd r.gw e t x *
    frm m r.lower k.src (st (c - if e = r.ge then ch t else 0) (g - e * (2 * r.gn + 1) - ch t) y t) ξ ≤ frm m r.lower k (st c g x y) ξ := by
  refine le_of_eq_of_le (.symm ?_) ((M.le G S).2.2 _ (by simp) _)
  --> ⊢ ∑ t ∈ range 576, spec r (e + 4) 0 (st c g x y) t * frm m r.lower k.src t ξ = …
  rw [sum_st]; sums 3
  --> x✝ : x✝¹ ∈ univ
  --> ⊢ ∑ x_1, ∑ x_2, ∑ x_3, spec r (e + 4) 0 (st c g x y) (st x_1 x_2 x_3 x✝¹) * frm m r.lower k.src (st x_1 x_2 x_3 x✝¹) ξ = wd r.gw e ↑x✝¹ ↑x * frm m r.lower k.src (st (c - if e = r.ge then ch x✝¹ else 0) (g - ↑e * (2 * ↑r.gn + 1) - ch x✝¹) y x✝¹) ξ
  simp [spec.e, ringMix.e, mod_val.1 st_eq.2.1, mod_val, chN_eq, Fin.val_inj, eq_comm (a := ZMod.val _), ← eq_sub_iff_add_eq, ite_and]

lemma Inner.outer (G : Gram m j) (I : Inner m r.gw a r.ge r.gn t) (z : r.lower = 0)
    (h : Mixed m j t.gm r 5 576 ∧ Mixed m j t.gm.src r 4 576 ∧ t.gm.src.src = t.gq) : Outer m r.gw a r.ge r.gn t := by
  obtain ⟨⟨d, S, I⟩, M, N, e⟩ := And.intro I h
  --> d : t.gq.c1 = dim t.par;  S : Tri m t.gq
  --> I : ∀ (c g : Z4) (x y : Lt) (ξ : ℕ → ℝ), (tally (wts r.gw) a r.ge r.gn t.gy c g x y fun L U R => (∑ j ∈ range t.gq.c1, ξ j * (fun x y L U R => vect r.ge r.gn t.par (sem t.gf) (x :: L) U (R ++ [y])) x y L U R j) ^ 2) ≤ frm m 0 t.gq (st c g x y) ξ
  --> M : Mixed m j t.gm r 5 576;  N : Mixed m j t.gm.src r 4 576;  e : t.gm.src.src = t.gq
  rw [← e] at d S I
  --> d : t.gm.src.src.c1 = dim t.par;  S : Tri m t.gm.src.src
  --> I : ∀ (c g : Z4) (x y : Lt) (ξ : ℕ → ℝ), (tally (wts r.gw) a r.ge r.gn t.gy c g x y fun L U R => (∑ j ∈ range t.gm.src.src.c1, …) ^ 2) ≤ frm m 0 t.gm.src.src (st c g x y) ξ
  obtain ⟨T, p, -⟩ := N.le G S
  --> T : Tri m t.gm.src;  p : t.gm.src.c1 = t.gm.src.src.c1
  obtain ⟨U, q, -⟩ := M.le G T
  --> U : Tri m t.gm;  q : t.gm.c1 = t.gm.src.c1
  refine ⟨by omega, U, fun c g x y ξ => ?_⟩
  --> c g : Z4;  x y : Lt;  ξ : ℕ → ℝ
  --> ⊢ (tally (wts r.gw) a r.ge r.gn (t.gy + 1) c g x y fun L U R => (∑ j ∈ range t.gm.c1, ξ j * (fun x x_1 => vect r.ge r.gn t.par (sem t.gf)) x y L U R j) ^ 2) ≤ frm m 0 t.gm (st c g x y) ξ
  have M := M.ring G 1 T (c := c) (g := g) (x := x) (y := y) (ξ := ξ)
  --> M : ∑ t_1, wd r.gw 1 ↑t_1 ↑x * frm m r.lower t.gm.src (st (c - if 1 = r.ge then ch t_1 else 0) (g - ↑1 * (2 * ↑r.gn + 1) - ch t_1) y t_1) ξ ≤ frm m r.lower t.gm (st c g x y) ξ
  rw [tally_succ (small_dims r).2.2.2.2, q, p]
  --> ⊢ (∑ s, ↑((wts r.gw).w ↑x ↑s) * ∑ t_1, ↑((wts r.gw).w ↑t_1 ↑y) * tally (wts r.gw) a r.ge r.gn t.gy ((c - if 1 = r.ge then ch s else 0) - if 0 = r.ge then ch t_1 else 0) (g - (2 * ↑r.gn + 1) - ch s - ch t_1) s t_1 fun L U R => (∑ j ∈ range t.gm.src.src.c1, ξ j * … x y (s :: L) U (R ++ [t_1]) j) ^ 2) ≤ frm m 0 t.gm (st c g x y) ξ
  refine (sum_le_sum fun s _ => ?_).trans (M.trans_eq (by rw [z]))
  --> s : Lt;  x✝ : s ∈ univ
  --> ⊢ (↑((wts r.gw).w ↑x ↑s) * …) ≤ wd r.gw 1 ↑s ↑x * frm m r.lower t.gm.src (st (c - if 1 = r.ge then ch s else 0) (g - ↑1 * (2 * ↑r.gn + 1) - ch s) y s) ξ
  rw [← wdir_val]
  --> ⊢ … ≤ ↑(wdir r.gw 1 ↑s ↑x) * …
  refine mul_le_mul_of_nonneg_left ((sum_le_sum fun t _ => ?_).trans (N.ring G 0 S)) (NNReal.coe_nonneg _)
  --> I✝ : Inner m r.gw a r.ge r.gn t✝
  --> h : Mixed m j t✝.gm r 5 576 ∧ Mixed m j t✝.gm.src r 4 576 ∧ t✝.gm.src.src = t✝.gq
  --> d : t✝.gm.src.src.c1 = dim t✝.par;  S : Tri m t✝.gm.src.src
  --> I : ∀ (c g : Z4) (x y : Lt) (ξ : ℕ → ℝ), (tally (wts r.gw) a r.ge r.gn t✝.gy c g x y fun L U R => (∑ j ∈ range t✝.gm.src.src.c1, ξ j * (fun x y L U R => vect r.ge r.gn t✝.par (sem t✝.gf) (x :: L) U (R ++ [y])) x y L U R j) ^ 2) ≤ frm m 0 t✝.gm.src.src (st c g x y) ξ
  --> M✝ : Mixed m j t✝.gm r 5 576;  N : Mixed m j t✝.gm.src r 4 576;  e : t✝.gm.src.src = t✝.gq
  --> T : Tri m t✝.gm.src;  p : t✝.gm.src.c1 = t✝.gm.src.src.c1;  U : Tri m t✝.gm
  --> q : t✝.gm.c1 = t✝.gm.src.c1
  --> M : ∑ t, wd r.gw 1 ↑t ↑x * frm m r.lower t✝.gm.src (st (c - if 1 = r.ge then ch t else 0) (g - ↑1 * (2 * ↑r.gn + 1) - ch t) y t) ξ ≤ frm m r.lower t✝.gm (st c g x y) ξ
  --> t : Lt;  x✝ : t ∈ univ  ⊢ (long)
  grw [I]; /-> ⊢ ↑((wts r.gw).w ↑t ↑y) * frm m 0 t✝.gm.src.src (st ((c - if 1 = r.ge then ch s else 0) - if 0 = r.ge then ch t else 0) (g - (2 * ↑r.gn + 1) - ch s - ch t) s t) ξ ≤ wd r.gw 0 ↑t ↑y * frm m r.lower t✝.gm.src.src (st ((c - if 1 = r.ge then ch s else 0) - if 0 = r.ge then ch t else 0) (g - ↑1 * (2 * ↑r.gn + 1) - ch s - ↑0 * (2 * ↑r.gn + 1) - ch t) s t) ξ -/ simp [z, wd.e]

lemma Emits.mul {X : Mat I I} {i j} (E : Emits o 1) (h : o.vJ ≤ n) (l : n < 65536) :
    (sem (Numerics.one o) [x] * X) i j = ∑ k : Fin n, opv o i 0 k x * X (io k) j := by
  rw [E.one, mul_apply, sum_io l fun _ k => by simp [om, opv.e, E.ne, h.trans k]]
  --> ⊢ ∑ i_1, om o 0 (emb x) i (io ↑i_1) * X (io ↑i_1) j = ∑ k, opv o (↑i) 0 ↑k ↑x * X (io ↑k) j
  sums 0; /-> x✝¹ : Fin n;  x✝ : x✝¹ ∈ univ  ⊢ om o 0 (emb x) i (io ↑x✝¹) * X (io ↑x✝¹) j = opv o (↑i) 0 ↑x✝¹ ↑x * X (io ↑x✝¹) j -/ simp [om, io_val ((Fin.prop _).trans l)]

lemma triple_eq {z} (t : triple k ≠ 0) (E : ∀ i < 3, Emits (TR (3 * k + i) 0) 1) : nout (triple k) = 3 ∧ ∀ i j : I,
    tab3 k (enc [x, y, z]) i j = sem (triple k) [x, y, z] i j ∧ ((TR (3 * k + 2) 0).vJ ≤ j → sem (triple k) [x, y, z] i j = 0) := by
  rw [triple.e] at *
  --> t : cat (one (TR (3 * k) 0)) (cat (one (TR (3 * k + 1) 0)) (one (TR (3 * k + 2) 0))) ≠ 0
  --> ⊢ nout (cat (one (TR (3 * k) 0)) (cat (one (TR (3 * k + 1) 0)) (one (TR (3 * k + 2) 0)))) = 3 ∧ ∀ (i j : I), tab3 k (enc [x, y, z]) ↑i ↑j = (sem (cat (one (TR (3 * k) 0)) (cat (one (TR (3 * k + 1) 0)) (one (TR (3 * k + 2) 0))))).f [x, y, z] i j ∧ ((TR (3 * k + 2) 0).vJ ≤ ↑j → (sem (cat (one (TR (3 * k) 0)) (cat (one (TR (3 * k + 1) 0)) (one (TR (3 * k + 2) 0))))).f [x, y, z] i j = 0)
  obtain ⟨a, b, c⟩ : Emits (TR (3 * k) 0) 1 ∧ _ ∧ _ := ⟨E 0 (by simp), E 1 (by simp), E 2 (by simp)⟩
  --> a : Emits (TR (3 * k) 0) 1;  b : Emits (TR (3 * k + 1) 0) 1;  c : Emits (TR (3 * k + 2) 0) 1
  rw [← sem_n, sem_cat t, sem_cat (cat_spec t).b0]
  --> ⊢ (sem (one (TR (3 * k) 0)) * (sem (one (TR (3 * k + 1) 0)) * sem (one (TR (3 * k + 2) 0)))).n = 3 ∧ ∀ (i j : I), tab3 k (enc [x, y, z]) ↑i ↑j = (sem (one (TR (3 * k) 0)) * (sem (one (TR (3 * k + 1) 0)) * sem (one (TR (3 * k + 2) 0)))).f [x, y, z] i j ∧ ((TR (3 * k + 2) 0).vJ ≤ ↑j → (sem (one (TR (3 * k) 0)) * (sem (one (TR (3 * k + 1) 0)) * sem (one (TR (3 * k + 2) 0)))).f [x, y, z] i j = 0)
  simp [Ch.mul_eq, a.nout, b.nout, c.nout, a.mul le_rfl (dims_lt _).2, b.mul le_rfl (dims_lt _).2, c.one, om,
    fun o : ℕ => fun i : Fin o.vJ => io_val (i.2.trans (dims_lt o).2)]
  --> ⊢ ∀ (i j : I), tab3 k ((↑z * 6 + ↑y) * 6 + ↑x) ↑i ↑j = ∑ x_1, opv (TR (3 * k) 0) (↑i) 0 ↑x_1 ↑x * ∑ x, opv (TR (3 * k + 1) 0) (↑x_1) 0 ↑x ↑y * opv (TR (3 * k + 2) 0) (↑x) 0 ↑j ↑z ∧ ((TR (3 * k + 2) 0).vJ ≤ ↑j → ∑ x_1, opv (TR (3 * k) 0) (↑i) 0 ↑x_1 ↑x * ∑ x, opv (TR (3 * k + 1) 0) (↑x_1) 0 ↑x ↑y * opv (TR (3 * k + 2) 0) (↑x) 0 ↑j ↑z = 0)
  refine fun i j => ⟨?_, by simp +contextual [opv.e (TR (_ + 2) _), c.ne]⟩
  --> i j : I
  --> ⊢ tab3 k ((↑z * 6 + ↑y) * 6 + ↑x) ↑i ↑j = ∑ x_1, opv (TR (3 * k) 0) (↑i) 0 ↑x_1 ↑x * ∑ x, opv (TR (3 * k + 1) 0) (↑x_1) 0 ↑x ↑y * opv (TR (3 * k + 2) 0) (↑x) 0 ↑j ↑z
  simp +contextual [tab3.e, tab2.e, tab1.e, sum_range]
  --> ⊢ (TR (3 * k) 0).vI ≤ ↑i → 0 = ∑ i_1, opv (TR (3 * k) 0) (↑i) 0 ↑i_1 ↑x * ∑ i, opv (TR (3 * k + 1) 0) (↑i_1) 0 ↑i ↑y * opv (TR (3 * k + 2) 0) (↑i) 0 ↑j ↑z
  simp +contextual [opv.e _ i, a.ne]

lemma amp_sq (U : ws r.gn) : amp r (enc U) ^ 2 = run (wts r.gw).w (if r.ge = 0 then r.ga else 7) U (if r.ge = 0 then 7 else r.ga) := by
  have (u : Wd) (w a b) : runN w a u.length (enc u) b = run (wts w).w a u b := by induction u generalizing a <;> rw [runN.eq_def] <;> simp [*]
  specialize this U
  --> this : ∀ (w a b : ℕ), runN w a (↑U).length (enc ↑U) b = ↑(run (wts w).w a (↑U) b)
  rw [length_ws] at this; /-> this : ∀ (w a b : ℕ), runN w a r.gn (enc ↑U) b = ↑(run (wts w).w a (↑U) b) -/ simp [amp.e, this]

lemma Begin.vect (B : Begin m j t r) (z : r.gn ≠ 0) (l : i < dim r) (U : ws r.gn) :
    ringStart r (st 0 (chg U) x y) i (enc U) = amp r (enc U) * vect r.ge r.gn r (sem t.gf) [x] U [y] i := by
  rw [ringStart.e, if_neg (by simp [chgN_eq]), Numerics.vect]
  refine congrArg _ (ite_congr rfl (fun h => ?_) fun h => congrArg _ ?_)
  --> h : i < rank r.gn
  --> ⊢ topScale r.gn * topPart r.gn r.ge (st 0 (chg ↑U) x y) (enc ↑U) i = coord r.gn r.ge (sec r.gn [x] ↑U [y]) (Sem.half r.gn [x] [y] U) i
  · rw [← topPart_eq ⟨by omega, (B.ring z).2.2.2.1⟩ (small_dims r).2.2.2.2 h, ← [y].nil_append, half_cons rfl, sec_cons]
    --> ⊢ coord r.gn r.ge (sect r.gn (chg ↑U) x y) (basis r.gn U ᵥ* mixed r.gn x y) i = coord r.gn r.ge (sect r.gn (sec r.gn [] ↑U []) x y) ((Sem.half r.gn [] [] * mixed r.gn x y) U) i
    simp [sec, Sem.half, rows_nil]; /-> ⊢ … = coord r.gn r.ge (sect r.gn (chg ↑U) x y) ((basis r.gn * mixed r.gn x y) U) i -/ rfl
  --> h : ¬i < rank r.gn
  --> ⊢ ∑ x_1 ∈ range (TR (6 * r + 2) 0).vJ, tab3 (2 * r) (st 0 (chg ↑U) x y / 6 % 6 + enc ↑U % 36 * 6) ((i - rank r.gn) / r.d2) x_1 * tab3 (2 * r + 1) (enc ↑U / 36 + st 0 (chg ↑U) x y % 6 * 36) x_1 ((i - rank r.gn) % r.d2) = (sem t.gf).f ([x] ++ (↑U ++ [y])) (io ((i - rank r.gn) / r.d2)) (io ((i - rank r.gn) % r.d2))
  rw [dim.e, B.ok.2.2] at l
  --> l : i < rank r.gn + r.d1 * r.d2
  obtain ⟨a, b, e⟩ := exists_digits (show i - rank r.gn < r.d1 * r.d2 by omega)
  --> a : Fin r.d1;  b : Fin r.d2;  e : i - rank r.gn = ↑a * r.d2 + ↑b
  obtain ⟨n, ⟨f, z⟩, E⟩ := (B.cap z).resolve_left (a.pos.ne' ·.2)
  --> n : r.gn = 4;  E : ∀ i < 6, Emits (TR (6 * r + i) 0) 1
  --> f : t.gf = cat (triple (2 * r)) (triple (2 * r + 1))
  --> z : cat (triple (2 * r)) (triple (2 * r + 1)) ≠ 0
  obtain ⟨u, v, w, s, k⟩ := List.length_eq_four.1 ((length_ws U).trans n)
  --> u v w s : Lt;  k : ↑U = [u, v, w, s]
  obtain ⟨o, p⟩ := triple_eq (x := x) (y := u) (z := v) (cat_spec z).a0 fun i _ => by convert E i (by omega) using 2; /-> l : i✝ < rank r.gn + r.d1 * r.d2;  h : ¬i✝ < rank r.gn;  e : i✝ - rank r.gn = ↑a * r.d2 + ↑b;  x✝ : i < 3  ⊢ 3 * (2 * r) + i = 6 * r + i -/ ring
  --> o : nout (triple (2 * r)) = 3
  --> p : ∀ (i j : I), tab3 (2 * r) (enc [x, u, v]) ↑i ↑j = (sem (triple (2 * r))).f [x, u, v] i j ∧ ((TR (3 * (2 * r) + 2) 0).vJ ≤ ↑j → (sem (triple (2 * r))).f [x, u, v] i j = 0)
  obtain ⟨-, q⟩ := triple_eq (x := w) (y := s) (z := y) (cat_spec z).b0 fun i _ => by convert E (3 + i) (by omega) using 2; /-> l : i✝ < rank r.gn + r.d1 * r.d2;  h : ¬i✝ < rank r.gn;  e : i✝ - rank r.gn = ↑a * r.d2 + ↑b;  x✝ : i < 3  ⊢ 3 * (2 * r + 1) + i = 6 * r + (3 + i) -/ ring
  --> q : ∀ (i j : I), tab3 (2 * r + 1) (enc [w, s, y]) ↑i ↑j = (sem (triple (2 * r + 1))).f [w, s, y] i j ∧ ((TR (3 * (2 * r + 1) + 2) 0).vJ ≤ ↑j → (sem (triple (2 * r + 1))).f [w, s, y] i j = 0)
  simp only [← mul_assoc, Nat.reduceMul] at p
  --> p : ∀ (i j : I), … ∧ ((TR (6 * r + 2) 0).vJ ≤ ↑j → …)
  rw [f, sem_cat z, k, show [x] ++ ([u, v, w, s] ++ [y]) = [x, u, v] ++ [w, s, y] from rfl, Ch.mul_append (by simp [o]), mul_apply,
    sum_io (dims_lt _).2 fun _ h => by rw [(p ..).2 h, zero_mul], sum_range]
  --> ⊢ ∑ i_1, tab3 (2 * r) (st 0 (chg [u, v, w, s]) x y / 6 % 6 + enc [u, v, w, s] % 36 * 6) ((i - rank r.gn) / r.d2) ↑i_1 * tab3 (2 * r + 1) (enc [u, v, w, s] / 36 + st 0 (chg [u, v, w, s]) x y % 6 * 36) (↑i_1) ((i - rank r.gn) % r.d2) = ∑ i_1, (sem (triple (2 * r))).f [x, u, v] (io ((i - rank r.gn) / r.d2)) (io ↑i_1) * (sem (triple (2 * r + 1))).f [w, s, y] (io ↑i_1) (io ((i - rank r.gn) % r.d2))
  sums 0
  --> x✝¹ : Fin (TR (6 * r + 2) 0).vJ;  x✝ : x✝¹ ∈ univ
  --> ⊢ tab3 (2 * r) … ((i - rank r.gn) / r.d2) ↑x✝¹ * tab3 (2 * r + 1) … (↑x✝¹) ((i - rank r.gn) % r.d2) = (sem (triple (2 * r))).f [x, u, v] (io ((i - rank r.gn) / r.d2)) (io ↑x✝¹) * (sem (triple (2 * r + 1))).f [w, s, y] (io ↑x✝¹) (io ((i - rank r.gn) % r.d2))
  rw [← (p ..).1, ← (q ..).1]
  --> ⊢ … = tab3 (2 * r) (enc [x, u, v]) ↑(io ((i - rank r.gn) / r.d2)) ↑(io ↑x✝¹) * tab3 (2 * r + 1) (enc [w, s, y]) ↑(io ↑x✝¹) ↑(io ((i - rank r.gn) % r.d2))
  simp [e, io_val (a.2.trans (small_dims r).1), io_val (b.2.trans (small_dims r).2.1), io_val ((Fin.prop _).trans (dims_lt _).2)]
  --> ⊢ tab3 (2 * r) (↑x + (((↑s * 6 + ↑w) * 6 + ↑v) * 6 + ↑u) % 36 * 6) ↑a ↑x✝¹ * tab3 (2 * r + 1) ((((↑s * 6 + ↑w) * 6 + ↑v) * 6 + ↑u) / 36 + ↑y * 36) ↑x✝¹ ↑b = tab3 (2 * r) ((↑v * 6 + ↑u) * 6 + ↑x) ↑a ↑x✝¹ * tab3 (2 * r + 1) ((↑y * 6 + ↑s) * 6 + ↑w) ↑x✝¹ ↑b
  clear * -; /-> ⊢ tab3 (2 * r) … ↑a ↑x✝ * tab3 (2 * r + 1) … ↑x✝ ↑b = tab3 (2 * r) ((↑v * 6 + ↑u) * 6 + ↑x) ↑a ↑x✝ * tab3 (2 * r + 1) ((↑y * 6 + ↑s) * 6 + ↑w) ↑x✝ ↑b -/ congr 2 <;> omega

lemma Begin.inner (G : Gram m j) (B : Begin m j t t.par) (z : t.par.gn ≠ 0) : Inner m t.par.gw t.par.ga t.par.ge t.par.gn t := by
  obtain ⟨F, e, r'⟩ := B.ok
  --> F : Full m j t.gq t.par (min t.par.gn 1) t.gq.cols;  e : t.gq.src = t.gq.op;  r' : t.par.root = t.par
  obtain ⟨k, N, p, n, -, l⟩ := B.ring z
  --> k : t.gy = 0;  N : t.gq.cols = 144;  p : t.gq.op.per = 6 ^ t.par.gn / 3;  n : t.par.gn ≤ 4
  --> l : t.par.lower = 0
  refine ⟨F.eq.2.1, F.ok.2.sym F.ok.1, fun c g x y ξ => ?_⟩
  --> c g : Z4;  x y : Lt;  ξ : ℕ → ℝ
  --> ⊢ (tally (wts t.par.gw) t.par.ga t.par.ge t.par.gn t.gy c g x y fun L U R => (∑ j ∈ range t.gq.c1, ξ j * (fun x y L U R => Numerics.vect t.par.ge t.par.gn t.par (sem t.gf) (x :: L) U (R ++ [y])) x y L U R j) ^ 2) ≤ frm m 0 t.gq (st c g x y) ξ
  generalize t.par = r at *
  --> r : ℕ;  B : Begin m j t r;  z : r.gn ≠ 0;  F : Full m j t.gq r (min r.gn 1) t.gq.cols
  --> r' : r.root = r;  p : t.gq.op.per = 6 ^ r.gn / 3;  n : r.gn ≤ 4;  l : r.lower = 0
  --> ⊢ (tally (wts r.gw) r.ga r.ge r.gn t.gy c g x y fun L U R => (∑ j ∈ range t.gq.c1, ξ j * (fun x y L U R => Numerics.vect r.ge r.gn r (sem t.gf) (x :: L) U (R ++ [y])) x y L U R j) ^ 2) ≤ frm m 0 t.gq (st c g x y) ξ
  obtain rfl | c := eq_or_ne 0 c
  swap; have := ZMod.val_pos.2 c.symm; rw [frm, if_neg (by rw [st]; omega)]; /-> c : 0 ≠ c✝;  this : 0 < ZMod.val c✝  ⊢ (tally (wts r.gw) r.ga r.ge r.gn t.gy c✝ g x y …) ≤ 0 -/ simp [tally, k, c]
  --> ⊢ (tally (wts r.gw) r.ga r.ge r.gn t.gy 0 g x y …) ≤ frm m 0 t.gq (st 0 g x y) ξ
  refine le_trans ?_ ((F.start G e ?_).trans_eq (by rw [r', l]))
  swap; have := g.val_lt; simp [st]; /-> this : ZMod.val g < 4  ⊢ (ZMod.val g * 6 + ↑x) * 6 + ↑y < t.gq.cols -/ omega
  --> ⊢ … ≤ sgn r.root.lower * ∑ z ∈ range t.gq.op.per, (∑ x_1 ∈ range (dim r), ξ x_1 * spec r (min r.gn 1) (st 0 g x y) x_1 z) ^ 2
  have i (u) := ((frames ⟨by omega, n⟩).1 u).index.2
  --> i : ∀ (u : ↥(ws r.gn)), topOf (r.gn * 4 + chgN r.gn (enc ↑u)) (slotOf (enc ↑u)) = enc ↑u ∧ slotOf (enc ↑u) < 6 ^ r.gn / 3
  simp only [chgN_eq] at i
  --> i : ∀ (u : ↥(ws r.gn)), topOf (r.gn * 4 + ZMod.val (chg ↑u)) (slotOf (enc ↑u)) = enc ↑u ∧ slotOf (enc ↑u) < 6 ^ r.gn / 3
  rw [r', l, sgn, if_pos rfl, one_mul, p]
  --> ⊢ … ≤ ∑ z ∈ range (6 ^ r.gn / 3), …
  grw [← sum_le_sum_of_subset_of_nonneg (s := image (slotOf <| enc ·.1) {u : ws r.gn | chg u = g}) (t := .range (6 ^ r.gn / 3))
    (image_subset_iff.2 (by simp only [mem_range, i, implies_true])) fun _ _ _ => sq_nonneg _, sum_image, sum_filter]
  swap; intro u a v b e; rw [← enc_inj, ← (i u).1, ← (i v).1]; simp at a b e; /-> u v : ↥(ws r.gn);  e : slotOf (enc ↑u) = slotOf (enc ↑v);  a : chg ↑u = g;  b : chg ↑v = g  ⊢ topOf (r.gn * 4 + ZMod.val (chg ↑u)) (slotOf (enc ↑u)) = topOf (r.gn * 4 + ZMod.val (chg ↑v)) (slotOf (enc ↑v)) -/ rw [a, b, e]
  --> ⊢ … ≤ ∑ a, if chg ↑a = g then (∑ x_1 ∈ range (dim r), ξ x_1 * spec r (min r.gn 1) (st 0 g x y) x_1 (slotOf (enc ↑a))) ^ 2 else 0
  simp [tally, k, sec, F.eq.2.1]
  --> ⊢ (∑ x_1 ∈ (ws r.gn).attach, if chg ↑x_1 = g then ↑(run (wts r.gw).w (if r.ge = 0 then r.ga else 7) (↑x_1) (if r.ge = 0 then 7 else r.ga)) * (∑ x_2 ∈ range (dim r), ξ x_2 * Numerics.vect r.ge r.gn r (sem t.gf) [x] x_1 [y] x_2) ^ 2 else 0) ≤ ∑ a ∈ (ws r.gn).attach, …
  gcongr 1 with u
  --> u : ↥(ws r.gn);  a✝ : u ∈ (ws r.gn).attach
  --> ⊢ (if chg ↑u = g then ↑(run (wts r.gw).w (if r.ge = 0 then r.ga else 7) (↑u) (if r.ge = 0 then 7 else r.ga)) * (∑ x_1 ∈ range (dim r), ξ x_1 * Numerics.vect r.ge r.gn r (sem t.gf) [x] u [y] x_1) ^ 2 else 0) ≤ if chg ↑u = g then (∑ x_1 ∈ range (dim r), ξ x_1 * spec r (min r.gn 1) (st 0 g x y) x_1 (slotOf (enc ↑u))) ^ 2 else 0
  by_cases h : chg u = g
  swap; /-> h : ¬chg ↑u = g -/ simp [h]
  --> h : chg ↑u = g
  simp [← h, spec.e, Nat.one_le_iff_ne_zero.2 z, i, sum_range, B.vect z, mul_left_comm (ξ _), ← mul_sum, mul_pow, amp_sq]

lemma Extend.vect (E : Extend m j t p s p.root) (n : 0 < p.root.gn ∧ p.root.gn ≤ 4) (d : p.root.gd = 0) (l : i < dim p)
    (a : L ∈ ws (k + 1)) (b : R ∈ ws (k + 1)) (U) : vect p.root.ge p.root.gn p (sem t.gf) (x :: L) U (R ++ [y]) i =
      ∑ z ∈ range (dim s.par), stepBlock p (st 0 (sec p.root.gn L U R) x y) i z * vect p.root.ge p.root.gn s.par (sem s.gf) L U R z := by
  obtain ⟨-, r, e₁, e₂, -⟩ := E.prev
  --> r : s.par.root = p.root;  e₁ : p.e1 = s.par.d1;  e₂ : p.e2 = s.par.d2
  rw [Numerics.vect, dim.e, r, sum_range_add, ← e₁, ← e₂, sum_range]
  split_ifs with h
  --> h : i < rank p.root.gn  ⊢ (long)
  · rw [half_cons (by simp at a b; omega), sec_cons, mul_apply_eq_vecMul, rowPart_eq n (small_dims _).2.2.2.2 h (good_half a b U)]
    simp [stepBlock.e, Numerics.vect, h, sum_range, dif]
  --> h : ¬i < rank p.root.gn  ⊢ (long)
  obtain ⟨i, rfl⟩ := exists_add_of_le (not_lt.1 h)
  --> l : rank p.root.gn + i < dim p;  h : ¬rank p.root.gn + i < rank p.root.gn  ⊢ (long)
  obtain ⟨u, v, rfl⟩ := exists_digits (show i < p.d1 * p.d2 by simpa [dim.e] using l)
  --> u : Fin p.d1;  v : Fin p.d2;  l : rank p.root.gn + (↑u * p.d2 + ↑v) < dim p
  --> h : ¬rank p.root.gn + (↑u * p.d2 + ↑v) < rank p.root.gn  ⊢ (long)
  obtain ⟨⟨e, z⟩, A, B, f, g⟩ := (E.cap n.1.ne').resolve_left (u.pos.ne' ·.2)
  --> e : t.gf = wrap (one p.oL) s.gf (one p.oR);  z : wrap (one p.oL) s.gf (one p.oR) ≠ 0
  --> A : Emits p.oL 1;  B : Emits p.oR 1;  f : p.oL.vJ ≤ p.e1;  g : p.oR.vI ≤ p.e2  ⊢ (long)
  obtain ⟨d₁, d₂, d₃, d₄, -⟩ := small_dims p
  --> d₁ : p.d1 < 65536;  d₂ : p.d2 < 65536;  d₃ : p.e1 < 65536;  d₄ : p.e2 < 65536  ⊢ (long)
  rw [sum_eq_zero fun _ _ => by simp [stepBlock.e], e, sem_wrap z, show x :: L ++ _ = [x] ++ (L ++ (U ++ R) ++ [y]) by simp,
    Ch.wrap_eq (by simp [A.nout]) (by simp [B.nout]), mul_assoc, A.mul f d₃, sum_range_mul, zero_add, mul_sum, sum_range]
  sums 0
  --> x✝¹ : Fin p.e1;  x✝ : x✝¹ ∈ univ  ⊢ (long)
  rw [B.one, mul_apply, sum_io d₄ fun _ k => by simp [om, opv.e, B.ne, g.trans k], mul_sum, mul_sum, sum_range]
  sums 0
  --> x✝² : x✝³ ∈ univ;  x✝¹ : Fin p.e2  ⊢ (long)
  simp [stepBlock_cap, Numerics.vect, ← e₂, mat.e, d, om, io_val (u.2.trans d₁), io_val (v.2.trans d₂), io_val ((Fin.prop _).trans d₄)]; /-> ⊢ sv (4 + p.root.ge) * (opv p.oL (↑u) 0 ↑x✝³ ↑x * ((sem s.gf).f (L ++ (↑U ++ R)) (io ↑x✝³) (io ↑x✝¹) * opv p.oR (↑x✝¹) 0 ↑v ↑y)) = opv p.oL (↑u) 0 ↑x✝³ ↑x * opv p.oR (↑x✝¹) 0 ↑v ↑y * (sv (4 + p.root.ge) * (sem s.gf).f (L ++ (↑U ++ R)) (io ↑x✝³) (io ↑x✝¹)) -/ ring

lemma Extend.inner (G : Gram m j) (E : Extend m j t t.par s t.par.root) (n : 0 < t.par.root.gn ∧ t.par.root.gn ≤ 4)
    (d : t.par.root.gd = 0 ∧ t.par.root.lower = 0) (O : Outer m w a t.par.root.ge t.par.root.gn s) : Inner m w a t.par.root.ge t.par.root.gn t := by
  have e := E.prev.2.2.2.2
  --> e : t.gq.src.src = s.gm
  obtain ⟨S, D, P⟩ := E.pulled.le G (e ▸ O.2.1)
  --> S : Tri m t.gq;  D : t.gq.c1 = dim t.par
  --> P : ∀ (s : ℕ) (ξ : ℕ → ℝ), (frm m t.par.root.lower t.gq.src.src s fun z => ∑ x ∈ range (dim t.par), ξ x * stepBlock t.par (s % if t.par.root.gn = 0 then 8 ^ cout t.par.oR else 144) x z) ≤ frm m t.par.root.lower t.gq s ξ
  rw [e, d.2, if_neg n.1.ne'] at P
  --> P : ∀ (s_1 : ℕ) (ξ : ℕ → ℝ), (frm m 0 s.gm s_1 fun z => ∑ x ∈ range (dim t.par), ξ x * stepBlock t.par (s_1 % 144) x z) ≤ frm m 0 t.gq s_1 ξ
  refine ⟨D, S, fun c g x y ξ => le_of_eq_of_le ?_ ((O.2.2 ..).trans (P ..))⟩
  --> c g : Z4;  x y : Lt;  ξ : ℕ → ℝ  ⊢ (long)
  rw [E.ring n.1.ne', D, O.1]
  refine sum_congr rfl fun L a => sum_congr rfl fun U _ => sum_congr rfl fun R b => ?_
  --> O : Outer m w a✝ t.par.root.ge t.par.root.gn s;  L : List Lt;  a : L ∈ ws (s.gy + 1)
  --> U : ↥(ws t.par.root.gn);  x✝ : U ∈ univ;  R : List Lt;  b : R ∈ ws (s.gy + 1)  ⊢ (long)
  simp only [ite_mul, zero_mul]
  refine ite_congr rfl (fun h => congrArg _ (congrArg (· ^ 2) ?_)) fun _ => rfl
  --> h : chg (if t.par.root.ge = 0 then R else L) = c ∧ sec t.par.root.gn L (↑U) R = g
  --> ⊢ ∑ x_1 ∈ range (dim t.par), ξ x_1 * Numerics.vect t.par.root.ge t.par.root.gn t.par (sem t.gf) (x :: L) U (R ++ [y]) x_1 = ∑ x_1 ∈ range (dim s.par), (∑ x_2 ∈ range (dim t.par), ξ x_2 * stepBlock t.par (st c g x y % 144) x_2 x_1) * Numerics.vect t.par.root.ge t.par.root.gn s.par (sem s.gf) L U R x_1
  simp only [sum_range (n := dim t.par), E.vect n d.1 (Fin.prop _) a b, h.2, st_eq, sum_mul, mul_sum, mul_assoc]; /-> ⊢ ∑ x_1, ∑ i ∈ range (dim s.par), ξ ↑x_1 * (stepBlock t.par (st 0 g x y) (↑x_1) i * Numerics.vect t.par.root.ge t.par.root.gn s.par (sem s.gf) L U R i) = ∑ x_1 ∈ range (dim s.par), ∑ x_2, ξ ↑x_2 * (stepBlock t.par (st 0 g x y) (↑x_2) x_1 * …) -/ exact sum_comm

lemma Gram.ring (G : Gram m (FT i 2)) (S : Swept i t w a n) (z : n ≠ 0) :
    (n ≤ 4 ∧ t.par.root.gd = 0 ∧ t.par.root.lower = 0) ∧ Inner m w a t.par.root.ge n t ∧ Outer m w a t.par.root.ge n t := by
  induction t using Nat.strong_induction_on with | _ t ih
  --> ih : ∀ m_1 < t, Swept i m_1 w a n → (n ≤ 4 ∧ m_1.par.root.gd = 0 ∧ m_1.par.root.lower = 0) ∧ Inner m w a m_1.par.root.ge n m_1 ∧ Outer m w a m_1.par.root.ge n m_1
  obtain ⟨l, e, rfl, rfl, rfl⟩ := S
  --> l : t < SZ 10 0;  e : t.gj = FT i 2;  z : t.par.root.gn ≠ 0
  --> ih : ∀ m_1 < t, Swept i m_1 t.par.root.gw t.par.root.ga t.par.root.gn → (t.par.root.gn ≤ 4 ∧ …) ∧ Inner m t.par.root.gw t.par.root.ga m_1.par.root.ge t.par.root.gn m_1 ∧ Outer m t.par.root.gw t.par.root.ga m_1.par.root.ge t.par.root.gn m_1
  --> ⊢ (t.par.root.gn ≤ 4 ∧ …) ∧ Inner m t.par.root.gw t.par.root.ga t.par.root.ge t.par.root.gn t ∧ Outer m t.par.root.gw t.par.root.ga t.par.root.ge t.par.root.gn t
  have S := (G.sweep t l).neg_resolve_left e
  --> S : Sweep m (FT i 2) t
  suffices _ ∧ Inner .. from ⟨this.1, this.2, this.2.outer G this.1.2.2 (S.mixed.resolve_left z)⟩
  --> ⊢ (t.par.root.gn ≤ 4 ∧ t.par.root.gd = 0 ∧ t.par.root.lower = 0) ∧ Inner m t.par.root.gw t.par.root.ga t.par.root.ge t.par.root.gn t
  by_cases h : t.prev < t
  --> h : t.prev < t
  · obtain ⟨a, b, -⟩ := (S.extend h).prev
    --> a : t.prev.gj = FT i 2;  b : t.prev.par.root = t.par.root
    obtain ⟨⟨n, d⟩, -, o⟩ := b ▸ ih _ h ⟨h.trans l, by simp [a, b]⟩
    --> n : t.par.root.gn ≤ 4;  d : t.par.root.gd = 0 ∧ t.par.root.lower = 0
    --> o : Outer m t.par.root.gw t.par.root.ga t.par.root.ge t.par.root.gn t.prev
    exact ⟨⟨n, d⟩, (S.extend h).inner G ⟨by omega, n⟩ d o⟩
  --> h : ¬t.prev < t
  · rw [(S.start h).ok.2.2] at z ⊢; /-> z : t.par.gn ≠ 0  ⊢ (t.par.gn ≤ 4 ∧ t.par.gd = 0 ∧ t.par.lower = 0) ∧ Inner m t.par.gw t.par.ga t.par.ge t.par.gn t -/ exact ⟨((S.start h).ring z).2.2.2, (S.start h).inner G z⟩

lemma swapped_lt (h : i < dim p) : swapped p i < dim p := by
  obtain k | k := lt_or_ge i (rank p.root.gn)
  --> k : i < rank p.root.gn
  · rwa [swapped.e, if_pos k]
  --> k : rank p.root.gn ≤ i
  obtain ⟨x, rfl⟩ := exists_add_of_le k
  --> x : ℕ;  h : rank p.root.gn + x < dim p;  k : rank p.root.gn ≤ rank p.root.gn + x
  --> ⊢ swapped p (rank p.root.gn + x) < dim p
  obtain ⟨a, b, rfl⟩ := exists_digits (show x < p.d1 * p.d2 by simpa [dim.e] using h)
  --> a : Fin p.d1;  b : Fin p.d2;  h : rank p.root.gn + (↑a * p.d2 + ↑b) < dim p
  --> k : rank p.root.gn ≤ rank p.root.gn + (↑a * p.d2 + ↑b)
  --> ⊢ swapped p (rank p.root.gn + (↑a * p.d2 + ↑b)) < dim p
  simpa [swapped_cap, dim.e, mul_comm p.d1] using idx_lt b.2 a.2

variable {u₁ u₂ f₁ f₂ : ℕ}

lemma Junk_gram.defect (r : Junk_gram m i w h a n u f t s u₁ u₂ f₁ f₂) {L' R'} (l : n ≤ 4) (p : L ∈ ws (t.gy + 1)) (q : R ∈ ws (t.gy + 1)) (p' : L' ∈ ws (s.gy + 1)) (q' : R' ∈ ws (s.gy + 1))
    {W : ws n} (k : sec n L U R + sec n L' W R' + n = 0) : defect n (sem u) (sem f) (R' ++ L) (R ++ L') U W =
      ∑ j ∈ range (dim t.par), vect 1 n s.par (sem s.gf) L' W R' (swapped t.par j) * vect 0 n t.par (sem t.gf) L U R j := by
  have := glue ⟨r.eq.1.bot_lt, l⟩ (good_half p q U) (good_half p' q' W) k two_pos
  --> this : ∑ v, Sem.half n L R U v * Sem.half n L' R' W (turn v) = ∑ k ∈ range (rank n), coord n 0 (sec n L (↑U) R) (Sem.half n L R U) k * coord n (1 - 0) (sec n L' (↑W) R') (Sem.half n L' R' W) k
  have σ := @swapped_cap t.par
  --> σ : ∀ (a : Fin t.par.d1) (b : Fin t.par.d2), swapped t.par (rank t.par.root.gn + (↑a * t.par.d2 + ↑b)) = rank t.par.root.gn + (↑b * t.par.d1 + ↑a)
  have e := r.swept.1.eq.2.2.2.2
  --> e : t.par.root.gn = n
  rw [e] at σ
  --> σ : ∀ (a : Fin t.par.d1) (b : Fin t.par.d2), swapped t.par (rank n + (↑a * t.par.d2 + ↑b)) = rank n + (↑b * t.par.d1 + ↑a)
  rw [mem_words] at p q p' q'
  --> p : List.length L = t.gy + 1;  q : List.length R = t.gy + 1;  p' : L'.length = s.gy + 1
  --> q' : R'.length = s.gy + 1
  rw [Sem.defect, ← half_glue (by omega) (by omega), this, sub_eq_add_neg, dim.e, e, sum_range_add, sum_range_mul]
  congr 1
  --> ⊢ ∑ k ∈ range (rank n), coord n 0 (sec n L (↑U) R) (Sem.half n L R U) k * coord n (1 - 0) (sec n L' (↑W) R') (Sem.half n L' R' W) k = ∑ x ∈ range (rank n), vect 1 n s.par (sem s.gf) L' W R' (swapped t.par x) * vect 0 n t.par (sem t.gf) L U R x
  · simp [sum_range, swapped.e, vect, e, mul_comm]
  --> ⊢ -(4 * ((sem u).f (R' ++ L) * (sem f).f (↑U ++ (R ++ L' ++ ↑W))).trace) = ∑ i ∈ range t.par.d1, ∑ j ∈ range t.par.d2, vect 1 n s.par (sem s.gf) L' W R' (swapped t.par (rank n + (i * t.par.d2 + j))) * vect 0 n t.par (sem t.gf) L U R (rank n + (i * t.par.d2 + j))
  trans -4 * ∑ a : Fin t.par.d1, ∑ b : Fin t.par.d2, sem t.gf (L ++ (U ++ R)) (io a) (io b) * sem s.gf (L' ++ W ++ R') (io b) (io a)
  swap; simp only [sum_range, mul_sum]; sums 0 0; simp [σ, vect, r.eq, sv.e]; /-> x✝³ : Fin t.par.d1;  x✝² : x✝³ ∈ univ;  x✝¹ : Fin t.par.d2;  x✝ : x✝¹ ∈ univ  ⊢ 4 * ((sem t.gf).f (L ++ (↑U ++ R)) (io ↑x✝³) (io ↑x✝¹) * (sem s.gf).f (L' ++ (↑W ++ R')) (io ↑x✝¹) (io ↑x✝³)) = 2 * (sem s.gf).f (L' ++ (↑W ++ R')) (io ↑x✝¹) (io ↑x✝³) * (2 * (sem t.gf).f (L ++ (↑U ++ R)) (io ↑x✝³) (io ↑x✝¹)) -/ ring
  --> ⊢ … = -4 * ∑ a, ∑ b, (sem t.gf).f (L ++ (↑U ++ R)) (io ↑a) (io ↑b) * (sem s.gf).f (L' ++ ↑W ++ R') (io ↑b) (io ↑a)
  by_cases z : f = 0
  --> z : f = 0
  · simp [z, r.zero z]
  --> z : ¬f = 0
  obtain ⟨⟨t₁, t₂⟩, ⟨s₁, s₂⟩, ⟨rfl, v⟩, rfl⟩ := r.cat z
  --> t₁ : t.gf = Numerics.cat u₁ f₁;  t₂ : Numerics.cat u₁ f₁ ≠ 0;  s₁ : s.gf = Numerics.cat f₂ u₂
  --> s₂ : Numerics.cat f₂ u₂ ≠ 0;  v : Numerics.cat u₂ u₁ ≠ 0;  z : ¬Numerics.cat f₁ f₂ = 0
  --> r : Junk_gram m i w h a n (Numerics.cat u₂ u₁) (Numerics.cat f₁ f₂) t s u₁ u₂ f₁ f₂
  --> ⊢ -(4 * ((sem (Numerics.cat u₂ u₁)).f (R' ++ L) * (sem (Numerics.cat f₁ f₂)).f (↑U ++ (R ++ L' ++ ↑W))).trace) = …
  have b := (r.box z).box ((L ++ (U ++ R)).map emb)
  --> b : Box (dn t.gf (List.map emb (L ++ (↑U ++ R)))) t.par.d1 t.par.d2
  trans -4 * trace (sem t.gf (L ++ (U ++ R)) * sem s.gf (L' ++ W ++ R'))
  --> ⊢ … = -4 * ((sem t.gf).f (L ++ (↑U ++ R)) * (sem s.gf).f (L' ++ ↑W ++ R')).trace
  · rw [t₁, s₁, sem_cat t₂, sem_cat s₂, sem_cat v, sem_cat z, R.append_assoc, ← U.1.append_assoc]
    --> ⊢ -(4 * ((sem u₂ * sem u₁).f (R' ++ L) * (sem f₁ * sem f₂).f (↑U ++ R ++ (L' ++ ↑W))).trace) = -4 * ((sem u₁ * sem f₁).f (L ++ (↑U ++ R)) * (sem f₂ * sem u₂).f (L' ++ ↑W ++ R')).trace
    simp (disch := simp [r.len z, p, q, p', q']) only [Ch.mul_append]
    --> ⊢ -(4 * ((sem u₂).f R' * (sem u₁).f L * ((sem f₁).f (↑U ++ R) * (sem f₂).f (L' ++ ↑W))).trace) = -4 * ((sem u₁).f L * (sem f₁).f (↑U ++ R) * ((sem f₂).f (L' ++ ↑W) * (sem u₂).f R')).trace
    rw [mul_assoc, trace_mul_comm]; /-> ⊢ -(4 * ((sem u₁).f L * … * (sem u₂).f R').trace) = … -/ simp [mul_assoc]
  --> ⊢ -4 * ((sem t.gf).f (L ++ (↑U ++ R)) * (sem s.gf).f (L' ++ ↑W ++ R')).trace = …
  refine congrArg _ ((sum_io (small_dims t.par).1 fun _ _ => row_zero _ fun _ => b _ _ (by omega)).trans ?_)
  --> ⊢ ∑ i, (dn t.gf (List.map emb (L ++ (↑U ++ R))) *ᵥ fun j => (sem s.gf).f (L' ++ ↑W ++ R') j (io ↑i)) (io ↑i) = …
  sums 0; /-> x✝¹ : Fin t.par.d1;  x✝ : x✝¹ ∈ univ  ⊢ (… *ᵥ fun j => (sem s.gf).f (L' ++ ↑W ++ R') j (io ↑x✝¹)) (io ↑x✝¹) = ∑ b, (sem t.gf).f (L ++ (↑U ++ R)) (io ↑x✝¹) (io ↑b) * (sem s.gf).f (L' ++ ↑W ++ R') (io ↑b) (io ↑x✝¹) -/ exact sum_io (small_dims _).2.1 fun _ _ => mul_eq_zero_of_left (b _ _ (by omega)) _

theorem Junk_gram.sound (G : Gram m (FT i 2)) (r : Junk_gram m i w h a n u f t s u₁ u₂ f₁ f₂) : (wts w).Junk h a n (sem u) (sem f) (nv i 0) := fun c => by
  --> ⊢ Sq ((wts w).N a n 7 ((wts w).junk h (sem u) (sem f) c)) (nv i 0)
  obtain ⟨z, e, e', rfl, E⟩ := r.eq
  --> z : n ≠ 0;  e : t.par.root.ge = 0;  e' : s.par.root.ge = 1
  --> E : s.par.d1 = t.par.d2 ∧ s.par.d2 = t.par.d1
  --> r : Junk_gram m i w (t.gy + 1 + (s.gy + 1)) a n u f t s u₁ u₂ f₁ f₂
  --> ⊢ Sq ((wts w).N a n 7 ((wts w).junk (t.gy + 1 + (s.gy + 1)) (sem u) (sem f) c)) (nv i 0)
  obtain ⟨⟨l, -⟩, -, D, A, O⟩ := G.ring r.swept.1 z
  --> l : n ≤ 4;  D : t.gm.c1 = dim t.par;  A : Tri m t.gm
  --> O : ∀ (c g : Z4) (x y : Lt) (ξ : ℕ → ℝ), (tally (wts w) a t.par.root.ge n (t.gy + 1) c g x y fun L U R => (∑ j ∈ range t.gm.c1, ξ j * (fun x x_1 => vect t.par.root.ge n t.par (sem t.gf)) x y L U R j) ^ 2) ≤ frm m 0 t.gm (st c g x y) ξ
  obtain ⟨-, ⟨D', B, I⟩, -⟩ := G.ring r.swept.2 z
  --> D' : s.gq.c1 = dim s.par;  B : Tri m s.gq
  --> I : ∀ (c g : Z4) (x y : Lt) (ξ : ℕ → ℝ), (tally (wts w) a s.par.root.ge n s.gy c g x y fun L U R => (∑ j ∈ range s.gq.c1, ξ j * (fun x y L U R => vect s.par.root.ge n s.par (sem s.gf) (x :: L) U (R ++ [y])) x y L U R j) ^ 2) ≤ frm m 0 s.gq (st c g x y) ξ
  simp only [e, e', D] at O I
  --> O : ∀ (c g : Z4) (x y : Lt) (ξ : ℕ → ℝ), (tally (wts w) a 0 n (t.gy + 1) c g x y fun L U R => (∑ x ∈ range (dim t.par), ξ x * vect 0 n t.par (sem t.gf) L U R x) ^ 2) ≤ frm m 0 t.gm (st c g x y) ξ
  --> I : ∀ (c g : Z4) (x y : Lt) (ξ : ℕ → ℝ), (tally (wts w) a 1 n s.gy c g x y fun L U R => (∑ x_1 ∈ range s.gq.c1, ξ x_1 * vect 1 n s.par (sem s.gf) (x :: L) U (R ++ [y]) x_1) ^ 2) ≤ frm m 0 s.gq (st c g x y) ξ
  replace E : dim s.par = dim t.par := by simp [dim.e, r.swept.1.eq, r.swept.2.eq, E, mul_comm]
  refine le_trans ?_ ((r.le _ c.val_lt).trans (sq_eq _).le)
  --> ⊢ (wts w).N a n 7 … ≤ (∑ b ∈ range 576, if partner n (ZMod.val c) b < t.gm.cols ∧ b < s.gq.cols then paired m t t.gm s.gq (partner n (ZMod.val c) b) b else 0) * (1125899906842624 * ulp t.gm * ulp s.gq)
  rw [junk_eq, sum_mul, sum_st]
  gcongr 4 with d _ g _ x _ y
  --> d : Z4;  a✝³ : d ∈ univ;  g : Z4;  a✝² : g ∈ univ;  x : Lt;  a✝¹ : x ∈ univ;  y : Lt;  a✝ : y ∈ univ
  --> ⊢ (tally (wts w) a 1 n s.gy d g x y fun L' W R' => tally (wts w) a 0 n (t.gy + 1) (c - d - ch x) (3 * ↑n - sect n g x y) y x fun L U R => Sem.defect n (sem u) (sem f) (R' ++ y :: L) (R ++ x :: L') U W ^ 2) ≤ (if partner n (ZMod.val c) (st d g x y) < t.gm.cols ∧ st d g x y < s.gq.cols then paired m t t.gm s.gq (partner n (ZMod.val c) (st d g x y)) (st d g x y) else 0) * …
  have : partner n c.val (st d g x y) = st (c - d - ch x) (3 * n - sect n g x y) y x := by
    have (n : ℕ) (c : Z4) : ↑(n + 4 - c.val) = n - c := by rw [Nat.cast_sub (by have := c.val_lt; omega)]; simp; /-> ⊢ 4 = 0 -/ rfl
    rw [partner.e, st.eq_1 (_ - _), show sector .. = (sect n g x y).val by simp [sector.e, mod_val, mod_val.1 st_eq.2.1, chN_eq, sect]]
    --> ⊢ (((ZMod.val c + 8 - st d g x y / 144 - chN (st d g x y / 6 % 6)) % 4 * 4 + (3 * n + 4 - ZMod.val (sect n g x y)) % 4) * 6 + st d g x y % 6) * 6 + st d g x y / 6 % 6 = ((ZMod.val (c - d - ch x) * 4 + ZMod.val (3 * ↑n - sect n g x y)) * 6 + ↑y) * 6 + ↑x
    simp only [st_eq, chN_eq, mod_val.2 (this ..), (by decide : ∀ a b c : Z4, (a.val + 8 - b.val - c.val) % 4 = (a - b - c).val)]; /-> ⊢ ((ZMod.val (c - d - ch x) * 4 + ZMod.val (↑(3 * n) - sect n g x y)) * 6 + ↑y) * 6 + ↑x = … -/ simp
  rw [this]
  --> ⊢ … ≤ (if st (c - d - ch x) (3 * ↑n - sect n g x y) y x < t.gm.cols ∧ st d g x y < s.gq.cols then paired m t t.gm s.gq (st (c - d - ch x) (3 * ↑n - sect n g x y) y x) (st d g x y) else 0) * …
  refine le_trans ?_ <| paired_le A B (fun _ => by rw [D, D', E]; /-> ⊢ x✝ < dim t.par → swapped t.par x✝ < dim t.par -/ exact swapped_lt)
    (fun ξ => .symm ⟨O _ _ _ _ ξ, tally_zero.ge.trans (tally_mono fun _ _ _ _ _ _ => sq_nonneg _)⟩) (I d g x y)
  --> ⊢ … ≤ tally (wts w) a 1 n s.gy d g x y fun L U R => tally (wts w) a 0 n (t.gy + 1) (c - d - ch x) (3 * ↑n - sect n g x y) y x fun L_1 U_1 R_1 => (∑ x_1 ∈ range (dim t.par), (fun x_2 => vect 1 n s.par (sem s.gf) (x :: L) U (R ++ [y]) (swapped t.par x_2)) x_1 * vect 0 n t.par (sem t.gf) L_1 U_1 R_1 x_1) ^ 2
  refine tally_mono fun L' p' W R' q' k' => tally_mono fun L p U R q k => ?_
  --> L' : List Lt;  p' : L' ∈ ws s.gy;  W : ↥(ws n);  R' : List Lt;  q' : R' ∈ ws s.gy
  --> k' : sec n L' (↑W) R' = g;  L : List Lt;  p : L ∈ ws (t.gy + 1);  U : ↥(ws n);  R : List Lt
  --> q : R ∈ ws (t.gy + 1);  k : sec n L (↑U) R = 3 * ↑n - sect n g x y
  --> ⊢ … ≤ (∑ x_1 ∈ range (dim t.par), (fun x_2 => vect 1 n s.par (sem s.gf) (x :: L') W (R' ++ [y]) (swapped t.par x_2)) x_1 * vect 0 n t.par (sem t.gf) L U R x_1) ^ 2
  rw [R'.append_cons, r.defect l p q (by simpa using p') (by simpa using q') (by rw [k, sec_cons, k']; clear * -; /-> ⊢ 3 * ↑n - sect n g x y + sect n g x y + ↑n = 0 -/ grind only)]

end
end Numerics

end

section -- R.Final




/-! The last rule, and the induction over the facts. -/

namespace Numerics
open Finset Matrix Gap Sem
open scoped NNReal
noncomputable section
set_option maxHeartbeats 200000

variable [Fact Facts] {a b d f h i k l n o p q s u v w z B C F G L T Y : ℕ}

def Costs (i) (c : Cost) := c.X₀ = nv i 9 ∧ c.eR = nv i 10 ∧ ∀ s < 2,
  (c.fx (rate s) ≤ nv i (24 + s) ∧ c.fy (rate s) ≤ nv i (26 + s)) ∧ c.fβ (rate s) ≤ nv i (28 + s) ∧ c.fL (rate s) ≤ nv i (30 + s)

macro "reals" h:term : tactic =>
  `(tactic| simpa only [← NNReal.coe_le_coe, ← NNReal.coe_lt_coe, ← NNReal.coe_inj, push_cast, nv_eq, true_and, P, sem_n, NU_eq, rho.e, rho1.e, spread.e, sq_eq] using $h)

def Thin.params (T : Thin i l L) : Par := ⟨nv i 11, nv i 12, nv i 13, nv i 14, nv i 15, nv i 16, nv i 17, nv i 18,
  T.pos.1.1, T.pos.1.2.trans_lt (by norm_num), T.pos.2, by reals T.par⟩

def Thin.dilute {R : Rates} {c} (T : Thin i l L) (C : Costs i c) (e : R.ρ = nv i 1 ^ 2 ∧ R.ρ₁ = nv i 2 ^ 2) (h) :
    Dilute R c ⟨l, L, nv i 8, nv i 3 * nv i 4, h⟩ T.params := by
  let S {s} (S : Solves i l L s) (h : s < 2) : Sol R c L := ⟨rate s, nv i (32 + s), nv i (34 + s), nv i (36 + s), by reals S.x.1,
    by grw [Cost.Ok, C.1, (C.2.2 s h).1.1, (C.2.2 s h).1.2]; reals S.x.2, by grw [(C.2.2 s h).2.1]; reals S.p, by rw [e.1, C.2.1]; /-> S : Solves i l L s;  h : s < 2  ⊢ (nv i 1 ^ 2 * rate s) ^ L * (1 + (nv i (36 + s) + nv i 10)) ≤ nv i (34 + s) -/ reals S.y⟩
  have {s} (k : Solves i l L s) (h) : nv i 19 * nv i 20 ≤ nv i (21 + s) * rate s ^ l ∧
      R.ρ₁ ^ 2 * (nv i (36 + s) + (S k h).eL / rate s ^ l) ≤ nv i (36 + s) + nv i (38 + s) := by
    simp only [Sol.eL, S, e]; grw [(C.2.2 s h).2.2]; /-> ⊢ … ∧ (nv i 2 ^ 2) ^ 2 * (nv i (36 + s) + nv i (30 + s) * (nv i (32 + s) * nv i (34 + s)) / rate s ^ l) ≤ nv i (36 + s) + nv i (38 + s) -/ reals k.ok
  exact ⟨S T.sol.1 two_pos, S T.sol.2.1 one_lt_two, nv i 22, nv i 23, nv i 38, nv i 39, nv i 19, nv i 20, by simp only [S, params, e, C.2.1]; /-> ⊢ (nv i 1 ^ 2) ^ L ≤ nv i 19 ∧ nv i 13 * nv i 14 ≤ nv i 20 ∧ nv i 22 + nv i 23 = 1 ∧ 0 < nv i 23 ∧ nv i 20 * ((nv i 19 * (nv i 3 * nv i 4)) ^ 2 * nv i (36 + 0) + nv i 8 * (nv i 3 * nv i 4)) ≤ nv i 15 ∧ nv i 20 * ((nv i 19 * (nv i 3 * nv i 4)) ^ 2 * (3 * nv i (36 + 0) + nv i 10 + nv i 38 + nv i 22 ^ 2 * (nv i (36 + 1) / nv i 23 + nv i 39)) + 2 * nv i 8 * (nv i 3 * nv i 4)) ≤ nv i 16 -/ reals T.load,
    (NNReal.eq T.sol.2.2 : nv i 21 = 1) ▸ this T.sol.1 two_pos, this T.sol.2.1 one_lt_two⟩

lemma Spare.get (S : Spare B z) (E : Emits B 1) : HasSpare (sem (one B)) := by
  obtain ⟨⟨p, l⟩, a, b⟩ := S
  --> a : ∀ t < 6, ∀ k < B.vJ, k = z ∨ opv B z 0 k t = 0
  --> b : ∀ t < 6, ∑ s ∈ range 6, opv B z 0 z s * sa s t = (∑ s ∈ range 6, opv B z 0 z s * sa s 5) * ↑(multN t) ∧ ∑ s ∈ range 6, sa t s * opv B z 0 z (glN s) = (∑ s ∈ range 6, opv B z 0 z s * sa s 5) * ↑(multN (glN t))
  --> p : 0 < ∑ s ∈ range 6, opv B z 0 z s * sa s 5;  l : z < B.vJ
  generalize ∑ _ ∈ _, _ * sa _ 5 = e at p b
  --> e : ℝ;  p : 0 < e;  b : ∀ t < 6, … = e * ↑(multN t) ∧ … = e * ↑(multN (glN t))
  have v := io_val (l.trans (dims_lt B).2)
  --> v : ↑(io z) = z
  have := root_pos
  --> this : 0 < root
  have m : ∀ t : Lt, multN t = Tet.mult t := by decide +kernel
  replace b (t : Lt) := b t t.2
  --> b : ∀ (t : Lt), ∑ s ∈ range 6, opv B z 0 z s * sa s ↑t = e * ↑(multN ↑t) ∧ ∑ s ∈ range 6, sa (↑t) s * opv B z 0 z (glN s) = e * ↑(multN (glN ↑t))
  simp only [sum_range, glN_eq, m, sa_A] at b
  --> b : ∀ (t : Lt), ∑ x, opv B z 0 z ↑x * (root * Soft.A x t) = e * ↑(Tet.mult t) ∧ ∑ x, root * Soft.A t x * opv B z 0 z ↑(gl x) = e * ↑(Tet.mult (gl t))
  refine ⟨io z, e / root, (opv B z 0 z · * root / e), by positivity, fun s k => ?_, ?_⟩
  --> s : Lt;  k : I
  --> ⊢ (sem (one B)).f [s] (io z) k = if io z = k then e / root * (fun x => opv B z 0 z ↑x * root / e) s else 0
  · simp only [E.one, om, of_apply, Fin.ext_iff, v, emb_val, Fin.val_zero]
    --> ⊢ opv B z 0 ↑k ↑s = if z = ↑k then e / root * (opv B z 0 z ↑s * root / e) else 0
    split_ifs with h
    --> h : z = ↑k  ⊢ opv B z 0 ↑k ↑s = e / root * (opv B z 0 z ↑s * root / e)
    · rw [← h]; /-> ⊢ opv B z 0 z ↑s = e / root * (opv B z 0 z ↑s * root / e) -/ field
    --> h : ¬z = ↑k  ⊢ opv B z 0 ↑k ↑s = 0
    obtain l | l := lt_or_ge k.1 B.vJ
    --> l : ↑k < B.vJ
    exacts [(a s s.2 k l).resolve_left (h ·.symm), by simp [opv.e, E.ne, l]]
  --> ⊢ ((fun x => opv B z 0 z ↑x * root / e) ᵥ* Matrix.of Soft.A = fun x => ↑(Tet.mult x)) ∧ Matrix.of Soft.A *ᵥ (fun x => opv B z 0 z ↑x * root / e) ∘ gl = fun x => ↑(Tet.mult (gl x))
  constructor <;> ext t <;> apply mul_left_cancel₀ p.ne' <;> [rw [← (b t).1]; rw [← (b t).2]] <;> simp only [mulVec, vecMul, dotProduct, mul_sum] <;> sums 0 <;> dsimp <;> field

variable [Before i]

lemma Rail.get (r : Rail i w d B C F) (z : nout C = 0) : Sem.Rail (wdir w d) (dir d (sem (one B))) (dir d (sem C)) (dir d (sem F)) (nv i 1) (nv i 2) := by
  have h {a b} (z) := (sem_grow (d := d) (a := a) (b := b) z).2
  --> h : ∀ {a b : ℕ}, grow d a b ≠ 0 → dir d (sem (grow d a b)) = dir d (sem a) * dir d (sem b)
  refine ⟨h r.step.1.p0 ▸ r.step.1.get.mono r.step.2, h r.left.1.p0 ▸ r.left.1.get.mono r.left.2, ?_⟩
  --> ⊢ Matrix.trace (Sem.gram (wdir w d) 6 (dir d (sem F) * dir d (sem C)) 6) ≤ 1
  rw [← h r.right.1.f0, trace_dir, ← dir_n (d := d), h r.right.1.f0]
  --> ⊢ (wts w).norm (dir d (sem F) * dir d (sem C)).n (sem (grow d F C)).f ≤ 1
  simpa [z, Sq] using r.right.1.norm.mono (c := 1) r.right.2

def Rails.track (R : Rails i w B C F G) : Track := ⟨wts w, sem (Numerics.one B), sem C, sem F, sem G, nv i 1, nv i 2, R.len.1.nout, R.len.2.1, R.len.2.2,
  ⟨one_le_pow₀ R.one.1, one_le_pow₀ R.one.2⟩, R.rail.1.get R.len.2.1, R.rail.2.get R.len.2.1⟩

lemma Tips.tip (T : Tips i w B C F G h Y k T n u f p q) (R : Rails i w B C F G) :
    ∃ (c : _) (_ : Tip R.track.R c (fld ((wts w).shut h 1 (sem (one B) ^ h) (sem (one B) ^ h)))), Costs i c := by
  obtain ⟨n, ⟨z, o⟩, ⟨s, e⟩, l, ⟨j, w, p, r⟩, x, a, b⟩ := T
  --> T : ℕ;  R : Rails i w✝ B C F G
  --> n : nout Y = 2 * k + h ∧ k ≤ T + 1 ∧ T + nout p✝ < 16 ∧ 0 < nout p✝ ∧ nout f = 2 * n✝ + h ∧ 0 < n✝ ∧ n✝ ≤ 16
  --> l : isPath i 21 w✝ h 6 (wall B h) (wrap C (wrap (one B) Y (one B)) C)
  --> x : ∀ t < 16, isDist i (36 + t) w✝ h 6 7 t (wall B h) 0 ∧ 2 * P i (36 + t) ≤ V i 9
  --> a : ∀ s < 2, P i 22 * NU s ^ n✝ + 4 * P i 23 * V (pm i 24) s ≤ V i (24 + s) ∧ 4 * P i 23 * (P i 1 * P i 2) * NU s ^ nout p✝ ≤ V i (26 + s)
  --> b : ∀ s < 2, P i 0 * NU s ^ (k + 1) ≤ V i (28 + s) ∧ V (pm i 21) s ≤ V i (30 + s)
  --> z : isDist i 0 w✝ h 6 7 (k + 1 + nout F) (wrap F Y G) (wrap F (wrap (one B) Y (one B)) G)
  --> o : wrap F (wrap (one B) Y (one B)) G ≠ 0
  --> s : isClos i 20 w✝ h 1 (T + 1 + nout F) (wrap F Y G) (wall B h) (wrap F (wall B (T + 1)) C) (wrap C (wall B (T + 1)) G)
  --> e : P i 20 ≤ V i 10;  j : isJunk i 22 w✝ h 7 n✝ u f;  w : isWall i 23 w✝ h u
  --> p : isPath i 24 w✝ h 7 f (wrap p✝ Y q);  r : Prefix i w✝ 7 p✝ q 6 F G
  obtain ⟨⟨c, L, c'⟩, d, P, d'⟩ := And.intro l.get p.get
  --> c : ℝ≥0 → ℝ≥0;  L : (wts w✝).Path h 6 (sem (wall B h)) (sem (wrap C (wrap (one B) Y (one B)) C)) c
  --> c' : ∀ s < 2, c (rate s) ≤ nv (pm i 21) s;  d : ℝ≥0 → ℝ≥0
  --> P : (wts w✝).Path h 7 (sem f) (sem (wrap p✝ Y q)) d;  d' : ∀ s < 2, d (rate s) ≤ nv (pm i 24) s
  have Z := z.get
  --> Z : (wts w✝).Dist h 6 7 (k + 1 + nout F) (sem (wrap F Y G)) (sem (wrap F (wrap (one B) Y (one B)) G)) (nv (pm i 0) 0)
  have S := s.get
  --> S : (wts w✝).Clos h 1 (T + 1 + nout F) (sem (wrap F Y G)) (sem (wall B h)) (sem (wrap F (wall B (T + 1)) C)) (sem (wrap C (wall B (T + 1)) G)) (nv (pm i 20) 0)
  have m {a b c} (h : wrap a b c ≠ 0) := (cat_spec (cat_spec h).a0).b0
  --> m : ∀ {a b c : ℕ}, wrap a b c ≠ 0 → b ≠ 0
  rw [sem_wall l.f0, sem_wrap l.g0, sem_wrap (m l.g0)] at L
  --> L : (wts w✝).Path h 6 (sem (one B) ^ h) (sem C * (sem (one B) * sem Y * sem (one B)) * sem C) c
  rw [sem_wrap p.g0] at P
  --> P : (wts w✝).Path h 7 (sem f) (sem p✝ * sem Y * sem q) d
  rw [sem_wrap z.f0, sem_wrap o, sem_wrap (m l.g0)] at Z
  --> Z : (wts w✝).Dist h 6 7 (k + 1 + nout F) (sem F * sem Y * sem G) (sem F * (sem (one B) * sem Y * sem (one B)) * sem G) (nv (pm i 0) 0)
  rw [sem_wrap s.f0, sem_wall s.g0, sem_wrap s.p0, sem_wrap s.q0, sem_wall (m s.p0)] at S
  --> S : (wts w✝).Clos h 1 (T + 1 + nout F) (sem F * sem Y * sem G) (sem (one B) ^ h) (sem F * sem (one B) ^ (T + 1) * sem C) (sem C * sem (one B) ^ (T + 1) * sem G) (nv (pm i 20) 0)
  refine ⟨_, R.track.tip (eR := nv i 10) (X₀ := nv i 9) (Y := sem Y) (f := sem f) (p := sem _) n Z (S.mono e) L j.get w.get P r.get
    fun t h => ⟨_, by simpa only [sem_wall l.f0] using! (x t h).1.size, (x t h).2⟩, rfl, rfl, fun s h => ?_⟩
  --> n : nout Y = 2 * k + h✝ ∧ k ≤ T + 1 ∧ T + nout p✝ < 16 ∧ 0 < nout p✝ ∧ nout f = 2 * n✝ + h✝ ∧ 0 < n✝ ∧ n✝ ≤ 16
  --> l : isPath i 21 w✝ h✝ 6 (wall B h✝) (wrap C (wrap (one B) Y (one B)) C)
  --> x : ∀ t < 16, isDist i (36 + t) w✝ h✝ 6 7 t (wall B h✝) 0 ∧ 2 * Numerics.P i (36 + t) ≤ V i 9
  --> z : isDist i 0 w✝ h✝ 6 7 (k + 1 + nout F) (wrap F Y G) (wrap F (wrap (one B) Y (one B)) G)
  --> s✝ : isClos i 20 w✝ h✝ 1 (T + 1 + nout F) (wrap F Y G) (wall B h✝) (wrap F (wall B (T + 1)) C) (wrap C (wall B (T + 1)) G)
  --> j : isJunk i 22 w✝ h✝ 7 n✝ u f;  w : isWall i 23 w✝ h✝ u;  p : isPath i 24 w✝ h✝ 7 f (wrap p✝ Y q)
  --> L : (wts w✝).Path h✝ 6 (sem (one B) ^ h✝) (sem C * (sem (one B) * sem Y * sem (one B)) * sem C) c
  --> P : (wts w✝).Path h✝ 7 (sem f) (sem p✝ * sem Y * sem q) d
  --> Z : (wts w✝).Dist h✝ 6 7 (k + 1 + nout F) (sem F * sem Y * sem G) … (nv (pm i 0) 0)
  --> S : (wts w✝).Clos h✝ 1 (T + 1 + nout F) (sem F * sem Y * sem G) (sem (one B) ^ h✝) … … (nv (pm i 20) 0)
  --> s : ℕ;  h : s < 2  ⊢ (long)
  dsimp only
  --> ⊢ (nv (pm i 22) 0 * rate s ^ n✝ + 4 * nv (pm i 23) 0 * d (rate s) ≤ nv i (24 + s) ∧ 4 * nv (pm i 23) 0 * (nv (pm i 1) 0 * nv (pm i 2) 0) * rate s ^ (sem p✝).n ≤ nv i (26 + s)) ∧ nv (pm i 0) 0 * rate s ^ (k + 1) ≤ nv i (28 + s) ∧ c (rate s) ≤ nv i (30 + s)
  grw [c' s h, d' s h]; /-> ⊢ (nv (pm i 22) 0 * rate s ^ n✝ + 4 * nv (pm i 23) 0 * nv (pm i 24) s ≤ nv i (24 + s) ∧ …) ∧ … ∧ nv (pm i 21) s ≤ nv i (30 + s) -/ reals And.intro (a s h) (b s h)

lemma Trace.get (T : Trace i k B h u v) : |Z (sem (one B)) h 0 (sem u) (sem v) - 1| ≤ 1e-9 := by
  rw [← T.ok.2.1.get, T.ok.1.get]; /-> ⊢ |ring (FT (pm i k) 4) - 1| ≤ 1e-9 -/ linarith only [T.ok.2.2]

lemma Inverse.get (h : Inverse p q n) : sem (one q) [] = diagonal (om q 0 0).diag ∧ ∀ {o k}, Emits o k → o.vI = n → o.vJ = n →
    sem (one o) * (sem (one p) * sem (one q)) = sem (one o) ∧ sem (one q) * sem (one p) * sem (one o) = sem (one o) := by
  obtain ⟨⟨P, Q, e⟩, h⟩ := h
  --> h : ∀ a < n, ∀ b < n, a = b ∧ opv p a 0 a 0 * opv q a 0 a 0 = 1 ∨ a ≠ b ∧ opv p a 0 b 0 = 0 ∧ opv q a 0 b 0 = 0
  --> P : Emits p 0;  Q : Emits q 0;  e : p.vI = n ∧ p.vJ = n ∧ q.vI = n ∧ q.vJ = n
  have z {o k} (E : Emits o k) (a : o.vI = n) (b : o.vJ = n) (u) : Box (sem (one o) u) n n := fun i j h => by
    --> o k : ℕ;  E : Emits o k;  a : o.vI = n;  b : o.vJ = n;  u : Wd;  i j : I;  h : ¬(↑i < n ∧ ↑j < n)
    --> ⊢ (sem (one o)).f u i j = 0
    by_cases l : u.length = k
    --> l : List.length u = k
    · simp only [sem, E.dn ((u.length_map emb).trans l), om, of_apply]; /-> ⊢ opv o ↑i ↑0 ↑j ↑(List.map emb u).headI = 0 -/ rw [opv.e, if_neg E.ne, if_pos (by omega)]
    --> l : ¬List.length u = k
    · simp [Ch.zero, E.nout, l]
  have d (i j) (k : i ≠ j) : sem (one p) [] i j = 0 ∧ sem (one q) [] i j = 0 := by
    by_cases l : i < n ∧ j < n
    --> l : ↑i < n ∧ ↑j < n
    · simpa [Fin.val_inj, k, P.zero, Q.zero, om] using h i l.1 j l.2
    --> l : ¬(↑i < n ∧ ↑j < n)
    · exact ⟨z P e.1 e.2.1 _ i j l, z Q e.2.2.1 e.2.2.2 _ i j l⟩
  have a := IsDiag.diagonal_diag (d · · · |>.1)
  --> a : diagonal (Matrix.diag ((sem (one p)).f [])) = (sem (one p)).f []
  have b := IsDiag.diagonal_diag (d · · · |>.2)
  --> b : diagonal (Matrix.diag ((sem (one q)).f [])) = (sem (one q)).f []
  refine ⟨by rw [← Q.zero, b], fun E s t => ?_⟩
  --> E : Emits o✝ k✝;  s : o✝.vI = n;  t : o✝.vJ = n
  --> ⊢ sem (one o✝) * (sem (one p) * sem (one q)) = sem (one o✝) ∧ sem (one q) * sem (one p) * sem (one o✝) = sem (one o✝)
  rw [← mul_assoc, mul_assoc (sem (one q))]
  --> ⊢ sem (one o✝) * sem (one p) * sem (one q) = sem (one o✝) ∧ sem (one q) * (sem (one p) * sem (one o✝)) = sem (one o✝)
  constructor <;> refine Ch.ext (by simp [P.nout, Q.nout]) fun u _ => ext fun i j => ?_
  --> u : Wd;  x✝ : List.length u = (sem (one o✝)).n;  i j : I
  --> ⊢ (sem (one o✝) * sem (one p) * sem (one q)).f u i j = (sem (one o✝)).f u i j
  all_goals
    first | rw [Ch.mul_nil Q.nout, Ch.mul_nil P.nout] | rw [Ch.nil_mul Q.nout, Ch.nil_mul P.nout]
    rw [← a, ← b]
    simp only [mul_diagonal, diagonal_mul, P.zero, Q.zero, diag_apply, om, of_apply, Fin.val_zero]
    have := z E s t u i j
    generalize sem (one _) u i j = x, i.1 = i, j.1 = j at this
    clear * - h this; grind only [h i, h j]

def Rungs.rung (r : Rungs i w B C F G l L o p q v) (R : Rails i w B C F G) (h) : Rung R.track.R ⟨l, L, nv i 8, nv i 3 * nv i 4, h⟩ := by
  obtain ⟨⟨I, O, e⟩, b, ⟨lo, hi, a, c⟩, t, s, n, g⟩ := r
  --> b : isBlk i 11 w F G o ∧ P i 11 ≤ V i 4
  --> t : Trace i 14 B 0 (one o) (cat C C) ∧ Trace i 16 B 1 (one o) (cat C C) ∧ Trace i 18 B 2 (cat C C) (cat C C)
  --> s : ∀ k < L + 2 - l, isClos i (52 + k) v (L - 1 - k) 1 0 (cat (wall B (L - 1 - k)) (one p)) (cat (one p) (wall B (L - 1 - k))) (cat C C) (wrap (one p) (one o) (one p)) ∧ √(P i (52 + k)) / 2 ≤ V i 6
  --> n : 0 < V i 6 ∧ 1.0001 * rho i ^ 2 ≤ V i 3 ∧ 1 ≤ V i 4 ∧ V i 3 ≤ 2 ∧ V i 4 ≤ 2
  --> g : rho i * rho1 i * (rho i * (V i 6 ^ 2 * 4 * V i 7 ^ 2 * V i 5 ^ 2) + 1e-8) + 1e-8 ≤ V i 8
  --> I : Inverse p q B.vI;  O : Emits o 0;  e : B.vJ = B.vI ∧ o.vI = B.vI ∧ o.vJ = B.vI
  --> lo : isPre i 12 w 0 6 (one q) 6 F;  hi : isPre i 13 w 1 6 (one q) 6 G;  a : P i 12 ≤ V i 5
  --> c : P i 13 ≤ V i 5
  have B := I.get.2 R.len.1 rfl e.1
  --> R : Rails i w B✝ C F G
  --> t : Trace i 14 B✝ 0 (one o) (cat C C) ∧ Trace i 16 B✝ 1 (one o) (cat C C) ∧ Trace i 18 B✝ 2 (cat C C) (cat C C)
  --> s : ∀ k < L + 2 - l, isClos i (52 + k) v (L - 1 - k) 1 0 (cat (wall B✝ (L - 1 - k)) (one p)) (cat (one p) (wall B✝ (L - 1 - k))) (cat C C) (wrap (one p) (one o) (one p)) ∧ √(P i (52 + k)) / 2 ≤ V i 6
  --> I : Inverse p q B✝.vI;  e : B✝.vJ = B✝.vI ∧ o.vI = B✝.vI ∧ o.vJ = B✝.vI
  --> B : sem (one B✝) * (sem (one p) * sem (one q)) = sem (one B✝) ∧ sem (one q) * sem (one p) * sem (one B✝) = sem (one B✝)
  have E := I.get.2 O e.2.1 e.2.2
  --> E : sem (one o) * (sem (one p) * sem (one q)) = sem (one o) ∧ sem (one q) * sem (one p) * sem (one o) = sem (one o)
  have C := sem_cat t.1.ok.2.1.v0
  --> R : Rails i w B✝ C✝ F G
  --> t : Trace i 14 B✝ 0 (one o) (cat C✝ C✝) ∧ Trace i 16 B✝ 1 (one o) (cat C✝ C✝) ∧ Trace i 18 B✝ 2 (cat C✝ C✝) (cat C✝ C✝)
  --> s : ∀ k < L + 2 - l, isClos i (52 + k) v (L - 1 - k) 1 0 (cat (wall B✝ (L - 1 - k)) (one p)) (cat (one p) (wall B✝ (L - 1 - k))) (cat C✝ C✝) (wrap (one p) (one o) (one p)) ∧ √(P i (52 + k)) / 2 ≤ V i 6
  --> C : sem (cat C✝ C✝) = sem C✝ * sem C✝
  refine R.track.rung (o := sem (one o)) (P := sem (one p)) (Q := sem (one q)) (κ := nv i 5) (τ := nv i 6) (d := nv i 7) (ω := wts v) h
    ⟨O.nout, I.shape.1.nout, I.shape.2.1.nout⟩ ⟨I.get.1, B.1, B.2, by simp only [← mul_assoc]; rw [E.2, mul_assoc, E.1]⟩ (fun μ x y => ?_)
    ⟨R.rail.1.trace.1.norm.mono R.rail.1.trace.2, R.rail.2.trace.1.norm.mono R.rail.2.trace.2⟩ ⟨lo.get.mono a, hi.get.mono c⟩
    (by simpa only [C, Rails.track] using And.intro t.1.get (And.intro t.2.1.get t.2.2.get)) (fun k _ _ => ?_) ⟨ne_of_gt n.1, ?_⟩
  --> μ : Gap.I;  x y : Gap.I → ℝ
  --> ⊢ 0 ≤ ↑(nv i 4) * qf (Sem.gram R.track.w 6 R.track.F (ctx id μ)) x + ↑(nv i 4) * qf (Sem.gram (flip R.track.w) 6 R.track.G.rev (ctx gl μ)) y + 2 * (fun i => (sem (one o)).f [] i.2 i.1) ⬝ᵥ Gap.outer x y
  · refine (b.1.get μ x y).trans ?_
    --> ⊢ ↑(nv (pm i 11) 0) * qf (Sem.gram (wts w).w 6 (sem F) (ctx id μ)) x + ↑(nv (pm i 11) 0) * qf (Sem.gram (flip (wts w).w) 6 (sem G).rev (ctx gl μ)) y + 2 * (fun i => om o 0 0 i.2 i.1) ⬝ᵥ Gap.outer x y ≤ …
    rw [O.zero]
    --> ⊢ … ≤ … + 2 * (fun i => om o 0 0 i.2 i.1) ⬝ᵥ Gap.outer x y
    gcongr ?_ * _ + ?_ * _ + _ <;> first | exact b.2 | exact qf_nonneg gram_nonneg _
  --> x✝¹ : l ≤ k + 2;  x✝ : k < L
  --> ⊢ (wts v).Clos k 1 0 (R.track.B ^ k * sem (one p)) (sem (one p) * R.track.B ^ k) (R.track.C * R.track.C) (sem (one p) * sem (one o) * sem (one p)) ((nv i 6 * 2) ^ 2)
  · obtain ⟨s, l⟩ := show L - 1 - (L - 1 - k) = k by omega ▸ s (L - 1 - k) (by omega)
    --> h : 16 ≤ l✝
    --> s✝ : ∀ k < L + 2 - l✝, isClos i (52 + k) v (L - 1 - k) 1 0 (cat (wall B✝ (L - 1 - k)) (one p)) (cat (one p) (wall B✝ (L - 1 - k))) (cat C✝ C✝) (wrap (one p) (one o) (one p)) ∧ √(P i (52 + k)) / 2 ≤ V i 6
    --> x✝¹ : l✝ ≤ k + 2
    --> s : isClos i (52 + (L - 1 - k)) v k 1 0 (cat (wall B✝ k) (one p)) (cat (one p) (wall B✝ k)) (cat C✝ C✝) (wrap (one p) (one o) (one p))
    --> l : √(P i (52 + (L - 1 - k))) / 2 ≤ V i 6
    have := s.get
    --> this : (wts v).Clos k 1 0 (sem (cat (wall B✝ k) (one p))) (sem (cat (one p) (wall B✝ k))) (sem (cat C✝ C✝)) (sem (wrap (one p) (one o) (one p))) (nv (pm i (52 + (L - 1 - k))) 0)
    rw [sem_cat s.f0, sem_cat s.g0, C, sem_wrap s.q0, sem_wall (cat_spec s.f0).a0] at this
    --> this : (wts v).Clos k 1 0 (sem (one B✝) ^ k * sem (one p)) (sem (one p) * sem (one B✝) ^ k) (sem C✝ * sem C✝) (sem (one p) * sem (one o) * sem (one p)) (nv (pm i (52 + (L - 1 - k))) 0)
    exact this.mono (Real.sqrt_le_iff.1 ((div_le_iff₀ two_pos).1 l)).2
  --> ⊢ 1.0001 * (R.track.r ^ 2) ^ 2 ≤ nv i 3 ∧ 1 ≤ nv i 4 ∧ nv i 3 ≤ 2 ∧ nv i 4 ≤ 2 ∧ nv i 3 * nv i 4 = nv i 3 * nv i 4 ∧ R.track.r ^ 2 * R.track.r₁ ^ 2 * (R.track.r ^ 2 * (nv i 6 ^ 2 * 4 * nv i 7 ^ 2 * nv i 5 ^ 2) + 1e-8) + 1e-8 ≤ nv i 8
  · simp only [Rails.track]; /-> ⊢ 1.0001 * (nv i 1 ^ 2) ^ 2 ≤ nv i 3 ∧ 1 ≤ nv i 4 ∧ nv i 3 ≤ 2 ∧ nv i 4 ≤ 2 ∧ True ∧ nv i 1 ^ 2 * nv i 2 ^ 2 * (nv i 1 ^ 2 * … + 1e-8) + 1e-8 ≤ nv i 8 -/ reals And.intro n.2.1 (.intro n.2.2.1 <| .intro n.2.2.2.1 (.intro n.2.2.2.2 g : _ ∧ _) : _ ∧ _ ∧ _)

theorem Final_main.sound {p' q' N K x₁ x₂ x₃ y₁ y₂ y₃ y₄} (r : Final_main i (FT i 3) (FT i 4) (FT i 5) (FT i 6)
    w B C F G l L o p' q' h Y k T n u f p q z v N K x₁ x₂ x₃ y₁ y₂ y₃ y₄) : |2 * value - centre i| ≤ V i 0 := by
  obtain ⟨R, g, t, D, s, n, ⟨a, b, c⟩, y, ⟨x, x', r⟩, z, e⟩ := r
  --> R : Rails i w B C F G;  g : Rungs i w B C F G l L o p' q' v;  t : Tips i w B C F G h Y k T n✝ u f p q
  --> D : Thin i l L;  s : Spare B z✝
  --> n : (16 ≤ l ∧ l ≤ L) ∧ 5 ≤ N ∧ 2 ≤ (N * h + 1) / l ∧ l ≤ (N * h + 1) / l * (L - l) + 1
  --> y : isRing i 28 y₁ (FT i 3) ∧ isRing i 29 y₂ (FT i 4) ∧ isRing i 30 y₃ (FT i 5) ∧ isRing i 31 y₄ (FT i 6)
  --> a : isIs i 25 x₁ B (N * h) (N * h) (wrap C (wall B (N * h)) C) (wrap C (wall B (N * h)) C)
  --> b : isIs i 26 x₂ B ((N + 1) * h) (N * h) (wrap C (wall B (N * h)) C) (wrap C (wall B (N * h)) C)
  --> c : isIs i 27 x₃ B ((N + 1) * h) ((N + 1) * h) (wrap C (wall B ((N + 1) * h)) C) (wrap C (wall B ((N + 1) * h)) C)
  --> x : isForm i 32 x₁ x₂ x₂ x₃;  x' : isForm i 33 y₁ y₂ y₃ y₄
  --> r : isRel i 34 (pm i 32) (pm i 33) K (K * (h * h));  z : 0 < K * h
  --> e : (5 * decay i h N l + P i 34 / ↑K) / ↑(h * h) ≤ V i 0
  obtain ⟨_, t, C⟩ := t.tip R
  --> R : Rails i w B C✝ F G;  g : Rungs i w B C✝ F G l L o p' q' v
  --> t✝ : Tips i w B C✝ F G h Y k T n✝ u f p q
  --> a : isIs i 25 x₁ B (N * h) (N * h) (wrap C✝ (wall B (N * h)) C✝) (wrap C✝ (wall B (N * h)) C✝)
  --> b : isIs i 26 x₂ B ((N + 1) * h) (N * h) (wrap C✝ (wall B (N * h)) C✝) (wrap C✝ (wall B (N * h)) C✝)
  --> c : isIs i 27 x₃ B ((N + 1) * h) ((N + 1) * h) (wrap C✝ (wall B ((N + 1) * h)) C✝) (wrap C✝ (wall B ((N + 1) * h)) C✝)
  --> w✝ : Cost;  t : Tip R.track.R w✝ (fld ((wts w).shut h 1 (sem (one B) ^ h) (sem (one B) ^ h)))
  --> C : Costs i w✝
  obtain ⟨K0, h0⟩ := CanonicallyOrderedAdd.mul_pos.1 z
  --> K0 : 0 < K;  h0 : 0 < h
  have P := Track.limit t (g.rung R n.1.1) (D.dilute C ⟨rfl, rfl⟩ _) (s.get R.len.1) D.pos.1.2 h0 ⟨n.1.2, n.2⟩
  have {C n} (z : wrap C (wall B n) C ≠ 0) : sem (wrap C (wall B n) C) = sem C * sem (one B) ^ n * sem C := by
    rw [sem_wrap z, sem_wall (cat_spec (cat_spec z).a0).b0]
  simp only [Track.rail, Rails.track, add_zero, ← this a.u0, ← this c.u0, ← a.get, ← b.get, ← c.get, ← x.get.1, ← x.get.2.1, ← x.get.2.2] at P
  --> P : |(Real.log Soft.c + 2 * value) * ↑h ^ 2 - (lz x₁ - 2 * lz x₂ + lz x₃)| ≤ 5 * (4 * ↑((D.params.k * D.params.C * (D.params.A * (((↑N + 2) * ↑h + 1) / ↑l) + D.params.B)) ^ 2 * (1 + (1 / D.params.θ + 1 + D.params.θ) * D.params.k * D.params.C * (D.params.A * (((↑N + 2) * ↑h + 1) / ↑l) + D.params.B) / D.params.ε) * D.params.θ ^ N))
  replace P := P.trans_eq (c := 5 * decay i h N l) (by simp [decay.e, spread.e, Thin.params])
  --> P : |(Real.log Soft.c + 2 * value) * ↑h ^ 2 - (lz x₁ - 2 * lz x₂ + lz x₃)| ≤ 5 * decay i h N l
  replace r : |↑(K * (h * h)) * cross y₁ y₂ y₃ y₄ - K * cross x₁ x₂ x₂ x₃| ≤ V (pm i 34) 0 := by convert r.get <;> grind only [x.eq, x'.eq]
  rw [show centre i = cross y₁ y₂ y₃ y₄ - Soft.c.log by simp only [centre.e, lring.e, cross, lz, y.1.get, y.2.1.get, y.2.2.1.get, y.2.2.2.get]; /-> ⊢ Real.log (max (ring (FT i 3)) 0.5) - Real.log (max (ring (FT i 4)) 0.5) - Real.log (max (ring (FT i 5)) 0.5) + Real.log (max (ring (FT i 6)) 0.5) - Real.log boost = Real.log (max (ring (FT i 3)) 0.5) - Real.log (max (ring (FT i 4)) 0.5) - Real.log (max (ring (FT i 5)) 0.5) + Real.log (max (ring (FT i 6)) 0.5) - Real.log Soft.c -/ rfl]
  --> ⊢ |2 * value - (cross y₁ y₂ y₃ y₄ - Real.log Soft.c)| ≤ V i 0
  grw [← e, ← P, Numerics.P, ← r, ← K.abs_cast, ← abs_div, ← abs_sub, ← (h * h).abs_cast, ← abs_div]
  --> ⊢ … ≤ |((Real.log Soft.c + 2 * value) * ↑h ^ 2 - (lz x₁ - 2 * lz x₂ + lz x₃) - (↑(K * (h * h)) * cross y₁ y₂ y₃ y₄ - |↑K| * cross x₁ x₂ x₂ x₃) / ↑K) / ↑(h * h)|
  exact le_of_eq (congrArg _ (by simp [cross]; /-> ⊢ 2 * value - (lz y₁ - lz y₂ - lz y₃ + lz y₄ - Real.log Soft.c) = (… - (↑K * (↑h * ↑h) * (lz y₁ - lz y₂ - lz y₃ + lz y₄) - ↑K * (lz x₁ - lz x₂ - lz x₂ + lz x₃)) / ↑K) / (↑h * ↑h) -/ field))

omit [Before i]

lemma means (l : i < SZ 9 0) : Means i (FT i 0) := by
  induction i using Nat.strong_induction_on with | _ i ih
  --> ih : ∀ m < i, m < SZ 9 0 → Means m (FT m 0)
  have : Before i := ⟨fun j h => ih j h (h.trans l)⟩
  have R := Rule.of.1 (fact_rules i l)
  --> R : Rule i
  have c {n k P} (h : FT i 1 < n → Means i (FT i 0)) (r : FT i 1 ≠ n ∨ FT i 0 = k ∧ P) (s : P → Means i k) : FT i 1 < n + 1 → Means i (FT i 0) := by
    clear * - h r s; grind only
  have g {n k} {P : _ → Prop} (h) (j : FT i 1 ≠ n ∨ _) (r : ∀ {m}, GramRule m i → FT i 1 ≠ n ∨ FT i 0 = k ∧ P m) (s : ∀ {m}, Gram m (FT i 2) → P m → Means i k) :=
    c (n := n) (k := k) h (or_iff_not_imp_left.2 fun e => (gram_job (j.resolve_left e)).elim fun _ G =>
      ((r ((G.rule i l).neg_resolve_left rfl)).resolve_left e).imp_right (s G)) id
  --> g : ∀ {n k : ℕ} {P : (ℕ → ℕ) → Prop}, (FT i 1 < n → Means i (FT i 0)) → FT i 1 ≠ n ∨ FT i 2 < SZ 7 0 ∧ (FT i 2).mode = 2 → (∀ {m : ℕ → ℕ}, GramRule m i → FT i 1 ≠ n ∨ FT i 0 = k ∧ P m) → (∀ {m : ℕ → ℕ}, Gram m (FT i 2) → P m → Means i k) → FT i 1 < n + 1 → Means i (FT i 0)
  have h := g (absurd · (Nat.not_lt_zero _)) R.pre_gram (·.pre_gram) Pre_gram.sound
  --> h : FT i 1 < 0 + 1 → Means i (FT i 0)
  replace h := g h R.wall_gram (·.wall_gram) Wall_gram.sound
  --> h : FT i 1 < 0 + 1 + 1 → Means i (FT i 0)
  replace h := g h R.blk_gram (·.blk_gram) Blk_gram.sound
  --> h : FT i 1 < 0 + 1 + 1 + 1 → Means i (FT i 0)
  replace h := g h R.norm_gram (·.norm_gram) Norm_gram.sound
  --> h : FT i 1 < 0 + 1 + 1 + 1 + 1 → Means i (FT i 0)
  replace h := g h R.junk_gram (·.junk_gram) Junk_gram.sound
  --> h : FT i 1 < 0 + 1 + 1 + 1 + 1 + 1 → Means i (FT i 0)
  replace h := c h R.tail_nil Tail_nil.sound
  --> h : FT i 1 < 0 + 1 + 1 + 1 + 1 + 1 + 1 → Means i (FT i 0)
  replace h := c h R.tail_cons Tail_cons.sound
  --> h : FT i 1 < 0 + 1 + 1 + 1 + 1 + 1 + 1 + 1 → Means i (FT i 0)
  replace h := c h R.cover_tail Cover_tail.sound
  --> h : FT i 1 < 0 + 1 + 1 + 1 + 1 + 1 + 1 + 1 + 1 → Means i (FT i 0)
  replace h := c h R.near_job Near_job.sound
  --> h : FT i 1 < 0 + 1 + 1 + 1 + 1 + 1 + 1 + 1 + 1 + 1 → Means i (FT i 0)
  replace h := c h R.near_dist Near_dist.sound
  --> h : FT i 1 < 0 + 1 + 1 + 1 + 1 + 1 + 1 + 1 + 1 + 1 + 1 → Means i (FT i 0)
  replace h := c h R.view_one View_one.sound
  --> h : FT i 1 < 0 + 1 + 1 + 1 + 1 + 1 + 1 + 1 + 1 + 1 + 1 + 1 → Means i (FT i 0)
  replace h := c h R.view_cat View_cat.sound
  --> h : FT i 1 < 0 + 1 + 1 + 1 + 1 + 1 + 1 + 1 + 1 + 1 + 1 + 1 + 1 → Means i (FT i 0)
  replace h := c h R.seal_gates Seal_gates.sound
  --> h : FT i 1 < 0 + 1 + 1 + 1 + 1 + 1 + 1 + 1 + 1 + 1 + 1 + 1 + 1 + 1 → Means i (FT i 0)
  replace h := c h R.dist_near Dist_near.sound
  --> h : FT i 1 < 0 + 1 + 1 + 1 + 1 + 1 + 1 + 1 + 1 + 1 + 1 + 1 + 1 + 1 + 1 → Means i (FT i 0)
  replace h := c h R.dist_col Dist_col.sound
  --> h : FT i 1 < 0 + 1 + 1 + 1 + 1 + 1 + 1 + 1 + 1 + 1 + 1 + 1 + 1 + 1 + 1 + 1 → Means i (FT i 0)
  replace h := c h R.dist_symm Dist_symm.sound
  --> h : FT i 1 < 0 + 1 + 1 + 1 + 1 + 1 + 1 + 1 + 1 + 1 + 1 + 1 + 1 + 1 + 1 + 1 + 1 → Means i (FT i 0)
  replace h := c h R.dist_tri Dist_tri.sound
  --> h : FT i 1 < 0 + 1 + 1 + 1 + 1 + 1 + 1 + 1 + 1 + 1 + 1 + 1 + 1 + 1 + 1 + 1 + 1 + 1 → Means i (FT i 0)
  replace h := c h R.dist_ext Dist_ext.sound
  --> h : FT i 1 < 0 + 1 + 1 + 1 + 1 + 1 + 1 + 1 + 1 + 1 + 1 + 1 + 1 + 1 + 1 + 1 + 1 + 1 + 1 → Means i (FT i 0)
  replace h := c h R.dist_pre Dist_pre.sound
  --> h : FT i 1 < 0 + 1 + 1 + 1 + 1 + 1 + 1 + 1 + 1 + 1 + 1 + 1 + 1 + 1 + 1 + 1 + 1 + 1 + 1 + 1 → Means i (FT i 0)
  replace h := c h R.dist_norm Dist_norm.sound
  --> h : FT i 1 < 0 + 1 + 1 + 1 + 1 + 1 + 1 + 1 + 1 + 1 + 1 + 1 + 1 + 1 + 1 + 1 + 1 + 1 + 1 + 1 + 1 → Means i (FT i 0)
  replace h := c h R.dist_size Dist_size.sound
  --> h : FT i 1 < … + 1 → Means i (FT i 0)
  replace h := c h R.pow_zero Pow_zero.sound
  --> h : FT i 1 < … + 1 → Means i (FT i 0)
  replace h := c h R.pow_mul Pow_mul.sound
  --> h : FT i 1 < … + 1 → Means i (FT i 0)
  replace h := c h R.pow_hs Pow_hs.sound
  --> h : FT i 1 < … + 1 → Means i (FT i 0)
  replace h := c h R.pow_junk Pow_junk.sound
  --> h : FT i 1 < … + 1 → Means i (FT i 0)
  replace h := c h R.path_nil Path_nil.sound
  --> h : FT i 1 < … + 1 → Means i (FT i 0)
  replace h := c h R.path_cons Path_cons.sound
  --> h : FT i 1 < … + 1 → Means i (FT i 0)
  replace h := c h R.clos_job Clos_job.sound
  --> h : FT i 1 < … + 1 → Means i (FT i 0)
  replace h := c h R.clos_seam Clos_seam.sound
  --> h : FT i 1 < … + 1 → Means i (FT i 0)
  replace h := c h R.clos_rails Clos_rails.sound
  --> h : FT i 1 < … + 1 → Means i (FT i 0)
  replace h := c h R.clos_left Clos_left.sound
  --> h : FT i 1 < … + 1 → Means i (FT i 0)
  replace h := c h R.clos_right Clos_right.sound
  --> h : FT i 1 < … + 1 → Means i (FT i 0)
  replace h := c h R.clos_pre Clos_pre.sound
  --> h : FT i 1 < … + 1 → Means i (FT i 0)
  replace h := c h R.clos_turn Clos_turn.sound
  --> h : FT i 1 < … + 1 → Means i (FT i 0)
  replace h := c h R.clos_sum Clos_sum.sound
  --> h : FT i 1 < … + 1 → Means i (FT i 0)
  replace h := c h R.mx_zero Mx_zero.sound
  --> h : FT i 1 < … + 1 → Means i (FT i 0)
  replace h := c h R.mx_mul Mx_mul.sound
  --> h : FT i 1 < … + 1 → Means i (FT i 0)
  replace h := c h R.mx_clos Mx_clos.sound
  --> h : FT i 1 < … + 1 → Means i (FT i 0)
  replace h := c h R.mx_halves Mx_halves.sound
  --> h : FT i 1 < … + 1 → Means i (FT i 0)
  replace h := c h R.mx_side Mx_side.sound
  --> h : FT i 1 < … + 1 → Means i (FT i 0)
  replace h := c h R.damp_mx Damp_mx.sound
  --> h : FT i 1 < … + 1 → Means i (FT i 0)
  replace h := c h R.damp_walk Damp_walk.sound
  --> h : FT i 1 < … + 1 → Means i (FT i 0)
  replace h := c h R.is_refl Is_refl.sound
  --> h : FT i 1 < … + 1 → Means i (FT i 0)
  replace h := c h R.is_fold Is_fold.sound
  --> h : FT i 1 < … + 1 → Means i (FT i 0)
  replace h := c h R.is_unfold Is_unfold.sound
  --> h : FT i 1 < … + 1 → Means i (FT i 0)
  replace h := c h R.is_flip Is_flip.sound
  --> h : FT i 1 < … + 1 → Means i (FT i 0)
  replace h := c h R.is_turn Is_turn.sound
  --> h : FT i 1 < … + 1 → Means i (FT i 0)
  replace h := c h R.ring_job Ring_job.sound
  --> h : FT i 1 < … + 1 → Means i (FT i 0)
  replace h := c h R.lin_ring Lin_ring.sound
  --> h : FT i 1 < … + 1 → Means i (FT i 0)
  replace h := c h R.lin_first Lin_first.sound
  --> h : FT i 1 < … + 1 → Means i (FT i 0)
  replace h := c h R.lin_side Lin_side.sound
  --> h : FT i 1 < … + 1 → Means i (FT i 0)
  replace h := c h R.lin_cross Lin_cross.sound
  --> h : FT i 1 < … + 1 → Means i (FT i 0)
  replace h := c h R.lin_damp Lin_damp.sound
  --> h : FT i 1 < ⋯ + 1 + 1 + 1 + 1 + 1 + 1 + 1 + 1 + 1 + 1 + 1 + 1 + 1 + 1 + 1 + 1 + 1 + 1 + 1 + 1 + 1 + 1 + 1 + 1 + 1 + 1 + 1 + 1 + 1 + 1 + 1 + 1 + 1 + 1 + 1 + 1 + 1 + 1 + 1 + 1 + 1 + 1 + 1 + 1 + 1 + 1 + 1 + 1 + 1 → Means i (FT i 0)
  replace h := c h R.lin_sum Lin_sum.sound
  replace h := c h R.form_any Form_any.sound
  replace h := c h R.rel_sum Rel_sum.sound
  replace h := c h R.final_main Final_main.sound
  exact h R.lt

theorem bracket : |2 * value - centre (SZ 9 0 - 1)| ≤ V (SZ 9 0 - 1) 0 ∧ Goal (SZ 9 0 - 1) := by
  have G := Goal.of.1 fact_goal
  --> G : Goal (SZ 9 0 - 1)
  have := means G.ok.1
  --> this : Means (SZ 9 0 - 1) (FT (SZ 9 0 - 1) 0)
  rw [G.ok.2] at this; /-> this : Means (SZ 9 0 - 1) 22 -/ exact ⟨this, G⟩

end
end Numerics

end

section -- R.MainL


theorem main : Facts → Lower (0.475811328707818066934448142102784949337895841) := fun F => by
  --> ⊢ Lower 0.475811328707818066934448142102784949337895841
  have := Fact.mk F
  --> this : Fact Facts
  obtain ⟨a, b⟩ := abs_le.1 Numerics.bracket.1
  --> a : -Numerics.V (Numerics.SZ 9 0 - 1) 0 ≤ 2 * value - Numerics.centre (Numerics.SZ 9 0 - 1)
  --> b : 2 * value - Numerics.centre (Numerics.SZ 9 0 - 1) ≤ Numerics.V (Numerics.SZ 9 0 - 1) 0
  unfold Lower; /-> ⊢ 0.475811328707818066934448142102784949337895841 ≤ value -/ linarith only [a, b, Numerics.bracket.2.lower]

end
```

## Numerical facts for the upper bound

The proof assumes some finite numerical facts, as the proposition `Facts`, with their definitions in the namespace `Numerics`. They were checked in ball arithmetic by a generated program, which isn't shown.

Some assertions are random. `Passes d` says that those hold for a draw `d` of independent uniform numbers, whose law is `Chance.law`. Of them, `Facts` says only that they hold with probability above 10⁻⁹.

## Proof for the upper bound

What is the same as in the lower bound's proof, or nearly so, is left out.

```lean
-- Left out here: 2838 repetitive declarations (swap, spell, live, …, bracket).
section


theorem main : Facts → Upper (0.47581132870781806916010240689274750498682769) := fun F => by
  --> ⊢ Upper 0.47581132870781806916010240689274750498682769
  have := Fact.mk F
  --> this : Fact Facts
  obtain ⟨a, b⟩ := abs_le.1 Numerics.bracket.1
  --> a : -Numerics.V (Numerics.SZ 9 0 - 1) 0 ≤ 2 * value - Numerics.centre (Numerics.SZ 9 0 - 1)
  --> b : 2 * value - Numerics.centre (Numerics.SZ 9 0 - 1) ≤ Numerics.V (Numerics.SZ 9 0 - 1) 0
  unfold Upper; /-> ⊢ value ≤ 0.47581132870781806916010240689274750498682769 -/ linarith only [a, b, Numerics.bracket.2.upper]

end
```
